# Best ranking of a random tournament: bounds proved in Lean

## Problem

Every two of n players play one game, which either wins with probability 1/2, independently of the other games. A ranking of the players scores +1 for each game that it agrees with and −1 for each that it doesn't. The number is the limit superior, as n goes to infinity, of the expected best score of any ranking, divided by n√n. The definition takes a minimum with 4 only so that a lower bound needn't first prove that the sequence is bounded above.

## Result

The exact value is between 1.4524 and 1.45528. The gap is 0.2% of its size. This result is probabilistic: some of the numerical facts use random numbers, and the proof shows that the chance of a false bound passing is at most 10⁻⁹.

## The claim in Lean 4

```lean
import Mathlib

namespace Problem

noncomputable section

open scoped BigOperators

def sign (b : Bool) : ℝ := if b then 1 else -1

/-- For `i < j`, `T i j` says whether `i` beat `j`. Player `i` is ranked in place `rank i`. -/
def score {n : ℕ} (T : Fin n → Fin n → Bool) (rank : Equiv.Perm (Fin n)) : ℝ :=
  ∑ j, ∑ i ∈ Finset.Iio j, sign (T i j) * sign (decide (rank i < rank j))

def meanBest (n : ℕ) : ℝ := 𝔼 T : Fin n → Fin n → Bool, ⨆ rank, score T rank

end

end Problem

noncomputable def value : ℝ :=
  Filter.limsup (fun n : ℕ => min 4 (Problem.meanBest n / ((n : ℝ) * Real.sqrt n))) Filter.atTop

def Lower (b : ℝ) : Prop := b ≤ value

def Upper (b : ℝ) : Prop := value ≤ b
```

## Numerical facts for the lower bound

The proof assumes some finite numerical facts, as the proposition `Facts`, with their definitions in the namespace `Numerics`. They were checked in ball arithmetic by a generated program, which isn't shown.

Some assertions are random. `Passes d` says that those hold for a draw `d` of independent uniform numbers, whose law is `Chance.law`. Of them, `Facts` says only that they hold with probability above 10⁻⁹.

## Proof for the lower bound

Comments that start with `-->` or `/->` are Lean's own output: what is new in the first goal and its hypotheses before the next tactic, apart from very long entries. In them, … is a subterm that hasn't changed since that goal or hypothesis was last shown.

```lean
/-! Speeds up instance search in the rest of the file.  gen/hurry.py puts this at the start of a bundle. -/

run_cmd Lean.Elab.Command.lintersRef.set #[]

namespace Hurry
open Lean Meta Elab

/-- Instances that mention any other class or type of Mathlib are switched off.  explore/h1/Classes.lean lists those in use. -/
def kept := "
AddCancelCommMonoid AddCancelMonoid AddCommGroup AddCommGroupWithOne AddCommMagma AddCommMonoid AddCommMonoidWithOne AddCommSemigroup AddGroup AddGroupWithOne AddHom
AddHomClass AddLeftCancelMonoid AddLeftCancelSemigroup AddLeftReflectLE AddMonoid AddMonoidAlgebra AddMonoidHom AddMonoidHomClass AddMonoidWithOne AddRightCancelMonoid
AddRightCancelSemigroup AddRightReflectLE AddSemigroup AddSubgroup AddSubgroupClass AddSubmonoidClass AddSubmonoidWithOneClass AddTorsor AddUnits AddZero AddZeroClass
Algebra Archimedean BiheytingAlgebra BooleanAlgebra BorelSpace Bot BoundedOrder CStarAlgebra CanLift CanonicallyOrderedAdd ChainCompletePartialOrder CharP CharZero
ClosedIciTopology ClosedIicTopology CoheytingAlgebra CommCStarAlgebra CommGroupWithZero CommMagma CommMonoid CommMonoidWithZero CommRing CommSemigroup CommSemiring
CompactIccSpace CompactSpace Compl CompleteAtomicBooleanAlgebra CompleteBooleanAlgebra CompleteDistribLattice CompleteLattice CompleteLinearOrder CompletePartialOrder
CompleteSemilatticeInf CompleteSemilatticeSup CompleteSpace CompletelyDistribLattice Complex ConditionallyCompleteLattice ConditionallyCompleteLinearOrder
ConditionallyCompleteLinearOrderBot ConditionallyCompletePartialOrder ConditionallyCompletePartialOrderSup ContinuousAdd ContinuousConstSMul ContinuousENorm
ContinuousFunctionalCalculus ContinuousInf ContinuousInv₀ ContinuousLinearEquiv ContinuousLinearMap ContinuousMap ContinuousMul ContinuousNeg ContinuousSMul
ContinuousSemilinearMapClass ContinuousSqrt ContinuousStar ContinuousSub ContinuousSup ContravariantClass Countable CovariantClass DFunLike DenselyNormedField
DenselyOrdered DiscreteMeasurableSpace DiscreteTopology Dist Distrib DistribLattice DistribMulAction DistribMulActionSemiHomClass DistribSMul DivInvMonoid DivInvOneMonoid
DivisionCommMonoid DivisionMonoid DivisionRing DivisionSemiring EMetricSpace ENNReal ENNReal.HolderTriple ENat ENorm ENormedAddCommMonoid ENormedAddMonoid
ESeminormedAddCommMonoid ESeminormedAddMonoid Equiv EquivLike EuclideanDomain ExistsAddOfLE Fact FaithfulSMul Field Filter Filter.IsCountablyGenerated Filter.NeBot Finite
Finset Finsupp Fintype FirstCountableTopology FloorRing FloorSemiring FourierTransform GeneralizedCoheytingAlgebra GeneralizedHeytingAlgebra Group GroupWithZero
HasDistribNeg HasQuotient HasQuotient.Quotient HasSolidNorm HereditarilyLindelofSpace HeytingAlgebra IdemSemiring InfSet Inner InnerProductSpace InvOneClass InvolutiveInv
InvolutiveNeg InvolutiveStar IsAddApply IsAddTorsionFree IsBotZeroClass IsBoundedSMul IsCancelAdd IsCancelMulZero IsCentralScalar IsClosed IsDirected IsDomain IsEmpty
IsLeftCancelAdd IsLeftCancelMulZero IsModuleTopology IsOrderedAddMonoid IsOrderedCancelAddMonoid IsOrderedModule IsOrderedMonoid IsOrderedRing IsRCLikeNormedField
IsReduced IsRightCancelAdd IsRightCancelMulZero IsSMulApply IsScalarTower IsSemitopologicalRing IsSemitopologicalSemiring IsStrictOrderedModule IsStrictOrderedRing
IsSuccArchimedean IsTopologicalAddGroup IsTopologicalDivisionRing IsTopologicalRing IsTopologicalSemiring IsWellFounded IsZeroApply IsometricContinuousFunctionalCalculus
Lattice Lean.Meta.FastIsEmpty Lean.Meta.FastSubsingleton LeftDistribClass Lex LindelofSpace LinearEquiv LinearMap LinearMap.CompatibleSMul LinearOrder
LinearOrderedAddCommMonoidWithTop LinearOrderedCommGroupWithZero LinearOrderedCommMonoidWithZero LocallyCompactSpace LocallyFiniteOrder LocallyFiniteOrderBot
Mathlib.Tactic.FieldSimp.NF Mathlib.Tactic.Module.NF Matrix MeasurableAdd MeasurableAdd₂ MeasurableConstSMul MeasurableDiv MeasurableDiv₂ MeasurableEq MeasurableEquiv
MeasurableInf MeasurableInv MeasurableMul MeasurableMul₂ MeasurableNeg MeasurablePow MeasurableSMul MeasurableSMul₂ MeasurableSingletonClass MeasurableSpace MeasurableSub
MeasurableSub₂ MeasurableSup MeasurableSup₂ MeasureTheory.Filtration MeasureTheory.IsFiniteMeasure MeasureTheory.IsFiniteMeasureOnCompacts
MeasureTheory.IsLocallyFiniteMeasure MeasureTheory.IsProbabilityMeasure MeasureTheory.IsZeroOrProbabilityMeasure MeasureTheory.Measure
MeasureTheory.Measure.InnerRegularCompactLTTop MeasureTheory.Measure.IsAddHaarMeasure MeasureTheory.Measure.IsAddLeftInvariant MeasureTheory.Measure.IsAddRightInvariant
MeasureTheory.Measure.IsOpenPosMeasure MeasureTheory.Measure.Regular MeasureTheory.MeasureSpace MeasureTheory.NullSingletonClass MeasureTheory.OuterMeasure
MeasureTheory.OuterMeasureClass MeasureTheory.SFinite MeasureTheory.SigmaFinite MeasureTheory.SigmaFiniteFiltration MeasureTheory.SimpleFunc MetricSpace Module
Module.Basis Module.Finite Module.Free Module.IsReflexive Module.IsTorsionFree Module.Projective Monoid MonoidHom MonoidWithZero MonoidWithZeroHom MulAction
MulActionSemiHomClass MulActionWithZero MulDivCancelClass MulMemClass MulOne MulOneClass MulOpposite MulPosMono MulPosReflectLE MulPosReflectLT MulPosStrictMono
MulZeroClass MulZeroOneClass Multiset NNNorm NNRat NNRatCast NNReal NPow NSMul Nat.AtLeastTwo NegZeroClass NoMaxOrder NoMinOrder NoTopOrder NoZeroDivisors
NonAssocCommRing NonAssocRing NonAssocSemiring NonUnitalCStarAlgebra NonUnitalCommCStarAlgebra NonUnitalCommRing NonUnitalCommSemiring
NonUnitalContinuousFunctionalCalculus NonUnitalIsometricContinuousFunctionalCalculus NonUnitalNonAssocCommRing NonUnitalNonAssocCommSemiring NonUnitalNonAssocRing
NonUnitalNonAssocSemiring NonUnitalNormedCommRing NonUnitalNormedRing NonUnitalRing NonUnitalSeminormedCommRing NonUnitalSeminormedRing NonUnitalSemiring
NonnegSpectrumClass Nontrivial NontriviallyNormedField Norm NormMulClass NormOneClass NormSMulClass NormedAddCommGroup NormedAddGroup NormedAddTorsor NormedAlgebra
NormedCommRing NormedDivisionRing NormedField NormedRing NormedSpace OneMemClass OpensMeasurableSpace Order.Frame OrderBot OrderClosedTopology OrderHom OrderTop OrderTopology
OrderedSub OrthonormalBasis PMF PartialOrder PolishSpace PosMulMono PosMulReflectLE PosMulReflectLT PosMulStrictMono PosSMulMono PosSMulStrictMono Preorder
ProbabilityTheory.IsFiniteKernel ProbabilityTheory.IsGaussian ProbabilityTheory.IsMarkovKernel ProbabilityTheory.IsSFiniteKernel ProbabilityTheory.IsZeroOrMarkovKernel
ProbabilityTheory.Kernel ProperSpace PseudoEMetricSpace PseudoMetricSpace R1Space RCLike Real RegularSpace RightDistribClass Ring RingHom RingHomClass RingHomCompTriple
RingHomInvPair RingHomIsometric RingHomSurjective SMulCommClass SMulPosMono SMulWithZero SMulZeroClass SProd SecondCountableTopology SecondCountableTopologyEither
Semifield Semigroup SemigroupAction SemigroupWithZero SemilatticeInf SemilatticeSup SemilinearMapClass SeminormedAddCommGroup SeminormedAddGroup SeminormedCommRing
SeminormedRing Semiring SeparatelyContinuousAdd SeparatelyContinuousMul Set Set.OrdConnected SetLike SigmaCompactSpace StandardBorelSpace Star StarAddMonoid StarModule
StarMul StarOrderedRing StarRing StrongRankCondition SubNegMonoid SubNegZeroMonoid Submodule Submonoid SubmonoidClass Subring SubringClass SubsemiringClass
SubtractionCommMonoid SubtractionMonoid SuccAddOrder SuccOrder SummationFilter SummationFilter.LeAtTop SummationFilter.NeBot SupSet T0Space T1Space T2Space Top
TopologicalLattice TopologicalSpace TopologicalSpace.IsCompletelyMetrizableSpace TopologicalSpace.IsCompletelyPseudoMetrizableSpace TopologicalSpace.MetrizableSpace
TopologicalSpace.PseudoMetrizableSpace TopologicalSpace.SeparableSpace TrivialStar UniformContinuousConstSMul UniformSpace Unique Units UsesSetNotationForOrder VSub
WeaklyLocallyCompactSpace WithLp WithTop ZPow ZSMul ZeroHomClass ZeroLEOneClass ZeroMemClass"

def foreign (env : Environment) (kept : Std.HashSet Name) (c : Name) := (`Std.Time).isPrefixOf c ||
  c ∈ [`UInt8, `UInt16, `UInt32, `UInt64, `USize, `Int8, `Int16, `Int32, `Int64, `ISize, `BitVec, `Float, `Float32, `Dyadic] || !kept.contains c && (env.find? c).any fun i =>
  let s := i.type.getForallBody
  s.isSort && (isClass env c || !s.isProp && getReducibilityStatusCore env c != .reducible) &&
    (env.getModuleIdxFor? c).any (env.header.modules[·.toNat]!.module.getRoot == `Mathlib)

run_elab do
  let env ← getEnv
  -- Otherwise, in each proof, the first use of each module clears the caches.
  for m in env.allImportedModuleNames do for b in [false, true] do recordExtraModUse m b
  -- Otherwise, at the end, every statement is indexed for `exact?` and the like.
  for n in ["Numerics", "Lo", "Up", "Th", "Tr", "HR", "AMP", "Univ"] do modifyEnv (LibrarySuggestions.nameDenyListExt.addEntry · n)
  let kept := Std.HashSet.ofList (((kept.replace "\n" " ").splitOn).map (·.toName))
  let discrTree := (instanceExtension.getState env).discrTree.foldValues (init := ({} : InstanceTree)) fun t e =>
    if (env.find? e.globalName?.get!).get!.type.getUsedConstants.any (foreign env kept) then t else t.insertKeyValue e.keys e
  modifyEnv (instanceExtension.ext.modifyState · fun s => { s with stateStack := s.stateStack.map ({ · with state.discrTree := discrTree }) })
  for c in [``AddLeftMono, ``AddRightMono, ``AddLeftStrictMono, ``AddRightStrictMono, ``AddLeftReflectLE, ``AddRightReflectLE, ``AddLeftReflectLT,
      ``AddRightReflectLT, ``MulLeftMono, ``MulRightMono, ``PosMulMono, ``MulPosMono, ``PosMulStrictMono, ``MulPosStrictMono, ``PosMulReflectLT, ``MulPosReflectLT,
      ``PosMulReflectLE, ``MulPosReflectLE, ``CharZero, ``ZeroLEOneClass, ``OrderedSub, ``NoZeroDivisors, ``IsBotZeroClass, ``Grind.NoNatZeroDivisors] do
    for T in [``Nat, ``Int, ``Real, ``ENNReal] do discard <| observing? do
      let type ← Term.withoutErrToSorry (Term.elabTermAndSynthesize (← `($(mkCIdent c) $(mkCIdent T))) none)
      let name := `Hurry ++ T ++ c
      addDecl (.thmDecl { name, levelParams := [], type, value := ← synthInstance type })
      addInstance name .global 2000

/-- `omega` asks for this at each product. -/
instance (priority := high) (a b : Omega.Coeffs) : Decidable (a.isZero ∨ b.isZero) := inferInstance

/-- The kernel checks proofs in order, and each check joins the back of the queue of tasks.  This lets it catch up. -/
elab "#yield" : command => show IO Unit from do for _ in [:20] do IO.wait (← BaseIO.asTask (pure ()))

end Hurry
section -- Quiet


/-! Import this first.  One linter rereads every earlier line at each command, which is slow after a long translation. -/

run_cmd Lean.Elab.Command.lintersRef.set #[]

end

section -- HR.Calc


/-! Directional derivatives, and functions all of whose derivatives are dominated by a weight. -/

noncomputable section
namespace HR
open Asymptotics Filter

variable {E : Type*} [NormedAddCommGroup E] [NormedSpace ℝ E]

/-- Directional derivative. -/
def D (e : E) (f : E → ℝ) : E → ℝ := fun z => fderiv ℝ f z e

variable {f g w w' : E → ℝ} {e e' : E}

/-- At most exponential growth. -/
def Gr {F : Type*} [Norm F] (f : E → F) : Prop := ∃ c : ℝ, 0 ≤ c ∧ f =O[⊤] fun z => Real.exp (c * ‖z‖)

end HR

end
end

section -- HR.Defs


/-! The Gaussian tournament, and the one-body cascade (Parisi recursion) on a finite state space. -/

noncomputable section
namespace HR
open MeasureTheory ProbabilityTheory

/-- Independent standard Gaussians indexed by `ι`. -/
abbrev gauss (ι : Type*) [Fintype ι] : Measure (ι → ℝ) := Measure.pi fun _ => gaussianReal 0 1

/-- The sign of `y - x`. -/
def sgn {α : Type*} [LinearOrder α] (x y : α) : ℝ := if x < y then 1 else if y < x then -1 else 0

/-- Expected best score with Gaussian games. -/
def gBest (n : ℕ) : ℝ :=
  ∫ g, ⨆ π : Equiv.Perm (Fin n), ∑ j, ∑ i ∈ Finset.Iio j, g (i, j) * sgn (π i) (π j) ∂gauss (Fin n × Fin n)

def Gval : ℝ := Filter.limsup (fun n : ℕ => gBest n / (n * Real.sqrt n)) Filter.atTop

variable {X ι : Type} [Fintype X] [Fintype ι]

/-- The field with directions `ψ a` and coefficients `z a`. -/
def field (ψ : ι → X → ℝ) (z : ι → ℝ) : X → ℝ := fun x => ∑ a, z a * ψ a x

/-- Its covariance, when `z` is standard Gaussian. -/
def cov (ψ : ι → X → ℝ) (x y : X) : ℝ := ∑ a, ψ a x * ψ a y

/-- Frobenius pairing. -/
def pair (A B : X → X → ℝ) : ℝ := ∑ x, ∑ y, A x y * B x y

/-- Kendall's tau of a joint law `R`, which is `2 ξ(R)`. -/
def tau [LinearOrder X] (R : X → X → ℝ) : ℝ := pair R fun x y => pair R fun x' y' => sgn x x' * sgn y y'

def lse (β : ℝ) (h : X → ℝ) : ℝ := Real.log (∑ x, Real.exp (β * h x)) / β

def gibbs (β : ℝ) (h : X → ℝ) (x : X) : ℝ := Real.exp (β * h x) / ∑ y, Real.exp (β * h y)

/-- `(1/m) log E exp (m F)`, which is `E F` at `m = 0`. -/
def cgf (m : ℝ) (F : (ι → ℝ) → ℝ) : ℝ :=
  if m = 0 then ∫ z, F z ∂gauss ι else Real.log (∫ z, Real.exp (m * F z) ∂gauss ι) / m

/-- Level `l < k` has Parisi parameter `m l` and adds the field with directions `ψ l`.
The inverse temperature is `m k`. -/
structure Casc (X ι : Type) where
  k : ℕ
  m : ℕ → ℝ
  ψ : ℕ → ι → X → ℝ

namespace Casc
variable (c : Casc X ι)

structure Valid : Prop where
  nonneg : 0 ≤ c.m 0
  mono : ∀ l < c.k, c.m l ≤ c.m (l + 1)
  pos : 0 < c.m c.k

/-- The value function when the field is `h` and the levels `l, …, k-1` are still to come. -/
def Phi (l : ℕ) (h : X → ℝ) : ℝ :=
  if l < c.k then cgf (c.m l) fun z => Phi (l + 1) (h + field (c.ψ l) z) else lse (c.m c.k) h
termination_by c.k - l

/-- Density of the tilted law of level `l`'s noise `z`, when the field before it is `h`. -/
def W (l : ℕ) (h : X → ℝ) (z : ι → ℝ) : ℝ :=
  Real.exp (c.m l * (c.Phi (l + 1) (h + field (c.ψ l) z) - c.Phi l h))

/-- One step of the tilted Markov chain `h_{l+1} = h_l + field (ψ l) z`: `E[g h_{l+1} | h_l = h]`. -/
def T (l : ℕ) (g : (X → ℝ) → ℝ) (h : X → ℝ) : ℝ :=
  ∫ z, c.W l h z * g (h + field (c.ψ l) z) ∂gauss ι

/-- The tilted path law: `E[g h_j | h_l = h]`, for `l ≤ j`. -/
def Ex (l j : ℕ) (g : (X → ℝ) → ℝ) : (X → ℝ) → ℝ :=
  if l < j then c.T l (Ex (l + 1) j g) else g
termination_by j - l

/-- Law of the final state given `h_l = h`. It is the gradient of `Phi l`, and `μ = M 0 lam`. -/
def M (l : ℕ) (h : X → ℝ) (x : X) : ℝ := c.Ex l c.k (fun h => gibbs (c.m c.k) h x) h

/-- Joint law of two replicas that start at `h_0 = lam` and share the levels `0, …, j`. -/
def P (lam : X → ℝ) (j : ℕ) (x y : X) : ℝ :=
  c.Ex 0 (j + 1) (fun h => c.M (j + 1) h x * c.M (j + 1) h y) lam

/-- Total covariance of the levels `0, …, j`. -/
def A (j : ℕ) (x y : X) : ℝ := ∑ l ∈ Finset.range (j + 1), cov (c.ψ l) x y

end Casc
end HR

end
end

section -- HR.Heat



/-! Gaussian smoothing of functions of exponential growth. -/

noncomputable section
namespace HR
open Asymptotics Filter MeasureTheory ProbabilityTheory

variable {E : Type*} [NormedAddCommGroup E] [NormedSpace ℝ E] {ι : Type*} [Fintype ι]

variable {f g w σ : E → ℝ} (L : (ι → ℝ) →L[ℝ] E)

/-- Gaussian smoothing in the directions of `L`, with amplitude `σ`. -/
def heat (σ f : E → ℝ) (z : E) : ℝ := ∫ y, f (z + σ z • L y) ∂gauss ι

end HR

end
end

section -- AMP.Defs


/-! Interface of the algorithmic lower bounds in covariance form. -/

noncomputable section
namespace AMP
open MeasureTheory ProbabilityTheory HR

variable {Ω : Type*} {ι X ρ : Type} {mΩ : MeasurableSpace Ω} [Fintype ι] [Fintype X] [Fintype ρ]

/-- A policy: `J` steps of fresh Gaussian noise `z j`, and a final position with conditional law `σ ω`. -/
structure Policy (P : Measure Ω) (F : Filtration ℕ mΩ) (J : ℕ) (z : ℕ → Ω → ι → ℝ) (σ : Ω → X → ℝ) : Prop where
  z_meas : ∀ j < J, Measurable[F (j + 1)] (z j)
  z_law : ∀ j < J, P.map (z j) = gauss ι
  indep : ∀ j < J, Indep (F j) (.comap (z j) inferInstance) P
  meas : Measurable σ
  simplex : ∀ ω, σ ω ∈ stdSimplex ℝ X

end AMP

end
end

section -- HR.Eig


/-! The spectral theorem for real matrices, and square roots.  Mathlib's versions would add 45 s to the replay. -/

noncomputable section
namespace Eig
open Matrix Finset Filter

variable {ι : Type*} [Fintype ι] [DecidableEq ι] {A : Matrix ι ι ℝ} {U : unitary (Matrix ι ι ℝ)} {d e : ι → ℝ}

def mat (U : unitary (Matrix ι ι ℝ)) (d : ι → ℝ) := U.1 * diagonal d * U.1ᵀ

def root (A : Matrix ι ι ℝ) := of fun i j => limUnder atTop fun n => (fun R => R + (A.trace + 1)⁻¹ • (A - R * R))^[n] 0 i j

end Eig

end
end

section -- Univ.Max


/-! Maxima of finitely many linear forms, and the chaining bound `gBest n ≤ 3.84 n √n`. -/

noncomputable section
namespace Univ
open MeasureTheory ProbabilityTheory Finset
open HR (gauss sgn gBest Gval)

section mx
variable {A B ι : Type*} [Fintype ι] (c : A → ι → ℝ)

/-- The support function of a family of vectors. -/
def mx (g : ι → ℝ) : ℝ := ⨆ a, g ⬝ᵥ c a

variable [Fintype A]

variable [Nonempty A]

end mx

section sv
variable {n : ℕ} {α α' : Type*} [LinearOrder α] [LinearOrder α']

/-- The score of the positions `x` against the games `g` is `g ⬝ᵥ sv x`. -/
def sv (x : Fin n → α) (e : Fin n × Fin n) : ℝ := if e.1 < e.2 then sgn (x e.1) (x e.2) else 0

abbrev best (n : ℕ) : (Fin n × Fin n → ℝ) → ℝ := mx fun p : Equiv.Perm (Fin n) => sv p

end sv
end Univ

end
end

section -- AMP.Alg



/-! Linear algebra and rounding for the algorithmic lower bound. -/

noncomputable section
namespace AMP
open Finset Matrix Univ
open HR (sgn)

section bessel
variable {K N : Type*} [Fintype N] {s t : Finset K} {e : K → N → ℝ}

def res (s : Finset K) (e : K → N → ℝ) (u : N → ℝ) : N → ℝ := u - ∑ p ∈ s, (e p ⬝ᵥ u) • e p

end bessel

variable {n : ℕ} {ι X : Type*} [Fintype ι] [LinearOrder X]

def skew (t : Fin n × Fin n → ℝ) : Matrix (Fin n) (Fin n) ℝ := of fun i k => sgn i k * t (min i k, max i k)

abbrev past (ι : Type*) [Fintype ι] (j : ℕ) : Finset (ℕ × ι) := range j ×ˢ univ

/-- What step `j` sees of the games `t`. -/
def obs (e : ℕ × ι → Fin n → ℝ) (j : ℕ) : (Fin n × Fin n → ℝ) →ₗ[ℝ] Fin n × ι → ℝ where
  toFun t p := res (past ι (j + 1)) e (skew t *ᵥ e (j, p.2)) p.1
  map_add' t u := by
    --> ⊢ (fun p => res (past ι (j + 1)) e (skew (t + u) *ᵥ e (j, p.2)) p.1) = (fun p => res (past ι (j + 1)) e (skew t *ᵥ e (j, p.2)) p.1) + fun p => res (past ι (j + 1)) e (skew u *ᵥ e (j, p.2)) p.1
    have : skew (t + u) = skew t + skew u := by ext; /-> i✝ j✝ : Fin n  ⊢ skew (t + u) i✝ j✝ = (skew t + skew u) i✝ j✝ -/ simp [skew, mul_add]
    simp only [this, res, add_mulVec, dotProduct_add, add_smul, sum_add_distrib, add_sub_add_comm]
    --> ⊢ (fun p => (skew t *ᵥ e (j, p.2) - ∑ x ∈ past ι (j + 1), (e x ⬝ᵥ skew t *ᵥ e (j, p.2)) • e x + (skew u *ᵥ e (j, p.2) - ∑ x ∈ past ι (j + 1), (e x ⬝ᵥ skew u *ᵥ e (j, p.2)) • e x)) p.1) = (fun p => (skew t *ᵥ e (j, p.2) - ∑ p_1 ∈ past ι (j + 1), (e p_1 ⬝ᵥ skew t *ᵥ e (j, p.2)) • e p_1) p.1) + fun p => (skew u *ᵥ e (j, p.2) - ∑ p_1 ∈ past ι (j + 1), (e p_1 ⬝ᵥ skew u *ᵥ e (j, p.2)) • e p_1) p.1
    rfl
  map_smul' c t := by
    --> ⊢ (fun p => res (past ι (j + 1)) e (skew (c • t) *ᵥ e (j, p.2)) p.1) = (RingHom.id ℝ) c • fun p => res (past ι (j + 1)) e (skew t *ᵥ e (j, p.2)) p.1
    have : skew (c • t) = c • skew t := by ext; /-> i✝ j✝ : Fin n  ⊢ skew (c • t) i✝ j✝ = (c • skew t) i✝ j✝ -/ simp [skew, mul_left_comm]
    simp only [this, res, smul_mulVec, dotProduct_smul, smul_assoc, ← smul_sum, ← smul_sub]
    --> ⊢ (fun p => (c • (skew t *ᵥ e (j, p.2) - ∑ x ∈ past ι (j + 1), (e x ⬝ᵥ skew t *ᵥ e (j, p.2)) • e x)) p.1) = (RingHom.id ℝ) c • fun p => (skew t *ᵥ e (j, p.2) - ∑ p_1 ∈ past ι (j + 1), (e p_1 ⬝ᵥ skew t *ᵥ e (j, p.2)) • e p_1) p.1
    rfl

variable [Fintype X]

/-- The bilinear form with matrix `sgn`. -/
def form (u v : X → ℝ) : ℝ := ∑ x, ∑ y, u x * sgn x y * v y

end AMP

end
end

section -- AMP.Douglas



/-! The causal Douglas lemma, and predictable orthonormal queries that span the posteriors. -/

noncomputable section
namespace AMP
open MeasureTheory Finset Matrix

variable {X ι : Type} {K : Type*} [Fintype X] [Fintype ι]

variable {Ω : Type*} {mΩ : MeasurableSpace Ω} {P : Measure Ω} {F : Filtration ℕ mΩ} {σ : Ω → X → ℝ} {u v : Ω → ℝ} {j : ℕ}

structure Queries (P : Measure Ω) (F : Filtration ℕ mΩ) (f : ℕ → Ω → X → ℝ) : Prop where
  meas (j : ℕ) : Measurable[F j] (f j)
  L2 (p : ℕ × X) : MemLp (f p.1 · p.2) 2 P
  gram (J : ℕ) (c : ℕ × X → ℝ) : ∫ ω, (∑ p ∈ past X J, c p * f p.1 ω p.2) ^ 2 ∂P ≤ ∑ p ∈ past X J, c p ^ 2

end AMP

end
end

section -- AMP.Convex



/-! A martingale with conditionally Gaussian steps and quadratic variation at most 1 is below the standard
Gaussian in convex order. -/

noncomputable section
namespace AMP
open MeasureTheory ProbabilityTheory Finset Matrix WithLp
open HR (gauss)
open scoped ENNReal MatrixOrder

variable {κ η Ω S : Type*} [Fintype κ] [Fintype η] {mΩ : MeasurableSpace Ω} {P : Measure Ω}

variable {mS : MeasurableSpace S} {s : Ω → S} {z : Ω → η → ℝ}

variable {Φ : (κ → ℝ) → ℝ≥0∞}

variable [DecidableEq κ]

def root (Q : Matrix κ κ ℝ) : Matrix κ κ ℝ := Eig.root Q

end AMP

end
end

section -- AMP.Step


/-! Nested `cgf`s of Lipschitz functions: Minkowski's inequality and the Boué-Dupuis lower bound. -/

noncomputable section
namespace AMP
open MeasureTheory Finset Matrix
open ProbabilityTheory hiding cgf
open HR (gauss cgf)
open Real (exp)
open scoped MatrixOrder

variable {E E' E'' : Type*} {κ η : Type} [NormedAddCommGroup E] [NormedAddCommGroup E'] [NormedAddCommGroup E'']
  [Fintype κ] [Fintype η] {m m' : ℝ}

@[fun_prop] structure Lip (f : E → E') : Prop where out : ∃ K, LipschitzWith K f

section
variable [NormedSpace ℝ E] [FiniteDimensional ℝ E] [MeasurableSpace E] [BorelSpace E] {μ : Measure E} [IsGaussian μ]
  {f : E → ℝ}

end
variable {G G' : (η → ℝ) → ℝ}

variable [DecidableEq κ] {U U' : (κ → ℝ) → ℝ} {Q D : Matrix κ κ ℝ}

/-- One level of the Parisi recursion, with covariance `Q`. -/
def St (m : ℝ) (Q : Matrix κ κ ℝ) (U : (κ → ℝ) → ℝ) (h : κ → ℝ) : ℝ := cgf m fun g => U (h + root Q *ᵥ g)

end AMP

end
end

section -- AMP.Soft



/-! The algorithmic lower bound: `n` independent sites, the strong law, and Fatou's lemma. -/

noncomputable section
namespace AMP
open MeasureTheory ProbabilityTheory Finset Matrix Univ Filter Topology
open HR (gauss sgn gBest Gval)
open scoped ENNReal

variable {Ω ι X : Type*} {mΩ : MeasurableSpace Ω} [Fintype ι] [Fintype X] [LinearOrder X]

/-- `J` steps of fresh Gaussian noise `z j`, and predictable directions `f j` with Gram matrix at most 1. -/
structure Scheme (P : Measure Ω) (F : Filtration ℕ mΩ) (J : ℕ) (z f : ℕ → Ω → ι → ℝ) : Prop where
  z_meas : ∀ j < J, Measurable[F (j + 1)] (z j)
  z_law : ∀ j < J, P.map (z j) = gauss ι
  indep : ∀ j < J, Indep (F j) (.comap (z j) inferInstance) P
  f_meas : ∀ j < J, Measurable[F j] (f j)
  f_L2 : ∀ j < J, ∀ a, MemLp (f j · a) 2 P
  gram (c : ℕ → ι → ℝ) : ∫ ω, (∑ j ∈ range J, ∑ a, c j a * f j ω a) ^ 2 ∂P ≤ ∑ j ∈ range J, ∑ a, c j a ^ 2

variable {P : Measure Ω} {Y Y' : ∀ n, (Fin n → Ω) → ℝ} {y y' θ : ℝ} {u v : Ω → ℝ} {m : Ω → X → ℝ} {n J : ℕ}
  {F : Filtration ℕ mΩ} {z f : ℕ → Ω → ι → ℝ}

theorem pi_monotone : Monotone fun m : MeasurableSpace Ω => (.pi : MeasurableSpace (Fin n → Ω)) :=
  fun _ _ h => iSup_mono fun _ => MeasurableSpace.comap_mono h

end AMP

end
end

section -- AMP.Source




/-! `n`-body directions that act like a one-body direction at the policy's configuration. -/

noncomputable section
namespace AMP
open MeasureTheory Finset Matrix Filter Topology

variable {X : Type} {Ω K : Type*} [Fintype X] [DecidableEq X] {mΩ : MeasurableSpace Ω} {P : Measure Ω}
  [IsProbabilityMeasure P] {F : Filtration ℕ mΩ} {σ : Ω → X → ℝ} {u v : Ω → ℝ} {n j : ℕ} {G : Matrix X X ℝ}
  {f : ℕ → Ω → X → ℝ} {θ : ℝ}

section
variable {m : Fin n → X → ℝ} (h : ∀ i, ∑ a, m i a = 1)
include h

end

def piF (F : Filtration ℕ mΩ) (n : ℕ) : Filtration ℕ (.pi : MeasurableSpace (Fin n → Ω)) :=
  ⟨fun j => .pi (m := fun _ => F j), pi_monotone.comp F.mono', fun j => pi_monotone (F.le j)⟩

def wt (σ : Ω → X → ℝ) (ω : Fin n → Ω) (y : Fin n → X) : ℝ := ∏ i, σ (ω i) (y i)

structure Source (P : Measure Ω) (F : Filtration ℕ mΩ) (σ : Ω → X → ℝ) (j : ℕ)
    (S : ∀ n, (Fin n → Ω) → Matrix (Fin n → X) (Fin n) ℝ) (φ : X → ℝ) : Prop where
  meas : ∀ n y i, Measurable[piF F n j] (S n · y i)
  L2 : ∀ n y i, MemLp (S n · y i) 2 (.pi fun _ => P)
  lim (v : Ω → ℝ) : MemLp v 2 P → (∀ u, Measurable[F j] u → ∫ ω, v ω * u ω ∂P = 0) →
    Tendsto (fun n => ∫ ω, wt σ ω ⬝ᵥ S n ω *ᵥ (fun i => v (ω i)) / n ∂(.pi fun _ => P)) atTop
      (𝓝 (φ ⬝ᵥ fun x => ∫ ω, v ω * σ ω x ∂P))

end AMP

end
end

section -- Lo.Bayes


/-! Unnormalised posteriors: `ν(de) H e x` is the joint law of a state `e` and the hidden atom `x`. -/

noncomputable section
namespace Lo.Fl
open MeasureTheory ProbabilityTheory Finset Matrix
open ENNReal (ofReal)

variable {X E E' : Type} [Fintype X] [Nonempty X] {_ : MeasurableSpace E} {_ : MeasurableSpace E'} {ν : Measure E}
  {ν' : Measure E'} {H : E → X → ℝ} {H' : E' → X → ℝ} {k : E → Measure E'} {ρ : E → ℝ}

def tilt (ν : Measure E) (ρ : E → ℝ) := ν.withDensity fun e => ofReal (ρ e)

open Classical in
def nrm (h : X → ℝ) : X → ℝ := if (∑ x, h x)⁻¹ • h ∈ stdSimplex ℝ X then (∑ x, h x)⁻¹ • h else fun _ => (Fintype.card X)⁻¹

abbrev marg (ν : Measure E) (H : E → X → ℝ) := tilt ν fun e => ∑ x, H e x

/-- The quadratic form of the overlap. -/
def gq (ν : Measure E) (H : E → X → ℝ) (w : X → ℝ) := ∫ e, (nrm (H e) ⬝ᵥ w) ^ 2 ∂marg ν H

structure Split (ν : Measure E) (H : E → X → ℝ) (k : E → Measure E') (ν' : Measure E') (H' : E' → X → ℝ) : Prop where
  m : Measurable H
  km : Measurable k
  m' : Measurable H'
  pos : ∀ e x, 0 ≤ H e x
  pos' : ∀ e x, 0 ≤ H' e x
  int : ∀ e x, Integrable (H' · x) (k e)
  mean : ∀ e x, ∫ y, H' y x ∂k e = H e x
  eq : ν.bind k = ν'

def bayes (h : X → ℝ) (k : Measure E') (H' : E' → X → ℝ) := tilt k fun y => (∑ x, H' y x) / ∑ x, h x

def var (h : X → ℝ) (k : Measure E') (H' : E' → X → ℝ) (w : X → ℝ) := ∫ y, (nrm (H' y) ⬝ᵥ w - nrm h ⬝ᵥ w) ^ 2 ∂bayes h k H'

namespace Split
end Split
end Lo.Fl

end
end

section -- Up.Rand


/-! Discrete random variables on a `Draw`, resampling, and products of e-values. -/

noncomputable section
namespace Up
open MeasureTheory ProbabilityTheory Chance Finset
open scoped ENNReal

variable {α β : Type} {f : Draw → α}

/-- A random variable with countably many values.  Any function of it is measurable. -/
def Disc (f : Draw → α) : Prop := ∃ (c : Draw → ℕ) (g : ℕ → α), Measurable c ∧ f = fun d => g (c d)

/-- The numbers in `p` come from `e`, and the others from `d`. -/
def mix (p : List ℕ × ℕ → Prop) [DecidablePred p] (d e : Draw) : Draw := fun k => if p k then e k else d k

end Up

end
end

section -- Lo.Defs



/-! The planted chain of notes/LOWER.md: definitions only.  The theorems are
* `Chain.Sound.certifies`   (Lo.Chain)
* `harm_quad : Harm (quad φ U) (quadGrad φ U)` and `Harm.bridge`   (Lo.Harm)
* `dyadic_valid`   (Lo.Grid) -/

noncomputable section
namespace Lo
open MeasureTheory Finset Matrix Chance
open HR (gauss sgn)
open ENNReal (ofReal)
open scoped ENNReal

variable {σ ι κ : Type} [Fintype ι] [Fintype κ] [DecidableEq κ]

/-- `L t` is a likelihood ratio against Brownian motion at time `t ∈ [0, 1]`, and `v = ∇ log L`. -/
structure Harm (L : ℝ → (ι → ℝ) → ℝ) (v : ℝ → (ι → ℝ) → ι → ℝ) : Prop where
  nonneg : ∀ t y, 0 ≤ L t y
  meas : Measurable L.uncurry
  meas' : Measurable v.uncurry
  growth : ∃ C c, ∀ y, L 1 y ≤ C * Real.exp (c * ‖y‖)
  heat : ∀ t ∈ Set.Icc 0 1, ∀ y, ∫ u, L 1 (y + √(1 - t) • u) ∂gauss ι = L t y
  cont : ∀ t ∈ Set.Ioo 0 1, ∀ y, ContinuousAt L.uncurry (t, y)
  deriv : ∀ t ∈ Set.Ioo 0 1, ∀ y w, HasDerivAt (fun r : ℝ => L t (y + r • w)) (L t y * v t y ⬝ᵥ w) 0
  one : L 0 0 = 1

/-- `quad φ U 1` is the density of `N(φ, (1 + U Uᵀ)⁻¹)` against `gauss ι`. -/
def quad (φ : ι → ℝ) (U : Matrix ι κ ℝ) (t : ℝ) (y : ι → ℝ) : ℝ :=
  √(1 + Uᵀ * U).det / √(1 + (1 - t) • (Uᵀ * U)).det *
    Real.exp (φ ⬝ᵥ y - t * φ ⬝ᵥ φ / 2 - (y - t • φ) ᵥ* U ⬝ᵥ (1 + (1 - t) • (Uᵀ * U))⁻¹ *ᵥ ((y - t • φ) ᵥ* U) / 2)

def quadGrad (φ : ι → ℝ) (U : Matrix ι κ ℝ) (t : ℝ) (y : ι → ℝ) : ι → ℝ :=
  φ - U *ᵥ (1 + (1 - t) • (Uᵀ * U))⁻¹ *ᵥ ((y - t • φ) ᵥ* U)

/-- `tr √Q`, in witness form. -/
def fid (Q : (ι → ℝ) → ℝ≥0∞) : ℝ≥0∞ :=
  ⨆ (A : ι → ι → ℝ) (_ : ∀ w, ofReal (∑ a, (A a ⬝ᵥ w) ^ 2) ≤ Q w), ofReal (∑ a, A a a)

/-- Scoring `K` atoms with the kernel `S` is no better than ranking. -/
structure Rank (K : ℕ) (S : ℕ → ℕ → ℝ) : Prop where
  anti : ∀ x y, S x y = -S y x
  le : ∀ n g (x : Fin n → Fin K), g ⬝ᵥ (fun e => if e.1 < e.2 then S (x e.1) (x e.2) else 0) ≤ Univ.best n g

/-- Step `n < N` has atoms `x < K n` with marginal at least `μ n` and kernel `S n`.  Then `x` becomes `x'` with probability `T n x x'`.
Backwards, `x = anc n x' r` for a uniform `r < B`. -/
structure Geo where
  (N B : ℕ)
  K : ℕ → ℕ
  μ : ℕ → ℕ → ℝ
  (T S : ℕ → ℕ → ℕ → ℝ)
  anc : ℕ → ℕ → ℕ → ℕ

namespace Geo
variable (G : Geo)

structure Valid : Prop where
  B : 0 < G.B
  μ0 : ∀ n x, 0 ≤ G.μ n x
  T0 : ∀ n < G.N, ∀ x x', 0 ≤ G.T n x x'
  T1 : ∀ n < G.N, ∀ x < G.K n, ∑ x' ∈ range (G.K (n + 1)), G.T n x x' = 1
  anc_lt : ∀ n < G.N, ∀ x' < G.K (n + 1), ∀ r, G.anc n x' r < G.K n
  anc : ∀ n < G.N, ∀ x' < G.K (n + 1), ∀ x, G.μ (n + 1) x' * (#{r ∈ range G.B | G.anc n x' r = x} / G.B) ≤ G.μ n x * G.T n x x'
  S : ∀ n < G.N, ∀ x < G.K n, ∀ y < G.K n,
    G.S n x y = ∑ x' ∈ range (G.K (n + 1)), G.T n x x' * ∑ y' ∈ range (G.K (n + 1)), G.T n y y' * G.S (n + 1) x' y'
  rank : Rank (G.K G.N) (G.S G.N)

/-- The ancestor at step `n` of the atom `x` of step `n + k`. -/
def ancs (n : ℕ) (d : Draw) : (k x : ℕ) → ℕ
  | 0, x => x
  | k + 1, x => ancs n d k (G.anc (n + k) x (randint d (n + k) G.B))

def form (n : ℕ) (p q : ℕ → ℝ) : ℝ := ∑ x ∈ range (G.K n), p x * ∑ y ∈ range (G.K n), q y * G.S n x y

end Geo

/-- The farther parent of child `j`, reflected at the walls. -/
def other (K j : ℕ) : ℕ := min (j / 2 + 2 * (j % 2) - 1) (K - 1)

/-- `sgn`, reduced by `e 1` and `e 2` at distances 1 and 2, but by `e 0` for the pair at each wall. -/
def kern (K : ℕ) (e : Fin 3 → ℝ) (x y : ℕ) : ℝ := sgn x y *
  (1 - if x + 1 = y ∨ y + 1 = x then (if x + y = 1 ∨ x + y + 3 = 2 * K then e 0 else e 1) else if x + 2 = y ∨ y + 2 = x then e 2 else 0)

def coarser (a : ℝ) (e : Fin 3 → ℝ) : Fin 3 → ℝ :=
  ![(2 * a + a * e 0 + (1 - a - a ^ 2) * e 1 + (2 - 3 * a + 2 * a ^ 2) * e 2) / 4,
    (2 * a + (1 - 2 * a ^ 2) * e 1 + (2 - 4 * a + 4 * a ^ 2) * e 2) / 4, (a ^ 2 * e 1 + 2 * a * (1 - a) * e 2) / 4]

/-- `w K x / 2 ^ 30` is the density of the marginal in cell `x` of `K`.  Child `x` comes from its farther parent with probability `odds / B`. -/
def odds (A K : ℕ) (w : ℕ → ℕ → ℕ) (x : ℕ) := A * w K (other K x) / w (2 * K) x

def Thins (A B K : ℕ) (w : ℕ → ℕ → ℕ) := ∀ x < 2 * K, w (2 * K) x * (B - odds A K w x) ≤ w K (x / 2) * (B - A)

structure Chain (σ ι : Type) extends Geo where
  start : σ
  /-- The masses, in any unit. -/
  m : (n : ℕ) → σ → (x : ℕ) → ℝ
  L : (n : ℕ) → σ → (x : ℕ) → (t : ℝ) → (y : ι → ℝ) → ℝ
  v : (n : ℕ) → σ → (x : ℕ) → (t : ℝ) → (y : ι → ℝ) → ι → ℝ
  /-- The program's step when the hidden atom goes from `x` to `x'`.  `none` is FAIL. -/
  next : (n : ℕ) → σ → (x x' : ℕ) → Draw → Option σ

namespace Chain
variable (C : Chain σ ι)

/-- The X-first simulation: the state before step `n`, if the atom is then `x`.  Step `n` uses `part d n`. -/
def sim (d : Draw) : (n x : ℕ) → Option σ
  | 0, _ => some C.start
  | n + 1, x' => let x := C.anc n x' (randint d n C.B); (sim d n x).bind fun s => C.next n s x x' (part d n)

/-- `Λ y s'` is the weight of the next state `s'` after the observation `y`. -/
def Link (ε : ℝ) (n : ℕ) (s : σ) : Prop := ∃ Λ : (ι → ℝ) → σ → ℝ≥0∞, (∀ s', Measurable (Λ · s')) ∧ ∀ x' < C.K (n + 1),
  (∀ y, ∑' s', Λ y s' * ofReal (C.m (n + 1) s' x') ≤
    ofReal ((1 + ε) * ∑ x ∈ range (C.K n), C.m n s x * C.L n s x 1 y * C.T n x x')) ∧
  ∀ s', ∑ x ∈ range (C.K n), ofReal (C.m n s x * C.T n x x') * law {d | C.next n s x x' d = some s'} ≤
    (∫⁻ y, Λ y s' ∂gauss ι) * ofReal (C.m (n + 1) s' x')

structure Sound (ε : ℝ) : Prop where
  geo : C.Valid
  eps : 0 ≤ ε
  m0 : ∀ n s x, 0 ≤ C.m n s x
  harm : ∀ n s x, Harm (C.L n s x) (C.v n s x)
  disc : ∀ n s x x', Up.Disc (C.next n s x x')
  link : ∀ n < C.N, 0 < n → ∀ s, C.Link ε n s

variable (n : ℕ) (t : ℝ) (ω : σ × (ι → ℝ))

def tot : ℝ := ∑ x ∈ range (C.K n), C.m n ω.1 x * C.L n ω.1 x t ω.2

/-- The posterior at time `t` of step `n`, given `ω = (state, Y_t)`. -/
def post (x : ℕ) : ℝ := C.m n ω.1 x * C.L n ω.1 x t ω.2 / C.tot n t ω

def b (x : ℕ) : ι → ℝ := C.post n t ω x • (C.v n ω.1 x t ω.2 - ∑ y ∈ range (C.K n), C.post n t ω y • C.v n ω.1 y t ω.2)

variable [MeasurableSpace σ] (ν : Measure σ)

/-- The law of `ω`.  Jointly with the atom it is `ν(ds) m s x L s x t y N(0, t)(dy)`. -/
def joint : Measure (σ × (ι → ℝ)) := (ν.prod ((gauss ι).map (√t • ·))).withDensity fun ω => ofReal (C.tot n t ω)

def Q (st : ℕ → ι → ℝ) (w : ι → ℝ) : ℝ≥0∞ := ∫⁻ ω', ofReal (∑ a, C.form n (C.b n t ω · ⬝ᵥ w) (C.b n t ω' · a) ^ 2) ∂C.joint n t ν +
  ofReal (∑ a, C.form n (C.b n t ω · ⬝ᵥ w) (st · a) ^ 2)

/-- For countable `σ`.  `ν n` dominates the simulation up to a factor `M`, and its value with the extra columns `st` is at most `V`. -/
structure Certifies (ν : ℕ → Measure σ) (st : ℕ → ℝ → ℕ → ι → ℝ) (M V : ℝ) : Prop where
  pos : 0 ≤ V
  mass : ∀ n ≤ C.N, ∀ t ∈ Set.Icc 0 1, C.joint n t (ν n) .univ ≤ 1
  dom : ∀ n ≤ C.N, 0 < n → ∀ x < C.K n, ∀ F : σ → Draw → ℝ≥0∞, (∀ s, Measurable (F s)) →
    ofReal (C.μ n x) * ∫⁻ d, (C.sim d n x).elim 0 (F · (part d n)) ∂law ≤ ofReal M * ∫⁻ s, ofReal (C.m n s x) * ∫⁻ d, F s d ∂law ∂ν n
  value : ∑ n ∈ range C.N, ∫⁻ t in Set.Ioo 0 1, ∫⁻ ω, fid (C.Q n t ω (ν n) (st n t)) ∂C.joint n t (ν n) ≤ ofReal V

end Chain
end Lo

end
end

section -- Lo.Gauss




/-! Gaussian identities, and solutions `L` of the backward heat equation with gradient `G`. -/

noncomputable section
namespace Lo.Fl
open MeasureTheory ProbabilityTheory Finset Matrix AMP Filter Topology
open HR (gauss Gr)
open ENNReal (ofReal)
open Real (exp)

variable {ι : Type} [Fintype ι] {L L' : ℝ → (ι → ℝ) → ℝ} {G G' : ℝ → (ι → ℝ) → ι → ℝ} {t t' : ℝ}

structure Heat (L : ℝ → (ι → ℝ) → ℝ) (G : ℝ → (ι → ℝ) → ι → ℝ) : Prop where
  pos : ∀ t y, 0 ≤ L t y
  m : ∀ t, Measurable (L t)
  m' : ∀ t, Measurable (G t)
  le : ∃ g, Gr g ∧ ∀ t ∈ Set.Icc 0 1, L t ≤ g
  mean : ∀ {t t'}, 0 ≤ t → t' ∈ Set.Icc t 1 → ∀ y, ∫ u, L t' (y + √(t' - t) • u) ∂gauss ι = L t y
  cont : ∀ t ∈ Set.Ioo 0 1, ∀ y, ContinuousAt L.uncurry (t, y)
  deriv : ∀ t ∈ Set.Ioo 0 1, ∀ y w, HasDerivAt (fun r : ℝ => L t (y + r • w)) (G t y ⬝ᵥ w) 0

namespace Heat

end Heat
end Lo.Fl

end
end

section -- Lo.Probe


/-! A lower bound on `tr √Q` that is a sum over probes, each of them bilinear in two independent samples. -/

noncomputable section
namespace Lo.Test
open MeasureTheory Finset Matrix AMP
open ENNReal (ofReal)
open scoped MatrixOrder

variable {ι X : Type} [Fintype ι] [DecidableEq ι] {M N : Matrix ι ι ℝ}

def Con (M : Matrix ι ι ℝ) : Prop := ∀ x, x ᵥ* M ⬝ᵥ x ᵥ* M ≤ x ⬝ᵥ x

/-- The weight, out of `65536`, of a mode of size `y` in a probe of size `x`. -/
def coupling (x y : ℕ) := let r := 65536 * (x - (y + 1)) / x; 65536 - r * r / 65536

/-- Ideally the rows of `V` are eigenvectors of `Q`, with eigenvalues `(unit * n) ^ 2`. -/
structure Cert (ι : Type) [Fintype ι] where
  V : Matrix ι ι ℝ
  unit : ℝ
  n : ι → ℕ
  con : Con V
  u0 : 0 < unit
  n0 : ∀ a, 0 < n a

/-- `E κ f` and `E κ²`, for the whitened features `f` and some `κ`. -/
abbrev Mom (ι : Type) := (ι → ℝ) × ℝ

def Mom.scale (p : Mom ι) (s : ℝ) : Mom ι := (s • p.1, s ^ 2 * p.2)

namespace Cert
variable (c : Cert ι) (a : ι) {p q : Mom ι} {x y : Mom ι × Mom ι} {θ S : ℝ} {Q : (ι → ℝ) → ℝ}

def d : ℝ := c.unit * c.n a

def dot (z z' : ι → ℝ) : ℝ := ∑ b, coupling (c.n a) (c.n b) / 65536 * z b * z' b

def pole (θ : ℝ) (p q : Mom ι) : ℝ := p.1 a + q.1 a - (1 - θ) * (p.2 + q.2) / 2 - θ * c.dot a p.1 q.1

def poles (x y : Mom ι × Mom ι) : ℝ := c.d a * (3 / 7 * c.pole a 0.9 x.1 y.1 + 4 / 7 * c.pole a 0.2 x.2 y.2)

def shrink (θ S : ℝ) (p : Mom ι) : ℝ := max 0 (min 1 (2 * (p.1 a + S) / ((1 - θ) * p.2 + θ * c.dot a p.1 p.1 + S + 1 / 1000000)))

/-- Shrinking costs little at the pole `0.9`, which also gets the other one's surplus. -/
def clip (p : Mom ι) := let q := p.scale (c.shrink a 0.2 0 p); (p.scale (c.shrink a 0.9 (4 / 3 * c.pole a 0.2 q q) p), q)

def pay (p q : Mom ι) := c.poles a (c.clip a p) (c.clip a q)

end Cert
end Lo.Test

end
end

section -- Lo.Term



/-! The estimator at one test.  There are `m` rounds of `n` paths.  Each path is probed against two disjoint sets of `H` other rounds. -/

noncomputable section
namespace Lo.Test
open MeasureTheory Finset Matrix Chance
open Up (Disc)
open ENNReal (ofReal)
open scoped ENNReal

variable {σ α ι X J : Type} [Fintype ι] [DecidableEq ι] [MeasurableSpace σ] [MeasurableSpace X] [Fintype J]

def sqr (w : ι → ℝ) (M : Matrix ι ι ℝ) : ℝ := w ᵥ* M ⬝ᵥ w ᵥ* M

def Cert.mom (c : Cert ι) (M : Matrix ι ι ℝ) (κ : ι → ℝ) : Mom ι := (c.V *ᵥ M *ᵥ κ / c.d, κ ⬝ᵥ κ)

/-- A relative error `r`, and what an error `δ` in columns of size `B` costs. -/
structure Tol (ι : Type) [Fintype ι] where
  (r B δ e : ℝ)
  r1 : 1 < r
  r2 : r ≤ 1.5
  δ0 : 0 ≤ δ
  e0 : 0 ≤ e
  le : r * (2 * B * δ * Fintype.card ι) ^ 2 ≤ (r - 1) * e ^ 2

variable (T : Tol ι)

/-- A test, at a random moment `u`.  The program sees data of type `α`, whose `view` approximates `b`. -/
structure Scene (σ α ι : Type) [MeasurableSpace σ] where
  K : ℕ
  S : ℕ → ℕ → ℝ
  P : ℝ → Measure (σ × (ι → ℝ))
  b : ℝ → σ × (ι → ℝ) → ℕ → ι → ℝ
  stock : ℝ → ℕ → ι → ℝ
  view : ℝ → α → ℕ → ι → ℝ
  state : α → σ

namespace Scene
variable (E : Scene σ α ι) (u : ℝ) {p q p' q' : ℕ → ι → ℝ}

def pair (p q : ℕ → ι → ℝ) : Matrix ι ι ℝ := fun a b => ∑ x ∈ range E.K, p x a * ∑ y ∈ range E.K, q y b * E.S x y

def Q (ω w) := ∫⁻ ω', ofReal (sqr w (E.pair (E.b u ω) (E.b u ω'))) ∂E.P u + ofReal (sqr w (E.pair (E.b u ω) (E.stock u)))

def worth (ω) := ofReal T.r * fid (E.Q u ω) + ofReal (2 * T.e * Fintype.card ι)

def Small (B : ℝ) (p : ℕ → ι → ℝ) : Prop := ∀ a, ∑ x ∈ range E.K, |p x a| ≤ B

def Near (p q) := E.Small T.B p ∧ E.Small T.B q ∧ E.Small T.δ (p - q)

structure Good : Prop where
  S : ∀ x y, |E.S x y| ≤ 1
  mass : E.P u .univ ≤ 2
  meas : ∀ x a, Measurable (E.b u · x a)
  stock : E.Small T.B (E.stock u)

variable {E T u}

end Scene

structure Plan (σ α ι : Type) [Fintype ι] where
  (m n H splits : ℕ)
  mate : (r s side h : ℕ) → ℕ
  dat : (j : ℕ) → Draw → α
  W : ℝ → α → ℝ
  share : σ → ℕ
  cert : α → Cert ι
  κ : α → ι → (Fin H × Fin n → α) → Option (Fin H × Fin n) → ι → ℝ

namespace Plan
variable (A : Plan σ α ι) (E : Scene σ α ι) (u : ℝ)

def half (o a) (x : _ → α) :=
  ∑ q, Option.elim q (1 : ℝ) (fun q => A.W u (x q) / A.H) • (A.cert o).mom (E.pair (E.view u o) (q.elim (E.stock u) fun q => E.view u (x q))) (A.κ o a x q)

def pay (a) (z : α × _ × _) := A.W u z.1 * (A.share (E.state z.1) * (A.cert z.1).pay a (A.half E u z.1 a z.2.1) (A.half E u z.1 a z.2.2))

def side (r s k : ℕ) (d : Draw) (q : Fin A.H × Fin A.n) : α := A.dat q.2 (part d (A.mate r s k q.1))

def data (r s j d) := (A.dat j (part d r), A.side r s 0 d, A.side r s 1 d)

def term (i : ℕ × ℕ × ℕ × ι) (d : Draw) : ℝ := A.pay E u i.2.2.2 (A.data i.1 i.2.1 i.2.2.1 d)

structure Good : Prop where
  W0 : ∀ u o, 0 ≤ A.W u o
  disc : ∀ j, Disc (A.dat j)
  mate : ∀ r < A.m, ∀ s < A.splits, ∀ k < 2, ∀ h < A.H, A.mate r s k h ≠ r ∧ ∀ k' < 2, ∀ h' < A.H, A.mate r s k h = A.mate r s k' h' → k = k' ∧ h = h'

variable {A E T u} (h : A.Good)
include h

variable [MeasurableSpace α] [Countable α] [MeasurableSingletonClass α]

def μ (A : Plan σ α ι) : Measure (Fin A.H × Fin A.n → α) := (Measure.pi fun _ : Fin A.H => law).map fun d q => A.dat q.2 (d q.1)

end Plan
end Lo.Test

end
end

section -- Lo.Spec


/-! What one group outputs, in terms of the simulator's records and of arbitrary black boxes.  Definitions only.
All the probability is in `Fmt.Claim`, so that the test program has only to equal `Kind.out`. -/

noncomputable section
namespace Lo.Test
open MeasureTheory Finset Matrix Chance
open ENNReal (ofReal)

/-- A function of the step and the state.  Atom `j < cnt` is at `pos j` and has mass `exp (-lg j / 2 ^ 27)`. -/
structure St where
  cnt : ℕ
  (pos lg : ℕ → ℕ)
  gain : (j c : ℕ) → ℕ
  vec : (j c a : ℕ) → ℕ

/-- What is known before the step's own dice are rolled: the slot of the hidden atom, its final cell, and the raw material of `vec` and `gain`.
Paths of one round may share a step.  Then `mult` is their number on one of them, and 0 on the others. -/
structure Old extends St where
  (hid mult goal dim : ℕ)
  key : ℕ → ℕ
  digit : (j key c w k : ℕ) → ℕ
  raw : (j key c : ℕ) → ℕ

/-- What is known before the sign is drawn, such as the likelihoods for each sign. -/
structure Pre extends Old where
  coin : ℕ
  (dice lik : ℕ → ℕ)

/-- One step of one path.  `ok = 0` if there is no observation.  `xi l` is level `l` of the bridge noise. -/
structure Rec extends Pre where
  (sign ok : ℕ)
  Y : ℕ → ℕ
  xi : (l w : ℕ) → ℕ

def gamble (f : ℕ → ℕ) (w c : ℕ) :=
  let price := ∑ c ∈ range 6, f c
  if w < price then w else w - price + 6 * f c

/-- A bet on the coin, by one who sees only the dice rotated by it. -/
def Pre.spin (P : Pre) (f : Old → (ℕ → ℕ) → ℕ → ℕ) (w : ℕ) :=
  let f := f P.toOld fun w => P.dice (w + 10 * P.coin)
  gamble f w P.coin

def lane (f : ℕ → ℕ) (a : ℕ) : ℕ := f (a / 4) / 65536 ^ (a % 4) % 65536

/-- `m` independent rounds, each of `n` paths of `N` steps.  Path `g` ends in the cell of the point `(left + g % n * len + randint len) % M` of `[0, M)`. -/
structure Win where (N m n len : ℕ)

structure Fmt where
  (N M D r L R Z Zv Zy : ℕ)
  (h τ : ℝ)
  S : (n x y : ℕ) → ℝ
  /-- The field of the deterministic columns, such as `√α * S μ`. -/
  stock : (n : ℕ) → (t : ℝ) → (x a : ℕ) → ℝ
  ways : (n : ℕ) → ℕ
  /-- The density of the marginal, times `2 ^ 30`. -/
  marg : (n x : ℕ) → ℕ
  src : Win → (left : ℕ) → Draw → (g n : ℕ) → Rec

/-- Test `t` is at step `t / 32`, in slot `t / 2 % 16`, with the bridge noise times `(-1) ^ t`. -/
def moment (t : ℕ) (u : ℝ) : ℝ := ((t / 2 % 16 : ℕ) + u) / 16

namespace Fmt
variable (F : Fmt) (t : ℕ) (u : ℝ) (R : Rec) (j : ℕ)

/-- A group starts with a random `left` below this, which says where its window is. -/
def places := 32 * F.M

def time : ℝ := F.τ * moment t u

def vec (c : ℕ) (a : Fin F.D) : ℝ := F.h * (R.vec j c a - F.Zv)

def U : Matrix (Fin F.D) (Fin F.r) ℝ := fun a c => R.gain j c / 256 * F.vec R j c a

def point (a : Fin F.D) : ℝ := F.h * (F.time t u * (lane R.Y a - F.Zy) +
  (-1) ^ t * √(F.time t u * (1 - F.time t u) * (1 - 1 / F.R ^ 2)) * ∑ l ∈ range F.L, (lane (R.xi l) a - F.Z : ℝ) / F.R ^ l)

def mass : ℝ := Real.exp (-R.lg j / 2 ^ 27) * quad (F.vec R j 0) (F.U R j) (F.time t u) (F.point t u R)

def post : ℝ := F.mass t u R j / ∑ i ∈ range R.cnt, F.mass t u R i

def grad : Fin F.D → ℝ := √F.τ • quadGrad (F.vec R j 0) (F.U R j) (F.time t u) (F.point t u R)

def col : Fin F.D → ℝ := F.post t u R j • (F.grad t u R j - ∑ i ∈ range R.cnt, F.post t u R i • F.grad t u R i)

def field (x : ℕ) (a : Fin F.D) : ℝ := ∑ j ∈ range R.cnt, F.col t u R j a * F.S (t / 32) x (R.pos j)

def pair (f : ℕ → Fin F.D → ℝ) : Matrix (Fin F.D) (Fin F.D) ℝ := fun a b => ∑ j ∈ range R.cnt, F.col t u R j a * f (R.pos j) b

end Fmt

/-- The black boxes of one test. -/
structure Box (D : ℕ) where
  win : ℕ → ℕ
  cert : Rec → Cert (Fin D)
  κ₀ : Rec → Fin D → (half : ℕ → ℕ → Rec) → Fin D → ℝ
  κ : Rec → Fin D → (half : ℕ → ℕ → Rec) → (h j : ℕ) → Fin D → ℝ

/-- A weight, a test, the outer's round, a split, the outer's stratum, and a probe. -/
structure Pick (D : ℕ) where (w : ℝ) (t r s j : ℕ) (a : Fin D)

structure Kind (F : Fmt) extends Win where
  (H splits mean : ℕ)
  mate : (r s side h : ℕ) → ℕ
  start : (left : ℕ) → ℕ
  share : (left n : ℕ) → St → ℕ
  box : (left v t : ℕ) → Box F.D
  pick : (left v : ℕ) → (src : ℕ → ℕ → Rec) → Draw → Pick F.D
  cash : (left : ℕ) → ℕ
  ghost : (left n : ℕ) → Old → (dice : ℕ → ℕ) → (coin : ℕ) → ℕ
  price : (left n : ℕ) → Pre → ℕ
  prize : (left n : ℕ) → Pre → (sign : ℕ) → ℕ

namespace Kind
variable {F : Fmt} (k : Kind F) (B : Box F.D) (t : ℕ) (u : ℝ) (left : ℕ) (src : ℕ → ℕ → Rec)

def W (R : Rec) : ℝ := if R.ok = 0 ∨ B.win (R.pos R.hid) = 0 then 0 else
  k.len / F.M / (∑ j ∈ range R.cnt, B.win (R.pos j) * F.post t u R j + 1 / 1073741824) * (F.marg k.N (R.pos R.hid) / 2 ^ 30)

def half (o : Rec) (a : Fin F.D) (X : ℕ → ℕ → Rec) : Mom (Fin F.D) :=
  (B.cert o).mom (F.pair t u o fun x b => F.stock (t / 32) (moment t u) x b) (B.κ₀ o a X) +
    ∑ h ∈ range k.H, ∑ j ∈ range k.n, (k.W B t u (X h j) / k.H) • (B.cert o).mom (F.pair t u o (F.field t u (X h j))) (B.κ o a X h j)

def term (v : ℕ) (p : Pick F.D) : ℝ :=
  let B := k.box left v p.t
  let o := src (k.n * p.r + p.j) (p.t / 32)
  let half side := k.half B p.t u o p.a fun h j => src (k.n * k.mate p.r p.s side (h % k.H) + j % k.n) (p.t / 32)
  k.W B p.t u o * (k.share left (p.t / 32) o.toSt * (B.cert o).pay p.a (half 0) (half 1))

def wealth : ℕ → ℕ
  | 0 => k.cash left
  | i + 1 =>
    let n := i / (k.m * k.n)
    let R := src (i % (k.m * k.n)) n
    let w := R.spin (k.ghost left n) (wealth i)
    if R.mult = 0 then wealth i else if w < k.price left n R.toPre then w else w - k.price left n R.toPre + k.prize left n R.toPre R.sign

def out (d : Draw) : ℝ :=
  let left := randint d 0 F.places
  let v := randint (part d 0) 0 65536
  let e := part (part d 0) 0
  let src := F.src k.toWin (k.start left) (part e 0)
  let p := k.pick left v src (part e 1)
  (k.wealth left src (k.N * (k.m * k.n)) + 1 + p.w * k.term (uniform (part d 0) 0) left src v p) / 1073741824

structure Good : Prop where
  size : 0 < k.N ∧ k.N ≤ F.N ∧ 0 < k.m ∧ 0 < k.n ∧ 0 < k.H ∧ 0 < k.len ∧ k.n * k.len ≤ F.M
  mate : ∀ r < k.m, ∀ s < k.splits, ∀ e < 2, ∀ h < k.H, k.mate r s e h < k.m ∧ k.mate r s e h ≠ r ∧
    ∀ e' < 2, ∀ h' < k.H, k.mate r s e h = k.mate r s e' h' → e = e' ∧ h = h'
  cash : ∑ left ∈ range F.places, k.cash left ≤ F.places * k.mean
  fair : ∀ left n P, ∑ c ∈ range (F.ways n), k.prize left n P c ≤ F.ways n * k.price left n P
  disc : ∀ left v src, Up.Disc (k.pick left v src)
  w0 : ∀ left v src e, 0 ≤ (k.pick left v src e).w
  pick : ∀ left v src (Y : ℕ → ℕ → ℕ → ℕ → Fin F.D → ENNReal),
    ∫⁻ e, (let p := k.pick left v src e; ofReal p.w * Y p.t p.r p.s p.j p.a) ∂law ≤
      ∑ t ∈ Ico (32 * (k.N - 1)) (32 * k.N), ∑ r ∈ range k.m, ∑ s ∈ range k.splits, ∑ j ∈ range k.n, ∑ a, Y t r s j a

end Kind

def Fmt.Rate (F : Fmt) (k : ℕ → Kind F) (G : ℕ) (rate : ℝ) : Prop :=
  ∀ n < F.N, ∀ s, (∑ i ∈ range G, (k i).m * (k i).splits * ∑ left ∈ range F.places, (k i).share left n s : ℕ) ≤ 33554432 * F.places * rate

/-- The test may stop after any number of groups.  Proved in Lo.Root. -/
def Fmt.Claim (F : Fmt) (V : ℝ) : Prop := ∀ (G : ℕ) (k : ℕ → Kind F) (P : Draw → Prop), (∀ i < G, (k i).Good) →
  (1 : ℝ) / 10 ^ 9 < law.real {d | P d} → ∃ d, P d ∧ ∀ G' ≤ G, ∀ rate, F.Rate k G' rate →
    ∑ i ∈ range G', (Real.log ((k i).out (part d i)) + 1 - ((k i).mean + 1) / 1073741824) ≤ rate * V + 20.73

end Lo.Test

end
end

section -- Lo.Lat


/-! A sum over a lattice is a Gaussian integral, so a discrete Gaussian carries almost all the information of a continuous one. -/

noncomputable section
namespace Lo
set_option maxHeartbeats 200000
open MeasureTheory ProbabilityTheory Finset Matrix AMP Fl
open HR (gauss)
open ENNReal (ofReal)
open Real (exp)
open scoped MatrixOrder ENNReal Real

variable {ι κ α : Type} [Fintype ι] [Fintype κ] [DecidableEq κ] {e h s t : ℝ} {A B : ℝ≥0∞} {L : ℝ → (ι → ℝ) → ℝ}

def Close (e : ℝ) (A B : ℝ≥0∞) : Prop := A ≤ ofReal (exp e) * B ∧ B ≤ ofReal (exp e) * A

def pt (h : ℝ) (Y : ι → ℤ) (i : ι) : ℝ := h * Y i

/-- The discrete Gaussian's weight at the point `y` of a lattice with spacing `h`. -/
def dg (h : ℝ) (y : ι → ℝ) : ℝ≥0∞ := ∏ i, ofReal (h * gaussianPDFReal 0 1 (y i))

/-- The weight of reaching `Y` at time 1, from `y` at time `t`. -/
def reach (h t : ℝ) (y Y : ι → ℝ) : ℝ≥0∞ := dg (h / √(1 - t)) ((√(1 - t))⁻¹ • (Y - y))

/-- Up to time `s`, it makes no difference if the path must end on the lattice. -/
def Lat (h s : ℝ) (L : ℝ → (ι → ℝ) → ℝ) : Prop := ∀ t ∈ Set.Icc 0 s, ∀ y,
  Close (Fintype.card ι * 2e-10) (∑' Y, reach h t y (pt h Y) * ofReal (L 1 (pt h Y))) (ofReal (L t y))

end Lo

end
end

section -- Lo.Dice



/-! Sampling discrete Gaussians: four from a word, and a low-rank precision by rejection. -/

noncomputable section
namespace Lo.Dice
set_option maxHeartbeats 200000
open MeasureTheory ProbabilityTheory Finset Matrix Chance
open Up (Disc)
open ENNReal (ofReal)
open Real (exp)
open scoped ENNReal

variable {ι κ α : Type} [Fintype ι] [Fintype κ] [DecidableEq κ] [Countable α] {e h : ℝ}

/-- Four uniform numbers of 63 bits, whose leading 16 bits come from one word. -/
def unit (d : Draw) (k : ℕ) : ℕ := 140737488355328 * (randint d 0 18446744073709551615 / 65536 ^ k % 65536) + randint d (k + 1) 140737488355328

/-- `q` inverts `cdf`, which describes the discrete Gaussian with spacing `h`, plus `Z`. -/
structure Quantile (h : ℝ) (Z : ℕ) (cdf q : ℕ → ℕ) : Prop where
  inv : ∀ u < 2 ^ 63, q u < 2 * Z ∧ cdf (q u) ≤ u ∧ u < cdf (q u + 1)
  le : ∀ v < 2 * Z, (cdf (v + 1) - cdf v : ℕ) ≤ (2 ^ 63 + 2 ^ 30) * (h * exp (-(h * (v - Z)) ^ 2 / 2) / √(2 * Real.pi))

def noise (D Z : ℕ) (q : ℕ → ℕ) (d : Draw) (i : Fin D) : ℤ := q (unit (part d (i / 4)) (i % 4)) - Z

structure White (h : ℝ) (f : Draw → ι → ℤ) : Prop where
  disc : Disc f
  le : ∀ Y, law {d | f d = Y} ≤ ofReal (exp (Fintype.card ι * 2e-10)) * dg h (pt h Y)

/-- `f` draws the end of the path that has likelihood `L`, on the lattice. -/
structure Samples (e h : ℝ) (L : ℝ → (ι → ℝ) → ℝ) (f : Draw → Option (ι → ℤ)) : Prop where
  disc : Disc f
  le : ∀ Y, law {d | f d = some Y} ≤ ofReal (exp e) * (dg h (pt h Y) * ofReal (L 1 (pt h Y)))

def first (f : Draw → Option α) : ℕ → Draw → Option α
  | 0, _ => none
  | n + 1, d => (f (part d n)).or (first f n d)

end Lo.Dice

end
end

section -- Lo.Model



/-! What the test needs from the simulator.  Definitions only.  For countable `σ`, `Root.Good.claim` in Lo.Root turns it into `Fmt.Claim`. -/

noncomputable section
namespace Lo.Test.Fmt
open MeasureTheory Finset Chance Dice

variable {σ : Type} (F : Fmt) (C : Chain σ (Fin F.D))

def ints (f : ℕ → ℕ) (Z : ℕ) (a : Fin F.D) : ℤ := lane f a - Z

structure Shows (n : ℕ) (s : σ) (R : Rec) : Prop where
  m : ∀ x, C.m n s x = ∑ j ∈ range R.cnt with R.pos j = x, Real.exp (-R.lg j / 2 ^ 27)
  L : ∀ j < R.cnt, ∀ t y, C.L n s (R.pos j) t y = quad (F.vec R j 0) (F.U R j) (F.τ * t) (√F.τ • y)
  v : ∀ j < R.cnt, ∀ t y, C.v n s (R.pos j) t y = √F.τ • quadGrad (F.vec R j 0) (F.U R j) (F.τ * t) (√F.τ • y)
  atom : ∀ j < R.cnt, R.pos j < C.K n ∧ ‖F.vec R j 0‖ ≤ 32 ∧ ∑ c, ∑ a, F.U R j a c ^ 2 ≤ 160
  Y : ‖pt F.h (F.ints R.Y F.Zy)‖ ≤ 32
  xi : ∀ l < F.L, ‖pt F.h (F.ints (R.xi l) F.Z)‖ ≤ 32

/-- The hidden atom at step `n` of the path with stratum `j` and draw `p`. -/
def atom (w : Win) (left j n : ℕ) (p : Draw) : ℕ :=
  C.ancs n p (w.N - n) ((left + j * w.len + randint p 512 w.len) % F.M / (F.M / C.K w.N))

structure Sampler (σ : Type) where
  st : (n : ℕ) → σ → St
  obs : (n : ℕ) → σ → (x : ℕ) → Draw → Option (Fin F.D → ℤ)
  noise : Draw → Fin F.D → ℤ

def Looks (n : ℕ) := 0 < n ∧ C.K (n + 1) = C.K n ∧ F.marg (n + 1) = F.marg n ∧ ∀ x r, C.anc n x r = x

structure Sampler.Sees {F : Fmt} (M : F.Sampler σ) (C : Chain σ (Fin F.D)) (n x : ℕ) (p : Draw) (s : σ) (R : Rec) : Prop where
  looks : F.Looks C n
  sim : C.sim p n x = some s
  st : R.toSt = M.st n s
  shows : F.Shows C n s R
  hid : R.pos R.hid = x
  obs : M.obs n s x (part (part p n) 0) = some (F.ints R.Y F.Zy)
  xi : ∀ l < F.L, F.ints (R.xi l) F.Z = M.noise (part (part (part p n) 2) l)

/-- The bets on record `i` are on the numbers from `4096 * i`, which nothing known by then depends on. -/
def Fair (G N : ℕ) (src : Draw → (g n : ℕ) → Rec) : Prop := letI S d i := src d (i % G) (i / G); ∀ i < N * G, ∀ d,
  ((S d i).mult ≠ 0 → (S d i).sign = randint d (4096 * i + 1) (F.ways (i / G)) ∧ (S d i).coin = randint d (4096 * i + 3) 6 ∧
    ∀ w, (S d i).dice w = randint d (4096 * i + (2948 + 5 * (w % 12))) 18446744073709551615) ∧
  ∀ e, (∀ k, k / 4096 ≠ i → randint e k = randint d k) → ∀ j ≤ i, (S e j).toOld = (S d j).toOld ∧
    ((j = i → ∀ k ≠ 4096 * i + 1, randint e k = randint d k) → (S e j).toPre = (S d j).toPre)

/-- Rounds are independent, and each path of a round has the right law. -/
def Sampler.Rounds {F : Fmt} (M : F.Sampler σ) (C : Chain σ (Fin F.D)) (w : Win) (left n : ℕ) : Prop :=
  ∃ (re : Draw → Draw) (f : (j : ℕ) → Draw → Rec), MeasurePreserving re law law ∧ ∀ j < w.n, Up.Disc (f j) ∧
    (∀ d, ∀ r < w.m, F.src w left d (w.n * r + j) n = f j (part (re d) r)) ∧
    ∃ path, MeasurePreserving path law law ∧ ∀ p, (f j p).ok ≠ 0 → ∃ s, M.Sees C n (F.atom C w left j n (path p)) (path p) s (f j p)

def Fits (w : Win) : Prop := 0 < w.N ∧ w.N ≤ F.N ∧ 0 < w.m ∧ 0 < w.n ∧ 0 < w.len ∧ w.n * w.len ≤ F.M

structure Model extends F.Sampler σ where
  size : C.N = F.N ∧ 0 < F.N ∧ F.N ≤ 512 ∧ 0 < F.M ∧ F.D ≤ 64 ∧ F.L ≤ 20 ∧ 2 ^ 120 ≤ F.R ^ F.L
  real : 0 < F.τ ∧ F.τ < 1 ∧ 0 < F.h ∧ F.h ^ 2 * F.R ^ 2 ≤ 0.8
  grid : ∀ n ≤ F.N, C.K n ∣ F.M ∧ ∀ x, C.μ n x = F.marg n x / 2 ^ 30 / C.K n
  S : ∀ n < F.N, ∀ x y, |C.S n x y| ≤ 1 ∧ (x < C.K n → y < C.K n → F.S n x y = C.S n x y)
  white : White F.h noise
  samples : ∀ n < F.N, ∀ s x, ∃ L, ∃ e ≤ 5e-7, Samples e F.h L (obs n s x) ∧ Lat F.h F.τ L ∧ ∀ t y, C.L n s x t y = L (F.τ * t) (√F.τ • y)
  ways : ∀ n, 0 < F.ways n
  src : ∀ w, F.Fits w → ∀ left, Up.Disc (F.src w left) ∧ F.Fair (w.m * w.n) w.N (F.src w left) ∧ ∀ n < w.N, toSampler.Rounds C w left n

end Lo.Test.Fmt

end
end

section -- Lo.Noise


/-! Independence on a `Draw`.  A geometric sum of discrete Gaussians is almost a continuous one. -/

noncomputable section
namespace Lo.Dice
open MeasureTheory ProbabilityTheory Finset Matrix Chance Up
open ENNReal (ofReal)
open Real (exp)
open HR (gauss)
open scoped ENNReal

variable {ι : Type} [Fintype ι] {F : (ι → ℝ) → ℝ≥0∞} {f : Draw → ι → ℤ} {h R : ℝ}

def jitter (h R : ℝ) (L) (k : ℕ → ι → ℤ) := √(1 - 1 / R ^ 2) • ∑ l ∈ range L, (R ^ l)⁻¹ • pt h (k l)

end Lo.Dice

end
end

section -- Lo.Run



/-! The best gain `opt` of a policy that ends in a given law, and its dynamic programming inequality. -/

noncomputable section
namespace Lo.Fl
open MeasureTheory ProbabilityTheory Finset Matrix AMP Filter
open HR (gauss Gval)
open scoped MatrixOrder

variable {X E E' : Type} [Fintype X] [DecidableEq X] [Nonempty X] {_ : MeasurableSpace E} {_ : MeasurableSpace E'}
  {ν : Measure E} {ν' : Measure E'} {H : E → X → ℝ} {H' : E' → X → ℝ} {k : E → Measure E'} {Γ Γ' : (X → ℝ) → ℝ} {v : ℝ}

structure Ker (X : Type) where
  S : Matrix X X ℝ
  anti : ∀ x y, S x y = -S y x
  le : ∀ n g (x : Fin n → X), g ⬝ᵥ (fun e => if e.1 < e.2 then S (x e.1) (x e.2) else 0) ≤ Univ.best n g

variable {S : Ker X}

def nq {ι κ : Type} [Fintype ι] [Fintype κ] (ψ : κ → ι → ℝ) (w : ι → ℝ) := ∑ a, (ψ a ⬝ᵥ w) ^ 2

/-- A policy ends in `(ν, H)`, has used the overlap `Γ`, and gains `v`.  The predictor `u` shows that step `j` was affordable. -/
def Run (S : Ker X) (ν : Measure E) (H : E → X → ℝ) (Γ : (X → ℝ) → ℝ) (v : ℝ) : Prop :=
  ∃ (Ω : Type) (m : MeasurableSpace Ω) (P : Measure Ω) (_ : IsProbabilityMeasure P) (F : Filtration ℕ m) (J : ℕ)
    (z : ℕ → Ω → X → ℝ) (e : Ω → E) (ψ : ℕ → X → X → ℝ), MeasurePreserving e P (marg ν H) ∧
    (∀ j < J, Measurable[F (j + 1)] (z j) ∧
      (∀ A B, MeasurableSet[F j] A → MeasurableSet B → P (A ∩ z j ⁻¹' B) = P A * gauss X B) ∧
      ∀ w, ∃ u : Ω → ℝ, Measurable[F j] u ∧ MemLp u 2 P ∧
        ∑ i ∈ range (j + 1), nq (ψ i) w + ∫ ω, u ω ^ 2 ∂P ≤ 2 * ∫ ω, u ω * nrm (H (e ω)) ⬝ᵥ w ∂P) ∧
    (∀ w, ∑ i ∈ range J, nq (ψ i) w ≤ Γ w) ∧ v = ∑ j ∈ range J, ∑ a, ∫ ω, z j ω a * nrm (H (e ω)) ⬝ᵥ S.S *ᵥ ψ j a ∂P

variable [IsProbabilityMeasure (marg ν H)] {π : E → Measure (E' × (X → ℝ))} {φ : X → X → ℝ}

def gain (S : Ker X) (H' : E' → X → ℝ) (φ : X → X → ℝ) (π : Measure (E' × (X → ℝ))) :=
  ∑ a, ∫ q, q.2 a * nrm (H' q.1) ⬝ᵥ S.S *ᵥ φ a ∂π

def opt (S : Ker X) (ν : Measure E) (H Γ) := sSup {v | Run S ν H Γ v}

end Lo.Fl

end
end

section -- Lo.Flow


/-! One unit of time: `opt` grows at least at the rate `E tr √Q`. -/

noncomputable section
namespace Lo.Fl
open MeasureTheory Finset Matrix AMP Filter Topology
open ENNReal (ofReal)
open HR (gauss)

variable {σ X ι E : Type} [Fintype X] [DecidableEq X] [Nonempty X] [Fintype ι] [MeasurableSpace E]
  [MeasurableSpace σ] [Countable σ] [MeasurableSingletonClass σ] {t t' v : ℝ} {S : Ker X}

structure Fam (σ X ι : Type) [Fintype ι] where
  L : σ → X → ℝ → (ι → ℝ) → ℝ
  G : σ → X → ℝ → (ι → ℝ) → ι → ℝ
  heat : ∀ s x, Heat (L s x) (G s x)

def ref (ι) [Fintype ι] (ν : Measure σ) (t : ℝ) := ν.prod ((gauss ι).map (√t • ·))

def sh (t : ℝ) (e : σ × (ι → ℝ)) (u : ι → ℝ) := (e.1, e.2 + √t • u)

namespace Fam
variable (F : Fam σ X ι) (ν : Measure σ)

def H (t) (e : σ × (ι → ℝ)) (x) := F.L e.1 x t e.2
def b (t) (e : σ × (ι → ℝ)) (x) := (∑ y, F.H t e y)⁻¹ • (F.G e.1 x t e.2 - nrm (F.H t e) x • ∑ y, F.G e.1 y t e.2)
def ρ (t t' e u) := (∑ x, F.H t' (sh (t' - t) e u) x) / ∑ x, F.H t e x
def η (t t' e k) := ∫ u, |F.ρ t t' e u - 1| * (k ⬝ᵥ u) ^ 2 ∂gauss ι
abbrev P (t) := marg (ref ι ν t) (F.H t)
abbrev g (t) := gq (ref ι ν t) (F.H t)
abbrev V (S) (Γ : ℝ → (X → ℝ) → ℝ) (t) := opt S (ref ι ν t) (F.H t) (Γ t)
end Fam
end Lo.Fl

end
end

section -- Lo.Chain



/-! A sound chain certifies its value.  Posteriors are pushed to the last grid, and a killed path is told its atom. -/

noncomputable section
namespace Lo
open MeasureTheory Finset Matrix Chance Fl
open ENNReal (ofReal)
open HR (gauss Gval)
open scoped ENNReal

variable {σ ι X E : Type} [Fintype ι] [Fintype X] [DecidableEq X] [Nonempty X] {_ : MeasurableSpace E}
  [MeasurableSpace σ] [Countable σ] [MeasurableSingletonClass σ] {n : ℕ} {t M : ℝ}

namespace Fl

variable {S : Ker X} {ν : Measure E} {H : E → X → ℝ} {D : (X → ℝ) → ℝ} {v : ℝ≥0∞}

end Fl

namespace Geo
variable (G : Geo)

def toEnd (n i : ℕ) (x : Fin (G.K G.N)) : ℝ :=
  if n < G.N then ∑ j ∈ range (G.K (n + 1)), G.T n i j * toEnd (n + 1) j x else if i = x then 1 else 0
termination_by G.N - n

def push (n) (p : ℕ → ℝ) (x) := ∑ i ∈ range (G.K n), G.toEnd n i x * p i

end Geo

namespace Chain.Sound
end Chain.Sound
end Lo

end
end

section -- Lo.Window



/-! The weighted paths of a round are dominated by the chain's law. -/

noncomputable section
namespace Lo.Test
open MeasureTheory Finset Chance Dice Up
open ENNReal (ofReal)
open HR (gauss)
open scoped ENNReal

variable {σ : Type} {F : Fmt} {C : Chain σ (Fin F.D)} {n t left x : ℕ} {u V : ℝ} {w : Win}

def Fmt.amp (F : Fmt) (t u) := (-1) ^ t * √(F.time t u * (1 - F.time t u))

def Fmt.exact (F : Fmt) (t u) (Y : Fin F.D → ℤ) (k ξ) := F.time t u • pt F.h Y + F.amp t u • (jitter F.h F.R F.L k + (F.R ^ F.L : ℝ)⁻¹ • ξ)

namespace Fmt.Model
end Fmt.Model
end Lo.Test

end
end

section -- Lo.Claim


/-! The mean of a group's output, and `Fmt.Claim`. -/

noncomputable section
namespace Lo.Test
open MeasureTheory Finset Matrix Chance Dice Up
open ENNReal (ofReal)
open scoped ENNReal

variable {σ : Type} [MeasurableSpace σ] [Countable σ] [MeasurableSingletonClass σ] {F : Fmt} {C : Chain σ (Fin F.D)} {k : Kind F}
  {t left : ℕ} {u V : ℝ} {ν : ℕ → Measure σ} {a : ℕ → ℝ → ℕ → Fin F.D → ℝ}

def worth (C : Chain σ (Fin F.D)) (ν : ℕ → Measure σ) (a : ℕ → ℝ → _) (f : ℕ → σ → ℕ) (n T) :=
  ofReal 1.000002 * ∫⁻ ω, f n ω.1 * (ofReal 1.000002 * fid (C.Q n T ω (ν n) (a n T)) + ofReal 3.2e-9) ∂C.joint n T (ν n)

structure Fmt.Stock (F : Fmt) (C : Chain σ (Fin F.D)) (a : ℕ → ℝ → ℕ → Fin F.D → ℝ) : Prop where
  meas : ∀ n x b, Measurable (F.stock n · x b)
  small : ∀ n, ∀ T ∈ Set.Icc 0 1, ∀ b, ∑ y ∈ range (C.K n), |a n T y b| ≤ 2 ^ 21
  eq : ∀ n < F.N, ∀ T, ∀ x ∈ range (C.K n), ∀ b : Fin F.D, F.stock n T x b = ∑ y ∈ range (C.K n), a n T y b * C.S n x y

namespace Fmt.Model
end Fmt.Model

end Lo.Test

end
end

section -- Fast.Trace


/-! Programs that gen/tracer.py turns into `numerics.py`.  Fast.TraceLink proves that the result is the same function.  notes/h6_lower.md is the manual. -/

namespace Tr
variable {α : Type} {i j n : ℕ} {f : ℕ → ℕ}

def cut [Zero α] (i : ℕ) (f : ℕ → α) (j : ℕ) : α := if j < i then f j else 0

@[simp] theorem cut_lt [Zero α] {f : ℕ → α} (h : j < i) : cut i f j = f j := if_pos h

def fix [Zero α] (F : (ℕ → α) → ℕ → α) (i : ℕ) : α := F (fun j => if j < i then fix F j else 0) i

theorem fix_eq [Zero α] (F : _ → _ → α) (i) : fix F i = F (cut i (fix F)) i := by rw [fix]; /-> ⊢ F (fun j => if j < i then fix F j else 0) i = F (cut i (fix F)) i -/ rfl

/-- A table whose entries may read earlier ones. -/
@[simp] def tape (n : ℕ) := fix (α := ℕ)
@[simp] def tapeR (n : ℕ) := fix (α := ℝ)
def tab (n : ℕ) (f : ℕ → α) := f
def tab2 (n m : ℕ) (f : ℕ → ℕ → α) := f
def tab3 (n m k : ℕ) (f : ℕ → ℕ → ℕ → α) := f
/-- A `tab` that may be filled in parallel, or read an enclosing tape.  The link unfolds it at each use. -/
def tabP (n : ℕ) (f : ℕ → α) := f
/-- Computes `x` here, not where it is used. -/
def pin (x : α) := x
/-- Computes `x` again at each use. -/
def lazy (x : α) := x
/-- Computes `x` even if it is unused. -/
def touch (x : ℕ) (k : α) := k
/-- Pins `f 0, .., f (n - 1)`. -/
def force (n : ℕ) (f : ℕ → α) := f
/-- Computes `x` in a function of its own. -/
def apart (x : α) := x
/-- Lookups in `x` are calls, which run more slowly but compile faster. -/
def slow (x : α) := x
/-- One copy of `k`, whose `n` arguments may be numbers, draws, results of `force`, or structures of these. -/
def shared (n : ℕ) (k : α) := k

/-! Rewrite with these.  Checking `pin (x + 2 ^ 25) = x + 2 ^ 25` by `rfl`, the kernel would unfold `+` first. -/
@[simp] theorem pin_eq (x : α) : pin x = x := (rfl)
@[simp] theorem lazy_eq (x : α) : lazy x = x := (rfl)
@[simp] theorem touch_eq (x : α) : touch n x = x := (rfl)
@[simp] theorem apart_eq (x : α) : apart x = x := (rfl)
@[simp] theorem slow_eq (x : α) : slow x = x := (rfl)
@[simp] theorem shared_eq (x : α) : shared n x = x := (rfl)
@[simp] theorem force_eq (x : ℕ → α) : force n x = x := (rfl)
@[simp] theorem tab_eq (x : ℕ → α) : tab n x = x := (rfl)
@[simp] theorem tabP_eq (x : ℕ → α) : tabP n x = x := (rfl)
@[simp] theorem tab2_eq (x : ℕ → ℕ → α) : tab2 i j x = x := (rfl)
@[simp] theorem tab3_eq (x : ℕ → ℕ → ℕ → α) : tab3 i j n x = x := (rfl)

/-- An unrolled loop. -/
noncomputable def iter (n : ℕ) (a : α) (F : ℕ → α → α) : α := n.rec a F
@[simp] theorem iter_zero (a : α) (F) : iter 0 a F = a := rfl
theorem iter_succ (a : α) (F) : iter (n + 1) a F = F n (iter n a F) := rfl

/-- A test of constants. -/
noncomputable def ifLe (i j : ℕ) (a b : α) : α := (i - j).rec a fun _ _ => b
@[simp] theorem ifLe_eq (a b : α) : ifLe i j a b = if i ≤ j then a else b := by
  simp only [ifLe, ← Nat.sub_eq_zero_iff_le]; /-> ⊢ Nat.rec a (fun x x_1 => b) (i - j) = if i - j = 0 then a else b -/ cases i - j <;> rfl

noncomputable def usum (n : ℕ) (f : ℕ → ℕ) : ℕ := iter n 0 fun i a => a + f i
@[simp] theorem usum_eq : usum n f = ∑ i ∈ .range n, f i := by induction n <;> simp_all [usum, iter_succ, Finset.sum_range_succ]

/-- `k` sums in one pass. -/
noncomputable def sums (n k : ℕ) (f : ℕ → ℕ → ℕ) : ℕ → ℕ := iter n (fun _ => 0) fun a s => force k fun i => s i + f a i
@[simp] theorem sums_eq (k f) : sums n k f = fun i => ∑ a ∈ .range n, f a i := by induction n <;> simp_all [sums, iter_succ, Finset.sum_range_succ]

/-- `t (o + k)`.  All constants `k ≤ top` share one bounds check. -/
def span (t : ℕ → ℕ) (top o k : ℕ) := let x := max (o + top) top; touch (t x) (t (x - (top - k)))
@[simp] theorem span_eq : span f n i j = f (i + min j n) := congrArg f (by omega)

/-- Computes both `x` and `y`. -/
def select (a b x y : ℕ) := if a < b then x else y
@[simp] theorem select_eq (x y) : select i j x y = if i < j then x else y := (rfl)

/-- One copy of `f` for each constant. -/
noncomputable def switch (top k : ℕ) (f : ℕ → α) := iter top (f 0) fun i x => if k ≤ i then x else f (i + 1)
@[simp] theorem switch_eq (f : ℕ → α) : switch n j f = f (min j n) := by unfold switch; /-> ⊢ (iter n (f 0) fun i x => if j ≤ i then x else f (i + 1)) = f (min j n) -/ induction n <;> grind [iter_succ, iter_zero]

/-- `k (iter m a F)`, where `m` is `n` clamped to `[lo, lo + more]`.  Only `n` may vary. -/
noncomputable def upTo {β : Type} (lo more n : ℕ) (a : α) (F : ℕ → α → α) (k : α → β) : β :=
  let k := shared 1 k
  iter more k (fun i next a => if n ≤ lo + (more - 1 - i) then k a else apart (next (F (lo + (more - 1 - i)) a))) (iter lo a F)

@[simp] theorem upTo_eq {β : Type} (lo more) (a : α) (F) (k : α → β) : upTo lo more n a F k = k (iter (max lo (min n (lo + more))) a F) := by
  suffices ∀ i j, j + i = more → (iter i k (fun i next a => if n ≤ lo + (more - 1 - i) then k a else next (F (lo + (more - 1 - i)) a))) (iter (lo + j) a F) =
    k (iter (max (lo + j) (min n (lo + more))) a F) from this more 0 (by simp)
  intro i
  --> i : ℕ
  --> ⊢ ∀ (j : ℕ), j + i = more → iter i k (fun i next a => if n ≤ lo + (more - 1 - i) then k a else next (F (lo + (more - 1 - i)) a)) (iter (lo + j) a F) = k (iter (max (lo + j) (min n (lo + more))) a F)
  induction i with
  --> ⊢ ∀ (j : ℕ), j + 0 = more → iter 0 k … (iter (lo + j) a F) = …
  | zero => simp
  | succ i ih =>
    --> ih : ∀ (j : ℕ), j + i = more → iter i k (fun i next a => if n ≤ lo + (more - 1 - i) then k a else next (F (lo + (more - 1 - i)) a)) (iter (lo + j) a F) = k (iter (max (lo + j) (min n (lo + more))) a F)
    --> ⊢ ∀ (j : ℕ), j + (i + 1) = more → iter (i + 1) k … (iter (lo + j) a F) = …
    intro j e
    --> j : ℕ;  e : j + (i + 1) = more
    rw [iter_succ, show more - 1 - i = j by omega]
    --> ⊢ (if n ≤ lo + j then k (iter (lo + j) a F) else iter i k … (F (lo + j) (iter (lo + j) a F))) = …
    erw [ih (j + 1) (by omega)]
    --> ⊢ (if n ≤ lo + j then k (iter (lo + j) a F) else k (iter (max (lo + (j + 1)) (min n (lo + more))) a F)) = …
    split_ifs <;> congr 2 <;> omega

theorem fix_unique [Zero α] (z : ℕ → α) (z0 : z 0 = 0) (B : ℕ → (ℕ → ℕ → ℕ → α) → α) (f : ℕ → α)
    (h : ∀ i, f i = B i fun j c e => if j < i ∨ j < min i (c / 2) ∨ j < min i (c / 4) ∨ j < min i (c / 8) then f j else z (e % 1)) :
    f = fix fun g i => B i fun j _ _ => g j :=
  funext fun i => i.strong_induction_on fun i ih => by rw [h, fix]; congr; ext j; /-> j : ℕ  ⊢ (if j < i ∨ j < min i (x✝¹ / 2) ∨ j < min i (x✝¹ / 4) ∨ j < min i (x✝¹ / 8) then f j else z (x✝ % 1)) = (fun j => if j < i then fix (fun g i => B i fun j x x_1 => g j) j else 0) j -/ by_cases c : j < i <;> simp [c, ih, Nat.mod_one, z0]

theorem fix_nat : type_of% (fix_unique (·) rfl) := fix_unique id rfl

theorem fix_real : type_of% (fix_unique (α := ℝ) (↑) Nat.cast_zero) := fix_unique _ Nat.cast_zero

open Lean Meta Elab

def erased (e : Expr) : MetaM Bool := do
  let T ← inferType e
  isProp T <||> (·.isSome) <$> isClass? T <||> forallTelescope T fun _ T => pure (T.isSort && !T.isProp)

def ours (c : Name) : Bool := c ∈ [`plus, `select, `least, `most, `minus].map (`Numerics ++ ·) || c.getRoot ∈ [`Tr, `Lo] && c != ``fix

partial def dump (e : Expr) : StateRefT (NameMap Json) MetaM Json := do
  let var (x : FVarId) : MetaM Json := return s!"{← x.getUserName} {x.name}"
  let lam (x : Expr) (j : Json) : StateRefT (NameMap Json) MetaM Json := do if ← erased x then pure j else return .arr #["lam", ← var x.fvarId!, j]
  let bind (x b : Expr) := dump (b.instantiate1 x) >>= lam x
  match e with
  | .fvar x => var x
  | .lit (.natVal n) => return toJson n
  | .mdata _ e => dump e
  | .proj _ i e => return .arr #["proj", toJson i, ← dump e]
  | .lam x T b _ => withLocalDeclD x T (bind · b)
  | .letE x T v b _ => withLetDecl x T v fun x => return .arr #["app", ← bind x b, ← dump v]
  | mkApp3 (.const ``OfNat.ofNat _) (.const ``Real _) n _ => return .arr #["app", "real", ← dump n]
  | mkApp5 (.const ``OfScientific.ofScientific _) _ _ m (.const ``true _) n => return .arr #["app", "decimal", ← dump m, ← dump n]
  | .app .. => return .arr (#[.str "app"] ++ (← (#[e.getAppFn] ++ (← e.getAppArgs.filterM (not <$> erased ·))).mapM dump))
  | .const c us =>
    let info ← getConstInfo c
    if let .ctorInfo i := info then return ← forallTelescope (← inferType e) fun xs _ => do
      let fields ← (xs.extract i.numParams).mapM fun x => do if ← erased x then pure 0 else dump x
      xs.foldrM lam (.arr (#[.str "mk"] ++ fields))
    if (ours c || (← getProjectionFnInfo? c).any (!·.fromClass)) && !(← get).contains c then
      let j ← dump (info.instantiateValueLevelParams! us); modify (·.insert c j)
    return toJson c
  | _ => throwError "unsupported: {e}"

elab "#trace_out " path:str e:term : command => Command.liftTermElabM do
  let (j, s) ← (dump (← Term.withoutErrToSorry (Term.elabTermAndSynthesize e none))).run {}
  IO.FS.writeFile path.getString (Json.mkObj (("", j) :: s.toList.map (.map toString id))).compress

end Tr

end

section -- Lo.Kit


/-! Signed numbers, ragged tables and importance sampling, for traced programs. -/

noncomputable section
namespace Lo.Test
open Tr Chance Finset

/-- With a redundant modulus, g++ drops the overflow checks, and then the modulus. -/
def fsum (n : ℕ) (f : ℕ → ℕ) := iter (n - 1) (f 0) fun i s => (s + f (i + 1)) % 13835058055282163712

/-- The integer `p - n`. -/
structure Dif where (p n : ℕ)

namespace Dif
variable (k : ℕ) (a b : Dif) (B : ℕ)

def add : Dif := ⟨a.p + b.p, a.n + b.n⟩
def sub : Dif := ⟨a.p + b.n, a.n + b.p⟩
def neg : Dif := ⟨a.n, a.p⟩
def mul : Dif := ⟨a.p * b.p + a.n * b.n, a.n * b.p + b.n * a.p⟩
def smul : Dif := ⟨k * a.p, k * a.n⟩
def div : Dif := ⟨a.p / B, a.n / B⟩
def up := a.p + B - a.n
def nat := a.p - a.n
def abs := 2 * max a.p a.n - (a.p + a.n)
def sq := (a.mul a).nat
/-- `a + B`, clamped to `[0, 2 * B)`. -/
def enc := min (a.up B) (2 * B - 1)
/-- `enc` of the integer nearest to `a / k`. -/
def fix := min (a.up (B * k + k / 2) / k) (2 * B - 1)
def round : Dif := ⟨a.fix k B, B⟩
/-- The terms are clamped to `[-B, B)`. -/
def sum (f : ℕ → Dif) : Dif := ⟨∑ i ∈ range k, (f i).enc B, B * k⟩
def usum (f : ℕ → Dif) := iter (k - 1) (f 0) fun i s => s.add (f (i + 1))
/-- `∑ i < k, (x i - X) * (y i - Y)`. -/
def mac (X Y : ℕ) (x y : ℕ → ℕ) : Dif := ⟨fsum k (fun i => x i * y i) + k * X * Y, Y * fsum k x + X * fsum k y⟩
def macs (u X Y : ℕ) (x y : ℕ → ℕ → ℕ) : Dif := ⟨∑ h ∈ range k, (mac u X Y (x h) (y h)).up B, B * k⟩
def real : ℝ := if a.p < a.n then -↑a.neg.nat else a.nat

end Dif

scoped infixl:65 " +ᵈ " => Dif.add
scoped infixl:65 " -ᵈ " => Dif.sub
scoped infixl:70 " *ᵈ " => Dif.mul
scoped infixl:70 " /ᵈ " => Dif.div
scoped infixr:73 " •ᵈ " => Dif.smul

def bits (x a n : ℕ) := x / 2 ^ a % 2 ^ n

/-- `T i` is `256 * √i`. -/
def isqrt (T : ℕ → ℕ) (x : ℕ) :=
  let s := iter 4 (x, 1) fun i s => let b := 2 ^ (16 / 2 ^ i); let pick := select s.1 (256 * b * b); (pick s.1 (s.1 / (b * b)), pick s.2 (s.2 % 2 ^ 32 * b))
  iter 2 (s.2 * T s.1 / 256 + 1) fun _ y => (y + x / y) / 2

def tally (n : ℕ) (a b : ℕ → ℕ) := ∑ i ∈ range n, select (a i) (b i) 1 0

/-- Entry `o + k`, as in `Tr.span`. -/
abbrev Line := (top o k : ℕ) → ℕ

structure Mat where
  get : ℕ → ℕ → ℕ
  /-- Row `i`, from column `j` on. -/
  line : (i j : ℕ) → Line

instance : CoeFun Mat fun _ => ℕ → ℕ → ℕ := ⟨Mat.get⟩

def Mat.of (w : ℕ) (T : ℕ → ℕ) : Mat := ⟨fun i => let b := w * i; fun k => T (b + k), fun i j => let b := w * i + j; fun top o => span T top (b + o)⟩

def mat (n w : ℕ) (f : ℕ → ℕ → ℕ) := Mat.of w (tab (w * n) fun i => f (i / w) (i % w))

/-- Each entry is a function of the one to its left, or of `a`. -/
def scans (n w a : ℕ) (f : (i j left : ℕ) → ℕ) := Mat.of w (tape (w * n) fun T i => f (i / w) (i % w) (if i % w = 0 then a else T (i - 1)))

def grid (n w : ℕ) (f : ℕ → ℕ → ℕ) :=
  let T := mat n w f
  fun i => let r := T i; fun k => r (k % w)

def fold {α : Type} (tape : ℕ → ((ℕ → α) → ℕ → α) → ℕ → α) (n : ℕ) (a : α) (F : ℕ → α → α) := tape (n + 1) fun T i => if i = 0 then a else F (i - 1) (T (i - 1))

def prefixes (n : ℕ) (f : ℕ → ℕ) := fold tape n 0 fun i s => s + f i

def most (n : ℕ) (f : ℕ → ℕ) := slow <| let f := tab n f; fold tape n 1 (fun i s => max s (f i)) n

/-- The last `i < n` with `T i ≤ x`. -/
def find (T : ℕ → ℕ) (n x : ℕ) := apart <| slow <| iter 18 0 fun k j => let i := min (j + 2 ^ (17 - k)) (n - 1); select x (T i) j i

/-- The `i < n` for which `f i` is 1 and not 0: how many are below a bound, and the list. -/
def sieve (n : ℕ) (f : ℕ → ℕ) :=
  let T := fold tape n 0 fun i s => select 0 (f i) (s % 2 ^ 32 + 1 + 2 ^ 32 * i) s
  let k := slow (T n) % 2 ^ 32
  let L := fold tape k n fun _ i => T i / 2 ^ 32
  (fun i => T i % 2 ^ 32, fun j => L (k - j))

/-- A list of the pairs `(g, j)` with `j < cnt g`.  The `code` of a pair is `65536 * g + j`. -/
structure Rows where
  size : ℕ
  (off code : ℕ → ℕ)

def rows (n : ℕ) (cnt : ℕ → ℕ) : Rows :=
  let off := prefixes n cnt
  let size := slow (off n)
  ⟨size, off, tape (size + 1) fun T i => if size ≤ i then i - size else
    let k := if i = 0 then 0 else T (i - 1) + 1
    if i < off (k / 65536 + 1) then k else 65536 * find off n i⟩

namespace Rows
variable (r : Rows) (i g : ℕ)

def own := r.code i / 65536
def slot := r.code i % 65536

/-- Other pairs get rows past the end.  Lean sees those, though the checker never fills them, so a table over the rows needs no proof. -/
def idx := let b := r.off g; fun j => let k := 65536 * g + j % 65536; if r.code (b + j) = k then b + j else r.size + k

def memo {α : Type} (f : (g j : ℕ) → α) :=
  let T := tab r.size fun i => f (r.own i) (r.slot i)
  fun g => let row := r.idx g; fun j => T (row j)

/-- Sums over the slots up to that of row `i`. -/
def scan {α : Type} [AddCommMonoid α] (tape : ℕ → ((ℕ → α) → ℕ → α) → ℕ → α) (w : ℕ) (f : (g j a : ℕ) → α) :=
  let f := shared 3 f
  let T := tape (w * r.size) fun T k =>
    let i := k / w
    (if 0 < i ∧ 0 < r.slot i ∧ r.code (i - 1) + 1 = r.code i then T (k - w) else slow (∑ j ∈ range (r.slot i), f (r.own i) j (k % w))) +
      f (r.own i) (r.slot i) (k % w)
  fun i a => T (w * i + a % w)

end Rows

def partials (n : ℕ) (f : ℕ → ℕ) := let T := prefixes n f; fun i => slow (T (min i n))

/-- An index `i < n` drawn in proportion to `f`, and the inverse of its probability. -/
def sample (n : ℕ) (f : ℕ → ℕ) (e : Draw) : ℕ × ℝ :=
  let T := partials n f
  let x := randint e 0 (T n + 1)
  let i := find T n x % n
  (i, if i < n ∧ T i ≤ x ∧ x < T (i + 1) then (T n + 1 : ℕ) / (T (i + 1) - T i : ℕ) else 0)

def sampleThen {α : Type} (n : ℕ) (f : ℕ → ℕ) (k : ℕ → Draw → α × ℝ) (e : Draw) :=
  let c := sample n f e
  let x := k c.1 (part e 0)
  (x.1, c.2 * x.2)

end Lo.Test

end
end

section -- Lo.Ball


/-! Ball arithmetic in fixed point, which is ten times faster than the checker's.  Program only: Lo.Encl has the proofs. -/

noncomputable section
namespace Lo.Test
open Tr Finset

/-- The numbers within `rad` of `mid - 2 ^ 50`, in units of `2 ^ -40`, or all numbers if `nan ≤ rad`. -/
structure Ball where (mid rad : ℕ)

namespace Ball
variable (a b : Ball) (s n : ℕ)

def nan := 3 * 2 ^ 39
def dif : Dif := ⟨a.mid, 2 ^ 50⟩
def lo := select a.rad nan (a.mid - (2 ^ 50 + a.rad)) 0
def hi := a.mid + a.rad - 2 ^ 50
def size := a.dif.abs + a.rad
def check := shared 2 fun m r => select ((m + 1) % 2 ^ 51) 2 nan (min r nan)
def of (x : Dif) (r : ℕ) : Ball := ⟨x.enc (2 ^ 50), check (x.enc (2 ^ 50)) r⟩
/-- `n / 2 ^ s`. -/
def fixed : Ball := ⟨2 ^ 50 + 2 ^ (40 - s) * n, 0⟩
def exact (x : Dif) := of (2 ^ (40 - s) •ᵈ x) 0
def ratio : Ball := ⟨2 ^ 50 + 2 ^ 40 * s / n, 1⟩
def add := of (a.dif +ᵈ b.dif) (a.rad + b.rad)
def sub := of (a.dif -ᵈ b.dif) (a.rad + b.rad)
def total (f : ℕ → Ball) := of ⟨∑ i ∈ range n, (f i).mid, n * 2 ^ 50⟩ (∑ i ∈ range n, (f i).rad)

def mulMid := shared 2 fun x y : ℕ =>
  let high x : Dif := ⟨x / 2 ^ 20, 2 ^ 30⟩
  (high x *ᵈ high y +ᵈ ((x % 2 ^ 20) •ᵈ high y +ᵈ (y % 2 ^ 20) •ᵈ high x) /ᵈ 2 ^ 20).enc (2 ^ 50)

def mulRad := shared 3 fun m (a b : Ball) => check m (select (max a.rad b.rad) nan (((a.size / 2 ^ 28 + 1) * b.rad + (b.size / 2 ^ 28 + 1) * a.rad) / 4096 + 3) nan)

def mul : Ball := ⟨mulMid a.mid b.mid, mulRad (mulMid a.mid b.mid) a b⟩

end Ball

scoped infixl:65 " +ᵇ " => Ball.add
scoped infixl:65 " -ᵇ " => Ball.sub
scoped infixl:70 " *ᵇ " => Ball.mul

namespace Ball
variable (a b : Ball) (n w : ℕ)

def quot := shared 2 fun x y : ℕ => let y := max y 1; (iter 4 (min (x / y) 1024, x % y) fun _ s => (1024 * s.1 + 1024 * s.2 / y, 1024 * s.2 % y)).1

/-- The positive part of the quotient. -/
def div :=
  let lo := quot a.lo b.hi
  let hi := quot a.hi b.lo + 1
  of ⟨(lo + hi) / 2, 0⟩ (if a.rad < nan ∧ 0 < b.lo ∧ hi < 2 ^ 50 then (hi + 1 - lo) / 2 else nan)

def clamp : Ball := ⟨2 ^ 50 + min (a.mid - 2 ^ 50) (2 ^ 40), select a.rad nan (a.rad - (a.mid - (2 ^ 50 + 2 ^ 40))) (2 ^ 40)⟩

/-- Accurate on `[1, 16]`. -/
def sqrt :=
  let x := a.lo % 2 ^ 44
  let y := iter 3 (2 ^ 20 + x / 2 ^ 22) fun _ y => (y + x / y) / 2
  let y := fixed 40 (max (2 ^ 19 * y + 2 ^ 19 * x / y) (2 ^ 40))
  of y.dif (a -ᵇ y *ᵇ y).size

/-- `exp (64 * a)`. -/
def exp :=
  let r : Ball := ⟨max a.mid (2 ^ 50 - 5 * 2 ^ 37), a.rad⟩
  let e := iter 6 (⟨2 ^ 50, select r.size (2 ^ 40) (2 ^ 31) nan⟩ : Ball) fun k s => ratio 1 (iter (5 - k) 1 fun i p => (i + 1) * p) +ᵇ r *ᵇ s
  iter 6 e (fun _ e => e *ᵇ e) +ᵇ ratio 0 1

def code := shared 1 fun r => iter 3 (min (r / 2 ^ 30) 2046 + 6145) fun k c => select r (2047 * 1024 ^ (2 - k)) (r / 1024 ^ (2 - k) + (2048 * (2 - k) + 1)) c
def decode := shared 1 fun c => c % 2048 * select (c % 4096) 2048 1 1024 * select c 4096 1 (2 ^ 20)
def pack := 8192 * a.mid + code a.rad
def unpack : Ball := ⟨w / 8192, decode (w % 8192)⟩

def cond (c : Prop) [Decidable c] (a b : Unit → Ball) := unpack (if c then (a ()).pack else (b ()).pack)
def table (f : ℕ → Ball) := let T := tab n fun i => (f i).pack; fun i => unpack (T i)
def table2 (f : ℕ → ℕ → Ball) := let T := tab2 n w fun i j => (f i j).pack; fun i j => unpack (T i j)
def memo (r : Rows) (f : ℕ → ℕ → Ball) := let T := r.memo fun i j => (f i j).pack; fun i => let T := T i; fun j => unpack (T j)

def search := shared 2 fun (x : ℝ) (hint : ℕ) =>
  let y := 1099511627776 * x + 1125899906842624
  let ok (m : ℕ) := |y - m| < 0.501
  if ok hint then pack ⟨hint, 1⟩ else
    let m := slow (fold tape 51 0 (fun i m => if y + 0.499 < (m + 2 ^ (50 - i) : ℕ) then m else m + 2 ^ (50 - i)) 51)
    pack ⟨m, if ok m then 1 else nan⟩

def real (x : ℝ) := unpack (search x 0)

/-- Fast if the rows are mostly equal. -/
def reals (f : ℕ → ℕ → ℝ) :=
  let T := tape (w * n) fun T i => search (f (i / w) (i % w)) (if i < w then 2 ^ 50 else T (i - w) / 8192)
  fun i j => unpack (T (w * i + j))

end Lo.Test.Ball

end
end

section -- Fast.Simq


open Lean.Parser.Tactic in
/-- `simp` with a proof for each unfolding.  The kernel can loop when it unfolds arithmetic with big numerals unaided. -/
declare_simp_like_tactic simpq "simq " (implicitDefEqProofs := false)

end

section -- Lo.Tools




/-! What the functions of Lo.Kit compute. -/

noncomputable section
namespace Lo.Test
open Tr Chance Finset MeasureTheory Up Dice
open ENNReal (ofReal)
open scoped ENNReal

variable {α : Type} {n w : ℕ} {f : ℕ → ℕ}

namespace Dif
variable (a b : Dif)

end Dif

abbrev Rows.Good (r : Rows) := ∀ g j, r.own (r.idx g j) = g ∧ r.slot (r.idx g j) = j % 65536

/-- `x` draws an item with property `Q`, and a weight with which it underestimates the sum `I`. -/
structure Picks (x : Draw → α × ℝ) (Q : α → Prop) (I : (α → ℝ≥0∞) → ℝ≥0∞) : Prop where
  disc : Disc x
  pos : ∀ e, 0 ≤ (x e).2
  mem : ∀ e, (x e).2 ≠ 0 → Q (x e).1
  le : ∀ Y, ∫⁻ e, ofReal (x e).2 * Y (x e).1 ∂law ≤ I Y

end Lo.Test

end
end

section -- Lo.Encl



/-! The balls of Lo.Ball enclose what they should. -/

noncomputable section
namespace Lo.Test
open Tr Finset

variable {a b : Ball} {x y : ℝ} {n w r i j : ℕ} {d : Dif}

structure Ball.Has (a : Ball) (x : ℝ) : Prop where
  le : a.rad < nan → |(2 : ℝ) ^ 40 * x - a.dif.real| ≤ (a.rad : ℝ)

scoped infix:50 " ∋ " => Ball.Has

namespace Ball

namespace Has

end Has

/-- Finds the real number that the first goal's ball encloses, from the facts given and those in context. -/
syntax "encl" "[" term,* "]" : tactic

set_option hygiene false in
/-- Leaves the equation between that number and the one stated. -/
macro "ball" "[" h:term,* "]" : tactic => `(tactic| (apply Ball.Has.congr; encl [$h,*]))

namespace Has

macro_rules | `(tactic| encl [$h,*]) => do
  let h := h.getElems ++ #[`mul, `add, `sub, `fixed, `exact, `ratio, `real, `sqrt, `table, `table2, `pack].map (Lean.mkCIdent <| ``Has ++ · : _ → Lean.Term)
  `(tactic| with_reducible repeat first | assumption $[| apply $h]*)

end Lo.Test.Ball.Has

end
end

section -- Lo.Lanes


/-! Fixed-point linear algebra for black boxes.  `[k]` in a comment means that the unit is `2 ^ -k`.
A word has three lanes, 20 bits apart.  A lane of `b` bits is offset by `2 ^ (b - 1)`, and a scalar by `2 ^ 28`. -/

noncomputable section
namespace Lo.Test
open Tr Finset

namespace Lane
variable (b x l : ℕ)

def zero := 2 ^ (b - 1) * (1 + 2 ^ 20 + 2 ^ 40)
def get : Dif := ⟨bits x (20 * l) b, 2 ^ (b - 1)⟩
/-- `get`, if `l` isn't a constant. -/
def pick := get b (select l 1 x (select l 2 (x / 2 ^ 20) (x / 2 ^ 40))) 0
def put (k : ℕ) (f : ℕ → Dif) := fsum 3 fun l => 2 ^ (20 * l) * (f l).fix k (2 ^ (b - 1))

/-- Three lanes of 10 bits with no gaps, which are cheaper to index. -/
def digits (k : ℕ) (f : ℕ → Dif) := fsum 3 fun l => 1024 ^ l * (f l).fix k 512
def digit := let F := pin (select l 1 (2 ^ 22) (select l 2 4096 4)); fun x => bits (x % 2 ^ 32 * (F % 2 ^ 32)) 0 32 / 2 ^ 22

def wrap (a : Dif) := (a.p % 2 ^ 60 + 2 ^ 60 - a.n % 2 ^ 60) % 2 ^ 60
def word (a : Dif) := wrap a + zero 20
def sum (n : ℕ) (f : ℕ → Dif) := word ⟨∑ i ∈ range (min n 16), wrap (f (i % 16)), 0⟩
def long (n : ℕ) (f : ℕ → Dif) := sum ((n + 15) / 16) fun h => let o := 16 * h; ⟨sum (n - o) fun i => f ((o + i) % 256), zero 20⟩

/-- Chunk `h` of `∑ (x - X) • y`.  It has `n` parts of `u` terms, which fit in the registers. -/
def mac (X n u h : ℕ) (x : ℕ → ℕ) (y : Line) : Dif := ⟨usum n fun i => pin <| wrap <|
  .mac u X (zero b) (fun k => x (u * i + k) % 1024) fun k => y (n * u - 1) (n * u * h) (u * i + k) % 2 ^ (40 + b), 0⟩

/-- The Gram matrices of `k` rows with lanes of 10 bits, between the columns `off g 0` and `off g 1`. -/
def squares (G k : ℕ) (off : ℕ → ℕ → ℕ) (x : Mat) :=
  let off := mat G 2 fun g e => slow (off g e)
  let T := mat (3 * k) (G * k) fun a i => if a / 3 < i % k then 0 else
    let o := off (i / k)
    let y := x.line (i % k) (o 0)
    let x := x.line (a / 3) (o 0)
    let l := a % 3
    long ((o 1 - o 0) / 6) fun h => ⟨switch 2 l fun l => lazy (mac 10 512 1 6 h (x 5 (6 * h) · / 2 ^ (20 * l)) y).p, 0⟩
  fun g a b => pick 20 (T (max a b) (k * g + min a b / 3)) (min a b % 3)

end Lane

def scalar (x : ℕ) : Dif := ⟨x % 2 ^ 29, 2 ^ 28⟩

def Line.map (x : Line) (f : ℕ → ℕ) : Line := fun top o k => f (x top o k)

def Line.high (x : Line) (F : ℕ) := x.map (· / F)
def Line.low (x : Line) (F : ℕ) := x.map (· % F + 2 ^ 28)

def dotFrom (o n : ℕ) (x y : Line) := Dif.sum n (2 ^ 57) fun i => scalar (x 0 (o + i) 0) *ᵈ scalar (y 0 (o + i) 0)

def dot6 (n : ℕ) (x y : Line) := Dif.sum (n / 6) (2 ^ 57) fun h => .mac 6 (2 ^ 28) (2 ^ 28) (x 5 (6 * h) · % 2 ^ 29) (y 5 (6 * h) · % 2 ^ 29)

def dot (n : ℕ) (x y : Line) := dot6 n x y +ᵈ dotFrom (n / 6 * 6) (n % 6) x y

/-- Turns `n` matrices `[Rᵀ R, Rᵀ X]` [56], of size `k` by `w`, into `[R, X]` [28], working `F` times more precisely.
A row whose pivot is below `low` becomes zero.  Unless `n = 1`, `dot` must not use spans. -/
def chol (n k w F low : ℕ) (sqrt : ℕ → ℕ) (dot : ℕ → Line → Line → Dif) (A : (g i j : ℕ) → ℕ) :=
  let T := tape (n * k * w) fun T x =>
    let i := x / n % k
    let j := x / n / k
    let col j : Line := let b := x % n + n * k * j; fun top o => span T top (b + n * o)
    let s := ⟨if j < i then 0 else A (x % n) i j, 2 ^ 56⟩ -ᵈ dot (select j i 0 i) (col i) (col j)
    let quot x p := ifLe F 1 (x / p) (min (x / (p / F)) (2 ^ 28) * F + x % (p / F) % 2 ^ 28 * F / (p / F) - x / (p / F) % 2 ^ 28 * (p % F) / (p / F))
    let root x := let p := sqrt x; ifLe F 1 p (F * p + (F * (x + 4 * p - p * p)) / (2 * p) - 2 * F)
    let y := min (F * 2 ^ 28 - 1) <| if i < j then quot (max s.p s.n - min s.p s.n) (col i 0 i 0 % (F * 2 ^ 28)) else if s.nat < low * low then 0 else root s.nat
    select s.p s.n (F * 2 ^ 28 - y) (F * 2 ^ 28 + y)
  fun g i j => scalar ((T (g + n * (k * j + i)) + F / 2) / F)

end Lo.Test

end
end

section -- Lo.View



/-! Black boxes that look at one path: its share, its bets, and a fixed-point copy of its columns at the time of the test.
gen/lower.py makes the tables.  The words of the bets have three lanes of 19 bits. -/

noncomputable section
namespace Lo.Test
open Tr Finset

structure Tabs where
  N : ℕ
  (K kind order stage purse sqrt exp log mass rho warp feat net nets nom stock cos kern plan ghosts : ℕ → ℕ)
  /-- The bet on step 0. -/
  gift : (n x r : ℕ) → ℕ
  cost : (n x : ℕ) → ℕ
  /-- The density [30] of the marginal in cell `x` of `K`. -/
  marg : (K x : ℕ) → ℕ

/-- Groups of kind `id` test `step`, which has `K` cells of length `cell`.  The window has `L` cells. -/
structure Ctx extends Win where (id step H G K cell L : ℕ)

def ones := 1 + 2 ^ 19 + 2 ^ 38
def third (x k : ℕ) := bits x (19 * k) 19
def signed (x k : ℕ) : Dif := ⟨third x k, 2 ^ 18⟩
def quarter (x k : ℕ) := let x := select k 2 x (x / 2 ^ 32); select (k % 2) 1 x (x / 65536) % 65536
def bias (c : ℕ) := ifLe c 0 2048 512

/-- Path `g` has its hidden atom at `hid g`, and `12 * dim g` coordinates.  Level 15 of its `noise` is `Y`.  The rest is by row. -/
structure Words extends Rows where
  (cnt hid dim pos lg : ℕ → ℕ)
  raw : (i c : ℕ) → ℕ
  digit : (i c w k : ℕ) → ℕ
  gram : (i e : ℕ) → Dif
  noise : (g l w : ℕ) → ℕ

def chunk (v : (c w k : ℕ) → ℕ) (c h a : ℕ) := v c (4 * h + a / 3) (a % 3)

def gram (n : ℕ) (v : (c w k : ℕ) → ℕ) (q : ℕ) :=
  let f h c e := Dif.mac 12 (bias c) (bias e) (chunk v c h) (chunk v e h)
  if q = 0 then ∑ h ∈ range n, (2 ^ 32 * (f h 0 1).up (2 ^ 26) + (f h 0 0).nat) else ∑ h ∈ range n, (f h 1 1).nat

def words (G : ℕ) (R : ℕ → Rec) : Words :=
  let info := grid G 4 fun g k => slow <| let R := R g; if R.ok = 0 then 0 else select k 1 R.cnt (select k 2 (R.pos R.hid) (R.dim / 12))
  let A := rows G (info · 0)
  let key := tab A.size fun i => (R (A.own i)).key (A.slot i)
  let digit i := (R (A.own i)).digit (A.slot i) (key i)
  let dim g := min (info g 2) 4
  let gram := grid A.size 2 fun i => gram (dim (A.own i)) (digit i)
  ⟨A, (info · 0), (info · 1), dim, tab A.size fun i => (R (A.own i)).pos (A.slot i), fun i => (R (A.own i)).lg (A.slot i),
    fun i => (R (A.own i)).raw (A.slot i) (key i), digit, fun i e => ifLe (e % 2) 0 ⟨gram i (e / 2) % 2 ^ 32, 0⟩ ⟨gram i 0 / 2 ^ 32, 2 ^ 26 * dim (A.own i)⟩,
    slow <| shared 3 fun g l w => if w < 3 * dim g then if l < 15 then (R g).xi l w else (R g).Y w else 0⟩

/-- The product of vector `c` with `y - Y`, for `y < 2 ^ 45`. -/
def Words.dot (A : Words) (i c Y : ℕ) (y : Line) : Dif :=
  let v := A.digit i
  let n := A.dim (A.own i)
  ⟨switch 1 c fun c => (Dif.macs n (2 ^ 61) 12 (bias c) Y (chunk v c) fun h => (y 11 (12 * h) · % 2 ^ 45)).p, 2 ^ 61 * n⟩

/-- `post` [28], the gradient times `scale` [28], and `m` times its coordinate `3 * w + l` [32], for a constant `l`.  `weight` [20] is against the nominal. -/
structure Path where
  (cnt dim weight hid : ℕ)
  (pos post : ℕ → ℕ)
  fine : (j a : ℕ) → Dif
  grad : (j m w l : ℕ) → Dif

/-- The same by row.  `cum` has the partial sums of `post` [20], and above them those of its capped square root. -/
structure Paths extends Words where
  (weight post cum : ℕ → ℕ)
  fine : (i a : ℕ) → Dif
  grad : (i m w l : ℕ) → Dif

def Paths.at (P : Paths) (g : ℕ) : Path :=
  let i := P.idx g
  ⟨min (P.cnt g) 127, P.dim g, P.weight g, P.hid g, fun j => P.pos (i j), fun j => P.post (i j), fun j => P.fine (i j), fun j => P.grad (i j)⟩

/-- The nominal covariance [28] of the field in two cells, given their `key`s.  A path in cell `X` multiplies it by `scale X` [10]. -/
structure Nominal where
  (key scale : ℕ → ℕ)
  cov : ℕ → ℕ → ℕ

namespace Tabs
variable (t : Tabs) (c : Ctx) (left time : ℕ)

def par (id k : ℕ) := slow (t.kind (32 * id + k)) % 2 ^ 48

def ctx (id : ℕ) : Ctx :=
  let step := t.par id 0 % t.N
  let H := t.par id 1 % 2 + 1
  let m := max (t.par id 2 % 32) (2 * H + 1)
  let n := t.par id 3 % 128 + 1
  let K := slow (t.K step)
  ⟨⟨step + 1, m, n, min (t.par id 4 + 1) (2 ^ 44 / n)⟩, id, step, H, m * n, K, 2 ^ 44 / K, t.par id 5 % 4096⟩

def amp := t.par c.id 6
/-- Each of 8192 slots names a 256th of the circle for the window to start in, and has the relative pay [20] to expect. -/
def slots := let o := t.par c.id 7; fun k => t.purse (o + k)
def start (i : ℕ) := 2 ^ 36 * (slow (t.slots c (i / 2 ^ 36)) % 256) + i % 2 ^ 36
def odds (b : ℕ) := let f := t.slots c; ∑ k ∈ range 8192, if f k % 256 = b then 1 else 0
def cash := let f := t.slots c; let pay := t.par c.id 26; fun k => 2 ^ 30 - pay * f k / 2 ^ 28
def mean := let f := t.cash c; (∑ k ∈ range 8192, f k) / 8192 + 1
/-- The pay [16] of a path in cell `x` of `K`, relative to the mean.  The slots are followed by a copy of `odds`. -/
def worth (K x : ℕ) := slow <| let ρ := t.marg K x / 2 ^ 14; ρ * t.sqrt (65536 * ρ) / (2048 * t.slots c (8192 + left / 2 ^ 36))
def unit (k : ℕ) := Real.exp (t.par c.id (27 + k) / 2 ^ 30 - 64)
/-- The columns are multiplied by this [8]. -/
def scale := t.par c.id 8 % 8192
/-- The weight of an inner path against the nominal [16]. -/
def dens := t.par c.id 9 % 2 ^ 21
/-- Added to the logarithms [6] of the masses before and after a look. -/
def level (k : ℕ) := t.par c.id (29 + k) % 1024

def win (x : ℕ) := if (x + 2 * c.K - (left / c.cell + 1)) % c.K < c.L then 1 else 0

def quantile (s : St) := slow <|
  let level := t.level c 0
  let T := prefixes s.cnt fun j => t.mass (bits (s.lg j) 21 11 + level)
  shared 1 fun θ => s.pos (tally (s.cnt - 1) (fun j => 1024 * T (j + 1)) fun _ => θ % 1024 * T s.cnt) % c.K

/-- Spreads `amp` over `w` cells' worth of windows. -/
def spread (w shift : ℕ) := if (left + shift) % 2 ^ 44 < c.cell * w then t.amp c / w else 0

def share (s : St) := apart <|
  let x := t.quantile c s
  usum 2 fun q =>
    let room := t.par c.id (12 + q) - t.par c.id 14
    let lo := max (x (t.par c.id (10 + q))) (x 512 - room)
    let hi := min (x (1024 - t.par c.id (10 + q))) (x 512 + room)
    let w := room + lo - hi + t.par c.id 14
    t.spread c left w (c.cell * ((2 * c.K + c.L + w - (lo + hi)) / 2))

/-- A network [20] with 33 units.  Its inputs are the five signed lanes [7] of each `x`. -/
def value (net : ℕ) (x : ℕ → ℕ) :=
  let x := force 15 fun f => bits (x (f / 5) + usum 5 (1024 * 2048 ^ ·)) (11 * (f % 5)) 11
  let all := 128 * ones * fsum 15 x
  (∑ u ∈ range 11,
    let w := span t.net 16 (187 * net + 17 * u)
    let h := w 15 + (fsum 15 fun f => x f % 2048 * (w f % 2 ^ 46)) - all
    (Dif.usum 3 fun k => (third h k - 2 ^ 18) •ᵈ signed (w 16) k).up (2 ^ 38)) / 1024

/-- `money` [24] times half the difference in value [30] between two sets of masses `exp (-l s j / 64)` on the same atoms, for a path that ends in cell `goal`.
The features are sums over pairs of atoms.  They depend on the mass to the left, and on the place relative to the goal or to the window.  gen/hedge.cc trains them. -/
def tilt (n money cnt hid goal : ℕ) (pos net level : ℕ → ℕ) (l : (s j : ℕ) → ℕ) : Dif := ⟨apart <|
  let K := slow (t.K n)
  let page := t.par c.id 18
  let feat i := t.feat (page + i)
  let zoom := c.K / K
  let place := (goal + c.K - select c.L c.K left 0 / c.cell) % c.K + 512
  let centre := (4 * goal + 2) / zoom
  let edge := let o := t.par c.id 23; fun x => feat (o + min x 2047) % 128
  let level := force 2 level
  let mass s j := t.mass (l s j + level s) / 32 % 2 ^ 25
  let k := (cnt - 1) / 2
  let T := fold tape (k + 1) 0 fun i x =>
    let j := min (2 * i + 1) (cnt - 1)
    let y := pos (2 * i) + pos j + 1
    let both j := mass 0 j + 2 ^ 25 * mass 1 j
    (x % 2 ^ 50 + both (2 * i) + j % 2 * both j) % 2 ^ 50 + 2 ^ 50 * (bits (t.rho (min (2 * y + 2048 - centre) 4095)) 2 7 + 128 * edge (y * zoom / 2 + place - goal))
  let X := slow (pos hid)
  let start := slow (feat (24576 + 64 * edge place + min (6 * (centre + 4 - 4 * X)) 63))
  let value := shared 3 fun s net own =>
    let mass x := select s 1 x (x / 2 ^ 25) % 2 ^ 25
    let r := min (2 ^ 42 / (mass (slow (T (k + 1))) + 1)) (2 ^ 37)
    let warp m := t.warp (bits (m * (r % 2 ^ 38)) 32 10) % 64
    t.value net fun w => ifLe w 1
      (∑ i ∈ range k,
        let x := span T 2 i
        let f row := feat (12288 * w + 64 * row + warp (mass (x 1))) % 2 ^ 55
        f (bits (x 2) (50 + 7 * w) 7) + f (128 + warp (mass (x 1) - mass (x 0))) + (2 ^ 55 - f (bits (x 1) (50 + 7 * w) 7)))
      (slow (start + feat (32768 + 64 * warp own + (∑ e ∈ range 2, warp (mass (T (min (hid / 2) k + e)))) / 2)))
  let value s := value s (net s) (slow (mass s hid))
  ((t.worth c left K X * money / 65536) •ᵈ ⟨value 0, value 1⟩).fix (2 ^ 15) (2 ^ 28), 2 ^ 28⟩

/-- The pay of the tested look depends most on the masses three quarters of the way through it. -/
def bet (n : ℕ) (P : Pre) : Dif :=
  let net := t.nets (64 * c.step + min (c.step - n) 63)
  let mix a b := (select n c.step b a + 3 * b) / 4
  P.mult •ᵈ ⟨if net = 0 ∨ P.cnt ≤ P.hid then 2 ^ 28 else
    (t.tilt c left n (t.par c.id 26 / 64 / c.G) P.cnt P.hid P.goal P.pos (fun _ => net) (fun _ => mix (t.level c 0) (t.level c 1))
      fun s j => mix (bits (P.lg j) 21 11) (bits (P.lik j) (16 * s + 5) 11)).p, 2 ^ 28⟩

/-- The price and the prizes. -/
def wager (n : ℕ) (P : Pre) :=
  let b := t.bet c left n P
  (if n = 0 then P.mult * t.cost c.step P.hid else b.abs, fun s => if n = 0 then P.mult * t.gift c.step P.hid s else 2 * select s 1 b.neg.nat b.nat)

/-- Row `x % period` has the covariances of cell `x` with itself and the 383 before it, as quadratics in the time. -/
def nominal : Nominal :=
  let w x := (x * x + 2 ^ 29) / 2 ^ 30
  let w := force 3 fun k => ifLe k 0 (w (2 ^ 20 - time)) (ifLe k 1 (1024 - w time - w (2 ^ 20 - time)) (w time))
  let base := t.par c.id 15
  let period := t.par c.id 16
  ⟨fun x => 2 ^ 26 * (x % 2 ^ 38) + 384 * (base + x % period) % 2 ^ 26, fun X => slow (select period c.K (t.marg c.K X / 2 ^ 20) 1024),
    fun x y =>
      let z := t.nom (max x y % 2 ^ 26 + min (max x y / 2 ^ 26 - min x y / 2 ^ 26) 383)
      (fsum 3 fun k => w k % 2048 * bits z (21 * k) 21) / 8 % 2 ^ 28⟩

/-- The coefficients [15] of the two vectors in the gradient, in 21 bits each, and minus the logarithm of the mass [17].
`gram` [18] has their products with each other, and `η` [22] those with the point. -/
def coef (lg : ℕ) (raw : ℕ → ℕ) (gram η : ℕ → Dif) :=
  let A c := raw c * raw c * (gram (2 * c)).p
  let k c := select (A c) (3 * 2 ^ 34) (raw c) 0
  let a s c := s * (select (A c) (3 * 2 ^ 34) (A c) 0 % 2 ^ 36) / 2 ^ 30 + 2 ^ 24
  let b s := (s •ᵈ ((k 0 * k 1) •ᵈ gram 1).round 1024 (2 ^ 26)).round (2 ^ 20) (2 ^ 26)
  let det s := max ((a s 0 * a s 1 - (b s).sq) / 2 ^ 24) (2 ^ 24)
  let s := 2 ^ 20 - time
  let z c := η c -ᵈ time •ᵈ gram c /ᵈ 2 ^ 16
  let u c := (k c •ᵈ z c).round 256 (2 ^ 27)
  let w c := Dif.mk (((a s (1 - c) •ᵈ u c -ᵈ b s *ᵈ u (1 - c)) /ᵈ det s).enc (2 ^ 27)) (2 ^ 27)
  let r := max (2 ^ 24 * det (2 ^ 20) / det s) (2 ^ 24)
  let l := ⟨lg / 32, time * (gram 0).p / 2 ^ 17 + t.log (bits r 16 12) + 2 ^ 22 * (r % 65536) / (2 * r - r % 65536)⟩ -ᵈ z 0 +ᵈ
    (u 0 *ᵈ w 0 +ᵈ u 1 *ᵈ w 1) /ᵈ 2 ^ 23
  (⟨2 ^ 30, 0⟩ -ᵈ k 0 •ᵈ w 0).fix (2 ^ 15) (2 ^ 20) + 2 ^ 21 * (k 1 •ᵈ w 1).neg.fix (2 ^ 15) (2 ^ 20) + 2 ^ 42 * min (l.nat / 32) (2 ^ 22 - 1)

variable (G : ℕ) (A : Words)

/-- `coef` for each row and each sign of the bridge noise. -/
def coefs :=
  let σ := t.sqrt (time * (2 ^ 20 - time) * 65535) / 256
  let z := mat G 36 fun g k => A.noise g (k / 12 + k / 24 * 13) (k % 12)
  let y := mat G 48 fun g a =>
    let z l := quarter (z g (12 * l + a / 4 % 12)) (a % 4)
    let Y := (256 * time) •ᵈ ⟨z 2, 6144⟩
    let ξ := σ •ᵈ ⟨256 * z 0 + z 1, 4096 * 257⟩
    (Y +ᵈ ξ).fix (2 ^ 25) 32768 + 2 ^ 29 * (Y -ᵈ ξ).fix (2 ^ 25) 32768
  let dots := grid A.size 2 fun i c => (A.dot i c (2 ^ 44 + 2 ^ 15) (y.line (A.own i) 0)).up (2 ^ 57 + 2 ^ 28)
  grid A.size 2 fun i s => t.coef time (A.lg i) (A.raw i) (A.gram i) fun c => 2 •ᵈ scalar (select s 1 (dots i c) (dots i c / 2 ^ 29))

def paths (coef : ℕ → ℕ) : Paths :=
  let level := 4 * t.level c 0
  let scale := t.scale c
  let mass i := t.exp (coef i / 2 ^ 51 + level) * (2 ^ 17 - bits (coef i) 42 9)
  let sum g (f : ℕ → ℕ) := let row := A.idx g; ∑ j ∈ range (A.cnt g), f (row j)
  let total := tab G (sum · mass)
  let post := tab A.size fun i => let z := total (A.own i); let k := select z (2 ^ 50) 8192 1; k * mass i / (k * z / 2 ^ 28 + 1)
  let grad i m (f : (ℕ → ℕ) → ℕ) w := Dif.usum 2 fun c => ((scale * m % 2 ^ 28) •ᵈ ⟨bits (coef i) (21 * c) 21, 2 ^ 20⟩) *ᵈ ⟨f (A.digit i c w), bias c⟩
  ⟨A, tab G fun g => let m := sum g fun i => win c left (A.pos i) * post i; select m (2 ^ 22) 0 (4 * slow (t.marg c.K (A.hid g)) * t.dens c * win c left (A.hid g) / m),
    post, prefixes A.size fun i => post i / 256 + 2 ^ 32 * t.sqrt (min (post i) (2 ^ 25)),
    fun i a => grad i 1 (fun x => select (a % 3) 1 (x 0) (select (a % 3) 2 (x 1) (x 2))) (a / 3) /ᵈ 16,
    fun i m w l => grad i m (· l) w⟩

end Tabs
end Lo.Test

end
end

section -- Lo.Sketch


/-! The black box that predicts the pay of every outer, to about 1%, from six modes of the gradient at 16 points of each path. -/

noncomputable section
namespace Lo.Test
open Tr Finset Lane

namespace Ctx
variable (c : Ctx)

def splits := 2 * c.H - 1
def perm (s i : ℕ) := select i 1 0 ((i + s + 2) % 3 + 1)
def mates := 2 * c.H * c.n
def mate (g q : ℕ) := (c.n * (g / c.n + 1) + q) % c.G

/-- `Cert.pay` over `d` [14].  `M b` has entry `(a, b)` of each round's whitened matrix [10], plus 32. -/
def pay (k : ℕ) (M T : ℕ → ℕ) (s a : ℕ) :=
  let half e := let r := force 2 fun h => perm s (c.H * (e + h) - h); fun b => Dif.mk (fsum 2 fun h => quarter (M b) (r h)) 65536
  let dot := shared 2 fun e e' =>
    let x := half e
    let y := half e'
    ((Dif.sum k (2 ^ 48) fun b => (T b % 2 ^ 17 / 32) •ᵈ (x b *ᵈ y b)) /ᵈ 2 ^ 19).enc (2 ^ 30)
  let p e := 8 * (half e a).nat
  let form θ e := ((10 - θ) * p e + θ * (dot e e - 2 ^ 30)) / 10
  let shrink θ e S := min (32768 * (p e + S) / (form θ e + S + 1)) (2 ^ 14)
  let pole θ (s : ℕ → ℕ) := ⟨usum 2 fun e => p e * s e * (327680 - (10 - θ) * s e), 0⟩ -ᵈ (2 * θ * s 0 * s 1) •ᵈ ⟨dot 0 1, 2 ^ 30⟩
  (pole 2 (shrink 2 · 0) /ᵈ 3 +ᵈ pole 9 (fun e => shrink 9 e (4 * (2 * p e - form 2 e) / 3)) /ᵈ 4).nat / (35 * 2 ^ 28 / 3)

end Ctx

/-- Point `k` of path `g` has index `16 * g + k`.  Each row is interpolated at its `place` [8] among them, which gives them their `mass` [20]. -/
structure Points where
  (row place mass : ℕ → ℕ)
  pos : Mat

namespace Paths
variable (P : Paths) (G F : ℕ)

/-- The part [20] of the square roots of the masses that is below row `i`. -/
def below (g i : ℕ) := let f i := (P.cum i - P.cum (P.off g)) / 2 ^ 32; 2 ^ 20 * f i / f (P.off (g + 1))

def quantile (g θ : ℕ) :=
  let f i := P.cum i / F % 2 ^ 32
  let x := ((2 ^ 20 - θ) * f (P.off g) + θ * f (P.off (g + 1))) / 2 ^ 20
  let top := P.off (g + 1) - 1
  iter 7 (min (P.off g) top) fun k j => let i := min (j + 2 ^ (6 - k)) top; select x (f i) j i

def points : Points :=
  let row := tab (16 * G) fun i => slow (P.quantile (2 ^ 32) (i / 16) (65536 * (i % 16) + 32768))
  let pos := mat G 16 fun g k => slow (P.pos (row (16 * g + k)))
  let place := tab P.size fun i =>
    let k e := min ((P.below (P.own i) (i + e) + 32768) / 65536) 16
    let x e := pos (P.own i) (min (k 0 + e - 1) 15)
    min (select (k 0) (k 1) (128 * (k 0 + k 1 + 1)) (256 * k 0 + 256 * (P.pos i - x 0) / (x 1 - x 0)) - 256) 3839
  ⟨row, place, tab (16 * G) fun i =>
    let k := i % 16
    let o := slow (if k = 0 then P.off (i / 16) else row (i - 1))
    (∑ j ∈ range (slow (if k = 15 then P.off (i / 16 + 1) else row (i + 1) + 1) - o), P.post (o + j) * (256 - Dif.abs ⟨place (o + j), 256 * k⟩)) / 65536, pos⟩

/-- The weighted products [6] of the columns `zoom • X` [10] with the fields of the partial sums `F`, for the pairs `65536 * outer + inner`. -/
def products (pos F zoom X : Mat) (tap n : ℕ) (root pair : ℕ → ℕ) :=
  let left := tab G fun g => slow (max (pos g 0) (P.hid g - 2048))
  let len g := slow (min (pos g 15 - left g + 5) 4095)
  let cells := rows G (len · + 3)
  let rank := scans 1 cells.size 0 fun _ i r =>
    let g := cells.own i
    if cells.slot i = 0 then slow (P.off g + tally (P.cnt g) (fun j => P.pos (P.off g + j)) fun _ => left g)
    else if r < P.off (g + 1) then select (P.pos r + 3) (left g + cells.slot i) (r + 1) r else r
  let field := tab (2 * cells.size + 4096) fun i =>
    let y := select i cells.size i (i - cells.size)
    if cells.slot (min (y + 3) cells.size) < 3 then 512 * (1 + 2 ^ 10 + 2 ^ 20) else
      let x e := F (select i cells.size 0 1) (rank.line 0 y 3 0 e)
      digits 256 <| get 20 <| tap * (x 0 + x 3) + (16 - tap) * (x 1 + x 2)
  let info := mat n 2 fun i e =>
    let g := pair i % 65536
    if e = 0 then (2 ^ 44 + 2 - left g) % 2 ^ 32 + 2 ^ 32 * (cells.off (g + 1) - cells.off g - 3) + 2 ^ 44 * (cells.off g % 2 ^ 20) else root g + 2 ^ 32 * (pair i / 65536)
  mat 2 (6 * n) fun w i =>
    let digit := digit (i % 3)
    let p k := bits (info.line (i / 6) 0 1 0 k)
    let g := p 1 32 16
    let f := span field 4096 (p 0 44 20 + i % 6 / 3 * cells.size)
    let s := mac 9 0 4 4 0 (fun j => digit (f (min ((pos.line g 0 15 0 j % 2 ^ 32 + p 0 0 32) % 2 ^ 32) (p 0 32 12)))) (X.line w (16 * g))
    put 10 (2 ^ 27) ((zoom w g % 8192 * p 1 0 20) •ᵈ get 20 (word s) ·)

end Paths

/-- The partial sums [12] over each path of `mass` [20] times `x - mean` [15]. -/
def flux (n : ℕ) (own mass : ℕ → ℕ) (mean : Mat) (x : (w i : ℕ) → ℕ) := scans 2 (n + 1) 0 fun w i s =>
  let g := own (i - 1)
  if i = 0 ∨ own i ≠ g then zero 15 else put 15 (2 ^ 23) fun l =>
    2 ^ 23 •ᵈ get 15 s l +ᵈ (mass (i - 1) % 2 ^ 21) •ᵈ (get 20 (x w (i - 1)) l -ᵈ get 20 (mean w g) l)

/-- The `c.mates * g + q` for which the hulls meet. -/
def Ctx.pairs (c : Ctx) (pos : Mat) (on : (e g : ℕ) → ℕ) :=
  let hull := mat 2 (2 * c.G) fun e g => slow <|
    let g := g % c.G
    let lo := min (pos g 1) (pos g 0 + 8)
    let hi := max (pos g 14) (pos g 15 - 8)
    select e 1 (2 ^ 20 - lo % 2 ^ 20 + 2 ^ 50 * c.mate g 0) (hi % 2 ^ 20) + select 0 (on e g) 0 (2 ^ 22) + 2 ^ 32 * ((hi + 1 - lo) % 65536)
  let n := c.mates
  sieve (c.G * n) fun i => let o := hull 0 (i / n); let s := o + hull 1 (o / 2 ^ 50 + i % n); bits s 32 18 - (s % 2 ^ 20 + 2 ^ 22 * bits s 22 2)

namespace Tabs
variable (t : Tabs) (c : Ctx) (N : Nominal) (S : Mat) (P : Paths) (K : Points)

/-- The number of deterministic columns. -/
def stocked := select 0 (t.par c.id 20) 8 0

/-- Their fields [28]. -/
def stocks (time : ℕ) := mat (t.stocked c) c.K fun a x => slow <|
  let x := t.stock (t.par c.id 20 + 8 * x + a)
  (t.sqrt ((2 ^ 20 - time) * (x / 2 ^ 32) + time * (2 ^ 20 - x / 2 ^ 32)) •ᵈ scalar x).fix (2 ^ 20) (2 ^ 28)

/-- An argument for `Ctx.pay`, from the rounds' sums [14] and the deterministic columns [15]. -/
def rounds (n : ℕ) (M x y : ℕ → Dif) :=
  let s := (Dif.sum n (2 ^ 40) fun i => x i *ᵈ y i) /ᵈ 65536
  usum 4 fun r => 65536 ^ r * (M r +ᵈ s).fix 16 32768

/-- The Cholesky factor `R` of each path's `A` [56], and `2 ^ 40 / unit * x R⁻¹` at its points, in lanes of `n` bits. -/
def whiten (n unit : ℕ) (A : (g a b : ℕ) → Dif) (x : (w i l : ℕ) → Dif) :=
  let R := chol c.G 6 12 1 16 t.sqrt (dotFrom 0) fun g a b =>
    if b < 6 then (A g a b).enc (2 ^ 56) + select a b 0 (2 ^ 35) else if b = a + 6 then 2 ^ 56 + 2 ^ 44 else 2 ^ 56
  let T := mat (2 * c.G) 6 fun i b => slow <| put 20 512 fun l => R (i / 2) (3 * (i % 2) + l) (6 + b)
  (R, mat 2 (16 * c.G) fun w i => put n (unit / 512) fun l => .usum (4 + l) fun b => get 20 (T.line (i / 16 * 2 + w) 0 5 0 b) l *ᵈ x (b / 3) i (b % 3))

/-- The coordinates [7] of the gradients `grad` [5] in an orthonormal basis of smooth directions. -/
def modes (grad : Mat) :=
  let θ := tab (16 * c.G) fun i => usum 2 fun e => P.below (i / 16) (K.row i + e)
  let W := mat 2 (16 * c.G) fun w i => put 9 (2 ^ 18) fun l => K.mass i •ᵈ ⟨t.cos (θ i * (3 * w + l + 1) / 8192 % 512), 128⟩
  let Z := mat 2 (48 * c.G) fun w i =>
    let g := i / 48
    if i % 48 < 12 * P.dim g then put 10 (40 - 24 * w) <| get 20 <| word <| mac 9 512 4 4 0 (fun j => digit (i % 3) (grad.line (i / 3) 0 15 0 j)) (W.line w (16 * g)) else zero 10
  let A := squares c.G 2 (fun g e => 48 * g + 12 * e * P.dim g) Z
  let x := mat 2 (16 * c.G) fun w i =>
    let x := grad.line (i / 16 * 16) (i % 16)
    let y := Z.line w (i / 16 * 48)
    sum (P.dim (i / 16)) fun h => mac 10 512 2 6 h (fun a => x 48 (64 * h) (a / 3 * 16) / 1024 ^ (a % 3)) y
  (t.whiten c 12 11863283 (fun g a b => 2 ^ 37 •ᵈ slow (A g a b)) fun w i => get 20 (x w i)).2

/-- The nominal matrix [56] of the columns with partial sums `F`, and the distance [14] of the field at each point from its mean. -/
def energy (F : Mat) :=
  let scale := tab c.G fun g => N.scale (slow (P.hid g))
  let key := mat c.G 16 fun g k => N.key (K.pos g k)
  let cov := mat (16 * c.G) 4 fun i w => usum 4 fun j => 65536 ^ j * (N.cov (key 0 i) (key.line (i / 16) 0 3 (4 * w) j) / 4096)
  let u := mat 4 (16 * c.G) fun l i => if l = 3 then Dif.fix 256 ⟨K.mass i, 0⟩ 4096 + 2 ^ 42 else
    fsum 2 fun w => 2 ^ (30 * w) * (pick 20 (F w (i + 1) + zero 20 - F w i) l).enc 4096
  let C := mat 4 (16 * c.G) fun l i =>
    (Dif.mac 16 0 (2 ^ 42 + 4096) (fun j => bits (cov.line i 0 3 0 (j / 4)) (j % 4 * 16) 16) (u.line l (i / 16 * 16) 15 0 · % 2 ^ 43)).up (2 ^ 59 + 2 ^ 29)
  let near i := C 3 i % 2 ^ 29 / 256
  let mid := tab c.G fun g => slow (∑ k ∈ range 16, u 3 (16 * g + k) % 4096 * near (16 * g + k)) / 4096
  (fun g a b =>
    let half (x : Mat) a := let o := 16 * (c.G * (a % 3) + g); fun j => let x := x 0 (o + j); select a 3 x (x / 2 ^ 30) % 2 ^ 30
    let x := half u a
    let y := half C b
    (64 * slow (scale g)) •ᵈ Dif.sum 16 (2 ^ 42) fun j => ⟨x j, 4096⟩ *ᵈ ⟨y j, 2 ^ 29⟩,
    tab (16 * c.G) fun i => let g := i / 16; t.sqrt <| slow <| scale g * (16 * quarter (cov i (i / 4 % 4)) (i % 4) + mid g - 2 * near i) / 4)

def guess (share : ℕ → ℕ) :=
  -- A path without atoms borrows a row, if there is one.
  let c := { c with G := select 0 P.size c.G 0 }
  let K := P.points c.G
  let grad := mat (16 * c.G) 16 fun i k => if i % 16 < 4 * P.dim (i / 16) then digits (2 ^ 27) (P.grad (K.row (i / 16 * 16 + k)) 1 (i % 16)) else 0
  let v := t.modes c P K grad
  let mean := mat 2 c.G fun w g => sum 16 fun k => slow ⟨put 20 4096 (K.mass (16 * g + k) •ᵈ get 12 (v w (16 * g + k)) ·), zero 20⟩
  let F := flux (16 * c.G) (· / 16) K.mass mean (256 * v · ·)
  let E := t.energy c N P K F
  let white := t.whiten c 20 (2 ^ 18) E.1 fun w i => get 15 (F w i)
  let X w i (k l : ℕ) := let x i := (get 20 (white.2 w (i % (16 * c.G))) l).fix k (2 ^ 19); Dif.mk (x (i + 1)) (x i)
  let zoom := mat 2 c.G fun w g => most 16 (fun k => iter 3 0 fun l s => max s (X w (16 * g + k) 1 l).abs) / 254 + 1
  let X := mat 2 (16 * c.G) fun w i => slow <| put 9 1 (X w i (zoom w (i / 16) % 8192))
  let F := flux P.size P.own (P.post · / 256) mean fun w i =>
    let x := v.line w (16 * P.own i + K.place i / 256) 1 0
    (256 - K.place i % 256) * x 0 + K.place i % 256 * x 1
  let root := tab c.G fun g => t.sqrt (256 * slow (P.weight g)) % 2 ^ 20
  let pairs := c.pairs K.pos fun e g => min (root g) (e + share g)
  let n := slow (pairs.1 (c.G * c.mates))
  let M := squares (4 * c.G) 2 (fun i e => 6 * pairs.1 (i / 4 * c.mates + min (i % 4 + e) (2 * c.H) * c.n)) <|
    P.products c.G K.pos F zoom X ((slow (t.kern 4) / 2 ^ 18 + 1) / 2 % 8) n root <| tab n fun i => let g := pairs.2 i / c.mates; 65536 * g + c.mate g (pairs.2 i % c.mates)
  let n := t.stocked c
  let stock := mat (2 * c.G) n fun i a => sum 16 fun k => slow <| (scalar (S a (K.pos (i / 2) k))).round (2 ^ 19) 512 *ᵈ ⟨X (i % 2) (i / 2 * 16 + k), zero 9⟩
  let M := mat (6 * c.G) 6 fun i b =>
    let x a k := slow (zoom (a / 3) (i / 6) •ᵈ pick 20 (stock (i / 6 * 2 + a / 3) k) (a % 3)) /ᵈ 16
    rounds n (fun r => 4 •ᵈ M (i / 6 * 4 + r) (i % 6) b) (x (i % 6)) (x b)
  let d := mat c.G 6 fun g a => slow (white.1 g a a).nat / 16
  let T := mat (6 * c.G) 6 fun i b => coupling (d 0 i + 1) (d (i / 6) b)
  fun g => if share g = 0 ∨ slow (P.weight g) = 0 then 0 else apart <|
    -- The variance [14] of the gradient in the modes, the rest of it, and what the rest adds [17] to the triangle inequality.
    let var k := bits (n := 21) (a := 21 * k) <| ∑ k ∈ range 16,
      let i := 16 * g + k
      let norm (f : ℕ → ℕ → Dif) := usum 6 fun a => (f (a / 3) (a % 3)).sq
      let x := norm (fun w l => get 20 (256 * v w i) l -ᵈ get 20 (mean w g) l) / 65536
      let y := (∑ w ∈ range (4 * P.dim g), 16 * usum 3 fun l => Dif.sq ⟨bits (grad (16 * g + w) k) (10 * l) 10, 512⟩) - norm fun w => get 12 (v w i)
      usum 3 fun e => 2 ^ (21 * e) * min (K.mass i * ifLe e 0 x (ifLe e 1 y (E.2 i * (t.sqrt (4096 * (x + y)) - t.sqrt (4096 * x)) / 1024)) / 2 ^ 20) (2 ^ 17 - 1)
    let trace := slow (∑ a ∈ range 6, d g a)
    let tail := (16 - n) * (21 * var 2 + 2800 - trace * var 1 / (23 * max (var 0) (3 * var 1)))
    let pay := (∑ i ∈ range (6 * c.splits), let a := i % 6; d g a * c.pay 6 (M (6 * g + a)) (T (6 * g + a)) (i / 6) a) / (2 ^ 14 * c.splits)
    -- The modes aren't quite eigenvectors.
    let skew := slow <| Dif.sum 15 (2 ^ 24) fun k =>
      let e := (k % 6 + k / 6 + 1) % 6
      let a := min (k % 6) e
      let b := max (k % 6) e
      let r := white.1 g a b /ᵈ 16
      let s := (d g a + d g b) % 2 ^ 26
      let σ := t.sqrt (s * s + r.sq)
      let M b : Dif := ⟨usum 4 (quarter (M (6 * g + a) b)) / c.H, 2 ^ 17 / c.H⟩
      (16 + n) •ᵈ ⟨σ, s⟩ /ᵈ 20 +ᵈ r *ᵈ ((2 * d g b) •ᵈ M b +ᵈ r *ᵈ (M a +ᵈ ⟨0, 2048⟩)).round 3840 (2 ^ 28) /ᵈ σ
    min (share g / (t.amp c / 2 ^ 26 + 1)) (2 ^ 24) * (min (max (skew.up (pay + tail)) (trace / 16)) (2 ^ 28) * (65536 * slow (P.weight g) / t.dens c) / 2 ^ 26)

end Tabs
end Lo.Test

end
end

section -- Lo.Basis


/-! The black boxes for the chosen outer: its certificate, the pay of each probe, and the vectors `κ`. -/

noncomputable section
namespace Lo.Test
open Tr Finset Lane

/-- The first `k` singular vectors [27] and values [28] of the nominal matrix, the whitened columns [18], and their fields in lanes [12] by `Path.cell`. -/
structure Basis where
  (k dim cells : ℕ)
  d : ℕ → ℕ
  V : ℕ → ℕ → ℕ
  (probe field : Mat)
  cell : ℕ → ℕ
  /-- Zero if the fields are constant from `x` to `y`. -/
  meets : (x y : ℕ) → ℕ

namespace Tabs
variable (t : Tabs) (c : Ctx) (N : Nominal) (S : Mat) (o : Path)

/-- The cosine and sine [28] of half the angle of `(u, v)`. -/
def rotation (u v : Dif) :=
  let k := max u.abs v.abs / 2 ^ 30 + 1
  let r x y := t.sqrt (x % 2 ^ 31 * (x % 2 ^ 31) + y % 2 ^ 31 * (y % 2 ^ 31)) + 1
  let tan := v.abs / k % 2 ^ 31 * 2 ^ 30 / (u.abs / k + r (u.abs / k) (v.abs / k)) % 2 ^ 30
  let f x y := 2 ^ 28 * select u.p u.n x y / r (2 ^ 30) tan % 2 ^ 28
  f tan (2 ^ 30) + 2 ^ 32 * f (2 ^ 30) tan + select v.p v.n (2 ^ 63) 0

/-- One-sided Jacobi on the rows of `A`.  A word has a pair of rows, and column 0 has their rotation.  `plan` says where the rows are. -/
def jacobi (D : ℕ) (plan : ℕ → ℕ) (A : ℕ → ℕ → ℕ) :=
  let row (T : ℕ → ℕ) s := ((Mat.of (D + 1) T).line (s % 65536 / 2) 1).map fun x => select (s % 2) 1 x (x / 2 ^ 32) % 2 ^ 29
  let T := tape (slow (plan 48) * (D + 1)) fun T i =>
    let a := i % (D + 1)
    let q := i / (D + 1)
    let x := row T (plan (q + 48))
    let y := row T (plan (q + 48) / 65536)
    if 2 * q < D then if a = 0 then 0 else apart (slow (A (2 * q) (a - 1) + 2 ^ 32 * A (2 * q + 1) (a - 1)))
    else if a = 0 then apart <|
      let sq (x : Line) h := Dif.mac 6 (2 ^ 28) (2 ^ 28) (x 5 (6 * h)) (x 5 (6 * h))
      t.rotation (.sum (D / 6) (2 ^ 57) fun h => sq x h -ᵈ sq y h) (2 •ᵈ dot6 D x y)
    else lazy <|
      let r := T (i - a)
      let x := scalar (x 0 (a - 1) 0)
      let y := scalar (select r (2 ^ 63) (y 0 (a - 1) 0) (2 ^ 29 - y 0 (a - 1) 0))
      let f x y := (bits r 0 28 •ᵈ x +ᵈ bits r 32 28 •ᵈ y).up (5 * 2 ^ 56 + 2 ^ 27) / 2 ^ 28 % 2 ^ 29
      f x y + 2 ^ 32 * f y x.neg
  mat D D fun i a => row T (plan i) 0 a 0

def basis : Basis :=
  let D := 12 * o.dim
  let n := o.cnt
  let plan i := t.plan (4096 * (o.dim - 1) + i)
  let b := mat D n fun a j => (o.post j •ᵈ (o.fine j (bits (plan a) 16 16)).round 1 (2 ^ 34)).fix (2 ^ 28) (2 ^ 28)
  let mean := tab D fun a => (Dif.sum n (2 ^ 28) fun j => scalar (b a j)).enc (2 ^ 32)
  let b := mat D (n + 5) fun a j => if j < n then (2 ^ 28 •ᵈ scalar (b a j) -ᵈ o.post j •ᵈ ⟨mean a, 2 ^ 32⟩).fix (2 ^ 28) (2 ^ 28) else 2 ^ 28
  let x := tab n o.pos
  let key := tab n fun j => N.key (x j)
  let scale := N.scale o.hid
  let C := mat n (n + 5) fun i j => scale * N.cov (key i) (key (min j (n - 1))) / 1024 + 2 ^ 28
  let C := mat D (n + 5) fun a i => if i < n then (dot6 (n + 5) (b.line a 0) (C.line i 0)).enc (2 ^ 56) else 0
  let long k (x y : Line) := Dif.sum k (2 ^ 57) fun i =>
    let high (x : Line) := scalar (x 0 i 0 / 2 ^ 20)
    high x *ᵈ high y +ᵈ ((x 0 i 0 % 2 ^ 20) •ᵈ (high y +ᵈ ⟨y 0 i 0 / 2 ^ 19 % 2, 0⟩) +ᵈ (y 0 i 0 % 2 ^ 20) •ᵈ high x) /ᵈ 2 ^ 20
  let R := chol 1 D D (2 ^ 20) 32 t.sqrt long <| shared 3 fun _ i j =>
    (dot6 (n + 5) (b.line i 0) ((C.line j 0).high (2 ^ 28)) +ᵈ dot6 (n + 5) (b.line i 0) ((C.line j 0).low (2 ^ 28)) /ᵈ 2 ^ 28).enc (2 ^ 56) + select i j 0 4096
  let J := t.jacobi D plan fun i a => (R 0 i a).p
  let norm := slow <| tab D fun i => 128 * t.sqrt (∑ a ∈ range D, (scalar (J i a)).sq) + i
  let rank := slow <| tab D fun i => let x := norm i; tally D (fun _ => x) norm
  let k := slow <| let low := t.par c.id 19; tally D (fun _ => 128 * low) norm
  let order := slow <| tab k fun a => ∑ i ∈ range D, if rank i = a then norm i else 0
  let U := mat k D fun a b => (2 ^ 27 •ᵈ scalar (J (order a % 128) b) /ᵈ (order a / 128)).enc (2 ^ 28)
  let R := chol 1 k (k + D) 1 (2 ^ 24) t.sqrt dot <| shared 3 fun _ a b =>
    if b < k then (dot6 D (U.line a 0) (U.line b 0)).enc (2 ^ 56) else 2 ^ 27 * U a (b - k) + 2 ^ 55
  let V := mat k D fun a b => (R 0 a (k + b)).p
  let d := slow <| tab k fun a => max (t.sqrt (∑ i ∈ range k, (((order i / 128 % 2 ^ 29) •ᵈ R 0 a i).round (2 ^ 27) (2 ^ 28)).sq)) 64
  let b := mat n D fun j a => b a j
  let probe := mat n (k + 2) fun j a => if a < k then (dot6 D (b.line j 0) (V.line a 0) /ᵈ d a).fix 512 (2 ^ 28) else 2 ^ 28
  let left := slow (if n = 0 then 0 else x 0)
  let cells := slow (if n = 0 then 0 else min (x (n - 1) - left) 65536) + 7
  let rank := fold tape (cells + 3) 0 fun y r => if r < n ∧ x r + 3 ≤ left + y then r + 1 else r
  let σ := shared 2 fun x y => slow (t.kern (min (x + 6 - y) 6 + if x + y = 4 ∨ x + y = 2 * c.K then 7 else 0))
  let tap := mat cells 6 fun y i => let j := rank (y - 3) + i; if j < n ∧ 0 < y then σ (x j) (left + y) + 2 ^ 24 - σ (x j) (left + y - 1) else 2 ^ 24
  let step := shared 2 fun w y =>
    let j := rank (y - 3)
    put 20 (2 ^ 30) fun l => .sum (min (rank (y + 3) - j) 6) (2 ^ 55) fun i => ⟨tap y i % 2 ^ 26, 2 ^ 24⟩ *ᵈ scalar (probe (j + i) (3 * w + l))
  let cell x := min (x + 3 - left) (cells - 1)
  ⟨k, D, cells, d, fun a b => V a (plan b / 2 ^ 32), probe,
    scans ((k + 2) / 3) cells (zero 20) fun w y s => (s + step w y - zero 20) % 2 ^ 60, cell, fun x y => rank (cell y + 3) - rank (cell x - 2)⟩

variable (B : Basis)

/-- The products [24] of the probes with the deterministic fields. -/
def stockProbes := let n := t.stocked c
  mat B.k n fun a i => slow <| (Dif.sum o.cnt (2 ^ 55) fun j => scalar (B.probe j a) *ᵈ scalar (S i (o.pos j))).fix (2 ^ 22) (2 ^ 28)

def probes (P : Paths) (mate : ℕ → ℕ) :=
  let low := slow (∑ a ∈ range B.k, B.d a) * bits (t.par c.id 17) 0 12 / 2 ^ 20
  let m := slow (tally B.k (fun _ => low) B.d)
  let k := (m + 2) / 3
  let sq := mat k B.cells fun w y => slow <| usum 3 fun l => (get 20 (B.field w y) l).sq
  let top := tab k fun w => t.sqrt (most B.cells (sq w)) / 2 + 1
  let need := tab k fun w => t.sqrt (slow (2 ^ 20 * B.d (3 * w) / B.d 0)) % 2048
  let need := tab B.cells fun y => slow (∑ w ∈ range k, need w * sq w y) / 2 ^ 24
  -- The first row of each mate that matters, without its tails, and the number of chunks.
  let core := slow <| tab c.mates fun q =>
    let g := mate q
    let o := P.off g
    if P.weight g = 0 ∨ B.meets (P.pos o) (P.pos (o + P.cnt g - 1)) = 0 ∨
      (∑ j ∈ range (P.cnt g), P.post (o + j) * need (B.cell (P.pos (o + j)))) < 2 ^ 42 * bits (t.par c.id 17) 12 12 / P.weight g then 0 else
      let x := shared 1 (P.quantile 1 g)
      let θ := bits (t.par c.id 17) 24 16
      let len := (x (2 ^ 20 - θ) + 12 - x θ) / 12
      max (min ((x θ + x (2 ^ 20 - θ) + 1) / 2 + 6 * len) (o + P.cnt g) - 12 * len) o + 2 ^ 32 * len
  let K := rows c.mates (core · / 2 ^ 32 * 12)
  let atom := tab K.size fun i => slow <|
    let g := mate (K.own i)
    let i := core (K.own i) % 2 ^ 32 + K.slot i
    if i < P.off (g + 1) then i + 2 ^ 20 * B.cell (P.pos i) + 2 ^ 40 * t.sqrt (P.post i) + 2 ^ 60 * P.dim g else 0
  let root i := bits (atom i) 40 15
  let h w i := get 20 (B.field w (bits (atom i) 20 20))
  let mass := prefixes K.size fun i => slow (root i * root i)
  let mean := mat k c.mates fun w q =>
    let o := slow (K.off q)
    let n := slow (K.off (q + 1)) - o
    let s := long n fun j => ⟨put 20 (2 ^ 28) ((root (o + j) * root (o + j)) •ᵈ h w (o + j) ·), zero 20⟩
    put 20 (slow (mass (o + n) - mass o)) (2 ^ 28 •ᵈ get 20 s ·)
  let W := mat k K.size fun w i => put 10 (2 ^ 24) fun l => (2 ^ 19 * root i / top w % 2 ^ 34) •ᵈ (h w i l -ᵈ get 20 (mean w (K.own i)) l)
  let grad := mat 16 K.size fun w i => if w < atom i / 2 ^ 58 then digits (2 ^ 38) (P.grad (atom i % 2 ^ 20) (root i) w) else 0
  let J := rows c.mates fun q => slow (select 0 (core q) (12 * P.dim (mate q)) 0)
  let unit := tab c.mates fun q => t.sqrt (256 * slow (P.weight (mate q)))
  let Z := mat k J.size fun w i =>
    let q := J.own i
    let x := (grad.line (J.slot i / 3) (K.off q)).map (digit (i % 3))
    let y := W.line w (K.off q)
    let s := sum ((K.off (q + 1) - K.off q) / 12) fun h => mac 10 512 2 6 h (x 11 (12 * h)) y
    put 10 (2 ^ 36) ((top w * unit q % 2 ^ 40) •ᵈ get 20 s ·)
  let M := squares 4 k (fun r e => J.off (min (r + e) (2 * c.H) * c.n)) Z
  let n := t.stocked c
  let M := mat m m fun a b => slow <| rounds n (M · a b) (fun i => scalar (S a i) /ᵈ 512) fun i => scalar (S b i) /ᵈ 512
  let T := mat m m fun a b => slow (coupling (B.d a) (B.d b))
  let pay := mat m c.splits fun a s => slow (c.pay m (M a) (T a) s a)
  fun s a => slow <| B.d a * max (if a < m then pay a s else (32768 + ∑ b ∈ range (m / 2), pay (m - 1 - b) s) / (m / 2 + 2)) 1024

def kappa₀ (a : ℕ) := slow <| tab 8 fun b => if a < B.k ∧ b < t.stocked c then (t.par c.id 31 •ᵈ scalar (S a b)).fix 65536 (2 ^ 28) else 2 ^ 28

/-- `κ` [16] in lanes.  Bit 61 is set unless it must be negligible. -/
def kappa (n a : ℕ) (P : ℕ → Path) :=
  let h x := if a < B.k then (pick 20 (B.field (a / 3) (B.cell x)) (a % 3)).p else 0
  let cnt := slow <| tab n fun q => let p := P q; if p.weight = 0 ∨ B.meets (p.pos 0) (p.pos (p.cnt - 1)) = 0 then 0 else p.cnt
  let atom := shared 2 fun q j => (P q).post j + 2 ^ 32 * h ((P q).pos j)
  let mean := slow <| tab n fun q => (∑ j ∈ range (cnt q), atom q j % 2 ^ 32 * (atom q j / 2 ^ 32) + 2 ^ 27) / 2 ^ 28
  let ω := grid n 128 fun q j => if j < cnt q then ((atom q j % 2 ^ 32) •ᵈ ⟨atom q j / 2 ^ 32, mean q⟩).fix (2 ^ 20) (2 ^ 28) else 0
  let len := slow <| tab n fun q =>
    let x := min ((∑ j ∈ range (cnt q), (scalar (ω q j)).abs) / 64) 16384
    select ((P q).weight * (x * x) / 16) (t.par c.id 21) 0 (4 * (P q).dim)
  grid n 16 fun q w => let p := P q; let ω := ω q
    select 0 (len q) (2 ^ 61) 0 + long (select w (len q) (cnt q) 0) fun j =>
      ⟨put 20 (2 ^ 19) fun l => scalar (ω j) *ᵈ (p.grad j 1 w l).round (2 ^ 17) (2 ^ 22), zero 20⟩

def matters (p : Path) (κ : ℕ → ℕ) := slow <| if κ 0 < 2 ^ 61 then 0 else
  p.weight * min ((∑ w ∈ range 16, usum 3 fun l => (get 20 (κ w) l).sq) / 16) (2 ^ 30) / 256 - t.par c.id 21

end Tabs
end Lo.Test

end
end

section -- Lo.Guess


/-! Picks a term of the estimator in proportion to its predicted pay: first the time, then the outer, then its split and probe. -/

noncomputable section
namespace Lo.Test
open Tr Finset

/-- `κ₀` [24] is for the deterministic columns, and `κ` [16] for the outer's mates.  It is zero unless `on`. -/
structure Choice where
  (slot sign g s a : ℕ)
  basis : Basis
  (κ₀ on : ℕ → ℕ)
  κ : (q a : ℕ) → ℕ

namespace Tabs
variable (t : Tabs) (c : Ctx) (left : ℕ)

def clock (v slot : ℕ) := 131071 * (65536 * (slot % 16) + v % 65536) / 131072

def choice (v : ℕ) (R : ℕ → Rec) (A : Words) : Chance.Draw → Choice × ℝ :=
  let par k : Dif := ⟨t.par c.id k % 2 ^ 24, 2 ^ 23⟩
  let tilt (money : ℕ) (net level : ℕ → ℕ) (l : (g s j : ℕ) → ℕ) := Dif.sum c.G (2 ^ 28) fun g => ⟨if A.cnt g = 0 then 2 ^ 28 else
    let o := slow (A.off g)
    (t.tilt c left c.step (money / c.G) (slow (A.cnt g)) (slow (R g).hid) (slow (A.hid g)) (fun j => A.pos (o + j)) (t.par c.id 22 + net ·) (fun s => t.level c (level s)) (l g)).p, 2 ^ 28⟩
  let x := tilt 58117981 (·) (1 - ·) fun g => let R := R g; let sign := R.sign; fun s j =>
    ifLe s 0 (bits (select sign 1 (R.lik j) (R.lik j / 65536)) 5 11) (bits (R.lg j) 21 11)
  sampleThen 16 (fun k => let u : Dif := ⟨2 * k, 15⟩; max ((u *ᵈ (x +ᵈ 32 •ᵈ (u *ᵈ par 25) -ᵈ 1024 •ᵈ par 24)).up (2 ^ 35)) (2 ^ 33)) fun slot =>
    let time := clock v slot
    let coef := t.coefs time c.G A
    let x := tilt (2 ^ 24) (fun _ => 2) (fun _ => 0) fun g => let o := A.off g; fun s j => coef (o + j) s / 2 ^ 53
    sampleThen 2 (fun s => max ((⟨1, 2 * s⟩ *ᵈ x).up (2 ^ 30)) (2 ^ 28)) fun sign =>
      let P := t.paths c left c.G A (coef · sign)
      let N := t.nominal c time
      let S := t.stocks c time
      sampleThen c.G (t.guess c N S P <| slow <| tab c.G fun g => t.share c left (R g).toSt) fun g =>
        let o := slow (P.at g)
        let B := t.basis c N o
        let S := t.stockProbes c S o B
        let mate := tab c.mates (c.mate g)
        let pay := t.probes c S B P mate
        sampleThen (c.splits * B.k) (fun k => pay (k % c.splits) (k / c.splits)) fun k _ =>
          let a := k / c.splits % 48
          let κ := t.kappa c B c.mates a fun q => P.at (mate q)
          (⟨slot, sign, g, k % c.splits, a, B, t.kappa₀ c S B a, tab c.mates fun q => t.matters c (P.at (mate q)) (κ q), fun q a => (Lane.pick 20 (κ q (a / 3)) (a % 3)).p⟩, 1)

end Tabs
end Lo.Test

end
end

section -- Lo.Local



/-! All that the proof knows about the black boxes of Lo.View and Lo.Guess. -/

noncomputable section
namespace Lo.Test
open Tr Finset

variable {G g j left time : ℕ} {R : ℕ → Rec} {t : Tabs} {c : Ctx}

def Rec.len (R : Rec) := min (if R.ok = 0 then 0 else R.dim / 12) 4

def Rec.Raw (R : Rec) := R.cnt ≤ 65536 ∧ (R.dim ≤ 48 ∧ 12 ∣ R.dim) ∧ ∀ j c, (∀ w k, R.digit j (R.key j) c w k < 2 * bias c) ∧
  (∀ a, R.vec j c a = if a < R.dim then R.digit j (R.key j) c (a / 3) (a % 3) + ifLe c 0 0 1536 else 2048) ∧
  R.gain j c = if R.raw j (R.key j) c ^ 2 * (∑ a ∈ range 48, (R.vec j c a - 2048 : ℤ) ^ 2).toNat < 3 * 2 ^ 34 then R.raw j (R.key j) c else 0

namespace Rec.Raw
variable {c e a : ℕ} {S : Rec}

variable (h : (R g).Raw) (o : (R g).ok ≠ 0) (p : j < 65536)
include h o p

end Rec.Raw

/-- What an outer decides, for each probe and inner. -/
structure Local where
  basis : Basis
  κ₀ : (a b : ℕ) → ℕ
  on : (a : ℕ) → Rec → ℕ
  κ : (a : ℕ) → Rec → (b : ℕ) → ℕ

def Local.choice (L : Local) (R : ℕ → Rec) (slot sign g s a : ℕ) : Choice := ⟨slot, sign, g, s, a, L.basis, L.κ₀ a, fun q => L.on a (R q), fun q => L.κ a (R q)⟩

namespace Tabs

end Tabs
end Lo.Test

end
end

section -- Lo.Ghost


/-! Bets on which of six rotations of the dice makes the noise of a look.  They hedge the part of the change in value that is even in the noise.
The state is thinned to 12 atoms, the likelihoods leave out `U`, and the value is a sum over the gaps.  gen/ghost.py makes the table. -/

noncomputable section
namespace Lo.Test.Tabs
open Tr Finset
variable (t : Tabs) (c : Ctx) (left n : ℕ) (P : Old) (dice : ℕ → ℕ)

/-- The size of the bet and, in the low 12 bits, its page of the table.  0 for no bet. -/
def haunt (cnt : ℕ) := select cnt 2 0 (slow (t.ghosts (4096 + 16 * c.step + min (c.step - n) 15)))

/-- Slots spread in proportion to the cube root of the mass, and the mass nearest to each. -/
def thin :=
  let level := t.level c 0
  let cum := prefixes P.cnt fun j => let l := bits (P.lg j) 21 11 + level; t.mass l + 2 ^ 36 * t.mass (l / 3 + 1024)
  let total := slow (cum P.cnt)
  let slot := force 12 <| shared 1 fun k => iter 7 0 fun b j => let i := min (j + 64 / 2 ^ b) (P.cnt - 1); select (total / 24 * (2 * k + 1)) (cum i) j i
  let edge := shared 1 fun j => slow (cum ((j + 1) / 2) % 2 ^ 36 + cum (j / 2 + 1) % 2 ^ 36)
  let edge k := ifLe k 0 0 (ifLe k 11 (edge (slot (k - 1) + slot k)) (total % 2 ^ 36 * 2))
  (slot, force 12 fun k => min (edge (k + 1) - edge k) (2 ^ 28 - 1))

/-- Let `d` be `φ` minus the hidden `φ`.  Its products [3] with each noise and with `d / 2`, 9 bits apart. -/
def products :=
  let dice := tab 12 dice
  let key := shared 1 P.key
  let hid := pin (key P.hid)
  let dim := P.dim / 12 % 8
  let noise (z : ℕ → ℕ) := 256 + usum 3 fun k => 2 ^ (17 + 14 * k) * (z k % 64)
  let Z := tab (12 * dim + 8) fun a =>
    let φ := P.digit P.hid hid 0 (a / 3)
    noise (fun k => t.ghosts (quarter (dice ((a / 4 + 4 * k) % 12)) (a % 4) / 256)) - select (a % 3) 1 (φ 0) (select (a % 3) 2 (φ 1) (φ 2)) / 16
  let offset := usum 6 (256 * 512 ^ ·)
  shared 1 fun j =>
    let v := P.digit j (pin (key j))
    offset + (∑ h ∈ range dim,
      let Z := span Z 19 (12 * h)
      let y := force 12 fun a => (Z a + chunk v 0 h a / 16) % 2 ^ 51
      let s := force 2 fun e => (Dif.mac 12 256 (noise fun _ => 32) (y · % 512) fun a => ifLe e 0 (y a) (Z (a + 8) % 2 ^ 51)).up (128 + usum 3 fun k => 8208 * 2 ^ (17 + 14 * k))
      2 ^ 54 * min (bits (s 0) 8 9) 254 + usum 6 fun g => 512 ^ g * bits (s (g % 2)) (22 + g / 2 * 14) 9) - dim * offset

def ghost : ℕ → ℕ :=
  let bet := t.haunt c n P.cnt
  let page := bet % 4096 * 4096
  let atoms := t.thin c P
  let dots := t.products P dice
  let dots := force 12 fun k => dots (atoms.1 k)
  let X := slow (P.pos P.hid)
  let place := shared 1 fun j => slow (t.rho (min (2048 + 2 * P.pos j - 2 * X) 4095))
  let place := force 12 fun k => place (atoms.1 k)
  let value := tab 6 fun g =>
    let like k s := let u := dots k / 512 ^ g % 512; t.ghosts (select n c.step 256 1792 + (dots k / 2 ^ 54 + ifLe s 0 u (511 - u)))
    usum 2 fun s =>
      let cum := force 12 fun k => fsum (k + 1) fun k => atoms.2 k % 2 ^ 28 * (like k s % 2 ^ 30)
      let r := 2 ^ 63 / (cum 11 + 1)
      fsum 11 fun k => (place (k + 1) - place k) % 512 * (t.ghosts (page + (place k + place (k + 1)) / 32 % 32 * 128 + cum k * r / 2 ^ 56) % 256)
  let top := slow (iter 6 0 fun g x => max x (value g))
  let K := slow (t.K n)
  let x := ((2 * X + 1) * (2 ^ 43 / K) + 2 ^ 44 - select c.L c.K left 0) % 2 ^ 44 * 32 / (c.n * c.len)
  let size := P.mult * (bet / 4096 * (t.worth c left K X / 256) * slow (t.ghosts (page + min x 32)) / 65536)
  fun g => size * (top - slow (value g)) / 256

end Lo.Test.Tabs

end
end

section -- Lo.White




/-! The exact part of the test: the chosen term, the wealth, and the sum over groups.  Program only. -/

noncomputable section
namespace Lo.Test
open Tr Chance Finset
open Ball (fixed total table table2)

/-- The mass is `factor * exp (64 * log)`, and the gradient combines the two vectors with `coef`. -/
structure Atoms where
  (factor log : ℕ → Ball)
  coef : (i c : ℕ) → Ball

/-- `g` [8] has the gains, `gram` [18] the products of the vectors, and `y` those with the point. -/
def atoms (n : ℕ) (T : Ball) (lg : ℕ → ℕ) (g : (i c : ℕ) → ℕ) (gram : (i e : ℕ) → Dif) (y : (i c : ℕ) → Ball) : Atoms :=
  let s := fixed 0 1 -ᵇ T
  let z := table2 n 2 fun i c => y i c -ᵇ T *ᵇ .exact 18 (gram i c)
  let u i c := fixed 11 (g i c) *ᵇ z i c
  let U i e := Ball.exact 34 ((g i (e / 2) * g i ((e + 1) / 2)) •ᵈ gram i e)
  let A i e := s *ᵇ U i e
  let det (A : ℕ → Ball) := (fixed 0 1 +ᵇ A 0) *ᵇ (fixed 0 1 +ᵇ A 2) -ᵇ A 1 *ᵇ A 1
  let inv := table n fun i => (fixed 0 1).div (det (A i))
  let w := table2 n 2 fun i c => ((fixed 0 1 +ᵇ A i (2 - 2 * c)) *ᵇ u i c -ᵇ A i 1 *ᵇ u i (1 - c)) *ᵇ inv i
  ⟨fun i => (det (U i) *ᵇ inv i).sqrt,
    table n fun i => fixed 6 1 *ᵇ z i 0 +ᵇ T *ᵇ .exact 25 (gram i 0) -ᵇ fixed 1 1 *ᵇ (u i 0 *ᵇ w i 0 +ᵇ u i 1 *ᵇ w i 1) -ᵇ fixed 33 (lg i),
    fun i c => fixed 0 (1 - c) -ᵇ fixed 5 (g i c) *ᵇ w i c⟩

/-- `z` has six levels of the bridge noise, and then `Y`. -/
def point (T σ : Ball) (z : ℕ → ℕ) := T *ᵇ .exact 9 ⟨z 6, 6144⟩ +ᵇ σ *ᵇ .of (⟨usum 6 fun l => 256 ^ (5 - l) * z l, 4096 * 0x10101010101⟩ /ᵈ 512) 2

/-- Beyond this distance the kernel is the sign. -/
def radius := 2

/-- Path `q` has `cnt q` atoms, or none if it isn't needed.  `grad q j b` is the product of `quadGrad` with vector `b`. -/
structure Exact extends Rows where
  cnt : ℕ → ℕ
  pos : ℕ → ℕ → ℕ
  post : (q j : ℕ) → Ball
  grad : (q j b : ℕ) → Ball

namespace Words
variable (A : Words) (n : ℕ)

/-- The product of `y r / 64` with vector `c` of row `i`. -/
def dots (y : (r a : ℕ) → Ball) : (r i c : ℕ) → Ball :=
  let y := slow (table2 n 48 y)
  let mid r a := (y r a).mid / 64 % 2 ^ 45
  let rad := slow <| tab n fun r => let s := ∑ a ∈ range 48, (Dif.abs ⟨64 * mid r a, (y r a).mid⟩ + (y r a).rad); select s Ball.nan (s / 16 + 2) Ball.nan
  let mid := slow (mat n 48 mid)
  let f := shared 3 fun r i c => (A.dot i c (2 ^ 44) (mid.line r 0)).p
  fun r i c => .of (⟨f r i c, 2 ^ 61 * A.dim (A.own i)⟩ /ᵈ 512) (rad r)

/-- `y`, `T` and `σ` are multiplied by 64. -/
def exact (who len : ℕ → ℕ) (y : (q b a : ℕ) → Ball) (T σ : Ball) : Exact :=
  let L := slow <| rows n fun q => select 0 (len q) (len q + 1) 0
  let z := slow <| tab3 n 7 12 fun q l w => if len q = 0 then 0 else A.noise (who q) (l + l / 6 * 9) w
  let dot := A.dots L.size fun r a => .cond (L.slot r = 0) (fun _ => point T σ fun l => lane (z (L.own r) l) a) fun _ => y (L.own r) (L.slot r - 1) a
  slow <|
  let cnt := tab n fun q => select 0 (len q) (A.cnt (who q)) 0
  let J := rows n cnt
  let row := tab J.size fun i => A.idx (who (J.own i)) (J.slot i)
  let gram := shared 2 fun i e => switch 2 e fun e => (A.gram (row i) e).up (2 ^ 28)
  let gram i e : Dif := ⟨gram i e, 2 ^ 28⟩
  let g := tab2 J.size 2 fun i c => let g := A.raw (row i) c; select (g * g * (gram i (2 * c)).nat) (3 * 2 ^ 34) g 0
  let m := atoms J.size (fixed 6 1 *ᵇ T) (fun i => A.lg (row i)) g gram fun i => dot (L.idx (J.own i) 0) (row i)
  let top := tab n fun q => let i := J.idx q; most (cnt q) fun j => (m.log (i j)).mid
  let mass := table J.size fun i => m.factor i *ᵇ (m.log i -ᵇ ⟨top (J.own i), 0⟩).exp
  let inv := table n fun q => let i := J.idx q; (fixed 0 1).div (total (cnt q) fun j => mass (i j))
  let grad := shared 3 fun q j b => let i := J.idx q j; let f c := m.coef i c *ᵇ dot (L.idx q (b + 1)) (row i) c; (f 0 +ᵇ f 1).pack
  ⟨J, cnt, fun q => let row := A.idx (who q); fun j => A.pos (row j), Ball.memo J fun q j => mass (J.idx q j) *ᵇ inv q, fun q j b => .unpack (grad q j b)⟩

end Words

/-- The atoms before the first index, and from the second on, are far to the left and right of `x`.  `ends` is a hint. -/
def nearby (n x ends unsorted : ℕ) (pos : ℕ → ℕ) :=
  let hi := min (ends / 256) n
  let lo := min (ends % 256) hi
  let ok := if unsorted = 0 ∧ (lo = 0 ∨ pos (lo - 1) + radius < x) ∧ (hi = n ∨ x + radius < pos hi) then 1 else 0
  (ok * lo, select 0 ok hi n)

namespace Exact
variable (X : Exact) (n : ℕ)

def mean (q : ℕ) (f : ℕ → Ball) := let p := X.post q; total (X.cnt q) fun j => p j *ᵇ f j

def ends :=
  let pos := tab X.size fun i => X.pos (X.own i) (X.slot i)
  shared 2 fun q x => let o := X.off q; let n := X.cnt q
    ∑ e ∈ range 2, (1 + 255 * e) * iter 7 0 fun k j => let i := min (j + 2 ^ (6 - k)) n; select (pos (o + i - 1) + radius) (x + (2 * radius + 1) * e) i j

/-- The field of path `q`, times `w q` and its vector, at atom `j` of path `n`. -/
def field (S : ℕ → ℕ → ℝ) (w : ℕ → Ball) :=
  let g := Ball.memo X.toRows fun q j => X.grad q j 0
  let mean := table (n + 1) fun q => X.mean q (g q)
  let c := Ball.memo X.toRows fun q j => X.post q j *ᵇ (g q j -ᵇ mean q)
  let sum := X.scan tape 2 fun q j a => select a 1 (c q j).mid (c q j).rad
  let before q i := let s a := if i = 0 then 0 else sum (X.idx q (i - 1)) a; Ball.of ⟨s 0, i * 2 ^ 50⟩ (s 1)
  let unsorted := tab n fun q => let p := X.pos q; ∑ j ∈ range (X.cnt q - 1), (p j - p (j + 1))
  let x := tab (X.cnt n) (X.pos n)
  let near := Ball.reals (X.cnt n) (2 * radius + 3) fun j k => S (x j) (x j + k - (radius + 1))
  let ends := X.ends
  table2 n (X.cnt n) fun q j => .cond (X.cnt q = 0) (fun _ => fixed 0 0) fun _ =>
    let pos := X.pos q
    let c := c q
    let r := nearby (X.cnt q) (x j) (ends q (x j)) (unsorted q) pos
    w q *ᵇ ((total (r.2 - r.1) fun i => c (r.1 + i) *ᵇ near j (min (pos (r.1 + i) + (radius + 1) - x j) (2 * radius + 2))) -ᵇ before q r.2 -ᵇ before q r.1)

/-- The covariances on path `n` of two functions with `k` components of the gradient. -/
def pair (k : ℕ) (f : (e j : ℕ) → Ball) :=
  let f := table2 2 (X.cnt n) f
  let mean := table 2 fun e => X.mean n (f e)
  let f := table2 2 (X.cnt n) fun e j => X.post n j *ᵇ (f e j -ᵇ mean e)
  let g := table2 (X.cnt n) k (X.grad n)
  fun e b => total (X.cnt n) fun j => f e j *ᵇ g j b

end Exact

/-- `pay / 256`, from `z / 16` and `v / 256`. -/
def settle (a : ℕ) (t : ℕ → ℕ) (z : (e b : ℕ) → Ball) (v : ℕ → Ball) :=
  let z := table2 2 48 z
  let v := table 2 v
  let dot := table2 2 2 fun e e' => total 48 fun b => fixed 16 (t b) *ᵇ z e b *ᵇ z e' b
  let p e := fixed 4 1 *ᵇ z e a
  let θ i := Ball.ratio (2 + 7 * i) 10
  let v := table2 2 2 fun i e => (fixed 0 1 -ᵇ θ i) *ᵇ v e
  let shrink := shared 3 fun i e S => ((fixed 0 2 *ᵇ (p e +ᵇ S)).div (v i e +ᵇ θ i *ᵇ dot e e +ᵇ S +ᵇ .ratio 1 256000000)).clamp.pack
  let pole := shared 5 fun i e e' r s => (r *ᵇ (p e +ᵇ p e -ᵇ r *ᵇ v i e -ᵇ s *ᵇ θ i *ᵇ dot e e')).pack
  let s := table 2 fun e => .unpack (shrink 0 e (fixed 0 0))
  let r := table 2 fun e => .unpack (shrink 1 e (.ratio 4 3 *ᵇ .unpack (pole 0 e e (s e) (s e))))
  total 2 fun e => .ratio 2 7 *ᵇ .unpack (pole 0 e (1 - e) (s e) (s (1 - e))) +ᵇ .ratio 3 14 *ᵇ .unpack (pole 1 e (1 - e) (r e) (r (1 - e)))

def inner (x y : Line) := Dif.macs 8 (2 ^ 59) 6 (2 ^ 28) (2 ^ 28) (fun h => (x 5 (6 * h) · % 2 ^ 29)) fun h => (y 5 (6 * h) · % 2 ^ 29)

namespace Basis
variable (B : Basis) (b : ℕ)

def row (a : ℕ) := if b < B.k ∧ a < B.dim then B.V b a else 2 ^ 28
def pos := (if b < B.k then B.d b - 64 else 0) + 64
def norm := let V := slow (mat B.k 48 B.row); let f := shared 2 fun a b => (inner (V.line a 0) (V.line b 0)).abs
  most B.k fun a => ∑ b ∈ range 48, if b < B.k then f a b else 0

end Basis

namespace Choice
variable (p : Choice) (n q : ℕ)

def len := if q < n then min (p.on q) 1 else p.basis.k + 1
def vec (b a : ℕ) := Ball.cond (q < n) (fun _ => .exact 10 ⟨p.κ q a, 2 ^ 19⟩) fun _ => .exact 21 (scalar (p.basis.row b a))

end Choice

def Ctx.side (c : Ctx) (s e : ℕ) (f : ℕ → Ball) := total c.H fun h => let o := c.n * perm s (c.H * e + h); total c.n fun j => f (o + j)

structure Env extends Tabs where
  τ : ℝ
  S : (n x y : ℕ) → ℝ
  flow : (n : ℕ) → (t : ℝ) → (x a : ℕ) → ℝ
  src : Win → (left : ℕ) → Draw → (g n : ℕ) → Rec

namespace Env
variable (t : Env) (c : Ctx) (left : ℕ) (u : ℝ) (p : Choice)

/-- `Kind.W`, over `len / M`. -/
def weight (X : Exact) (hid : ℕ → ℕ) := table (c.mates + 1) fun q => .cond (X.cnt q = 0 ∨ Tabs.win c left (hid q) = 0) (fun _ => fixed 0 0) fun _ =>
  let pos := X.pos q
  (fixed 30 (t.marg (t.K c.N) (hid q))).div (X.mean q (fun j => fixed 0 (Tabs.win c left (pos j))) +ᵇ fixed 30 1)

def pay (X : Exact) (W : ℕ → Ball) :=
  let n := c.mates
  let B := p.basis
  let r : ℝ := 2 ^ 23 * √t.τ * t.unit c 1 / (t.unit c 0 * √B.norm)
  slow <|
  let ε : ℝ := c.len / 2 ^ 44 / c.H
  let κ₀ a : ℝ := Dif.real ⟨p.κ₀ a, 2 ^ 28⟩ / 2 ^ 24
  let κ₀ := tab 8 κ₀
  let w := Ball.real (r * √t.τ * ε)
  let field := X.field n (t.S c.step) (table n fun q => w *ᵇ W q)
  let stock := Ball.reals (X.cnt n) 1 fun j _ => r * ∑ a ∈ range 8, t.flow c.step u (X.pos n j) a * κ₀ a
  let z := X.pair n B.k fun e j => stock j 0 +ᵇ c.side p.s e (field · j)
  let sq := table n fun q => W q *ᵇ .exact 32 ⟨∑ a ∈ range 48, Dif.sq ⟨p.κ q a, 2 ^ 19⟩, 0⟩
  let v : ℝ := 2 ^ 40 * t.unit c 1 ^ 2
  settle p.a (fun b => coupling (B.pos p.a) (B.pos b)) (fun e b => .cond (b < B.k) (fun _ => fixed 0 512 *ᵇ (.ratio 32768 (B.pos b) *ᵇ z e b)) fun _ => fixed 0 0)
    fun e => .real (v * ∑ a ∈ range 8, κ₀ a * κ₀ a) +ᵇ .real (v * ε) *ᵇ c.side p.s e sq

/-- A lower bound. -/
def term (A : Words) : ℝ :=
  let n := c.mates
  let u := (p.slot + u) / 16
  let T := t.τ * u
  let who := tab (n + 1) fun q => select q n (c.mate p.g q) p.g
  let X := A.exact (n + 1) who (p.len n) (p.vec n) (.real (64 * T)) (.real (64 * ((-1) ^ p.sign * √(T * (1 - T) * (1 - 1 / 65536)))))
  let W := slow <| t.weight c left X fun q => A.hid (who q)
  (W n).lo * (t.pay c u p X W).lo * (c.len * t.unit c 0 * p.basis.pos p.a / 2 ^ 116)

def wealth (cash : ℕ) (src : ℕ → ℕ → Rec) :=
  let step := shared 2 fun i w =>
    let R := src (i % c.G) (i / c.G)
    if R.mult = 0 then w else apart <|
      let w := if t.haunt c (i / c.G) R.cnt = 0 then w else apart (R.spin (t.ghost c left (i / c.G)) w)
      let b := t.wager c left (i / c.G) R.toPre
      select w b.1 w (w - b.1 + b.2 R.sign)
  slow (fold tape (c.N * c.G) cash step (c.N * c.G))

/-- The rest of the factor `K` might overflow. -/
def stake (s : St) := min c.K 4096 * t.share c left s / t.odds c (left / 2 ^ 36)

def out (d : Draw) : ℝ :=
  let i := randint d 0 (2 ^ 49)
  let left := t.start c i
  let e := part (part d 0) 0
  let src := t.src c.toWin left (part e 0)
  let R g := src g c.step
  let A := words c.G R
  let p := t.choice c left (randint (part d 0) 0 65536) R A (part e 1)
  (apart (t.wealth c left (slow (t.cash c (i / 2 ^ 36))) src) + 1 + p.2 * ((c.K / min c.K 4096 : ℕ) * t.stake c left (R p.1.g).toSt * t.term c left (uniform (part d 0) 0) p.1 A)) / 1073741824

def group (i : ℕ) := t.ctx (slow (t.order i))

def gain (i : ℕ) (d : Draw) := let c := t.group i; Real.log (t.out c (part d i)) + 1 - (t.mean c + 1) / 1073741824

def rate (G : ℕ) : ℝ :=
  let step := tab G fun i => (t.group i).step
  most t.N (fun n => ∑ i ∈ range G, if step i = n then let c := t.group i; c.m * c.splits * t.amp c else 0) / 2 ^ 29

/-- The evidence against the value `V`.  It stops after the first of `n` stages that has enough. -/
def test (gain : ℕ → Draw → ℝ) (print : ℝ → ℝ) (n : ℕ) (V : ℝ) (d : Draw) := slow <|
  let G := prefixes n t.stage
  let cost := shared 1 fun b => t.rate (G b) * V
  let stage := shared 1 fun b => let x := tabP (t.stage b) fun i => gain (G b + i) d; ∑ i ∈ range (t.stage b), x i + cost b - cost (b + 1)
  fold tapeR n (-cost 0) (fun b s => if 20.73 < s then s else print (s + stage b)) n

end Env
end Lo.Test

end
end

section -- Lo.Exact




/-! The tables of Lo.White enclose the posteriors, columns and fields of Lo.Spec. -/

noncomputable section
namespace Lo.Test
open Tr Finset Matrix

variable {n g i j c q : ℕ} {T u : ℝ} {t : Env} {R : ℕ → Rec} {who : ℕ → ℕ} {T' σ : Ball}

abbrev Env.fmt (t : Env) : Fmt := ⟨t.N, 2 ^ 44, 48, 2, 15, 256, 4096, 2048, 6144, 1 / 512, t.τ, t.S, t.flow, fun n => if n = 0 then 2 ^ 44 else 2, (t.marg <| t.K ·), t.src⟩

abbrev Exact.Shows (X : Exact) (t : Env) (i u q) (R : Rec) (y : ℕ → Fin 48 → ℝ) := X.cnt q = R.cnt ∧ ∀ j ∈ range R.cnt,
  j < 65536 ∧ X.pos q j = R.pos j ∧ X.post q j ∋ t.fmt.post i u R j ∧ ∀ b < 48, X.grad q j b ∋ t.fmt.grad i u R j ⬝ᵥ y b

namespace Exact.Shows
end Exact.Shows

end Lo.Test

end
end

section -- Lo.Group



/-! Each group of Lo.White is a good `Kind`, so a test that passes bounds the value. -/

noncomputable section
namespace Lo.Test
open Tr Finset Matrix Chance MeasureTheory

variable {n g i s left : ℕ} {u V : ℝ} {t : Env} {c : Ctx} {R : ℕ → Rec} {L : Rec → Local}

structure Ctx.Good (c : Ctx) : Prop where
  N : c.N = c.step + 1
  G : c.G = c.m * c.n
  H : (c.H = 1 ∨ c.H = 2) ∧ 2 * c.H < c.m
  n : 0 < c.n
  len : 0 < c.len ∧ c.n * c.len ≤ 2 ^ 44
  K : c.K * c.cell ≤ 2 ^ 44

namespace Env
def κ (t : Env) (c : Ctx) (L : Local) (a : ℕ) (R : Rec) : Fin 48 → ℝ := (if L.on a R = 0 ∨ R.cnt = 0 then 0 else 256 * t.unit c 1) • fun b : Fin 48 => Dif.real ⟨L.κ a R b, 2 ^ 19⟩

def pick (c : Ctx) (p : Choice × ℝ) : Pick 48 := ⟨p.2, 32 * c.step + (2 * p.1.slot + p.1.sign), p.1.g / c.n, p.1.s, p.1.g % c.n, .ofNat _ p.1.a⟩

/-- Path `q` of `X` is `R`, unless its weight is zero. -/
structure Holds (t : Env) (c : Ctx) (i u) (X : Exact) (q R y) (W : Ball) (w : ℝ) : Prop where
  has : W ∋ 2 ^ 44 / c.len * w
  zero : X.cnt q = 0 → w = 0
  shows : X.cnt q ≠ 0 → X.Shows t i u q R y

end Env

end Lo.Test

end
end

section -- Fast.TraceLink


/-! The proof that a traced function is the original.  The kernel compares them by unfolding.
That would take exponential time, so on both sides each table is wrapped in `mark`, and is then compared only once. -/

namespace Tr
open Lean Meta Elab

def stamp {α : Type} (f : α) := f
/-- The kernel only looks in its cache after a reduction step, which the `let` provides. -/
abbrev mark {α : Type} (f : α) := stamp (let g := stamp f; g)
def Marked.tab {α : Type} (_ : ℕ) (f : ℕ → α) := mark (f ·)
def Marked.tab2 {α : Type} (_ _ : ℕ) (f : ℕ → ℕ → α) := mark (f · ·)
def Marked.tab3 {α : Type} (_ _ _ : ℕ) (f : ℕ → ℕ → ℕ → α) := mark (f · · ·)
def Marked.tape (_ : ℕ) (F) := mark (fix (α := ℕ) F)
def Marked.tapeR (_ : ℕ) (F) := mark (fix (α := ℝ) F)

def Marked.least := @min ℕ _
def Marked.most := @max ℕ _
theorem minus_eq : (fun a b : ℕ => max a b - b) = HSub.hSub := by ext; /-> x✝¹ x✝ : ℕ  ⊢ max x✝¹ x✝ - x✝ = x✝¹ - x✝ -/ omega

def helper (c : Name) : MetaM Name := return (← getDeclNGen).namePrefix ++ c

def define (c : Name) (type value : Expr) : MetaM Expr := do
  let name ← helper c
  addDecl (.defnDecl { name, levelParams := [], type, value, hints := .abbrev, safety := .safe })
  return mkConst name

def once (c : Name) (proof : MetaM (Expr × Expr)) : MetaM (Expr × Expr) := do
  let name ← helper c
  unless ← hasConst name do let (y, value) ← proof; addDecl (.thmDecl { name, levelParams := [], type := ← mkEq (mkConst c) y, value })
  return ((← getConstInfo name).type.appArg!, mkConst name)

/-- Makes `e : T` a function of the constants `cs`. -/
def functionOf (cs : Array Name) (T e : Expr) : MetaM (Expr × Expr) := do
  withLocalDeclsDND (← cs.mapM fun c => return (`x, (← getConstInfo c).type)) fun xs =>
    return (← mkForallFVars xs T, ← mkLambdaFVars xs (e.replace fun e => e.constName?.bind cs.idxOf? |>.map (xs[·]!)))

def rewrite (step : Name → MetaM (Expr × Expr)) (cs : Array Name) (T f : Expr) : MetaM (Expr × Expr) := do
  let mut (T, f, g, p) := (T, f, f, mkApp2 (mkConst ``Eq.refl [← getLevel T]) T f)
  for c in cs do
    let ((y, q), A, B) := (← step c, T.bindingDomain!, T.bindingBody!)
    (T, f, g, p) := (B, f.app (mkConst c), g.app y, mkApp8 (mkConst ``congr [← getLevel A, ← getLevel B]) A B f g (mkConst c) y p q)
  return (g, p)

mutual
partial def inlined (T e : Expr) : MetaM (Expr × Expr) := do
  let env ← getEnv
  let defined c := ours c && !env.isProjectionFn c && (env.find? c).get!.isDefinition
  let e ← deltaExpand e fun c => defined c && (env.find? c).get!.hints.isAbbrev
  let cs ← (e.getUsedConstants.filter defined).filterM fun c => not <$> erased (mkConst c)
  let (T, f) ← functionOf cs T e
  rewrite original cs T f

partial def original (c : Name) : MetaM (Expr × Expr) := once c do
  let info ← getConstInfo c
  if let some m := (← getEnv).find? (c.replacePrefix c.getRoot `Tr.Marked) then return (m.value!, ← mkEqRefl m.value!)
  if c == `Numerics.minus then return ((← getConstInfo ``minus_eq).type.appArg!, mkConst ``minus_eq)
  inlined info.type info.value!
end

/-- The function `root` or one of its tables, whose indices are the arguments that have its number in their names. -/
partial def traced (root c : Name) : MetaM (Expr × Expr) := if ours c then original c else once c do
  let info ← getConstInfo c
  let uses (e : Expr) := e.getUsedConstants.filterM fun c => return ours c || root.isPrefixOf c && (← getConstInfo c).isDefinition
  forallTelescope info.type fun xs R => do
    let ps ← xs.filterM fun x => return !c.toString.endsWith s!"_{(← x.fvarId!.getUserName).toString.drop 1}"
    let mut (e, pf) := (info.value!, ← mkEqRefl (mkConst c))
    if let some eqn ← getUnfoldEqnFor? c then
      let eqn := mkAppN (mkConst eqn) xs
      let W ← mkArrowN #[Nat.mkType, Nat.mkType, Nat.mkType] R
      let (T, B) ← withLocalDeclD `w W fun w => return (← mkForallFVars (xs.push w) R, ← mkLambdaFVars (xs.push w) =<< Core.transform (← inferType eqn).appArg! (post := fun e => pure <| .done <|
        if e.isAppOfArity ``ite 5 && (e.getArg! 3).isAppOf c then
          mkApp3 w (e.getArg! 3).appArg! ((Nat.repeat Expr.appArg! 5 (e.getArg! 1)).getArg! 4) ((if R == Nat.mkType then e else e.appArg!).appArg!.getArg! 4) else e))
      let cs ← uses B
      if c ∈ cs then throwError "unguarded lookup in {c}"
      let B := mkAppN (← (define (c ++ `step)).uncurry (← functionOf cs T B)) (cs.map mkConst ++ ps)
      pf := mkApp3 (mkConst (if R == Nat.mkType then ``fix_nat else ``fix_real)) B (mkAppN (mkConst c) ps) eqn.appFn!
      e := (← inferType pf).appArg!
      let mut l := mkAppN (mkConst c) ps
      for v in ps.reverse do
        let T ← mkLambdaFVars #[v] (← inferType l)
        (l, e) := (l.appFn!, ← mkLambdaFVars #[v] e)
        pf := mkApp5 (mkConst ``funext [1, 1]) (← inferType v) T l e (← mkLambdaFVars #[v] pf)
    let cs ← uses e
    let (T, f) ← functionOf cs info.type e
    let f ← define (c ++ `body) T f
    let (y, q) ← rewrite (traced root) cs T f
    pf := mkApp6 (mkConst ``Eq.trans [1]) info.type (mkConst c) (mkAppN f (cs.map mkConst)) y pf q
    if c == root then return (y, pf)
    let wrap ← withLocalDeclD `y info.type fun y => do mkLambdaFVars (#[y] ++ ps) (← mkAppM ``mark #[mkAppN y ps])
    let same ← withLocalDeclD `y info.type fun y => do mkLambdaFVars #[y] (mkExpectedPropHint (← mkEqRefl y) (← mkEq y (wrap.app y)))
    return (← define (c ++ `marked) info.type (wrap.app y), mkApp6 (mkConst ``Eq.trans [1]) info.type (mkConst c) y (wrap.app y) pf (same.app y))

/-- Proves `Numerics.f = e`, if `f` was traced from `e`. -/
elab "trace_link" : tactic => Tactic.liftMetaFinishingTactic fun g => do
  let some (T, a, b) := (← instantiateMVars (← g.getType)).eq? | failure
  let (x, p) ← traced a.constName! a.constName!
  let (y, q) ← inlined T b
  let trans := mkApp6 (mkConst ``Eq.trans [1]) T
  g.assign (trans a x b p (trans x y b (← mkEqRefl x) (mkApp4 (mkConst ``Eq.symm [1]) T b y q)))

end Tr

end

section -- Lo.Level


/-! A finite tree of posteriors.  Each level looks at the bin of one Gaussian. -/

noncomputable section
namespace Lo.Root
open MeasureTheory ProbabilityTheory Finset Matrix Fl Real
open HR (gauss)

def erf (x : ℝ) : ℝ := … (left out)

def cdf (t : ℝ) := (1 + erf (t / √2)) / 2

def mom (t : ℝ) := -exp (-t ^ 2 / 2) / √(2 * π)

def edge (b : ℕ) (top : ℝ) (G : ℕ → ℝ) (j) := if j = 0 then 0 else if b ≤ j then top else G j

def bin (b top G j) := edge b top G (j + 1) - edge b top G j

variable {X E E' κ : Type} [Fintype X] [DecidableEq X] [Nonempty X] [MeasurableSpace E] [MeasurableSpace E'] {ν : Measure E} {H : E → X → ℝ}

def gram (n) (P : ℕ → ℝ) (M : ℕ → ℕ → ℝ) (x y) := if x < y then 0 else ∑ s ∈ range n, P s * M x s * M y s

def Fits (K n P M) (Γ : ℕ → ℕ → ℝ) := ∀ w : ℕ → ℝ,
  0 ≤ ∑ x ∈ range K, ∑ y ∈ range K, w x * (gram n P M (max x y) (min x y) + (if x = y then 0.000000001 else 0) - Γ x y) * w y

/-- Node `s < n` has chance `P s` and posterior `M · s`.  The overlap `Γ` has been used to gain `v`.  The missing chance is for told atoms. -/
inductive Level (K : ℕ) (S : ℕ → ℕ → ℝ) : (n : ℕ) → (P : ℕ → ℝ) → (M Γ : ℕ → ℕ → ℝ) → (v : ℝ) → Prop
  | zero {M} : Level K S 1 (fun _ => 0.9999999) M (fun _ _ => 0) 0
  | succ {n P Γ v} {M : ℕ → ℕ → ℝ} (b) (t ψ : ℕ → ℝ) (m : Monotone t)
    (h : 0 < b ∧ Fits K n P (fun x s => ∑ j ∈ range b, bin b 1 (cdf ∘ t) j * M x (j + b * s)) fun x y => Γ x y + ψ x * ψ y)
    (l : Level K S n P (fun x s => ∑ j ∈ range b, bin b 1 (cdf ∘ t) j * M x (j + b * s)) Γ v) :
    Level K S (n * b) (fun s => P (s / b) * bin b 1 (cdf ∘ t) (s % b)) M (fun x y => Γ x y + ψ x * ψ y)
      (v + ∑ x ∈ range K, (∑ s ∈ range n, P s * ∑ j ∈ range b, bin b 0 (mom ∘ t) j * M x (j + b * s)) * ∑ y ∈ range K, ψ y * S x y)

variable (G : Geo) {n : ℕ} {P : ℕ → ℝ} {M Γ : ℕ → ℕ → ℝ} {v : ℝ}

def used (Γ : ℕ → ℕ → ℝ) (w) := ∑ x ∈ range (G.K 1), ∑ y ∈ range (G.K 1), G.toEnd 1 x ⬝ᵥ w * Γ x y * G.toEnd 1 y ⬝ᵥ w

end Lo.Root

end
end

section -- Lo.Root



/-! The tabulated root of gen/root.py: what its numerics assert, and `Fmt.Claim` for a chain that starts from it. -/

noncomputable section
namespace Lo
open MeasureTheory Finset Matrix Fl Chance Test
open ENNReal (ofReal)

/-- There are `n` states.  Steps `i < L` have `c` columns of stock, which are `col i a n` on the grid of step `n`. -/
structure Root (K : ℕ → ℕ) (S : ℕ → ℕ → ℕ → ℝ) where
  (n L c : ℕ)
  (a energy : ℝ)
  (lg cum : ℕ → ℕ → ℕ)
  find : (x r s n : ℕ) → ℕ
  w : ℕ → ℕ
  P : ℕ → ℝ
  (Γ α : ℕ → ℕ → ℝ)
  col : (i a n y : ℕ) → ℝ

namespace Root
variable {K S : _} (R : Root K S) {n x a : ℕ} {t : ℝ}

def pick (x r) := R.find x r 0 R.n

def q (x s) := R.cum x (s + 1) - R.cum x s

def mass (x s) := Real.exp (-R.lg s x / 134217728)

def tot (s) := ∑ x ∈ range (K 1), R.mass x s

def post (x s) := R.mass x s / R.tot s

structure Good : Prop where
  find : ∀ x r s n, R.find x r s n = if n ≤ 1 then s else if R.cum x (s + n / 2) ≤ r then R.find x r (s + n / 2) (n - n / 2) else R.find x r s (n / 2)
  col : ∀ i a n y, R.col i a (n + 2) y = if K (n + 2) = K (n + 1) then R.col i a (n + 1) y else
    R.col i a (n + 1) (y / 2) * ((1 - R.a) / 2) + R.col i a (n + 1) (other (K (n + 1)) y) * (R.a / 2)
  level : Level (K 1) (S 1) R.n R.P R.post R.Γ R.energy
  size : 0 < K 1 ∧ K 1 ≤ 99 ∧ 0 < R.n ∧ R.n ≤ 2 ^ 24
  fits : Fits (K 1) R.n R.P R.post fun x y => R.Γ x y + ∑ n ∈ range R.L, ∑ a ∈ range R.c, 0.5 * (R.col n a 1 x * R.col n a 1 y)
  cum : ∀ x < K 1, R.cum x 0 = 0 ∧ 2 ^ 44 ≤ R.cum x R.n ∧ ∀ s < R.n, R.w x / 1073741824 * R.q x s ≤ 1.00000025 * (2 ^ 44 * K 1 : ℕ) * (R.P s * R.post x s)
  small : ∀ n < R.L, K (n + 1) ≤ 2 * K n ∧ ∀ a < R.c, 0 ≤ R.α n a ∧ R.α n a ≤ 1 ∧ ∑ y ∈ range (K n), |R.col n a n y| ≤ 2

namespace Good
end Good
end Lo.Root

end
end

section -- Lo.Mach


/-! The simulator, apart from the observation.  Program only.  One step of one path is a block of cells:
* `0`: the header `size + 128 * looks + 256 * step + 2 ^ 17 * origin`.  A step that doesn't look doubles the grid.  After a failure the header is 0.
* `1 .. cap`: the atoms in order, each `position - origin + 2 ^ 16 * aux + 2 ^ 32 * l`, with mass `exp (-l / 2 ^ 27)`.
* `cap + 1`: the `gauge`.  Its low half is subtracted from each new `l`.
* up to `o`: `mid`, and then a zero.
* `o + 1 + j`: the `item` of atom `j`, with the running weight for the roulette in its top 16 bits.

The cell before a block has its parent, and the hidden atom's point `v` on the parent's line of weights.  Slot `k` gets the atom at `v % 256 + 256 * k`. -/

noncomputable section
namespace Lo.Mach
open Tr

structure Mem where
  head : ℕ
  /-- Cell `o + a`. -/
  get : (o a : ℕ) → ℕ
  /-- Cell `o + min k top`, as in `Tr.span`. -/
  span : (top o k : ℕ) → ℕ

abbrev Rand := (index range : ℕ) → ℕ

namespace Mem
variable (M : Mem) (j y : ℕ)

def size := M.head % 128
def looks := M.head / 128 % 2
def step := M.head / 256 % 512
def org := M.head / 131072
def pos := M.org + M.get 1 j % 65536
def lg := M.get 1 j / 4294967296
/-- The slot that position `y` must be in, if it is next to atom `j`. -/
def near := j + y - M.pos j
abbrev has := M.near j y < M.size ∧ M.pos (M.near j y) = y
def org' := if M.looks = 0 then 2 * M.pos 0 - 1 else M.org
def child (r : ℕ) := 2 * M.pos j + r - 1
def of (head : ℕ) (f : ℕ → ℕ) : Mem := ⟨head, fun o a => f (o + a), fun top o k => f (o + min k top)⟩
def below (c : ℕ) := of M.head fun a => M.get 0 (min a c)
/-- `below`, with only one bounds check.  Cell `c + 1` must be filled. -/
def upto (c : ℕ) := of M.head fun a => M.span (c + 1) 0 (min a c)
/-- `below`, keeping the spans. -/
def clip (c : ℕ) := { M.below c with span := fun top o k => M.span top (min o c) (min k (c - o)) }

end Mem

structure Base where
  (cap empty A B odds : ℕ)
  /-- Step 0 draws the tabulated state `z = pick x r`, in which `l = root z x`. -/
  (pick root : ℕ → ℕ → ℕ)
  marg : (K x : ℕ) → ℕ
  (K log ex : ℕ → ℕ)
  aux : (step pos : ℕ) → ℕ
  gauge : Mem → ℕ
  /-- The chance of keeping an atom, out of 256. -/
  wt : (gauge l : ℕ) → ℕ

structure Cfg extends Base where
  o : ℕ
  mid : Mem → Rand → (hidden a : ℕ) → ℕ
  /-- Its low half is the new `l` of atom `j`. -/
  new : Mem → (j : ℕ) → ℕ

def isLe (B a v : ℕ) := (v % B + B - a) / B

/-- With a redundant modulus, g++ drops the overflow checks, and then the modulus. -/
def count (n : ℕ) (f : ℕ → ℕ) (v : ℕ) := iter n 0 fun i s => (s + if f i < v then 1 else 0) % 128

namespace Base
variable (p : Base) (M : Mem) (n j r : ℕ)

def header (size org : ℕ) := size + (if p.K (n + 1) = p.K n then 128 else 0) + 256 * n + 131072 * org

def low (org x : ℕ) := x - org + 65536 * p.aux n x

def weight (l : ℕ) := if 0 < l ∧ l < 3500000000 then min (p.wt (M.get (p.cap + 1) 0) l) 256 else 0

def shift := M.get (p.cap + 1) 0 % 4294967296

/-- `2 ^ 62 * exp (-t / 2 ^ 27)`. -/
def decay (t : ℕ) := select t 8589934592 (p.ex (4096 + t / 4194304 % 2048) * (p.ex (2048 + t / 2048 % 2048) * p.ex (t % 2048) / 2147483648)) 0

/-- `2 ^ 27 * log (y / 2 ^ 23)`. -/
def ln (y : ℕ) := p.log (y / 8388608) + y % 8388608 * 268435456 / (2 * y - y % 8388608)

/-- Adds two masses, and multiplies by `exp (-16)`. -/
def mix (a b : ℕ) := min a b + 2891744766 - p.ln (2147483648 + p.decay (a + b - 2 * min a b) / 2147483648)

/-- A child with two parents belongs to the nearer one. -/
def kid :=
  let y := min (M.pos j + r / 2 * 2 - 1) (p.K M.step - 1)
  if M.child j r < M.org' ∨ M.org' + 65535 < M.child j r then 0 else
    (if M.has j y then if r % 3 = 0 then 0 else p.mix (M.lg j) (M.lg (M.near j y) + p.odds)
      else M.lg j + 2147483648 + (1 - r % 3) * p.odds) - p.shift M

def anc (x r : ℕ) := if p.K (n + 1) = p.K n then x else
  let y := min (x / 2 + 2 * (x % 2) - 1) (p.K n - 1)
  if (if x % 2 = 0 then r else p.B - 1 - r) < p.A * p.marg (p.K n) y / p.marg (2 * p.K n) x then y else x / 2

def start (z : ℕ) := p.low 1 0 j % 4294967296 + 4294967296 * p.root z j

end Base

/-- Path `g` at step `n` has index `i = n * G + g` and hidden atom `X i`.  It shares block `addr i` with the next `len i - 1`.  `id` inverts `addr`. -/
structure Tree where
  (G blocks : ℕ)
  (X len addr id : ℕ → ℕ)

def back (n : ℕ) (F : (ℕ → ℕ) → ℕ → ℕ) :=
  let T := tape (n + 1) fun T k => F (fun j => T (n - j)) (n - k)
  fun i => T (n - i)

def Base.trail (p : Base) (N G : ℕ) (x : ℕ → ℕ) (r : (g n : ℕ) → ℕ) := back (N * G + G - 1) fun T i =>
  if i < N * G then p.anc (i / G) (T (i + G)) (r (i % G) (i / G)) else x (i % G)

def tree (N G w : ℕ) (X : ℕ → ℕ) : Tree :=
  let len := back (N * G - 1) fun T i => if (i + 1) % w ≠ 0 ∧ X i = X (i + 1) then T (i + 1) + 1 else 1
  let addr := tape (N * G) fun T i => if i = 0 then 0 else T (i - 1) + if len (i - 1) = 1 then 1 else 0
  let n := slow (addr (N * G - 1)) + 1
  ⟨G, n, X, len, addr, tape n fun T k => if k = 0 then 0 else T (k - 1) + len (T (k - 1))⟩

def view (T : ℕ → ℕ) (b h : ℕ) : Mem := ⟨h, fun o a => T (b + o + a), fun top o => span T top (b + o)⟩

namespace Cfg
variable (p : Cfg) (M : Mem) (R : Rand) (j v : ℕ)

def L := p.o + p.cap + 2

def cum := M.get p.o j / 281474976710656

def item :=
  let N := M.upto (p.o - 1)
  if M.looks = 0 then apart <|
    let q r := p.weight N (p.kid N j r)
    4096 * (q 0 + 4096 * (q 0 + q 1 + 4096 * (q 0 + q 1 + q 2))) + 281474976710656 * (p.cum M j + (q 0 + q 1 + q 2 + q 3))
  else apart <|
    let z := p.new N j
    z % 281474976710656 + 281474976710656 * (p.cum M j + p.weight N (z % 4294967296))

def body (a : ℕ) :=
  if p.o < a then if a - (p.o + 1) < M.size then p.item M (lazy ((a - (p.o + 1)) % 128)) else 18446744073709551615
  else if a = p.cap + 1 then apart (p.gauge M) else if M.looks = 0 ∨ a = p.o then 0 else p.mid M R j a

def kidCum (r : ℕ) := p.cum M j + M.get (p.o + 1) j / 4096 ^ r % 4096

/-- The rare failure pays for all rounding errors. -/
def point (a q : ℕ) :=
  let r := R 0 (2500001 * q) / 2500000
  if r < q then a + r else 65535

def next (x : ℕ) := min 65535 <| if M.size ≤ j then 65535 else if M.looks = 0 then
    let i := if M.has j (x / 2) then M.near j (x / 2) else j
    let r := (x + 1 - 2 * M.pos i) % 4
    if M.child i r = x then point R (p.kidCum M i r) (p.weight M (p.kid M i r)) else 65535
  else if M.pos j = x then point R (p.cum M j) (p.cum M (j + 1) - p.cum M j) else 65535

def head := if v / 256 < p.cap then p.header (M.step + 1) (min ((p.cum M M.size + 255 - v % 256) / 256) p.cap) M.org' else 0

def find :=
  let v := 281474976710656 * (v + 1)
  let j := min (8 * count ((p.cap - 1) / 8) (fun i => M.get p.o (8 * (i + 1))) v) (p.cap - 8)
  min (j + count 7 (fun i => M.get (p.o + (i + 1)) j) v) (p.cap - 1)

def slot :=
  let j := p.find M v
  if M.looks = 0 then apart <|
    let r := count 3 (fun r => p.kidCum M j (r + 1)) (v + 1)
    p.low (M.step + 1) M.org' (M.child j r) % 4294967296 + 4294967296 * (p.kid M j r + p.log (p.weight M (p.kid M j r)))
  else M.get 1 j % 4294967296 + 4294967296 * (M.get p.o (j + 1) % 4294967296 + p.log ((p.cum M (j + 1) + 65536 - p.cum M j) % 512))

def «at» (T : ℕ → ℕ) (k : ℕ) := view T (p.L * k + 1) (T (p.L * k + 1))

def parent (T : ℕ → ℕ) (k : ℕ) := (p.at T k).upto (p.L - 2)

def cell (t : Tree) (R : ℕ → Rand) (T : ℕ → ℕ) (i : ℕ) :=
  let c := i % p.L
  let b := i + 1 - c
  let M := view T b (if c < 2 then 0 else T b)
  let id := lazy (t.id (i / p.L))
  let v := lazy (T (b - 1))
  if p.cap < c - 1 then p.body M (R id) (lazy (v % 65536 / 256)) (c - 1) else if c = 0 then apart <|
    let k := t.addr (id - t.G)
    let x := t.X id
    let R := R (t.id k)
    if id < 2 * t.G then 256 * (x % 256) + if id < t.G then 0 else apart (65536 * (slow (p.pick x (R 1 17592186044416)) % 16777216 + 1))
    else apart (p.next (p.at T k) R (T (p.L * k) % 65536 / 256) x + 65536 * (k + 33554432))
  else if M.size < c - 1 then p.empty else if c = 1 then apart <|
    if v / 65536 < 33554432 then slow (if v / 65536 = 0 then 0 else p.header 1 (min (p.K 1) p.cap) 0) else apart (slow (p.head (p.parent T (v / 65536 - 33554432)) (v % 65536)))
  else apart <|
    let k := v / 65536
    let a := pin (p.slot (p.parent T (k - 33554432)) ((v % 256 + 256 * ((c - 2) % 128)) % 32768))
    if k < 33554432 then apart (slow (p.start (c - 2) (k - 1))) else a

def run (t : Tree) (R : ℕ → Rand) := tape (p.L * t.blocks) fun T i => pin (p.cell t R T i)

end Cfg
end Lo.Mach

end
end

section -- Lo.Tape



/-! The tape holds the blocks of each path, as if it had been run alone. -/

noncomputable section
namespace Lo.Mach
set_option maxHeartbeats 400000
set_option maxRecDepth 512
open Tr Finset

variable {f g X : ℕ → ℕ} {a b c i j k n v w N G : ℕ}

abbrev State := Fin 128 → ℕ

def State.get (s : State) (a : ℕ) := s (.ofNat 128 a)

@[simps] def mem (f : ℕ → ℕ) : Mem := ⟨f 0, fun o a => f (o + a), fun top o k => f (o + min k top)⟩

namespace Cfg
variable (p : Cfg) (s : State) (R : Rand) (M : Mem)

def block (j : ℕ) : ℕ → ℕ := fix fun f a => if p.cap < a then p.body (mem f) R j a else s.get a

def state (head : ℕ) (f : ℕ → ℕ) : State := fun a => if a.1 = 0 then head else if head % 128 < a then p.empty else f (a - 1)

def succ (v : ℕ) := p.state (p.head M v) fun k => p.slot M (v % 256 + 256 * k)

def first (k : ℕ) := p.state (if k = 0 then 0 else p.header 1 (min (p.K 1) p.cap) 0) (p.start · (k - 1))

def step (j n x : ℕ) : State × ℕ := if n = 0 then (p.first (p.pick x (R 1 17592186044416) % 16777216 + 1), x % 256) else
  let M := mem (p.block s R j)
  (p.succ M (p.next M R j x), p.next M R j x / 256)

abbrev Fits := 8 ≤ p.cap ∧ p.cap < 128 ∧ p.cap + 1 < p.o

/-- Agreement on all that the next step reads. -/
structure Same (f g : ℕ → ℕ) : Prop where
  size : g 0 % 128 ≤ p.cap
  low : ∀ a ≤ p.cap + 1, f a = g a
  item : ∀ j ≤ p.cap, f (p.o + j) / 281474976710656 = g (p.o + j) / 281474976710656 ∧ f (p.o + j) % 4294967296 = g (p.o + j) % 4294967296 ∧
    ((mem g).looks = 0 → f (p.o + j) = g (p.o + j))

section
end

end Cfg
end Lo.Mach

end
end

section -- Lo.Line



/-! Both kinds of step lay their atoms along a line, and keep those that a comb hits. -/

noncomputable section
namespace Lo.Mach
set_option maxHeartbeats 400000
set_option maxRecDepth 512
open Tr Finset Chance Dice
open Real (exp)

variable {f g : ℕ → ℕ} {a b i j k l n r v x y : ℕ} {M : Mem} {s : State} {R : Rand}

def Mem.mass (M : Mem) (x : ℕ) : ℝ := ∑ j ∈ range M.size with M.pos j = x, exp (-M.lg j / 2 ^ 27)

namespace Cfg
variable {p : Cfg}

structure Valid (p : Cfg) (n : ℕ) (M : Mem) : Prop where
  step : M.step = n
  size : M.size ≤ p.cap
  looks : M.looks = 0 ↔ p.K (n + 1) ≠ p.K n
  sorted : ∀ j < M.size, M.pos j < p.K n ∧ ∀ i < j, M.pos i < M.pos j

/-- `At x a l` says that the new atom at `x` has the segment that starts at `a`, and has `l` before the roulette. -/
structure Line (p : Cfg) (n : ℕ) (M : Mem) (At : (x a l : ℕ) → Prop) : Prop where
  fits : p.Fits ∧ M.step = n ∧ n < 511
  order : ∀ {x a l y b k}, At x a l → At y b k → x = y ∧ a = b ∧ l = k ∨ x < y ∧ a + p.weight M l ≤ b ∨ y < x ∧ b + p.weight M k ≤ a
  le : ∀ {x a l}, At x a l → x < p.K (n + 1) ∧ a + p.weight M l ≤ p.cum M M.size
  slot : ∀ v < min 65535 (p.cum M M.size), ∃ a l, At (M.org' + p.slot M v % 65536) a l ∧ a ≤ v ∧ v < a + p.weight M l ∧
    p.slot M v / 4294967296 = l + p.log (p.weight M l)
  next : ∀ R j x, p.next M R j x < 65535 → ∃ a l, (p.weight M l ≠ 0 → At x a l) ∧ p.next M R j x = min 65535 (point R a (p.weight M l))

namespace Line
end Line

end Cfg
end Lo.Mach

end
end

section -- Lo.Fixed


/-! The accuracy of `exp`, `log` and refinement in fixed point. -/

noncomputable section
namespace Lo.Mach
set_option maxHeartbeats 400000
set_option maxRecDepth 512
open Tr Finset
open Real (exp log)

variable {a b i n r y : ℕ} {e l U V x : ℝ} {M : Mem}

structure Base.Good (p : Base) : Prop where
  odds : 0 < p.A ∧ p.A < p.B ∧ |p.odds + 134217728 * Real.log (p.A / (p.B - p.A))| ≤ 1
  table : ∀ i < 4096, |p.log (i + 1) - 134217728 * Real.log (i + 1 : ℕ)| ≤ 1
  ex : ∀ k < 3, ∀ i < 2048, |2147483648 * exp (-(2048 ^ k * i : ℕ) / 134217728) - p.ex (2048 * k + i) - 1| ≤ 1

namespace Base.Good
end Base.Good

end Lo.Mach

end
end

section -- Lo.Look



/-! The observation, and the records that the test reads.  Program only.  Coordinates are in units of `2 ^ -9`.  After the gauge, a block has
* up to `x0`: the policy's `pre` cells.  Then the hidden atom's `key`, and from `x1` its `φ`.
* from `x2`: the noise of the first attempt.  At `x3`: twice the accepted attempt, plus the sign.
* the accepted noise.  At `x4`: the sums of its coordinates, and of those of `φ`. -/

noncomputable section
namespace Lo.Mach
open Tr Chance Test

/-- Column `c` of `U` is `gain c / 256` times vector `c`, which is `φ` or `χ`. -/
structure Atom where
  /-- Coordinate `3 * w + k`, plus 2048. -/
  φ : (w k : ℕ) → ℕ
  /-- Likewise, plus 512. -/
  χ : (w k : ℕ) → ℕ
  gain : (c : ℕ) → ℕ
  /-- Must equal `squares`. -/
  norm : (w : ℕ) → ℕ

namespace Atom
variable (A : Atom) (c w k : ℕ)

def digit := ifLe c 0 (A.φ w k % 4096) (A.χ w k % 1024)
def coord (a : ℕ) := A.digit c (a / 3) (a % 3)
def squares := usum 3 fun k => A.digit 1 w k * A.digit 1 w k
def vec (n c a : ℕ) := if a < n then A.coord c a + ifLe c 0 0 1536 else 2048

end Atom

structure Policy extends Base where
  (M W top x0 : ℕ)
  (cdf inv lo hi : ℕ → ℕ)
  pre : Mem → (a : ℕ) → ℕ
  /-- The slow part of `vec`, computed once for an atom. -/
  key : Mem → (j : ℕ) → ℕ
  vec : Mem → (j key : ℕ) → Atom
  /-- Only the first `12 * (min len top + 1)` coordinates are used. -/
  len : Mem → ℕ

def pack (f : ℕ → ℕ) := f 0 + 65536 * f 1 + 4294967296 * f 2 + 281474976710656 * f 3

def quarter (x k : ℕ) := x / 65536 ^ k % 65536

def half (x s : ℕ) := ifLe s 0 (x % 4294967296) (x / 4294967296)

/-- `|w - 2 ^ 31|`. -/
def size (w : ℕ) := max w (4294967296 - w) % 2147483648

def square (x : ℕ) := x * x

def bend (k r : ℕ → ℕ) := usum 2 fun c => square (min (k c * size (r c)) 2147483648)

/-- A column of `U` whose squared norm would reach 3 is dropped. -/
def limit (g norm : ℕ) := g * (if square (g % 4096) * norm < 51539607552 then 1 else 0) % 4096

structure Gram where
  norm : (c : ℕ) → ℕ
  /-- Plus `2 ^ 31`. -/
  cross : ℕ

/-- `2 ^ 31 * det (1 + Uᵀ U)`. -/
def Gram.det (s : Gram) (k : ℕ → ℕ) :=
  let a c := square (k c) * s.norm c / 32 + 536870912
  (a 0 * a 1 - square (k 0 * k 1 * size s.cross / 32)) / 134217728

/-- `plus i - minus i` has the products of both vectors, one in each half, with `φ`, the noise, or the hidden `φ`. -/
structure Dots where
  (sum norm : ℕ)
  (plus total : (i : ℕ) → ℕ)

/-- The modulus is as in `count`.  Some overflow checks are left, to stop g++ from reordering the sums. -/
def sumsMod (n : ℕ) (f : ℕ → ℕ → ℕ) : ℕ → ℕ := iter n (fun _ => 0) fun a s => force 7 fun i => ifLe i 2 ((s i + f a i) % 13835058055282163712) (s i + f a i)

def Atom.dots (A : Atom) (n : ℕ) (y : ℕ → ℕ → ℕ) : Dots :=
  let s := sumsMod n fun a i =>
    let X := (A.coord 0 a + 4294967296 * A.coord 1 a) % 4398046511104
    ifLe i 1 (X * ifLe i 0 (A.coord 0 a) (y 0 a)) (ifLe i 2 X (ifLe i 3 (X * y 1 a) (ifLe i 4 (ifLe (a % 3) 0 (A.norm (a / 3)) 0) (y (i - 5) a))))
  ⟨s 2, s 4 + 262144 * n - 1024 * half (s 2) 1, fun i => s (i + i / 2) + 2048 * (1 + i % 2) * n * 2199023257600, fun i => s (ifLe i 0 5 6)⟩

namespace Dots
variable (s : Dots) (i : ℕ)

def minus := 2048 * (1 + i % 2) * s.sum + ifLe i 0 (half s.sum 0) (s.total (i - 1)) % 4194304 * 2199023257600

def dot := half (s.plus i + 9223372039002259456 - s.minus i)

def gram : Gram := ⟨fun c => ifLe c 0 (s.dot 0 0) s.norm % 268435456, s.dot 0 1⟩

/-- The products with the residual, for sign `i`. -/
def resid := half (s.plus 2 + 9223372039002259456 + s.minus 0 + ifLe i 0 (s.plus 1) (s.minus 1) - (s.minus 2 + s.plus 0 + ifLe i 0 (s.minus 1) (s.plus 1)))

end Dots

def rand (w : Win) (d : Draw) (i : ℕ) : Rand := fun c n => randint d (4096 * min i (w.N * (w.m * w.n) + w.m) + c % 4096) (min n 18446744073709551615)

namespace Policy
variable (p : Policy) (M : Mem) (R : Rand) (j : ℕ)

def D := p.W * 4
def V := 4 * (p.top + 1)
def x1 := p.x0 + 2
def x2 := p.x1 + p.V
def x3 := p.x2 + p.W
def x4 := p.x3 + 1 + p.W

def dim := 12 * (min (p.len M) p.top + 1)

def noise :=
  let x := R 0 18446744073709551615
  let search := shared 4 fun k u lo hi =>
    let a := slow (if hi - lo < 8 then lo else p.inv u)
    let b := slow (if hi - lo < 8 then hi else p.inv (u + 1))
    let u := 140737488355328 * u + R (k + 1) 140737488355328
    a + ∑ i ∈ .range (b - a), isLe 9223372036854775808 (slow (p.cdf (a + (i + 1)))) u
  let u k := x / 65536 ^ k % 65536
  pack fun k => if p.hi (u k) = p.lo (u k) then p.lo (u k) else search k (u k) (p.lo (u k)) (p.hi (u k))

def word (t w : ℕ) := apart (p.noise fun c => R (128 * t + 4 + 5 * w + c))

def chance (A : Atom) (z : ℕ → ℕ) :=
  let b := force (p.top + 1) fun k =>
    let s := A.dots (12 * (k + 1)) fun i a => ifLe i 0 (lane z a) 2048
    bend (fun c => limit (A.gain c) (s.gram.norm c)) (s.dot 1)
  p.decay (switch p.top (p.len M) b / 67108864)

def phi (get : ℕ → ℕ) (w k : ℕ) := quarter (get (p.x1 + w)) (k + k / 2)

def hidden := p.vec (M.upto p.x0) j (M.get (p.x0 + 1) 0)

def tries :=
  let word := shared 2 (p.word R)
  let ok := shared 1 fun t =>
    let get := M.span (p.x3 - 1) 0
    let fresh := select t 23 (p.dim (M.below p.x0)) 0
    let z := force p.W fun w => get (p.x2 + w)
    let z := force p.W fun w => if 4 * w < fresh then word t w else z w
    apart (p.chance (M.upto p.x0) { p.hidden M j with φ := p.phi get } z) - R (128 * t + 2) 4611686018427387904
  iter 24 0 fun t rest => if ok t = 0 then rest else t + 1

def seen (get : ℕ → ℕ) (i a : ℕ) := ifLe i 0 (lane (fun w => get (p.x3 + 1 + w)) a) (p.phi get (a / 3) (a % 3))

def mid (a : ℕ) :=
  if a ≤ p.x0 then p.pre M a else if a < p.x2 then
    if a < p.x1 then apart (p.key (M.below p.x0) j) else apart (pack fun k => (p.hidden M j).digit 0 (a - p.x1) (k - k / 2))
  else if a < p.x3 then if 4 * (a - p.x2) < lazy (p.dim (M.below p.x0)) then p.word R 23 (a - p.x2) else 0
  else if a = p.x3 then apart (2 * p.tries M R j + R 1 2 % 2) else if a < p.x4 then apart <|
    let t := M.get p.x3 0 / 2 - 1
    if t = 23 then M.get p.x2 (a - (p.x3 + 1)) else p.word R t (a - (p.x3 + 1))
  else apart <| usum (p.top + 1) fun k =>
    let s i := usum 12 fun a => p.seen (M.span (p.x4 - 1) 0) i (12 * k + a)
    select (p.len (M.below p.x0)) k 0 (s 0 + 4294967296 * s 1)

def prior := M.lg j + 1102031241983 - p.shift M

/-- `lg + 2 ^ 31 - shift - 2 ^ 27 * log likelihood`. -/
def like (prior : ℕ) (gain : ℕ → ℕ) (s : Gram) (r : ℕ → ℕ) :=
  let k c := limit (gain c) (s.norm c)
  let m := p.ln (s.det k) / 2 + 256 * s.norm 0
  let b := bend k r
  min (prior + b / 67108864 + 2199023255552 * (b / 4611686018427387904) - (m + 512 * r 0)) 4294967295

def both (A : Atom) (prior n : ℕ) :=
  let get := M.get 0
  let s := { A.dots n (p.seen get) with total := half (get p.x4) }
  let l i := p.like prior A.gain s.gram (s.resid i)
  select (get p.x3) 2 0 (select 0 (get p.x3 % 2) (l 1) (l 0) + 4294967296 * (select 0 (get p.x3 % 2) (l 0) (l 1) / 65536))

def atom := p.vec M j (p.key M j)

def new :=
  let N := M.below p.x0
  let A := p.atom N j
  let l := p.prior M j
  switch p.top (p.len N) fun k => apart (p.both M A l (12 * (k + 1)))

def cfg : Cfg := ⟨p.toBase, p.x4 + 1, p.mid, p.new⟩

def st : St :=
  let x j := (p.atom M j).vec (p.dim M)
  ⟨M.size, M.pos, M.lg, fun j c => limit ((p.atom M j).gain c) (∑ a ∈ .range p.D, (x j c a - 2048 : ℤ) ^ 2).toNat, x⟩

def record (n mult goal : ℕ) : Rec where
  toSt := p.st (M.below p.x0)
  hid := j
  mult; goal
  coin := R 3 6
  dice w := R (2948 + 5 * (w % 12)) 18446744073709551615
  lik j :=
    let z := M.get (p.x4 + 2) j / 65536 % 4294967296
    if M.looks * M.size ≤ j then 0 else if M.get p.x3 0 % 2 = 0 then z else z / 65536 + 65536 * (z % 65536)
  sign := R 1 (if n = 0 then 17592186044416 else 2)
  ok := M.get p.x3 0 / 2
  Y w := let z := p.word R (M.get p.x3 0 / 2 - 1) w; pack fun k =>
    let a := 4 * w + k
    select a (p.dim (M.below p.x0)) (p.phi (M.get 0) (a / 3) (a % 3)) 2048 + select 0 (M.get p.x3 0 % 2) (8192 - quarter z k) (quarter z k)
  xi l w := p.word R l (12 + w)
  dim := p.dim (M.below p.x0)
  key := p.key (M.upto p.x0)
  digit j key := (p.vec (M.upto p.x0) j key).digit
  raw j key c := (p.vec (M.below p.x0) j key).gain c % 4096

def paths (w : Win) (left : ℕ) (R : ℕ → Rand) :=
  let G := w.m * w.n
  let r g := R (w.N * G + g / w.n)
  tree w.N G w.n (p.trail w.N G (fun g => (left + g % w.n * w.len + r g 512 w.len) % p.M / (p.M / p.K w.N)) fun g n => r g n p.B)

def src (w : Win) (left : ℕ) (d : Draw) : (g n : ℕ) → Rec :=
  let t := p.paths w left (rand w d)
  let T := p.cfg.run t (rand w d)
  fun g n =>
    let i := n * t.G + g
    let k := t.addr i
    p.record ((p.cfg.at T k).clip (p.cfg.L - 2)) (rand w d (t.id k)) (T (p.cfg.L * k) % 65536 / 256) n (if t.id k = i then t.len i else 0) (t.X (w.N * t.G + g))

end Policy
end Lo.Mach

end
end

section -- Lo.Like



/-! One atom's likelihood and sampler, in fixed point. -/

noncomputable section
namespace Lo.Mach
set_option maxHeartbeats 400000
set_option maxRecDepth 512
open Tr Finset Matrix Chance Dice Test
open Real (exp)

variable {D a c j k n u Z : ℕ} {M : Mem} {R : Rand}

def ip (x y : Fin D → ℤ) : ℕ := (2147483648 + x ⬝ᵥ y).toNat

/-- The law of the observation, given the atom. -/
structure Law (D : ℕ) where
  V : ℕ → Fin D → ℤ
  g : ℕ → ℕ
  le : ∀ c a, |V c a| ≤ 2048

namespace Law
variable (A : Law D) {y : Fin D → ℤ}

def gram : Gram := ⟨fun c => (∑ a, A.V c a ^ 2).toNat, ip (A.V 1) (A.V 0)⟩

def gain (c : ℕ) := limit (A.g c) (A.gram.norm c)

def v (c : ℕ) := pt (1 / 512) (A.V c)

variable (h : D ≤ 48)
include h

end Law

namespace Atom
variable (A : Atom)

end Atom

namespace Policy
variable (p : Policy)

def Brackets (u a b : ℕ) := a ≤ b ∧ b < 8192 ∧ p.cdf a ≤ 140737488355328 * u ∧ 140737488355328 * (u + 1) ≤ p.cdf (b + 1)

structure Good : Prop extends p.toBase.Good where
  size : (8 ≤ p.cap ∧ p.cap < 128 ∧ p.cap < p.x0 ∧ p.W ≤ 12) ∧ 12 * (p.top + 1) ≤ p.D
  norm : ∀ M j k, (p.vec M j k).norm = (p.vec M j k).squares
  inv : ∀ u < 65536, p.Brackets u (p.lo u) (p.hi u) ∧ p.Brackets u (p.inv u) (p.inv (u + 1))
  cdf : ∀ v < 8192, p.cdf v ≤ p.cdf (v + 1) ∧
    (p.cdf (v + 1) - p.cdf v : ℕ) ≤ 18014398511579136 * exp (-((v - 4096) / 512) ^ 2 / 2) / √(2 * Real.pi)

namespace Good
end Good
end Policy
end Lo.Mach

end
end

section -- Lo.Sound



/-! The simulator is a sound chain. -/

noncomputable section
namespace Lo.Mach
set_option maxHeartbeats 400000
set_option maxRecDepth 512
open Tr Finset Chance Test Cfg Dice
open Up (Disc)
open scoped Classical

variable {a c i j k n t x N : ℕ} {s : State} {R : Rand} {d : Draw} {e : Fin 3 → ℝ}

namespace Policy
variable (p : Policy)

structure Schedule (N : ℕ) (e : Fin 3 → ℝ) : Prop where
  size : 0 < N ∧ N < 512 ∧ p.K 1 = p.K 0 ∧ p.K 1 ≤ p.cap ∧ 0 < p.M ∧ p.M < 2 ^ 47 ∧ p.B < 2 ^ 47
  K : ∀ n < N + 1, 3 ≤ p.K n ∧ p.M % p.K n = 0 ∧ (p.K (n + 1) = p.K n ∨ p.K (n + 1) = 2 * p.K n)
  kern : (p.A / p.B : ℝ) ≤ 1 / 2 ∧ coarser (p.A / p.B) e = e ∧ ∀ i, |1 - e i| ≤ 1
  thins : ∀ K, K ∣ p.M → Thins p.A p.B K p.marg

namespace Good
end Good
end Policy
end Lo.Mach

end
end

section -- Lo.Consts


/-! The tables of gen/mach.py, as a policy that does nothing. -/

namespace Lo.Mach

structure Consts where
  (A B odds : ℕ)
  (pick root marg : ℕ → ℕ → ℕ)
  (K log ex cdf inv line : ℕ → ℕ)

/-- Piecewise linear bounds on `inv`, which is too big for the cache. -/
def Consts.bound (c : Consts) (k u : ℕ) := (c.line (u / 64) / 2 ^ (24 * k) % 2 ^ 24 + c.line (u / 64) / 2 ^ 48 * (u % 64)) / 2048

def Consts.policy (c : Consts) : Policy :=
  ⟨⟨0, 2 ^ 64 - 2 ^ 32, c.A, c.B, c.odds, c.pick, c.root, c.marg, c.K, c.log, c.ex, fun _ _ => 0, fun _ => 0, fun _ _ => 0⟩,
    2 ^ 44, 0, 0, 0, c.cdf, c.inv, c.bound 0, c.bound 1, fun _ _ => 0, fun _ _ => 0, fun _ _ _ => ⟨fun _ _ => 0, fun _ _ => 0, fun _ => 0, fun _ => 0⟩, fun _ => 0⟩

end Lo.Mach

end

section -- Lo.Net


/-! The policy, a black box.  gen/net.py makes its tables.  `φ` combines three filters of one white noise on the grid, with weights from a small network.
The grid is cut into runs, and each word holds three components of the noise in one run.  The cells, with the widths of their fields:
* `cap + 1`: shift 32, roulette threshold 10, logarithm of the total mass 11.
* `cap + 4 + g`, with two guards on each side: the mass before each of the slots `4 * g, .., 4 * g + 3` 13, the demand for coordinates so far 12.
* `info`: the cells of a low, the middle and a high quantile 8, spread 40.
* `info + 1`: entropy 20, squared mass 20, inverse of the total weight 24.
* `info + 2`: page of `net` 21, `len` 2, last position with a bias of its own 9, median position 10, total mass 13.
* from `info + 3`: the global part of the first layer.
* from `runs`: address in `psi` 24, end of the run 40.  Then the mean of the first filter. -/

noncomputable section
namespace Lo.Net
open Tr Mach

/-- `cap % 16` must be 0 or 15. -/
structure Tabs where
  (cap H size : ℕ)
  (psi step wt raw mass stats need gap cum code net out : ℕ → ℕ)

def bits (x a n : ℕ) := x / 2 ^ a % 2 ^ n

def every (n : ℕ) (f : (o k : ℕ) → ℕ) :=
  let f := shared 1 fun o => (usum 4 fun h => sums 4 1 (fun k _ => f o (4 * h + k)) 0 % 2 ^ 62) % 2 ^ 63
  iter 7 (f 112) fun i rest => (f (16 * (6 - i)) + if n ≤ 16 * (7 - i) then 0 else rest) % 2 ^ 63

def ones := 1 + 2 ^ 21 + 2 ^ 42

namespace Tabs
variable (t : Tabs) (p : Base) (M : Mem) (j w : ℕ)

def S := (t.H + 9) / 5
def info := t.cap + t.cap / 4 + 7
def runs := t.info + 3 + t.S
def cell := M.span (t.runs + 31) 0
def field (k : ℕ) := bits (t.cell M (t.info + k))

def base (gauge : Mem → ℕ) : Base :=
  { p with cap := t.cap, gauge, aux := fun _ x => x % 1024, wt := fun g l => t.wt (bits l 21 11 + bits g 32 10) }

/-- Raises the threshold until the children fit.  With twice as many, `Cfg.item` would overflow. -/
def gauge :=
  let l := p.ln (min (max (every (M.size + t.cap % 2) fun o k => t.raw (M.span 15 (1 - t.cap % 2 + o) k / 2 ^ 53)) (2 ^ 23)) (2 ^ 35 - 1)) % 2 ^ 31 + 1785599364
  let v := bits (t.step M.step) 32 10
  5093982207 + 140509184 * M.looks - l + 2 ^ 42 * (l / 2 ^ 21) + 2 ^ 32 * if M.looks = 1 then v else apart <|
    let full := shared 1 fun v =>
      let T := t.mass (2728 - v) / 2 ^ 32
      let mass a := t.mass (a / 2 ^ 53 + bits l 21 11) / 2 ^ 32
      count 1 (fun _ => (2 * t.cap - 1) * T / 4) <| ∑ j ∈ .range (M.size + 1),
        let a := M.get 0 j
        let b := M.get 0 (min (j + 1) t.cap)
        select (b % 65536) (a % 65536 + 2) (min T (mass a + mass b)) (min T (mass a) + min T (mass b))
    if full (v + 1) = 0 then v else iter 7 0 (fun i v => v + 512 / 2 ^ i * full (v + 512 / 2 ^ i)) + 7

def level (a : ℕ) := a / 2 ^ 53 + bits (M.get (t.cap + 1) 0) 42 11

def gapAt (a b : ℕ) := t.gap (min (b % 65536 - a % 65536) 255)

def needAt (a : ℕ) := t.need (t.level M a + bits (t.step M.step) 42 10)

def group (g k : ℕ) := ifLe k 0 (M.get 0 (4 * g - 1)) (M.span 3 (4 * g) (k - 1))

def scan := if j < 2 then 0 else if M.size / 4 + 4 < j then 2 ^ 64 - 1 else apart <|
  let z := M.get (t.cap + 1) j
  if M.size / 4 + 2 < j then z / 2 ^ 39 * 2 ^ 39 + bits z 39 13 * 67117057 else
    let a := group M (j - 2)
    let upto k := (65024 + bits (M.get (t.cap + 1) 0) 11 10) * usum k fun i => t.mass (t.level M (a (i + 1))) / 2 ^ 32
    (usum 4 fun k => 8192 ^ k * bits (2 ^ 24 * bits z 39 13 + 2 ^ 23 + upto (k + 1)) 24 13) +
      2 ^ 52 * ((z / 2 ^ 52 + usum 4 fun k => t.gapAt (a k) (a (k + 1)) + t.needAt M (a (k + 1))) % 4096)

def weighted (f : ℕ → ℕ) :=
  let q := force 3 fun k => bits (M.get t.info 0) (8 * k) 8
  let n := (q 2 + 1 - q 0) % 128
  let z := pin (t.level M 0)
  let b := pin (min (q 0) (t.cap + 1 - (n + 15) / 16 * 16))
  every n fun o k => let a := M.span 15 (b + o) k; bits (t.mass (a / 2 ^ 53 + z % 2048)) 16 8 * f a

/-- On a fine grid, a state near a wall uses the tables for 512 cells. -/
def page :=
  let K := t.step (1024 + M.step)
  let c := M.org + M.get 0 (bits (M.get t.info 0) 8 8) % 65536
  t.step (M.step + if c < 256 ∧ M.pos (M.size - 1) < 500 ∨ K ≤ c + 256 ∧ K ≤ M.pos 0 + 500 then 512 else 0)

def totals := if j = 0 then ∑ g ∈ .range (M.size / 4 + 1), usum 4 fun k => t.cum (bits (M.get (t.cap + 4) g) (13 * k + 4) 9)
  else if j = 1 then (every M.size fun o k => t.stats (t.level M (M.span 15 (1 + o) k))) % 2 ^ 40 + 2 ^ 40 * (2 ^ 29 / max (t.weighted M fun _ => 1) 64)
  else
    let z := M.get (t.cap + 4) (M.size / 4)
    let f := bits (t.page M)
    f 0 21 + 2 ^ 21 * min ((z / 2 ^ 52 + f 52 12) / 192 - 1) (f 21 2) + 2 ^ 23 * f 23 9 +
      2 ^ 32 * bits (M.get 0 (bits (M.get t.info 0) 8 8)) 16 10 + 2 ^ 42 * bits z 39 13

def bias :=
  let f k := bits (M.get (t.info + k) 0)
  let u := (f 0 24 40 + f 1 20 20) / 20480
  usum 4 fun k => t.net (f 2 0 21 + j % 8 + t.S * (4608 + 512 * k + ifLe k 1 (f 1 (11 + 20 * k) 9) (ifLe k 2 (min (f 2 32 9) (f 2 23 9)) (min (min u (256 + u / 8)) 511))))

def address (b n : ℕ) :=
  let net i := t.net (M.get (t.info + 2) 0 % 2 ^ 21 + (6656 * t.S + 512 * t.H + i))
  (net (b % 1024) + net (1024 + min n 511)) % 2 ^ 24

def run := if 2 ^ 63 ≤ t.step M.step then t.address M (M.get (t.info + 2) 0 / 2 ^ 32) w else
  let last := M.get (t.runs - 1) w
  let M := M.upto (t.runs - 2)
  let V := 4 * bits (M.get (t.info + 2) 0) 21 2 + 4
  let goal := (w + 1) * (M.get (t.cap + 4) (M.size / 4) / 2 ^ 52 + 24) / V - 24
  let top := 2 ^ 52 * ((goal + 1) % 4096)
  let g := 4 * count (t.cap / 16) (fun k => M.span t.info 0 (t.cap + 7 + 4 * k)) top
  let g := min (g + count 3 (M.span 2 (t.cap + 4 + g)) top) (M.size / 4)
  let a := group M g
  let gap k := t.gapAt (a k) (a (k + 1)) % 256
  let need k := t.needAt M (a (k + 1)) % 256
  let upto k := (M.get (t.cap + 3) g / 2 ^ 52 + usum k fun i => gap i + need i) % 8192
  let u := min (8 * g + count 8 (fun i => let k := i / 2; upto k + ifLe (i % 2) 0 (5 * gap k / 8) (gap k + need k / 2)) (goal + 1)) (2 * M.size + 6 * w + 8 - 6 * V) - 3
  let least := select w 1 4 (last / 2 ^ 24 + 3)
  let b := max (M.pos (u / 2) + u % 2) least % 2 ^ 40
  t.address M b (select w 1 511 (b + 3 - least)) + 2 ^ 24 * b

def mean :=
  let run := pin (M.get t.runs w % 2 ^ 32 * 4)
  let s := t.weighted M fun a => t.psi (run % (4 * t.size) + a / 2 ^ 16 * 4 % 4096) / 512
  512 * usum 3 fun k => 2 ^ (21 * k) * (4097 - bits (bits s (21 * k) 21 * (M.get (t.info + 1) 0 / 2 ^ 40)) 29 12)

def pre (a : ℕ) := if a < t.info then t.scan M (a - (t.cap + 2)) else
  if a < t.runs then if a < t.info + 3 then apart (t.totals M (a - t.info)) else apart (t.bias M (a - (t.info + 3))) else
    let w := lazy ((a - t.runs) % 16)
    if bits (M.get (t.info + 2) 0) 21 2 < w / 4 then 0 else if a < t.runs + 16 then apart (t.run M w) else apart (t.mean M w)

/-- The mass before slot `j + 4 * k - 8`. -/
def before (k : ℕ) :=
  let x := M.span 4 (t.cap + 2 + j % 128 / 4) k
  let x := select (j % 4) 2 x (x / 2 ^ 26)
  select (j % 2) 1 x (x / 8192) % 8192

def feature (k : ℕ) :=
  let x := bits (M.span 3 (j % 128) 1) 16 10
  let l := t.before M j
  let r := t.before M (j + 1)
  let code a b := t.code ((a + 8192 - b) % 8192) % 65536
  ifLe k 4 (t.mass (t.level M (ifLe k 0 (M.get 0 (max (j % 128) 1 - 1)) (M.span 3 (j % 128) (k - 1)))) % 65536) <|
  ifLe k 7 (code (l 2) (ifLe k 5 0 (l (k - 6)))) <| ifLe k 10 (code (ifLe k 9 (r (k - 5)) (t.field M 2 42 13)) (r 2)) <|
  t.S * ifLe k 11 ((j + 257 - t.field M 0 8 8) % 256) (ifLe k 12 ((x + 1024 - t.field M 2 32 10) % 1024) (min (x % 512) (t.field M 2 23 9)))

/-- The logarithms of the three weights and the two gains. -/
def logs :=
  let net i k := t.net ((t.cell M (t.info + 2) % 2 ^ 21 + i % 65536) % 2 ^ 22 + k)
  let h := sums 14 t.S fun k u => net (t.feature M j k) (256 * t.S * (k + k / 13 * 3) + u)
  let h u := h u + t.cell M (t.info + 3 + u) % 2 ^ 60
  h 0 % 2 ^ 60 + usum (t.S - 1) fun u => (usum (min 5 (t.H - 5 * u)) fun k => net (bits (h (u + 1)) (12 * k + 3) 9) (6656 * t.S + 512 * (5 * u + k))) % 2 ^ 60

/-- The three weights and the two gains 9, and the position 16. -/
def key := (usum 5 fun k => 512 ^ k * (t.out (bits (t.logs M j) (12 * k + 2 - (k - 2)) 11 + (k + 1) / 2 * 2048) % 512)) + 2 ^ 48 * bits (M.span 3 (j % 128) 1) 16 16

def vec (key : ℕ) : Atom :=
  let a k := lazy (bits key (9 * k) 9)
  let p w k := t.psi (4 * ((t.cell M (t.runs + w % 16) % 2 ^ 32 + lazy (key / 2 ^ 48)) % t.size) + k)
  let φ w := (a 0 * ((p w 0 + t.cell M (t.runs + 16 + w % 16)) / 512) % 2 ^ 63 + (a 1 * (p w 1 / 2048) + a 2 * (p w 2 / 2048)) % 2 ^ 63) / 512 +
    2 * (3072 - 4 * a 0 - a 1 - a 2) * ones % 2 ^ 55
  ⟨fun w k => φ w / 2 ^ (21 * k), fun w k => p w 3 / 2 ^ (32 + 11 * k), fun c => a (3 + c), fun w => p w 3 % 2 ^ 32⟩

/-- `p` supplies the tables that the proof knows about. -/
def policy (p : Policy) : Policy where
  toBase := t.base p.toBase (t.gauge p.toBase)
  __ := p
  W := 12
  top := 3
  x0 := t.runs + 31
  pre := t.pre
  len M := bits (M.get (t.info + 2) 0) 21 2
  key := t.key
  vec M _ := t.vec M

end Tabs
end Lo.Net

end
end

section -- Lo.MachLink





/-! With the tables of gen/mach.py, the simulator is sound for any network. -/

noncomputable section
namespace Lo
open Numerics Mach

def consts : Consts := ⟨mc_A, mc_B, mc_odds, rt_pick, rt_lg, rt_w, mc_K, mc_log, mc_ex, mc_cdf, mc_inv, mc_line⟩

end Lo

end
end

section -- Lo.Prog




/-! What gen/lower.py traces. -/

noncomputable section
namespace Lo.Test
open Tr Chance

def env (c : Mach.Consts) (a : Net.Tabs) (t τ S flow) := Env.mk t τ S flow (a.policy c.policy).src

end Lo.Test

end
end

section -- Lo.NumLink




/-! Written by gen/lower.py. -/

namespace Lo
open Numerics

noncomputable def net : Net.Tabs := ⟨127, 14, 4194304, net_psi, net_step, net_wt, net_raw, net_mass, net_stats, net_need, net_gap, net_cum, net_code, net_net, net_out⟩

noncomputable def data := Test.env consts net
  ⟨129, mc_K, t_kind, t_order, t_stage, t_purse, isqrt, t_exp, t_log, t_mass, t_rho, t_warp, t_feat, t_net, t_nets, t_nom, t_stock, t_cos, t_kern, t_plan, t_ghosts, t_gift, t_cost, rt_w⟩ tau rt_S rt_stock

end Lo

end

section -- Univ.Lind


/-! Lindeberg's replacement method for the maximum of linear forms. -/

noncomputable section
namespace Univ
open MeasureTheory ProbabilityTheory Finset Function

/-- Mean 0, variance 1, and third absolute moment at most `K`. -/
structure Stand (K : ℝ) (μ : Measure ℝ) : Prop where
  prob : IsProbabilityMeasure μ
  int (k : ℕ) : Integrable (· ^ k) μ
  m1 : ∫ t, t ^ 1 ∂μ = 0
  m2 : ∫ t, t ^ 2 ∂μ = 1
  m3 : ∫ t, |t ^ 3| ∂μ ≤ K

end Univ

end
end

section -- Lo.NumLink




/-! Written by gen/lower.py. -/

namespace Lo
open Numerics

theorem gain_link : gain = data.gain := by trace_link

theorem test_link : test = data.test gain shown := by trace_link

end Lo

end

section -- HR.Calc


/-! Directional derivatives, and functions all of whose derivatives are dominated by a weight. -/

noncomputable section
namespace HR
open Asymptotics Filter

variable {E : Type*} [NormedAddCommGroup E] [NormedSpace ℝ E]

variable {f g w w' : E → ℝ} {e e' : E}

theorem D_eq {f' : E → E →L[ℝ] ℝ} (h : ∀ z, HasFDerivAt f (f' z) z) : D e f = fun z => f' z e := by
  funext z; /-> z : E  ⊢ D e f z = (f' z) e -/ rw [D, (h z).fderiv]

#yield
@[simp] theorem D_const (c : ℝ) : D e (fun _ => c) = fun _ => 0 := by
  funext z; /-> z : E  ⊢ D e (fun x => c) z = 0 -/ simp [D]

#yield
theorem D_add (hf : Differentiable ℝ f) (hg : Differentiable ℝ g) :
    D e (fun z => f z + g z) = fun z => D e f z + D e g z :=
  D_eq fun z => (hf z).hasFDerivAt.add (hg z).hasFDerivAt

#yield
theorem D_mul (hf : Differentiable ℝ f) (hg : Differentiable ℝ g) :
    D e (fun z => f z * g z) = fun z => f z * D e g z + g z * D e f z :=
  D_eq fun z => (hf z).hasFDerivAt.mul (hg z).hasFDerivAt

#yield
theorem D_const_mul (c : ℝ) (hf : Differentiable ℝ f) :
    D e (fun z => c * f z) = fun z => c * D e f z :=
  D_eq fun z => (hf z).hasFDerivAt.const_mul c

#yield
theorem D_sum {ι : Type*} (s : Finset ι) {f : ι → E → ℝ} (hf : ∀ i, Differentiable ℝ (f i)) :
    D e (fun z => ∑ i ∈ s, f i z) = fun z => ∑ i ∈ s, D e (f i) z := by
  rw [D_eq fun z => HasFDerivAt.fun_sum fun i _ => (hf i z).hasFDerivAt]
  --> ⊢ (fun z => (∑ i ∈ s, fderiv ℝ (f i) z) e) = fun z => ∑ i ∈ s, D e (f i) z
  simp [D]

#yield
theorem D_comp {φ φ' : ℝ → ℝ} (hf : Differentiable ℝ f) (h : ∀ z, HasDerivAt φ (φ' (f z)) (f z)) :
    D e (fun z => φ (f z)) = fun z => φ' (f z) * D e f z :=
  D_eq fun z => (h z).comp_hasFDerivAt z (hf z).hasFDerivAt

#yield
theorem D_exp (hf : Differentiable ℝ f) :
    D e (fun z => Real.exp (f z)) = fun z => Real.exp (f z) * D e f z :=
  D_comp hf fun _ => Real.hasDerivAt_exp _

#yield
theorem D_clm (L : E →L[ℝ] ℝ) : D e (fun z => L z) = fun _ => L e :=
  D_eq fun _ => L.hasFDerivAt

#yield
theorem D_add_left (z : E) : D (e + e') f z = D e f z + D e' f z := by simp [D]

#yield
theorem D_smul_left (c : ℝ) (z : E) : D (c • e) f z = c * D e f z := by simp [D]

#yield
theorem D_sum_left {ι : Type*} (s : Finset ι) (e : ι → E) (z : E) :
    D (∑ i ∈ s, e i) f z = ∑ i ∈ s, D (e i) f z := by simp [D]

#yield
theorem hasDerivAt_line (hf : Differentiable ℝ f) (z e : E) (u : ℝ) :
    HasDerivAt (fun u : ℝ => f (z + u • e)) (D e f (z + u • e)) u :=
  (hf _).hasFDerivAt.comp_hasDerivAt u (by simpa using ((hasDerivAt_id u).smul_const e).const_add z)

#yield
theorem diff_fderiv [FiniteDimensional ℝ E] (h : ∀ e, Differentiable ℝ (D e f)) : Differentiable ℝ (fderiv ℝ f) := by
  let b := Module.finBasis ℝ E
  rw [show fderiv ℝ f = fun z => ∑ i, D (b i) f z • (b.coord i).toContinuousLinearMap from
    funext fun z => ContinuousLinearMap.coe_injective (b.ext fun i => by simp [D, Finsupp.single_apply])]
  --> ⊢ Differentiable ℝ fun z => ∑ i, D (b i) f z • LinearMap.toContinuousLinearMap (b.coord i)
  exact .fun_sum fun i _ => (h _).smul_const _

#yield
theorem D_comm' (hf : Differentiable ℝ f) (h2 : Differentiable ℝ (fderiv ℝ f)) : D e (D e' f) = D e' (D e f) := by
  funext z
  --> z : E  ⊢ D e (D e' f) z = D e' (D e f) z
  have key (a b : E) : D a (D b f) z = fderiv ℝ (fderiv ℝ f) z a b := by
    unfold D
    --> ⊢ (fderiv ℝ (fun z => (fderiv ℝ f z) b) z) a = ((fderiv ℝ (fderiv ℝ f) z) a) b
    rw [fderiv_clm_apply (h2 z) (differentiableAt_const b)]
    --> ⊢ (fderiv ℝ f z ∘SL fderiv ℝ (fun x => b) z + (fderiv ℝ (fderiv ℝ f) z).flip b) a = ((fderiv ℝ (fderiv ℝ f) z) a) b
    simp
  rw [key, key]
  --> ⊢ ((fderiv ℝ (fderiv ℝ f) z) e) e' = ((fderiv ℝ (fderiv ℝ f) z) e') e
  exact second_derivative_symmetric (fun y => (hf y).hasFDerivAt) (h2 z).hasFDerivAt _ _

#yield
/-- The derivatives of `g` of order below `n` are differentiable and `O(w)`. -/
def DomN : ℕ → (E → ℝ) → (E → ℝ) → Prop
  | 0, _, _ => True
  | n + 1, w, g => Differentiable ℝ g ∧ g =O[⊤] w ∧ ∀ e, DomN n w (D e g)

theorem DomN.pred {n : ℕ} (h : DomN (n + 1) w g) : DomN n w g := by
  induction n generalizing g with
  --> h : DomN (0 + 1) w g  ⊢ DomN 0 w g
  | zero => trivial
  --> ih : ∀ {g : E → ℝ}, DomN (n + 1) w g → DomN n w g;  h : DomN (n + 1 + 1) w g  ⊢ DomN (n + 1) w g
  | succ n ih => exact ⟨h.1, h.2.1, fun e => ih (h.2.2 e)⟩

#yield
theorem DomN.mono {n : ℕ} (h : DomN n w g) (hw : w =O[⊤] w') : DomN n w' g := by
  induction n generalizing g with
  --> h : DomN 0 w g  ⊢ DomN 0 w' g
  | zero => trivial
  --> ih : ∀ {g : E → ℝ}, DomN n w g → DomN n w' g;  h : DomN (n + 1) w g  ⊢ DomN (n + 1) w' g
  | succ n ih => exact ⟨h.1, h.2.1.trans hw, fun e => ih (h.2.2 e)⟩

#yield
theorem DomN.zero (n : ℕ) : DomN n w (fun _ => 0) := by
  induction n with
  --> ⊢ DomN 0 w fun x => 0
  | zero => trivial
  --> ih : DomN n w fun x => 0  ⊢ DomN (n + 1) w fun x => 0
  | succ n ih => exact ⟨by fun_prop, isBigO_zero _ _, fun e => by simpa using ih⟩

#yield
theorem DomN.add {n : ℕ} (hf : DomN n w f) (hg : DomN n w g) : DomN n w (fun z => f z + g z) := by
  induction n generalizing f g with
  --> hf : DomN 0 w f;  hg : DomN 0 w g  ⊢ DomN 0 w fun z => f z + g z
  | zero => trivial
  | succ n ih =>
    --> ih : ∀ {f g : E → ℝ}, DomN n w f → DomN n w g → DomN n w fun z => f z + g z;  hf : DomN (n + 1) w f
    --> hg : DomN (n + 1) w g  ⊢ DomN (n + 1) w fun z => f z + g z
    exact ⟨hf.1.add hg.1, hf.2.1.add hg.2.1, fun e => D_add hf.1 hg.1 ▸ ih (hf.2.2 e) (hg.2.2 e)⟩

#yield
theorem DomN.const_mul {n : ℕ} (hf : DomN n w f) (c : ℝ) : DomN n w (fun z => c * f z) := by
  induction n generalizing f with
  --> hf : DomN 0 w f  ⊢ DomN 0 w fun z => c * f z
  | zero => trivial
  | succ n ih =>
    --> ih : ∀ {f : E → ℝ}, DomN n w f → DomN n w fun z => c * f z;  hf : DomN (n + 1) w f
    --> ⊢ DomN (n + 1) w fun z => c * f z
    exact ⟨hf.1.const_mul c, hf.2.1.const_mul_left c, fun e => D_const_mul c hf.1 ▸ ih (hf.2.2 e)⟩

#yield
theorem DomN.mul {n : ℕ} (hf : DomN n w f) (hg : DomN n w' g) :
    DomN n (fun z => w z * w' z) (fun z => f z * g z) := by
  induction n generalizing f g with
  --> hf : DomN 0 w f;  hg : DomN 0 w' g  ⊢ DomN 0 (fun z => w z * w' z) fun z => f z * g z
  | zero => trivial
  | succ n ih =>
    --> ih : ∀ {f g : E → ℝ}, DomN n w f → DomN n w' g → DomN n (fun z => w z * w' z) fun z => f z * g z
    --> hf : DomN (n + 1) w f;  hg : DomN (n + 1) w' g
    --> ⊢ DomN (n + 1) (fun z => w z * w' z) fun z => f z * g z
    refine ⟨hf.1.mul hg.1, hf.2.1.mul hg.2.1, fun e => ?_⟩
    --> e : E  ⊢ DomN n (fun z => w z * w' z) (D e fun z => f z * g z)
    simp only [D_mul hf.1 hg.1, mul_comm (g _)]
    --> ⊢ DomN n (fun z => w z * w' z) fun z => f z * D e g z + D e f z * g z
    exact (ih hf.pred (hg.2.2 e)).add (ih (hf.2.2 e) hg.pred)

#yield
/-- `g` is smooth, and each of its derivatives is `O(w)`. -/
def Dom (w g : E → ℝ) : Prop := ∀ n, DomN n w g

theorem Dom.diff (h : Dom w g) : Differentiable ℝ g := (h 1).1
#yield
theorem Dom.isBigO (h : Dom w g) : g =O[⊤] w := (h 1).2.1
#yield
theorem Dom.D (h : Dom w g) (e : E) : Dom w (D e g) := fun n => (h (n + 1)).2.2 e
#yield
theorem Dom.mono (h : Dom w g) (hw : w =O[⊤] w') : Dom w' g := fun n => (h n).mono hw
#yield
theorem Dom.zero : Dom w (fun _ => 0) := DomN.zero
#yield
theorem Dom.add (hf : Dom w f) (hg : Dom w g) : Dom w (fun z => f z + g z) := fun n => (hf n).add (hg n)
#yield
theorem Dom.const_mul (hf : Dom w f) (c : ℝ) : Dom w (fun z => c * f z) := fun n => (hf n).const_mul c
#yield
theorem Dom.mul (hf : Dom w f) (hg : Dom w' g) : Dom (fun z => w z * w' z) (fun z => f z * g z) :=
  fun n => (hf n).mul (hg n)

#yield
theorem Dom.mk (h1 : Differentiable ℝ g) (h2 : g =O[⊤] w) (h3 : ∀ e, Dom w (HR.D e g)) : Dom w g :=
  fun n => DomN.pred ⟨h1, h2, fun e => h3 e n⟩

#yield
theorem Dom.const (c : ℝ) : Dom (fun _ : E => 1) (fun _ => c) :=
  .mk (by fun_prop) (isBigO_const_one _ _ _) fun e => by simpa using Dom.zero

#yield
theorem Dom.one_mul (hf : Dom (fun _ => 1) f) (hg : Dom w g) : Dom w (fun z => f z * g z) := by
  simpa using hf.mul hg

#yield
theorem Dom.sum {ι : Type*} (s : Finset ι) {f : ι → E → ℝ} (hf : ∀ i, Dom w (f i)) :
    Dom w (fun z => ∑ i ∈ s, f i z) := by
  induction s using Finset.cons_induction with
  --> ⊢ Dom w fun z => ∑ i ∈ ∅, f i z
  | empty => simpa using Dom.zero
  --> a : ι;  ha : a ∉ s;  ih : Dom w fun z => ∑ i ∈ s, f i z
  --> ⊢ Dom w fun z => ∑ i ∈ Finset.cons a s ha, f i z
  | cons a s ha ih => simpa only [Finset.sum_cons] using (hf a).add ih

#yield
theorem Dom.rpow (h : Dom f f) (hp : ∀ z, 0 < f z) (θ : ℝ) : Dom (fun z => f z ^ θ) (fun z => f z ^ θ) := by
  intro n
  --> n : ℕ  ⊢ DomN n (fun z => f z ^ θ) fun z => f z ^ θ
  induction n generalizing θ with
  --> ⊢ DomN 0 (fun z => f z ^ θ) fun z => f z ^ θ
  | zero => trivial
  | succ n ih =>
    --> ih : ∀ (θ : ℝ), DomN n (fun z => f z ^ θ) fun z => f z ^ θ
    --> ⊢ DomN (n + 1) (fun z => f z ^ θ) fun z => f z ^ θ
    refine ⟨h.diff.rpow_const fun z => .inl (hp z).ne', isBigO_refl _ _, fun e => ?_⟩
    --> e : E  ⊢ DomN n (fun z => f z ^ θ) (HR.D e fun z => f z ^ θ)
    rw [D_comp (φ := (· ^ θ)) (φ' := fun x => θ * x ^ (θ - 1)) h.diff
      fun z => Real.hasDerivAt_rpow_const (.inl (hp z).ne')]
    --> ⊢ DomN n (fun z => f z ^ θ) fun z => θ * f z ^ (θ - 1) * HR.D e f z
    convert ((ih (θ - 1)).const_mul θ).mul (h.D e n) using 2 with z
    --> z : E  ⊢ f z ^ θ = f z ^ (θ - 1) * f z
    rw [Real.rpow_sub_one (hp z).ne', div_mul_cancel₀ _ (hp z).ne']

#yield
theorem Dom.exp (h : Differentiable ℝ f) (h' : ∀ e, Dom (fun _ => 1) (HR.D e f)) :
    Dom (fun z => Real.exp (f z)) (fun z => Real.exp (f z)) := by
  intro n
  --> n : ℕ  ⊢ DomN n (fun z => Real.exp (f z)) fun z => Real.exp (f z)
  induction n with
  --> ⊢ DomN 0 (fun z => Real.exp (f z)) fun z => Real.exp (f z)
  | zero => trivial
  --> ih : DomN n (fun z => Real.exp (f z)) fun z => Real.exp (f z)
  --> ⊢ DomN (n + 1) (fun z => Real.exp (f z)) fun z => Real.exp (f z)
  | succ n ih => exact ⟨h.exp, isBigO_refl _ _, fun e => by simpa [D_exp h] using ih.mul (h' e n)⟩

#yield
theorem Dom.sin_cos (L : E →L[ℝ] ℝ) :
    Dom (fun _ => 1) (fun z => Real.sin (L z)) ∧ Dom (fun _ => 1) (fun z => Real.cos (L z)) := by
  refine forall_and.1 fun n => ?_
  --> n : ℕ  ⊢ (DomN n (fun x => 1) fun z => Real.sin (L z)) ∧ DomN n (fun x => 1) fun z => Real.cos (L z)
  induction n with
  --> ⊢ (DomN 0 (fun x => 1) fun z => Real.sin (L z)) ∧ DomN 0 (fun x => 1) fun z => Real.cos (L z)
  | zero => trivial
  | succ n ih =>
    --> ih : (DomN n (fun x => 1) fun z => Real.sin (L z)) ∧ DomN n (fun x => 1) fun z => Real.cos (L z)
    --> ⊢ (DomN (n + 1) (fun x => 1) fun z => Real.sin (L z)) ∧ DomN (n + 1) (fun x => 1) fun z => Real.cos (L z)
    refine ⟨⟨by fun_prop, isBigO_of_le _ fun z => by simpa using Real.abs_sin_le_one _, fun e => ?_⟩,
      ⟨by fun_prop, isBigO_of_le _ fun z => by simpa using Real.abs_cos_le_one _, fun e => ?_⟩⟩
    --> e : E  ⊢ DomN n (fun x => 1) (HR.D e fun z => Real.sin (L z))
    · rw [D_comp L.differentiable fun z => Real.hasDerivAt_sin _, D_clm]
      --> ⊢ DomN n (fun x => 1) fun z => Real.cos (L z) * (fun x => L e) z
      simpa only [mul_comm] using ih.2.const_mul (L e)
    --> e : E  ⊢ DomN n (fun x => 1) (HR.D e fun z => Real.cos (L z))
    · rw [D_comp (φ' := fun x => -Real.sin x) L.differentiable fun z => Real.hasDerivAt_cos _, D_clm]
      --> ⊢ DomN n (fun x => 1) fun z => -Real.sin (L z) * (fun x => L e) z
      simpa [mul_comm] using ih.1.const_mul (-L e)

#yield
omit [NormedSpace ℝ E] in
theorem exp_isBigO {c d : ℝ} (h : c ≤ d) :
    (fun z : E => Real.exp (c * ‖z‖)) =O[⊤] fun z => Real.exp (d * ‖z‖) :=
  isBigO_of_le _ fun z => by simp only [Real.norm_eq_abs, Real.abs_exp]; /-> ⊢ Real.exp (c * ‖z‖) ≤ Real.exp (d * ‖z‖) -/ gcongr

#yield
omit [NormedSpace ℝ E] in
theorem Gr.of_isBigO {F G : Type*} [Norm F] [NormedAddCommGroup G] {f : E → F} {g : E → G}
    (hg : Gr g) (h : f =O[⊤] g) : Gr f :=
  let ⟨c, h0, hc⟩ := hg; ⟨c, h0, h.trans hc⟩

#yield
omit [NormedSpace ℝ E] in
theorem Gr.const (c : ℝ) : Gr fun _ : E => c := ⟨0, le_rfl, isBigO_top.2 ⟨‖c‖, by simp⟩⟩

#yield
omit [NormedSpace ℝ E] in
theorem Gr.add {F : Type*} [NormedAddCommGroup F] {f g : E → F} (hf : Gr f) (hg : Gr g) :
    Gr fun z => f z + g z := by
  obtain ⟨c, h0, hc⟩ := hf
  --> c : ℝ;  h0 : 0 ≤ c;  hc : f =O[⊤] fun z => Real.exp (c * ‖z‖)
  obtain ⟨d, h1, hd⟩ := hg
  --> d : ℝ;  h1 : 0 ≤ d;  hd : g =O[⊤] fun z => Real.exp (d * ‖z‖)
  exact ⟨c + d, by positivity, (hc.trans (exp_isBigO (by linarith))).add (hd.trans (exp_isBigO (by linarith)))⟩

#yield
omit [NormedSpace ℝ E] in
theorem Gr.mul (hf : Gr f) (hg : Gr g) : Gr fun z => f z * g z := by
  obtain ⟨c, h0, hc⟩ := hf
  --> c : ℝ;  h0 : 0 ≤ c;  hc : f =O[⊤] fun z => Real.exp (c * ‖z‖)
  obtain ⟨d, h1, hd⟩ := hg
  --> d : ℝ;  h1 : 0 ≤ d;  hd : g =O[⊤] fun z => Real.exp (d * ‖z‖)
  exact ⟨c + d, by positivity, by simpa only [add_mul, Real.exp_add] using hc.mul hd⟩

#yield
omit [NormedSpace ℝ E] in
theorem Gr.sum {ι : Type*} (s : Finset ι) {f : ι → E → ℝ} (hf : ∀ i, Gr (f i)) :
    Gr (fun z => ∑ i ∈ s, f i z) := by
  induction s using Finset.cons_induction with
  --> ⊢ Gr fun z => ∑ i ∈ ∅, f i z
  | empty => simpa using Gr.const 0
  --> a : ι;  ha : a ∉ s;  ih : Gr fun z => ∑ i ∈ s, f i z  ⊢ Gr fun z => ∑ i ∈ Finset.cons a s ha, f i z
  | cons a s ha ih => simpa only [Finset.sum_cons] using (hf a).add ih

#yield
omit [NormedSpace ℝ E] in
theorem Gr.norm : Gr fun z : E => ‖z‖ :=
  ⟨1, zero_le_one, isBigO_of_le _ fun z => by simp; /-> ⊢ ‖z‖ ≤ Real.exp ‖z‖ -/ linarith [Real.add_one_le_exp ‖z‖]⟩

#yield
theorem Gr.clm (L : E →L[ℝ] ℝ) : Gr fun z => L z := Gr.norm.of_isBigO (L.isBigO_id _).norm_right

#yield
omit [NormedSpace ℝ E] in
theorem Gr.bound {F : Type*} [Norm F] {f : E → F} (hf : Gr f) :
    ∃ C c : ℝ, 0 < C ∧ 0 ≤ c ∧ ∀ z, ‖f z‖ ≤ C * Real.exp (c * ‖z‖) := by
  obtain ⟨c, h0, hc⟩ := hf
  --> c : ℝ;  h0 : 0 ≤ c;  hc : f =O[⊤] fun z => Real.exp (c * ‖z‖)
  obtain ⟨C, hC, h⟩ := hc.exists_pos
  --> C : ℝ;  hC : C > 0;  h : IsBigOWith C ⊤ f fun z => Real.exp (c * ‖z‖)
  exact ⟨C, c, hC, h0, by simpa using h⟩

#yield
omit [NormedSpace ℝ E] in
theorem Gr.comp {F G : Type*} [Norm F] [NormedAddCommGroup G] {f : E → F} (hf : Gr f) {φ : G → E}
    {a b : ℝ} (hb : 0 ≤ b) (h : ∀ y, ‖φ y‖ ≤ a + b * ‖y‖) : Gr fun y => f (φ y) := by
  obtain ⟨C, c, hC, hc, H⟩ := hf.bound
  --> C c : ℝ;  hC : 0 < C;  hc : 0 ≤ c;  H : ∀ (z : E), ‖f z‖ ≤ C * Real.exp (c * ‖z‖)
  refine ⟨c * b, by positivity, isBigO_top.2 ⟨C * Real.exp (c * a), fun y => (H _).trans ?_⟩⟩
  --> y : G  ⊢ C * Real.exp (c * ‖φ y‖) ≤ C * Real.exp (c * a) * ‖Real.exp (c * b * ‖y‖)‖
  rw [Real.norm_eq_abs, Real.abs_exp, mul_assoc, ← Real.exp_add, mul_assoc, ← mul_add]
  --> ⊢ C * Real.exp (c * ‖φ y‖) ≤ C * Real.exp (c * (a + b * ‖y‖))
  gcongr
  --> ⊢ ‖φ y‖ ≤ a + b * ‖y‖
  exact h y

#yield
theorem Gr.affine {F G : Type*} [Norm F] [NormedAddCommGroup G] [NormedSpace ℝ G] {f : E → F} (hf : Gr f)
    (z : E) (L : G →L[ℝ] E) : Gr fun y => f (z + L y) :=
  hf.comp (a := ‖z‖) (norm_nonneg L) fun y => norm_add_le_of_le le_rfl (L.le_opNorm y)

#yield
/-- Smooth, with all derivatives of at most exponential growth. -/
@[fun_prop] def Tame (f : E → ℝ) : Prop := ∃ w, Gr w ∧ Dom w f

@[fun_prop] theorem Tame.diff (h : Tame f) : Differentiable ℝ f := let ⟨_, _, h⟩ := h; h.diff
#yield
theorem Tame.cont (h : Tame f) : Continuous f := h.diff.continuous
#yield
theorem Tame.gr (h : Tame f) : Gr f := let ⟨_, hw, h⟩ := h; hw.of_isBigO h.isBigO
#yield
@[fun_prop] theorem Tame.D (h : Tame f) (e : E) : Tame (D e f) := let ⟨w, hw, h⟩ := h; ⟨w, hw, h.D e⟩
#yield
@[fun_prop] theorem Tame.diff_D (h : Tame f) (e : E) : Differentiable ℝ (HR.D e f) := (h.D e).diff
#yield
@[fun_prop] theorem Tame.const (c : ℝ) : Tame fun _ : E => c := ⟨_, .const 1, .const c⟩

#yield
@[fun_prop] theorem Tame.mul (hf : Tame f) (hg : Tame g) : Tame fun z => f z * g z :=
  let ⟨_, hw, h⟩ := hf; let ⟨_, hw', h'⟩ := hg; ⟨_, hw.mul hw', h.mul h'⟩

#yield
@[fun_prop] theorem Tame.add (hf : Tame f) (hg : Tame g) : Tame fun z => f z + g z := by
  obtain ⟨w, ⟨c, h0, hc⟩, h⟩ := hf
  --> w : E → ℝ;  h : Dom w f;  c : ℝ;  h0 : 0 ≤ c;  hc : w =O[⊤] fun z => Real.exp (c * ‖z‖)
  obtain ⟨w', ⟨d, h1, hd⟩, h'⟩ := hg
  --> w' : E → ℝ;  h' : Dom w' g;  d : ℝ;  h1 : 0 ≤ d;  hd : w' =O[⊤] fun z => Real.exp (d * ‖z‖)
  exact ⟨_, ⟨c + d, by positivity, isBigO_refl _ _⟩, (h.mono (hc.trans (exp_isBigO (by linarith)))).add
    (h'.mono (hd.trans (exp_isBigO (by linarith))))⟩

#yield
@[fun_prop] theorem Tame.sub (hf : Tame f) (hg : Tame g) : Tame fun z => f z - g z := by
  simpa [sub_eq_add_neg] using hf.add ((Tame.const (-1)).mul hg)

#yield
@[fun_prop] theorem Tame.sum {ι : Type*} (s : Finset ι) {f : ι → E → ℝ} (hf : ∀ i, Tame (f i)) :
    Tame (fun z => ∑ i ∈ s, f i z) := by
  induction s using Finset.cons_induction with
  --> ⊢ Tame fun z => ∑ i ∈ ∅, f i z
  | empty => simpa using Tame.const 0
  --> a : ι;  ha : a ∉ s;  ih : Tame fun z => ∑ i ∈ s, f i z
  --> ⊢ Tame fun z => ∑ i ∈ Finset.cons a s ha, f i z
  | cons a s ha ih => simpa only [Finset.sum_cons] using (hf a).add ih

#yield
variable [FiniteDimensional ℝ E]

theorem Tame.diff_fderiv (h : Tame f) : Differentiable ℝ (fderiv ℝ f) := HR.diff_fderiv fun e => (h.D e).diff

#yield
theorem D_comm (hf : Tame f) (e e' : E) : D e (D e' f) = D e' (D e f) := D_comm' hf.diff hf.diff_fderiv

#yield
/-- Uniform boundedness, in finite dimensions. -/
theorem isBigO_clm {α : Type*} {L : α → E →L[ℝ] ℝ} {w : α → ℝ} (h : ∀ e, (fun a => L a e) =O[⊤] w) :
    L =O[⊤] w := by
  let b := Module.finBasis ℝ E
  obtain ⟨C, hC, H⟩ := b.exists_opNorm_le (F := ℝ)
  --> C : ℝ;  hC : C > 0
  --> H : ∀ {u : E →L[ℝ] ℝ} {M : ℝ}, 0 ≤ M → (∀ (i : Fin (Module.finrank ℝ E)), ‖u (b i)‖ ≤ M) → ‖u‖ ≤ C * M
  refine IsBigO.trans (isBigO_top.2 ⟨C, fun a => H (norm_nonneg _) fun i => ?_⟩)
    (IsBigO.fun_sum (s := Finset.univ) fun i _ => (h (b i)).norm_left)
  --> a : α;  i : Fin (Module.finrank ℝ E)  ⊢ ‖(L a) (b i)‖ ≤ ‖∑ c, ‖(L a) (b c)‖‖
  exact (Finset.single_le_sum (f := fun i => ‖L a (b i)‖) (by simp) (Finset.mem_univ i)).trans (le_abs_self _)

#yield
theorem Tame.gr_fderiv (h : Tame f) : Gr (fderiv ℝ f) :=
  let ⟨_, hw, h⟩ := h; hw.of_isBigO (isBigO_clm fun e => (h.D e).isBigO)

#yield
end HR

end
end

section -- HR.Defs


/-! The Gaussian tournament, and the one-body cascade (Parisi recursion) on a finite state space. -/

noncomputable section
namespace HR
open MeasureTheory ProbabilityTheory

variable {X ι : Type} [Fintype X] [Fintype ι]

def diag [DecidableEq X] (μ : X → ℝ) (x y : X) : ℝ := if x = y then μ x else 0

namespace Casc
variable (c : Casc X ι)

/-- `E[Hess Φ_l + m_l M_l ⊗ M_l]`, twice the derivative of `Phi 0 lam` in level `l`'s covariance. -/
def chi [DecidableEq X] (lam : X → ℝ) (l : ℕ) (x y : X) : ℝ :=
  c.m l * diag (c.M 0 lam) x y +
    ∑ j ∈ Finset.Ico l c.k, (c.m (j + 1) - c.m j) * (diag (c.M 0 lam) x y - c.P lam j x y)

/-- The upper bound on `Gval` (up to ties) that comes from a cascade with `m 0 = 0`. -/
def hopf [LinearOrder X] (lam : X → ℝ) : ℝ :=
  c.Phi 0 lam - ∑ x, c.M 0 lam x * lam x -
    1 / 2 * ∑ l ∈ Finset.range c.k, c.m l * pair (diag (c.M 0 lam)) (cov (c.ψ l)) +
    1 / 2 * ∑ j ∈ Finset.range c.k, (c.m (j + 1) - c.m j) *
      ((tau (diag (c.M 0 lam)) - tau (c.P lam j)) / 2 -
        (pair (diag (c.M 0 lam)) (c.A j) - pair (c.P lam j) (c.A j)))

end Casc
end HR

end
end

section -- HR.Heat



/-! Gaussian smoothing of functions of exponential growth. -/

noncomputable section
namespace HR
open Asymptotics Filter MeasureTheory ProbabilityTheory

variable {E : Type*} [NormedAddCommGroup E] [NormedSpace ℝ E] {ι : Type*} [Fintype ι]

theorem integrable_exp_abs (c : ℝ) : Integrable (fun t : ℝ => Real.exp (c * ‖t‖)) (gaussianReal 0 1) :=
  integrable_exp_mul_abs (X := id) (integrable_exp_mul_gaussianReal c) (integrable_exp_mul_gaussianReal (-c))

#yield
theorem Gr.integrable1 {f : ℝ → ℝ} (h : Gr f) (hc : Continuous f) : Integrable f (gaussianReal 0 1) := by
  obtain ⟨C, c, -, -, H⟩ := h.bound
  --> C c : ℝ;  H : ∀ (z : ℝ), ‖f z‖ ≤ C * Real.exp (c * ‖z‖)
  exact ((integrable_exp_abs c).const_mul C).mono' hc.aestronglyMeasurable (.of_forall H)

#yield
theorem Gr.integrable' {F : Type*} [NormedAddCommGroup F] {f : (ι → ℝ) → F} (h : Gr f)
    (hm : AEStronglyMeasurable f (gauss ι)) : Integrable f (gauss ι) := by
  obtain ⟨C, c, hC, hc, H⟩ := h.bound
  --> C c : ℝ;  hC : 0 < C;  hc : 0 ≤ c;  H : ∀ (z : ι → ℝ), ‖f z‖ ≤ C * Real.exp (c * ‖z‖)
  refine ((Integrable.fintype_prod fun _ : ι => integrable_exp_abs c).const_mul C).mono' hm
    (.of_forall fun y => (H y).trans ?_)
  --> y : ι → ℝ  ⊢ C * Real.exp (c * ‖y‖) ≤ C * ∏ i, Real.exp (c * ‖y i‖)
  rw [← Real.exp_sum, ← Finset.mul_sum]
  --> ⊢ C * Real.exp (c * ‖y‖) ≤ C * Real.exp (c * ∑ i, ‖y i‖)
  gcongr
  --> ⊢ ‖y‖ ≤ ∑ i, ‖y i‖
  exact (pi_norm_le_iff_of_nonneg (by positivity)).2 fun i =>
    Finset.single_le_sum (f := fun i => ‖y i‖) (by simp) (Finset.mem_univ i)

#yield
theorem Gr.integrable {F : Type*} [NormedAddCommGroup F] {f : (ι → ℝ) → F} (h : Gr f)
    (hc : Continuous f) : Integrable f (gauss ι) := h.integrable' hc.aestronglyMeasurable

#yield
omit [NormedSpace ℝ E] in
theorem Gr.exp {c : ℝ} (hc : 0 ≤ c) : Gr fun z : E => Real.exp (c * ‖z‖) := ⟨c, hc, isBigO_refl _ _⟩

#yield
/-- The standard Gaussian density. -/
def pdf : ℝ → ℝ := gaussianPDFReal 0 1

theorem pdf_pos (s : ℝ) : 0 < pdf s := gaussianPDFReal_pos _ _ _ one_ne_zero

#yield
theorem hasDerivAt_pdf (s : ℝ) : HasDerivAt pdf (-s * pdf s) s := by
  refine ((((((hasDerivAt_id s).sub_const 0).pow 2).neg.div_const _).exp).const_mul _).congr_deriv ?_
  --> ⊢ (√(2 * Real.pi * ↑1))⁻¹ * (Real.exp ((-(fun x => id x - 0) ^ 2) s / (2 * ↑1)) * (-(↑2 * (id s - 0) ^ (2 - 1) * 1) / (2 * ↑1))) = -s * pdf s
  simp [pdf, gaussianPDFReal]
  --> ⊢ (√Real.pi)⁻¹ * (√2)⁻¹ * (Real.exp (-s ^ 2 / 2) * (-(2 * s) / 2)) = -(s * ((√Real.pi)⁻¹ * (√2)⁻¹ * Real.exp (-s ^ 2 / 2)))
  ring

#yield
theorem integral_pdf (f : ℝ → ℝ) : ∫ s, f s ∂gaussianReal 0 1 = ∫ s, pdf s * f s :=
  integral_gaussianReal_eq_integral_smul one_ne_zero

#yield
theorem integrable_pdf {f : ℝ → ℝ} (h : Integrable f (gaussianReal 0 1)) : Integrable fun s => pdf s * f s := by
  rw [gaussianReal_of_var_ne_zero _ one_ne_zero, integrable_withDensity_iff_integrable_smul'
    (measurable_gaussianPDF _ _) (.of_forall fun _ => gaussianPDF_lt_top)] at h
  --> h : Integrable (fun x => (gaussianPDF 0 1 x).toReal • f x) ℙ
  simpa [pdf] using h

#yield
theorem stein1 {f f' : ℝ → ℝ} (hd : ∀ s, HasDerivAt f (f' s) s) (h : Gr f)
    (h' : Integrable f' (gaussianReal 0 1)) :
    ∫ s, s * f s ∂gaussianReal 0 1 = ∫ s, f' s ∂gaussianReal 0 1 := by
  have hc : Continuous f := continuous_iff_continuousAt.2 fun s => (hd s).continuousAt
  have h2 := integrable_pdf (((Gr.clm (.id ℝ ℝ)).mul h).integrable1 (by fun_prop))
  --> h2 : Integrable (fun s => pdf s * ((ContinuousLinearMap.id ℝ ℝ) s * f s)) ℙ
  rw [integral_pdf, integral_pdf, integral_mul_deriv_eq_deriv_mul_of_integrable
    (fun s _ => hasDerivAt_pdf s) (fun s _ => hd s) (integrable_pdf h')
    (h2.neg.congr (.of_forall fun s => by simp; ring)) (integrable_pdf (h.integrable1 hc)), ← integral_neg]
  --> ⊢ ∫ (s : ℝ), pdf s * (s * f s) = ∫ (a : ℝ), -(-a * pdf a * f a)
  congr 1; funext s; /-> s : ℝ  ⊢ pdf s * (s * f s) = -(-s * pdf s * f s) -/ ring

#yield
theorem resample [DecidableEq ι] (a : ι) : MeasurePreserving
    (fun p : (ι → ℝ) × ℝ => Function.update p.1 a p.2) ((gauss ι).prod (gaussianReal 0 1)) (gauss ι) := by
  refine ⟨measurable_update', (Measure.pi_eq fun s hs => ?_).symm⟩
  --> s : ι → Set ℝ;  hs : ∀ (i : ι), MeasurableSet (s i)
  --> ⊢ (Measure.map … ((gauss ι).prod (gaussianReal 0 1))) (Set.univ.pi s) = ∏ i, (gaussianReal 0 1) (s i)
  have : (fun p : (ι → ℝ) × ℝ => Function.update p.1 a p.2) ⁻¹' Set.univ.pi s =
      (Set.univ.pi (Function.update s a Set.univ)) ×ˢ s a := by
    ext p
    --> p : (ι → ℝ) × ℝ
    --> ⊢ p ∈ (fun p => Function.update p.1 a p.2) ⁻¹' Set.univ.pi s ↔ p ∈ Set.univ.pi (Function.update s a Set.univ) ×ˢ s a
    simp only [Set.mem_preimage, Set.mem_univ_pi, Set.mem_prod]
    --> ⊢ (∀ (i : ι), Function.update p.1 a p.2 i ∈ s i) ↔ (∀ (i : ι), p.1 i ∈ Function.update s a Set.univ i) ∧ p.2 ∈ s a
    rw [Function.forall_update_iff _ (fun i t => t ∈ s i), Function.forall_update_iff _ (fun i t => p.1 i ∈ t)]
    --> ⊢ (p.2 ∈ s a ∧ ∀ (x : ι), x ≠ a → p.1 x ∈ s x) ↔ (p.1 a ∈ Set.univ ∧ ∀ (x : ι), x ≠ a → p.1 x ∈ s x) ∧ p.2 ∈ s a
    simp [and_comm]
  rw [Measure.map_apply measurable_update' (.univ_pi hs), this, Measure.prod_prod, Measure.pi_pi,
    Fintype.prod_eq_prod_compl_mul a, Fintype.prod_eq_prod_compl_mul a]
  --> ⊢ (∏ i ∈ {a}ᶜ, (gaussianReal 0 1) (Function.update s a Set.univ i)) * (gaussianReal 0 1) (Function.update s a Set.univ a) * (gaussianReal 0 1) (s a) = (∏ i ∈ {a}ᶜ, (gaussianReal 0 1) (s i)) * (gaussianReal 0 1) (s a)
  simp only [Function.update_self, measure_univ, mul_one]
  --> ⊢ … * (gaussianReal 0 1) (s a) = …
  congr 1
  --> ⊢ ∏ i ∈ {a}ᶜ, (gaussianReal 0 1) (Function.update s a Set.univ i) = ∏ i ∈ {a}ᶜ, (gaussianReal 0 1) (s i)
  exact Finset.prod_congr rfl fun i hi => by rw [Function.update_of_ne (by simpa using hi)]

#yield
theorem integral_resample [DecidableEq ι] (a : ι) {f : (ι → ℝ) → ℝ} (h : Integrable f (gauss ι)) :
    ∫ y, f y ∂gauss ι = ∫ y, ∫ t, f (Function.update y a t) ∂gaussianReal 0 1 ∂gauss ι := by
  have m := resample a
  --> m : MeasurePreserving (fun p => Function.update p.1 a p.2) ((gauss ι).prod (gaussianReal 0 1)) (gauss ι)
  refine Eq.trans ?_ (integral_prod _ (m.integrable_comp_of_integrable h))
  --> ⊢ ∫ (y : ι → ℝ), f y ∂gauss ι = ∫ (z : (ι → ℝ) × ℝ), (f ∘ fun p => Function.update p.1 a p.2) z ∂(gauss ι).prod (gaussianReal 0 1)
  conv_lhs => rw [← m.map_eq]
  --> ⊢ ∫ (y : ι → ℝ), f y ∂Measure.map (fun p => Function.update p.1 a p.2) ((gauss ι).prod (gaussianReal 0 1)) = …
  exact integral_map m.aemeasurable (m.map_eq.symm ▸ h.1)

#yield
omit [Fintype ι] in
theorem update_eq [DecidableEq ι] (y : ι → ℝ) (a : ι) (t : ℝ) :
    Function.update y a t = Function.update y a 0 + t • Pi.single a 1 := by
  funext i; /-> i : ι  ⊢ Function.update y a t i = (Function.update y a 0 + t • Pi.single a 1) i -/ by_cases h : i = a <;> simp [h]

#yield
variable {f g w σ : E → ℝ} (L : (ι → ℝ) →L[ℝ] E)

theorem Gr.line (h : Gr f) (z e : E) : Gr fun t : ℝ => f (z + t • e) :=
  h.affine z (.toSpanSingleton ℝ e)

#yield
theorem Tame.int1 (h : Tame f) (z e : E) : Integrable (fun t : ℝ => f (z + t • e)) (gaussianReal 0 1) :=
  (h.gr.line z e).integrable1 (h.cont.comp (by fun_prop))

#yield
theorem Gr.int (h : Gr f) (hc : Continuous f) (z : E) (r : ℝ) :
    Integrable (fun y => f (z + r • L y)) (gauss ι) :=
  (h.affine z (r • L)).integrable (by fun_prop)

#yield
theorem Tame.int (h : Tame f) (z : E) (r : ℝ) : Integrable (fun y => f (z + r • L y)) (gauss ι) :=
  h.gr.int L h.cont z r

#yield
theorem Tame.int' (h : Tame f) (z : E) : Integrable (fun y => f (z + L y)) (gauss ι) := by
  simpa using h.int L z 1

#yield
theorem Tame.int_mul (h : Tame f) (z : E) (a : ι) : Integrable (fun y => y a * f (z + L y)) (gauss ι) :=
  have := h.cont
  ((Gr.clm (.proj a)).mul (h.gr.affine z L)).integrable (by fun_prop)

#yield
theorem stein [DecidableEq ι] (h : Tame f) (z : E) (a : ι) :
    ∫ y, y a * f (z + L y) ∂gauss ι = ∫ y, D (L (Pi.single a 1)) f (z + L y) ∂gauss ι := by
  rw [integral_resample a (h.int_mul L z a), integral_resample a ((h.D _).int' L z)]
  --> ⊢ ∫ (y : ι → ℝ), ∫ (t : ℝ), Function.update y a t a * f (z + L (Function.update y a t)) ∂gaussianReal 0 1 ∂gauss ι = ∫ (y : ι → ℝ), ∫ (t : ℝ), D (L (Pi.single a 1)) f (z + L (Function.update y a t)) ∂gaussianReal 0 1 ∂gauss ι
  congr 1; funext y
  --> y : ι → ℝ
  --> ⊢ ∫ (t : ℝ), Function.update y a t a * f (z + L (Function.update y a t)) ∂gaussianReal 0 1 = ∫ (t : ℝ), D (L (Pi.single a 1)) f (z + L (Function.update y a t)) ∂gaussianReal 0 1
  have e (t : ℝ) : z + L (Function.update y a t) = z + L (Function.update y a 0) + t • L (Pi.single a 1) := by
    rw [update_eq]; /-> ⊢ z + L (Function.update y a 0 + t • Pi.single a 1) = z + L (Function.update y a 0) + t • L (Pi.single a 1) -/ simp [add_assoc]
  generalize z + L (Function.update y a 0) = z' at e
  --> z' : E;  e : ∀ (t : ℝ), z + L (Function.update y a t) = z' + t • L (Pi.single a 1)
  simp only [Function.update_self, e]
  --> ⊢ ∫ (t : ℝ), t * f (z' + t • L (Pi.single a 1)) ∂gaussianReal 0 1 = ∫ (t : ℝ), D (L (Pi.single a 1)) f (z' + t • L (Pi.single a 1)) ∂gaussianReal 0 1
  exact stein1 (hasDerivAt_line h.diff _ _) (h.gr.line _ _) ((h.D _).int1 _ _)

#yield
@[simp] theorem heat_const (c : ℝ) : heat L σ (fun _ => c) = fun _ => c := by funext z; /-> z : E  ⊢ heat L σ (fun x => c) z = c -/ simp [heat]

#yield
theorem heat_add (hf : Tame f) (hg : Tame g) :
    heat L σ (fun z => f z + g z) = fun z => heat L σ f z + heat L σ g z :=
  funext fun _ => integral_add (hf.int L _ _) (hg.int L _ _)

#yield
theorem heat_const_mul (c : ℝ) : heat L σ (fun z => c * f z) = fun z => c * heat L σ f z :=
  funext fun _ => integral_const_mul _ _

#yield
theorem heat_sum {κ : Type*} (s : Finset κ) {f : κ → E → ℝ} (hf : ∀ i, Tame (f i)) :
    heat L σ (fun z => ∑ i ∈ s, f i z) = fun z => ∑ i ∈ s, heat L σ (f i) z :=
  funext fun _ => integral_finsetSum _ fun i _ => (hf i).int L _ _

#yield
theorem integral_pos' {α : Type*} [MeasurableSpace α] {μ : Measure α} [IsProbabilityMeasure μ] {f : α → ℝ}
    (h : Integrable f μ) (hp : ∀ a, 0 < f a) : 0 < ∫ a, f a ∂μ :=
  let ⟨a, ha⟩ := exists_le_integral h; (hp a).trans_le ha

#yield
theorem heat_pos (hf : Tame f) (hp : ∀ z, 0 < f z) (z : E) : 0 < heat L σ f z :=
  integral_pos' (hf.int L _ _) fun _ => hp _

#yield
theorem isBigO_heat (hw : Gr w) (hc : Continuous w) (h0 : ∀ z, 0 ≤ w z) (h : f =O[⊤] w) :
    heat L σ f =O[⊤] heat L σ w := by
  obtain ⟨C, H⟩ := isBigO_top.1 h
  --> C : ℝ;  H : ∀ (x : E), ‖f x‖ ≤ C * ‖w x‖
  refine isBigO_top.2 ⟨C, fun z => ?_⟩
  --> z : E  ⊢ ‖heat L σ f z‖ ≤ C * ‖heat L σ w z‖
  rw [heat, heat, Real.norm_of_nonneg (integral_nonneg fun _ => h0 _), ← integral_const_mul]
  --> ⊢ ‖∫ (y : ι → ℝ), f (z + σ z • L y) ∂gauss ι‖ ≤ ∫ (a : ι → ℝ), C * w (z + σ z • L a) ∂gauss ι
  exact norm_integral_le_of_norm_le ((hw.int L hc _ _).const_mul C)
    (.of_forall fun y => (H _).trans (by rw [Real.norm_of_nonneg (h0 _)]))

#yield
theorem heat_exp_isBigO (hσ : Dom (fun _ => 1) σ) {c : ℝ} (hc : 0 ≤ c) :
    heat L σ (fun z => Real.exp (c * ‖z‖)) =O[⊤] fun z => Real.exp (c * ‖z‖) := by
  obtain ⟨S, H⟩ := isBigO_top.1 hσ.isBigO
  --> S : ℝ;  H : ∀ (x : E), ‖σ x‖ ≤ S * ‖1‖
  refine isBigO_top.2 ⟨∫ y, Real.exp (c * ‖0 + S • L y‖) ∂gauss ι, fun z => ?_⟩
  --> z : E
  --> ⊢ ‖heat L σ (fun z => Real.exp (c * ‖z‖)) z‖ ≤ (∫ (y : ι → ℝ), Real.exp (c * ‖0 + S • L y‖) ∂gauss ι) * ‖Real.exp (c * ‖z‖)‖
  rw [← integral_mul_const]
  --> ⊢ … ≤ ∫ (a : ι → ℝ), Real.exp (c * ‖0 + S • L a‖) * ‖Real.exp (c * ‖z‖)‖ ∂gauss ι
  refine norm_integral_le_of_norm_le (((Gr.exp hc).int L (by fun_prop) _ _).mul_const _) (.of_forall fun y => ?_)
  --> y : ι → ℝ
  --> ⊢ ‖(fun z => Real.exp (c * ‖z‖)) (z + σ z • L y)‖ ≤ Real.exp (c * ‖0 + S • L y‖) * ‖Real.exp (c * ‖z‖)‖
  simp only [Real.norm_eq_abs, Real.abs_exp, ← Real.exp_add, ← mul_add, zero_add]
  --> ⊢ Real.exp (c * ‖z + σ z • L y‖) ≤ Real.exp (c * (‖S • L y‖ + ‖z‖))
  gcongr
  --> ⊢ ‖z + σ z • L y‖ ≤ ‖S • L y‖ + ‖z‖
  rw [add_comm]
  --> ⊢ ‖σ z • L y + z‖ ≤ ‖S • L y‖ + ‖z‖
  refine norm_add_le_of_le ?_ le_rfl
  --> ⊢ ‖σ z • L y‖ ≤ ‖S • L y‖
  rw [norm_smul, norm_smul]
  --> ⊢ ‖σ z‖ * ‖L y‖ ≤ ‖S‖ * ‖L y‖
  gcongr
  --> ⊢ ‖σ z‖ ≤ ‖S‖
  exact (H z).trans (by simpa using le_abs_self S)

#yield
variable [FiniteDimensional ℝ E] [DecidableEq ι]

theorem hasFDerivAt_smooth (hf : Tame f) (p : E × ℝ) : ∃ F : E × ℝ →L[ℝ] ℝ,
    HasFDerivAt (fun p : E × ℝ => ∫ y, f (p.1 + p.2 • L y) ∂gauss ι) F p ∧
    ∀ q, F q = (∫ y, D q.1 f (p.1 + p.2 • L y) ∂gauss ι) + p.2 * q.2 *
      ∑ a, ∫ y, D (L (Pi.single a 1)) (D (L (Pi.single a 1)) f) (p.1 + p.2 • L y) ∂gauss ι := by
  let B (y : ι → ℝ) : E × ℝ →L[ℝ] E := .fst ℝ E ℝ + (ContinuousLinearMap.snd ℝ E ℝ).smulRight (L y)
  have hB (y) : ‖B y‖ ≤ 1 + ‖L‖ * ‖y‖ := by
    refine norm_add_le_of_le (ContinuousLinearMap.norm_fst_le ..) ?_
    --> ⊢ ‖(ContinuousLinearMap.snd ℝ E ℝ).smulRight (L y)‖ ≤ ‖L‖ * ‖y‖
    rw [ContinuousLinearMap.norm_smulRight_apply]
    --> ⊢ ‖ContinuousLinearMap.snd ℝ E ℝ‖ * ‖L y‖ ≤ ‖L‖ * ‖y‖
    exact (mul_le_of_le_one_left (norm_nonneg _) (ContinuousLinearMap.norm_snd_le ..)).trans (L.le_opNorm y)
  have hBc : Continuous B := continuous_clm_apply.2 fun q => show Continuous fun y => q.1 + q.2 • L y by fun_prop
  obtain ⟨C, c, hC, hc, H⟩ := hf.gr_fderiv.bound
  --> C c : ℝ;  hC : 0 < C;  hc : 0 ≤ c;  H : ∀ (z : E), ‖fderiv ℝ f z‖ ≤ C * Real.exp (c * ‖z‖)
  let F' (q : E × ℝ) (y : ι → ℝ) := (fderiv ℝ f (B y q)).comp (B y)
  let b (y : ι → ℝ) := C * Real.exp (c * (‖p‖ + 1) * ‖B y‖) * ‖B y‖
  have hb : Integrable b (gauss ι) :=
    ((((Gr.const C).mul (Gr.exp (c := c * (‖p‖ + 1)) (by positivity))).mul Gr.norm).comp
      (norm_nonneg L) hB).integrable (by fun_prop)
  have hle (y) (q) (hq : q ∈ Metric.ball p 1) : ‖F' q y‖ ≤ b y := by
    refine (ContinuousLinearMap.opNorm_comp_le _ _).trans (mul_le_mul_of_nonneg_right ((H _).trans ?_) (norm_nonneg _))
    --> ⊢ C * Real.exp (c * ‖(B y) q‖) ≤ C * Real.exp (c * (‖p‖ + 1) * ‖B y‖)
    rw [mul_assoc, mul_comm _ ‖B y‖]
    --> ⊢ C * Real.exp (c * ‖(B y) q‖) ≤ C * Real.exp (c * (‖B y‖ * (‖p‖ + 1)))
    gcongr
    --> ⊢ ‖(B y) q‖ ≤ ‖B y‖ * (‖p‖ + 1)
    exact (B y).le_opNorm_of_le (norm_lt_of_mem_ball hq).le
  have hm : AEStronglyMeasurable (F' p) (gauss ι) := Continuous.aestronglyMeasurable
    ((hf.diff_fderiv.continuous.comp (hBc.clm_apply continuous_const)).clm_comp hBc)
  refine ⟨_, hasFDerivAt_integral_of_dominated_of_fderiv_le (F' := F') (Metric.ball_mem_nhds p one_pos)
    (.of_forall fun q => (hf.int L _ _).1) (hf.int L _ _) hm (.of_forall hle) hb
    (.of_forall fun y q _ => (hf.diff _).hasFDerivAt.comp q (B y).hasFDerivAt), fun q => ?_⟩
  --> q : E × ℝ  ⊢ (∫ (a : ι → ℝ), F' p a ∂gauss ι) q = …
  have e (y) : F' p y q = D q.1 f (p.1 + p.2 • L y) +
      q.2 * ∑ a, y a * D (L (Pi.single a 1)) f (p.1 + (p.2 • L) y) := by
    have : L y = ∑ a, y a • L (Pi.single a 1) := by
      conv_lhs => rw [pi_eq_sum_univ' y]
      --> ⊢ L (∑ i, y i • Pi.single i 1) = ∑ a, y a • L (Pi.single a 1)
      simp
    simp only [← D_smul_left, ← D_sum_left, ← this]
    --> ⊢ (F' p y) q = D q.1 f (p.1 + p.2 • L y) + D (q.2 • L y) f (p.1 + (p.2 • L) y)
    exact D_add_left _
  have i (a) := (hf.D (L (Pi.single a 1))).int_mul (p.2 • L) p.1 a
  --> i : ∀ (a : ι), Integrable (fun y => y a * D (L (Pi.single a 1)) f (p.1 + (p.2 • L) y)) (gauss ι)
  rw [ContinuousLinearMap.integral_apply (hb.mono' hm (.of_forall fun y => hle y p (by simp)))]
  --> ⊢ ∫ (x : ι → ℝ), (F' p x) q ∂gauss ι = …
  simp only [e]
  --> ⊢ ∫ (x : ι → ℝ), D q.1 f (p.1 + p.2 • L x) + q.2 * ∑ a, x a * D (L (Pi.single a 1)) f (p.1 + (p.2 • L) x) ∂gauss ι = …
  rw [integral_add ((hf.D _).int L _ _) ((integrable_finsetSum _ fun a _ => i a).const_mul _),
    integral_const_mul, integral_finsetSum _ fun a _ => i a]
  --> ⊢ ∫ (a : ι → ℝ), D q.1 f (p.1 + p.2 • L a) ∂gauss ι + q.2 * ∑ i, ∫ (a : ι → ℝ), a i * D (L (Pi.single i 1)) f (p.1 + (p.2 • L) a) ∂gauss ι = …
  simp only [stein _ (hf.D _)]
  --> ⊢ … + q.2 * ∑ x, ∫ (y : ι → ℝ), D ((p.2 • L) (Pi.single x 1)) (D (L (Pi.single x 1)) f) (p.1 + (p.2 • L) y) ∂gauss ι = ∫ (a : ι → ℝ), D q.1 f (p.1 + p.2 • L a) ∂gauss ι + …
  simp only [smul_apply, D_smul_left, integral_const_mul, ← Finset.mul_sum]
  --> ⊢ … + q.2 * (p.2 * ∑ i, ∫ (a : ι → ℝ), D (L (Pi.single i 1)) (D (L (Pi.single i 1)) f) (p.1 + p.2 • L a) ∂gauss ι) = …
  ring

#yield
theorem heat_diff_D (hσ : Differentiable ℝ σ) (hf : Tame f) : Differentiable ℝ (heat L σ f) ∧
    ∀ e, D e (heat L σ f) = fun z => heat L σ (D e f) z + σ z * D e σ z *
      ∑ a, heat L σ (D (L (Pi.single a 1)) (D (L (Pi.single a 1)) f)) z := by
  choose F h1 h2 using hasFDerivAt_smooth L hf
  --> F : E × ℝ → E × ℝ →L[ℝ] ℝ
  --> h1 : ∀ (p : E × ℝ), HasFDerivAt (fun p => ∫ (y : ι → ℝ), f (p.1 + p.2 • L y) ∂gauss ι) (F p) p
  --> h2 : ∀ (p q : E × ℝ), (F p) q = ∫ (y : ι → ℝ), D q.1 f (p.1 + p.2 • L y) ∂gauss ι + p.2 * q.2 * ∑ a, ∫ (y : ι → ℝ), D (L (Pi.single a 1)) (D (L (Pi.single a 1)) f) (p.1 + p.2 • L y) ∂gauss ι
  have h (z : E) := (h1 (z, σ z)).comp z ((hasFDerivAt_id z).prodMk (hσ z).hasFDerivAt)
  --> h : ∀ (z : E), HasFDerivAt ((fun p => ∫ (y : ι → ℝ), f (p.1 + p.2 • L y) ∂gauss ι) ∘ fun x => (id x, σ x)) (F (z, σ z) ∘SL (ContinuousLinearMap.id ℝ E).prod (fderiv ℝ σ z)) z
  exact ⟨fun z => (h z).differentiableAt, fun e => (D_eq h).trans (funext fun z => h2 _ _)⟩

#yield
theorem Dom.heat (h : Dom w f) (hσ : Dom (fun _ => 1) σ) (hw : Gr w) (hc : Continuous w) (h0 : ∀ z, 0 ≤ w z) :
    Dom (heat L σ w) (heat L σ f) := by
  intro n
  --> n : ℕ  ⊢ DomN n (HR.heat L σ w) (HR.heat L σ f)
  induction n generalizing f with
  --> ⊢ DomN 0 (HR.heat L σ w) (HR.heat L σ f)
  | zero => trivial
  | succ n ih =>
    --> ih : ∀ {f : E → ℝ}, Dom w f → DomN n (HR.heat L σ w) (HR.heat L σ f)
    --> ⊢ DomN (n + 1) (HR.heat L σ w) (HR.heat L σ f)
    obtain ⟨h1, h2⟩ := heat_diff_D L hσ.diff ⟨w, hw, h⟩
    --> h1 : Differentiable ℝ (HR.heat L σ f)
    --> h2 : ∀ (e : E), HR.D e (HR.heat L σ f) = fun z => HR.heat L σ (HR.D e f) z + σ z * HR.D e σ z * ∑ a, HR.heat L σ (HR.D (L (Pi.single a 1)) (HR.D (L (Pi.single a 1)) f)) z
    refine ⟨h1, isBigO_heat L hw hc h0 h.isBigO, fun e => ?_⟩
    --> e : E  ⊢ DomN n (HR.heat L σ w) (HR.D e (HR.heat L σ f))
    have hs (s : Finset ι) : DomN n (HR.heat L σ w) fun z =>
        ∑ a ∈ s, HR.heat L σ (HR.D (L (Pi.single a 1)) (HR.D (L (Pi.single a 1)) f)) z := by
      induction s using Finset.cons_induction with
      --> ⊢ DomN n (HR.heat L σ w) fun z => ∑ a ∈ ∅, HR.heat L σ (HR.D (L (Pi.single a 1)) (HR.D (L (Pi.single a 1)) f)) z
      | empty => simpa using DomN.zero n
      --> a : ι;  ha : a ∉ s
      --> ih' : DomN n (HR.heat L σ w) fun z => ∑ a ∈ s, HR.heat L σ (HR.D (L (Pi.single a 1)) (HR.D (L (Pi.single a 1)) f)) z
      --> ⊢ DomN n (HR.heat L σ w) fun z => ∑ a ∈ Finset.cons a s ha, …
      | cons a s ha ih' => simpa only [Finset.sum_cons] using (ih ((h.D _).D _)).add ih'
    rw [h2]
    --> ⊢ DomN n (HR.heat L σ w) fun z => HR.heat L σ (HR.D e f) z + σ z * HR.D e σ z * ∑ a, HR.heat L σ (HR.D (L (Pi.single a 1)) (HR.D (L (Pi.single a 1)) f)) z
    exact (ih (h.D e)).add (by simpa using (hσ.one_mul (hσ.D e) n).mul (hs .univ))

#yield
theorem Tame.heat (h : Tame f) (hσ : Dom (fun _ => 1) σ) : Tame (heat L σ f) := by
  obtain ⟨w, ⟨c, hc, hw⟩, h⟩ := h
  --> w : E → ℝ;  h : Dom w f;  c : ℝ;  hc : 0 ≤ c;  hw : w =O[⊤] fun z => Real.exp (c * ‖z‖)
  exact ⟨_, ⟨c, hc, heat_exp_isBigO L hσ hc⟩,
    (h.mono hw).heat L hσ (Gr.exp hc) (by fun_prop) fun _ => by positivity⟩

#yield
end HR

end
end

section -- AMP.Defs


/-! Interface of the algorithmic lower bounds in covariance form. -/

noncomputable section
namespace AMP
open MeasureTheory ProbabilityTheory HR

variable {Ω : Type*} {ι X ρ : Type} {mΩ : MeasurableSpace Ω} [Fintype ι] [Fintype X] [Fintype ρ]

/-- The overlap `g_j = E[M_j ⊗ M_j]`, where `M_j = E[σ | F j]` is the posterior before step `j`. -/
def ov (P : Measure Ω) (F : Filtration ℕ mΩ) (σ : Ω → X → ℝ) (j : ℕ) (x y : X) : ℝ :=
  ∫ ω, P[(σ · x) | F j] ω * P[(σ · y) | F j] ω ∂P

/-- The quadratic form of a kernel. -/
def qf (A : X → X → ℝ) (t : X → ℝ) : ℝ := ∑ x, ∑ y, t x * A x y * t y

/-- Covariance of level `l` of the `n`-body model with two-body kernels `G r` at level 0 and one-body fields `R l`. -/
def covN (G : ρ → X → X → ℝ) (R : ℕ → X → X → ℝ) (n l : ℕ) (x y : Fin n → X) : ℝ :=
  (if l = 0 then ∑ r, ∑ e : Fin n × Fin n, G r (x e.1) (x e.2) * G r (y e.1) (y e.2) / (2 * n) else 0) +
    ∑ i, R l (x i) (y i)

/-- That model's free energy per site, at the marginal `μ^n`, is asymptotically at least `v`. -/
def Below (k : ℕ) (m : ℕ → ℝ) (G : ρ → X → X → ℝ) (R : ℕ → X → X → ℝ) (μ : X → ℝ) (v : ℝ) : Prop :=
  ∀ v' < v, ∀ᶠ n in Filter.atTop, ∃ ψ : ℕ → (Fin n → X) → (Fin n → X) → ℝ, (∀ l, cov (ψ l) = covN G R n l) ∧
    ∀ b, n * v' ≤ (Casc.mk k m ψ).Phi 0 b - ∑ y, (∏ i, μ (y i)) * b y

end AMP

end
end

section -- HR.Eig


/-! The spectral theorem for real matrices, and square roots.  Mathlib's versions would add 45 s to the replay. -/

noncomputable section
namespace Eig
open Matrix Finset Filter

variable {ι : Type*} [Fintype ι] [DecidableEq ι] {A : Matrix ι ι ℝ} {U : unitary (Matrix ι ι ℝ)} {d e : ι → ℝ}

theorem tr_mul : U.1ᵀ * U.1 = 1 := U.2.1

#yield
theorem mul_tr : U.1 * U.1ᵀ = 1 := U.2.2

#yield
theorem col_dot (i) : U.1ᵀ i ⬝ᵥ U.1ᵀ i = 1 := (congrFun₂ tr_mul i i).trans (one_apply_eq i)

#yield
theorem col_ne (i) : U.1ᵀ i ≠ 0 := fun h => by simpa [h] using col_dot (U := U) i

#yield
theorem mat_mul : mat U d * mat U e = mat U (d * e) := by
  rw [mat, mat, mul_assoc, mul_assoc _ (diagonal e), ← mul_assoc U.1ᵀ, tr_mul, one_mul, ← mul_assoc, mul_assoc U.1, diagonal_mul_diagonal]; /-> ⊢ (↑U * diagonal fun i => d i * e i) * (↑U)ᵀ = mat U (d * e) -/ rfl

#yield
theorem mat_tr : (mat U d)ᵀ = mat U d := by simp [mat, mul_assoc]

#yield
theorem one_sub : 1 - mat U d = mat U (1 - d) := by simp [mat, Pi.sub_def, ← diagonal_sub, mul_sub, sub_mul, mul_tr]

#yield
theorem psd (h : ∀ i, 0 ≤ d i) : (mat U d).PosSemidef := (PosSemidef.diagonal h).mul_mul_conjTranspose_same _

#yield
theorem trace_mat : (mat U d).trace = ∑ i, d i := by rw [mat, trace_mul_cycle, tr_mul, one_mul, trace_diagonal]

#yield
theorem mat_col (i) : mat U d *ᵥ U.1ᵀ i = d i • U.1ᵀ i := funext fun j => by
  --> ⊢ (mat U d *ᵥ (↑U)ᵀ i) j = (d i • (↑U)ᵀ i) j
  change (mat U d * U.1) j i = d i * U.1 j i
  rw [mat, mul_assoc, tr_mul, mul_one, mul_diagonal, mul_comm]

#yield
theorem cubic {b c : ℝ} (h : ∀ t, b * (t - t ^ 3) + c * t ^ 2 ≤ 0) : b = 0 := by
  by_contra z
  --> z : ¬b = 0  ⊢ False
  obtain ⟨s, p, q⟩ : ∃ s, 0 < s ∧ b ^ 2 * s = |c| + 1 := ⟨(|c| + 1) / b ^ 2, by positivity, by field_simp⟩
  have := sub_nonneg.2 (neg_le_abs c)
  --> this : 0 ≤ |c| - -c
  refine (h (-b * (s + 1))).not_gt (lt_of_lt_of_eq (b := b ^ 2 * (s + 1) * (s + (s + 1) * (|c| - -c + b ^ 2))) (by positivity) ?_)
  --> ⊢ b ^ 2 * (s + 1) * (s + (s + 1) * (|c| - -c + b ^ 2)) = b * (-b * (s + 1) - (-b * (s + 1)) ^ 3) + c * (-b * (s + 1)) ^ 2
  rw [← sub_eq_of_eq_add q]; /-> ⊢ b ^ 2 * (s + 1) * (s + (s + 1) * (b ^ 2 * s - 1 - -c + b ^ 2)) = … -/ ring

#yield
/-- Maximise a weighted trace.  If an entry off the diagonal were left, a reflection would do better. -/
theorem exists_mat (h : Aᵀ = A) : ∃ U d, A = mat U d := by
  obtain ⟨w, inj⟩ : ∃ w : ι → ℝ, w.Injective := ⟨_, Nat.cast_injective.comp (Fin.val_injective.comp (Fintype.equivFin ι).injective)⟩
  have c : IsCompact (unitary (Matrix ι ι ℝ) : Set (Matrix ι ι ℝ)) :=
    (isCompact_Icc (a := (-1 : ℝ)) (b := 1)).matrix.of_isClosed_subset isClosed_unitary fun U u i j => abs_le.1 <| abs_le_one_iff_mul_self_le_one.2 <|
      (single_le_sum (fun i _ => mul_self_nonneg (U i j)) (mem_univ i)).trans_eq (col_dot (U := ⟨U, u⟩) j)
  obtain ⟨U, u, m⟩ := c.exists_isMaxOn ⟨1, one_mem _⟩ (f := fun U => ∑ k, w k * (Uᵀ * A * U) k k) <| Continuous.continuousOn <|
    continuous_finsetSum _ fun k _ => .const_mul (.matrix_elem (by fun_prop) k k) _
  --> U : Matrix ι ι ℝ;  u : U ∈ ↑(unitary (Matrix ι ι ℝ))
  --> m : IsMaxOn (fun U => ∑ k, w k * (Uᵀ * A * U) k k) (↑(unitary (Matrix ι ι ℝ))) U
  suffices (Uᵀ * A * U).IsDiag from ⟨⟨U, u⟩, (Uᵀ * A * U).diag, by
    --> this : (Uᵀ * A * U).IsDiag  ⊢ A = mat ⟨U, u⟩ (Uᵀ * A * U).diag
    have e : U * Uᵀ = 1 := u.2
    rw [mat, this.diagonal_diag, mul_assoc, mul_assoc _ U, e, mul_one, ← mul_assoc, e, one_mul]⟩
  generalize e : Uᵀ * A * U = B
  --> B : Matrix ι ι ℝ;  e : Uᵀ * A * U = B  ⊢ B.IsDiag
  have s : Bᵀ = B := by simp [← e, h, mul_assoc]
  refine fun i j n => (mul_eq_zero.1 (cubic (c := (w i - w j) * (B j j - B i i)) fun t => ?_)).resolve_left (sub_ne_zero.2 (inj.ne n))
  --> i j : ι;  n : i ≠ j;  t : ℝ
  --> ⊢ (w i - w j) * B i j * (t - t ^ 3) + (w i - w j) * (B j j - B i i) * t ^ 2 ≤ 0
  let v : ι → ℝ := Pi.single i 1 + Pi.single j t
  let H := 1 - (2 / (1 + t * t)) • vecMulVec v v
  have p : 0 < 1 + t * t := by nlinarith
  have a : Hᵀ = H := by simp [H]
  have b : H * H = 1 := by
    simp only [H, mul_sub, sub_mul, one_mul, mul_one, smul_mul_smul, vecMulVec_mul_vecMulVec, show v ⬝ᵥ v = 1 + t * t by simp [v, n, n.symm], vecMulVec_smul, smul_smul]
    --> ⊢ 1 - (2 / (1 + t * t)) • vecMulVec v v - ((2 / (1 + t * t)) • vecMulVec v v - (2 / (1 + t * t) * (2 / (1 + t * t)) * (1 + t * t)) • vecMulVec v v) = 1
    rw [mul_assoc, div_mul_cancel₀ _ p.ne', mul_two, add_smul]; /-> ⊢ … - ((2 / (1 + t * t)) • vecMulVec v v - ((2 / (1 + t * t)) • vecMulVec v v + (2 / (1 + t * t)) • vecMulVec v v)) = 1 -/ abel
  have k := isMaxOn_iff.1 m (U * H) (mul_mem u (show Hᵀ * H = 1 ∧ H * Hᵀ = 1 by simp [a, b]))
  --> k : ∑ k, w k * ((U * H)ᵀ * A * (U * H)) k k ≤ ∑ k, w k * (Uᵀ * A * U) k k
  rw [show (U * H)ᵀ * A * (U * H) = H * B * H by simp [← e, a, mul_assoc], e, ← sub_nonpos, ← sum_sub_distrib] at k
  --> k : ∑ x, (w x * (H * B * H) x x - w x * B x x) ≤ 0
  simp only [H, mul_sub (α := Matrix ι ι ℝ), sub_mul, one_mul, mul_one, smul_mul_assoc, mul_smul_comm, mul_vecMulVec, vecMulVec_mul] at k
  --> k : ∑ x, (w x * (B - (2 / (1 + t * t)) • vecMulVec v (v ᵥ* B) - (2 / (1 + t * t)) • (vecMulVec (B *ᵥ v) v - (2 / (1 + t * t)) • vecMulVec (vecMulVec v (v ᵥ* B) *ᵥ v) v)) x x - w x * B x x) ≤ 0
  rw [Fintype.sum_eq_add i j n fun k q => by simp [vecMulVec_apply, v, q]] at k
  --> k : w i * … i i - w i * B i i + (w j * (B - (2 / (1 + t * t)) • vecMulVec v (v ᵥ* B) - (2 / (1 + t * t)) • (vecMulVec (B *ᵥ v) v - (2 / (1 + t * t)) • vecMulVec (vecMulVec v (v ᵥ* B) *ᵥ v) v)) j j - w j * B j j) ≤ 0
  refine nonpos_of_mul_nonpos_right (le_of_eq_of_le ?_ k) (pow_pos (div_pos two_pos p) 2)
  simp [vecMulVec_apply, v, n, n.symm, mulVec_add, add_vecMul, show B j i = B i j from congrFun₂ s i j]
  field_simp; ring

#yield
theorem exists_sq (h : A.PosSemidef) : ∃ U d, (∀ i, 0 ≤ d i) ∧ A = mat U (d * d) := by
  obtain ⟨U, d, rfl⟩ := exists_mat (A := A) h.1
  --> U : ↥(unitary (Matrix ι ι ℝ));  d : ι → ℝ;  h : (mat U d).PosSemidef
  --> ⊢ ∃ U_1 d_1, (∀ (i : ι), 0 ≤ d_1 i) ∧ mat U d = mat U_1 (d_1 * d_1)
  exact ⟨U, fun i => √(d i), by simp, congrArg _ (funext fun i => (Real.mul_self_sqrt (by simpa [mat_col, col_dot] using h.dotProduct_mulVec_nonneg (U.1ᵀ i))).symm)⟩

#yield
theorem _root_.Matrix.PosDef.det_pos' (h : A.PosDef) : 0 < A.det := by
  obtain ⟨U, d, rfl⟩ := exists_mat (A := A) h.1
  --> U : ↥(unitary (Matrix ι ι ℝ));  d : ι → ℝ;  h : (mat U d).PosDef  ⊢ 0 < (mat U d).det
  rw [mat, det_mul_right_comm, mul_tr, one_mul, det_diagonal]
  --> ⊢ 0 < ∏ i, d i
  exact prod_pos fun i _ => by simpa [mat_col, col_dot] using h.dotProduct_mulVec_pos (col_ne (U := U) i)

#yield
theorem tendsto_root {s c : ℝ} (p : 0 ≤ s) (q : 0 < c) (h : c * (2 * s) ≤ 1) : Tendsto ((fun r => r + c * (s * s - r * r))^[·] 0) atTop (nhds s) := by
  obtain rfl | p := p.eq_or_lt; /-> p : 0 ≤ 0;  h : c * (2 * 0) ≤ 1  ⊢ Tendsto (fun x => (fun r => r + c * (0 * 0 - r * r))^[x] 0) atTop (nhds 0) -/ simp [Function.iterate_fixed]
  --> p : 0 < s
  have k (n) : letI r := (fun r => r + c * (s * s - r * r))^[n] 0; 0 ≤ r ∧ r ≤ s ∧ s - s * (1 - c * s) ^ n ≤ r := by
    induction n with
    --> ⊢ 0 ≤ (fun r => r + c * (s * s - r * r))^[0] 0 ∧ (fun r => r + c * (s * s - r * r))^[0] 0 ≤ s ∧ s - s * (1 - c * s) ^ 0 ≤ (fun r => r + c * (s * s - r * r))^[0] 0
    | zero => simp [p.le]
    | succ n ih =>
      --> ih : 0 ≤ (fun r => r + c * (s * s - r * r))^[n] 0 ∧ (fun r => r + c * (s * s - r * r))^[n] 0 ≤ s ∧ s - s * (1 - c * s) ^ n ≤ (fun r => r + c * (s * s - r * r))^[n] 0
      --> ⊢ 0 ≤ (fun r => r + c * (s * s - r * r))^[n + 1] 0 ∧ (fun r => r + c * (s * s - r * r))^[n + 1] 0 ≤ s ∧ s - s * (1 - c * s) ^ (n + 1) ≤ (fun r => r + c * (s * s - r * r))^[n + 1] 0
      rw [Function.iterate_succ_apply', pow_succ]
      generalize _^[n] (0 : ℝ) = r at ih ⊢
      --> r : ℝ;  ih : 0 ≤ r ∧ r ≤ s ∧ s - s * (1 - c * s) ^ n ≤ r
      --> ⊢ 0 ≤ r + c * (s * s - r * r) ∧ r + c * (s * s - r * r) ≤ s ∧ s - s * ((1 - c * s) ^ n * (1 - c * s)) ≤ r + c * (s * s - r * r)
      obtain ⟨a, b, e⟩ := ih
      --> a : 0 ≤ r;  b : r ≤ s;  e : s - s * (1 - c * s) ^ n ≤ r
      have g := mul_nonneg q.le (sub_nonneg.2 b)
      --> g : 0 ≤ c * (s - r)
      exact ⟨by linarith [mul_nonneg g (add_nonneg a p.le)], by linarith [mul_nonneg g (sub_nonneg.2 b), mul_le_mul_of_nonneg_left h (sub_nonneg.2 b)],
        by linarith [mul_nonneg g a, mul_le_mul_of_nonneg_left e (by linarith : 0 ≤ 1 - c * s)]⟩
  refine tendsto_of_tendsto_of_tendsto_of_le_of_le ?_ tendsto_const_nhds (k · |>.2.2) (k · |>.2.1)
  --> ⊢ Tendsto (fun x => s - s * (1 - c * s) ^ x) atTop (nhds s)
  simpa using ((tendsto_pow_atTop_nhds_zero_of_lt_one (by linarith) (sub_lt_self 1 (mul_pos q p))).const_mul s).const_sub s

#yield
theorem root_mat (h : ∀ i, 0 ≤ d i) : root (mat U (d * d)) = mat U d := by
  have k (c : ℝ) (n) : (fun R => R + c • (mat U (d * d) - R * R))^[n] 0 = mat U fun i => (fun r => r + c * (d i * d i - r * r))^[n] 0 := by
    induction n with
    --> ⊢ (fun R => R + c • (mat U (d * d) - R * R))^[0] 0 = mat U fun i => (fun r => r + c * (d i * d i - r * r))^[0] 0
    | zero => simp [mat]
    | succ n ih =>
      --> ih : (fun R => R + c • (mat U (d * d) - R * R))^[n] 0 = mat U fun i => (fun r => r + c * (d i * d i - r * r))^[n] 0
      --> ⊢ …^[n + 1] 0 = mat U fun i => …^[n + 1] 0
      simp only [Function.iterate_succ_apply', ih, mat_mul]
      --> ⊢ (mat U fun i => …^[n] 0) + c • (mat U (d * d) - mat U ((fun i => (fun r => r + c * (d i * d i - r * r))^[n] 0) * fun i => (fun r => r + c * (d i * d i - r * r))^[n] 0)) = mat U fun i => (fun r => r + c * (d i * d i - r * r))^[n] 0 + c * (d i * d i - (fun r => r + c * (d i * d i - r * r))^[n] 0 * (fun r => r + c * (d i * d i - r * r))^[n] 0)
      simp only [mat]; rw [← sub_mul, ← mul_sub, ← smul_mul_assoc, ← mul_smul_comm, ← add_mul, ← mul_add, diagonal_sub, ← diagonal_smul, diagonal_add]; /-> ⊢ (↑U * diagonal fun i => … + (c • fun i => (d * d) i - … i) i) * (↑U)ᵀ = (↑U * diagonal …) * (↑U)ᵀ -/ rfl
  refine ext fun i j => Tendsto.limUnder_eq ?_
  --> i j : ι
  --> ⊢ Tendsto (fun n => (fun R => R + ((mat U (d * d)).trace + 1)⁻¹ • (mat U (d * d) - R * R))^[n] 0 i j) atTop (nhds (mat U d i j))
  simp only [k, trace_mat]
  --> ⊢ Tendsto (fun n => mat U (fun i => (fun r => r + (∑ i, (d * d) i + 1)⁻¹ * (d i * d i - r * r))^[n] 0) i j) atTop (nhds (mat U d i j))
  refine (Continuous.matrix_elem (A := mat U) (by unfold mat; fun_prop) i j).continuousAt.tendsto.comp (tendsto_pi_nhds.2 fun i => ?_)
  --> ⊢ Tendsto (fun i_1 => (fun r => r + (∑ i, (d * d) i + 1)⁻¹ * (d i * d i - r * r))^[i_1] 0) atTop (nhds (d i))
  have a : d i * d i ≤ ∑ i, (d * d) i := single_le_sum (fun i _ => mul_self_nonneg (d i)) (mem_univ i)
  have b : 0 < ∑ i, (d * d) i + 1 := by linarith [mul_self_nonneg (d i)]
  exact tendsto_root (h i) (inv_pos.2 b) (inv_mul_le_one_of_le₀ (by linarith [sq_nonneg (d i - 1)]) b.le)

#yield
theorem root_psd (h : A.PosSemidef) : (root A).PosSemidef ∧ root A * (root A)ᵀ = A := by
  obtain ⟨U, d, p, rfl⟩ := exists_sq h
  --> U : ↥(unitary (Matrix ι ι ℝ));  d : ι → ℝ;  p : ∀ (i : ι), 0 ≤ d i;  h : (mat U (d * d)).PosSemidef
  --> ⊢ (root (mat U (d * d))).PosSemidef ∧ root (mat U (d * d)) * (root (mat U (d * d)))ᵀ = mat U (d * d)
  rw [root_mat p, mat_tr]; /-> ⊢ (mat U d).PosSemidef ∧ mat U d * mat U d = mat U (d * d) -/ exact ⟨psd p, mat_mul⟩

#yield
end Eig

end
end

section -- Univ.Max


/-! Maxima of finitely many linear forms, and the chaining bound `gBest n ≤ 3.84 n √n`. -/

noncomputable section
namespace Univ
open MeasureTheory ProbabilityTheory Finset
open HR (gauss sgn gBest Gval)

section mx
variable {A B ι : Type*} [Fintype ι] (c : A → ι → ℝ)

variable [Fintype A]

theorem le_mx (g : ι → ℝ) (a : A) : g ⬝ᵥ c a ≤ mx c g :=
  le_ciSup (f := fun a => g ⬝ᵥ c a) (Finite.bddAbove_range _) a

#yield
@[fun_prop] theorem measurable_mx : Measurable (mx c) :=
  .iSup fun a => by unfold dotProduct; /-> ⊢ Measurable fun b => ∑ i, b i * c a i -/ fun_prop

#yield
variable [Nonempty A]

theorem exists_mx (g : ι → ℝ) : ∃ a, g ⬝ᵥ c a = mx c g := exists_eq_ciSup_of_finite

#yield
theorem integrable_mx {μ : Measure (ι → ℝ)} (h : ∀ i, Integrable (· i) μ) : Integrable (mx c) μ := by
  refine (integrable_finsetSum univ fun a _ =>
    (integrable_finsetSum univ fun i _ => (h i).mul_const (c a i)).norm).mono'
    (measurable_mx c).aestronglyMeasurable (.of_forall fun g => ?_)
  --> g : ι → ℝ  ⊢ ‖mx c g‖ ≤ ∑ i, ‖∑ i_1, g i_1 * c i i_1‖
  obtain ⟨a, ha⟩ := exists_mx c g
  --> a : A;  ha : g ⬝ᵥ c a = mx c g
  exact ha ▸ single_le_sum (f := fun a => ‖g ⬝ᵥ c a‖) (fun _ _ => norm_nonneg _) (mem_univ a)

#yield
theorem integrable_mx_gauss : Integrable (mx c) (gauss ι) :=
  integrable_mx c fun _ => integrable_eval (integrable_of_mem_interior_integrableExpSet (by simp))

#yield
theorem integral_exp_dot (β : ℝ) (v : ι → ℝ) :
    ∫ g, Real.exp (β * g ⬝ᵥ v) ∂gauss ι = Real.exp (β * (β * v ⬝ᵥ v) / 2) := by
  simp only [dotProduct, mul_sum, sum_div, Real.exp_sum]
  --> ⊢ ∫ (g : ι → ℝ), ∏ x, Real.exp (β * (g x * v x)) ∂gauss ι = ∏ x, Real.exp (β * (β * (v x * v x)) / 2)
  rw [integral_fintype_prod_eq_prod fun i t => Real.exp (β * (t * v i))]
  --> ⊢ ∏ i, ∫ (x : ℝ), Real.exp (β * (x * v i)) ∂gaussianReal 0 1 = ∏ x, Real.exp (β * (β * (v x * v x)) / 2)
  refine prod_congr rfl fun i _ => ?_
  --> i : ι;  x✝ : i ∈ univ
  --> ⊢ ∫ (x : ℝ), Real.exp (β * (x * v i)) ∂gaussianReal 0 1 = Real.exp (β * (β * (v i * v i)) / 2)
  have := congrFun (mgf_id_gaussianReal (μ := 0) (v := 1)) (β * v i)
  --> this : mgf id (gaussianReal 0 1) (β * v i) = Real.exp (0 * (β * v i) + ↑1 * (β * v i) ^ 2 / 2)
  simp only [mgf, id, NNReal.coe_one] at this
  --> this : ∫ (x : ℝ), Real.exp (β * v i * x) ∂gaussianReal 0 1 = Real.exp (0 * (β * v i) + 1 * (β * v i) ^ 2 / 2)
  ring_nf at this ⊢
  --> this : ∫ (x : ℝ), Real.exp (β * v i * x) ∂gaussianReal 0 1 = Real.exp (β ^ 2 * v i ^ 2 * (1 / 2))
  --> ⊢ ∫ (x : ℝ), Real.exp (β * v i * x) ∂gaussianReal 0 1 = Real.exp (β ^ 2 * v i ^ 2 * (1 / 2))
  simpa only [mul_right_comm] using this

#yield
/-- The Gaussian maximal inequality. -/
theorem mx_gauss [Fintype B] (c : B → ι → ℝ) (x : A → B) {β u : ℝ} (hβ : 0 < β)
    (h1 : Real.log (Fintype.card B) ≤ β * u) (h2 : ∀ a, β * c (x a) ⬝ᵥ c (x a) ≤ 2 * u) :
    ∫ g, mx (fun a => c (x a)) g ∂gauss ι ≤ 2 * u := by
  classical
  have hi (b) (_ : b ∈ univ.image x) : Integrable (fun g => Real.exp (β * g ⬝ᵥ c b)) (gauss ι) :=
    .of_integral_ne_zero (by rw [integral_exp_dot]; /-> b : B;  x✝ : b ∈ image x univ  ⊢ Real.exp (β * (β * c b ⬝ᵥ c b) / 2) ≠ 0 -/ positivity)
  have hm := (integrable_mx_gauss fun a => c (x a)).const_mul β
  --> hm : Integrable (fun x_1 => β * mx (fun a => c (x a)) x_1) (gauss ι)
  have key : ∫ g, (β * mx (fun a => c (x a)) g + (1 - 2 * (β * u))) * Real.exp (2 * (β * u)) ∂gauss ι ≤
      ∫ g, ∑ b ∈ univ.image x, Real.exp (β * g ⬝ᵥ c b) ∂gauss ι := by
    refine integral_mono ((hm.add (integrable_const _)).mul_const _) (integrable_finsetSum _ hi) fun g => ?_
    --> g : ι → ℝ
    --> ⊢ (β * mx (fun a => c (x a)) g + (1 - 2 * (β * u))) * Real.exp (2 * (β * u)) ≤ ∑ b ∈ image x univ, Real.exp (β * g ⬝ᵥ c b)
    obtain ⟨a, ha⟩ := exists_mx (fun a => c (x a)) g
    --> a : A;  ha : g ⬝ᵥ c (x a) = mx (fun a => c (x a)) g
    refine le_trans ?_ (single_le_sum (fun _ _ => by positivity) (mem_image_of_mem x (mem_univ a)))
    --> ⊢ (β * mx (fun a => c (x a)) g + (1 - 2 * (β * u))) * Real.exp (2 * (β * u)) ≤ Real.exp (β * g ⬝ᵥ c (x a))
    rw [ha, ← le_div_iff₀ (by positivity), ← Real.exp_sub]
    --> ⊢ β * mx (fun a => c (x a)) g + (1 - 2 * (β * u)) ≤ Real.exp (β * mx (fun a => c (x a)) g - 2 * (β * u))
    exact le_trans (by linarith) (Real.add_one_le_exp _)
  rw [integral_mul_const, integral_add hm (integrable_const _), integral_const_mul, integral_finsetSum _ hi] at key
  --> key : (β * ∫ (a : ι → ℝ), mx (fun a => c (x a)) a ∂gauss ι + ∫ (a : ι → ℝ), 1 - 2 * (β * u) ∂gauss ι) * Real.exp (2 * (β * u)) ≤ ∑ i ∈ image x univ, ∫ (a : ι → ℝ), Real.exp (β * a ⬝ᵥ c i) ∂gauss ι
  replace key := key.trans (sum_le_card_nsmul _ _ (Real.exp (β * u)) (forall_mem_image.2 fun a _ => by
    --> a : A;  x✝ : a ∈ univ  ⊢ ∫ (a_1 : ι → ℝ), Real.exp (β * a_1 ⬝ᵥ c (x a)) ∂gauss ι ≤ Real.exp (β * u)
    rw [integral_exp_dot, Real.exp_le_exp]; /-> ⊢ β * (β * c (x a) ⬝ᵥ c (x a)) / 2 ≤ β * u -/ nlinarith [h2 a]))
  --> key : … ≤ #(image x univ) • Real.exp (β * u)
  rw [two_mul, Real.exp_add, nsmul_eq_mul] at key
  --> key : (… + ∫ (a : ι → ℝ), 1 - (β * u + β * u) ∂gauss ι) * (Real.exp (β * u) * Real.exp (β * u)) ≤ ↑(#(image x univ)) * Real.exp (β * u)
  grw [card_le_univ, Real.le_exp_of_log_le h1] at key
  --> key : … ≤ Real.exp (β * u) * Real.exp (β * u)
  rw [mul_le_iff_le_one_left (by positivity), integral_const, probReal_univ, one_smul] at key
  --> key : β * ∫ (a : ι → ℝ), mx (fun a => c (x a)) a ∂gauss ι + (1 - (β * u + β * u)) ≤ 1
  nlinarith

#yield
end mx

section sv
variable {n : ℕ} {α α' : Type*} [LinearOrder α] [LinearOrder α']

theorem sgn_swap (x y : α) : sgn x y = -sgn y x := by unfold sgn; /-> ⊢ (if x < y then 1 else if y < x then -1 else 0) = -if y < x then 1 else if x < y then -1 else 0 -/ grind

#yield
theorem sgn_self (x : α) : sgn x x = 0 := by simp [sgn]

#yield
theorem abs_sgn_le (x y : α) : |sgn x y| ≤ 1 := by unfold sgn; /-> ⊢ |if x < y then 1 else if y < x then -1 else 0| ≤ 1 -/ split_ifs <;> simp

#yield
theorem abs_sv_le (x : Fin n → α) (e) : |sv x e| ≤ 1 := by unfold sv; /-> ⊢ |if e.1 < e.2 then sgn (x e.1) (x e.2) else 0| ≤ 1 -/ split_ifs <;> simp [abs_sgn_le]

#yield
theorem sv_comp {φ : α → α'} (h : StrictMono φ) (x : Fin n → α) : sv (fun i => φ (x i)) = sv x := by
  unfold sv sgn; /-> ⊢ (fun e => if e.1 < e.2 then if (fun i => φ (x i)) e.1 < (fun i => φ (x i)) e.2 then 1 else if (fun i => φ (x i)) e.2 < (fun i => φ (x i)) e.1 then -1 else 0 else 0) = fun e => if e.1 < e.2 then if x e.1 < x e.2 then 1 else if x e.2 < x e.1 then -1 else 0 else 0 -/ simp only [h.lt_iff_lt]

#yield
theorem dot_sv (g : Fin n × Fin n → ℝ) (x : Fin n → α) :
    g ⬝ᵥ sv x = ∑ j, ∑ i ∈ Iio j, g (i, j) * sgn (x i) (x j) := by
  rw [dotProduct, Fintype.sum_prod_type_right]
  --> ⊢ ∑ y, ∑ x_1, g (x_1, y) * sv x (x_1, y) = ∑ j, ∑ i < j, g (i, j) * sgn (x i) (x j)
  simp only [sv, mul_ite, mul_zero, ← sum_filter, filter_gt_eq_Iio]

#yield
theorem gBest_eq (n : ℕ) : gBest n = ∫ g, best n g ∂gauss _ := by simp only [gBest, mx, dot_sv]

#yield
theorem le_best (g) (p : Equiv.Perm (Fin n)) : g ⬝ᵥ sv p ≤ best n g :=
  le_mx (fun p : Equiv.Perm (Fin n) => sv p) g p

#yield
theorem best_nonneg (g) : 0 ≤ best n g := by
  have h := le_best g Fin.revPerm
  --> h : g ⬝ᵥ sv ⇑Fin.revPerm ≤ best n g
  have : sv (Fin.revPerm (n := n)) = -sv (1 : Equiv.Perm (Fin n)) := by
    funext e; by_cases h : e.1 < e.2
    --> e : Fin n × Fin n;  h : e.1 < e.2  ⊢ sv (⇑Fin.revPerm) e = (-sv ⇑1) e
    · simp [sv, sgn, h, h.le]
    --> e : Fin n × Fin n;  h : ¬e.1 < e.2  ⊢ sv (⇑Fin.revPerm) e = (-sv ⇑1) e
    · simp [sv, h]
  rw [this, dotProduct_neg] at h
  --> h : -(g ⬝ᵥ sv ⇑1) ≤ best n g
  linarith [le_best g 1]

#yield
theorem gBest_nonneg (n : ℕ) : 0 ≤ gBest n := gBest_eq n ▸ integral_nonneg best_nonneg

#yield
/-- The best score when only `K` blocks of places are told apart. -/
abbrev coarse (n K : ℕ) := mx fun p : Equiv.Perm (Fin n) => sv fun i => (p i : ℕ) * K / n

theorem card_block {K : ℕ} (hK : 0 < K) (p : Equiv.Perm (Fin n)) (i : Fin n) :
    #{j | (p i : ℕ) * K / n = p j * K / n} ≤ n / K + 1 := by
  obtain ⟨m, hm, H⟩ := exists_min_image {j | (p i : ℕ) * K / n = p j * K / n} (fun j => (p j : ℕ)) ⟨i, by simp⟩
  --> m : Fin n;  hm : m ∈ {j | ↑(p i) * K / n = ↑(p j) * K / n}
  --> H : ∀ x' ∈ {j | ↑(p i) * K / n = ↑(p j) * K / n}, ↑(p m) ≤ ↑(p x')
  refine (card_le_card_of_injOn (t := Icc (p m : ℕ) (p m + n / K)) (fun j => p j)
    (fun j hj => mem_Icc.2 ⟨H j hj, ?_⟩) (Fin.val_injective.comp p.injective).injOn).trans (by simp [add_assoc])
  --> j : Fin n;  hj : j ∈ ↑{j | ↑(p i) * K / n = ↑(p j) * K / n}  ⊢ (fun j => ↑(p j)) j ≤ ↑(p m) + n / K
  have e := (mem_filter.1 hm).2.symm.trans (mem_filter.1 hj).2
  --> e : ↑(p m) * K / n = ↑(p j) * K / n
  have h1 := Nat.div_mul_le_self (p m * K) n
  --> h1 : ↑(p m) * K / n * n ≤ ↑(p m) * K
  have h2 := Nat.lt_div_mul_add (a := p j * K) i.pos
  --> h2 : ↑(p j) * K < ↑(p j) * K / n * n + n
  rw [← Nat.sub_le_iff_le_add', Nat.le_div_iff_mul_le hK, Nat.sub_mul]
  --> ⊢ (fun j => ↑(p j)) j * K - ↑(p m) * K ≤ n
  rw [e] at h1
  --> h1 : ↑(p j) * K / n * n ≤ ↑(p m) * K
  dsimp only
  --> ⊢ ↑(p j) * K - ↑(p m) * K ≤ n
  omega

#yield
theorem coarse_var {K : ℕ} (hK : 0 < K) (p : Equiv.Perm (Fin n)) (x : Fin n → ℕ)
    (hx : ∀ i, x i / 16 = p i * K / n) :
    (sv x - sv (x · / 16)) ⬝ᵥ (sv x - sv (x · / 16)) ≤ n * (n / K) := by
  rw [dotProduct, Fintype.sum_prod_type]
  --> ⊢ ∑ x_1, ∑ y, (sv x - sv fun x_2 => x x_2 / 16) (x_1, y) * (sv x - sv fun x_2 => x x_2 / 16) (x_1, y) ≤ ↑n * (↑n / ↑K)
  refine (sum_le_card_nsmul _ _ (n / K : ℝ) fun i _ => ?_).trans (by simp)
  --> i : Fin n;  x✝ : i ∈ univ
  --> ⊢ ∑ y, (sv x - sv fun x_1 => x x_1 / 16) (i, y) * (sv x - sv fun x_1 => x x_1 / 16) (i, y) ≤ ↑n / ↑K
  refine (sum_le_sum (g := fun j => if j ∈ erase {j | x i / 16 = x j / 16} i then 1 else 0) fun j _ => ?_).trans ?_
  --> j : Fin n;  x✝ : j ∈ univ
  --> ⊢ (sv x - sv fun x_1 => x x_1 / 16) (i, j) * (sv x - sv fun x_1 => x x_1 / 16) (i, j) ≤ if j ∈ {j | x i / 16 = x j / 16}.erase i then 1 else 0
  · simp only [Pi.sub_apply, sv, sgn, mem_erase, mem_filter_univ]
    --> ⊢ ((if i < j then if x i < x j then 1 else if x j < x i then -1 else 0 else 0) - if i < j then if x i / 16 < x j / 16 then 1 else if x j / 16 < x i / 16 then -1 else 0 else 0) * ((if i < j then if x i < x j then 1 else if x j < x i then -1 else 0 else 0) - if i < j then if x i / 16 < x j / 16 then 1 else if x j / 16 < x i / 16 then -1 else 0 else 0) ≤ if j ≠ i ∧ x i / 16 = x j / 16 then 1 else 0
    split_ifs <;> first | (exfalso; omega) | norm_num
  --> ⊢ (∑ i_1, if i_1 ∈ {j | x i / 16 = x j / 16}.erase i then 1 else 0) ≤ ↑n / ↑K
  · rw [Fintype.sum_ite_mem, sum_const, card_erase_of_mem (by simp), nsmul_one]
    --> ⊢ ↑(#{j | x i / 16 = x j / 16} - 1) ≤ ↑n / ↑K
    simp only [hx]
    --> ⊢ ↑(#{x | ↑(p i) * K / n = ↑(p x) * K / n} - 1) ≤ ↑n / ↑K
    exact (Nat.cast_le.2 (Nat.sub_le_of_le_add (card_block hK p i))).trans Nat.cast_div_le

#yield
theorem coarse_step (hn : 0 < n) (l : ℕ) : ∫ g, coarse n (16 ^ (l + 1)) g ∂gauss _ ≤
    ∫ g, coarse n (16 ^ l) g ∂gauss _ + 2 * (1.2 * (3 / 8) ^ l * (n * √n)) := by
  have e (a : ℕ) : a * 16 ^ (l + 1) / n / 16 = a * 16 ^ l / n := by
    rw [Nat.div_div_eq_div_mul, pow_succ, ← mul_assoc, Nat.mul_div_mul_right _ _ (by norm_num)]
  grw [← mx_gauss (fun x : Fin n → Fin (16 ^ (l + 1)) => sv (fun i => (x i : ℕ)) - sv fun i => (x i : ℕ) / 16)
    (fun (p : Equiv.Perm (Fin n)) i => ⟨p i * 16 ^ (l + 1) / n, Nat.div_lt_of_lt_mul (by simp)⟩)
    (β := 2.4 * 6 ^ l / √n) (by positivity) ?_ fun p => ?_]
  --> ⊢ … ≤ … + ∫ (g : Fin n × Fin n → ℝ), mx (fun a => (sv fun i => ↑((fun i => ⟨↑(a i) * 16 ^ (l + 1) / n, ⋯⟩) i)) - sv fun i => ↑((fun i => ⟨↑(a i) * 16 ^ (l + 1) / n, ⋯⟩) i) / 16) g ∂gauss (Fin n × Fin n)
  · rw [← integral_add (integrable_mx_gauss _) (integrable_mx_gauss _)]
    --> ⊢ … ≤ ∫ (a : Fin n × Fin n → ℝ), mx (fun p => sv fun i => ↑(p i) * 16 ^ l / n) a + mx … a ∂gauss (Fin n × Fin n)
    refine integral_mono (integrable_mx_gauss _) ((integrable_mx_gauss _).add (integrable_mx_gauss _))
      fun g => ciSup_le fun p => le_trans ?_ (add_le_add (le_mx _ g p) (le_mx _ g p))
    --> g : Fin n × Fin n → ℝ;  p : Equiv.Perm (Fin n)
    --> ⊢ g ⬝ᵥ (fun p => sv fun i => ↑(p i) * 16 ^ (l + 1) / n) p ≤ (g ⬝ᵥ sv fun i => ↑(p i) * 16 ^ l / n) + g ⬝ᵥ ((sv fun i => ↑((fun i => ⟨↑(p i) * 16 ^ (l + 1) / n, ⋯⟩) i)) - sv fun i => ↑((fun i => ⟨↑(p i) * 16 ^ (l + 1) / n, ⋯⟩) i) / 16)
    simp only [e, dotProduct_sub, add_sub_cancel, le_rfl]
  --> ⊢ Real.log ↑(Fintype.card (Fin n → Fin (16 ^ (l + 1)))) ≤ 2.4 * 6 ^ l / √↑n * (1.2 * (3 / 8) ^ l * (↑n * √↑n))
  · have h1 := one_add_mul_sub_le_pow (a := (6 * (3 / 8) : ℝ)) (by norm_num) l
    --> h1 : 1 + ↑l * (6 * (3 / 8) - 1) ≤ (6 * (3 / 8)) ^ l
    have h2 : Real.log 16 ≤ 2.88 := by
      rw [show (16 : ℝ) = 2 ^ 4 by norm_num, Real.log_pow]; push_cast; /-> ⊢ 4 * Real.log 2 ≤ 2.88 -/ linarith [Real.log_two_lt_d9]
    rw [mul_pow] at h1
    --> h1 : 1 + ↑l * (6 * (3 / 8) - 1) ≤ 6 ^ l * (3 / 8) ^ l
    simp only [Fintype.card_fun, Fintype.card_fin, Nat.cast_pow, Real.log_pow]
    --> ⊢ ↑n * (↑(l + 1) * Real.log ↑16) ≤ 2.4 * 6 ^ l / √↑n * (1.2 * (3 / 8) ^ l * (↑n * √↑n))
    push_cast
    --> ⊢ ↑n * ((↑l + 1) * Real.log 16) ≤ 2.4 * 6 ^ l / √↑n * (1.2 * (3 / 8) ^ l * (↑n * √↑n))
    grw [h2]
    --> ⊢ ↑n * ((↑l + 1) * 2.88) ≤ 2.4 * 6 ^ l / √↑n * (1.2 * (3 / 8) ^ l * (↑n * √↑n))
    field_simp
    --> ⊢ (↑l + 1) * 2.88 ≤ 2.4 * 6 ^ l * 1.2 * (3 / 8) ^ l
    linarith [l.cast_nonneg (α := ℝ)]
  --> p : Equiv.Perm (Fin n)
  --> ⊢ 2.4 * 6 ^ l / √↑n * ((sv fun i => ↑((fun i => ⟨↑(p i) * 16 ^ (l + 1) / n, ⋯⟩) i)) - sv fun i => ↑((fun i => ⟨↑(p i) * 16 ^ (l + 1) / n, ⋯⟩) i) / 16) ⬝ᵥ ((sv fun i => ↑((fun i => ⟨↑(p i) * 16 ^ (l + 1) / n, ⋯⟩) i)) - sv fun i => ↑((fun i => ⟨↑(p i) * 16 ^ (l + 1) / n, ⋯⟩) i) / 16) ≤ …
  · grw [coarse_var (K := 16 ^ l) (by positivity) p _ fun i => e _]
    --> ⊢ 2.4 * 6 ^ l / √↑n * (↑n * (↑n / ↑(16 ^ l))) ≤ 2 * (1.2 * (3 / 8) ^ l * (↑n * √↑n))
    rw [show (6 : ℝ) = 16 * (3 / 8) by norm_num, mul_pow]
    --> ⊢ 2.4 * (16 ^ l * (3 / 8) ^ l) / √↑n * (↑n * (↑n / ↑(16 ^ l))) ≤ 2 * (1.2 * (3 / 8) ^ l * (↑n * √↑n))
    push_cast
    --> ⊢ 2.4 * (16 ^ l * (3 / 8) ^ l) / √↑n * (↑n * (↑n / 16 ^ l)) ≤ 2 * (1.2 * (3 / 8) ^ l * (↑n * √↑n))
    field_simp
    --> ⊢ 2.4 * ↑n ≤ √↑n ^ 2 * 2 * 1.2
    rw [Real.sq_sqrt n.cast_nonneg]
    --> ⊢ 2.4 * ↑n ≤ ↑n * 2 * 1.2
    linarith

#yield
theorem gBest_le (n : ℕ) : gBest n ≤ 3.84 * (n * √n) := by
  obtain rfl | hn := n.eq_zero_or_pos
  --> ⊢ gBest 0 ≤ 3.84 * (↑0 * √↑0)
  · simp [gBest]
  --> hn : n > 0
  have h (l : ℕ) : ∫ g, coarse n (16 ^ l) g ∂gauss _ ≤ 3.84 * (1 - (3 / 8) ^ l) * (n * √n) := by
    induction l with
    --> ⊢ ∫ (g : Fin n × Fin n → ℝ), coarse n (16 ^ 0) g ∂gauss (Fin n × Fin n) ≤ 3.84 * (1 - (3 / 8) ^ 0) * (↑n * √↑n)
    | zero => simp [mx, dot_sv, Nat.div_eq_of_lt, sgn_self]
    --> ih : ∫ (g : Fin n × Fin n → ℝ), coarse n (16 ^ l) g ∂gauss (Fin n × Fin n) ≤ 3.84 * (1 - (3 / 8) ^ l) * (↑n * √↑n)
    --> ⊢ ∫ (g : Fin n × Fin n → ℝ), coarse n (16 ^ (l + 1)) g ∂gauss (Fin n × Fin n) ≤ 3.84 * (1 - (3 / 8) ^ (l + 1)) * (↑n * √↑n)
    | succ l ih => grw [coarse_step hn, ih, pow_succ]; /-> ⊢ 3.84 * (1 - (3 / 8) ^ l) * (↑n * √↑n) + 2 * (1.2 * (3 / 8) ^ l * (↑n * √↑n)) ≤ 3.84 * (1 - (3 / 8) ^ l * (3 / 8)) * (↑n * √↑n) -/ linarith
  --> h : ∀ (l : ℕ), ∫ (g : Fin n × Fin n → ℝ), coarse n (16 ^ l) g ∂gauss (Fin n × Fin n) ≤ 3.84 * (1 - (3 / 8) ^ l) * (↑n * √↑n)
  have hm : StrictMono fun a : Fin n => (a : ℕ) * 16 ^ n / n := fun a b (h : (a : ℕ) < b) => by
    --> a b : Fin n;  h : ↑a < ↑b  ⊢ (fun a => ↑a * 16 ^ n / n) a < (fun a => ↑a * 16 ^ n / n) b
    have := Nat.lt_pow_self (n := n) (a := 16) (by norm_num)
    --> this : n < 16 ^ n
    rw [Nat.lt_iff_add_one_le, ← Nat.add_div_right _ hn]
    --> ⊢ (↑a * 16 ^ n + n) / n ≤ (fun a => ↑a * 16 ^ n / n) b
    exact Nat.div_le_div_right (by nlinarith)
  replace h := h n
  --> h : ∫ (g : Fin n × Fin n → ℝ), coarse n (16 ^ n) g ∂gauss (Fin n × Fin n) ≤ 3.84 * (1 - (3 / 8) ^ n) * (↑n * √↑n)
  simp only [coarse, sv_comp hm] at h
  --> h : ∫ (g : Fin n × Fin n → ℝ), mx (fun p => sv ⇑p) g ∂gauss (Fin n × Fin n) ≤ …
  grw [gBest_eq, h, sub_le_self 1 (by positivity), mul_one]

#yield
theorem ratio_mem (n : ℕ) : gBest n / (n * √n) ∈ Set.Icc 0 3.84 :=
  ⟨div_nonneg (gBest_nonneg n) (by positivity), div_le_of_le_mul₀ (by positivity) (by norm_num) (gBest_le n)⟩

#yield
theorem ratio_bddAbove : Filter.atTop.IsBoundedUnder (· ≤ ·) fun n : ℕ => gBest n / (n * √n) :=
  Filter.isBoundedUnder_of ⟨_, fun n => (ratio_mem n).2⟩

#yield
theorem ratio_bddBelow : Filter.atTop.IsBoundedUnder (· ≥ ·) fun n : ℕ => gBest n / (n * √n) :=
  Filter.isBoundedUnder_of ⟨_, fun n => (ratio_mem n).1⟩

#yield
theorem Gval_nonneg : 0 ≤ Gval :=
  Filter.le_limsup_of_frequently_le (.of_forall fun n => (ratio_mem n).1) ratio_bddAbove

#yield
end sv
end Univ

end
end

section -- AMP.Alg



/-! Linear algebra and rounding for the algorithmic lower bound. -/

noncomputable section
namespace AMP
open Finset Matrix Univ
open HR (sgn)

section bessel
variable {K N : Type*} [Fintype N] {s t : Finset K} {e : K → N → ℝ}

/-- The Gram matrix of the vectors `e p`, `p ∈ s`, is at most 1. -/
def Bessel (s : Finset K) (e : K → N → ℝ) : Prop :=
  ∀ c : K → ℝ, (∑ p ∈ s, c p • e p) ⬝ᵥ (∑ p ∈ s, c p • e p) ≤ ∑ p ∈ s, c p ^ 2

theorem Bessel.mono (h : Bessel s e) (ht : t ⊆ s) : Bessel t e := fun c => by
  --> ⊢ (∑ p ∈ t, c p • e p) ⬝ᵥ ∑ p ∈ t, c p • e p ≤ ∑ p ∈ t, c p ^ 2
  classical
  simpa [inter_eq_right.2 ht] using h fun p => if p ∈ t then c p else 0

#yield
theorem Bessel.res_le (h : Bessel s e) (u) : res s e u ⬝ᵥ res s e u ≤ u ⬝ᵥ u - ∑ p ∈ s, (e p ⬝ᵥ u) ^ 2 := by
  have : (∑ p ∈ s, (e p ⬝ᵥ u) • e p) ⬝ᵥ u = ∑ p ∈ s, (e p ⬝ᵥ u) ^ 2 := by simp [sum_dotProduct, sq]
  simp only [res, sub_dotProduct, dotProduct_sub, dotProduct_comm u]
  --> ⊢ u ⬝ᵥ u - (∑ p ∈ s, (e p ⬝ᵥ u) • e p) ⬝ᵥ u - ((∑ p ∈ s, (e p ⬝ᵥ u) • e p) ⬝ᵥ u - (∑ p ∈ s, (e p ⬝ᵥ u) • e p) ⬝ᵥ ∑ p ∈ s, (e p ⬝ᵥ u) • e p) ≤ u ⬝ᵥ u - ∑ p ∈ s, (e p ⬝ᵥ u) ^ 2
  linarith [h (e · ⬝ᵥ u)]

#yield
open scoped MatrixOrder in
theorem Bessel.skew_le (h : Bessel s e) {T : Matrix N N ℝ} (hT : Tᵀ = T ∨ Tᵀ = -T) :
    2 * ∑ q ∈ s, T *ᵥ e q ⬝ᵥ T *ᵥ e q - ∑ q ∈ s, ∑ p ∈ s, (e p ⬝ᵥ T *ᵥ e q) ^ 2 ≤ trace (Tᵀ * T) := by
  classical
  obtain ⟨Q, hQ⟩ : ∃ Q, Q = 1 - ∑ p ∈ s, vecMulVec (e p) (e p) := ⟨_, rfl⟩
  have h1 (u) : u ⬝ᵥ Q *ᵥ u = u ⬝ᵥ u - ∑ p ∈ s, (e p ⬝ᵥ u) ^ 2 := by
    simp [hQ, sub_mulVec, sum_mulVec, dotProduct_sum, vecMulVec_mulVec, sq, dotProduct_comm u (e _)]
  have h2 (M : Matrix N N ℝ) : trace (Tᵀ * M * Q) = trace (Tᵀ * M) - ∑ q ∈ s, T *ᵥ e q ⬝ᵥ M *ᵥ e q := by
    simp only [hQ, mul_sub, mul_one, mul_sum, trace_sub, trace_sum, mul_vecMulVec, trace_vecMulVec]
    --> ⊢ (Tᵀ * M).trace - ∑ x ∈ s, (Tᵀ * M) *ᵥ e x ⬝ᵥ e x = (Tᵀ * M).trace - ∑ q ∈ s, T *ᵥ e q ⬝ᵥ M *ᵥ e q
    congr! 2 with q
    --> q : K;  a✝ : q ∈ s  ⊢ (Tᵀ * M) *ᵥ e q ⬝ᵥ e q = T *ᵥ e q ⬝ᵥ M *ᵥ e q
    rw [dotProduct_comm, ← mulVec_mulVec, dotProduct_mulVec, vecMul_transpose]
  have h3 : Q.PosSemidef := .of_dotProduct_mulVec_nonneg (by simp [IsHermitian, hQ, transpose_sum]) fun u =>
    ((dotProduct_self_star_nonneg _).trans (h.res_le u)).trans (h1 u).ge
  have h4 := ((h3.conjTranspose_mul_mul_same T).conjTranspose_mul_mul_same (Eig.root Q)).trace_nonneg
  --> h4 : 0 ≤ ((Eig.root Q)ᴴ * (Tᴴ * Q * T) * Eig.root Q).trace
  rw [trace_mul_cycle, conjTranspose_eq_transpose_of_trivial, (Eig.root_psd h3).2, trace_mul_comm, conjTranspose_eq_transpose_of_trivial,
    mul_assoc _ Q, h2, trace_mul_cycle', ← mul_assoc, show T * Tᵀ = Tᵀ * T by rcases hT with hT | hT <;> simp [hT], h2] at h4
  --> h4 : 0 ≤ (Tᵀ * T).trace - ∑ q ∈ s, T *ᵥ e q ⬝ᵥ T *ᵥ e q - ∑ q ∈ s, T *ᵥ e q ⬝ᵥ (Q * T) *ᵥ e q
  simp only [← mulVec_mulVec, h1, sum_sub_distrib] at h4
  --> h4 : 0 ≤ … - (∑ q ∈ s, T *ᵥ e q ⬝ᵥ T *ᵥ e q - ∑ x ∈ s, ∑ p ∈ s, (e p ⬝ᵥ T *ᵥ e x) ^ 2)
  linarith

#yield
end bessel

variable {n : ℕ} {ι X : Type*} [Fintype ι] [LinearOrder X]

theorem skew_transpose (t : Fin n × Fin n → ℝ) : (skew t)ᵀ = -skew t := by
  ext i k; /-> i k : Fin n  ⊢ (skew t)ᵀ i k = (-skew t) i k -/ simp [skew, sgn_swap k i, min_comm, max_comm]

#yield
theorem trace_skew (t : Fin n × Fin n → ℝ) : trace ((skew t)ᵀ * skew t) ≤ t ⬝ᵥ t + t ⬝ᵥ t := by
  nth_rw 1 [dotProduct, Fintype.sum_prod_type, dotProduct, Fintype.sum_prod_type_right]
  --> ⊢ ((skew t)ᵀ * skew t).trace ≤ ∑ x, ∑ y, t (x, y) * t (x, y) + ∑ y, ∑ x, t (x, y) * t (x, y)
  simp only [← sum_add_distrib, trace, diag_apply, mul_apply]
  --> ⊢ ∑ i, ∑ j, (skew t)ᵀ i j * skew t j i ≤ ∑ x, ∑ x_1, (t (x, x_1) * t (x, x_1) + t (x_1, x) * t (x_1, x))
  refine sum_le_sum fun i _ => sum_le_sum fun k _ => ?_
  --> i : Fin n;  x✝¹ : i ∈ univ;  k : Fin n;  x✝ : k ∈ univ
  --> ⊢ (skew t)ᵀ i k * skew t k i ≤ t (i, k) * t (i, k) + t (k, i) * t (k, i)
  obtain h | rfl | h := lt_trichotomy i k
  --> h : i < k
  · simp [skew, sgn, h, h.le, h.not_gt, mul_self_nonneg]
  --> ⊢ (skew t)ᵀ i i * skew t i i ≤ t (i, i) * t (i, i) + t (i, i) * t (i, i)
  · simp [skew, sgn, mul_self_nonneg]
  --> h : k < i
  · simp [skew, sgn, h, h.le, mul_self_nonneg]

#yield
theorem dot_obs (e : ℕ × ι → Fin n → ℝ) (j z t) :
    z ⬝ᵥ obs e j t = ∑ a, (fun i => z (i, a)) ⬝ᵥ res (past ι (j + 1)) e (skew t *ᵥ e (j, a)) :=
  Fintype.sum_prod_type_right _

#yield
theorem Bessel.sum_res_le {e : ℕ × ι → Fin n → ℝ} {J : ℕ} (h : Bessel (past ι J) e) {T : Matrix (Fin n) (Fin n) ℝ}
    (hT : Tᵀ = T ∨ Tᵀ = -T) :
    2 * ∑ q ∈ past ι J, res (past ι (q.1 + 1)) e (T *ᵥ e q) ⬝ᵥ res (past ι (q.1 + 1)) e (T *ᵥ e q) ≤ trace (Tᵀ * T) := by
  have h1 := h.skew_le hT
  --> h1 : 2 * ∑ q ∈ past ι J, T *ᵥ e q ⬝ᵥ T *ᵥ e q - ∑ q ∈ past ι J, ∑ p ∈ past ι J, (e p ⬝ᵥ T *ᵥ e q) ^ 2 ≤ (Tᵀ * T).trace
  let w (q p : ℕ × ι) := if p.1 ≤ q.1 then (e p ⬝ᵥ T *ᵥ e q) ^ 2 else 0
  have h2 (p q) : (e p ⬝ᵥ T *ᵥ e q) ^ 2 ≤ w q p + w p q := by
    have : (e q ⬝ᵥ T *ᵥ e p) ^ 2 = (e p ⬝ᵥ T *ᵥ e q) ^ 2 := by
      rw [dotProduct_mulVec (e q), ← mulVec_transpose, dotProduct_comm]
      --> ⊢ (e p ⬝ᵥ Tᵀ *ᵥ e q) ^ 2 = (e p ⬝ᵥ T *ᵥ e q) ^ 2
      rcases hT with hT | hT <;> simp [hT, neg_mulVec]
    simp only [w, this]
    --> ⊢ (e p ⬝ᵥ T *ᵥ e q) ^ 2 ≤ (if p.1 ≤ q.1 then (e p ⬝ᵥ T *ᵥ e q) ^ 2 else 0) + if q.1 ≤ p.1 then (e p ⬝ᵥ T *ᵥ e q) ^ 2 else 0
    split_ifs <;> first | omega | simp [sq_nonneg]
  grw [h2] at h1
  --> h1 : 2 * ∑ q ∈ past ι J, T *ᵥ e q ⬝ᵥ T *ᵥ e q - ∑ q ∈ past ι J, ∑ p ∈ past ι J, (w q p + w p q) ≤ (Tᵀ * T).trace
  simp only [sum_add_distrib] at h1
  --> h1 : … - (∑ x ∈ past ι J, ∑ x_1 ∈ past ι J, w x x_1 + ∑ x ∈ past ι J, ∑ x_1 ∈ past ι J, w x_1 x) ≤ (Tᵀ * T).trace
  rw [← sum_comm (f := w)] at h1
  --> h1 : … - (… + ∑ x ∈ past ι J, ∑ y ∈ past ι J, w x y) ≤ (Tᵀ * T).trace
  grw [sum_le_sum (g := fun q => T *ᵥ e q ⬝ᵥ T *ᵥ e q - ∑ p ∈ past ι J, w q p) fun q hq => ?_, sum_sub_distrib]
  --> ⊢ 2 * (∑ x ∈ past ι J, T *ᵥ e x ⬝ᵥ T *ᵥ e x - ∑ x ∈ past ι J, ∑ p ∈ past ι J, w x p) ≤ (Tᵀ * T).trace
  · linarith
  --> q : ℕ × ι;  hq : q ∈ past ι J  ⊢ … ≤ T *ᵥ e q ⬝ᵥ T *ᵥ e q - ∑ p ∈ past ι J, w q p
  have : {p ∈ past ι J | p.1 ≤ q.1} = past ι (q.1 + 1) := by clear * - hq; grind
  rw [← sum_filter, this]
  --> ⊢ … ≤ T *ᵥ e q ⬝ᵥ T *ᵥ e q - ∑ a ∈ past ι (q.1 + 1), (e a ⬝ᵥ T *ᵥ e q) ^ 2
  exact (h.mono (this ▸ filter_subset _ _)).res_le _

#yield
theorem Bessel.obs_le {e : ℕ × ι → Fin n → ℝ} {J : ℕ} (h : Bessel (past ι J) e) (t) :
    ∑ j ∈ range J, obs e j t ⬝ᵥ obs e j t ≤ t ⬝ᵥ t := by
  have := (h.sum_res_le (.inr (skew_transpose t))).trans (trace_skew t)
  --> this : 2 * ∑ q ∈ past ι J, res (past ι (q.1 + 1)) e (skew t *ᵥ e q) ⬝ᵥ res (past ι (q.1 + 1)) e (skew t *ᵥ e q) ≤ t ⬝ᵥ t + t ⬝ᵥ t
  rw [← two_mul, mul_le_mul_iff_right₀ two_pos, sum_product] at this
  --> this : ∑ x ∈ range J, ∑ y, res (past ι ((x, y).1 + 1)) e (skew t *ᵥ e (x, y)) ⬝ᵥ res (past ι ((x, y).1 + 1)) e (skew t *ᵥ e (x, y)) ≤ t ⬝ᵥ t
  exact (sum_congr rfl fun _ _ => dot_obs ..).trans_le this

#yield
/-- Ties can be broken at no loss. -/
theorem sv_le_best (g) (x : Fin n → X) : g ⬝ᵥ sv x ≤ best n g := by
  have h (p : Equiv.Perm (Fin n)) : g ⬝ᵥ sv (fun i => toLex (x i, p i)) ≤ best n g := by
    let y i := toLex (x i, p i)
    have hy : y.Injective := fun i k h => p.injective (congrArg Prod.snd h)
    have := le_best g (Tuple.sort y).symm
    --> this : g ⬝ᵥ sv ⇑(Equiv.symm (Tuple.sort y)) ≤ best n g
    rw [← sv_comp ((Tuple.monotone_sort y).strictMono_of_injective (hy.comp (Equiv.injective _)))] at this
    --> this : (g ⬝ᵥ sv fun i => (y ∘ ⇑(Tuple.sort y)) ((Equiv.symm (Tuple.sort y)) i)) ≤ best n g
    simpa using this
  have e : sv (fun i => toLex (x i, Equiv.refl _ i)) + sv (fun i => toLex (x i, Fin.revPerm i)) = sv x + sv x := by
    funext e
    --> e : Fin n × Fin n  ⊢ … e = (sv x + sv x) e
    simp only [Pi.add_apply, sv, sgn, Prod.Lex.toLex_lt_toLex, Fin.revPerm_apply, Fin.rev_lt_rev, Equiv.refl_apply]
    grind
  --> e : ((sv fun i => toLex (x i, (Equiv.refl (Fin n)) i)) + sv fun i => toLex (x i, Fin.revPerm i)) = sv x + sv x
  have := add_le_add (h (.refl _)) (h Fin.revPerm)
  --> this : ((g ⬝ᵥ sv fun i => toLex (x i, (Equiv.refl (Fin n)) i)) + g ⬝ᵥ sv fun i => toLex (x i, Fin.revPerm i)) ≤ best n g + best n g
  rw [← dotProduct_add, e, dotProduct_add] at this
  --> this : g ⬝ᵥ sv x + g ⬝ᵥ sv x ≤ best n g + best n g
  linarith

#yield
variable [Fintype X]

theorem form_swap (u v : X → ℝ) : form u v = -form v u := by
  rw [form, sum_comm]
  --> ⊢ ∑ y, ∑ x, u x * sgn x y * v y = -form v u
  simp only [form, ← sum_neg_distrib]
  --> ⊢ ∑ y, ∑ x, u x * sgn x y * v y = ∑ x, ∑ x_1, -(v x * sgn x x_1 * u x_1)
  congr! 2
  --> x✝¹ : X;  a✝¹ : x✝¹ ∈ univ;  x✝ : X;  a✝ : x✝ ∈ univ
  --> ⊢ u x✝ * sgn x✝ x✝¹ * v x✝¹ = -(v x✝¹ * sgn x✝¹ x✝ * u x✝)
  rw [sgn_swap]; /-> ⊢ u x✝ * -sgn x✝¹ x✝ * v x✝¹ = -(v x✝¹ * sgn x✝¹ x✝ * u x✝) -/ ring

#yield
theorem form_sum {K : Type*} (s : Finset K) (a b : K → ℝ) (m : K → X → ℝ) :
    form (∑ i ∈ s, a i • m i) (∑ i ∈ s, b i • m i) = ∑ i ∈ s, a i * ∑ k ∈ s, form (m i) (m k) * b k := by
  have e (u v : X → ℝ) : form u v = toBilin' (of sgn) u v := (toBilin'_apply _ _ _).symm
  simp only [e, LinearMap.BilinForm.sum_left, LinearMap.BilinForm.smul_left]
  --> ⊢ ∑ x ∈ s, a x * ((toBilin' (of sgn)) (m x)) (∑ i ∈ s, b i • m i) = ∑ x ∈ s, a x * ∑ x_1 ∈ s, ((toBilin' (of sgn)) (m x)) (m x_1) * b x_1
  simp only [map_sum, map_smul, smul_eq_mul, mul_comm]

#yield
def softv (m : Fin n → X → ℝ) (e : Fin n × Fin n) : ℝ := if e.1 < e.2 then form (m e.1) (m e.2) else 0

theorem skew_softv (m : Fin n → X → ℝ) : skew (softv m) = of fun i k => form (m i) (m k) := by
  ext i k
  --> i k : Fin n  ⊢ skew (softv m) i k = of (fun i k => form (m i) (m k)) i k
  have := form_swap (m i) (m k)
  --> this : form (m i) (m k) = -form (m k) (m i)
  simp only [skew, softv, of_apply, sgn]
  --> ⊢ ((if i < k then 1 else if k < i then -1 else 0) * if min i k < max i k then form (m (min i k)) (m (max i k)) else 0) = form (m i) (m k)
  grind

#yield
theorem softv_le_best (g) {m : Fin n → X → ℝ} (h : ∀ i, m i ∈ stdSimplex ℝ X) : g ⬝ᵥ softv m ≤ best n g := by
  have h1 {i k} (hik : i ≠ k) (a b) : m i a * m k b =
      ∑ x : Fin n → X, (∏ l, m l (x l)) * (if x i = a then 1 else 0) * if x k = b then 1 else 0 := by
    have := Fintype.prod_sum fun l y =>
      m l y * (if l = i then if y = a then 1 else 0 else 1) * if l = k then if y = b then 1 else 0 else 1
    --> this : (∏ i_1, ∑ j, (m i_1 j * if i_1 = i then if j = a then 1 else 0 else 1) * if i_1 = k then if j = b then 1 else 0 else 1) = ∑ x, ∏ i_1, (m i_1 (x i_1) * if i_1 = i then if x i_1 = a then 1 else 0 else 1) * if i_1 = k then if x i_1 = b then 1 else 0 else 1
    rw [Fintype.prod_eq_mul i k hik fun l hl => by simp [hl, (h l).2]] at this
    --> this : ((∑ j, (m i j * if i = i then if j = a then 1 else 0 else 1) * if i = k then if j = b then 1 else 0 else 1) * ∑ j, (m k j * if k = i then if j = a then 1 else 0 else 1) * if k = k then if j = b then 1 else 0 else 1) = …
    simp only [prod_mul_distrib, Fintype.prod_ite_eq'] at this
    --> this : ((∑ x, (m i x * if True then if x = a then 1 else 0 else 1) * if i = k then if x = b then 1 else 0 else 1) * ∑ x, (m k x * if k = i then if x = a then 1 else 0 else 1) * if True then if x = b then 1 else 0 else 1) = ∑ x, ((∏ x_1, m x_1 (x x_1)) * if x i = a then 1 else 0) * if x k = b then 1 else 0
    rw [← this]
    --> ⊢ m i a * m k b = (∑ x, (m i x * if True then if x = a then 1 else 0 else 1) * if i = k then if x = b then 1 else 0 else 1) * ∑ x, (m k x * if k = i then if x = a then 1 else 0 else 1) * if True then if x = b then 1 else 0 else 1
    simp [hik, hik.symm]
  have h2 : softv m = ∑ x : Fin n → X, (∏ l, m l (x l)) • sv x := by
    funext e
    --> e : Fin n × Fin n  ⊢ softv m e = (∑ x, (∏ l, m l (x l)) • sv x) e
    simp only [Finset.sum_apply, Pi.smul_apply, softv, sv]
    --> ⊢ (if e.1 < e.2 then form (m e.1) (m e.2) else 0) = ∑ c, (∏ l, m l (c l)) • if e.1 < e.2 then sgn (c e.1) (c e.2) else 0
    split_ifs with he
    --> he : e.1 < e.2  ⊢ form (m e.1) (m e.2) = ∑ x, (∏ l, m l (x l)) • sgn (x e.1) (x e.2)
    · simp only [form, mul_right_comm (m _ _), h1 he.ne, sum_mul]
      --> ⊢ ∑ x, ∑ x_1, ∑ i, (((∏ l, m l (i l)) * if i e.1 = x then 1 else 0) * if i e.2 = x_1 then 1 else 0) * sgn x x_1 = …
      rw [sum_comm_cycle]
      --> ⊢ ∑ z, ∑ x, ∑ y, (((∏ l, m l (z l)) * if z e.1 = x then 1 else 0) * if z e.2 = y then 1 else 0) * sgn x y = …
      simp
    --> he : ¬e.1 < e.2  ⊢ 0 = ∑ x, (∏ l, m l (x l)) • 0
    · simp
  simp only [h2, dotProduct_sum, dotProduct_smul]
  --> ⊢ ∑ x, (∏ l, m l (x l)) • (g ⬝ᵥ sv x) ≤ best n g
  refine (convex_Iic (best n g)).sum_mem (fun x _ => prod_nonneg fun l _ => (h l).1 _) ?_ fun x _ => sv_le_best g x
  --> ⊢ ∑ i, ∏ l, m l (i l) = 1
  simp [← Fintype.prod_sum, (h _).2]

#yield
end AMP

end
end

section -- AMP.Douglas



/-! The causal Douglas lemma, and predictable orthonormal queries that span the posteriors. -/

noncomputable section
namespace AMP
open MeasureTheory Finset Matrix

theorem exists_proj {E T : Type*} [AddCommGroup E] [Module ℝ E] [AddCommGroup T] [Module ℝ T] [FiniteDimensional ℝ T]
    (B : LinearMap.BilinForm ℝ E) (hs : ∀ x y, B x y = B y x) (h0 : ∀ x, 0 ≤ B x x) (w : T →ₗ[ℝ] E) :
    ∃ p : E →ₗ[ℝ] T, ∀ y t, B (w t) (w (p y)) = B (w t) y := by
  have (y : E) : (B ∘ₗ w).flip y ∈ (B.compl₁₂ w w).flip.range := by
    rw [← LinearMap.dualAnnihilator_ker_eq_range_flip]
    --> ⊢ (B ∘ₗ w).flip y ∈ (LinearMap.compl₁₂ B w w).ker.dualAnnihilator
    exact (Submodule.mem_dualAnnihilator _).2 fun t ht =>
      LinearMap.congr_fun ((B.apply_apply_same_eq_zero_iff h0 ⟨hs⟩).1 (LinearMap.congr_fun ht t)) y
  obtain ⟨p, hp⟩ := Module.projective_lifting_property _ (LinearMap.codRestrict _ _ this)
    (B.compl₁₂ w w).flip.surjective_rangeRestrict
  --> p : E →ₗ[ℝ] T
  --> hp : (LinearMap.compl₁₂ B w w).flip.rangeRestrict ∘ₗ p = LinearMap.codRestrict (LinearMap.compl₁₂ B w w).flip.range (B ∘ₗ w).flip this
  exact ⟨p, fun y t => congr(($hp y).1 t)⟩

#yield
variable {X ι : Type} {K : Type*} [Fintype X] [Fintype ι]

theorem douglas {S : ℕ → Finset K} (hS : Monotone S) (src : K → X → ℝ) (φ : ℕ → ι → X → ℝ) (J : ℕ)
    (h : ∀ j < J, ∀ t, ∑ i ∈ range (j + 1), ∑ a, (φ i a ⬝ᵥ t) ^ 2 ≤ ∑ b ∈ S (j + 1), (src b ⬝ᵥ t) ^ 2) :
    ∃ U : ℕ → ι → K → ℝ, (∀ j ∈ range J, ∀ a t, ∑ b ∈ S (j + 1), U j a b * src b ⬝ᵥ t = φ j a ⬝ᵥ t) ∧
      ∀ j ≤ J, ∀ y : K → ℝ, ∑ i ∈ range j, ∑ a, (∑ b ∈ S (i + 1), U i a b * y b) ^ 2 ≤ ∑ b ∈ S j, y b ^ 2 := by
  classical
  induction J with
  --> h : ∀ j < 0, ∀ (t : X → ℝ), ∑ i ∈ range (j + 1), ∑ a, (φ i a ⬝ᵥ t) ^ 2 ≤ ∑ b ∈ S (j + 1), (src b ⬝ᵥ t) ^ 2
  --> ⊢ ∃ U, (∀ j ∈ range 0, …) ∧ ∀ j ≤ 0, …
  | zero => exact ⟨0, by simp, fun _ _ _ => by simp; /-> x✝¹ : x✝² ≤ 0;  x✝ : K → ℝ  ⊢ 0 ≤ ∑ b ∈ S x✝², x✝ b ^ 2 -/ positivity⟩
  | succ J ih =>
    --> ih : (∀ j < J, ∀ (t : X → ℝ), ∑ i ∈ range (j + 1), ∑ a, (φ i a ⬝ᵥ t) ^ 2 ≤ ∑ b ∈ S (j + 1), (src b ⬝ᵥ t) ^ 2) → ∃ U, (∀ j ∈ range J, ∀ (a : ι) (t : X → ℝ), ∑ b ∈ S (j + 1), U j a b * src b ⬝ᵥ t = φ j a ⬝ᵥ t) ∧ ∀ j ≤ J, ∀ (y : K → ℝ), ∑ i ∈ range j, ∑ a, (∑ b ∈ S (i + 1), U i a b * y b) ^ 2 ≤ ∑ b ∈ S j, y b ^ 2
    --> h : ∀ j < J + 1, ∀ (t : X → ℝ), ∑ i ∈ range (j + 1), ∑ a, (φ i a ⬝ᵥ t) ^ 2 ≤ ∑ b ∈ S (j + 1), (src b ⬝ᵥ t) ^ 2
    --> ⊢ ∃ U, (∀ j ∈ range (J + 1), …) ∧ ∀ j ≤ J + 1, …
    obtain ⟨h, hJ⟩ := Nat.forall_lt_succ_right.1 h
    --> h : ∀ m < J, ∀ (t : X → ℝ), ∑ i ∈ range (m + 1), ∑ a, (φ i a ⬝ᵥ t) ^ 2 ≤ ∑ b ∈ S (m + 1), (src b ⬝ᵥ t) ^ 2
    --> hJ : ∀ (t : X → ℝ), ∑ i ∈ range (J + 1), ∑ a, (φ i a ⬝ᵥ t) ^ 2 ≤ ∑ b ∈ S (J + 1), (src b ⬝ᵥ t) ^ 2
    obtain ⟨U, h1, h2⟩ := ih h
    --> U : ℕ → ι → K → ℝ
    --> h1 : ∀ j ∈ range J, ∀ (a : ι) (t : X → ℝ), ∑ b ∈ S (j + 1), U j a b * src b ⬝ᵥ t = φ j a ⬝ᵥ t
    --> h2 : ∀ j ≤ J, ∀ (y : K → ℝ), ∑ i ∈ range j, ∑ a, (∑ b ∈ S (i + 1), U i a b * y b) ^ 2 ≤ ∑ b ∈ S j, y b ^ 2
    let q (L : (K → ℝ) →ₗ[ℝ] ℝ) := LinearMap.BilinForm.linMulLin L L
    obtain ⟨B, hs, hB⟩ : ∃ B : LinearMap.BilinForm ℝ (K → ℝ), (∀ x y, B x y = B y x) ∧
        ∀ y, B y y = ∑ b ∈ S (J + 1), y b ^ 2 - ∑ i ∈ range J, ∑ a, (∑ b ∈ S (i + 1), U i a b * y b) ^ 2 :=
      ⟨∑ b ∈ S (J + 1), q (.proj b) - ∑ i ∈ range J, ∑ a, q (∑ b ∈ S (i + 1), U i a b • .proj b),
        by simp [q, mul_comm], by simp [q, sq]⟩
    have h0 (y) : 0 ≤ B y y := by grw [hB, sub_nonneg, h2 J le_rfl]; gcongr; /-> ⊢ S J ⊆ S (J + 1) -/ exact hS J.le_succ
    obtain ⟨w, hw⟩ : ∃ w : (X → ℝ) →ₗ[ℝ] K → ℝ, ∀ t, w t = (src · ⬝ᵥ t) := ⟨(of src).mulVecLin, fun _ => rfl⟩
    obtain ⟨p, hp⟩ := exists_proj B hs h0 w
    --> p : (K → ℝ) →ₗ[ℝ] X → ℝ;  hp : ∀ (y : K → ℝ) (t : X → ℝ), (B (w t)) (w (p y)) = (B (w t)) y
    have k1 (t) : ∑ a, (φ J a ⬝ᵥ t) ^ 2 ≤ B (w t) (w t) := by
      simpa +contextual only [hB, hw, h1, sum_range_succ, le_sub_iff_add_le'] using hJ t
    have k2 (y) : ∑ a, (φ J a ⬝ᵥ p y) ^ 2 ≤ B y y := (k1 _).trans (by simpa [hp, hs y] using h0 (y - w (p y)))
    have k3 {t} (h : ∑ a, (φ J a ⬝ᵥ t) ^ 2 ≤ 0) (a) : φ J a ⬝ᵥ t = 0 :=
      (sq_nonpos_iff _).1 ((single_le_sum (fun a _ => sq_nonneg (φ J a ⬝ᵥ t)) (mem_univ a)).trans h)
    have k4 (y : K → ℝ) (a) : ∑ b ∈ S (J + 1), φ J a ⬝ᵥ p (Pi.single b 1) * y b = φ J a ⬝ᵥ p y := by
      have := k3 ((k2 (∑ b ∈ S (J + 1), y b • Pi.single b 1 - y)).trans (by
        --> ⊢ (B (∑ b ∈ S (J + 1), y b • Pi.single b 1 - y)) (∑ b ∈ S (J + 1), y b • Pi.single b 1 - y) ≤ 0
        rw [hB, sum_eq_zero (by simp +contextual [Pi.single_apply]), sub_nonpos]; positivity)) a
      --> this : φ J a ⬝ᵥ p (∑ b ∈ S (J + 1), y b • Pi.single b 1 - y) = 0
      simpa [sub_eq_zero, dotProduct_sum, mul_comm] using this
    refine ⟨fun j => if j ∈ range J then U j else fun a b => φ J a ⬝ᵥ p (Pi.single b 1), fun j hj a t => ?_, fun j hj y => ?_⟩
    --> j : ℕ;  hj : j ∈ range (J + 1);  a : ι;  t : X → ℝ
    --> ⊢ ∑ b ∈ S (j + 1), (fun j => if j ∈ range J then U j else fun a b => φ J a ⬝ᵥ p (Pi.single b 1)) j a b * src b ⬝ᵥ t = φ j a ⬝ᵥ t
    · obtain hj | rfl := (mem_insert.1 (range_add_one ▸ hj)).symm
      --> hj : j ∈ range J
      · simp [hj, h1]
      --> ih : (∀ j_1 < j, ∀ (t : X → ℝ), ∑ i ∈ range (j_1 + 1), ∑ a, (φ i a ⬝ᵥ t) ^ 2 ≤ ∑ b ∈ S (j_1 + 1), (src b ⬝ᵥ t) ^ 2) → ∃ U, (∀ j_1 ∈ range j, ∀ (a : ι) (t : X → ℝ), ∑ b ∈ S (j_1 + 1), U j_1 a b * src b ⬝ᵥ t = φ j_1 a ⬝ᵥ t) ∧ ∀ j_1 ≤ j, ∀ (y : K → ℝ), ∑ i ∈ range j_1, … ≤ ∑ b ∈ S j_1, y b ^ 2
      --> h✝ : ∀ j_1 < j + 1, ∀ (t : X → ℝ), ∑ i ∈ range (j_1 + 1), ∑ a, (φ i a ⬝ᵥ t) ^ 2 ≤ ∑ b ∈ S (j_1 + 1), (src b ⬝ᵥ t) ^ 2
      --> h : ∀ m < j, ∀ (t : X → ℝ), ∑ i ∈ range (m + 1), ∑ a, (φ i a ⬝ᵥ t) ^ 2 ≤ ∑ b ∈ S (m + 1), (src b ⬝ᵥ t) ^ 2
      --> hJ : ∀ (t : X → ℝ), ∑ i ∈ range (j + 1), ∑ a, (φ i a ⬝ᵥ t) ^ 2 ≤ ∑ b ∈ S (j + 1), (src b ⬝ᵥ t) ^ 2
      --> h1 : ∀ j_1 ∈ range j, ∀ (a : ι) (t : X → ℝ), ∑ b ∈ S (j_1 + 1), U j_1 a b * src b ⬝ᵥ t = φ j_1 a ⬝ᵥ t
      --> h2 : ∀ j_1 ≤ j, ∀ (y : K → ℝ), ∑ i ∈ range j_1, ∑ a, (∑ b ∈ S (i + 1), U i a b * y b) ^ 2 ≤ ∑ b ∈ S j_1, y b ^ 2
      --> hB : ∀ (y : K → ℝ), (B y) y = ∑ b ∈ S (j + 1), y b ^ 2 - ∑ i ∈ range j, ∑ a, (∑ b ∈ S (i + 1), U i a b * y b) ^ 2
      --> k1 : ∀ (t : X → ℝ), ∑ a, (φ j a ⬝ᵥ t) ^ 2 ≤ (B (w t)) (w t)
      --> k2 : ∀ (y : K → ℝ), ∑ a, (φ j a ⬝ᵥ p y) ^ 2 ≤ (B y) y
      --> k3 : ∀ {t : X → ℝ}, ∑ a, (φ j a ⬝ᵥ t) ^ 2 ≤ 0 → ∀ (a : ι), φ j a ⬝ᵥ t = 0
      --> k4 : ∀ (y : K → ℝ) (a : ι), ∑ b ∈ S (j + 1), φ j a ⬝ᵥ p (Pi.single b 1) * y b = φ j a ⬝ᵥ p y
      --> hj : j ∈ range (j + 1)
      --> ⊢ ∑ b ∈ S (j + 1), (fun j_1 => if j_1 ∈ range j then U j_1 else fun a b => φ j a ⬝ᵥ p (Pi.single b 1)) j a b * src b ⬝ᵥ t = φ j a ⬝ᵥ t
      simpa [k4, sub_eq_zero, hw] using k3 ((k1 (p (w t) - t)).trans (by simp [hp])) a
    --> j : ℕ;  hj : j ≤ J + 1;  y : K → ℝ
    --> ⊢ ∑ i ∈ range j, ∑ a, (∑ b ∈ S (i + 1), (fun j => if j ∈ range J then U j else fun a b => φ J a ⬝ᵥ p (Pi.single b 1)) i a b * y b) ^ 2 ≤ ∑ b ∈ S j, y b ^ 2
    obtain hj | rfl := Nat.le_succ_iff.1 hj
    --> hj : j ≤ J
    · exact (sum_congr rfl fun i hi => by simp [(mem_range.1 hi).trans_le hj]).trans_le (h2 j hj y)
    --> hj : J.succ ≤ J + 1  ⊢ ∑ i ∈ range J.succ, … ≤ ∑ b ∈ S J.succ, y b ^ 2
    · simpa +contextual [-mem_range, notMem_range_self, hB, k4, sum_range_succ, le_sub_iff_add_le'] using k2 y

#yield
open scoped MatrixOrder in
theorem exists_whiten [DecidableEq X] {C : Matrix X X ℝ} (h : C.PosSemidef) :
    ∃ V : Matrix X X ℝ, (1 - V * C * Vᵀ).PosSemidef ∧ (V * C)ᵀ * (V * C) = C := by
  obtain ⟨U, d, -, rfl⟩ := Eig.exists_sq h
  --> U : ↥(unitary (Matrix X X ℝ));  d : X → ℝ;  h : (Eig.mat U (d * d)).PosSemidef
  --> ⊢ ∃ V, (1 - V * Eig.mat U (d * d) * Vᵀ).PosSemidef ∧ (V * Eig.mat U (d * d))ᵀ * (V * Eig.mat U (d * d)) = Eig.mat U (d * d)
  refine ⟨Eig.mat U d⁻¹, ?_⟩
  --> ⊢ (1 - Eig.mat U d⁻¹ * Eig.mat U (d * d) * (Eig.mat U d⁻¹)ᵀ).PosSemidef ∧ (Eig.mat U d⁻¹ * Eig.mat U (d * d))ᵀ * (Eig.mat U d⁻¹ * Eig.mat U (d * d)) = Eig.mat U (d * d)
  simp only [Eig.mat_mul, Eig.mat_tr, Eig.one_sub, show d⁻¹ * (d * d) = d by ext; simp [← mul_assoc], and_true]
  --> ⊢ (Eig.mat U (1 - d * d⁻¹)).PosSemidef
  exact Eig.psd fun i => sub_nonneg.2 mul_inv_le_one

#yield
variable {Ω : Type*} {mΩ : MeasurableSpace Ω} {P : Measure Ω} {F : Filtration ℕ mΩ} {σ : Ω → X → ℝ} {u v : Ω → ℝ} {j : ℕ}

theorem int_sum_mul (s : Finset K) (c : K → ℝ) {u : K → Ω → ℝ} (hu : ∀ p, MemLp (u p) 2 P) (hv : MemLp v 2 P) :
    ∫ ω, (∑ p ∈ s, c p * u p ω) * v ω ∂P = ∑ p ∈ s, c p * ∫ ω, u p ω * v ω ∂P := by
  simp only [sum_mul, mul_assoc, ← integral_const_mul]
  --> ⊢ ∫ (ω : Ω), ∑ x ∈ s, c x * (u x ω * v ω) ∂P = ∑ x ∈ s, ∫ (a : Ω), c x * (u x a * v a) ∂P
  exact integral_finsetSum _ fun p _ => ((hu p).integrable_mul hv).const_mul _

#yield
theorem int_mul_sum (s : Finset K) (c : K → ℝ) {u : K → Ω → ℝ} (hu : ∀ p, MemLp (u p) 2 P) (hv : MemLp v 2 P) :
    ∫ ω, v ω * ∑ p ∈ s, c p * u p ω ∂P = ∑ p ∈ s, (∫ ω, v ω * u p ω ∂P) * c p := by
  simpa only [mul_comm] using int_sum_mul s c hu hv

#yield
theorem L2_sum (s : Finset K) (c : K → ℝ) {u : K → Ω → ℝ} (hu : ∀ p, MemLp (u p) 2 P) :
    MemLp (fun ω => ∑ p ∈ s, c p * u p ω) 2 P := memLp_finsetSum _ fun p _ => (hu p).const_mul _

#yield
variable [IsProbabilityMeasure P]

theorem int_mul_condExp (h : Measurable[F j] u) (hu : MemLp u 2 P) (hv : MemLp v 2 P) :
    ∫ ω, u ω * P[v | F j] ω ∂P = ∫ ω, u ω * v ω ∂P :=
  (integral_congr_ae (condExp_mul_of_stronglyMeasurable_left h.stronglyMeasurable (hu.integrable_mul hv)
    (hv.integrable one_le_two)).symm).trans (integral_condExp (F.le j))

#yield
theorem exists_queries (h : ∀ x, MemLp (σ · x) 2 P) : ∃ f, Queries P F f ∧ ∀ j, ov P F σ j = fun x y =>
    ∑ p ∈ past X (j + 1), (∫ ω, f p.1 ω p.2 * σ ω x ∂P) * ∫ ω, f p.1 ω p.2 * σ ω y ∂P := by
  classical
  obtain ⟨N, N0, N1⟩ : ∃ N : ℕ → X → Ω → ℝ, N 0 = 0 ∧ ∀ j x, N (j + 1) x = P[(σ · x) | F j] :=
    ⟨fun j => j.casesOn 0 fun j x => P[(σ · x) | F j], rfl, fun _ _ => rfl⟩
  have N2 (j x) : MemLp (N j x) 2 P := by cases j <;> simp [N0, N1, (h x).condExp]
  have Nm (j x) : Measurable[F j] (N (j + 1) x) := N1 j x ▸ stronglyMeasurable_condExp.measurable
  let D j x ω := N (j + 1) x ω - N j x ω
  have D2 (j x) : MemLp (D j x) 2 P := (N2 _ x).sub (N2 j x)
  have Dm (j x) : Measurable[F j] (D j x) := (Nm j x).sub <| by
    --> j : ℕ;  x : X  ⊢ Measurable (N j x)
    cases j
    --> ⊢ Measurable (N 0 x)
    exacts [N0 ▸ measurable_const, (Nm _ x).mono (F.mono (by simp)) le_rfl]
  have e {j u} (hm : Measurable[F j] u) (hu : MemLp u 2 P) (x) :
      ∫ ω, u ω * D j x ω ∂P = ∫ ω, u ω * σ ω x ∂P - ∫ ω, u ω * N j x ω ∂P := by
    simp only [D, mul_sub, ← int_mul_condExp hm hu (h x), ← N1]
    --> ⊢ ∫ (ω : Ω), u ω * N (j + 1) x ω - u ω * N j x ω ∂P = ∫ (ω : Ω), u ω * N (j + 1) x ω ∂P - ∫ (ω : Ω), u ω * N j x ω ∂P
    exact integral_sub (hu.integrable_mul (N2 _ x)) (hu.integrable_mul (N2 _ x))
  have o {i j u} (hm : Measurable[F i] u) (hu : MemLp u 2 P) (hj : i < j) (x) : ∫ ω, u ω * D j x ω ∂P = 0 := by
    obtain ⟨j, rfl⟩ := Nat.exists_eq_add_of_lt hj
    --> hj : i < i + j + 1  ⊢ ∫ (ω : Ω), u ω * D (i + j + 1) x ω ∂P = 0
    rw [e (hm.mono (F.mono hj.le) le_rfl) hu, N1, int_mul_condExp (hm.mono (F.mono (by simp)) le_rfl) hu (h x), sub_self]
  let C j := of fun x y => ∫ ω, D j x ω * D j y ω ∂P
  have eC (j x y) : ∫ ω, D j x ω * σ ω y ∂P = C j x y := by
    refine ((e (Dm j x) (D2 j x) y).trans (sub_eq_self.2 ?_)).symm
    --> ⊢ ∫ (ω : Ω), D j x ω * N j y ω ∂P = 0
    cases j
    --> ⊢ ∫ (ω : Ω), D 0 x ω * N 0 y ω ∂P = 0
    · simp [N0]
    --> ⊢ ∫ (ω : Ω), D (n✝ + 1) x ω * N (n✝ + 1) y ω ∂P = 0
    · simpa only [mul_comm] using o (Nm _ y) (N2 _ y) (Nat.lt_succ_self _) x
  have hC (j) : (C j).PosSemidef := .of_dotProduct_mulVec_nonneg (by ext; simp [C, mul_comm]) fun t => by
    --> j : ℕ;  t : X → ℝ  ⊢ 0 ≤ star t ⬝ᵥ C j *ᵥ t
    refine (integral_nonneg (μ := P) fun ω => mul_self_nonneg (∑ x, t x * D j x ω)).trans_eq ?_
    --> ⊢ ∫ (x : Ω), (∑ x_1, t x_1 * D j x_1 x) * ∑ x_1, t x_1 * D j x_1 x ∂P = star t ⬝ᵥ C j *ᵥ t
    simp only [int_sum_mul _ _ (D2 j) (L2_sum _ _ (D2 j)), int_mul_sum _ _ (D2 j) (D2 j _)]; /-> ⊢ ∑ x, t x * ∑ p, (∫ (ω : Ω), D j x ω * D j p ω ∂P) * t p = star t ⬝ᵥ C j *ᵥ t -/ rfl
  choose V V1 V2 using fun j => exists_whiten (hC j)
  --> V : ℕ → Matrix X X ℝ;  V1 : ∀ (j : ℕ), (1 - V j * C j * (V j)ᵀ).PosSemidef
  --> V2 : ∀ (j : ℕ), (V j * C j)ᵀ * (V j * C j) = C j
  let f j ω a := ∑ x, V j a x * D j x ω
  have f2 (j a) : MemLp (f j · a) 2 P := L2_sum _ _ (D2 j)
  have f3 (p : ℕ × X) := f2 p.1 p.2
  --> f3 : ∀ (p : ℕ × X), MemLp (fun x => f p.1 x p.2) 2 P
  have fm (j a) : Measurable[F j] (f j · a) := Finset.measurable_sum _ fun x _ => (Dm j x).const_mul _
  have fo {i j} (h : i < j) (a b) : ∫ ω, f i ω a * f j ω b ∂P = 0 :=
    (int_mul_sum _ _ (D2 j) (f2 i a)).trans (by simp [o (fm i a) (f2 i a) h])
  have ff (i j a b) : ∫ ω, f i ω a * f j ω b ∂P = if i = j then (V i * C i * (V i)ᵀ) a b else 0 := by
    obtain h | rfl | h := lt_trichotomy i j
    --> h : i < j
    · rw [fo h, if_neg h.ne]
    --> ⊢ ∫ (ω : Ω), f i ω a * f i ω b ∂P = if i = i then (V i * C i * (V i)ᵀ) a b else 0
    · rw [int_mul_sum _ _ (D2 i) (f2 i a), if_pos rfl]; simp only [f, int_sum_mul _ _ (D2 i) (D2 i _)]; /-> ⊢ ∑ x, (∑ p, V i a p * ∫ (ω : Ω), D i p ω * D i x ω ∂P) * V i b x = (V i * C i * (V i)ᵀ) a b -/ rfl
    --> h : j < i
    · simpa only [mul_comm, if_neg h.ne'] using fo h b a
  refine ⟨f, ⟨fun j => @measurable_pi_lambda _ _ _ (F j) _ _ (fm j), f3, fun J c => ?_⟩, fun j => funext₂ fun x y => ?_⟩
  --> J : ℕ;  c : ℕ × X → ℝ
  --> ⊢ ∫ (ω : Ω), (∑ p ∈ past X J, c p * f p.1 ω p.2) ^ 2 ∂P ≤ ∑ p ∈ past X J, c p ^ 2
  · simp only [sq, int_sum_mul _ _ f3 (L2_sum _ _ f3), int_mul_sum _ _ f3 (f3 _), ff]
    --> ⊢ ∑ x ∈ past X J, c x * ∑ x_1 ∈ past X J, (if x.1 = x_1.1 then (V x.1 * C x.1 * (V x.1)ᵀ) x.2 x_1.2 else 0) * c x_1 ≤ ∑ x ∈ past X J, c x * c x
    simp only [sum_product]
    --> ⊢ ∑ x ∈ range J, ∑ x_1, c (x, x_1) * ∑ x_2 ∈ range J, ∑ x_3, (if x = x_2 then (V x * C x * (V x)ᵀ) x_1 x_3 else 0) * c (x_2, x_3) ≤ ∑ x ∈ range J, ∑ y, c (x, y) * c (x, y)
    refine sum_le_sum fun j hj => ?_
    --> j : ℕ;  hj : j ∈ range J
    --> ⊢ ∑ x, c (j, x) * ∑ x_1 ∈ range J, ∑ x_2, (if j = x_1 then (V j * C j * (V j)ᵀ) x x_2 else 0) * c (x_1, x_2) ≤ ∑ y, c (j, y) * c (j, y)
    have := (V1 j).dotProduct_mulVec_nonneg fun a => c (j, a)
    --> this : 0 ≤ (star fun a => c (j, a)) ⬝ᵥ (1 - V j * C j * (V j)ᵀ) *ᵥ fun a => c (j, a)
    rw [sub_mulVec, one_mulVec, dotProduct_sub] at this
    --> this : 0 ≤ ((star fun a => c (j, a)) ⬝ᵥ fun a => c (j, a)) - (star fun a => c (j, a)) ⬝ᵥ (V j * C j * (V j)ᵀ) *ᵥ fun a => c (j, a)
    simpa [hj, dotProduct, mulVec] using this
  --> j : ℕ;  x y : X
  --> ⊢ ov P F σ j x y = ∑ p ∈ past X (j + 1), (∫ (ω : Ω), f p.1 ω p.2 * σ ω x ∂P) * ∫ (ω : Ω), f p.1 ω p.2 * σ ω y ∂P
  · have (j : ℕ) : ∑ a, (∫ ω, f j ω a * σ ω x ∂P) * ∫ ω, f j ω a * σ ω y ∂P = 1 * ∫ ω, D j x ω * σ ω y ∂P := by
      simp only [f, int_sum_mul _ _ (D2 j) (h _), eC, one_mul]
      --> ⊢ ∑ x_1, (∑ x_2, V j x_1 x_2 * C j x_2 x) * ∑ x, V j x_1 x * C j x y = C j x y
      exact congrFun₂ (V2 j) x y
    simp only [sum_product, this, ← int_sum_mul _ _ (D2 · x) (h y)]
    --> ⊢ ov P F σ j x y = ∫ (ω : Ω), (∑ p ∈ range (j + 1), 1 * D p x ω) * σ ω y ∂P
    simp only [one_mul, D, fun ω => sum_range_sub (N · x ω), N0, Pi.zero_apply, sub_zero]
    --> ⊢ ov P F σ j x y = ∫ (ω : Ω), N (j + 1) x ω * σ ω y ∂P
    rw [← int_mul_condExp (Nm j x) (N2 _ x) (h y), N1, ov]

#yield
end AMP

end
end

section -- AMP.Convex



/-! A martingale with conditionally Gaussian steps and quadratic variation at most 1 is below the standard
Gaussian in convex order. -/

noncomputable section
namespace AMP
open MeasureTheory ProbabilityTheory Finset Matrix WithLp
open HR (gauss)
open scoped ENNReal MatrixOrder

variable {κ η Ω S : Type*} [Fintype κ] [Fintype η] {mΩ : MeasurableSpace Ω} {P : Measure Ω}

/-- `z` is standard Gaussian and independent of `s`. -/
def Fresh (mS : MeasurableSpace S) (s : Ω → S) (z : Ω → η → ℝ) (P : Measure Ω) : Prop :=
  ∃ μ : Measure S, IsProbabilityMeasure μ ∧ MeasurePreserving (fun ω => (s ω, z ω)) P (μ.prod (gauss η))

variable {mS : MeasurableSpace S} {s : Ω → S} {z : Ω → η → ℝ}

theorem Fresh.of_indep [IsProbabilityMeasure P] (hs : Measurable s) (hz : Measurable z)
    (hl : P.map z = gauss η) (h : IndepFun s z P) : Fresh mS s z P :=
  ⟨P.map s, Measure.isProbabilityMeasure_map hs.aemeasurable, hs.prodMk hz,
    hl ▸ (indepFun_iff_map_prod_eq_prod_map_map hs.aemeasurable hz.aemeasurable).1 h⟩

#yield
theorem Fresh.lintegral (h : Fresh mS s z P) {H : S × (η → ℝ) → ℝ≥0∞} (hH : Measurable H) :
    ∫⁻ ω, H (s ω, z ω) ∂P = ∫⁻ ω, ∫⁻ y, H (s ω, y) ∂gauss η ∂P := by
  obtain ⟨μ, _, h⟩ := h
  --> μ : Measure S;  left✝ : IsProbabilityMeasure μ
  --> h : MeasurePreserving (fun ω => (s ω, z ω)) P (μ.prod (gauss η))
  have m := (hH.lintegral_prod_right' (ν := gauss η)).comp (@measurable_fst S (η → ℝ) _ .pi)
  --> m : Measurable ((fun x => ∫⁻ (y : η → ℝ), H (x, y) ∂gauss η) ∘ Prod.fst)
  refine Eq.trans ?_ (h.lintegral_comp m).symm
  --> ⊢ ∫⁻ (ω : Ω), H (s ω, z ω) ∂P = ∫⁻ (b : S × (η → ℝ)), ((fun x => ∫⁻ (y : η → ℝ), H (x, y) ∂gauss η) ∘ Prod.fst) b ∂μ.prod (gauss η)
  rw [h.lintegral_comp hH, lintegral_prod _ hH.aemeasurable, lintegral_prod _ m.aemeasurable]
  --> ⊢ ∫⁻ (x : S), ∫⁻ (y : η → ℝ), H (x, y) ∂gauss η ∂μ = ∫⁻ (x : S), ∫⁻ (y : η → ℝ), … (x, y) ∂gauss η ∂μ
  simp

#yield
theorem gauss_uncurry : MeasurePreserving Function.uncurry (.pi fun _ : κ => gauss η) (gauss (κ × η)) := by
  have := Measure.infinitePi_map_curry_symm fun (_ : κ) (_ : η) => gaussianReal 0 1
  --> this : Measure.map (⇑(MeasurableEquiv.curry κ η ℝ).symm) (Measure.infinitePi fun i => Measure.infinitePi fun j => gaussianReal 0 1) = Measure.infinitePi fun p => gaussianReal 0 1
  simp only [Measure.infinitePi_eq_pi] at this
  --> this : Measure.map … (Measure.pi fun i => Measure.pi fun j => gaussianReal 0 1) = Measure.pi fun p => gaussianReal 0 1
  exact ⟨by fun_prop, this⟩

#yield
theorem Fresh.pi (κ : Type) [Fintype κ] (h : Fresh mS s z P) :
    Fresh .pi (fun ω (i : κ) => s (ω i)) (fun ω (p : κ × η) => z (ω p.1) p.2) (.pi fun _ => P) := by
  obtain ⟨μ, _, h⟩ := h
  --> μ : Measure S;  left✝ : IsProbabilityMeasure μ
  --> h : MeasurePreserving (fun ω => (s ω, z ω)) P (μ.prod (gauss η))
  exact ⟨.pi fun _ => μ, inferInstance, (((MeasurePreserving.id _).prod gauss_uncurry).comp
    ((measurePreserving_arrowProdEquivProdArrow _ _ κ _ _).comp (measurePreserving_pi _ _ fun _ => h)) :)⟩

#yield
theorem charFun_lin (A : Matrix κ η ℝ) (t : EuclideanSpace ℝ κ) :
    charFun ((gauss η).map fun z => toLp 2 (A *ᵥ z)) t = Complex.exp (-(t ⬝ᵥ (A * Aᵀ) *ᵥ t : ℝ) / 2) := by
  have := charFun_stdGaussian (toLp 2 (t ᵥ* A))
  --> this : charFun (stdGaussian (WithLp 2 (η → ℝ))) (toLp 2 (t.ofLp ᵥ* A)) = Complex.exp (-↑‖toLp 2 (t.ofLp ᵥ* A)‖ ^ 2 / 2)
  rw [← map_pi_eq_stdGaussian, ← Complex.ofReal_pow, ← real_inner_self_eq_norm_sq] at this
  --> this : charFun (Measure.map (toLp 2) (Measure.pi fun x => gaussianReal 0 1)) (toLp 2 (t.ofLp ᵥ* A)) = Complex.exp (-↑(inner ℝ (toLp 2 (t.ofLp ᵥ* A)) (toLp 2 (t.ofLp ᵥ* A))) / 2)
  rw [charFun_apply, integral_map (by fun_prop) (by fun_prop)] at this ⊢
  --> this : (∫ (x : η → ℝ), Complex.exp (↑(inner ℝ (toLp 2 x) (toLp 2 (t.ofLp ᵥ* A))) * Complex.I) ∂Measure.pi fun x => gaussianReal 0 1) = …
  --> ⊢ ∫ (x : η → ℝ), Complex.exp (↑(inner ℝ (toLp 2 (A *ᵥ x)) t) * Complex.I) ∂gauss η = …
  simpa only [EuclideanSpace.inner_eq_star_dotProduct, star_trivial, ← mulVec_mulVec, mulVec_transpose,
    dotProduct_mulVec] using this

#yield
variable {Φ : (κ → ℝ) → ℝ≥0∞}

theorem gauss_add {A : Matrix κ η ℝ} {B C : Matrix κ κ ℝ} (h : A * Aᵀ + B * Bᵀ = C * Cᵀ) (hΦ : Measurable Φ) :
    ∫⁻ z, ∫⁻ g, Φ (A *ᵥ z + B *ᵥ g) ∂gauss κ ∂gauss η = ∫⁻ g, Φ (C *ᵥ g) ∂gauss κ := by
  have e : (gauss η).map (fun z => toLp 2 (A *ᵥ z)) ∗ (gauss κ).map (fun z => toLp 2 (B *ᵥ z)) =
      (gauss κ).map fun z => toLp 2 (C *ᵥ z) := Measure.ext_of_charFun <| funext fun t => by
    --> t : WithLp 2 (κ → ℝ)
    --> ⊢ charFun (Measure.map (fun z => toLp 2 (A *ᵥ z)) (gauss η) ∗ Measure.map (fun z => toLp 2 (B *ᵥ z)) (gauss κ)) t = charFun (Measure.map (fun z => toLp 2 (C *ᵥ z)) (gauss κ)) t
    simp only [charFun_conv, charFun_lin, ← h, add_mulVec, dotProduct_add, Complex.ofReal_add, neg_add, add_div,
      Complex.exp_add]
  have := congrArg (∫⁻ x, Φ (ofLp x) ∂·) e
  --> this : ∫⁻ (x : WithLp 2 (κ → ℝ)), Φ x.ofLp ∂Measure.map (fun z => toLp 2 (A *ᵥ z)) (gauss η) ∗ Measure.map (fun z => toLp 2 (B *ᵥ z)) (gauss κ) = ∫⁻ (x : WithLp 2 (κ → ℝ)), Φ x.ofLp ∂Measure.map (fun z => toLp 2 (C *ᵥ z)) (gauss κ)
  rw [Measure.lintegral_conv (by fun_prop), lintegral_map (by fun_prop) (by fun_prop),
    lintegral_map (by fun_prop) (by fun_prop)] at this
  --> this : ∫⁻ (a : η → ℝ), ∫⁻ (y : WithLp 2 (κ → ℝ)), Φ (toLp 2 (A *ᵥ a) + y).ofLp ∂… ∂gauss η = ∫⁻ (a : κ → ℝ), Φ (toLp 2 (C *ᵥ a)).ofLp ∂gauss κ
  refine (lintegral_congr fun z => ?_).trans this
  --> z : η → ℝ
  --> ⊢ … = ∫⁻ (y : WithLp 2 (κ → ℝ)), Φ (toLp 2 (A *ᵥ z) + y).ofLp ∂Measure.map (fun z => toLp 2 (B *ᵥ z)) (gauss κ)
  rw [lintegral_map (by fun_prop) (by fun_prop)]
  --> ⊢ … = ∫⁻ (a : κ → ℝ), Φ (toLp 2 (A *ᵥ z) + toLp 2 (B *ᵥ a)).ofLp ∂gauss κ
  rfl

#yield
omit [Fintype κ] in
theorem measurable_mulVec {A : S → Matrix κ η ℝ} {z : S → η → ℝ} (h : ∀ i j, Measurable (A · i j))
    (hz : Measurable z) : Measurable fun a => A a *ᵥ z a := by unfold mulVec dotProduct; /-> ⊢ Measurable fun a x => have i := x; ∑ i_1, (fun j => A a i j) i_1 * z a i_1 -/ fun_prop

#yield
variable [DecidableEq κ]

theorem root_psd {Q : Matrix κ κ ℝ} (h : Q.PosSemidef) : (root Q).PosSemidef := (Eig.root_psd h).1

#yield
theorem root_mul {Q : Matrix κ κ ℝ} (h : 0 ≤ Q) : root Q * (root Q)ᵀ = Q := (Eig.root_psd h.posSemidef).2

#yield
theorem root_zero : root (0 : Matrix κ κ ℝ) = 0 := by simpa [root, Eig.mat] using Eig.root_mat (ι := κ) (U := 1) (d := 0) fun _ => le_rfl

#yield
theorem root_one : root (1 : Matrix κ κ ℝ) = 1 := by simpa [root, Eig.mat] using Eig.root_mat (ι := κ) (U := 1) (d := 1) fun _ => zero_le_one

#yield
theorem measurable_root {Q : S → Matrix κ κ ℝ} (h : ∀ i j, Measurable (Q · i j)) :
    MeasurableSet {a | 0 ≤ Q a} ∧ ∀ i j, Measurable fun a => root (Q a) i j := by
  let _ : MeasurableSpace (Matrix κ κ ℝ) := (inferInstance : MeasurableSpace (κ → κ → ℝ))
  have : BorelSpace (Matrix κ κ ℝ) := (inferInstance : BorelSpace (κ → κ → ℝ))
  have hQ : Measurable Q := measurable_pi_lambda _ fun i => measurable_pi_lambda _ (h i)
  have h1 : MeasurableSet {Q : Matrix κ κ ℝ | 0 ≤ Q} := by
    simp only [nonneg_iff_posSemidef, posSemidef_iff_dotProduct_mulVec, Set.ofPred_and, Set.ofPred_forall]
    --> ⊢ MeasurableSet ({a | a.IsHermitian} ∩ ⋂ i, {x | 0 ≤ star i ⬝ᵥ x *ᵥ i})
    exact ((isClosed_eq (by fun_prop) continuous_id).inter
      (isClosed_iInter fun x => isClosed_le (by fun_prop) (by fun_prop))).measurableSet
  refine ⟨hQ h1, fun i j => (StronglyMeasurable.limUnder fun n => Measurable.stronglyMeasurable ?_).measurable⟩
  --> i j : κ;  n : ℕ  ⊢ Measurable fun a => (fun R => R + ((Q a).trace + 1)⁻¹ • (Q a - R * R))^[n] 0 i j
  induction n generalizing i j with
  --> ⊢ Measurable fun a => (fun R => R + ((Q a).trace + 1)⁻¹ • (Q a - R * R))^[0] 0 i j
  | zero => exact measurable_const
  | succ n ih =>
    --> ih : ∀ (i j : κ), Measurable fun a => (fun R => R + ((Q a).trace + 1)⁻¹ • (Q a - R * R))^[n] 0 i j
    --> ⊢ Measurable fun a => (fun R => R + ((Q a).trace + 1)⁻¹ • (Q a - R * R))^[n + 1] 0 i j
    simp only [Function.iterate_succ_apply']
    --> ⊢ Measurable fun a => (…^[n] 0 + ((Q a).trace + 1)⁻¹ • (Q a - (fun R => R + ((Q a).trace + 1)⁻¹ • (Q a - R * R))^[n] 0 * (fun R => R + ((Q a).trace + 1)⁻¹ • (Q a - R * R))^[n] 0)) i j
    exact (ih i j).add (((Finset.measurable_sum _ fun i _ => h i i).add_const 1).inv.mul ((h i j).sub (Finset.measurable_sum _ fun k _ => (ih i k).mul (ih k j))))

#yield
attribute [irreducible] root

open Classical in
def fill (Φ : (κ → ℝ) → ℝ≥0∞) (m : κ → ℝ) (Q : Matrix κ κ ℝ) : ℝ≥0∞ :=
  if 0 ≤ Q then ∫⁻ g, Φ (m + root Q *ᵥ g) ∂gauss κ else 0

theorem measurable_fill (hΦ : Measurable Φ) {m : S → κ → ℝ} {Q : S → Matrix κ κ ℝ} (hm : Measurable m)
    (h : ∀ i j, Measurable (Q · i j)) : Measurable fun a => fill Φ (m a) (Q a) := by
  obtain ⟨h1, h2⟩ := measurable_root h
  --> h1 : MeasurableSet {a | 0 ≤ Q a};  h2 : ∀ (i j : κ), Measurable fun a => root (Q a) i j
  have h3 : Measurable fun p : S × (κ → ℝ) => Φ (m p.1 + root (Q p.1) *ᵥ p.2) :=
    hΦ.comp ((hm.comp measurable_fst).add (measurable_mulVec (fun i j => (h2 i j).comp measurable_fst) measurable_snd))
  exact .ite h1 (h3.lintegral_prod_right' (ν := gauss κ) :) measurable_const

#yield
theorem fill_step (hΦ : Measurable Φ) (m Q) (A : Matrix κ η ℝ) :
    ∫⁻ z, fill Φ (m + A *ᵥ z) (Q - A * Aᵀ) ∂gauss η ≤ fill Φ m Q := by
  by_cases h : 0 ≤ Q - A * Aᵀ
  --> h : 0 ≤ Q - A * Aᵀ
  · have h' : 0 ≤ Q := h.trans (sub_le_self _ (posSemidef_self_mul_conjTranspose A).nonneg)
    simp only [fill, h, h', if_true, add_assoc]
    --> ⊢ ∫⁻ (z : η → ℝ), ∫⁻ (g : κ → ℝ), Φ (m + (A *ᵥ z + root (Q - A * Aᵀ) *ᵥ g)) ∂gauss κ ∂gauss η ≤ ∫⁻ (g : κ → ℝ), Φ (m + root Q *ᵥ g) ∂gauss κ
    exact (gauss_add (Φ := fun g => Φ (m + g)) (by simp [root_mul h, root_mul h']) (by fun_prop)).le
  --> h : ¬0 ≤ Q - A * Aᵀ
  · simp only [fill, h, if_false, lintegral_zero, zero_le]

#yield
theorem Fresh.fill (h : Fresh mS s z P) (hΦ : Measurable Φ) {m : S → κ → ℝ} {Q : S → Matrix κ κ ℝ}
    {A : S → Matrix κ η ℝ} (hm : Measurable m) (hQ : ∀ i j, Measurable (Q · i j)) (hA : ∀ i j, Measurable (A · i j)) :
    ∫⁻ ω, fill Φ (m (s ω) + A (s ω) *ᵥ z ω) (Q (s ω) - A (s ω) * (A (s ω))ᵀ) ∂P ≤
      ∫⁻ ω, fill Φ (m (s ω)) (Q (s ω)) ∂P := by
  refine (h.lintegral (H := fun p => AMP.fill Φ (m p.1 + A p.1 *ᵥ p.2) (Q p.1 - A p.1 * (A p.1)ᵀ))
    (measurable_fill hΦ (.add (by fun_prop) (measurable_mulVec (by fun_prop) (by fun_prop))) ?_)).trans_le
    (lintegral_mono fun ω => fill_step hΦ (m (s ω)) (Q (s ω)) (A (s ω)))
  --> ⊢ ∀ (i j : κ), Measurable fun x => (Q x.1 - A x.1 * (A x.1)ᵀ) i j
  simp only [Matrix.sub_apply, mul_apply, transpose_apply]
  --> ⊢ ∀ (i j : κ), Measurable fun x => Q x.1 i j - ∑ j_1, A x.1 i j_1 * A x.1 j j_1
  fun_prop

#yield
theorem le_fill (hΦ : Measurable Φ) (hc : ∀ m u, 2 * Φ m ≤ Φ (m + u) + Φ (m + -u)) (m) {Q} (h : 0 ≤ Q) :
    Φ m ≤ fill Φ m Q := by
  have e : MeasurePreserving (fun g => -g) (gauss κ) (gauss κ) :=
    measurePreserving_pi _ _ fun _ => ⟨measurable_neg, gaussianReal_map_neg.trans (by simp)⟩
  have := lintegral_mono (μ := gauss κ) fun g => hc m (root Q *ᵥ g)
  --> this : ∫⁻ (a : κ → ℝ), 2 * Φ m ∂gauss κ ≤ ∫⁻ (a : κ → ℝ), Φ (m + root Q *ᵥ a) + Φ (m + -(root Q *ᵥ a)) ∂gauss κ
  simp only [← mulVec_neg] at this
  --> this : ∫⁻ (a : κ → ℝ), 2 * Φ m ∂gauss κ ≤ ∫⁻ (a : κ → ℝ), Φ (m + root Q *ᵥ a) + Φ (m + root Q *ᵥ -a) ∂gauss κ
  rw [lintegral_add_left (by fun_prop), e.lintegral_comp (f := fun g => Φ (m + root Q *ᵥ g)) (by fun_prop)] at this
  --> this : ∫⁻ (a : κ → ℝ), 2 * Φ m ∂gauss κ ≤ ∫⁻ (a : κ → ℝ), Φ (m + root Q *ᵥ a) ∂gauss κ + ∫⁻ (b : κ → ℝ), Φ (m + root Q *ᵥ b) ∂gauss κ
  simpa [fill, h, ← two_mul, ENNReal.mul_le_mul_iff_right] using this

#yield
theorem convex_order [IsProbabilityMeasure P] (hΦ : Measurable Φ) (hc : ∀ m u, 2 * Φ m ≤ Φ (m + u) + Φ (m + -u))
    (F : ℕ → MeasurableSpace Ω) (hF : Monotone F) (z : ℕ → Ω → η → ℝ) (A : ℕ → Ω → Matrix κ η ℝ) (J : ℕ)
    (h : ∀ j < J, Fresh (F j) id (z j) P) (hz : ∀ j < J, Measurable[F (j + 1)] (z j))
    (hA : ∀ j < J, ∀ a b, Measurable[F j] (A j · a b)) :
    ∃ W, Measurable[F J] W ∧ ∫⁻ ω, W ω ∂P ≤ ∫⁻ g, Φ g ∂gauss κ ∧ ∀ ω,
      (∀ t, ∑ j ∈ range J, (t ᵥ* A j ω) ⬝ᵥ (t ᵥ* A j ω) ≤ t ⬝ᵥ t) → Φ (∑ j ∈ range J, A j ω *ᵥ z j ω) ≤ W ω := by
  have m0 {k j} (hk : k ≤ J) (hj : j < k) (a b) := (hA j (by omega) a b).mono (hF hj.le) le_rfl
  --> m0 : ∀ {k j : ℕ}, k ≤ J → j < k → ∀ (a : κ) (b : η), Measurable fun x => A j x a b
  have m1 {k} (hk : k ≤ J) : Measurable[F k] fun ω => ∑ j ∈ range k, A j ω *ᵥ z j ω :=
    Finset.measurable_sum _ fun j hj => have hj := mem_range.1 hj
      measurable_mulVec (m0 hk hj) ((hz j (by omega)).mono (hF hj) le_rfl)
  have m2 {k} (hk : k ≤ J) (a b) : Measurable[F k] fun ω => (1 - ∑ j ∈ range k, A j ω * (A j ω)ᵀ) a b := by
    simp only [Matrix.sub_apply, Matrix.sum_apply, mul_apply]
    --> ⊢ Measurable fun ω => 1 a b - ∑ x ∈ range k, ∑ j, A x ω a j * (A x ω)ᵀ j b
    exact .const_sub (Finset.measurable_sum _ fun j hj => have m := m0 hk (mem_range.1 hj)
      Finset.measurable_sum _ fun c _ => (m a c).mul (m b c)) _
  refine ⟨_, measurable_fill hΦ (m1 le_rfl) (m2 le_rfl), ?_, fun ω H => le_fill hΦ hc _ ?_⟩
  --> ⊢ ∫⁻ (ω : Ω), fill Φ (∑ j ∈ range J, A j ω *ᵥ z j ω) (1 - ∑ j ∈ range J, A j ω * (A j ω)ᵀ) ∂P ≤ ∫⁻ (g : κ → ℝ), Φ g ∂gauss κ
  · refine (show ∀ k ≤ J, ∫⁻ ω, fill Φ (∑ j ∈ range k, A j ω *ᵥ z j ω) (1 - ∑ j ∈ range k, A j ω * (A j ω)ᵀ) ∂P ≤
      ∫⁻ g, Φ g ∂gauss κ from fun k hk => ?_) J le_rfl
    --> k : ℕ;  hk : k ≤ J
    --> ⊢ ∫⁻ (ω : Ω), fill Φ (∑ j ∈ range k, A j ω *ᵥ z j ω) (1 - ∑ j ∈ range k, A j ω * (A j ω)ᵀ) ∂P ≤ ∫⁻ (g : κ → ℝ), Φ g ∂gauss κ
    induction k with
    --> hk : 0 ≤ J
    --> ⊢ ∫⁻ (ω : Ω), fill Φ (∑ j ∈ range 0, A j ω *ᵥ z j ω) (1 - ∑ j ∈ range 0, A j ω * (A j ω)ᵀ) ∂P ≤ ∫⁻ (g : κ → ℝ), Φ g ∂gauss κ
    | zero => simp [fill, root_one]
    | succ k ih =>
      --> ih : k ≤ J → ∫⁻ (ω : Ω), fill Φ (∑ j ∈ range k, A j ω *ᵥ z j ω) (1 - ∑ j ∈ range k, A j ω * (A j ω)ᵀ) ∂P ≤ ∫⁻ (g : κ → ℝ), Φ g ∂gauss κ
      --> hk : k + 1 ≤ J
      --> ⊢ ∫⁻ (ω : Ω), fill Φ (∑ j ∈ range (k + 1), A j ω *ᵥ z j ω) (1 - ∑ j ∈ range (k + 1), A j ω * (A j ω)ᵀ) ∂P ≤ ∫⁻ (g : κ → ℝ), Φ g ∂gauss κ
      simp only [sum_range_succ, ← sub_sub]
      --> ⊢ ∫⁻ (ω : Ω), fill Φ (∑ j ∈ range k, A j ω *ᵥ z j ω + A k ω *ᵥ z k ω) (1 - ∑ j ∈ range k, A j ω * (A j ω)ᵀ - A k ω * (A k ω)ᵀ) ∂P ≤ ∫⁻ (g : κ → ℝ), Φ g ∂gauss κ
      have hk' := Nat.le_of_succ_le hk
      --> hk' : k ≤ J
      exact ((h k hk).fill hΦ (m1 hk') (m2 hk') (hA k hk)).trans (ih hk')
  --> ω : Ω;  H : ∀ (t : κ → ℝ), ∑ j ∈ range J, t ᵥ* A j ω ⬝ᵥ t ᵥ* A j ω ≤ t ⬝ᵥ t
  --> ⊢ 0 ≤ 1 - ∑ j ∈ range J, A j ω * (A j ω)ᵀ
  · refine (PosSemidef.of_dotProduct_mulVec_nonneg (isHermitian_one.sub
      (posSemidef_sum _ fun j _ => posSemidef_self_mul_conjTranspose (A j ω)).1) fun t => ?_).nonneg
    --> t : κ → ℝ  ⊢ 0 ≤ star t ⬝ᵥ (1 - ∑ i ∈ range J, A i ω * (A i ω)ᴴ) *ᵥ t
    simpa [sub_mulVec, sum_mulVec, dotProduct_sum, ← mulVec_mulVec, mulVec_transpose, dotProduct_mulVec] using H t

#yield
end AMP

end
end

section -- AMP.Step


/-! Nested `cgf`s of Lipschitz functions: Minkowski's inequality and the Boué-Dupuis lower bound. -/

noncomputable section
namespace AMP
open MeasureTheory Finset Matrix
open ProbabilityTheory hiding cgf
open HR (gauss cgf)
open Real (exp)
open scoped MatrixOrder

variable {E E' E'' : Type*} {κ η : Type} [NormedAddCommGroup E] [NormedAddCommGroup E'] [NormedAddCommGroup E'']
  [Fintype κ] [Fintype η] {m m' : ℝ}

theorem Lip.lw {f : E → E'} (h : Lip f) : LipschitzWith h.1.choose f := h.1.choose_spec
#yield
@[fun_prop] theorem Lip.id : Lip fun x : E => x := ⟨_, .id⟩
#yield
@[fun_prop] theorem Lip.const (c : E') : Lip fun _ : E => c := ⟨_, .const c⟩
#yield
@[fun_prop] theorem Lip.comp {f : E' → E''} {g : E → E'} (h : Lip f) (k : Lip g) : Lip fun x => f (g x) :=
  ⟨_, h.lw.comp k.lw⟩
#yield
@[fun_prop] theorem Lip.fst : Lip fun x : E × E' => x.1 := ⟨_, .prod_fst⟩
#yield
@[fun_prop] theorem Lip.snd : Lip fun x : E × E' => x.2 := ⟨_, .prod_snd⟩
#yield
@[fun_prop] theorem Lip.prodMk {f : E → E''} {g : E → E'} (h : Lip f) (k : Lip g) : Lip fun x => (f x, g x) :=
  ⟨_, h.lw.prodMk k.lw⟩
#yield
@[fun_prop] theorem Lip.add {f g : E → E'} (h : Lip f) (k : Lip g) : Lip fun x => f x + g x := ⟨_, h.lw.add k.lw⟩
#yield
@[fun_prop] theorem Lip.sub {f g : E → E'} (h : Lip f) (k : Lip g) : Lip fun x => f x - g x := ⟨_, h.lw.sub k.lw⟩
#yield
@[fun_prop] theorem Lip.mul (c : ℝ) : Lip fun x => c * x := ⟨_, lipschitzWith_smul c⟩
#yield
@[fun_prop] theorem Lip.mulVec (A : Matrix κ η ℝ) : Lip fun x => A *ᵥ x := ⟨_, A.mulVecLin.toContinuousLinearMap.lipschitz⟩
#yield
@[fun_prop] theorem Lip.dot (v : η → ℝ) : Lip fun x => v ⬝ᵥ x := ⟨_, (dotProductBilin ℝ ℝ v).toContinuousLinearMap.lipschitz⟩

#yield
theorem Lip.bound {f : E → ℝ} (h : Lip f) : ∃ K, ∀ x, |f x| ≤ |f 0| + K * ‖x‖ :=
  ⟨_, fun x => sub_le_iff_le_add'.1 ((abs_sub_abs_le_abs_sub _ _).trans (by simpa using h.lw.norm_sub_le x 0))⟩

#yield
theorem Lip.int_comp {α : Type*} {_ : MeasurableSpace α} {μ : Measure α} [IsFiniteMeasure μ] {f : E → ℝ} {g : α → E}
    (h : Lip f) (hg : Integrable g μ) : Integrable (fun a => f (g a)) μ :=
  have ⟨K, H⟩ := h.bound
  ((integrable_const _).add (hg.norm.const_mul K)).mono' (h.lw.continuous.comp_aestronglyMeasurable hg.1)
    (.of_forall fun _ => H _)

#yield
local instance isGaussian_gauss : IsGaussian (gauss κ) := by
  rw [← isGaussian_map_equiv_iff (EuclideanSpace.equiv κ ℝ).symm]
  --> ⊢ IsGaussian (Measure.map (⇑(EuclideanSpace.equiv κ ℝ).symm) (gauss κ))
  exact map_pi_eq_stdGaussian (ι := κ) ▸ isGaussian_stdGaussian

section
variable [NormedSpace ℝ E] [FiniteDimensional ℝ E] [MeasurableSpace E] [BorelSpace E] {μ : Measure E} [IsGaussian μ]
  {f : E → ℝ}

theorem Lip.int (h : Lip f) : Integrable f μ := h.int_comp IsGaussian.integrable_id

#yield
theorem Lip.int_exp (h : Lip f) : Integrable (fun x => exp (f x)) μ := by
  obtain ⟨K, H⟩ := h.bound
  --> K : ℝ;  H : ∀ (x : E), |f x| ≤ |f 0| + K * ‖x‖
  obtain ⟨C, hC, i⟩ := IsGaussian.exists_integrable_exp_sq μ
  --> C : ℝ;  hC : 0 < C;  i : Integrable (fun x => exp (C * ‖x‖ ^ 2)) μ
  refine (i.const_mul (exp (|f 0| + C * (K / C / 2) ^ 2))).mono' h.lw.continuous.rexp.aestronglyMeasurable
    (.of_forall fun x => ?_)
  --> x : E  ⊢ ‖exp (f x)‖ ≤ exp (|f 0| + C * (K / C / 2) ^ 2) * exp (C * ‖x‖ ^ 2)
  simp only [Real.norm_eq_abs, Real.abs_exp, ← Real.exp_add, Real.exp_le_exp]
  --> ⊢ f x ≤ |f 0| + C * (K / C / 2) ^ 2 + C * ‖x‖ ^ 2
  rw [← div_mul_cancel₀ K hC.ne'] at H
  --> H : ∀ (x : E), |f x| ≤ |f 0| + K / C * C * ‖x‖
  linarith [H x, le_abs_self (f x), mul_nonneg hC.le (sq_nonneg (K / C / 2 - ‖x‖))]

#yield
def ie (m t : ℝ) : ℝ := if m = 0 then t else (exp (m * t) - 1) / m

theorem Lip.int_ie (h : Lip f) : Integrable (fun x => ie m (f x)) μ := by
  unfold ie; split_ifs
  --> h✝ : m = 0  ⊢ Integrable (fun x => f x) μ
  exacts [h.int, (((Lip.mul m).comp h).int_exp.sub (integrable_const _)).div_const _]

#yield
end
attribute [local fun_prop] Lip.int_exp Lip.int_ie

theorem ie_mono (m : ℝ) : StrictMono (ie m) := fun s t h => by
  --> ⊢ ie m s < ie m t
  obtain e | e | e := lt_trichotomy m 0
  --> e : m < 0
  · simp [ie, e.ne, div_lt_div_right_of_neg, e, h]
  --> e : m = 0
  · simp [ie, e, h]
  --> e : 0 < m
  · simp [ie, e.ne', div_lt_div_iff_of_pos_right, e, h]

#yield
@[simp] theorem ie_zero : ie m 0 = 0 := by simp [ie]

#yield
theorem ie_add (m s t : ℝ) : ie m (s + t) = ie m s + exp (m * s) * ie m t := by
  by_cases e : m = 0 <;> simp [ie, e, mul_add, Real.exp_add]; ring

#yield
theorem ie_le (h0 : 0 ≤ m) (h : m ≤ m') (t) : m' * ie m t ≤ exp (m' * t) - 1 := by
  obtain rfl | h0 := h0.eq_or_lt
  --> h0 : 0 ≤ 0;  h : 0 ≤ m'  ⊢ m' * ie 0 t ≤ exp (m' * t) - 1
  · simpa [ie, le_sub_iff_add_le] using Real.add_one_le_exp _
  --> h0 : 0 < m
  have := one_add_mul_self_le_rpow_one_add (s := exp (m * t) - 1) (by simp; positivity) ((one_le_div h0).2 h)
  --> this : 1 + m' / m * (exp (m * t) - 1) ≤ (1 + (exp (m * t) - 1)) ^ (m' / m)
  rw [add_sub_cancel, ← Real.exp_mul, mul_right_comm, mul_div_cancel₀ _ h0.ne'] at this
  --> this : 1 + m' / m * (exp (m * t) - 1) ≤ exp (m' * t)
  rw [ie, if_neg h0.ne']
  --> ⊢ m' * ((exp (m * t) - 1) / m) ≤ exp (m' * t) - 1
  linear_combination this

#yield
variable {G G' : (η → ℝ) → ℝ}

theorem int_exp_sub (h : Lip G) (c) : ∫ z, exp (m * (G z - c)) ∂gauss η = exp (m * (cgf m G - c)) := by
  by_cases e : m = 0
  --> e : m = 0
  · simp [e]
  --> e : ¬m = 0
  simp only [mul_sub, Real.exp_sub, integral_div]
  --> ⊢ (∫ (a : η → ℝ), exp (m * G a) ∂gauss η) / exp (m * c) = exp (m * cgf m G) / exp (m * c)
  rw [cgf, if_neg e, mul_div_cancel₀ _ e, Real.exp_log (integral_exp_pos (by fun_prop))]

#yield
theorem int_ie_sub (h : Lip G) (c) : ∫ z, ie m (G z - c) ∂gauss η = ie m (cgf m G - c) := by
  unfold ie; split_ifs with e
  --> e : m = 0  ⊢ ∫ (z : η → ℝ), G z - c ∂gauss η = cgf m G - c
  · simp [integral_sub h.int, cgf, e]
  --> e : ¬m = 0
  --> ⊢ ∫ (z : η → ℝ), (exp (m * (G z - c)) - 1) / m ∂gauss η = (exp (m * (cgf m G - c)) - 1) / m
  · rw [integral_div, integral_sub (by fun_prop) (by fun_prop), int_exp_sub h]; /-> ⊢ (exp (m * (cgf m G - c)) - ∫ (a : η → ℝ), 1 ∂gauss η) / m = (exp (m * (cgf m G - c)) - 1) / m -/ simp

#yield
theorem cgf_sub_le (h : Lip G) (h' : Lip G') (c) (H : ∀ z, G z - c ≤ G' z) : cgf m G - c ≤ cgf m G' := by
  rw [← sub_zero (cgf m G'), ← (ie_mono m).le_iff_le, ← int_ie_sub h, ← int_ie_sub h']
  --> ⊢ ∫ (z : η → ℝ), ie m (G z - c) ∂gauss η ≤ ∫ (z : η → ℝ), ie m (G' z - 0) ∂gauss η
  exact integral_mono (by fun_prop) (by fun_prop) fun z => (ie_mono m).monotone (by simpa using H z)

#yield
@[fun_prop] theorem lip_cgf {F : E → (η → ℝ) → ℝ} (h : Lip fun p : E × (η → ℝ) => F p.1 p.2) :
    Lip fun y => cgf m (F y) :=
  ⟨_, .of_le_add_mul h.1.choose fun x y => sub_le_iff_le_add.1 <| cgf_sub_le (by fun_prop) (by fun_prop) _ fun z => by
    --> ⊢ F x z - ↑⋯.choose * dist x y ≤ F y z
    simpa using h.lw.le_add_mul (x, z) (y, z)⟩

#yield
/-- Minkowski's inequality. -/
theorem cgf_comm {F : (κ → ℝ) → (η → ℝ) → ℝ} (h : Lip fun p : (κ → ℝ) × (η → ℝ) => F p.1 p.2) (h0 : 0 ≤ m)
    (h1 : m ≤ m') : cgf m' (fun y => cgf m (F y)) ≤ cgf m fun z => cgf m' (F · z) := by
  obtain rfl | h2 := (h0.trans h1).eq_or_lt
  --> h1 : m ≤ 0  ⊢ (cgf 0 fun y => cgf m (F y)) ≤ cgf m fun z => cgf 0 fun x => F x z
  · simpa [cgf, h1.antisymm h0] using (integral_integral_swap (μ := gauss κ) (ν := gauss η) h.int).le
  --> h2 : 0 < m'
  obtain ⟨G, eG, hG⟩ : ∃ G, (fun z => cgf m' (F · z)) = G ∧ Lip G := ⟨_, rfl, by fun_prop⟩
  rw [eG]
  --> ⊢ (cgf m' fun y => cgf m (F y)) ≤ cgf m G
  generalize ec : cgf m G = c
  --> c : ℝ;  ec : cgf m G = c  ⊢ (cgf m' fun y => cgf m (F y)) ≤ c
  have k (y) : exp (m' * (cgf m (F y) - c)) ≤ ∫ z, exp (m * (G z - c) + m' * (F y z - G z)) ∂gauss η := by
    generalize ea : cgf m (F y) = a
    --> a : ℝ;  ea : cgf m (F y) = a
    --> ⊢ exp (m' * (a - c)) ≤ ∫ (z : η → ℝ), exp (m * (G z - c) + m' * (F y z - G z)) ∂gauss η
    have (z : η → ℝ) : m' * ie m (F y z - a) + exp (m * (G z - c)) ≤
        m' * ie m (G z - c) + exp (m * (G z - c) + m' * (F y z - G z)) / exp (m' * (a - c)) := by
      rw [show F y z - a = G z - c + (F y z - G z - (a - c)) by ring, ie_add, mul_add, mul_left_comm]
      --> ⊢ m' * ie m (G z - c) + exp (m * (G z - c)) * (m' * ie m (F y z - G z - (a - c))) + exp (m * (G z - c)) ≤ …
      grw [ie_le h0 h1 (_ - (a - c)), mul_sub m', Real.exp_sub, Real.exp_add]
      --> ⊢ m' * ie m (G z - c) + exp (m * (G z - c)) * (exp (m' * (F y z - G z)) / exp (m' * (a - c)) - 1) + exp (m * (G z - c)) ≤ m' * ie m (G z - c) + exp (m * (G z - c)) * exp (m' * (F y z - G z)) / exp (m' * (a - c))
      exact le_of_eq (by ring)
    have := integral_mono (μ := gauss η) (by fun_prop) (by fun_prop) this
    --> this : ∫ (x : η → ℝ), m' * ie m (F y x - a) + exp (m * (G x - c)) ∂gauss η ≤ ∫ (x : η → ℝ), m' * ie m (G x - c) + exp (m * (G x - c) + m' * (F y x - G x)) / exp (m' * (a - c)) ∂gauss η
    rw [integral_add, integral_add, integral_const_mul, integral_const_mul, int_ie_sub, int_ie_sub, int_exp_sub] at this
    --> this : m' * ie m (cgf m (F y) - a) + exp (m * (cgf m G - c)) ≤ m' * ie m (cgf m G - c) + ∫ (a_1 : η → ℝ), exp (m * (G a_1 - c) + m' * (F y a_1 - G a_1)) / exp (m' * (a - c)) ∂gauss η
    · simpa [ea, ec, integral_div, one_le_div, Real.exp_pos] using this
    --> this : m' * ie m (cgf m (F y) - a) + ∫ (a : η → ℝ), exp (m * (G a - c)) ∂gauss η ≤ m' * ie m (cgf m G - c) + ∫ (a_1 : η → ℝ), exp (m * (G a_1 - c) + m' * (F y a_1 - G a_1)) / exp (m' * (a - c)) ∂gauss η
    --> ⊢ Lip G
    all_goals fun_prop
  have i : Integrable (Function.uncurry fun y z => exp (m * (G z - c) + m' * (F y z - G z)))
    ((gauss κ).prod (gauss η)) := Lip.int_exp (by fun_prop)
  have := (integral_mono (by fun_prop) i.integral_prod_left k).trans (integral_integral_swap i).le
  --> this : ∫ (x : κ → ℝ), exp (m' * (cgf m (F x) - c)) ∂gauss κ ≤ ∫ (y : η → ℝ), ∫ (x : κ → ℝ), exp (m * (G y - c) + m' * (F x y - G y)) ∂gauss κ ∂gauss η
  simp (disch := fun_prop) only [Real.exp_add, integral_const_mul, int_exp_sub, congrFun eG, sub_self, mul_zero,
    Real.exp_zero, mul_one, ec, Real.exp_le_one_iff] at this
  --> this : m' * ((cgf m' fun z => cgf m (F z)) - c) ≤ 0
  exact sub_nonpos.1 (nonpos_of_mul_nonpos_right this h2)

#yield
theorem integral_gauss (H : (η → ℝ) → ℝ) : ∫ z, H z ∂gauss η = ∫ z, (∏ i, gaussianPDFReal 0 1 (z i)) * H z := by
  have p := gaussianPDFReal_nonneg 0 1
  --> p : ∀ (x : ℝ), 0 ≤ gaussianPDFReal 0 1 x
  have q (z : η → ℝ) := prod_nonneg (s := univ) fun i _ => p (z i)
  --> q : ∀ (z : η → ℝ), 0 ≤ ∏ i, gaussianPDFReal 0 1 (z i)
  have : gauss η = volume.withDensity fun z => .ofReal (∏ i, gaussianPDFReal 0 1 (z i)) := Measure.pi_eq fun s hs => by
    --> s : η → Set ℝ;  hs : ∀ (i : η), MeasurableSet (s i)
    --> ⊢ (ℙ.withDensity fun z => ENNReal.ofReal (∏ i, gaussianPDFReal 0 1 (z i))) (Set.univ.pi s) = ∏ i, (gaussianReal 0 1) (s i)
    rw [withDensity_apply _ (.univ_pi hs), volume_pi, ← ofReal_integral_eq_lintegral_ofReal
      (Integrable.fintype_prod fun _ => integrable_gaussianPDFReal 0 1).restrict (.of_forall q), Measure.restrict_pi_pi,
      integral_fintype_prod_eq_prod, ENNReal.ofReal_prod_of_nonneg fun _ _ => integral_nonneg p]
    --> ⊢ ∏ i, ENNReal.ofReal (∫ (x : ℝ) in s i, gaussianPDFReal 0 1 x ∂ℙ) = ∏ i, (gaussianReal 0 1) (s i)
    simp [gaussianReal_apply_eq_integral]
  rw [this, integral_withDensity_eq_integral_toReal_smul (by fun_prop) (by simp)]
  --> ⊢ ∫ (x : η → ℝ), (ENNReal.ofReal (∏ i, gaussianPDFReal 0 1 (x i))).toReal • H x ∂ℙ = …
  simp [q]

#yield
theorem integral_dot (v : η → ℝ) : ∫ z, v ⬝ᵥ z ∂gauss η = 0 := (integral_finsetSum _ fun i _ =>
  (integrable_eval IsGaussian.integrable_fun_id).const_mul _).trans (by simp [integral_const_mul, integral_eval])

#yield
theorem shift_le_cgf (h : Lip G) (h0 : 0 ≤ m) (v) : ∫ z, G (z + m • v) ∂gauss η - m * v ⬝ᵥ v / 2 ≤ cgf m G := by
  obtain rfl | h0 := h0.eq_or_lt
  --> h0 : 0 ≤ 0  ⊢ ∫ (z : η → ℝ), G (z + 0 • v) ∂gauss η - 0 * v ⬝ᵥ v / 2 ≤ cgf 0 G
  · simp [cgf]
  --> h0 : 0 < m
  have e := integral_dot v
  --> e : ∫ (z : η → ℝ), v ⬝ᵥ z ∂gauss η = 0
  have k : ∫ z, m * (G (z + m • v) - v ⬝ᵥ z - (m * v ⬝ᵥ v / 2 + cgf m G)) + 1 ∂gauss η ≤
      ∫ z, exp (m * (G z - cgf m G)) ∂gauss η := by
    refine (integral_mono (Lip.int (by fun_prop)) (by fun_prop) fun z => Real.add_one_le_exp _).trans_eq (.symm ?_)
    --> ⊢ … = ∫ (x : η → ℝ), exp (m * (G (x + m • v) - v ⬝ᵥ x - (m * v ⬝ᵥ v / 2 + cgf m G))) ∂gauss η
    rw [integral_gauss, integral_gauss, ← integral_add_right_eq_self _ (m • v)]
    --> ⊢ ∫ (x : η → ℝ), (∏ i, gaussianPDFReal 0 1 ((x + m • v) i)) * exp (m * (G (x + m • v) - cgf m G)) ∂ℙ = ∫ (z : η → ℝ), (∏ i, gaussianPDFReal 0 1 (z i)) * exp (m * (G (z + m • v) - v ⬝ᵥ z - (m * v ⬝ᵥ v / 2 + cgf m G)))
    congr 1; funext z
    --> z : η → ℝ  ⊢ (∏ i, gaussianPDFReal 0 1 ((z + m • v) i)) * exp (m * (G (z + m • v) - cgf m G)) = …
    simp only [gaussianPDFReal, prod_mul_distrib, ← Real.exp_sum, mul_assoc, ← Real.exp_add, ← sum_div, sum_neg_distrib,
      sub_zero, sq, ← dotProduct.eq_1, add_dotProduct, dotProduct_add, smul_dotProduct, dotProduct_smul,
      dotProduct_comm v z, smul_eq_mul, NNReal.coe_one]
    --> ⊢ (∏ x, (√(2 * (Real.pi * 1)))⁻¹) * exp (-(z ⬝ᵥ z + m * z ⬝ᵥ v + m * (z ⬝ᵥ v + m * v ⬝ᵥ v)) / (2 * 1) + m * (G (z + m • v) - cgf m G)) = (∏ x, (√(2 * (Real.pi * 1)))⁻¹) * exp (-(z ⬝ᵥ z) / (2 * 1) + m * (G (z + m • v) - z ⬝ᵥ v - (m * v ⬝ᵥ v / 2 + cgf m G)))
    ring_nf
  rw [integral_add, integral_const_mul, integral_sub, integral_sub, e, int_exp_sub h] at k
  --> k : m * (∫ (a : η → ℝ), G (a + m • v) ∂gauss η - 0 - ∫ (a : η → ℝ), m * v ⬝ᵥ v / 2 + cgf m G ∂gauss η) + ∫ (a : η → ℝ), 1 ∂gauss η ≤ exp (m * (cgf m G - cgf m G))
  · linarith [nonpos_of_mul_nonpos_right (b := _ - _) (by simpa using k) h0]
  --> k : m * (∫ (a : η → ℝ), G (a + m • v) - v ⬝ᵥ a ∂gauss η - ∫ (a : η → ℝ), m * v ⬝ᵥ v / 2 + cgf m G ∂gauss η) + ∫ (a : η → ℝ), 1 ∂gauss η ≤ …
  --> ⊢ Integrable (fun a => G (a + m • v)) (gauss η)
  all_goals exact Lip.int (by fun_prop)

#yield
variable [DecidableEq κ] {U U' : (κ → ℝ) → ℝ} {Q D : Matrix κ κ ℝ}

@[fun_prop] theorem Lip.st (h : Lip U) : Lip (St m Q U) := by unfold St; /-> ⊢ Lip fun h => cgf m fun g => U (h + root Q *ᵥ g) -/ fun_prop

#yield
theorem St_mono (h : Lip U) (h' : Lip U') (H : U ≤ U') : St m Q U ≤ St m Q U' := fun _ =>
  (sub_zero _).ge.trans (cgf_sub_le (by fun_prop) (by fun_prop) 0 fun _ => (sub_zero _).trans_le (H _))

#yield
theorem cgf_St (hU : Lip U) (hQ : 0 ≤ Q) (A : Matrix κ η ℝ) (h) :
    cgf m (fun z => St m Q U (h + A *ᵥ z)) = St m (A * Aᵀ + Q) U h := by
  have e : ((gauss η).prod (gauss κ)).map (fun p => A *ᵥ p.1 + root Q *ᵥ p.2) = (gauss κ).map (root (A * Aᵀ + Q) *ᵥ ·) :=
    Measure.ext_of_lintegral _ fun Φ hΦ => by
      --> Φ : (κ → ℝ) → ENNReal;  hΦ : Measurable Φ
      --> ⊢ ∫⁻ (a : κ → ℝ), Φ a ∂Measure.map (fun p => A *ᵥ p.1 + root Q *ᵥ p.2) ((gauss η).prod (gauss κ)) = ∫⁻ (a : κ → ℝ), Φ a ∂Measure.map (fun x => root (A * Aᵀ + Q) *ᵥ x) (gauss κ)
      rw [lintegral_map hΦ (by fun_prop), lintegral_map hΦ (by fun_prop), lintegral_prod _ (by fun_prop)]
      --> ⊢ ∫⁻ (x : η → ℝ), ∫⁻ (y : κ → ℝ), Φ (A *ᵥ (x, y).1 + root Q *ᵥ (x, y).2) ∂gauss κ ∂gauss η = ∫⁻ (a : κ → ℝ), Φ (root (A * Aᵀ + Q) *ᵥ a) ∂gauss κ
      refine gauss_add (.symm ((root_mul (add_nonneg (posSemidef_self_mul_conjTranspose A).nonneg hQ)).trans ?_)) hΦ
      --> ⊢ A * Aᴴ + Q = A * Aᵀ + root Q * (root Q)ᵀ
      rw [root_mul hQ]; /-> ⊢ A * Aᴴ + Q = A * Aᵀ + Q -/ rfl
  have : Measurable (ie m) := (ie_mono m).monotone.measurable
  have := hU.lw.continuous
  --> this : Continuous U
  replace e := congrArg (∫ x, ie m (U (h + x) - 0) ∂·) e
  --> e : ∫ (x : κ → ℝ), ie m (U (h + x) - 0) ∂… = ∫ (x : κ → ℝ), ie m (U (h + x) - 0) ∂…
  rw [integral_map, integral_map, integral_prod] at e
  --> e : ∫ (x : η → ℝ), ∫ (y : κ → ℝ), ie m (U (h + (A *ᵥ (x, y).1 + root Q *ᵥ (x, y).2)) - 0) ∂gauss κ ∂gauss η = ∫ (x : κ → ℝ), ie m (U (h + root (A * Aᵀ + Q) *ᵥ x) - 0) ∂gauss κ
  · simp (disch := fun_prop) only [int_ie_sub, ← add_assoc] at e
    --> e : ie m ((cgf m fun z => cgf m fun z_1 => U (h + A *ᵥ z + root Q *ᵥ z_1)) - 0) = ie m ((cgf m fun z => U (h + root (A * Aᵀ + Q) *ᵥ z)) - 0)
    exact sub_left_injective ((ie_mono m).injective e)
  --> e : ∫ (x : (η → ℝ) × (κ → ℝ)), ie m (U (h + (A *ᵥ x.1 + root Q *ᵥ x.2)) - 0) ∂(gauss η).prod (gauss κ) = ∫ (x : κ → ℝ), ie m (U (h + root (A * Aᵀ + Q) *ᵥ x) - 0) ∂gauss κ
  --> ⊢ Integrable (fun x => ie m (U (h + (A *ᵥ x.1 + root Q *ᵥ x.2)) - 0)) ((gauss η).prod (gauss κ))
  all_goals first | fun_prop | exact Measurable.aestronglyMeasurable (by fun_prop)

#yield
theorem St_add (hU : Lip U) (hD : 0 ≤ D) (hQ : 0 ≤ Q) : St m (D + Q) U = St m D (St m Q U) :=
  funext fun h => (root_mul hD ▸ cgf_St hU hQ (root D) h :).symm

#yield
theorem St_drift (hU : Lip U) (hD : 0 ≤ D) (h0 : 0 ≤ m) (u h) :
    St 0 D U (h + (m • D) *ᵥ u) - u ⬝ᵥ (m • D) *ᵥ u / 2 ≤ St m D U h := by
  refine le_of_eq_of_le ?_ (shift_le_cgf (by fun_prop) h0 (u ᵥ* root D))
  --> ⊢ … = ∫ (z : κ → ℝ), U (h + root D *ᵥ (z + m • u ᵥ* root D)) ∂gauss κ - m * u ᵥ* root D ⬝ᵥ u ᵥ* root D / 2
  rw [← dotProduct_mulVec]
  --> ⊢ … = … - m * u ⬝ᵥ root D *ᵥ u ᵥ* root D / 2
  simp [St, cgf, ← mulVec_transpose, mulVec_add, mulVec_smul, smul_mulVec, root_mul hD, add_assoc, add_comm (m • _)]

#yield
/-- The first `k` levels of the Parisi recursion. -/
def Val (m : ℕ → ℝ) (Q : ℕ → Matrix κ κ ℝ) : ℕ → ((κ → ℝ) → ℝ) → (κ → ℝ) → ℝ
  | 0, U => U
  | k + 1, U => Val m Q k (St (m k) (Q k) U)

variable {m : ℕ → ℝ} {Q : ℕ → Matrix κ κ ℝ} {k : ℕ}

@[fun_prop] theorem Lip.val (h : Lip U) : Lip (Val m Q k U) := by
  induction k generalizing U with
  --> ⊢ Lip (Val m Q 0 U)
  | zero => exact h
  --> ih : ∀ {U : (κ → ℝ) → ℝ}, Lip U → Lip (Val m Q k U)  ⊢ Lip (Val m Q (k + 1) U)
  | succ k ih => exact ih h.st

#yield
theorem Val_mono (h : Lip U) (h' : Lip U') (H : U ≤ U') : Val m Q k U ≤ Val m Q k U' := by
  induction k generalizing U U' with
  --> ⊢ Val m Q 0 U ≤ Val m Q 0 U'
  | zero => exact H
  --> ih : ∀ {U U' : (κ → ℝ) → ℝ}, Lip U → Lip U' → U ≤ U' → Val m Q k U ≤ Val m Q k U'
  --> ⊢ Val m Q (k + 1) U ≤ Val m Q (k + 1) U'
  | succ k ih => exact ih h.st h'.st (St_mono h h' H)

#yield
theorem Val_zero : Val m 0 k U = U := by
  have (m : ℝ) : St m 0 U = U := by funext h; /-> h : κ → ℝ  ⊢ St m 0 U h = U h -/ by_cases e : m = 0 <;> simp [St, root_zero, cgf, e]
  induction k <;> simp [Val, *]

#yield
theorem St_Val (h : Lip U) (hm : ∀ l < k, 0 ≤ m l ∧ m l ≤ m') : St m' D (Val m Q k U) ≤ Val m Q k (St m' D U) := by
  induction k generalizing U with
  --> hm : ∀ l < 0, 0 ≤ m l ∧ m l ≤ m'  ⊢ St m' D (Val m Q 0 U) ≤ Val m Q 0 (St m' D U)
  | zero => exact le_rfl
  | succ k ih =>
    --> ih : ∀ {U : (κ → ℝ) → ℝ}, Lip U → (∀ l < k, 0 ≤ m l ∧ m l ≤ m') → St m' D (Val m Q k U) ≤ Val m Q k (St m' D U)
    --> hm : ∀ l < k + 1, 0 ≤ m l ∧ m l ≤ m'  ⊢ St m' D (Val m Q (k + 1) U) ≤ Val m Q (k + 1) (St m' D U)
    obtain ⟨hm, h0, h1⟩ := Nat.forall_lt_succ_right.1 hm
    --> hm : ∀ m_1 < k, 0 ≤ m m_1 ∧ m m_1 ≤ m';  h0 : 0 ≤ m k;  h1 : m k ≤ m'
    refine (ih h.st hm).trans (Val_mono (k := k) h.st.st h.st.st fun x => ?_)
    --> x : κ → ℝ  ⊢ St m' D (St (m k) (Q k) U) x ≤ St (m k) (Q k) (St m' D U) x
    refine (cgf_comm (F := fun y z => U (x + root D *ᵥ y + root (Q k) *ᵥ z)) (by fun_prop) h0 h1).trans_eq ?_
    --> ⊢ (cgf (m k) fun z => cgf m' fun x_1 => U (x + root D *ᵥ x_1 + root (Q k) *ᵥ z)) = St (m k) (Q k) (St m' D U) x
    simp only [St, add_right_comm]

#yield
/-- Covariance may be taken from any levels and used first, with a drift. -/
theorem Val_convert {D : ℕ → Matrix κ κ ℝ} (hU : Lip U) (hD : ∀ l, 0 ≤ D l) (hQ : ∀ l, 0 ≤ Q l)
    (hm : ∀ j < k, ∀ l ≤ j, 0 ≤ m l ∧ m l ≤ m j) (u h) :
    St 0 (∑ l ∈ range k, D l) (Val m Q k U) (h + (∑ l ∈ range k, m l • D l) *ᵥ u) -
      u ⬝ᵥ (∑ l ∈ range k, m l • D l) *ᵥ u / 2 ≤ Val m (D + Q) k U h := by
  induction k generalizing U with
  --> hm : ∀ j < 0, ∀ l ≤ j, 0 ≤ m l ∧ m l ≤ m j
  --> ⊢ St 0 (∑ l ∈ range 0, D l) (Val m Q 0 U) (h + (∑ l ∈ range 0, m l • D l) *ᵥ u) - u ⬝ᵥ (∑ l ∈ range 0, m l • D l) *ᵥ u / 2 ≤ Val m (D + Q) 0 U h
  | zero => simp [St, root_zero, cgf, Val]
  | succ k ih =>
    --> ih : ∀ {U : (κ → ℝ) → ℝ}, Lip U → (∀ j < k, ∀ l ≤ j, 0 ≤ m l ∧ m l ≤ m j) → St 0 (∑ l ∈ range k, D l) (Val m Q k U) (h + (∑ l ∈ range k, m l • D l) *ᵥ u) - u ⬝ᵥ (∑ l ∈ range k, m l • D l) *ᵥ u / 2 ≤ Val m (D + Q) k U h
    --> hm : ∀ j < k + 1, ∀ l ≤ j, 0 ≤ m l ∧ m l ≤ m j
    --> ⊢ St 0 (∑ l ∈ range (k + 1), D l) (Val m Q (k + 1) U) (h + (∑ l ∈ range (k + 1), m l • D l) *ᵥ u) - u ⬝ᵥ (∑ l ∈ range (k + 1), m l • D l) *ᵥ u / 2 ≤ Val m (D + Q) (k + 1) U h
    obtain ⟨hm, h1⟩ := Nat.forall_lt_succ_right.1 hm
    --> hm : ∀ m_1 < k, ∀ l ≤ m_1, 0 ≤ m l ∧ m l ≤ m m_1;  h1 : ∀ l ≤ k, 0 ≤ m l ∧ m l ≤ m k
    simp only [Val, sum_range_succ, Pi.add_apply, St_add hU (hD k) (hQ k), add_mulVec, dotProduct_add]
    --> ⊢ St 0 (∑ l ∈ range k, D l + D k) (Val m Q k (St (m k) (Q k) U)) (h + ((∑ l ∈ range k, m l • D l) *ᵥ u + (m k • D k) *ᵥ u)) - (u ⬝ᵥ (∑ l ∈ range k, m l • D l) *ᵥ u + u ⬝ᵥ (m k • D k) *ᵥ u) / 2 ≤ Val m (D + Q) k (St (m k) (D k) (St (m k) (Q k) U)) h
    grw [← ih hU.st.st hm, St_add hU.st.val (sum_nonneg fun l _ => hD l) (hD k), add_div, sub_add_eq_sub_sub_swap]
    --> ⊢ St 0 (∑ i ∈ range k, D i) (St 0 (D k) (Val m Q k (St (m k) (Q k) U))) … - u ⬝ᵥ (m k • D k) *ᵥ u / 2 - … / 2 ≤ St 0 (∑ l ∈ range k, D l) (Val m Q k (St (m k) (D k) (St (m k) (Q k) U))) (h + (∑ l ∈ range k, m l • D l) *ᵥ u) - u ⬝ᵥ (∑ l ∈ range k, m l • D l) *ᵥ u / 2
    refine sub_le_sub_right (cgf_sub_le ?_ ?_ _ fun g => le_trans ?_
      ((St_drift hU.st.val (hD k) (h1 k le_rfl).1 u _).trans (St_Val hU.st (fun l hl => h1 l hl.le) _))) _
    --> ⊢ Lip fun g => St 0 (D k) (Val m Q k (St (m k) (Q k) U)) (h + … + root (∑ i ∈ range k, D i) *ᵥ g)
    exacts [by fun_prop, by fun_prop, le_of_eq (by congr 2; /-> g : κ → ℝ  ⊢ … + root (∑ i ∈ range k, D i) *ᵥ g = h + (∑ l ∈ range k, m l • D l) *ᵥ u + root (∑ l ∈ range k, D l) *ᵥ g + (m k • D k) *ᵥ u -/ abel)]

#yield
end AMP

end
end

section -- AMP.Control


/-! The value of a controlled Gaussian martingale is at most that of the cascade. -/

noncomputable section
namespace AMP
open MeasureTheory Finset Matrix
open ProbabilityTheory hiding cgf
open HR (gauss cgf pair)
open scoped MatrixOrder

variable {κ η : Type} {Ω S : Type*} [Fintype κ] [Fintype η] [DecidableEq κ] {mΩ : MeasurableSpace Ω} {P : Measure Ω}
  [IsProbabilityMeasure P] {mS : MeasurableSpace S} {s : Ω → S} {z : Ω → η → ℝ} {U : (κ → ℝ) → ℝ}

theorem Fresh.integral_le (h : Fresh mS s z P) {H : S × (η → ℝ) → ℝ} {V : Ω → ℝ} (hH : Measurable H)
    (hi : Integrable (fun ω => H (s ω, z ω)) P) (hV : Integrable V P) (k : ∀ ω, ∫ y, H (s ω, y) ∂gauss η ≤ V ω) :
    ∫ ω, H (s ω, z ω) ∂P ≤ ∫ ω, V ω ∂P := by
  obtain ⟨μ, _, h⟩ := h
  --> μ : Measure S;  left✝ : IsProbabilityMeasure μ
  --> h : MeasurePreserving (fun ω => (s ω, z ω)) P (μ.prod (gauss η))
  have i := (h.integrable_comp hH.aestronglyMeasurable).1 hi
  --> i : Integrable H (μ.prod (gauss η))
  have h' := measurePreserving_fst.comp h
  --> h' : MeasurePreserving (Prod.fst ∘ fun ω => (s ω, z ω)) P μ
  refine le_of_eq_of_le ?_ (integral_mono (h'.integrable_comp_of_integrable i.integral_prod_left) hV k)
  --> ⊢ ∫ (ω : Ω), H (s ω, z ω) ∂P = ∫ (x : Ω), ((fun x => ∫ (y : η → ℝ), H (x, y) ∂gauss η) ∘ Prod.fst ∘ fun ω => (s ω, z ω)) x ∂P
  exact ((h.hasLaw.integral_comp i.1).trans (integral_prod _ i)).trans (h'.hasLaw.integral_comp i.integral_prod_left.1).symm

#yield
theorem Fresh.law (h : Fresh mS s z P) (a) : MeasurePreserving (z · a) P (gaussianReal 0 1) :=
  have ⟨_, _, h⟩ := h
  (measurePreserving_eval _ a).comp (measurePreserving_snd.comp h)

#yield
theorem Fresh.L2 (h : Fresh mS s z P) (a) : MemLp (z · a) 2 P := IsGaussian.memLp_two_id.comp_measurePreserving (h.law a)

#yield
theorem St_zero (Q h) : St 0 Q U h = ∫ g, U (h + root Q *ᵥ g) ∂gauss κ := if_pos rfl

#yield
theorem measurable_St (hU : Lip U) {h : S → κ → ℝ} {Q : S → Matrix κ κ ℝ} (hh : Measurable h)
    (hQ : ∀ i j, Measurable (Q · i j)) : Measurable fun a => St 0 (Q a) U (h a) := by
  have : Measurable fun p : S × (κ → ℝ) => U (h p.1 + root (Q p.1) *ᵥ p.2) := hU.lw.continuous.measurable.comp
    ((hh.comp measurable_fst).add (measurable_mulVec (fun i j => ((measurable_root hQ).2 i j).comp measurable_fst) measurable_snd))
  simp only [St_zero]
  --> ⊢ Measurable fun a => ∫ (g : κ → ℝ), U (h a + root (Q a) *ᵥ g) ∂gauss κ
  exact (this.stronglyMeasurable.integral_prod_right' (ν := gauss κ)).measurable

#yield
theorem integrable_St (hU : Lip U) {h : Ω → κ → ℝ} {Q : Ω → Matrix κ κ ℝ} (hh : Integrable h P)
    (hQ : ∀ i j, Measurable (Q · i j)) (h0 : ∀ ω, 0 ≤ Q ω) (hi : ∀ i, Integrable (Q · i i) P) :
    Integrable (fun ω => St 0 (Q ω) U (h ω)) P := by
  have (i j : κ) : Integrable (fun ω => root (Q ω) i j) P := by
    refine ((hi i).fun_add (integrable_const 1)).mono' ((measurable_root hQ).2 i j).aestronglyMeasurable (.of_forall fun ω => ?_)
    --> ω : Ω  ⊢ ‖root (Q ω) i j‖ ≤ Q ω i i + 1
    have := (single_le_sum (fun j _ => mul_self_nonneg (root (Q ω) i j)) (mem_univ j)).trans_eq
      (congrFun₂ (root_mul (h0 ω)) i i)
    --> this : root (Q ω) i j * root (Q ω) i j ≤ Q ω i i
    exact abs_le.2 ⟨by nlinarith, by nlinarith⟩
  have : Integrable (fun p => root (Q p.1) *ᵥ p.2) (P.prod (gauss κ)) := .of_eval fun i =>
    integrable_finsetSum _ fun j _ => (this i j).mul_prod
      (integrable_eval (μ := fun _ => gaussianReal 0 1) (i := j) IsGaussian.integrable_id)
  simp only [St_zero]
  --> ⊢ Integrable (fun ω => ∫ (g : κ → ℝ), U (h ω + root (Q ω) *ᵥ g) ∂gauss κ) P
  exact (hU.int_comp ((hh.comp_fst _).add this)).integral_prod_left

#yield
theorem dot_le_St (hU : Lip U) {w : κ → ℝ} (H : ∀ h, w ⬝ᵥ h ≤ U h) (Q h) : w ⬝ᵥ h ≤ St 0 Q U h := by
  refine le_trans ?_ (St_mono (.dot w) hU H h)
  --> ⊢ w ⬝ᵥ h ≤ St 0 Q (fun x => w ⬝ᵥ x) h
  have := @isGaussian_gauss
  --> this : ∀ {κ : Type} [inst : Fintype κ], IsGaussian (gauss κ)
  simp [St_zero, dotProduct_mulVec, integral_add _ (Lip.dot _).int, integral_dot]

#yield
theorem integral_form {u : Ω → κ → ℝ} {A : Ω → Matrix κ η ℝ} (h : ∀ x y, Integrable (fun ω => A ω x y * (u ω x * z ω y)) P) :
    Integrable (fun ω => u ω ⬝ᵥ A ω *ᵥ z ω) P ∧
      ∫ ω, u ω ⬝ᵥ A ω *ᵥ z ω ∂P = ∑ x, ∑ y, ∫ ω, A ω x y * (u ω x * z ω y) ∂P := by
  simp only [dotProduct, mulVec, mul_sum, mul_left_comm (u _ _), ← Fintype.sum_prod_type']
  --> ⊢ Integrable (fun ω => ∑ x, A ω x.1 x.2 * (u ω x.1 * z ω x.2)) P ∧ ∫ (ω : Ω), ∑ x, A ω x.1 x.2 * (u ω x.1 * z ω x.2) ∂P = ∑ x, ∫ (ω : Ω), A ω x.1 x.2 * (u ω x.1 * z ω x.2) ∂P
  exact ⟨integrable_finsetSum _ fun _ _ => h _ _, integral_finsetSum _ fun _ _ => h _ _⟩

#yield
theorem Fresh.step (hz : Fresh mS s z P) (hU : Lip U) {h : S → κ → ℝ} {Q : S → Matrix κ κ ℝ} {A : S → Matrix κ η ℝ}
    {V : Ω → ℝ} (hh : Measurable h) (hQ : ∀ i j, Measurable (Q · i j)) (hA : ∀ i j, Measurable (A · i j))
    (h0 : ∀ a, 0 ≤ Q a) (hi : Integrable (fun ω => St 0 (Q (s ω)) U (h (s ω) + A (s ω) *ᵥ z ω)) P)
    (hV : Integrable V P) (k : ∀ ω, St 0 (A (s ω) * (A (s ω))ᵀ + Q (s ω)) U (h (s ω)) ≤ V ω) :
    ∫ ω, St 0 (Q (s ω)) U (h (s ω) + A (s ω) *ᵥ z ω) ∂P ≤ ∫ ω, V ω ∂P :=
  hz.integral_le (H := fun p => St 0 (Q p.1) U (h p.1 + A p.1 *ᵥ p.2))
    (measurable_St hU (.add (by fun_prop) (measurable_mulVec (by fun_prop) (by fun_prop))) (by fun_prop)) hi hV
    fun ω => by simpa only [← cgf_St hU (h0 _), cgf, if_true] using k ω

#yield
theorem simplex_bdd {w : Ω → κ → ℝ} (h : Measurable w) (hs : ∀ ω, w ω ∈ stdSimplex ℝ κ) (x p) : MemLp (w · x) p P :=
  memLp_of_bounded (.of_forall fun ω => mem_Icc_of_mem_stdSimplex (hs ω) x) h.eval.aestronglyMeasurable p

#yield
theorem control (hU : Lip U) (hU' : ∀ h x, h x ≤ U h) {m : ℕ → ℝ} {k J : ℕ} (hk : 0 < k)
    (hm : ∀ j < k, ∀ l ≤ j, 0 ≤ m l ∧ m l ≤ m j) (F : Filtration ℕ mΩ) {z : ℕ → Ω → η → ℝ}
    (A : ℕ → Ω → Matrix κ η ℝ) (u : ℕ → Ω → κ → ℝ) (w : Ω → κ → ℝ) (D : ℕ → ℕ → Matrix κ κ ℝ) (H : Matrix κ κ ℝ)
    (g : ℕ → κ → κ → ℝ) (b : κ → ℝ) (hf : ∀ j < J, Fresh (F j) id (z j) P) (hz : ∀ j < J, Measurable[F (j + 1)] (z j))
    (hD : ∀ j l, 0 ≤ D j l) (hA : ∀ j x a, Measurable[F j] (A j · x a)) (hA2 : ∀ j x a, MemLp (A j · x a) 2 P)
    (hu : ∀ j, Measurable[F j] (u j)) (hu2 : ∀ j x, MemLp (u j · x) 2 P) (hw : Measurable w)
    (hs : ∀ ω, w ω ∈ stdSimplex ℝ κ) (g1 : ∀ j x y, ∫ ω, w ω x * u j ω y ∂P = g j x y)
    (g2 : ∀ j x y, ∫ ω, u j ω x * u j ω y ∂P = g j x y)
    (h0 : ∀ j ≤ J, ∀ ω, 0 ≤ H + ∑ i ∈ range j, (∑ l ∈ range k, D i l - A i ω * (A i ω)ᵀ)) :
    ∑ x, (∫ ω, w ω x ∂P) * b x + ∑ j ∈ range J, (∑ x, ∑ a, ∫ ω, A j ω x a * (w ω x * z j ω a) ∂P +
      ∑ l ∈ range k, m l * pair (D j l) (g j) / 2) ≤ Val m (Pi.single 0 H + ∑ j ∈ range J, D j) k U b := by
  obtain ⟨B, eB⟩ : ∃ B : ℕ → Matrix κ κ ℝ, ∀ j, B j = ∑ l ∈ range k, m l • D j l := ⟨_, fun _ => rfl⟩
  let Q j ω := H + ∑ i ∈ range j, (∑ l ∈ range k, D i l - A i ω * (A i ω)ᵀ)
  let h j ω := b + ∑ i ∈ range j, (B i *ᵥ u i ω + A i ω *ᵥ z i ω)
  let V j ω := St 0 (Q j ω) (Val m (∑ i ∈ Ico j J, D i) k U) (h j ω)
  have hD' (s : Finset ℕ) : 0 ≤ ∑ i ∈ s, D i := sum_nonneg fun j _ => hD j
  have mQ (j x y) : Measurable[F j] (Q j · x y) := by
    simp only [Q, Matrix.sub_apply, Matrix.add_apply, Matrix.sum_apply, mul_apply]
    --> ⊢ Measurable fun x_1 => H x y + ∑ c ∈ range j, (∑ c_1 ∈ range k, D c c_1 x y - ∑ j, A c x_1 x j * (A c x_1)ᵀ j y)
    exact .const_add (Finset.measurable_sum _ fun i hi => ((Finset.measurable_sum _ fun a _ =>
      (hA i x a).mul (hA i y a)).const_sub _).mono (F.mono (mem_range_le hi)) le_rfl) _
  have mB (j) : Measurable[F j] (B j *ᵥ u j ·) := measurable_mulVec (fun _ _ => measurable_const) (hu j)
  have mh (j) (hj : j ≤ J) : Measurable[F j] (h j) := .const_add (Finset.measurable_sum _ fun i hi =>
    have hi := mem_range.1 hi
    ((mB i).mono (F.mono hi.le) le_rfl).add (measurable_mulVec (fun _ _ => (hA ..).mono (F.mono hi.le) le_rfl)
      ((hz i (hi.trans_le hj)).mono (F.mono hi) le_rfl))) _
  have iV (j) (hj : j ≤ J) : Integrable (V j) P := by
    refine integrable_St hU.val ((integrable_const _).add (integrable_finsetSum _ fun i hi => .add ?_ ?_))
      (fun _ _ => (mQ ..).mono (F.le j) le_rfl) (h0 j hj) fun x => ?_
    --> i : ℕ;  hi : i ∈ range j  ⊢ Integrable (fun ω => B i *ᵥ u i ω) P
    · exact .of_eval fun x => integrable_finsetSum _ fun y _ => ((hu2 i y).integrable one_le_two).const_mul _
    --> i : ℕ;  hi : i ∈ range j  ⊢ Integrable (fun ω => A i ω *ᵥ z i ω) P
    · exact .of_eval fun x => integrable_finsetSum _ fun a _ => (hA2 i x a).integrable_mul ((hf i (by grind only [mem_range])).L2 a)
    --> x : κ  ⊢ Integrable (fun x_1 => Q j x_1 x x) P
    simp only [Q, Matrix.sub_apply, Matrix.add_apply, Matrix.sum_apply, mul_apply]
    --> ⊢ Integrable (fun x_1 => H x x + ∑ c ∈ range j, (∑ c_1 ∈ range k, D c c_1 x x - ∑ j, A c x_1 x j * (A c x_1)ᵀ j x)) P
    exact (integrable_const _).add (integrable_finsetSum _ fun i _ => (integrable_const _).sub
      (integrable_finsetSum _ fun a _ => (hA2 i x a).integrable_mul (hA2 i x a)))
  have I {v : Ω → κ → ℝ} (j) (hv : ∀ x, MemLp (v · x) 2 P) := integral_form (u := v) (z := u j) (A := fun _ => B j)
    fun x y => ((hv x).integrable_mul (hu2 j y)).const_mul _
  --> I : ∀ {v : Ω → κ → ℝ} (j : ℕ), (∀ (x : κ), MemLp (fun x_1 => v x_1 x) 2 P) → Integrable (fun ω => v ω ⬝ᵥ B j *ᵥ u j ω) P ∧ ∫ (ω : Ω), v ω ⬝ᵥ B j *ᵥ u j ω ∂P = ∑ x, ∑ y, ∫ (ω : Ω), B j x y * (v ω x * u j ω y) ∂P
  have key (j) (hj : j ≤ J) : ∫ ω, V j ω ∂P - ∑ i ∈ range j, pair (B i) (g i) / 2 ≤
      Val m (Pi.single 0 H + ∑ j ∈ range J, D j) k U b := by
    induction j with
    | zero =>
      --> hj : 0 ≤ J
      --> ⊢ ∫ (ω : Ω), V 0 ω ∂P - ∑ i ∈ range 0, pair (B i) (g i) / 2 ≤ Val m (Pi.single 0 H + ∑ j ∈ range J, D j) k U b
      have : 0 ≤ H := by simpa using h0 0 hj (nonempty_of_isProbabilityMeasure P).some
      simpa [V, Q, h, hk] using Val_convert hU (Pi.single_nonneg (i := 0) (α := fun _ => Matrix κ κ ℝ) |>.2 this) (hD' (range J)) hm 0 b
    | succ j ih =>
      --> ih : j ≤ J → ∫ (ω : Ω), V j ω ∂P - ∑ i ∈ range j, pair (B i) (g i) / 2 ≤ Val m (Pi.single 0 H + ∑ j ∈ range J, D j) k U b
      --> hj : j + 1 ≤ J  ⊢ ∫ (ω : Ω), V (j + 1) ω ∂P - ∑ i ∈ range (j + 1), pair (B i) (g i) / 2 ≤ …
      have hj' := Nat.le_of_succ_le hj
      --> hj' : j ≤ J
      have e (ω) : h (j + 1) ω = h j ω + B j *ᵥ u j ω + A j ω *ᵥ z j ω := by simp only [h, sum_range_succ, add_assoc]
      have i := (I j (hu2 j)).1.div_const 2
      --> i : Integrable (fun x => u j x ⬝ᵥ B j *ᵥ u j x / 2) P
      have := (hf j hj).step hU.val ((mh j hj').fun_add (mB j)) (Q := Q (j + 1)) ?_ (hA j) (h0 _ hj)
        (by simpa only [V, e, id] using iV _ hj) ((iV j hj').fun_add i) fun ω => ?_
      --> this : ∫ (ω : Ω), St 0 (Q (j + 1) (id ω)) (Val m (∑ i ∈ Ico (j + 1) J, D i) k U) (h j (id ω) + B j *ᵥ u j (id ω) + A j (id ω) *ᵥ z j ω) ∂P ≤ ∫ (ω : Ω), V j ω + u j ω ⬝ᵥ B j *ᵥ u j ω / 2 ∂P
      · simp only [integral_add (iV j hj') i, integral_div, (I j (hu2 j)).2, integral_const_mul, g2, id, ← e] at this
        --> this : ∫ (ω : Ω), St 0 (Q (j + 1) ω) … (h (j + 1) ω) ∂P ≤ ∫ (a : Ω), V j a ∂P + (∑ x, ∑ x_1, B j x x_1 * g j x x_1) / 2
        rw [sum_range_succ]
        --> ⊢ ∫ (ω : Ω), V (j + 1) ω ∂P - (∑ x ∈ range j, pair (B x) (g x) / 2 + pair (B j) (g j) / 2) ≤ …
        unfold pair at ih ⊢
        --> ih : j ≤ J → ∫ (ω : Ω), V j ω ∂P - ∑ i ∈ range j, (∑ x, ∑ y, B i x y * g i x y) / 2 ≤ …
        --> ⊢ ∫ (ω : Ω), V (j + 1) ω ∂P - (∑ x ∈ range j, (∑ x_1, ∑ y, B x x_1 y * g x x_1 y) / 2 + (∑ x, ∑ y, B j x y * g j x y) / 2) ≤ …
        linarith [ih hj']
      --> ⊢ ∀ (i j_1 : κ), Measurable fun x => Q (j + 1) x i j_1
      · simp only [Q, sum_range_succ, ← add_assoc]
        --> ⊢ ∀ (i j_1 : κ), Measurable fun x => (H + ∑ x_1 ∈ range j, (∑ l ∈ range k, D x_1 l - A x_1 x * (A x_1 x)ᵀ) + (∑ l ∈ range k, D j l - A j x * (A j x)ᵀ)) i j_1
        exact fun x y => (mQ j x y).add ((Finset.measurable_sum _ fun a _ => (hA j x a).mul (hA j y a)).const_sub _)
      --> ω : Ω
      --> ⊢ St 0 (A j (id ω) * (A j (id ω))ᵀ + Q (j + 1) (id ω)) (Val m (∑ i ∈ Ico (j + 1) J, D i) k U) (h j (id ω) + B j *ᵥ u j (id ω)) ≤ V j ω + u j ω ⬝ᵥ B j *ᵥ u j ω / 2
      rw [id, show A j ω * (A j ω)ᵀ + Q (j + 1) ω = Q j ω + ∑ l ∈ range k, D j l by simp only [Q, sum_range_succ]; /-> ⊢ A j ω * (A j ω)ᵀ + (H + (∑ i ∈ range j, (∑ l ∈ range k, D i l - A i ω * (A i ω)ᵀ) + (∑ l ∈ range k, D j l - A j ω * (A j ω)ᵀ))) = H + ∑ i ∈ range j, (∑ l ∈ range k, D i l - A i ω * (A i ω)ᵀ) + ∑ l ∈ range k, D j l -/ abel,
        St_add hU.val (h0 j hj' ω) (sum_nonneg fun l _ => hD j l), ← sub_le_iff_le_add]
      --> ⊢ St 0 (H + ∑ i ∈ range j, (∑ l ∈ range k, D i l - A i ω * (A i ω)ᵀ)) (St 0 (∑ i ∈ range k, D j i) …) (h j ω + B j *ᵥ u j ω) - u j ω ⬝ᵥ B j *ᵥ u j ω / 2 ≤ V j ω
      refine cgf_sub_le (by fun_prop) (by fun_prop) _ fun _ => ?_
      --> ⊢ St 0 (∑ i ∈ range k, D j i) … (h j ω + B j *ᵥ u j ω + root (H + ∑ i ∈ range j, (∑ l ∈ range k, D i l - A i ω * (A i ω)ᵀ)) *ᵥ x✝) - u j ω ⬝ᵥ B j *ᵥ u j ω / 2 ≤ Val m (∑ i ∈ Ico j J, D i) k U (h j ω + root (Q j ω) *ᵥ x✝)
      rw [add_right_comm, sum_eq_sum_Ico_succ_bot hj, eB]
      --> ⊢ St 0 (∑ i ∈ range k, D j i) … (h j ω + … + (∑ l ∈ range k, m l • D j l) *ᵥ u j ω) - u j ω ⬝ᵥ (∑ l ∈ range k, m l • D j l) *ᵥ u j ω / 2 ≤ Val m (D j + ∑ k ∈ Ico (j + 1) J, D k) k U (h j ω + root (Q j ω) *ᵥ x✝)
      exact Val_convert hU (hD j) (hD' _) hm _ _
  have bw := simplex_bdd (P := P) hw hs
  --> bw : ∀ (x : κ) (p : ENNReal), MemLp (fun x_1 => w x_1 x) p P
  have i0 (x) (_ : x ∈ univ) := ((bw x 1).integrable le_rfl).mul_const (b x)
  --> i0 : ∀ x ∈ univ, Integrable (fun x_2 => w x_2 x * b x) P
  have i1 := fun j => I j (bw · 2)
  --> i1 : ∀ (j : ℕ), Integrable (fun ω => w ω ⬝ᵥ B j *ᵥ u j ω) P ∧ ∫ (ω : Ω), w ω ⬝ᵥ B j *ᵥ u j ω ∂P = ∑ x, ∑ y, ∫ (ω : Ω), B j x y * (w ω x * u j ω y) ∂P
  have i2 (j) (hj : j ∈ range J) := integral_form (u := w) (z := z j) (A := A j) fun x a =>
    (hA2 j x a).integrable_mul (q := 2) (((hf j (mem_range.1 hj)).L2 a).mul' (bw x ⊤))
  --> i2 : ∀ j ∈ range J, Integrable (fun ω => w ω ⬝ᵥ A j ω *ᵥ z j ω) P ∧ ∫ (ω : Ω), w ω ⬝ᵥ A j ω *ᵥ z j ω ∂P = ∑ x, ∑ y, ∫ (ω : Ω), A j ω x y * (w ω x * z j ω y) ∂P
  have i3 := fun j hj => (i1 j).1.fun_add (i2 j hj).1
  --> i3 : ∀ j ∈ range J, Integrable (fun i => w i ⬝ᵥ B j *ᵥ u j i + w i ⬝ᵥ A j i *ᵥ z j i) P
  have := integral_mono ((integrable_finsetSum _ i0).fun_add (integrable_finsetSum _ i3)) (iV J le_rfl) fun ω => ?_
  --> this : ∫ (x : Ω), ∑ i, w x i * b i + ∑ i ∈ range J, (w x ⬝ᵥ B i *ᵥ u i x + w x ⬝ᵥ A i x *ᵥ z i x) ∂P ≤ ∫ (x : Ω), V J x ∂P
  · grw [← key J le_rfl, ← this, integral_add (integrable_finsetSum _ i0) (integrable_finsetSum _ i3),
      integral_finsetSum _ i0, integral_finsetSum _ i3, add_sub_assoc, ← sum_sub_distrib]
    --> ⊢ … ≤ ∑ i, ∫ (a : Ω), w a i * b i ∂P + ∑ x ∈ range J, (∫ (a : Ω), w a ⬝ᵥ B x *ᵥ u x a + w a ⬝ᵥ A x a *ᵥ z x a ∂P - pair (B x) (g x) / 2)
    refine add_le_add (by simp only [integral_mul_const, le_rfl]) (sum_le_sum fun j hj => ?_)
    --> j : ℕ;  hj : j ∈ range J
    --> ⊢ … + … ≤ ∫ (a : Ω), w a ⬝ᵥ B j *ᵥ u j a + w a ⬝ᵥ A j a *ᵥ z j a ∂P - pair (B j) (g j) / 2
    have : ∑ x, ∑ y, B j x y * g j x y = ∑ l ∈ range k, m l * pair (D j l) (g j) := by
      simp only [eB, pair, Matrix.sum_apply, sum_mul, mul_sum, Matrix.smul_apply, smul_eq_mul, mul_assoc]
      --> ⊢ ∑ x, ∑ x_1, ∑ x_2 ∈ range k, m x_2 * (D j x_2 x x_1 * g j x x_1) = ∑ l ∈ range k, ∑ x, ∑ i, m l * (D j l x i * g j x i)
      exact sum_comm_cycle
    simp only [integral_add (i1 j).1 (i2 j hj).1, (i1 j).2, (i2 j hj).2, integral_const_mul, g1, ← sum_div, ← this]
    --> ⊢ … + (∑ x, ∑ y, B j x y * g j x y) / 2 ≤ ∑ x, ∑ x_1, B j x x_1 * g j x x_1 + ∑ x, ∑ a, ∫ (ω : Ω), A j ω x a * (w ω x * z j ω a) ∂P - pair (B j) (g j) / 2
    unfold pair; /-> ⊢ … ≤ … - (∑ x, ∑ y, B j x y * g j x y) / 2 -/ linarith
  --> ω : Ω  ⊢ ∑ i, w ω i * b i + ∑ i ∈ range J, (w ω ⬝ᵥ B i *ᵥ u i ω + w ω ⬝ᵥ A i ω *ᵥ z i ω) ≤ V J ω
  simp only [V, Ico_self, sum_empty, Val_zero, ← dotProduct_add, ← dotProduct_sum, ← dotProduct.eq_1]
  --> ⊢ w ω ⬝ᵥ (b + ∑ i ∈ range J, (B i *ᵥ u i ω + A i ω *ᵥ z i ω)) ≤ St 0 (Q J ω) U (h J ω)
  exact dot_le_St hU (fun h => (convex_Iic (U h)).sum_mem (fun x _ => (hs ω).1 x) (hs ω).2 fun x _ => hU' h x) _ _

#yield
end AMP

end
end

section -- AMP.Soft



/-! The algorithmic lower bound: `n` independent sites, the strong law, and Fatou's lemma. -/

noncomputable section
namespace AMP
open MeasureTheory ProbabilityTheory Finset Matrix Univ Filter Topology
open HR (gauss sgn gBest Gval)
open scoped ENNReal

variable {Ω ι X : Type*} {mΩ : MeasurableSpace Ω} [Fintype ι] [Fintype X] [LinearOrder X]

/-- The statistic `Y` of `n` independent sites tends to `y` almost surely. -/
def Lim (P : Measure Ω) (Y : ∀ n, (Fin n → Ω) → ℝ) (y : ℝ) : Prop :=
  ∀ᵐ ω ∂Measure.infinitePi fun _ : ℕ => P, Tendsto (fun n => Y n (ω ·)) atTop (𝓝 y)

variable {P : Measure Ω} {Y Y' : ∀ n, (Fin n → Ω) → ℝ} {y y' θ : ℝ} {u v : Ω → ℝ} {m : Ω → X → ℝ} {n J : ℕ}
  {F : Filtration ℕ mΩ} {z f : ℕ → Ω → ι → ℝ}

theorem Lim.const (y : ℝ) : Lim P (fun _ _ => y) y := .of_forall fun _ => tendsto_const_nhds

#yield
theorem Lim.mul (h : Lim P Y y) (h' : Lim P Y' y') : Lim P (fun n ω => Y n ω * Y' n ω) (y * y') :=
  (h.and h').mono fun _ h => h.1.mul h.2

#yield
theorem Lim.sub (h : Lim P Y y) (h' : Lim P Y' y') : Lim P (fun n ω => Y n ω - Y' n ω) (y - y') :=
  (h.and h').mono fun _ h => h.1.sub h.2

#yield
theorem Lim.sum {K : Type*} (s : Finset K) {Y : K → ∀ n, (Fin n → Ω) → ℝ} {y : K → ℝ}
    (h : ∀ k ∈ s, Lim P (Y k) (y k)) : Lim P (fun n ω => ∑ k ∈ s, Y k n ω) (∑ k ∈ s, y k) :=
  (s.eventually_all.2 h).mono fun _ => tendsto_finsetSum s

#yield
theorem Lim.congr (h : Lim P Y y) (e : ∀ n > 0, ∀ ω, Y n ω = Y' n ω) (e' : y = y') : Lim P Y' y' :=
  e' ▸ h.mono fun _ h => h.congr' ((eventually_gt_atTop 0).mono fun n hn => e n hn _)

#yield
def samp (u : Ω → ℝ) (ω : Fin n → Ω) (i : Fin n) : ℝ := u (ω i) / √n

def dirs (θ : ℝ) (f : ℕ → Ω → ι → ℝ) (ω : Fin n → Ω) (p : ℕ × ι) : Fin n → ℝ := θ • samp (f p.1 · p.2) ω

theorem measurable_obs {j : ℕ} (h : ∀ k ≤ j, Measurable (f k)) (t p) :
    Measurable fun ω : Fin n → Ω => obs (dirs θ f ω) j t p := by
  have := h j le_rfl
  --> this : Measurable (f j)
  simp only [obs, LinearMap.coe_mk, AddHom.coe_mk, res, Pi.sub_apply, Finset.sum_apply, Pi.smul_apply, mulVec,
    dotProduct, dirs, samp, smul_eq_mul]
  --> ⊢ Measurable fun ω => ∑ i, skew t p.1 i * (θ * (f j (ω i) p.2 / √↑n)) - ∑ c ∈ past ι (j + 1), (∑ i, θ * (f c.1 (ω i) c.2 / √↑n) * ∑ i_1, skew t i i_1 * (θ * (f j (ω i_1) p.2 / √↑n))) * (θ * (f c.1 (ω p.1) c.2 / √↑n))
  refine .sub (by fun_prop) (Finset.measurable_sum _ fun q hq => ?_)
  --> q : ℕ × ι;  hq : q ∈ past ι (j + 1)
  --> ⊢ Measurable fun ω => (∑ i, θ * (f q.1 (ω i) q.2 / √↑n) * …) * (θ * (f q.1 (ω p.1) q.2 / √↑n))
  have := h q.1 (by simpa [Nat.lt_succ_iff] using hq)
  --> this : Measurable (f q.1)
  fun_prop

#yield
omit [Fintype ι] in
theorem measurable_sites {z : Ω → ι → ℝ} (h : Measurable z) :
    Measurable fun (ω : Fin n → Ω) (p : Fin n × ι) => z (ω p.1) p.2 := by fun_prop

#yield
variable [IsProbabilityMeasure P]

theorem lim_avg (h : Integrable u P) : Lim P (fun n ω => (∑ i, u (ω i)) / n) (∫ ω, u ω ∂P) := by
  have e := measurePreserving_eval_infinitePi fun _ : ℕ => P
  --> e : ∀ (i : ℕ), MeasurePreserving (Function.eval i) (Measure.infinitePi fun x => P) P
  have d (i : ℕ) : IdentDistrib (fun ω : ℕ → Ω => u (ω i)) u (.infinitePi fun _ => P) P :=
    ((e i).hasLaw.identDistrib .id).comp_of_aemeasurable ((e i).map_eq.symm ▸ h.aemeasurable)
  --> d : ∀ (i : ℕ), IdentDistrib (fun ω => u (ω i)) u (Measure.infinitePi fun x => P) P
  have hi := (iIndepFun_infinitePi (P := fun _ : ℕ => P) fun _ => measurable_id).comp₀ (fun _ => u)
    (fun i => (e i).aemeasurable) fun i => h.aemeasurable.mono_measure (e i).map_eq.le
  --> hi : iIndepFun (fun i => u ∘ fun ω => id (ω i)) (Measure.infinitePi fun x => P)
  simpa only [Lim, (d 0).integral_eq, sum_range] using strong_law_ae_real (fun i (ω : ℕ → Ω) => u (ω i))
    ((d 0).integrable_iff.2 h) (fun _ _ => hi.indepFun) fun i => (d i).trans (d 0).symm

#yield
theorem lim_dot (hu : MemLp u 2 P) (hv : MemLp v 2 P) : Lim P (fun _ ω => samp u ω ⬝ᵥ samp v ω) (∫ ω, u ω * v ω ∂P) :=
  (lim_avg (hu.integrable_mul hv)).congr (by simp [dotProduct, samp, div_mul_div_comm, sum_div]) rfl

#yield
theorem lim_form (hm : Measurable m) (hs : ∀ ω, m ω ∈ stdSimplex ℝ X) (hu : MemLp u 2 P) (hv : MemLp v 2 P) :
    Lim P (fun n ω => samp u ω ⬝ᵥ skew (softv fun i => m (ω i)) *ᵥ samp v ω / n)
      (form (fun x => ∫ ω, u ω * m ω x ∂P) fun x => ∫ ω, v ω * m ω x ∂P) := by
  have l {u : Ω → ℝ} (h : MemLp u 2 P) (x : X) := lim_avg ((h.integrable one_le_two).mul_bdd
    (hm.eval (a := x)).aestronglyMeasurable (.of_forall fun ω =>
      (Real.norm_of_nonneg ((hs ω).1 x)).trans_le (mem_Icc_of_mem_stdSimplex (hs ω) x).2))
  --> l : ∀ {u : Ω → ℝ}, MemLp u 2 P → ∀ (x : X), Lim P (fun n ω => (∑ i, u (ω i) * m (ω i) x) / ↑n) (∫ (ω : Ω), u ω * m ω x ∂P)
  refine (Lim.sum univ fun x _ => .sum univ fun y _ => ((l hu x).mul (.const (sgn x y))).mul (l hv y)).congr
    (fun n hn ω => ?_) rfl
  --> n : ℕ;  hn : n > 0;  ω : Fin n → Ω
  --> ⊢ ∑ k, ∑ k_1, (∑ i, u (ω i) * m (ω i) k) / ↑n * sgn k k_1 * ((∑ i, v (ω i) * m (ω i) k_1) / ↑n) = …
  refine Eq.trans ?_ ((form_sum univ (fun i => u (ω i) / n) (fun i => v (ω i) / n) fun i => m (ω i)).trans ?_)
  --> ⊢ … = form (∑ i, (u (ω i) / ↑n) • m (ω i)) (∑ i, (v (ω i) / ↑n) • m (ω i))
  · simp only [form, Finset.sum_apply, Pi.smul_apply, smul_eq_mul, ↓sum_div, div_mul_eq_mul_div]
  --> ⊢ ∑ i, u (ω i) / ↑n * ∑ k, form (m (ω i)) (m (ω k)) * (v (ω k) / ↑n) = …
  · simp only [skew_softv, dotProduct, mulVec, of_apply, samp, mul_sum, sum_div]
    --> ⊢ ∑ x, ∑ i, u (ω x) / ↑n * (form (m (ω x)) (m (ω i)) * (v (ω i) / ↑n)) = ∑ x, ∑ i, u (ω x) / √↑n * (form (m (ω x)) (m (ω i)) * (v (ω i) / √↑n)) / ↑n
    congr! 2
    --> x✝¹ : Fin n;  a✝¹ : x✝¹ ∈ univ;  x✝ : Fin n;  a✝ : x✝ ∈ univ
    --> ⊢ u (ω x✝¹) / ↑n * (form (m (ω x✝¹)) (m (ω x✝)) * (v (ω x✝) / ↑n)) = u (ω x✝¹) / √↑n * (form (m (ω x✝¹)) (m (ω x✝)) * (v (ω x✝) / √↑n)) / ↑n
    field_simp
    --> ⊢ u (ω x✝¹) * form (m (ω x✝¹)) (m (ω x✝)) * v (ω x✝) * √↑n ^ 2 = u (ω x✝¹) * ↑n * form (m (ω x✝¹)) (m (ω x✝)) * v (ω x✝)
    rw [Real.sq_sqrt n.cast_nonneg]; /-> ⊢ u (ω x✝¹) * form (m (ω x✝¹)) (m (ω x✝)) * v (ω x✝) * ↑n = u (ω x✝¹) * ↑n * form (m (ω x✝¹)) (m (ω x✝)) * v (ω x✝) -/ ring

#yield
theorem lim_bessel {K : Type*} {s : Finset K} {f : K → Ω → ℝ} (hf : ∀ p ∈ s, MemLp (f p) 2 P)
    (h : ∀ c : K → ℝ, ∫ ω, (∑ p ∈ s, c p * f p ω) ^ 2 ∂P ≤ ∑ p ∈ s, c p ^ 2) (hθ : θ ^ 2 < 1) :
    ∀ᵐ ω ∂Measure.infinitePi fun _ : ℕ => P, ∀ᶠ n in atTop, Bessel s fun p => θ • samp (n := n) (f p) (ω ·) := by
  obtain ⟨δ, hδ, h1⟩ := exists_pos_mul_lt (sub_pos.2 hθ) (#s : ℝ)
  --> δ : ℝ;  hδ : 0 < δ;  h1 : ↑(#s) * δ < 1 - θ ^ 2
  filter_upwards [s.eventually_all.2 fun p hp => s.eventually_all.2 fun q hq => lim_dot (hf p hp) (hf q hq)] with ω H
  --> ω : ℕ → Ω
  --> H : ∀ i ∈ s, ∀ i_1 ∈ s, Tendsto (fun n => (samp (f i) fun x => ω ↑x) ⬝ᵥ samp (f i_1) fun x => ω ↑x) atTop (𝓝 (∫ (ω : Ω), f i ω * f i_1 ω ∂P))
  filter_upwards [s.eventually_all.2 fun p hp => s.eventually_all.2 fun q hq =>
    (H p hp q hq).eventually (eventually_abs_sub_lt _ hδ)] with n H c
  --> n : ℕ
  --> H : ∀ i ∈ s, ∀ i_1 ∈ s, |((samp (f i) fun x => ω ↑x) ⬝ᵥ samp (f i_1) fun x => ω ↑x) - ∫ (ω : Ω), f i ω * f i_1 ω ∂P| < δ
  --> c : K → ℝ
  --> ⊢ (∑ p ∈ s, c p • (fun p => θ • samp (f p) fun x => ω ↑x) p) ⬝ᵥ ∑ p ∈ s, c p • (fun p => θ • samp (f p) fun x => ω ↑x) p ≤ ∑ p ∈ s, c p ^ 2
  have i (p) (hp : p ∈ s) (q) (hq : q ∈ s) : Integrable (fun ω => c p * c q * (f p ω * f q ω)) P :=
    ((hf p hp).integrable_mul (hf q hq)).const_mul _
  have h2 : (∑ p ∈ s, c p • samp (n := n) (f p) (ω ·)) ⬝ᵥ (∑ p ∈ s, c p • samp (f p) (ω ·)) ≤
      ∫ ω, (∑ p ∈ s, c p * f p ω) ^ 2 ∂P + (∑ p ∈ s, |c p|) ^ 2 * δ := by
    rw [sum_dotProduct]
    --> ⊢ (∑ i ∈ s, (c i • samp (f i) fun x => ω ↑x) ⬝ᵥ …) ≤ …
    simp only [sq, sum_mul_sum, mul_mul_mul_comm (c _) (f _ _)]
    --> ⊢ … ≤ ∫ (ω : Ω), ∑ x ∈ s, ∑ x_1 ∈ s, c x * c x_1 * (f x ω * f x_1 ω) ∂P + (∑ i ∈ s, ∑ j ∈ s, |c i| * |c j|) * δ
    rw [integral_finsetSum _ fun p hp => integrable_finsetSum _ (i p hp), sum_mul, ← sum_add_distrib]
    --> ⊢ … ≤ ∑ x ∈ s, (∫ (a : Ω), ∑ i ∈ s, c x * c i * (f x a * f i a) ∂P + (∑ j ∈ s, |c x| * |c j|) * δ)
    gcongr with p hp
    --> p : K;  hp : p ∈ s
    --> ⊢ ((c p • samp (f p) fun x => ω ↑x) ⬝ᵥ …) ≤ ∫ (a : Ω), ∑ i ∈ s, c p * c i * (f p a * f i a) ∂P + (∑ j ∈ s, |c p| * |c j|) * δ
    rw [integral_finsetSum _ (i p hp), sum_mul, ← sum_add_distrib, dotProduct_sum]
    --> ⊢ (∑ i ∈ s, (c p • samp (f p) fun x => ω ↑x) ⬝ᵥ c i • samp (f i) fun x => ω ↑x) ≤ ∑ x ∈ s, (∫ (a : Ω), c p * c x * (f p a * f x a) ∂P + |c p| * |c x| * δ)
    gcongr with q hq
    --> q : K;  hq : q ∈ s
    --> ⊢ ((c p • samp (f p) fun x => ω ↑x) ⬝ᵥ c q • samp (f q) fun x => ω ↑x) ≤ ∫ (a : Ω), c p * c q * (f p a * f q a) ∂P + |c p| * |c q| * δ
    grw [integral_const_mul, ← H p hp q hq, ← abs_mul, ← abs_mul, ← le_abs_self]
    --> ⊢ … ≤ c p * c q * ∫ (a : Ω), f p a * f q a ∂P + c p * c q * (((samp (f p) fun x => ω ↑x) ⬝ᵥ samp (f q) fun x => ω ↑x) - ∫ (ω : Ω), f p ω * f q ω ∂P)
    simp only [smul_dotProduct, dotProduct_smul, smul_eq_mul]
    --> ⊢ c q * (c p * (samp (f p) fun x => ω ↑x) ⬝ᵥ samp (f q) fun x => ω ↑x) ≤ … + c p * c q * (… - ∫ (a : Ω), f p a * f q a ∂P)
    linarith
  simp only [smul_comm _ θ, ← smul_sum, smul_dotProduct, dotProduct_smul, smul_eq_mul]
  --> ⊢ θ * (θ * (∑ x ∈ s, c x • samp (f x) fun x => ω ↑x) ⬝ᵥ ∑ x ∈ s, c x • samp (f x) fun x => ω ↑x) ≤ ∑ p ∈ s, c p ^ 2
  grw [← mul_assoc, ← sq, h2, h, sq_sum_le_card_mul_sum_sq, mul_right_comm, h1]
  --> ⊢ θ ^ 2 * (∑ p ∈ s, c p ^ 2 + (1 - θ ^ 2) * ∑ i ∈ s, |c i| ^ 2) ≤ ∑ p ∈ s, c p ^ 2
  simp only [sq_abs]
  --> ⊢ θ ^ 2 * (∑ p ∈ s, c p ^ 2 + (1 - θ ^ 2) * ∑ x ∈ s, c x ^ 2) ≤ ∑ p ∈ s, c p ^ 2
  linarith [show 0 ≤ (1 - θ ^ 2) ^ 2 * ∑ p ∈ s, c p ^ 2 by positivity]

#yield
theorem Scheme.finite (h : Scheme P F J z f) (hs : ∀ ω, m ω ∈ stdSimplex ℝ X) (θ n) :
    ∃ W, Measurable W ∧ ∫⁻ ω, W ω ∂(.pi fun _ : Fin n => P) ≤ .ofReal (gBest n / (n * √n)) ∧
      ∀ ω, Bessel (past ι J) (dirs θ f ω) → .ofReal ((∑ j ∈ range J,
        (fun p => z j (ω p.1) p.2) ⬝ᵥ obs (dirs θ f ω) j (softv fun i => m (ω i))) / (n * √n)) ≤ W ω := by
  classical
  obtain ⟨W, h1, h2, h3⟩ := convex_order (P := .pi fun _ : Fin n => P) (Φ := fun g => .ofReal (best n g / (n * √n)))
    (by fun_prop) (fun g u => by
      --> g u : Fin n × Fin n → ℝ
      --> ⊢ 2 * ENNReal.ofReal (best n g / (↑n * √↑n)) ≤ ENNReal.ofReal (best n (g + u) / (↑n * √↑n)) + ENNReal.ofReal (best n (g + -u) / (↑n * √↑n))
      obtain ⟨p, hp : _ = best n g⟩ := exists_mx (fun p : Equiv.Perm (Fin n) => sv p) g
      --> p : Equiv.Perm (Fin n);  hp : g ⬝ᵥ sv ⇑p = best n g
      grw [← ENNReal.ofReal_add_le, ← le_best (g + u) p, ← le_best (g + -u) p, ← add_div]
      --> ⊢ … ≤ ENNReal.ofReal (((g + u) ⬝ᵥ sv ⇑p + (g + -u) ⬝ᵥ sv ⇑p) / (↑n * √↑n))
      rw [add_dotProduct, add_dotProduct, add_add_add_comm]
      --> ⊢ … ≤ ENNReal.ofReal ((g ⬝ᵥ sv ⇑p + g ⬝ᵥ sv ⇑p + (u ⬝ᵥ sv ⇑p + -u ⬝ᵥ sv ⇑p)) / (↑n * √↑n))
      simp [hp, ← two_mul, mul_div_assoc])
    _ (pi_monotone.comp F.mono') _ (fun j ω => (LinearMap.toMatrix' (obs (dirs θ f ω) j))ᵀ) J
    (fun j hj => (Fresh.of_indep (measurable_id'' (F.le j)) ((h.z_meas j hj).mono (F.le _) le_rfl) (h.z_law j hj)
      (by rw [IndepFun_iff_Indep (mβ := F j), MeasurableSpace.comap_id]; exact h.indep j hj)).pi (Fin n))
    (fun j hj => measurable_sites (h.z_meas j hj))
    fun j hj _ _ => measurable_obs (fun k hk => (h.f_meas k (by omega)).mono (F.mono hk) le_rfl) _ _
  --> W : (Fin n → Ω) → ℝ≥0∞;  h1 : Measurable W
  --> h2 : (∫⁻ (ω : Fin n → Ω), W ω ∂Measure.pi fun x => P) ≤ ∫⁻ (g : Fin n × Fin n → ℝ), ENNReal.ofReal (best n g / (↑n * √↑n)) ∂gauss (Fin n × Fin n)
  --> h3 : ∀ (ω : Fin n → Ω), (∀ (t : Fin n × Fin n → ℝ), ∑ j ∈ range J, t ᵥ* (LinearMap.toMatrix' (obs (dirs θ f ω) j))ᵀ ⬝ᵥ t ᵥ* (LinearMap.toMatrix' (obs (dirs θ f ω) j))ᵀ ≤ t ⬝ᵥ t) → ENNReal.ofReal (best n (∑ j ∈ range J, (LinearMap.toMatrix' (obs (dirs θ f ω) j))ᵀ *ᵥ fun p => z j (ω p.1) p.2) / (↑n * √↑n)) ≤ W ω
  refine ⟨W, h1.mono (pi_monotone (F.le J)) le_rfl, ?_, fun ω H => le_trans ?_ (h3 ω fun t => ?_)⟩
  --> ⊢ (∫⁻ (ω : Fin n → Ω), W ω ∂Measure.pi fun x => P) ≤ ENNReal.ofReal (gBest n / (↑n * √↑n))
  · rwa [gBest_eq, ← integral_div, ofReal_integral_eq_lintegral_ofReal ((integrable_mx_gauss _).div_const _)
      (.of_forall fun g => div_nonneg (best_nonneg g) (by positivity))]
  --> ω : Fin n → Ω;  H : Bessel (past ι J) (dirs θ f ω)
  --> ⊢ … ≤ ENNReal.ofReal (best n (∑ j ∈ range J, (LinearMap.toMatrix' (obs (dirs θ f ω) j))ᵀ *ᵥ fun p => z j (ω p.1) p.2) / (↑n * √↑n))
  · grw [← softv_le_best _ fun i => hs (ω i)]
    --> ⊢ … ≤ ENNReal.ofReal ((… ⬝ᵥ softv fun i => m (ω i)) / (↑n * √↑n))
    simp only [sum_dotProduct, mulVec_transpose, ← dotProduct_mulVec, LinearMap.toMatrix'_mulVec, le_rfl]
  --> ω : Fin n → Ω;  H : Bessel (past ι J) (dirs θ f ω);  t : Fin n × Fin n → ℝ
  --> ⊢ ∑ j ∈ range J, t ᵥ* (LinearMap.toMatrix' (obs (dirs θ f ω) j))ᵀ ⬝ᵥ t ᵥ* (LinearMap.toMatrix' (obs (dirs θ f ω) j))ᵀ ≤ t ⬝ᵥ t
  · simpa only [vecMul_transpose, LinearMap.toMatrix'_mulVec] using H.obs_le t

#yield
omit [IsProbabilityMeasure P] in
theorem Scheme.law1 (h : Scheme P F J z f) {j} (hj : j < J) (a) : MeasurePreserving (z j · a) P (gaussianReal 0 1) :=
  (measurePreserving_eval _ a).comp ⟨(h.z_meas j hj).mono (F.le _) le_rfl, h.z_law j hj⟩

#yield
omit [IsProbabilityMeasure P] in
theorem Scheme.orth (h : Scheme P F J z f) {j} (hj : j < J) (a) (hu : Measurable[F j] u) :
    ∫ ω, z j ω a * u ω ∂P = 0 := by
  have i : IndepFun u (z j) P := indep_of_indep_of_le_left (h.indep j hj) hu.comap_le
  have i : IndepFun (z j · a) u P := i.symm.comp (measurable_pi_apply a) measurable_id
  rw [i.integral_fun_mul_eq_mul_integral (h.law1 hj a).1.aestronglyMeasurable
    (hu.mono (F.le _) le_rfl).aestronglyMeasurable, (h.law1 hj a).hasLaw.integral_eq]
  --> ⊢ (∫ (x : ℝ), x ∂gaussianReal 0 1) * ∫ (x : Ω), u x ∂P = 0
  simp

#yield
theorem Scheme.lim (h : Scheme P F J z f) (hm : Measurable m) (hs : ∀ ω, m ω ∈ stdSimplex ℝ X) (θ) {j} (hj : j < J) :
    Lim P (fun n ω => (fun p => z j (ω p.1) p.2) ⬝ᵥ obs (dirs θ f ω) j (softv fun i => m (ω i)) / (n * √n))
      (θ * ∑ a, form (fun x => ∫ ω, z j ω a * m ω x ∂P) fun x => ∫ ω, f j ω a * m ω x ∂P) := by
  simp only [dot_obs, sum_div, mul_sum]
  --> ⊢ Lim P (fun n ω => ∑ i, (fun i_1 => z j (ω i_1) i) ⬝ᵥ res (past ι (j + 1)) (dirs θ f ω) (skew (softv fun i => m (ω i)) *ᵥ dirs θ f ω (j, i)) / (↑n * √↑n)) (∑ i, θ * form (fun x => ∫ (ω : Ω), z j ω i * m ω x ∂P) fun x => ∫ (ω : Ω), f j ω i * m ω x ∂P)
  refine .sum _ fun a _ => ?_
  --> a : ι;  x✝ : a ∈ univ
  --> ⊢ Lim P (fun n ω => (fun i => z j (ω i) a) ⬝ᵥ res (past ι (j + 1)) (dirs θ f ω) (skew (softv fun i => m (ω i)) *ᵥ dirs θ f ω (j, a)) / (↑n * √↑n)) (θ * form (fun x => ∫ (ω : Ω), z j ω a * m ω x ∂P) fun x => ∫ (ω : Ω), f j ω a * m ω x ∂P)
  have hz : MemLp (z j · a) 2 P := IsGaussian.memLp_two_id.comp_measurePreserving (h.law1 hj a)
  have l {u : Ω → ℝ} (hu : MemLp u 2 P) := (Lim.const θ).mul (lim_form hm hs hu (h.f_L2 j hj a))
  --> l : ∀ {u : Ω → ℝ}, MemLp u 2 P → Lim P (fun n ω => θ * (samp u ω ⬝ᵥ skew (softv fun i => m (ω i)) *ᵥ samp (fun x => f j x a) ω / ↑n)) (θ * form (fun x => ∫ (ω : Ω), u ω * m ω x ∂P) fun x => ∫ (ω : Ω), f j ω a * m ω x ∂P)
  have l' (p) (hp : p ∈ past ι (j + 1)) :=
    have hp : p.1 ≤ j := mem_range_succ_iff.1 (mem_product.1 hp).1
    have hf := h.f_L2 p.1 (hp.trans_lt hj) p.2
    ((Lim.const (θ ^ 2)).mul (l hf)).mul ((lim_dot hz hf).congr (fun _ _ _ => rfl)
      (h.orth hj a ((measurable_pi_apply p.2).comp ((h.f_meas p.1 (hp.trans_lt hj)).mono (F.mono hp) le_rfl))))
  --> l' : ∀ p ∈ past ι (j + 1), Lim P (fun n ω => θ ^ 2 * (θ * (samp (fun x => f p.1 x p.2) ω ⬝ᵥ skew (softv fun i => m (ω i)) *ᵥ samp (fun x => f j x a) ω / ↑n)) * samp (fun x => z j x a) ω ⬝ᵥ samp (fun x => f p.1 x p.2) ω) (θ ^ 2 * (θ * form (fun x => ∫ (ω : Ω), f p.1 ω p.2 * m ω x ∂P) fun x => ∫ (ω : Ω), f j ω a * m ω x ∂P) * 0)
  refine ((l hz).sub (.sum _ l')).congr (fun n hn ω => ?_) (by simp)
  --> n : ℕ;  hn : n > 0;  ω : Fin n → Ω
  --> ⊢ θ * (samp (fun x => z j x a) ω ⬝ᵥ skew (softv fun i => m (ω i)) *ᵥ samp (fun x => f j x a) ω / ↑n) - ∑ k ∈ past ι (j + 1), θ ^ 2 * (θ * (samp (fun x => f k.1 x k.2) ω ⬝ᵥ skew (softv fun i => m (ω i)) *ᵥ samp (fun x => f j x a) ω / ↑n)) * samp (fun x => z j x a) ω ⬝ᵥ samp (fun x => f k.1 x k.2) ω = …
  have e (v : Fin n → ℝ) : (fun i => z j (ω i) a) ⬝ᵥ v / √n = samp (z j · a) ω ⬝ᵥ v := by
    simp only [dotProduct, sum_div, samp, div_mul_eq_mul_div]
  rw [div_mul_eq_div_div_swap, e]
  --> ⊢ … = samp (fun x => z j x a) ω ⬝ᵥ … / ↑n
  simp only [res, dirs, mulVec_smul, dotProduct_sub, dotProduct_sum, dotProduct_smul, smul_dotProduct, smul_eq_mul,
    sub_div, sum_div, mul_div]
  congr! 2; /-> x✝ : ℕ × ι;  a✝ : x✝ ∈ past ι (j + 1)  ⊢ θ ^ 2 * (θ * samp (fun x => f x✝.1 x x✝.2) ω ⬝ᵥ …) / ↑n * samp (fun x => z j x a) ω ⬝ᵥ samp (fun x => f x✝.1 x x✝.2) ω = θ * (θ * samp (fun x => f x✝.1 x x✝.2) ω ⬝ᵥ …) * (θ * samp (fun x => z j x a) ω ⬝ᵥ samp (fun x => f x✝.1 x x✝.2) ω) / ↑n -/ ring

#yield
/-- The lower bound, when each site is placed at random with law `m ω`. -/
theorem Scheme.form_le (h : Scheme P F J z f) (hm : Measurable m) (hs : ∀ ω, m ω ∈ stdSimplex ℝ X) :
    ∑ j ∈ range J, ∑ a, form (fun x => ∫ ω, z j ω a * m ω x ∂P) (fun x => ∫ ω, f j ω a * m ω x ∂P) ≤ Gval := by
  refine le_of_tendsto (x := 𝓝[<] 1) (((continuous_mul_const _).tendsto' 1 _ (one_mul _)).mono_left
    nhdsWithin_le_nhds) ?_
  --> ⊢ ∀ᶠ (c : ℝ) in 𝓝[<] 1, (c * ∑ j ∈ range J, …) ≤ Gval
  filter_upwards [Ioo_mem_nhdsLT one_pos] with θ hθ
  --> θ : ℝ;  hθ : θ ∈ Set.Ioo 0 1  ⊢ (θ * …) ≤ Gval
  choose W h1 h2 h3 using h.finite hs θ
  --> W : (n : ℕ) → (Fin n → Ω) → ℝ≥0∞;  h1 : ∀ (n : ℕ), Measurable (W n)
  --> h2 : ∀ (n : ℕ), (∫⁻ (ω : Fin n → Ω), W n ω ∂Measure.pi fun x => P) ≤ ENNReal.ofReal (gBest n / (↑n * √↑n))
  --> h3 : ∀ (n : ℕ) (ω : Fin n → Ω), Bessel (past ι J) (dirs θ f ω) → ENNReal.ofReal ((∑ j ∈ range J, (fun p => z j (ω p.1) p.2) ⬝ᵥ (obs (dirs θ f ω) j) (softv fun i => m (ω i))) / (↑n * √↑n)) ≤ W n ω
  have e (n : ℕ) : MeasurePreserving (fun (ω : ℕ → Ω) (i : Fin n) => ω i) (.infinitePi fun _ => P) (.pi fun _ => P) :=
    ⟨by fun_prop, (Measure.map_infinitePi_infinitePi_of_inj Fin.val_injective).trans (Measure.infinitePi_eq_pi _)⟩
  --> e : ∀ (n : ℕ), MeasurePreserving (fun ω i => ω ↑i) (Measure.infinitePi fun x => P) (Measure.pi fun x => P)
  rw [← ENNReal.ofReal_le_ofReal_iff Gval_nonneg, Gval,
    ENNReal.ofReal_limsup ratio_bddBelow.isCoboundedUnder_le ratio_bddAbove]
  --> ⊢ ENNReal.ofReal … ≤ limsup (fun a => ENNReal.ofReal (gBest a / (↑a * √↑a))) atTop
  refine le_trans ?_ (((lintegral_liminf_le (u := atTop) fun n => (h1 n).comp (e n).1).trans liminf_le_limsup).trans
    (limsup_le_limsup (.of_forall fun n => ((e n).lintegral_comp (h1 n)).trans_le (h2 n))))
  --> ⊢ … ≤ ∫⁻ (a : ℕ → Ω), liminf (fun i => (W i ∘ fun ω i_1 => ω ↑i_1) a) atTop ∂Measure.infinitePi fun x => P
  rw [← mul_one (ENNReal.ofReal _), ← measure_univ (μ := Measure.infinitePi fun _ : ℕ => P), ← lintegral_const]
  --> ⊢ (∫⁻ (x : ℕ → Ω), … ∂Measure.infinitePi fun x => P) ≤ …
  apply lintegral_mono_ae
  --> ⊢ ∀ᵐ (a : ℕ → Ω) ∂Measure.infinitePi fun x => P, … ≤ …
  filter_upwards [Lim.sum _ fun j hj => h.lim hm hs θ (mem_range.1 hj),
    lim_bessel (s := past ι J) (fun p hp => h.f_L2 p.1 (by simpa using hp) p.2)
      (fun c => by simpa only [sum_product] using h.gram fun j a => c (j, a))
      (pow_lt_one₀ hθ.1.le hθ.2 two_ne_zero)] with ω H1 H2
  --> ω : ℕ → Ω
  --> H1 : Tendsto (fun n => ∑ k ∈ range J, (fun p => z k (ω ↑p.1) p.2) ⬝ᵥ (obs (dirs θ f fun x => ω ↑x) k) (softv fun i => m (ω ↑i)) / (↑n * √↑n)) atTop (𝓝 (∑ k ∈ range J, θ * ∑ a, form (fun x => ∫ (ω : Ω), z k ω a * m ω x ∂P) fun x => ∫ (ω : Ω), f k ω a * m ω x ∂P))
  --> H2 : ∀ᶠ (n : ℕ) in atTop, Bessel (past ι J) fun p => θ • samp (fun x => f p.1 x p.2) fun x => ω ↑x
  --> ⊢ … ≤ liminf (fun i => (W i ∘ fun ω i_1 => ω ↑i_1) ω) atTop
  simp only [← mul_sum, ← sum_div] at H1
  --> H1 : Tendsto (fun n => (∑ i ∈ range J, (fun p => z i (ω ↑p.1) p.2) ⬝ᵥ (obs (dirs θ f fun x => ω ↑x) i) (softv fun i => m (ω ↑i))) / (↑n * √↑n)) atTop (𝓝 (θ * ∑ i ∈ range J, ∑ a, form (fun x => ∫ (ω : Ω), z i ω a * m ω x ∂P) fun x => ∫ (ω : Ω), f i ω a * m ω x ∂P))
  exact (ENNReal.tendsto_ofReal H1).liminf_eq.ge.trans (liminf_le_liminf (H2.mono fun n => h3 n _))

#yield
end AMP

end
end

section -- AMP.Source




/-! `n`-body directions that act like a one-body direction at the policy's configuration. -/

noncomputable section
namespace AMP
open MeasureTheory Finset Matrix Filter Topology

variable {X : Type} {Ω K : Type*} [Fintype X] [DecidableEq X] {mΩ : MeasurableSpace Ω} {P : Measure Ω}
  [IsProbabilityMeasure P] {F : Filtration ℕ mΩ} {σ : Ω → X → ℝ} {u v : Ω → ℝ} {n j : ℕ} {G : Matrix X X ℝ}
  {f : ℕ → Ω → X → ℝ} {θ : ℝ}

section
variable {m : Fin n → X → ℝ} (h : ∀ i, ∑ a, m i a = 1)
include h

theorem margS (s : Finset (Fin n)) (u : Fin n → X → ℝ) :
    ∑ y : Fin n → X, (∏ k, m k (y k)) * ∏ k ∈ s, u k (y k) = ∏ k ∈ s, ∑ a, m k a * u k a := by
  simp only [← Fintype.prod_ite_mem s, ← prod_mul_distrib]
  --> ⊢ (∑ x, ∏ x_1, m x_1 (x x_1) * if x_1 ∈ s then u x_1 (x x_1) else 1) = ∏ i, if i ∈ s then ∑ a, m i a * u i a else 1
  rw [← Fintype.prod_sum fun k a => m k a * if k ∈ s then u k a else 1]
  --> ⊢ (∏ i, ∑ j, m i j * if i ∈ s then u i j else 1) = ∏ i, if i ∈ s then ∑ a, m i a * u i a else 1
  exact prod_congr rfl fun k _ => by split_ifs <;> simp [h]

#yield
theorem margS1 (i) (u : X → ℝ) : ∑ y : Fin n → X, (∏ k, m k (y k)) * u (y i) = ∑ a, m i a * u a := by
  simpa using margS h {i} fun _ => u

#yield
theorem margS2 {i j} (hij : i ≠ j) (G : Matrix X X ℝ) :
    ∑ y : Fin n → X, (∏ k, m k (y k)) * G (y i) (y j) = m i ⬝ᵥ G *ᵥ m j := by
  have := sum_congr (s₁ := univ) rfl fun a _ => margS h {i, j} fun k b => if k = j then G a b else if b = a then 1 else 0
  --> this : (∑ a, ∑ y, (∏ k, m k (y k)) * ∏ k ∈ {i, j}, if k = j then G a (y k) else if y k = a then 1 else 0) = ∑ a, ∏ k ∈ {i, j}, ∑ a_1, m k a_1 * if k = j then G a a_1 else if a_1 = a then 1 else 0
  rw [sum_comm] at this
  --> this : (∑ y, ∑ x, (∏ k, m k (y k)) * ∏ k ∈ {i, j}, if k = j then G x (y k) else if y k = x then 1 else 0) = …
  simpa [prod_pair hij, hij, dotProduct, mulVec, mul_comm] using this
#yield
end

theorem Lim.integral {Y : ∀ n, (Fin n → Ω) → ℝ} {y C : ℝ} (h : Lim P Y y) (hi : ∀ n, Integrable (Y n) (.pi fun _ => P))
    {Z : ∀ n, (Fin n → Ω) → ℝ} (hZ : ∀ n > 0, Integrable (Z n) (.pi fun _ => P) ∧ ∫ ω, Z n ω ∂(.pi fun _ => P) = C)
    (hb : ∀ n > 0, ∀ ω, Y n ω ^ 2 ≤ Z n ω) : Tendsto (fun n => ∫ ω, Y n ω ∂(.pi fun _ => P)) atTop (𝓝 y) := by
  refine Metric.tendsto_nhds.2 fun ε hε => ?_
  --> ε : ℝ;  hε : ε > 0
  --> ⊢ ∀ᶠ (x : ℕ) in atTop, dist (∫ (ω : Fin x → Ω), Y x ω ∂Measure.pi fun x => P) y < ε
  obtain ⟨K, h1, h2⟩ := ((eventually_gt_atTop |y|).and ((tendsto_id.const_div_atTop C).eventually_lt_const (half_pos hε))).exists
  --> K : ℝ;  h1 : |y| < K;  h2 : C / id K < ε / 2
  have h0 := (abs_nonneg y).trans_lt h1
  --> h0 : 0 < K
  obtain ⟨c, c1, c2, c3, c4⟩ : ∃ c : ℝ → ℝ, Lip c ∧ c y = y ∧ (∀ x, ‖c x‖ ≤ K) ∧ ∀ x, ‖x - c x‖ ≤ x ^ 2 / K := by
    refine ⟨fun x => max (-K) (min K x), ⟨_, (LipschitzWith.id.const_min _).const_max _⟩, ?_, fun x => ?_, fun x => ?_⟩
    --> ⊢ (fun x => max (-K) (min K x)) y = y
    · simp [abs_le.1 h1.le]
    --> x : ℝ  ⊢ ‖(fun x => max (-K) (min K x)) x‖ ≤ K
    · simp [abs_le, h0.le]
    --> x : ℝ  ⊢ ‖x - (fun x => max (-K) (min K x)) x‖ ≤ x ^ 2 / K
    · simp only [le_div_iff₀ h0, Real.norm_eq_abs, abs_eq_max_neg, max_def, min_def]
      --> ⊢ (if (x - if -K ≤ if K ≤ x then K else x then if K ≤ x then K else x else -K) ≤ -(x - if -K ≤ if K ≤ x then K else x then if K ≤ x then K else x else -K) then -(x - if -K ≤ if K ≤ x then K else x then if K ≤ x then K else x else -K) else x - if -K ≤ if K ≤ x then K else x then if K ≤ x then K else x else -K) * K ≤ x ^ 2
      split_ifs <;> nlinarith [sq_nonneg (x - K), sq_nonneg (x + K)]
  have e (n : ℕ) : MeasurePreserving (fun (ω : ℕ → Ω) (i : Fin n) => ω i) (.infinitePi fun _ => P) (.pi fun _ => P) :=
    ⟨by fun_prop, (Measure.map_infinitePi_infinitePi_of_inj Fin.val_injective).trans (Measure.infinitePi_eq_pi _)⟩
  --> e : ∀ (n : ℕ), MeasurePreserving (fun ω i => ω ↑i) (Measure.infinitePi fun x => P) (Measure.pi fun x => P)
  have i := fun n => c1.int_comp (hi n)
  --> i : ∀ (n : ℕ), Integrable (fun a => c (Y n a)) (Measure.pi fun x => P)
  have := tendsto_integral_of_dominated_convergence _ (fun n => (i n).1.comp_measurePreserving (e n)) (integrable_const K)
    (fun _ => .of_forall fun _ => c3 _) (h.mono fun ω => (c1.lw.continuous.tendsto y).comp)
  --> this : Tendsto (fun n => ∫ (a : ℕ → Ω), ((fun a => c (Y n a)) ∘ fun ω i => ω ↑i) a ∂Measure.infinitePi fun x => P) atTop (𝓝 (∫ (a : ℕ → Ω), c y ∂Measure.infinitePi fun x => P))
  filter_upwards [Metric.tendsto_nhds.1 this _ (half_pos hε), eventually_gt_atTop 0] with n k1 hn
  --> n : ℕ
  --> k1 : dist (∫ (a : ℕ → Ω), ((fun a => c (Y n a)) ∘ fun ω i => ω ↑i) a ∂Measure.infinitePi fun x => P) (∫ (a : ℕ → Ω), c y ∂Measure.infinitePi fun x => P) < ε / 2
  --> hn : 0 < n  ⊢ dist (∫ (ω : Fin n → Ω), Y n ω ∂Measure.pi fun x => P) y < ε
  rw [(e n).hasLaw.integral_comp (i n).1, integral_const, probReal_univ, one_smul, c2] at k1
  --> k1 : dist (∫ (x : Fin n → Ω), c (Y n x) ∂Measure.pi fun x => P) y < ε / 2
  have k2 := norm_integral_le_of_norm_le ((hZ n hn).1.div_const K) (.of_forall fun ω => (c4 (Y n ω)).trans (by grw [hb n hn]))
  --> k2 : ‖∫ (x : Fin n → Ω), Y n x - c (Y n x) ∂Measure.pi fun x => P‖ ≤ ∫ (x : Fin n → Ω), Z n x / K ∂Measure.pi fun x => P
  rw [integral_div, (hZ n hn).2, integral_sub (hi n) (i n), ← dist_eq_norm] at k2
  --> k2 : dist (∫ (a : Fin n → Ω), Y n a ∂Measure.pi fun x => P) (∫ (a : Fin n → Ω), c (Y n a) ∂Measure.pi fun x => P) ≤ C / K
  exact (dist_triangle _ _ _).trans_lt ((add_lt_add (k2.trans_lt h2) k1).trans_eq (add_halves ε))

#yield
theorem int_avg (h : Integrable u P) (n : ℕ) (hn : n > 0) :
    Integrable (fun ω : Fin n → Ω => (∑ i, u (ω i)) / n) (.pi fun _ => P) ∧
      ∫ ω : Fin n → Ω, (∑ i, u (ω i)) / n ∂(.pi fun _ => P) = ∫ ω, u ω ∂P := by
  have i (i : Fin n) (_ : i ∈ univ) := integrable_comp_eval (μ := fun _ => P) (i := i) h
  --> i : ∀ i ∈ univ, Integrable (fun x => u (x i)) (Measure.pi fun x => P)
  exact ⟨(integrable_finsetSum _ i).div_const _,
    by simp [integral_div, integral_finsetSum _ i, integral_comp_eval (μ := fun _ : Fin n => P) h.1, hn.ne']⟩

#yield
theorem measurable_wt (h : ∀ x, Measurable (σ · x)) : Measurable (wt (n := n) σ) := by unfold wt; /-> ⊢ Measurable fun ω y => ∏ i, σ (ω i) (y i) -/ fun_prop

#yield
theorem wt_mem (h : ∀ ω, σ ω ∈ stdSimplex ℝ X) (ω : Fin n → Ω) : wt σ ω ∈ stdSimplex ℝ _ :=
  ⟨fun _ => prod_nonneg fun _ _ => (h _).1 _, by simp [wt, ← Fintype.prod_sum, (h _).2]⟩

#yield
theorem Source.mono {S φ k} (h : Source P F σ j S φ) (hk : j ≤ k) : Source P F σ k S φ :=
  ⟨fun n y i => (h.1 n y i).mono ((piF F n).mono hk) le_rfl, h.2, fun v hv H => h.3 v hv fun u hu => H u (hu.mono (F.mono hk) le_rfl)⟩

#yield
def tmat (G : Matrix X X ℝ) (t : (Fin n → X) → ℝ) : Matrix (Fin n) (Fin n) ℝ := ∑ y, t y • G.submatrix y y

theorem tmat_apply (t : (Fin n → X) → ℝ) (i k) : tmat G t i k = ∑ y, t y * G (y i) (y k) := Matrix.sum_apply ..

#yield
open Classical in
def query (G : Matrix X X ℝ) (e : ℕ × X → Fin n → ℝ) (q : ℕ × X) : Matrix (Fin n → X) (Fin n) ℝ :=
  if Bessel (past X (q.1 + 1)) e then (√n)⁻¹ • of fun y => res (past X (q.1 + 1)) e (G.submatrix y y *ᵥ e q) else 0

open Classical in
theorem vecMul_query (t : (Fin n → X) → ℝ) (e q) : t ᵥ* query G e q =
    if Bessel (past X (q.1 + 1)) e then (√n)⁻¹ • res (past X (q.1 + 1)) e (tmat G t *ᵥ e q) else 0 := by
  unfold query; split_ifs
  --> h✝ : Bessel (past X (q.1 + 1)) e
  --> ⊢ t ᵥ* ((√↑n)⁻¹ • of fun y => res (past X (q.1 + 1)) e (G.submatrix y y *ᵥ e q)) = …
  · obtain ⟨L, h⟩ : ∃ L : Matrix _ _ ℝ, ∀ u, res (past X (q.1 + 1)) e u = L *ᵥ u :=
      ⟨1 - ∑ p ∈ past X (q.1 + 1), vecMulVec (e p) (e p), by simp [res, sub_mulVec, sum_mulVec, vecMulVec_mulVec]⟩
    --> L : Matrix (Fin n) (Fin n) ℝ;  h : ∀ (u : Fin n → ℝ), res (past X (q.1 + 1)) e u = L *ᵥ u
    rw [vecMul_smul, vecMul_eq_sum]
    --> ⊢ (√↑n)⁻¹ • ∑ i, t i • of (fun y => …) i = …
    simp only [h, tmat, sum_mulVec, smul_mulVec, mulVec_sum, mulVec_smul]; /-> ⊢ (√↑n)⁻¹ • ∑ x, t x • of (fun y => L *ᵥ G.submatrix y y *ᵥ e q) x = (√↑n)⁻¹ • ∑ x, t x • L *ᵥ G.submatrix x x *ᵥ e q -/ rfl
  --> h✝ : ¬Bessel (past X (q.1 + 1)) e  ⊢ t ᵥ* 0 = 0
  · simp

#yield
theorem query_le (hG : Gᵀ = G ∨ Gᵀ = -G) (t : (Fin n → X) → ℝ) (e J) :
    ∑ q ∈ past X J, ∑ i, (t ᵥ* query G e q) i ^ 2 ≤ (∑ i, ∑ k, tmat G t k i ^ 2) / (2 * n) := by
  have hT : (tmat G t)ᵀ = tmat G t ∨ (tmat G t)ᵀ = -tmat G t :=
    hG.imp (by simp +contextual [tmat, transpose_sum]) (by simp +contextual [tmat, transpose_sum, submatrix_neg])
  induction J with
  --> ⊢ ∑ q ∈ past X 0, ∑ i, (t ᵥ* query G e q) i ^ 2 ≤ (∑ i, ∑ k, tmat G t k i ^ 2) / (2 * ↑n)
  | zero => simp; positivity
  | succ J ih =>
    --> ih : ∑ q ∈ past X J, ∑ i, (t ᵥ* query G e q) i ^ 2 ≤ (∑ i, ∑ k, tmat G t k i ^ 2) / (2 * ↑n)
    --> ⊢ ∑ q ∈ past X (J + 1), ∑ i, (t ᵥ* query G e q) i ^ 2 ≤ (∑ i, ∑ k, tmat G t k i ^ 2) / (2 * ↑n)
    by_cases h : Bessel (past X (J + 1)) e
    --> h : Bessel (past X (J + 1)) e
    · have := (h.sum_res_le hT).trans_eq (c := ∑ i, ∑ k, tmat G t k i * tmat G t k i) rfl
      --> this : 2 * ∑ q ∈ past X (J + 1), res (past X (q.1 + 1)) e (tmat G t *ᵥ e q) ⬝ᵥ res (past X (q.1 + 1)) e (tmat G t *ᵥ e q) ≤ ∑ i, ∑ k, tmat G t k i * tmat G t k i
      simp only [sq]
      --> ⊢ ∑ x ∈ past X (J + 1), ∑ x_1, (t ᵥ* query G e x) x_1 * (t ᵥ* query G e x) x_1 ≤ (∑ x, ∑ x_1, tmat G t x_1 x * tmat G t x_1 x) / (2 * ↑n)
      grw [← this, mul_div_mul_left _ _ two_ne_zero, sum_div]
      --> ⊢ … ≤ ∑ i ∈ past X (J + 1), res (past X (i.1 + 1)) e (tmat G t *ᵥ e i) ⬝ᵥ res (past X (i.1 + 1)) e (tmat G t *ᵥ e i) / ↑n
      refine sum_le_sum fun q hq => ?_
      --> q : ℕ × X;  hq : q ∈ past X (J + 1)
      --> ⊢ ∑ x, (t ᵥ* query G e q) x * (t ᵥ* query G e q) x ≤ res (past X (q.1 + 1)) e (tmat G t *ᵥ e q) ⬝ᵥ res (past X (q.1 + 1)) e (tmat G t *ᵥ e q) / ↑n
      rw [← dotProduct, vecMul_query, if_pos (h.mono (by grind only [subset_iff, mem_product, mem_range]))]
      --> ⊢ (√↑n)⁻¹ • … ⬝ᵥ (√↑n)⁻¹ • … ≤ res (past X (q.1 + 1)) e (tmat G t *ᵥ e q) ⬝ᵥ res (past X (q.1 + 1)) e (tmat G t *ᵥ e q) / ↑n
      simp [← mul_assoc, ← mul_inv, div_eq_inv_mul]
    --> h : ¬Bessel (past X (J + 1)) e
    · rw [sum_product, sum_range_succ]
      --> ⊢ ∑ x ∈ range J, ∑ y, ∑ i, (t ᵥ* query G e (x, y)) i ^ 2 + ∑ y, ∑ i, (t ᵥ* query G e (J, y)) i ^ 2 ≤ …
      simpa [sum_product, vecMul_query _ _ (J, _), h] using ih

#yield
theorem query_bdd (hG : Gᵀ = G ∨ Gᵀ = -G) : ∃ C, 0 ≤ C ∧ ∀ n, ∀ t ∈ stdSimplex ℝ (Fin n → X), ∀ e q,
    ∑ i, (t ᵥ* query G e q) i ^ 2 ≤ C * n := by
  obtain ⟨C, hC⟩ := Finite.exists_le fun p : X × X => |G p.1 p.2|
  --> C : ℝ;  hC : ∀ (i : X × X), |G i.1 i.2| ≤ C
  refine ⟨C ^ 2 / 2, by positivity, fun n t ht e q => le_trans ?_ ((query_le hG t e (q.1 + 1)).trans ?_)⟩
  --> n : ℕ;  t : (Fin n → X) → ℝ;  ht : t ∈ stdSimplex ℝ (Fin n → X);  e : ℕ × X → Fin n → ℝ;  q : ℕ × X
  --> ⊢ ∑ i, (t ᵥ* query G e q) i ^ 2 ≤ ∑ q ∈ past X (q.1 + 1), ∑ i, (t ᵥ* query G e q) i ^ 2
  · exact single_le_sum (f := fun q => ∑ i, (t ᵥ* query G e q) i ^ 2) (fun _ _ => by positivity) (by simp)
  --> n : ℕ;  t : (Fin n → X) → ℝ;  ht : t ∈ stdSimplex ℝ (Fin n → X);  e : ℕ × X → Fin n → ℝ;  q : ℕ × X
  --> ⊢ (∑ i, ∑ k, tmat G t k i ^ 2) / (2 * ↑n) ≤ C ^ 2 / 2 * ↑n
  have (i k : Fin n) : |tmat G t i k| ≤ C := tmat_apply t i k ▸
    abs_le.2 ((convex_Icc (-C) C).sum_mem (fun y _ => ht.1 y) ht.2 fun y _ => abs_le.1 (hC (_, _)))
  simp +singlePass only [← sq_abs (tmat _ _ _ _)]
  --> ⊢ (∑ x, ∑ x_1, |tmat G t x_1 x| ^ 2) / (2 * ↑n) ≤ C ^ 2 / 2 * ↑n
  grw [this]
  --> ⊢ (∑ x, ∑ x, C ^ 2) / (2 * ↑n) ≤ C ^ 2 / 2 * ↑n
  exact div_le_of_le_mul₀ (by positivity) (by positivity) (by simp; /-> ⊢ ↑n * (↑n * C ^ 2) ≤ C ^ 2 / 2 * ↑n * (2 * ↑n) -/ linarith)

#yield
theorem measurable_query {q : ℕ × X} (h : ∀ k ≤ q.1, Measurable (f k)) (y i) :
    Measurable fun ω : Fin n → Ω => query G (dirs θ f ω) q y i := by
  have m (p) (hp : p ∈ past X (q.1 + 1)) : Measurable fun ω : Fin n → Ω => dirs θ f ω p := by
    have := h p.1 (by simpa [Nat.lt_succ_iff] using hp)
    --> this : Measurable (f p.1)
    unfold dirs samp; /-> ⊢ Measurable fun ω => θ • fun i => (fun x => f p.1 x p.2) (ω i) / √↑n -/ fun_prop
  have := m q (by simp)
  --> this : Measurable fun ω => dirs θ f ω q
  simp only [query, apply_ite fun M : Matrix _ _ ℝ => M y i]
  --> ⊢ Measurable fun ω => if Bessel (past X (q.1 + 1)) (dirs θ f ω) then ((√↑n)⁻¹ • of fun y => res (past X (q.1 + 1)) (dirs θ f ω) (G.submatrix y y *ᵥ dirs θ f ω q)) y i else 0 y i
  generalize past X _ = s at m
  --> s : Finset (ℕ × X);  m : ∀ p ∈ s, Measurable fun ω => dirs θ f ω p
  --> ⊢ Measurable fun ω => if Bessel s (dirs θ f ω) then ((√↑n)⁻¹ • of fun y => res s (dirs θ f ω) (G.submatrix y y *ᵥ dirs θ f ω q)) y i else 0 y i
  refine .ite ?_ (.const_mul ?_ _) measurable_const
  --> ⊢ MeasurableSet {a | Bessel s (dirs θ f a)}
  · have c : IsClosed {e : ℕ × X → Fin n → ℝ | Bessel s e} := by
      simp only [Bessel, Set.ofPred_forall]
      --> ⊢ IsClosed (⋂ i, {x | (∑ p ∈ s, i p • x p) ⬝ᵥ ∑ p ∈ s, i p • x p ≤ ∑ p ∈ s, i p ^ 2})
      exact isClosed_iInter fun _ => isClosed_le (by fun_prop) (by fun_prop)
    have : Measurable fun (ω : Fin n → Ω) p => if p ∈ s then dirs θ f ω p else 0 :=
      measurable_pi_lambda _ fun p => by split_ifs with h; /-> p : ℕ × X;  h : p ∈ s  ⊢ Measurable fun c => dirs θ f c p -/ exacts [m p h, measurable_const]
    simpa only [Set.preimage_ofPred_eq, Bessel, smul_ite, smul_zero, sum_ite_mem, inter_self] using this c.measurableSet
  --> ⊢ Measurable fun ω => of (fun y => res s (dirs θ f ω) (G.submatrix y y *ᵥ dirs θ f ω q)) y i
  simp only [of_apply, res, Pi.sub_apply, Finset.sum_apply, Pi.smul_apply, mulVec, dotProduct]
  --> ⊢ Measurable fun ω => ∑ x, G.submatrix y y i x * dirs θ f ω q x - ∑ x ∈ s, (∑ x_1, dirs θ f ω x x_1 * ∑ x, G.submatrix y y x_1 x * dirs θ f ω q x) • dirs θ f ω x i
  refine .sub (by fun_prop) (Finset.measurable_sum _ fun p hp => ?_)
  --> p : ℕ × X;  hp : p ∈ s
  --> ⊢ Measurable fun ω => (∑ x, dirs θ f ω p x * ∑ x_1, G.submatrix y y x x_1 * dirs θ f ω q x_1) • dirs θ f ω p i
  have := m p hp
  --> this : Measurable fun ω => dirs θ f ω p
  fun_prop

#yield
variable (hm : Measurable σ) (hs : ∀ ω, σ ω ∈ stdSimplex ℝ X)
include hm hs

theorem int_gain {S : (Fin n → Ω) → Matrix (Fin n → X) (Fin n) ℝ} (h : ∀ y i, MemLp (S · y i) 2 (.pi fun _ => P))
    (hv : MemLp v 2 P) (y i) : Integrable (fun ω => S ω y i * (wt σ ω y * v (ω i))) (.pi fun _ => P) :=
  (h y i).integrable_mul (q := 2) ((hv.comp_measurePreserving (measurePreserving_eval (fun _ => P) i)).mul'
    (simplex_bdd (measurable_wt fun _ => hm.eval) (wt_mem hs) y ⊤))

#yield
theorem Source.sum (s : Finset K) (c : K → ℝ) {S : K → _} {φ : K → _} (h : ∀ k ∈ s, Source P F σ j (S k) (φ k)) :
    Source P F σ j (fun n ω => ∑ k ∈ s, c k • S k n ω) (∑ k ∈ s, c k • φ k) := by
  refine ⟨fun n y i => ?_, fun n y i => ?_, fun v hv H => ?_⟩ <;>
    simp only [Matrix.sum_apply, sum_mulVec, dotProduct_sum, sum_dotProduct, sum_div]
  --> n : ℕ;  y : Fin n → X;  i : Fin n  ⊢ Measurable fun x => ∑ c_1 ∈ s, (c c_1 • S c_1 n x) y i
  · exact Finset.measurable_sum _ fun k hk => ((h k hk).1 n y i).const_mul _
  --> n : ℕ;  y : Fin n → X;  i : Fin n
  --> ⊢ MemLp (fun x => ∑ c_1 ∈ s, (c c_1 • S c_1 n x) y i) 2 (Measure.pi fun x => P)
  · exact memLp_finsetSum _ fun k hk => ((h k hk).2 n y i).const_mul _
  --> v : Ω → ℝ;  hv : MemLp v 2 P;  H : ∀ (u : Ω → ℝ), Measurable u → ∫ (ω : Ω), v ω * u ω ∂P = 0
  --> ⊢ Tendsto (fun n => ∫ (ω : Fin n → Ω), ∑ i ∈ s, (wt σ ω ⬝ᵥ (c i • S i n ω) *ᵥ fun i => v (ω i)) / ↑n ∂Measure.pi fun x => P) atTop (𝓝 (∑ i ∈ s, c i • φ i ⬝ᵥ fun x => ∫ (ω : Ω), v ω * σ ω x ∂P))
  simp only [smul_mulVec, dotProduct_smul, smul_dotProduct, smul_eq_mul, mul_div_assoc]
  --> ⊢ Tendsto (fun n => ∫ (ω : Fin n → Ω), ∑ x ∈ s, c x * ((wt σ ω ⬝ᵥ S x n ω *ᵥ fun i => v (ω i)) / ↑n) ∂Measure.pi fun x => P) atTop (𝓝 (∑ x ∈ s, c x * φ x ⬝ᵥ fun x => ∫ (ω : Ω), v ω * σ ω x ∂P))
  refine (tendsto_finsetSum _ fun k hk => ((h k hk).3 v hv H).const_mul _).congr fun n => ?_
  --> n : ℕ
  --> ⊢ (∑ c_1 ∈ s, c c_1 * ∫ (ω : Fin n → Ω), (wt σ ω ⬝ᵥ S c_1 n ω *ᵥ fun i => v (ω i)) / ↑n ∂Measure.pi fun x => P) = …
  rw [integral_finsetSum _ fun k hk => ((integral_form (int_gain hm hs ((h k hk).2 n) hv)).1.div_const _).const_mul _]
  --> ⊢ … = ∑ i ∈ s, ∫ (a : Fin n → Ω), c i * ((wt σ a ⬝ᵥ S i n a *ᵥ fun y => v (a y)) / ↑n) ∂Measure.pi fun x => P
  simp only [integral_const_mul]

#yield
theorem Source.field (φ : X → ℝ) : Source P F σ j (fun _ _ => of fun y i => φ (y i)) φ := by
  refine ⟨fun _ _ _ => measurable_const, fun _ _ _ => memLp_const _, fun v hv _ =>
    tendsto_nhds_of_eventually_eq ((eventually_gt_atTop 0).mono fun n hn => ?_)⟩
  --> v : Ω → ℝ;  hv : MemLp v 2 P;  x✝ : ∀ (u : Ω → ℝ), Measurable u → ∫ (ω : Ω), v ω * u ω ∂P = 0;  n : ℕ
  --> hn : 0 < n
  --> ⊢ (∫ (ω : Fin n → Ω), (wt σ ω ⬝ᵥ (of fun y i => φ (y i)) *ᵥ fun i => v (ω i)) / ↑n ∂Measure.pi fun x => P) = φ ⬝ᵥ fun x => ∫ (ω : Ω), v ω * σ ω x ∂P
  have b := (simplex_bdd (P := P) hm hs · 2)
  --> b : ∀ (x : X), MemLp (fun x_1 => σ x_1 x) 2 P
  refine Eq.trans ?_ (((int_avg (hv.integrable_mul (L2_sum univ φ b)) n hn).2.trans (int_mul_sum _ _ b hv)).trans (dotProduct_comm _ _))
  --> ⊢ … = ∫ (ω : Fin n → Ω), (∑ i, (v * fun ω => ∑ p, φ p * σ ω p) (ω i)) / ↑n ∂Measure.pi fun x => P
  congr! 3 with ω
  --> ω : Fin n → Ω
  --> ⊢ (wt σ ω ⬝ᵥ (of fun y i => φ (y i)) *ᵥ fun i => v (ω i)) = ∑ i, (v * fun ω => ∑ p, φ p * σ ω p) (ω i)
  rw [dotProduct_mulVec, dotProduct_comm]
  --> ⊢ ((fun i => v (ω i)) ⬝ᵥ wt σ ω ᵥ* of fun y i => φ (y i)) = ∑ i, (v * fun ω => ∑ p, φ p * σ ω p) (ω i)
  simp only [mul_comm (φ _)]
  --> ⊢ ((fun i => v (ω i)) ⬝ᵥ wt σ ω ᵥ* of fun y i => φ (y i)) = ∑ x, (v * fun ω => ∑ x, σ ω x * φ x) (ω x)
  exact sum_congr rfl fun i _ => congrArg _ (margS1 (fun i => (hs (ω i)).2) i φ)

#yield
theorem lim_tmat (G : Matrix X X ℝ) (hu : MemLp u 2 P) (hv : MemLp v 2 P) :
    Lim P (fun n ω => samp u ω ⬝ᵥ tmat G (wt σ ω) *ᵥ samp v ω / n)
      ((fun x => ∫ ω, u ω * σ ω x ∂P) ⬝ᵥ G *ᵥ fun x => ∫ ω, v ω * σ ω x ∂P) := by
  have b := simplex_bdd (P := P) hm hs
  --> b : ∀ (x : X) (p : ENNReal), MemLp (fun x_1 => σ x_1 x) p P
  let d ω := ∑ x, σ ω x * G x x - σ ω ⬝ᵥ G *ᵥ σ ω
  have hd : MemLp d ⊤ P := (memLp_finsetSum _ fun x _ => (b x _).mul_const _).sub
    (memLp_finsetSum _ fun x _ => (memLp_finsetSum _ fun y _ => (b y ⊤).const_mul _).mul' (b x ⊤))
  have l {u : Ω → ℝ} (h : MemLp u 2 P) (x : X) := lim_avg (h.integrable_mul (b x 2))
  --> l : ∀ {u : Ω → ℝ}, MemLp u 2 P → ∀ (x : X), Lim P (fun n ω => (∑ i, (u * fun x_1 => σ x_1 x) (ω i)) / ↑n) (∫ (ω : Ω), (u * fun x_1 => σ x_1 x) ω ∂P)
  have l0 : Lim P (fun n _ => -1 / n) 0 := .of_forall fun _ => tendsto_const_div_atTop_nhds_zero_nat _
  --> l0 : Lim P (fun n x => -1 / ↑n) 0
  refine ((Lim.sum univ fun x _ => (l hu x).mul (.sum univ fun y _ => .mul (.const (G x y)) (l hv y))).sub
    (l0.mul (lim_avg ((hu.integrable_mul hv).mul_of_top_left hd)))).congr (fun n hn ω => ?_) (by rw [zero_mul]; /-> ⊢ ∑ k, (∫ (ω : Ω), (u * fun x => σ x k) ω ∂P) * ∑ k_1, G k k_1 * ∫ (ω : Ω), (v * fun x => σ x k_1) ω ∂P - 0 = … ⬝ᵥ … -/ exact sub_zero _)
  --> n : ℕ;  hn : n > 0;  ω : Fin n → Ω
  --> ⊢ ∑ k, (∑ i, (u * fun x => σ x k) (ω i)) / ↑n * ∑ k_1, G k k_1 * ((∑ i, (v * fun x => σ x k_1) (ω i)) / ↑n) - -1 / ↑n * ((∑ i, (u * v * d) (ω i)) / ↑n) = …
  have e : tmat G (wt σ ω) = of (σ ∘ ω) * G * (of (σ ∘ ω))ᵀ + diagonal (d ∘ ω) := by
    ext i k
    --> i k : Fin n  ⊢ tmat G (wt σ ω) i k = (of (σ ∘ ω) * G * (of (σ ∘ ω))ᵀ + diagonal (d ∘ ω)) i k
    rw [tmat_apply, Matrix.mul_assoc]
    --> ⊢ ∑ y, wt σ ω y * G (y i) (y k) = (of (σ ∘ ω) * (G * (of (σ ∘ ω))ᵀ) + diagonal (d ∘ ω)) i k
    show _ = σ (ω i) ⬝ᵥ G *ᵥ σ (ω k) + _
    --> ⊢ ∑ y, wt σ ω y * G (y i) (y k) = σ (ω i) ⬝ᵥ G *ᵥ σ (ω k) + diagonal (d ∘ ω) i k
    by_cases h : i = k
    --> h : i = k
    · simpa [h, d, wt] using margS1 (fun i => (hs (ω i)).2) k fun x => G x x
    --> h : ¬i = k
    · simpa [h, wt] using margS2 (fun i => (hs (ω i)).2) h G
  have e' (u : Ω → ℝ) (x) : (∑ i, u (ω i) * σ (ω i) x) / n = (samp u ω ᵥ* of (σ ∘ ω)) x / √n := by
    simp [vecMul, dotProduct, samp, div_mul_eq_mul_div, ← sum_div, div_div]
  rw [e, add_mulVec, dotProduct_add, add_div, sub_eq_add_neg, ← mulVec_mulVec, ← mulVec_mulVec, mulVec_transpose, dotProduct_mulVec]
  --> ⊢ … + -(-1 / ↑n * ((∑ i, (u * v * d) (ω i)) / ↑n)) = samp u ω ᵥ* of (σ ∘ ω) ⬝ᵥ G *ᵥ samp v ω ᵥ* of (σ ∘ ω) / ↑n + samp u ω ⬝ᵥ diagonal (d ∘ ω) *ᵥ samp v ω / ↑n
  congr 1
  --> ⊢ ∑ k, (∑ i, (u * fun x => σ x k) (ω i)) / ↑n * ∑ k_1, G k k_1 * ((∑ i, (v * fun x => σ x k_1) (ω i)) / ↑n) = samp u ω ᵥ* of (σ ∘ ω) ⬝ᵥ G *ᵥ samp v ω ᵥ* of (σ ∘ ω) / ↑n
  · simp only [Pi.mul_apply, e']
    --> ⊢ ∑ x, (samp u ω ᵥ* of (σ ∘ ω)) x / √↑n * ∑ x_1, G x x_1 * ((samp v ω ᵥ* of (σ ∘ ω)) x_1 / √↑n) = …
    simp [mulVec, dotProduct, mul_div, div_mul_eq_mul_div, ← sum_div, div_div]
  --> ⊢ -(-1 / ↑n * ((∑ i, (u * v * d) (ω i)) / ↑n)) = samp u ω ⬝ᵥ diagonal (d ∘ ω) *ᵥ samp v ω / ↑n
  · simp [dotProduct, mulVec_diagonal, samp, mul_div, div_mul_eq_mul_div, ← sum_div, div_div, neg_div, mul_assoc, mul_comm (d _),
      inv_mul_eq_div]

#yield
theorem Source.query (hG : Gᵀ = G ∨ Gᵀ = -G) (hf : Queries P F f) (hθ : θ ^ 2 < 1) (q : ℕ × X) :
    Source P F σ q.1 (fun _ ω => query G (dirs θ f ω) q) (θ • G *ᵥ fun x => ∫ ω, f q.1 ω q.2 * σ ω x ∂P) := by
  obtain ⟨C, h0, hC⟩ := query_bdd hG
  --> C : ℝ;  h0 : 0 ≤ C
  --> hC : ∀ (n : ℕ), ∀ t ∈ stdSimplex ℝ (Fin n → X), ∀ (e : ℕ × X → Fin n → ℝ) (q : ℕ × X), ∑ i, (t ᵥ* AMP.query G e q) i ^ 2 ≤ C * ↑n
  have m0 (k) (hk : k ≤ q.1) := (hf.1 k).mono (F.mono hk) le_rfl
  --> m0 : ∀ k ≤ q.1, Measurable (f k)
  have m (n y i) : Measurable[piF F n q.1] _ := measurable_query (G := G) (θ := θ) m0 y i
  --> m : ∀ (n : ℕ) (y : Fin n → X) (i : Fin n), Measurable fun ω => AMP.query G (dirs θ f ω) q y i
  have L2 (n y i) := MemLp.of_bound (p := 2) (μ := .pi fun _ => P) ((m n y i).mono ((piF F n).le _) le_rfl).aestronglyMeasurable
    _ (.of_forall fun ω => Real.abs_le_sqrt (le_trans (by
      --> n : ℕ;  y : Fin n → X;  i : Fin n;  ω : Fin n → Ω
      --> ⊢ AMP.query G (dirs θ f ω) q y i ^ 2 ≤ ∑ i, (Pi.single y 1 ᵥ* AMP.query G (dirs θ f ω) q) i ^ 2
      rw [single_one_vecMul]; /-> ⊢ AMP.query G (dirs θ f ω) q y i ^ 2 ≤ ∑ i, (AMP.query G (dirs θ f ω) q).row y i ^ 2 -/ exact single_le_sum (fun i _ => sq_nonneg (AMP.query G _ q y i)) (mem_univ i))
      (hC n _ (single_mem_stdSimplex ℝ y) (dirs θ f ω) q)))
  --> L2 : ∀ (n : ℕ) (y : Fin n → X) (i : Fin n), MemLp (fun ω => AMP.query G (dirs θ f ω) q y i) 2 (Measure.pi fun x => P)
  refine ⟨m, L2, fun v hv H => Lim.integral ?_ (fun n => (integral_form (int_gain hm hs (L2 n) hv)).1.div_const _)
    (int_avg (hv.integrable_sq.const_mul C)) fun n hn ω => ?_⟩
  swap
  --> v : Ω → ℝ;  hv : MemLp v 2 P;  H : ∀ (u : Ω → ℝ), Measurable u → ∫ (ω : Ω), v ω * u ω ∂P = 0;  n : ℕ
  --> hn : n > 0;  ω : Fin n → Ω
  --> ⊢ ((wt σ ω ⬝ᵥ AMP.query G (dirs θ f ω) q *ᵥ fun i => v (ω i)) / ↑n) ^ 2 ≤ (∑ i, C * v (ω i) ^ 2) / ↑n
  · grw [dotProduct_mulVec, div_pow, dotProduct, sum_mul_sq_le_sq_mul_sq, hC n _ (wt_mem hs ω), ← mul_sum]
    --> ⊢ (C * ↑n * ∑ i, v (ω i) ^ 2) / ↑n ^ 2 ≤ (C * ∑ i, v (ω i) ^ 2) / ↑n
    exact le_of_eq (by field_simp)
  --> v : Ω → ℝ;  hv : MemLp v 2 P;  H : ∀ (u : Ω → ℝ), Measurable u → ∫ (ω : Ω), v ω * u ω ∂P = 0
  --> ⊢ Lim P (fun n ω => (wt σ ω ⬝ᵥ AMP.query G (dirs θ f ω) q *ᵥ fun i => v (ω i)) / ↑n) (… ⬝ᵥ fun x => ∫ (ω : Ω), v ω * σ ω x ∂P)
  have l {u : Ω → ℝ} (hu : MemLp u 2 P) := (Lim.const θ).mul (lim_tmat hm hs G hu (hf.2 q))
  --> l : ∀ {u : Ω → ℝ}, MemLp u 2 P → Lim P (fun n ω => θ * (samp u ω ⬝ᵥ tmat G (wt σ ω) *ᵥ samp (fun x => f q.1 x q.2) ω / ↑n)) (θ * (fun x => ∫ (ω : Ω), u ω * σ ω x ∂P) ⬝ᵥ G *ᵥ fun x => ∫ (ω : Ω), f q.1 ω q.2 * σ ω x ∂P)
  have l' (p) (hp : p ∈ past X (q.1 + 1)) := ((Lim.const (θ ^ 2)).mul (l (hf.2 p))).mul ((lim_dot hv (hf.2 p)).congr
    (fun _ _ _ => rfl) (H _ ((measurable_pi_apply p.2).comp (m0 _ (mem_range_succ_iff.1 (mem_product.1 hp).1)))))
  --> l' : ∀ p ∈ past X (q.1 + 1), Lim P (fun n ω => θ ^ 2 * (θ * (samp (fun x => f p.1 x p.2) ω ⬝ᵥ tmat G (wt σ ω) *ᵥ samp (fun x => f q.1 x q.2) ω / ↑n)) * samp v ω ⬝ᵥ samp (fun x => f p.1 x p.2) ω) (θ ^ 2 * (θ * (fun x => ∫ (ω : Ω), f p.1 ω p.2 * σ ω x ∂P) ⬝ᵥ G *ᵥ fun x => ∫ (ω : Ω), f q.1 ω q.2 * σ ω x ∂P) * 0)
  filter_upwards [(l hv).sub (.sum _ l'), lim_bessel (fun p _ => hf.2 p) (hf.3 (q.1 + 1)) hθ] with ω h1 h2
  --> ω : ℕ → Ω
  --> h2 : ∀ᶠ (n : ℕ) in atTop, Bessel (past X (q.1 + 1)) fun p => θ • samp (fun x => f p.1 x p.2) fun x => ω ↑x
  --> ⊢ Tendsto (fun n => ((wt σ fun x => ω ↑x) ⬝ᵥ AMP.query G (dirs θ f fun x => ω ↑x) q *ᵥ fun i => v (ω ↑i)) / ↑n) atTop (𝓝 …)
  simp only [mul_zero, sum_const_zero, sub_zero] at h1
  rw [smul_dotProduct, dotProduct_comm]
  --> ⊢ Tendsto … atTop (𝓝 (θ • ((fun x => ∫ (ω : Ω), v ω * σ ω x ∂P) ⬝ᵥ …)))
  refine h1.congr' (h2.mono fun n h => ?_)
  --> n : ℕ;  h : Bessel (past X (q.1 + 1)) fun p => θ • samp (fun x => f p.1 x p.2) fun x => ω ↑x
  --> ⊢ (θ * (((samp v fun x => ω ↑x) ⬝ᵥ tmat G (wt σ fun x => ω ↑x) *ᵥ samp (fun x => f q.1 x q.2) fun x => ω ↑x) / ↑n) - ∑ k ∈ past X (q.1 + 1), θ ^ 2 * (θ * (((samp (fun x => f k.1 x k.2) fun x => ω ↑x) ⬝ᵥ tmat G (wt σ fun x => ω ↑x) *ᵥ samp (fun x => f q.1 x q.2) fun x => ω ↑x) / ↑n)) * (samp v fun x => ω ↑x) ⬝ᵥ samp (fun x => f k.1 x k.2) fun x => ω ↑x) = … n
  dsimp only
  rw [dotProduct_mulVec (wt _ _), vecMul_query, if_pos (by exact h), smul_dotProduct, ← dotProduct_smul, dotProduct_comm (res _ _ _),
    show (√n)⁻¹ • (fun i : Fin n => v (ω i)) = samp v (ω ·) from funext fun _ => inv_mul_eq_div _ _]
  --> ⊢ … = (samp v fun x => ω ↑x) ⬝ᵥ res (past X (q.1 + 1)) (dirs θ f fun x => ω ↑x) (tmat G (wt σ fun x => ω ↑x) *ᵥ dirs θ f (fun x => ω ↑x) q) / ↑n
  simp only [res, dirs, mulVec_smul, dotProduct_sub, dotProduct_sum, dotProduct_smul, smul_dotProduct, smul_eq_mul,
    sub_div, sum_div, mul_div]
  congr! 2; /-> a✝ : x✝ ∈ past X (q.1 + 1)  ⊢ (θ ^ 2 * (θ * (samp (fun x => f x✝.1 x x✝.2) fun x => ω ↑x) ⬝ᵥ …) / ↑n * (samp v fun x => ω ↑x) ⬝ᵥ samp (fun x => f x✝.1 x x✝.2) fun x => ω ↑x) = θ * (θ * (samp (fun x => f x✝.1 x x✝.2) fun x => ω ↑x) ⬝ᵥ …) * (θ * (samp v fun x => ω ↑x) ⬝ᵥ samp (fun x => f x✝.1 x x✝.2) fun x => ω ↑x) / ↑n -/ ring

#yield
end AMP

end
end

section -- AMP.Cov


/-! The algorithmic lower bounds in cumulative covariance form: `Policy.below` and `Policy.le_Gval`. -/

noncomputable section
namespace AMP
open MeasureTheory Finset Matrix Filter Topology
open HR (gauss pair cov sgn Gval gBest lse Casc)
open scoped MatrixOrder

variable {X ι ρ : Type} {Ω : Type*} [Fintype X] [Fintype ι] [Fintype ρ] {mΩ : MeasurableSpace Ω} {P : Measure Ω}
  [IsProbabilityMeasure P] {F : Filtration ℕ mΩ} {σ : Ω → X → ℝ} {n k J : ℕ} {z : ℕ → Ω → ι → ℝ} {m : ℕ → ℝ}

theorem qf_eq (A : X → X → ℝ) (t) : qf A t = t ⬝ᵥ of A *ᵥ t := by simp [qf, dotProduct, mulVec, mul_sum, mul_assoc]

#yield
theorem qf_sum_mul {K : Type*} (s : Finset K) (u : K → X → ℝ) (t) :
    qf (fun x y => ∑ p ∈ s, u p x * u p y) t = ∑ p ∈ s, (u p ⬝ᵥ t) ^ 2 := by
  simp only [qf, sq, dotProduct, mul_sum, sum_mul]
  --> ⊢ ∑ x, ∑ x_1, ∑ i ∈ s, t x * (u i x * u i x_1) * t x_1 = ∑ p ∈ s, ∑ x, ∑ i, u p i * t i * (u p x * t x)
  rw [sum_comm_cycle]
  --> ⊢ ∑ z ∈ s, ∑ x, ∑ y, t x * (u z x * u z y) * t y = ∑ p ∈ s, ∑ x, ∑ i, u p i * t i * (u p x * t x)
  congr! 3; /-> x✝² : K;  a✝² : x✝² ∈ s;  x✝¹ : X;  a✝¹ : x✝¹ ∈ univ;  x✝ : X;  a✝ : x✝ ∈ univ  ⊢ t x✝¹ * (u x✝² x✝¹ * u x✝² x✝) * t x✝ = u x✝² x✝ * t x✝ * (u x✝² x✝¹ * t x✝¹) -/ ring

#yield
theorem psd_gram (A : Matrix X ι ℝ) : (A * Aᵀ).PosSemidef := posSemidef_self_mul_conjTranspose A

#yield
theorem dot_gram (A : Matrix X ι ℝ) (t) : t ⬝ᵥ (A * Aᵀ) *ᵥ t = ∑ a, (t ᵥ* A) a ^ 2 := by
  simp only [← mulVec_mulVec, dotProduct_mulVec, mulVec_transpose, sq]; /-> ⊢ t ᵥ* A ⬝ᵥ t ᵥ* A = ∑ x, (t ᵥ* A) x * (t ᵥ* A) x -/ rfl

#yield
theorem Policy.L2 (h : Policy P F J z σ) (x) : MemLp (σ · x) 2 P := by classical exact simplex_bdd h.meas h.simplex x 2

#yield
theorem Policy.ov_eq (h : Policy P F J z σ) (j x y) : ∫ ω, σ ω x * P[(σ · y) | F j] ω ∂P = ov P F σ j x y := by
  simpa only [ov, mul_comm] using (int_mul_condExp (F := F) (j := j) stronglyMeasurable_condExp.measurable
    ((h.L2 y).condExp one_le_two) (h.L2 x)).symm

#yield
theorem Policy.sum_ov (h : Policy P F J z σ) (j y) : ∑ x, ov P F σ j x y = ∫ ω, σ ω y ∂P := by
  simpa [h.ov_eq, (h.simplex _).2, integral_condExp (F.le j)] using
    (int_sum_mul univ 1 h.L2 ((h.L2 y).condExp (m := F j) one_le_two)).symm

#yield
theorem Policy.sum_marg (h : Policy P F J z σ) : ∑ x, ∫ ω, σ ω x ∂P = 1 := by
  simp [← integral_finsetSum _ fun x _ => (h.L2 x).integrable one_le_two, (h.simplex _).2]

#yield
theorem Policy.scheme (h : Policy P F J z σ) : Scheme P F J z 0 :=
  ⟨h.1, h.2, h.3, fun _ _ => measurable_const, fun _ _ _ => memLp_const 0, fun _ => by simp; /-> ⊢ 0 ≤ ∑ j ∈ range J, ∑ a, x✝ j a ^ 2 -/ positivity⟩

#yield
theorem Policy.fresh (h : Policy P F J z σ) {j} (hj : j < J) : Fresh (F j) id (z j) P :=
  .of_indep (measurable_id'' (F.le j)) ((h.1 j hj).mono (F.le _) le_rfl) (h.2 j hj)
    (by rw [ProbabilityTheory.IndepFun_iff_Indep (mβ := F j), MeasurableSpace.comap_id]; /-> ⊢ ProbabilityTheory.Indep (↑F j) (MeasurableSpace.comap (z j) MeasurableSpace.pi) P -/ exact h.3 j hj)

#yield
def lift (n : ℕ) (R : X → X → ℝ) : Matrix (Fin n → X) (Fin n → X) ℝ := ∑ i, (of R).submatrix (· i) (· i)

def lift2 (n : ℕ) (G : X → X → ℝ) : Matrix (Fin n → X) (Fin n × Fin n) ℝ := of fun y e => G (y e.1) (y e.2) / √(2 * n)

section
variable [DecidableEq X]

theorem pair_lift (R : X → X → ℝ) {g : X → X → ℝ} (h : ∑ y, ∑ x, g x y = 1) :
    pair (lift n R) (fun x y => ∏ i, g (x i) (y i)) = n * pair R g := by
  have := sum_congr (s₁ := univ) rfl fun (i : Fin n) _ =>
    margS1 (fun _ => (Fintype.sum_prod_type_right' g).trans h) i fun p => R p.1 p.2
  --> this : ∑ i, ∑ y, (∏ k, g (y k).1 (y k).2) * R (y i).1 (y i).2 = ∑ i, ∑ a, g a.1 a.2 * R a.1 a.2
  refine Eq.trans ?_ (this.trans (by simp [pair, Fintype.sum_prod_type, mul_comm]))
  --> ⊢ (pair (lift n R) fun x y => ∏ i, g (x i) (y i)) = ∑ i, ∑ y, (∏ k, g (y k).1 (y k).2) * R (y i).1 (y i).2
  unfold pair
  --> ⊢ ∑ x, ∑ y, lift n R x y * (fun x y => ∏ i, g (x i) (y i)) x y = …
  rw [← Fintype.sum_prod_type', ← (Equiv.arrowProdEquivProdArrow _ _ _).sum_comp, sum_comm]
  --> ⊢ ∑ i, lift n R ((Equiv.arrowProdEquivProdArrow (Fin n) (fun i => X) fun i => X) i).1 ((Equiv.arrowProdEquivProdArrow (Fin n) (fun i => X) fun i => X) i).2 * (fun x y => ∏ i, g (x i) (y i)) ((Equiv.arrowProdEquivProdArrow (Fin n) (fun i => X) fun i => X) i).1 ((Equiv.arrowProdEquivProdArrow (Fin n) (fun i => X) fun i => X) i).2 = ∑ y, ∑ x, (∏ k, g (y k).1 (y k).2) * R (y x).1 (y x).2
  simp [lift, Matrix.sum_apply, mul_comm, sum_mul]

#yield
theorem dot_lift {R : X → X → ℝ} (h : (of R).PosSemidef) (t) :
    t ⬝ᵥ lift n R *ᵥ t = ∑ a, ∑ i, (t ᵥ* of fun y i => root (of R) (y i) a) i ^ 2 := by
  rw [lift, sum_mulVec, dotProduct_sum, sum_comm]
  --> ⊢ ∑ i, t ⬝ᵥ ((of R).submatrix (fun x => x i) fun x => x i) *ᵥ t = ∑ y, ∑ x, (t ᵥ* of fun y i => root (of R) (y i) x) y ^ 2
  nth_rw 1 [← root_mul h.nonneg]
  --> ⊢ ∑ i, t ⬝ᵥ ((root (of R) * (root (of R))ᵀ).submatrix (fun x => x i) fun x => x i) *ᵥ t = …
  exact sum_congr rfl fun i _ => dot_gram (of fun (y : Fin n → X) a => root (of R) (y i) a) t

#yield
theorem Policy.sources (h : Policy P F J z σ) {G : ρ → Matrix X X ℝ} (hG : ∀ r, (G r)ᵀ = G r ∨ (G r)ᵀ = -G r)
    {R : ℕ → ℕ → X → X → ℝ} (hR : ∀ j l, (of (R j l)).PosSemidef) {φ : ℕ → ι → X → ℝ}
    (hφ : ∀ j < J, ∀ t, ∑ i ∈ range (j + 1), ∑ a, (φ i a ⬝ᵥ t) ^ 2 ≤
      ∑ r, qf (ov P F σ j) (t ᵥ* G r) + ∑ i ∈ range (j + 1), ∑ l ∈ range k, qf (R i l) t) {θ : ℝ} (hθ : θ ^ 2 < 1) :
    ∃ (A : ℕ → ι → _) (ψ : ℕ → ι → _), (∀ j a, Source P F σ j (A j a) (ψ j a)) ∧
      (∀ j ∈ range J, ∀ a t, ψ j a ⬝ᵥ t = θ * φ j a ⬝ᵥ t) ∧ ∀ n, ∀ j ≤ J, ∀ ω t, ∑ i ∈ range j, ∑ a, ∑ s, (t ᵥ* A i a n ω) s ^ 2 ≤
        ∑ r, ∑ e, (t ᵥ* lift2 n (G r)) e ^ 2 + ∑ i ∈ range j, ∑ l ∈ range k, t ⬝ᵥ lift n (R i l) *ᵥ t := by
  obtain ⟨f, hf, e⟩ := exists_queries (F := F) h.L2
  --> f : ℕ → Ω → X → ℝ;  hf : Queries P F f
  --> e : ∀ (j : ℕ), ov P F σ j = fun x y => ∑ p ∈ past X (j + 1), (∫ (ω : Ω), f p.1 ω p.2 * σ ω x ∂P) * ∫ (ω : Ω), f p.1 ω p.2 * σ ω y ∂P
  let S j := (univ : Finset ρ).disjSum (range k) ×ˢ past X j
  let src (b : (ρ ⊕ ℕ) × ℕ × X) : X → ℝ :=
    b.1.elim (fun r => G r *ᵥ fun x => ∫ ω, f b.2.1 ω b.2.2 * σ ω x ∂P) fun l x => root (of (R b.2.1 l)) x b.2.2
  obtain ⟨U, h1, h2⟩ := douglas (S := S) (fun _ _ _ => by unfold S past; gcongr) src φ J fun j hj t => (hφ j hj t).trans_eq <| by
    --> j : ℕ;  hj : j < J;  t : X → ℝ
    --> ⊢ ∑ r, qf (ov P F σ j) (t ᵥ* G r) + ∑ i ∈ range (j + 1), ∑ l ∈ range k, qf (R i l) t = ∑ b ∈ S (j + 1), (src b ⬝ᵥ t) ^ 2
    rw [sum_product, sum_disjSum, sum_comm]
    --> ⊢ ∑ r, qf (ov P F σ j) (t ᵥ* G r) + ∑ y ∈ range k, ∑ x ∈ range (j + 1), qf (R x y) t = ∑ x, ∑ y ∈ past X (j + 1), (src (Sum.inl x, y) ⬝ᵥ t) ^ 2 + ∑ x ∈ range k, ∑ y ∈ past X (j + 1), (src (Sum.inr x, y) ⬝ᵥ t) ^ 2
    congr! 2 with r _ l
    --> r : ρ;  a✝ : r ∈ univ
    --> ⊢ qf (ov P F σ j) (t ᵥ* G r) = ∑ y ∈ past X (j + 1), (src (Sum.inl r, y) ⬝ᵥ t) ^ 2
    · simp only [e, qf_sum_mul, src, Sum.elim_inl, dotProduct_comm _ t, dotProduct_mulVec, dotProduct_comm (t ᵥ* _)]
    --> l : ℕ;  a✝ : l ∈ range k
    --> ⊢ ∑ x ∈ range (j + 1), qf (R x l) t = ∑ y ∈ past X (j + 1), (src (Sum.inr l, y) ⬝ᵥ t) ^ 2
    · rw [sum_product]
      --> ⊢ ∑ x ∈ range (j + 1), qf (R x l) t = ∑ x ∈ range (j + 1), ∑ y, (src (Sum.inr l, x, y) ⬝ᵥ t) ^ 2
      exact sum_congr rfl fun i _ => (congrArg (qf · t) (root_mul (hR i l).nonneg)).symm.trans (qf_sum_mul ..)
  --> U : ℕ → ι → (ρ ⊕ ℕ) × ℕ × X → ℝ
  --> h1 : ∀ j ∈ range J, ∀ (a : ι) (t : X → ℝ), ∑ b ∈ S (j + 1), U j a b * src b ⬝ᵥ t = φ j a ⬝ᵥ t
  --> h2 : ∀ j ≤ J, ∀ (y : (ρ ⊕ ℕ) × ℕ × X → ℝ), ∑ i ∈ range j, ∑ a, (∑ b ∈ S (i + 1), U i a b * y b) ^ 2 ≤ ∑ b ∈ S j, y b ^ 2
  let Src (b : (ρ ⊕ ℕ) × ℕ × X) n (ω : Fin n → Ω) :=
    b.1.elim (fun r => query (G r) (dirs θ f ω) b.2) fun _ => θ • of fun y i => src b (y i)
  have hS : ∀ b, Source P F σ b.2.1 (Src b) (θ • src b)
    | (.inl r, q) => .query h.meas h.simplex (hG r) hf hθ q
    | (.inr l, q) => .field h.meas h.simplex (θ • src (.inr l, q))
  refine ⟨_, _, fun j a => .sum h.meas h.simplex (S (j + 1)) (U j a) fun b hb => (hS b).mono ?_, fun j hj a t => ?_,
    fun n j hj ω t => le_trans (b := ∑ b ∈ S j, ∑ s, (t ᵥ* Src b n ω) s ^ 2) ?_ ?_⟩
  --> j : ℕ;  a : ι;  b : (ρ ⊕ ℕ) × ℕ × X;  hb : b ∈ S (j + 1)  ⊢ b.2.1 ≤ j
  · exact mem_range_succ_iff.1 (mem_product.1 (mem_product.1 hb).2).1
  --> j : ℕ;  hj : j ∈ range J;  a : ι;  t : X → ℝ
  --> ⊢ (∑ k ∈ S (j + 1), U j a k • θ • src k) ⬝ᵥ t = θ * φ j a ⬝ᵥ t
  · simp [← h1 j hj, sum_dotProduct, mul_sum, mul_left_comm]
  --> n j : ℕ;  hj : j ≤ J;  ω : Fin n → Ω;  t : (Fin n → X) → ℝ
  --> ⊢ ∑ i ∈ range j, ∑ a, ∑ s, (t ᵥ* ∑ k ∈ S (i + 1), U i a k • Src k n ω) s ^ 2 ≤ ∑ b ∈ S j, ∑ s, (t ᵥ* Src b n ω) s ^ 2
  · rw [sum_comm_cycle, sum_comm (s := S j)]
    --> ⊢ ∑ z, ∑ x ∈ range j, ∑ y, (t ᵥ* ∑ k ∈ S (x + 1), U x y k • Src k n ω) z ^ 2 ≤ ∑ y, ∑ x ∈ S j, (t ᵥ* Src x n ω) y ^ 2
    refine sum_le_sum fun s _ => le_of_eq_of_le ?_ (h2 j hj _)
    --> s : Fin n;  x✝ : s ∈ univ
    --> ⊢ ∑ x ∈ range j, ∑ y, … s ^ 2 = ∑ i ∈ range j, ∑ a, (∑ b ∈ S (i + 1), U i a b * (t ᵥ* Src b n ω) s) ^ 2
    simp [vecMul_sum, vecMul_smul]
  --> n j : ℕ;  hj : j ≤ J;  ω : Fin n → Ω;  t : (Fin n → X) → ℝ
  --> ⊢ ∑ b ∈ S j, ∑ s, (t ᵥ* Src b n ω) s ^ 2 ≤ …
  rw [sum_product, sum_disjSum, sum_comm (s := range j)]
  --> ⊢ ∑ x, ∑ y ∈ past X j, ∑ s, (t ᵥ* Src (Sum.inl x, y) n ω) s ^ 2 + ∑ x ∈ range k, ∑ y ∈ past X j, ∑ s, (t ᵥ* Src (Sum.inr x, y) n ω) s ^ 2 ≤ … + ∑ y ∈ range k, ∑ x ∈ range j, t ⬝ᵥ lift n (R x y) *ᵥ t
  gcongr 2 with r _ l
  --> r : ρ;  a✝ : r ∈ univ
  --> ⊢ ∑ y ∈ past X j, ∑ s, (t ᵥ* Src (Sum.inl r, y) n ω) s ^ 2 ≤ ∑ e, (t ᵥ* lift2 n (G r)) e ^ 2
  · refine (query_le (hG r) ..).trans_eq ?_
    --> ⊢ (∑ i, ∑ k, tmat (G r) t k i ^ 2) / (2 * ↑n) = ∑ e, (t ᵥ* lift2 n (G r)) e ^ 2
    simp only [Fintype.sum_prod_type_right, lift2, vecMul, dotProduct, of_apply, mul_div, ← sum_div, div_pow, tmat_apply]
    --> ⊢ (∑ x, ∑ x_1, (∑ y, t y * G r (y x_1) (y x)) ^ 2) / (2 * ↑n) = (∑ x, ∑ x_1, (∑ x_2, t x_2 * G r (x_2 x_1) (x_2 x)) ^ 2) / √(2 * ↑n) ^ 2
    rw [Real.sq_sqrt (by positivity)]
  --> l : ℕ;  a✝ : l ∈ range k
  --> ⊢ ∑ y ∈ past X j, ∑ s, (t ᵥ* Src (Sum.inr l, y) n ω) s ^ 2 ≤ ∑ x ∈ range j, t ⬝ᵥ lift n (R x l) *ᵥ t
  · simp only [sum_product, dot_lift (hR _ _), Src, Sum.elim_inr, vecMul_smul, Pi.smul_apply, smul_eq_mul, mul_pow, src]
    --> ⊢ ∑ x ∈ range j, ∑ x_1, ∑ x_2, θ ^ 2 * (t ᵥ* of fun y i => root (of (R x l)) (y i) x_1) x_2 ^ 2 ≤ ∑ x ∈ range j, ∑ a, ∑ i, (t ᵥ* of fun y i => root (of (R x l)) (y i) a) i ^ 2
    grw [hθ]; /-> ⊢ ∑ x ∈ range j, ∑ x_1, ∑ x_2, 1 * … ≤ … -/ simp

#yield
theorem Policy.val (h : Policy P F J z σ) (hk : 0 < k) (hm : ∀ j < k, ∀ l ≤ j, 0 ≤ m l ∧ m l ≤ m j)
    {G : ρ → X → X → ℝ} (hG : ∀ r, (of (G r))ᵀ = of (G r) ∨ (of (G r))ᵀ = -of (G r))
    {R : ℕ → ℕ → X → X → ℝ} (hR : ∀ j l, (of (R j l)).PosSemidef) {φ : ℕ → ι → X → ℝ}
    (hφ : ∀ j < J, ∀ t, ∑ i ∈ range (j + 1), ∑ a, (φ i a ⬝ᵥ t) ^ 2 ≤
      ∑ r, qf (ov P F σ j) (t ᵥ* of (G r)) + ∑ i ∈ range (j + 1), ∑ l ∈ range k, qf (R i l) t) {v}
    (hv : v < ∑ j ∈ range J, ∑ a, φ j a ⬝ᵥ (fun x => ∫ ω, z j ω a * σ ω x ∂P) +
      ∑ j ∈ range J, ∑ l ∈ range k, m l * pair (R j l) (ov P F σ j) / 2) :
    ∀ᶠ n : ℕ in atTop, (∀ l, 0 ≤ of (covN G (∑ j ∈ range J, R j) n l)) ∧ ∀ U, Lip U → (∀ h x, h x ≤ U h) → ∀ b,
      n * v + ∑ y, (∏ i, ∫ ω, σ ω (y i) ∂P) * b y ≤ Val m (fun l => of (covN G (∑ j ∈ range J, R j) n l)) k U b := by
  obtain ⟨θ, hv, hθ⟩ := (((((continuous_mul_const _).tendsto' 1 _ (one_mul _)).add_const _).mono_left
    nhdsWithin_le_nhds).eventually_const_lt hv |>.and (Ioo_mem_nhdsLT one_pos)).exists
  --> θ : ℝ;  hv : v < (θ * ∑ j ∈ range J, …) + …;  hθ : 0 < θ ∧ θ < 1
  obtain ⟨A, ψ, hA, h1, h2⟩ := h.sources hG hR hφ (pow_lt_one₀ hθ.1.le hθ.2 two_ne_zero)
  --> A : ℕ → ι → (n : ℕ) → (Fin n → Ω) → Matrix (Fin n → X) (Fin n) ℝ;  ψ : ℕ → ι → X → ℝ
  --> hA : ∀ (j : ℕ) (a : ι), Source P F σ j (A j a) (ψ j a)
  --> h1 : ∀ j ∈ range J, ∀ (a : ι) (t : X → ℝ), ψ j a ⬝ᵥ t = θ * φ j a ⬝ᵥ t
  --> h2 : ∀ (n j : ℕ), j ≤ J → ∀ (ω : Fin n → Ω) (t : (Fin n → X) → ℝ), ∑ i ∈ range j, ∑ a, ∑ s, (t ᵥ* A i a n ω) s ^ 2 ≤ ∑ r, ∑ e, (t ᵥ* lift2 n (of (G r))) e ^ 2 + ∑ i ∈ range j, ∑ l ∈ range k, t ⬝ᵥ lift n (R i l) *ᵥ t
  simp +contextual only [mul_sum, ← h1] at hv
  --> hv : v < (∑ x ∈ range J, ∑ x_1, ψ x x_1 ⬝ᵥ fun x_2 => ∫ (ω : Ω), z x ω x_1 * σ ω x_2 ∂P) + …
  have z2 (j) (hj : j ∈ range J) := (h.fresh (mem_range.1 hj)).L2
  --> z2 : ∀ j ∈ range J, ∀ (a : ι), MemLp (fun x => z j x a) 2 P
  filter_upwards [((tendsto_finsetSum _ fun j hj => tendsto_finsetSum _ fun a _ => (hA j a).3 _ (z2 j hj a)
    fun _ => h.scheme.orth (mem_range.1 hj) a).add_const _).eventually_const_lt hv, eventually_gt_atTop 0] with n hv hn
  --> n : ℕ
  --> hv : v < (∑ c ∈ range J, ∑ c_1, ∫ (ω : Fin n → Ω), (wt σ ω ⬝ᵥ A c c_1 n ω *ᵥ fun i => z c (ω i) c_1) / ↑n ∂Measure.pi fun x => P) + …
  --> hn : 0 < n
  have hD (j l) : (lift n (R j l)).PosSemidef := posSemidef_sum _ fun _ _ => (hR j l).submatrix _
  have hH : (∑ r, lift2 n (G r) * (lift2 n (G r))ᵀ).PosSemidef := posSemidef_sum _ fun _ _ => psd_gram _
  have e (l) : of (covN G (∑ j ∈ range J, R j) n l) =
      (Pi.single 0 (∑ r, lift2 n (G r) * (lift2 n (G r))ᵀ) + ∑ j ∈ range J, fun l => lift n (R j l) :
        ℕ → Matrix (Fin n → X) (Fin n → X) ℝ) l := by
    ext x y
    --> x y : Fin n → X  ⊢ of (covN G (∑ j ∈ range J, R j) n l) x y = … l x y
    simp only [Pi.add_apply, Matrix.add_apply, of_apply, covN, Finset.sum_apply, Matrix.sum_apply, lift]
    --> ⊢ (if l = 0 then ∑ r, ∑ e, G r (x e.1) (x e.2) * G r (y e.1) (y e.2) / (2 * ↑n) else 0) + ∑ x_1, ∑ c ∈ range J, R c l (x x_1) (y x_1) = Pi.single 0 … l x y + ∑ x_1 ∈ range J, ∑ c, (of (R x_1 l)).submatrix (fun x => x c) (fun x => x c) x y
    refine congrArg₂ (· + ·) ?_ sum_comm
    --> ⊢ (if l = 0 then ∑ r, ∑ e, G r (x e.1) (x e.2) * G r (y e.1) (y e.2) / (2 * ↑n) else 0) = Pi.single 0 (∑ r, lift2 n (G r) * (lift2 n (G r))ᵀ) l x y
    by_cases e : l = 0 <;> simp [e, Matrix.sum_apply, mul_apply, lift2, div_mul_div_comm, -Real.sqrt_mul, -Real.sqrt_mul']
  simp only [e]
  --> ⊢ (∀ (l : ℕ), 0 ≤ (Pi.single 0 (∑ r, lift2 n (G r) * (lift2 n (G r))ᵀ) + ∑ j ∈ range J, fun l => lift n (R j l)) l) ∧ ∀ (U : ((Fin n → X) → ℝ) → ℝ), Lip U → … → ∀ (b : (Fin n → X) → ℝ), … ≤ Val m (fun l => (Pi.single 0 (∑ r, lift2 n (G r) * (lift2 n (G r))ᵀ) + ∑ j ∈ range J, fun l => lift n (R j l)) l) k U b
  refine ⟨fun l => add_nonneg (Pi.single_nonneg (α := fun _ => Matrix _ _ ℝ) |>.2 hH.nonneg l)
    (by rw [Finset.sum_apply]; exact sum_nonneg fun j _ => (hD j l).nonneg), fun U hU hU' b => ?_⟩
  --> U : ((Fin n → X) → ℝ) → ℝ;  hU : Lip U;  hU' : ∀ (h : (Fin n → X) → ℝ) (x : Fin n → X), h x ≤ U h
  --> b : (Fin n → X) → ℝ
  have w (u v : Ω → X → ℝ) (x y) : ∫ ω, wt u ω x * wt v ω y ∂(.pi fun _ : Fin n => P) = ∏ i, ∫ ω, u ω (x i) * v ω (y i) ∂P := by
    simp only [wt, ← integral_fintype_prod_eq_prod, prod_mul_distrib]
  --> w : ∀ (u v : Ω → X → ℝ) (x y : Fin n → X), (∫ (ω : Fin n → Ω), wt u ω x * wt v ω y ∂Measure.pi fun x => P) = ∏ i, ∫ (ω : Ω), u ω (x i) * v ω (y i) ∂P
  refine le_trans ?_ (control hU hU' hk hm (piF F n) (fun j ω => of fun y p => A j p.2 n ω y p.1)
    (fun j => wt fun ω x => P[(σ · x) | F j] ω) (wt σ) _ _ (fun j x y => ∏ i, ov P F σ j (x i) (y i)) b
    (fun j hj => (h.fresh hj).pi (Fin n)) (fun j hj => measurable_sites (h.1 j hj)) (fun j l => (hD j l).nonneg)
    (fun _ _ _ => (hA ..).1 ..) (fun _ _ _ => (hA ..).2 ..) (fun _ => measurable_wt fun _ => stronglyMeasurable_condExp.measurable)
    (fun j y => ?_) (measurable_wt fun _ => h.meas.eval) (wt_mem h.simplex) (by simp only [w, h.ov_eq, implies_true])
    (fun _ => w _ _) fun j hj ω => ?_)
  --> ⊢ … ≤ ∑ x, (∫ (ω : Fin n → Ω), wt σ ω x ∂Measure.pi fun x => P) * b x + ∑ j ∈ range J, ((∑ x, ∑ a, ∫ (ω : Fin n → Ω), of (fun y p => A j p.2 n ω y p.1) x a * (wt σ ω x * z j (ω a.1) a.2) ∂Measure.pi fun x => P) + ∑ l ∈ range k, (m l * pair (lift n (R j l)) fun x y => ∏ i, ov P F σ j (x i) (y i)) / 2)
  · rw [add_comm]
    --> ⊢ … + ↑n * v ≤ …
    refine add_le_add (by simp only [wt, ← integral_fintype_prod_eq_prod, le_rfl]) ?_
    --> ⊢ ↑n * v ≤ ∑ j ∈ range J, ((∑ x, ∑ a, ∫ (ω : Fin n → Ω), of (fun y p => A j p.2 n ω y p.1) x a * (wt σ ω x * z j (ω a.1) a.2) ∂Measure.pi fun x => P) + ∑ l ∈ range k, (m l * pair (lift n (R j l)) fun x y => ∏ i, ov P F σ j (x i) (y i)) / 2)
    grw [hv, ← sum_add_distrib, mul_sum]
    --> ⊢ ∑ i ∈ range J, ↑n * ((∑ c, ∫ (ω : Fin n → Ω), (wt σ ω ⬝ᵥ A i c n ω *ᵥ fun i_1 => z i (ω i_1) c) / ↑n ∂Measure.pi fun x => P) + ∑ l ∈ range k, m l * pair (R i l) (ov P F σ i) / 2) ≤ …
    refine sum_le_sum fun j hj => ?_
    --> j : ℕ;  hj : j ∈ range J
    --> ⊢ ↑n * ((∑ c, ∫ (ω : Fin n → Ω), (wt σ ω ⬝ᵥ A j c n ω *ᵥ fun i => z j (ω i) c) / ↑n ∂Measure.pi fun x => P) + ∑ l ∈ range k, m l * pair (R j l) (ov P F σ j) / 2) ≤ … + …
    simp only [pair_lift _ ((sum_congr rfl fun y _ => h.sum_ov j y).trans h.sum_marg), mul_add, mul_sum, integral_div,
      mul_div_cancel₀ _ (Nat.cast_ne_zero (R := ℝ).2 hn.ne'), Fintype.sum_prod_type_right,
      fun a => (integral_form (int_gain h.meas h.simplex ((hA j a).2 n) (z2 j hj a))).2]
    --> ⊢ (∑ x, ∑ x_1, ∑ y, ∫ (ω : Fin n → Ω), A j x n ω x_1 y * (wt σ ω x_1 * z j (ω y) x) ∂Measure.pi fun x => P) + ∑ i ∈ range k, ↑n * (m i * pair (R j i) (ov P F σ j) / 2) ≤ (∑ x, ∑ x_1, ∑ x_2, ∫ (ω : Fin n → Ω), of (fun y p => A j p.2 n ω y p.1) x (x_2, x_1) * (wt σ ω x * z j (ω x_2) x_1) ∂Measure.pi fun x => P) + ∑ x ∈ range k, m x * (↑n * pair (R j x) (ov P F σ j)) / 2
    rw [sum_comm]
    --> ⊢ (∑ y, ∑ x, ∑ y_1, ∫ (ω : Fin n → Ω), A j x n ω y y_1 * (wt σ ω y * z j (ω y_1) x) ∂Measure.pi fun x => P) + … ≤ …
    exact add_le_add le_rfl (sum_le_sum fun _ _ => le_of_eq (by ring))
  --> j : ℕ;  y : Fin n → X
  --> ⊢ MemLp (fun x => wt (fun ω x => P[fun x_1 => σ x_1 x | ↑F j] ω) x y) 2 (Measure.pi fun x => P)
  · have (x : X) := (simplex_bdd (P := P) h.meas h.simplex x ⊤).condExp (m := F j) le_top
    --> this : ∀ (x : X), MemLp P[fun x_1 => σ x_1 x | ↑F j] ⊤ P
    have := MemLp.prod' (s := univ) fun (i : Fin n) _ => (this (y i)).comp_measurePreserving (measurePreserving_eval (fun _ => P) i)
    --> this : MemLp (fun ω => ∏ i, (P[fun x => σ x (y i) | ↑F j] ∘ Function.eval i) ω) (∑ i, ⊤⁻¹)⁻¹ (Measure.pi fun x => P)
    exact this.mono_exponent (by simp)
  --> j : ℕ;  hj : j ≤ J;  ω : Fin n → Ω
  --> ⊢ 0 ≤ ∑ r, lift2 n (G r) * (lift2 n (G r))ᵀ + ∑ i ∈ range j, (∑ l ∈ range k, lift n (R i l) - (of fun y p => A i p.2 n ω y p.1) * (of fun y p => A i p.2 n ω y p.1)ᵀ)
  · have (j l : ℕ) : (lift n (R j l))ᵀ = lift n (R j l) := (hD j l).1
    refine (PosSemidef.of_dotProduct_mulVec_nonneg ?_ fun t => ?_).nonneg
    --> ⊢ (… + …).IsHermitian
    · simp only [IsHermitian, conjTranspose_eq_transpose_of_trivial, transpose_add, transpose_sub, transpose_sum,
        transpose_mul, transpose_transpose, this]
    --> t : (Fin n → X) → ℝ  ⊢ 0 ≤ star t ⬝ᵥ (… + …) *ᵥ t
    simp only [add_mulVec, sum_mulVec, sub_mulVec, dotProduct_add, dotProduct_sum, dotProduct_sub, star_trivial, dot_gram,
      sum_sub_distrib, add_sub, sub_nonneg, Fintype.sum_prod_type_right (α₂ := ι)]
    --> ⊢ ∑ x ∈ range j, ∑ y, ∑ x_1, (t ᵥ* of fun y p => A x p.2 n ω y p.1) (x_1, y) ^ 2 ≤ ∑ x, ∑ a, (t ᵥ* lift2 n (G x)) a ^ 2 + ∑ x ∈ range j, ∑ i ∈ range k, t ⬝ᵥ lift n (R x i) *ᵥ t
    exact h2 n j hj ω t

#yield
theorem lse_le_add [Nonempty X] {β c : ℝ} (hβ : 0 < β) {h h' : X → ℝ} (H : ∀ x, h x ≤ h' x + c) : lse β h ≤ lse β h' + c := by
  unfold lse
  --> ⊢ Real.log (∑ x, Real.exp (β * h x)) / β ≤ Real.log (∑ x, Real.exp (β * h' x)) / β + c
  grw [H]
  --> ⊢ Real.log (∑ x, Real.exp (β * (h' x + c))) / β ≤ Real.log (∑ x, Real.exp (β * h' x)) / β + c
  simp (disch := positivity) only [mul_add, Real.exp_add, ← sum_mul, Real.log_mul, Real.log_exp, add_div, mul_div_cancel_left₀, le_rfl]

#yield
theorem lip_lse [Nonempty X] {β : ℝ} (hβ : 0 < β) : Lip (lse (X := X) β) :=
  ⟨_, .of_le_add fun h h' => lse_le_add hβ fun x => sub_le_iff_le_add'.1 ((le_abs_self _).trans (dist_le_pi_dist h h' x))⟩

#yield
theorem apply_le_lse {β : ℝ} (hβ : 0 < β) (h : X → ℝ) (x) : h x ≤ lse β h := by
  grw [lse, ← single_le_sum (fun _ _ => by positivity) (mem_univ x)]
  --> ⊢ h x ≤ Real.log (Real.exp (β * h x)) / β
  simp [hβ.ne']

#yield
end

theorem Policy.nonempty (h : Policy P F J z σ) : Nonempty X :=
  (nonempty_of_sum_ne_zero (h.sum_marg.trans_ne one_ne_zero)).to_type

#yield
/-- Step `j` spends the covariance `R j l` of level `l`, and `z j a` multiplies the direction `φ j a`. -/
theorem Policy.below (h : Policy P F J z σ) {X' ι' : Type} {c : Casc X' ι'} (hc : c.Valid) (hk : 0 < c.k)
    (G : ρ → X → X → ℝ) (hG : ∀ r, (∀ x y, G r y x = G r x y) ∨ ∀ x y, G r y x = -G r x y)
    (R : ℕ → ℕ → X → X → ℝ) (hR : ∀ j l, (of (R j l)).PosSemidef) (φ : ℕ → ι → X → ℝ)
    (hφ : ∀ j < J, ∀ t, ∑ i ∈ range (j + 1), ∑ a, (φ i a ⬝ᵥ t) ^ 2 ≤
      ∑ r, qf (ov P F σ j) (fun y => ∑ x, t x * G r x y) + ∑ i ∈ range (j + 1), ∑ l ∈ range c.k, qf (R i l) t) :
    Below c.k c.m G (∑ j ∈ range J, R j) (fun x => ∫ ω, σ ω x ∂P)
      (∑ j ∈ range J, ∑ a, ∑ x, φ j a x * ∫ ω, z j ω a * σ ω x ∂P +
        ∑ j ∈ range J, ∑ l ∈ range c.k, c.m l * pair (R j l) (ov P F σ j) / 2) := fun v hv => by
  --> ⊢ ∀ᶠ (n : ℕ) in atTop, ∃ ψ, (∀ (l : ℕ), cov (ψ l) = covN G (∑ j ∈ range J, R j) n l) ∧ ∀ (b : (Fin n → X) → ℝ), ↑n * v ≤ { k := c.k, m := c.m, ψ := ψ }.Phi 0 b - ∑ y, (∏ i, (fun x => ∫ (ω : Ω), σ ω x ∂P) (y i)) * b y
  classical
  have := h.nonempty
  --> this : Nonempty X
  have hm (j) (hj : j < c.k) (l) (hl : l ≤ j) : c.m l ≤ c.m j := by
    induction j, hl using Nat.le_induction with
    --> hj : l < c.k  ⊢ c.m l ≤ c.m l
    | base => rfl
    --> ih : j < c.k → c.m l ≤ c.m j;  hj : j + 1 < c.k  ⊢ c.m l ≤ c.m (j + 1)
    | succ j _ ih => exact (ih (by omega)).trans (hc.mono j (by omega))
  filter_upwards [h.val hk (fun j hj l hl => ⟨hc.1.trans (hm l (by omega) 0 l.zero_le), hm j hj l hl⟩)
    (fun r => (hG r).imp Matrix.ext Matrix.ext) hR hφ hv] with n ⟨h0, H⟩
  --> n : ℕ;  h0 : ∀ (l : ℕ), 0 ≤ of (covN G (∑ j ∈ range J, R j) n l)
  --> H : ∀ (U : ((Fin n → X) → ℝ) → ℝ), Lip U → (∀ (h : (Fin n → X) → ℝ) (x : Fin n → X), h x ≤ U h) → ∀ (b : (Fin n → X) → ℝ), ↑n * v + ∑ y, (∏ i, ∫ (ω : Ω), σ ω (y i) ∂P) * b y ≤ Val c.m (fun l => of (covN G (∑ j ∈ range J, R j) n l)) c.k U b
  --> ⊢ ∃ ψ, … ∧ ∀ (b : (Fin n → X) → ℝ), ↑n * v ≤ … - ∑ y, (∏ i, ∫ (ω : Ω), σ ω (y i) ∂P) * b y
  generalize covN G _ n = Q at h0 H
  --> Q : ℕ → (Fin n → X) → (Fin n → X) → ℝ;  h0 : ∀ (l : ℕ), 0 ≤ of (Q l)
  --> H : ∀ (U : ((Fin n → X) → ℝ) → ℝ), Lip U → … → ∀ (b : (Fin n → X) → ℝ), … ≤ Val c.m (fun l => of (Q l)) c.k U b
  --> ⊢ ∃ ψ, (∀ (l : ℕ), cov (ψ l) = Q l) ∧ …
  refine ⟨fun l a x => root (of (Q l)) x a, fun l => root_mul (h0 l), fun b =>
    le_sub_iff_add_le.2 ((H _ (lip_lse hc.pos) (apply_le_lse hc.pos) b).trans_eq (congrFun ?_ b))⟩
  --> b : (Fin n → X) → ℝ
  --> ⊢ Val c.m (fun l => of (Q l)) c.k (lse (c.m c.k)) = { k := c.k, m := c.m, ψ := fun l a x => root (of (Q l)) x a }.Phi 0
  set d := Casc.mk c.k c.m fun l a x => root (of (Q l)) x a
  --> ⊢ Val c.m (fun l => of (Q l)) c.k (lse (c.m c.k)) = d.Phi 0
  have (l : ℕ) (hl : l ≤ c.k) : Val c.m (fun l => of (Q l)) l (d.Phi l) = d.Phi 0 := by
    induction l with
    --> hl : 0 ≤ c.k  ⊢ Val c.m (fun l => of (Q l)) 0 (d.Phi 0) = d.Phi 0
    | zero => rfl
    | succ l ih =>
      --> ih : l ≤ c.k → Val c.m (fun l => of (Q l)) l (d.Phi l) = d.Phi 0;  hl : l + 1 ≤ c.k
      --> ⊢ Val c.m (fun l => of (Q l)) (l + 1) (d.Phi (l + 1)) = d.Phi 0
      rw [← ih (by omega), Val]
      --> ⊢ Val c.m (fun l => of (Q l)) l (St (c.m l) (of (Q l)) (d.Phi (l + 1))) = Val c.m (fun l => of (Q l)) l (d.Phi l)
      congr 1; funext h
      --> h : (Fin n → X) → ℝ  ⊢ St (c.m l) (of (Q l)) (d.Phi (l + 1)) h = d.Phi l h
      rw [Casc.Phi, if_pos (by exact hl)]
      --> ⊢ St (c.m l) (of (Q l)) (d.Phi (l + 1)) h = HR.cgf (d.m l) fun z => d.Phi (l + 1) (h + HR.field (d.ψ l) z)
      simp only [St, ← vecMul_transpose]; /-> ⊢ (HR.cgf (c.m l) fun g => d.Phi (l + 1) (h + g ᵥ* (root (of (Q l)))ᵀ)) = … -/ rfl
  rw [← this _ le_rfl]
  --> ⊢ Val c.m (fun l => of (Q l)) c.k (lse (c.m c.k)) = Val c.m (fun l => of (Q l)) c.k (d.Phi c.k)
  congr 1; funext h
  --> h : (Fin n → X) → ℝ  ⊢ lse (c.m c.k) h = d.Phi c.k h
  rw [Casc.Phi, if_neg (lt_irrefl _)]

#yield
open Univ in
/-- The lower bound on `Gval`: the cumulative covariance of the directions may be up to `S g_j Sᵀ`. -/
theorem Policy.le_Gval [LinearOrder X] (h : Policy P F J z σ) (φ : ℕ → ι → X → ℝ)
    (hφ : ∀ j < J, ∀ t, ∑ i ∈ range (j + 1), ∑ a, (φ i a ⬝ᵥ t) ^ 2 ≤ qf (ov P F σ j) fun y => ∑ x, t x * sgn x y) :
    ∑ j ∈ range J, ∑ a, ∑ x, φ j a x * ∫ ω, z j ω a * σ ω x ∂P ≤ Gval := by
  have := h.nonempty
  --> this : Nonempty X
  have := @isGaussian_gauss
  --> this : ∀ {κ : Type} [inst : Fintype κ], ProbabilityTheory.IsGaussian (gauss κ)
  refine le_of_forall_lt_imp_le_of_dense fun v hv => le_limsup_of_frequently_le (Eventually.frequently ?_) ratio_bddAbove
  --> v : ℝ;  hv : v < ∑ j ∈ range J, ∑ a, ∑ x, φ j a x * ∫ (ω : Ω), z j ω a * σ ω x ∂P
  --> ⊢ ∀ᶠ (x : ℕ) in atTop, v ≤ gBest x / (↑x * √↑x)
  filter_upwards [h.val one_pos (m := 0) (by simp) (G := fun _ : Unit => sgn) (fun _ => .inr (ext fun _ _ => sgn_swap ..))
    (R := 0) (fun _ _ => .zero) (φ := φ) (fun j hj t => (hφ j hj t).trans (by simp [qf, vecMul, dotProduct])) (v := v)
    (by simpa [dotProduct] using hv), eventually_gt_atTop 0] with n ⟨_, H⟩ hn
  --> n : ℕ;  left✝ : ∀ (l : ℕ), 0 ≤ of (covN (fun x => sgn) (∑ j ∈ range J, 0 j) n l)
  --> H : ∀ (U : ((Fin n → X) → ℝ) → ℝ), Lip U → (∀ (h : (Fin n → X) → ℝ) (x : Fin n → X), h x ≤ U h) → ∀ (b : (Fin n → X) → ℝ), ↑n * v + ∑ y, (∏ i, ∫ (ω : Ω), σ ω (y i) ∂P) * b y ≤ Val 0 (fun l => of (covN (fun x => sgn) (∑ j ∈ range J, 0 j) n l)) 1 U b
  --> hn : 0 < n  ⊢ v ≤ gBest n / (↑n * √↑n)
  have h1 (h : (Fin n → X) → ℝ) := le_ciSup (Finite.bddAbove_range h)
  --> h1 : ∀ (h : (Fin n → X) → ℝ) (c : Fin n → X), h c ≤ iSup h
  have h2 : Lip fun h : (Fin n → X) → ℝ => ⨆ x, h x := ⟨_, .of_le_add fun h h' => ciSup_le fun x => by
    --> h h' : (Fin n → X) → ℝ;  x : Fin n → X  ⊢ h x ≤ (⨆ x, h' x) + dist h h'
    grw [← h1 h' x, ← dist_le_pi_dist h h' x, Real.dist_eq, ← le_abs_self, add_sub_cancel]⟩
  let A : Matrix (Fin n → X) _ ℝ := of fun x e => sv x e / √n
  have e : of (covN (fun _ : Unit => sgn) 0 n 0) = A * Aᵀ + 0 := by
    ext x y
    --> x y : Fin n → X  ⊢ of (covN (fun x => sgn) 0 n 0) x y = (A * Aᵀ + 0) x y
    rw [add_zero, ← add_self_div_two ((A * Aᵀ) x y), mul_apply]
    --> ⊢ of (covN (fun x => sgn) 0 n 0) x y = (∑ j, A x j * Aᵀ j y + ∑ j, A x j * Aᵀ j y) / 2
    nth_rw 1 [← (Equiv.prodComm _ _).sum_comp]
    --> ⊢ of (covN (fun x => sgn) 0 n 0) x y = (∑ i, A x ((Equiv.prodComm (Fin n) (Fin n)) i) * Aᵀ ((Equiv.prodComm (Fin n) (Fin n)) i) y + ∑ j, A x j * Aᵀ j y) / 2
    simp only [covN, of_apply, if_true, Fintype.sum_unique, Pi.zero_apply, sum_const_zero, add_zero, ← sum_add_distrib, sum_div]
    --> ⊢ ∑ x_1, sgn (x x_1.1) (x x_1.2) * sgn (y x_1.1) (y x_1.2) / (2 * ↑n) = ∑ i, (… + A x i * Aᵀ i y) / 2
    refine sum_congr rfl fun ⟨i, j⟩ _ => ?_
    --> x✝¹ : Fin n × Fin n;  i j : Fin n;  x✝ : (i, j) ∈ univ
    --> ⊢ sgn (x (i, j).1) (x (i, j).2) * sgn (y (i, j).1) (y (i, j).2) / (2 * ↑n) = (A x ((Equiv.prodComm (Fin n) (Fin n)) (i, j)) * Aᵀ ((Equiv.prodComm (Fin n) (Fin n)) (i, j)) y + A x (i, j) * Aᵀ (i, j) y) / 2
    rcases lt_trichotomy i j with h | rfl | h
    --> h : i < j
    · simp [A, sv, h, h.not_gt, div_mul_div_comm]; /-> ⊢ sgn (x i) (x j) * sgn (y i) (y j) / (2 * ↑n) = sgn (x i) (x j) * sgn (y i) (y j) / ↑n / 2 -/ ring
    --> x✝ : (i, i) ∈ univ
    --> ⊢ sgn (x (i, i).1) (x (i, i).2) * sgn (y (i, i).1) (y (i, i).2) / (2 * ↑n) = (A x ((Equiv.prodComm (Fin n) (Fin n)) (i, i)) * Aᵀ ((Equiv.prodComm (Fin n) (Fin n)) (i, i)) y + A x (i, i) * Aᵀ (i, i) y) / 2
    · simp [A, sv, sgn_self]
    --> h : j < i
    · simp [A, sv, h, h.not_gt, div_mul_div_comm, sgn_swap (x j), sgn_swap (y j)]; ring
  --> e : of (covN (fun x => sgn) 0 n 0) = A * Aᵀ + 0
  specialize H _ h2 h1 0
  --> H : ↑n * v + ∑ y, (∏ i, ∫ (ω : Ω), σ ω (y i) ∂P) * 0 y ≤ Val 0 … 1 (fun h => ⨆ x, h x) 0
  simp only [Val, Pi.zero_apply, sum_const_zero, e, ← cgf_St h2 le_rfl, mul_zero] at H
  --> H : ↑n * v + 0 ≤ HR.cgf 0 fun z => St 0 0 (fun h => ⨆ x, h x) (0 + A *ᵥ z)
  simp only [HR.cgf, if_true, St_zero, root_zero, zero_mulVec, integral_const, probReal_univ, one_smul,
    add_zero, zero_add] at H
  --> H : ↑n * v ≤ ∫ (z : Fin n × Fin n → ℝ), ⨆ x, (A *ᵥ z) x ∂gauss (Fin n × Fin n)
  grw [div_mul_eq_div_div_swap, le_div_iff₀' (by positivity), H, gBest_eq, ← integral_div]
  --> ⊢ ∫ (z : Fin n × Fin n → ℝ), ⨆ x, (A *ᵥ z) x ∂gauss (Fin n × Fin n) ≤ ∫ (a : Fin n × Fin n → ℝ), best n a / √↑n ∂gauss (Fin n × Fin n)
  refine integral_mono (h2.comp (.mulVec A)).int ((integrable_mx_gauss _).div_const _) fun g => ciSup_le fun x => ?_
  --> g : Fin n × Fin n → ℝ;  x : Fin n → X  ⊢ (A *ᵥ g) x ≤ best n g / √↑n
  simp only [mulVec, dotProduct, A, of_apply, div_mul_eq_mul_div, ← sum_div]
  --> ⊢ (∑ i, sv x i * g i) / √↑n ≤ best n g / √↑n
  grw [← sv_le_best g x, dotProduct_comm]; /-> ⊢ (∑ i, sv x i * g i) / √↑n ≤ sv x ⬝ᵥ g / √↑n -/ rfl

#yield
end AMP

end
end

section -- Lo.Bayes


/-! Unnormalised posteriors: `ν(de) H e x` is the joint law of a state `e` and the hidden atom `x`. -/

noncomputable section
namespace Lo.Fl
open MeasureTheory ProbabilityTheory Finset Matrix
open ENNReal (ofReal)

variable {X E E' : Type} [Fintype X] [Nonempty X] {_ : MeasurableSpace E} {_ : MeasurableSpace E'} {ν : Measure E}
  {ν' : Measure E'} {H : E → X → ℝ} {H' : E' → X → ℝ} {k : E → Measure E'} {ρ : E → ℝ}

theorem int_mp {g : E → E'} (h : MeasurePreserving g ν ν') (f : E' → ℝ) (m : Measurable f := by fun_prop) :
    ∫ x, f (g x) ∂ν = ∫ y, f y ∂ν' := h.hasLaw.integral_comp m.aestronglyMeasurable

#yield
theorem int_bind (h : Measurable k) {f : E' → ℝ} (i : Integrable f (ν.bind k)) :
    Integrable (fun e => ∫ y, f y ∂k e) ν ∧ ∫ y, f y ∂ν.bind k = ∫ e, ∫ y, f y ∂k e ∂ν :=
  have i : Integrable f ((Kernel.mk k h ∘ₖ .const _ ν) ()) := i
  ⟨(i.integral_comp :), (Kernel.integral_comp i :)⟩

#yield
theorem meas_kernel (h : ∀ F, Measurable F → Measurable fun e => ∫⁻ y, F y ∂k e) : Measurable k :=
  Measure.measurable_of_measurable_coe _ fun s m => by simpa [m] using h _ (measurable_one.indicator m)

#yield
@[fun_prop] theorem meas_dot {ι : Type} [Fintype ι] {f g : E → ι → ℝ} (h : Measurable f) (k : Measurable g) :
    Measurable fun e => f e ⬝ᵥ g e := by unfold dotProduct; /-> ⊢ Measurable fun e => ∑ i, f e i * g e i -/ fun_prop

#yield
theorem lint_dens (h : Measurable ρ) (F : E → ENNReal) : ∫⁻ e, F e ∂tilt ν ρ = ∫⁻ e, ofReal (ρ e) * F e ∂ν :=
  lintegral_withDensity_eq_lintegral_mul_non_measurable _ h.ennreal_ofReal (by simp) _

#yield
theorem int_dens (h : Measurable ρ) (h0 : ∀ e, 0 ≤ ρ e) (f : E → ℝ) : ∫ e, f e ∂tilt ν ρ = ∫ e, ρ e * f e ∂ν := by
  simp [tilt, integral_withDensity_eq_integral_toReal_smul h.ennreal_ofReal, h0]

#yield
theorem ae_dens (h : Measurable ρ) : ∀ᵐ e ∂tilt ν ρ, 0 < ρ e := by simp [tilt, ae_withDensity_iff h.ennreal_ofReal]

#yield
theorem nrm_mem (h : X → ℝ) : nrm h ∈ stdSimplex ℝ X := by
  unfold nrm; split_ifs with h
  --> h : (∑ x, h✝ x)⁻¹ • h✝ ∈ stdSimplex ℝ X  ⊢ (∑ x, h✝ x)⁻¹ • h✝ ∈ stdSimplex ℝ X
  exacts [h, by simp [stdSimplex]]

#yield
@[fun_prop] theorem meas_nrm : Measurable (nrm (X := X)) :=
  .ite ((isClosed_stdSimplex ℝ X).measurableSet.preimage (by fun_prop)) (by fun_prop) (by fun_prop)

#yield
theorem mul_nrm {h : X → ℝ} (h0 : ∀ x, 0 ≤ h x) (w) : (∑ x, h x) * nrm h ⬝ᵥ w = h ⬝ᵥ w := by
  by_cases e : ∑ x, h x = 0
  --> e : ∑ x, h x = 0
  · simp [show h = 0 from (Fintype.sum_eq_zero_iff_of_nonneg h0).1 e]
  --> e : ¬∑ x, h x = 0
  rw [nrm, if_pos ⟨fun x => mul_nonneg (by simp [sum_nonneg, h0]) (h0 x), by simp [← mul_sum, e]⟩]
  --> ⊢ (∑ x, h x) * (∑ x, h x)⁻¹ • h ⬝ᵥ w = h ⬝ᵥ w
  simp [e]

#yield
attribute [irreducible] nrm

theorem nrm_Lp [IsFiniteMeasure ν] (h : Measurable H) (f : (X → ℝ) → ℝ) {p} (c : Continuous f := by fun_prop) :
    MemLp (fun e => f (nrm (H e))) p ν :=
  have ⟨C, b⟩ := (isCompact_stdSimplex ℝ X).exists_bound_of_continuousOn c.continuousOn
  .of_bound (Measurable.aestronglyMeasurable (by fun_prop)) C (.of_forall fun _ => b _ (nrm_mem _))

#yield
theorem nrm_int [IsFiniteMeasure ν] (h : Measurable H) (f : (X → ℝ) → ℝ) (c : Continuous f := by fun_prop) :
    Integrable (fun e => f (nrm (H e))) ν := (nrm_Lp h f c).integrable le_rfl

#yield
namespace Split
variable (h : Split ν H k ν' H') {e : E}
include h

theorem mass (e) : ∫⁻ y, ofReal (∑ x, H' y x) ∂k e = ofReal (∑ x, H e x) := by
  rw [← ofReal_integral_eq_lintegral_ofReal (integrable_finsetSum _ fun x _ => h.int e x)
    (.of_forall fun y => sum_nonneg fun x _ => h.pos' y x)]
  --> ⊢ ofReal (∫ (x : E'), ∑ i, H' x i ∂k e) = ofReal (∑ x, H e x)
  simp [integral_finsetSum, h.int, h.mean]

#yield
theorem lint (e) (F : E' → ENNReal) :
    ∫⁻ y, F y ∂bayes (H e) (k e) H' = (∫⁻ y, ofReal (∑ x, H' y x) * F y ∂k e) * ofReal (∑ x, H e x)⁻¹ := by
  have := h.m'
  --> this : Measurable H'
  rw [bayes, lint_dens (by fun_prop), ← lintegral_mul_const' _ _ (by simp)]
  --> ⊢ ∫⁻ (e_1 : E'), ofReal ((∑ x, H' e_1 x) / ∑ x, H e x) * F e_1 ∂k e = ∫⁻ (a : E'), ofReal (∑ x, H' a x) * F a * ofReal (∑ x, H e x)⁻¹ ∂k e
  simp [div_eq_mul_inv, sum_nonneg, h.pos', mul_right_comm]

#yield
theorem prob (p : 0 < ∑ x, H e x) : IsProbabilityMeasure (bayes (H e) (k e) H') :=
  ⟨by simpa [h.mass, ← ENNReal.ofReal_mul p.le, p.ne'] using h.lint e 1⟩

#yield
theorem meas : Measurable fun e => bayes (H e) (k e) H' := meas_kernel fun F _ => by
  --> ⊢ Measurable fun e => ∫⁻ (y : E'), F y ∂bayes (H e) (k e) H'
  simp only [h.lint]
  --> ⊢ Measurable fun e => (∫⁻ (y : E'), ofReal (∑ x, H' y x) * F y ∂k e) * ofReal (∑ x, H e x)⁻¹
  cases h
  --> m✝ : Measurable H;  km✝ : Measurable k;  m'✝ : Measurable H';  pos✝ : ∀ (e : E) (x : X), 0 ≤ H e x
  --> pos'✝ : ∀ (e : E') (x : X), 0 ≤ H' e x
  --> int✝ : ∀ (e : E) (x : X), Integrable (fun x_1 => H' x_1 x) (k e)
  --> mean✝ : ∀ (e : E) (x : X), ∫ (y : E'), H' y x ∂k e = H e x;  eq✝ : k ∘ₘ ν = ν'
  exact .mul ((Measure.measurable_lintegral (by fun_prop)).comp ‹_›) (by fun_prop)

#yield
theorem ae : ∀ᵐ e ∂marg ν H, 0 < ∑ x, H e x := ae_dens (by cases h; /-> m✝ : Measurable H;  km✝ : Measurable k;  m'✝ : Measurable H';  pos✝ : ∀ (e : E) (x : X), 0 ≤ H e x;  pos'✝ : ∀ (e : E') (x : X), 0 ≤ H' e x;  int✝ : ∀ (e : E) (x : X), Integrable (fun x_1 => H' x_1 x) (k e);  mean✝ : ∀ (e : E) (x : X), ∫ (y : E'), H' y x ∂k e = H e x;  eq✝ : k ∘ₘ ν = ν'  ⊢ Measurable fun e => ∑ x, H e x -/ fun_prop)

#yield
theorem bind : (marg ν H).bind (fun e => bayes (H e) (k e) H') = marg ν' H' := Measure.ext_of_lintegral _ fun F _ => by
  --> ⊢ ∫⁻ (a : E'), F a ∂(fun e => bayes (H e) (k e) H') ∘ₘ marg ν H = ∫⁻ (a : E'), F a ∂marg ν' H'
  have ⟨_, _, _, p, _, _, _, e⟩ := h
  --> m✝ : Measurable H;  km✝ : Measurable k;  m'✝ : Measurable H';  p : ∀ (e : E) (x : X), 0 ≤ H e x
  --> pos'✝ : ∀ (e : E') (x : X), 0 ≤ H' e x
  --> int✝ : ∀ (e : E) (x : X), Integrable (fun x_1 => H' x_1 x) (k e)
  --> mean✝ : ∀ (e : E) (x : X), ∫ (y : E'), H' y x ∂k e = H e x;  e : k ∘ₘ ν = ν'
  rw [Measure.lintegral_bind h.meas.aemeasurable, lint_dens, lint_dens, ← e, Measure.lintegral_bind] <;> try fun_prop
  --> ⊢ ∫⁻ (e : E), ofReal (∑ x, H e x) * ∫⁻ (x : E'), F x ∂bayes (H e) (k e) H' ∂ν = ∫⁻ (a : E), ∫⁻ (x : E'), ofReal (∑ x_1, H' x x_1) * F x ∂k a ∂ν
  refine lintegral_congr fun e => ?_
  --> e : E  ⊢ … = ∫⁻ (x : E'), ofReal (∑ x_1, H' x x_1) * F x ∂k e
  obtain p | p := (sum_nonneg (s := univ) fun x _ => p e x).eq_or_lt
  --> p : 0 = ∑ i, H e i
  · have := h.mass e
    --> this : ∫⁻ (y : E'), ofReal (∑ x, H' y x) ∂k e = ofReal (∑ x, H e x)
    rw [← p, ENNReal.ofReal_zero] at this ⊢
    --> this : ∫⁻ (y : E'), ofReal (∑ x, H' y x) ∂k e = 0
    --> ⊢ 0 * ∫⁻ (x : E'), F x ∂bayes (H e) (k e) H' = ∫⁻ (x : E'), ofReal (∑ x_1, H' x x_1) * F x ∂k e
    rw [zero_mul, eq_comm]
    --> ⊢ ∫⁻ (x : E'), ofReal (∑ x_1, H' x x_1) * F x ∂k e = 0
    rw [lintegral_eq_zero_iff (by fun_prop)] at this ⊢
    --> this : (fun y => ofReal (∑ x, H' y x)) =ᵐ[k e] 0
    --> ⊢ (fun x => ofReal (∑ x_1, H' x x_1) * F x) =ᵐ[k e] 0
    exact this.mono fun _ h => mul_eq_zero_of_left h _
  --> p : 0 < ∑ i, H e i
  · rw [h.lint, mul_left_comm, ← ENNReal.ofReal_mul p.le]; /-> ⊢ (∫⁻ (y : E'), ofReal (∑ x, H' y x) * F y ∂k e) * ofReal ((∑ i, H e i) * (∑ x, H e x)⁻¹) = … -/ simp [p.ne']

#yield
theorem prob' [IsProbabilityMeasure (marg ν H)] : IsProbabilityMeasure (marg ν' H') :=
  h.bind ▸ isProbabilityMeasure_bind h.meas.aemeasurable (h.ae.mono fun _ => h.prob)

#yield
theorem mart (p : 0 < ∑ x, H e x) (w) : ∫ y, nrm (H' y) ⬝ᵥ w ∂bayes (H e) (k e) H' = nrm (H e) ⬝ᵥ w := by
  rw [bayes, int_dens (by cases h; fun_prop) (by simp [div_nonneg, sum_nonneg, h.pos, h.pos'])]
  --> ⊢ ∫ (e_1 : E'), ((∑ x, H' e_1 x) / ∑ x, H e x) * nrm (H' e_1) ⬝ᵥ w ∂k e = nrm (H e) ⬝ᵥ w
  simp only [div_mul_eq_mul_div, mul_nrm (h.pos' _), integral_div]
  --> ⊢ (∫ (a : E'), H' a ⬝ᵥ w ∂k e) / ∑ x, H e x = nrm (H e) ⬝ᵥ w
  rw [div_eq_iff p.ne', mul_comm, mul_nrm (h.pos e)]
  --> ⊢ ∫ (a : E'), H' a ⬝ᵥ w ∂k e = H e ⬝ᵥ w
  simp [dotProduct, integral_finsetSum, Integrable.mul_const, h.int, integral_mul_const, h.mean]

#yield
theorem int_var [IsProbabilityMeasure (marg ν H)] (w) : Integrable (fun e => var (H e) (k e) H' w) (marg ν H) ∧
    ∫ e, var (H e) (k e) H' w ∂marg ν H = gq ν' H' w - gq ν H w := by
  have := h.prob'
  --> this : IsProbabilityMeasure (marg ν' H')
  rw [← h.bind] at this
  --> this : IsProbabilityMeasure ((fun e => bayes (H e) (k e) H') ∘ₘ marg ν H)
  have ⟨i, e⟩ := int_bind (ν := marg ν H) h.meas (nrm_int h.m' fun m => (m ⬝ᵥ w) ^ 2)
  --> i : Integrable (fun e => ∫ (y : E'), (nrm (H' y) ⬝ᵥ w) ^ 2 ∂bayes (H e) (k e) H') (marg ν H)
  --> e : ∫ (y : E'), (nrm (H' y) ⬝ᵥ w) ^ 2 ∂(fun e => bayes (H e) (k e) H') ∘ₘ marg ν H = ∫ (e : E), ∫ (y : E'), (nrm (H' y) ⬝ᵥ w) ^ 2 ∂bayes (H e) (k e) H' ∂marg ν H
  have j := nrm_int (ν := marg ν H) h.m fun m => (m ⬝ᵥ w) ^ 2
  --> j : Integrable (fun e => (nrm (H e) ⬝ᵥ w) ^ 2) (marg ν H)
  rw [gq, gq, ← h.bind, e, ← integral_sub i j]
  --> ⊢ … ∧ … = ∫ (a : E), ∫ (y : E'), (nrm (H' y) ⬝ᵥ w) ^ 2 ∂bayes (H a) (k a) H' - (nrm (H a) ⬝ᵥ w) ^ 2 ∂marg ν H
  refine (fun a => ⟨(i.sub j).congr a, (integral_congr_ae a).symm⟩) (h.ae.mono fun e p => ?_)
  --> e : E;  p : 0 < ∑ x, H e x
  --> ⊢ ((fun e => ∫ (y : E'), (nrm (H' y) ⬝ᵥ w) ^ 2 ∂bayes (H e) (k e) H') - fun e => (nrm (H e) ⬝ᵥ w) ^ 2) e = (fun e => var (H e) (k e) H' w) e
  have := h.prob p
  --> this : IsProbabilityMeasure (bayes (H e) (k e) H')
  have l : MemLp _ 2 (bayes (H e) (k e) H') := nrm_Lp h.m' (· ⬝ᵥ w)
  --> l : MemLp (fun e => nrm (H' e) ⬝ᵥ w) 2 (bayes (H e) (k e) H')
  simpa [h.mart p, var] using (variance_eq_sub l).symm.trans (variance_eq_integral l.aemeasurable)

#yield
theorem mono [IsProbabilityMeasure (marg ν H)] (w) : gq ν H w ≤ gq ν' H' w := by
  rw [← sub_nonneg, ← (h.int_var w).2]; unfold var; /-> ⊢ 0 ≤ ∫ (e : E), ∫ (y : E'), (nrm (H' y) ⬝ᵥ w - nrm (H e) ⬝ᵥ w) ^ 2 ∂bayes (H e) (k e) H' ∂marg ν H -/ positivity

#yield
end Split
end Lo.Fl

end
end

section -- Up.Rand


/-! Discrete random variables on a `Draw`, resampling, and products of e-values. -/

noncomputable section
namespace Up
open MeasureTheory ProbabilityTheory Chance Finset
open scoped ENNReal

variable {α β : Type} {f : Draw → α}

theorem Disc.nat {f : Draw → ℕ} (h : Measurable f) : Disc f := ⟨f, id, h, rfl⟩

#yield
theorem Disc.const (a : α) : Disc fun _ => a := ⟨0, fun _ => a, measurable_const, rfl⟩

#yield
theorem Disc.randint (j n : ℕ) : Disc (randint · j n) := .nat (measurable_randint j n)

#yield
theorem Disc.map (h : Disc f) (k : α → β) : Disc fun d => k (f d) := by
  obtain ⟨c, g, m, rfl⟩ := h; /-> c : Draw → ℕ;  g : ℕ → α;  m : Measurable c  ⊢ Disc fun d => k ((fun d => g (c d)) d) -/ exact ⟨c, k ∘ g, m, rfl⟩

#yield
theorem Disc.comp (h : Disc f) {e : Draw → Draw} (he : Measurable e) : Disc fun d => f (e d) := by
  obtain ⟨c, g, m, rfl⟩ := h; /-> c : Draw → ℕ;  g : ℕ → α;  m : Measurable c  ⊢ Disc fun d => (fun d => g (c d)) (e d) -/ exact ⟨_, g, m.comp he, rfl⟩

#yield
theorem Disc.part (h : Disc f) (i : ℕ) : Disc fun d => f (part d i) := h.comp (measurable_part i)

#yield
theorem Disc.measurable_bind [MeasurableSpace β] (h : Disc f) {k : α → Draw → β} (hk : ∀ a, Measurable (k a)) :
    Measurable fun d => k (f d) d := by
  obtain ⟨c, g, m, rfl⟩ := h
  --> c : Draw → ℕ;  g : ℕ → α;  m : Measurable c  ⊢ Measurable fun d => k ((fun d => g (c d)) d) d
  exact (measurable_from_prod_countable_right (f := fun p : ℕ × Draw => k (g p.1) p.2) fun n => hk (g n)).comp
    (m.prodMk measurable_id)

#yield
theorem Disc.measurable [MeasurableSpace α] (h : Disc f) : Measurable f :=
  h.measurable_bind (k := fun a _ => a) fun _ => measurable_const

#yield
theorem Disc.set (h : Disc f) (p : α → Prop) : MeasurableSet {d | p (f d)} := (h.map p).measurable.setOf

#yield
theorem Disc.bind (h : Disc f) {k : α → Draw → β} (hk : ∀ a, Disc (k a)) : Disc fun d => k (f d) d := by
  choose c' g' m' e using hk
  --> c' : α → Draw → ℕ;  g' : α → ℕ → β;  m' : ∀ (a : α), Measurable (c' a)
  --> e : ∀ (a : α), k a = fun d => g' a (c' a d)
  have m2 := h.measurable_bind m'
  --> m2 : Measurable fun d => c' (f d) d
  obtain ⟨c, g, m, rfl⟩ := h
  --> c : Draw → ℕ;  g : ℕ → α;  m : Measurable c;  m2 : Measurable fun d => c' ((fun d => g (c d)) d) d
  --> ⊢ Disc fun d => k ((fun d => g (c d)) d) d
  exact ⟨_, fun n => g' (g n.unpair.1) n.unpair.2, (measurable_of_countable Nat.pair.uncurry).comp (m.prodMk m2), by simp [e]⟩

#yield
theorem Disc.cut {f : Draw → ℕ → ℕ} (h : ∀ i, Measurable (f · i)) (n : ℕ) :
    Disc fun d i => if i < n then f d i else 0 := by
  induction n with
  --> ⊢ Disc fun d i => if i < 0 then f d i else 0
  | zero => exact .const fun _ => 0
  | succ n ih =>
    --> ih : Disc fun d i => if i < n then f d i else 0  ⊢ Disc fun d i => if i < n + 1 then f d i else 0
    convert ih.bind fun a => (Disc.nat (h n)).map fun v i => if i = n then v else a i using 3
    --> x✝¹ : Draw
    --> ⊢ (if x✝ < n + 1 then f x✝¹ x✝ else 0) = if x✝ = n then f x✝¹ n else (fun i => if i < n then f x✝¹ i else 0) x✝
    grind

#yield
theorem Disc.integrable {f : Draw → ℝ} (h : Disc f) {C : ℝ} (hC : ∀ d, |f d| ≤ C) : Integrable f law :=
  .of_bound h.measurable.aestronglyMeasurable C (.of_forall hC)

#yield
@[simp] abbrev inPart (i : ℕ) (k : List ℕ × ℕ) : Prop := k.1.head? = some i

@[simp] abbrev isNum (j : ℕ) (k : List ℕ × ℕ) : Prop := k = ([], j)

@[simp] theorem part_inPart (i j d e) : part (mix (inPart i) d e) j = if j = i then part e j else part d j := by
  split_ifs with h <;> funext k <;> simp [part, mix, h]

#yield
@[simp] theorem part_isNum (i j d e) : part (mix (isNum i) d e) j = part d j := by funext k; /-> k : List ℕ × ℕ  ⊢ part (mix (isNum i) d e) j k = part d j k -/ simp [part, mix]

#yield
@[simp] theorem randint_inPart (i j n d e) : randint (mix (inPart i) d e) j n = randint d j n := by
  simp [randint, uniform, mix]

#yield
@[simp] theorem randint_isNum (i j n d e) :
    randint (mix (isNum i) d e) j n = if j = i then randint e j n else randint d j n := by
  split_ifs with h <;> simp [randint, uniform, mix, h]

#yield
variable (p : List ℕ × ℕ → Prop) [DecidablePred p]

theorem law_mix : MeasurePreserving (fun x : Draw × Draw => mix p x.1 x.2) (law.prod law) law := by
  have m : Measurable fun x : Draw × Draw => mix p x.1 x.2 :=
    measurable_pi_lambda _ fun k => by unfold mix; /-> k : List ℕ × ℕ  ⊢ Measurable fun c => if p k then c.2 k else c.1 k -/ split_ifs <;> fun_prop
  refine ⟨m, Measure.eq_infinitePi _ fun s t ht => ?_⟩
  --> s : Finset (List ℕ × ℕ);  t : List ℕ × ℕ → Set ↑unitInterval
  --> ht : ∀ (i : List ℕ × ℕ), MeasurableSet (t i)
  --> ⊢ (Measure.map (fun x => mix p x.1 x.2) (law.prod law)) ((↑s).pi t) = ∏ i ∈ s, ℙ (t i)
  rw [Measure.map_apply m (.pi s.countable_toSet fun i _ => ht i),
    show (fun x : Draw × Draw => mix p x.1 x.2) ⁻¹' Set.pi s t = Set.pi (s.filter (¬p ·)) t ×ˢ Set.pi (s.filter p) t by
      ext x; simp only [Set.mem_preimage, Set.mem_pi, mix, Set.mem_prod, mem_coe, mem_filter]; /-> x : Draw × Draw  ⊢ (∀ i ∈ s, (if p i then x.2 i else x.1 i) ∈ t i) ↔ (∀ (i : List ℕ × ℕ), i ∈ s ∧ ¬p i → x.1 i ∈ t i) ∧ ∀ (i : List ℕ × ℕ), i ∈ s ∧ p i → x.2 i ∈ t i -/ grind,
    Measure.prod_prod, law, Measure.infinitePi_pi _ fun i _ => ht i, Measure.infinitePi_pi _ fun i _ => ht i,
    prod_filter_not_mul_prod_filter]

#yield
theorem lintegral_mix {F : Draw → ℝ≥0∞} (h : Measurable F) : ∫⁻ d, F d ∂law = ∫⁻ d, ∫⁻ e, F (mix p d e) ∂law ∂law :=
  ((law_mix p).lintegral_comp h).symm.trans (lintegral_prod _ (h.comp (law_mix p).1).aemeasurable)

#yield
theorem integral_comp {Ω : Type} [MeasurableSpace Ω] [MeasurableSpace α] {μ : Measure Ω} {ν : Measure α} {g : Ω → α}
    (h : MeasurePreserving g μ ν) {F : α → ℝ} (hF : AEStronglyMeasurable F ν) : ∫ x, F (g x) ∂μ = ∫ y, F y ∂ν := by
  rw [← integral_map h.1.aemeasurable (h.2 ▸ hF), h.2]

#yield
theorem integral_mix {F : Draw → ℝ} (h : Integrable F law) : ∫ d, F d ∂law = ∫ d, ∫ e, F (mix p d e) ∂law ∂law :=
  (integral_comp (law_mix p) h.1).symm.trans (integral_prod _ ((law_mix p).integrable_comp_of_integrable h))

#yield
/-- It is enough to compare the averages over the numbers in `p`. -/
theorem integral_mono_mix {F G : Draw → ℝ} (hF : Integrable F law) (hG : Integrable G law)
    (h : ∀ d, ∫ e, F (mix p d e) ∂law ≤ ∫ e, G (mix p d e) ∂law) : ∫ d, F d ∂law ≤ ∫ d, G d ∂law := by
  rw [integral_mix p hF, integral_mix p hG]
  --> ⊢ ∫ (d : Draw), ∫ (e : Draw), F (mix p d e) ∂law ∂law ≤ ∫ (d : Draw), ∫ (e : Draw), G (mix p d e) ∂law ∂law
  exact integral_mono ((law_mix p).integrable_comp_of_integrable hF).integral_prod_left
    ((law_mix p).integrable_comp_of_integrable hG).integral_prod_left h

#yield
theorem integral_part {F : Draw → ℝ} (h : Measurable F) (i : ℕ) : ∫ d, F (part d i) ∂law = ∫ d, F d ∂law :=
  integral_comp (law_part i) h.aestronglyMeasurable

#yield
theorem integral_randint (F : ℕ → ℝ) (j : ℕ) {n : ℕ} (h : 0 < n) :
    ∫ d, F (randint d j n) ∂law = (∑ v ∈ range n, F v) / n := …  -- left out, as it's proved elsewhere

#yield
theorem lintegral_prod_part {F : ℕ → Draw → ℝ≥0∞} (h : ∀ i, Measurable (F i)) (s : Finset ℕ) :
    ∫⁻ d, ∏ i ∈ s, F i (part d i) ∂law = ∏ i ∈ s, ∫⁻ d, F i d ∂law :=
  (lintegral_prod_eq_prod_lintegral_of_indepFun s _ (indep_part.comp F h) fun i => (h i).comp (measurable_part i)).trans
    (prod_congr rfl fun i _ => (law_part i).lintegral_comp (h i))

#yield
/-- `P(stat + x < truth) ≤ exp (-rate * x)`, in a form that adds up over independent tests. -/
def Bounds (rate truth : ℝ) (ok : Draw → Prop) (stat : Draw → ℝ) : Prop :=
  ∃ e : Draw → ℝ≥0∞, Measurable e ∧ ∫⁻ d, e d ∂law ≤ 1 ∧ ∀ d, ok d → .ofReal (Real.exp (rate * (truth - stat d))) ≤ e d

theorem Bounds.add {r a b : ℝ} {p q s t} (h : Bounds r a p s) (k : Bounds r b q t) :
    Bounds r (a + b) (fun d => p (part d 0) ∧ q (part d 1)) fun d => s (part d 0) + t (part d 1) := by
  obtain ⟨e, m, i, h⟩ := h
  --> e : Draw → ℝ≥0∞;  m : Measurable e;  i : ∫⁻ (d : Draw), e d ∂law ≤ 1
  --> h : ∀ (d : Draw), p d → ENNReal.ofReal (Real.exp (r * (a - s d))) ≤ e d
  obtain ⟨e', m', i', k⟩ := k
  --> e' : Draw → ℝ≥0∞;  m' : Measurable e';  i' : ∫⁻ (d : Draw), e' d ∂law ≤ 1
  --> k : ∀ (d : Draw), q d → ENNReal.ofReal (Real.exp (r * (b - t d))) ≤ e' d
  refine ⟨fun d => e (part d 0) * e' (part d 1), by fun_prop, le_of_eq_of_le ?_ (mul_le_one' i i'), fun d o => ?_⟩
  --> ⊢ ∫⁻ (d : Draw), (fun d => e (part d 0) * e' (part d 1)) d ∂law = (∫⁻ (d : Draw), e d ∂law) * ∫⁻ (d : Draw), e' d ∂law
  · simpa using lintegral_prod_part (F := fun i => if i = 0 then e else e') (fun i => by split_ifs <;> assumption) {0, 1}
  --> d : Draw;  o : (fun d => p (part d 0) ∧ q (part d 1)) d
  --> ⊢ ENNReal.ofReal (Real.exp (r * (a + b - (fun d => s (part d 0) + t (part d 1)) d))) ≤ (fun d => e (part d 0) * e' (part d 1)) d
  · dsimp only; grw [← h _ o.1, ← k _ o.2, ← ENNReal.ofReal_mul (by positivity), ← Real.exp_add]; gcongr; /-> ⊢ r * (a + b - (s (part d 0) + t (part d 1))) ≤ r * (a - s (part d 0)) + r * (b - t (part d 1)) -/ linarith

#yield
theorem Bounds.le {r a u : ℝ} {p s} {P : Draw → Prop} (h : Bounds r a p s) (hr : 0 < r)
    (hP : (1 : ℝ) / 10 ^ 9 < law.real {d | P d}) (k : ∀ d, P d → p d ∧ s d + 20.8 / r ≤ u) : a ≤ u := by
  obtain ⟨e, m, i, h⟩ := h
  --> e : Draw → ℝ≥0∞;  m : Measurable e;  i : ∫⁻ (d : Draw), e d ∂law ≤ 1
  --> h : ∀ (d : Draw), p d → ENNReal.ofReal (Real.exp (r * (a - s d))) ≤ e d
  contrapose! hP
  --> hP : u < a  ⊢ law.real {d | P d} ≤ 1 / 10 ^ 9
  have big : (10 : ℝ) ^ 9 ≤ Real.exp (r * (20.8 / r)) := by
    refine le_trans (b := 2 ^ 30) (by norm_num) (Real.le_exp_of_log_le ?_)
    --> ⊢ Real.log (2 ^ 30) ≤ r * (20.8 / r)
    rw [mul_div_cancel₀ _ hr.ne', Real.log_pow]; push_cast; /-> ⊢ 30 * Real.log 2 ≤ 20.8 -/ linarith [Real.log_two_lt_d9]
  have : ENNReal.ofReal (10 ^ 9) * law {d | P d} ≤ 1 := by
    grw [← i, ← mul_meas_ge_le_lintegral m (.ofReal (10 ^ 9))]
    --> ⊢ ENNReal.ofReal (10 ^ 9) * law {d | P d} ≤ ENNReal.ofReal (10 ^ 9) * law {x | ENNReal.ofReal (10 ^ 9) ≤ e x}
    gcongr _ * law ?_
    --> ⊢ {d | P d} ⊆ {x | ENNReal.ofReal (10 ^ 9) ≤ e x}
    exact fun d hd => le_trans (by grw [big]; gcongr; linarith [(k d hd).2]) (h d (k d hd).1)
  rw [le_div_iff₀' (by positivity)]
  --> ⊢ 10 ^ 9 * law.real {d | P d} ≤ 1
  simpa [Measure.real] using ENNReal.toReal_mono (by simp) this

#yield
end Up

end
end

section -- Lo.Defs



/-! The planted chain of notes/LOWER.md: definitions only.  The theorems are
* `Chain.Sound.certifies`   (Lo.Chain)
* `harm_quad : Harm (quad φ U) (quadGrad φ U)` and `Harm.bridge`   (Lo.Harm)
* `dyadic_valid`   (Lo.Grid) -/

noncomputable section
namespace Lo
open MeasureTheory Finset Matrix Chance
open HR (gauss sgn)
open ENNReal (ofReal)
open scoped ENNReal

variable {σ ι κ : Type} [Fintype ι] [Fintype κ] [DecidableEq κ]

namespace Geo
variable (G : Geo)

end Geo

def mask (a : ℝ) (K i j : ℕ) : ℝ := (if j / 2 = i then (1 - a) / 2 else 0) + if other K j = i then a / 2 else 0

/-- Each step keeps the grid, or doubles it with `a = A / B`. -/
def dyadic (N A B : ℕ) (K : ℕ → ℕ) (w : ℕ → ℕ → ℕ) (e : Fin 3 → ℝ) : Geo where
  N; B; K
  μ n x := w (K n) x / 2 ^ 30 / K n
  T n x x' := if K (n + 1) = K n then if x' = x then 1 else 0 else mask (A / B) (K n) x x'
  S n := kern (K n) e
  anc n x r := if K (n + 1) = K n then x else if (if x % 2 = 0 then r else B - 1 - r) < odds A (K n) w x then other (K n) x else x / 2

namespace Chain
variable (C : Chain σ ι)

/-- Step 0 looks up a tabulated state. -/
def Starts (pick lg : ℕ → ℕ → ℕ) : Prop := ∃ (key : List ℕ × ℕ) (state : ℕ → σ), ∀ x < C.K 1,
  (∀ d s, C.sim d 1 x = some s → s = state (pick x (randint (fun _ => d key) 0 (2 ^ 44)))) ∧
  ∀ s < 2 ^ 24, C.m 1 (state s) x = Real.exp (-lg s x / 2 ^ 27)

end Chain
end Lo

end
end

section -- Lo.Gauss




/-! Gaussian identities, and solutions `L` of the backward heat equation with gradient `G`. -/

noncomputable section
namespace Lo.Fl
open MeasureTheory ProbabilityTheory Finset Matrix AMP Filter Topology
open HR (gauss Gr)
open ENNReal (ofReal)
open Real (exp)

variable {ι : Type} [Fintype ι] {L L' : ℝ → (ι → ℝ) → ℝ} {G G' : ℝ → (ι → ℝ) → ι → ℝ} {t t' : ℝ}

theorem gauss_sqrt (h : 0 ≤ t) (h' : 0 ≤ t') (Φ : (ι → ℝ) → ENNReal) (m : Measurable Φ := by fun_prop) :
    ∫⁻ u, ∫⁻ v, Φ (√t • u + √t' • v) ∂gauss ι ∂gauss ι = ∫⁻ u, Φ (√(t + t') • u) ∂gauss ι := by
  classical
  simpa [smul_mulVec] using gauss_add (η := ι) (A := √t • 1) (B := √t' • 1) (C := √(t + t') • 1)
    (by simp [smul_smul, h, h', add_nonneg, add_smul]) m

#yield
theorem gauss_dens : ∃ c > 0, ∀ f : (ι → ℝ) → ℝ, ∫ u, f u ∂gauss ι = c * ∫ u, exp (-(u ⬝ᵥ u / 2)) * f u :=
  ⟨(√(2 * Real.pi))⁻¹ ^ Fintype.card ι, by positivity, fun f => by
    --> ⊢ ∫ (u : ι → ℝ), f u ∂gauss ι = (√(2 * Real.pi))⁻¹ ^ Fintype.card ι * ∫ (u : ι → ℝ), exp (-(u ⬝ᵥ u / 2)) * f u
    simp [integral_gauss, ← integral_const_mul, gaussianPDFReal, prod_mul_distrib, ← Real.exp_sum, dotProduct, neg_div,
      sum_div, sq, mul_assoc, mul_pow]⟩

#yield
theorem cameron (f : (ι → ℝ) → ℝ) (w) : ∫ u, f (u + w) ∂gauss ι = (∫ u, f u * exp (w ⬝ᵥ u) ∂gauss ι) / exp (w ⬝ᵥ w / 2) := by
  obtain ⟨c, -, h⟩ := gauss_dens (ι := ι)
  --> c : ℝ
  --> h : ∀ (f : (ι → ℝ) → ℝ), ∫ (u : ι → ℝ), f u ∂gauss ι = c * ∫ (u : ι → ℝ), exp (-(u ⬝ᵥ u / 2)) * f u
  rw [← integral_div, h, h, eq_comm, ← integral_add_right_eq_self _ w]
  --> ⊢ c * ∫ (x : ι → ℝ), exp (-((x + w) ⬝ᵥ (x + w) / 2)) * (f (x + w) * exp (w ⬝ᵥ (x + w)) / exp (w ⬝ᵥ w / 2)) ∂ℙ = c * ∫ (u : ι → ℝ), exp (-(u ⬝ᵥ u / 2)) * f (u + w)
  congr 2 with u
  --> u : ι → ℝ
  --> ⊢ exp (-((u + w) ⬝ᵥ (u + w) / 2)) * (f (u + w) * exp (w ⬝ᵥ (u + w)) / exp (w ⬝ᵥ w / 2)) = exp (-(u ⬝ᵥ u / 2)) * f (u + w)
  rw [mul_div_assoc, mul_comm (f _), ← mul_assoc, ← Real.exp_sub, ← Real.exp_add]
  --> ⊢ exp (-((u + w) ⬝ᵥ (u + w) / 2) + (w ⬝ᵥ (u + w) - w ⬝ᵥ w / 2)) * f (u + w) = exp (-(u ⬝ᵥ u / 2)) * f (u + w)
  simp only [dotProduct_add, add_dotProduct, dotProduct_comm u w]; /-> ⊢ exp (-((u ⬝ᵥ u + w ⬝ᵥ u + (w ⬝ᵥ u + w ⬝ᵥ w)) / 2) + (w ⬝ᵥ u + w ⬝ᵥ w - w ⬝ᵥ w / 2)) * f (u + w) = exp (-(u ⬝ᵥ u / 2)) * f (u + w) -/ ring_nf

#yield
theorem int_sq (k : ι → ℝ) : ∫ u, (k ⬝ᵥ u) ^ 2 ∂gauss ι = k ⬝ᵥ k := by
  rw [← variance_of_integral_eq_zero (by fun_prop) (integral_dot k)]
  --> ⊢ Var[dotProduct k; gauss ι] = k ⬝ᵥ k
  unfold dotProduct
  --> ⊢ Var[fun w => ∑ i, k i * w i; gauss ι] = ∑ i, k i * k i
  simpa [variance_const_mul _ fun x => x, sum_fn, sq] using
    variance_sum_pi fun i => (IsGaussian.memLp_two_id (μ := gaussianReal 0 1)).const_mul (k i)

#yield
theorem gr_dot (k : ι → ℝ) : Gr (k ⬝ᵥ ·) := .clm (dotProductBilin ℝ ℝ k).toContinuousLinearMap

#yield
theorem gr_sq (k : ι → ℝ) : Gr fun u => (k ⬝ᵥ u) ^ 2 := by simpa only [sq] using (gr_dot k).mul (gr_dot k)

#yield
theorem gr_aff {f : (ι → ℝ) → ℝ} (h : Gr f) (y) (r : ℝ) : Gr fun u => f (y + r • u) := h.affine y (r • .id ..)

#yield
theorem gr_int {f : (ι → ℝ) → ℝ} (h : Gr f) (m : Measurable f := by fun_prop) : Integrable f (gauss ι) :=
  h.integrable' m.aestronglyMeasurable

#yield
theorem gr_le {f g : (ι → ℝ) → ℝ} (h : Gr g) (p : ∀ y, 0 ≤ f y) (l : f ≤ g) : Gr f :=
  h.of_isBigO (.of_bound' (.of_forall fun y => abs_le_abs_of_nonneg (p y) (l y)))

#yield
theorem exp_le {c : ℝ} (h : 0 ≤ c) (l : t ≤ 1) (y u : ι → ℝ) : exp (c * ‖y + √t • u‖) ≤ exp (c * ‖y‖) * exp (c * ‖u‖) := by
  grw [norm_add_le, norm_smul_of_nonneg t.sqrt_nonneg, l]; /-> ⊢ exp (c * (‖y‖ + √1 * ‖u‖)) ≤ exp (c * ‖y‖) * exp (c * ‖u‖) -/ simp [mul_add, Real.exp_add]

#yield
theorem Heat.of (h : Harm L G) : Heat L fun t y => L t y • G t y := by
  have m (t) : Measurable (L t) := h.meas.of_uncurry_left
  obtain ⟨C, c, l⟩ := h.growth
  --> C c : ℝ;  l : ∀ (y : ι → ℝ), L 1 y ≤ C * exp (c * ‖y‖)
  replace l (y) : L 1 y ≤ |C| * exp (|c| * ‖y‖) := (l y).trans (by gcongr <;> apply le_abs_self)
  have g (C) : Gr fun y : ι → ℝ => C * exp (|c| * ‖y‖) := .mul (.const _) (.exp (abs_nonneg c))
  have i (y r) := gr_int (gr_aff (gr_le (g _) (h.1 1) l) y r)
  --> i : ∀ (y : ι → ℝ) (r : ℝ), Integrable (fun u => L 1 (y + r • u)) (gauss ι)
  refine ⟨h.1, m, fun t => (m t).smul h.meas'.of_uncurry_left, ⟨_, g (|C| * ∫ u, exp (|c| * ‖u‖) ∂gauss ι), fun t p y => ?_⟩,
    fun {t t'} p q y => ?_, h.cont, by simpa using h.deriv⟩
  --> t : ℝ;  p : t ∈ Set.Icc 0 1;  y : ι → ℝ
  --> ⊢ L t y ≤ (|C| * ∫ (u : ι → ℝ), exp (|c| * ‖u‖) ∂gauss ι) * exp (|c| * ‖y‖)
  · dsimp only
    rw [← h.heat t p, mul_right_comm, ← integral_const_mul]
    --> ⊢ ∫ (u : ι → ℝ), L 1 (y + √(1 - t) • u) ∂gauss ι ≤ ∫ (a : ι → ℝ), |C| * exp (|c| * ‖y‖) * exp (|c| * ‖a‖) ∂gauss ι
    exact integral_mono (i ..) (gr_int (g _)) fun u => by grw [l, exp_le (abs_nonneg c) (sub_le_self _ p.1), mul_assoc]
  --> t t' : ℝ;  p : 0 ≤ t;  q : t' ∈ Set.Icc t 1;  y : ι → ℝ
  --> ⊢ ∫ (u : ι → ℝ), L t' (y + √(t' - t) • u) ∂gauss ι = L t y
  have e {t} (p : t ∈ Set.Icc 0 1) (y) : ofReal (L t y) = ∫⁻ u, ofReal (L 1 (y + √(1 - t) • u)) ∂gauss ι :=
    h.heat t p y ▸ ofReal_integral_eq_lintegral_ofReal (i ..) (.of_forall fun _ => h.1 ..)
  rw [integral_eq_lintegral_of_nonneg_ae (.of_forall fun _ => h.1 ..) (Measurable.aestronglyMeasurable (by fun_prop))]
  --> ⊢ (∫⁻ (a : ι → ℝ), ofReal (L t' (y + √(t' - t) • a)) ∂gauss ι).toReal = L t y
  simp [e ⟨p.trans q.1, q.2⟩, add_assoc, gauss_sqrt (sub_nonneg.2 q.1) (sub_nonneg.2 q.2) fun u => ofReal (L 1 (y + u)),
    ← e ⟨p, q.1.trans q.2⟩, h.1]

#yield
namespace Heat

theorem const {c : ℝ} (p : 0 ≤ c) : Heat (ι := ι) (fun _ _ => c) 0 :=
  ⟨fun _ _ => p, by fun_prop, fun _ => measurable_const, ⟨_, .const c, by simp⟩, by simp, fun _ _ _ => continuousAt_const,
    by simp [hasDerivAt_const]⟩

#yield
variable (h : Heat L G)
include h

theorem gr (p : t ∈ Set.Icc 0 1) (y) (r : ℝ) : Gr fun u => L t (y + r • u) :=
  have ⟨_, g, l⟩ := h.le; gr_aff (gr_le g (h.1 t) (l t p)) y r

#yield
theorem int (p : t ∈ Set.Icc 0 1) (y) (r : ℝ) : Integrable (fun u => L t (y + r • u)) (gauss ι) :=
  have := h.m t; gr_int (h.gr p y r)

#yield
theorem smul {c : ℝ} (p : 0 ≤ c) : Heat (c • L) (c • G) :=
  have ⟨_, g, l⟩ := h.le
  ⟨fun _ _ => mul_nonneg p (h.1 ..), fun t => (h.m t).const_smul c, fun t => (h.m' t).const_smul c,
    ⟨_, .mul (.const c) g, fun t q => smul_le_smul_of_nonneg_left (l t q) p⟩,
    fun p q => by simp [integral_const_mul, h.mean p q], fun t p y => (h.cont t p y).const_smul c,
    fun t p y w => by simpa using (h.deriv t p y w).const_mul c⟩

#yield
theorem add (k : Heat L' G') : Heat (L + L') (G + G') :=
  have ⟨_, g, l⟩ := h.le; have ⟨_, g', l'⟩ := k.le
  ⟨fun _ _ => add_nonneg (h.1 ..) (k.1 ..), fun t => (h.m t).add (k.m t), fun t => (h.m' t).add (k.m' t),
    ⟨_, g.add g', fun t q => add_le_add (l t q) (l' t q)⟩,
    fun p q => by simp [integral_add, h.int, k.int, p.trans q.1, q.2, h.mean p q, k.mean p q],
    fun t p y => (h.cont t p y).add (k.cont t p y), fun t p y w => by simpa using (h.deriv t p y w).fun_add (k.deriv t p y w)⟩

#yield
theorem grad (p : 0 < t) (q : t' ∈ Set.Ioc t 1) (y k) :
    ∫ u, L t' (y + √(t' - t) • u) * k ⬝ᵥ u ∂gauss ι = √(t' - t) * G t y ⬝ᵥ k := by
  have := h.m t'
  --> this : Measurable (L t')
  have m : Measurable fun u => L t' (y + √(t' - t) • u) := by fun_prop
  have d := hasDerivAt_mgf (t := 0) (X := (k ⬝ᵥ ·)) (μ := tilt (gauss ι) fun u => L t' (y + √(t' - t) • u)) <|
    mem_interior_iff_mem_nhds.2 <| univ_mem' fun r => (integrable_withDensity_iff m.ennreal_ofReal (by simp)).2 <| by
      --> r : ℝ
      --> ⊢ Integrable (fun x => exp (r * (fun x => k ⬝ᵥ x) x) * (ofReal (L t' (y + √(t' - t) • x))).toReal) (gauss ι)
      simp only [ENNReal.toReal_ofReal (h.1 ..)]
      --> ⊢ Integrable (fun x => exp (r * k ⬝ᵥ x) * L t' (y + √(t' - t) • x)) (gauss ι)
      obtain ⟨c, l⟩ := ((Lip.mul r).comp (.dot k)).bound
      --> c : ℝ;  l : ∀ (x : ι → ℝ), |r * k ⬝ᵥ x| ≤ |r * k ⬝ᵥ 0| + c * ‖x‖
      refine gr_int (.mul (gr_le (.exp (abs_nonneg c)) (fun _ => by positivity) fun u => ?_) (h.gr ⟨(p.trans q.1).le, q.2⟩ ..))
      --> u : ι → ℝ  ⊢ exp (r * k ⬝ᵥ u) ≤ exp (|c| * ‖u‖)
      dsimp only; grw [le_abs_self (r * _), l, ← le_abs_self c]; /-> ⊢ exp (|r * k ⬝ᵥ 0| + c * ‖u‖) ≤ exp (c * ‖u‖) -/ simp
  --> d : HasDerivAt (mgf (fun x => k ⬝ᵥ x) (tilt (gauss ι) fun u => L t' (y + √(t' - t) • u))) (∫ (x : ι → ℝ), (fun ω => k ⬝ᵥ ω * exp (0 * k ⬝ᵥ ω)) x ∂tilt (gauss ι) fun u => L t' (y + √(t' - t) • u)) 0
  refine (((h.deriv t ⟨p, q.1.trans_le q.2⟩ y (√(t' - t) • k)).unique <|
    (d.fun_div (((hasDerivAt_pow 2 _).mul_const (k ⬝ᵥ k)).div_const 2).exp (by simp)).congr_of_eventuallyEq <|
      .of_forall fun r => ?_).trans (by simp [int_dens m, h.1])).symm.trans (by simp)
  --> r : ℝ
  --> ⊢ (fun r => L t (y + r • √(t' - t) • k)) r = (fun y_1 => mgf (fun x => k ⬝ᵥ x) (tilt (gauss ι) fun u => L t' (y + √(t' - t) • u)) y_1 / exp (y_1 ^ 2 * k ⬝ᵥ k / 2)) r
  simpa [← h.mean p.le ⟨q.1.le, q.2⟩, mgf, int_dens m, h.1, sq, mul_assoc, smul_comm r, add_assoc, add_comm (_ • _ • k)] using
    cameron (fun u => L t' (y + √(t' - t) • u)) (r • k)

#yield
theorem lim (p : t ∈ Set.Ioo 0 1) {y} (q : 0 < L t y) (k) :
    Tendsto (fun t' => ∫ u, |L t' (y + √(t' - t) • u) / L t y - 1| * (k ⬝ᵥ u) ^ 2 ∂gauss ι) (𝓝 t) (𝓝 0) := by
  obtain ⟨g, a, l⟩ := h.le
  --> g : (ι → ℝ) → ℝ;  a : Gr g;  l : ∀ t ∈ Set.Icc 0 1, L t ≤ g
  obtain ⟨C, c, _, c0, a⟩ := a.bound
  --> C c : ℝ;  left✝ : 0 < C;  c0 : 0 ≤ c;  a : ∀ (z : ι → ℝ), ‖g z‖ ≤ C * exp (c * ‖z‖)
  refine Tendsto.mono_right (continuousAt_of_dominated (.of_forall fun t => have := h.m t; Measurable.aestronglyMeasurable (by fun_prop))
    (eventually_of_mem (Icc_mem_nhds p.1 p.2) fun t' r => .of_forall fun u => ?_)
    (gr_int ((((Gr.const (C * exp (c * ‖y‖) / L t y)).mul (.exp c0)).add (.const 1)).mul (gr_sq k)))
    (.of_forall fun u => ?_)) (by simp [q.ne'])
  --> t' : ℝ;  r : t' ∈ Set.Icc 0 1;  u : ι → ℝ
  --> ⊢ ‖…‖ ≤ (C * exp (c * ‖y‖) / L t y * exp (c * ‖u‖) + 1) * (k ⬝ᵥ u) ^ 2
  · grw [norm_mul, Real.norm_of_nonneg (sq_nonneg _), norm_abs_eq_norm, norm_sub_le, norm_one,
      Real.norm_of_nonneg (div_nonneg (h.1 ..) q.le), l t' r _, Real.le_norm_self (g _), a, exp_le c0 (by grind)]
    --> ⊢ (C * (exp (c * ‖y‖) * exp (c * ‖u‖)) / L t y + 1) * (k ⬝ᵥ u) ^ 2 ≤ …
    exact le_of_eq (by ring)
  --> u : ι → ℝ  ⊢ ContinuousAt (fun x => |L x (y + √(x - t) • u) / L t y - 1| * (k ⬝ᵥ u) ^ 2) t
  · exact (((((h.cont t p y).comp_of_eq (x := t) (f := fun t' => (t', y + √(t' - t) • u)) (by fun_prop) (by simp)).div_const _).sub
      continuousAt_const).abs.mul continuousAt_const :)

#yield
omit h in
theorem sum {κ : Type} (s : Finset κ) {L : κ → ℝ → (ι → ℝ) → ℝ} {G : κ → _} (h : ∀ i, Heat (L i) (G i)) :
    Heat (∑ i ∈ s, L i) (∑ i ∈ s, G i) := sum_hom_rel (r := Heat) (const le_rfl) fun i _ _ => (h i).add

#yield
end Heat
end Lo.Fl

end
end

section -- Lo.Harm


/-! Gaussians with a low-rank precision are harmonic, and the Brownian bridge. -/

noncomputable section
namespace Lo
open MeasureTheory ProbabilityTheory Finset Matrix AMP Fl
open HR (gauss)
open ENNReal (ofReal)
open Real (exp)
open scoped MatrixOrder

variable {ι κ : Type} [Fintype ι] [Fintype κ] [DecidableEq κ] {t : ℝ}

theorem Harm.bridge {L v} (h : Harm L v) (p : t ∈ Set.Icc 0 1) {F : (ι → ℝ) → ENNReal} (m : Measurable F) :
    ∫⁻ Y, ∫⁻ ξ, ofReal (L 1 Y) * F (t • Y + √(t * (1 - t)) • ξ) ∂gauss ι ∂gauss ι =
      ∫⁻ y, ofReal (L t y) * F y ∂(gauss ι).map (√t • ·) := by
  have := @isGaussian_gauss
  --> this : ∀ {κ : Type} [inst : Fintype κ], IsGaussian (gauss κ)
  have _ := h.meas
  --> x✝ : Measurable (Function.uncurry L)
  have := MeasurePreserving.lintegral_comp ⟨by fun_prop, IsGaussian.map_rotation_eq_self (μ := gauss ι)
    (by ext; simp [eval_integral (IsGaussian.integrable_fun_id (μ := gauss ι)).eval, integral_eval]) (-Real.arcsin √t)⟩
    (f := fun q => ofReal (L 1 (√t • q.2 + √(1 - t) • q.1)) * F (√t • q.2)) (by fun_prop)
  --> this : ∫⁻ (a : (ι → ℝ) × (ι → ℝ)), ofReal (L 1 (√t • ((ContinuousLinearMap.rotation (-Real.arcsin √t)) a).2 + √(1 - t) • ((ContinuousLinearMap.rotation (-Real.arcsin √t)) a).1)) * F (√t • ((ContinuousLinearMap.rotation (-Real.arcsin √t)) a).2) ∂(gauss ι).prod (gauss ι) = ∫⁻ (b : (ι → ℝ) × (ι → ℝ)), ofReal (L 1 (√t • b.2 + √(1 - t) • b.1)) * F (√t • b.2) ∂(gauss ι).prod (gauss ι)
  rw [lintegral_prod _ (by fun_prop), lintegral_prod_symm _ (by fun_prop)] at this
  --> this : ∫⁻ (x : ι → ℝ), ∫⁻ (y : ι → ℝ), ofReal (L 1 (√t • (… (x, y)).2 + √(1 - t) • (… (x, y)).1)) * F (√t • (… (x, y)).2) ∂gauss ι ∂gauss ι = ∫⁻ (y : ι → ℝ), ∫⁻ (x : ι → ℝ), ofReal (L 1 (√t • (x, y).2 + √(1 - t) • (x, y).1)) * F (√t • (x, y).2) ∂gauss ι ∂gauss ι
  rw [lintegral_map (by fun_prop) (by fun_prop)]
  --> ⊢ … = ∫⁻ (a : ι → ℝ), ofReal (L t (√t • a)) * F (√t • a) ∂gauss ι
  refine .trans ?_ (this.trans (lintegral_congr fun u => ?_))
  --> ⊢ … = ∫⁻ (x : ι → ℝ), ∫⁻ (y : ι → ℝ), ofReal (L 1 (√t • ((ContinuousLinearMap.rotation (-Real.arcsin √t)) (x, y)).2 + √(1 - t) • ((ContinuousLinearMap.rotation (-Real.arcsin √t)) (x, y)).1)) * F (√t • ((ContinuousLinearMap.rotation (-Real.arcsin √t)) (x, y)).2) ∂gauss ι ∂gauss ι
  · simp only [ContinuousLinearMap.rotation_apply, Real.cos_neg, Real.sin_neg, Real.cos_arcsin, Real.sq_sqrt p.1, Real.sqrt_mul p.1,
      Real.sin_arcsin (le_trans (by simp) t.sqrt_nonneg) (Real.sqrt_le_one.2 p.2)]
    --> ⊢ ∫⁻ (Y : ι → ℝ), ∫⁻ (ξ : ι → ℝ), ofReal (L 1 Y) * F (t • Y + (√t * √(1 - t)) • ξ) ∂gauss ι ∂gauss ι = ∫⁻ (x : ι → ℝ), ∫⁻ (y : ι → ℝ), ofReal (L 1 (√t • (- -√t • x + √(1 - t) • y) + √(1 - t) • (√(1 - t) • x + -√t • y))) * F (√t • (- -√t • x + √(1 - t) • y)) ∂gauss ι ∂gauss ι
    have := Real.sq_sqrt p.1; have := Real.sq_sqrt (sub_nonneg.2 p.2)
    --> this✝ : √t ^ 2 = t;  this : √(1 - t) ^ 2 = 1 - t
    refine lintegral_congr fun Y => lintegral_congr fun ξ => congrArg₂ (fun x y => ofReal (L 1 x) * F y) ?_ ?_ <;> match_scalars <;> grind
  --> u : ι → ℝ
  --> ⊢ ∫⁻ (x : ι → ℝ), ofReal (L 1 (√t • (x, u).2 + √(1 - t) • (x, u).1)) * F (√t • (x, u).2) ∂gauss ι = ofReal (L t (√t • u)) * F (√t • u)
  · rw [← h.heat t p, ofReal_integral_eq_lintegral_ofReal ((Heat.of h).int (by simp) ..) (.of_forall fun _ => h.1 ..),
      ← lintegral_mul_const _ (by fun_prop)]

#yield
theorem prec_pos (U : Matrix ι κ ℝ) (p : 0 ≤ t) : (1 + t • (Uᵀ * U)).PosDef := PosDef.one.add_posSemidef ((psd_gram Uᵀ).smul p)

#yield
theorem int_quad (V : Matrix ι κ ℝ) (a : κ → ℝ) : ∫ u, exp (-((a + u ᵥ* V) ⬝ᵥ (a + u ᵥ* V) / 2)) ∂gauss ι =
    exp (-(a ⬝ᵥ (1 + Vᵀ * V)⁻¹ *ᵥ a / 2)) / √(1 + Vᵀ * V).det := by
  classical
  have p := (prec_pos V zero_le_one).det_pos'
  --> p : 0 < (1 + 1 • (Vᵀ * V)).det
  obtain ⟨R, r⟩ : ∃ R : Matrix ι ι ℝ, R * Rᵀ = _ := ⟨_, root_mul (prec_pos Vᵀ zero_le_one).posSemidef.nonneg⟩
  --> R : Matrix ι ι ℝ;  r : R * Rᵀ = 1 + 1 • (Vᵀᵀ * Vᵀ)
  simp only [one_smul, transpose_transpose] at p r
  --> p : 0 < (1 + Vᵀ * V).det;  r : R * Rᵀ = 1 + V * Vᵀ
  have e : (1 + Vᵀ * V) *ᵥ (1 + Vᵀ * V)⁻¹ *ᵥ a = a := by simp [p.ne']
  generalize (1 + Vᵀ * V)⁻¹ *ᵥ a = b at e ⊢
  --> b : κ → ℝ;  e : (1 + Vᵀ * V) *ᵥ b = a
  --> ⊢ ∫ (u : ι → ℝ), exp (-((a + u ᵥ* V) ⬝ᵥ (a + u ᵥ* V) / 2)) ∂gauss ι = exp (-(a ⬝ᵥ b / 2)) / √(1 + Vᵀ * V).det
  rw [det_one_add_mul_comm, ← r, det_mul, det_transpose] at p ⊢
  --> p : 0 < R.det * R.det
  --> ⊢ ∫ (u : ι → ℝ), exp (-((a + u ᵥ* V) ⬝ᵥ (a + u ᵥ* V) / 2)) ∂gauss ι = exp (-(a ⬝ᵥ b / 2)) / √(R.det * R.det)
  obtain ⟨c, -, h⟩ := gauss_dens (ι := ι)
  --> c : ℝ
  --> h : ∀ (f : (ι → ℝ) → ℝ), ∫ (u : ι → ℝ), f u ∂gauss ι = c * ∫ (u : ι → ℝ), exp (-(u ⬝ᵥ u / 2)) * f u
  have k := int_mp ⟨(toLin' _).continuous_on_pi.measurable, Real.map_matrix_volume_pi_eq_smul_volume_pi (M := Rᵀ) (by simpa using p)⟩
    fun u => exp (-(u ⬝ᵥ u / 2)) * exp (-(a ⬝ᵥ b / 2))
  --> k : ∫ (x : ι → ℝ), exp (-((toLin' Rᵀ) x ⬝ᵥ (toLin' Rᵀ) x / 2)) * exp (-(a ⬝ᵥ b / 2)) = ∫ (y : ι → ℝ), exp (-(y ⬝ᵥ y / 2)) * exp (-(a ⬝ᵥ b / 2)) ∂ofReal |Rᵀ.det⁻¹| • ℙ
  rw [h, ← integral_sub_right_eq_self _ (V *ᵥ b)]
  --> ⊢ c * ∫ (x : ι → ℝ), exp (-((x - V *ᵥ b) ⬝ᵥ (x - V *ᵥ b) / 2)) * exp (-((a + (x - V *ᵥ b) ᵥ* V) ⬝ᵥ (a + (x - V *ᵥ b) ᵥ* V) / 2)) ∂ℙ = …
  refine (congrArg _ (.trans (congrArg _ (funext fun u => ?_)) k)).trans ?_
  --> u : ι → ℝ
  --> ⊢ exp (-((u - V *ᵥ b) ⬝ᵥ (u - V *ᵥ b) / 2)) * exp (-((a + (u - V *ᵥ b) ᵥ* V) ⬝ᵥ (a + (u - V *ᵥ b) ᵥ* V) / 2)) = exp (-((toLin' Rᵀ) u ⬝ᵥ (toLin' Rᵀ) u / 2)) * exp (-(a ⬝ᵥ b / 2))
  · have := congr(u ⬝ᵥ $r *ᵥ u)
    --> this : u ⬝ᵥ (R * Rᵀ) *ᵥ u = u ⬝ᵥ (1 + V * Vᵀ) *ᵥ u
    simp only [← Real.exp_add, Real.exp_eq_exp, toLin'_apply, ← e, add_mulVec, one_mulVec, ← mulVec_mulVec, mulVec_transpose, sub_vecMul,
      add_add_sub_cancel, dotProduct_add, add_dotProduct, dotProduct_sub, sub_dotProduct, dotProduct_comm (V *ᵥ b) u, dotProduct_mulVec] at this ⊢
    --> this : u ᵥ* R ⬝ᵥ u ᵥ* R = u ⬝ᵥ u + u ᵥ* V ⬝ᵥ u ᵥ* V
    --> ⊢ -((u ⬝ᵥ u - u ᵥ* V ⬝ᵥ b - (u ᵥ* V ⬝ᵥ b - (V *ᵥ b) ᵥ* V ⬝ᵥ b)) / 2) + -((b ⬝ᵥ b + u ᵥ* V ⬝ᵥ b + (b ⬝ᵥ u ᵥ* V + u ᵥ* V ⬝ᵥ u ᵥ* V)) / 2) = -(u ᵥ* R ⬝ᵥ u ᵥ* R / 2) + -((b ⬝ᵥ b + (V *ᵥ b) ᵥ* V ⬝ᵥ b) / 2)
    linarith [dotProduct_comm b (u ᵥ* V)]
  --> ⊢ c * ∫ (y : ι → ℝ), exp (-(y ⬝ᵥ y / 2)) * exp (-(a ⬝ᵥ b / 2)) ∂ofReal |Rᵀ.det⁻¹| • ℙ = …
  · rw [integral_smul_measure, mul_smul_comm, ← h]
    --> ⊢ (ofReal |Rᵀ.det⁻¹|).toReal • ∫ (u : ι → ℝ), exp (-(a ⬝ᵥ b / 2)) ∂gauss ι = …
    simp [Real.sqrt_mul_self_eq_abs, inv_mul_eq_div]

#yield
theorem harm_quad (φ : ι → ℝ) (U : Matrix ι κ ℝ) : Harm (quad φ U) (quadGrad φ U) := by
  obtain ⟨f, g, _, _, e, p⟩ : ∃ (f : ℝ → ℝ) (g : ℝ × (ι → ℝ) → κ → ℝ), Continuous f ∧ Continuous g ∧
      (∀ t y, (1 + (1 - t) • (Uᵀ * U))⁻¹ *ᵥ ((y - t • φ) ᵥ* U) = (f t)⁻¹ • g (t, y)) ∧ ∀ t, (1 + (1 - t) • (Uᵀ * U)).det = f t := by
    refine ⟨_, fun q => (1 + (1 - q.1) • (Uᵀ * U)).adjugate *ᵥ ((q.2 - q.1 • φ) ᵥ* U), ?_, ?_, fun t y => ?_, fun _ => rfl⟩
    --> ⊢ Continuous fun x => (1 + (1 - x) • (Uᵀ * U)).det
    iterate 2 fun_prop
    --> t : ℝ;  y : ι → ℝ
    --> ⊢ … = (1 + (1 - t) • (Uᵀ * U)).det⁻¹ • (fun q => (1 + (1 - q.1) • (Uᵀ * U)).adjugate *ᵥ (q.2 - q.1 • φ) ᵥ* U) (t, y)
    rw [Matrix.inv_def, smul_mulVec, Ring.inverse_eq_inv]
  refine ⟨fun _ _ => by unfold quad; positivity, ?_, ?_, ?_, fun t p y => ?_, fun t q y => ?_, fun t _ y w => ?_, ?_⟩
  --> ⊢ Measurable (Function.uncurry (quad φ U))
  iterate 2 simp only [Function.uncurry_def, quad, quadGrad, e, p]; fun_prop
  --> ⊢ ∃ C c, ∀ (y : ι → ℝ), quad φ U 1 y ≤ C * exp (c * ‖y‖)
  · obtain ⟨c, l⟩ := (Lip.dot φ).bound
    --> c : ℝ;  l : ∀ (x : ι → ℝ), |φ ⬝ᵥ x| ≤ |φ ⬝ᵥ 0| + c * ‖x‖
    have z {ι : Type} [Fintype ι] (w : ι → ℝ) : 0 ≤ w ⬝ᵥ w := dotProduct_self_star_nonneg w
    refine ⟨√(1 + Uᵀ * U).det, c, fun y => ?_⟩
    --> y : ι → ℝ  ⊢ quad φ U 1 y ≤ √(1 + Uᵀ * U).det * exp (c * ‖y‖)
    simp only [quad, sub_self, zero_smul, add_zero, inv_one, one_mulVec]
    --> ⊢ √(1 + Uᵀ * U).det / √(det 1) * exp (φ ⬝ᵥ y - 1 * φ ⬝ᵥ φ / 2 - (y - 1 • φ) ᵥ* U ⬝ᵥ (y - 1 • φ) ᵥ* U / 2) ≤ √(1 + Uᵀ * U).det * exp (c * ‖y‖)
    grw [← z, ← z, le_abs_self (φ ⬝ᵥ y), l]; /-> ⊢ √(1 + Uᵀ * U).det / √(det 1) * exp (|φ ⬝ᵥ 0| + c * ‖y‖ - 1 * 0 / 2 - 0 / 2) ≤ √(1 + Uᵀ * U).det * exp (c * ‖y‖) -/ simp
  --> t : ℝ;  p : t ∈ Set.Icc 0 1;  y : ι → ℝ
  --> ⊢ ∫ (u : ι → ℝ), quad φ U 1 (y + √(1 - t) • u) ∂gauss ι = quad φ U t y
  · have s := Real.mul_self_sqrt (sub_nonneg.2 p.2)
    --> s : √(1 - t) * √(1 - t) = 1 - t
    generalize √(1 - t) = r at s
    --> r : ℝ;  s : r * r = 1 - t  ⊢ ∫ (u : ι → ℝ), quad φ U 1 (y + r • u) ∂gauss ι = quad φ U t y
    have k := cameron (fun u => exp (-((y + r • u - φ) ᵥ* U ⬝ᵥ (y + r • u - φ) ᵥ* U / 2))) (r • φ)
    --> k : ∫ (u : ι → ℝ), exp (-((y + r • (u + r • φ) - φ) ᵥ* U ⬝ᵥ (y + r • (u + r • φ) - φ) ᵥ* U / 2)) ∂gauss ι = (∫ (u : ι → ℝ), exp (-((y + r • u - φ) ᵥ* U ⬝ᵥ (y + r • u - φ) ᵥ* U / 2)) * exp (r • φ ⬝ᵥ u) ∂gauss ι) / exp (r • φ ⬝ᵥ r • φ / 2)
    have e (u) : (y + r • (u + r • φ) - φ) ᵥ* U = (y - t • φ) ᵥ* U + u ᵥ* (r • U) := by
      rw [vecMul_smul, ← smul_vecMul, ← add_vecMul, smul_add, smul_smul, s]; congr 1; /-> ⊢ y + (r • u + (1 - t) • φ) - φ = y - t • φ + r • u -/ module
    simp only [e, int_quad, transpose_smul, Matrix.smul_mul, Matrix.mul_smul, smul_dotProduct, dotProduct_smul, smul_smul, s] at k
    --> k : exp (-((y - t • φ) ᵥ* U ⬝ᵥ (1 + (1 - t) • (Uᵀ * U))⁻¹ *ᵥ (y - t • φ) ᵥ* U / 2)) / √(1 + (1 - t) • (Uᵀ * U)).det = (∫ (u : ι → ℝ), … * exp (r • (φ ⬝ᵥ u)) ∂gauss ι) / exp ((1 - t) • (φ ⬝ᵥ φ) / 2)
    convert congr(√(1 + Uᵀ * U).det * exp (φ ⬝ᵥ y - t * φ ⬝ᵥ φ / 2) * $k.symm) using 1
    --> ⊢ … = √(1 + Uᵀ * U).det * exp (φ ⬝ᵥ y - t * φ ⬝ᵥ φ / 2) * ((∫ (u : ι → ℝ), exp (-((y + r • u - φ) ᵥ* U ⬝ᵥ (y + r • u - φ) ᵥ* U / 2)) * exp (r • (φ ⬝ᵥ u)) ∂gauss ι) / exp ((1 - t) • (φ ⬝ᵥ φ) / 2))
    · rw [← integral_div, ← integral_const_mul]
      --> ⊢ … = ∫ (a : ι → ℝ), … * (exp (-((y + r • a - φ) ᵥ* U ⬝ᵥ (y + r • a - φ) ᵥ* U / 2)) * exp (r • (φ ⬝ᵥ a)) / exp ((1 - t) • (φ ⬝ᵥ φ) / 2)) ∂gauss ι
      congr 1 with u
      --> u : ι → ℝ
      --> ⊢ quad φ U 1 (y + r • u) = … * (exp (-((y + r • u - φ) ᵥ* U ⬝ᵥ (y + r • u - φ) ᵥ* U / 2)) * exp (r • (φ ⬝ᵥ u)) / exp ((1 - t) • (φ ⬝ᵥ φ) / 2))
      simp [quad, mul_assoc, ← Real.exp_add, ← Real.exp_sub]; left; /-> ⊢ φ ⬝ᵥ y + r * φ ⬝ᵥ u - φ ⬝ᵥ φ / 2 - … / 2 = φ ⬝ᵥ y - t * φ ⬝ᵥ φ / 2 + (-((y + r • u - φ) ᵥ* U ⬝ᵥ (y + r • u - φ) ᵥ* U / 2) + r * φ ⬝ᵥ u - (1 - t) * φ ⬝ᵥ φ / 2) -/ ring
    --> ⊢ quad φ U t y = √(1 + Uᵀ * U).det * exp (φ ⬝ᵥ y - t * φ ⬝ᵥ φ / 2) * (exp (-((y - t • φ) ᵥ* U ⬝ᵥ (1 + (1 - t) • (Uᵀ * U))⁻¹ *ᵥ (y - t • φ) ᵥ* U / 2)) / √(1 + (1 - t) • (Uᵀ * U)).det)
    · rw [quad, sub_eq_add_neg (_ - _), Real.exp_add]; /-> ⊢ √(1 + Uᵀ * U).det / √(1 + (1 - t) • (Uᵀ * U)).det * (exp (φ ⬝ᵥ y - t * φ ⬝ᵥ φ / 2) * …) = √(1 + Uᵀ * U).det * exp (φ ⬝ᵥ y - t * φ ⬝ᵥ φ / 2) * (exp (-((y - t • φ) ᵥ* U ⬝ᵥ (1 + (1 - t) • (Uᵀ * U))⁻¹ *ᵥ (y - t • φ) ᵥ* U / 2)) / √(1 + (1 - t) • (Uᵀ * U)).det) -/ ring
  --> t : ℝ;  q : t ∈ Set.Ioo 0 1;  y : ι → ℝ  ⊢ ContinuousAt (Function.uncurry (quad φ U)) (t, y)
  · have := p t ▸ (prec_pos U (sub_pos.2 q.2).le).det_pos'
    --> this : 0 < f t
    simp only [Function.uncurry_def, quad, e, p]; /-> ⊢ ContinuousAt (fun p => √(1 + Uᵀ * U).det / √(f p.1) * exp (φ ⬝ᵥ p.2 - p.1 * φ ⬝ᵥ φ / 2 - (p.2 - p.1 • φ) ᵥ* U ⬝ᵥ (f p.1)⁻¹ • g (p.1, p.2) / 2)) (t, y) -/ fun_prop (disch := positivity)
  --> t : ℝ;  x✝ : t ∈ Set.Ioo 0 1;  y w : ι → ℝ
  --> ⊢ HasDerivAt (fun r => quad φ U t (y + r • w)) (quad φ U t y * quadGrad φ U t y ⬝ᵥ w) 0
  · have s : (1 + (1 - t) • (Uᵀ * U))⁻¹ᵀ = (1 + (1 - t) • (Uᵀ * U))⁻¹ := by simp [transpose_nonsing_inv]
    simp only [quad, quadGrad, add_sub_right_comm y, add_vecMul, smul_vecMul, sub_dotProduct, dotProduct_comm (U *ᵥ _), dotProduct_mulVec w]
    generalize (_⁻¹ : Matrix κ κ ℝ) = M, (y - t • φ) ᵥ* U = a, w ᵥ* U = b at s ⊢
    --> M : Matrix κ κ ℝ;  a b : κ → ℝ;  s : Mᵀ = M
    --> ⊢ HasDerivAt (fun r => √(1 + Uᵀ * U).det / √(1 + (1 - t) • (Uᵀ * U)).det * exp (φ ⬝ᵥ (y + r • w) - t * φ ⬝ᵥ φ / 2 - (a + r • b) ⬝ᵥ M *ᵥ (a + r • b) / 2)) (√(1 + Uᵀ * U).det / √(1 + (1 - t) • (Uᵀ * U)).det * exp (φ ⬝ᵥ y - t * φ ⬝ᵥ φ / 2 - a ⬝ᵥ M *ᵥ a / 2) * (φ ⬝ᵥ w - b ⬝ᵥ M *ᵥ a)) 0
    simp only [mulVec_add, mulVec_smul, dotProduct_add, add_dotProduct, dotProduct_smul, smul_dotProduct, smul_eq_mul,
      show a ⬝ᵥ M *ᵥ b = b ⬝ᵥ M *ᵥ a by rw [dotProduct_mulVec, ← mulVec_transpose, s, dotProduct_comm]]
    --> ⊢ HasDerivAt (fun r => … * exp (φ ⬝ᵥ y + r * φ ⬝ᵥ w - t * φ ⬝ᵥ φ / 2 - (a ⬝ᵥ M *ᵥ a + r * b ⬝ᵥ M *ᵥ a + r * (b ⬝ᵥ M *ᵥ a + r * b ⬝ᵥ M *ᵥ b)) / 2)) … 0
    have d {a b : ℝ} := (hasDerivAt_mul_const (x := 0) b).const_add a
    --> d : ∀ {a b : ℝ}, HasDerivAt (fun x => a + x * b) b 0
    exact (((d.sub_const _).sub ((d.add ((hasDerivAt_id _).mul d)).div_const 2)).exp.const_mul _).congr_deriv (by dsimp; /-> ⊢ … * (exp (φ ⬝ᵥ y + 0 * φ ⬝ᵥ w - t * φ ⬝ᵥ φ / 2 - (a ⬝ᵥ M *ᵥ a + 0 * b ⬝ᵥ M *ᵥ a + 0 * (b ⬝ᵥ M *ᵥ a + 0 * b ⬝ᵥ M *ᵥ b)) / 2) * (φ ⬝ᵥ w - (b ⬝ᵥ M *ᵥ a + (1 * (b ⬝ᵥ M *ᵥ a + 0 * b ⬝ᵥ M *ᵥ b) + 0 * b ⬝ᵥ M *ᵥ b)) / 2)) = … * (φ ⬝ᵥ w - b ⬝ᵥ M *ᵥ a) -/ ring_nf)
  --> ⊢ quad φ U 0 0 = 1
  · simpa [quad, Real.sqrt_ne_zero'] using (prec_pos U zero_le_one).det_pos'

#yield
end Lo

end
end

section -- Lo.Probe


/-! A lower bound on `tr √Q` that is a sum over probes, each of them bilinear in two independent samples. -/

noncomputable section
namespace Lo.Test
open MeasureTheory Finset Matrix AMP
open ENNReal (ofReal)
open scoped MatrixOrder

variable {ι X : Type} [Fintype ι] [DecidableEq ι] {M N : Matrix ι ι ℝ}

theorem dot0 (x : ι → ℝ) : 0 ≤ x ⬝ᵥ x := dotProduct_self_star_nonneg x

#yield
theorem dot2 (x y : ι → ℝ) : 2 * x ⬝ᵥ y ≤ x ⬝ᵥ x + y ⬝ᵥ y := by
  have := dot0 (x - y); simp [dotProduct_comm y] at this; /-> this : x ⬝ᵥ y ≤ x ⬝ᵥ x - x ⬝ᵥ y + y ⬝ᵥ y -/ linarith

#yield
theorem Con.mul (h : Con M) (k : Con N) : Con (M * N) := fun x => by grw [← vecMul_vecMul, k _, h _]

#yield
theorem Con.tr (h : Con M) : Con Mᵀ := fun x => by
  --> ⊢ x ᵥ* Mᵀ ⬝ᵥ x ᵥ* Mᵀ ≤ x ⬝ᵥ x
  have := dot2 (x ᵥ* Mᵀ ᵥ* M) x
  --> this : 2 * x ᵥ* Mᵀ ᵥ* M ⬝ᵥ x ≤ x ᵥ* Mᵀ ᵥ* M ⬝ᵥ x ᵥ* Mᵀ ᵥ* M + x ⬝ᵥ x
  rw [← dotProduct_mulVec, ← vecMul_transpose] at this
  --> this : 2 * x ᵥ* Mᵀ ⬝ᵥ x ᵥ* Mᵀ ≤ x ᵥ* Mᵀ ᵥ* M ⬝ᵥ x ᵥ* Mᵀ ᵥ* M + x ⬝ᵥ x
  linarith [h (x ᵥ* Mᵀ)]

#yield
theorem Con.diag (h : Con M) (a) : M a a ≤ 1 := by
  have := (dot2 _ (Pi.single a 1)).trans (add_le_add_left (h (Pi.single a 1)) _)
  --> this : 2 * Pi.single a 1 ᵥ* M ⬝ᵥ Pi.single a 1 ≤ Pi.single a 1 ⬝ᵥ Pi.single a 1 + Pi.single a 1 ⬝ᵥ Pi.single a 1
  simp at this; /-> this : 2 * M a a ≤ 1 + 1 -/ linarith

#yield
theorem con_eig (h : ∀ x (r : ℝ), x ≠ 0 → (M * Mᵀ) *ᵥ x = r • x → r ≤ 1) : Con M := fun x => by
  --> ⊢ x ᵥ* M ⬝ᵥ x ᵥ* M ≤ x ⬝ᵥ x
  obtain ⟨U, d, e⟩ := Eig.exists_mat (A := M * Mᵀ) (by simp)
  --> U : ↥(unitary (Matrix ι ι ℝ));  d : ι → ℝ;  e : M * Mᵀ = Eig.mat U d
  have := (Eig.psd (U := U) (d := 1 - d) fun i => sub_nonneg.2 (h _ _ (Eig.col_ne (U := U) i) (e ▸ Eig.mat_col i))).dotProduct_mulVec_nonneg x
  --> this : 0 ≤ star x ⬝ᵥ Eig.mat U (1 - d) *ᵥ x
  rw [← Eig.one_sub, ← e] at this
  --> this : 0 ≤ star x ⬝ᵥ (1 - M * Mᵀ) *ᵥ x
  rwa [star_trivial, sub_mulVec, one_mulVec, dotProduct_sub, sub_nonneg, ← mulVec_mulVec, dotProduct_mulVec, mulVec_transpose] at this

#yield
theorem con_gram (h : ∀ a, ∑ b, |M a ⬝ᵥ M b| ≤ 1) : Con M := con_eig fun x r p e => by
  --> ⊢ r ≤ 1
  obtain ⟨a, k⟩ := eigenvalue_mem_ball (A := M * Mᵀ) (Module.End.hasEigenvalue_of_hasEigenvector ⟨Module.End.mem_eigenspace_iff.2 e, p⟩)
  --> a : ι;  k : r ∈ Metric.closedBall ((M * Mᵀ) a a) (∑ j ∈ univ.erase a, ‖(M * Mᵀ) a j‖)
  replace k : |r - M a ⬝ᵥ M a| ≤ ∑ b ∈ univ.erase a, |M a ⬝ᵥ M b| := k
  grw [sum_erase_eq_sub (mem_univ a), h] at k
  --> k : |r - M a ⬝ᵥ M a| ≤ 1 - |M a ⬝ᵥ M a|
  grind

#yield
theorem trace_le (h : N.PosSemidef) (k : ∀ x, x ᵥ* M ⬝ᵥ x ᵥ* M ≤ N *ᵥ x ⬝ᵥ N *ᵥ x) : M.trace ≤ N.trace := by
  obtain ⟨U, d, -, rfl⟩ := Eig.exists_sq h
  --> U : ↥(unitary (Matrix ι ι ℝ));  d : ι → ℝ;  h : (Eig.mat U (d * d)).PosSemidef
  --> k : ∀ (x : ι → ℝ), x ᵥ* M ⬝ᵥ x ᵥ* M ≤ Eig.mat U (d * d) *ᵥ x ⬝ᵥ Eig.mat U (d * d) *ᵥ x
  --> ⊢ M.trace ≤ (Eig.mat U (d * d)).trace
  rw [Eig.trace_mat, ← one_mul M, ← U.2.2, ← trace_mul_cycle]
  --> ⊢ (star ↑U * M * ↑U).trace ≤ ∑ i, (d * d) i
  refine sum_le_sum fun i _ => le_of_sq_le_sq ((sum_mul_sq_le_sq_mul_sq ..).trans ?_) (mul_self_nonneg (d i))
  --> i : ι;  x✝ : i ∈ univ  ⊢ (∑ i_1, (star ↑U * M) i i_1 ^ 2) * ∑ i_1, ↑U i_1 i ^ 2 ≤ (d * d) i ^ 2
  simp only [sq]
  --> ⊢ (∑ x, (star ↑U * M) i x * (star ↑U * M) i x) * ∑ x, ↑U x i * ↑U x i ≤ (d * d) i * (d * d) i
  exact (mul_le_mul_of_nonneg_right (k (U.1ᵀ i)) (dot0 (U.1ᵀ i))).trans (by simp [Eig.mat_col, Eig.col_dot])

#yield
theorem polar (K : Matrix ι ι ℝ) : ∃ G, Con G ∧ (K * G).PosSemidef ∧ ∀ x, (K * G) *ᵥ x ⬝ᵥ (K * G) *ᵥ x = x ᵥ* K ⬝ᵥ x ᵥ* K := by
  have s (M : Matrix ι ι ℝ) (x) : x ᵥ* M ⬝ᵥ x ᵥ* M = x ⬝ᵥ (M * Mᵀ) *ᵥ x := by simp only [dot_gram, sq]; /-> ⊢ x ᵥ* M ⬝ᵥ x ᵥ* M = ∑ x_1, (x ᵥ* M) x_1 * (x ᵥ* M) x_1 -/ rfl
  obtain ⟨U, d, p, c⟩ := Eig.exists_sq (psd_gram K)
  --> U : ↥(unitary (Matrix ι ι ℝ));  d : ι → ℝ;  p : ∀ (i : ι), 0 ≤ d i;  c : K * Kᵀ = Eig.mat U (d * d)
  have e : K * (Eig.mat U d⁻¹ * K)ᵀ = Eig.mat U d := by
    rw [transpose_mul, ← mul_assoc, c, Eig.mat_tr, Eig.mat_mul]; /-> ⊢ Eig.mat U (d * d * d⁻¹) = Eig.mat U d -/ exact congrArg _ (funext fun _ => mul_self_mul_inv _)
  refine ⟨(Eig.mat U d⁻¹ * K)ᵀ, .tr fun x => ?_, e ▸ Eig.psd p, fun x => ?_⟩
  --> x : ι → ℝ  ⊢ x ᵥ* (Eig.mat U d⁻¹ * K) ⬝ᵥ x ᵥ* (Eig.mat U d⁻¹ * K) ≤ x ⬝ᵥ x
  · simpa [-transpose_mul, s, sub_mulVec, mul_assoc, e, Eig.mat_mul, ← Eig.one_sub] using
      (Eig.psd (U := U) (d := 1 - d⁻¹ * d) fun _ => sub_nonneg.2 inv_mul_le_one).dotProduct_mulVec_nonneg x
  --> x : ι → ℝ  ⊢ (K * (Eig.mat U d⁻¹ * K)ᵀ) *ᵥ x ⬝ᵥ (K * (Eig.mat U d⁻¹ * K)ᵀ) *ᵥ x = x ᵥ* K ⬝ᵥ x ᵥ* K
  · rw [e, ← vecMul_transpose, s, s, Eig.mat_tr, Eig.mat_tr, Eig.mat_mul, c]

#yield
/-- `r - 3 / 7 * r² / (0.9 * r² + 0.1) - 4 / 7 * r² / (0.2 * r² + 0.8) = r * ((r - 1) * (3 * r - 2))² / ((9 * r² + 1) * (r² + 4))`. -/
theorem le_form (h : N.PosSemidef) {y z u v} (k : ∀ x, 2 * x ⬝ᵥ y - u ≤ N *ᵥ x ⬝ᵥ N *ᵥ x ∧ 2 * x ⬝ᵥ z - v ≤ N *ᵥ x ⬝ᵥ N *ᵥ x) (e) :
    3 / 7 * (2 * e ⬝ᵥ y - 0.1 * u - 0.9 * y ⬝ᵥ y) + 4 / 7 * (2 * e ⬝ᵥ z - 0.8 * v - 0.2 * z ⬝ᵥ z) ≤ e ⬝ᵥ N *ᵥ e := by
  obtain ⟨x, rfl⟩ := mulVec_surjective_iff_isUnit.2 ((PosDef.one.smul (four_pos (α := ℝ))).add_posSemidef
    (((h.pow 2).smul (a := (37 : ℝ)) (by simp)).add ((h.pow 4).smul (a := (9 : ℝ)) (by simp)))).isUnit e
  --> x : ι → ℝ
  --> ⊢ 3 / 7 * (2 * (4 • 1 + (37 • N ^ 2 + 9 • N ^ 4)) *ᵥ x ⬝ᵥ y - 0.1 * u - 0.9 * y ⬝ᵥ y) + 4 / 7 * (2 * (4 • 1 + (37 • N ^ 2 + 9 • N ^ 4)) *ᵥ x ⬝ᵥ z - 0.8 * v - 0.2 * z ⬝ᵥ z) ≤ (4 • 1 + (37 • N ^ 2 + 9 • N ^ 4)) *ᵥ x ⬝ᵥ N *ᵥ (4 • 1 + (37 • N ^ 2 + 9 • N ^ 4)) *ᵥ x
  have e (x z) : N *ᵥ x ⬝ᵥ z = x ⬝ᵥ N *ᵥ z := by rw [dotProduct_mulVec, ← mulVec_transpose, show Nᵀ = N from h.1]
  let P (a b c : ℝ) (n : ℕ) := N ^ n *ᵥ (a • x + b • N *ᵥ x + c • N ^ 2 *ᵥ x)
  have c (n) := h.dotProduct_mulVec_nonneg (P 2 (-5) 3 n)
  --> c : ∀ (n : ℕ), 0 ≤ star (P 2 (-5) 3 n) ⬝ᵥ N *ᵥ P 2 (-5) 3 n
  linear_combination (norm := skip) 3 / 70 * ((k (P 40 0 10 0)).1 + 9 * dot2 (P 40 0 10 2) y) + 4 / 35 * (4 * (k (P 5 0 45 0)).2 + dot2 (P 5 0 45 2) z) + 4 * c 0 + 37 * c 1 + 9 * c 2
  simp only [P, pow_succ, pow_zero, one_mulVec, ← mulVec_mulVec, add_mulVec, smul_mulVec, mulVec_add, mulVec_smul, star_trivial,
    add_dotProduct, dotProduct_add, smul_dotProduct, dotProduct_smul, smul_eq_mul, e]
  linarith

#yield
def layers (s y : ℕ) : ℝ := s - ↑(s - (y + 1)) ^ 2 / s

theorem layers_succ {s} (p : 0 < s) (y) : layers s y + (↑(min y s) / s) ^ 2 ≤ layers (s + 1) y := by
  obtain l | l := le_or_gt s y
  --> l : s ≤ y
  · simp [layers, l, Nat.le_add_right_of_le l, p.ne']
  --> l : y < s
  obtain ⟨k, rfl⟩ := Nat.exists_eq_add_of_le l
  --> k : ℕ;  p : 0 < y.succ + k;  l : y < y.succ + k
  --> ⊢ layers (y.succ + k) y + (↑(min y (y.succ + k)) / ↑(y.succ + k)) ^ 2 ≤ layers (y.succ + k + 1) y
  simp [layers, add_assoc _ k, l.le]
  --> ⊢ ↑y + 1 + ↑k - ↑k ^ 2 / (↑y + 1 + ↑k) + (↑y / (↑y + 1 + ↑k)) ^ 2 ≤ ↑y + 1 + (↑k + 1) - (↑k + 1) ^ 2 / (↑y + 1 + (↑k + 1))
  field_simp; rw [← sub_nonneg]; ring_nf; /-> ⊢ 0 ≤ 1 + ↑y * 3 + ↑y * ↑k * 2 + ↑y ^ 2 + ↑k -/ positivity

#yield
theorem layers_le {x} (p : 0 < x) (y) : layers x y ≤ x * (coupling x y / 65536) := by
  have (a b : ℕ) : (a - b : ℝ) ≤ ↑(a - b) := sub_le_iff_le_add.2 (mod_cast le_tsub_add)
  grw [coupling, ← this, Nat.cast_div_le, ← sq, Nat.cast_pow, Nat.cast_div_le]
  --> ⊢ layers x y ≤ ↑x * ((↑65536 - (↑(65536 * (x - (y + 1))) / ↑x) ^ 2 / ↑65536) / 65536)
  exact le_of_eq (by simp [layers, field])

#yield
/-- Raise all rows from size 0 at the same speed, until row `a` has size `n a`.  The trace norm is convex, so it grows at least at the rate of its gradient. -/
theorem grow {n : ι → ℕ} {v : ι → ℝ} {z : ι → ι → ℝ} (p : ∀ a, 0 < n a) (z0 : ∀ a b, 0 ≤ z a b)
    (h : ∀ a d (N : Matrix ι ι ℝ), d a = 1 → N.PosSemidef → (∀ x, N *ᵥ x ⬝ᵥ N *ᵥ x = x ᵥ* (diagonal d * M) ⬝ᵥ x ᵥ* (diagonal d * M)) →
      0 ≤ N a a - v a + ∑ b, d b ^ 2 * z a b) {s} (l : 1 ≤ s) :
    ∃ G : Matrix ι ι ℝ, Con G ∧ 0 ≤ ∑ a, (↑(min (n a) s) * ((M * G) a a - v a) + ∑ b, layers (min (n a) s) (n b) * z a b) := by
  have k {s} (l : 0 < s) : ∃ G : Matrix ι ι ℝ, Con G ∧ (∀ H : Matrix ι ι ℝ, Con H → ∑ a, ↑(min (n a) s) * (M * H) a a ≤ ∑ a, ↑(min (n a) s) * (M * G) a a) ∧
      ∀ a, s ≤ n a → 0 ≤ (M * G) a a - v a + ∑ b, (↑(min (n b) s) / s) ^ 2 * z a b := by
    let d a : ℝ := ↑(min (n a) s) / s
    obtain ⟨G, g, q, e⟩ := polar (diagonal d * M)
    --> G : Matrix ι ι ℝ;  g : Con G;  q : (diagonal d * M * G).PosSemidef
    --> e : ∀ (x : ι → ℝ), (diagonal d * M * G) *ᵥ x ⬝ᵥ (diagonal d * M * G) *ᵥ x = x ᵥ* (diagonal d * M) ⬝ᵥ x ᵥ* (diagonal d * M)
    refine ⟨G, g, fun H k => ?_, fun a k => ?_⟩
    --> H : Matrix ι ι ℝ;  k : Con H  ⊢ ∑ a, ↑(min (n a) s) * (M * H) a a ≤ ∑ a, ↑(min (n a) s) * (M * G) a a
    · simpa [mul_assoc, trace, d, div_mul_eq_mul_div, ← sum_div, div_le_div_iff_of_pos_right, l] using
        trace_le (M := diagonal d * M * H) q fun x => by grw [e, ← vecMul_vecMul, k _]
    --> a : ι;  k : s ≤ n a
    have : d a = 1 := by simp [d, k, l.ne']
    simpa only [mul_assoc, diagonal_mul, this, one_mul] using h a d _ this q e
  induction s, l using Nat.le_induction with
  | base =>
    --> ⊢ ∃ G, Con G ∧ 0 ≤ ∑ a, (↑(min (n a) 1) * ((M * G) a a - v a) + ∑ b, layers (min (n a) 1) (n b) * z a b)
    obtain ⟨G, g, -, k⟩ := k one_pos
    --> G : Matrix ι ι ℝ;  g : Con G
    --> k : ∀ (a : ι), 1 ≤ n a → 0 ≤ (M * G) a a - v a + ∑ b, (↑(min (n b) 1) / ↑1) ^ 2 * z a b
    exact ⟨G, g, sum_nonneg fun a _ => by simpa [show ∀ a, 1 ≤ n a from p, layers] using k a⟩
  | succ s l i =>
    --> i : ∃ G, Con G ∧ 0 ≤ ∑ a, (↑(min (n a) s) * ((M * G) a a - v a) + ∑ b, layers (min (n a) s) (n b) * z a b)
    --> ⊢ ∃ G, Con G ∧ 0 ≤ ∑ a, (↑(min (n a) (s + 1)) * ((M * G) a a - v a) + ∑ b, layers (min (n a) (s + 1)) (n b) * z a b)
    obtain ⟨H, h, i⟩ := i
    --> H : Matrix ι ι ℝ;  h : Con H
    --> i : 0 ≤ ∑ a, (↑(min (n a) s) * ((M * H) a a - v a) + ∑ b, layers (min (n a) s) (n b) * z a b)
    obtain ⟨G, g, m, k⟩ := k l
    --> G : Matrix ι ι ℝ;  g : Con G
    --> m : ∀ (H : Matrix ι ι ℝ), Con H → ∑ a, ↑(min (n a) s) * (M * H) a a ≤ ∑ a, ↑(min (n a) s) * (M * G) a a
    --> k : ∀ (a : ι), s ≤ n a → 0 ≤ (M * G) a a - v a + ∑ b, (↑(min (n b) s) / ↑s) ^ 2 * z a b
    refine ⟨G, g, (add_nonneg i (sub_nonneg.2 (m H h))).trans ?_⟩
    --> ⊢ ∑ a, (↑(min (n a) s) * ((M * H) a a - v a) + ∑ b, layers (min (n a) s) (n b) * z a b) + (∑ a, ↑(min (n a) s) * (M * G) a a - ∑ a, ↑(min (n a) s) * (M * H) a a) ≤ …
    rw [← sum_sub_distrib, ← sum_add_distrib]
    --> ⊢ ∑ x, (↑(min (n x) s) * ((M * H) x x - v x) + ∑ b, layers (min (n x) s) (n b) * z x b + (↑(min (n x) s) * (M * G) x x - ↑(min (n x) s) * (M * H) x x)) ≤ …
    gcongr ∑ a, ?_
    --> a : ι;  a✝ : a ∈ univ
    --> ⊢ ↑(min (n a) s) * ((M * H) a a - v a) + ∑ b, layers (min (n a) s) (n b) * z a b + (↑(min (n a) s) * (M * G) a a - ↑(min (n a) s) * (M * H) a a) ≤ … + …
    obtain q | q := le_or_gt (n a) s
    --> q : n a ≤ s
    · rw [min_eq_left q, min_eq_left q.step]; /-> ⊢ ↑(n a) * ((M * H) a a - v a) + ∑ b, layers (n a) (n b) * z a b + (↑(n a) * (M * G) a a - ↑(n a) * (M * H) a a) ≤ ↑(n a) * ((M * G) a a - v a) + ∑ b, layers (n a) (n b) * z a b -/ linarith
    --> q : s < n a
    grw [min_eq_right q.le, min_eq_right (Nat.succ_le_of_lt q), ← layers_succ l]; swap; /-> b : ι;  a✝ : b ∈ univ  ⊢ 0 ≤ z a b -/ apply z0
    --> ⊢ ↑s * ((M * H) a a - v a) + ∑ b, layers s (n b) * z a b + (↑s * (M * G) a a - ↑s * (M * H) a a) ≤ ↑s.succ * ((M * G) a a - v a) + ∑ b, (layers s (n b) + (↑(min (n b) s) / ↑s) ^ 2) * z a b
    simp only [add_mul, sum_add_distrib, Nat.cast_succ]
    --> ⊢ … ≤ ↑s * ((M * G) a a - v a) + 1 * ((M * G) a a - v a) + (∑ b, layers s (n b) * z a b + ∑ x, (↑(min (n x) s) / ↑s) ^ 2 * z a x)
    linarith [k a q.le]

#yield
namespace Cert
variable (c : Cert ι) (a : ι) {p q : Mom ι} {x y : Mom ι × Mom ι} {θ S : ℝ} {Q : (ι → ℝ) → ℝ}

theorem d0 : 0 < c.d a := mul_pos c.u0 (Nat.cast_pos.2 (c.n0 a))

#yield
def Feas (Q : (ι → ℝ) → ℝ) (p : Mom ι) : Prop := ∀ u, 2 * u ⬝ᵥ p.1 - p.2 ≤ Q ((u / c.d) ᵥ* c.V)

def Safe (x : Mom ι × Mom ι) : Prop := 0 ≤ x.1.2 ∧ 0 ≤ x.2.2 ∧ 0 ≤ 4 / 3 * c.pole a 0.2 x.2 x.2 + c.pole a 0.9 x.1 x.1

theorem dot_two (z y) : 2 * c.dot a z y ≤ c.dot a z z + c.dot a y y := by
  simp only [dot, mul_sum, ← sum_add_distrib]
  --> ⊢ ∑ i, 2 * (↑(coupling (c.n a) (c.n i)) / 65536 * z i * y i) ≤ ∑ x, (↑(coupling (c.n a) (c.n x)) / 65536 * z x * z x + ↑(coupling (c.n a) (c.n x)) / 65536 * y x * y x)
  exact sum_le_sum fun b _ => by linarith [mul_nonneg (coupling (c.n a) (c.n b)).cast_nonneg (sq_nonneg (z b - y b))]

#yield
theorem dot_self (z) : 0 ≤ c.dot a z z := by simpa [dot] using c.dot_two a z 0

#yield
theorem dot_smul (r s : ℝ) (x y) : c.dot a (r • x) (s • y) = r * s * c.dot a x y := by simp [dot, mul_sum]; congr! 1; /-> a✝ : x✝ ∈ univ  ⊢ ↑(coupling (c.n a) (c.n x✝)) / 65536 * (r * x x✝) * (s * y x✝) = r * s * (↑(coupling (c.n a) (c.n x✝)) / 65536 * x x✝ * y x✝) -/ ring

#yield
theorem surplus (h : 0 ≤ p.2) (k : 0 ≤ S) (l : 0 ≤ θ ∧ 0 ≤ 1 - θ) : let q := p.scale (c.shrink a θ S p); 0 ≤ S + c.pole a θ q q := by
  have ⟨_, _⟩ := l; have := c.dot_self a p.1
  --> left✝ : 0 ≤ θ;  right✝ : 0 ≤ 1 - θ;  this : 0 ≤ c.dot a p.1 p.1
  generalize e : c.shrink a θ S p = s
  --> s : ℝ;  e : c.shrink a θ S p = s  ⊢ let q := p.scale s; 0 ≤ S + c.pole a θ q q
  simp only [pole, Mom.scale, dot_smul, Pi.smul_apply, smul_eq_mul]
  --> ⊢ 0 ≤ S + (s * p.1 a + s * p.1 a - (1 - θ) * (s ^ 2 * p.2 + s ^ 2 * p.2) / 2 - θ * (s * s * c.dot a p.1 p.1))
  obtain ⟨rfl, -⟩ | ⟨e, l⟩ := max_eq_iff.1 e; /-> e : c.shrink a θ S p = 0  ⊢ 0 ≤ S + (0 * p.1 a + 0 * p.1 a - (1 - θ) * (0 ^ 2 * p.2 + 0 ^ 2 * p.2) / 2 - θ * (0 * 0 * c.dot a p.1 p.1)) -/ · simpa
  --> e : min 1 (2 * (p.1 a + S) / ((1 - θ) * p.2 + θ * c.dot a p.1 p.1 + S + 1 / 1000000)) = s
  --> l : 0 ≤ min 1 (2 * (p.1 a + S) / ((1 - θ) * p.2 + θ * c.dot a p.1 p.1 + S + 1 / 1000000))
  linarith [mul_le_mul_of_nonneg_left ((le_div_iff₀ (by positivity)).1 (e.ge.trans (min_le_right ..))) (l.trans_eq e), mul_nonneg k (sq_nonneg (1 - s)), sq_nonneg s]

#yield
theorem safe (h : 0 ≤ p.2) : c.Safe a (c.clip a p) := ⟨mul_nonneg (sq_nonneg _) h, mul_nonneg (sq_nonneg _) h,
  c.surplus a h (by simpa [clip] using c.surplus (θ := 0.2) a h le_rfl (by norm_num)) (by norm_num)⟩

#yield
variable {c a}

theorem Safe.pay (h : c.Safe a x) (k : c.Safe a y) : 0 ≤ c.poles a x y :=
  mul_nonneg (c.d0 a).le (by simp only [Safe, pole] at *; linarith [c.dot_two a x.1.1 y.1.1, c.dot_two a x.2.1 y.2.1])

#yield
theorem trace {p : ι → Mom ι × Mom ι} (h : ∀ a, ∀ q ∈ [(p a).1, (p a).2], c.Feas (fun w => w ᵥ* M ⬝ᵥ w ᵥ* M) q) :
    ∃ R, Con R ∧ ∑ a, c.poles a (p a) (p a) ≤ (M * R).trace := by
  obtain ⟨F, f⟩ : ∃ F, c.V * M = diagonal c.d * F := (PosDef.diagonal c.d0).isUnit.dvd
  have v (u) : (u / c.d) ᵥ* c.V ᵥ* M = u ᵥ* F := by
    rw [vecMul_vecMul, f, ← vecMul_vecMul]; congr; ext b; /-> b : ι  ⊢ ((u / c.d) ᵥ* diagonal c.d) b = u b -/ simp [vecMul_diagonal, (c.d0 b).ne']
  simp only [Feas, v] at h
  --> h : ∀ (a : ι), ∀ q ∈ [(p a).1, (p a).2], ∀ (u : ι → ℝ), 2 * u ⬝ᵥ q.1 - q.2 ≤ u ᵥ* F ⬝ᵥ u ᵥ* F
  obtain ⟨s, l⟩ := Finite.exists_le c.n
  --> s : ℕ;  l : ∀ (i : ι), c.n i ≤ s
  obtain ⟨G, g, e⟩ := grow (M := F) (v := fun a => 3 / 7 * (2 * (p a).1.1 a - 0.1 * (p a).1.2) + 4 / 7 * (2 * (p a).2.1 a - 0.8 * (p a).2.2))
    (z := fun a b => 27 / 70 * (p a).1.1 b ^ 2 + 4 / 35 * (p a).2.1 b ^ 2) c.n0 (fun _ _ => by positivity) (l := s.succ_pos) fun a d N k n e => by
      --> a : ι;  d : ι → ℝ;  N : Matrix ι ι ℝ;  k : d a = 1;  n : N.PosSemidef
      --> e : ∀ (x : ι → ℝ), N *ᵥ x ⬝ᵥ N *ᵥ x = x ᵥ* (diagonal d * F) ⬝ᵥ x ᵥ* (diagonal d * F)
      --> ⊢ 0 ≤ N a a - (3 / 7 * (2 * (p a).1.1 a - 0.1 * (p a).1.2) + 4 / 7 * (2 * (p a).2.1 a - 0.8 * (p a).2.2)) + ∑ b, d b ^ 2 * (27 / 70 * (p a).1.1 b ^ 2 + 4 / 35 * (p a).2.1 b ^ 2)
      have := le_form (y := diagonal d *ᵥ (p a).1.1) (z := diagonal d *ᵥ (p a).2.1) n (e := Pi.single a 1) fun x => by
        --> x : ι → ℝ
        --> ⊢ 2 * x ⬝ᵥ diagonal d *ᵥ (p a).1.1 - ?m.445 ≤ N *ᵥ x ⬝ᵥ N *ᵥ x ∧ 2 * x ⬝ᵥ diagonal d *ᵥ (p a).2.1 - ?m.446 ≤ N *ᵥ x ⬝ᵥ N *ᵥ x
        rw [e]; simp only [dotProduct_mulVec, ← vecMul_vecMul]; /-> ⊢ 2 * x ᵥ* diagonal d ⬝ᵥ (p a).1.1 - ?m.445 ≤ x ᵥ* diagonal d ᵥ* F ⬝ᵥ x ᵥ* diagonal d ᵥ* F ∧ 2 * x ᵥ* diagonal d ⬝ᵥ (p a).2.1 - ?m.446 ≤ x ᵥ* diagonal d ᵥ* F ⬝ᵥ x ᵥ* diagonal d ᵥ* F -/ exact ⟨h a _ (by simp) _, h a _ (by simp) _⟩
      --> this : 3 / 7 * (2 * Pi.single a 1 ⬝ᵥ diagonal d *ᵥ (p a).1.1 - 0.1 * (p a).1.2 - 0.9 * diagonal d *ᵥ (p a).1.1 ⬝ᵥ diagonal d *ᵥ (p a).1.1) + 4 / 7 * (2 * Pi.single a 1 ⬝ᵥ diagonal d *ᵥ (p a).2.1 - 0.8 * (p a).2.2 - 0.2 * diagonal d *ᵥ (p a).2.1 ⬝ᵥ diagonal d *ᵥ (p a).2.1) ≤ Pi.single a 1 ⬝ᵥ N *ᵥ Pi.single a 1
      simp only [single_dotProduct, mulVec_single_one, col_apply] at this
      --> this : 3 / 7 * (2 * (1 * (diagonal d *ᵥ (p a).1.1) a) - 0.1 * (p a).1.2 - …) + 4 / 7 * (2 * (1 * (diagonal d *ᵥ (p a).2.1) a) - 0.8 * (p a).2.2 - …) ≤ 1 * N a a
      simp only [mulVec_diagonal, dotProduct, ← sq, mul_pow, k] at this
      --> this : 3 / 7 * (2 * (1 * (1 * (p a).1.1 a)) - 0.1 * (p a).1.2 - 0.9 * ∑ x, d x ^ 2 * (p a).1.1 x ^ 2) + 4 / 7 * (2 * (1 * (1 * (p a).2.1 a)) - 0.8 * (p a).2.2 - 0.2 * ∑ x, d x ^ 2 * (p a).2.1 x ^ 2) ≤ 1 * N a a
      simp only [mul_add, sum_add_distrib, mul_left_comm (_ ^ 2), ← mul_sum]; /-> ⊢ 0 ≤ … + (27 / 70 * ∑ i, d i ^ 2 * (p a).1.1 i ^ 2 + 4 / 35 * ∑ i, d i ^ 2 * (p a).2.1 i ^ 2) -/ linarith
  --> G : Matrix ι ι ℝ;  g : Con G
  --> e : 0 ≤ ∑ a, (↑(min (c.n a) s.succ) * ((F * G) a a - (3 / 7 * (2 * (p a).1.1 a - 0.1 * (p a).1.2) + 4 / 7 * (2 * (p a).2.1 a - 0.8 * (p a).2.2))) + ∑ b, layers (min (c.n a) s.succ) (c.n b) * (27 / 70 * (p a).1.1 b ^ 2 + 4 / 35 * (p a).2.1 b ^ 2))
  refine ⟨_, g.mul c.con, sub_nonneg.1 ((mul_nonneg c.u0.le e).trans ?_)⟩
  --> ⊢ c.unit * ∑ a, (↑(min (c.n a) s.succ) * ((F * G) a a - (3 / 7 * (2 * (p a).1.1 a - 0.1 * (p a).1.2) + 4 / 7 * (2 * (p a).2.1 a - 0.8 * (p a).2.2))) + ∑ b, layers (min (c.n a) s.succ) (c.n b) * (27 / 70 * (p a).1.1 b ^ 2 + 4 / 35 * (p a).2.1 b ^ 2)) ≤ (M * (G * c.V)).trace - ∑ a, c.poles a (p a) (p a)
  rw [← mul_assoc, trace_mul_cycle, f, mul_assoc, Matrix.trace, ← sum_sub_distrib, mul_sum]
  --> ⊢ ∑ i, c.unit * (↑(min (c.n i) s.succ) * ((F * G) i i - (3 / 7 * (2 * (p i).1.1 i - 0.1 * (p i).1.2) + 4 / 7 * (2 * (p i).2.1 i - 0.8 * (p i).2.2))) + ∑ b, layers (min (c.n i) s.succ) (c.n b) * (27 / 70 * (p i).1.1 b ^ 2 + 4 / 35 * (p i).2.1 b ^ 2)) ≤ ∑ x, ((diagonal c.d * (F * G)).diag x - c.poles x (p x) (p x))
  have := c.u0
  --> this : 0 < c.unit
  gcongr with a
  --> a : ι;  a✝ : a ∈ univ
  --> ⊢ c.unit * (↑(min (c.n a) s.succ) * ((F * G) a a - (3 / 7 * (2 * (p a).1.1 a - 0.1 * (p a).1.2) + 4 / 7 * (2 * (p a).2.1 a - 0.8 * (p a).2.2))) + ∑ b, layers (min (c.n a) s.succ) (c.n b) * (27 / 70 * (p a).1.1 b ^ 2 + 4 / 35 * (p a).2.1 b ^ 2)) ≤ (diagonal c.d * (F * G)).diag a - c.poles a (p a) (p a)
  grw [diag_apply, diagonal_mul, min_eq_left (l a).step, layers_le (c.n0 a)]
  --> ⊢ c.unit * (↑(c.n a) * … + ∑ b, ↑(c.n a) * (↑(coupling (c.n a) (c.n b)) / 65536) * …) ≤ c.d a * (F * G) a a - c.poles a (p a) (p a)
  simp only [poles, pole, dot, d, sq, mul_assoc, mul_add, sum_add_distrib, mul_left_comm (_ / 65536 : ℝ) (_ / _), ← mul_sum]
  linarith

#yield
theorem bound {p : ι → Mom ι × Mom ι} {r δ : ℝ} (m : M.PosSemidef) (r0 : 0 ≤ r) (d0 : 0 ≤ δ)
    (h : ∀ a, ∀ q ∈ [(p a).1, (p a).2], c.Feas (fun w => r ^ 2 * w ⬝ᵥ M *ᵥ w + δ ^ 2 * w ⬝ᵥ w) q) :
    ofReal (∑ a, c.poles a (p a) (p a)) ≤ ofReal r * fid (fun w => ofReal (w ⬝ᵥ M *ᵥ w)) + ofReal (δ * Fintype.card ι) := by
  obtain ⟨N, n, rfl⟩ : ∃ N : Matrix ι ι ℝ, N.PosSemidef ∧ N * Nᵀ = M :=
    ⟨_, root_psd m, root_mul m.nonneg⟩
  --> ⊢ ofReal (∑ a, c.poles a (p a) (p a)) ≤ (ofReal r * fid fun w => ofReal (w ⬝ᵥ (N * Nᵀ) *ᵥ w)) + ofReal (δ * ↑(Fintype.card ι))
  have e (w) : w ⬝ᵥ (N * Nᵀ) *ᵥ w = w ᵥ* N ⬝ᵥ w ᵥ* N := by rw [← mulVec_mulVec, dotProduct_mulVec, mulVec_transpose]
  simp only [e] at h ⊢
  --> h : ∀ (a : ι), ∀ q ∈ [(p a).1, (p a).2], c.Feas (fun w => r ^ 2 * w ᵥ* N ⬝ᵥ w ᵥ* N + δ ^ 2 * w ⬝ᵥ w) q
  --> ⊢ ofReal (∑ a, c.poles a (p a) (p a)) ≤ (ofReal r * fid fun w => ofReal (w ᵥ* N ⬝ᵥ w ᵥ* N)) + ofReal (δ * ↑(Fintype.card ι))
  obtain ⟨R, k, l⟩ := c.trace (M := r • N + δ • 1) fun a q k u => (h a q k u).trans <| by
    --> a : ι;  q : Mom ι;  k : q ∈ [(p a).1, (p a).2];  u : ι → ℝ
    --> ⊢ (fun w => r ^ 2 * w ᵥ* N ⬝ᵥ w ᵥ* N + δ ^ 2 * w ⬝ᵥ w) ((u / c.d) ᵥ* c.V) ≤ (fun w => w ᵥ* (r • N + δ • 1) ⬝ᵥ w ᵥ* (r • N + δ • 1)) ((u / c.d) ᵥ* c.V)
    generalize _ ᵥ* c.V = w
    --> w : ι → ℝ
    --> ⊢ (fun w => r ^ 2 * w ᵥ* N ⬝ᵥ w ᵥ* N + δ ^ 2 * w ⬝ᵥ w) w ≤ (fun w => w ᵥ* (r • N + δ • 1) ⬝ᵥ w ᵥ* (r • N + δ • 1)) w
    have := mul_nonneg (mul_nonneg r0 d0) (dotProduct_mulVec _ N w ▸ n.dotProduct_mulVec_nonneg w)
    --> this : 0 ≤ r * δ * star w ᵥ* N ⬝ᵥ w
    simp [vecMul_add, vecMul_smul, dotProduct_comm w] at this ⊢; /-> this : 0 ≤ r * δ * w ᵥ* N ⬝ᵥ w  ⊢ … ≤ r * (r * w ᵥ* N ⬝ᵥ w ᵥ* N + δ * w ᵥ* N ⬝ᵥ w) + δ * (r * w ᵥ* N ⬝ᵥ w + δ * w ⬝ᵥ w) -/ linarith
  --> R : Matrix ι ι ℝ;  k : Con R;  l : ∑ a, c.poles a (p a) (p a) ≤ ((r • N + δ • 1) * R).trace
  grw [l, add_mul, trace_add, ENNReal.ofReal_add_le]
  --> ⊢ ofReal (r • N * R).trace + ofReal (δ • 1 * R).trace ≤ …
  simp only [smul_mul, trace_smul, smul_eq_mul, ENNReal.ofReal_mul r0, one_mul]
  --> ⊢ ofReal r * ofReal (N * R).trace + ofReal (δ * R.trace) ≤ …
  gcongr
  --> ⊢ ofReal (N * R).trace ≤ fid fun w => ofReal (w ᵥ* N ⬝ᵥ w ᵥ* N)
  · refine le_iSup₂_of_le (N * R)ᵀ (fun w => ENNReal.ofReal_mono (le_of_eq_of_le ?_ (k _))) le_rfl
    --> w : ι → ℝ  ⊢ ∑ a, ((N * R)ᵀ a ⬝ᵥ w) ^ 2 = w ᵥ* N ᵥ* R ⬝ᵥ w ᵥ* N ᵥ* R
    simp only [sq, vecMul_vecMul, ← dotProduct_comm w]; /-> ⊢ ∑ x, w ⬝ᵥ (N * R)ᵀ x * w ⬝ᵥ (N * R)ᵀ x = w ᵥ* (N * R) ⬝ᵥ w ᵥ* (N * R) -/ rfl
  --> ⊢ R.trace ≤ ↑(Fintype.card ι)
  · exact (sum_le_card_nsmul _ _ 1 fun a _ => k.diag a).trans (by simp)

#yield
theorem mean [MeasurableSpace X] [Countable X] [MeasurableSingletonClass X] {μ : Measure X} [IsProbabilityMeasure μ] {p : X → Mom ι} {R : X → (ι → ℝ) → ℝ}
    (s : ∀ x, 0 ≤ (p x).2) (f : ∀ x s, c.Feas (R x) ((p x).scale s)) (r0 : ∀ x w, 0 ≤ R x w) (q0 : ∀ w, 0 ≤ Q w)
    (h : ∀ w, ∫⁻ x, ofReal (R x w) ∂μ ≤ ofReal (Q w)) :
    ∃ m : _ × _, (∀ q ∈ [m.1, m.2], c.Feas Q q) ∧ 0 ≤ c.poles a m m ∧ ∫⁻ x, ∫⁻ y, ofReal (c.pay a (p x) (p y)) ∂μ ∂μ = ofReal (c.poles a m m) := by
  have i (w) : Integrable (R · w) μ :=
    (lintegral_ofReal_ne_top_iff_integrable .of_discrete (.of_forall (r0 · w))).1 (ne_top_of_le_ne_top (by simp) (h w))
  let E (p : X → Mom ι) : Mom ι := (fun b => ∫ x, (p x).1 b ∂μ, ∫ x, (p x).2 ∂μ)
  have k {p : X → _} (f : ∀ x, c.Feas (R x) (p x)) (s : ∀ x, |(p x).2| ≤ 3 * R x ((Pi.single a 20 / c.d) ᵥ* c.V)) :
      (∀ θ y, Integrable (c.pole a θ y <| p ·) μ) ∧ (∀ θ y, ∫ x, c.pole a θ y (p x) ∂μ = c.pole a θ (E p) y) ∧ c.Feas Q (E p) := by
    have k : Integrable (p · |>.2) μ := ((i _).const_mul 3).mono' .of_discrete (.of_forall s)
    have z (b) : Integrable (p · |>.1 b) μ := (((i _).sup (i _)).add k).mono' .of_discrete <| .of_forall fun x => le_trans (by
      --> b : ι;  x : X
      --> ⊢ ‖(p x).1 b‖ ≤ max (2 * Pi.single b 2⁻¹ ⬝ᵥ (p x).1 - (p x).2) (2 * Pi.single b (-2⁻¹) ⬝ᵥ (p x).1 - (p x).2) + (fun x => (p x).2) x
      simp; grind) (add_le_add_left (max_le_max (f x (Pi.single b 2⁻¹)) (f x (Pi.single b (-2⁻¹)))) _)
    refine ⟨by unfold pole dot; fun_prop, fun θ y => ?_, fun u => le_trans (le_of_eq_of_le ?_ (integral_mono (by unfold dotProduct; fun_prop) (i _) (f · u))) ?_⟩
    --> θ : ℝ;  y : Mom ι  ⊢ ∫ (x : X), c.pole a θ y (p x) ∂μ = c.pole a θ (E p) y
    · simp (disch := intros; fun_prop) only [pole, dot, integral_const_mul, integral_sub, integral_add, integral_div, integral_finsetSum]
      --> ⊢ ∫ (a_1 : X), y.1 a ∂μ + ∫ (a_1 : X), (p a_1).1 a ∂μ - (1 - θ) * (∫ (a : X), y.2 ∂μ + ∫ (a : X), (p a).2 ∂μ) / 2 - θ * ∑ x, ↑(coupling (c.n a) (c.n x)) / 65536 * y.1 x * ∫ (a : X), (p a).1 x ∂μ = (E p).1 a + y.1 a - (1 - θ) * ((E p).2 + y.2) / 2 - θ * ∑ b, ↑(coupling (c.n a) (c.n b)) / 65536 * (E p).1 b * y.1 b
      simp [E, mul_right_comm, add_comm]
    --> u : ι → ℝ  ⊢ 2 * u ⬝ᵥ (E p).1 - (E p).2 = ∫ (x : X), 2 * u ⬝ᵥ (p x).1 - (p x).2 ∂μ
    · simp (disch := intros; fun_prop) only [dotProduct, integral_const_mul, integral_sub, integral_finsetSum, E]
    --> u : ι → ℝ  ⊢ ∫ (x : X), R x ((u / c.d) ᵥ* c.V) ∂μ ≤ Q ((u / c.d) ᵥ* c.V)
    · grw [← ENNReal.ofReal_le_ofReal_iff (q0 _), ofReal_integral_eq_lintegral_ofReal (i _) (.of_forall (r0 · _)), h]
  obtain ⟨q, e, f, g, s⟩ : ∃ q : X → _, (∀ x, c.clip a (p x) = q x) ∧ (∀ x, c.Feas (R x) (q x).1) ∧ (∀ x, c.Feas (R x) (q x).2) ∧ ∀ x, c.Safe a (q x) :=
    ⟨_, fun _ => rfl, (f · _), (f · _), (c.safe a <| s ·)⟩
  --> q : X → Mom ι × Mom ι;  e : ∀ (x : X), c.clip a (p x) = q x;  f : ∀ (x : X), c.Feas (R x) (q x).1
  --> g : ∀ (x : X), c.Feas (R x) (q x).2;  s : ∀ (x : X), c.Safe a (q x)
  have l (x) : |(q x).1.2| + |(q x).2.2| ≤ 3 * R x ((Pi.single a 20 / c.d) ᵥ* c.V) := by
    specialize f x (Pi.single a 20); specialize g x (Pi.single a 20); specialize s x
    --> s : c.Safe a (q x)
    --> g : 2 * Pi.single a 20 ⬝ᵥ (q x).2.1 - (q x).2.2 ≤ R x ((Pi.single a 20 / c.d) ᵥ* c.V)
    --> f : 2 * Pi.single a 20 ⬝ᵥ (q x).1.1 - (q x).1.2 ≤ R x ((Pi.single a 20 / c.d) ᵥ* c.V)
    simp only [single_dotProduct, abs_of_nonneg s.1, abs_of_nonneg s.2.1, Safe, pole] at f g s ⊢
    --> s : 0 ≤ (q x).1.2 ∧ 0 ≤ (q x).2.2 ∧ 0 ≤ 4 / 3 * ((q x).2.1 a + (q x).2.1 a - (1 - 0.2) * ((q x).2.2 + (q x).2.2) / 2 - 0.2 * c.dot a (q x).2.1 (q x).2.1) + ((q x).1.1 a + (q x).1.1 a - (1 - 0.9) * ((q x).1.2 + (q x).1.2) / 2 - 0.9 * c.dot a (q x).1.1 (q x).1.1)
    --> f : 2 * (20 * (q x).1.1 a) - (q x).1.2 ≤ R x ((Pi.single a 20 / c.d) ᵥ* c.V)
    --> g : 2 * (20 * (q x).2.1 a) - (q x).2.2 ≤ R x ((Pi.single a 20 / c.d) ᵥ* c.V)
    --> ⊢ (q x).1.2 + (q x).2.2 ≤ 3 * R x ((Pi.single a 20 / c.d) ᵥ* c.V)
    linarith [c.dot_self a (q x).1.1, c.dot_self a (q x).2.1]
  have ⟨_, f', f⟩ := k f fun x => (l x).trans' (by simp)
  --> left✝ : ∀ (θ : ℝ) (y : Mom ι), Integrable (fun x => c.pole a θ y (q x).1) μ
  --> f' : ∀ (θ : ℝ) (y : Mom ι), ∫ (x : X), c.pole a θ y (q x).1 ∂μ = c.pole a θ (E fun x => (q x).1) y
  --> f : c.Feas Q (E fun x => (q x).1)
  have ⟨_, g', g⟩ := k g fun x => (l x).trans' (by simp)
  --> left✝ : ∀ (θ : ℝ) (y : Mom ι), Integrable (fun x => c.pole a θ y (q x).2) μ
  --> g' : ∀ (θ : ℝ) (y : Mom ι), ∫ (x : X), c.pole a θ y (q x).2 ∂μ = c.pole a θ (E fun x => (q x).2) y
  --> g : c.Feas Q (E fun x => (q x).2)
  let m := (E (q · |>.1), E (q · |>.2))
  have k (y) (n : ∀ x, 0 ≤ c.poles a y (q x)) : 0 ≤ c.poles a m y ∧ ∫⁻ x, ofReal (c.poles a y (q x)) ∂μ = ofReal (c.poles a m y) := by
    have : c.poles a m y = ∫ x, c.poles a y (q x) ∂μ := by
      simp (disch := fun_prop) only [poles, integral_const_mul, integral_add, f', g', m]
    exact this ▸ ⟨integral_nonneg n, (ofReal_integral_eq_lintegral_ofReal (by unfold poles; fun_prop) (.of_forall n)).symm⟩
  have k' (x) := k _ fun y => (s x).pay (s y)
  --> k' : ∀ (x : X), 0 ≤ c.poles a m (q x) ∧ ∫⁻ (x_1 : X), ofReal (c.poles a (q x) (q x_1)) ∂μ = ofReal (c.poles a m (q x))
  exact ⟨m, by simp only [List.forall_mem_cons]; exact ⟨f, g, nofun⟩, by simpa only [pay, e, k'] using k m (k' · |>.1)⟩

#yield
end Cert
end Lo.Test

end
end

section -- Lo.Sim


/-! The X-first simulation. -/

noncomputable section
namespace Lo
open MeasureTheory Finset Chance Up
open ENNReal (ofReal)
open scoped ENNReal

variable {σ ι : Type} [Fintype ι] {n k x x' : ℕ} {d d' : Draw}

theorem lint_disc [Countable σ] {f : Draw → σ} (h : Disc f) (g : σ → ℝ≥0∞) : ∫⁻ d, g (f d) ∂law = ∑' a, g a * law {d | f d = a} := by
  let _ : MeasurableSpace σ := ⊤
  rw [← lintegral_map .of_discrete h.measurable, lintegral_countable']
  --> ⊢ ∑' (a : σ), g a * (Measure.map f law) {a} = ∑' (a : σ), g a * law {d | f d = a}
  simp [h.measurable, Set.preimage]

#yield
theorem lint_option [Countable σ] {f : Draw → Option σ} (h : Disc f) (g : σ → ℝ≥0∞) :
    ∫⁻ d, (f d).elim 0 g ∂law = ∑' a, g a * law {d | f d = some a} :=
  (lint_disc h (·.elim 0 g)).trans ((Option.some_injective σ).tsum_eq (by rintro (_ | _) <;> simp)).symm

#yield
namespace Geo
variable (G : Geo)

theorem disc_ancs : ∀ k x, Disc (G.ancs n · k x)
  | 0, _ => .const _
  | k + 1, _ => (Disc.randint ..).bind fun r => disc_ancs k (G.anc _ _ r)

#yield
variable {G} (h : G.Valid) {Φ : ℕ → Draw → ℝ≥0∞} (m : ∀ x, Measurable (Φ x))
include h m

theorem Valid.lint_anc (p : n < G.N) (q : x' < G.K (n + 1)) (i : ∀ x d e, Φ x (mix (isNum n) d e) = Φ x d) :
    ofReal (G.μ (n + 1) x') * ∫⁻ d, Φ (G.anc n x' (randint d n G.B)) d ∂law ≤
      ∑ x ∈ range (G.K n), ofReal (G.T n x x') * (ofReal (G.μ n x) * ∫⁻ d, Φ x d ∂law) := by
  replace m := (Disc.randint n G.B).measurable_bind fun r => m (G.anc n x' r)
  --> m : Measurable fun d => Φ (G.anc n x' (randint d n G.B)) d
  rw [← (law_mix (isNum n)).lintegral_comp m, lintegral_prod_symm' _ (by exact m.comp (law_mix _).1)]
  --> ⊢ ofReal (G.μ (n + 1) x') * ∫⁻ (y : Draw), ∫⁻ (x : Draw), Φ (G.anc n x' (randint (mix (isNum n) (x, y).1 (x, y).2) n G.B)) (mix (isNum n) (x, y).1 (x, y).2) ∂law ∂law ≤ …
  have e (r) (p : r ∈ range G.B) : law {d | randint d n G.B = r} = ofReal (1 / G.B) := by simp [← law_randint n (mem_range.1 p)]
  simp only [i, randint_isNum, if_true]
  --> ⊢ ofReal (G.μ (n + 1) x') * ∫⁻ (y : Draw), ∫⁻ (x : Draw), Φ (G.anc n x' (randint y n G.B)) x ∂law ∂law ≤ …
  rw [lint_disc (.randint ..) fun r => ∫⁻ d, Φ (G.anc n x' r) d ∂law, tsum_eq_sum (s := range G.B) fun r p => by
    --> r : ℕ;  p : r ∉ range G.B
    --> ⊢ (∫⁻ (d : Draw), Φ (G.anc n x' r) d ∂law) * law {d | randint d n G.B = r} = 0
    simp [fun d => ((randint_lt d n h.B).trans_le (by simpa using p : _ ≤ r)).ne],
    ← sum_fiberwise_of_maps_to fun r _ => mem_range.2 (h.anc_lt n p x' q r), mul_sum]
  --> ⊢ ∑ i ∈ range (G.K n), ofReal (G.μ (n + 1) x') * ∑ i ∈ range G.B with G.anc n x' i = i, (∫⁻ (d : Draw), Φ (G.anc n x' i) d ∂law) * law {d | randint d n G.B = i} ≤ …
  refine sum_le_sum fun x _ => ?_
  --> x : ℕ;  x✝ : x ∈ range (G.K n)
  --> ⊢ ofReal (G.μ (n + 1) x') * ∑ i ∈ range G.B with G.anc n x' i = x, … ≤ …
  rw [sum_congr rfl fun r p => by rw [e r (mem_filter.1 p).1, (mem_filter.1 p).2], mul_left_comm, ← mul_assoc,
    ← ENNReal.ofReal_mul (h.μ0 ..)]
  --> ⊢ ofReal (G.μ (n + 1) x') * ∑ r ∈ range G.B with G.anc n x' r = x, (∫⁻ (d : Draw), Φ x d ∂law) * ofReal (1 / ↑G.B) ≤ ofReal (G.μ n x * G.T n x x') * ∫⁻ (d : Draw), Φ x d ∂law
  grw [← h.anc n p x' q]
  --> ⊢ … ≤ ofReal (G.μ (n + 1) x' * (↑(#({r ∈ range G.B | G.anc n x' r = x})) / ↑G.B)) * ∫⁻ (d : Draw), Φ x d ∂law
  apply le_of_eq; simp [div_eq_mul_inv, h.μ0]; /-> ⊢ ofReal (G.μ (n + 1) x') * (↑(#({i ∈ range G.B | G.anc n x' i = x})) * ((∫⁻ (d : Draw), Φ x d ∂law) * ofReal (↑G.B)⁻¹)) = ofReal (G.μ (n + 1) x') * (↑(#({i ∈ range G.B | G.anc n x' i = x})) * ofReal (↑G.B)⁻¹) * ∫⁻ (d : Draw), Φ x d ∂law -/ ring

#yield
end Geo

namespace Chain
variable {C : Chain σ ι} {ε : ℝ}

theorem sim_congr (h : ∀ j < n, part d j = part d' j ∧ randint d j C.B = randint d' j C.B) : C.sim d n x = C.sim d' n x := by
  induction n generalizing x <;> simp_all [sim, Nat.forall_lt_succ_right, -Order.lt_add_one_iff]

#yield
theorem Sound.disc_sim (h : C.Sound ε) : ∀ n x, Disc (C.sim · n x)
  | 0, _ => .const _
  | n + 1, x' => ((Disc.randint n _).map (C.anc n x')).bind fun x => (h.disc_sim n x).bind
    (k := fun o d => o.bind (C.next n · x x' (part d n))) fun | none => .const _ | some _ => (h.disc ..).part n

#yield
theorem sim_isNum (p : n ≤ k) : C.sim (mix (isNum k) d d') n x = C.sim d n x := sim_congr (by simp; /-> ⊢ ∀ j < n, j = k → randint d' j C.B = randint d j C.B -/ omega)

#yield
theorem Sound.lint_sim [Countable σ] (h : C.Sound ε) (n x) {F : σ → Draw → ℝ≥0∞} (m : ∀ s, Measurable (F s)) :
    let f d := (C.sim d n x).elim 0 (F · (part d n)); Measurable f ∧ ∫⁻ d, f d ∂law = ∑' s, (∫⁻ d, F s d ∂law) * law {d | C.sim d n x = some s} := by
  have a := (h.disc_sim n x).measurable_bind (k := fun o d => o.elim 0 (F · (part d n))) fun | none => measurable_const | some _ => (m _).comp (measurable_part n)
  --> a : Measurable fun d => (C.sim d n x).elim 0 fun x => F x (part d n)
  refine ⟨a, (lintegral_mix (inPart n) a).trans <| (lintegral_congr fun d => ?_).trans (lint_option (h.disc_sim n x) _)⟩
  --> d : Draw
  --> ⊢ ∫⁻ (e : Draw), (C.sim (mix (inPart n) d e) n x).elim 0 fun x => F x (part (mix (inPart n) d e) n) ∂law = (C.sim d n x).elim 0 fun s => ∫⁻ (d : Draw), F s d ∂law
  have (e : Draw) : C.sim (mix (inPart n) d e) n x = C.sim d n x := sim_congr fun j p => by simp [p.ne]
  cases e : C.sim d n x <;> simp [this, e, (law_part n).lintegral_comp (m _)]

#yield
theorem Sound.law_sim [Countable σ] (h : C.Sound ε) (p : n < C.N) (q : x' < C.K (n + 1)) (s') :
    ofReal (C.μ (n + 1) x') * law {d | C.sim d (n + 1) x' = some s'} ≤ ∑ x ∈ range (C.K n), ofReal (C.T n x x') *
      ∑' s, law {d | C.next n s x x' d = some s'} * (ofReal (C.μ n x) * law {d | C.sim d n x = some s}) := by
  have m (s x) := (h.disc n s x x').set (· = some s')
  --> m : ∀ (s : σ) (x : ℕ), MeasurableSet {d | C.next n s x x' d = some s'}
  rw [← lintegral_indicator_one ((h.disc_sim ..).set (· = _))]
  --> ⊢ ofReal (C.μ (n + 1) x') * ∫⁻ (a : Draw), {d | C.sim d (n + 1) x' = some s'}.indicator 1 a ∂law ≤ …
  choose a b using fun x => h.lint_sim n x fun s => measurable_one.indicator (m s x)
  --> a : ∀ (x : ℕ), Measurable fun d => (C.sim d n x).elim 0 fun x_1 => {d | C.next n x_1 x x' d = some s'}.indicator 1 (part d n)
  --> b : ∀ (x : ℕ), ∫⁻ (d : Draw), (fun d => (C.sim d n x).elim 0 fun x_1 => {d | C.next n x_1 x x' d = some s'}.indicator 1 (part d n)) d ∂law = ∑' (s : σ), (∫⁻ (d : Draw), {d | C.next n s x x' d = some s'}.indicator 1 d ∂law) * law {d | C.sim d n x = some s}
  convert h.geo.lint_anc a p q (by simp [sim_isNum]) using 3
  --> ⊢ (fun a => …) = fun d => (C.sim d n (C.anc n x' (randint d n C.B))).elim 0 fun x => {d_1 | C.next n x (C.anc n x' (randint d n C.B)) x' d_1 = some s'}.indicator 1 (part d n)
  · ext d; /-> d : Draw  ⊢ {d | C.sim d (n + 1) x' = some s'}.indicator 1 d = (C.sim d n (C.anc n x' (randint d n C.B))).elim 0 fun x => {d_1 | C.next n x (C.anc n x' (randint d n C.B)) x' d_1 = some s'}.indicator 1 (part d n) -/ classical cases e : C.sim d n (C.anc n x' (randint d n C.B)) <;> simp [Set.indicator_apply, sim, e]
  --> a✝ : x✝ ∈ range (C.K n)
  --> ⊢ ∑' (s : σ), law {d | C.next n s x✝ x' d = some s'} * (ofReal (C.μ n x✝) * law {d | C.sim d n x✝ = some s}) = ofReal (C.μ n x✝) * ∫⁻ (d : Draw), (C.sim d n x✝).elim 0 fun x => {d | C.next n x x✝ x' d = some s'}.indicator 1 (part d n) ∂law
  · simp [b, m, ← ENNReal.tsum_mul_left, mul_left_comm]

#yield
end Chain
end Lo

end
end

section -- Lo.Term



/-! The estimator at one test.  There are `m` rounds of `n` paths.  Each path is probed against two disjoint sets of `H` other rounds. -/

noncomputable section
namespace Lo.Test
open MeasureTheory Finset Matrix Chance
open Up (Disc)
open ENNReal (ofReal)
open scoped ENNReal

variable {σ α ι X J : Type} [Fintype ι] [DecidableEq ι] [MeasurableSpace σ] [MeasurableSpace X] [Fintype J]

theorem sqr_eq (w : ι → ℝ) (M) : sqr w M = w ⬝ᵥ (M * Mᵀ) *ᵥ w := by rw [← mulVec_mulVec, dotProduct_mulVec, mulVec_transpose, sqr]

#yield
theorem sum_lint {β : Type} (s : Finset β) (f : β → X → ℝ≥0∞) (μ : Measure X) : ∑ i ∈ s, ∫⁻ x, f i x ∂μ ≤ ∫⁻ x, ∑ i ∈ s, f i x ∂μ := by
  induction s using cons_induction with
  --> ⊢ ∑ i ∈ ∅, ∫⁻ (x : X), f i x ∂μ ≤ ∫⁻ (x : X), ∑ i ∈ ∅, f i x ∂μ
  | empty => simp
  --> a : β;  h✝ : a ∉ s;  ih : ∑ i ∈ s, ∫⁻ (x : X), f i x ∂μ ≤ ∫⁻ (x : X), ∑ i ∈ s, f i x ∂μ
  --> ⊢ ∑ i ∈ cons a s h✝, ∫⁻ (x : X), f i x ∂μ ≤ ∫⁻ (x : X), ∑ i ∈ cons a s h✝, f i x ∂μ
  | cons a s _ ih => simp only [sum_cons]; /-> ⊢ ∫⁻ (x : X), f a x ∂μ + ∑ i ∈ s, ∫⁻ (x : X), f i x ∂μ ≤ ∫⁻ (x : X), f a x + ∑ i ∈ s, f i x ∂μ -/ grw [ih, le_lintegral_add]

#yield
theorem lint_sqr (P : Measure X) [IsFiniteMeasure P] {c : X → Matrix ι ι ℝ} (m : ∀ a b, MemLp (c · a b) 2 P) :
    ∃ M : Matrix ι ι ℝ, M.PosSemidef ∧ ∀ w, ∫⁻ x, ofReal (sqr w (c x)) ∂P = ofReal (w ⬝ᵥ M *ᵥ w) := by
  have i (a b) : Integrable (fun x => (c x * (c x)ᵀ) a b) P := integrable_finsetSum _ fun _ _ => (m ..).integrable_mul (m ..)
  have e (w) : w ⬝ᵥ of (fun a b => ∫ x, (c x * (c x)ᵀ) a b ∂P) *ᵥ w = ∫ x, sqr w (c x) ∂P := by
    simp (disch := intros; fun_prop) only [sqr_eq, mulVec, dotProduct, integral_const_mul, integral_mul_const, integral_finsetSum, of_apply]
  refine ⟨_, .of_dotProduct_mulVec_nonneg ?_ fun w => (integral_nonneg fun _ => dot0 _).trans (e w).ge, fun w => ?_⟩
  --> ⊢ (of fun a b => ∫ (x : X), (c x * (c x)ᵀ) a b ∂P).IsHermitian
  · ext; /-> i✝ j✝ : ι  ⊢ …ᴴ i✝ j✝ = of (fun a b => ∫ (x : X), (c x * (c x)ᵀ) a b ∂P) i✝ j✝ -/ simp [mul_apply, mul_comm]
  --> w : ι → ℝ
  --> ⊢ ∫⁻ (x : X), ofReal (sqr w (c x)) ∂P = ofReal (w ⬝ᵥ (of fun a b => ∫ (x : X), (c x * (c x)ᵀ) a b ∂P) *ᵥ w)
  · exact e w ▸ (ofReal_integral_eq_lintegral_ofReal (f := fun x => sqr w (c x)) (by simp only [sqr_eq, mulVec, dotProduct]; fun_prop) (.of_forall fun _ => dot0 _)).symm

#yield
variable (T : Tol ι)

theorem Tol.sqr {M N} (h : ∀ a b, |M a b - N a b| ≤ 2 * T.B * T.δ) (w : ι → ℝ) : sqr w M ≤ T.r * sqr w N + T.e ^ 2 * w ⬝ᵥ w := by
  have k : Test.sqr w (of M - of N) ≤ ∑ _ : ι, (∑ a, w a ^ 2) * ∑ _ : ι, (2 * T.B * T.δ) ^ 2 := sum_le_sum fun b _ => by
    --> b : ι;  x✝ : b ∈ univ
    --> ⊢ (w ᵥ* (of M - of N)) b * (w ᵥ* (of M - of N)) b ≤ (∑ a, w a ^ 2) * ∑ x, (2 * T.B * T.δ) ^ 2
    grw [← sq, vecMul, dotProduct, sum_mul_sq_le_sq_mul_sq]
    --> ⊢ (∑ i, w i ^ 2) * ∑ i, (of M - of N) i b ^ 2 ≤ (∑ a, w a ^ 2) * ∑ x, (2 * T.B * T.δ) ^ 2
    gcongr _ * ∑ a, ?_
    --> a : ι;  a✝ : a ∈ univ  ⊢ (of M - of N) a b ^ 2 ≤ (2 * T.B * T.δ) ^ 2
    exact sq_le_sq.2 ((h a b).trans (le_abs_self _))
  --> k : Test.sqr w (of M - of N) ≤ ∑ x, (∑ a, w a ^ 2) * ∑ x, (2 * T.B * T.δ) ^ 2
  replace k : _ ≤ (2 * T.B * T.δ * Fintype.card ι) ^ 2 * w ⬝ᵥ w := k.trans_eq (by simp [dotProduct, sq]; /-> ⊢ ↑(Fintype.card ι) * ((∑ x, w x * w x) * (↑(Fintype.card ι) * (2 * T.B * T.δ * (2 * T.B * T.δ)))) = 2 * T.B * T.δ * ↑(Fintype.card ι) * (2 * T.B * T.δ * ↑(Fintype.card ι)) * ∑ i, w i * w i -/ ring)
  --> k : Test.sqr w (of M - of N) ≤ (2 * T.B * T.δ * ↑(Fintype.card ι)) ^ 2 * w ⬝ᵥ w
  have l := dot0 (w ᵥ* of M - T.r • w ᵥ* of N)
  --> l : 0 ≤ (w ᵥ* of M - T.r • w ᵥ* of N) ⬝ᵥ (w ᵥ* of M - T.r • w ᵥ* of N)
  have r := T.r1
  --> r : 1 < T.r
  change Test.sqr w (of M) ≤ _ * Test.sqr w (of N) + _
  --> ⊢ Test.sqr w (of M) ≤ T.r * Test.sqr w (of N) + T.e ^ 2 * w ⬝ᵥ w
  simp [Test.sqr, vecMul_sub] at k l ⊢
  --> k : w ᵥ* of M ⬝ᵥ w ᵥ* of M ≤ … + (w ᵥ* of M ⬝ᵥ w ᵥ* of N - w ᵥ* of N ⬝ᵥ w ᵥ* of N) + w ᵥ* of N ⬝ᵥ w ᵥ* of M
  --> l : T.r * (w ᵥ* of M ⬝ᵥ w ᵥ* of N - T.r * w ᵥ* of N ⬝ᵥ w ᵥ* of N) ≤ w ᵥ* of M ⬝ᵥ w ᵥ* of M - T.r * w ᵥ* of N ⬝ᵥ w ᵥ* of M
  --> ⊢ w ᵥ* of M ⬝ᵥ w ᵥ* of M ≤ T.r * w ᵥ* of N ⬝ᵥ w ᵥ* of N + T.e ^ 2 * w ⬝ᵥ w
  exact le_of_mul_le_mul_left (by nlinarith [mul_le_mul_of_nonneg_right T.le (dot0 w)]) (sub_pos.2 r)

#yield
namespace Scene
variable (E : Scene σ α ι) (u : ℝ) {p q p' q' : ℕ → ι → ℝ}

variable {E T u}

theorem Good.pair (h : E.Good T u) {A B} (k : E.Small A p) (l : E.Small B q) (a b) : |E.pair p q a b| ≤ A * B := by
  grw [Scene.pair, abs_sum_le_sum_abs, ← k a, sum_mul]
  --> ⊢ ∑ i ∈ range E.K, |p i a * ∑ y ∈ range E.K, q y b * E.S i y| ≤ ∑ i ∈ range E.K, |p i a| * B
  · gcongr; grw [abs_mul, abs_sum_le_sum_abs, ← l b]; gcongr _ * ∑ _ ∈ _, ?_; /-> i : ℕ;  a✝¹ : i ∈ range E.K;  x✝ : ℕ;  a✝ : x✝ ∈ range E.K  ⊢ |q x✝ b * E.S i x✝| ≤ |q x✝ b| -/ grw [abs_mul, h.S, mul_one]
  --> ⊢ 0 ≤ B
  · exact (l b).trans' (by positivity)

#yield
theorem Good.near (h : E.Good T u) (k : E.Near T p p') (l : E.Near T q q') (w) :
    sqr w (E.pair p q) ≤ T.r * sqr w (E.pair p' q') + T.e ^ 2 * w ⬝ᵥ w := T.sqr (fun a b => by
  --> ⊢ |E.pair p q a b - E.pair p' q' a b| ≤ 2 * T.B * T.δ
  refine le_of_eq_of_le ?_ ((abs_add_le _ _).trans ((add_le_add (h.pair k.2.2 l.1 a b) (h.pair k.2.1 l.2.2 a b)).trans_eq (by ring)))
  --> ⊢ |E.pair p q a b - E.pair p' q' a b| = |E.pair (p - p') q a b + E.pair p' (q - q') a b|
  simp [Scene.pair, sub_mul, mul_sub]) w

#yield
end Scene

namespace Plan
variable (A : Plan σ α ι) (E : Scene σ α ι) (u : ℝ)

def terms : Finset (ℕ × ℕ × ℕ × ι) := range A.m ×ˢ range A.splits ×ˢ range A.n ×ˢ univ

def Dom : Prop := ∀ (G : α → ℝ≥0∞) (F : _ → ℝ≥0∞), (∀ o ω, E.state o = ω.1 → E.Near T (E.view u o) (E.b u ω) → G o ≤ F ω) →
  ∑ j ∈ range A.n, ∫⁻ d, ofReal (A.W u (A.dat j d)) * G (A.dat j d) ∂law ≤ ofReal T.r * ∫⁻ ω, F ω ∂E.P u

variable {A E T u} (h : A.Good)
include h

theorem Good.half (o a x) : 0 ≤ (A.half E u o a x).2 ∧ ∀ s, (A.cert o).Feas (fun w => sqr w (E.pair (E.view u o) (E.stock u)) +
    ∑ q, A.W u (x q) / A.H * sqr w (E.pair (E.view u o) (E.view u (x q)))) ((A.half E u o a x).scale s) := by
  have p : ∀ q, 0 ≤ Option.elim q 1 fun q => A.W u (x q) / A.H := by simp [Option.forall, div_nonneg, h.W0]
  refine ⟨?_, fun s w => le_trans ?_ ((Fintype.sum_option fun q => q.elim 1 (fun q => A.W u (x q) / A.H) *
    sqr ((w / (A.cert o).d) ᵥ* (A.cert o).V) (E.pair (E.view u o) (q.elim (E.stock u) fun q => E.view u (x q)))).trans_le (by simp))⟩
  --> ⊢ 0 ≤ (A.half E u o a x).2
  · rw [Plan.half, Prod.snd_sum]; /-> ⊢ 0 ≤ ∑ c, ((c.elim 1 fun q => A.W u (x q) / ↑A.H) • (A.cert o).mom (E.pair (E.view u o) (c.elim (E.stock u) fun q => E.view u (x q))) (A.κ o a x c)).2 -/ exact sum_nonneg fun q _ => mul_nonneg (p q) (dot0 _)
  --> s : ℝ;  w : ι → ℝ
  --> ⊢ 2 * w ⬝ᵥ ((A.half E u o a x).scale s).1 - ((A.half E u o a x).scale s).2 ≤ ∑ i, (i.elim 1 fun q => A.W u (x q) / ↑A.H) * sqr ((w / (A.cert o).d) ᵥ* (A.cert o).V) (E.pair (E.view u o) (i.elim (E.stock u) fun q => E.view u (x q)))
  unfold Plan.half Mom.scale
  generalize A.cert o = c
  --> c : Cert ι  ⊢ (long)
  simp only [Prod.fst_sum, Prod.snd_sum, smul_sum, dotProduct_sum, mul_sum, ← sum_sub_distrib]
  --> ⊢ ∑ x_1, (2 * w ⬝ᵥ s • ((x_1.elim 1 fun q => A.W u (x q) / ↑A.H) • c.mom (E.pair (E.view u o) (x_1.elim (E.stock u) fun q => E.view u (x q))) (A.κ o a x x_1)).1 - s ^ 2 * ((x_1.elim 1 fun q => A.W u (x q) / ↑A.H) • c.mom (E.pair (E.view u o) (x_1.elim (E.stock u) fun q => E.view u (x q))) (A.κ o a x x_1)).2) ≤ ∑ i, … * sqr ((w / c.d) ᵥ* c.V) …
  gcongr with q
  --> q : Option (Fin A.H × Fin A.n);  a✝ : q ∈ univ
  --> ⊢ 2 * w ⬝ᵥ s • ((q.elim 1 fun q => A.W u (x q) / ↑A.H) • c.mom (E.pair (E.view u o) (q.elim (E.stock u) fun q => E.view u (x q))) (A.κ o a x q)).1 - s ^ 2 * ((q.elim 1 fun q => A.W u (x q) / ↑A.H) • c.mom (E.pair (E.view u o) (q.elim (E.stock u) fun q => E.view u (x q))) (A.κ o a x q)).2 ≤ (q.elim 1 fun q => A.W u (x q) / ↑A.H) * sqr ((w / c.d) ᵥ* c.V) (E.pair (E.view u o) (q.elim (E.stock u) fun q => E.view u (x q)))
  have e (z) : w ⬝ᵥ (z / c.d) = (w / c.d) ⬝ᵥ z := sum_congr rfl fun _ _ => by dsimp; /-> z : ι → ℝ;  x✝ : x✝¹ ∈ univ  ⊢ w x✝¹ * (z x✝¹ / c.d x✝¹) = w x✝¹ / c.d x✝¹ * z x✝¹ -/ ring
  refine le_of_eq_of_le ?_ (mul_le_mul_of_nonneg_left (sub_le_iff_le_add.2 (dot2 _ (s • A.κ o a x q))) (p q))
  --> ⊢ … = … * (2 * (w / c.d) ᵥ* c.V ᵥ* E.pair (E.view u o) … ⬝ᵥ s • A.κ o a x q - s • A.κ o a x q ⬝ᵥ s • A.κ o a x q)
  simp [Cert.mom, e, dotProduct_mulVec]; /-> ⊢ 2 * (s * (… * (w / c.d) ᵥ* (c.V * …) ⬝ᵥ A.κ o a x q)) - s ^ 2 * ((q.elim 1 fun q => A.W u (x q) / ↑A.H) * A.κ o a x q ⬝ᵥ A.κ o a x q) = (q.elim 1 fun q => A.W u (x q) / ↑A.H) * (2 * (s * (w / c.d) ᵥ* (c.V * E.pair (E.view u o) (q.elim (E.stock u) fun q => E.view u (x q))) ⬝ᵥ A.κ o a x q) - s * (s * A.κ o a x q ⬝ᵥ A.κ o a x q)) -/ ring

#yield
variable [MeasurableSpace α] [Countable α] [MeasurableSingletonClass α]

theorem Good.rounds : MeasurePreserving (fun d q => A.dat q.2 (d q.1)) (.pi fun _ : Fin A.H => law) A.μ :=
  ⟨measurable_pi_lambda _ fun _ => (h.disc _).measurable.comp (measurable_pi_apply _), rfl⟩

#yield
theorem Good.eval (q) : MeasurePreserving (· q) A.μ (law.map (A.dat q.2)) :=
  ⟨measurable_pi_apply q, (Measure.map_map (measurable_pi_apply q) h.rounds.1).trans
    (((h.disc q.2).measurable.measurePreserving law).comp (measurePreserving_eval (fun _ => law) q.1)).2⟩

#yield
theorem Good.prob (j) : IsProbabilityMeasure (law.map (A.dat j)) := Measure.isProbabilityMeasure_map (h.disc j).measurable.aemeasurable

#yield
theorem Good.law {r s j} (p : r < A.m) (q : s < A.splits) :
    MeasurePreserving (A.data r s j) law ((law.map (A.dat j)).prod (A.μ.prod A.μ)) := by
  let f : Unit ⊕ Fin A.H ⊕ Fin A.H → ℕ := Sum.elim (fun _ => r) (Sum.elim (A.mate r s 0 ·) (A.mate r s 1 ·))
  have i : f.Injective := by
    have k (k : Fin 2) (i : Fin A.H) := h.mate r p s q k k.2 i i.2
    --> k : ∀ (k : Fin 2) (i : Fin A.H), A.mate r s ↑k ↑i ≠ r ∧ ∀ k' < 2, ∀ h' < A.H, A.mate r s ↑k ↑i = A.mate r s k' h' → ↑k = k' ∧ ↑i = h'
    simp [Nat.le_one_iff_eq_zero_or_eq_one] at k
    --> k : (∀ (i : Fin A.H), ¬A.mate r s 0 ↑i = r ∧ (∀ h' < A.H, A.mate r s 0 ↑i = A.mate r s 0 h' → ↑i = h') ∧ ∀ h' < A.H, ¬A.mate r s 0 ↑i = A.mate r s 1 h') ∧ ∀ (i : Fin A.H), ¬A.mate r s 1 ↑i = r ∧ (∀ h' < A.H, ¬A.mate r s 1 ↑i = A.mate r s 0 h') ∧ ∀ h' < A.H, A.mate r s 1 ↑i = A.mate r s 1 h' → ↑i = h'
    rintro (_ | a | a) (_ | b | b) <;> simp [f] <;> grind
  have e := (indep_part.precomp i).map_fun_eq_pi_map fun _ => (law_part _).aemeasurable
  --> e : Measure.map (fun ω i => part ω (f i)) Chance.law = Measure.pi fun i => Measure.map (fun x => part x (f i)) Chance.law
  simp only [(law_part _).2] at e
  --> e : Measure.map (fun ω i => part ω (f i)) Chance.law = Measure.pi fun i => Chance.law
  exact (((((h.disc j).measurable.measurePreserving _).comp (measurePreserving_piUnique _)).prod
    ((h.rounds.prod h.rounds).comp (measurePreserving_sumPiEquivProdPi fun _ => Chance.law))).comp
    ((measurePreserving_sumPiEquivProdPi fun _ => Chance.law).comp ⟨by fun_prop, e⟩) :)

#yield
variable (g : E.Good T u) (dom : A.Dom T E u)
include g dom

theorem Good.outer {o ω} (k : E.Near T (E.view u o) (E.b u ω)) :
    ∑ a, ∫⁻ x, ∫⁻ y, ofReal ((A.cert o).pay a (A.half E u o a x) (A.half E u o a y)) ∂A.μ ∂A.μ ≤ E.worth T u ω := by
  have := h.prob
  --> this : ∀ (j : ℕ), IsProbabilityMeasure (Measure.map (A.dat j) Chance.law)
  have : IsProbabilityMeasure A.μ := Measure.isProbabilityMeasure_map h.rounds.aemeasurable
  have : IsFiniteMeasure (E.P u) := ⟨g.mass.trans_lt (by simp)⟩
  have m (a b) : Measurable fun x => E.pair (E.b u ω) (E.b u x) a b := by have := g.meas; unfold Scene.pair; /-> this : ∀ (x : ℕ) (a : ι), Measurable fun x_1 => E.b u x_1 x a  ⊢ Measurable fun x => ∑ x_1 ∈ range E.K, E.b u ω x_1 a * ∑ y ∈ range E.K, E.b u x y b * E.S x_1 y -/ fun_prop
  let B := {x | ∀ a b, |E.pair (E.b u ω) (E.b u x) a b| ≤ T.B * T.B}
  have b : MeasurableSet B := Measurable.setOf (by fun_prop)
  obtain ⟨M, m, e⟩ := lint_sqr ((E.P u).restrict B) fun a c => .of_bound (m a c).aestronglyMeasurable _ (ae_restrict_of_forall_mem b fun _ p => p a c)
  --> M : Matrix ι ι ℝ;  m : M.PosSemidef
  --> e : ∀ (w : ι → ℝ), ∫⁻ (x : σ × (ι → ℝ)) in B, ofReal (sqr w (E.pair (E.b u ω) (E.b u x))) ∂E.P u = ofReal (w ⬝ᵥ M *ᵥ w)
  have r1 := T.r1.le
  --> r1 : 1 ≤ T.r
  have r0 := zero_le_one.trans r1
  --> r0 : 0 ≤ T.r
  have m0 (w) : 0 ≤ w ⬝ᵥ M *ᵥ w := m.dotProduct_mulVec_nonneg w
  have s0 (w : ι → ℝ) (M) : 0 ≤ sqr w M := dot0 _
  have w0 (o w) (M : Matrix ι ι ℝ) := mul_nonneg (div_nonneg (h.W0 u o) A.H.cast_nonneg) (s0 w M)
  --> w0 : ∀ (o : α) (w : ι → ℝ) (M : Matrix ι ι ℝ), 0 ≤ A.W u o / ↑A.H * sqr w M
  replace m := m.add (AMP.psd_gram (E.pair (E.b u ω) (E.stock u)))
  --> m : (M + E.pair (E.b u ω) (E.stock u) * (E.pair (E.b u ω) (E.stock u))ᵀ).PosSemidef
  set N := M + _
  have n (w) : w ⬝ᵥ N *ᵥ w = w ⬝ᵥ M *ᵥ w + sqr w (E.pair (E.b u ω) (E.stock u)) := by simp only [N, add_mulVec, dotProduct_add, sqr_eq]
  choose p f p0 i using fun a => Cert.mean (μ := A.μ) (a := a) (Q := fun w => T.r ^ 2 * w ⬝ᵥ N *ᵥ w + (2 * T.e) ^ 2 * w ⬝ᵥ w) (h.half (u := u) o a · |>.1) (h.half o a · |>.2)
    (fun _ _ => add_nonneg (s0 ..) (sum_nonneg fun _ _ => w0 ..)) (fun w => by grw [n, ← m0, ← s0, ← dot0]; simp) fun w => by
      --> a : ι;  w : ι → ℝ
      --> ⊢ ∫⁻ (x : Fin A.H × Fin A.n → α), ofReal (sqr w (Scene.pair (?m.718 a x) (Scene.view (?m.718 a x) u o) (Scene.stock (?m.718 a x) u)) + ∑ q, A.W u (x q) / ↑A.H * sqr w (Scene.pair (?m.718 a x) (Scene.view (?m.718 a x) u o) (Scene.view (?m.718 a x) u (x q)))) ∂A.μ ≤ ofReal (T.r ^ 2 * w ⬝ᵥ N *ᵥ w + (2 * T.e) ^ 2 * w ⬝ᵥ w)
      have d := dom (fun x => ofReal (sqr w (E.pair (E.view u o) (E.view u x))))
        (fun x => ofReal T.r * B.indicator (fun x => ofReal (sqr w (E.pair (E.b u ω) (E.b u x)))) x + ofReal (T.e ^ 2 * w ⬝ᵥ w)) fun x y _ l => by
          --> x : α;  y : σ × (ι → ℝ);  x✝ : E.state x = y.1;  l : Scene.Near T E (E.view u x) (E.b u y)
          --> ⊢ ofReal (sqr w (E.pair (E.view u o) (E.view u x))) ≤ ofReal T.r * B.indicator (fun x => ofReal (sqr w (E.pair (E.b u ω) (E.b u x)))) y + ofReal (T.e ^ 2 * w ⬝ᵥ w)
          grw [Set.indicator_of_mem (show y ∈ B from g.pair k.2.1 l.2.1), g.near k l, ENNReal.ofReal_add_le, ENNReal.ofReal_mul r0]
      --> d : ∑ j ∈ range A.n, ∫⁻ (d : Draw), ofReal (A.W u (A.dat j d)) * ofReal (sqr w (E.pair (E.view u o) (E.view u (A.dat j d)))) ∂Chance.law ≤ ofReal T.r * ∫⁻ (ω_1 : σ × (ι → ℝ)), ofReal T.r * B.indicator (fun x => ofReal (sqr w (E.pair (E.b u ω) (E.b u x)))) ω_1 + ofReal (T.e ^ 2 * w ⬝ᵥ w) ∂E.P u
      grw [lintegral_add_right _ measurable_const, lintegral_const_mul' _ _ (by simp), lintegral_indicator b, e, lintegral_const, g.mass] at d
      --> d : … ≤ ofReal T.r * (ofReal T.r * ofReal (w ⬝ᵥ M *ᵥ w) + ofReal (T.e ^ 2 * w ⬝ᵥ w) * 2)
      have c : ∫⁻ x, ofReal (∑ q, A.W u (x q) / A.H * sqr w (E.pair (E.view u o) (E.view u (x q)))) ∂A.μ ≤ _ := d.trans' <| by
        --> ⊢ ∫⁻ (x : Fin A.H × Fin A.n → α), ofReal (∑ q, A.W u (x q) / ↑A.H * sqr w (E.pair (E.view u o) (E.view u (x q)))) ∂A.μ ≤ ∑ j ∈ range A.n, ∫⁻ (d : Draw), ofReal (A.W u (A.dat j d)) * ofReal (sqr w (E.pair (E.view u o) (E.view u (A.dat j d)))) ∂Chance.law
        simp only [ENNReal.ofReal_sum_of_nonneg fun _ _ => w0 .., lintegral_finsetSum _ fun _ _ => .of_discrete,
          fun q => (h.eval q).lintegral_comp
            (f := fun x => ofReal (A.W u x / A.H * sqr w (E.pair (E.view u o) (E.view u x)))) .of_discrete, lintegral_map .of_discrete (h.disc _).measurable]
        --> ⊢ ∑ x, ∫⁻ (a : Draw), ofReal (A.W u (A.dat (↑x.2) a) / ↑A.H * sqr w (E.pair (E.view u o) (E.view u (A.dat (↑x.2) a)))) ∂Chance.law ≤ …
        obtain z | z := A.H.eq_zero_or_pos; /-> z : A.H = 0 -/ · simp [z]
        --> z : A.H > 0
        simp [div_eq_inv_mul, mul_assoc, h.W0, lintegral_const_mul', Fintype.sum_prod_type, sum_range, ← mul_sum, ENNReal.ofReal_inv_of_pos, z, z.ne',
          ENNReal.inv_mul_cancel_left]
      --> c : ∫⁻ (x : Fin A.H × Fin A.n → α), ofReal (∑ q, A.W u (x q) / ↑A.H * sqr w (E.pair (E.view u o) (E.view u (x q)))) ∂A.μ ≤ ofReal T.r * (ofReal T.r * ofReal (w ⬝ᵥ M *ᵥ w) + ofReal (T.e ^ 2 * w ⬝ᵥ w) * 2)
      have := s0 w (E.pair (E.b u ω) (E.stock u)); have := m0 w; have := dot0 w
      --> this✝¹ : 0 ≤ sqr w (E.pair (E.b u ω) (E.stock u));  this✝ : 0 ≤ w ⬝ᵥ M *ᵥ w;  this : 0 ≤ w ⬝ᵥ w
      grw [n, ENNReal.ofReal_add_le, lintegral_add_left measurable_const, c, lintegral_const, measure_univ, g.near k ⟨g.stock, g.stock, by simp [Scene.Small, T.δ0]⟩,
        ← ENNReal.ofReal_ofNat]
      --> ⊢ ofReal (T.r * sqr w (E.pair (E.b u ω) (E.stock u)) + T.e ^ 2 * w ⬝ᵥ w) * 1 + ofReal T.r * (ofReal T.r * ofReal (w ⬝ᵥ M *ᵥ w) + ofReal (T.e ^ 2 * w ⬝ᵥ w) * ofReal 2) ≤ ofReal (T.r ^ 2 * (w ⬝ᵥ M *ᵥ w + sqr w (E.pair (E.b u ω) (E.stock u))) + (2 * T.e) ^ 2 * w ⬝ᵥ w)
      simp (disch := positivity) only [mul_one, ← ENNReal.ofReal_mul, ← ENNReal.ofReal_add]
      --> ⊢ ofReal (… + T.e ^ 2 * w ⬝ᵥ w + T.r * (T.r * w ⬝ᵥ M *ᵥ w + T.e ^ 2 * w ⬝ᵥ w * 2)) ≤ …
      exact ENNReal.ofReal_mono (by linear_combination T.r * sqr w (E.pair (E.b u ω) (E.stock u)) * r1 + 2 * T.e ^ 2 * w ⬝ᵥ w * T.r2)
  --> p : ι → Mom ι × Mom ι
  --> f : ∀ (a : ι), ∀ q ∈ [(p a).1, (p a).2], (A.cert o).Feas (fun w => T.r ^ 2 * w ⬝ᵥ N *ᵥ w + (2 * T.e) ^ 2 * w ⬝ᵥ w) q
  --> p0 : ∀ (a : ι), 0 ≤ (A.cert o).poles a (p a) (p a)
  --> i : ∀ (a : ι), ∫⁻ (x : Fin A.H × Fin A.n → α), ∫⁻ (y : Fin A.H × Fin A.n → α), ofReal ((A.cert o).pay a (A.half E u o a x) (A.half E u o a y)) ∂A.μ ∂A.μ = ofReal ((A.cert o).poles a (p a) (p a))
  simp only [i, ← ENNReal.ofReal_sum_of_nonneg fun _ _ => p0 _]
  --> ⊢ ofReal (∑ i, (A.cert o).poles i (p i) (p i)) ≤ Scene.worth T E u ω
  grw [Cert.bound m r0 (by simp [T.e0]) f, Scene.worth]
  --> ⊢ (ofReal T.r * fid fun w => ofReal (w ⬝ᵥ N *ᵥ w)) + ofReal (2 * T.e * ↑(Fintype.card ι)) ≤ ofReal T.r * fid (E.Q u ω) + ofReal (2 * T.e * ↑(Fintype.card ι))
  gcongr
  --> ⊢ (fid fun w => ofReal (w ⬝ᵥ N *ᵥ w)) ≤ fid (E.Q u ω)
  exact biSup_mono fun _ l w => by grw [l w]; dsimp only; /-> x✝ : ι → ι → ℝ;  l : ∀ (w : ι → ℝ), ofReal (∑ a, (x✝ a ⬝ᵥ w) ^ 2) ≤ (fun w => ofReal (w ⬝ᵥ N *ᵥ w)) w;  w : ι → ℝ  ⊢ ofReal (w ⬝ᵥ N *ᵥ w) ≤ E.Q u ω w -/ grw [n, ENNReal.ofReal_add_le, ← e, setLIntegral_le_lintegral, Scene.Q]

#yield
theorem Good.mean : ∑ i ∈ A.terms, ∫⁻ d, ofReal (A.term E u i d) ∂Chance.law ≤
    ofReal T.r * ∫⁻ ω, ↑(A.m * A.splits * A.share ω.1) * E.worth T u ω ∂E.P u := by
  have := h.prob
  --> this : ∀ (j : ℕ), IsProbabilityMeasure (Measure.map (A.dat j) Chance.law)
  have : IsProbabilityMeasure A.μ := Measure.isProbabilityMeasure_map h.rounds.aemeasurable
  simp only [Nat.cast_mul, mul_assoc, lintegral_const_mul' _ _ (ENNReal.natCast_ne_top _), mul_left_comm (ofReal _), terms, sum_product]
  --> ⊢ ∑ x ∈ range A.m, ∑ x_1 ∈ range A.splits, ∑ x_2 ∈ range A.n, ∑ y, ∫⁻ (d : Draw), ofReal (A.term E u (x, x_1, x_2, y) d) ∂Chance.law ≤ ↑A.m * (↑A.splits * (ofReal T.r * ∫⁻ (a : σ × (ι → ℝ)), ↑(A.share a.1) * Scene.worth T E u a ∂E.P u))
  have s {n} {f : ℕ → ℝ≥0∞} {c : ℝ≥0∞} (p : ∀ i < n, f i ≤ c) : ∑ i ∈ range n, f i ≤ n * c := by simpa using sum_le_card_nsmul (range n) f c (by simpa)
  refine s fun r p => s fun s q => le_trans (sum_le_sum fun j _ => ?_)
    (dom (fun o => A.share (E.state o) * _) _ fun o ω e k => mul_le_mul' (by rw [e]) (h.outer g dom k))
  --> r : ℕ;  p : r < A.m;  s : ℕ;  q : s < A.splits;  j : ℕ;  x✝ : j ∈ range A.n
  --> ⊢ ∑ y, ∫⁻ (d : Draw), ofReal (A.term E u (r, s, j, y) d) ∂Chance.law ≤ ∫⁻ (d : Draw), ofReal (A.W u (A.dat j d)) * (↑(A.share (E.state (A.dat j d))) * ∑ a, ∫⁻ (x : Fin A.H × Fin A.n → α), ∫⁻ (y : Fin A.H × Fin A.n → α), ofReal ((A.cert (A.dat j d)).pay a (A.half E u (A.dat j d) a x) (A.half E u (A.dat j d) a y)) ∂A.μ ∂A.μ) ∂Chance.law
  simp only [term, fun a => (h.law (j := j) p q).lintegral_comp (f := fun z => ofReal (A.pay E u a z)) .of_discrete,
    lintegral_prod _ .of_discrete, lintegral_map .of_discrete (h.disc _).measurable]
  --> ⊢ ∑ y, ∫⁻ (a : Draw), ∫⁻ (x : Fin A.H × Fin A.n → α), ∫⁻ (y_1 : Fin A.H × Fin A.n → α), ofReal (A.pay E u y (A.dat j a, x, y_1)) ∂A.μ ∂A.μ ∂Chance.law ≤ …
  grw [sum_lint]
  --> ⊢ ∫⁻ (x : Draw), ∑ i, ∫⁻ (x_1 : Fin A.H × Fin A.n → α), ∫⁻ (y : Fin A.H × Fin A.n → α), ofReal (A.pay E u i (A.dat j x, x_1, y)) ∂A.μ ∂A.μ ∂Chance.law ≤ …
  simp [pay, h.W0, lintegral_const_mul', mul_sum]

#yield
end Plan
end Lo.Test

end
end

section -- Lo.Lat


/-! A sum over a lattice is a Gaussian integral, so a discrete Gaussian carries almost all the information of a continuous one. -/

noncomputable section
namespace Lo
set_option maxHeartbeats 200000
open MeasureTheory ProbabilityTheory Finset Matrix AMP Fl
open HR (gauss)
open ENNReal (ofReal)
open Real (exp)
open scoped MatrixOrder ENNReal Real

variable {ι κ α : Type} [Fintype ι] [Fintype κ] [DecidableEq κ] {e h s t : ℝ} {A B : ℝ≥0∞} {L : ℝ → (ι → ℝ) → ℝ}

theorem Close.mul (p : Close e A B) (C) : Close e (C * A) (C * B) := by
  constructor <;> rw [mul_left_comm] <;> gcongr; /-> ⊢ A ≤ ofReal (rexp e) * B -/ exacts [p.1, p.2]

#yield
theorem Close.prod {A B : ι → ℝ≥0∞} (p : ∀ i, Close e (A i) (B i)) : Close (Fintype.card ι * e) (∏ i, A i) (∏ i, B i) := by
  simp only [Close, Real.exp_nat_mul, ENNReal.ofReal_pow e.exp_nonneg, ← card_univ, pow_card_mul_prod]
  --> ⊢ ∏ i, A i ≤ ∏ a, ofReal (rexp e) * B a ∧ ∏ i, B i ≤ ∏ a, ofReal (rexp e) * A a
  constructor <;> gcongr with i; /-> i : ι;  a✝ : i ∈ univ  ⊢ A i ≤ ofReal (rexp e) * B i -/ exacts [(p i).1, (p i).2]

#yield
theorem Close.lint [MeasurableSpace α] {A B : α → ℝ≥0∞} (p : ∀ i, Close e (A i) (B i)) (μ : Measure α) : Close e (∫⁻ i, A i ∂μ) (∫⁻ i, B i ∂μ) := by
  constructor <;> rw [← lintegral_const_mul' _ _ (by simp)] <;> gcongr with i; /-> i : α  ⊢ A i ≤ ofReal (rexp e) * B i -/ exacts [(p i).1, (p i).2]

#yield
open HurwitzZeta in
theorem close_theta {a : ℝ} (a0 : 0 < a) (h0 : 0 < h) (p : a * h ^ 2 ≤ 0.4) (c : ℝ) :
    Close 2e-10 (∑' n : ℤ, ofReal (h * exp (-a * (h * n + c) ^ 2))) (ofReal √(π / a)) := by
  have t0 : 0 < a * h ^ 2 / π := by positivity
  have k := (hasSum_int_evenKernel (c / h) t0).mul_left h
  --> k : HasSum (fun i => h * rexp (-π * (↑i + c / h) ^ 2 * (a * h ^ 2 / π))) (h * evenKernel (↑(c / h)) (a * h ^ 2 / π))
  have l := (hasSum_nat_cosKernel₀ (c / h) (one_div_pos.2 t0)).norm_le_of_bounded (hasSum_geometric_two' (2 ^ 33)⁻¹) fun n => by
    --> n : ℕ
    --> ⊢ ‖2 * Real.cos (2 * π * (c / h) * (↑n + 1)) * rexp (-π * (↑n + 1) ^ 2 * (1 / (a * h ^ 2 / π)))‖ ≤ (2 ^ 33)⁻¹ / 2 / 2 ^ n
    have : -π * (n + 1) ^ 2 * (1 / (a * h ^ 2 / π)) ≤ -Real.log (2 ^ (n + 35)) := by
      grw [neg_mul, neg_mul, neg_le_neg_iff, p, Real.log_pow, Real.log_two_lt_d9, one_div_div, ← le_self_pow₀ (by simp) two_ne_zero]
      --> ⊢ ↑(n + 35) * 0.6931471808 ≤ π * (↑n + 1) * (π / 0.4)
      have : 9.8 ≤ π ^ 2 := by nlinarith [Real.pi_gt_d2]
      norm_num; /-> ⊢ (↑n + 35) * (108304247 / 156250000) ≤ π * (↑n + 1) * (π / (2 / 5)) -/ nlinarith [n.cast_nonneg (α := ℝ)]
    grw [Real.norm_eq_abs, abs_mul, abs_mul, Real.abs_cos_le_one, Real.abs_exp, this, Real.exp_neg, Real.exp_log (by positivity)]
    --> ⊢ |2| * 1 * (2 ^ (n + 35))⁻¹ ≤ (2 ^ 33)⁻¹ / 2 / 2 ^ n
    exact le_of_eq (by simp; /-> ⊢ 2 * (2 ^ (n + 35))⁻¹ = (2 ^ 33)⁻¹ / 2 / 2 ^ n -/ ring)
  --> l : ‖cosKernel (↑(c / h)) (1 / (a * h ^ 2 / π)) - 1‖ ≤ (2 ^ 33)⁻¹
  simp only [show ∀ n, -π * (n + c / h) ^ 2 * (a * h ^ 2 / π) = -a * (h * n + c) ^ 2 from fun _ => by field_simp] at k
  --> k : HasSum (fun i => h * rexp (-a * (h * ↑i + c) ^ 2)) (h * evenKernel (↑(c / h)) (a * h ^ 2 / π))
  rw [← ENNReal.ofReal_tsum_of_nonneg (fun _ => by positivity) k.summable, k.tsum_eq, evenKernel_functional_equation, ← Real.sqrt_eq_rpow,
    ← mul_assoc, show h * (1 / √(a * h ^ 2 / π)) = √(π / a) by simp [a0.le, h0.le, Real.pi_nonneg, field], ENNReal.ofReal_mul (by positivity)]
  --> ⊢ Close 2e-10 (ofReal √(π / a) * ofReal (cosKernel (↑(c / h)) (1 / (a * h ^ 2 / π)))) (ofReal √(π / a))
  convert Close.mul (B := ofReal 1) ?_ _ using 1; /-> ⊢ ofReal √(π / a) = ofReal √(π / a) * ofReal 1 -/ · simp
  --> ⊢ Close 2e-10 (ofReal (cosKernel (↑(c / h)) (1 / (a * h ^ 2 / π)))) (ofReal 1)
  rw [Real.norm_eq_abs, abs_le] at l
  --> l : -(2 ^ 33)⁻¹ ≤ … ∧ cosKernel (↑(c / h)) (1 / (a * h ^ 2 / π)) - 1 ≤ (2 ^ 33)⁻¹
  have := Real.add_one_le_exp 2e-10
  --> this : 2e-10 + 1 ≤ rexp 2e-10
  constructor <;> rw [← ENNReal.ofReal_mul (by linarith)] <;> gcongr <;> nlinarith only [l, this]

#yield
@[fun_prop] theorem measurable_dg : Measurable (dg (ι := ι) h) := by unfold dg; /-> ⊢ Measurable fun y => ∏ i, ofReal (h * gaussianPDFReal 0 1 (y i)) -/ fun_prop

#yield
theorem tsum_pi (f : ι → ℤ → ℝ) : ∑' Y : ι → ℤ, ∏ i, ofReal (f i (Y i)) = ∏ i, ∑' n, ofReal (f i n) := by
  simpa [Measure.pi_univ, lintegral_count] using (lintegral_countable' (μ := .pi fun i => .withDensity .count fun n => ofReal (f i n)) 1).symm

#yield
theorem lint_pi {f : ι → ℝ → ℝ} {μ : ι → Measure ℝ} [∀ i, SigmaFinite (μ i)] (p : ∀ i x, 0 ≤ f i x) (k : ∀ i, Integrable (f i) (μ i)) :
    ∫⁻ z, ∏ i, ofReal (f i (z i)) ∂.pi μ = ∏ i, ofReal (∫ x, f i x ∂μ i) := by
  simp only [← ENNReal.ofReal_prod_of_nonneg fun _ _ => p _ _, ← ENNReal.ofReal_prod_of_nonneg fun i _ => integral_nonneg (p i), ← integral_fintype_prod_eq_prod]
  --> ⊢ ∫⁻ (z : ι → ℝ), ofReal (∏ i, f i (z i)) ∂Measure.pi μ = ofReal (∫ (x : ι → ℝ), ∏ i, f i (x i) ∂Measure.pi μ)
  exact (ofReal_integral_eq_lintegral_ofReal (.fintype_prod k) (.of_forall fun _ => prod_nonneg fun _ _ => p _ _)).symm

#yield
theorem lint_gauss (F : (ι → ℝ) → ℝ≥0∞) (m : Measurable F := by fun_prop) : ∫⁻ u, F u ∂gauss ι = ∫⁻ u, dg 1 u * F u := by
  have : gauss ι = volume.withDensity (dg 1) := Measure.pi_eq fun s hs => by
    --> s : ι → Set ℝ;  hs : ∀ (i : ι), MeasurableSet (s i)
    --> ⊢ (ℙ.withDensity (dg 1)) (Set.univ.pi s) = ∏ i, (gaussianReal 0 1) (s i)
    simp [withDensity_apply _ (.univ_pi hs), volume_pi, Measure.restrict_pi_pi, dg, gaussianReal_apply_eq_integral,
      lint_pi (fun _ : ι => gaussianPDFReal_nonneg 0 1) fun _ => (integrable_gaussianPDFReal 0 1).restrict]
  exact this ▸ lintegral_withDensity_eq_lintegral_mul _ measurable_dg m

#yield
def Flat (h : ℝ) (G : (ι → ℝ) → ℝ) : Prop :=
  ∀ c, Close (Fintype.card ι * 2e-10) (∑' Y, dg h (pt h Y + c) * ofReal (G (pt h Y + c))) (∫⁻ u, ofReal (G u) ∂gauss ι)

theorem flat_round {ρ : ℝ} (r0 : 0 ≤ ρ) (h0 : 0 < h) (p : h ^ 2 * (1 + ρ) ≤ 0.8) (b : ι → ℝ) : Flat h fun u => exp (b ⬝ᵥ u - ρ / 2 * u ⬝ᵥ u) := by
  intro c
  --> c : ι → ℝ
  --> ⊢ Close (↑(Fintype.card ι) * 2e-10) (∑' (Y : ι → ℤ), dg h (pt h Y + c) * ofReal ((fun u => rexp (b ⬝ᵥ u - ρ / 2 * u ⬝ᵥ u)) (pt h Y + c))) (∫⁻ (u : ι → ℝ), ofReal ((fun u => rexp (b ⬝ᵥ u - ρ / 2 * u ⬝ᵥ u)) u) ∂gauss ι)
  have a0 : 0 < (1 + ρ) / 2 := by positivity
  have e (h u) : dg h u * ofReal (exp (b ⬝ᵥ u - ρ / 2 * u ⬝ᵥ u)) = (∏ i, ofReal ((√(2 * π))⁻¹ * exp (b i ^ 2 / (1 + ρ) / 2))) *
      ∏ i, ofReal (h * exp (-((1 + ρ) / 2) * (u i - b i / (1 + ρ)) ^ 2)) := by
    simp only [dg, dotProduct, mul_sum, ← sum_sub_distrib, Real.exp_sum, ENNReal.ofReal_prod_of_nonneg fun _ _ => Real.exp_nonneg _, ← prod_mul_distrib]
    --> ⊢ ∏ x, ofReal (h * gaussianPDFReal 0 1 (u x)) * ofReal (rexp (b x * u x - ρ / 2 * (u x * u x))) = ∏ x, ofReal ((√(2 * π))⁻¹ * rexp (b x ^ 2 / (1 + ρ) / 2)) * ofReal (h * rexp (-((1 + ρ) / 2) * (u x - b x / (1 + ρ)) ^ 2))
    congr! 1
    --> x✝ : ι;  a✝ : x✝ ∈ univ
    --> ⊢ ofReal (h * gaussianPDFReal 0 1 (u x✝)) * ofReal (rexp (b x✝ * u x✝ - ρ / 2 * (u x✝ * u x✝))) = ofReal ((√(2 * π))⁻¹ * rexp (b x✝ ^ 2 / (1 + ρ) / 2)) * ofReal (h * rexp (-((1 + ρ) / 2) * (u x✝ - b x✝ / (1 + ρ)) ^ 2))
    rw [← ENNReal.ofReal_mul' (by positivity), ← ENNReal.ofReal_mul (by positivity), mul_mul_mul_comm, gaussianPDFReal, mul_left_comm h]
    --> ⊢ ofReal ((√(2 * π * ↑1))⁻¹ * (h * rexp (-(u x✝ - 0) ^ 2 / (2 * ↑1))) * rexp …) = ofReal ((√(2 * π))⁻¹ * h * (rexp (b x✝ ^ 2 / (1 + ρ) / 2) * …))
    simp only [mul_assoc, ← Real.exp_add, NNReal.coe_one, mul_one]
    --> ⊢ ofReal ((√(2 * π))⁻¹ * (h * rexp (-(u x✝ - 0) ^ 2 / 2 + …))) = ofReal ((√(2 * π))⁻¹ * (h * rexp (b x✝ ^ 2 / (1 + ρ) / 2 + -((1 + ρ) / 2) * (u x✝ - b x✝ / (1 + ρ)) ^ 2)))
    congr 4; field_simp; /-> ⊢ (-(u x✝ - 0) ^ 2 + u x✝ * (2 * b x✝ - u x✝ * ρ)) * (1 + ρ) = b x✝ ^ 2 + -(u x✝ * (1 + ρ) - b x✝) ^ 2 -/ ring
  rw [lint_gauss _]
  --> ⊢ Close (↑(Fintype.card ι) * 2e-10) … (∫⁻ (u : ι → ℝ), dg 1 u * …)
  simp only [e, ENNReal.tsum_mul_left, Pi.add_apply, pt, add_sub_assoc]
  --> ⊢ Close (↑(Fintype.card ι) * 2e-10) ((∏ i, ofReal ((√(2 * π))⁻¹ * rexp (b i ^ 2 / (1 + ρ) / 2))) * ∑' (i : ι → ℤ), ∏ x, ofReal (h * rexp (-((1 + ρ) / 2) * (h * ↑(i x) + (c x - b x / (1 + ρ))) ^ 2))) (∫⁻ (u : ι → ℝ), (∏ i, ofReal ((√(2 * π))⁻¹ * rexp (b i ^ 2 / (1 + ρ) / 2))) * ∏ i, ofReal (1 * rexp (-((1 + ρ) / 2) * (u i - b i / (1 + ρ)) ^ 2)))
  rw [lintegral_const_mul _ (by fun_prop), tsum_pi fun i n => h * exp (_ * (h * n + (c i - b i / _)) ^ 2), volume_pi,
    lint_pi (fun _ _ => by positivity) fun i => ((integrable_exp_neg_mul_sq a0).comp_sub_right _).const_mul 1]
  --> ⊢ Close (↑(Fintype.card ι) * 2e-10) (… * ∏ i, ∑' (n : ℤ), ofReal (h * rexp (-((1 + ρ) / 2) * (h * ↑n + (c i - b i / (1 + ρ))) ^ 2))) (… * ∏ i, ofReal (∫ (x : ℝ), 1 * rexp (-((1 + ρ) / 2) * (x - b i / (1 + ρ)) ^ 2) ∂ℙ))
  refine (Close.prod fun i => ?_).mul _
  --> i : ι  ⊢ Close 2e-10 (∑' (n : ℤ), …) (ofReal …)
  rw [integral_const_mul, one_mul, integral_sub_right_eq_self fun x => exp (_ * x ^ 2), integral_gaussian]
  --> ⊢ Close 2e-10 … (ofReal √(π / ((1 + ρ) / 2)))
  exact close_theta a0 h0 (by linarith) _

#yield
theorem flat_quad (V : Matrix ι κ ℝ) (h0 : 0 < h) (p : h ^ 2 * (1 + ∑ j, ∑ i, V i j ^ 2) ≤ 0.8) (b : ι → ℝ) (C : ℝ) :
    Flat h fun u => C * exp (b ⬝ᵥ u - u ᵥ* V ⬝ᵥ u ᵥ* V / 2) := by
  classical
  set ρ := ∑ j, ∑ i, V i j ^ 2
  have q (u) : u ⬝ᵥ (ρ • 1 - V * Vᵀ) *ᵥ u = ρ * u ⬝ᵥ u - u ᵥ* V ⬝ᵥ u ᵥ* V := by
    simp only [sub_mulVec, smul_mulVec, ← mulVec_mulVec, mulVec_transpose]; /-> ⊢ u ⬝ᵥ (ρ • 1 *ᵥ u - V *ᵥ u ᵥ* V) = ρ * u ⬝ᵥ u - u ᵥ* V ⬝ᵥ u ᵥ* V -/ simp [dotProduct_mulVec]
  obtain ⟨R, r⟩ : ∃ R : Matrix ι ι ℝ, R * Rᵀ = ρ • 1 - V * Vᵀ := by
    refine ⟨_, root_mul (PosSemidef.nonneg (.of_dotProduct_mulVec_nonneg (by simp [IsHermitian]) fun u => ?_))⟩
    --> u : ι → ℝ  ⊢ 0 ≤ star u ⬝ᵥ (ρ • 1 - V * Vᵀ) *ᵥ u
    rw [star_trivial, q, sub_nonneg, sum_mul]
    --> ⊢ u ᵥ* V ⬝ᵥ u ᵥ* V ≤ ∑ i, (∑ i_1, V i_1 i ^ 2) * u ⬝ᵥ u
    exact sum_le_sum fun j _ => by simpa [sq, mul_comm, vecMul, dotProduct] using sum_mul_sq_le_sq_mul_sq univ u (V · j)
  have e (u) : ofReal (exp (b ⬝ᵥ u - u ᵥ* V ⬝ᵥ u ᵥ* V / 2)) = ∫⁻ ξ, ofReal (exp ((b + R *ᵥ ξ) ⬝ᵥ u - ρ / 2 * u ⬝ᵥ u)) ∂gauss ι := by
    have k : ∫ ξ, exp ((b + R *ᵥ ξ) ⬝ᵥ u - ρ / 2 * u ⬝ᵥ u) ∂gauss ι = exp (b ⬝ᵥ u - u ᵥ* V ⬝ᵥ u ᵥ* V / 2) := by
      have k := cameron (fun _ => exp (b ⬝ᵥ u - ρ / 2 * u ⬝ᵥ u)) (u ᵥ* R)
      --> k : ∫ (u_1 : ι → ℝ), rexp (b ⬝ᵥ u - ρ / 2 * u ⬝ᵥ u) ∂gauss ι = (∫ (u_1 : ι → ℝ), rexp (b ⬝ᵥ u - ρ / 2 * u ⬝ᵥ u) * rexp (u ᵥ* R ⬝ᵥ u_1) ∂gauss ι) / rexp (u ᵥ* R ⬝ᵥ u ᵥ* R / 2)
      specialize q u
      --> q : u ⬝ᵥ (ρ • 1 - V * Vᵀ) *ᵥ u = ρ * u ⬝ᵥ u - u ᵥ* V ⬝ᵥ u ᵥ* V
      rw [← r, ← mulVec_mulVec, dotProduct_mulVec, mulVec_transpose] at q
      --> q : u ᵥ* R ⬝ᵥ u ᵥ* R = ρ * u ⬝ᵥ u - u ᵥ* V ⬝ᵥ u ᵥ* V
      simp [eq_div_iff, ← Real.exp_add, q] at k
      --> k : rexp (b ⬝ᵥ u - ρ / 2 * u ⬝ᵥ u + (ρ * u ⬝ᵥ u - u ᵥ* V ⬝ᵥ u ᵥ* V) / 2) = ∫ (u_1 : ι → ℝ), rexp (b ⬝ᵥ u - ρ / 2 * u ⬝ᵥ u + u ᵥ* R ⬝ᵥ u_1) ∂gauss ι
      simp only [add_dotProduct, dotProduct_comm (R *ᵥ _), dotProduct_mulVec]
      --> ⊢ ∫ (ξ : ι → ℝ), rexp (b ⬝ᵥ u + u ᵥ* R ⬝ᵥ ξ - ρ / 2 * u ⬝ᵥ u) ∂gauss ι = rexp (b ⬝ᵥ u - u ᵥ* V ⬝ᵥ u ᵥ* V / 2)
      simp only [add_sub_right_comm, ← k]; /-> ⊢ rexp (b ⬝ᵥ u - ρ / 2 * u ⬝ᵥ u + (ρ * u ⬝ᵥ u - u ᵥ* V ⬝ᵥ u ᵥ* V) / 2) = rexp (b ⬝ᵥ u - u ᵥ* V ⬝ᵥ u ᵥ* V / 2) -/ ring_nf
    rw [← ofReal_integral_eq_lintegral_ofReal (.of_integral_ne_zero (by rw [k]; positivity)) (.of_forall fun _ => Real.exp_nonneg _), k]
  intro c
  --> c : ι → ℝ
  --> ⊢ Close (↑(Fintype.card ι) * 2e-10) (∑' (Y : ι → ℤ), dg h (pt h Y + c) * ofReal ((fun u => …) (pt h Y + c))) (∫⁻ (u : ι → ℝ), ofReal ((fun u => C * rexp (b ⬝ᵥ u - u ᵥ* V ⬝ᵥ u ᵥ* V / 2)) u) ∂gauss ι)
  simp only [ENNReal.ofReal_mul' (Real.exp_nonneg _), mul_left_comm _ (ofReal C), ENNReal.tsum_mul_left, lintegral_const_mul' _ _ ENNReal.ofReal_ne_top, e]
  --> ⊢ Close (↑(Fintype.card ι) * 2e-10) (ofReal C * ∑' (i : ι → ℤ), dg h (pt h i + c) * ∫⁻ (ξ : ι → ℝ), ofReal (rexp ((b + R *ᵥ ξ) ⬝ᵥ (pt h i + c) - ρ / 2 * (pt h i + c) ⬝ᵥ (pt h i + c))) ∂gauss ι) (ofReal C * ∫⁻ (a : ι → ℝ), ∫⁻ (ξ : ι → ℝ), ofReal (rexp ((b + R *ᵥ ξ) ⬝ᵥ a - ρ / 2 * a ⬝ᵥ a)) ∂gauss ι ∂gauss ι)
  rw [lintegral_lintegral_swap (by fun_prop)]
  --> ⊢ Close (↑(Fintype.card ι) * 2e-10) … (ofReal C * ∫⁻ (y : ι → ℝ), ∫⁻ (x : ι → ℝ), ofReal (rexp ((b + R *ᵥ y) ⬝ᵥ x - ρ / 2 * x ⬝ᵥ x)) ∂gauss ι ∂gauss ι)
  convert (Close.lint (fun ξ => flat_round (by positivity) h0 p (b + R *ᵥ ξ) c) (gauss ι)).mul (ofReal C) using 2
  --> ⊢ … = ∫⁻ (i : ι → ℝ), ∑' (Y : ι → ℤ), dg h (pt h Y + c) * ofReal ((fun u => rexp ((b + R *ᵥ i) ⬝ᵥ u - ρ / 2 * u ⬝ᵥ u)) (pt h Y + c)) ∂gauss ι
  rw [lintegral_tsum (by fun_prop)]
  --> ⊢ … = ∑' (i : ι → ℤ), ∫⁻ (a : ι → ℝ), dg h (pt h i + c) * ofReal ((fun u => rexp ((b + R *ᵥ a) ⬝ᵥ u - ρ / 2 * u ⬝ᵥ u)) (pt h i + c)) ∂gauss ι
  exact tsum_congr fun Y => (lintegral_const_mul _ (by fun_prop)).symm

#yield
theorem lat_quad (φ : ι → ℝ) (U : Matrix ι κ ℝ) (h0 : 0 < h) (s1 : s < 1) (p : h ^ 2 * (1 / (1 - s) + ∑ j, ∑ i, U i j ^ 2) ≤ 0.8) :
    Lat h s (quad φ U) := by
  intro t ⟨t0, t1⟩ y
  --> t : ℝ;  t0 : 0 ≤ t;  t1 : t ≤ s;  y : ι → ℝ
  --> ⊢ Close (↑(Fintype.card ι) * 2e-10) (∑' (Y : ι → ℤ), reach h t y (pt h Y) * ofReal (quad φ U 1 (pt h Y))) (ofReal (quad φ U t y))
  have r0 : 0 < √(1 - t) := by simp; /-> ⊢ t < 1 -/ linarith
  have r2 : 1 - s ≤ √(1 - t) ^ 2 := by rw [Real.sq_sqrt] <;> linarith
  rw [← (harm_quad φ U).heat t ⟨t0, by linarith⟩,
    ofReal_integral_eq_lintegral_ofReal ((Heat.of (harm_quad φ U)).int (by simp) ..) (.of_forall fun _ => (harm_quad φ U).1 ..)]
  --> ⊢ Close (↑(Fintype.card ι) * 2e-10) … (∫⁻ (x : ι → ℝ), ofReal (quad φ U 1 (y + √(1 - t) • x)) ∂gauss ι)
  unfold reach
  --> ⊢ Close (↑(Fintype.card ι) * 2e-10) (∑' (Y : ι → ℤ), dg (h / √(1 - t)) ((√(1 - t))⁻¹ • (pt h Y - y)) * ofReal (quad φ U 1 (pt h Y))) …
  generalize √(1 - t) = r at *
  --> r : ℝ;  r0 : 0 < r;  r2 : 1 - s ≤ r ^ 2
  --> ⊢ Close (↑(Fintype.card ι) * 2e-10) (∑' (Y : ι → ℤ), dg (h / r) (r⁻¹ • (pt h Y - y)) * ofReal (quad φ U 1 (pt h Y))) (∫⁻ (x : ι → ℝ), ofReal (quad φ U 1 (y + r • x)) ∂gauss ι)
  have k : Flat (h / r) fun u => quad φ U 1 (y + r • u) := by
    convert flat_quad (r • U) (div_pos h0 r0) ?_ (r • (φ - U *ᵥ (y - φ) ᵥ* U)) (quad φ U 1 y) with u
    --> u : ι → ℝ
    --> ⊢ quad φ U 1 (y + r • u) = quad φ U 1 y * rexp (r • (φ - U *ᵥ (y - φ) ᵥ* U) ⬝ᵥ u - u ᵥ* (r • U) ⬝ᵥ u ᵥ* (r • U) / 2)
    · simp only [quad, sub_self, zero_smul, add_zero, inv_one, one_mulVec, one_smul, mul_assoc, ← Real.exp_add, add_sub_right_comm y, add_vecMul]
      --> ⊢ √(1 + Uᵀ * U).det / √(det 1) * rexp (φ ⬝ᵥ (y + r • u) - 1 * φ ⬝ᵥ φ / 2 - ((y - φ) ᵥ* U + (r • u) ᵥ* U) ⬝ᵥ ((y - φ) ᵥ* U + (r • u) ᵥ* U) / 2) = √(1 + Uᵀ * U).det / √(det 1) * rexp (φ ⬝ᵥ y - 1 * φ ⬝ᵥ φ / 2 - (y - φ) ᵥ* U ⬝ᵥ (y - φ) ᵥ* U / 2 + …)
      generalize (y - φ) ᵥ* U = a
      --> a : κ → ℝ
      --> ⊢ √(1 + Uᵀ * U).det / √(det 1) * rexp (φ ⬝ᵥ (y + r • u) - 1 * φ ⬝ᵥ φ / 2 - (a + (r • u) ᵥ* U) ⬝ᵥ (a + (r • u) ᵥ* U) / 2) = √(1 + Uᵀ * U).det / √(det 1) * rexp (φ ⬝ᵥ y - 1 * φ ⬝ᵥ φ / 2 - a ⬝ᵥ a / 2 + (r • (φ - U *ᵥ a) ⬝ᵥ u - u ᵥ* (r • U) ⬝ᵥ u ᵥ* (r • U) / 2))
      congr 2
      --> ⊢ φ ⬝ᵥ (y + r • u) - 1 * φ ⬝ᵥ φ / 2 - … = … + …
      simp [vecMul_smul, smul_vecMul, dotProduct_comm (U *ᵥ a), dotProduct_comm a (u ᵥ* U), dotProduct_mulVec]; /-> ⊢ φ ⬝ᵥ y + r * φ ⬝ᵥ u - φ ⬝ᵥ φ / 2 - (a ⬝ᵥ a + r * u ᵥ* U ⬝ᵥ a + r * (u ᵥ* U ⬝ᵥ a + r * u ᵥ* U ⬝ᵥ u ᵥ* U)) / 2 = φ ⬝ᵥ y - φ ⬝ᵥ φ / 2 - a ⬝ᵥ a / 2 + (r * (φ ⬝ᵥ u - u ᵥ* U ⬝ᵥ a) - r * (r * u ᵥ* U ⬝ᵥ u ᵥ* U) / 2) -/ ring
    --> ⊢ (h / r) ^ 2 * (1 + ∑ j, ∑ i, (r • U) i j ^ 2) ≤ 0.8
    · grw [← p, r2] <;> simp [mul_pow, ← mul_sum, field, s1]
  convert k (-r⁻¹ • y) using 6 <;> ext <;> simp [pt, field] <;> ring

#yield
theorem lint_reach (t0 : 0 ≤ t) (t1 : t < 1) (Y : ι → ℝ) {F : (ι → ℝ) → ℝ≥0∞} (m : Measurable F) :
    dg h Y * ∫⁻ ξ, F (t • Y + √(t * (1 - t)) • ξ) ∂gauss ι = ∫⁻ u, reach h t (√t • u) Y * F (√t • u) ∂gauss ι := by
  have r0 : 0 < √(1 - t) := by simpa
  have r2 := Real.sq_sqrt (sub_pos.2 t1).le
  --> r2 : √(1 - t) ^ 2 = 1 - t
  have c2 := Real.sq_sqrt t0
  --> c2 : √t ^ 2 = t
  simp only [reach, Real.sqrt_mul t0]
  --> ⊢ dg h Y * ∫⁻ (ξ : ι → ℝ), F (t • Y + (√t * √(1 - t)) • ξ) ∂gauss ι = ∫⁻ (u : ι → ℝ), dg (h / √(1 - t)) ((√(1 - t))⁻¹ • (Y - √t • u)) * F (√t • u) ∂gauss ι
  generalize √(1 - t) = r, √t = c at *
  --> r c : ℝ;  r0 : 0 < r;  r2 : r ^ 2 = 1 - t;  c2 : c ^ 2 = t
  --> ⊢ dg h Y * ∫⁻ (ξ : ι → ℝ), F (t • Y + (c * r) • ξ) ∂gauss ι = ∫⁻ (u : ι → ℝ), dg (h / r) (r⁻¹ • (Y - c • u)) * F (c • u) ∂gauss ι
  have k (G : (ι → ℝ) → ℝ≥0∞) (m : Measurable G) : ∫⁻ u, G u = ∫⁻ ξ, (∏ _ : ι, ofReal r) * G (c • Y + r • ξ) := by
    rw [lintegral_const_mul _ (by fun_prop), ← lintegral_add_left_eq_self G (c • Y)]
    --> ⊢ ∫⁻ (x : ι → ℝ), G (c • Y + x) ∂ℙ = (∏ x, ofReal r) * ∫⁻ (a : ι → ℝ), G (c • Y + r • a)
    simpa [r0.ne', abs_of_pos r0, ENNReal.ofReal_pow r0.le] using MeasurePreserving.lintegral_comp
      ⟨by fun_prop, Measure.map_addHaar_smul volume (inv_pos.2 r0).ne'⟩ (f := fun ξ => G (c • Y + r • ξ)) (by fun_prop)
  --> k : ∀ (G : (ι → ℝ) → ℝ≥0∞), Measurable G → ∫⁻ (u : ι → ℝ), G u = ∫⁻ (ξ : ι → ℝ), (∏ x, ofReal r) * G (c • Y + r • ξ)
  rw [lint_gauss _, lint_gauss _, ← lintegral_const_mul _ (by fun_prop), eq_comm, k _ (by fun_prop)]
  --> ⊢ ∫⁻ (ξ : ι → ℝ), (∏ x, ofReal r) * (dg 1 (c • Y + r • ξ) * (dg (h / r) (r⁻¹ • (Y - c • (c • Y + r • ξ))) * F (c • (c • Y + r • ξ)))) = ∫⁻ (a : ι → ℝ), dg h Y * (dg 1 a * F (t • Y + (c * r) • a))
  simp only [← mul_assoc, dg, ← prod_mul_distrib]
  --> ⊢ ∫⁻ (ξ : ι → ℝ), (∏ x, ofReal r * ofReal (1 * gaussianPDFReal 0 1 ((c • Y + r • ξ) x)) * ofReal (h / r * gaussianPDFReal 0 1 ((r⁻¹ • (Y - c • (c • Y + r • ξ))) x))) * F (c • (c • Y + r • ξ)) = ∫⁻ (a : ι → ℝ), (∏ x, ofReal (h * gaussianPDFReal 0 1 (Y x)) * ofReal (1 * gaussianPDFReal 0 1 (a x))) * F (t • Y + (c * r) • a)
  congr! 4 with ξ i
  --> ξ : ι → ℝ;  i : ι;  a✝ : i ∈ univ
  --> ⊢ ofReal r * ofReal (1 * gaussianPDFReal 0 1 ((c • Y + r • ξ) i)) * ofReal (h / r * gaussianPDFReal 0 1 ((r⁻¹ • (Y - c • (c • Y + r • ξ))) i)) = ofReal (h * gaussianPDFReal 0 1 (Y i)) * ofReal (1 * gaussianPDFReal 0 1 (ξ i))
  · simp (disch := positivity) only [gaussianPDFReal, ← ENNReal.ofReal_mul, ← ENNReal.ofReal_mul']
    --> ⊢ ofReal (r * (1 * ((√(2 * π * ↑1))⁻¹ * rexp (-((c • Y + r • ξ) i - 0) ^ 2 / (2 * ↑1)))) * (h / r * ((√(2 * π * ↑1))⁻¹ * rexp (-((r⁻¹ • (Y - c • (c • Y + r • ξ))) i - 0) ^ 2 / (2 * ↑1))))) = ofReal (h * ((√(2 * π * ↑1))⁻¹ * rexp (-(Y i - 0) ^ 2 / (2 * ↑1))) * (1 * ((√(2 * π * ↑1))⁻¹ * rexp (-(ξ i - 0) ^ 2 / (2 * ↑1)))))
    congr 1
    --> ⊢ r * (1 * ((√(2 * π * ↑1))⁻¹ * rexp (-((c • Y + r • ξ) i - 0) ^ 2 / (2 * ↑1)))) * (h / r * ((√(2 * π * ↑1))⁻¹ * rexp (-((r⁻¹ • (Y - c • (c • Y + r • ξ))) i - 0) ^ 2 / (2 * ↑1)))) = h * ((√(2 * π * ↑1))⁻¹ * rexp (-(Y i - 0) ^ 2 / (2 * ↑1))) * (1 * ((√(2 * π * ↑1))⁻¹ * rexp (-(ξ i - 0) ^ 2 / (2 * ↑1))))
    have k : exp (-(r * Y i - c * ξ i) ^ 2 / 2) * exp (-(c * Y i + r * ξ i) ^ 2 / 2) = exp (-Y i ^ 2 / 2) * exp (-ξ i ^ 2 / 2) := by
      simp only [← Real.exp_add, Real.exp_eq_exp]; /-> ⊢ -(r * Y i - c * ξ i) ^ 2 / 2 + -(c * Y i + r * ξ i) ^ 2 / 2 = -Y i ^ 2 / 2 + -ξ i ^ 2 / 2 -/ grobner
    have : r⁻¹ * (Y i - (c * (c * Y i) + c * (r * ξ i))) = r * Y i - c * ξ i := by field_simp; /-> ⊢ Y i - c * (Y i * c + r * ξ i) = r * (r * Y i - c * ξ i) -/ grobner
    simp [this]; have := r0.ne'; /-> this : r ≠ 0  ⊢ r * ((√π)⁻¹ * (√2)⁻¹ * rexp (-(c * Y i + r * ξ i) ^ 2 / 2)) * (h / r * ((√π)⁻¹ * (√2)⁻¹ * rexp (-(r * Y i - c * ξ i) ^ 2 / 2))) = h * ((√π)⁻¹ * (√2)⁻¹ * rexp (-Y i ^ 2 / 2)) * ((√π)⁻¹ * (√2)⁻¹ * rexp (-ξ i ^ 2 / 2)) -/ grobner
  --> ξ : ι → ℝ  ⊢ c • (c • Y + r • ξ) = t • Y + (c * r) • ξ
  · subst t; /-> t0 : 0 ≤ c ^ 2;  t1 : c ^ 2 < 1;  r2 : r ^ 2 = 1 - c ^ 2  ⊢ c • (c • Y + r • ξ) = c ^ 2 • Y + (c * r) • ξ -/ module

#yield
/-- `Harm.bridge`, from a lattice point. -/
theorem Lat.bridge (l : Lat h s L) (s1 : s < 1) (p : t ∈ Set.Icc 0 s) {F : (ι → ℝ) → ℝ≥0∞} (m : Measurable F) :
    Close (Fintype.card ι * 2e-10) (∑' Y, dg h (pt h Y) * ofReal (L 1 (pt h Y)) * ∫⁻ ξ, F (t • pt h Y + √(t * (1 - t)) • ξ) ∂gauss ι)
      (∫⁻ u, ofReal (L t (√t • u)) * F (√t • u) ∂gauss ι) := by
  conv => enter [2, 1, Y]; rw [mul_right_comm, lint_reach p.1 (p.2.trans_lt s1) _ m, ← lintegral_mul_const' _ _ ENNReal.ofReal_ne_top]
  --> ⊢ Close (↑(Fintype.card ι) * 2e-10) (∑' (Y : ι → ℤ), ∫⁻ (a : ι → ℝ), reach h t (√t • a) (pt h Y) * F (√t • a) * ofReal (L 1 (pt h Y)) ∂gauss ι) …
  rw [← lintegral_tsum (by unfold reach; /-> ⊢ ∀ (i : ι → ℤ), AEMeasurable (fun a => dg (h / √(1 - t)) ((√(1 - t))⁻¹ • (pt h i - √t • a)) * F (√t • a) * ofReal (L 1 (pt h i))) (gauss ι) -/ fun_prop)]
  --> ⊢ Close (↑(Fintype.card ι) * 2e-10) (∫⁻ (a : ι → ℝ), ∑' (i : ι → ℤ), reach h t (√t • a) (pt h i) * F (√t • a) * ofReal (L 1 (pt h i)) ∂gauss ι) …
  exact .lint (fun u => by simpa only [mul_comm _ (F _), mul_assoc, ENNReal.tsum_mul_left] using (l t p _).mul (F (√t • u))) _

#yield
/-- Stop at time `s`, and rescale it to 1. -/
theorem Harm.slow {v} (k : Harm L v) (s0 : 0 < s) (s1 : s ≤ 1) : Harm (fun t y => L (s * t) (√s • y)) fun t y => √s • v (s * t) (√s • y) := by
  have _ := k.meas; have _ := k.meas'
  --> x✝¹ : Measurable (Function.uncurry L);  x✝ : Measurable (Function.uncurry v)
  have mem {t} (p : t ∈ Set.Ioo 0 1) : s * t ∈ Set.Ioo 0 1 := ⟨mul_pos s0 p.1, by nlinarith [p.2]⟩
  refine ⟨fun _ _ => k.1 .., by fun_prop, by fun_prop, ?_, fun t p y => ?_, fun t p y => ?_, fun t p y w => ?_, by simpa using k.8⟩
  --> ⊢ ∃ C c, ∀ (y : ι → ℝ), L (s * 1) (√s • y) ≤ C * rexp (c * ‖y‖)
  · obtain ⟨c, -, g⟩ := (Heat.of k).gr ⟨s0.le, s1⟩ 0 √s
    --> c : ℝ;  g : (fun u => L s (0 + √s • u)) =O[⊤] fun z => rexp (c * ‖z‖)
    obtain ⟨C, g⟩ := Asymptotics.isBigO_top.1 g
    --> C : ℝ;  g : ∀ (x : ι → ℝ), ‖L s (0 + √s • x)‖ ≤ C * ‖rexp (c * ‖x‖)‖
    exact ⟨C, c, fun y => le_of_abs_le (by simpa using g y)⟩
  --> t : ℝ;  p : t ∈ Set.Icc 0 1;  y : ι → ℝ
  --> ⊢ ∫ (u : ι → ℝ), L (s * 1) (√s • (y + √(1 - t) • u)) ∂gauss ι = L (s * t) (√s • y)
  · simpa [← mul_one_sub, s0.le, mul_smul] using (Heat.of k).mean (mul_nonneg s0.le p.1) ⟨by nlinarith [p.2], s1⟩ (√s • y)
  --> t : ℝ;  p : t ∈ Set.Ioo 0 1;  y : ι → ℝ
  --> ⊢ ContinuousAt (Function.uncurry fun t y => L (s * t) (√s • y)) (t, y)
  · exact (k.cont _ (mem p) _).comp (f := fun q : ℝ × _ => (s * q.1, √s • q.2)) (x := (t, y)) (by fun_prop)
  --> t : ℝ;  p : t ∈ Set.Ioo 0 1;  y w : ι → ℝ
  --> ⊢ HasDerivAt (fun r => L (s * t) (√s • (y + r • w))) (L (s * t) (√s • y) * √s • v (s * t) (√s • y) ⬝ᵥ w) 0
  · simpa [smul_comm √s] using k.deriv _ (mem p) (√s • y) (√s • w)

#yield
end Lo

end
end

section -- Lo.Dice



/-! Sampling discrete Gaussians: four from a word, and a low-rank precision by rejection. -/

noncomputable section
namespace Lo.Dice
set_option maxHeartbeats 200000
open MeasureTheory ProbabilityTheory Finset Matrix Chance
open Up (Disc)
open ENNReal (ofReal)
open Real (exp)
open scoped ENNReal

variable {ι κ α : Type} [Fintype ι] [Fintype κ] [DecidableEq κ] [Countable α] {e h : ℝ}

theorem law_part_set {P : Draw → Prop} (m : Disc P) (i) : law {d | P (part d i)} = law {d | P d} :=
  (law_part i).measure_preimage (m.set id).nullMeasurableSet

#yield
theorem law_and {P Q : Draw → Prop} (p : Disc P) (q : Disc Q) : law {d | P (part d 0) ∧ Q (part d 1)} = law {d | P d} * law {d | Q d} := by
  rw [← law_part_set p 0, ← law_part_set q 1]
  --> ⊢ law {d | P (part d 0) ∧ Q (part d 1)} = law {d | P (part d 0)} * law {d | Q (part d 1)}
  exact (indep_part.indepFun zero_ne_one).measure_inter_preimage_eq_mul _ _ (p.set id) (q.set id)

#yield
theorem law_bind {P Q : α → Draw → Prop} (p : ∀ a, Disc (P a)) (q : ∀ a, Disc (Q a)) :
    law {d | ∃ a, P a (part d 0) ∧ Q a (part d 1)} ≤ ∑' a, law {d | P a d} * law {d | Q a d} := by
  simp only [Set.setOf_exists, ← law_and (p _) (q _), measure_iUnion_le]

#yield
theorem law_card {f : Draw → α} {p} (k : ∀ e, law {d | f d = f e} ≤ p) (S : Finset α) : law {d | f d ∈ S} ≤ #S * p := by
  grw [show {d | f d ∈ S} = ⋃ a ∈ S, {d | f d = a} by ext; simp, measure_biUnion_finset_le, ← nsmul_eq_mul]
  --> ⊢ ∑ i ∈ S, law {d | f d = i} ≤ #S • p
  refine sum_le_card_nsmul _ _ _ fun a _ => ?_
  --> a : α;  x✝ : a ∈ S  ⊢ law {d | f d = a} ≤ p
  obtain e | ⟨e, rfl⟩ := {d | f d = a}.eq_empty_or_nonempty <;> simp [*]

#yield
theorem law_rand {n} (p : 0 < n) (j e) : law {d | randint d j n = randint e j n} = ofReal (1 / n) := by
  rw [← law_randint j (randint_lt e j p), ofReal_measureReal]

#yield
theorem law_mem {n} (p : 0 < n) (P : ℕ → Prop) (S : Finset ℕ) (k : ∀ v < n, P v → v ∈ S) : law {d | P (randint d 0 n)} ≤ ofReal (#S / n) :=
  le_trans (measure_mono fun d => k _ (randint_lt d 0 p)) ((law_card (law_rand p 0 · |>.le) S).trans_eq (by simp [div_eq_mul_inv]))

#yield
@[fun_prop] theorem measurable_unit (k) : Measurable (unit · k) := by unfold unit; /-> ⊢ Measurable fun x => 140737488355328 * (randint x 0 18446744073709551615 / 65536 ^ k % 65536) + randint x (k + 1) 140737488355328 -/ fun_prop

#yield
theorem disc_fin {n} {f : Draw → ℕ → ℕ} (m : ∀ i, Measurable (f · i)) : Disc fun d (i : Fin n) => f d i := by
  simpa using (Disc.cut m n).map fun f (i : Fin n) => f i

#yield
theorem law_unit (S : Fin 4 → Finset ℕ) : law {d | ∀ k, unit d k.1 ∈ S k} ≤ ∏ k, #(S k) * ofReal (1 / (2 ^ 63 - 1)) := by
  simp only [prod_mul_distrib, ← Nat.cast_prod, ← Fintype.card_piFinset, ← Fintype.mem_piFinset]
  --> ⊢ law {d | (fun a => unit d ↑a) ∈ Fintype.piFinset S} ≤ ↑(#(Fintype.piFinset S)) * ∏ x, ofReal (1 / (2 ^ 63 - 1))
  refine law_card (fun e => ?_) _
  --> e : Draw  ⊢ law {d | (fun a => unit d ↑a) = fun a => unit e ↑a} ≤ ∏ x, ofReal (1 / (2 ^ 63 - 1))
  let N (j : ℕ) := if j = 0 then 18446744073709551615 else 140737488355328
  have N0 (j) : 0 < N j := by grind
  have k := … (left out)
  refine le_trans (measure_mono fun d p => ?_) ((k.trans (prod_congr rfl fun j _ => law_rand (N0 j) j e)).trans_le ?_)
  --> d : Draw;  p : d ∈ {d | (fun a => unit d ↑a) = fun a => unit e ↑a}
  · suffices ∀ j < 5, randint d j (N j) = randint e j (N j) by simpa
    have l : ∀ j < 5, _ := fun j _ => And.intro (randint_lt d j (N0 j)) (randint_lt e j (N0 j))
    --> l : ∀ j < 5, randint d j (N j) < N j ∧ randint e j (N j) < N j
    simp only [Nat.forall_lt_succ_right] at l ⊢
    --> l : (((((∀ m < 0, randint d m (N m) < N m ∧ randint e m (N m) < N m) ∧ randint d 0 (N 0) < N 0 ∧ randint e 0 (N 0) < N 0) ∧ randint d 1 (N 1) < N 1 ∧ randint e 1 (N 1) < N 1) ∧ randint d 2 (N 2) < N 2 ∧ randint e 2 (N 2) < N 2) ∧ randint d 3 (N 3) < N 3 ∧ randint e 3 (N 3) < N 3) ∧ randint d 4 (N 4) < N 4 ∧ randint e 4 (N 4) < N 4
    --> ⊢ (((((∀ m < 0, randint d m (N m) = randint e m (N m)) ∧ randint d 0 (N 0) = randint e 0 (N 0)) ∧ randint d 1 (N 1) = randint e 1 (N 1)) ∧ randint d 2 (N 2) = randint e 2 (N 2)) ∧ randint d 3 (N 3) = randint e 3 (N 3)) ∧ randint d 4 (N 4) = randint e 4 (N 4)
    simp [N, funext_iff, Fin.forall_fin_succ, unit] at p l ⊢
    --> ⊢ (((randint d 0 18446744073709551615 = randint e 0 18446744073709551615 ∧ randint d 1 140737488355328 = randint e 1 140737488355328) ∧ randint d 2 140737488355328 = randint e 2 140737488355328) ∧ randint d 3 140737488355328 = randint e 3 140737488355328) ∧ randint d 4 140737488355328 = randint e 4 140737488355328
    have : randint d 0 18446744073709551615 / 4294967296 = randint e 0 18446744073709551615 / 4294967296 := by omega
    omega
  --> ⊢ ∏ j ∈ range 5, ofReal (1 / ↑(N j)) ≤ ∏ x, ofReal (1 / (2 ^ 63 - 1))
  · simp (disch := intros; positivity) only [← ENNReal.ofReal_prod_of_nonneg]
    --> ⊢ ofReal (∏ i ∈ range 5, 1 / ↑(N i)) ≤ ofReal (∏ i, 1 / (2 ^ 63 - 1))
    exact ENNReal.ofReal_le_ofReal (by norm_num [N, prod_range_succ])

#yield
theorem law_units (W) (S : Fin (W * 4) → Finset ℕ) :
    law {d | ∀ i, unit (part d (i.1 / 4)) (i % 4) ∈ S i} ≤ ∏ i, #(S i) * ofReal (1 / (2 ^ 63 - 1)) := by
  have m (w) := (disc_fin measurable_unit).map fun u => ∀ k, u k ∈ S (finProdFinEquiv (w, k))
  --> m : ∀ (w : Fin W), Disc fun d => ∀ (k : Fin 4), unit d ↑k ∈ S (finProdFinEquiv (w, k))
  rw [← finProdFinEquiv.prod_comp, Fintype.prod_prod_type]
  --> ⊢ … ≤ ∏ x, ∏ y, ↑(#(S (finProdFinEquiv (x, y)))) * ofReal (1 / (2 ^ 63 - 1))
  refine le_trans ?_ (prod_le_prod' fun w _ => (law_part_set (m w) w).trans_le (law_unit _))
  --> ⊢ … ≤ ∏ i, law {d | ∀ (k : Fin 4), unit (part d ↑i) ↑k ∈ S (finProdFinEquiv (i, k))}
  refine le_of_le_of_eq (measure_mono fun d p => ?_) ((indep_part.precomp Fin.val_injective).measure_inter_preimage_eq_mul univ fun w _ => (m w).set id)
  --> d : Draw;  p : d ∈ {d | ∀ (i : Fin (W * 4)), unit (part d (↑i / 4)) (↑i % 4) ∈ S i}
  --> ⊢ d ∈ ⋂ i ∈ univ, (fun d => part d ↑i) ⁻¹' {d | id (∀ (k : Fin 4), unit d ↑k ∈ S (finProdFinEquiv (i, k)))}
  refine Set.mem_biInter fun w _ k => ?_
  --> w : Fin W;  x✝ : w ∈ ↑univ;  k : Fin 4
  --> ⊢ unit ((fun d => part d ↑w) d) ↑k ∈ S (finProdFinEquiv (w, k))
  convert p _ using 3 <;> simp <;> omega

#yield
theorem Quantile.white {Z cdf q} (k : Quantile h Z cdf q) (h0 : 0 < h) (W) : White h (noise (W * 4) Z q) := by
  refine ⟨(disc_fin fun i => (measurable_unit (i % 4)).comp (measurable_part (i / 4))).map fun u i => (q (u i) - Z : ℤ), fun Y => ?_⟩
  --> Y : Fin (W * 4) → ℤ
  --> ⊢ law {d | noise (W * 4) Z q d = Y} ≤ ofReal (exp (↑(Fintype.card (Fin (W * 4))) * 2e-10)) * dg h (pt h Y)
  obtain e | ⟨e, rfl⟩ := {d | noise _ Z q d = Y}.eq_empty_or_nonempty; /-> e : {d | noise (W * 4) Z q d = Y} = ∅ -/ · simp [e]
  --> e : Draw
  --> ⊢ law {d | noise (W * 4) Z q d = noise (W * 4) Z q e} ≤ … * dg h (pt h (noise (W * 4) Z q e))
  have l (d i) := k.inv (unit d i) (by have := randint_lt d (i + 1) (n := 140737488355328); unfold unit; /-> d : Draw;  i : ℕ;  this : 0 < 140737488355328 → randint d (i + 1) 140737488355328 < 140737488355328  ⊢ 140737488355328 * (randint d 0 18446744073709551615 / 65536 ^ i % 65536) + randint d (i + 1) 140737488355328 < 2 ^ 63 -/ omega)
  --> l : ∀ (d : Draw) (i : ℕ), q (unit d i) < 2 * Z ∧ cdf (q (unit d i)) ≤ unit d i ∧ unit d i < cdf (q (unit d i) + 1)
  rw [Real.exp_nat_mul, ENNReal.ofReal_pow (by positivity), dg, ← card_univ, pow_card_mul_prod]
  --> ⊢ … ≤ ∏ a, ofReal (exp 2e-10) * ofReal (h * gaussianPDFReal 0 1 (pt h (noise (W * 4) Z q e) a))
  refine le_trans (measure_mono ?_) ((law_units W fun i =>
    let v := q (unit (part e (i / 4)) (i % 4)); Ico (cdf v) (cdf (v + 1))).trans (prod_le_prod' fun i _ => ?_))
  --> ⊢ … ⊆ {d | ∀ (i : Fin (W * 4)), unit (part d (↑i / 4)) (↑i % 4) ∈ let v := q (unit (part e (↑i / 4)) (↑i % 4)); Ico (cdf v) (cdf (v + 1))}
  · intro d p i; rw [← Int.ofNat_inj.1 (sub_left_inj.1 (congrFun p i))]; /-> d : Draw;  p : d ∈ {d | noise (W * 4) Z q d = noise (W * 4) Z q e};  i : Fin (W * 4)  ⊢ unit (part d (↑i / 4)) (↑i % 4) ∈ let v := q (unit (part d (↑i / 4)) (↑i % 4)); Ico (cdf v) (cdf (v + 1)) -/ simp [l]
  --> i : Fin (W * 4);  x✝ : i ∈ univ
  --> ⊢ ↑(#(let v := q (unit (part e (↑i / 4)) (↑i % 4)); Ico (cdf v) (cdf (v + 1)))) * ofReal (1 / (2 ^ 63 - 1)) ≤ ofReal (exp 2e-10) * ofReal (h * gaussianPDFReal 0 1 (pt h (noise (W * 4) Z q e) i))
  · grw [Nat.card_Ico, ← ENNReal.ofReal_natCast, k.le _ (l ..).1, ← Real.add_one_le_exp 2e-10, ← ENNReal.ofReal_mul, ← ENNReal.ofReal_mul, mul_right_comm]
    --> ⊢ ofReal ((2 ^ 63 + 2 ^ 30) * (1 / (2 ^ 63 - 1)) * (h * exp (-(h * (↑(q (unit (part e (↑i / 4)) (↑i % 4))) - ↑Z)) ^ 2 / 2) / √(2 * Real.pi))) ≤ ofReal ((2e-10 + 1) * …)
    · gcongr ofReal (?_ * ?_); norm_num; /-> ⊢ … / √(2 * Real.pi) ≤ h * … -/ simp [gaussianPDFReal, pt, noise, field]
    --> ⊢ 0 ≤ 2e-10 + 1
    all_goals positivity

#yield
theorem White.samples {f : Draw → ι → ℤ} (k : White h f) : Samples (Fintype.card ι * 2e-10) h (quad 0 (0 : Matrix ι κ ℝ)) (some <| f ·) :=
  ⟨k.1.map _, by simpa [quad] using k.2⟩

#yield
theorem Samples.shift {f} {U : Matrix ι κ ℝ} (k : Samples e h (quad 0 U) f) (φ) : Samples e h (quad (pt h φ) U) fun d => (f d).map (· + φ) := by
  refine ⟨k.1.map _, (add_right_surjective φ).forall.2 fun Y => ?_⟩
  --> Y : ι → ℤ
  --> ⊢ law {d | Option.map (fun x => x + φ) (f d) = some (Y + φ)} ≤ ofReal (exp e) * (dg h (pt h (Y + φ)) * ofReal (quad (pt h φ) U 1 (pt h (Y + φ))))
  refine le_of_eq_of_le (by simp) ((k.2 Y).trans_eq (congrArg _ ?_))
  --> ⊢ dg h (pt h Y) * ofReal (quad 0 U 1 (pt h Y)) = dg h (pt h (Y + φ)) * ofReal (quad (pt h φ) U 1 (pt h (Y + φ)))
  rw [show pt h (Y + φ) = pt h Y + pt h φ by ext; /-> x✝ : ι  ⊢ pt h (Y + φ) x✝ = (pt h Y + pt h φ) x✝ -/ simp [pt, mul_add]]
  --> ⊢ … = dg h (pt h Y + pt h φ) * ofReal (quad (pt h φ) U 1 (pt h Y + pt h φ))
  generalize pt h Y = y, pt h φ = p
  --> y p : ι → ℝ  ⊢ dg h y * ofReal (quad 0 U 1 y) = dg h (y + p) * ofReal (quad p U 1 (y + p))
  rw [show quad p U 1 (y + p) = (∏ i, exp (p i * (y + p) i - p i * p i / 2)) * quad 0 U 1 y by
    rw [← Real.exp_sum, sum_sub_distrib, ← sum_div, ← dotProduct, ← dotProduct]; simp [quad, Real.exp_sub, Real.exp_neg]; /-> ⊢ √(1 + Uᵀ * U).det * (exp (p ⬝ᵥ y + p ⬝ᵥ p) / exp (p ⬝ᵥ p / 2) / exp (y ᵥ* U ⬝ᵥ y ᵥ* U / 2)) = exp (p ⬝ᵥ y + p ⬝ᵥ p) / exp (p ⬝ᵥ p / 2) * (√(1 + Uᵀ * U).det * (exp (y ᵥ* U ⬝ᵥ y ᵥ* U / 2))⁻¹) -/ ring,
    ENNReal.ofReal_mul (by positivity), ENNReal.ofReal_prod_of_nonneg (by bound), ← mul_assoc, dg, dg, ← prod_mul_distrib]
  --> ⊢ (∏ i, ofReal (h * gaussianPDFReal 0 1 (y i))) * ofReal (quad 0 U 1 y) = (∏ x, ofReal (h * gaussianPDFReal 0 1 ((y + p) x)) * ofReal (exp (p x * (y + p) x - p x * p x / 2))) * ofReal (quad 0 U 1 y)
  simp only [← ENNReal.ofReal_mul' (Real.exp_nonneg _), gaussianPDFReal, mul_assoc, ← Real.exp_add, NNReal.coe_one, Pi.add_apply]
  --> ⊢ (∏ x, ofReal (h * ((√(2 * (Real.pi * 1)))⁻¹ * exp (-(y x - 0) ^ 2 / (2 * 1))))) * ofReal (quad 0 U 1 y) = (∏ x, ofReal (h * ((√(2 * (Real.pi * 1)))⁻¹ * exp (-(y x + p x - 0) ^ 2 / (2 * 1) + (p x * (y x + p x) - p x * p x / 2))))) * ofReal (quad 0 U 1 y)
  ring_nf

#yield
/-- At test time: a bridge to the sample is dominated by the law of `Y_t`. -/
theorem Samples.bridge {f L s t} (k : Samples e h L f) (l : Lat h s L) (s1 : s < 1) (p : t ∈ Set.Icc 0 s) {F : (ι → ℝ) → ℝ≥0∞} (m : Measurable F) :
    ∫⁻ d, (f d).elim 0 (fun Y => ∫⁻ ξ, F (t • pt h Y + √(t * (1 - t)) • ξ) ∂HR.gauss ι) ∂law ≤
      ofReal (exp (e + Fintype.card ι * 2e-10)) * ∫⁻ u, ofReal (L t (√t • u)) * F (√t • u) ∂HR.gauss ι := by
  grw [lint_option k.1, Real.exp_add, ENNReal.ofReal_mul e.exp_nonneg, mul_assoc, ← (l.bridge s1 p m).1, ← ENNReal.tsum_mul_left]
  --> ⊢ ∑' (a : ι → ℤ), (∫⁻ (ξ : ι → ℝ), F (t • pt h a + √(t * (1 - t)) • ξ) ∂HR.gauss ι) * law {d | f d = some a} ≤ ∑' (i : ι → ℤ), ofReal (exp e) * (dg h (pt h i) * ofReal (L 1 (pt h i)) * ∫⁻ (ξ : ι → ℝ), F (t • pt h i + √(t * (1 - t)) • ξ) ∂HR.gauss ι)
  gcongr ∑' Y, ?_; grw [k.2]; /-> Y : ι → ℤ  ⊢ (∫⁻ (ξ : ι → ℝ), F (t • pt h Y + √(t * (1 - t)) • ξ) ∂HR.gauss ι) * (ofReal (exp e) * (dg h (pt h Y) * ofReal (L 1 (pt h Y)))) ≤ ofReal (exp e) * (dg h (pt h Y) * ofReal (L 1 (pt h Y)) * ∫⁻ (ξ : ι → ℝ), F (t • pt h Y + √(t * (1 - t)) • ξ) ∂HR.gauss ι) -/ exact le_of_eq (by ring)

#yield
theorem law_first {f : Draw → Option α} (m : Disc f) {p : α → ℝ≥0∞} (k : ∀ a, law {d | f d = some a} + law {d | f d = none} * p a ≤ p a) :
    ∀ n, Disc (first f n) ∧ ∀ a, law {d | first f n d = some a} ≤ p a
  | 0 => ⟨.const _, by simp [first]⟩
  | n + 1 => by
    --> ⊢ Disc (first f (n + 1)) ∧ ∀ (a : α), law {d | first f (n + 1) d = some a} ≤ p a
    obtain ⟨i, l⟩ := law_first m k n
    --> i : Disc (first f n);  l : ∀ (a : α), law {d | first f n d = some a} ≤ p a
    refine ⟨(m.part n).bind fun o => i.map o.or, fun a => le_trans ?_ (k a)⟩
    --> a : α  ⊢ law {d | first f (n + 1) d = some a} ≤ law {d | f d = some a} + law {d | f d = none} * p a
    have e (d e k) (h : k ≤ n) : first f k (Up.mix (Up.inPart n) d e) = first f k d := by induction k with | zero => rfl | succ k ih => simp [first, Nat.ne_of_lt h, ih (by omega)]
    have : law ({d | f (part d n) = none} ∩ {d | first f n d = some a}) = law {d | f d = none} * law {d | first f n d = some a} := by
      rw [← law_part_set (m.map (· = _)) n, mul_comm, ← Measure.prod_prod,
        ← (Up.law_mix (Up.inPart n)).measure_preimage (((m.part n).set (· = _)).inter (i.set (· = _))).nullMeasurableSet]
      --> ⊢ (law.prod law) ((fun x => Up.mix (Up.inPart n) x.1 x.2) ⁻¹' …) = (law.prod law) ({d | first f n d = some a} ×ˢ {d | f (part d n) = none})
      congr 1; ext; /-> x✝ : Draw × Draw  ⊢ x✝ ∈ … ⁻¹' … ↔ x✝ ∈ {d | first f n d = some a} ×ˢ {d | f (part d n) = none} -/ simp [e, and_comm]
    grw [← l, ← this, ← law_part_set (m.map (· = _)) n, ← measure_union_le]
    --> ⊢ … ≤ law ({d | f (part d n) = some a} ∪ {d | f (part d n) = none} ∩ {d | first f n d = some a})
    exact measure_mono fun _ => Option.or_eq_some_iff.1

#yield
theorem Samples.flip {f} {U : Matrix ι κ ℝ} (k : Samples e h (quad 0 U) f) :
    Samples e h (quad 0 U) fun d => (f (part d 0)).map fun z => if randint (part d 1) 0 2 = 0 then z else -z := by
  refine ⟨(k.1.part 0).bind fun o => ((Disc.randint 0 2).part 1).map fun r => o.map fun z => if r = 0 then z else -z, fun Y => ?_⟩
  --> Y : ι → ℤ  ⊢ law {d | … = some Y} ≤ ofReal (exp e) * (dg h (pt h Y) * ofReal (quad 0 U 1 (pt h Y)))
  have a (Y r) (p : r < 2) := (law_and (k.1.map (· = some Y)) ((Disc.randint 0 2).map (· = r))).trans_le
    (mul_le_mul' (k.2 Y) (law_randint 0 p ▸ ofReal_measureReal (μ := law)).ge)
  --> a : ∀ (Y : ι → ℤ), ∀ r < 2, law {d | f (part d 0) = some Y ∧ randint (part d 1) 0 2 = r} ≤ ofReal (exp e) * (dg h (pt h Y) * ofReal (quad 0 U 1 (pt h Y))) * ofReal (1 / ↑2)
  refine le_trans (measure_mono fun d p => ?_) ((measure_union_le _ _).trans ((add_le_add (a Y 0 (by simp)) (a (-Y) 1 (by simp))).trans_eq ?_))
  --> d : Draw
  --> p : d ∈ {d | Option.map (fun z => if randint (part d 1) 0 2 = 0 then z else -z) (f (part d 0)) = some Y}
  --> ⊢ d ∈ {d | f (part d 0) = some Y ∧ randint (part d 1) 0 2 = 0} ∪ {d | f (part d 0) = some (-Y) ∧ randint (part d 1) 0 2 = 1}
  · obtain ⟨z, e, rfl⟩ := Option.map_eq_some_iff.1 p
    --> k : Samples e✝ h (quad 0 U) f;  a : ∀ (Y : ι → ℤ), ∀ r < 2, … ≤ ofReal (exp e✝) * … * ofReal (1 / ↑2)
    --> z : ι → ℤ;  e : f (part d 0) = some z
    --> p : d ∈ {d_1 | Option.map (fun z => if randint (part d_1 1) 0 2 = 0 then z else -z) (f (part d_1 0)) = some (if randint (part d 1) 0 2 = 0 then z else -z)}
    --> ⊢ d ∈ {d_1 | f (part d_1 0) = some (if randint (part d 1) 0 2 = 0 then z else -z) ∧ randint (part d_1 1) 0 2 = 0} ∪ {d_1 | f (part d_1 0) = some (-if randint (part d 1) 0 2 = 0 then z else -z) ∧ randint (part d_1 1) 0 2 = 1}
    obtain c | c := Nat.le_one_iff_eq_zero_or_eq_one.1 (Nat.le_of_lt_succ (randint_lt (part d 1) 0 two_pos)) <;> simp [e, c]
  --> ⊢ … * ofReal (1 / ↑2) + ofReal (exp e) * (dg h (pt h (-Y)) * ofReal (quad 0 U 1 (pt h (-Y)))) * ofReal (1 / ↑2) = ofReal (exp e) * (dg h (pt h Y) * ofReal (quad 0 U 1 (pt h Y)))
  · simp [show pt h (-Y) = -pt h Y by ext; simp [pt], dg, gaussianPDFReal, quad, neg_vecMul, ← mul_add, ← ENNReal.ofReal_add, ENNReal.inv_two_add_inv_two]

#yield
def trial (f : Draw → α) (acc : α → ℕ) (B : ℕ) (d : Draw) : Option α :=
  if randint (part d 1) 0 B < acc (f (part d 0)) then some (f (part d 0)) else none

theorem White.reject {f} (k : White h f) (h0 : 0 < h) (U : Matrix ι κ ℝ) (p : h ^ 2 * (1 + ∑ j, ∑ i, U i j ^ 2) ≤ 0.8) {acc B} {η : ℝ} (B0 : 0 < B) (η0 : 0 ≤ η)
    (l : ∀ d, let g := exp (-(pt h (f d) ᵥ* U ⬝ᵥ pt h (f d) ᵥ* U / 2)); ((acc (f d) : ℕ) / (B : ℕ) : ℝ) ∈ Set.Icc (g - η) ((1 + η) * g))
    (err : let θ := exp (Fintype.card ι * 2e-10); θ * (1 + η) ≤ exp e * (1 - √(1 + Uᵀ * U).det * (θ ^ 2 - 1 + η))) (n) :
    Samples e h (quad 0 U) (first (trial f acc B) n) := by
  extract_lets θ at err
  --> θ : ℝ;  err : θ * (1 + η) ≤ exp e * (1 - √(1 + Uᵀ * U).det * (θ ^ 2 - 1 + η))
  let g Y := exp (-(pt h Y ᵥ* U ⬝ᵥ pt h Y ᵥ* U / 2))
  have g1 (Y) : g Y ≤ 1 := by simpa [g, le_div_iff₀] using dotProduct_self_star_nonneg (pt h Y ᵥ* U)
  set r := √(1 + Uᵀ * U).det
  have r0 : 0 < r := by simpa [r] using (prec_pos U zero_le_one).det_pos'
  have q (Y) : quad 0 U 1 (pt h Y) = r * g Y := by simp [quad, r, g]
  have on {A B : _ → ℝ≥0∞} (p : ∀ d, A (f d) ≤ B (f d)) (Y) : law {d | f d = Y} * A Y ≤ law {d | f d = Y} * B Y := by
    obtain e | ⟨e, rfl⟩ := {d | f d = Y}.eq_empty_or_nonempty; simp [e]; /-> err : θ * (1 + η) ≤ exp e✝ * (1 - r * (θ ^ 2 - 1 + η));  e : Draw  ⊢ law {d | f d = f e} * A (f e) ≤ law {d | f d = f e} * B (f e) -/ grw [p]
  have rej : law {d | trial f acc B d = none} + ofReal r⁻¹ ≤ ofReal (θ ^ 2 + η) := by
    have a := (lat_quad 0 U h0 one_pos (by simpa) 0 (by simp) 0).2
    --> a : ofReal (quad 0 U 0 0) ≤ ofReal (exp (↑(Fintype.card ι) * 2e-10)) * ∑' (Y : ι → ℤ), reach h 0 0 (pt h Y) * ofReal (quad 0 U 1 (pt h Y))
    have b := (lat_quad (ι := ι) (κ := κ) 0 0 h0 one_pos (by grw [← p]; simp [h0]; positivity) 0 (by simp) 0).1
    --> b : ∑' (Y : ι → ℤ), reach h 0 0 (pt h Y) * ofReal (quad 0 0 1 (pt h Y)) ≤ ofReal (exp (↑(Fintype.card ι) * 2e-10)) * ofReal (quad 0 0 0 0)
    replace a : ofReal r⁻¹ ≤ ofReal θ * ∑' Y, dg h (pt h Y) * ofReal (g Y) := by
      rw [ENNReal.ofReal_inv_of_pos r0, ENNReal.inv_le_iff_le_mul (by simp [r0]) (by simp)]
      --> ⊢ 1 ≤ ofReal r * (ofReal θ * ∑' (Y : ι → ℤ), dg h (pt h Y) * ofReal (g Y))
      simpa [reach, q, (harm_quad 0 U).one, ENNReal.ofReal_mul r0.le, mul_left_comm _ (ofReal r), ENNReal.tsum_mul_left] using a
    replace b : ∑' Y : ι → ℤ, dg h (pt h Y) ≤ ofReal θ := by simpa [reach, quad] using b
    have c := (law_bind (fun Y => k.1.map (· = Y)) fun Y => (Disc.randint 0 B).map (acc Y ≤ ·)).trans <| ENNReal.tsum_le_tsum <|
      on (B := fun Y => ofReal (1 - g Y) + ofReal η) fun d => (law_mem B0 _ (Ico _ B) fun _ a b => mem_Ico.2 ⟨b, a⟩).trans <| by
        --> d : Draw  ⊢ ofReal (↑(#(Ico (acc (f d)) B)) / ↑B) ≤ ofReal (1 - g (f d)) + ofReal η
        obtain c | c := le_total B (acc (f d)); /-> c : B ≤ acc (f d) -/ · simp [c]
        --> c : acc (f d) ≤ B
        grw [Nat.card_Ico, Nat.cast_sub c, sub_div, ← (l d).1, div_self (by positivity), ← sub_add, ENNReal.ofReal_add_le]
    --> c : law {d | ∃ a, f (part d 0) = a ∧ acc a ≤ randint (part d 1) 0 B} ≤ ∑' (a : ι → ℤ), law {d | f d = a} * (ofReal (1 - g a) + ofReal η)
    simp only [mul_add, ENNReal.tsum_add, mul_comm _ (ofReal η), ← lint_disc k.1 fun _ => ofReal η] at c
    --> c : … ≤ ∑' (a : ι → ℤ), law {d | f d = a} * ofReal (1 - g a) + ∫⁻ (d : Draw), ofReal η ∂law
    simp at c
    --> c : law {d | acc (f (part d 0)) ≤ randint (part d 1) 0 B} ≤ … + ofReal η
    simp only [trial, ite_eq_right_iff, reduceCtorEq, imp_false, not_lt]
    --> ⊢ law {d | acc (f (part d 0)) ≤ randint (part d 1) 0 B} + ofReal r⁻¹ ≤ ofReal (θ ^ 2 + η)
    grw [c, k.2, a, add_right_comm, ENNReal.ofReal_add (by positivity) η0, ENNReal.ofReal_pow (by positivity), sq]
    --> ⊢ ∑' (a : ι → ℤ), ofReal (exp (↑(Fintype.card ι) * 2e-10)) * dg h (pt h a) * ofReal (1 - g a) + ofReal θ * ∑' (Y : ι → ℤ), dg h (pt h Y) * ofReal (g Y) + ofReal η ≤ ofReal θ * ofReal θ + ofReal η
    simp only [θ, mul_assoc, ENNReal.tsum_mul_left, ← mul_add, ← ENNReal.tsum_add, ← ENNReal.ofReal_add (sub_nonneg.2 (g1 _)) (Real.exp_nonneg _), g,
      sub_add_cancel, ENNReal.ofReal_one, mul_one]
    --> ⊢ … * ∑' (a : ι → ℤ), dg h (pt h a) + ofReal η ≤ ofReal (exp (↑(Fintype.card ι) * 2e-10)) * ofReal (exp (↑(Fintype.card ι) * 2e-10)) + ofReal η
    grw [b]
  refine (law_first (f := trial f acc B) ((k.1.part 0).bind fun Y => ((Disc.randint 0 B).part 1).map (if · < acc Y then some Y else none)) (fun Y => ?_) n).elim .mk
  --> Y : ι → ℤ
  --> ⊢ law {d | trial f acc B d = some Y} + law {d | trial f acc B d = none} * (ofReal (exp e) * (dg h (pt h Y) * ofReal (quad 0 U 1 (pt h Y)))) ≤ ofReal (exp e) * (dg h (pt h Y) * ofReal (quad 0 U 1 (pt h Y)))
  have a := (law_and (k.1.map (· = Y)) ((Disc.randint 0 B).map (· < acc Y))).trans_le <| on (B := fun Y => ofReal ((1 + η) * g Y))
    (A := fun Y => law {d | randint d 0 B < acc Y}) (fun d => (law_mem B0 (· < _) _ fun _ _ => mem_range.2).trans (by grw [card_range, (l d).2])) Y
  --> a : law {d | f (part d 0) = Y ∧ randint (part d 1) 0 B < acc Y} ≤ law {d | f d = Y} * ofReal ((1 + η) * g Y)
  rw [← ofReal_measureReal (s := {d | _ = none})] at rej ⊢
  --> rej : ofReal (law.real {d | trial f acc B d = none}) + ofReal r⁻¹ ≤ ofReal (θ ^ 2 + η)
  --> ⊢ law {d | trial f acc B d = some Y} + ofReal (law.real {d | trial f acc B d = none}) * … ≤ …
  rw [← ENNReal.ofReal_add (by positivity) (by positivity), ENNReal.ofReal_le_ofReal_iff (by positivity), ← le_sub_iff_add_le] at rej
  --> rej : law.real {d | trial f acc B d = none} ≤ θ ^ 2 + η - r⁻¹
  grw [show {d | trial f acc B d = some Y} = {d | f (part d 0) = Y ∧ randint (part d 1) 0 B < acc Y} by clear * -; grind [trial], a, k.2, q]
  --> ⊢ ofReal (exp (↑(Fintype.card ι) * 2e-10)) * dg h (pt h Y) * ofReal ((1 + η) * g Y) + … * (ofReal (exp e) * (dg h (pt h Y) * ofReal (r * g Y))) ≤ ofReal (exp e) * (dg h (pt h Y) * ofReal (r * g Y))
  suffices ofReal θ * ofReal ((1 + η) * g Y) + ofReal (law.real {d | trial f acc B d = none}) * (ofReal (exp e) * ofReal (r * g Y)) ≤ ofReal (exp e) * ofReal (r * g Y) by
    --> this : ofReal θ * ofReal ((1 + η) * g Y) + ofReal (law.real {d | trial f acc B d = none}) * (ofReal (exp e) * ofReal (r * g Y)) ≤ ofReal (exp e) * ofReal (r * g Y)
    exact le_of_eq_of_le (by unfold θ; ring) ((mul_le_mul_right this (dg h (pt h Y))).trans_eq (by ring))
  simp (disch := positivity) only [← ENNReal.ofReal_mul, ← ENNReal.ofReal_add]
  --> ⊢ ofReal (θ * ((1 + η) * g Y) + law.real {d | trial f acc B d = none} * (exp e * (r * g Y))) ≤ ofReal (exp e * (r * g Y))
  grw [rej, ← mul_assoc, err]
  --> ⊢ ofReal (exp e * (1 - r * (θ ^ 2 - 1 + η)) * g Y + (θ ^ 2 + η - r⁻¹) * (exp e * (r * g Y))) ≤ ofReal (exp e * (r * g Y))
  exact ENNReal.ofReal_le_ofReal (le_of_eq (by field))

#yield
end Lo.Dice

end
end

section -- Lo.Noise


/-! Independence on a `Draw`.  A geometric sum of discrete Gaussians is almost a continuous one. -/

noncomputable section
namespace Lo.Dice
open MeasureTheory ProbabilityTheory Finset Matrix Chance Up
open ENNReal (ofReal)
open Real (exp)
open HR (gauss)
open scoped ENNReal

theorem lint_mix' (p) [DecidablePred p] {F : Draw → ℝ≥0∞} (m : Measurable F) : ∫⁻ d, F d ∂law = ∫⁻ e, ∫⁻ d, F (mix p d e) ∂law ∂law :=
  ((law_mix p).lintegral_comp m).symm.trans (lintegral_prod_symm' _ (m.comp (law_mix p).1))

#yield
theorem lint_rand {n} (p : 0 < n) (j) (f : ℕ → ℝ≥0∞) : n * ∫⁻ d, f (randint d j n) ∂law = ∑ r ∈ range n, f r := by
  rw [lint_disc (.randint ..), tsum_eq_sum (s := range n) fun r q => by
    --> r : ℕ;  q : r ∉ range n  ⊢ f r * law {d | randint d j n = r} = 0
    simp [fun d => ((randint_lt d j p).trans_le (by simpa using q : _ ≤ r)).ne], mul_sum]
  --> ⊢ ∑ i ∈ range n, ↑n * (f i * law {d | randint d j n = i}) = ∑ r ∈ range n, f r
  refine sum_congr rfl fun r q => ?_
  --> r : ℕ;  q : r ∈ range n  ⊢ ↑n * (f r * law {d | randint d j n = r}) = f r
  rw [← ofReal_measureReal, law_randint j (mem_range.1 q), mul_comm]
  --> ⊢ f r * ofReal (1 / ↑n) * ↑n = f r
  simp [ENNReal.ofReal_inv_of_pos, ENNReal.inv_mul_cancel_right, p, p.ne']

#yield
theorem lint_rand' {n} (p : 0 < n) (j) {f : ℕ → Draw → ℝ≥0∞} (m : ∀ r, Measurable (f r)) (i : ∀ r d e, f r (mix (isNum j) d e) = f r d) :
    n * ∫⁻ d, f (randint d j n) d ∂law = ∑ r ∈ range n, ∫⁻ d, f r d ∂law := by
  simp [lint_mix' (isNum j) ((Disc.randint j n).measurable_bind m), i, ← lint_rand p j]

#yield
theorem lint_uniform (f : ℝ → Draw → ℝ≥0∞) (m : Measurable fun d => f (uniform d 0) (part d 0)) :
    ∫⁻ d, f (uniform d 0) (part d 0) ∂law = ∫⁻ u in Set.Icc 0 1, ∫⁻ d, f u (part d 0) ∂law := by
  have e (d e) : uniform (mix (isNum 0) d e) 0 = e ([], 0) := rfl
  have k := (m.comp (law_mix (isNum 0)).1).lintegral_prod_left' (μ := law) |>.comp (measurable_pi_lambda _ fun _ => measurable_id)
  --> k : Measurable ((fun y => ∫⁻ (x : Draw), ((fun d => f (uniform d 0) (part d 0)) ∘ fun x => mix (isNum 0) x.1 x.2) (x, y) ∂law) ∘ fun c x => id c)
  rw [lint_mix' (isNum 0) m, ← lintegral_subtype_comap measurableSet_Icc]
  --> ⊢ ∫⁻ (e : Draw), ∫⁻ (d : Draw), f (uniform (mix (isNum 0) d e) 0) (part (mix (isNum 0) d e) 0) ∂law ∂law = ∫⁻ (x : ↑(Set.Icc 0 1)), ∫⁻ (d : Draw), f (↑x) (part d 0) ∂law ∂Measure.comap Subtype.val ℙ
  simp only [Function.comp_def, e, part_isNum] at k ⊢
  --> k : Measurable fun x => ∫⁻ (x_1 : Draw), f (↑(id x)) (part x_1 0) ∂law
  … (left out)

#yield
theorem lint_slots (f : ℝ → ℝ≥0∞) : ∑ i ∈ range 16, ∫⁻ u in Set.Icc 0 1, f ((i + u) / 16) = 16 * ∫⁻ t in Set.Ioo 0 1, f t := by
  have (n : ℕ) : ∑ i ∈ range n, ∫⁻ u in Set.Ioc 0 1, f ((i + u) / 16) = ∫⁻ t in Set.Ioc (0 : ℝ) n, f (t / 16) := by
    induction n with
    --> ⊢ ∑ i ∈ range 0, ∫⁻ (u : ℝ) in Set.Ioc 0 1, f ((↑i + u) / 16) = ∫⁻ (t : ℝ) in Set.Ioc 0 ↑0, f (t / 16)
    | zero => simp
    | succ n ih =>
      --> ih : ∑ i ∈ range n, ∫⁻ (u : ℝ) in Set.Ioc 0 1, f ((↑i + u) / 16) = ∫⁻ (t : ℝ) in Set.Ioc 0 ↑n, f (t / 16)
      --> ⊢ ∑ i ∈ range (n + 1), … = ∫⁻ (t : ℝ) in Set.Ioc 0 ↑(n + 1), f (t / 16)
      rw [sum_range_succ, ih, eq_comm, ← Set.Ioc_union_Ioc_eq_Ioc n.cast_nonneg (by simp), lintegral_union (by simp) (by simp)]
      --> ⊢ (∫⁻ (a : ℝ) in Set.Ioc 0 ↑n, f (a / 16)) + ∫⁻ (a : ℝ) in Set.Ioc ↑n ↑(n + 1), f (a / 16) = (∫⁻ (t : ℝ) in Set.Ioc 0 ↑n, f (t / 16)) + ∫⁻ (u : ℝ) in Set.Ioc 0 1, f ((↑n + u) / 16)
      simp [← (measurePreserving_add_left _ (n : ℝ)).setLIntegral_comp_preimage_emb (measurableEmbedding_addLeft _) _ (.Ioc n _)]
  rw [← restrict_Ioc_eq_restrict_Icc, restrict_Ioo_eq_restrict_Ioc, this]
  --> ⊢ ∫⁻ (t : ℝ) in Set.Ioc 0 ↑16, f (t / 16) = 16 * ∫⁻ (t : ℝ) in Set.Ioc 0 1, f t
  simpa [div_eq_mul_inv] using MeasurePreserving.setLIntegral_comp_preimage_emb ⟨by fun_prop, Real.map_volume_mul_right (a := 16⁻¹) (by simp)⟩
    (measurableEmbedding_mulRight₀ (by simp)) f (.Ioc 0 1)

#yield
open Real in
theorem ville {G j} {g : ℕ → Draw → ℝ} (m : ∀ i, Measurable (g i)) (l : ∀ i, ∫⁻ d, ofReal (exp (g i d)) ∂law ≤ 1) (p : j ≤ G) (c) :
    law {d | ∃ n ≤ G, c < ∑ i ∈ Ico j n, g i (part d i)} ≤ ofReal (exp (-c)) := by
  have s (j c) : MeasurableSet {d | ∃ n ≤ G, c < ∑ i ∈ Ico j n, g i (part d i)} := Measurable.setOf (by fun_prop)
  obtain q | q := lt_or_ge c 0; /-> q : c < 0 -/ exact prob_le_one.trans (by simp [q.le])
  --> q : 0 ≤ c
  obtain rfl | p := p.eq_or_lt; /-> p : j ≤ j;  s : ∀ (j_1 : ℕ) (c : ℝ), MeasurableSet {d | ∃ n ≤ j, c < ∑ i ∈ Ico j_1 n, g i (part d i)}  ⊢ law {d | ∃ n ≤ j, c < ∑ i ∈ Ico j n, g i (part d i)} ≤ ofReal (rexp (-c)) -/ exact (measure_mono_null (t := ∅) (fun _ => by simp +contextual [q]) (by simp)).trans_le zero_le
  --> p : j < G
  rw [← lintegral_indicator_one (s ..), lint_mix' (inPart j) (measurable_one.indicator (s ..))]
  --> ⊢ ∫⁻ (e : Draw), ∫⁻ (d : Draw), ….indicator 1 (mix (inPart j) d e) ∂law ∂law ≤ ofReal (rexp (-c))
  grw [← one_mul (ofReal _), ← l j, ← (law_part j).lintegral_comp (m j).exp.ennreal_ofReal, ← lintegral_mul_const _ (by fun_prop)]
  --> ⊢ … ≤ ∫⁻ (a : Draw), ofReal (rexp (g j (part a j))) * ofReal (rexp (-c)) ∂law
  refine lintegral_mono fun e => ?_
  --> e : Draw  ⊢ … ≤ ofReal (rexp (g j (part e j))) * ofReal (rexp (-c))
  grw [← ENNReal.ofReal_mul (by positivity), ← exp_add, ← sub_eq_add_neg, ← neg_sub, ← ville m l p, ← lintegral_indicator_one (s ..)]
  --> ⊢ … ≤ ∫⁻ (a : Draw), {d | ∃ n ≤ G, c - g j (part e j) < ∑ i ∈ Ico j.succ n, g i (part d i)}.indicator 1 a ∂law
  refine lintegral_mono fun d => Set.indicator_apply_le' (fun ⟨n, p, h⟩ => ?_) (by simp)
  --> d : Draw;  x✝ : mix (inPart j) d e ∈ {d | ∃ n ≤ G, c < ∑ i ∈ Ico j n, g i (part d i)};  n : ℕ
  --> p : n ≤ G;  h : c < ∑ i ∈ Ico j n, g i (part (mix (inPart j) d e) i)
  --> ⊢ 1 (mix (inPart j) d e) ≤ {d | ∃ n ≤ G, c - g j (part e j) < ∑ i ∈ Ico j.succ n, g i (part d i)}.indicator 1 d
  rw [sum_eq_sum_Ico_succ_bot (by contrapose! h; simpa [h]), sum_congr rfl fun i p => by rw [part_inPart, if_neg (by grind)]] at h
  --> h : c < g j (part (mix (inPart j) d e) j) + ∑ i ∈ Ico (j + 1) n, g i (part d i)
  exact (Set.indicator_of_mem (a := d) (by exact ⟨n, p, by simpa [sub_lt_iff_lt_add'] using h⟩) 1).ge
termination_by G - j

#yield
open Real in
theorem log_sum_le {G} {f : ℕ → Draw → ℝ} {P : Draw → Prop} (m : ∀ i < G, Measurable (f i) ∧ ∀ d, 0 < f i d)
    (p : (1 : ℝ) / 10 ^ 9 < law.real {d | P d}) : ∃ d, P d ∧ ∀ n ≤ G, ∀ Y, 0 ≤ Y → ∑ i ∈ range n, ∫⁻ d, ofReal (f i d) ∂law ≤ ofReal Y →
      ∑ i ∈ range n, (Real.log (f i (part d i)) + 1) ≤ Y + 20.73 := by
  let I i := ∫⁻ d, ofReal (f i d) ∂law
  contrapose! p
  --> p : ∀ (d : Draw), P d → ∃ n ≤ G, ∃ Y, 0 ≤ Y ∧ ∑ i ∈ range n, ∫⁻ (d : Draw), ofReal (f i d) ∂law ≤ ofReal Y ∧ Y + 20.73 < ∑ i ∈ range n, (log (f i (part d i)) + 1)
  --> ⊢ law.real {d | P d} ≤ 1 / 10 ^ 9
  refine ENNReal.toReal_le_of_le_ofReal (by simp) <| (measure_mono fun d q => ?_).trans <| (ville
    (g := fun i d => if i < G ∧ I i ≠ ⊤ then Real.log (f i d) + 1 - (I i).toReal else 0) (fun i => ?_) (fun i => ?_) G.zero_le 20.73).trans (ENNReal.ofReal_mono ?_)
  --> d : Draw;  q : d ∈ {d | P d}
  --> ⊢ d ∈ {d | ∃ n ≤ G, 20.73 < ∑ i ∈ Ico 0 n, if i < G ∧ I i ≠ ∞ then log (f i (part d i)) + 1 - (I i).toReal else 0}
  · obtain ⟨n, p, Y, y, l, k⟩ := p d q
    --> n : ℕ;  p : n ≤ G;  Y : ℝ;  y : 0 ≤ Y
    --> l : ∑ i ∈ range n, ∫⁻ (d : Draw), ofReal (f i d) ∂law ≤ ofReal Y
    --> k : Y + 20.73 < ∑ i ∈ range n, (log (f i (part d i)) + 1)
    have t := ENNReal.sum_ne_top.1 (ne_top_of_le_ne_top (by simp) l)
    --> t : ∀ a ∈ range n, ∫⁻ (d : Draw), ofReal (f a d) ∂law ≠ ∞
    refine ⟨n, p, ?_⟩
    --> ⊢ 20.73 < ∑ i ∈ Ico 0 n, if i < G ∧ I i ≠ ∞ then log (f i (part d i)) + 1 - (I i).toReal else 0
    grw [sum_congr rfl fun i q => if_pos ⟨by grind, t i (by grind)⟩, ← range_eq_Ico, sum_sub_distrib, ← ENNReal.toReal_sum t, ENNReal.toReal_le_of_le_ofReal y l]
    --> ⊢ 20.73 < ∑ x ∈ range n, (log (f x (part d x)) + 1) - Y
    linarith
  --> i : ℕ  ⊢ Measurable fun d => if i < G ∧ I i ≠ ∞ then log (f i d) + 1 - (I i).toReal else 0
  · split_ifs with q; have := (m i q.1).1; /-> q : i < G ∧ I i ≠ ∞;  this : Measurable (f i)  ⊢ Measurable fun d => log (f i d) + 1 - (I i).toReal -/ all_goals fun_prop
  --> i : ℕ
  --> ⊢ ∫⁻ (d : Draw), ofReal (rexp (if i < G ∧ I i ≠ ∞ then log (f i d) + 1 - (I i).toReal else 0)) ∂law ≤ 1
  · split_ifs with q; swap; /-> q : ¬(i < G ∧ I i ≠ ∞)  ⊢ ∫⁻ (d : Draw), ofReal (rexp 0) ∂law ≤ 1 -/ simp
    --> q : i < G ∧ I i ≠ ∞  ⊢ ∫⁻ (d : Draw), ofReal (rexp (log (f i d) + 1 - (I i).toReal)) ∂law ≤ 1
    simp only [add_sub_assoc, exp_add, exp_log ((m i q.1).2 _), ENNReal.ofReal_mul' (exp_nonneg _)]
    --> ⊢ ∫⁻ (d : Draw), ofReal (f i d) * ofReal (rexp (1 - (I i).toReal)) ∂law ≤ 1
    grw [lintegral_mul_const' _ _ (by simp), show lintegral .. ≤ _ from (ENNReal.le_ofReal_iff_toReal_le q.2 (exp_nonneg ((I i).toReal - 1))).2 (by grw [← add_one_le_exp]; /-> ⊢ (I i).toReal ≤ (I i).toReal - 1 + 1 -/ simp)]
    --> ⊢ ofReal (rexp ((I i).toReal - 1)) * ofReal (rexp (1 - (I i).toReal)) ≤ 1
    simp [← ENNReal.ofReal_mul, exp_nonneg, ← exp_add]
  --> ⊢ rexp (-20.73) ≤ 1 / 10 ^ 9
  grw [← le_log_iff_exp_le, show (1 / 10 ^ 9 : ℝ) = 2 ^ 30 / 10 ^ 9 / 2 ^ 30 by norm_num, log_div, ← one_sub_inv_le_log_of_pos (x := _ / _), log_pow, log_two_lt_d9]
  --> ⊢ -20.73 ≤ 1 - (2 ^ 30 / 10 ^ 9)⁻¹ - ↑30 * 0.6931471808
  all_goals norm_num

#yield
variable {ι : Type} [Fintype ι] {F : (ι → ℝ) → ℝ≥0∞} {f : Draw → ι → ℤ} {h R : ℝ}

theorem le_lint_ball {c} (D : Fintype.card ι ≤ 64) (k : ∀ ξ, ‖ξ‖ ≤ 8 → c ≤ F ξ) : c ≤ ofReal 1.0000001 * ∫⁻ ξ, F ξ ∂gauss ι := by
  have m : MeasurableSet {ξ : ι → ℝ | ‖ξ‖ ≤ 8} := measurableSet_le measurable_norm measurable_const
  grw [← setLIntegral_le_lintegral _ F, ← setLIntegral_mono' m k, setLIntegral_const, mul_left_comm]
  --> ⊢ c ≤ c * (ofReal 1.0000001 * (gauss ι) {ξ | ‖ξ‖ ≤ 8})
  refine le_mul_of_one_le_right' ?_
  --> ⊢ 1 ≤ ofReal 1.0000001 * (gauss ι) {ξ | ‖ξ‖ ≤ 8}
  have a := measure_ge_le_exp_mul_mgf (μ := gaussianReal 0 1) 8 (t := 8) (by simp) (integrable_exp_mul_gaussianReal _)
  --> a : (gaussianReal 0 1).real {ω | 8 ≤ ω} ≤ exp (-8 * 8) * mgf (fun ω => ω) (gaussianReal 0 1) 8
  have b := measure_le_le_exp_mul_mgf (μ := gaussianReal 0 1) (-8) (t := -8) (by simp) (integrable_exp_mul_gaussianReal _)
  --> b : (gaussianReal 0 1).real {ω | ω ≤ -8} ≤ exp (- -8 * -8) * mgf (fun ω => ω) (gaussianReal 0 1) (-8)
  have e : exp (32 * -1) ≤ (1 / 2) ^ 32 := (Real.exp_nat_mul _ 32).trans_le (by grw [Real.exp_neg_one_lt_half])
  have : 1 - 1e-9 ≤ (gaussianReal 0 1).real (.Icc (-8) 8) := by
    have := probReal_univ (μ := gaussianReal 0 1) |>.ge
    --> this : 1 ≤ (gaussianReal 0 1).real Set.univ
    grw [show .univ = {x : ℝ | 8 ≤ x} ∪ {x | x ≤ -8} ∪ .Icc (-8) 8 by clear * -; grind, measureReal_union_le, measureReal_union_le, a, b] at this
    --> this : 1 ≤ exp (-8 * 8) * mgf (fun ω => ω) (gaussianReal 0 1) 8 + exp (- -8 * -8) * mgf (fun ω => ω) (gaussianReal 0 1) (-8) + (gaussianReal 0 1).real (Set.Icc (-8) 8)
    norm_num [mgf_fun_id_gaussianReal, ← Real.exp_add] at this e ⊢; /-> this : 1 ≤ exp (-32) + exp (-32) + (gaussianReal 0 1).real (Set.Icc (-8) 8);  e : exp (-32) ≤ 1 / 4294967296  ⊢ 999999999 / 1000000000 ≤ (gaussianReal 0 1).real (Set.Icc (-8) 8) -/ linarith
  rw [show {ξ : ι → ℝ | ‖ξ‖ ≤ 8} = .pi .univ fun _ => .Icc (-8) 8 by ext; /-> x✝ : ι → ℝ  ⊢ x✝ ∈ {ξ | ‖ξ‖ ≤ 8} ↔ x✝ ∈ Set.univ.pi fun x => Set.Icc (-8) 8 -/ simp [pi_norm_le_iff_of_nonneg, abs_le, -Set.pi_univ_Icc],
    Measure.pi_pi, prod_const, ← ofReal_measureReal, ← ENNReal.ofReal_pow (by positivity), ← ENNReal.ofReal_mul (by positivity)]
  --> ⊢ 1 ≤ ofReal (1.0000001 * (gaussianReal 0 1).real (Set.Icc (-8) 8) ^ #univ)
  grw [← this, ← pow_le_pow_of_le_one (by norm_num) (by norm_num) (show #univ ≤ _ from D)]
  --> ⊢ 1 ≤ ofReal (1.0000001 * (1 - 1e-9) ^ 64)
  all_goals norm_num

#yield
theorem White.step (w : White h f) (h0 : 0 < h) (r : 1 < R) (p : h ^ 2 * R ^ 2 ≤ 0.8) (m : Measurable F) :
    ∫⁻ d, ∫⁻ ξ, F (√(1 - 1 / R ^ 2) • pt h (f d) + R⁻¹ • ξ) ∂gauss ι ∂law ≤ ofReal (exp (Fintype.card ι * 4e-10)) * ∫⁻ u, F u ∂gauss ι := by
  have t : 0 < 1 - 1 / R ^ 2 := by grw [← r]; /-> ⊢ 0 ≤ 1 - 1 / 1 ^ 2 -/ simp
  have e : √(1 - (1 - 1 / R ^ 2)) = R⁻¹ := by simp [zero_le_one.trans r.le]
  have s : 1 - 1 / R ^ 2 < 1 := sub_lt_self _ (by positivity)
  have := (w.samples (κ := Unit)).bridge (lat_quad _ _ h0 s (by simpa)) s ⟨t.le, le_rfl⟩ (m.comp (measurable_const_smul (√(1 - 1 / R ^ 2))⁻¹))
  --> this : ∫⁻ (d : Draw), (some (f d)).elim 0 fun Y => ∫⁻ (ξ : ι → ℝ), (F ∘ fun x => (√(1 - 1 / R ^ 2))⁻¹ • x) ((1 - 1 / R ^ 2) • pt h Y + √((1 - 1 / R ^ 2) * (1 - (1 - 1 / R ^ 2))) • ξ) ∂gauss ι ∂law ≤ ofReal (exp (↑(Fintype.card ι) * 2e-10 + ↑(Fintype.card ι) * 2e-10)) * ∫⁻ (u : ι → ℝ), ofReal (quad 0 0 (1 - 1 / R ^ 2) (√(1 - 1 / R ^ 2) • u)) * (F ∘ fun x => (√(1 - 1 / R ^ 2))⁻¹ • x) (√(1 - 1 / R ^ 2) • u) ∂gauss ι
  generalize 1 - 1 / R ^ 2 = T at *
  --> T : ℝ;  t : 0 < T;  e : √(1 - T) = R⁻¹;  s : T < 1
  --> this : ∫⁻ (d : Draw), (some (f d)).elim 0 fun Y => ∫⁻ (ξ : ι → ℝ), (F ∘ fun x => (√T)⁻¹ • x) (T • pt h Y + √(T * (1 - T)) • ξ) ∂gauss ι ∂law ≤ … * ∫⁻ (u : ι → ℝ), ofReal (quad 0 0 T (√T • u)) * (F ∘ fun x => (√T)⁻¹ • x) (√T • u) ∂gauss ι
  --> ⊢ ∫⁻ (d : Draw), ∫⁻ (ξ : ι → ℝ), F (√T • pt h (f d) + R⁻¹ • ξ) ∂gauss ι ∂law ≤ …
  rw [← mul_add, show (2e-10 + 2e-10 : ℝ) = 4e-10 by norm_num] at this
  --> this : … ≤ ofReal (exp (↑(Fintype.card ι) * 4e-10)) * …
  simpa [quad, smul_smul, e, t.le, t.ne', inv_mul_eq_div] using this

#yield
theorem White.jitter (w : White h f) (h0 : 0 < h) (r : 1 < R) (p : h ^ 2 * R ^ 2 ≤ 0.8) (L) : Disc (fun d => jitter h R L (f <| part d ·)) ∧
    ∀ F : _ → ℝ≥0∞, Measurable F → ∫⁻ d, ∫⁻ ξ, F (jitter h R L (f <| part d ·) + (R ^ L)⁻¹ • ξ) ∂gauss ι ∂law ≤
      ofReal (exp (Fintype.card ι * 4e-10)) ^ L * ∫⁻ u, F u ∂gauss ι := by
  induction L with
  --> ⊢ (Disc fun d => Dice.jitter h R 0 fun x => f (part d x)) ∧ ∀ (F : (ι → ℝ) → ℝ≥0∞), Measurable F → ∫⁻ (d : Draw), ∫⁻ (ξ : ι → ℝ), F ((Dice.jitter h R 0 fun x => f (part d x)) + (R ^ 0)⁻¹ • ξ) ∂gauss ι ∂law ≤ … ^ 0 * ∫⁻ (u : ι → ℝ), F u ∂gauss ι
  | zero => simp [Dice.jitter, Disc.const]
  | succ L ih =>
    --> ih : (Disc fun d => Dice.jitter h R L fun x => f (part d x)) ∧ ∀ (F : (ι → ℝ) → ℝ≥0∞), Measurable F → ∫⁻ (d : Draw), ∫⁻ (ξ : ι → ℝ), F ((Dice.jitter h R L fun x => f (part d x)) + (R ^ L)⁻¹ • ξ) ∂gauss ι ∂law ≤ ofReal (exp (↑(Fintype.card ι) * 4e-10)) ^ L * ∫⁻ (u : ι → ℝ), F u ∂gauss ι
    --> ⊢ (Disc fun d => Dice.jitter h R (L + 1) fun x => f (part d x)) ∧ ∀ (F : (ι → ℝ) → ℝ≥0∞), Measurable F → ∫⁻ (d : Draw), ∫⁻ (ξ : ι → ℝ), F ((Dice.jitter h R (L + 1) fun x => f (part d x)) + (R ^ (L + 1))⁻¹ • ξ) ∂gauss ι ∂law ≤ … ^ (L + 1) * ∫⁻ (u : ι → ℝ), F u ∂gauss ι
    have e (k : ℕ → ι → ℤ) : Dice.jitter h R (L + 1) k = Dice.jitter h R L k + (R ^ L)⁻¹ • √(1 - 1 / R ^ 2) • pt h (k L) := by
      simp only [Dice.jitter, sum_range_succ]; /-> ⊢ √(1 - 1 / R ^ 2) • (∑ l ∈ range L, (R ^ l)⁻¹ • pt h (k l) + (R ^ L)⁻¹ • pt h (k L)) = √(1 - 1 / R ^ 2) • ∑ l ∈ range L, (R ^ l)⁻¹ • pt h (k l) + … -/ module
    have i (d e) : Dice.jitter h R L (f <| part (mix (inPart L) d e) ·) = Dice.jitter h R L (f <| part d ·) :=
      congrArg (√_ • ·) (sum_congr rfl fun l p => by simp [(mem_range.1 p).ne])
    simp only [e]
    --> ⊢ (Disc fun d => (Dice.jitter h R L fun x => f (part d x)) + (R ^ L)⁻¹ • √(1 - 1 / R ^ 2) • pt h (f (part d L))) ∧ ∀ (F : (ι → ℝ) → ℝ≥0∞), Measurable F → ∫⁻ (d : Draw), ∫⁻ (ξ : ι → ℝ), F ((Dice.jitter h R L fun x => f (part d x)) + (R ^ L)⁻¹ • √(1 - 1 / R ^ 2) • pt h (f (part d L)) + (R ^ (L + 1))⁻¹ • ξ) ∂gauss ι ∂law ≤ …
    have d := ih.1.bind fun y => (w.1.part L).map (y + (R ^ L)⁻¹ • √(1 - 1 / R ^ 2) • pt h ·)
    --> d : Disc fun d => (Dice.jitter h R L fun x => f (part d x)) + (R ^ L)⁻¹ • √(1 - 1 / R ^ 2) • pt h (f (part d L))
    refine ⟨d, fun F m => ?_⟩
    --> F : (ι → ℝ) → ℝ≥0∞;  m : Measurable F
    grw [lintegral_mix (inPart L) (d.map fun y => ∫⁻ ξ, F (y + _ • ξ) ∂gauss ι).measurable, pow_succ' (ofReal _), mul_assoc, ← ih.2 F m,
      ← lintegral_const_mul' _ _ (by simp)]
    --> ⊢ ∫⁻ (d : Draw), ∫⁻ (e : Draw), ∫⁻ (ξ : ι → ℝ), F ((Dice.jitter h R L fun x => f (part (mix (inPart L) d e) x)) + (R ^ L)⁻¹ • √(1 - 1 / R ^ 2) • pt h (f (part (mix (inPart L) d e) L)) + (R ^ (L + 1))⁻¹ • ξ) ∂gauss ι ∂law ∂law ≤ ∫⁻ (a : Draw), … * ∫⁻ (ξ : ι → ℝ), F ((Dice.jitter h R L fun x => f (part a x)) + (R ^ L)⁻¹ • ξ) ∂gauss ι ∂law
    refine lintegral_mono fun d => le_of_eq_of_le ?_ (w.step h0 r p (by fun_prop))
    --> d : Draw
    --> ⊢ … = ∫⁻ (d_1 : Draw), ∫⁻ (ξ : ι → ℝ), F ((Dice.jitter h R L fun x => f (part d x)) + (R ^ L)⁻¹ • (√(1 - 1 / R ^ 2) • pt h (f d_1) + R⁻¹ • ξ)) ∂gauss ι ∂law
    simp only [i]
    --> ⊢ ∫⁻ (e : Draw), ∫⁻ (ξ : ι → ℝ), F (… + (R ^ L)⁻¹ • √(1 - 1 / R ^ 2) • pt h (f (part (mix (inPart L) d e) L)) + (R ^ (L + 1))⁻¹ • ξ) ∂gauss ι ∂law = ∫⁻ (d_1 : Draw), ∫⁻ (ξ : ι → ℝ), F ((Dice.jitter h R L fun x => f (part d x)) + …) ∂gauss ι ∂law
    simpa [smul_smul, add_assoc, pow_succ' R L, -one_div] using (law_part L).lintegral_comp (w.1.map fun Y =>
      ∫⁻ ξ, F (Dice.jitter h R L (f <| part d ·) + (R ^ L)⁻¹ • (√(1 - 1 / R ^ 2) • pt h Y + R⁻¹ • ξ)) ∂gauss ι).measurable

#yield
theorem Samples.jitter {o e L s t c} {n : ℕ} (k : Samples e h L o) (w : White h f) (h0 : 0 < h) (r : 1 < R) (p : h ^ 2 * R ^ 2 ≤ 0.8)
    (l : Lat h s L) (s1 : s < 1) (q : t ∈ Set.Icc 0 s) (m : Measurable F) (hc : c ^ 2 = √(t * (1 - t)) ^ 2)
    (e1 : e ≤ 5e-7) (D : Fintype.card ι ≤ 64) (N : n ≤ 20) :
    ∫⁻ d, (o (part d 0)).elim 0 (fun Y => ∫⁻ ξ, F (t • pt h Y + c • (jitter h R n (f <| part (part d 2) ·) + (R ^ n)⁻¹ • ξ)) ∂gauss ι) ∂law ≤
      ofReal 1.0000015 * ∫⁻ u, ofReal (L t (√t • u)) * F (√t • u) ∂gauss ι := by
  obtain ⟨d, j⟩ := w.jitter h0 r p n
  --> d : Disc fun d => Dice.jitter h R n fun x => f (part d x)
  --> j : ∀ (F : (ι → ℝ) → ℝ≥0∞), Measurable F → ∫⁻ (d : Draw), ∫⁻ (ξ : ι → ℝ), F ((Dice.jitter h R n fun x => f (part d x)) + (R ^ n)⁻¹ • ξ) ∂gauss ι ∂law ≤ ofReal (exp (↑(Fintype.card ι) * 4e-10)) ^ n * ∫⁻ (u : ι → ℝ), F u ∂gauss ι
  have : ofReal (exp (Fintype.card ι * 4e-10)) ^ n * ofReal (exp (e + Fintype.card ι * 2e-10)) ≤ ofReal 1.0000015 := by
    grw [← ENNReal.ofReal_pow (by positivity), ← ENNReal.ofReal_mul (by positivity), ← Real.exp_nat_mul, ← Real.exp_add, N, D, e1,
      Real.exp_bound_div_one_sub_of_interval] <;> norm_num
  let G (o : Option _) y := o.elim 0 fun Y => ∫⁻ ξ, F (t • pt h Y + c • (y + (R ^ n)⁻¹ • ξ)) ∂gauss ι
  grw [← this, mul_assoc, ← k.bridge l s1 q m, ← lintegral_const_mul' _ _ (by simp)]
  --> ⊢ … ≤ ∫⁻ (a : Draw), ofReal (exp (↑(Fintype.card ι) * 4e-10)) ^ n * (o a).elim 0 fun Y => ∫⁻ (ξ : ι → ℝ), F (t • pt h Y + √(t * (1 - t)) • ξ) ∂gauss ι ∂law
  refine (lintegral_mix (inPart 2) ((k.1.part 0).bind fun o => (d.part 2).map (G o)).measurable).trans_le ?_
  --> ⊢ ∫⁻ (d : Draw), ∫⁻ (e : Draw), G (o (part (mix (inPart 2) d e) 0)) (Dice.jitter h R n fun x => f (part (part (mix (inPart 2) d e) 2) x)) ∂law ∂law ≤ …
  refine (lintegral_mono fun e => ?_).trans_eq ((law_part 0).lintegral_comp 
    ((k.1.map fun o => o.elim 0 fun Y => ∫⁻ ξ, F (t • pt h Y + √(t * (1 - t)) • ξ) ∂gauss ι).measurable.const_mul _))
  --> k : Samples e✝ h L o;  e1 : e✝ ≤ 5e-7
  --> this : … * ofReal (exp (e✝ + ↑(Fintype.card ι) * 2e-10)) ≤ ofReal 1.0000015;  e : Draw
  --> ⊢ ∫⁻ (e_1 : Draw), G (o (part (mix (inPart 2) e e_1) 0)) (Dice.jitter h R n fun x => f (part (part (mix (inPart 2) e e_1) 2) x)) ∂law ≤ … * (o (part e 0)).elim 0 …
  refine (lintegral_congr fun _ => ?_).trans_le (((law_part 2).lintegral_comp (d.map (G (o (part e 0)))).measurable).trans_le ?_)
  --> ⊢ G (o (part (mix (inPart 2) e x✝) 0)) (Dice.jitter h R n fun x => f (part (part (mix (inPart 2) e x✝) 2) x)) = G (o (part e 0)) (Dice.jitter h R n fun x => f (part (part x✝ 2) x))
  · simp [G]
  --> ⊢ ∫⁻ (b : Draw), G (o (part e 0)) (Dice.jitter h R n fun x => f (part b x)) ∂law ≤ …
  obtain _ | Y := o (part e 0); /-> ⊢ ∫⁻ (b : Draw), G none … ∂law ≤ … * none.elim 0 … -/ · simp [G]
  --> Y : ι → ℤ  ⊢ ∫⁻ (b : Draw), G (some Y) … ∂law ≤ … * (some Y).elim 0 …
  refine (j (fun y => F (t • pt h Y + c • y)) (by fun_prop)).trans_eq (congrArg _ ?_)
  --> ⊢ ∫⁻ (u : ι → ℝ), F (t • pt h Y + c • u) ∂gauss ι = …
  obtain rfl | rfl := sq_eq_sq_iff_eq_or_eq_neg.1 hc; /-> hc : √(t * (1 - t)) ^ 2 = √(t * (1 - t)) ^ 2  ⊢ ∫⁻ (u : ι → ℝ), F (t • pt h Y + √(t * (1 - t)) • u) ∂gauss ι = … -/ rfl
  --> hc : (-√(t * (1 - t))) ^ 2 = √(t * (1 - t)) ^ 2
  --> ⊢ ∫⁻ (u : ι → ℝ), F (t • pt h Y + -√(t * (1 - t)) • u) ∂gauss ι = …
  refine .trans ?_ ((measurePreserving_pi (fun _ => gaussianReal 0 1) _ fun _ => ⟨measurable_neg, by simp [gaussianReal_map_neg]⟩).lintegral_comp (by fun_prop))
  --> ⊢ … = ∫⁻ (a : ι → ℝ), F (t • pt h Y + √(t * (1 - t)) • fun i => -a i) ∂Measure.pi fun x => gaussianReal 0 1
  simp [← Pi.neg_def]

#yield
end Lo.Dice

end
end

section -- Lo.Near



/-! A record's columns are those of the chain, and hardly depend on the last bits of the point. -/

noncomputable section
namespace Lo.Test
open Finset Matrix Dice

variable {σ ι κ : Type} [Fintype ι] [Fintype κ] [DecidableEq κ] {T : ℝ}

theorem abs_dot (D : Fintype.card ι ≤ 64) (u w : ι → ℝ) : |u ⬝ᵥ w| ≤ 64 * (‖u‖ * ‖w‖) := by
  grw [dotProduct, ← Real.norm_eq_abs, norm_sum_le, norm_mul_le, norm_le_pi_norm u, norm_le_pi_norm w, sum_const, card_univ, D]; /-> ⊢ 64 • (‖u‖ * ‖w‖) ≤ 64 * (‖u‖ * ‖w‖) -/ simp

#yield
theorem abs_prec (D : Fintype.card ι ≤ 64) {U : Matrix ι κ ℝ} (b : ∑ c, ∑ a, U a c ^ 2 ≤ 160) (p : 0 ≤ T) (u w) :
    |u ᵥ* U ⬝ᵥ (1 + T • (Uᵀ * U))⁻¹ *ᵥ (w ᵥ* U)| ≤ 10240 * (‖u‖ * ‖w‖) := by
  classical
  have k (u) : ∑ c, (u ᵥ* U) c ^ 2 ≤ 64 * (‖u‖ * ‖u‖) * 160 := by
    grw [← b, ← abs_dot D, ← le_abs_self, mul_sum]
    --> ⊢ ∑ c, (u ᵥ* U) c ^ 2 ≤ ∑ i, u ⬝ᵥ u * ∑ a, U a i ^ 2
    exact sum_le_sum fun c _ => (sum_mul_sq_le_sq_mul_sq ..).trans (by simp [dotProduct, sq])
  have e : (1 + T • (Uᵀ * U)) *ᵥ (1 + T • (Uᵀ * U))⁻¹ *ᵥ (w ᵥ* U) = w ᵥ* U := by simp [(prec_pos U p).det_pos'.ne']
  generalize (1 + T • (Uᵀ * U))⁻¹ *ᵥ _ = c at e ⊢
  --> c : κ → ℝ;  e : (1 + T • (Uᵀ * U)) *ᵥ c = w ᵥ* U  ⊢ |u ᵥ* U ⬝ᵥ c| ≤ 10240 * (‖u‖ * ‖w‖)
  have : c ⬝ᵥ c ≤ w ᵥ* U ⬝ᵥ w ᵥ* U := by
    have : 0 ≤ c ⬝ᵥ (T • (Uᵀ * U)) *ᵥ c := ((AMP.psd_gram Uᵀ).smul p).dotProduct_mulVec_nonneg c
    simp only [← e, add_mulVec, one_mulVec, add_dotProduct, dotProduct_add, dotProduct_comm _ c]
    --> ⊢ c ⬝ᵥ c ≤ c ⬝ᵥ c + c ⬝ᵥ (T • (Uᵀ * U)) *ᵥ c + (c ⬝ᵥ (T • (Uᵀ * U)) *ᵥ c + (T • (Uᵀ * U)) *ᵥ c ⬝ᵥ (T • (Uᵀ * U)) *ᵥ c)
    linarith [dot0 ((T • (Uᵀ * U)) *ᵥ c)]
  simp only [dotProduct, ← sq] at this ⊢
  --> this : ∑ x, c x ^ 2 ≤ ∑ x, (w ᵥ* U) x ^ 2  ⊢ |∑ i, (u ᵥ* U) i * c i| ≤ 10240 * (‖u‖ * ‖w‖)
  exact abs_le_of_sq_le_sq (by grw [sum_mul_sq_le_sq_mul_sq, this, k, k]; linarith) (by positivity)

#yield
theorem quad_near (D : Fintype.card ι ≤ 64) {U : Matrix ι κ ℝ} {φ y z} (a : ‖φ‖ ≤ 32) (b : ∑ c, ∑ a, U a c ^ 2 ≤ 160) (p : T ∈ Set.Icc 0 1)
    (hy : ‖y‖ ≤ 65) (hz : ‖z‖ ≤ 65) (d : ‖y - z‖ ≤ 1 / 2 ^ 117) : quad φ U T z ≤ (1 + 1 / 2 ^ 97) * quad φ U T y ∧
      ∀ i, |quadGrad φ U T y i| ≤ 2 ^ 20 ∧ |quadGrad φ U T y i - quadGrad φ U T z i| ≤ 1 / 2 ^ 97 := by
  classical
  have k := abs_prec D b (sub_nonneg.2 p.2)
  --> k : ∀ (u w : ι → ℝ), |u ᵥ* U ⬝ᵥ (1 + (1 - T) • (Uᵀ * U))⁻¹ *ᵥ w ᵥ* U| ≤ 10240 * (‖u‖ * ‖w‖)
  have n {y} (h : ‖y‖ ≤ 65) : ‖y - T • φ‖ ≤ 97 := by grw [norm_sub_le, norm_smul_of_nonneg p.1, p.2, a, h]; /-> ⊢ 65 + 1 * 32 ≤ 97 -/ norm_num
  have k1 := k (y - z) (y - T • φ); have k2 := k (z - T • φ) (y - z); have k3 := abs_dot D φ (y - z)
  --> k1 : |(y - z) ᵥ* U ⬝ᵥ (1 + (1 - T) • (Uᵀ * U))⁻¹ *ᵥ (y - T • φ) ᵥ* U| ≤ 10240 * (‖y - z‖ * ‖y - T • φ‖)
  --> k2 : |(z - T • φ) ᵥ* U ⬝ᵥ (1 + (1 - T) • (Uᵀ * U))⁻¹ *ᵥ (y - z) ᵥ* U| ≤ 10240 * (‖z - T • φ‖ * ‖y - z‖)
  --> k3 : |φ ⬝ᵥ (y - z)| ≤ 64 * (‖φ‖ * ‖y - z‖)
  grw [d] at k1 k2 k3; grw [n hy] at k1; grw [n hz] at k2; grw [a] at k3
  --> k1 : |(y - z) ᵥ* U ⬝ᵥ (1 + (1 - T) • (Uᵀ * U))⁻¹ *ᵥ (y - T • φ) ᵥ* U| ≤ 10240 * (1 / 2 ^ 117 * 97)
  --> k2 : |(z - T • φ) ᵥ* U ⬝ᵥ (1 + (1 - T) • (Uᵀ * U))⁻¹ *ᵥ (y - z) ᵥ* U| ≤ 10240 * (97 * (1 / 2 ^ 117))
  --> k3 : |φ ⬝ᵥ (y - z)| ≤ 64 * (32 * (1 / 2 ^ 117))
  refine ⟨?_, fun i => ?_⟩
  --> ⊢ quad φ U T z ≤ (1 + 1 / 2 ^ 97) * quad φ U T y
  · grw [quad, quad, mul_left_comm, ← show Real.exp (10 ^ 6 / 2 ^ 117) ≤ 1 + 1 / 2 ^ 97 by
      grw [Real.exp_bound_div_one_sub_of_interval] <;> norm_num, ← Real.exp_add]
    --> ⊢ √(1 + Uᵀ * U).det / √(1 + (1 - T) • (Uᵀ * U)).det * Real.exp (φ ⬝ᵥ z - T * φ ⬝ᵥ φ / 2 - (z - T • φ) ᵥ* U ⬝ᵥ (1 + (1 - T) • (Uᵀ * U))⁻¹ *ᵥ (z - T • φ) ᵥ* U / 2) ≤ √(1 + Uᵀ * U).det / √(1 + (1 - T) • (Uᵀ * U)).det * Real.exp (10 ^ 6 / 2 ^ 117 + (φ ⬝ᵥ y - T * φ ⬝ᵥ φ / 2 - (y - T • φ) ᵥ* U ⬝ᵥ (1 + (1 - T) • (Uᵀ * U))⁻¹ *ᵥ (y - T • φ) ᵥ* U / 2))
    gcongr
    --> ⊢ φ ⬝ᵥ z - T * φ ⬝ᵥ φ / 2 - … ≤ 10 ^ 6 / 2 ^ 117 + …
    simp only [sub_vecMul, mulVec_sub, dotProduct_sub, sub_dotProduct, abs_le] at k1 k2 k3 ⊢
    --> k3 : -(64 * (32 * (1 / 2 ^ 117))) ≤ φ ⬝ᵥ y - φ ⬝ᵥ z ∧ φ ⬝ᵥ y - φ ⬝ᵥ z ≤ 64 * (32 * (1 / 2 ^ 117))
    --> ⊢ (long)
    linarith
  --> i : ι
  have k1 := k (Pi.single i 1) (y - T • φ); have k2 := k (Pi.single i 1) (z - y)
  --> k1 : |Pi.single i 1 ᵥ* U ⬝ᵥ …| ≤ 10240 * (‖Pi.single i 1‖ * ‖y - T • φ‖)
  --> k2 : |Pi.single i 1 ᵥ* U ⬝ᵥ (1 + (1 - T) • (Uᵀ * U))⁻¹ *ᵥ (z - y) ᵥ* U| ≤ 10240 * (‖Pi.single i 1‖ * ‖z - y‖)
  grw [n hy] at k1; grw [norm_sub_rev, d] at k2
  --> k1 : |Pi.single i 1 ᵥ* U ⬝ᵥ (1 + (1 - T) • (Uᵀ * U))⁻¹ *ᵥ (y - T • φ) ᵥ* U| ≤ 10240 * (‖Pi.single i 1‖ * 97)
  --> k2 : |Pi.single i 1 ᵥ* U ⬝ᵥ (1 + (1 - T) • (Uᵀ * U))⁻¹ *ᵥ (z - y) ᵥ* U| ≤ 10240 * (‖Pi.single i 1‖ * (1 / 2 ^ 117))
  simp only [← dotProduct_mulVec, single_one_dotProduct, Pi.norm_single, sub_vecMul, mulVec_sub, Pi.sub_apply, quadGrad,
    sub_sub_sub_cancel_left, sub_sub_sub_cancel_right] at k1 k2 ⊢
  --> k1 : |(U *ᵥ (1 + (1 - T) • (Uᵀ * U))⁻¹ *ᵥ y ᵥ* U) i - (U *ᵥ (1 + (1 - T) • (Uᵀ * U))⁻¹ *ᵥ (T • φ) ᵥ* U) i| ≤ 10240 * (‖1‖ * 97)
  --> k2 : |(U *ᵥ (1 + (1 - T) • (Uᵀ * U))⁻¹ *ᵥ z ᵥ* U) i - (U *ᵥ (1 + (1 - T) • (Uᵀ * U))⁻¹ *ᵥ y ᵥ* U) i| ≤ 10240 * (‖1‖ * (1 / 2 ^ 117))
  --> ⊢ |φ i - ((U *ᵥ (1 + (1 - T) • (Uᵀ * U))⁻¹ *ᵥ y ᵥ* U) i - (U *ᵥ (1 + (1 - T) • (Uᵀ * U))⁻¹ *ᵥ (T • φ) ᵥ* U) i)| ≤ 2 ^ 20 ∧ |(U *ᵥ (1 + (1 - T) • (Uᵀ * U))⁻¹ *ᵥ z ᵥ* U) i - (U *ᵥ (1 + (1 - T) • (Uᵀ * U))⁻¹ *ᵥ y ᵥ* U) i| ≤ 1 / 2 ^ 97
  grw [k2, abs_sub, k1, ← Real.norm_eq_abs, norm_le_pi_norm φ, a]; /-> ⊢ 32 + 10240 * (‖1‖ * 97) ≤ 2 ^ 20 ∧ 10240 * (‖1‖ * (1 / 2 ^ 117)) ≤ 1 / 2 ^ 97 -/ norm_num

#yield
theorem sum_near {s : Finset ℕ} {p q v w : ℕ → ℝ} {η V δ : ℝ} (e0 : 0 ≤ η) (v0 : 0 ≤ V) (d0 : 0 ≤ δ) (p1 : ∑ x ∈ s, |p x| ≤ 1)
    (h : ∀ x ∈ s, |p x - q x| ≤ |p x| * η) (k : ∀ x, p x ≠ 0 → |v x| ≤ V ∧ |v x - w x| ≤ δ) :
    ∑ x ∈ s, |p x * v x| ≤ V ∧ ∑ x ∈ s, |p x * v x - q x * w x| ≤ η * (V + δ) + δ := by
  constructor <;> refine le_trans ?_ (mul_le_of_le_one_left (by positivity) p1) <;> rw [sum_mul] <;> gcongr with x m <;> specialize h x m <;>
    (by_cases z : p x = 0; simp [z, show q x = 0 by simpa [z] using h]) <;> obtain ⟨a, b⟩ := k x z
  --> x : ℕ;  h : |p x - q x| ≤ |p x| * η;  m : x ∈ s;  z : ¬p x = 0;  a : |v x| ≤ V;  b : |v x - w x| ≤ δ
  --> ⊢ |p x * v x| ≤ |p x| * V
  · grw [abs_mul, a]
  --> x : ℕ;  h : |p x - q x| ≤ |p x| * η;  m : x ∈ s;  z : ¬p x = 0;  a : |v x| ≤ V;  b : |v x - w x| ≤ δ
  --> ⊢ |p x * v x - q x * w x| ≤ |p x| * (η * (V + δ) + δ)
  · grw [show p x * v x - q x * w x = (p x - q x) * (v x - (v x - w x)) + p x * (v x - w x) by ring, abs_add_le, abs_mul, abs_mul, h, b, abs_sub, a, b]
    --> ⊢ |p x| * η * (V + δ) + |p x| * δ ≤ |p x| * (η * (V + δ) + δ)
    linarith

#yield
variable {F : Fmt} {C : Chain σ (Fin F.D)} {n t : ℕ} {s : σ} {R : Rec} {ε u : ℝ} {y z : Fin F.D → ℝ}

theorem moment_mem (p : u ∈ Set.Icc 0 1) : moment t u ∈ Set.Icc 0 1 :=
  unitInterval.div_mem (by grw [← p.1]; positivity) (by simp) (by grw [p.2]; norm_cast; /-> ⊢ t / 2 % 16 + 1 ≤ 16 -/ omega)

#yield
theorem tot0 (c : C.Sound ε) (ω) : 0 ≤ C.tot n T ω := sum_nonneg fun _ _ => mul_nonneg (c.m0 ..) ((c.harm ..).1 ..)

#yield
theorem post0 (c : C.Sound ε) (ω x) : 0 ≤ C.post n T ω x := div_nonneg (mul_nonneg (c.m0 ..) ((c.harm ..).1 ..)) (tot0 c ω)

#yield
theorem post_mul (c : C.Sound ε) (ω) {x} (p : x ∈ range (C.K n)) : C.post n T ω x * C.tot n T ω = C.m n ω.1 x * C.L n ω.1 x T ω.2 :=
  div_mul_cancel_of_imp fun h => (sum_eq_zero_iff_of_nonneg fun _ _ => mul_nonneg (c.m0 ..) ((c.harm ..).1 ..)).1 h x p

#yield
def Fmt.Twin (F : Fmt) (y z : Fin F.D → ℝ) := ‖√F.τ • y‖ ≤ 65 ∧ ‖√F.τ • z‖ ≤ 65 ∧ ‖√F.τ • y - √F.τ • z‖ ≤ 1 / 2 ^ 117

theorem Fmt.Twin.symm (h : F.Twin y z) : F.Twin z y := ⟨h.2.1, h.1, (norm_sub_rev ..).trans_le h.2.2⟩

#yield
namespace Fmt.Shows
variable (h : F.Shows C n s R)
include h

theorem sum_m (f : ℕ → ℝ) : ∑ x ∈ range (C.K n), C.m n s x * f x = ∑ j ∈ range R.cnt, Real.exp (-R.lg j / 2 ^ 27) * f (R.pos j) := by
  rw [← sum_fiberwise_of_maps_to fun j p => mem_range.2 (h.atom j (mem_range.1 p)).1]
  --> ⊢ … = ∑ j ∈ range (C.K n), ∑ i ∈ range R.cnt with R.pos i = j, Real.exp (-↑(R.lg i) / 2 ^ 27) * f (R.pos i)
  simp +contextual only [h.m, sum_filter, sum_mul, ite_mul, zero_mul]

#yield
theorem sum_post (e : √F.τ • y = F.point t u R) (f : ℕ → ℝ) :
    ∑ x ∈ range (C.K n), C.post n (moment t u) (s, y) x * f x = ∑ j ∈ range R.cnt, F.post t u R j * f (R.pos j) := by
  simp +contextual only [Chain.post, Chain.tot, post, mass, time, mul_div_assoc, mul_assoc, h.sum_m, fun j p => h.L j (mem_range.1 p), e]

#yield
theorem sum_b (e : √F.τ • y = F.point t u R) (f : ℕ → ℝ) (a) :
    ∑ x ∈ range (C.K n), C.b n (moment t u) (s, y) x a * f x = ∑ j ∈ range R.cnt, F.col t u R j a * f (R.pos j) := by
  simp +contextual [-mem_range, Chain.b, col, grad, time, mul_assoc, h.sum_post e, fun j p => h.v j (mem_range.1 p), e]

#yield
variable (D : F.D ≤ 64) (τ : F.τ ∈ Set.Icc 0 1) (p : T ∈ Set.Icc 0 1)
include D τ p

theorem near_L (w : F.Twin y z) (x) (m : C.m n s x ≠ 0) : C.L n s x T z ≤ (1 + 1 / 2 ^ 97) * C.L n s x T y ∧
    ∀ i, |C.v n s x T y i| ≤ 2 ^ 20 ∧ |C.v n s x T y i - C.v n s x T z i| ≤ 1 / 2 ^ 97 := by
  obtain ⟨j, e⟩ := nonempty_of_sum_ne_zero (h.m x ▸ m)
  --> j : ℕ;  e : j ∈ {j ∈ range R.cnt | R.pos j = x}
  obtain ⟨q, rfl⟩ : j < R.cnt ∧ R.pos j = x := by simpa using e
  --> ⊢ C.L n s (R.pos j) T z ≤ (1 + 1 / 2 ^ 97) * C.L n s (R.pos j) T y ∧ ∀ (i : Fin F.D), |C.v n s (R.pos j) T y i| ≤ 2 ^ 20 ∧ |C.v n s (R.pos j) T y i - C.v n s (R.pos j) T z i| ≤ 1 / 2 ^ 97
  obtain ⟨-, a, b⟩ := h.atom j q
  --> a : ‖F.vec R j 0‖ ≤ 32;  b : ∑ c, ∑ a, F.U R j a c ^ 2 ≤ 160
  simp only [h.L j q, h.v j q, Pi.smul_apply, smul_eq_mul, ← mul_sub, abs_mul, abs_of_nonneg F.τ.sqrt_nonneg]
  --> ⊢ quad (F.vec R j 0) (F.U R j) (F.τ * T) (√F.τ • z) ≤ (1 + 1 / 2 ^ 97) * quad (F.vec R j 0) (F.U R j) (F.τ * T) (√F.τ • y) ∧ ∀ (i : Fin F.D), √F.τ * |quadGrad (F.vec R j 0) (F.U R j) (F.τ * T) (√F.τ • y) i| ≤ 2 ^ 20 ∧ √F.τ * |quadGrad (F.vec R j 0) (F.U R j) (F.τ * T) (√F.τ • y) i - quadGrad (F.vec R j 0) (F.U R j) (F.τ * T) (√F.τ • z) i| ≤ 1 / 2 ^ 97
  grw [Real.sqrt_le_one.2 τ.2]
  --> ⊢ … ∧ ∀ (i : Fin F.D), 1 * … ≤ 2 ^ 20 ∧ 1 * … ≤ 1 / 2 ^ 97
  simpa only [one_mul] using quad_near (by simpa) a b (unitInterval.mul_mem τ p) w.1 w.2.1 w.2.2

#yield
theorem near_post (c : C.Sound ε) (w : F.Twin y z) {x} (q : x ∈ range (C.K n)) :
    C.post n T (s, z) x ≤ (1 + 1 / 2 ^ 97) ^ 2 * C.post n T (s, y) x := by
  have a {y z} (w : F.Twin y z) (x) : C.m n s x * C.L n s x T z ≤ (1 + 1 / 2 ^ 97) * (C.m n s x * C.L n s x T y) := by
    obtain m | m := (c.m0 n s x).eq_or_lt'; /-> m : C.m n s x = 0 -/ simp [m]
    --> m : 0 < C.m n s x
    grw [(h.near_L D τ p w x m.ne').1, mul_left_comm]
  have b {y z} (w : F.Twin y z) : C.tot n T (s, z) ≤ (1 + 1 / 2 ^ 97) * C.tot n T (s, y) := (sum_le_sum fun x _ => a w x).trans (mul_sum ..).ge
  have := post0 (n := n) (T := T) c (s, y) x
  --> this : 0 ≤ C.post n T (s, y) x
  refine div_le_of_le_mul₀ (tot0 c _) (by positivity) ?_
  --> ⊢ C.m n (s, z).1 x * C.L n (s, z).1 x T (s, z).2 ≤ (1 + 1 / 2 ^ 97) ^ 2 * C.post n T (s, y) x * C.tot n T (s, z)
  grw [a w, ← post_mul c (s, y) q, b w.symm]; /-> ⊢ (1 + 1 / 2 ^ 97) * (C.post n T (s, y) x * ((1 + 1 / 2 ^ 97) * C.tot n T (s, z))) ≤ … -/ linarith

#yield
theorem near_b (c : C.Sound ε) (w : F.Twin y z) (a) : ∑ x ∈ range (C.K n), |C.b n T (s, y) x a| ≤ 2 ^ 21 ∧
    ∑ x ∈ range (C.K n), |C.b n T (s, y) x a - C.b n T (s, z) x a| ≤ 1 / 2 ^ 73 := by
  have p0 := post0 (n := n) (T := T) c
  --> p0 : ∀ (ω : σ × (Fin F.D → ℝ)) (x : ℕ), 0 ≤ C.post n T ω x
  have k {v v' V δ} (v0 d0) := sum_near (s := range (C.K n)) (p := C.post n T (s, y)) (q := C.post n T (s, z)) (η := 1 / 2 ^ 95)
    (v := v) (w := v') (V := V) (δ := δ) (by simp) v0 d0 (by simp only [abs_of_nonneg (p0 ..)]; /-> v v' : ℕ → ℝ;  V δ : ℝ;  v0 : 0 ≤ V;  d0 : 0 ≤ δ  ⊢ ∑ x ∈ range (C.K n), C.post n T (s, y) x ≤ 1 -/ exact (sum_div ..).ge.trans (div_self_le_one _))
    fun x q => by
      --> v v' : ℕ → ℝ;  V δ : ℝ;  v0 : 0 ≤ V;  d0 : 0 ≤ δ;  x : ℕ;  q : x ∈ range (C.K n)
      --> ⊢ |C.post n T (s, y) x - C.post n T (s, z) x| ≤ |C.post n T (s, y) x| * (1 / 2 ^ 95)
      have := h.near_post D τ p c w q; have := h.near_post D τ p c w.symm q
      --> this✝ : C.post n T (s, z) x ≤ (1 + 1 / 2 ^ 97) ^ 2 * C.post n T (s, y) x
      --> this : C.post n T (s, y) x ≤ (1 + 1 / 2 ^ 97) ^ 2 * C.post n T (s, z) x
      rw [abs_of_nonneg (p0 ..), abs_le]; /-> ⊢ -(C.post n T (s, y) x * (1 / 2 ^ 95)) ≤ … ∧ C.post n T (s, y) x - C.post n T (s, z) x ≤ C.post n T (s, y) x * (1 / 2 ^ 95) -/ constructor <;> linarith
  --> k : ∀ {v v' : ℕ → ℝ} {V δ : ℝ}, 0 ≤ V → 0 ≤ δ → (∀ (x : ℕ), C.post n T (s, y) x ≠ 0 → |v x| ≤ V ∧ |v x - v' x| ≤ δ) → ∑ x ∈ range (C.K n), |C.post n T (s, y) x * v x| ≤ V ∧ ∑ x ∈ range (C.K n), |C.post n T (s, y) x * v x - C.post n T (s, z) x * v' x| ≤ 1 / 2 ^ 95 * (V + δ) + δ
  have l (x) (m : C.post n T (s, y) x ≠ 0) := (h.near_L D τ p w x fun e => by simp [Chain.post, e] at m).2 a
  --> l : ∀ (x : ℕ), C.post n T (s, y) x ≠ 0 → |C.v n s x T y a| ≤ 2 ^ 20 ∧ |C.v n s x T y a - C.v n s x T z a| ≤ 1 / 2 ^ 97
  obtain ⟨k1, k2⟩ := k (by simp) (by simp) l
  --> k1 : ∑ x ∈ range (C.K n), |C.post n T (s, y) x * C.v n s x T y a| ≤ 2 ^ 20
  --> k2 : ∑ x ∈ range (C.K n), |C.post n T (s, y) x * C.v n s x T y a - C.post n T (s, z) x * C.v n s x T z a| ≤ 1 / 2 ^ 95 * (2 ^ 20 + 1 / 2 ^ 97) + 1 / 2 ^ 97
  refine (k (δ := 1 / 2 ^ 74 - 1 / 2 ^ 80) (by simp) (by norm_num) fun x m => ?_).imp_right (le_trans · (by norm_num))
  --> x : ℕ;  m : C.post n T (s, y) x ≠ 0
  --> ⊢ |(C.v n (s, y).1 x T (s, y).2 - ∑ y_1 ∈ range (C.K n), C.post n T (s, y) y_1 • C.v n (s, y).1 y_1 T (s, y).2) a| ≤ 2 ^ 21 ∧ |(C.v n (s, y).1 x T (s, y).2 - ∑ y_1 ∈ range (C.K n), C.post n T (s, y) y_1 • C.v n (s, y).1 y_1 T (s, y).2) a - (C.v n (s, z).1 x T (s, z).2 - ∑ y ∈ range (C.K n), C.post n T (s, z) y • C.v n (s, z).1 y T (s, z).2) a| ≤ 1 / 2 ^ 74 - 1 / 2 ^ 80
  simp only [Pi.sub_apply, Finset.sum_apply, Pi.smul_apply, smul_eq_mul]
  --> ⊢ |C.v n s x T y a - ∑ x ∈ range (C.K n), C.post n T (s, y) x * C.v n s x T y a| ≤ 2 ^ 21 ∧ |C.v n s x T y a - ∑ x ∈ range (C.K n), C.post n T (s, y) x * C.v n s x T y a - (C.v n s x T z a - ∑ x ∈ range (C.K n), C.post n T (s, z) x * C.v n s x T z a)| ≤ 1 / 2 ^ 74 - 1 / 2 ^ 80
  constructor
  --> ⊢ |C.v n s x T y a - ∑ x ∈ range (C.K n), C.post n T (s, y) x * C.v n s x T y a| ≤ 2 ^ 21
  · grw [abs_sub, abs_sum_le_sum_abs, k1, (l x m).1]; /-> ⊢ 2 ^ 20 + 2 ^ 20 ≤ 2 ^ 21 -/ norm_num
  --> ⊢ |C.v n s x T y a - ∑ x ∈ range (C.K n), C.post n T (s, y) x * C.v n s x T y a - (C.v n s x T z a - ∑ x ∈ range (C.K n), C.post n T (s, z) x * C.v n s x T z a)| ≤ 1 / 2 ^ 74 - 1 / 2 ^ 80
  · grw [sub_sub_sub_comm, abs_sub, ← sum_sub_distrib, abs_sum_le_sum_abs, k2, (l x m).2]; /-> ⊢ 1 / 2 ^ 97 + (1 / 2 ^ 95 * (2 ^ 20 + 1 / 2 ^ 97) + 1 / 2 ^ 97) ≤ 1 / 2 ^ 74 - 1 / 2 ^ 80 -/ norm_num

#yield
end Fmt.Shows
end Lo.Test

end
end

section -- Lo.Run



/-! The best gain `opt` of a policy that ends in a given law, and its dynamic programming inequality. -/

noncomputable section
namespace Lo.Fl
open MeasureTheory ProbabilityTheory Finset Matrix AMP Filter
open HR (gauss Gval)
open scoped MatrixOrder

variable {X E E' : Type} [Fintype X] [DecidableEq X] [Nonempty X] {_ : MeasurableSpace E} {_ : MeasurableSpace E'}
  {ν : Measure E} {ν' : Measure E'} {H : E → X → ℝ} {H' : E' → X → ℝ} {k : E → Measure E'} {Γ Γ' : (X → ℝ) → ℝ} {v : ℝ}

variable {S : Ker X}

open Univ in
theorem Ker.le_Gval (S : Ker X) [IsProbabilityMeasure ν] {F J} {z : ℕ → E → X → ℝ} (h : Policy ν F J z H) (φ : ℕ → X → X → ℝ)
    (hφ : ∀ j < J, ∀ t, ∑ i ∈ range (j + 1), nq (φ i) t ≤ qf (ov ν F H j) (t ᵥ* S.S)) :
    ∑ j ∈ range J, ∑ a, ∑ x, φ j a x * ∫ ω, z j ω a * H ω x ∂ν ≤ Gval := by
  have := @isGaussian_gauss
  --> this : ∀ {κ : Type} [inst : Fintype κ], IsGaussian (gauss κ)
  refine le_of_forall_lt_imp_le_of_dense fun v hv => le_limsup_of_frequently_le (Eventually.frequently ?_) ratio_bddAbove
  --> v : ℝ;  hv : v < ∑ j ∈ range J, ∑ a, ∑ x, φ j a x * ∫ (ω : E), z j ω a * H ω x ∂ν
  --> ⊢ ∀ᶠ (x : ℕ) in atTop, v ≤ HR.gBest x / (↑x * √↑x)
  filter_upwards [h.val one_pos (m := 0) (by simp) (G := fun _ : Unit => of.symm S.S) (fun _ => .inr (ext fun _ _ => S.anti ..))
    (R := 0) (fun _ _ => .zero) (φ := φ) (fun j hj t => (hφ j hj t).trans (by simp [qf, vecMul, dotProduct])) (v := v)
    (by simpa [dotProduct] using hv), eventually_gt_atTop 0] with n ⟨_, H⟩ hn
  --> h : Policy ν F J z H✝
  --> hφ : ∀ j < J, ∀ (t : X → ℝ), ∑ i ∈ range (j + 1), nq (φ i) t ≤ qf (ov ν F H✝ j) (t ᵥ* S.S)
  --> hv : v < ∑ j ∈ range J, ∑ a, ∑ x, φ j a x * ∫ (ω : E), z j ω a * H✝ ω x ∂ν;  n : ℕ
  --> left✝ : ∀ (l : ℕ), 0 ≤ of (covN (fun x => of.symm S.S) (∑ j ∈ range J, 0 j) n l)
  --> H : ∀ (U : ((Fin n → X) → ℝ) → ℝ), Lip U → (∀ (h : (Fin n → X) → ℝ) (x : Fin n → X), h x ≤ U h) → ∀ (b : (Fin n → X) → ℝ), ↑n * v + ∑ y, (∏ i, ∫ (ω : E), H✝ ω (y i) ∂ν) * b y ≤ Val 0 (fun l => of (covN (fun x => of.symm S.S) (∑ j ∈ range J, 0 j) n l)) 1 U b
  --> hn : 0 < n  ⊢ v ≤ HR.gBest n / (↑n * √↑n)
  have h1 (h : (Fin n → X) → ℝ) := le_ciSup (Finite.bddAbove_range h)
  --> h1 : ∀ (h : (Fin n → X) → ℝ) (c : Fin n → X), h c ≤ iSup h
  have h2 : Lip fun h : (Fin n → X) → ℝ => ⨆ x, h x := ⟨_, .of_le_add fun h h' => ciSup_le fun x => by
    --> h h' : (Fin n → X) → ℝ;  x : Fin n → X  ⊢ h x ≤ (⨆ x, h' x) + dist h h'
    grw [← h1 h' x, ← dist_le_pi_dist h h' x, Real.dist_eq, ← le_abs_self, add_sub_cancel]⟩
  let A : Matrix (Fin n → X) (Fin n × Fin n) ℝ := of fun x e => (if e.1 < e.2 then S.S (x e.1) (x e.2) else 0) / √n
  have e : of (covN (fun _ : Unit => of.symm S.S) 0 n 0) = A * Aᵀ + 0 := by
    ext x y
    --> x y : Fin n → X  ⊢ of (covN (fun x => of.symm S.S) 0 n 0) x y = (A * Aᵀ + 0) x y
    rw [add_zero, ← add_self_div_two ((A * Aᵀ) x y), mul_apply]
    --> ⊢ of (covN (fun x => of.symm S.S) 0 n 0) x y = (∑ j, A x j * Aᵀ j y + ∑ j, A x j * Aᵀ j y) / 2
    nth_rw 1 [← (Equiv.prodComm _ _).sum_comp]
    --> ⊢ … = (∑ i, A x ((Equiv.prodComm (Fin n) (Fin n)) i) * Aᵀ ((Equiv.prodComm (Fin n) (Fin n)) i) y + ∑ j, A x j * Aᵀ j y) / 2
    simp only [covN, of_apply, if_true, Fintype.sum_unique, Pi.zero_apply, sum_const_zero, add_zero, ← sum_add_distrib, sum_div]
    --> ⊢ ∑ x_1, of.symm S.S (x x_1.1) (x x_1.2) * of.symm S.S (y x_1.1) (y x_1.2) / (2 * ↑n) = ∑ i, (… + A x i * Aᵀ i y) / 2
    refine sum_congr rfl fun ⟨i, j⟩ _ => ?_
    --> F : Filtration ℕ x✝²;  x✝¹ : Fin n × Fin n;  i j : Fin n;  x✝ : (i, j) ∈ univ
    --> ⊢ of.symm S.S (x (i, j).1) (x (i, j).2) * of.symm S.S (y (i, j).1) (y (i, j).2) / (2 * ↑n) = (A x ((Equiv.prodComm (Fin n) (Fin n)) (i, j)) * Aᵀ ((Equiv.prodComm (Fin n) (Fin n)) (i, j)) y + A x (i, j) * Aᵀ (i, j) y) / 2
    rcases lt_trichotomy i j with h | rfl | h
    --> h : i < j
    · simp [A, h, h.not_gt, div_mul_div_comm]; /-> ⊢ S.S (x i) (x j) * S.S (y i) (y j) / (2 * ↑n) = S.S (x i) (x j) * S.S (y i) (y j) / ↑n / 2 -/ ring
    --> x✝ : (i, i) ∈ univ
    --> ⊢ of.symm S.S (x (i, i).1) (x (i, i).2) * of.symm S.S (y (i, i).1) (y (i, i).2) / (2 * ↑n) = (A x ((Equiv.prodComm (Fin n) (Fin n)) (i, i)) * Aᵀ ((Equiv.prodComm (Fin n) (Fin n)) (i, i)) y + A x (i, i) * Aᵀ (i, i) y) / 2
    · simp [A, self_eq_neg.1 (S.anti ..)]
    --> h : j < i
    · simp [A, h, h.not_gt, div_mul_div_comm, S.anti (x j), S.anti (y j)]; ring
  --> e : of (covN (fun x => of.symm S.S) 0 n 0) = A * Aᵀ + 0
  specialize H _ h2 h1 0
  --> H : ↑n * v + ∑ y, (∏ i, ∫ (ω : E), H✝ ω (y i) ∂ν) * 0 y ≤ Val 0 … 1 (fun h => ⨆ x, h x) 0
  simp only [Val, Pi.zero_apply, sum_const_zero, e, ← cgf_St h2 le_rfl, mul_zero] at H
  --> H : ↑n * v + 0 ≤ HR.cgf 0 fun z => St 0 0 (fun h => ⨆ x, h x) (0 + A *ᵥ z)
  simp only [HR.cgf, if_true, St_zero, root_zero, zero_mulVec, integral_const, probReal_univ, one_smul,
    add_zero, zero_add] at H
  --> H : ↑n * v ≤ ∫ (z : Fin n × Fin n → ℝ), ⨆ x, (A *ᵥ z) x ∂gauss (Fin n × Fin n)
  grw [div_mul_eq_div_div_swap, le_div_iff₀' (by positivity), H, gBest_eq, ← integral_div]
  --> ⊢ ∫ (z : Fin n × Fin n → ℝ), ⨆ x, (A *ᵥ z) x ∂gauss (Fin n × Fin n) ≤ ∫ (a : Fin n × Fin n → ℝ), best n a / √↑n ∂gauss (Fin n × Fin n)
  refine integral_mono (h2.comp (.mulVec A)).int ((integrable_mx_gauss _).div_const _) fun g => ciSup_le fun x => ?_
  --> g : Fin n × Fin n → ℝ;  x : Fin n → X  ⊢ (A *ᵥ g) x ≤ best n g / √↑n
  simp only [mulVec, dotProduct, A, of_apply, div_mul_eq_mul_div, ← sum_div]
  --> ⊢ (∑ i, (if i.1 < i.2 then S.S (x i.1) (x i.2) else 0) * g i) / √↑n ≤ best n g / √↑n
  grw [← S.le n g x, dotProduct_comm]; /-> ⊢ … ≤ (fun e => if e.1 < e.2 then S.S (x e.1) (x e.2) else 0) ⬝ᵥ g / √↑n -/ rfl

#yield
theorem qf_int (h : ∀ x, MemLp (H · x) 2 ν) (w) : qf (fun x y => ∫ e, H e x * H e y ∂ν) w = ∫ e, (H e ⬝ᵥ w) ^ 2 ∂ν := by
  simp only [dotProduct_comm _ w, sq]
  --> ⊢ qf (fun x y => ∫ (e : E), H e x * H e y ∂ν) w = ∫ (e : E), w ⬝ᵥ H e * w ⬝ᵥ H e ∂ν
  simp only [dotProduct, int_sum_mul _ _ h (L2_sum _ _ h), int_mul_sum _ _ h (h _)]
  --> ⊢ qf (fun x y => ∫ (e : E), H e x * H e y ∂ν) w = ∑ x, w x * ∑ p, (∫ (ω : E), H ω x * H ω p ∂ν) * w p
  simp [qf, mul_sum, mul_assoc]

#yield
theorem int_mul_dot {u : E → ℝ} (l : MemLp u 2 ν) (h : ∀ x, MemLp (H · x) 2 ν) (w) :
    ∫ e, u e * H e ⬝ᵥ w ∂ν = ∑ x, w x * ∫ e, u e * H e x ∂ν := by
  simpa only [dotProduct, mul_comm] using int_mul_sum univ w h l

#yield
theorem amgm {f g : E → ℝ} (h : MemLp f 2 ν) (k : MemLp g 2 ν) {c : ℝ} (p : 0 < c) :
    2 * ∫ e, f e * g e ∂ν ≤ (∫ e, f e ^ 2 ∂ν) / c + c * ∫ e, g e ^ 2 ∂ν := by
  have := integral_mono ((h.integrable_mul k).const_mul 2) ((h.integrable_sq.div_const c).add (k.integrable_sq.const_mul c))
    fun e => by dsimp; field_simp; /-> e : E  ⊢ 2 * f e * g e * c ≤ f e ^ 2 + g e ^ 2 * c ^ 2 -/ linarith [sq_nonneg (f e - c * g e)]
  --> this : ∫ (x : E), 2 * (f * g) x ∂ν ≤ ∫ (x : E), ((fun x => f x ^ 2 / c) + fun x => c * g x ^ 2) x ∂ν
  simpa [integral_add (h.integrable_sq.div_const c) (k.integrable_sq.const_mul c), integral_const_mul, integral_div] using this

#yield
theorem mp_L2 (h : MeasurePreserving H ν (gauss X)) (a) : MemLp (H · a) 2 ν :=
  IsGaussian.memLp_two_id.comp_measurePreserving ((measurePreserving_eval _ a).comp h)

#yield
theorem Run.le (h : Run S ν H Γ v) (m : Measurable H) : v ≤ Gval := by
  obtain ⟨Ω, _, P, _, F, J, z, e, ψ, he, h, -, rfl⟩ := h
  --> Ω : Type;  w✝¹ : MeasurableSpace Ω;  P : Measure Ω;  w✝ : IsProbabilityMeasure P
  --> F : Filtration ℕ w✝¹;  J : ℕ;  z : ℕ → Ω → X → ℝ;  e : Ω → E;  ψ : ℕ → X → X → ℝ
  --> he : MeasurePreserving e P (marg ν H)
  --> h : ∀ j < J, Measurable (z j) ∧ (∀ (A : Set Ω) (B : Set (X → ℝ)), MeasurableSet A → MeasurableSet B → P (A ∩ z j ⁻¹' B) = P A * (gauss X) B) ∧ ∀ (w : X → ℝ), ∃ u, Measurable u ∧ MemLp u 2 P ∧ ∑ i ∈ range (j + 1), nq (ψ i) w + ∫ (ω : Ω), u ω ^ 2 ∂P ≤ 2 * ∫ (ω : Ω), u ω * nrm (H (e ω)) ⬝ᵥ w ∂P
  --> ⊢ ∑ j ∈ range J, ∑ a, ∫ (ω : Ω), z j ω a * nrm (H (e ω)) ⬝ᵥ S.S *ᵥ ψ j a ∂P ≤ Gval
  choose h1 h2 h3 using h
  --> h1 : ∀ j < J, Measurable (z j)
  --> h2 : ∀ j < J, ∀ (A : Set Ω) (B : Set (X → ℝ)), MeasurableSet A → MeasurableSet B → P (A ∩ z j ⁻¹' B) = P A * (gauss X) B
  --> h3 : ∀ j < J, ∀ (w : X → ℝ), ∃ u, Measurable u ∧ MemLp u 2 P ∧ ∑ i ∈ range (j + 1), nq (ψ i) w + ∫ (ω : Ω), u ω ^ 2 ∂P ≤ 2 * ∫ (ω : Ω), u ω * nrm (H (e ω)) ⬝ᵥ w ∂P
  replace m := m.comp he.1
  --> m : Measurable (H ∘ e)
  have l (j) (hj : j < J) : MeasurePreserving (z j) P (gauss X) := have m := (h1 j hj).mono (F.le _) le_rfl
    ⟨m, Measure.ext fun B b => by simpa [m, b] using h2 j hj _ B .univ b⟩
  have p : Policy P F J z fun ω => nrm (H (e ω)) := by
    refine ⟨h1, fun j hj => (l j hj).2, fun j hj => (Indep_iff ..).2 ?_, meas_nrm.comp m, fun _ => nrm_mem _⟩
    --> j : ℕ;  hj : j < J
    --> ⊢ ∀ (t1 t2 : Set Ω), MeasurableSet t1 → MeasurableSet t2 → P (t1 ∩ t2) = P t1 * P t2
    rintro A _ a ⟨B, b, rfl⟩
    --> A : Set Ω;  a : MeasurableSet A;  B : Set (X → ℝ);  b : MeasurableSet B
    --> ⊢ P (A ∩ z j ⁻¹' B) = P A * P (z j ⁻¹' B)
    rw [h2 j hj A B a b, (l j hj).measure_preimage b.nullMeasurableSet]
  refine le_trans (sum_le_sum fun j hj => sum_le_sum fun a _ => le_of_eq ?_)
    (S.le_Gval p (fun j a => S.S *ᵥ ψ j a) fun j hj t => ?_)
  --> j : ℕ;  hj : j ∈ range J;  a : X;  x✝ : a ∈ univ
  --> ⊢ … = ∑ x, (S.S *ᵥ ψ j a) x * ∫ (ω : Ω), z j ω a * nrm (H (e ω)) x ∂P
  · exact int_mul_dot (mp_L2 (l j (mem_range.1 hj)) a) p.L2 _
  --> j : ℕ;  hj : j < J;  t : X → ℝ
  --> ⊢ ∑ i ∈ range (j + 1), nq (fun a => S.S *ᵥ ψ i a) t ≤ qf (ov P F (fun ω => nrm (H (e ω))) j) (t ᵥ* S.S)
  obtain ⟨u, m, l, h⟩ := h3 j hj (t ᵥ* S.S)
  --> u : Ω → ℝ;  m : Measurable u;  l : MemLp u 2 P
  --> h : ∑ i ∈ range (j + 1), nq (ψ i) (t ᵥ* S.S) + ∫ (ω : Ω), u ω ^ 2 ∂P ≤ 2 * ∫ (ω : Ω), u ω * nrm (H (e ω)) ⬝ᵥ t ᵥ* S.S ∂P
  have c (x) := (p.L2 x).condExp (m := F j) one_le_two
  --> c : ∀ (x : X), MemLp P[fun x_1 => nrm (H (e x_1)) x | ↑F j] 2 P
  have := amgm l (memLp_finsetSum univ fun x _ => (c x).mul_const ((t ᵥ* S.S) x)) one_pos
  --> this : 2 * ∫ (e_1 : Ω), u e_1 * ∑ i, P[fun x => nrm (H (e x)) i | ↑F j] e_1 * (t ᵥ* S.S) i ∂P ≤ (∫ (e : Ω), u e ^ 2 ∂P) / 1 + 1 * ∫ (e_1 : Ω), (∑ i, P[fun x => nrm (H (e x)) i | ↑F j] e_1 * (t ᵥ* S.S) i) ^ 2 ∂P
  simp only [nq, dotProduct_comm _ t, dotProduct_mulVec, dotProduct_comm (t ᵥ* _)]
  --> ⊢ ∑ i ∈ range (j + 1), ∑ x, (ψ i x ⬝ᵥ t ᵥ* S.S) ^ 2 ≤ qf (ov P F (fun ω => nrm (H (e ω))) j) (t ᵥ* S.S)
  refine le_of_le_of_eq ?_ (qf_int c _).symm
  --> ⊢ … ≤ ∫ (e_1 : Ω), ((fun x => P[fun x_1 => nrm (H (e x_1)) x | ↑F j] e_1) ⬝ᵥ t ᵥ* S.S) ^ 2 ∂P
  simp only [nq, ← dotProduct.eq_1, int_mul_dot l c, int_mul_dot l p.L2, int_mul_condExp m l (p.L2 _)] at h this
  --> h : ∑ i ∈ range (j + 1), ∑ a, (ψ i a ⬝ᵥ t ᵥ* S.S) ^ 2 + ∫ (ω : Ω), u ω ^ 2 ∂P ≤ 2 * t ᵥ* S.S ⬝ᵥ fun i => ∫ (e_1 : Ω), u e_1 * nrm (H (e e_1)) i ∂P
  --> this : (2 * t ᵥ* S.S ⬝ᵥ fun i => ∫ (ω : Ω), u ω * nrm (H (e ω)) i ∂P) ≤ (∫ (e : Ω), u e ^ 2 ∂P) / 1 + 1 * ∫ (e_1 : Ω), ((fun i => …) ⬝ᵥ t ᵥ* S.S) ^ 2 ∂P
  linarith

#yield
variable [IsProbabilityMeasure (marg ν H)] {π : E → Measure (E' × (X → ℝ))} {φ : X → X → ℝ}

theorem Run.zero (h : ∀ w, 0 ≤ Γ w) : Run S ν H Γ 0 := ⟨E, _, _, ‹_›, ⊤, 0, 0, id, 0, .id _, nofun, h, rfl⟩

#yield
def Cpl (π : Measure (E × E')) (ν : Measure E) (ν' : Measure E') := MeasurePreserving Prod.fst π ν ∧ MeasurePreserving Prod.snd π ν'

theorem extend (F : Filtration ℕ ‹MeasurableSpace E›) {f : E' → E} (m : Measurable f) (J) : ∃ G : Filtration ℕ ‹MeasurableSpace E'›,
    (∀ j < J, G j = (F j).comap f ∧ (F (j + 1)).comap f ≤ G (j + 1)) ∧ G J = .comap f ‹_› ∧ G (J + 1) = ‹_› := by
  have l (j) := MeasurableSpace.comap_mono (g := f) (F.le j)
  --> l : ∀ (j : ℕ), MeasurableSpace.comap f (↑F j) ≤ MeasurableSpace.comap f x✝¹
  have := m.comap_le
  --> this : MeasurableSpace.comap f x✝¹ ≤ x✝
  exact ⟨⟨fun j => if j < J then (F j).comap f else if j = J then .comap f ‹_› else ‹_›, monotone_nat_of_le_succ fun j =>
    have := l j; have := MeasurableSpace.comap_mono (g := f) (F.mono j.le_succ); by grind, fun j => have := l j; by grind⟩,
    fun j => have := l (j + 1); by grind, by simp⟩

#yield
theorem Run.step (r : Run S ν H Γ v) (s : Split ν H k ν' H') (m : Measurable π)
    (c : ∀ e, 0 < ∑ x, H e x → Cpl (π e) (bayes (H e) (k e) H') (gauss X)) (g : ∀ w, Γ w + nq φ w ≤ gq ν H w)
    (g' : ∀ w, Γ w + nq φ w ≤ Γ' w) :
    Integrable (fun e => gain S H' φ (π e)) (marg ν H) ∧ Run S ν' H' Γ' (v + ∫ e, gain S H' φ (π e) ∂marg ν H) := by
  obtain ⟨η, a, _⟩ := Kernel.exists_ae_eq_isMarkovKernel (κ := ⟨π, m⟩)
    (s.ae.mono fun e p => (c e p).2.hasLaw.isProbabilityMeasure) (NeZero.ne _)
  --> η : Kernel E (E' × (X → ℝ));  a : ⇑{ toFun := π, measurable' := m } =ᵐ[marg ν H] ⇑η
  --> right✝ : IsMarkovKernel η
  replace c : ∀ᵐ e ∂marg ν H, Cpl (η e) (bayes (H e) (k e) H') (gauss X) := (s.ae.and a).mono fun e h => h.2 ▸ c e h.1
  replace a : (fun e => gain S H' φ (π e)) =ᵐ[_] fun e => gain S H' φ (η e) := a.fun_comp (gain S H' φ)
  --> a : (fun e => gain S H' φ (π e)) =ᵐ[marg ν H] fun e => gain S H' φ (η e)
  rw [integrable_congr a, integral_congr_ae a]
  --> ⊢ Integrable (fun e => gain S H' φ (η e)) (marg ν H) ∧ Run S ν' H' Γ' (v + ∫ (a : E), gain S H' φ (η a) ∂marg ν H)
  obtain ⟨Ω, _, P, _, F, J, z, e, ψ, he, h, hΓ, rfl⟩ := r
  --> Ω : Type;  w✝¹ : MeasurableSpace Ω;  P : Measure Ω;  w✝ : IsProbabilityMeasure P
  --> F : Filtration ℕ w✝¹;  J : ℕ;  z : ℕ → Ω → X → ℝ;  e : Ω → E;  ψ : ℕ → X → X → ℝ
  --> he : MeasurePreserving e P (marg ν H)
  --> h : ∀ j < J, Measurable (z j) ∧ (∀ (A : Set Ω) (B : Set (X → ℝ)), MeasurableSet A → MeasurableSet B → P (A ∩ z j ⁻¹' B) = P A * (gauss X) B) ∧ ∀ (w : X → ℝ), ∃ u, Measurable u ∧ MemLp u 2 P ∧ ∑ i ∈ range (j + 1), nq (ψ i) w + ∫ (ω : Ω), u ω ^ 2 ∂P ≤ 2 * ∫ (ω : Ω), u ω * nrm (H (e ω)) ⬝ᵥ w ∂P
  --> hΓ : ∀ (w : X → ℝ), ∑ i ∈ range J, nq (ψ i) w ≤ Γ w
  --> ⊢ … ∧ Run S ν' H' Γ' (∑ j ∈ range J, ∑ a, ∫ (ω : Ω), z j ω a * nrm (H (e ω)) ⬝ᵥ S.S *ᵥ ψ j a ∂P + …)
  choose h1 h2 h3 using h
  --> h1 : ∀ j < J, Measurable (z j)
  --> h2 : ∀ j < J, ∀ (A : Set Ω) (B : Set (X → ℝ)), MeasurableSet A → MeasurableSet B → P (A ∩ z j ⁻¹' B) = P A * (gauss X) B
  --> h3 : ∀ j < J, ∀ (w : X → ℝ), ∃ u, Measurable u ∧ MemLp u 2 P ∧ ∑ i ∈ range (j + 1), nq (ψ i) w + ∫ (ω : Ω), u ω ^ 2 ∂P ≤ 2 * ∫ (ω : Ω), u ω * nrm (H (e ω)) ⬝ᵥ w ∂P
  have _ := s.m; have _ := s.m'; have _ := he.1; have := s.prob'
  --> x✝² : Measurable H;  x✝¹ : Measurable H';  x✝ : Measurable e
  --> this : IsProbabilityMeasure (marg ν' H')
  let Q := P ⊗ₘ η.comap e he.1
  have c' := he.quasiMeasurePreserving.ae (c.and s.ae)
  --> c' : ∀ᵐ (x : Ω) ∂P, Cpl (η (e x)) (bayes (H (e x)) (k (e x)) H') (gauss X) ∧ 0 < ∑ x_1, H (e x) x_1
  have q1 : MeasurePreserving Prod.fst Q P := ⟨measurable_fst, Measure.fst_compProd ..⟩
  have q2 : MeasurePreserving Prod.snd Q (η ∘ₘ marg ν H) := ⟨measurable_snd, (Measure.snd_compProd ..).trans <|
    congrArg Measure.join ((Measure.map_map η.2 he.1).symm.trans (congrArg _ he.2))⟩
  have q3 : MeasurePreserving Prod.fst (η ∘ₘ marg ν H) (marg ν' H') := ⟨measurable_fst, by
    --> ⊢ Measure.map Prod.fst (⇑η ∘ₘ marg ν H) = marg ν' H'
    rw [Measure.map_comp _ _ measurable_fst, ← s.bind]
    --> ⊢ ⇑(η.map Prod.fst) ∘ₘ marg ν H = (fun e => bayes (H e) (k e) H') ∘ₘ marg ν H
    exact Measure.bind_congr_right (c.mono fun e h => (η.map_apply h.1.1 e).trans h.1.2)⟩
  have q4 : MeasurePreserving Prod.snd (η ∘ₘ marg ν H) (gauss X) := ⟨measurable_snd, by
    --> ⊢ Measure.map Prod.snd (⇑η ∘ₘ marg ν H) = gauss X
    rw [Measure.map_comp _ _ measurable_snd, Measure.bind_congr_right (c.mono fun e h => (η.map_apply h.2.1 e).trans h.2.2)]
    --> ⊢ (fun e => gauss X) ∘ₘ marg ν H = gauss X
    simp⟩
  have q5 {u : Ω → ℝ} (l : MemLp u 2 P) (w) : ∫ ω, u ω.1 * nrm (H' ω.2.1) ⬝ᵥ w ∂Q = ∫ ω, u ω * nrm (H (e ω)) ⬝ᵥ w ∂P :=
    (Measure.integral_compProd ((l.comp_measurePreserving q1).integrable_mul (q := 2) (nrm_Lp (by fun_prop) (· ⬝ᵥ w)))).trans <|
      integral_congr_ae <| c'.mono fun ω h => by simp [integral_const_mul, ← s.mart h.2, int_mp h.1.1 fun y => nrm (H' y) ⬝ᵥ w]
  choose i1 i2 using fun a => int_bind η.measurable (f := fun q => q.2 a * nrm (H' q.1) ⬝ᵥ S.S *ᵥ φ a)
    ((mp_L2 q4 a).integrable_mul (q := 2) (nrm_Lp (by fun_prop) (· ⬝ᵥ _)))
  --> i1 : ∀ (a : X), Integrable (fun e => ∫ (y : E' × (X → ℝ)), y.2 a * nrm (H' y.1) ⬝ᵥ S.S *ᵥ φ a ∂η e) (marg ν H)
  --> i2 : ∀ (a : X), ∫ (y : E' × (X → ℝ)), y.2 a * nrm (H' y.1) ⬝ᵥ S.S *ᵥ φ a ∂⇑η ∘ₘ marg ν H = ∫ (e : E), ∫ (y : E' × (X → ℝ)), y.2 a * nrm (H' y.1) ⬝ᵥ S.S *ᵥ φ a ∂η e ∂marg ν H
  obtain ⟨G, G1, G2, G3⟩ := extend F q1.1 J
  --> G : Filtration ℕ Prod.instMeasurableSpace
  --> G1 : ∀ j < J, ↑G j = MeasurableSpace.comap Prod.fst (↑F j) ∧ MeasurableSpace.comap Prod.fst (↑F (j + 1)) ≤ ↑G (j + 1)
  --> G2 : ↑G J = MeasurableSpace.comap Prod.fst w✝¹;  G3 : ↑G (J + 1) = Prod.instMeasurableSpace
  refine ⟨integrable_finsetSum _ fun a _ => i1 a, _, _, Q, inferInstance, G, J + 1,
    fun j ω => if j < J then z j ω.1 else ω.2.2, (·.2.1), fun j => if j < J then ψ j else φ, q3.comp q2,
    Nat.forall_lt_succ_right.2 ⟨fun j hj => ?_, ?_⟩, fun w => ?_, ?_⟩
  --> j : ℕ;  hj : j < J  ⊢ (long)
  · rw [(G1 j hj).1]; simp only [hj, if_true]
    --> ⊢ (Measurable fun ω => z j ω.1) ∧ (∀ (A : Set (Ω × E' × (X → ℝ))) (B : Set (X → ℝ)), MeasurableSet A → MeasurableSet B → Q (A ∩ (fun ω => z j ω.1) ⁻¹' B) = Q A * (gauss X) B) ∧ ∀ (w : X → ℝ), ∃ u, Measurable u ∧ MemLp u 2 Q ∧ ∑ x ∈ range (j + 1), nq (if x < J then ψ x else φ) w + ∫ (ω : Ω × E' × (X → ℝ)), u ω ^ 2 ∂Q ≤ 2 * ∫ (ω : Ω × E' × (X → ℝ)), u ω * nrm (H' ω.2.1) ⬝ᵥ w ∂Q
    refine ⟨(h1 j hj).comp (.of_comap_le (G1 j hj).2), ?_, fun w => ?_⟩
    --> ⊢ ∀ (A : Set (Ω × E' × (X → ℝ))) (B : Set (X → ℝ)), …
    · rintro _ B ⟨A, a, rfl⟩ b
      --> B : Set (X → ℝ);  A : Set Ω;  a : MeasurableSet A;  b : MeasurableSet B
      --> ⊢ Q (Prod.fst ⁻¹' A ∩ (fun ω => z j ω.1) ⁻¹' B) = Q (Prod.fst ⁻¹' A) * (gauss X) B
      rw [q1.measure_preimage (F.le _ _ a).nullMeasurableSet, ← h2 j hj A B a b]
      --> ⊢ Q (Prod.fst ⁻¹' A ∩ (fun ω => z j ω.1) ⁻¹' B) = P (A ∩ z j ⁻¹' B)
      exact q1.measure_preimage ((F.le _ _ a).inter (F.le _ _ (h1 j hj b))).nullMeasurableSet
    --> w : X → ℝ
    obtain ⟨u, m, l, h⟩ := h3 j hj w
    --> u : Ω → ℝ;  m : Measurable u;  l : MemLp u 2 P
    --> h : ∑ i ∈ range (j + 1), nq (ψ i) w + ∫ (ω : Ω), u ω ^ 2 ∂P ≤ 2 * ∫ (ω : Ω), u ω * nrm (H (e ω)) ⬝ᵥ w ∂P
    refine ⟨(u ·.1), m.comp (comap_measurable (m := F j) _), l.comp_measurePreserving q1, ?_⟩
    --> ⊢ … + ∫ (ω : Ω × E' × (X → ℝ)), (fun x => u x.1) ω ^ 2 ∂Q ≤ 2 * ∫ (ω : Ω × E' × (X → ℝ)), (fun x => u x.1) ω * nrm (H' ω.2.1) ⬝ᵥ w ∂Q
    rwa [q5 l, int_mp q1 _ ((m.mono (F.le _) le_rfl).pow_const 2), sum_congr rfl fun i hi => by
      --> i : ℕ;  hi : i ∈ range (j + 1)  ⊢ nq (if i < J then ψ i else φ) w = ?m.1419 i
      rw [if_pos ((mem_range.1 hi).trans_le hj)]]
  · rw [G2, G3]; simp only [sum_range_succ, lt_irrefl, if_false]
    --> ⊢ (Measurable fun ω => ω.2.2) ∧ (∀ (A : Set (Ω × E' × (X → ℝ))) (B : Set (X → ℝ)), MeasurableSet A → MeasurableSet B → Q (A ∩ (fun ω => ω.2.2) ⁻¹' B) = Q A * (gauss X) B) ∧ ∀ (w : X → ℝ), ∃ u, Measurable u ∧ MemLp u 2 Q ∧ ∑ x ∈ range J, nq (if x < J then ψ x else φ) w + nq φ w + ∫ (ω : Ω × E' × (X → ℝ)), u ω ^ 2 ∂Q ≤ 2 * ∫ (ω : Ω × E' × (X → ℝ)), u ω * nrm (H' ω.2.1) ⬝ᵥ w ∂Q
    refine ⟨by fun_prop, ?_, fun w => ?_⟩
    --> ⊢ ∀ (A : Set (Ω × E' × (X → ℝ))) (B : Set (X → ℝ)), …
    · rintro _ B ⟨A, a, rfl⟩ b
      --> B : Set (X → ℝ);  A : Set Ω;  a : MeasurableSet A;  b : MeasurableSet B
      --> ⊢ Q (Prod.fst ⁻¹' A ∩ (fun ω => ω.2.2) ⁻¹' B) = Q (Prod.fst ⁻¹' A) * (gauss X) B
      rw [q1.measure_preimage a.nullMeasurableSet, mul_comm, ← setLIntegral_const]
      --> ⊢ Q (Prod.fst ⁻¹' A ∩ (fun ω => ω.2.2) ⁻¹' B) = ∫⁻ (x : Ω) in A, (gauss X) B ∂P
      exact (Measure.compProd_apply_prod a (measurable_snd b)).trans
        (setLIntegral_congr_fun_ae a (c'.mono fun _ h _ => h.1.2.measure_preimage b.nullMeasurableSet))
    --> w : X → ℝ
    have l : MemLp (fun ω => nrm (H (e ω)) ⬝ᵥ w) 2 P := nrm_Lp (by fun_prop) (· ⬝ᵥ w)
    refine ⟨_, .comp (by fun_prop) (comap_measurable _), l.comp_measurePreserving q1, ?_⟩
    --> ⊢ … + ∫ (ω : Ω × E' × (X → ℝ)), ((fun ω => nrm (H (e ω)) ⬝ᵥ w) ∘ Prod.fst) ω ^ 2 ∂Q ≤ 2 * ∫ (ω : Ω × E' × (X → ℝ)), ((fun ω => nrm (H (e ω)) ⬝ᵥ w) ∘ Prod.fst) ω * nrm (H' ω.2.1) ⬝ᵥ w ∂Q
    have : _ = gq ν H w := int_mp (he.comp q1) fun e => (nrm (H e) ⬝ᵥ w) ^ 2
    --> this : ∫ (x : Ω × E' × (X → ℝ)), (nrm (H ((e ∘ Prod.fst) x)) ⬝ᵥ w) ^ 2 ∂Q = gq ν H w
    simp only [Function.comp, q5 l] at this ⊢
    --> this : ∫ (x : Ω × E' × (X → ℝ)), (nrm (H (e x.1)) ⬝ᵥ w) ^ 2 ∂Q = gq ν H w
    --> ⊢ … + ∫ (ω : Ω × E' × (X → ℝ)), (nrm (H (e ω.1)) ⬝ᵥ w) ^ 2 ∂Q ≤ 2 * ∫ (ω : Ω), nrm (H (e ω)) ⬝ᵥ w * nrm (H (e ω)) ⬝ᵥ w ∂P
    simp +contextual only [← sq, ← mem_range, if_true]
    --> ⊢ ∑ x ∈ range J, nq (ψ x) w + nq φ w + … ≤ 2 * ∫ (ω : Ω), (nrm (H (e ω)) ⬝ᵥ w) ^ 2 ∂P
    linarith [hΓ w, g w, show _ = gq ν H w from int_mp he fun e => (nrm (H e) ⬝ᵥ w) ^ 2]
  --> w : X → ℝ  ⊢ ∑ i ∈ range (J + 1), nq ((fun j => if j < J then ψ j else φ) i) w ≤ Γ' w
  · simpa +contextual [sum_range_succ, ← mem_range, notMem_range_self] using (add_le_add_left (hΓ w) _).trans (g' w)
  --> ⊢ … + … = ∑ j ∈ range (J + 1), ∑ a, ∫ (ω : Ω × E' × (X → ℝ)), (fun j ω => if j < J then z j ω.1 else ω.2.2) j ω a * nrm (H' ((fun x => x.2.1) ω)) ⬝ᵥ S.S *ᵥ (fun j => if j < J then ψ j else φ) j a ∂Q
  · simp +contextual only [sum_range_succ, ← mem_range, notMem_range_self, if_true, if_false, gain,
      integral_finsetSum _ fun a _ => i1 a, ← i2]
    --> ⊢ … + ∑ x, ∫ (y : E' × (X → ℝ)), y.2 x * nrm (H' y.1) ⬝ᵥ S.S *ᵥ φ x ∂⇑η ∘ₘ marg ν H = ∑ x ∈ range J, ∑ x_1, ∫ (ω : Ω × E' × (X → ℝ)), z x ω.1 x_1 * nrm (H' ω.2.1) ⬝ᵥ S.S *ᵥ ψ x x_1 ∂Q + ∑ x, ∫ (ω : Ω × E' × (X → ℝ)), ω.2.2 x * nrm (H' ω.2.1) ⬝ᵥ S.S *ᵥ φ x ∂Q
    refine congrArg₂ _ (sum_congr rfl fun j hj => sum_congr rfl fun a _ => (q5 (mp_L2 ?_ a) _).symm)
      (sum_congr rfl fun a _ => (int_mp q2 _).symm)
    --> j : ℕ;  hj : j ∈ range J;  a : X;  x✝ : a ∈ univ  ⊢ MeasurePreserving (z j) P (gauss X)
    rw [mem_range] at hj
    --> hj : j < J
    have m := (h1 j hj).mono (F.le _) le_rfl
    --> m : Measurable (z j)
    exact ⟨m, Measure.ext fun B b => by simpa [m, b] using h2 j hj _ B .univ b⟩

#yield
theorem Run.le_opt {ν : Measure E} (h : Run S ν H Γ v) (m : Measurable H) : v ≤ opt S ν H Γ := le_csSup ⟨_, fun _ h => Run.le h m⟩ h

#yield
theorem opt_le (h : ∀ w, 0 ≤ Γ w) (k : ∀ u, Run S ν H Γ u → u ≤ v) : opt S ν H Γ ≤ v := csSup_le ⟨0, .zero h⟩ k

#yield
theorem Split.step (s : Split ν H k ν' H') (m : Measurable π)
    (c : ∀ e, 0 < ∑ x, H e x → Cpl (π e) (bayes (H e) (k e) H') (gauss X)) (g0 : ∀ w, 0 ≤ Γ w)
    (g : ∀ w, Γ w + nq φ w ≤ gq ν H w) (g' : ∀ w, Γ w + nq φ w ≤ Γ' w) :
    Integrable (fun e => gain S H' φ (π e)) (marg ν H) ∧ ∫ e, gain S H' φ (π e) ∂marg ν H ≤ opt S ν' H' Γ' - opt S ν H Γ :=
  ⟨((Run.zero g0).step s m c g g').1, le_sub_comm.1 (opt_le g0 fun _ r => le_sub_iff_add_le.2 ((r.step s m c g g').2.le_opt s.m'))⟩

#yield
theorem Split.skip (s : Split ν H k ν' H') (g0 : ∀ w, 0 ≤ Γ w) (g : ∀ w, Γ w ≤ gq ν H w) (g' : ∀ w, Γ w ≤ Γ' w) :
    opt S ν H Γ ≤ opt S ν' H' Γ' := by
  simpa [gain] using (s.step (φ := 0) (π := fun e => (bayes (H e) (k e) H').prod (gauss X))
    (by simp only [Measure.prod]; /-> ⊢ Measurable fun e => (fun x => Measure.map (Prod.mk x) (gauss X)) ∘ₘ bayes (H e) (k e) H' -/ exact (Measure.measurable_bind' .map_prodMk_left).comp s.meas)
    (fun e p => have := s.prob p; ⟨measurePreserving_fst, measurePreserving_snd⟩) g0 (by simpa [nq]) (Γ' := Γ') (by simpa [nq])).2

#yield
end Lo.Fl

end
end

section -- Lo.Couple



/-! Couple a density maximally to the Gaussian, then rotate. -/

noncomputable section
namespace Lo.Fl
open MeasureTheory ProbabilityTheory Finset Matrix AMP
open HR (gauss Gr)
open ENNReal (ofReal)
open scoped MatrixOrder

variable {X ι E E' : Type} [Fintype X] [DecidableEq X] [Nonempty X] [Fintype ι] {_ : MeasurableSpace E} [MeasurableSpace E']

instance (ν : Measure E) [SFinite ν] (ρ) : SFinite (tilt ν ρ) := by unfold tilt; /-> ⊢ SFinite (ν.withDensity fun e => ofReal (ρ e)) -/ infer_instance

def cpl (γ : Measure E) (ρ : E → ℝ) := (tilt γ (ρ · ⊓ 1)).map (fun u => (u, u)) +
  (∫⁻ _, 1 ∂tilt γ (ρ · - 1))⁻¹ • (tilt γ (ρ · - 1)).prod (tilt γ (1 - ρ ·))

theorem cpl_spec (γ : Measure E) {ρ : E → ℝ} [IsProbabilityMeasure γ] [IsProbabilityMeasure (tilt γ ρ)] (m : Measurable ρ)
    (p : ∀ u, 0 ≤ ρ u) : Cpl (cpl γ ρ) (tilt γ ρ) γ ∧ ∀ A : E → ℝ, Measurable A →
      ∫⁻ q, ofReal ((A q.1 - A q.2) ^ 2 / 2) ∂cpl γ ρ ≤ ∫⁻ u, ofReal (|ρ u - 1| * A u ^ 2) ∂γ := by
  have e (f g h) (m : Measurable f) (e : ∀ u, f u ⊔ 0 + g u ⊔ 0 = h u ⊔ 0) : tilt γ f + tilt γ g = tilt γ h :=
    (withDensity_add_left m.ennreal_ofReal _).symm.trans (congrArg _ (funext fun u => congrArg some (NNReal.eq (e u))))
  have e1 := e (ρ · ⊓ 1) (ρ · - 1) ρ (by fun_prop) (by grind)
  --> e1 : ((tilt γ fun x => min (ρ x) 1) + tilt γ fun x => ρ x - 1) = tilt γ ρ
  have e2 := (e (ρ · ⊓ 1) (1 - ρ ·) (fun _ => 1) (by fun_prop) (by grind)).trans (c := γ) (by simp [tilt])
  --> e2 : ((tilt γ fun x => min (ρ x) 1) + tilt γ fun x => 1 - ρ x) = γ
  replace e := e (ρ · - 1) (1 - ρ ·) (|ρ · - 1|) (by fun_prop) (by grind)
  --> e : ((tilt γ fun x => ρ x - 1) + tilt γ fun x => 1 - ρ x) = tilt γ fun x => |ρ x - 1|
  unfold cpl
  generalize tilt γ (ρ · ⊓ 1) = α, tilt γ (ρ · - 1) = β, tilt γ (1 - ρ ·) = β' at *
  --> α β β' : Measure E;  e1 : α + β = tilt γ ρ;  e2 : α + β' = γ;  e : β + β' = tilt γ fun x => |ρ x - 1|
  --> ⊢ Cpl (Measure.map (fun u => (u, u)) α + (∫⁻ (x : E), 1 ∂β)⁻¹ • β.prod β') (tilt γ ρ) γ ∧ ∀ (A : E → ℝ), Measurable A → ∫⁻ (q : E × E), ofReal ((A q.1 - A q.2) ^ 2 / 2) ∂(Measure.map (fun u => (u, u)) α + (∫⁻ (x : E), 1 ∂β)⁻¹ • β.prod β') ≤ …
  have : IsFiniteMeasure β := isFiniteMeasure_of_le (tilt γ ρ) (e1 ▸ Measure.le_add_left le_rfl)
  have : IsFiniteMeasure β' := isFiniteMeasure_of_le γ (e2 ▸ Measure.le_add_left le_rfl)
  have u : β .univ = β' .univ := by
    have : IsFiniteMeasure α := isFiniteMeasure_of_le γ (e2 ▸ Measure.le_add_right le_rfl)
    simpa using show (α + β) .univ = (α + β') .univ by simp [e1, e2]
  have k (β : Measure E) [IsFiniteMeasure β] : (β .univ)⁻¹ • β .univ • β = β := by
    by_cases h : β = 0 <;> simp [h, smul_smul, ENNReal.inv_mul_cancel]
  have ⟨c1, c2⟩ : Cpl ((∫⁻ _, 1 ∂β)⁻¹ • β.prod β') β β' := ⟨⟨measurable_fst, by simp [← u, k]⟩, measurable_snd, by simp [u, k]⟩
  --> c1 : MeasurePreserving Prod.fst ((∫⁻ (x : E), 1 ∂β)⁻¹ • β.prod β') β
  --> c2 : MeasurePreserving Prod.snd ((∫⁻ (x : E), 1 ∂β)⁻¹ • β.prod β') β'
  generalize (∫⁻ _, 1 ∂β)⁻¹ • β.prod β' = c at *
  --> c : Measure (E × E);  c1 : MeasurePreserving Prod.fst c β;  c2 : MeasurePreserving Prod.snd c β'
  --> ⊢ Cpl (Measure.map (fun u => (u, u)) α + c) (tilt γ ρ) γ ∧ ∀ (A : E → ℝ), Measurable A → ∫⁻ (q : E × E), ofReal ((A q.1 - A q.2) ^ 2 / 2) ∂(Measure.map (fun u => (u, u)) α + c) ≤ …
  have d : Measurable fun u : E => (u, u) := by fun_prop
  refine ⟨⟨⟨c1.1, ?_⟩, c2.1, ?_⟩, fun A _ => ?_⟩
  --> ⊢ Measure.map Prod.fst (Measure.map (fun u => (u, u)) α + c) = tilt γ ρ
  iterate 2 simpa [Measure.map_add, c1.1, c2.1, c1.2, c2.2, Measure.map_map, d, Function.comp_def]
  --> A : E → ℝ;  x✝ : Measurable A
  have a : Measurable fun u => ofReal (A u ^ 2) := by fun_prop
  simp only [ENNReal.ofReal_mul (abs_nonneg _)]
  --> ⊢ … ≤ ∫⁻ (u : E), ofReal |ρ u - 1| * ofReal (A u ^ 2) ∂γ
  rw [← lint_dens (by fun_prop), ← e, lintegral_add_measure, lintegral_add_measure, lintegral_map (by fun_prop) d,
    ← c1.lintegral_comp a, ← c2.lintegral_comp a, ← lintegral_add_left (by fun_prop)]
  --> ⊢ ∫⁻ (a : E), ofReal ((A (a, a).1 - A (a, a).2) ^ 2 / 2) ∂α + ∫⁻ (a : E × E), ofReal ((A a.1 - A a.2) ^ 2 / 2) ∂c ≤ ∫⁻ (a : E × E), ofReal (A a.1 ^ 2) + ofReal (A a.2 ^ 2) ∂c
  simp only [sub_self, zero_pow two_ne_zero, zero_div, ENNReal.ofReal_zero, lintegral_zero, zero_add]
  --> ⊢ ∫⁻ (a : E × E), ofReal ((A a.1 - A a.2) ^ 2 / 2) ∂c ≤ ∫⁻ (a : E × E), ofReal (A a.1 ^ 2) + ofReal (A a.2 ^ 2) ∂c
  exact lintegral_mono fun q => by grw [← ENNReal.ofReal_add_le]; gcongr; /-> q : E × E  ⊢ (A q.1 - A q.2) ^ 2 / 2 ≤ A q.1 ^ 2 + A q.2 ^ 2 -/ linarith [sq_nonneg (A q.1 + A q.2)]

#yield
def Contr (R : X → ι → ℝ) := ∀ y, nq (fun a x => R x a) y ≤ y ⬝ᵥ y

def rot (ρ : (ι → ℝ) → ℝ) (f : (ι → ℝ) → E') (R : X → ι → ℝ) :=
  ((cpl (gauss ι) ρ).prod (gauss X)).map fun q => (f q.1.1, of R *ᵥ q.1.2 + root (1 - of R * (of R)ᵀ) *ᵥ q.2)

theorem meas_rot {ρ : E → (ι → ℝ) → ℝ} {f : E → (ι → ℝ) → E'} {R : E → X → ι → ℝ} (m : Measurable ρ.uncurry)
    (m' : Measurable f.uncurry) (r : Measurable R) : Measurable fun e => rot (ρ e) (f e) (R e) := meas_kernel fun F _ => by
  --> ⊢ Measurable fun e => ∫⁻ (y : E' × (X → ℝ)), F y ∂rot (ρ e) (f e) (R e)
  obtain ⟨C, c, e⟩ : ∃ C : E → Matrix X X ℝ, (∀ i j, Measurable (C · i j)) ∧ ∀ e, root (1 - of (R e) * (of (R e))ᵀ) = C e :=
    ⟨_, (measurable_root fun i j => (meas_dot (r.eval (a := i)) (r.eval (a := j))).const_sub _).2, fun _ => rfl⟩
  obtain ⟨g, _, k⟩ : ∃ g : E × ((ι → ℝ) × (ι → ℝ)) × (X → ℝ) → _, Measurable g ∧
      ∀ e q, (f e q.1.1, of (R e) *ᵥ q.1.2 + C e *ᵥ q.2) = g (e, q) :=
    ⟨fun q => (f q.1 q.2.1.1, fun i => R q.1 i ⬝ᵥ q.2.1.2 + ∑ j, C q.1 i j * q.2.2 j), by fun_prop, fun _ _ => rfl⟩
  --> g : E × ((ι → ℝ) × (ι → ℝ)) × (X → ℝ) → E' × (X → ℝ);  left✝ : Measurable g
  --> k : ∀ (e : E) (q : ((ι → ℝ) × (ι → ℝ)) × (X → ℝ)), (f e q.1.1, of (R e) *ᵥ q.1.2 + C e *ᵥ q.2) = g (e, q)
  simp only [rot, e, k]
  --> ⊢ Measurable fun e => ∫⁻ (y : E' × (X → ℝ)), F y ∂Measure.map (fun q => g (e, q)) ((cpl (gauss ι) (ρ e)).prod (gauss X))
  simp (disch := with_unfolding_all fun_prop) only [lintegral_map, lintegral_prod]
  --> ⊢ Measurable fun e => ∫⁻ (x : (ι → ℝ) × (ι → ℝ)), ∫⁻ (y : X → ℝ), F (g (e, x, y)) ∂gauss X ∂cpl (gauss ι) (ρ e)
  simp (disch := with_unfolding_all fun_prop) only [cpl, lintegral_add_measure, lintegral_smul_measure, lintegral_map, lintegral_prod, lint_dens]
  --> ⊢ Measurable fun e => ∫⁻ (e_1 : ι → ℝ), ofReal (min (ρ e e_1) 1) * ∫⁻ (y : X → ℝ), F (g (e, (e_1, e_1), y)) ∂gauss X ∂gauss ι + (∫⁻ (e_1 : ι → ℝ), ofReal (ρ e e_1 - 1) * 1 ∂gauss ι)⁻¹ • ∫⁻ (e_1 : ι → ℝ), ofReal (ρ e e_1 - 1) * ∫⁻ (e_2 : ι → ℝ), ofReal (1 - ρ e e_2) * ∫⁻ (y : X → ℝ), F (g (e, (e_1, e_2), y)) ∂gauss X ∂gauss ι ∂gauss ι
  fun_prop

#yield
variable {ρ : (ι → ℝ) → ℝ} {f : (ι → ℝ) → E'} {R : X → ι → ℝ} (m : Measurable ρ) (p : ∀ u, 0 ≤ ρ u) (mf : Measurable f)
include m p

theorem dens_L2 (g : Gr ρ) (k) : MemLp (k ⬝ᵥ ·) 2 (tilt (gauss ι) ρ) := (memLp_two_iff_integrable_sq (by fun_prop)).2 <|
  (integrable_withDensity_iff m.ennreal_ofReal (by simp)).2 <| by simpa [p] using gr_int ((gr_sq k).mul g)

#yield
theorem dens_int (g : Gr ρ) (k) : Integrable (fun u => |ρ u - 1| * (k ⬝ᵥ u) ^ 2) (gauss ι) :=
  gr_int (.mul (gr_le (g.add (.const 1)) (fun _ => abs_nonneg _) fun u => by grind) (gr_sq _))

#yield
variable [IsProbabilityMeasure (tilt (gauss ι) ρ)]
include mf

theorem rot_cpl (r : Contr R) : Cpl (rot ρ f R) ((tilt (gauss ι) ρ).map f) (gauss X) := by
  obtain ⟨⟨c1, c2⟩, -⟩ := cpl_spec (gauss ι) m p
  --> c1 : MeasurePreserving Prod.fst (cpl (gauss ι) ρ) (tilt (gauss ι) ρ)
  --> c2 : MeasurePreserving Prod.snd (cpl (gauss ι) ρ) (gauss ι)
  refine ⟨⟨measurable_fst, ?_⟩, measurable_snd, Measure.ext_of_lintegral _ fun F k => ?_⟩
  --> ⊢ Measure.map Prod.fst (rot ρ f R) = Measure.map f (tilt (gauss ι) ρ)
  · rw [rot, Measure.map_map measurable_fst (by fun_prop)]
    --> ⊢ Measure.map (Prod.fst ∘ fun q => (f q.1.1, of R *ᵥ q.1.2 + root (1 - of R * (of R)ᵀ) *ᵥ q.2)) ((cpl (gauss ι) ρ).prod (gauss X)) = Measure.map f (tilt (gauss ι) ρ)
    exact (((mf.measurePreserving _).comp c1).comp measurePreserving_fst).2
  --> F : (X → ℝ) → ENNReal;  k : Measurable F
  --> ⊢ ∫⁻ (a : X → ℝ), F a ∂Measure.map Prod.snd (rot ρ f R) = ∫⁻ (a : X → ℝ), F a ∂gauss X
  have := gauss_add (A := of R) (B := root (1 - of R * (of R)ᵀ)) (C := 1) (by
    --> ⊢ of R * (of R)ᵀ + root (1 - of R * (of R)ᵀ) * (root (1 - of R * (of R)ᵀ))ᵀ = 1 * 1ᵀ
    rw [root_mul]; /-> ⊢ of R * (of R)ᵀ + (1 - of R * (of R)ᵀ) = 1 * 1ᵀ -/ simp
    --> ⊢ 0 ≤ 1 - of R * (of R)ᵀ
    refine (PosSemidef.of_dotProduct_mulVec_nonneg (isHermitian_one.sub (psd_gram _).1) fun y => ?_).nonneg
    --> y : X → ℝ  ⊢ 0 ≤ star y ⬝ᵥ (1 - of R * (of R)ᵀ) *ᵥ y
    simpa [sub_mulVec, dot_gram, nq, vecMul, dotProduct_comm _ y] using r y) k
  --> this : ∫⁻ (z : ι → ℝ), ∫⁻ (g : X → ℝ), F (of R *ᵥ z + root (1 - of R * (of R)ᵀ) *ᵥ g) ∂gauss X ∂gauss ι = ∫⁻ (g : X → ℝ), F (1 *ᵥ g) ∂gauss X
  rw [← c2.lintegral_comp (by fun_prop)] at this
  --> this : ∫⁻ (a : (ι → ℝ) × (ι → ℝ)), ∫⁻ (g : X → ℝ), F (of R *ᵥ a.2 + root (1 - of R * (of R)ᵀ) *ᵥ g) ∂gauss X ∂cpl (gauss ι) ρ = ∫⁻ (g : X → ℝ), F (1 *ᵥ g) ∂gauss X
  simpa (disch := with_unfolding_all fun_prop) only [rot, lintegral_map, lintegral_prod, one_mulVec]

#yield
theorem rot_le (g : Gr ρ) {H : E' → X → ℝ} (mH : Measurable H) (a w) (n : ℝ) {c : ℝ} (c0 : 0 < c) :
    ∫ u, R a ⬝ᵥ u * (nrm (H (f u)) ⬝ᵥ w - n) ∂tilt (gauss ι) ρ - (∫ u, |ρ u - 1| * (R a ⬝ᵥ u) ^ 2 ∂gauss ι) / c ≤
      ∫ q, q.2 a * nrm (H q.1) ⬝ᵥ w ∂rot ρ f R + c * ∫ u, (nrm (H (f u)) ⬝ᵥ w - n) ^ 2 ∂tilt (gauss ι) ρ := by
  obtain ⟨⟨c1, c2⟩, l⟩ := cpl_spec (gauss ι) m p
  --> l : ∀ (A : (ι → ℝ) → ℝ), Measurable A → ∫⁻ (q : (ι → ℝ) × (ι → ℝ)), ofReal ((A q.1 - A q.2) ^ 2 / 2) ∂cpl (gauss ι) ρ ≤ ∫⁻ (u : ι → ℝ), ofReal (|ρ u - 1| * A u ^ 2) ∂gauss ι
  --> c1 : MeasurePreserving Prod.fst (cpl (gauss ι) ρ) (tilt (gauss ι) ρ)
  --> c2 : MeasurePreserving Prod.snd (cpl (gauss ι) ρ) (gauss ι)
  have := c1.hasLaw.isProbabilityMeasure
  --> this : IsProbabilityMeasure (cpl (gauss ι) ρ)
  have := @isGaussian_gauss
  --> this : ∀ {κ : Type} [inst : Fintype κ], IsGaussian (gauss κ)
  have a1 : MemLp (fun q => R a ⬝ᵥ q.1) 2 (cpl (gauss ι) ρ) := (dens_L2 m p g _).comp_measurePreserving c1
  have a2 : MemLp (fun q => R a ⬝ᵥ q.2) 2 (cpl (gauss ι) ρ) :=
    ((memLp_two_iff_integrable_sq (by fun_prop)).2 (gr_int (gr_sq _))).comp_measurePreserving c2
  have N : MemLp (fun q => nrm (H (f q.1)) ⬝ᵥ w - n) 2 (cpl (gauss ι) ρ) := nrm_Lp (by fun_prop) (· ⬝ᵥ w - n)
  replace l := ENNReal.toReal_mono (dens_int m p g _).lintegral_lt_top.ne (l (R a ⬝ᵥ ·) (by fun_prop))
  --> l : (∫⁻ (q : (ι → ℝ) × (ι → ℝ)), ofReal ((R a ⬝ᵥ q.1 - R a ⬝ᵥ q.2) ^ 2 / 2) ∂cpl (gauss ι) ρ).toReal ≤ (∫⁻ (x : ι → ℝ), ofReal (|ρ x - 1| * (R a ⬝ᵥ x) ^ 2) ∂gauss ι).toReal
  iterate 2 rw [← integral_eq_lintegral_of_nonneg_ae (.of_forall fun _ => by positivity)
    (Measurable.aestronglyMeasurable (by fun_prop))] at l
  --> l : ∫ (a_1 : (ι → ℝ) × (ι → ℝ)), (R a ⬝ᵥ a_1.1 - R a ⬝ᵥ a_1.2) ^ 2 / 2 ∂cpl (gauss ι) ρ ≤ ∫ (a_1 : ι → ℝ), |ρ a_1 - 1| * (R a ⬝ᵥ a_1) ^ 2 ∂gauss ι
  have e : ∫ q, q.2 a * nrm (H q.1) ⬝ᵥ w ∂rot ρ f R = ∫ q, R a ⬝ᵥ q.1 * (nrm (H (f q.1)) ⬝ᵥ w - n) -
      (R a ⬝ᵥ q.1 - R a ⬝ᵥ q.2) * (nrm (H (f q.1)) ⬝ᵥ w - n) + n * R a ⬝ᵥ q.2 ∂cpl (gauss ι) ρ := by
    rw [rot, integral_map (by fun_prop) (Measurable.aestronglyMeasurable (by fun_prop)), integral_prod]
    --> ⊢ ∫ (x : (ι → ℝ) × (ι → ℝ)), ∫ (y : X → ℝ), (f (x, y).1.1, of R *ᵥ (x, y).1.2 + root (1 - of R * (of R)ᵀ) *ᵥ (x, y).2).2 a * nrm (H (f (x, y).1.1, of R *ᵥ (x, y).1.2 + root (1 - of R * (of R)ᵀ) *ᵥ (x, y).2).1) ⬝ᵥ w ∂gauss X ∂cpl (gauss ι) ρ = …
    · congr 1 with q
      --> q : (ι → ℝ) × (ι → ℝ)
      --> ⊢ ∫ (y : X → ℝ), (f (q, y).1.1, of R *ᵥ (q, y).1.2 + root (1 - of R * (of R)ᵀ) *ᵥ (q, y).2).2 a * nrm (H (f (q, y).1.1, of R *ᵥ (q, y).1.2 + root (1 - of R * (of R)ᵀ) *ᵥ (q, y).2).1) ⬝ᵥ w ∂gauss X = …
      simp [integral_mul_const, mulVec, integral_add, (Lip.dot _).int, integral_dot]; /-> ⊢ (fun j => R a j) ⬝ᵥ q.2 * nrm (H (f q.1)) ⬝ᵥ w = … -/ ring
    --> ⊢ Integrable (fun x => (f x.1.1, of R *ᵥ x.1.2 + root (1 - of R * (of R)ᵀ) *ᵥ x.2).2 a * nrm (H (f x.1.1, of R *ᵥ x.1.2 + root (1 - of R * (of R)ᵀ) *ᵥ x.2).1) ⬝ᵥ w) ((cpl (gauss ι) ρ).prod (gauss X))
    exact ((a2.integrable one_le_two).comp_fst _ |>.add ((Lip.dot _).int.comp_snd _)).mul_of_top_left (nrm_Lp (by fun_prop) (· ⬝ᵥ w))
  have i1 := a1.integrable_mul N
  --> i1 : Integrable ((fun q => R a ⬝ᵥ q.1) * fun q => nrm (H (f q.1)) ⬝ᵥ w - n) (cpl (gauss ι) ρ)
  have i2 := (a1.sub a2).integrable_mul N
  --> i2 : Integrable (((fun q => R a ⬝ᵥ q.1) - fun q => R a ⬝ᵥ q.2) * fun q => nrm (H (f q.1)) ⬝ᵥ w - n) (cpl (gauss ι) ρ)
  have k := amgm (a1.sub a2) N c0
  --> k : 2 * ∫ (e : (ι → ℝ) × (ι → ℝ)), ((fun q => R a ⬝ᵥ q.1) - fun q => R a ⬝ᵥ q.2) e * (nrm (H (f e.1)) ⬝ᵥ w - n) ∂cpl (gauss ι) ρ ≤ (∫ (e : (ι → ℝ) × (ι → ℝ)), ((fun q => R a ⬝ᵥ q.1) - fun q => R a ⬝ᵥ q.2) e ^ 2 ∂cpl (gauss ι) ρ) / c + c * ∫ (e : (ι → ℝ) × (ι → ℝ)), (nrm (H (f e.1)) ⬝ᵥ w - n) ^ 2 ∂cpl (gauss ι) ρ
  dsimp only [Pi.mul_def, Pi.sub_apply] at i1 i2 k
  --> i1 : Integrable (fun i => R a ⬝ᵥ i.1 * (nrm (H (f i.1)) ⬝ᵥ w - n)) (cpl (gauss ι) ρ)
  --> i2 : Integrable (fun i => (R a ⬝ᵥ i.1 - R a ⬝ᵥ i.2) * (nrm (H (f i.1)) ⬝ᵥ w - n)) (cpl (gauss ι) ρ)
  --> k : 2 * ∫ (e : (ι → ℝ) × (ι → ℝ)), (R a ⬝ᵥ e.1 - R a ⬝ᵥ e.2) * (nrm (H (f e.1)) ⬝ᵥ w - n) ∂cpl (gauss ι) ρ ≤ (∫ (e : (ι → ℝ) × (ι → ℝ)), (R a ⬝ᵥ e.1 - R a ⬝ᵥ e.2) ^ 2 ∂cpl (gauss ι) ρ) / c + …
  rw [integral_div] at l
  --> l : (∫ (a_1 : (ι → ℝ) × (ι → ℝ)), (R a ⬝ᵥ a_1.1 - R a ⬝ᵥ a_1.2) ^ 2 ∂cpl (gauss ι) ρ) / 2 ≤ …
  rw [e, integral_add (i1.sub' i2) ((a2.integrable one_le_two).const_mul n), integral_sub i1 i2, integral_const_mul,
    int_mp c2 (R a ⬝ᵥ ·), integral_dot, ← int_mp c1 _, ← int_mp c1 _]
  --> ⊢ ∫ (x : (ι → ℝ) × (ι → ℝ)), R a ⬝ᵥ x.1 * (nrm (H (f x.1)) ⬝ᵥ w - n) ∂cpl (gauss ι) ρ - … ≤ ∫ (a_1 : (ι → ℝ) × (ι → ℝ)), R a ⬝ᵥ a_1.1 * (nrm (H (f a_1.1)) ⬝ᵥ w - n) ∂cpl (gauss ι) ρ - ∫ (a_1 : (ι → ℝ) × (ι → ℝ)), (R a ⬝ᵥ a_1.1 - R a ⬝ᵥ a_1.2) * (nrm (H (f a_1.1)) ⬝ᵥ w - n) ∂cpl (gauss ι) ρ + n * 0 + c * ∫ (x : (ι → ℝ) × (ι → ℝ)), (nrm (H (f x.1)) ⬝ᵥ w - n) ^ 2 ∂cpl (gauss ι) ρ
  have : 0 ≤ c * ∫ q, (nrm (H (f q.1)) ⬝ᵥ w - n) ^ 2 ∂cpl (gauss ι) ρ := by positivity
  linear_combination l / c + (k + this) / 2

#yield
end Lo.Fl

end
end

section -- Lo.Dini


/-! Fatou's lemma for derivatives, monotone quadratic forms, and measurable rotations. -/

noncomputable section
namespace Lo.Fl
open MeasureTheory Finset Matrix AMP Filter Topology
open ENNReal (ofReal)
open scoped MatrixOrder

variable {X ι E : Type} [Fintype X] [DecidableEq X] [Nonempty X] [Fintype ι] {_ : MeasurableSpace E} {P : Measure E} {t b : ℝ} {V : ℝ → ℝ}

theorem dini {f : ℝ → E → ℝ} {v : E → ℝ} (d : HasDerivAt V b t) (l : ∀ᵐ e ∂P, Tendsto (f · e) (𝓝 t) (𝓝 0))
    (h : ∀ᶠ t' in 𝓝[>] t, ∃ g, Integrable g P ∧ ∫ e, g e ∂P ≤ V t' - V t ∧ ∀ᵐ e ∂P, 0 ≤ g e ∧ (t' - t) * (v e - f t' e) ≤ g e)
    (m : ∀ t, Measurable fun e => v e - f t e := by fun_prop) : ∫⁻ e, ofReal (v e) ∂P ≤ ofReal b := by
  refine (lintegral_congr_ae (l.mono fun e l => ?_)).trans_le <| (lintegral_liminf_le fun t => (m t).ennreal_ofReal).trans <|
    (liminf_le_liminf ?_).trans_eq (ENNReal.tendsto_ofReal (hasDerivAt_iff_tendsto_slope_left_right.1 d).2).liminf_eq
  --> e : E;  l : Tendsto (fun x => f x e) (𝓝 t) (𝓝 0)
  --> ⊢ ofReal (v e) = liminf (fun i => ofReal (v e - f i e)) (𝓝[>] t)
  · simp [(ENNReal.tendsto_ofReal ((l.const_sub (v e)).mono_left nhdsWithin_le_nhds)).liminf_eq]
  --> ⊢ ∀ᶠ (a : ℝ) in 𝓝[>] t, ∫⁻ (a_1 : E), ofReal (v a_1 - f a a_1) ∂P ≤ ofReal (slope V t a)
  filter_upwards [h, self_mem_nhdsWithin] with t' ⟨g, i, l, a⟩ (p : t < t')
  --> t' : ℝ;  g : E → ℝ;  i : Integrable g P;  l : ∫ (e : E), g e ∂P ≤ V t' - V t
  --> a : ∀ᵐ (e : E) ∂P, 0 ≤ g e ∧ (t' - t) * (v e - f t' e) ≤ g e;  p : t < t'
  --> ⊢ ∫⁻ (a : E), ofReal (v a - f t' a) ∂P ≤ ofReal (slope V t t')
  rw [← sub_pos] at p
  --> p : 0 < t' - t
  grw [slope_def_field, ← l, ← integral_div, ofReal_integral_eq_lintegral_ofReal (i.div_const _) (a.mono fun _ h => div_nonneg h.1 p.le)]
  --> ⊢ ∫⁻ (a : E), ofReal (v a - f t' a) ∂P ≤ ∫⁻ (x : E), ofReal (g x / (t' - t)) ∂P
  exact lintegral_mono_ae (a.mono fun _ h => ENNReal.ofReal_mono ((le_div_iff₀' p).2 h.2))

#yield
theorem mono_pos (h : MonotoneOn V (Set.Icc 0 1)) (p : t ∈ Set.Ioo 0 1) : 0 ≤ deriv V t :=
  h.derivWithin_nonneg.trans_eq (derivWithin_of_mem_nhds (Icc_mem_nhds p.1 p.2))

#yield
theorem mono_ae (h : MonotoneOn V (Set.Icc 0 1)) : ∀ᵐ t, t ∈ Set.Ioo 0 1 → HasDerivAt V (deriv V t) t :=
  h.ae_differentiableWithinAt_of_mem.mono fun _ h p => ((h ⟨p.1.le, p.2.le⟩).differentiableAt (Icc_mem_nhds p.1 p.2)).hasDerivAt

#yield
theorem mono_int (h : MonotoneOn V (Set.Icc 0 1)) : ∫⁻ t in Set.Ioo 0 1, ofReal (deriv V t) ≤ ofReal (V 1 - V 0) := by
  have k : MonotoneOn V (Set.uIcc 0 1) := by simpa
  rw [← ofReal_integral_eq_lintegral_ofReal (k.intervalIntegrable_deriv.1.mono_set Set.Ioo_subset_Ioc_self)
    (ae_restrict_of_forall_mem measurableSet_Ioo fun _ => mono_pos h), ← integral_Ioc_eq_integral_Ioo]
  --> ⊢ ofReal (∫ (t : ℝ) in Set.Ioc 0 1, deriv V t ∂volume) ≤ ofReal (V 1 - V 0)
  grw [← intervalIntegral.integral_of_le zero_le_one, k.intervalIntegral_deriv_mem_uIcc.2]; /-> ⊢ ofReal (max 0 (V 1 - V 0)) ≤ ofReal (V 1 - V 0) -/ simp

#yield
def Quad : Submodule ℝ ((X → ℝ) → ℝ) := LinearMap.range (τ₁₂ := .id ℝ)
  ⟨⟨qf, fun _ _ => by ext; simp [qf, mul_add, add_mul, sum_add_distrib]⟩, fun _ _ => by ext; /-> x✝ : X → ℝ  ⊢ { toFun := qf, map_add' := ⋯ }.toFun (x✝² • x✝¹) x✝ = ((RingHom.id ℝ) x✝² • { toFun := qf, map_add' := ⋯ }.toFun x✝¹) x✝ -/ simp [qf, mul_sum, mul_left_comm, mul_assoc]⟩

theorem nq0 (ψ : ι → X → ℝ) (w) : 0 ≤ nq ψ w := by unfold nq; /-> ⊢ 0 ≤ ∑ a, (ψ a ⬝ᵥ w) ^ 2 -/ positivity

#yield
theorem nq_quad (ψ : ι → X → ℝ) : nq ψ ∈ Quad := ⟨_, funext (qf_sum_mul univ ψ)⟩

#yield
theorem polar {f : (X → ℝ) → ℝ} (h : f ∈ Quad) (w) :
    f w = qf (fun x y => (f (Pi.single x 1 + Pi.single y 1) - f (Pi.single x 1) - f (Pi.single y 1)) / 2) w := by
  obtain ⟨A, rfl : qf A = _⟩ := h
  --> A : X → X → ℝ
  --> ⊢ qf A w = qf (fun x y => (qf A (Pi.single x 1 + Pi.single y 1) - qf A (Pi.single x 1) - qf A (Pi.single y 1)) / 2) w
  rw [← add_self_div_two (qf A w), qf]
  --> ⊢ (∑ x, ∑ y, w x * A x y * w y + ∑ x, ∑ y, w x * A x y * w y) / 2 = …
  nth_rw 1 [sum_comm]
  --> ⊢ (∑ y, ∑ x, w x * A x y * w y + ∑ x, ∑ y, w x * A x y * w y) / 2 = …
  simp only [← sum_add_distrib, sum_div]
  --> ⊢ ∑ x, ∑ i, (w i * A i x * w x + w x * A x i * w i) / 2 = …
  exact sum_congr rfl fun x _ => sum_congr rfl fun y _ => by simp [qf_eq, mulVec_add]; /-> x : X;  x✝¹ : x ∈ univ;  y : X;  x✝ : y ∈ univ  ⊢ (w y * A y x * w x + w x * A x y * w y) / 2 = w x * ((A x x + A y x + (A x y + A y y) - A x x - A y y) / 2) * w y -/ ring

#yield
theorem unif {l : Filter ℝ} {f : ℝ → (X → ℝ) → ℝ} (q : ∀ᶠ t in l, f t ∈ Quad) (h : ∀ w, Tendsto (f · w) l (𝓝 0)) (p : 0 < b) :
    ∀ᶠ t in l, ∀ w, f t w ≤ b * w ⬝ᵥ w := by
  filter_upwards [q, (tendsto_finsetSum univ fun x _ => tendsto_finsetSum univ fun y _ => ((((h (Pi.single x 1 + Pi.single y 1)).sub
    (h (Pi.single x 1))).sub (h (Pi.single y 1))).div_const 2).abs).eventually_lt_const (u := b) (by simpa)] with t q h w
  --> t : ℝ;  q : f t ∈ Quad
  --> h : ∑ c, ∑ c_1, |(f t (Pi.single c 1 + Pi.single c_1 1) - f t (Pi.single c 1) - f t (Pi.single c_1 1)) / 2| < b
  --> w : X → ℝ
  have l (x) : w x * w x ≤ w ⬝ᵥ w := single_le_sum (fun x _ => mul_self_nonneg (w x)) (mem_univ x)
  have : 0 ≤ w ⬝ᵥ w := dotProduct_self_star_nonneg w
  grw [polar q, ← h]
  --> ⊢ qf (fun x y => (f t (Pi.single x 1 + Pi.single y 1) - f t (Pi.single x 1) - f t (Pi.single y 1)) / 2) w ≤ (∑ c, ∑ c_1, |(f t (Pi.single c 1 + Pi.single c_1 1) - f t (Pi.single c 1) - f t (Pi.single c_1 1)) / 2|) * w ⬝ᵥ w
  simp only [qf, sum_mul]
  --> ⊢ ∑ x, ∑ x_1, w x * ((f t (Pi.single x 1 + Pi.single x_1 1) - f t (Pi.single x 1) - f t (Pi.single x_1 1)) / 2) * w x_1 ≤ ∑ x, ∑ i, |(f t (Pi.single x 1 + Pi.single i 1) - f t (Pi.single x 1) - f t (Pi.single i 1)) / 2| * w ⬝ᵥ w
  gcongr 2 with x _ y
  --> x : X;  a✝¹ : x ∈ univ;  y : X;  a✝ : y ∈ univ
  --> ⊢ w x * ((f t (Pi.single x 1 + Pi.single y 1) - f t (Pi.single x 1) - f t (Pi.single y 1)) / 2) * w y ≤ |(f t (Pi.single x 1 + Pi.single y 1) - f t (Pi.single x 1) - f t (Pi.single y 1)) / 2| * w ⬝ᵥ w
  grw [← show |w x * w y| ≤ w ⬝ᵥ w by rw [abs_le]; /-> ⊢ -(w ⬝ᵥ w) ≤ w x * w y ∧ w x * w y ≤ w ⬝ᵥ w -/ constructor <;> linarith [l x, l y, sq_nonneg (w x + w y), sq_nonneg (w x - w y)],
    ← abs_mul, ← le_abs_self]
  --> ⊢ … ≤ … * (w x * w y)
  linarith

#yield
theorem ae_quad {f : ℝ → (X → ℝ) → ℝ} (q : ∀ t ∈ Set.Icc 0 1, f t ∈ Quad) (h : ∀ w, MonotoneOn (f · w) (Set.Icc 0 1)) :
    ∀ᵐ t, t ∈ Set.Ioo 0 1 → ∃ ψ : X → X → ℝ, ∀ w, HasDerivAt (f · w) (nq ψ w) t := by
  filter_upwards [ae_all_iff.2 fun x => mono_ae (h (Pi.single x 1)),
    ae_all_iff.2 fun x => ae_all_iff.2 fun y => mono_ae (h (Pi.single x 1 + Pi.single y 1))] with t a b p
  --> t : ℝ
  --> a : ∀ (i : X), t ∈ Set.Ioo 0 1 → HasDerivAt (fun x => f x (Pi.single i 1)) (deriv (fun x => f x (Pi.single i 1)) t) t
  --> b : ∀ (i i_1 : X), t ∈ Set.Ioo 0 1 → HasDerivAt (fun x => f x (Pi.single i 1 + Pi.single i_1 1)) (deriv (fun x => f x (Pi.single i 1 + Pi.single i_1 1)) t) t
  --> p : t ∈ Set.Ioo 0 1
  obtain ⟨A, d, s⟩ : ∃ A, (∀ w, HasDerivAt (f · w) (qf A w) t) ∧ ∀ x y, A y x = A x y :=
    ⟨_, fun w => .congr_of_eventuallyEq (.fun_sum fun x _ => .fun_sum fun y _ =>
      (((((b x y p).sub (a x p)).sub (a y p)).div_const 2).const_mul (w x)).mul_const (w y))
      (mem_of_superset (Icc_mem_nhds p.1 p.2) fun t p => polar (q t p) w), fun x y => by rw [add_comm, sub_right_comm]⟩
  have := root_mul (PosSemidef.of_dotProduct_mulVec_nonneg (M := of A) (Matrix.ext s) fun w =>
    (mono_pos (h w) p).trans_eq ((d w).deriv.trans (qf_eq ..))).nonneg
  --> this : root (of A) * (root (of A))ᵀ = of A
  exact ⟨fun a x => root (of A) x a, fun w => (d w).congr_deriv ((congrArg (qf · w) this).symm.trans (qf_sum_mul ..))⟩

#yield
theorem Contr.zero : Contr (0 : X → ι → ℝ) := fun y => by simpa [nq] using dotProduct_self_star_nonneg y

#yield
theorem fid_le {c : E → X → ι → ℝ} (m : Measurable c) {V}
    (h : ∀ R : E → X → ι → ℝ, Measurable R → (∀ e, Contr (R e)) → ∫⁻ e, ofReal (∑ x, c e x ⬝ᵥ R e x) ∂P ≤ V) :
    ∫⁻ e, fid (fun w => ofReal (nq (c e) w)) ∂P ≤ V := by
  have : Nonempty {R : X → ι → ℝ // Contr R} := ⟨0, .zero⟩
  obtain ⟨R, d⟩ := TopologicalSpace.exists_dense_seq {R : X → ι → ℝ // Contr R}
  --> R : ℕ → { R // Contr R };  d : DenseRange R
  rw [lintegral_eq_nnreal]
  --> ⊢ ⨆ φ, ⨆ (_ : ∀ (x : E), ↑(φ x) ≤ fid fun w => ofReal (nq (c x) w)), (SimpleFunc.map ENNReal.ofNNReal φ).lintegral P ≤ V
  refine iSup₂_le fun g l => ENNReal.le_of_forall_lt_one_mul_le fun θ p => ?_
  --> g : SimpleFunc E NNReal;  l : ∀ (x : E), ↑(g x) ≤ fid fun w => ofReal (nq (c x) w);  θ : ENNReal
  --> p : θ < 1  ⊢ θ * (SimpleFunc.map ENNReal.ofNNReal g).lintegral P ≤ V
  have (e : E) : ∃ i, θ * g e ≤ ofReal (∑ x, c e x ⬝ᵥ (R i).1 x) := by
    by_cases z : g e = 0; /-> z : g e = 0 -/ simp [z]
    --> z : ¬g e = 0
    obtain ⟨A, a, k⟩ := lt_biSup_iff.1 ((ENNReal.mul_lt_mul_left (a := g e) (by simpa) (by simp) p).trans_le ((one_mul _).trans_le (l e)))
    --> A : ι → ι → ℝ
    --> a : A ∈ fun i => ∀ (w : ι → ℝ), ofReal (∑ a, (i a ⬝ᵥ w) ^ 2) ≤ (fun w => ofReal (nq (c e) w)) w
    --> k : θ * ↑(g e) < ofReal (∑ a, A a a)
    obtain ⟨U, h1, h2⟩ := douglas (S := fun _ => univ) monotone_const (c e) (fun _ => A) 1 <| by
      --> ⊢ ∀ j < 1, ∀ (t : ι → ℝ), ∑ i ∈ range (j + 1), ∑ a, (A a ⬝ᵥ t) ^ 2 ≤ ∑ b, (c e b ⬝ᵥ t) ^ 2
      simpa [nq, sum_nonneg, sq_nonneg] using show ∀ _, _ from a
    --> U : ℕ → ι → X → ℝ;  h1 : ∀ j ∈ range 1, ∀ (a : ι) (t : ι → ℝ), ∑ b, U j a b * c e b ⬝ᵥ t = A a ⬝ᵥ t
    --> h2 : ∀ j ≤ 1, ∀ (y : X → ℝ), ∑ i ∈ range j, ∑ a, (∑ b, U i a b * y b) ^ 2 ≤ ∑ b, y b ^ 2
    refine (d.exists_mem_open (s := {R : Subtype Contr | θ * g e < ofReal (∑ x, c e x ⬝ᵥ R.1 x)})
      (isOpen_lt continuous_const (ENNReal.continuous_ofReal.comp (continuous_finsetSum _ fun x _ =>
        continuous_const.dotProduct ((continuous_apply x).comp continuous_subtype_val))))
      ⟨⟨fun x a => U 0 a x, fun y => by simpa [nq, dotProduct, sq] using h2 1 le_rfl y⟩, k.trans_eq (congrArg _ ?_)⟩).imp fun _ => le_of_lt
    --> ⊢ ∑ a, A a a = ∑ x, c e x ⬝ᵥ ↑⟨fun x a => U 0 a x, ⋯⟩ x
    classical
    exact (sum_congr rfl fun a _ => by simpa [mul_comm] using (h1 0 (by simp) a (Pi.single a 1)).symm).trans sum_comm
  refine le_trans ?_ (h _ (.find (f := fun i _ => (R i).1) (fun _ => measurable_const)
    (fun i => measurableSet_le (by fun_prop) (by fun_prop)) this) fun _ => (R _).2)
  --> ⊢ … ≤ ∫⁻ (e : E), ofReal (∑ x, c e x ⬝ᵥ ↑(R (Nat.find ⋯)) x) ∂P
  rw [← SimpleFunc.lintegral_eq_lintegral]
  --> ⊢ θ * ∫⁻ (a : E), (SimpleFunc.map ENNReal.ofNNReal g) a ∂P ≤ …
  exact (lintegral_const_mul_le ..).trans (lintegral_mono fun e => Nat.find_spec (this e))

#yield
end Lo.Fl

end
end

section -- Lo.Flow


/-! One unit of time: `opt` grows at least at the rate `E tr √Q`. -/

noncomputable section
namespace Lo.Fl
open MeasureTheory Finset Matrix AMP Filter Topology
open ENNReal (ofReal)
open HR (gauss)

variable {σ X ι E : Type} [Fintype X] [DecidableEq X] [Nonempty X] [Fintype ι] [MeasurableSpace E]
  [MeasurableSpace σ] [Countable σ] [MeasurableSingletonClass σ] {t t' v : ℝ} {S : Ker X}

/-- The gain `v` can be approached with the overlap `D` to spare. -/
def Reach (S : Ker X) (ν : Measure E) (H) (D : (X → ℝ) → ℝ) (v) := IsProbabilityMeasure (marg ν H) ∧ (∀ w, D w ≤ gq ν H w) ∧
  v ≤ ofReal (opt S ν H fun w => gq ν H w - D w)

theorem lint_ref {ν : Measure σ} {F} (m : Measurable F) : ∫⁻ e, F e ∂ref ι ν t = ∫⁻ s, ∫⁻ u, F (s, √t • u) ∂gauss ι ∂ν := by
  simp (disch := with_unfolding_all fun_prop) only [ref, lintegral_prod, lintegral_map]

#yield
@[fun_prop] theorem meas_sh : Measurable fun p : (σ × (ι → ℝ)) × _ => sh t p.1 p.2 := by unfold sh; /-> ⊢ Measurable fun p => (p.1.1, p.1.2 + √t • p.2) -/ fun_prop

#yield
namespace Fam
variable (F : Fam σ X ι) (ν : Measure σ)

def bw (t e) (w : X → ℝ) := ∑ x, w x • F.b t e x
def sup (μ : ι → X → ℝ) (t w) := ∫⁻ e, ofReal (F.bw t e w ⬝ᵥ F.bw t e w) ∂F.P ν t + ofReal (nq μ w)
def val (S : Ker X) (μ t) := ∫⁻ e, fid (fun k => F.sup ν μ t ((F.b t e · ⬝ᵥ k) ᵥ* S.S)) ∂F.P ν t

@[fun_prop] theorem mH : Measurable (F.H t) :=
  measurable_from_prod_countable_right fun s => measurable_pi_lambda _ fun x => (F.heat s x).m t

#yield
@[fun_prop] theorem mb (w) : Measurable (F.bw t · w) := by
  have (x : X) : Measurable fun e : σ × _ => F.G e.1 x t e.2 := measurable_from_prod_countable_right fun s => (F.heat s x).m' t
  --> this : ∀ (x : X), Measurable fun e => F.G e.1 x t e.2
  unfold bw b; /-> ⊢ Measurable fun x => ∑ x_1, w x_1 • (∑ y, F.H t x y)⁻¹ • (F.G x.1 x_1 t x.2 - nrm (F.H t x) x_1 • ∑ y, F.G x.1 y t x.2) -/ fun_prop

#yield
@[fun_prop] theorem mρ : Measurable fun p : _ × _ => F.ρ t t' p.1 p.2 := by unfold ρ; /-> ⊢ Measurable fun p => (∑ x, F.H t' (sh (t' - t) p.1 p.2) x) / ∑ x, F.H t p.1 x -/ fun_prop

#yield
@[fun_prop] theorem mη : Measurable fun p : _ × _ => F.η t t' p.1 p.2 :=
  (Measurable.stronglyMeasurable (by fun_prop)).integral_prod_right.measurable

#yield
theorem H0 (e x) : 0 ≤ F.H t e x := (F.heat ..).1 ..

#yield
theorem ρ0 (e u) : 0 ≤ F.ρ t t' e u := by simp [ρ, div_nonneg, sum_nonneg, H0]

#yield
theorem split (p : 0 ≤ t) (q : t' ∈ Set.Icc t 1) :
    Split (ref ι ν t) (F.H t) (fun e => (gauss ι).map (sh (t' - t) e)) (ref ι ν t') (F.H t') := by
  have m : Measurable fun e : σ × _ => (gauss ι).map (sh (t' - t) e) := meas_kernel fun F _ => by
    --> F : σ × (ι → ℝ) → ENNReal;  x✝ : Measurable F
    --> ⊢ Measurable fun e => ∫⁻ (y : σ × (ι → ℝ)), F y ∂Measure.map (sh (t' - t) e) (gauss ι)
    simp (disch := with_unfolding_all fun_prop) only [lintegral_map]; /-> ⊢ Measurable fun e => ∫⁻ (a : ι → ℝ), F (sh (t' - t) e a) ∂gauss ι -/ fun_prop
  --> m : Measurable fun e => Measure.map (sh (t' - t) e) (gauss ι)
  have a {x} {μ : Measure (σ × (ι → ℝ))} : AEStronglyMeasurable (F.H t' · x) μ := F.mH.eval.aestronglyMeasurable
  refine ⟨F.mH, m, F.mH, F.H0, F.H0, fun e x => (integrable_map_measure a (by fun_prop)).2 ((F.heat ..).int ⟨p.trans q.1, q.2⟩ ..),
    fun e x => (integral_map (by fun_prop) a).trans ((F.heat ..).mean p q _), Measure.ext_of_lintegral _ fun f k => ?_⟩
  --> f : σ × (ι → ℝ) → ENNReal;  k : Measurable f
  --> ⊢ (∫⁻ (a : σ × (ι → ℝ)), f a ∂(ref ι ν t).bind fun e => …) = ∫⁻ (a : σ × (ι → ℝ)), f a ∂ref ι ν t'
  rw [Measure.lintegral_bind m.aemeasurable k.aemeasurable]
  --> ⊢ ∫⁻ (a : σ × (ι → ℝ)), ∫⁻ (x : σ × (ι → ℝ)), f x ∂Measure.map (sh (t' - t) a) (gauss ι) ∂ref ι ν t = …
  simp (disch := with_unfolding_all fun_prop) only [lintegral_map, lint_ref]
  --> ⊢ ∫⁻ (s : σ), ∫⁻ (u : ι → ℝ), ∫⁻ (a : ι → ℝ), f (sh (t' - t) (s, √t • u) a) ∂gauss ι ∂gauss ι ∂ν = ∫⁻ (s : σ), ∫⁻ (u : ι → ℝ), f (s, √t' • u) ∂gauss ι ∂ν
  exact lintegral_congr fun s => (gauss_sqrt p (sub_nonneg.2 q.1) fun y => f (s, y)).trans (by simp)

#yield
theorem bayes_eq (e) : bayes (F.H t e) ((gauss ι).map (sh (t' - t) e)) (F.H t') = (tilt (gauss ι) (F.ρ t t' e)).map (sh (t' - t) e) :=
  Measure.ext_of_lintegral _ fun f _ => by simp (disch := with_unfolding_all fun_prop) only [bayes, lint_dens, lintegral_map]; /-> ⊢ ∫⁻ (a : ι → ℝ), ofReal ((∑ x, F.H t' (sh (t' - t) e a) x) / ∑ x, F.H t e x) * f (sh (t' - t) e a) ∂gauss ι = ∫⁻ (e_1 : ι → ℝ), ofReal (F.ρ t t' e e_1) * f (sh (t' - t) e e_1) ∂gauss ι -/ rfl

#yield
theorem prob (p : 0 ≤ t) (q : t' ∈ Set.Icc t 1) {e} (o : 0 < ∑ x, F.H t e x) : IsProbabilityMeasure (tilt (gauss ι) (F.ρ t t' e)) :=
  (Measure.isProbabilityMeasure_map_iff (by fun_prop)).1 (F.bayes_eq e ▸ (F.split 0 p q).prob o)

#yield
theorem var_eq (e w) : var (F.H t e) ((gauss ι).map (sh (t' - t) e)) (F.H t') w =
    ∫ u, (nrm (F.H t' (sh (t' - t) e u)) ⬝ᵥ w - nrm (F.H t e) ⬝ᵥ w) ^ 2 ∂tilt (gauss ι) (F.ρ t t' e) :=
  (int_mp ⟨by fun_prop, (F.bayes_eq e).symm⟩ _).symm

#yield
theorem cov (p : 0 < t) (q : t' ∈ Set.Ioc t 1) (e k w) :
    ∫ u, k ⬝ᵥ u * (nrm (F.H t' (sh (t' - t) e u)) ⬝ᵥ w - nrm (F.H t e) ⬝ᵥ w) ∂tilt (gauss ι) (F.ρ t t' e) =
      √(t' - t) * F.bw t e w ⬝ᵥ k := by
  have i (x) := have := (F.heat e.1 x).m t'; gr_int (((F.heat e.1 x).gr ⟨(p.trans q.1).le, q.2⟩ e.2 √(t' - t)).mul (gr_dot k))
  --> i : ∀ (x : X), Integrable (fun z => F.L e.1 x t' (e.2 + √(t' - t) • z) * k ⬝ᵥ z) (gauss ι)
  rw [int_dens (by fun_prop) (F.ρ0 e)]
  --> ⊢ ∫ (e_1 : ι → ℝ), F.ρ t t' e e_1 * (k ⬝ᵥ e_1 * (nrm (F.H t' (sh (t' - t) e e_1)) ⬝ᵥ w - nrm (F.H t e) ⬝ᵥ w)) ∂gauss ι = √(t' - t) * F.bw t e w ⬝ᵥ k
  convert integral_finsetSum univ fun x _ => (i x).mul_const ((w x - nrm (F.H t e) ⬝ᵥ w) / ∑ y, F.H t e y) using 1
  --> ⊢ … = ∫ (a : ι → ℝ), ∑ i, F.L e.1 i t' (e.2 + √(t' - t) • a) * k ⬝ᵥ a * ((w i - nrm (F.H t e) ⬝ᵥ w) / ∑ y, F.H t e y) ∂gauss ι
  · congr 1 with u
    --> u : ι → ℝ
    --> ⊢ F.ρ t t' e u * (k ⬝ᵥ u * (nrm (F.H t' (sh (t' - t) e u)) ⬝ᵥ w - nrm (F.H t e) ⬝ᵥ w)) = ∑ i, F.L e.1 i t' (e.2 + √(t' - t) • u) * k ⬝ᵥ u * …
    rw [mul_left_comm, ρ, div_mul_eq_mul_div, mul_sub, mul_nrm (F.H0 _), dotProduct.eq_1 (F.H _ _), sum_mul, ← sum_sub_distrib, sum_div, mul_sum]
    --> ⊢ ∑ i, k ⬝ᵥ u * ((F.H t' (sh (t' - t) e u) i * w i - F.H t' (sh (t' - t) e u) i * nrm (F.H t e) ⬝ᵥ w) / ∑ x, F.H t e x) = …
    exact sum_congr rfl fun x _ => by simp only [H, sh]; /-> x : X;  x✝ : x ∈ univ  ⊢ k ⬝ᵥ u * ((F.L e.1 x t' (e.2 + √(t' - t) • u) * w x - F.L e.1 x t' (e.2 + √(t' - t) • u) * nrm (F.H t e) ⬝ᵥ w) / ∑ x, F.L e.1 x t e.2) = F.L e.1 x t' (e.2 + √(t' - t) • u) * k ⬝ᵥ u * ((w x - nrm (F.H t e) ⬝ᵥ w) / ∑ x, F.L e.1 x t e.2) -/ ring
  --> ⊢ √(t' - t) * F.bw t e w ⬝ᵥ k = ∑ i, ∫ (a : ι → ℝ), F.L e.1 i t' (e.2 + √(t' - t) • a) * k ⬝ᵥ a * ((w i - nrm (F.H t e) ⬝ᵥ w) / ∑ y, F.H t e y) ∂gauss ι
  simp only [fun r => integral_mul_const (μ := gauss ι) (r / ∑ y, F.H t e y), fun x => (F.heat e.1 x).grad p q]
  --> ⊢ √(t' - t) * F.bw t e w ⬝ᵥ k = ∑ x, √(t' - t) * F.G e.1 x t e.2 ⬝ᵥ k * ((w x - nrm (F.H t e) ⬝ᵥ w) / ∑ y, F.H t e y)
  simp only [bw, b, sum_dotProduct, smul_dotProduct, sub_dotProduct, smul_eq_mul,
    mul_assoc, mul_left_comm (w _), ← mul_sum, mul_div, ← sum_div]
  --> ⊢ √(t' - t) * ((∑ y, F.H t e y)⁻¹ * ∑ i, w i * (F.G e.1 i t e.2 ⬝ᵥ k - nrm (F.H t e) i * ∑ i, F.G e.1 i t e.2 ⬝ᵥ k)) = (√(t' - t) * ∑ i, F.G e.1 i t e.2 ⬝ᵥ k * (w i - nrm (F.H t e) ⬝ᵥ w)) / ∑ y, F.H t e y
  simp only [mul_sub, sub_mul, sum_sub_distrib, mul_right_comm _ _ (w _), ← mul_assoc, ← sum_mul, mul_comm (w _), dotProduct.eq_1 _ w]; /-> ⊢ √(t' - t) * (∑ y, F.H t e y)⁻¹ * ∑ x, F.G e.1 x t e.2 ⬝ᵥ k * w x - (√(t' - t) * (∑ y, F.H t e y)⁻¹ * ∑ i, nrm (F.H t e) i * w i) * ∑ i, F.G e.1 i t e.2 ⬝ᵥ k = (√(t' - t) * ∑ x, F.G e.1 x t e.2 ⬝ᵥ k * w x - (√(t' - t) * ∑ i, F.G e.1 i t e.2 ⬝ᵥ k) * ∑ i, nrm (F.H t e) i * w i) / ∑ y, F.H t e y -/ ring

#yield
theorem lim (p : t ∈ Set.Ioo 0 1) : ∀ᵐ e ∂F.P ν t, ∀ k, Tendsto (F.η t · e k) (𝓝 t) (𝓝 0) :=
  (ae_dens (by fun_prop)).mono fun e q k => by simpa [η, ρ, H, sh] using (Heat.sum univ (F.heat e.1)).lim p (y := e.2) (by simpa) k

#yield
theorem gr (p : t' ∈ Set.Icc 0 1) (e) : HR.Gr (F.ρ t t' e) := .mul (.sum _ fun x => (F.heat e.1 x).gr p ..) (.const _)

#yield
theorem supply [IsProbabilityMeasure (F.P ν t)] (p : t ∈ Set.Ioo 0 1) {w} (d : HasDerivAt (F.g ν · w) v t) :
    ∫⁻ e, ofReal (F.bw t e w ⬝ᵥ F.bw t e w) ∂F.P ν t ≤ ofReal v := by
  refine dini d ((F.lim ν p).mono fun e h => h (F.bw t e w)) (eventually_of_mem (Ioc_mem_nhdsGT p.2) fun t' q => ?_)
  --> t' : ℝ;  q : t' ∈ Set.Ioc t 1
  --> ⊢ ∃ g, Integrable g (F.P ν t) ∧ ∫ (e : σ × (ι → ℝ)), g e ∂F.P ν t ≤ F.g ν t' w - F.g ν t w ∧ ∀ᵐ (e : σ × (ι → ℝ)) ∂F.P ν t, 0 ≤ g e ∧ (t' - t) * (F.bw t e w ⬝ᵥ F.bw t e w - F.η t t' e (F.bw t e w)) ≤ g e
  obtain ⟨i, l⟩ := (F.split ν p.1.le ⟨q.1.le, q.2⟩).int_var w
  --> i : Integrable (fun e => var (F.H t e) (Measure.map (sh (t' - t) e) (gauss ι)) (F.H t') w) (marg (ref ι ν t) (F.H t))
  --> l : ∫ (e : σ × (ι → ℝ)), var (F.H t e) (Measure.map (sh (t' - t) e) (gauss ι)) (F.H t') w ∂marg (ref ι ν t) (F.H t) = gq (ref ι ν t') (F.H t') w - gq (ref ι ν t) (F.H t) w
  refine ⟨_, i, l.le, .of_forall fun e => F.var_eq e w ▸ ⟨by positivity, ?_⟩⟩
  --> e : σ × (ι → ℝ)
  --> ⊢ … ≤ ∫ (u : ι → ℝ), (nrm (F.H t' (sh (t' - t) e u)) ⬝ᵥ w - nrm (F.H t e) ⬝ᵥ w) ^ 2 ∂tilt (gauss ι) (F.ρ t t' e)
  have g := F.gr (t := t) ⟨(p.1.trans q.1).le, q.2⟩ e
  --> g : HR.Gr (F.ρ t t' e)
  have : IsFiniteMeasure (tilt _ _) := isFiniteMeasure_withDensity_ofReal (gr_int g).2
  --> this : IsFiniteMeasure (tilt (gauss ι) (F.ρ t t' e))
  have c := F.cov p.1 q e (F.bw t e w) w
  --> c : ∫ (u : ι → ℝ), F.bw t e w ⬝ᵥ u * (nrm (F.H t' (sh (t' - t) e u)) ⬝ᵥ w - nrm (F.H t e) ⬝ᵥ w) ∂tilt (gauss ι) (F.ρ t t' e) = √(t' - t) * F.bw t e w ⬝ᵥ F.bw t e w
  generalize F.bw t e w = k at *
  --> k : ι → ℝ;  c : ∫ (u : ι → ℝ), k ⬝ᵥ u * … ∂tilt (gauss ι) (F.ρ t t' e) = √(t' - t) * k ⬝ᵥ k
  --> ⊢ (t' - t) * (k ⬝ᵥ k - F.η t t' e k) ≤ …
  have a := amgm ((dens_L2 (by fun_prop) (F.ρ0 e) g k).const_mul √(t' - t))
    (nrm_Lp (H := fun u => F.H t' (sh (t' - t) e u)) (by fun_prop) (· ⬝ᵥ w - nrm (F.H t e) ⬝ᵥ w)) one_pos
  --> a : 2 * ∫ (e_1 : ι → ℝ), √(t' - t) * k ⬝ᵥ e_1 * (nrm (F.H t' (sh (t' - t) e e_1)) ⬝ᵥ w - nrm (F.H t e) ⬝ᵥ w) ∂tilt (gauss ι) (F.ρ t t' e) ≤ (∫ (e : ι → ℝ), (√(t' - t) * k ⬝ᵥ e) ^ 2 ∂tilt (gauss ι) (F.ρ t t' e)) / 1 + 1 * ∫ (e_1 : ι → ℝ), (nrm (F.H t' (sh (t' - t) e e_1)) ⬝ᵥ w - nrm (F.H t e) ⬝ᵥ w) ^ 2 ∂tilt (gauss ι) (F.ρ t t' e)
  have b : ∫ u, (k ⬝ᵥ u) ^ 2 ∂tilt (gauss ι) (F.ρ t t' e) - k ⬝ᵥ k ≤ F.η t t' e k := by
    have i := gr_int (g.mul (gr_sq k)); have j := gr_int (gr_sq k)
    --> i : Integrable (fun z => F.ρ t t' e z * (k ⬝ᵥ z) ^ 2) (gauss ι)
    --> j : Integrable (fun u => (k ⬝ᵥ u) ^ 2) (gauss ι)
    rw [int_dens (by fun_prop) (F.ρ0 e), ← int_sq, ← integral_sub i j]
    --> ⊢ ∫ (a : ι → ℝ), F.ρ t t' e a * (k ⬝ᵥ a) ^ 2 - (k ⬝ᵥ a) ^ 2 ∂gauss ι ≤ F.η t t' e k
    exact integral_mono (i.sub j) (dens_int (by fun_prop) (F.ρ0 e) g k) fun u => by grw [← le_abs_self, sub_one_mul]
  have r := sub_nonneg.2 q.1.le
  --> r : 0 ≤ t' - t
  simp only [mul_assoc, mul_pow, integral_const_mul, c] at a
  --> a : 2 * (√(t' - t) * (√(t' - t) * k ⬝ᵥ k)) ≤ (√(t' - t) ^ 2 * ∫ (a : ι → ℝ), (k ⬝ᵥ a) ^ 2 ∂tilt (gauss ι) (F.ρ t t' e)) / 1 + …
  nth_rw 1 [← Real.sq_sqrt r]
  --> ⊢ √(t' - t) ^ 2 * (k ⬝ᵥ k - F.η t t' e k) ≤ …
  linear_combination a + √(t' - t) ^ 2 * b

#yield
theorem demand [IsProbabilityMeasure (F.P ν t)] (p : t ∈ Set.Ioo 0 1) {Γ} {ψ : X → X → ℝ} {g : _ → ℝ} (d : HasDerivAt (F.V ν S Γ) v t)
    (dg : ∀ w, HasDerivAt (F.g ν · w) (g w) t) (g0 : ∀ w, 0 ≤ Γ t w)
    (h : ∀ᶠ t' in 𝓝[>] t, ∀ w, Γ t w + (t' - t) * nq ψ w ≤ F.g ν t w ∧ Γ t w + (t' - t) * nq ψ w ≤ Γ t' w) :
    ∫⁻ e, fid (fun k => ofReal (nq (fun a => F.bw t e (S.S *ᵥ ψ a)) k)) ∂F.P ν t ≤ ofReal v := by
  refine fid_le (by fun_prop) fun R m r => ge_of_tendsto (x := 𝓝[>] 0) (ENNReal.tendsto_ofReal <| tendsto_nhdsWithin_of_tendsto_nhds <|
    Continuous.tendsto' (f := fun ε => v + ε * ∑ a, g (S.S *ᵥ ψ a)) (by fun_prop) _ _ (by simp)) <|
      eventually_nhdsWithin_of_forall fun ε (ε0 : 0 < ε) => ?_
  --> R : σ × (ι → ℝ) → X → ι → ℝ;  m : Measurable R;  r : ∀ (e : σ × (ι → ℝ)), Contr (R e);  ε : ℝ
  --> ε0 : 0 < ε
  --> ⊢ ∫⁻ (e : σ × (ι → ℝ)), ofReal (∑ x, F.bw t e (S.S *ᵥ ψ x) ⬝ᵥ R e x) ∂F.P ν t ≤ ofReal (v + ε * ∑ a, g (S.S *ᵥ ψ a))
  refine dini (f := fun t' e => ∑ a, F.η t t' e (R e a) / ε) (d.fun_add (.const_mul ε (.fun_sum fun a _ => dg _)))
    ((F.lim ν p).mono fun e h => by simpa using tendsto_finsetSum univ fun a _ => (h (R e a)).div_const ε) ?_
  --> ⊢ ∀ᶠ (t' : ℝ) in 𝓝[>] t, ∃ g, Integrable g (F.P ν t) ∧ ∫ (e : σ × (ι → ℝ)), g e ∂F.P ν t ≤ F.V ν S Γ t' + ε * ∑ i, F.g ν t' (S.S *ᵥ ψ i) - (F.V ν S Γ t + ε * ∑ i, F.g ν t (S.S *ᵥ ψ i)) ∧ ∀ᵐ (e : σ × (ι → ℝ)) ∂F.P ν t, 0 ≤ g e ∧ (t' - t) * (∑ x, F.bw t e (S.S *ᵥ ψ x) ⬝ᵥ R e x - ∑ a, F.η t t' e (R e a) / ε) ≤ g e
  filter_upwards [h, Ioc_mem_nhdsGT p.2] with t' h q
  --> t' : ℝ;  h : ∀ (w : X → ℝ), Γ t w + (t' - t) * nq ψ w ≤ F.g ν t w ∧ Γ t w + (t' - t) * nq ψ w ≤ Γ t' w
  --> q : t' ∈ Set.Ioc t 1
  have s := F.split ν p.1.le ⟨q.1.le, q.2⟩
  --> s : Split (ref ι ν t) (F.H t) (fun e => Measure.map (sh (t' - t) e) (gauss ι)) (ref ι ν t') (F.H t')
  have δ := sub_pos.2 q.1
  --> δ : 0 < t' - t
  let l e (R : X → ι → ℝ) := ∑ a, F.bw t e (S.S *ᵥ ψ a) ⬝ᵥ R a - ∑ a, F.η t t' e (R a) / ε
  obtain ⟨A, m, a⟩ : ∃ A : _ → _, Measurable A ∧ ∀ e, Contr (A e) ∧ 0 ≤ l e (A e) ∧ l e (R e) ≤ l e (A e) := by
    refine ⟨fun e => if 0 ≤ l e (R e) then R e else 0, .ite (measurableSet_le (by fun_prop) (by fun_prop)) m (by fun_prop), fun e => ?_⟩
    --> e : σ × (ι → ℝ)
    --> ⊢ Contr ((fun e => if 0 ≤ l e (R e) then R e else 0) e) ∧ 0 ≤ l e ((fun e => if 0 ≤ l e (R e) then R e else 0) e) ∧ l e (R e) ≤ l e ((fun e => if 0 ≤ l e (R e) then R e else 0) e)
    have : l e 0 = 0 := by simp [l, η]
    dsimp only; split_ifs with h
    --> h : 0 ≤ l e (R e)  ⊢ Contr (R e) ∧ 0 ≤ l e (R e) ∧ l e (R e) ≤ l e (R e)
    exacts [⟨r e, h, le_rfl⟩, ⟨.zero, this.ge, by linarith⟩]
  --> A : σ × (ι → ℝ) → X → ι → ℝ;  m : Measurable A
  --> a : ∀ (e : σ × (ι → ℝ)), Contr (A e) ∧ 0 ≤ l e (A e) ∧ l e (R e) ≤ l e (A e)
  have n (w) : nq (√(t' - t) • ψ) w = (t' - t) * nq ψ w := by simp [nq, mul_pow, δ.le, mul_sum]
  obtain ⟨i, k⟩ := s.step (S := S) (meas_rot F.mρ meas_sh m) (fun e o =>
    have := F.prob p.1.le ⟨q.1.le, q.2⟩ o; F.bayes_eq e ▸ rot_cpl (by fun_prop) (F.ρ0 e) (by fun_prop) (a e).1)
    g0 (fun w => n w ▸ (h w).1) fun w => n w ▸ (h w).2
  --> i : Integrable (fun e => gain S (F.H t') (√(t' - t) • ψ) (rot (F.ρ t t' e) (sh (t' - t) e) (A e))) (marg (ref ι ν t) (F.H t))
  --> k : ∫ (e : σ × (ι → ℝ)), gain S (F.H t') (√(t' - t) • ψ) (rot (F.ρ t t' e) (sh (t' - t) e) (A e)) ∂marg (ref ι ν t) (F.H t) ≤ opt S (ref ι ν t') (F.H t') (Γ t') - opt S (ref ι ν t) (F.H t) (Γ t)
  have j := (integrable_finsetSum univ fun a _ => (s.int_var (S.S *ᵥ ψ a)).1).const_mul ε
  --> j : Integrable (fun x => ε * ∑ i, var (F.H t x) (Measure.map (sh (t' - t) x) (gauss ι)) (F.H t') (S.S *ᵥ ψ i)) (marg (ref ι ν t) (F.H t))
  refine ⟨_, i.fun_add j, ?_, s.ae.mono fun e o => ?_⟩
  --> ⊢ ∫ (e : σ × (ι → ℝ)), gain S (F.H t') (√(t' - t) • ψ) (rot (F.ρ t t' e) (sh (t' - t) e) (A e)) + ε * ∑ i, var (F.H t e) (Measure.map (sh (t' - t) e) (gauss ι)) (F.H t') (S.S *ᵥ ψ i) ∂F.P ν t ≤ …
  · simp only [integral_add i j, integral_const_mul, integral_finsetSum, s.int_var, implies_true, sum_sub_distrib]
    --> ⊢ ∫ (a : σ × (ι → ℝ)), gain S (F.H t') (√(t' - t) • ψ) (rot (F.ρ t t' a) (sh (t' - t) a) (A a)) ∂marg (ref ι ν t) (F.H t) + ε * (∑ x, gq (ref ι ν t') (F.H t') (S.S *ᵥ ψ x) - ∑ x, gq (ref ι ν t) (F.H t) (S.S *ᵥ ψ x)) ≤ …
    linarith
  --> e : σ × (ι → ℝ);  o : 0 < ∑ x, F.H t e x
  --> ⊢ 0 ≤ gain S (F.H t') (√(t' - t) • ψ) (rot (F.ρ t t' e) (sh (t' - t) e) (A e)) + ε * ∑ i, var (F.H t e) (Measure.map (sh (t' - t) e) (gauss ι)) (F.H t') (S.S *ᵥ ψ i) ∧ … ≤ gain S (F.H t') (√(t' - t) • ψ) (rot (F.ρ t t' e) (sh (t' - t) e) (A e)) + ε * ∑ i, var (F.H t e) (Measure.map (sh (t' - t) e) (gauss ι)) (F.H t') (S.S *ᵥ ψ i)
  refine (fun h : (t' - t) * l e (A e) ≤ _ => ⟨(mul_nonneg δ.le (a e).2.1).trans h, (mul_le_mul_of_nonneg_left (a e).2.2 δ.le).trans h⟩) ?_
  --> ⊢ (t' - t) * l e (A e) ≤ …
  have := F.prob p.1.le ⟨q.1.le, q.2⟩ o
  --> this : IsProbabilityMeasure (tilt (gauss ι) (F.ρ t t' e))
  simp only [l, gain, ← sum_sub_distrib, mul_sum, ← sum_add_distrib, var_eq, Pi.smul_apply, mulVec_smul, dotProduct_smul, mul_smul_comm, integral_smul]
  --> ⊢ ∑ i, (t' - t) * (F.bw t e (S.S *ᵥ ψ i) ⬝ᵥ A e i - F.η t t' e (A e i) / ε) ≤ ∑ x, (√(t' - t) • ∫ (a : (σ × (ι → ℝ)) × (X → ℝ)), a.2 x * nrm (F.H t' a.1) ⬝ᵥ S.S *ᵥ ψ x ∂rot (F.ρ t t' e) (sh (t' - t) e) (A e) + ε * ∫ (u : ι → ℝ), (nrm (F.H t' (sh (t' - t) e u)) ⬝ᵥ S.S *ᵥ ψ x - nrm (F.H t e) ⬝ᵥ S.S *ᵥ ψ x) ^ 2 ∂tilt (gauss ι) (F.ρ t t' e))
  refine sum_le_sum fun a _ => ?_
  --> a : X;  x✝ : a ∈ univ
  --> ⊢ (t' - t) * (F.bw t e (S.S *ᵥ ψ a) ⬝ᵥ A e a - F.η t t' e (A e a) / ε) ≤ √(t' - t) • ∫ (a_1 : (σ × (ι → ℝ)) × (X → ℝ)), a_1.2 a * nrm (F.H t' a_1.1) ⬝ᵥ S.S *ᵥ ψ a ∂… + ε * ∫ (u : ι → ℝ), (nrm (F.H t' (sh (t' - t) e u)) ⬝ᵥ S.S *ᵥ ψ a - nrm (F.H t e) ⬝ᵥ S.S *ᵥ ψ a) ^ 2 ∂tilt (gauss ι) (F.ρ t t' e)
  have := rot_le (R := A e) (f := sh (t' - t) e) (by fun_prop) (F.ρ0 (t := t) e) (by fun_prop) (F.gr ⟨(p.1.trans q.1).le, q.2⟩ e) s.m' a
    (S.S *ᵥ ψ a) (nrm (F.H t e) ⬝ᵥ S.S *ᵥ ψ a) (c := ε / √(t' - t)) (by positivity)
  rw [F.cov p.1 q, ← η, div_div_eq_mul_div] at this
  --> this : √(t' - t) * F.bw t e (S.S *ᵥ ψ a) ⬝ᵥ A e a - F.η t t' e (A e a) * √(t' - t) / ε ≤ ∫ (q : (σ × (ι → ℝ)) × (X → ℝ)), q.2 a * nrm (F.H t' q.1) ⬝ᵥ S.S *ᵥ ψ a ∂rot (F.ρ t t' e) (sh (t' - t) e) (A e) + ε / √(t' - t) * ∫ (u : ι → ℝ), (nrm (F.H t' (sh (t' - t) e u)) ⬝ᵥ S.S *ᵥ ψ a - nrm (F.H t e) ⬝ᵥ S.S *ᵥ ψ a) ^ 2 ∂tilt (gauss ι) (F.ρ t t' e)
  convert mul_le_mul_of_nonneg_left this (t' - t).sqrt_nonneg using 1
  --> ⊢ … = √(t' - t) * (√(t' - t) * F.bw t e (S.S *ᵥ ψ a) ⬝ᵥ A e a - F.η t t' e (A e a) * √(t' - t) / ε)
  · nth_rw 1 [← Real.sq_sqrt δ.le]; /-> ⊢ √(t' - t) ^ 2 * … = … -/ ring
  --> ⊢ … = √(t' - t) * (∫ (q : (σ × (ι → ℝ)) × (X → ℝ)), q.2 a * nrm (F.H t' q.1) ⬝ᵥ S.S *ᵥ ψ a ∂rot (F.ρ t t' e) (sh (t' - t) e) (A e) + ε / √(t' - t) * ∫ (u : ι → ℝ), (nrm (F.H t' (sh (t' - t) e u)) ⬝ᵥ S.S *ᵥ ψ a - nrm (F.H t e) ⬝ᵥ S.S *ᵥ ψ a) ^ 2 ∂tilt (gauss ι) (F.ρ t t' e))
  · rw [mul_add, ← mul_assoc, mul_div_cancel₀ _ (by positivity), smul_eq_mul]

#yield
theorem flow {μ : ℝ → _} {D : _ → ℝ} {c v} (lin : ∀ t ∈ Set.Icc 0 1, ∀ w, nq (μ t) w = (1 - t) * nq (μ 0) w + t * nq (μ 1) w)
    (c0 : 0 < c) (d0 : ∀ w, 0 ≤ D w) (h : Reach S (ref ι ν 0) (F.H 0) (fun w => (nq (μ 0) w + nq (μ 1) w) / 2 + c * w ⬝ᵥ w + D w) v) :
    Reach S (ref ι ν 1) (F.H 1) D (v + ∫⁻ t in Set.Ioo 0 1, F.val ν S (μ t) t) := by
  obtain ⟨_, h, hv⟩ := h
  --> left✝ : IsProbabilityMeasure (marg (ref ι ν 0) (F.H 0))
  --> h : ∀ (w : X → ℝ), (fun w => (nq (μ 0) w + nq (μ 1) w) / 2 + c * w ⬝ᵥ w + D w) w ≤ gq (ref ι ν 0) (F.H 0) w
  --> hv : v ≤ ofReal (opt S (ref ι ν 0) (F.H 0) fun w => gq (ref ι ν 0) (F.H 0) w - (fun w => (nq (μ 0) w + nq (μ 1) w) / 2 + c * w ⬝ᵥ w + D w) w)
  have pr {t} (p : t ∈ _) := (F.split ν le_rfl p).prob'
  --> pr : ∀ {t : ℝ}, t ∈ Set.Icc 0 1 → IsProbabilityMeasure (marg (ref ι ν t) (F.H t))
  have w0 (w : X → ℝ) : 0 ≤ w ⬝ᵥ w := dotProduct_self_star_nonneg w
  have i0 := unitInterval.zero_mem; have i1 := unitInterval.one_mem
  --> i0 : 0 ∈ unitInterval;  i1 : 1 ∈ unitInterval
  let A (t : ℝ) w := (t ^ 2 * nq (μ 1) w - (1 - t) ^ 2 * nq (μ 0) w) / 2
  have mA (w) : MonotoneOn (A · w) (Set.Icc 0 1) := fun t p t' q l => by simp only [A]; /-> w : X → ℝ;  t : ℝ;  p : t ∈ Set.Icc 0 1;  t' : ℝ;  q : t' ∈ Set.Icc 0 1;  l : t ≤ t'  ⊢ (t ^ 2 * nq (μ 1) w - (1 - t) ^ 2 * nq (μ 0) w) / 2 ≤ (t' ^ 2 * nq (μ 1) w - (1 - t') ^ 2 * nq (μ 0) w) / 2 -/ gcongr <;> simp [nq0, p.1, q.2]
  let f t w := F.g ν t w + A t w
  have mf (w) : MonotoneOn (f · w) (Set.Icc 0 1) := fun t p t' q l => have := pr p
    add_le_add ((F.split ν p.1 ⟨l, q.2⟩).mono w) (mA w p q l)
  have qf (t) (p : t ∈ Set.Icc 0 1) : f t ∈ Quad := have := pr p
    Quad.add_mem ⟨_, funext (qf_int fun x => nrm_Lp F.mH (· x))⟩ <| by
      --> t : ℝ;  p : t ∈ Set.Icc 0 1;  this : IsProbabilityMeasure (marg (ref ι ν t) (F.H t))  ⊢ A t ∈ Quad
      convert Quad.sub_mem (Quad.smul_mem (t ^ 2 / 2) (nq_quad (μ 1))) (Quad.smul_mem ((1 - t) ^ 2 / 2) (nq_quad (μ 0))); ext; simp; /-> x✝ : X → ℝ  ⊢ A t x✝ = t ^ 2 / 2 * nq (μ 1) x✝ - (1 - t) ^ 2 / 2 * nq (μ 0) x✝ -/ ring
  let Γ t w := f t w - D w - A 1 w - c * (1 - t) * w ⬝ᵥ w
  have mΓ (w) : MonotoneOn (Γ · w) (Set.Icc 0 1) := fun t p t' q l => by
    --> w : X → ℝ;  t : ℝ;  p : t ∈ Set.Icc 0 1;  t' : ℝ;  q : t' ∈ Set.Icc 0 1;  l : t ≤ t'
    --> ⊢ (fun x => Γ x w) t ≤ (fun x => Γ x w) t'
    have := w0 w; simp only [Γ]; gcongr; /-> this : 0 ≤ w ⬝ᵥ w  ⊢ f t w ≤ f t' w -/ exact mf w p q l
  have g0 {t} (p : t ∈ Set.Icc 0 1) (w) : 0 ≤ Γ t w := le_trans (by simp [Γ, f, A]; linarith [h w]) (mΓ w i0 p p.1)
  have g1 {t} (p : t ∈ Set.Icc 0 1) (w) : Γ t w + c * (1 - t) * w ⬝ᵥ w ≤ F.g ν t w := by
    linear_combination d0 w + mA w p i1 p.2
  have mV : MonotoneOn (F.V ν S Γ) (Set.Icc 0 1) := fun t p t' q l => have := pr p
    (F.split ν p.1 ⟨l, q.2⟩).skip (g0 p) (fun w => le_of_add_le_of_nonneg_left (g1 p w)
      (mul_nonneg (mul_nonneg c0.le (sub_nonneg.2 p.2)) (w0 w))) (mΓ · p q l)
  have e1 : Γ 1 = fun w => F.g ν 1 w - D w := by ext; /-> x✝ : X → ℝ  ⊢ Γ 1 x✝ = F.g ν 1 x✝ - D x✝ -/ ring
  refine ⟨pr i1, by simpa [e1] using g0 i1, le_trans (add_le_add (b := ofReal (F.V ν S Γ 0)) (hv.trans_eq ?_)
    ((setLIntegral_mono_ae' measurableSet_Ioo ?_).trans (mono_int mV))) ?_⟩
  --> ⊢ ofReal (opt S (ref ι ν 0) (F.H 0) fun w => gq (ref ι ν 0) (F.H 0) w - (fun w => (nq (μ 0) w + nq (μ 1) w) / 2 + c * w ⬝ᵥ w + D w) w) = ofReal (F.V ν S Γ 0)
  · congr 2 with w; simp [Γ, f, A]; /-> w : X → ℝ  ⊢ gq (ref ι ν 0) (F.H 0) w - (… + D w) = F.g ν 0 w + -nq (μ 0) w / 2 - D w - nq (μ 1) w / 2 - c * w ⬝ᵥ w -/ ring
  swap
  --> ⊢ ofReal (F.V ν S Γ 0) + ofReal (F.V ν S Γ 1 - F.V ν S Γ 0) ≤ ofReal (opt S (ref ι ν 1) (F.H 1) fun w => gq (ref ι ν 1) (F.H 1) w - D w)
  · rw [← ENNReal.ofReal_add ((Run.zero (g0 i0)).le_opt F.mH) (sub_nonneg.2 (mV i0 i1 i0.2)), add_sub_cancel, V, e1]
  --> ⊢ ∀ᵐ (x : ℝ), x ∈ Set.Ioo 0 1 → F.val ν S (μ x) x ≤ ofReal (deriv (F.V ν S Γ) x)
  filter_upwards [mono_ae mV, ae_quad qf mf] with t dV df p
  --> t : ℝ;  dV : t ∈ Set.Ioo 0 1 → HasDerivAt (F.V ν S Γ) (deriv (F.V ν S Γ) t) t
  --> df : t ∈ Set.Ioo 0 1 → ∃ ψ, ∀ (w : X → ℝ), HasDerivAt (fun x => f x w) (nq ψ w) t
  --> p : t ∈ Set.Ioo 0 1  ⊢ F.val ν S (μ t) t ≤ ofReal (deriv (F.V ν S Γ) t)
  have p' := Set.Ioo_subset_Icc_self p
  --> p' : t ∈ Set.Icc 0 1
  have := pr p'
  --> this : IsProbabilityMeasure (marg (ref ι ν t) (F.H t))
  obtain ⟨ψ, df⟩ := df p
  --> ψ : X → X → ℝ;  df : ∀ (w : X → ℝ), HasDerivAt (fun x => f x w) (nq ψ w) t
  have dg (w) := (df w).fun_sub (g' := nq (μ t) w) <| (DifferentiableAt.hasDerivAt (f := (A · w)) (by fun_prop)).congr_deriv <| by
    --> w : X → ℝ  ⊢ deriv (fun x => A x w) t = nq (μ t) w
    simp (disch := fun_prop) [A, lin t p']; /-> ⊢ (2 * t * nq (μ 1) w + 2 * (1 - t) * nq (μ 0) w) / 2 = (1 - t) * nq (μ 0) w + t * nq (μ 1) w -/ ring
  --> dg : ∀ (w : X → ℝ), HasDerivAt (fun i => f i w - A i w) (nq ψ w - nq (μ t) w) t
  simp only [f, add_sub_cancel_right] at dg
  --> dg : ∀ (w : X → ℝ), HasDerivAt (fun i => F.g ν i w) (nq ψ w - nq (μ t) w) t
  refine le_trans (lintegral_mono fun e => biSup_mono fun _ h k => (h k).trans ?_) (F.demand ν p (ψ := ψ) (dV p) dg (g0 p') ?_)
  --> e : σ × (ι → ℝ);  x✝ : ι → ι → ℝ
  --> h : ∀ (w : ι → ℝ), ofReal (∑ a, (x✝ a ⬝ᵥ w) ^ 2) ≤ (fun k => F.sup ν (μ t) t ((fun x => F.b t e x ⬝ᵥ k) ᵥ* S.S)) w
  --> k : ι → ℝ
  --> ⊢ (fun k => F.sup ν (μ t) t ((fun x => F.b t e x ⬝ᵥ k) ᵥ* S.S)) k ≤ ofReal (nq (fun a => F.bw t e (S.S *ᵥ ψ a)) k)
  · have (w : X → ℝ) := (mono_pos (fun t p t' q l => have := pr p; (F.split ν p.1 ⟨l, q.2⟩).mono w) p).trans_eq (dg w).deriv
    --> this : ∀ (w : X → ℝ), 0 ≤ nq ψ w - nq (μ t) w
    dsimp only [sup]
    --> ⊢ ∫⁻ (e_1 : σ × (ι → ℝ)), ofReal (F.bw t e_1 ((fun x => F.b t e x ⬝ᵥ k) ᵥ* S.S) ⬝ᵥ F.bw t e_1 ((fun x => F.b t e x ⬝ᵥ k) ᵥ* S.S)) ∂F.P ν t + ofReal (nq (μ t) ((fun x => F.b t e x ⬝ᵥ k) ᵥ* S.S)) ≤ …
    grw [F.supply ν p (dg _), ← ENNReal.ofReal_add (this _) (nq0 ..), sub_add_cancel]
    --> ⊢ ofReal (nq ψ ((fun x => F.b t e x ⬝ᵥ k) ᵥ* S.S)) ≤ ofReal (nq (fun a => F.bw t e (S.S *ᵥ ψ a)) k)
    simp only [nq, dotProduct_comm (ψ _), ← dotProduct_mulVec, bw, sum_dotProduct, smul_dotProduct, dotProduct_comm _ (_ *ᵥ _)]
    --> ⊢ ofReal (∑ x, (S.S *ᵥ ψ x ⬝ᵥ fun x => F.b t e x ⬝ᵥ k) ^ 2) ≤ ofReal (∑ x, (∑ x_1, (S.S *ᵥ ψ x) x_1 • (F.b t e x_1 ⬝ᵥ k)) ^ 2)
    rfl
  --> ⊢ ∀ᶠ (t' : ℝ) in 𝓝[>] t, ∀ (w : X → ℝ), Γ t w + (t' - t) * nq ψ w ≤ F.g ν t w ∧ Γ t w + (t' - t) * nq ψ w ≤ Γ t' w
  filter_upwards [self_mem_nhdsWithin, nhdsWithin_le_nhds (unif (f := fun t' => (t' - t) • nq ψ)
    (.of_forall fun _ => Quad.smul_mem _ (nq_quad ψ)) (fun w => Continuous.tendsto' (by fun_prop) _ _ (by simp)) (mul_pos c0 (sub_pos.2 p.2))),
    unif (f := fun t' w => nq ψ w - slope (f · w) t t') (eventually_of_mem (Ioc_mem_nhdsGT p.2) fun t' q =>
      Quad.sub_mem (nq_quad ψ) (Quad.smul_mem (t' - t)⁻¹ (Quad.sub_mem (qf t' ⟨(p.1.trans q.1).le, q.2⟩) (qf t p'))))
      (fun w => by simpa using (hasDerivAt_iff_tendsto_slope_left_right.1 (df w)).2.const_sub (nq ψ w)) c0] with t' q a b w
  --> t' : ℝ;  q : t' ∈ Set.Ioi t;  a : ∀ (w : X → ℝ), ((t' - t) • nq ψ) w ≤ c * (1 - t) * w ⬝ᵥ w
  --> b : ∀ (w : X → ℝ), nq ψ w - slope (fun x => f x w) t t' ≤ c * w ⬝ᵥ w;  w : X → ℝ
  refine ⟨(add_le_add_right (a w) _).trans (g1 p' w), ?_⟩
  --> ⊢ Γ t w + (t' - t) * nq ψ w ≤ Γ t' w
  specialize b w
  --> b : nq ψ w - slope (fun x => f x w) t t' ≤ c * w ⬝ᵥ w
  rw [sub_le_comm, slope_def_field, le_div_iff₀ (sub_pos.2 q)] at b
  --> b : (nq ψ w - c * w ⬝ᵥ w) * (t' - t) ≤ f t' w - f t w
  linear_combination b

#yield
end Fam
end Lo.Fl

end
end

section -- Lo.Chain



/-! A sound chain certifies its value.  Posteriors are pushed to the last grid, and a killed path is told its atom. -/

noncomputable section
namespace Lo
open MeasureTheory Finset Matrix Chance Fl
open ENNReal (ofReal)
open HR (gauss Gval)
open scoped ENNReal

variable {σ ι X E : Type} [Fintype ι] [Fintype X] [DecidableEq X] [Nonempty X] {_ : MeasurableSpace E}
  [MeasurableSpace σ] [Countable σ] [MeasurableSingletonClass σ] {n : ℕ} {t M : ℝ}

namespace Fl

instance [Countable E] [MeasurableSingletonClass E] : MeasurableSingletonClass (σ ⊕ E) := ⟨fun _ => measurableSet_sum_iff.2 ⟨.of_discrete, .of_discrete⟩⟩

variable {S : Ker X} {ν : Measure E} {H : E → X → ℝ} {D : (X → ℝ) → ℝ} {v : ℝ≥0∞}

theorem Reach.skip {E' : Type} [MeasurableSpace E'] {ν' : Measure E'} {k H'} (r : Reach S ν H D v) (d : ∀ w, 0 ≤ D w)
    (s : Split ν H k ν' H') : Reach S ν' H' D v := have ⟨_, a, b⟩ := r
  ⟨s.prob', fun w => (a w).trans (s.mono w), b.trans (ENNReal.ofReal_mono (s.skip (by simpa) (by simpa) (by simp [s.mono])))⟩

#yield
theorem Reach.kill {k : E → Measure σ} {H' : σ → X → ℝ} (r : Reach S ν H D v) (d0 : ∀ w, 0 ≤ D w) (m : Measurable H) (_ : Measurable k)
    (p : ∀ e x, 0 ≤ H e x) (p' : ∀ e x, 0 ≤ H' e x) (d : X → σ) (e : ∀ x y, H' (d y) x = if x = y then 1 else 0)
    (l : ∀ e x, ∫⁻ s, ofReal (H' s x) ∂k e ≤ ofReal (H e x)) : ∃ ν', (∀ s, ∫⁻ e, k e {s} ∂ν ≤ ν' {s}) ∧ Reach S ν' H' D v := by
  let k' e := k e + ∑ x, (ofReal (H e x) - ∫⁻ s, ofReal (H' s x) ∂k e) • Measure.dirac (d x)
  have (F : σ → ℝ≥0∞) : Measurable fun e => ∫⁻ s, F s ∂k e := (Measure.measurable_lintegral .of_discrete).comp ‹_›
  have m' : Measurable k' := meas_kernel fun F _ => by simp [k']; /-> F : σ → ℝ≥0∞;  x✝ : Measurable F  ⊢ Measurable fun e => ∫⁻ (y : σ), F y ∂k e + ∑ x, (ofReal (H e x) - ∫⁻ (s : σ), ofReal (H' s x) ∂k e) * F (d x) -/ fun_prop
  replace l (a x) : ∫⁻ s, ofReal (H' s x) ∂k' a = ofReal (H a x) := by simp [k', e, apply_ite ofReal, l]
  have a {x} {μ : Measure σ} : AEStronglyMeasurable (H' · x) μ := .of_discrete
  refine ⟨_, fun s => ?_, r.skip d0 ⟨m, m', .of_discrete, p, p', fun e x => ⟨a, ?_⟩, fun e x => ?_, rfl⟩⟩
  --> s : σ  ⊢ ∫⁻ (e : E), (k e) {s} ∂ν ≤ (ν.bind k') {s}
  · rw [Measure.bind_apply .of_discrete m'.aemeasurable]; /-> ⊢ ∫⁻ (e : E), (k e) {s} ∂ν ≤ ∫⁻ (a : E), (k' a) {s} ∂ν -/ exact lintegral_mono fun _ => le_self_add
  --> e : E;  x : X  ⊢ HasFiniteIntegral (fun x_1 => H' x_1 x) (k' e)
  · simp [hasFiniteIntegral_iff_ofReal (.of_forall (p' · x)), l]
  --> e : E;  x : X  ⊢ ∫ (y : σ), H' y x ∂k' e = H e x
  · simp [integral_eq_lintegral_of_nonneg_ae (.of_forall (p' · x)) a, l, p]

#yield
theorem Fam.start (F : Fam σ X ι) (ν) : Split ν (fun s => F.H 0 (s, 0)) (fun s => .dirac (s, 0)) (ref ι ν 0) (F.H 0) :=
  ⟨.of_discrete, .of_discrete, F.mH, fun _ => F.H0 _, F.H0, fun _ _ => integrable_dirac (by simp), by simp, by
    --> ⊢ (ν.bind fun s => Measure.dirac (s, 0)) = ref ι ν 0
    simp [ref, Measure.prod_dirac, Measure.bind_dirac_eq_map _ .of_discrete]⟩

#yield
theorem ref_le {ν : Measure σ} {ν' : Measure (σ ⊕ Fin n)} (h : ∀ s, ν {s} ≤ ν' {.inl s}) (F : _ → ℝ≥0∞) :
    ∫⁻ e, F (.inl e.1, e.2) ∂ref ι ν t ≤ ∫⁻ e, F e ∂ref ι ν' t := by
  have m : MeasurableEmbedding (@Sum.inl σ (Fin n)) := ⟨Sum.inl_injective, .of_discrete, fun _ _ => .of_discrete⟩
  refine le_of_eq_of_le ?_ (lintegral_mono' (Measure.prod_mono (μ := ν.map .inl) (fun A => ?_) le_rfl) le_rfl)
  --> ⊢ … = ∫⁻ (a : (σ ⊕ Fin n) × (ι → ℝ)), F a ∂(Measure.map Sum.inl ν).prod (Measure.map (fun x => √t • x) (gauss ι))
  · rw [← ((gauss ι).map _).map_id, Measure.map_prod_map _ _ m.2 measurable_id, (m.prodMap .id).lintegral_map]
    --> ⊢ … = ∫⁻ (a : σ × (ι → ℝ)), F (Prod.map Sum.inl id a) ∂ν.prod …
    simp [Prod.map, ref]
  --> A : Set (σ ⊕ Fin n)  ⊢ (Measure.map Sum.inl ν) A ≤ ν' A
  simp only [← Measure.tsum_indicator_apply_singleton _ A .of_discrete]
  --> ⊢ ∑' (x : σ ⊕ Fin n), A.indicator (fun x => (Measure.map Sum.inl ν) {x}) x ≤ ∑' (x : σ ⊕ Fin n), A.indicator (fun x => ν' {x}) x
  refine ENNReal.tsum_le_tsum fun s => Set.indicator_le_indicator ?_
  --> s : σ ⊕ Fin n  ⊢ (Measure.map Sum.inl ν) {s} ≤ ν' {s}
  cases s <;> simp [m.2, Set.preimage, h]

#yield
end Fl

namespace Geo
variable (G : Geo)

-- As in the translation of numerics.py.  It changes the induction principle.
attribute [local wf_preprocess] Finset.sum_range

theorem push_end (p) : G.push G.N p = fun x => p x.1 := by ext; unfold push toEnd; /-> x✝ : Fin (G.K G.N)  ⊢ ∑ x ∈ range (G.K G.N), (if G.N < G.N then ∑ j ∈ range (G.K (G.N + 1)), G.T G.N x j * G.toEnd (G.N + 1) j x✝ else if x = ↑x✝ then 1 else 0) * p x = p ↑x✝ -/ simp

#yield
variable {G}

theorem push_succ (l : n < G.N) (p) : G.push n p = G.push (n + 1) fun j => ∑ i ∈ range (G.K n), p i * G.T n i j := by
  ext
  --> x✝ : Fin (G.K G.N)
  --> ⊢ G.push n p x✝ = G.push (n + 1) (fun j => ∑ i ∈ range (G.K n), p i * G.T n i j) x✝
  simp only [push, toEnd.eq_1 G n, l, if_true, sum_mul, mul_sum]
  --> ⊢ ∑ x ∈ range (G.K n), ∑ i ∈ range (G.K (n + 1)), G.T n x i * G.toEnd (n + 1) i x✝ * p x = ∑ x ∈ range (G.K (n + 1)), ∑ i ∈ range (G.K n), G.toEnd (n + 1) x x✝ * (p i * G.T n i x)
  rw [sum_comm]; congr! 2; /-> a✝¹ : x✝¹ ∈ range (G.K (n + 1));  a✝ : x✝ ∈ range (G.K n)  ⊢ G.T n x✝ x✝¹ * G.toEnd (n + 1) x✝¹ x✝² * p x✝ = G.toEnd (n + 1) x✝¹ x✝² * (p x✝ * G.T n x✝ x✝¹) -/ ring

#yield
variable (h : G.Valid)
include h

def Valid.ker : Ker (Fin (G.K G.N)) := ⟨of fun x y => G.S G.N x y, fun _ _ => h.rank.1 .., h.rank.2⟩

theorem Valid.toEnd0 (n i x) : 0 ≤ G.toEnd n i x := by
  fun_induction toEnd with
  --> l : n < G.N;  ih : ∀ (i : Fin (G.K (n + 1))), 0 ≤ G.toEnd (n + 1) (↑i) x
  --> ⊢ 0 ≤ ∑ j ∈ range (G.K (n + 1)), G.T n i j * G.toEnd (n + 1) j x
  | case1 n i l ih => exact sum_nonneg fun j q => mul_nonneg (h.T0 n l ..) (ih ⟨j, mem_range.1 q⟩)
  | _ => simp

#yield
theorem Valid.push (l : n ≤ G.N) : ∀ p, ∑ x, G.push n p x = ∑ i ∈ range (G.K n), p i ∧
    ∀ q, G.push n p ᵥ* h.ker.S ⬝ᵥ G.push n q = G.form n p q := by
  induction l using Nat.decreasingInduction with
  --> ⊢ ∀ (p : ℕ → ℝ), ∑ x, G.push G.N p x = ∑ i ∈ range (G.K G.N), p i ∧ ∀ (q : ℕ → ℝ), G.push G.N p ᵥ* h.ker.S ⬝ᵥ G.push G.N q = G.form G.N p q
  | self => simp only [← dotProduct_mulVec]; /-> ⊢ ∀ (p : ℕ → ℝ), … ∧ ∀ (q : ℕ → ℝ), G.push G.N p ⬝ᵥ h.ker.S *ᵥ G.push G.N q = G.form G.N p q -/ simp [push_end, form, sum_range, dotProduct, mulVec, ker, mul_comm]
  | of_succ n l ih =>
    --> l : n < G.N
    --> ih : ∀ (p : ℕ → ℝ), ∑ x, G.push (n + 1) p x = ∑ i ∈ range (G.K (n + 1)), p i ∧ ∀ (q : ℕ → ℝ), G.push (n + 1) p ᵥ* h.ker.S ⬝ᵥ G.push (n + 1) q = G.form (n + 1) p q
    simp only [push_succ l, ih]
    --> ⊢ ∀ (p : ℕ → ℝ), ∑ j ∈ range (G.K (n + 1)), ∑ i ∈ range (G.K n), p i * G.T n i j = ∑ i ∈ range (G.K n), p i ∧ ∀ (q : ℕ → ℝ), (G.form (n + 1) (fun j => ∑ i ∈ range (G.K n), p i * G.T n i j) fun j => ∑ i ∈ range (G.K n), q i * G.T n i j) = G.form n p q
    refine fun p => ⟨?_, fun q => ?_⟩
    --> p : ℕ → ℝ
    --> ⊢ ∑ j ∈ range (G.K (n + 1)), ∑ i ∈ range (G.K n), p i * G.T n i j = ∑ i ∈ range (G.K n), p i
    · rw [sum_comm]; /-> ⊢ ∑ y ∈ range (G.K n), ∑ x ∈ range (G.K (n + 1)), p y * G.T n y x = ∑ i ∈ range (G.K n), p i -/ exact sum_congr rfl fun i q => by rw [← mul_sum, h.T1 n l i (mem_range.1 q), mul_one]
    --> p q : ℕ → ℝ
    have (p f : ℕ → ℝ) (s t) : ∑ j ∈ t, (∑ i ∈ s, p i * G.T n i j) * f j = ∑ i ∈ s, p i * ∑ j ∈ t, G.T n i j * f j := by
      simp only [sum_mul, mul_sum, mul_assoc, sum_comm (s := t)]
    simp +contextual only [form, fun x p y q => h.S n l x (mem_range.1 p) y (mem_range.1 q), this]
    --> ⊢ ∑ i ∈ range (G.K n), p i * ∑ j ∈ range (G.K (n + 1)), G.T n i j * ∑ i ∈ range (G.K n), q i * ∑ j_1 ∈ range (G.K (n + 1)), G.T n i j_1 * G.S (n + 1) j j_1 = ∑ x ∈ range (G.K n), p x * ∑ x_1 ∈ range (G.K n), q x_1 * ∑ x' ∈ range (G.K (n + 1)), G.T n x x' * ∑ y' ∈ range (G.K (n + 1)), G.T n x_1 y' * G.S (n + 1) x' y'
    congr! 2; /-> a✝ : x✝ ∈ range (G.K n)  ⊢ ∑ j ∈ range (G.K (n + 1)), G.T n x✝ j * … = ∑ x ∈ range (G.K n), q x * ∑ x' ∈ range (G.K (n + 1)), G.T n x✝ x' * ∑ y' ∈ range (G.K (n + 1)), G.T n x y' * G.S (n + 1) x' y' -/ simp only [mul_sum, sum_comm (s := range (G.K n)) (t := range (G.K (n + 1))), mul_left_comm]

#yield
end Geo

namespace Chain.Sound
variable {C : Chain σ ι} (h : C.Sound 0) {ρ : σ → ℝ≥0∞}

def Λ (n s) := if p : n < C.N ∧ 0 < n then (h.link n p.1 p.2 s).choose else 0

theorem mΛ (n s') : Measurable fun e : σ × _ => h.Λ n e.1 e.2 s' := measurable_from_prod_countable_right fun s => by
  --> ⊢ Measurable fun y => h.Λ n (s, y).1 (s, y).2 s'
  unfold Λ; split_ifs with p
  --> p : n < C.N ∧ 0 < n  ⊢ Measurable fun y => Exists.choose ⋯ (s, y).2 s'
  exacts [(h.link n p.1 p.2 s).choose_spec.1 s', measurable_const]

#yield
def ν (h : C.Sound 0) (ρ : σ → ℝ≥0∞) : ℕ → Measure σ
  | 0 => 0
  | n + 1 => Measure.count.withDensity fun s' => if n = 0 then ρ s' else ∫⁻ e, h.Λ n e.1 e.2 s' ∂ref ι (h.ν ρ n) 1

def Dom (C : Chain σ ι) (M n) (ρ : σ → ℝ≥0∞) := ∀ x < C.K n, ∀ s,
  ofReal (C.μ n x) * law {d | C.sim d n x = some s} ≤ ofReal M * (ofReal (C.m n s x) * ρ s)

theorem dom (l : Dom C M 1 ρ) (o : 0 < n) (p : n ≤ C.N) : Dom C M n (h.ν ρ n {·}) := by
  induction n, o using Nat.le_induction with
  --> p : Nat.succ 0 ≤ C.N  ⊢ Dom C M (Nat.succ 0) fun x => (h.ν ρ (Nat.succ 0)) {x}
  | base => simpa [ν]
  | succ n o ih =>
    --> o : Nat.succ 0 ≤ n;  ih : n ≤ C.N → Dom C M n fun x => (h.ν ρ n) {x};  p : n + 1 ≤ C.N
    --> ⊢ Dom C M (n + 1) fun x => (h.ν ρ (n + 1)) {x}
    intro x' q s'
    --> x' : ℕ;  q : x' < C.K (n + 1);  s' : σ
    --> ⊢ ofReal (C.μ (n + 1) x') * law {d | C.sim d (n + 1) x' = some s'} ≤ ofReal M * (ofReal (C.m (n + 1) s' x') * (fun x => (h.ν ρ (n + 1)) {x}) s')
    dsimp only
    --> ⊢ … ≤ ofReal M * (ofReal (C.m (n + 1) s' x') * (h.ν ρ (n + 1)) {s'})
    grw [h.law_sim p q]
    --> ⊢ ∑ x ∈ range (C.K n), ofReal (C.T n x x') * ∑' (s : σ), law {d | C.next n s x x' d = some s'} * (ofReal (C.μ n x) * law {d | C.sim d n x = some s}) ≤ …
    rw [ν, withDensity_apply', lintegral_singleton, Measure.count_singleton, mul_one, if_neg (by omega), lint_ref (h.mΛ ..), lintegral_countable']
    --> ⊢ … ≤ ofReal M * (ofReal (C.m (n + 1) s' x') * ∑' (a : σ), (∫⁻ (u : ι → ℝ), h.Λ n (a, √1 • u).1 (a, √1 • u).2 s' ∂gauss ι) * (h.ν ρ n) {a})
    simp only [← ENNReal.tsum_mul_left, ← Summable.tsum_finsetSum fun _ _ => ENNReal.summable, Real.sqrt_one, one_smul]
    --> ⊢ ∑' (b : σ), ∑ i ∈ range (C.K n), ofReal (C.T n i x') * (law {d | C.next n b i x' d = some s'} * (ofReal (C.μ n i) * law {d | C.sim d n i = some b})) ≤ ∑' (i : σ), ofReal M * (ofReal (C.m (n + 1) s' x') * ((∫⁻ (u : ι → ℝ), h.Λ n i u s' ∂gauss ι) * (h.ν ρ n) {i}))
    refine ENNReal.tsum_le_tsum fun s => ?_
    --> s : σ
    --> ⊢ ∑ i ∈ range (C.K n), ofReal (C.T n i x') * (law {d | C.next n s i x' d = some s'} * (ofReal (C.μ n i) * law {d | C.sim d n i = some s})) ≤ ofReal M * (ofReal (C.m (n + 1) s' x') * ((∫⁻ (u : ι → ℝ), h.Λ n s u s' ∂gauss ι) * (h.ν ρ n) {s}))
    grw [← mul_assoc (ofReal (C.m ..)), mul_comm (ofReal (C.m ..)), Λ, dif_pos ⟨p, o⟩, ← ((h.link n p o s).choose_spec.2 x' q).2, sum_mul, mul_sum]
    --> ⊢ … ≤ ∑ i ∈ range (C.K n), ofReal M * (ofReal (C.m n s i * C.T n i x') * law {d | C.next n s i x' d = some s'} * (h.ν ρ n) {s})
    refine sum_le_sum fun x q => ?_
    --> x : ℕ;  q : x ∈ range (C.K n)
    --> ⊢ ofReal (C.T n x x') * (law {d | C.next n s x x' d = some s'} * (ofReal (C.μ n x) * law {d | C.sim d n x = some s})) ≤ ofReal M * (ofReal (C.m n s x * C.T n x x') * law {d | C.next n s x x' d = some s'} * (h.ν ρ n) {s})
    grw [ih (by omega) x (mem_range.1 q), ENNReal.ofReal_mul (h.m0 ..)]; /-> ⊢ ofReal (C.T n x x') * (… * (ofReal M * (ofReal (C.m n s x) * (fun x => (h.ν ρ n) {x}) s))) ≤ ofReal M * (ofReal (C.m n s x) * ofReal (C.T n x x') * … * (h.ν ρ n) {s}) -/ exact le_of_eq (by ring)

#yield
def fam (n : ℕ) : Fam (σ ⊕ Fin (C.K C.N)) (Fin (C.K C.N)) ι where
  L s x := s.elim (fun s => ∑ i ∈ range (C.K n), C.toEnd n i x • C.m n s i • C.L n s i) fun y _ _ => if x = y then 1 else 0
  G s x := s.elim (fun s => ∑ i ∈ range (C.K n), C.toEnd n i x • C.m n s i • fun t y => C.L n s i t y • C.v n s i t y) 0
  heat
    | .inl s, x => .sum _ fun i => ((Heat.of (h.harm n s i)).smul (h.m0 ..)).smul (h.geo.toEnd0 n i x)
    | .inr _, _ => Heat.const (ite_nonneg zero_le_one le_rfl)

theorem H_inl (s y) : (h.fam n).H t (.inl s, y) = C.push n fun i => C.m n s i * C.L n s i t y := by
  ext; /-> x✝ : Fin (C.K C.N)  ⊢ (h.fam n).H t (Sum.inl s, y) x✝ = C.push n (fun i => C.m n s i * C.L n s i t y) x✝ -/ simp [fam, Fam.H, Geo.push]

#yield
variable [Nonempty (Fin (C.K C.N))]

theorem b_inl (p : n ≤ C.N) (e k) : ((h.fam n).b t (.inl e.1, e.2) · ⬝ᵥ k) = C.push n (C.b n t e · ⬝ᵥ k) := by
  have a : ∑ x, (h.fam n).H t (.inl e.1, e.2) x = C.tot n t e := by simp only [H_inl, h.geo.push p, tot]
  ext x
  --> x : Fin (C.K C.N)  ⊢ (h.fam n).b t (Sum.inl e.1, e.2) x ⬝ᵥ k = C.push n (fun x => C.b n t e x ⬝ᵥ k) x
  by_cases z : C.tot n t e = 0; /-> z : C.tot n t e = 0 -/ simp [Fam.b, a, z, b, post, Geo.push]
  --> z : ¬C.tot n t e = 0
  have c := mul_nrm ((h.fam n).H0 (t := t) (.inl e.1, e.2)) (Pi.single x 1)
  --> c : (∑ x, (h.fam n).H t (Sum.inl e.1, e.2) x) * nrm ((h.fam n).H t (Sum.inl e.1, e.2)) ⬝ᵥ Pi.single x 1 = (h.fam n).H t (Sum.inl e.1, e.2) ⬝ᵥ Pi.single x 1
  simp only [a, dotProduct_single_one, ← eq_inv_mul_iff_mul_eq₀ z] at c
  --> c : nrm ((h.fam n).H t (Sum.inl e.1, e.2)) x = (C.tot n t e)⁻¹ * (h.fam n).H t (Sum.inl e.1, e.2) x
  have d (x) : (h.fam n).G (.inl e.1) x t e.2 ⬝ᵥ k = C.tot n t e * C.push n (fun i => C.post n t e i * C.v n e.1 i t e.2 ⬝ᵥ k) x := by
    simp [fam, Geo.push, sum_dotProduct, mul_sum, post]; /-> ⊢ ∑ x_1 ∈ range (C.K n), C.toEnd n x_1 x * (C.m n e.1 x_1 * (C.L n e.1 x_1 t e.2 * C.v n e.1 x_1 t e.2 ⬝ᵥ k)) = ∑ i ∈ range (C.K n), C.tot n t e * (C.toEnd n i x * (C.m n e.1 i * C.L n e.1 i t e.2 / C.tot n t e * C.v n e.1 i t e.2 ⬝ᵥ k)) -/ field_simp
  simp only [Fam.b, b, a, c, smul_dotProduct, sub_dotProduct, sum_dotProduct, d, ← mul_sum, h.geo.push p, smul_eq_mul]
  --> ⊢ (C.tot n t e)⁻¹ * (C.tot n t e * C.push n (fun i => C.post n t e i * C.v n e.1 i t e.2 ⬝ᵥ k) x - (C.tot n t e)⁻¹ * (h.fam n).H t (Sum.inl e.1, e.2) x * (C.tot n t e * ∑ i ∈ range (C.K n), C.post n t e i * C.v n e.1 i t e.2 ⬝ᵥ k)) = C.push n (fun x => C.post n t e x * (C.v n e.1 x t e.2 ⬝ᵥ k - ∑ x ∈ range (C.K n), C.post n t e x * C.v n e.1 x t e.2 ⬝ᵥ k)) x
  generalize ∑ i ∈ _, C.post n t e i * _ = v
  --> v : ℝ
  --> ⊢ (C.tot n t e)⁻¹ * (… - … * (C.tot n t e * v)) = C.push n (fun x => C.post n t e x * (C.v n e.1 x t e.2 ⬝ᵥ k - v)) x
  simp only [H_inl, Geo.push, mul_sum, sum_mul, ← sum_sub_distrib, post]
  --> ⊢ ∑ i ∈ range (C.K n), (C.tot n t e)⁻¹ * (C.tot n t e * (C.toEnd n i x * (C.m n e.1 i * C.L n e.1 i t e.2 / C.tot n t e * C.v n e.1 i t e.2 ⬝ᵥ k)) - (C.tot n t e)⁻¹ * (C.toEnd n i x * (C.m n e.1 i * C.L n e.1 i t e.2)) * (C.tot n t e * v)) = ∑ i ∈ range (C.K n), C.toEnd n i x * (C.m n e.1 i * C.L n e.1 i t e.2 / C.tot n t e * (C.v n e.1 i t e.2 ⬝ᵥ k - v))
  congr! 1; /-> a✝ : x✝ ∈ range (C.K n)  ⊢ (C.tot n t e)⁻¹ * (C.tot n t e * (C.toEnd n x✝ x * (C.m n e.1 x✝ * C.L n e.1 x✝ t e.2 / C.tot n t e * C.v n e.1 x✝ t e.2 ⬝ᵥ k)) - (C.tot n t e)⁻¹ * (C.toEnd n x✝ x * (C.m n e.1 x✝ * C.L n e.1 x✝ t e.2)) * (C.tot n t e * v)) = C.toEnd n x✝ x * (C.m n e.1 x✝ * C.L n e.1 x✝ t e.2 / C.tot n t e * (C.v n e.1 x✝ t e.2 ⬝ᵥ k - v)) -/ field_simp

#yield
theorem joint_le (p : n ≤ C.N) {ν : Measure _} {ν' : Measure _} (l : ∀ s, ν {s} ≤ ν' {Sum.inl s}) (F : _ → ℝ≥0∞) :
    ∫⁻ e, F (.inl e.1, e.2) ∂C.joint n t ν ≤ ∫⁻ e, F e ∂(h.fam n).P ν' t := by
  rw [show C.joint n t ν = marg (ref ι ν t) fun e => (h.fam n).H t (.inl e.1, e.2) by simp only [marg, H_inl, h.geo.push p]; /-> ⊢ C.joint n t ν = tilt (ref ι ν t) fun e => ∑ i ∈ range (C.K n), C.m n e.1 i * C.L n e.1 i t e.2 -/ rfl,
    lint_dens (by fun_prop), lint_dens (by fun_prop)]
  --> ⊢ ∫⁻ (e : σ × (ι → ℝ)), ofReal (∑ x, (fun e => (h.fam n).H t (Sum.inl e.1, e.2)) e x) * F (Sum.inl e.1, e.2) ∂ref ι ν t ≤ ∫⁻ (e : (σ ⊕ Fin (C.K C.N)) × (ι → ℝ)), ofReal (∑ x, (h.fam n).H t e x) * F e ∂ref ι ν' t
  exact ref_le l fun e => ofReal (∑ x, (h.fam n).H t e x) * F e

#yield
theorem val_le (p : n ≤ C.N) {ν ν'} (st) : (∀ s, ν {s} ≤ ν' {Sum.inl s}) →
    ∫⁻ ω, fid (C.Q n t ω ν st) ∂C.joint n t ν ≤ (h.fam n).val ν' h.geo.ker (fun a => C.push n (st · a)) t := fun l => by
  --> ⊢ ∫⁻ (ω : σ × (ι → ℝ)), fid (C.Q n t ω ν st) ∂C.joint n t ν ≤ (h.fam n).val ν' ⋯.ker (fun a => C.push n fun x => st x a) t
  have k := h.joint_le (t := t) p l
  --> k : ∀ (F : (σ ⊕ Fin (C.K C.N)) × (ι → ℝ) → ℝ≥0∞), ∫⁻ (e : σ × (ι → ℝ)), F (Sum.inl e.1, e.2) ∂C.joint n t ν ≤ ∫⁻ (e : (σ ⊕ Fin (C.K C.N)) × (ι → ℝ)), F e ∂(h.fam n).P ν' t
  refine (k _).trans' (lintegral_mono fun e => biSup_mono fun _ l w => (l w).trans ?_)
  --> e : σ × (ι → ℝ);  x✝ : ι → ι → ℝ;  l : ∀ (w : ι → ℝ), ofReal (∑ a, (x✝ a ⬝ᵥ w) ^ 2) ≤ C.Q n t e ν st w
  --> w : ι → ℝ
  --> ⊢ C.Q n t e ν st w ≤ (fun k => (h.fam n).sup ν' (fun a => C.push n fun x => st x a) t ((fun x => (h.fam n).b t (Sum.inl e.1, e.2) x ⬝ᵥ k) ᵥ* ⋯.ker.S)) w
  dsimp only [Q, Fam.sup]
  grw [← k, h.b_inl p]
  simp only [nq, dotProduct_comm (C.push _ _), h.geo.push p]
  gcongr with e'
  --> e' : σ × (ι → ℝ)
  --> ⊢ ∑ a, (C.form n (fun x => C.b n t e x ⬝ᵥ w) fun x => C.b n t e' x a) ^ 2 ≤ (h.fam n).bw t (Sum.inl e'.1, e'.2) ((C.push n fun x => C.b n t e x ⬝ᵥ w) ᵥ* ⋯.ker.S) ⬝ᵥ (h.fam n).bw t (Sum.inl e'.1, e'.2) ((C.push n fun x => C.b n t e x ⬝ᵥ w) ᵥ* ⋯.ker.S)
  refine sum_le_sum fun a _ => ?_
  --> l : ∀ (w : ι → ℝ), ofReal (∑ a, (x✝¹ a ⬝ᵥ w) ^ 2) ≤ C.Q n t e ν st w;  a : ι;  x✝ : a ∈ univ
  --> ⊢ … ≤ (h.fam n).bw t (Sum.inl e'.1, e'.2) … a * (h.fam n).bw t (Sum.inl e'.1, e'.2) … a
  classical
  have := h.b_inl (t := t) p e' (Pi.single a 1)
  --> this : (fun x => (h.fam n).b t (Sum.inl e'.1, e'.2) x ⬝ᵥ Pi.single a 1) = C.push n fun x => C.b n t e' x ⬝ᵥ Pi.single a 1
  simp only [dotProduct_single_one] at this
  --> this : (fun x => (h.fam n).b t (Sum.inl e'.1, e'.2) x a) = C.push n fun x => C.b n t e' x a
  rw [← (h.geo.push p _).2, ← this, sq, Fam.bw, Finset.sum_apply]; /-> ⊢ ((… ᵥ* ⋯.ker.S ⬝ᵥ fun x => (h.fam n).b t (Sum.inl e'.1, e'.2) x a) * … ᵥ* ⋯.ker.S ⬝ᵥ fun x => (h.fam n).b t (Sum.inl e'.1, e'.2) x a) ≤ (∑ c, (((C.push n fun x => C.b n t e x ⬝ᵥ w) ᵥ* ⋯.ker.S) c • (h.fam n).b t (Sum.inl e'.1, e'.2) c) a) * ∑ c, (((C.push n fun x => C.b n t e x ⬝ᵥ w) ᵥ* ⋯.ker.S) c • (h.fam n).b t (Sum.inl e'.1, e'.2) c) a -/ rfl

#yield
theorem L0 (h : C.Sound 0) (s) : (h.fam n).H 0 (.inl s, 0) = C.push n (C.m n s) := by
  simp [H_inl, (h.harm ..).one]

#yield
theorem reveal (o : 0 < n) (p : n < C.N) {ν S D v} (r : Reach S (ref ι ν 1) ((h.fam n).H 1) D v) (d0 : ∀ w, 0 ≤ D w)
    (l : ∀ s, h.ν ρ n {s} ≤ ν {.inl s}) : ∃ ν, Reach S ν (fun s => (h.fam (n + 1)).H 0 (s, 0)) D v ∧ ∀ s, h.ν ρ (n + 1) {s} ≤ ν {.inl s} := by
  let W s' (e : (σ ⊕ Fin (C.K C.N)) × _) := e.1.elim (h.Λ n · e.2 s') 0
  have (s' : σ) : Measurable (W s') := measurable_from_prod_countable_right fun
    | .inl s => ((h.mΛ n s').comp (measurable_prodMk_left (x := s)) :) | .inr _ => measurable_const
  refine (r.kill (k := fun e => .sum fun s => W s e • .dirac (Sum.inl s)) d0 (Fam.mH _) (meas_kernel fun F _ => by simp; /-> F : σ ⊕ Fin (C.K C.N) → ℝ≥0∞;  x✝ : Measurable F  ⊢ Measurable fun e => ∑' (i : σ), W i e * F (Sum.inl i) -/ fun_prop)
    (Fam.H0 _) (fun s => (h.fam (n + 1)).H0 (t := 0) (s, 0)) .inr (fun _ _ => rfl) ?_).imp fun ν' a => ⟨a.2, fun s => ?_⟩
  --> ⊢ ∀ (e : (σ ⊕ Fin (C.K C.N)) × (ι → ℝ)) (x : Fin (C.K C.N)), (∫⁻ (s : σ ⊕ Fin (C.K C.N)), ofReal ((h.fam (n + 1)).H 0 (s, 0) x) ∂Measure.sum fun s => W s e • Measure.dirac (Sum.inl s)) ≤ ofReal ((h.fam n).H 1 e x)
  · rintro ⟨s | _, y⟩ x
    swap; /-> y : ι → ℝ;  val✝ x : Fin (C.K C.N)  ⊢ (∫⁻ (s : σ ⊕ Fin (C.K C.N)), … ∂Measure.sum fun s => W s (Sum.inr val✝, y) • Measure.dirac (Sum.inl s)) ≤ ofReal ((h.fam n).H 1 (Sum.inr val✝, y) x) -/ simp [W]
    --> y : ι → ℝ;  s : σ;  x : Fin (C.K C.N)
    --> ⊢ (∫⁻ (s : σ ⊕ Fin (C.K C.N)), … ∂Measure.sum fun s_1 => W s_1 (Sum.inl s, y) • Measure.dirac (Sum.inl s_1)) ≤ ofReal ((h.fam n).H 1 (Sum.inl s, y) x)
    have u (i) := h.geo.toEnd0 (n + 1) i x
    --> u : ∀ (i : ℕ), 0 ≤ C.toEnd (n + 1) i x
    have t (j) : 0 ≤ ∑ i ∈ range (C.K n), C.m n s i * C.L n s i 1 y * C.T n i j := 
      sum_nonneg fun _ _ => mul_nonneg (mul_nonneg (h.m0 ..) ((h.harm ..).1 ..)) (h.geo.T0 n p ..)
    simp only [lintegral_sum_measure, lintegral_smul_measure, lintegral_dirac, L0, W, smul_eq_mul]
    --> ⊢ ∑' (i : σ), ((fun x => h.Λ n x y i) ⊕ᵥ 0) (Sum.inl s) * ofReal (C.push (n + 1) (C.m (n + 1) i) x) ≤ …
    rw [H_inl, C.push_succ p]
    --> ⊢ … ≤ ofReal (C.push (n + 1) (fun j => ∑ i ∈ range (C.K n), C.m n s i * C.L n s i 1 y * C.T n i j) x)
    simp only [Geo.push, ENNReal.ofReal_sum_of_nonneg fun j _ => mul_nonneg (u j) (t j), ENNReal.ofReal_mul (u _),
      ENNReal.ofReal_sum_of_nonneg fun j _ => mul_nonneg (u j) (h.m0 _ _ j)]
    --> ⊢ ∑' (i : σ), … * ∑ x_1 ∈ range (C.K (n + 1)), ofReal (C.toEnd (n + 1) x_1 x) * ofReal (C.m (n + 1) i x_1) ≤ ∑ x_1 ∈ range (C.K (n + 1)), ofReal (C.toEnd (n + 1) x_1 x) * ofReal (∑ i ∈ range (C.K n), C.m n s i * C.L n s i 1 y * C.T n i x_1)
    simp only [mul_sum, Summable.tsum_finsetSum fun _ _ => ENNReal.summable, mul_left_comm _ (ofReal (C.toEnd ..)), ENNReal.tsum_mul_left]
    --> ⊢ ∑ x_1 ∈ range (C.K (n + 1)), ofReal (C.toEnd (n + 1) x_1 x) * ∑' (i : σ), … * ofReal (C.m (n + 1) i x_1) ≤ …
    gcongr with j q
    --> j : ℕ;  q : j ∈ range (C.K (n + 1))
    --> ⊢ ∑' (i : σ), … * ofReal (C.m (n + 1) i j) ≤ ofReal (∑ i ∈ range (C.K n), C.m n s i * C.L n s i 1 y * C.T n i j)
    simp only [Λ, p, o, and_self, dite_true, Sum.elim_inl]
    --> ⊢ ∑' (i : σ), Exists.choose ⋯ y i * ofReal (C.m (n + 1) i j) ≤ …
    exact (((h.link n p o s).choose_spec.2 j (mem_range.1 q)).1 y).trans (by simp)
  --> ν' : Measure (σ ⊕ Fin (C.K C.N))
  --> a : (∀ (s : σ ⊕ Fin (C.K C.N)), ∫⁻ (e : (σ ⊕ Fin (C.K C.N)) × (ι → ℝ)), (Measure.sum fun s => W s e • Measure.dirac (Sum.inl s)) {s} ∂ref ι ν 1 ≤ ν' {s}) ∧ Reach S ν' (fun s => (h.fam (n + 1)).H 0 (s, 0)) D v
  --> s : σ  ⊢ (h.ν ρ (n + 1)) {s} ≤ ν' {Sum.inl s}
  · grw [← a.1, ← ref_le l]
    --> ⊢ (h.ν ρ (n + 1)) {s} ≤ ∫⁻ (e : σ × (ι → ℝ)), (Measure.sum fun s => W s (Sum.inl e.1, e.2) • Measure.dirac (Sum.inl s)) {Sum.inl s} ∂ref ι (h.ν ρ n) 1
    classical simp [Sound.ν, W, Pi.single_apply, o.ne']

#yield
/-- The root has gained `v`, and has left enough overlap for the columns `st`, which are `μ` on the last grid. -/
theorem certifies {st : ℕ → ℝ → ℕ → ι → ℝ} {μ c v ν} (e : μ = fun n t a => C.push n (st n t · a)) (N : 0 < C.N) (c0 : 0 < c)
    (lin : ∀ n < C.N, 0 < n → ∀ t ∈ Set.Icc 0 1, ∀ w, nq (μ n t) w = (1 - t) * nq (μ n 0) w + t * nq (μ n 1) w)
    (r : Reach h.geo.ker ν (fun s => (h.fam 1).H 0 (s, 0)) (fun w => ∑ n ∈ Ico 1 C.N, ((nq (μ n 0) w + nq (μ n 1) w) / 2 + c * w ⬝ᵥ w)) (ofReal v))
    (l : Dom C M 1 (ν {.inl ·})) : ∃ ν, C.Certifies ν st M (Gval - v) := by
  set ρ := (ν {.inl ·})
  let D n w := ∑ n ∈ Ico n C.N, ((nq (μ n 0) w + nq (μ n 1) w) / 2 + c * w ⬝ᵥ w)
  have d0 {n} (w) : 0 ≤ D n w := by simp only [D, nq, dotProduct, ← sq]; /-> ⊢ 0 ≤ ∑ n ∈ Ico n C.N, ((∑ a, (∑ i, μ n 0 a i * w i) ^ 2 + ∑ a, (∑ i, μ n 1 a i * w i) ^ 2) / 2 + c * ∑ x, w x ^ 2) -/ positivity
  have k {n} (o : 0 < n) (p : n ≤ C.N) : ∃ ν, Reach h.geo.ker ν (fun s => (h.fam n).H 0 (s, 0)) (D n)
      (ofReal v + ∑ n ∈ range n, ∫⁻ t in Set.Ioo 0 1, ∫⁻ ω, fid (C.Q n t ω (h.ν ρ n) (st n t)) ∂C.joint n t (h.ν ρ n)) ∧
      ∀ s, h.ν ρ n {s} ≤ ν {.inl s} := by
    induction n, o using Nat.le_induction
    --> p : Nat.succ 0 ≤ C.N
    --> ⊢ ∃ ν, Reach ⋯.ker ν (fun s => (h.fam (Nat.succ 0)).H 0 (s, 0)) (D (Nat.succ 0)) (ofReal v + ∑ n ∈ range (Nat.succ 0), …) ∧ ∀ (s : σ), (h.ν ρ (Nat.succ 0)) {s} ≤ ν {Sum.inl s}
    · exact ⟨ν, by simpa [Sound.ν, joint], by simp [Sound.ν, ρ]⟩
    --> hmn✝ : Nat.succ 0 ≤ n✝
    --> a✝ : n✝ ≤ C.N → ∃ ν, Reach ⋯.ker ν (fun s => (h.fam n✝).H 0 (s, 0)) (D n✝) (ofReal v + ∑ n ∈ range n✝, ∫⁻ (t : ℝ) in Set.Ioo 0 1, ∫⁻ (ω : σ × (ι → ℝ)), fid (C.Q n t ω (h.ν ρ n) (st n t)) ∂C.joint n t (h.ν ρ n)) ∧ ∀ (s : σ), (h.ν ρ n✝) {s} ≤ ν {Sum.inl s}
    --> p : n✝ + 1 ≤ C.N
    --> ⊢ ∃ ν, Reach ⋯.ker ν (fun s => (h.fam (n✝ + 1)).H 0 (s, 0)) (D (n✝ + 1)) (ofReal v + ∑ n ∈ range (n✝ + 1), …) ∧ ∀ (s : σ), (h.ν ρ (n✝ + 1)) {s} ≤ ν {Sum.inl s}
    rename_i n o ih
    --> o : Nat.succ 0 ≤ n
    --> ih : n ≤ C.N → ∃ ν, Reach ⋯.ker ν (fun s => (h.fam n).H 0 (s, 0)) (D n) (ofReal v + ∑ n ∈ range n, ∫⁻ (t : ℝ) in Set.Ioo 0 1, ∫⁻ (ω : σ × (ι → ℝ)), fid (C.Q n t ω (h.ν ρ n) (st n t)) ∂C.joint n t (h.ν ρ n)) ∧ ∀ (s : σ), (h.ν ρ n) {s} ≤ ν {Sum.inl s}
    --> p : n + 1 ≤ C.N
    --> ⊢ ∃ ν, Reach ⋯.ker ν (fun s => (h.fam (n + 1)).H 0 (s, 0)) (D (n + 1)) (ofReal v + ∑ n ∈ range (n + 1), …) ∧ ∀ (s : σ), (h.ν ρ (n + 1)) {s} ≤ ν {Sum.inl s}
    obtain ⟨ν, r, l⟩ := ih (by omega)
    --> r✝ : Reach ⋯.ker ν✝ (fun s => (h.fam 1).H 0 (s, 0)) (fun w => ∑ n ∈ Ico 1 C.N, ((nq (μ n 0) w + nq (μ n 1) w) / 2 + c * w ⬝ᵥ w)) (ofReal v)
    --> r : Reach ⋯.ker ν (fun s => (h.fam n).H 0 (s, 0)) (D n) (ofReal v + ∑ n ∈ range n, ∫⁻ (t : ℝ) in Set.Ioo 0 1, ∫⁻ (ω : σ × (ι → ℝ)), fid (C.Q n t ω (h.ν ρ n) (st n t)) ∂C.joint n t (h.ν ρ n))
    --> l : ∀ (s : σ), (h.ν ρ n) {s} ≤ ν {Sum.inl s}
    have ⟨a, b, r⟩ := (h.fam n).flow ν (lin n p o) c0 d0
      ((congrArg (Reach _ _ _ · _) (funext fun _ => sum_eq_sum_Ico_succ_bot p _)).mp (r.skip d0 (Fam.start ..)))
    --> a : IsProbabilityMeasure (marg (ref ι ν 1) ((h.fam n).H 1))
    --> b : ∀ (w : Fin (C.K C.N) → ℝ), D (n + 1) w ≤ gq (ref ι ν 1) ((h.fam n).H 1) w
    --> r : … + ∫⁻ (t : ℝ) in Set.Ioo 0 1, (h.fam n).val ν ⋯.ker (μ n t) t ≤ ofReal (opt ⋯.ker (ref ι ν 1) ((h.fam n).H 1) fun w => gq (ref ι ν 1) ((h.fam n).H 1) w - D (n + 1) w)
    refine h.reveal o p ⟨a, b, le_trans ?_ r⟩ d0 l
    --> ⊢ ofReal v + … ≤ (ofReal v + ∑ n ∈ range n, ∫⁻ (t : ℝ) in Set.Ioo 0 1, ∫⁻ (ω : σ × (ι → ℝ)), fid (C.Q n t ω (h.ν ρ n) (st n t)) ∂C.joint n t (h.ν ρ n)) + ∫⁻ (t : ℝ) in Set.Ioo 0 1, (h.fam n).val ν ⋯.ker (μ n t) t
    grw [sum_range_succ, ← add_assoc, e, h.val_le (Nat.le_of_succ_le p) _ l]
  have ⟨_, ⟨_, a, b⟩, _⟩ := k N le_rfl
  --> left✝ : IsProbabilityMeasure (marg w✝ fun s => (h.fam C.N).H 0 (s, 0))
  --> a : ∀ (w : Fin (C.K C.N) → ℝ), D C.N w ≤ gq w✝ (fun s => (h.fam C.N).H 0 (s, 0)) w
  --> b : ofReal v + ∑ n ∈ range C.N, ∫⁻ (t : ℝ) in Set.Ioo 0 1, ∫⁻ (ω : σ × (ι → ℝ)), fid (C.Q n t ω (h.ν ρ n) (st n t)) ∂C.joint n t (h.ν ρ n) ≤ ofReal (opt ⋯.ker w✝ (fun s => (h.fam C.N).H 0 (s, 0)) fun w => gq w✝ (fun s => (h.fam C.N).H 0 (s, 0)) w - D C.N w)
  --> right✝ : ∀ (s : σ), (h.ν ρ C.N) {s} ≤ w✝ {Sum.inl s}
  grw [opt_le (by simpa) fun _ r => r.le .of_discrete] at b
  --> b : … ≤ ofReal Gval
  refine ⟨h.ν ρ, by simpa [Univ.Gval_nonneg] using le_self_add.trans b, fun n p t q => ?_, fun n p o x q F m => ?_, ?_⟩
  --> n : ℕ;  p : n ≤ C.N;  t : ℝ;  q : t ∈ Set.Icc 0 1  ⊢ (C.joint n t (h.ν ρ n)) Set.univ ≤ 1
  · obtain rfl | o := n.eq_zero_or_pos; /-> p : 0 ≤ C.N  ⊢ (C.joint 0 t (h.ν ρ 0)) Set.univ ≤ 1 -/ simp [Sound.ν, joint]
    --> o : n > 0
    obtain ⟨ν, r, l⟩ := k o p
    --> r✝ : Reach ⋯.ker ν✝ (fun s => (h.fam 1).H 0 (s, 0)) (fun w => ∑ n ∈ Ico 1 C.N, ((nq (μ n 0) w + nq (μ n 1) w) / 2 + c * w ⬝ᵥ w)) (ofReal v)
    --> r : Reach ⋯.ker ν (fun s => (h.fam n).H 0 (s, 0)) (D n) (ofReal v + ∑ n ∈ range n, ∫⁻ (t : ℝ) in Set.Ioo 0 1, ∫⁻ (ω : σ × (ι → ℝ)), fid (C.Q n t ω (h.ν ρ n) (st n t)) ∂C.joint n t (h.ν ρ n))
    --> l : ∀ (s : σ), (h.ν ρ n) {s} ≤ ν {Sum.inl s}
    have := ((r.skip d0 (Fam.start ..)).skip d0 (Fam.split _ _ le_rfl q)).1
    --> this : IsProbabilityMeasure (marg (ref ι ν t) ((h.fam n).H t))
    simpa using h.joint_le (t := t) p l 1
  --> n : ℕ;  p : n ≤ C.N;  o : 0 < n;  x : ℕ;  q : x < C.K n;  F : σ → Draw → ℝ≥0∞
  --> m : ∀ (s : σ), Measurable (F s)
  --> ⊢ ofReal (C.μ n x) * ∫⁻ (d : Draw), (C.sim d n x).elim 0 fun x => F x (part d n) ∂law ≤ ofReal M * ∫⁻ (s : σ), ofReal (C.m n s x) * ∫⁻ (d : Draw), F s d ∂law ∂h.ν ρ n
  · rw [(h.lint_sim n x m).2, lintegral_countable', ← ENNReal.tsum_mul_left, ← ENNReal.tsum_mul_left]
    --> ⊢ ∑' (i : σ), ofReal (C.μ n x) * ((∫⁻ (d : Draw), F i d ∂law) * law {d | C.sim d n x = some i}) ≤ ∑' (i : σ), ofReal M * ((ofReal (C.m n i x) * ∫⁻ (d : Draw), F i d ∂law) * (h.ν ρ n) {i})
    refine ENNReal.tsum_le_tsum fun s => ?_
    --> s : σ
    --> ⊢ ofReal (C.μ n x) * ((∫⁻ (d : Draw), F s d ∂law) * law {d | C.sim d n x = some s}) ≤ ofReal M * ((ofReal (C.m n s x) * ∫⁻ (d : Draw), F s d ∂law) * (h.ν ρ n) {s})
    grw [mul_left_comm, h.dom l o p x q]; /-> ⊢ (∫⁻ (d : Draw), F s d ∂law) * (ofReal M * (ofReal (C.m n s x) * (fun x => (h.ν ρ n) {x}) s)) ≤ … -/ exact le_of_eq (by ring)
  --> ⊢ ∑ n ∈ range C.N, ∫⁻ (t : ℝ) in Set.Ioo 0 1, ∫⁻ (ω : σ × (ι → ℝ)), fid (C.Q n t ω (h.ν ρ n) (st n t)) ∂C.joint n t (h.ν ρ n) ≤ ofReal (Gval - v)
  · grw [← ENNReal.add_le_add_iff_left (a := ofReal v) (by simp), b, ← ENNReal.ofReal_add_le, add_sub_cancel]

#yield
end Chain.Sound
end Lo

end
end

section -- Lo.Window



/-! The weighted paths of a round are dominated by the chain's law. -/

noncomputable section
namespace Lo.Test
open MeasureTheory Finset Chance Dice Up
open ENNReal (ofReal)
open HR (gauss)
open scoped ENNReal

variable {σ : Type} {F : Fmt} {C : Chain σ (Fin F.D)} {n t left x : ℕ} {u V : ℝ} {w : Win}

theorem sum_blocks (f : ℕ → ℝ≥0∞) (n l) : ∑ i ∈ range (n * l), f i = ∑ j ∈ range n, ∑ r ∈ range l, f (j * l + r) := by
  induction n <;> simp [add_mul, sum_range_add, *]

#yield
theorem meas_b [MeasurableSpace σ] [Countable σ] [MeasurableSingletonClass σ] (c : C.Sound 0) (n t) :
    Measurable (C.tot n t) ∧ Measurable (C.post n t) ∧ Measurable (C.b n t) := by
  have (x : ℕ) : Measurable fun e : σ × _ => C.L n e.1 x t e.2 := measurable_from_prod_countable_right fun s => (c.harm n s x).2.of_uncurry_left
  --> this : ∀ (x : ℕ), Measurable fun e => C.L n e.1 x t e.2
  have (x : ℕ) : Measurable fun e : σ × _ => C.v n e.1 x t e.2 := measurable_from_prod_countable_right fun s => (c.harm n s x).3.of_uncurry_left
  --> this : ∀ (x : ℕ), Measurable fun e => C.v n e.1 x t e.2
  have (x : ℕ) : Measurable (C.m n · x) := .of_discrete
  unfold Chain.b Chain.post Chain.tot
  and_intros <;> fun_prop

#yield
def Fmt.spot (F : Fmt) (t u R) := (√F.τ)⁻¹ • F.point t u R

namespace Fmt.Model
variable (M : F.Model C)
include M

theorem cancel (y : Fin F.D → ℝ) : √F.τ • (√F.τ)⁻¹ • y = y := smul_inv_smul₀ (Real.sqrt_ne_zero'.2 M.real.1) y

#yield
theorem R2 : 2 ≤ F.R := by have := M.size.2.2.2.2.2.2; contrapose! this; grw [Nat.le_of_lt_succ this]; /-> this : F.R < 2  ⊢ 1 ^ F.L < 2 ^ 120 -/ simp

#yield
theorem τ : F.τ ∈ Set.Icc 0 1 := ⟨M.real.1.le, M.real.2.1.le⟩

#yield
theorem D : F.D ≤ 64 := M.size.2.2.2.2.1

#yield
theorem twin (q : u ∈ Set.Icc 0 1) {p s R ξ} (h : M.Sees C n x p s R) (b : ‖ξ‖ ≤ 8) :
    F.Twin (F.spot t u R) ((√F.τ)⁻¹ • F.exact t u (F.ints R.Y F.Zy) (M.noise <| part (part (part p n) 2) ·) ξ) := by
  have T : F.time t u ∈ _ := unitInterval.mul_mem M.τ (moment_mem q)
  --> T : F.time t u ∈ unitInterval
  have a : ‖F.amp t u‖ ≤ 1 / 2 := by simp [amp, abs_of_nonneg (Real.sqrt_nonneg _), Real.sqrt_le_iff]; /-> ⊢ F.time t u * (1 - F.time t u) ≤ (2 ^ 2)⁻¹ -/ linarith [sq_nonneg (F.time t u - 1 / 2)]
  have r : (2 ^ 120 : ℝ) ≤ F.R ^ F.L := mod_cast M.size.2.2.2.2.2.2
  have k : ‖jitter F.h F.R F.L (fun l => F.ints (R.xi l) F.Z)‖ ≤ 64 := by
    grw [jitter, norm_smul_of_nonneg (by simp), norm_sum_le, sub_le_self _ (by simp), Real.sqrt_one, one_mul,
      show (64 : ℝ) = 2 * 32 by norm_num, ← sum_geometric_two_le F.L, sum_mul]
    --> ⊢ ∑ i ∈ range F.L, ‖(↑F.R ^ i)⁻¹ • pt F.h (F.ints (R.xi i) F.Z)‖ ≤ ∑ i ∈ range F.L, (1 / 2) ^ i * 32
    gcongr with l p
    --> h : M.Sees C n x p✝ s R;  l : ℕ;  p : l ∈ range F.L
    --> ⊢ ‖(↑F.R ^ l)⁻¹ • pt F.h (F.ints (R.xi l) F.Z)‖ ≤ (1 / 2) ^ l * 32
    grw [norm_smul_of_nonneg (by simp), h.shows.xi l (mem_range.1 p), ← M.R2]; /-> ⊢ (↑2 ^ l)⁻¹ * 32 ≤ (1 / 2) ^ l * 32 -/ simp
  have e : jitter F.h F.R F.L (M.noise <| part (part (part p n) 2) ·) = jitter F.h F.R F.L fun l => F.ints (R.xi l) F.Z := by
    simp +contextual only [jitter, fun l p => h.xi l (mem_range.1 p)]
  have f : F.point t u R = F.time t u • pt F.h (F.ints R.Y F.Zy) + F.amp t u • jitter F.h F.R F.L fun l => F.ints (R.xi l) F.Z := by
    ext; simp [point, amp, jitter, pt, ints, Real.sqrt_mul (mul_nonneg T.1 (sub_nonneg.2 T.2)), mul_left_comm _ F.h, ← mul_sum, div_eq_inv_mul]; /-> x✝ : Fin F.D  ⊢ F.h * (F.time t u * (↑(lane R.Y ↑x✝) - ↑F.Zy) + (-1) ^ t * (√(F.time t u * (1 - F.time t u)) * √(1 - (↑F.R ^ 2)⁻¹)) * ∑ x ∈ range F.L, (↑F.R ^ x)⁻¹ * (↑(lane (R.xi x) ↑x✝) - ↑F.Z)) = F.h * (F.time t u * (↑(lane R.Y ↑x✝) - ↑F.Zy)) + F.h * ((-1) ^ t * √(F.time t u * (1 - F.time t u)) * (√(1 - (↑F.R ^ 2)⁻¹) * ∑ i ∈ range F.L, (↑F.R ^ i)⁻¹ * (↑(lane (R.xi i) ↑x✝) - ↑F.Z))) -/ ring
  simp only [Twin, spot, M.cancel, exact, e, f, smul_add (F.amp ..), ← add_assoc, sub_add_cancel_left, norm_neg]
  --> ⊢ ‖F.time t u • pt F.h (F.ints R.Y F.Zy) + F.amp t u • jitter F.h (↑F.R) F.L fun l => F.ints (R.xi l) F.Z‖ ≤ 65 ∧ ‖(F.time t u • pt F.h (F.ints R.Y F.Zy) + F.amp t u • jitter F.h (↑F.R) F.L fun l => F.ints (R.xi l) F.Z) + F.amp t u • (↑F.R ^ F.L)⁻¹ • ξ‖ ≤ 65 ∧ ‖F.amp t u • (↑F.R ^ F.L)⁻¹ • ξ‖ ≤ 1 / 2 ^ 117
  grw [norm_add₃_le, norm_add_le, norm_smul_of_nonneg T.1, T.2, h.shows.Y, norm_smul, norm_smul, a, k, norm_smul_of_nonneg (by simp), b, ← r]
  --> ⊢ 1 * 32 + 1 / 2 * 64 ≤ 65 ∧ 1 * 32 + 1 / 2 * 64 + 1 / 2 * ((2 ^ 120)⁻¹ * 8) ≤ 65 ∧ 1 / 2 * ((2 ^ 120)⁻¹ * 8) ≤ 1 / 2 ^ 117
  norm_num

#yield
theorem W_le (c : C.Sound 0) (q : u ∈ Set.Icc 0 1) {s R z} (h : F.Shows C n s R) (w : F.Twin (F.spot t u R) z) (k : Kind F) (B) : k.W B t u R ≤
    k.len / F.M * 1.0000001 * (B.win (R.pos R.hid) * (∑ x ∈ range (C.K n), C.post n (moment t u) (s, z) x * B.win x + 1 / 2 ^ 30)⁻¹) * (F.marg k.N (R.pos R.hid) / 2 ^ 30) := by
  have p (y) : 0 ≤ ∑ x ∈ range (C.K n), C.post n (moment t u) (s, y) x * B.win x := sum_nonneg fun _ _ => by grw [← post0 c]; /-> y : Fin F.D → ℝ;  x✝ : x✝¹ ∈ range (C.K n)  ⊢ 0 ≤ 0 * ↑(B.win x✝¹) -/ simp
  have := p z; have := p (F.spot t u R)
  --> this✝ : 0 ≤ ∑ x ∈ range (C.K n), C.post n (moment t u) (s, z) x * ↑(B.win x)
  --> this : 0 ≤ ∑ x ∈ range (C.K n), C.post n (moment t u) (s, F.spot t u R) x * ↑(B.win x)
  unfold Kind.W; split_ifs; /-> h✝ : R.ok = 0 ∨ B.win (R.pos R.hid) = 0  ⊢ 0 ≤ ↑k.len / ↑F.M * 1.0000001 * (↑(B.win (R.pos R.hid)) * (∑ x ∈ range (C.K n), C.post n (moment t u) (s, z) x * ↑(B.win x) + 1 / 2 ^ 30)⁻¹) * (↑(F.marg k.N (R.pos R.hid)) / 2 ^ 30) -/ positivity
  --> h✝ : ¬(R.ok = 0 ∨ B.win (R.pos R.hid) = 0)
  --> ⊢ ↑k.len / ↑F.M / (∑ j ∈ range R.cnt, ↑(B.win (R.pos j)) * F.post t u R j + 1 / 1073741824) * … ≤ ↑k.len / ↑F.M * 1.0000001 * (↑(B.win (R.pos R.hid)) * (∑ x ∈ range (C.K n), C.post n (moment t u) (s, z) x * ↑(B.win x) + 1 / 2 ^ 30)⁻¹) * (↑(F.marg k.N (R.pos R.hid)) / 2 ^ 30)
  gcongr ?_ * _
  --> ⊢ ↑k.len / ↑F.M / (∑ j ∈ range R.cnt, ↑(B.win (R.pos j)) * F.post t u R j + 1 / 1073741824) ≤ ↑k.len / ↑F.M * 1.0000001 * (↑(B.win (R.pos R.hid)) * (∑ x ∈ range (C.K n), C.post n (moment t u) (s, z) x * ↑(B.win x) + 1 / 2 ^ 30)⁻¹)
  have l := sum_le_sum fun x m => mul_le_mul_of_nonneg_right (h.near_post M.D M.τ (moment_mem (t := t) q) c w m) (B.win x).cast_nonneg
  --> l : ∑ i ∈ range (C.K n), C.post n (moment t u) (s, z) i * ↑(B.win i) ≤ ∑ i ∈ range (C.K n), (1 + 1 / 2 ^ 97) ^ 2 * C.post n (moment t u) (s, F.spot t u R) i * ↑(B.win i)
  simp only [mul_assoc, ← mul_sum, mul_comm _ (F.post ..), ← h.sum_post (y := F.spot t u R) (M.cancel _) (B.win ·)] at l ⊢
  --> l : … ≤ (1 + 1 / 2 ^ 97) ^ 2 * ∑ i ∈ range (C.K n), … * ↑(B.win i)
  --> ⊢ ↑k.len / ↑F.M / (∑ x ∈ range (C.K n), C.post n (moment t u) (s, F.spot t u R) x * ↑(B.win x) + 1 / 1073741824) ≤ ↑k.len / ↑F.M * (1.0000001 * …)
  grw [← show 1 ≤ B.win (R.pos R.hid) by omega, div_eq_mul_inv]
  --> ⊢ ↑k.len / ↑F.M * …⁻¹ ≤ ↑k.len / ↑F.M * (1.0000001 * (↑1 * …))
  gcongr _ * ?_
  --> ⊢ … ≤ 1.0000001 * …
  rw [← mul_assoc, Nat.cast_one, le_mul_inv_iff₀ (by positivity), inv_mul_le_iff₀ (by positivity)]; /-> ⊢ … + 1 / 2 ^ 30 ≤ (∑ x ∈ range (C.K n), C.post n (moment t u) (s, F.spot t u R) x * ↑(B.win x) + 1 / 1073741824) * (1.0000001 * 1) -/ linarith

#yield
variable [MeasurableSpace σ] [Countable σ] [MeasurableSingletonClass σ] {ν : ℕ → Measure σ} {st : _} (c : C.Sound 0) (v : C.Certifies ν st 1.00000025 V)
include c v

theorem window (h : F.Fits w) (o : F.Looks C n) (e : w.N = n + 1) {f : σ → ℕ → Draw → ℝ≥0∞} (m : ∀ s x, Measurable (f s x)) :
    let g j d := let x := F.atom C w left j n d; ofReal (F.marg w.N x / 2 ^ 30) * (C.sim d n x).elim 0 (f · x (part d n))
    (∀ j, Measurable (g j)) ∧ w.len * ∑ j ∈ range w.n, ∫⁻ d, g j d ∂law ≤
      F.M * (ofReal 1.00000025 * ∑ x ∈ range (C.K n), ∫⁻ s, ofReal (C.m n s x) * ∫⁻ d, f s x d ∂law ∂ν n) := by
  obtain ⟨-, N, -, -, l, h⟩ := h
  --> N : w.N ≤ F.N;  l : 0 < w.len;  h : w.n * w.len ≤ F.M
  obtain ⟨⟨q, a⟩, μ⟩ := M.grid n (by omega)
  --> μ : ∀ (x : ℕ), C.μ n x = ↑(F.marg n x) / 2 ^ 30 / ↑(C.K n);  q : ℕ;  a : F.M = C.K n * q
  obtain ⟨_, -, _, z, -⟩ := M.size
  --> left✝¹ : C.N = F.N;  left✝ : F.N ≤ 512;  z : 0 < F.M
  let g x d := ofReal (F.marg n x / 2 ^ 30) * (C.sim d n x).elim 0 (f · x (part d n))
  have mg (x) : Measurable (g x) := (c.lint_sim n x (m · x)).1.const_mul _
  simp only [atom, e, Nat.add_sub_cancel_left, Geo.ancs, add_zero, o.2, add_assoc left]
  let y i := (left + i) % F.M / (F.M / C.K n)
  refine ⟨fun j => (Disc.randint ..).measurable_bind fun r => mg (y (j * w.len + r)), ?_⟩
  --> ⊢ ↑w.len * ∑ x ∈ range w.n, ∫⁻ (d : Draw), ofReal (↑(F.marg n ((left + (x * w.len + randint d 512 w.len)) % F.M / (F.M / C.K n))) / 2 ^ 30) * (C.sim d n ((left + (x * w.len + randint d 512 w.len)) % F.M / (F.M / C.K n))).elim 0 fun x_1 => f x_1 ((left + (x * w.len + randint d 512 w.len)) % F.M / (F.M / C.K n)) (part d n) ∂law ≤ …
  have i (y d e) : g y (mix (isNum 512) d e) = g y d := by simp only [g, part_isNum, C.sim_isNum (show n ≤ 512 by omega)]
  obtain ⟨K0, q0⟩ := CanonicallyOrderedAdd.mul_pos.1 (a ▸ z)
  --> K0 : 0 < C.K n;  q0 : 0 < q
  have := NeZero.of_pos z
  --> this : NeZero F.M
  calc _ = ∑ i ∈ range (w.n * w.len), ∫⁻ d, g (y i) d ∂law := by
        rw [sum_blocks, mul_sum]; /-> ⊢ ∑ i ∈ range w.n, ↑w.len * ∫⁻ (d : Draw), ofReal (↑(F.marg n ((left + (i * w.len + randint d 512 w.len)) % F.M / (F.M / C.K n))) / 2 ^ 30) * (C.sim d n ((left + (i * w.len + randint d 512 w.len)) % F.M / (F.M / C.K n))).elim 0 fun x => f x ((left + (i * w.len + randint d 512 w.len)) % F.M / (F.M / C.K n)) (part d n) ∂law = ∑ j ∈ range w.n, ∑ r ∈ range w.len, ∫⁻ (d : Draw), g (y (j * w.len + r)) d ∂law -/ exact sum_congr rfl fun j _ => lint_rand' l _ (fun r => mg (y (j * w.len + r))) fun _ => i _
    _ ≤ ∑ i ∈ range F.M, ∫⁻ d, g (i / (F.M / C.K n)) d ∂law := by
      grw [h, sum_range, sum_range]
      --> ⊢ ∑ i, ∫⁻ (d : Draw), g (y ↑i) d ∂law ≤ ∑ i, ∫⁻ (d : Draw), g (↑i / (F.M / C.K n)) d ∂law
      exact (Fintype.sum_equiv (.addLeft (.ofNat _ left)) _ _ (by simp [y, Fin.val_add])).le
    _ = F.M * ∑ y ∈ range (C.K n), ofReal (C.K n)⁻¹ * ∫⁻ d, g y d ∂law := by
      rw [a, sum_blocks]
      --> ⊢ ∑ j ∈ range (C.K n), ∑ r ∈ range q, ∫⁻ (d : Draw), g ((j * q + r) / (C.K n * q / C.K n)) d ∂law = ↑(C.K n * q) * …
      simp [K0, mul_comm _ q, Nat.mul_add_div q0, sum_range (n := q), Nat.div_eq_of_lt, mul_sum,
        ENNReal.ofReal_inv_of_pos, mul_assoc, ENNReal.mul_inv_cancel_left, K0.ne']
    _ ≤ _ := by
      refine mul_le_mul_right ((sum_le_sum fun x p => ?_).trans (mul_sum ..).ge) _
      --> x : ℕ;  p : x ∈ range (C.K n)
      --> ⊢ ofReal (↑(C.K n))⁻¹ * ∫⁻ (d : Draw), g x d ∂law ≤ ofReal 1.00000025 * …
      grw [← v.dom n (by omega) o.1 x (mem_range.1 p) _ (m · x), lintegral_const_mul' _ _ (by simp), ← mul_assoc, ← ENNReal.ofReal_mul (by simp), μ, inv_mul_eq_div]

#yield
theorem dom (q : u ∈ Set.Icc 0 1) {k : Kind F} (h : F.Fits k.toWin) (p : k.N = n + 1) (B) {R : ℕ → Draw → Rec} {g : ℕ → Draw → ℝ≥0∞} {Φ} (m : Measurable Φ)
    (r : ∀ j < k.n, ∃ path, MeasurePreserving path law law ∧ ∀ p, (R j p).ok ≠ 0 → ∃ s,
      M.Sees C n (F.atom C k.toWin left j n (path p)) (path p) s (R j p) ∧ ∀ z, F.Twin (F.spot t u (R j p)) z → g j p ≤ Φ (s, z)) :
    ∑ j ∈ range k.n, ∫⁻ d, ofReal (k.W B t u (R j d)) * g j d ∂law ≤ ofReal 1.000002 * ∫⁻ ω, Φ ω ∂C.joint n (moment t u) (ν n) := by
  by_cases o : F.Looks C n; swap
  --> o : ¬F.Looks C n
  · refine (sum_eq_zero fun j p => ?_).trans_le zero_le
    --> j : ℕ;  p : j ∈ range k.n  ⊢ ∫⁻ (d : Draw), ofReal (k.W B t u (R j d)) * g j d ∂law = 0
    obtain ⟨_, -, r⟩ := r j (mem_range.1 p)
    --> w✝ : Draw → Draw
    --> r : ∀ (p : Draw), (R j p).ok ≠ 0 → ∃ s, M.Sees C n (F.atom C k.toWin left j n (w✝ p)) (w✝ p) s (R j p) ∧ …
    simp [Kind.W, fun d => of_not_not fun k => (r d k).elim fun _ h => o h.1.looks]
  --> o : F.Looks C n
  have T := moment_mem (t := t) q
  --> T : moment t u ∈ Set.Icc 0 1
  obtain ⟨_, _, -⟩ := meas_b c n (moment t u)
  --> left✝¹ : Measurable (C.tot n (moment t u));  left✝ : Measurable (C.post n (moment t u))
  let S ω := ∑ x ∈ range (C.K n), C.post n (moment t u) ω x * B.win x
  have S0 (ω) : 0 ≤ S ω := sum_nonneg fun _ _ => by grw [← post0 c]; /-> ω : σ × (Fin F.D → ℝ);  x✝ : x✝¹ ∈ range (C.K n)  ⊢ 0 ≤ 0 * ↑(B.win x✝¹) -/ simp
  let Ψ x ω := ofReal (B.win x * (S ω + 1 / 2 ^ 30)⁻¹) * Φ ω
  have mΨ (x) : Measurable (Ψ x) := by fun_prop
  let G (s : σ) (x : ℕ) (o : Option (Fin F.D → ℤ)) (y : Fin F.D → ℝ) : ℝ≥0∞ :=
    o.elim 0 fun Y => ∫⁻ ξ, Ψ x (s, (√F.τ)⁻¹ • (F.time t u • pt F.h Y + F.amp t u • (y + (F.R ^ F.L : ℝ)⁻¹ • ξ))) ∂gauss _
  let f s x d := G s x (M.obs n s x (part d 0)) (jitter F.h F.R F.L (M.noise <| part (part d 2) ·))
  obtain ⟨t0, t1, h0, hR⟩ := M.real
  --> t0 : 0 < F.τ;  t1 : F.τ < 1;  h0 : 0 < F.h;  hR : F.h ^ 2 * ↑F.R ^ 2 ≤ 0.8
  obtain ⟨-, -, -, M0, D, L, -⟩ := M.size
  --> M0 : 0 < F.M;  D : F.D ≤ 64;  L : F.L ≤ 20
  rw [← Fintype.card_fin F.D] at D
  --> D : Fintype.card (Fin F.D) ≤ 64
  have R1 : (1 : ℝ) < F.R := mod_cast M.R2
  have a (s x) : Measurable (f s x) ∧ ∫⁻ d, f s x d ∂law ≤
      ofReal 1.0000015 * ∫⁻ y, ofReal (C.L n s x (moment t u) (√(moment t u) • y)) * Ψ x (s, √(moment t u) • y) ∂gauss _ := by
    obtain ⟨_, e, e1, k, l, eq⟩ := M.samples n (p.ge.trans h.2.1) s x
    --> h : F.Fits k✝.toWin;  p : k✝.N = n + 1
    --> r : ∀ j < k✝.n, ∃ path, MeasurePreserving path law law ∧ ∀ (p : Draw), (R j p).ok ≠ 0 → ∃ s, M.Sees C n (F.atom C k✝.toWin left j n (path p)) (path p) s (R j p) ∧ …
    --> w✝ : ℝ → (Fin F.D → ℝ) → ℝ;  e : ℝ;  e1 : e ≤ 5e-7;  k : Samples e F.h w✝ (M.obs n s x)
    --> l : Lat F.h F.τ w✝;  eq : ∀ (t : ℝ) (y : Fin F.D → ℝ), C.L n s x t y = w✝ (F.τ * t) (√F.τ • y)
    refine ⟨((k.1.part 0).bind fun o => ((M.white.jitter h0 R1 hR _).1.part 2).map (G s x o)).measurable,
      (k.jitter (F := fun y => Ψ x (s, (√F.τ)⁻¹ • y)) M.white h0 R1 hR l t1 ⟨mul_nonneg t0.le T.1, mul_le_of_le_one_right t0.le T.2⟩ (by fun_prop)
        (by simp [amp, mul_pow, pow_right_comm _ t, time]) e1 D L).trans ?_⟩
    --> ⊢ ofReal 1.0000015 * ∫⁻ (u_1 : Fin F.D → ℝ), ofReal (w✝ (F.τ * moment t u) (√(F.τ * moment t u) • u_1)) * Ψ x (s, (√F.τ)⁻¹ • √(F.τ * moment t u) • u_1) ∂gauss (Fin F.D) ≤ …
    simp [eq, t0.le, t0.ne', mul_smul]
  --> a : ∀ (s : σ) (x : ℕ), Measurable (f s x) ∧ ∫⁻ (d : Draw), f s x d ∂law ≤ ofReal 1.0000015 * ∫⁻ (y : Fin F.D → ℝ), ofReal (C.L n s x (moment t u) (√(moment t u) • y)) * Ψ x (s, √(moment t u) • y) ∂gauss (Fin F.D)
  obtain ⟨mg, w⟩ := M.window (left := left) c v h o p (a · · |>.1)
  --> mg : ∀ (j : ℕ), Measurable ((fun j d => have x := F.atom C k.toWin left j n d; ofReal (↑(F.marg k.N x) / 2 ^ 30) * (C.sim d n x).elim 0 fun x_1 => f x_1 x (part d n)) j)
  --> w : ↑k.len * ∑ j ∈ range k.n, ∫⁻ (d : Draw), (fun j d => have x := F.atom C k.toWin left j n d; ofReal (↑(F.marg k.N x) / 2 ^ 30) * (C.sim d n x).elim 0 fun x_1 => f x_1 x (part d n)) j d ∂law ≤ ↑F.M * (ofReal 1.00000025 * ∑ x ∈ range (C.K n), ∫⁻ (s : σ), ofReal (C.m n s x) * ∫⁻ (d : Draw), f s x d ∂law ∂ν n)
  calc _ ≤ ofReal (1.0000001 ^ 2 / F.M) * _ := (mul_le_mul_right w _).trans' ?_
    _ ≤ ofReal (1.0000001 ^ 2 / F.M) * (F.M * (ofReal 1.00000025 * (ofReal 1.0000015 * ∫⁻ ω, Φ ω ∂C.joint n (moment t u) (ν n)))) := ?_
    _ ≤ _ := by
      simp (disch := positivity) only [← mul_assoc, ← ENNReal.ofReal_natCast, ← ENNReal.ofReal_mul, div_mul_cancel₀]; gcongr; /-> ⊢ 1.0000001 ^ 2 * 1.00000025 * 1.0000015 ≤ 1.000002 -/ norm_num
  --> ⊢ … ≤ ofReal (1.0000001 ^ 2 / ↑F.M) * (↑k.len * ∑ j ∈ range k.n, ∫⁻ (d : Draw), (fun j d => have x := F.atom C k.toWin left j n d; ofReal (↑(F.marg k.N x) / 2 ^ 30) * (C.sim d n x).elim 0 fun x_1 => f x_1 x (part d n)) j d ∂law)
  · simp only [mul_sum]
    --> ⊢ … ≤ ∑ i ∈ range k.n, ofReal (1.0000001 ^ 2 / ↑F.M) * (↑k.len * ∫⁻ (d : Draw), ofReal (↑(F.marg k.N (F.atom C k.toWin left i n d)) / 2 ^ 30) * (C.sim d n (F.atom C k.toWin left i n d)).elim 0 fun x => f x (F.atom C k.toWin left i n d) (part d n) ∂law)
    gcongr with j l
    --> j : ℕ;  l : j ∈ range k.n
    --> ⊢ … ≤ ofReal (1.0000001 ^ 2 / ↑F.M) * (↑k.len * ∫⁻ (d : Draw), ofReal (↑(F.marg k.N (F.atom C k.toWin left j n d)) / 2 ^ 30) * (C.sim d n (F.atom C k.toWin left j n d)).elim 0 fun x => f x (F.atom C k.toWin left j n d) (part d n) ∂law)
    obtain ⟨path, mp, r⟩ := r j (mem_range.1 l)
    --> path : Draw → Draw;  mp : MeasurePreserving path law law
    --> r : ∀ (p : Draw), (R j p).ok ≠ 0 → ∃ s, M.Sees C n (F.atom C k.toWin left j n (path p)) (path p) s (R j p) ∧ ∀ (z : Fin F.D → ℝ), F.Twin (F.spot t u (R j p)) z → g j p ≤ Φ (s, z)
    rw [← mp.lintegral_comp (mg j), ← mul_assoc, ← ENNReal.ofReal_natCast, ← ENNReal.ofReal_mul (by positivity), ← lintegral_const_mul' _ _ (by simp),
      show (1.0000001 ^ 2 / F.M * k.len : ℝ) = 1.0000001 * (k.len / F.M * 1.0000001) by ring]
    --> ⊢ … ≤ ∫⁻ (a : Draw), ofReal (1.0000001 * (↑k.len / ↑F.M * 1.0000001)) * (fun j d => have x := F.atom C k.toWin left j n d; ofReal (↑(F.marg k.N x) / 2 ^ 30) * (C.sim d n x).elim 0 fun x_1 => f x_1 x (part d n)) j (path a) ∂law
    refine lintegral_mono fun d => ?_
    --> d : Draw  ⊢ ofReal (k.W B t u (R j d)) * g j d ≤ … * … j (path d)
    by_cases o : (R j d).ok = 0; /-> o : (R j d).ok = 0 -/ simp [Kind.W, o]
    --> o : ¬(R j d).ok = 0
    obtain ⟨s, h, l⟩ := r d o
    --> s : σ;  h : M.Sees C n (F.atom C k.toWin left j n (path d)) (path d) s (R j d)
    --> l : ∀ (z : Fin F.D → ℝ), F.Twin (F.spot t u (R j d)) z → g j d ≤ Φ (s, z)
    simp only [h.sim, f, G, Option.elim, h.obs]
    --> ⊢ ofReal (k.W B t u (R j d)) * g j d ≤ … * (ofReal (↑(F.marg k.N (F.atom C k.toWin left j n (path d))) / 2 ^ 30) * ∫⁻ (ξ : Fin F.D → ℝ), Ψ (F.atom C k.toWin left j n (path d)) (s, (√F.τ)⁻¹ • (F.time t u • pt F.h (F.ints (R j d).Y F.Zy) + F.amp t u • ((jitter F.h (↑F.R) F.L fun x => M.noise (part (part (part (path d) n) 2) x)) + (↑F.R ^ F.L)⁻¹ • ξ))) ∂gauss (Fin F.D))
    rw [ENNReal.ofReal_mul (by norm_num), mul_assoc, ← lintegral_const_mul' _ _ (by simp), ← lintegral_const_mul' _ _ (by simp)]
    --> ⊢ ofReal (k.W B t u (R j d)) * g j d ≤ ofReal 1.0000001 * ∫⁻ (a : Fin F.D → ℝ), ofReal (↑k.len / ↑F.M * 1.0000001) * (… * Ψ … (s, (√F.τ)⁻¹ • (… + F.amp t u • (… + (↑F.R ^ F.L)⁻¹ • a)))) ∂gauss (Fin F.D)
    refine le_lint_ball D fun ξ b => ?_
    --> ξ : Fin F.D → ℝ;  b : ‖ξ‖ ≤ 8
    --> ⊢ ofReal (k.W B t u (R j d)) * g j d ≤ ofReal (↑k.len / ↑F.M * 1.0000001) * (… * Ψ … (s, (√F.τ)⁻¹ • (… + F.amp t u • (… + (↑F.R ^ F.L)⁻¹ • ξ))))
    grw [l _ (M.twin q h b), M.W_le c q h.shows (M.twin q h b), h.hid, ENNReal.ofReal_mul' (by positivity), ENNReal.ofReal_mul (by positivity), mul_assoc,
      mul_mul_mul_comm, mul_assoc]; rfl
  --> ⊢ ofReal (1.0000001 ^ 2 / ↑F.M) * (↑F.M * (ofReal 1.00000025 * ∑ x ∈ range (C.K n), ∫⁻ (s : σ), ofReal (C.m n s x) * ∫⁻ (d : Draw), f s x d ∂law ∂ν n)) ≤ ofReal (1.0000001 ^ 2 / ↑F.M) * (↑F.M * (ofReal 1.00000025 * (ofReal 1.0000015 * …)))
  gcongr _ * (_ * (_ * ?_))
  --> ⊢ … ≤ ofReal 1.0000015 * …
  grw [(a ..).2, sum_lint]
  --> ⊢ ∫⁻ (x : σ), ∑ i ∈ range (C.K n), ofReal (C.m n x i) * (ofReal 1.0000015 * ∫⁻ (y : Fin F.D → ℝ), ofReal (C.L n x i (moment t u) (√(moment t u) • y)) * Ψ i (x, √(moment t u) • y) ∂gauss (Fin F.D)) ∂ν n ≤ …
  simp only [mul_left_comm _ (ofReal 1.0000015), ← mul_sum]
  --> ⊢ ∫⁻ (x : σ), ofReal 1.0000015 * ∑ i ∈ range (C.K n), ofReal (C.m n x i) * … ∂ν n ≤ …
  erw [lintegral_const_mul' _ _ (by simp), Fl.lint_dens ‹_›, Fl.lint_ref (by fun_prop)]
  --> ⊢ ofReal 1.0000015 * ∫⁻ (a : σ), ∑ i ∈ range (C.K n), ofReal (C.m n a i) * ∫⁻ (y : Fin F.D → ℝ), ofReal (C.L n a i (moment t u) (√(moment t u) • y)) * Ψ i (a, √(moment t u) • y) ∂gauss (Fin F.D) ∂ν n ≤ ofReal 1.0000015 * ∫⁻ (s : σ), ∫⁻ (u_1 : Fin F.D → ℝ), ofReal (C.tot n (moment t u) (s, √(moment t u) • u_1)) * Φ (s, √(moment t u) • u_1) ∂gauss (Fin F.D) ∂ν n
  gcongr with s
  --> s : σ
  --> ⊢ ∑ i ∈ range (C.K n), ofReal (C.m n s i) * ∫⁻ (y : Fin F.D → ℝ), ofReal (C.L n s i (moment t u) (√(moment t u) • y)) * Ψ i (s, √(moment t u) • y) ∂gauss (Fin F.D) ≤ …
  grw [lintegral_const_mul_le, sum_lint]
  --> ⊢ ∫⁻ (x : Fin F.D → ℝ), ∑ i ∈ range (C.K n), ofReal (C.m n s i) * (ofReal (C.L n s i (moment t u) (√(moment t u) • x)) * Ψ i (s, √(moment t u) • x)) ∂gauss (Fin F.D) ≤ …
  refine lintegral_mono fun y => ?_
  --> y : Fin F.D → ℝ
  --> ⊢ ∑ i ∈ range (C.K n), ofReal (C.m n s i) * (ofReal (C.L n s i (moment t u) (√(moment t u) • y)) * Ψ i (s, √(moment t u) • y)) ≤ ofReal (C.tot n (moment t u) (s, √(moment t u) • y)) * Φ (s, √(moment t u) • y)
  generalize √_ • y = y
  --> ⊢ ∑ i ∈ range (C.K n), ofReal (C.m n s i) * (ofReal (C.L n s i (moment t u) y) * Ψ i (s, y)) ≤ ofReal (C.tot n (moment t u) (s, y)) * Φ (s, y)
  have := S0 (s, y); have := (c.harm n s · |>.1 (moment t u) y)
  --> this✝ : 0 ≤ S (s, y);  this : ∀ (x : ℕ), 0 ≤ C.L n s x (moment t u) y
  simp only [Ψ, ← mul_assoc, ← sum_mul, ← ENNReal.ofReal_mul, c.m0, this]
  --> ⊢ (∑ i ∈ range (C.K n), ofReal (C.m n s i * C.L n s i (moment t u) y * ↑(B.win i) * (S (s, y) + 1 / 2 ^ 30)⁻¹)) * Φ (s, y) ≤ …
  rw [← ENNReal.ofReal_sum_of_nonneg fun x _ => by specialize this x; have := c.m0 n s x; /-> x : ℕ;  this✝ : 0 ≤ C.L n s x (moment t u) y;  x✝ : x ∈ range (C.K n);  this : 0 ≤ C.m n s x  ⊢ 0 ≤ C.m n s x * C.L n s x (moment t u) y * ↑(B.win x) * (S (s, y) + 1 / 2 ^ 30)⁻¹ -/ positivity]
  --> ⊢ ofReal (∑ i ∈ range (C.K n), … * (S (s, y) + 1 / 2 ^ 30)⁻¹) * Φ (s, y) ≤ …
  gcongr
  --> ⊢ ∑ i ∈ range (C.K n), … ≤ C.tot n (moment t u) (s, y)
  simp +contextual only [← post_mul c (s, y), mul_right_comm _ (C.tot ..), ← sum_mul]
  --> ⊢ (∑ i ∈ range (C.K n), C.post n (moment t u) (s, y) i * ↑(B.win i)) * (S (s, y) + 1 / 2 ^ 30)⁻¹ * C.tot n (moment t u) (s, y) ≤ C.tot n (moment t u) (s, y)
  exact mul_le_of_le_one_left (tot0 c _) (div_le_one_of_le₀ (by simp [S]) (by positivity))

#yield
end Fmt.Model
end Lo.Test

end
end

section -- Lo.Claim


/-! The mean of a group's output, and `Fmt.Claim`. -/

noncomputable section
namespace Lo.Test
open MeasureTheory Finset Matrix Chance Dice Up
open ENNReal (ofReal)
open scoped ENNReal

variable {σ : Type} [MeasurableSpace σ] [Countable σ] [MeasurableSingletonClass σ] {F : Fmt} {C : Chain σ (Fin F.D)} {k : Kind F}
  {t left : ℕ} {u V : ℝ} {ν : ℕ → Measure σ} {a : ℕ → ℝ → ℕ → Fin F.D → ℝ}

theorem Kind.W0 (B R) : 0 ≤ k.W B t u R := by unfold W Fmt.post Fmt.mass quad; positivity

#yield
theorem Kind.half0 (B o a X) : 0 ≤ (k.half B t u o a X).2 := by
  simp only [half, Prod.snd_add, Prod.snd_sum, Prod.smul_snd, Cert.mom, smul_eq_mul]
  --> ⊢ 0 ≤ B.κ₀ o a X ⬝ᵥ B.κ₀ o a X + ∑ x ∈ range k.H, ∑ x_1 ∈ range k.n, k.W B t u (X x x_1) / ↑k.H * B.κ o a X x x_1 ⬝ᵥ B.κ o a X x x_1
  exact add_nonneg (dot0 _) (sum_nonneg fun _ _ => sum_nonneg fun _ _ => mul_nonneg (div_nonneg (W0 ..) (by simp)) (dot0 _))

#yield
theorem Kind.pay0 (B : Box F.D) (o a X Y) : 0 ≤ (B.cert o).pay a (k.half B t u o a X) (k.half B t u o a Y) := (Cert.safe _ _ (half0 ..)).pay (Cert.safe _ _ (half0 ..))

#yield
theorem Kind.term0 (src v p) : 0 ≤ k.term u left src v p := mul_nonneg (W0 ..) (mul_nonneg (by simp) (pay0 ..))

#yield
theorem Kind.meas_term (m : ∀ n x a, Measurable (F.stock n · x a)) (src v p) : Measurable (k.term · left src v p) := by
  have (t : ℕ) : Measurable (moment t) := by unfold moment; /-> ⊢ Measurable fun u => (↑(t / 2 % 16) + u) / 16 -/ fun_prop
  have y (t R) : Measurable fun u => (F.time t u, F.point t u R) := by unfold Fmt.point Fmt.time; /-> ⊢ Measurable fun u => (F.τ * moment t u, fun a => F.h * (F.τ * moment t u * (↑(lane R.Y ↑a) - ↑F.Zy) + (-1) ^ t * √(F.τ * moment t u * (1 - F.τ * moment t u) * (1 - 1 / ↑F.R ^ 2)) * ∑ l ∈ range F.L, (↑(lane (R.xi l) ↑a) - ↑F.Z) / ↑F.R ^ l)) -/ fun_prop
  have (t : ℕ) (R j) : Measurable (F.mass t · R j) := (((harm_quad (F.vec R j 0) (F.U R j)).2.comp (y t R)).const_mul _ :)
  have (t : ℕ) (R j) : Measurable (F.grad t · R j) := (((harm_quad (F.vec R j 0) (F.U R j)).3.comp (y t R)).const_smul √F.τ :)
  have (t : ℕ) (R j) : Measurable (F.post t · R j) := by unfold Fmt.post; /-> ⊢ Measurable fun x => F.mass t x R j / ∑ i ∈ range R.cnt, F.mass t x R i -/ fun_prop
  have (t : ℕ) (R j) : Measurable (F.col t · R j) := by unfold Fmt.col; /-> ⊢ Measurable fun x => F.post t x R j • (F.grad t x R j - ∑ i ∈ range R.cnt, F.post t x R i • F.grad t x R i) -/ fun_prop
  have (t : ℕ) (R B) : Measurable (k.W B t · R) := by unfold W; /-> ⊢ Measurable fun x => if R.ok = 0 ∨ B.win (R.pos R.hid) = 0 then 0 else ↑k.len / ↑F.M / (∑ j ∈ range R.cnt, ↑(B.win (R.pos j)) * F.post t x R j + 1 / 1073741824) * (↑(F.marg k.N (R.pos R.hid)) / 2 ^ 30) -/ split_ifs <;> fun_prop
  have c (c : Cert (Fin F.D)) (a) : Measurable fun x : _ × _ => c.pay a x.1 x.2 := by
    have : Measurable (c.clip a ·) := by dsimp only [Cert.clip, Cert.pole, Mom.scale, Cert.shrink, Cert.dot]; fun_prop
    unfold Cert.pay Cert.poles Cert.pole Cert.dot; generalize c.clip a = f at this; fun_prop
  --> c : ∀ (c : Cert (Fin F.D)) (a : Fin F.D), Measurable fun x => c.pay a x.1 x.2
  have (t : ℕ) (B o a X) : Measurable (k.half B t · o a X) := by
    unfold half Cert.mom mulVec dotProduct Fmt.pair Fmt.field; simp only [Pi.div_def]; fun_prop
  dsimp only [term]; generalize k.half = f, Cert.pay (ι := Fin F.D) = g at this c; /-> f : Box F.D → ℕ → ℝ → Rec → Fin F.D → (ℕ → ℕ → Rec) → Mom (Fin F.D);  g : Cert (Fin F.D) → Fin F.D → Mom (Fin F.D) → Mom (Fin F.D) → ℝ;  this : ∀ (t : ℕ) (B : Box F.D) (o : Rec) (a : Fin F.D) (X : ℕ → ℕ → Rec), Measurable fun x => f B t x o a X;  c : ∀ (c : Cert (Fin F.D)) (a : Fin F.D), Measurable fun x => g c a x.1 x.2  ⊢ (long) -/ fun_prop

#yield
theorem lint_key {n} (p : 0 < n) (i) (f : ℕ → ℝ≥0∞) : n * ∫⁻ d, f (randint (fun _ => d i) 0 n) ∂law = ∑ r ∈ range n, f r :=
  have e (i) := … (left out)
    (f := fun u => f (randint (fun _ => u) 0 n)) (by fun_prop)
  (congrArg _ ((e _).trans (e ([], 0)).symm)).trans (lint_rand p 0 f)

#yield
theorem sum_gamble (f w) : ∑ c ∈ range 6, gamble f w c = 6 * w := by
  simp only [gamble]; split_ifs <;> simp [sum_add_distrib, ← mul_sum]; /-> h✝ : ¬w < ∑ c ∈ range 6, f c  ⊢ 6 * (w - ∑ c ∈ range 6, f c) + 6 * ∑ c ∈ range 6, f c = 6 * w -/ omega

#yield
theorem lint_spin {i} {g : ℕ → ℕ → Draw → ℝ≥0∞} (m : ∀ r c, Measurable (g r c)) (h : ∀ r s c d e, (∀ k, k / 4096 ≠ i → randint e k = randint d k) →
    (∀ w, randint e (4096 * i + (2948 + 5 * ((w + 10 * r) % 12))) = randint d (4096 * i + (2948 + 5 * ((w + 10 * s) % 12)))) → g r c e = g s c d) :
    6 * ∫⁻ d, g (randint d (4096 * i + 3) 6) (randint d (4096 * i + 3) 6) d ∂law = ∫⁻ d, ∑ c ∈ range 6, g 0 c d ∂law := by
  rw [lintegral_finsetSum _ fun _ _ => m ..]
  --> ⊢ … = ∑ b ∈ range 6, ∫⁻ (a : Draw), g 0 b a ∂law
  refine (lint_rand' (n := 6) (by decide) _ (fun r => m r r) fun r d e => ?_).trans (sum_congr rfl fun c _ => ?_)
  --> r : ℕ;  d e : Draw  ⊢ g r r (mix (isNum (4096 * i + 3)) d e) = g r r d
  · apply h <;> intros <;> ext <;> rw [randint_isNum, if_neg (by omega)]
  --> c : ℕ;  x✝ : c ∈ range 6  ⊢ ∫⁻ (d : Draw), g c c d ∂law = ∫⁻ (a : Draw), g 0 c a ∂law
  obtain ⟨b, e⟩ := exists_eq' (a' := 4096 * i + 2948)
  --> b : ℕ;  e : 4096 * i + 2948 = b
  let π k := if b ≤ k ∧ k < b + 60 then b + (k - b + 50 * c) % 60 else k
  have u : MeasurePreserving (fun (d : Draw) k => d (Prod.map id π k)) law law := ⟨by fun_prop,
    Measure.map_infinitePi_infinitePi_of_inj <| Function.injective_id.prodMap fun x y e => by simp only [π] at e; /-> x y : ℕ;  e : (if b ≤ x ∧ x < b + 60 then b + (x - b + 50 * c) % 60 else x) = if b ≤ y ∧ y < b + 60 then b + (y - b + 50 * c) % 60 else y  ⊢ x = y -/ split_ifs at e <;> omega⟩
  refine (lintegral_congr fun d => .symm ?_).trans (u.lintegral_comp (m ..))
  --> d : Draw  ⊢ (g 0 c fun k => d (Prod.map id π k)) = g c c d
  apply h <;> intros <;> refine congrArg (randint d) (a₁ := π _) ?_ <;> simp only [π] <;> split_ifs <;> omega

#yield
theorem Kind.Good.wealth (h : k.Good) (w : ∀ n, 0 < F.ways n) {src} (d : Disc src) (f : F.Fair (k.m * k.n) k.N src) :
    ∫⁻ d, k.wealth left (src d) (k.N * (k.m * k.n)) ∂law ≤ k.cash left := by
  dsimp only [Fmt.Fair] at f
  suffices ∀ i ≤ k.N * (k.m * k.n), ∫⁻ d, k.wealth left (src d) i ∂law ≤ k.cash left from this _ le_rfl
  --> ⊢ ∀ i ≤ k.N * (k.m * k.n), ∫⁻ (d : Draw), ↑(k.wealth left (src d) i) ∂law ≤ ↑(k.cash left)
  intro i p
  --> i : ℕ;  p : i ≤ k.N * (k.m * k.n)
  induction i; /-> p : 0 ≤ k.N * (k.m * k.n)  ⊢ ∫⁻ (d : Draw), ↑(k.wealth left (src d) 0) ∂law ≤ ↑(k.cash left) -/ simp [Kind.wealth]
  --> a✝ : n✝ ≤ k.N * (k.m * k.n) → ∫⁻ (d : Draw), ↑(k.wealth left (src d) n✝) ∂law ≤ ↑(k.cash left)
  --> p : n✝ + 1 ≤ k.N * (k.m * k.n)
  --> ⊢ ∫⁻ (d : Draw), ↑(k.wealth left (src d) (n✝ + 1)) ∂law ≤ ↑(k.cash left)
  rename_i i ih
  --> ih : i ≤ k.N * (k.m * k.n) → ∫⁻ (d : Draw), ↑(k.wealth left (src d) i) ∂law ≤ ↑(k.cash left)
  --> p : i + 1 ≤ k.N * (k.m * k.n)
  --> ⊢ ∫⁻ (d : Draw), ↑(k.wealth left (src d) (i + 1)) ∂law ≤ ↑(k.cash left)
  have b (d e) (a : ∀ k, k / 4096 ≠ i → randint e k = randint d k) (j) (q : j ≤ i) : k.wealth left (src e) j = k.wealth left (src d) j := by
    induction j; /-> q : 0 ≤ i  ⊢ k.wealth left (src e) 0 = k.wealth left (src d) 0 -/ rfl
    --> a✝ : n✝ ≤ i → k.wealth left (src e) n✝ = k.wealth left (src d) n✝;  q : n✝ + 1 ≤ i
    --> ⊢ k.wealth left (src e) (n✝ + 1) = k.wealth left (src d) (n✝ + 1)
    rename_i j ih
    --> ih : j ≤ i → k.wealth left (src e) j = k.wealth left (src d) j;  q : j + 1 ≤ i
    --> ⊢ k.wealth left (src e) (j + 1) = k.wealth left (src d) (j + 1)
    have l := Nat.le_of_succ_le q
    --> l : j ≤ i
    have s (d) := (f j (by omega) d).1
    --> s : ∀ (d : Draw), (src d (j % (k.m * k.n)) (j / (k.m * k.n))).mult ≠ 0 → (src d (j % (k.m * k.n)) (j / (k.m * k.n))).sign = randint d (4096 * j + 1) (F.ways (j / (k.m * k.n))) ∧ (src d (j % (k.m * k.n)) (j / (k.m * k.n))).coin = randint d (4096 * j + 3) 6 ∧ ∀ (w : ℕ), (src d (j % (k.m * k.n)) (j / (k.m * k.n))).dice w = randint d (4096 * j + (2948 + 5 * (w % 12))) 18446744073709551615
    have E := ((f i p d).2 e a j l).2 (by omega)
    --> E : (src e (j % (k.m * k.n)) (j / (k.m * k.n))).toPre = (src d (j % (k.m * k.n)) (j / (k.m * k.n))).toPre
    simp only [Kind.wealth, E, ih l]
    exact ite_congr rfl (fun _ => rfl) fun z => by rw [(s e (by rwa [E])).1, (s _ z).1, a _ (by omega)]
  specialize f i p
  let g r c (s : ℕ → ℕ → Rec) : ℕ := let n := i / (k.m * k.n); let R := s (i % (k.m * k.n)) n
    if R.mult = 0 then k.wealth left s i else gamble (k.ghost left n R.toOld (R.dice <| · + 10 * r)) (k.wealth left s i) c
  have G := lint_spin (i := i) (fun r c => (d.map fun s => (g r c s : ℝ≥0∞)).measurable) fun r s c d e a t => congrArg Nat.cast <| by
    --> r s c : ℕ;  d e : Draw;  a : ∀ (k : ℕ), k / 4096 ≠ i → randint e k = randint d k
    --> t : ∀ (w : ℕ), randint e (4096 * i + (2948 + 5 * ((w + 10 * r) % 12))) = randint d (4096 * i + (2948 + 5 * ((w + 10 * s) % 12)))
    --> ⊢ g r c (src e) = g s c (src d)
    have E := ((f d).2 e a i le_rfl).1
    --> E : (src e (i % (k.m * k.n)) (i / (k.m * k.n))).toOld = (src d (i % (k.m * k.n)) (i / (k.m * k.n))).toOld
    simp only [g, E, b d e a i le_rfl]
    exact ite_congr rfl (fun _ => rfl) fun z => by simp only [(f e).1 (by rwa [E]), (f d).1 z, t]
  --> G : 6 * ∫⁻ (d : Draw), ↑(g (randint d (4096 * i + 3) 6) (randint d (4096 * i + 3) 6) (src d)) ∂law = ∫⁻ (d : Draw), ∑ c ∈ range 6, ↑(g 0 c (src d)) ∂law
  have S (s) : ∑ c ∈ range 6, g 0 c s = 6 * k.wealth left s i := by simp [g, sum_gamble]
  simp only [← Nat.cast_sum, S, Nat.cast_mul, Nat.cast_ofNat] at G
  --> G : … = ∫⁻ (d : Draw), 6 * ↑(k.wealth left (src d) i) ∂law
  rw [lintegral_const_mul' _ _ (by simp), ENNReal.mul_right_inj (by simp) (by simp)] at G
  --> G : … = ∫⁻ (a : Draw), ↑(k.wealth left (src a) i) ∂law
  grw [← ih (by omega), ← G, lintegral_mix (isNum (4096 * i + 1)) (d.map fun s => (k.wealth left s _ : ℝ≥0∞)).measurable]
  --> ⊢ ∫⁻ (d : Draw), ∫⁻ (e : Draw), ↑(k.wealth left (src (mix (isNum (4096 * i + 1)) d e)) (i + 1)) ∂law ∂law ≤ ∫⁻ (d : Draw), ↑(g (randint d (4096 * i + 3) 6) (randint d (4096 * i + 3) 6) (src d)) ∂law
  refine lintegral_mono fun d => ?_
  --> d : Draw
  --> ⊢ ∫⁻ (e : Draw), ↑(k.wealth left (src (mix (isNum (4096 * i + 1)) d e)) (i + 1)) ∂law ≤ ↑(g (randint d (4096 * i + 3) 6) (randint d (4096 * i + 3) 6) (src d))
  have r (e k) (q : k ≠ 4096 * i + 1) : randint (mix (isNum (4096 * i + 1)) d e) k = randint d k := funext fun _ => by rw [randint_isNum, if_neg q]
  have o (e k) (q : k / 4096 ≠ i) := r e k (by omega)
  --> o : ∀ (e : Draw) (k : ℕ), k / 4096 ≠ i → randint (mix (isNum (4096 * i + 1)) d e) k = randint d k
  have a (e) := ((f d).2 _ (o e) i le_rfl).2 fun _ => r e
  --> a : ∀ (e : Draw), (src (mix (isNum (4096 * i + 1)) d e) (i % (k.m * k.n)) (i / (k.m * k.n))).toPre = (src d (i % (k.m * k.n)) (i / (k.m * k.n))).toPre
  simp only [Kind.wealth, a, b d _ (o _) i le_rfl, g]
  by_cases z : (src d (i % (k.m * k.n)) (i / (k.m * k.n))).mult = 0 <;> simp only [z, if_true, if_false]; /-> z : (src d (i % (k.m * k.n)) (i / (k.m * k.n))).mult = 0  ⊢ ∫⁻ (e : Draw), ↑(k.wealth left (src d) i) ∂law ≤ ↑(k.wealth left (src d) i) -/ simp
  --> z : ¬(src d (i % (k.m * k.n)) (i / (k.m * k.n))).mult = 0  ⊢ (long)
  simp only [fun e => (f (mix _ d e)).1 (by rwa [a]), randint_isNum, if_true, ← ((f d).1 z).2.1, Pre.spin]
  clear * - h w
  generalize i / _ = n, (src d _ _).toPre = P, gamble .. = W
  --> n : ℕ;  P : Pre;  W : ℕ
  --> ⊢ ∫⁻ (e : Draw), ↑(if W < k.price left n P then W else W - k.price left n P + k.prize left n P (randint e (4096 * i + 1) (F.ways n))) ∂law ≤ ↑W
  split_ifs; /-> h✝ : W < k.price left n P  ⊢ ∫⁻ (e : Draw), ↑W ∂law ≤ ↑W -/ simp
  --> h✝ : ¬W < k.price left n P
  --> ⊢ ∫⁻ (e : Draw), ↑(W - k.price left n P + k.prize left n P (randint e (4096 * i + 1) (F.ways n))) ∂law ≤ ↑W
  refine (ENNReal.mul_le_mul_iff_right (by simp [(w n).ne']) (by simp)).1 <| (lint_rand (w n) _ fun c => ↑(_ + k.prize left n P c)).trans_le ?_
  --> ⊢ ∑ r ∈ range (F.ways n), ↑(W - k.price left n P + k.prize left n P r) ≤ ↑(F.ways n) * ↑W
  norm_cast
  --> ⊢ ∑ x ∈ range (F.ways n), (W - k.price left n P + k.prize left n P x) ≤ F.ways n * W
  grw [sum_add_distrib, h.fair, sum_const, card_range, smul_eq_mul, ← mul_add]; gcongr; /-> ⊢ W - k.price left n P + k.price left n P ≤ W -/ omega

#yield
def tol (D : F.D ≤ 64) : Tol (Fin F.D) := by
  refine ⟨1.000002, 2 ^ 21, 1 / 2 ^ 73, 2.5e-11, ?_, ?_, ?_, ?_, by grw [Fintype.card_fin, D]; norm_num⟩ <;> norm_num

namespace Fmt.Model
variable (M : F.Model C) (c : C.Sound 0) (hv : C.Certifies ν a 1.00000025 V)
include M c hv

omit c in
theorem value (f r) (p : ∀ n < F.N, ∀ s, (f n s : ℕ) ≤ ofReal r) :
    ∑ t ∈ range (F.N * 32), ∫⁻ u in Set.Icc 0 1, worth C ν a f (t / 32) (moment t u) ≤ 32 * ofReal r * ofReal (1.000005 * V + 2e-6) := by
  obtain ⟨N, -, l, -⟩ := M.size
  --> N : C.N = F.N;  l : F.N ≤ 512
  have := hv.pos
  --> this : 0 ≤ V
  calc _ = ∑ n ∈ range F.N, 2 * ∑ i ∈ range 16, ∫⁻ u in Set.Icc 0 1, worth C ν a f n ((i + u) / 16) := by
        simp only [sum_blocks _ F.N, sum_blocks _ 16 2, mul_sum]
        --> ⊢ ∑ x ∈ range F.N, ∑ j ∈ range 16, ∑ r ∈ range 2, ∫⁻ (u : ℝ) in Set.Icc 0 1, worth C ν a f ((x * 32 + (j * 2 + r)) / 32) (moment (x * 32 + (j * 2 + r)) u) = ∑ x ∈ range F.N, ∑ i ∈ range 16, 2 * ∫⁻ (u : ℝ) in Set.Icc 0 1, worth C ν a f x ((↑i + u) / 16)
        refine sum_congr rfl fun n _ => sum_congr rfl fun i p => (sum_eq_card_nsmul fun j q => ?_).trans (nsmul_eq_mul ..)
        --> n : ℕ;  x✝ : n ∈ range F.N;  i : ℕ;  p : i ∈ range 16;  j : ℕ;  q : j ∈ range 2
        --> ⊢ ∫⁻ (u : ℝ) in Set.Icc 0 1, worth C ν a f ((n * 32 + (i * 2 + j)) / 32) (moment (n * 32 + (i * 2 + j)) u) = ∫⁻ (u : ℝ) in Set.Icc 0 1, worth C ν a f n ((↑i + u) / 16)
        rw [mem_range] at p q
        --> p : i < 16;  q : j < 2
        unfold moment; /-> ⊢ ∫⁻ (u : ℝ) in Set.Icc 0 1, worth C ν a f ((n * 32 + (i * 2 + j)) / 32) ((↑((n * 32 + (i * 2 + j)) / 2 % 16) + u) / 16) = … -/ congr! <;> omega
    _ ≤ ∑ n ∈ range F.N, 2 * (16 * ∫⁻ T in Set.Ioo 0 1, ofReal 1.000002 *
        (ofReal r * (ofReal 1.000002 * ∫⁻ ω, fid (C.Q n T ω (ν n) (a n T)) ∂C.joint n T (ν n) + ofReal 3.2e-9))) := by
      simp only [lint_slots]
      --> ⊢ ∑ x ∈ range F.N, 2 * (16 * ∫⁻ (t : ℝ) in Set.Ioo 0 1, worth C ν a f x t) ≤ …
      gcongr 3 with n q
      --> n : ℕ;  q : n ∈ range F.N  ⊢ ∫⁻ (t : ℝ) in Set.Ioo 0 1, worth C ν a f n t ≤ …
      rw [mem_range] at q
      --> q : n < F.N
      refine setLIntegral_mono' (by simp) fun T m => ?_
      --> T : ℝ;  m : T ∈ Set.Ioo 0 1  ⊢ worth C ν a f n T ≤ …
      grw [worth, p n q]
      --> ⊢ ofReal 1.000002 * ∫⁻ (ω : σ × (Fin F.D → ℝ)), ofReal r * (ofReal 1.000002 * fid (C.Q n T ω (ν n) (a n T)) + ofReal 32e-10) ∂C.joint n T (ν n) ≤ …
      simp only [lintegral_const_mul' _ _ ENNReal.ofReal_ne_top, lintegral_add_right _ measurable_const, lintegral_const]
      --> ⊢ ofReal 1.000002 * (ofReal r * (ofReal 1.000002 * ∫⁻ (a_1 : σ × (Fin F.D → ℝ)), fid (C.Q n T a_1 (ν n) (a n T)) ∂C.joint n T (ν n) + ofReal 32e-10 * (C.joint n T (ν n)) Set.univ)) ≤ ofReal 1.000002 * (ofReal r * (ofReal 1.000002 * ∫⁻ (a_1 : σ × (Fin F.D → ℝ)), fid (C.Q n T a_1 (ν n) (a n T)) ∂C.joint n T (ν n) + ofReal 32e-10))
      grw [hv.mass n (by omega) T ⟨m.1.le, m.2.le⟩]; /-> ⊢ ofReal 1.000002 * (ofReal r * (… + ofReal 32e-10 * 1)) ≤ … -/ simp
    _ ≤ _ := by
      simp only [lintegral_const_mul' _ _ ENNReal.ofReal_ne_top, lintegral_add_right _ measurable_const, ← mul_sum, sum_add_distrib, ← N]
      --> ⊢ 2 * (16 * (ofReal 1.000002 * (ofReal r * ((ofReal 1.000002 * ∑ i ∈ range C.N, ∫⁻ (a_1 : ℝ) in Set.Ioo 0 1, ∫⁻ (ω : σ × (Fin F.D → ℝ)), fid (C.Q i a_1 ω (ν i) (a i a_1)) ∂C.joint i a_1 (ν i)) + ∑ x ∈ range C.N, ∫⁻ (a : ℝ) in Set.Ioo 0 1, ofReal 32e-10)))) ≤ …
      grw [hv.value, sum_const, card_range, N, l, ← show ofReal 1.000002 * (ofReal 1.000002 * ofReal V + ofReal 512 * ofReal 3.2e-9) ≤ ofReal (_ + _) from ?_]
      --> ⊢ 2 * (16 * (ofReal 1.000002 * (ofReal r * (ofReal 1.000002 * ofReal V + 512 • …)))) ≤ 32 * ofReal r * (ofReal 1.000002 * (ofReal 1.000002 * ofReal V + ofReal 512 * ofReal 32e-10))
      · exact le_of_eq (by simp; /-> ⊢ 2 * (16 * (ofReal 1.000002 * (ofReal r * (ofReal 1.000002 * ofReal V + 512 * ofReal 32e-10)))) = 32 * ofReal r * (ofReal 1.000002 * (ofReal 1.000002 * ofReal V + 512 * ofReal 32e-10)) -/ ring)
      --> ⊢ ofReal 1.000002 * (ofReal 1.000002 * ofReal V + ofReal 512 * ofReal 32e-10) ≤ ofReal (1.000005 * V + 2e-6)
      simp (disch := positivity) only [← ENNReal.ofReal_mul, ← ENNReal.ofReal_add]; gcongr 1; /-> ⊢ 1.000002 * (1.000002 * V + 512 * 32e-10) ≤ 1.000005 * V + 2e-6 -/ linarith

#yield
theorem test (st : F.Stock C a) (h : k.Good) (fit : F.Fits k.toWin) (q : u ∈ Set.Icc 0 1) (p : k.N = t / 32 + 1) (v) :
    ∑ r ∈ range k.m, ∑ s ∈ range k.splits, ∑ j ∈ range k.n, ∑ b, ∫⁻ d, ofReal (k.term u left (F.src k.toWin (k.start left) d) v ⟨0, t, r, s, j, b⟩) ∂law ≤
      worth C ν a (fun n s => k.m * k.splits * k.share left n (M.st n s)) (t / 32) (moment t u) := by
  have N : t / 32 < F.N := p.ge.trans fit.2.1
  have T := moment_mem (t := t) q
  --> T : moment t u ∈ Set.Icc 0 1
  obtain ⟨re, f, mp, hf⟩ := (M.src _ fit (k.start left)).2.2 _ p.ge
  --> re : Draw → Draw;  f : ℕ → Draw → Rec;  mp : MeasurePreserving re law law
  --> hf : ∀ j < k.n, Disc (f j) ∧ (∀ (d : Draw), ∀ r < k.m, F.src k.toWin (k.start left) d (k.n * r + j) (t / 32) = f j (part (re d) r)) ∧ ∃ path, MeasurePreserving path law law ∧ ∀ (p : Draw), (f j p).ok ≠ 0 → ∃ s, M.Sees C (t / 32) (F.atom C k.toWin (k.start left) j (t / 32) (path p)) (path p) s (f j p)
  obtain ⟨-, -, -, n0, H0, -⟩ := h.size
  --> n0 : 0 < k.n;  H0 : 0 < k.H
  have := NeZero.of_pos n0; have := NeZero.of_pos H0
  --> this✝ : NeZero k.n;  this : NeZero k.H
  choose df src path mp' see using fun j => hf _ (Nat.mod_lt j n0)
  --> df : ∀ (j : ℕ), Disc (f (j % k.n))
  --> src : ∀ (j : ℕ) (d : Draw), ∀ r < k.m, F.src k.toWin (k.start left) d (k.n * r + j % k.n) (t / 32) = f (j % k.n) (part (re d) r)
  --> path : ℕ → Draw → Draw;  mp' : ∀ (j : ℕ), MeasurePreserving (path j) law law
  --> see : ∀ (j : ℕ) (p : Draw), (f (j % k.n) p).ok ≠ 0 → ∃ s, M.Sees C (t / 32) (F.atom C k.toWin (k.start left) (j % k.n) (t / 32) (path j p)) (path j p) s (f (j % k.n) p)
  choose code g mc eg using df
  --> code : ℕ → Draw → ℕ;  g : ℕ → ℕ → Rec;  mc : ∀ (j : ℕ), Measurable (code j)
  --> eg : ∀ (j : ℕ), f (j % k.n) = fun d => g j (code j d)
  let R (o : σ × ℕ × ℕ) := g o.2.1 o.2.2
  let B := k.box left v t
  let X (x : Fin k.H × Fin k.n → σ × ℕ × ℕ) (h j : ℕ) := R (x (.ofNat _ h, .ofNat _ j))
  let dat j d := ((C.sim (path j d) (t / 32) (F.atom C k.toWin (k.start left) (j % k.n) (t / 32) (path j d))).getD C.start, j, code j d)
  let A : Plan σ _ (Fin F.D) := ⟨k.m, k.n, k.H, k.splits, k.mate, dat, fun u o => k.W B t u (R o), fun s => k.share left (t / 32) (M.st (t / 32) s),
    fun o => B.cert (R o), fun o a x q => q.elim (B.κ₀ (R o) a (X x)) fun q => B.κ (R o) a (X x) q.1 q.2⟩
  let E : Scene σ (σ × ℕ × ℕ) (Fin F.D) := ⟨C.K (t / 32), C.S (t / 32), fun u => C.joint (t / 32) (moment t u) (ν (t / 32)), fun u => C.b (t / 32) (moment t u),
    fun u => a (t / 32) (moment t u), fun u o => C.b (t / 32) (moment t u) (o.1, F.spot t u (R o)), (·.1)⟩
  simp only [eg] at see src
  --> see : ∀ (j : ℕ) (p : Draw), (g j (code j p)).ok ≠ 0 → ∃ s, M.Sees C (t / 32) … (path j p) s (g j (code j p))
  --> src : ∀ (j : ℕ) (d : Draw), ∀ r < k.m, … = g j (code j (part (re d) r))
  replace see (j d) (o : (R (dat j d)).ok ≠ 0) : M.Sees C (t / 32) (F.atom C k.toWin (k.start left) (j % k.n) (t / 32) (path j d)) (path j d) (dat j d).1 (R (dat j d)) := by
    obtain ⟨s, h⟩ := see j d o; /-> s : σ;  h : M.Sees C (t / 32) (F.atom C k.toWin (k.start left) (j % k.n) (t / 32) (path j d)) (path j d) s (g j (code j d)) -/ simpa [dat, h.sim]
  have gA : A.Good := ⟨fun _ _ => k.W0 .., fun j => (Disc.comp (f := fun d => C.sim d _ (F.atom C _ _ _ _ d))
    (((Disc.randint 512 k.len).bind fun r => C.disc_ancs _ ((_ + r) % _ / _)).bind (c.disc_sim _)) (mp' j).1).bind fun s => (Disc.nat (mc j)).map (s.getD _, j, ·),
    fun r p s q e l i m => (h.mate r p s q e l i m).2⟩
  have mb := (meas_b c (t / 32) (moment t u)).2.2
  --> mb : Measurable (C.b (t / 32) (moment t u))
  have gE : E.Good (tol M.D) u := ⟨(M.S _ N · · |>.1), (hv.mass _ (M.size.1 ▸ N.le) _ T).trans (by simp), fun _ _ => mb.eval.eval, st.small _ _ T⟩
  refine le_of_eq_of_le ?_ ((gA.mean gE ?_).trans ?_)
  --> ⊢ … = ∑ i ∈ A.terms, ∫⁻ (d : Draw), ofReal (A.term E u i d) ∂law
  · have pair {o : σ × _} (h : F.Shows C (t / 32) o.1 (R o)) {f q} (e : ∀ x ∈ range E.K, ∀ b, f x b = ∑ y ∈ range E.K, q y b * E.S x y) :
        F.pair t u (R o) f = E.pair (E.view u o) q := funext₂ fun a b =>
      (h.sum_b (M.cancel _) (f · b) a).symm.trans (sum_congr rfl fun x p => congrArg _ (e x p b))
    have half {o : σ × ℕ × ℕ} (h : F.Shows C (t / 32) o.1 (R o)) (b : Fin F.D) (r s e : ℕ) (d : Draw) :
        k.half B t u (R o) b (X (A.side r s e d)) = A.half E u o b (A.side r s e d) := by
      simp only [Kind.half, Plan.half, Fintype.sum_option, Fintype.sum_prod_type, sum_range, pair h (q := E.stock u) (st.eq _ N _)]
      refine congrArg₂ (· + ·) (one_smul ..).symm <| sum_congr rfl fun i _ => sum_congr rfl fun j _ => ?_
      --> i : Fin k.H;  x✝¹ : i ∈ univ;  j : Fin k.n;  x✝ : j ∈ univ
      --> ⊢ (k.W B t u (X (A.side r s e d) ↑i ↑j) / ↑k.H) • (B.cert (R o)).mom (F.pair t u (R o) (F.field t u (X (A.side r s e d) ↑i ↑j))) (B.κ (R o) b (X (A.side r s e d)) ↑i ↑j) = ((some (i, j)).elim 1 fun q => A.W u (A.side r s e d q) / ↑A.H) • (A.cert o).mom (E.pair (E.view u o) ((some (i, j)).elim (E.stock u) fun q => E.view u (A.side r s e d q))) (A.κ o b (A.side r s e d) (some (i, j)))
      rw [show X (A.side r s e d) i j = R (A.side r s e d (i, j)) by simp [X]]
      --> ⊢ (k.W B t u (R (A.side r s e d (i, j))) / ↑k.H) • (B.cert (R o)).mom (F.pair t u (R o) (F.field t u (R (A.side r s e d (i, j))))) … = …
      by_cases z : (R (A.side r s e d (i, j))).ok = 0
      --> z : (R (A.side r s e d (i, j))).ok = 0
      · change _ = (k.W B t u _ / _) • _; /-> ⊢ … = (k.W B t u (R (A.side r s e d (i, j))) / ↑A.H) • … -/ simp [Kind.W, z]
      --> z : ¬(R (A.side r s e d (i, j))).ok = 0
      have l := (see _ _ z).shows
      --> l : F.Shows C (t / 32) (dat (↑(i, j).2) (part d (A.mate r s e ↑(i, j).1))).1 (R (dat (↑(i, j).2) (part d (A.mate r s e ↑(i, j).1))))
      rw [pair h (f := F.field t u (R (A.side r s e d (i, j)))) fun x p b => .trans (sum_congr rfl fun j q => ?_) (l.sum_b (M.cancel _) _ b).symm]; /-> ⊢ … • (B.cert (R o)).mom (E.pair (E.view u o) fun y b => C.b (t / 32) (moment (?m.1048 b) (?m.1049 b)) ((dat (↑(i, j).2) (part d (A.mate r s e ↑(i, j).1))).1, (√F.τ)⁻¹ • F.point (?m.1048 b) (?m.1049 b) (R (dat (↑(i, j).2) (part d (A.mate r s e ↑(i, j).1))))) y b) … = … -/ rfl
      --> x✝ : j✝ ∈ univ;  z : ¬(R (A.side r s e d (i, j✝))).ok = 0
      --> l : F.Shows C (t / 32) (dat (↑(i, j✝).2) (part d (A.mate r s e ↑(i, j✝).1))).1 (R (dat (↑(i, j✝).2) (part d (A.mate r s e ↑(i, j✝).1))))
      --> x : ℕ;  p : x ∈ range E.K;  j : ℕ;  q : j ∈ range (R (A.side r s e d (i, j✝))).cnt
      --> ⊢ F.col t u (R (A.side r s e d (i, j✝))) j b * F.S (t / 32) x ((R (A.side r s e d (i, j✝))).pos j) = F.col t u (R (dat (↑(i, j✝).2) (part d (A.mate r s e ↑(i, j✝).1)))) j b * E.S x ((R (dat (↑(i, j✝).2) (part d (A.mate r s e ↑(i, j✝).1)))).pos j)
      exact congrArg _ ((M.S _ N ..).2 (mem_range.1 p) (l.atom j (mem_range.1 q)).1)
    simp only [Plan.terms, sum_product]
    --> ⊢ … = ∑ x ∈ range A.m, ∑ x_1 ∈ range A.splits, ∑ x_2 ∈ range A.n, ∑ y, ∫⁻ (d : Draw), ofReal (A.term E u (x, x_1, x_2, y) d) ∂law
    refine sum_congr rfl fun r p => sum_congr rfl fun s q => sum_congr rfl fun j l => sum_congr rfl fun b _ => ?_
    --> r : ℕ;  p : r ∈ range A.m;  s : ℕ;  q : s ∈ range A.splits;  j : ℕ;  l : j ∈ range A.n;  b : Fin F.D
    --> x✝ : b ∈ univ  ⊢ … = ∫⁻ (d : Draw), ofReal (A.term E u (r, s, j, b) d) ∂law
    rw [mem_range] at p q l
    --> p : r < A.m;  q : s < A.splits;  l : j < A.n
    refine (lintegral_congr fun d => congrArg _ ?_).trans (mp.lintegral_comp (.comp (g := fun z => ofReal (A.pay E u b z)) .of_discrete (gA.law p q).1))
    --> d : Draw
    --> ⊢ k.term u left (F.src k.toWin (k.start left) d) v … = A.pay E u b (A.data r s (r, s, j, b).2.2.1 (re d))
    have e1 : _ = R (dat j _) := Nat.mod_eq_of_lt l ▸ src j d r p
    --> e1 : F.src k.toWin (k.start left) d (k.n * r + j) (t / 32) = R (dat j (part (re d) r))
    have e2 (e) (l : e < 2) : (fun h j => F.src k.toWin (k.start left) d (k.n * k.mate r s e (h % k.H) + j % k.n) (t / 32)) = X (A.side r s e (re d)) :=
      funext₂ fun i j => by rw [← Nat.mod_mod j]; /-> l✝ : j✝ < A.n;  e1 : F.src k.toWin (k.start left) d (k.n * r + j✝) (t / 32) = R (dat j✝ (part (re d) r));  e : ℕ;  l : e < 2;  i : ℕ  ⊢ F.src k.toWin (k.start left) d (k.n * k.mate r s e (i % k.H) + j % k.n % k.n) (t / 32) = X (A.side r s e (re d)) i j -/ exact src _ d _ (h.mate r p s q e l _ (i.mod_lt H0)).1
    simp only [Kind.term, e1, e2 0 two_pos, e2 1 one_lt_two]
    --> ⊢ k.W (k.box left v t) t u (R (dat j (part (re d) r))) * (↑(k.share left (t / 32) (R (dat j (part (re d) r))).toSt) * ((k.box left v t).cert (R (dat j (part (re d) r)))).pay b (k.half (k.box left v t) t u (R (dat j (part (re d) r))) b (X (A.side r s 0 (re d)))) (k.half (k.box left v t) t u (R (dat j (part (re d) r))) b (X (A.side r s 1 (re d))))) = A.pay E u b (A.data r s j (re d))
    refine mul_eq_mul_left_iff.2 (or_iff_not_imp_right.2 fun z => ?_)
    --> z : ¬k.W (k.box left v t) t u (R (dat j (part (re d) r))) = 0
    --> ⊢ … * … = ↑(A.share (E.state (A.data r s j (re d)).1)) * (A.cert (A.data r s j (re d)).1).pay b (A.half E u (A.data r s j (re d)).1 b (A.data r s j (re d)).2.1) (A.half E u (A.data r s j (re d)).1 b (A.data r s j (re d)).2.2)
    have l := see j _ fun e => z (if_pos (.inl e))
    --> l : M.Sees C (t / 32) (F.atom C k.toWin (k.start left) (j % k.n) (t / 32) (path j (part (re d) r))) (path j (part (re d) r)) (dat j (part (re d) r)).1 (R (dat j (part (re d) r)))
    rw [half l.shows, half l.shows, l.st]; /-> ⊢ ↑(k.share left (t / 32) (M.st (t / 32) (dat j (part (re d) r)).1)) * … b (A.half E u (dat j (part (re d) r)) b (A.side r s 0 (re d))) (A.half E u (dat j (part (re d) r)) b (A.side r s 1 (re d))) = … -/ rfl
  --> ⊢ Plan.Dom (tol ⋯) A E u
  · intro G Φ l
    --> G : σ × ℕ × ℕ → ℝ≥0∞;  Φ : σ × (Fin F.D → ℝ) → ℝ≥0∞
    --> l : ∀ (o : σ × ℕ × ℕ) (ω : σ × (Fin F.D → ℝ)), E.state o = ω.1 → Scene.Near (tol ⋯) E (E.view u o) (E.b u ω) → G o ≤ Φ ω
    --> ⊢ ∑ j ∈ range A.n, ∫⁻ (d : Draw), ofReal (A.W u (A.dat j d)) * G (A.dat j d) ∂law ≤ ofReal (tol ⋯).r * ∫⁻ (ω : σ × (Fin F.D → ℝ)), Φ ω ∂E.P u
    classical
    refine (M.dom c hv q fit p B (Φ := fun ω => ⨆ o, if o.1 = ω.1 ∧ F.Twin (F.spot t u (R o)) ω.2 ∧ F.Shows C (t / 32) o.1 (R o) then G o else 0)
      (.iSup fun o => .ite (Measurable.setOf (by unfold Twin; fun_prop)) measurable_const measurable_const)
      fun j l => ⟨_, mp' j, fun d o => ⟨_, Nat.mod_eq_of_lt l ▸ see j d o, fun z w => le_iSup_of_le (dat j d) (if_pos ⟨rfl, w, (see j d o).shows⟩).ge⟩⟩).trans
      (mul_le_mul_right (lintegral_mono fun ⟨s, z⟩ => iSup_le fun o => ?_) _)
    --> x✝ : σ × (Fin F.D → ℝ);  s : σ;  z : Fin F.D → ℝ;  o : σ × ℕ × ℕ
    --> ⊢ (if o.1 = (s, z).1 ∧ F.Twin (F.spot t u (R o)) (s, z).2 ∧ F.Shows C (t / 32) o.1 (R o) then G o else 0) ≤ Φ (s, z)
    split_ifs with h; swap; /-> h : ¬(o.1 = (s, z).1 ∧ F.Twin (F.spot t u (R o)) (s, z).2 ∧ F.Shows C (t / 32) o.1 (R o))  ⊢ 0 ≤ Φ (s, z) -/ simp
    --> h : o.1 = (s, z).1 ∧ F.Twin (F.spot t u (R o)) (s, z).2 ∧ F.Shows C (t / 32) o.1 (R o)
    --> ⊢ G o ≤ Φ (s, z)
    obtain ⟨rfl, w, h⟩ := h
    --> w : F.Twin (F.spot t u (R o)) (o.1, z).2;  h : F.Shows C (t / 32) o.1 (R o)  ⊢ G o ≤ Φ (o.1, z)
    have b {y z} := h.near_b (y := y) (z := z) M.D M.τ T c
    --> b : ∀ {y z : Fin F.D → ℝ}, F.Twin y z → ∀ (a : Fin F.D), ∑ x ∈ range (C.K (t / 32)), |C.b (t / 32) (moment t u) (o.1, y) x a| ≤ 2 ^ 21 ∧ ∑ x ∈ range (C.K (t / 32)), |C.b (t / 32) (moment t u) (o.1, y) x a - C.b (t / 32) (moment t u) (o.1, z) x a| ≤ 1 / 2 ^ 73
    exact l o _ rfl ⟨(b w · |>.1), (b w.symm · |>.1), (b w · |>.2)⟩
  --> ⊢ ofReal (tol ⋯).r * ∫⁻ (ω : σ × (Fin F.D → ℝ)), ↑(A.m * A.splits * A.share ω.1) * Scene.worth (tol ⋯) E u ω ∂E.P u ≤ …
  refine mul_le_mul_right (lintegral_mono fun ω => mul_le_mul_right (add_le_add (mul_le_mul_right (biSup_mono ?_) _) ?_) _) _
  --> ω : σ × (Fin F.D → ℝ)
  --> ⊢ ∀ (i : Fin F.D → Fin F.D → ℝ), (∀ (w : Fin F.D → ℝ), ofReal (∑ a, (i a ⬝ᵥ w) ^ 2) ≤ E.Q u ω w) → ∀ (w : Fin F.D → ℝ), ofReal (∑ a, (i a ⬝ᵥ w) ^ 2) ≤ C.Q (t / 32) (moment t u) ω (ν (t / 32)) (a (t / 32) (moment t u)) w
  · refine fun _ l w => (l w).trans ?_
    --> x✝ : Fin F.D → Fin F.D → ℝ;  l : ∀ (w : Fin F.D → ℝ), ofReal (∑ a, (x✝ a ⬝ᵥ w) ^ 2) ≤ E.Q u ω w
    --> w : Fin F.D → ℝ  ⊢ E.Q u ω w ≤ C.Q (t / 32) (moment t u) ω (ν (t / 32)) (a (t / 32) (moment t u)) w
    have e (p q) : sqr w (E.pair p q) = ∑ b, C.form (t / 32) (p · ⬝ᵥ w) (q · b) ^ 2 := by
      simp only [sqr, dotProduct, ← sq, vecMul, Geo.form, mul_comm (w _)]; simp only [Scene.pair, sum_mul, mul_right_comm _ (w _), sum_comm (s := univ)]; /-> ⊢ ∑ x, (∑ y ∈ range E.K, ∑ x_1, (p y x_1 * ∑ y_1 ∈ range E.K, q y_1 x * E.S y y_1) * w x_1) ^ 2 = ∑ x, (∑ x_1 ∈ range (C.K (t / 32)), ∑ x_2, (p x_1 x_2 * ∑ x_3 ∈ range (C.K (t / 32)), q x_3 x * C.S (t / 32) x_1 x_3) * w x_2) ^ 2 -/ rfl
    simp only [Scene.Q, e]; /-> ⊢ ∫⁻ (ω' : σ × (Fin F.D → ℝ)), ofReal (∑ b, (C.form (t / 32) (fun x => E.b u ω x ⬝ᵥ w) fun x => E.b u ω' x b) ^ 2) ∂E.P u + ofReal (∑ b, (C.form (t / 32) (fun x => E.b u ω x ⬝ᵥ w) fun x => E.stock u x b) ^ 2) ≤ … -/ rfl
  --> ω : σ × (Fin F.D → ℝ)  ⊢ ofReal (2 * (tol ⋯).e * ↑(Fintype.card (Fin F.D))) ≤ ofReal 32e-10
  · grw [Fintype.card_fin, show (tol M.D).e = 2.5e-11 from rfl, M.D]; /-> ⊢ ofReal (2 * 25e-12 * ↑64) ≤ ofReal 32e-10 -/ norm_num

#yield
theorem group (st : F.Stock C a) (h : k.Good) : (Measurable k.out ∧ ∀ d, 0 < k.out d) ∧
    F.places * (1073741824 * ∫⁻ d, ofReal (k.out d) ∂law) ≤ ↑(F.places * (k.mean + 1)) + ∑ left ∈ range F.places, ∑ t ∈ range (F.N * 32),
      ∫⁻ u in Set.Icc 0 1, worth C ν a (fun n s => k.m * k.splits * k.share left n (M.st n s)) (t / 32) (moment t u) := by
  have fit : F.Fits k.toWin := by simp [Fits, h.size]
  choose ds fair _ using fun l => M.src _ fit (k.start l)
  --> ds : ∀ (l : ℕ), Disc (F.src k.toWin (k.start l))
  --> fair : ∀ (l : ℕ), F.Fair (k.m * k.n) k.N (F.src k.toWin (k.start l))
  --> a✝ : ∀ (l n : ℕ), n < k.N → M.Rounds C k.toWin (k.start l) n
  let O l u v src (p : Pick _) := k.wealth l src (k.N * (k.m * k.n)) + 1 + p.w * k.term u l src v p
  let P l u v e := O l u v (F.src k.toWin (k.start l) (part e 0)) (k.pick l v (F.src k.toWin (k.start l) (part e 0)) (part e 1))
  have dp (l v) := ((ds l).part 0).bind fun src => ((h.disc l v src).part 1).map (v, src, ·)
  --> dp : ∀ (l v : ℕ), Disc fun d => (v, F.src k.toWin (k.start l) (part d 0), k.pick l v (F.src k.toWin (k.start l) (part d 0)) (part d 1))
  have mt (l) := k.meas_term (left := l) st.meas
  --> mt : ∀ (l : ℕ) (src : ℕ → ℕ → Rec) (v : ℕ) (p : Pick F.D), Measurable fun x => k.term x l src v p
  have m (l) : Measurable fun d => P l (uniform d 0) (randint d 0 65536) (part d 0) :=
    ((Disc.randint 0 65536).bind fun v => (dp l v).part 0).measurable_bind (k := fun z d => O l (uniform d 0) z.1 z.2.1 z.2.2) fun _ =>
      (((mt ..).comp (measurable_uniform 0)).const_mul _).const_add _
  have P0 (l u v e) : 0 < P l u v e := add_pos_of_pos_of_nonneg (by positivity) (mul_nonneg (h.w0 ..) (k.term0 ..))
  refine ⟨⟨((Disc.randint 0 F.places).measurable_bind fun l => (m l).comp (measurable_part 0)).div_const _, fun _ => div_pos (P0 ..) (by simp)⟩, ?_⟩
  --> ⊢ ↑F.places * (1073741824 * ∫⁻ (d : Draw), ofReal (k.out d) ∂law) ≤ ↑(F.places * (k.mean + 1)) + ∑ left ∈ range F.places, ∑ t ∈ range (F.N * 32), ∫⁻ (u : ℝ) in Set.Icc 0 1, worth C ν a (fun n s => k.m * k.splits * k.share left n (M.st n s)) (t / 32) (moment t u)
  have e (d) : 1073741824 * ofReal (k.out d) = ofReal (P (randint d 0 F.places) (uniform (part d 0) 0) (randint (part d 0) 0 65536) (part (part d 0) 0)) := by
    rw [← ENNReal.ofReal_ofNat, ← ENNReal.ofReal_mul (by simp), Kind.out, mul_div_cancel₀ _ (by simp)]
  rw [← lintegral_const_mul' _ _ (by simp), lintegral_congr e]
  --> ⊢ ↑F.places * ∫⁻ (a : Draw), ofReal (P (randint a 0 F.places) (uniform (part a 0) 0) (randint (part a 0) 0 65536) (part (part a 0) 0)) ∂law ≤ …
  refine (lint_rand' (Nat.mul_pos (Nat.succ_pos 31) M.size.2.2.2.1) 0 (fun l => (m l).ennreal_ofReal.comp (measurable_part 0)) (by simp)).trans_le ?_
  --> ⊢ ∑ r ∈ range (Nat.succ 31 * F.M), ∫⁻ (d : Draw), ((fun x => ofReal (P r (uniform x 0) (randint x 0 65536) (part x 0))) ∘ fun x => part x 0) d ∂law ≤ …
  grw [← show ∑ l ∈ range F.places, (k.cash l + 1) ≤ F.places * (k.mean + 1) by simpa [sum_add_distrib, mul_add] using h.cash, Nat.cast_sum, ← sum_add_distrib]
  --> ⊢ … ≤ ∑ x ∈ range F.places, (↑(k.cash x + 1) + ∑ t ∈ range (F.N * 32), ∫⁻ (u : ℝ) in Set.Icc 0 1, worth C ν a (fun n s => k.m * k.splits * k.share x n (M.st n s)) (t / 32) (moment t u))
  refine sum_le_sum fun l _ => (((law_part 0).lintegral_comp (m l).ennreal_ofReal).trans
    (lint_uniform (fun u e => ofReal (P l u (⌊65536 * u⌋₊ % 65536) e)) (m l).ennreal_ofReal)).trans_le ?_
  --> l : ℕ;  x✝ : l ∈ range (Nat.succ 31 * F.M)
  let I t u v := ∑ r ∈ range k.m, ∑ s ∈ range k.splits, ∑ j ∈ range k.n, ∑ b, ∫⁻ d, ofReal (k.term u l (F.src k.toWin (k.start l) d) v ⟨0, t, r, s, j, b⟩) ∂law
  have mI (t) : Measurable fun u => I t u (⌊65536 * u⌋₊ % 65536) := by
    suffices ∀ v, Measurable (I t · v) by
      --> this : ∀ (v : ℕ), Measurable fun x => I t x v
      have := measurable_from_prod_countable_left (f := fun z : ℝ × ℕ => I t z.1 z.2) this; clear_value I; /-> this : Measurable fun z => I t z.1 z.2 -/ fun_prop
    intro v
    --> v : ℕ
    obtain ⟨c, g, m, e⟩ := ds l
    --> c : Draw → ℕ;  g : ℕ → ℕ → ℕ → Rec;  m : Measurable c
    --> e : F.src k.toWin (k.start l) = fun d => g (c d)
    have (f : ℕ → ℝ → ℝ) (h : ∀ n, Measurable (f n)) : Measurable fun u => ∫⁻ d, ofReal (f (c d) u) ∂law := by
      have := measurable_from_prod_countable_right (f := f.uncurry) h; /-> this : Measurable (Function.uncurry f) -/ fun_prop
    simp only [I, e]
    --> ⊢ Measurable fun x => ∑ x_1 ∈ range k.m, ∑ x_2 ∈ range k.splits, ∑ x_3 ∈ range k.n, ∑ x_4, ∫⁻ (d : Draw), ofReal (k.term x l (g (c d)) v { w := 0, t := t, r := x_1, s := x_2, j := x_3, a := x_4 }) ∂law
    iterate 4 refine Finset.measurable_sum _ fun _ _ => ?_
    --> x✝⁶ : x✝⁷ ∈ range k.m;  x✝⁴ : x✝⁵ ∈ range k.splits;  x✝² : x✝³ ∈ range k.n;  x✝¹ : Fin F.D
    --> x✝ : x✝¹ ∈ univ
    --> ⊢ Measurable fun x => ∫⁻ (d : Draw), ofReal (k.term x l (g (c d)) v { w := 0, t := t, r := x✝⁷, s := x✝⁵, j := x✝³, a := x✝¹ }) ∂law
    exact this (fun n u => k.term u l (g n) _ _) fun _ => mt ..
  have a (u v) : ∫⁻ d, ofReal (P l u v (part d 0)) ∂law ≤ k.cash l + 1 + ∑ t ∈ Ico (32 * (k.N - 1)) (32 * k.N), I t u v := by
    have m : Measurable fun d => ofReal (P l u v d) := ((dp l v).map fun z => ofReal (O l u v z.2.1 z.2.2)).measurable
    have b (f : _ → ℝ≥0∞) := ((ds l).map f).measurable
    --> b : ∀ (f : (ℕ → ℕ → Rec) → ℝ≥0∞), Measurable fun d => f (F.src k.toWin (k.start l) d)
    rw [(law_part 0).lintegral_comp m, lintegral_mix (inPart 1) m]
    --> ⊢ ∫⁻ (d : Draw), ∫⁻ (e : Draw), ofReal (P l u v (mix (inPart 1) d e)) ∂law ∂law ≤ …
    refine (lintegral_mono fun d => ?_).trans <| ((law_part 0).lintegral_comp (b fun src => k.wealth l src (k.N * (k.m * k.n)) + 1 + ∑ t ∈ Ico (32 * (k.N - 1)) (32 * k.N),
      ∑ r ∈ range k.m, ∑ s ∈ range k.splits, ∑ j ∈ range k.n, ∑ b, ofReal (k.term u l src v ⟨0, t, r, s, j, b⟩))).trans_le ?_
    --> d : Draw
    --> ⊢ … ≤ ↑(k.wealth l (F.src k.toWin (k.start l) (part d 0)) (k.N * (k.m * k.n))) + 1 + ∑ t ∈ Ico (32 * (k.N - 1)) (32 * k.N), ∑ r ∈ range k.m, ∑ s ∈ range k.splits, ∑ j ∈ range k.n, ∑ b, ofReal (k.term u l (F.src k.toWin (k.start l) (part d 0)) v { w := 0, t := t, r := r, s := s, j := j, a := b })
    · simp only [P, O, part_inPart, zero_ne_one, ↓reduceIte]
      generalize F.src _ _ _ = src
      --> src : ℕ → ℕ → Rec
      --> ⊢ ∫⁻ (e : Draw), ofReal (↑(k.wealth l src (k.N * (k.m * k.n))) + 1 + (k.pick l v src (part e 1)).w * k.term u l src v (k.pick l v src (part e 1))) ∂law ≤ ↑(k.wealth l src (k.N * (k.m * k.n))) + 1 + ∑ t ∈ Ico (32 * (k.N - 1)) (32 * k.N), ∑ r ∈ range k.m, ∑ s ∈ range k.splits, ∑ j ∈ range k.n, ∑ b, ofReal (k.term u l src v …)
      grw [← h.pick l v src, ENNReal.ofReal_add_le, lintegral_add_left measurable_const,
        (law_part 1).lintegral_comp ((h.disc l v src).map fun p => ofReal (p.w * k.term u l src v p)).measurable]
      --> ⊢ ∫⁻ (a : Draw), ofReal (… + 1) ∂law + ∫⁻ (b : Draw), ofReal ((k.pick l v src b).w * k.term u l src v (k.pick l v src b)) ∂law ≤ … + ∫⁻ (e : Draw), let p := k.pick l v src e; ofReal p.w * ofReal (k.term u l src v { w := 0, t := p.t, r := p.r, s := p.s, j := p.j, a := p.a }) ∂law
      exact add_le_add (by simp [ENNReal.ofReal_add]) (lintegral_mono fun _ => (ENNReal.ofReal_mul (h.w0 ..)).le)
    --> ⊢ ∫⁻ (b : Draw), ↑(k.wealth l (F.src k.toWin (k.start l) b) (k.N * (k.m * k.n))) + 1 + ∑ t ∈ Ico (32 * (k.N - 1)) (32 * k.N), ∑ r ∈ range k.m, ∑ s ∈ range k.splits, ∑ j ∈ range k.n, ∑ b_1, ofReal (k.term u l (F.src k.toWin (k.start l) b) v { w := 0, t := t, r := r, s := s, j := j, a := b_1 }) ∂law ≤ …
    · have (p : Pick _) := b fun src => ofReal (k.term u l src v p)
      --> this : ∀ (p : Pick F.D), Measurable fun d => ofReal (k.term u l (F.src k.toWin (k.start l) d) v p)
      grw [← h.wealth M.ways (ds l) (fair l)]
      --> ⊢ … ≤ ∫⁻ (d : Draw), ↑(k.wealth l (F.src k.toWin (k.start l) d) (k.N * (k.m * k.n))) ∂law + 1 + …
      simp (disch := intros; fun_prop) [lintegral_add_right, lintegral_finsetSum, I]
  --> ⊢ … ≤ ↑(k.cash l + 1) + ∑ t ∈ range (F.N * 32), ∫⁻ (u : ℝ) in Set.Icc 0 1, worth C ν a✝¹ … (t / 32) (moment t u)
  grw [a, lintegral_add_left measurable_const, lintegral_finsetSum _ fun t _ => mI t, ← show Ico (32 * (k.N - 1)) (32 * k.N) ⊆ range (F.N * 32) by grw [← fit.2.1]; /-> ⊢ Ico (32 * (k.N - 1)) (32 * k.N) ⊆ range (k.N * 32) -/ simp +contextual [subset_iff, mul_comm]]
  exact add_le_add (by simp) (sum_le_sum fun t p => setLIntegral_mono' (by simp) fun u q =>
    M.test c hv st h fit q (by rw [mem_Ico] at p; omega) _)

#yield
theorem claim (st : F.Stock C a) : F.Claim (1.000005 * V + 2e-6) := fun G k P h p => by
  --> ⊢ ∃ d, P d ∧ ∀ G' ≤ G, ∀ (rate : ℝ), F.Rate k G' rate → ∑ i ∈ range G', (Real.log ((k i).out (part d i)) + 1 - (↑(k i).mean + 1) / 1073741824) ≤ rate * (1.000005 * V + 2e-6) + 20.73
  refine (log_sum_le (fun i p => (M.group c hv st (h i p)).1) p).imp fun d ⟨p, l⟩ => ⟨p, fun G q rate s => ?_⟩
  --> h : ∀ i < G✝, (k i).Good;  d : Draw
  --> x✝ : P d ∧ ∀ n ≤ G✝, ∀ (Y : ℝ), 0 ≤ Y → ∑ i ∈ range n, ∫⁻ (d : Draw), ofReal ((k i).out d) ∂law ≤ ofReal Y → ∑ i ∈ range n, (Real.log ((k i).out (part d i)) + 1) ≤ Y + 20.73
  --> p : P d
  --> l : ∀ n ≤ G✝, ∀ (Y : ℝ), 0 ≤ Y → ∑ i ∈ range n, ∫⁻ (d : Draw), ofReal ((k i).out d) ∂law ≤ ofReal Y → ∑ i ∈ range n, (Real.log ((k i).out (part d i)) + 1) ≤ Y + 20.73
  --> q : G ≤ G✝;  rate : ℝ;  s : F.Rate k G rate  ⊢ ∑ i ∈ range G, … ≤ …
  replace h (i) (p : i < G) := h i (p.trans_le q)
  --> h : ∀ i < G, (k i).Good
  have := hv.pos
  --> this : 0 ≤ V
  obtain ⟨-, N0, -, M0, -⟩ := M.size
  --> N0 : 0 < F.N;  M0 : 0 < F.M
  have : 0 < F.places := Nat.mul_pos (Nat.succ_pos _) M0
  have r0 : 0 ≤ rate := nonneg_of_mul_nonneg_right ((Nat.cast_nonneg _).trans (s 0 N0 (M.st 0 C.start))) (by positivity)
  have add (s : Finset ℕ) (f : ℕ → _) : ∑ i ∈ s, ∑ t ∈ range (F.N * 32), ∫⁻ u in Set.Icc 0 1, worth C ν a (f i) (t / 32) (moment t u) ≤
      ∑ t ∈ range (F.N * 32), ∫⁻ u in Set.Icc 0 1, worth C ν a (∑ i ∈ s, f i) (t / 32) (moment t u) := by
    grw [sum_comm, sum_lint s]; simp only [worth, ← mul_sum]; grw [sum_lint s]; simp [sum_mul]
  have b := sum_le_sum fun i p => (M.group c hv st (h i (mem_range.1 p))).2
  --> b : ∑ i ∈ range G, ↑F.places * (1073741824 * ∫⁻ (d : Draw), ofReal ((k i).out d) ∂law) ≤ ∑ i ∈ range G, (↑(F.places * ((k i).mean + 1)) + ∑ left ∈ range F.places, ∑ t ∈ range (F.N * 32), ∫⁻ (u : ℝ) in Set.Icc 0 1, worth C ν a (fun n s => (k i).m * (k i).splits * (k i).share left n (M.st n s)) (t / 32) (moment t u))
  grw [sum_add_distrib, add, add, M.value hv _ (33554432 * F.places * rate) fun n p x => 
    le_of_eq_of_le (by rw [ENNReal.ofReal_natCast]; simp [mul_sum]) (ENNReal.ofReal_mono (s n p (M.st n x))), ← mul_sum, ← mul_sum,
    ← Nat.cast_sum] at b
  --> b : ↑F.places * (1073741824 * ∑ i ∈ range G, …) ≤ ↑(∑ x ∈ range G, F.places * ((k x).mean + 1)) + 32 * ofReal (33554432 * ↑F.places * rate) * ofReal (1.000005 * V + 2e-6)
  have := l G q (∑ i ∈ range G, ((k i).mean + 1 : ℝ) / 1073741824 + rate * (1.000005 * V + 2e-6)) (by positivity) ?_
  --> this : ∑ i ∈ range G, (Real.log ((k i).out (part d i)) + 1) ≤ ∑ i ∈ range G, (↑(k i).mean + 1) / 1073741824 + rate * (1.000005 * V + 2e-6) + 20.73
  · rw [sum_sub_distrib]; /-> ⊢ ∑ x ∈ range G, (Real.log ((k x).out (part d x)) + 1) - ∑ x ∈ range G, (↑(k x).mean + 1) / 1073741824 ≤ … -/ linarith
  --> ⊢ ∑ i ∈ range G, ∫⁻ (d : Draw), ofReal ((k i).out d) ∂law ≤ ofReal (∑ i ∈ range G, (↑(k i).mean + 1) / 1073741824 + rate * (1.000005 * V + 2e-6))
  refine (ENNReal.mul_le_mul_iff_right (by simp) (by simp)).1 ((ENNReal.mul_le_mul_iff_right (by positivity) (by simp)).1 (b.trans_eq ?_))
  --> ⊢ ↑(∑ x ∈ range G, F.places * ((k x).mean + 1)) + 32 * ofReal (33554432 * ↑F.places * rate) * ofReal (1.000005 * V + 2e-6) = ↑F.places * (1073741824 * …)
  simp (disch := positivity) only [← ENNReal.ofReal_natCast, ← ENNReal.ofReal_ofNat, ← ENNReal.ofReal_mul, ← ENNReal.ofReal_add]
  --> ⊢ ofReal (… + 32 * (33554432 * ↑F.places * rate) * (1.000005 * V + 2e-6)) = ofReal (↑F.places * (1073741824 * …))
  congr 1; push_cast [← mul_sum, ← sum_div]; /-> ⊢ ↑F.places * ∑ x ∈ range G, (↑(k x).mean + 1) + … = ↑F.places * (1073741824 * ((∑ i ∈ range G, (↑(k i).mean + 1)) / 1073741824 + rate * (1.000005 * V + 2e-6))) -/ ring

#yield
end Fmt.Model

end Lo.Test

end
end

section -- Lo.Tools




/-! What the functions of Lo.Kit compute. -/

noncomputable section
namespace Lo.Test
open Tr Chance Finset MeasureTheory Up Dice
open ENNReal (ofReal)
open scoped ENNReal

variable {α : Type} {n w : ℕ} {f : ℕ → ℕ}

theorem sum_mul_range [AddCommMonoid α] (f : ℕ → α) (w n) : ∑ i ∈ range (w * n), f i = ∑ i ∈ range n, ∑ k ∈ range w, f (w * i + k) := by
  induction n <;> simp [mul_add, sum_range_add, *]

#yield
theorem div_mod {k} (i) (p : k < w) : (w * i + k) / w = i ∧ (w * i + k) % w = k := (Nat.div_mod_unique p.pos).2 ⟨add_comm .., p⟩

#yield
theorem fsum_eq (p : 0 < n) (h : ∀ i, f i ≤ w) (l : n * w ≤ 2 ^ 63) : fsum n f = ∑ i ∈ range n, f i := by
  obtain ⟨n, rfl⟩ := Nat.exists_eq_add_one.2 p
  --> p : 0 < n + 1;  l : (n + 1) * w ≤ 2 ^ 63  ⊢ fsum (n + 1) f = ∑ i ∈ range (n + 1), f i
  rw [fsum, Nat.add_sub_cancel]
  --> ⊢ (iter n (f 0) fun i s => (s + f (i + 1)) % 13835058055282163712) = ∑ i ∈ range (n + 1), f i
  induction n with
  --> p : 0 < 0 + 1;  l : (0 + 1) * w ≤ 2 ^ 63
  --> ⊢ (iter 0 (f 0) fun i s => (s + f (i + 1)) % 13835058055282163712) = ∑ i ∈ range (0 + 1), f i
  | zero => exact (sum_range_one f).symm
  | succ n ih =>
    --> ih : 0 < n + 1 → (n + 1) * w ≤ 2 ^ 63 → (iter n (f 0) fun i s => (s + f (i + 1)) % 13835058055282163712) = ∑ i ∈ range (n + 1), f i
    --> p : 0 < n + 1 + 1;  l : (n + 1 + 1) * w ≤ 2 ^ 63
    --> ⊢ (iter (n + 1) (f 0) fun i s => (s + f (i + 1)) % 13835058055282163712) = ∑ i ∈ range (n + 1 + 1), f i
    rw [iter_succ, ih n.succ_pos (by nlinarith), ← sum_range_succ]
    --> ⊢ (∑ x ∈ range (n + 1 + 1), f x) % 13835058055282163712 = ∑ i ∈ range (n + 1 + 1), f i
    exact Nat.mod_eq_of_lt (by grw [h, sum_const, card_range, smul_eq_mul, l]; /-> ⊢ 2 ^ 63 < 13835058055282163712 -/ decide)

#yield
namespace Dif
variable (a b : Dif)

theorem real_eq : a.real = a.p - a.n := by
  rw [real]; split_ifs with p
  --> p : a.p < a.n  ⊢ -↑a.neg.nat = ↑a.p - ↑a.n
  exacts [(congrArg _ (Nat.cast_sub p.le)).trans (neg_sub ..), Nat.cast_sub (not_lt.1 p)]

#yield
theorem real_mk : real ⟨n, w⟩ = n - w := real_eq _

#yield
theorem real_ops : (a +ᵈ b).real = a.real + b.real ∧ (a -ᵈ b).real = a.real - b.real ∧ (a *ᵈ b).real = a.real * b.real := by
  simp only [real_eq, add, sub, mul, Nat.cast_add, Nat.cast_mul]; /-> ⊢ ↑a.p + ↑b.p - (↑a.n + ↑b.n) = ↑a.p - ↑a.n + (↑b.p - ↑b.n) ∧ ↑a.p + ↑b.n - (↑a.n + ↑b.p) = ↑a.p - ↑a.n - (↑b.p - ↑b.n) ∧ ↑a.p * ↑b.p + ↑a.n * ↑b.n - (↑a.n * ↑b.p + ↑b.n * ↑a.p) = (↑a.p - ↑a.n) * (↑b.p - ↑b.n) -/ and_intros <;> ring

#yield
theorem real_smul : (n •ᵈ a).real = n * a.real := by simp only [real_eq, smul, Nat.cast_mul, mul_sub]

#yield
theorem abs_eq : a.abs = a.neg.nat + a.nat := by simp only [abs, neg, nat]; /-> ⊢ 2 * max a.p a.n - (a.p + a.n) = a.n - a.p + (a.p - a.n) -/ omega

#yield
theorem cast_nat : a.nat = max a.real 0 := by rw [real_eq, nat]; /-> ⊢ ↑(a.p - a.n) = max (↑a.p - ↑a.n) 0 -/ cases le_total a.p a.n <;> simp [*]

#yield
theorem cast_abs : a.abs = |a.real| := by
  rw [abs_eq, add_comm, Nat.cast_add, cast_nat, cast_nat, ← max_zero_add_max_neg_zero_eq_abs_self, real_eq, real_eq, neg_sub, neg]

#yield
theorem cast_sq : a.sq = a.real * a.real := by simp only [sq, cast_nat, real_ops, max_eq_left (mul_self_nonneg _)]

#yield
theorem cast_up (p : |a.real| ≤ n) : a.up n = a.real + n := by
  rw [abs_le, real_eq] at p
  --> p : -↑n ≤ ↑a.p - ↑a.n ∧ ↑a.p - ↑a.n ≤ ↑n
  exact (cast_nat ⟨_, _⟩).trans (by simp only [real_eq, Nat.cast_add]; /-> ⊢ max (↑a.p + ↑n - ↑a.2) 0 = ↑a.p - ↑a.n + ↑n -/ rw [max_eq_left] <;> linarith)

#yield
theorem real_mac {u X Y} {x y : ℕ → ℕ} (p : 0 < u) (a : ∀ i, x i < 2 * X) (b : ∀ i, y i < 2 * Y) (l : u * X * Y ≤ 2 ^ 61) :
    (mac u X Y x y).real = ∑ i ∈ range u, (x i - X : ℝ) * (y i - Y) ∧ |(mac u X Y x y).real| ≤ (u * X * Y : ℕ) := by
  have e (f h) := @fsum_eq u (2 * X * (2 * Y)) f p h (by linarith)
  --> e : ∀ (f : ℕ → ℕ), (∀ (i : ℕ), f i ≤ 2 * X * (2 * Y)) → fsum u f = ∑ i ∈ range u, f i
  have k {x X : ℕ} (p : x < 2 * X) : |(x - X : ℝ)| ≤ X := by rify at p; /-> p : ↑x < 2 * ↑X -/ exact abs_le.2 ⟨by simp, by linarith⟩
  refine (and_iff_left_of_imp fun e => ?_).2 ?_
  --> e : (mac u X Y x y).real = ∑ i ∈ range u, (↑(x i) - ↑X) * (↑(y i) - ↑Y)
  --> ⊢ |(mac u X Y x y).real| ≤ ↑(u * X * Y)
  · grw [e, abs_sum_le_sum_abs]; simp only [abs_mul]; grw [k (a _), k (b _)]; /-> ⊢ ∑ x ∈ range u, ↑X * ↑Y ≤ ↑(u * X * Y) -/ simp [mul_assoc]
  --> ⊢ (mac u X Y x y).real = ∑ i ∈ range u, (↑(x i) - ↑X) * (↑(y i) - ↑Y)
  rw [mac, real_mk, e _ fun i => Nat.mul_le_mul (a i).le (b i).le, e x fun i => (a i).le.trans (Nat.le_mul_of_pos_right _ (b i).pos),
    e y fun i => (b i).le.trans (Nat.le_mul_of_pos_left _ (a i).pos)]
  --> ⊢ ↑(∑ i ∈ range u, x i * y i + u * X * Y) - ↑(Y * ∑ i ∈ range u, x i + X * ∑ i ∈ range u, y i) = …
  simp [mul_sub, sub_mul, ← mul_sum, ← sum_mul]; /-> ⊢ ∑ x_1 ∈ range u, ↑(x x_1) * ↑(y x_1) + ↑u * ↑X * ↑Y - (↑Y * ∑ x_1 ∈ range u, ↑(x x_1) + ↑X * ∑ x ∈ range u, ↑(y x)) = ∑ x_1 ∈ range u, ↑(x x_1) * ↑(y x_1) - ↑X * ∑ i ∈ range u, ↑(y i) - ((∑ i ∈ range u, ↑(x i)) * ↑Y - ↑u * (↑X * ↑Y)) -/ ring

#yield
theorem real_macs {u X Y B} {x y : ℕ → ℕ → ℕ} (p : 0 < u) (a : ∀ h i, x h i < 2 * X) (b : ∀ h i, y h i < 2 * Y) (l : u * X * Y ≤ B) (m : B ≤ 2 ^ 61) :
    (macs n B u X Y x y).real = ∑ h ∈ range n, ∑ i ∈ range u, (x h i - X : ℝ) * (y h i - Y) := by
  have e (h) := real_mac p (a h) (b h) (l.trans m)
  --> e : ∀ (h : ℕ), (mac u X Y (x h) (y h)).real = ∑ i ∈ range u, (↑(x h i) - ↑X) * (↑(y h i) - ↑Y) ∧ |(mac u X Y (x h) (y h)).real| ≤ ↑(u * X * Y)
  simp [macs, real_mk, fun h => cast_up _ ((e h).2.trans (Nat.cast_le.2 l)), e, sum_add_distrib, mul_comm (B : ℝ)]

#yield
end Dif

theorem mat_eq {f i k} (p : k < w) : mat n w f i k = f i k := by simp only [mat, Mat.of, tab_eq, div_mod i p]

#yield
theorem line_eq {f i top o k} (p : o + min k top < w) : (mat n w f).line i 0 top o k = f i (o + min k top) := by
  simp only [mat, Mat.of, tab_eq, span_eq, zero_add, add_assoc, div_mod i p]

#yield
theorem grid_eq [NeZero w] (f) : grid n w f = fun i k => f i (k % w) := funext₂ fun _ k => mat_eq (k.mod_lt (NeZero.pos w))

#yield
theorem tape_eq : tape = (fun _ => fix) ∧ tapeR = fun _ => fix := ⟨rfl, rfl⟩

#yield
theorem fold_eq [Zero α] (a : α) (F) : fold (fun _ => fix) n a F = (iter · a F) := by
  ext i
  --> i : ℕ  ⊢ fold (fun x => fix) n a F i = iter i a F
  induction i with
  --> ⊢ fold (fun x => fix) n a F 0 = iter 0 a F
  | zero => exact fix_eq ..
  --> ih : fold (fun x => fix) n a F i = iter i a F  ⊢ fold (fun x => fix) n a F (i + 1) = iter (i + 1) a F
  | succ i ih => exact (fix_eq ..).trans (congrArg (F i) ((cut_lt i.lt_add_one).trans ih))

#yield
theorem prefixes_eq : prefixes n f = fun i => ∑ j ∈ range i, f j := (fold_eq ..).trans (funext fun _ => usum_eq)

#yield
theorem le_most (n f) : 1 ≤ most n f ∧ ∀ i < n, f i ≤ most n f := by
  simp only [most, slow_eq, tab_eq, tape_eq, fold_eq]
  --> ⊢ (1 ≤ iter n 1 fun i s => max s (f i)) ∧ ∀ i < n, f i ≤ iter n 1 fun i s => max s (f i)
  induction n with
  --> ⊢ (1 ≤ iter 0 1 fun i s => max s (f i)) ∧ ∀ i < 0, f i ≤ iter 0 1 fun i s => max s (f i)
  | zero => exact ⟨le_rfl, nofun⟩
  --> ih : (1 ≤ iter n 1 fun i s => max s (f i)) ∧ ∀ i < n, f i ≤ iter n 1 fun i s => max s (f i)
  --> ⊢ (1 ≤ iter (n + 1) 1 fun i s => max s (f i)) ∧ ∀ i < n + 1, f i ≤ iter (n + 1) 1 fun i s => max s (f i)
  | succ n ih => exact ⟨le_max_of_le_left ih.1, Nat.forall_lt_succ_right.2 ⟨fun i p => le_max_of_le_left (ih.2 i p), le_max_right ..⟩⟩

#yield
theorem rows_good : (rows n f).Good := fun g j => by
  --> ⊢ (rows n f).own ((rows n f).idx g j) = g ∧ (rows n f).slot ((rows n f).idx g j) = j % 65536
  have (k : ℕ) : (rows n f).code ((rows n f).size + k) = k := (fix_eq ..).trans ((if_pos le_self_add).trans (Nat.add_sub_cancel_left ..))
  generalize rows n f = r at this
  --> r : Rows;  this : ∀ (k : ℕ), r.code (r.size + k) = k
  --> ⊢ r.own (r.idx g j) = g ∧ r.slot (r.idx g j) = j % 65536
  have : r.code (r.idx g j) = 65536 * g + j % 65536 := by simq +contextual only [Rows.idx, apply_ite r.code, this, ite_self]
  rw [Rows.own, Rows.slot, this]; /-> ⊢ (65536 * g + j % 65536) / 65536 = g ∧ (65536 * g + j % 65536) % 65536 = j % 65536 -/ exact div_mod _ (j.mod_lt (by decide))

#yield
theorem Rows.Good.memo {r : Rows} (h : r.Good) (f : ℕ → ℕ → α) : r.memo f = fun g j => f g (j % 65536) := by simq only [Rows.memo, tab_eq, h _]

#yield
theorem scan_eq [AddCommMonoid α] [NeZero w] (r : Rows) (f : ℕ → ℕ → ℕ → α) :
    r.scan (fun _ => fix) w f = fun i a => ∑ j ∈ range (r.slot i + 1), f (r.own i) j (a % w) := by
  ext i a
  --> i a : ℕ  ⊢ r.scan (fun x => fix) w f i a = ∑ j ∈ range (r.slot i + 1), f (r.own i) j (a % w)
  have o := NeZero.pos w
  --> o : 0 < w
  induction i using Nat.strong_induction_on with | _ i ih
  --> ih : ∀ m < i, r.scan (fun x => fix) w f m a = ∑ j ∈ range (r.slot m + 1), f (r.own m) j (a % w)
  refine (fix_eq ..).trans ?_
  simq only [div_mod i (a.mod_lt o), sum_range_succ]
  refine congrArg (· + _) (ite_eq_right_iff.2 fun ⟨p, q, e⟩ => ?_)
  --> x✝ : 0 < i ∧ 0 < r.slot i ∧ r.code (i - 1) + 1 = r.code i;  p : 0 < i;  q : 0 < r.slot i
  --> e : r.code (i - 1) + 1 = r.code i
  --> ⊢ cut (w * i + a % w) (fix fun T k => (if 0 < k / w ∧ 0 < r.slot (k / w) ∧ r.code (k / w - 1) + 1 = r.code (k / w) then T (k - w) else slow (∑ j ∈ range (r.slot (k / w)), shared 3 f (r.own (k / w)) j (k % w))) + shared 3 f (r.own (k / w)) (r.slot (k / w)) (k % w)) (w * i + a % w - w) = slow (∑ x ∈ range (r.slot i), shared 3 f (r.own i) x (a % w))
  obtain ⟨i, rfl⟩ := Nat.exists_eq_add_one.2 p
  --> ih : ∀ m < i + 1, r.scan (fun x => fix) w f m a = ∑ j ∈ range (r.slot m + 1), f (r.own m) j (a % w)
  --> x✝ : 0 < i + 1 ∧ 0 < r.slot (i + 1) ∧ r.code (i + 1 - 1) + 1 = r.code (i + 1);  p : 0 < i + 1
  --> q : 0 < r.slot (i + 1);  e : r.code (i + 1 - 1) + 1 = r.code (i + 1)
  --> ⊢ cut (w * (i + 1) + a % w) … (w * (i + 1) + a % w - w) = slow (∑ x ∈ range (r.slot (i + 1)), shared 3 f (r.own (i + 1)) x (a % w))
  have : r.slot (i + 1) = r.slot i + 1 ∧ r.own (i + 1) = r.own i := by simq only [Rows.slot, Rows.own, Nat.add_sub_cancel] at q e ⊢; /-> q : 0 < r.code (i + 1) % 65536;  e : r.code i + 1 = r.code (i + 1)  ⊢ r.code (i + 1) % 65536 = r.code i % 65536 + 1 ∧ r.code (i + 1) / 65536 = r.code i / 65536 -/ omega
  rw [this.1, this.2, show w * (i + 1) + a % w = w * i + a % w + w by ring, Nat.add_sub_cancel, cut_lt (Nat.lt_add_of_pos_right o)]
  --> ⊢ fix (fun T k => …) (w * i + a % w) = slow (∑ x ∈ range (r.slot i + 1), shared 3 f (r.own i) x (a % w))
  exact ih i i.lt_add_one

#yield
theorem Picks.pure {a b : α} (e : a = b) : Picks (fun _ => (a, 1)) (· = b) (· b) := ⟨.const _, fun _ => zero_le_one, fun _ _ => e, by simp [e]⟩

#yield
theorem lint_sample (Y : ℕ → ℝ≥0∞) : ∫⁻ e, ofReal (sample n f e).2 * Y (sample n f e).1 ∂law ≤ ∑ i ∈ range n, Y i := by
  simq only [sample]
  generalize partials n f = T
  --> T : ℕ → ℕ
  --> ⊢ ∫⁻ (e : Draw), ofReal (if find T n (randint e 0 (T n + 1)) % n < n ∧ T (find T n (randint e 0 (T n + 1)) % n) ≤ randint e 0 (T n + 1) ∧ randint e 0 (T n + 1) < T (find T n (randint e 0 (T n + 1)) % n + 1) then ↑(T n + 1) / ↑(T (find T n (randint e 0 (T n + 1)) % n + 1) - T (find T n (randint e 0 (T n + 1)) % n)) else 0) * Y (find T n (randint e 0 (T n + 1)) % n) ∂law ≤ ∑ i ∈ range n, Y i
  let F x := ∑ i ∈ range n, if x ∈ Ico (T i) (T (i + 1)) then (T n + 1 : ℕ) / (T (i + 1) - T i : ℕ) * Y i else 0
  refine (lintegral_mono fun e => ?_).trans <| (ENNReal.mul_le_mul_iff_right (by simp) (by simp)).1 <| (lint_rand (T n).succ_pos 0 F).trans_le ?_
  --> e : Draw  ⊢ … ≤ F (randint e 0 (T n).succ)
  · split_ifs with p; swap; /-> p : ¬(find T n (randint e 0 (T n + 1)) % n < n ∧ T (find T n (randint e 0 (T n + 1)) % n) ≤ randint e 0 (T n + 1) ∧ randint e 0 (T n + 1) < T (find T n (randint e 0 (T n + 1)) % n + 1))  ⊢ ofReal 0 * Y (find T n (randint e 0 (T n + 1)) % n) ≤ F (randint e 0 (T n).succ) -/ simp
    --> p : find T n (randint e 0 (T n + 1)) % n < n ∧ T (find T n (randint e 0 (T n + 1)) % n) ≤ randint e 0 (T n + 1) ∧ randint e 0 (T n + 1) < T (find T n (randint e 0 (T n + 1)) % n + 1)
    --> ⊢ ofReal (↑(T n + 1) / …) * … ≤ F (randint e 0 (T n).succ)
    refine le_of_eq_of_le ?_ (single_le_sum (fun _ _ => zero_le) (mem_range.2 p.1))
    --> ⊢ … = if randint e 0 (T n).succ ∈ Ico (T (find T n (randint e 0 (T n + 1)) % n)) (T (find T n (randint e 0 (T n + 1)) % n + 1)) then ↑(T n + 1) / ↑(T (find T n (randint e 0 (T n + 1)) % n + 1) - T (find T n (randint e 0 (T n + 1)) % n)) * Y (find T n (randint e 0 (T n + 1)) % n) else 0
    rw [if_pos (mem_Ico.2 p.2), ENNReal.ofReal_div_of_pos (Nat.cast_pos.2 (by omega)), ENNReal.ofReal_natCast, ENNReal.ofReal_natCast]
  --> ⊢ ∑ r ∈ range (T n).succ, F r ≤ ↑(T n).succ * ∑ i ∈ range n, Y i
  rw [sum_comm, mul_sum]
  --> ⊢ (∑ y ∈ range n, ∑ x ∈ range (T n).succ, if x ∈ Ico (T y) (T (y + 1)) then ↑(T n + 1) / ↑(T (y + 1) - T y) * Y y else 0) ≤ ∑ i ∈ range n, ↑(T n).succ * Y i
  refine sum_le_sum fun i _ => ?_
  --> i : ℕ;  x✝ : i ∈ range n
  --> ⊢ (∑ x ∈ range (T n).succ, if x ∈ Ico (T i) (T (i + 1)) then ↑(T n + 1) / ↑(T (i + 1) - T i) * Y i else 0) ≤ ↑(T n).succ * Y i
  grw [sum_ite_mem, inter_subset_right, sum_const, Nat.card_Ico, nsmul_eq_mul, ← mul_assoc, ENNReal.mul_div_le]

#yield
theorem Picks.bind {k : ℕ → Draw → α × ℝ} {Q I : ℕ → _} (l : n ≤ w) (h : ∀ i, Picks (k i) (Q i) (I i)) :
    Picks (sampleThen n f k) (fun a => ∃ i < w, Q i a) fun Y => ∑ i ∈ range w, I i Y := by
  obtain ⟨B, s, e⟩ : ∃ (B : ℕ) (s : ℕ → _), ∀ e, sample n f e = s (randint e 0 B) := by
    refine ⟨partials n f n + 1, ?_, fun e => ?_⟩; swap
    --> e : Draw  ⊢ sample n f e = ?refine_1 (randint e 0 (partials n f n + 1))
    simq only [sample]; generalize randint e 0 _ = x; /-> x : ℕ  ⊢ (find (partials n f) n x % n, if find (partials n f) n x % n < n ∧ partials n f (find (partials n f) n x % n) ≤ x ∧ x < partials n f (find (partials n f) n x % n + 1) then ↑(partials n f n + 1) / ↑(partials n f (find (partials n f) n x % n + 1) - partials n f (find (partials n f) n x % n)) else 0) = ?refine_1 x -/ rfl
  --> B : ℕ;  s : ℕ → ℕ × ℝ;  e : ∀ (e : Draw), sample n f e = s (randint e 0 B)
  have d : Disc (sampleThen n f k) := Disc.bind (f := sample n f) (funext e ▸ .map (.randint ..) s) fun c => ((h c.1).1.part 0).map fun x => (x.1, c.2 * x.2)
  have p (e) : 0 ≤ (sample n f e).2 := ite_nonneg (by positivity) le_rfl
  refine ⟨d, fun e => mul_nonneg (p e) ((h _).2 _), fun e p => ⟨_, (ite_ne_right_iff.1 (left_ne_zero_of_mul p)).1.1.trans_le l,
    (h _).3 _ (right_ne_zero_of_mul p)⟩, fun Y => ?_⟩
  --> Y : α → ℝ≥0∞
  --> ⊢ ∫⁻ (e : Draw), ofReal (sampleThen n f k e).2 * Y (sampleThen n f k e).1 ∂law ≤ ∑ i ∈ range w, I i Y
  grw [← l, ← lint_sample (f := f), lintegral_mix (inPart 0) (d.map fun x => ofReal x.2 * Y x.1).measurable]
  --> ⊢ ∫⁻ (d : Draw), ∫⁻ (e : Draw), ofReal (sampleThen n f k (mix (inPart 0) d e)).2 * Y (sampleThen n f k (mix (inPart 0) d e)).1 ∂law ∂law ≤ ∫⁻ (e : Draw), ofReal (sample n f e).2 * I (sample n f e).1 Y ∂law
  refine lintegral_mono fun d => ?_
  --> d : Draw  ⊢ … ≤ ofReal (sample n f d).2 * I (sample n f d).1 Y
  have (x : Draw) : sample n f (mix (inPart 0) d x) = sample n f d := by rw [e, e, randint_inPart]
  simp only [sampleThen, this, part_inPart, if_true, ENNReal.ofReal_mul (p d), mul_assoc]
  --> ⊢ ∫⁻ (e : Draw), ofReal (sample n f d).2 * (ofReal (k (sample n f d).1 (part e 0)).2 * Y (k (sample n f d).1 (part e 0)).1) ∂law ≤ …
  grw [lintegral_const_mul' _ _ (by simp), (law_part 0).lintegral_comp ((h _).1.map fun x => ofReal x.2 * Y x.1).measurable, (h _).4]

#yield
end Lo.Test

end
end

section -- Lo.Encl



/-! The balls of Lo.Ball enclose what they should. -/

noncomputable section
namespace Lo.Test
open Tr Finset

variable {a b : Ball} {x y : ℝ} {n w r i j : ℕ} {d : Dif}

theorem div_bounds (n k : ℕ) : (n / k : ℕ) ≤ (n / k : ℝ) ∧ (n / k : ℝ) ≤ (n / k : ℕ) + 1 :=
  ⟨Nat.cast_div_le, Nat.floor_div_eq_div (K := ℝ) n k ▸ (Nat.lt_floor_add_one _).le⟩

#yield
theorem Dif.real_div (d : Dif) (k : ℕ) : |d.real / k - (d /ᵈ k).real| ≤ 1 := by
  simp only [real_eq, div, sub_div, abs_le]; /-> ⊢ -1 ≤ ↑d.p / ↑k - ↑d.n / ↑k - (↑(d.p / k) - ↑(d.n / k)) ∧ ↑d.p / ↑k - ↑d.n / ↑k - (↑(d.p / k) - ↑(d.n / k)) ≤ 1 -/ constructor <;> linarith [div_bounds d.p k, div_bounds d.n k]

#yield
namespace Ball

theorem dif_eq : a.dif.real = a.mid - 2 ^ 50 := by rw [dif, Dif.real_mk, Nat.cast_pow, Nat.cast_two]

#yield
theorem quot_eq (p : 0 < w) : ∃ z ≤ n, quot n w = 2 ^ 40 * z / w ∧ (2 ^ 40 * z / w < 2 ^ 50 → z = n) := by
  have e (z k) : (iter k (z / w, z % w) fun _ s => (1024 * s.1 + 1024 * s.2 / w, 1024 * s.2 % w)) = (1024 ^ k * z / w, 1024 ^ k * z % w) := by
    generalize 1024 = B
    --> B : ℕ
    --> ⊢ (iter k (z / w, z % w) fun x s => (B * s.1 + B * s.2 / w, B * s.2 % w)) = (B ^ k * z / w, B ^ k * z % w)
    induction k with
    --> ⊢ (iter 0 (z / w, z % w) fun x s => (B * s.1 + B * s.2 / w, B * s.2 % w)) = (B ^ 0 * z / w, B ^ 0 * z % w)
    | zero => simp
    --> ih : (iter k (z / w, z % w) fun x s => (B * s.1 + B * s.2 / w, B * s.2 % w)) = (B ^ k * z / w, B ^ k * z % w)
    --> ⊢ (iter (k + 1) (z / w, z % w) …) = (B ^ (k + 1) * z / w, B ^ (k + 1) * z % w)
    | succ k ih => rw [iter_succ, ih, ← Nat.mul_add_div p, mul_left_comm, ← mul_add, Nat.div_add_mod, Nat.mul_mod_mod, pow_succ', mul_assoc]
  --> e : ∀ (z k : ℕ), (iter k (z / w, z % w) fun x s => (1024 * s.1 + 1024 * s.2 / w, 1024 * s.2 % w)) = (1024 ^ k * z / w, 1024 ^ k * z % w)
  specialize e (w * min (n / w) 1024 + n % w) 4
  --> e : (iter 4 ((w * min (n / w) 1024 + n % w) / w, (w * min (n / w) 1024 + n % w) % w) …) = (1024 ^ 4 * (w * min (n / w) 1024 + n % w) / w, 1024 ^ 4 * (w * min (n / w) 1024 + n % w) % w)
  simq only [div_mod _ (n.mod_lt p)] at e
  --> e : (iter 4 (min (n / w) 1024, n % w) …) = …
  refine ⟨w * min (n / w) 1024 + n % w, by grw [min_le_left, Nat.div_add_mod], by simq only [quot, shared_eq, max_eq_left (b := 1) p, e, Nat.reducePow], fun h => ?_⟩
  --> h : 2 ^ 40 * (w * min (n / w) 1024 + n % w) / w < 2 ^ 50  ⊢ w * min (n / w) 1024 + n % w = n
  rw [Nat.div_lt_iff_lt_mul p] at h
  --> h : 2 ^ 40 * (w * min (n / w) 1024 + n % w) < 2 ^ 50 * w
  obtain k | k := min_choice (n / w) 1024 <;> rw [k] at h ⊢
  --> h : 2 ^ 40 * (w * (n / w) + n % w) < 2 ^ 50 * w;  k : min (n / w) 1024 = n / w
  --> ⊢ w * (n / w) + n % w = n
  exacts [Nat.div_add_mod .., by omega]

#yield
theorem code_lt (r) : code r < 8192 ∧ min r nan ≤ decode (code r) := by
  simq only [code, shared_eq, iter_succ, iter_zero, select_eq, Nat.reduceSub, Nat.reducePow, nan]
  split_ifs <;> simq only [decode, shared_eq, select_eq] <;> split_ifs <;> omega

#yield
namespace Has

theorem congr (h : a ∋ x) (e : x = y) : a ∋ y := e ▸ h

#yield
theorem of (h : r < nan → |(2 : ℝ) ^ 40 * x - d.real| ≤ (r : ℝ)) : of d r ∋ x := .mk fun p => by
  --> ⊢ |2 ^ 40 * x - (Ball.of d r).dif.real| ≤ ↑(Ball.of d r).rad
  obtain ⟨p, e, f⟩ : r < nan ∧ (Ball.of d r).rad = r ∧ (Ball.of d r).mid + d.n = d.p + 2 ^ 50 := by
    simq only [Ball.of, check, shared_eq, select_eq, Dif.enc, Dif.up] at p ⊢; /-> p : (if (min (d.p + 2 ^ 50 - d.n) (2 * 2 ^ 50 - 1) + 1) % 2 ^ 51 < 2 then nan else min r nan) < nan  ⊢ r < nan ∧ (if (min (d.p + 2 ^ 50 - d.n) (2 * 2 ^ 50 - 1) + 1) % 2 ^ 51 < 2 then nan else min r nan) = r ∧ min (d.p + 2 ^ 50 - d.n) (2 * 2 ^ 50 - 1) + d.n = d.p + 2 ^ 50 -/ split_ifs at p ⊢ <;> omega
  rify at f
  --> f : ↑(Ball.of d r).mid + ↑d.n = ↑d.p + 2 ^ 50
  convert h p using 3; /-> ⊢ (Ball.of d r).dif.real = d.real -/ linarith only [f, d.real_eq, @dif_eq (.of d r)]

#yield
theorem fixed : fixed w n ∋ 2 ^ (40 - w) / 2 ^ 40 * n := .mk fun _ => by
  --> ⊢ |2 ^ 40 * (2 ^ (40 - w) / 2 ^ 40 * ↑n) - (Ball.fixed w n).dif.real| ≤ ↑(Ball.fixed w n).rad
  rw [dif_eq, Ball.fixed]; push_cast; /-> ⊢ |2 ^ 40 * (2 ^ (40 - w) / 2 ^ 40 * ↑n) - (1125899906842624 + 2 ^ (40 - w) * ↑n - 2 ^ 50)| ≤ 0 -/ exact abs_nonpos_iff.2 (by ring)

#yield
theorem exact : exact w d ∋ 2 ^ (40 - w) / 2 ^ 40 * d.real := of fun _ => by
  --> ⊢ |2 ^ 40 * (2 ^ (40 - w) / 2 ^ 40 * d.real) - (2 ^ (40 - w) •ᵈ d).real| ≤ ↑0
  push_cast [Dif.real_smul]; /-> ⊢ |2 ^ 40 * (2 ^ (40 - w) / 2 ^ 40 * d.real) - 2 ^ (40 - w) * d.real| ≤ 0 -/ exact abs_nonpos_iff.2 (by ring)

#yield
theorem ratio : ratio w n ∋ w / n := .mk fun _ => by
  --> ⊢ |2 ^ 40 * (↑w / ↑n) - (Ball.ratio w n).dif.real| ≤ ↑(Ball.ratio w n).rad
  have := div_bounds (2 ^ 40 * w) n
  --> this : ↑(2 ^ 40 * w / n) ≤ ↑(2 ^ 40 * w) / ↑n ∧ ↑(2 ^ 40 * w) / ↑n ≤ ↑(2 ^ 40 * w / n) + 1
  rw [dif_eq, Ball.ratio, abs_le]; push_cast [mul_div_assoc] at this ⊢; /-> this : ↑(1099511627776 * w / n) ≤ 1099511627776 * (↑w / ↑n) ∧ 1099511627776 * (↑w / ↑n) ≤ ↑(1099511627776 * w / n) + 1  ⊢ -1 ≤ 2 ^ 40 * (↑w / ↑n) - (1125899906842624 + ↑(1099511627776 * w / n) - 2 ^ 50) ∧ 2 ^ 40 * (↑w / ↑n) - (1125899906842624 + ↑(1099511627776 * w / n) - 2 ^ 50) ≤ 1 -/ constructor <;> linarith

#yield
theorem add (h : a ∋ x) (k : b ∋ y) : a +ᵇ b ∋ x + y := of fun _ => by
  --> ⊢ |2 ^ 40 * (x + y) - (a.dif +ᵈ b.dif).real| ≤ ↑(a.rad + b.rad)
  grw [(Dif.real_ops ..).1, mul_add, add_sub_add_comm, abs_add_le, h.1 (by omega), k.1 (by omega), Nat.cast_add]

#yield
theorem sub (h : a ∋ x) (k : b ∋ y) : a -ᵇ b ∋ x - y := of fun _ => by
  --> ⊢ |2 ^ 40 * (x - y) - (a.dif -ᵈ b.dif).real| ≤ ↑(a.rad + b.rad)
  grw [(Dif.real_ops ..).2.1, mul_sub, sub_sub_sub_comm, abs_sub, h.1 (by omega), k.1 (by omega), Nat.cast_add]

#yield
theorem total {f} {x : ℕ → ℝ} (h : ∀ i ∈ range n, f i ∋ x i) : total n f ∋ ∑ i ∈ range n, x i := of fun p => by
  --> ⊢ |2 ^ 40 * ∑ i ∈ range n, x i - { p := ∑ i ∈ range n, (f i).mid, n := n * 2 ^ 50 }.real| ≤ ↑(∑ i ∈ range n, (f i).rad)
  grw [Nat.cast_sum, ← sum_le_sum fun i q => (h i q).1 (p.trans_le' (single_le_sum_of_canonicallyOrdered (f := (f · |>.rad)) q)), ← abs_sum_le_sum_abs]
  --> ⊢ … ≤ |∑ i ∈ range n, (2 ^ 40 * x i - (f i).dif.real)|
  simq only [dif_eq, Dif.real_mk, sum_sub_distrib, ← mul_sum, sum_const, card_range, nsmul_eq_mul, push_cast, le_rfl]

#yield
theorem size (h : a ∋ x) (p : a.rad < nan) : |(2 : ℝ) ^ 40 * x| ≤ (a.size : ℝ) := by
  grw [Ball.size, Nat.cast_add, Dif.cast_abs, ← h.1 p, ← abs_add_le, add_sub_cancel]

#yield
theorem mul (h : a ∋ x) (k : b ∋ y) : a *ᵇ b ∋ x * y := by
  simq only [Ball.mul, mulMid, mulRad, shared_eq, select_eq, max_lt_iff]
  refine of ?_
  split_ifs with p; swap; /-> p : ¬(a.rad < nan ∧ b.rad < nan)  ⊢ nan < nan → |2 ^ 40 * (x * y) - ({ p := a.mid / 2 ^ 20, n := 2 ^ 30 } *ᵈ { p := b.mid / 2 ^ 20, n := 2 ^ 30 } +ᵈ ((a.mid % 2 ^ 20) •ᵈ { p := b.mid / 2 ^ 20, n := 2 ^ 30 } +ᵈ (b.mid % 2 ^ 20) •ᵈ { p := a.mid / 2 ^ 20, n := 2 ^ 30 }) /ᵈ 2 ^ 20).real| ≤ ↑nan -/ exact (lt_irrefl _ · |>.elim)
  --> p : a.rad < nan ∧ b.rad < nan
  --> ⊢ ((a.size / 2 ^ 28 + 1) * b.rad + (b.size / 2 ^ 28 + 1) * a.rad) / 4096 + 3 < nan → |2 ^ 40 * (x * y) - ({ p := a.mid / 2 ^ 20, n := 2 ^ 30 } *ᵈ { p := b.mid / 2 ^ 20, n := 2 ^ 30 } +ᵈ ((a.mid % 2 ^ 20) •ᵈ { p := b.mid / 2 ^ 20, n := 2 ^ 30 } +ᵈ (b.mid % 2 ^ 20) •ᵈ { p := a.mid / 2 ^ 20, n := 2 ^ 30 }) /ᵈ 2 ^ 20).real| ≤ ↑(((a.size / 2 ^ 28 + 1) * b.rad + (b.size / 2 ^ 28 + 1) * a.rad) / 4096 + 3)
  rintro -
  --> ⊢ |2 ^ 40 * (x * y) - ({ p := a.mid / 2 ^ 20, n := 2 ^ 30 } *ᵈ { p := b.mid / 2 ^ 20, n := 2 ^ 30 } +ᵈ ((a.mid % 2 ^ 20) •ᵈ { p := b.mid / 2 ^ 20, n := 2 ^ 30 } +ᵈ (b.mid % 2 ^ 20) •ᵈ { p := a.mid / 2 ^ 20, n := 2 ^ 30 }) /ᵈ 2 ^ 20).real| ≤ ↑(((a.size / 2 ^ 28 + 1) * b.rad + (b.size / 2 ^ 28 + 1) * a.rad) / 4096 + 3)
  refine (abs_sub_le _ (a.dif.real * b.dif.real / 2 ^ 40) _).trans <| (add_le_add (b := (a.size * b.rad + b.size * a.rad : ℝ) / 2 ^ 40) (d := 1 + 1) ?_ ?_).trans ?_
  --> ⊢ |2 ^ 40 * (x * y) - a.dif.real * b.dif.real / 2 ^ 40| ≤ (↑a.size * ↑b.rad + ↑b.size * ↑a.rad) / 2 ^ 40
  · grw [← h.size p.1, ← k.1 p.2, ← h.1 p.1, ← show b.dif.abs ≤ b.size from le_self_add, Dif.cast_abs, ← abs_mul, ← abs_mul, ← abs_add_le,
      le_div_iff₀ (by simp), ← abs_of_pos (show (0 : ℝ) < 2 ^ 40 by simp), ← abs_mul, abs_pow, abs_two]
    --> ⊢ |(2 ^ 40 * (x * y) - a.dif.real * b.dif.real / 2 ^ 40) * 2 ^ 40| ≤ |2 ^ 40 * x * (2 ^ 40 * y - b.dif.real) + b.dif.real * (2 ^ 40 * x - a.dif.real)|
    exact (congrArg _ (by ring)).le
  --> ⊢ |a.dif.real * b.dif.real / 2 ^ 40 - …| ≤ 1 + 1
  · have e (n : ℕ) : ∃ l ∈ Set.Icc (0 : ℝ) 1, (n % 2 ^ 20 : ℕ) = 2 ^ 20 * l ∧ n = 2 ^ 20 * ((n / 2 ^ 20 : ℕ) + l) :=
      ⟨(n % 2 ^ 20 : ℕ) / 2 ^ 20, unitInterval.div_mem (by simp) (by simp) (mod_cast (n.mod_lt (by simp)).le), by ring, by
        --> n : ℕ  ⊢ ↑n = 2 ^ 20 * (↑(n / 2 ^ 20) + ↑(n % 2 ^ 20) / 2 ^ 20)
        have := n.div_add_mod (2 ^ 20); generalize n / _ = a, n % _ = b at this; subst n; push_cast; /-> h : a✝ ∋ x;  k : b✝ ∋ y;  p : a✝.rad < nan ∧ b✝.rad < nan;  a b : ℕ  ⊢ 1048576 * ↑a + ↑b = 2 ^ 20 * (↑a + ↑b / 2 ^ 20) -/ ring⟩
    obtain ⟨u, U, e1, e2⟩ := e a.mid
    --> u : ℝ;  U : u ∈ Set.Icc 0 1;  e1 : ↑(a.mid % 2 ^ 20) = 2 ^ 20 * u
    --> e2 : ↑a.mid = 2 ^ 20 * (↑(a.mid / 2 ^ 20) + u)
    obtain ⟨v, V, e3, e4⟩ := e b.mid
    --> v : ℝ;  V : v ∈ Set.Icc 0 1;  e3 : ↑(b.mid % 2 ^ 20) = 2 ^ 20 * v
    --> e4 : ↑b.mid = 2 ^ 20 * (↑(b.mid / 2 ^ 20) + v)
    have ⟨U, V⟩ := unitInterval.mul_mem U V
    --> U : 0 ≤ u * v;  V : u * v ≤ 1
    grw [← add_le_add ((abs_of_nonneg U).trans_le V) (Dif.real_div ((a.mid % 2 ^ 20) •ᵈ ⟨b.mid / 2 ^ 20, 2 ^ 30⟩ +ᵈ (b.mid % 2 ^ 20) •ᵈ ⟨a.mid / 2 ^ 20, 2 ^ 30⟩) (2 ^ 20)), ← abs_add_le]
    --> ⊢ … ≤ |u * v + (((a.mid % 2 ^ 20) •ᵈ { p := b.mid / 2 ^ 20, n := 2 ^ 30 } +ᵈ (b.mid % 2 ^ 20) •ᵈ { p := a.mid / 2 ^ 20, n := 2 ^ 30 }).real / ↑(2 ^ 20) - (((a.mid % 2 ^ 20) •ᵈ { p := b.mid / 2 ^ 20, n := 2 ^ 30 } +ᵈ (b.mid % 2 ^ 20) •ᵈ { p := a.mid / 2 ^ 20, n := 2 ^ 30 }) /ᵈ 2 ^ 20).real)|
    simq only [Dif.real_ops, Dif.real_smul, dif_eq, Dif.real_mk, e1, e2, e3, e4]
    exact (congrArg _ (by push_cast; ring)).le
  --> ⊢ (↑a.size * ↑b.rad + ↑b.size * ↑a.rad) / 2 ^ 40 + (1 + 1) ≤ …
  have e (n : ℕ) : (n : ℝ) ≤ 2 ^ 28 * (n / 2 ^ 28 + 1 : ℕ) := mod_cast (Nat.lt_mul_div_succ _ (by simp)).le
  grw [e a.size, e b.size, Nat.cast_add _ 3, ← sub_le_iff_le_add.2 (div_bounds _ 4096).2]; push_cast; /-> ⊢ (2 ^ 28 * (↑(a.size / 268435456) + 1) * ↑b.rad + 2 ^ 28 * (↑(b.size / 268435456) + 1) * ↑a.rad) / 2 ^ 40 + (1 + 1) ≤ ((↑(a.size / 268435456) + 1) * ↑b.rad + (↑(b.size / 268435456) + 1) * ↑a.rad) / 4096 - 1 + 3 -/ linarith only

#yield
theorem lo (h : a ∋ x) : a.lo ≤ 2 ^ 40 * max 0 x := by
  rw [Ball.lo, select_eq]; split_ifs with p; swap; /-> p : ¬a.rad < nan  ⊢ ↑0 ≤ 2 ^ 40 * max 0 x -/ simp
  --> p : a.rad < nan  ⊢ ↑(a.mid - (2 ^ 50 + a.rad)) ≤ 2 ^ 40 * max 0 x
  refine (Dif.cast_nat ⟨_, _⟩).trans_le (max_le ?_ (by simp))
  --> ⊢ { p := a.1, n := 2 ^ 50 + a.rad }.real ≤ 2 ^ 40 * max 0 x
  push_cast [Dif.real_mk]; /-> ⊢ ↑a.1 - (1125899906842624 + ↑a.rad) ≤ 2 ^ 40 * max 0 x -/ linarith [abs_le.1 (h.1 p), a.dif_eq, le_max_right 0 x]

#yield
theorem hi (h : a ∋ x) (p : a.rad < nan) : 2 ^ 40 * max 0 x ≤ a.hi := by
  rw [mul_max_of_nonneg _ _ (by simp), max_comm]
  --> ⊢ max (2 ^ 40 * x) (2 ^ 40 * 0) ≤ ↑a.hi
  refine (max_le_max ?_ (by simp)).trans (Dif.cast_nat ⟨_, _⟩).ge
  --> ⊢ 2 ^ 40 * x ≤ { p := a.mid + a.rad, n := 2 ^ 50 }.real
  push_cast [Dif.real_mk]; /-> ⊢ 2 ^ 40 * x ≤ ↑a.mid + ↑a.rad - 1125899906842624 -/ linarith [abs_le.1 (h.1 p), a.dif_eq]

#yield
theorem div (h : a ∋ x) (k : b ∋ y) : a.div b ∋ max 0 (x / y) := by
  rw [Ball.div]; refine of ?_
  --> ⊢ (if a.rad < nan ∧ 0 < b.lo ∧ quot a.hi b.lo + 1 < 2 ^ 50 then (quot a.hi b.lo + 1 + 1 - quot a.lo b.hi) / 2 else nan) < nan → |2 ^ 40 * max 0 (x / y) - { p := (quot a.lo b.hi + (quot a.hi b.lo + 1)) / 2, n := 0 }.real| ≤ ↑(if a.rad < nan ∧ 0 < b.lo ∧ quot a.hi b.lo + 1 < 2 ^ 50 then (quot a.hi b.lo + 1 + 1 - quot a.lo b.hi) / 2 else nan)
  split_ifs with p; swap; /-> p : ¬(a.rad < nan ∧ 0 < b.lo ∧ quot a.hi b.lo + 1 < 2 ^ 50)  ⊢ nan < nan → … ≤ ↑nan -/ exact (lt_irrefl _ · |>.elim)
  --> p : a.rad < nan ∧ 0 < b.lo ∧ quot a.hi b.lo + 1 < 2 ^ 50  ⊢ … < nan → … ≤ ↑(… / 2)
  obtain ⟨p, q, l⟩ := p
  --> p : a.rad < nan;  q : 0 < b.lo;  l : quot a.hi b.lo + 1 < 2 ^ 50
  have u := k.hi (by rw [Ball.lo, select_eq] at q; /-> q : 0 < if b.rad < nan then b.mid - (2 ^ 50 + b.rad) else 0  ⊢ b.rad < nan -/ exact (ite_ne_right_iff.1 q.ne').1)
  --> u : 2 ^ 40 * max 0 y ≤ ↑b.hi
  have v := k.lo
  --> v : ↑b.lo ≤ 2 ^ 40 * max 0 y
  have y0 : 0 < y := by simpa using (Nat.cast_pos.2 q).trans_le v
  rw [max_eq_right y0.le] at u v
  --> u : 2 ^ 40 * y ≤ ↑b.hi;  v : ↑b.lo ≤ 2 ^ 40 * y
  obtain ⟨z, Z, e, -⟩ := quot_eq (n := a.lo) (Nat.cast_pos.1 (u.trans_lt' (by positivity)))
  --> z : ℕ;  Z : z ≤ a.lo;  e : quot a.lo b.hi = 2 ^ 40 * z / b.hi
  obtain ⟨_, -, f, g⟩ := quot_eq (n := a.hi) q
  --> f : quot a.hi b.lo = 2 ^ 40 * w✝ / b.lo;  g : 2 ^ 40 * w✝ / b.lo < 2 ^ 50 → w✝ = a.hi
  rw [g (by omega)] at f
  --> f : quot a.hi b.lo = 2 ^ 40 * a.hi / b.lo
  have : quot a.lo b.hi ≤ 2 ^ 40 * max 0 (x / y) ∧ 2 ^ 40 * max 0 (x / y) ≤ (quot a.hi b.lo + 1 : ℕ) := by
    grw [e, f, Nat.cast_succ, ← (div_bounds ..).2, Nat.cast_div_le, Z, Nat.cast_mul, Nat.cast_mul, h.lo, ← h.hi p, ← u, v, ← zero_div y, max_div_div_right y0.le, zero_div]
    --> ⊢ ↑(2 ^ 40) * (2 ^ 40 * max 0 x) / (2 ^ 40 * y) ≤ 2 ^ 40 * (max 0 x / y) ∧ 2 ^ 40 * (max 0 x / y) ≤ ↑(2 ^ 40) * (2 ^ 40 * max 0 x) / (2 ^ 40 * y)
    constructor <;> exact le_of_eq (by push_cast; ring)
  generalize quot a.lo _ = i, quot a.hi _ + 1 = j at this
  --> i j : ℕ;  this : ↑i ≤ 2 ^ 40 * max 0 (x / y) ∧ 2 ^ 40 * max 0 (x / y) ≤ ↑j
  --> ⊢ (j + 1 - i) / 2 < nan → |2 ^ 40 * max 0 (x / y) - { p := (i + j) / 2, n := 0 }.real| ≤ ↑((j + 1 - i) / 2)
  clear * - this
  have l : (i + j) / 2 ≤ i + (j + 1 - i) / 2 ∧ j ≤ (i + j) / 2 + (j + 1 - i) / 2 := by omega
  simp only [← Nat.cast_le (α := ℝ), Nat.cast_add] at l
  --> l : ↑((i + j) / 2) ≤ ↑i + ↑((j + 1 - i) / 2) ∧ ↑j ≤ ↑((i + j) / 2) + ↑((j + 1 - i) / 2)
  rw [Dif.real_mk, abs_le, Nat.cast_zero]; intro; /-> a✝ : (j + 1 - i) / 2 < nan  ⊢ -↑((j + 1 - i) / 2) ≤ 2 ^ 40 * max 0 (x / y) - (↑((i + j) / 2) - 0) ∧ 2 ^ 40 * max 0 (x / y) - (↑((i + j) / 2) - 0) ≤ ↑((j + 1 - i) / 2) -/ constructor <;> linarith

#yield
theorem div' (h : a ∋ x) (k : b ∋ y) (p : 0 ≤ x / y) : a.div b ∋ x / y := (h.div k).congr (max_eq_right p)

#yield
theorem inv (h : a ∋ x) (p : 0 ≤ x) : (Ball.fixed 0 1).div a ∋ x⁻¹ := (fixed.div' h (by positivity)).congr (by simp)

#yield
theorem clamp (h : a ∋ max 0 x) : a.clamp ∋ max 0 (min 1 x) := .mk fun _ => by
  --> ⊢ |2 ^ 40 * max 0 (min 1 x) - a.clamp.dif.real| ≤ ↑a.clamp.rad
  have e : a.clamp.dif.real = min (max a.dif.real 0) (2 ^ 40) := by
    rw [← Dif.cast_nat, dif_eq]; /-> ⊢ ↑a.clamp.mid - 2 ^ 50 = min (↑a.dif.nat) (2 ^ 40) -/ simq only [Ball.clamp, Dif.nat, dif, push_cast, add_sub_cancel_left]
  rw [e, max_min_distrib_left, max_eq_right zero_le_one, min_comm, mul_min_of_nonneg _ _ (by simp), mul_one]
  --> ⊢ |min (2 ^ 40 * max 0 x) (2 ^ 40) - min (max a.dif.real 0) (2 ^ 40)| ≤ ↑a.clamp.rad
  simq only [Ball.clamp, select_eq]; split_ifs with p; swap
  --> p : ¬a.rad < nan  ⊢ |min (2 ^ 40 * max 0 x) (2 ^ 40) - min (max a.dif.real 0) (2 ^ 40)| ≤ ↑(2 ^ 40)
  · apply abs_sub_le_of_nonneg_of_le <;> norm_num
  --> p : a.rad < nan
  --> ⊢ |min (2 ^ 40 * max 0 x) (2 ^ 40) - min (max a.dif.real 0) (2 ^ 40)| ≤ ↑(a.rad - (a.mid - (2 ^ 50 + 2 ^ 40)))
  have k (u d r M : ℝ) (p : 0 ≤ u ∧ 0 ≤ M) (h : |u - d| ≤ r) : |min u M - min (max d 0) M| ≤ max (r - max (d - M) 0) 0 := by
    clear * - p h; rw [abs_le] at h ⊢; /-> h : -r ≤ u - d ∧ u - d ≤ r  ⊢ -max (r - max (d - M) 0) 0 ≤ min u M - min (max d 0) M ∧ min u M - min (max d 0) M ≤ max (r - max (d - M) 0) 0 -/ grind
  have c (a b : ℕ) : (a - b : ℕ) = max (a - b : ℝ) 0 := Dif.real_mk ▸ Dif.cast_nat ⟨a, b⟩
  grw [k _ _ _ _ (by simp) (h.1 p)]; /-> ⊢ max (↑a.rad - max (a.dif.real - 2 ^ 40) 0) 0 ≤ ↑(a.rad - (a.mid - (2 ^ 50 + 2 ^ 40))) -/ simq only [c, dif_eq, sub_sub, Nat.cast_add, Nat.cast_pow, Nat.cast_ofNat, le_rfl]

#yield
theorem sqrt (h : a ∋ x) : a.sqrt ∋ √x := by
  rw [Ball.sqrt]
  generalize e : max _ (2 ^ 40) = n
  --> n : ℕ
  --> e : max ((2 ^ 19 * iter 3 (2 ^ 20 + a.lo % 2 ^ 44 / 2 ^ 22) fun x y => (y + a.lo % 2 ^ 44 / y) / 2) + 2 ^ 19 * (a.lo % 2 ^ 44) / iter 3 (2 ^ 20 + a.lo % 2 ^ 44 / 2 ^ 22) fun x y => (y + a.lo % 2 ^ 44 / y) / 2) (2 ^ 40) = n
  --> ⊢ Ball.of (Ball.fixed 40 n).dif (a -ᵇ Ball.fixed 40 n *ᵇ Ball.fixed 40 n).size ∋ √x
  have k : Ball.fixed 40 n ∋ n / 2 ^ 40 := fixed.congr (by ring)
  replace e : (1 : ℝ) ≤ n / 2 ^ 40 := (one_le_div (by simp)).2 (mod_cast e ▸ le_max_right ..)
  refine of fun p => le_trans ?_ ((h.sub (k.mul k)).size (le_add_self.trans_lt p))
  --> p : (a -ᵇ Ball.fixed 40 n *ᵇ Ball.fixed 40 n).size < nan
  --> ⊢ |2 ^ 40 * √x - (Ball.fixed 40 n).dif.real| ≤ |2 ^ 40 * (x - ↑n / 2 ^ 40 * (↑n / 2 ^ 40))|
  rw [← sub_eq_zero.1 (abs_nonpos_iff.1 ((k.1 (by decide : 0 < nan)).trans_eq Nat.cast_zero)), ← mul_sub, abs_mul, abs_mul]
  --> ⊢ |2 ^ 40| * |√x - ↑n / 2 ^ 40| ≤ |2 ^ 40| * |x - ↑n / 2 ^ 40 * (↑n / 2 ^ 40)|
  gcongr _ * ?_
  --> ⊢ |√x - ↑n / 2 ^ 40| ≤ |x - ↑n / 2 ^ 40 * (↑n / 2 ^ 40)|
  generalize (n / 2 ^ 40 : ℝ) = y at e
  --> y : ℝ;  e : 1 ≤ y  ⊢ |√x - y| ≤ |x - y * y|
  refine (le_mul_of_one_le_left (abs_nonneg _) (le_abs.2 (.inl (le_add_of_nonneg_of_le x.sqrt_nonneg e)))).trans ?_
  --> ⊢ |√x + y| * |√x - y| ≤ |x - y * y|
  grw [← abs_mul, ← mul_self_sub_mul_self, ← sq, Real.sq_sqrt', ← abs_max_sub_max_le_abs x _ 0, max_eq_left (mul_self_nonneg y)]

#yield
end Has

namespace Has

theorem pack (h : a ∋ x) : unpack a.pack ∋ x := by
  have ⟨p, q⟩ := code_lt a.rad
  --> p : code a.rad < 8192;  q : min a.rad nan ≤ decode (code a.rad)
  simq only [unpack, Ball.pack, div_mod _ p]
  --> ⊢ { mid := a.mid, rad := decode (code a.rad) } ∋ x
  generalize decode _ = r at q
  --> r : ℕ;  q : min a.rad nan ≤ r  ⊢ { mid := a.mid, rad := r } ∋ x
  exact ⟨fun p : r < _ => (h.1 (by omega)).trans (Nat.cast_le.2 (by omega : _ ≤ r))⟩

#yield
theorem cond {c} [Decidable c] {a b} (h : c → a () ∋ x) (k : ¬c → b () ∋ x) : cond c a b ∋ x := by
  rw [Ball.cond]; split_ifs with p
  --> p : c  ⊢ unpack (a ()).pack ∋ x
  exacts [(h p).pack, (k p).pack]

#yield
theorem table {f} (h : f i ∋ x) : table n f i ∋ x := by rw [Ball.table, tab_eq]; /-> ⊢ (fun i => unpack (f i).pack) i ∋ x -/ exact h.pack

#yield
theorem table2 {f : ℕ → ℕ → _} (h : f i j ∋ x) : table2 n w f i j ∋ x := by rw [Ball.table2, tab2_eq]; /-> ⊢ (fun i j => unpack (f i j).pack) i j ∋ x -/ exact h.pack

#yield
theorem memo {r : Rows} {f : ℕ → ℕ → _} (g : r.Good) (p : j < 65536) (h : f i j ∋ x) : memo r f i j ∋ x := by
  simq only [Ball.memo, g.memo, Nat.mod_eq_of_lt p]; /-> ⊢ unpack (f i j).pack ∋ x -/ exact h.pack

#yield
theorem search : unpack (search x n) ∋ x := by
  have h {m : ℕ} (p : |1099511627776 * x + 1125899906842624 - m| < 0.501) : ⟨m, 1⟩ ∋ x := .mk fun _ => by
    --> m : ℕ;  p : |1099511627776 * x + 1125899906842624 - ↑m| < 0.501
    --> x✝ : { mid := m, rad := 1 }.rad < nan
    --> ⊢ |2 ^ 40 * x - { mid := m, rad := 1 }.dif.real| ≤ ↑{ mid := m, rad := 1 }.rad
    rw [dif_eq, abs_le, Nat.cast_one]; /-> ⊢ -1 ≤ 2 ^ 40 * x - (↑{ mid := m, rad := 1 }.mid - 2 ^ 50) ∧ 2 ^ 40 * x - (↑{ mid := m, rad := 1 }.mid - 2 ^ 50) ≤ 1 -/ constructor <;> linarith [abs_lt.1 p]
  simq only [Ball.search, shared_eq]
  generalize slow (_ : ℕ) = m
  --> m : ℕ
  --> ⊢ unpack (if |1099511627776 * x + 1125899906842624 - ↑n| < 0.501 then { mid := n, rad := 1 }.pack else { mid := m, rad := if |1099511627776 * x + 1125899906842624 - ↑m| < 0.501 then 1 else nan }.pack) ∋ x
  split_ifs with p q
  --> p : |1099511627776 * x + 1125899906842624 - ↑n| < 0.501  ⊢ unpack { mid := n, rad := 1 }.pack ∋ x
  exacts [(h p).pack, (h q).pack, pack ⟨(lt_irrefl _ · |>.elim)⟩]

#yield
theorem real : real x ∋ x := search

#yield
theorem reals {f} (p : j < w) : reals n w f i j ∋ f i j := by
  simq only [Ball.reals, tape_eq]; rw [fix_eq, (div_mod _ p).1, (div_mod _ p).2]; /-> ⊢ unpack (Ball.search (f i j) (if w * i + j < w then 2 ^ 50 else cut (w * i + j) (fix fun T i => Ball.search (f (i / w) (i % w)) (if i < w then 2 ^ 50 else T (i - w) / 8192)) (w * i + j - w) / 8192)) ∋ f i j -/ exact search

#yield
theorem exp (h : a ∋ x) : a.exp ∋ Real.exp (64 * x) := by
  unfold Ball.exp; extract_lets r e
  --> r e : Ball  ⊢ (iter 6 e fun x e => e *ᵇ e) +ᵇ Ball.ratio 0 1 ∋ Real.exp (64 * x)
  have k : r ∋ max x (-5 / 8) := .mk fun p => by
    --> p : r.rad < nan  ⊢ |2 ^ 40 * max x (-5 / 8) - r.dif.real| ≤ ↑r.rad
    grw [← h.1 p, ← abs_max_sub_max_le_abs (_ * x) _ (-5 * 2 ^ 37), mul_max_of_nonneg _ _ (by simp), dif_eq, dif_eq, Nat.cast_max, ← max_sub_sub_right (a.mid : ℝ)]; /-> ⊢ |max (2 ^ 40 * x) (2 ^ 40 * (-5 / 8)) - max (↑a.mid - 2 ^ 50) (↑(2 ^ 50 - 5 * 2 ^ 37) - 2 ^ 50)| ≤ |max (2 ^ 40 * x) (-5 * 2 ^ 37) - max (↑a.mid - 2 ^ 50) (-5 * 2 ^ 37)| -/ norm_num
  clear_value r
  suffices e ∋ (max x (-5 / 8)).exp by
    --> this : e ∋ Real.exp (max x (-5 / 8))
    clear_value e
    have s (n) : iter n e (fun _ e => e *ᵇ e) ∋ Real.exp (2 ^ n * max x (-5 / 8)) := by
      induction n with
      --> ⊢ (iter 0 e fun x e => e *ᵇ e) ∋ Real.exp (2 ^ 0 * max x (-5 / 8))
      | zero => rwa [iter_zero, pow_zero, one_mul]
      --> ih : (iter n e fun x e => e *ᵇ e) ∋ Real.exp (2 ^ n * max x (-5 / 8))
      --> ⊢ (iter (n + 1) e fun x e => e *ᵇ e) ∋ Real.exp (2 ^ (n + 1) * max x (-5 / 8))
      | succ n ih => rw [iter_succ]; ball []; rw [← Real.exp_add]; congr 1; /-> ⊢ 2 ^ n * max x (-5 / 8) + 2 ^ n * max x (-5 / 8) = 2 ^ (n + 1) * max x (-5 / 8) -/ ring
    --> s : ∀ (n : ℕ), (iter n e fun x e => e *ᵇ e) ∋ Real.exp (2 ^ n * max x (-5 / 8))
    refine ((s 6).add ⟨fun _ => ?_⟩).congr (add_sub_cancel ..)
    --> x✝ : (Ball.ratio 0 1).rad < nan
    --> ⊢ |2 ^ 40 * (Real.exp (64 * x) - Real.exp (2 ^ 6 * max x (-5 / 8))) - (Ball.ratio 0 1).dif.real| ≤ ↑(Ball.ratio 0 1).rad
    obtain p | p := le_total x (-5 / 8) <;> simq only [max_eq_left, max_eq_right, p] <;> norm_num [Ball.ratio, dif_eq]
    --> p : x ≤ -5 / 8  ⊢ 1099511627776 * |Real.exp (64 * x) - Real.exp (-40)| ≤ 1
    grw [abs_of_nonpos (by simp; linarith), ← Real.exp_pos (64 * x), Real.exp_neg, ← Real.exp_one_rpow 40, ← Real.exp_one_gt_two]; /-> ⊢ 1099511627776 * -(0 - (2 ^ 40)⁻¹) ≤ 1 -/ norm_num
  generalize max x _ = y at k
  --> y : ℝ;  k : r ∋ y  ⊢ e ∋ Real.exp y
  let θ := (y.exp - ∑ i ∈ range 6, y ^ i / i.factorial) / y ^ 6
  have : ⟨2 ^ 50, select r.size (2 ^ 40) (2 ^ 31) nan⟩ ∋ θ := by
    rw [select_eq]; split_ifs with p; swap; /-> p : ¬r.size < 2 ^ 40  ⊢ { mid := 2 ^ 50, rad := nan } ∋ θ -/ exact ⟨(lt_irrefl _ · |>.elim)⟩
    --> p : r.size < 2 ^ 40  ⊢ { mid := 2 ^ 50, rad := 2 ^ 31 } ∋ θ
    have l := k.size (le_add_self.trans_lt (p.trans (by decide)))
    --> l : |2 ^ 40 * y| ≤ ↑r.size
    grw [p] at l
    --> l : |2 ^ 40 * y| < ↑(2 ^ 40)
    have := div_le_of_le_mul₀ (by simp) (by positivity) ((y.exp_bound (n := 6) (by norm_num at l; exact l.le) (by simp)).trans_eq (mul_comm ..))
    --> this : |Real.exp y - ∑ m ∈ range 6, y ^ m / ↑m.factorial| / |y| ^ 6 ≤ ↑(Nat.succ 6) / (↑(Nat.factorial 6) * ↑6)
    rw [pow_abs, ← abs_div] at this
    --> this : |(Real.exp y - ∑ m ∈ range 6, y ^ m / ↑m.factorial) / y ^ 6| ≤ ↑(Nat.succ 6) / (↑(Nat.factorial 6) * ↑6)
    change |θ| ≤ _ at this
    --> this : |θ| ≤ ↑(Nat.succ 6) / (↑(Nat.factorial 6) * ↑6)
    exact ⟨fun _ => by norm_num [dif_eq, Nat.factorial] at this ⊢; /-> x✝ : { mid := 2 ^ 50, rad := 2 ^ 31 }.rad < nan;  this : |θ| ≤ 7 / 4320  ⊢ 1099511627776 * |θ| ≤ 2147483648 -/ linarith⟩
  have E : θ * y ^ 6 = _ := div_mul_cancel_of_imp (by simp +contextual [sum_range_succ])
  --> E : θ * y ^ 6 = Real.exp y - ∑ i ∈ range 6, y ^ i / ↑i.factorial
  simq only [e, iter_succ, iter_zero, Nat.reduceSub]
  --> ⊢ Ball.ratio 1 1 +ᵇ r *ᵇ (Ball.ratio 1 ((0 + 1) * 1) +ᵇ r *ᵇ (Ball.ratio 1 ((1 + 1) * ((0 + 1) * 1)) +ᵇ r *ᵇ (Ball.ratio 1 ((2 + 1) * ((1 + 1) * ((0 + 1) * 1))) +ᵇ r *ᵇ (Ball.ratio 1 ((3 + 1) * ((2 + 1) * ((1 + 1) * ((0 + 1) * 1)))) +ᵇ r *ᵇ (Ball.ratio 1 ((4 + 1) * ((3 + 1) * ((2 + 1) * ((1 + 1) * ((0 + 1) * 1))))) +ᵇ r *ᵇ { mid := 2 ^ 50, rad := select r.size (2 ^ 40) (2 ^ 31) nan }))))) ∋ Real.exp y
  clear e; clear_value θ
  ball []; norm_num [sum_range_succ, Nat.factorial] at E ⊢; /-> E : θ * y ^ 6 = Real.exp y - (1 + y + y ^ 2 / 2 + y ^ 3 / 6 + y ^ 4 / 24 + y ^ 5 / 120)  ⊢ 1 + y * (1 + y * (1 / 2 + y * (1 / 6 + y * (1 / 24 + y * (1 / 120 + y * θ))))) = Real.exp y -/ linear_combination E

#yield
end Lo.Test.Ball.Has

end
end

section -- Lo.Local



/-! All that the proof knows about the black boxes of Lo.View and Lo.Guess. -/

noncomputable section
namespace Lo.Test
open Tr Finset

variable {G g j left time : ℕ} {R : ℕ → Rec} {t : Tabs} {c : Ctx}

theorem words_eq : let A := words G R; let R := R g
    A.cnt g = (if R.ok = 0 then 0 else R.cnt) ∧ A.hid g = (if R.ok = 0 then 0 else R.pos R.hid) ∧ A.dim g = R.len ∧
    A.noise g = (fun l w => if w < 3 * R.len then if l < 15 then R.xi l w else R.Y w else 0) ∧
    ∀ j, let i := A.idx g j; let j := j % 65536; A.own i = g ∧ A.pos i = R.pos j ∧ A.lg i = R.lg j ∧ A.raw i = R.raw j (R.key j) ∧
      A.digit i = R.digit j (R.key j) ∧ A.gram i = fun e => let s := gram R.len (R.digit j (R.key j))
        ifLe (e % 2) 0 ⟨s (e / 2 % 2) % 2 ^ 32, 0⟩ ⟨s 0 / 2 ^ 32, 2 ^ 26 * R.len⟩ := by
  simq only [words, ← Rec.len.eq_1, slow_eq, tab_eq, shared_eq, grid_eq, select_eq, rows_good _, Nat.reduceMod, Nat.reduceLT, ↓reduceIte, and_self, implies_true]

#yield
theorem words_dot {c Y y} : (words G R).dot ((words G R).idx g j) c Y y =
    .macs (R g).len (2 ^ 61) 12 (bias (min c 1)) Y (chunk ((R g).digit (j % 65536) ((R g).key (j % 65536))) (min c 1)) fun h => (y 11 (12 * min h 3) · % 2 ^ 45) := by
  have (h) (p : h ∈ range (R g).len) : min h 3 = h := by rw [mem_range, Rec.len] at p; /-> p : h < min (if (R g).ok = 0 then 0 else (R g).dim / 12) 4 -/ omega
  simq +contextual only [Words.dot, words_eq, switch_eq, Dif.macs, this]

#yield
theorem bias_le (c) : bias c ≤ 2048 := by rw [bias, ifLe_eq]; /-> ⊢ (if c ≤ 0 then 2048 else 512) ≤ 2048 -/ split <;> omega

#yield
namespace Rec.Raw
variable {c e a : ℕ} {S : Rec}

theorem cnt (h : S.Raw) : S.cnt ≤ 65536 := h.1
#yield
theorem gain (h : S.Raw) : type_of% (h.2.2 j c).2.2 := (h.2.2 j c).2.2
#yield
theorem zero (h : S.Raw) (p : S.dim ≤ a) : S.vec j c a = 2048 := ((h.2.2 j c).2.1 a).trans (if_neg p.not_gt)
#yield
theorem dim (h : S.Raw) (o : S.ok ≠ 0) : 12 * S.len = S.dim := by have := h.2.1; rw [len, if_neg o]; /-> this : S.dim ≤ 48 ∧ 12 ∣ S.dim  ⊢ 12 * min (S.dim / 12) 4 = S.dim -/ omega

#yield
theorem lt (h : S.Raw) : S.vec j c a < 4096 := by
  have := (h.2.2 j c).1 (a / 3) (a % 3)
  --> this : S.digit j (S.key j) c (a / 3) (a % 3) < 2 * bias c
  simq only [(h.2.2 j c).2.1, bias, ifLe_eq] at this ⊢; /-> this : S.digit j (S.key j) c (a / 3) (a % 3) < 2 * if c ≤ 0 then 2048 else 512  ⊢ (if a < S.dim then S.digit j (S.key j) c (a / 3) (a % 3) + if c ≤ 0 then 0 else 1536 else 2048) < 4096 -/ split_ifs at this ⊢ <;> omega

#yield
theorem chunk (h : S.Raw) (o : S.ok ≠ 0) (p : e ∈ range S.len) (q : a ∈ range 12) : (chunk (S.digit j (S.key j)) c e a - bias c : ℝ) = S.vec j c (12 * e + a) - 2048 := by
  rw [mem_range] at p q
  --> p : e < S.len;  q : a < 12
  rw [(h.2.2 j c).2.1, ← h.dim o, if_pos (by omega), show 12 * e = 3 * (4 * e) by ring, Nat.mul_add_div three_pos, Nat.mul_add_mod, Test.chunk, bias, ifLe_eq, ifLe_eq]
  --> ⊢ ↑(S.digit j (S.key j) c (4 * e + a / 3) (a % 3)) - ↑(if c ≤ 0 then 2048 else 512) = ↑(S.digit j (S.key j) c (4 * e + a / 3) (a % 3) + if c ≤ 0 then 0 else 1536) - 2048
  split <;> push_cast <;> ring

#yield
theorem sum (h : S.Raw) (o : S.ok ≠ 0) (z : ℕ → ℝ) : ∑ a ∈ range 48, (S.vec j c a - 2048) * z a = ∑ e ∈ range S.len, ∑ a ∈ range 12, (S.vec j c (12 * e + a) - 2048) * z (12 * e + a) := by
  rw [eventually_constant_sum (fun a p => by simp [h.zero p]) h.2.1.1, ← h.dim o, sum_mul_range]

#yield
variable (h : (R g).Raw) (o : (R g).ok ≠ 0) (p : j < 65536)
include h o p

theorem dot (l : c < 2) (y : Line) (z : ℕ → ℕ) (e : ∀ h < 4, ∀ k < 12, y 11 (12 * h) k % 2 ^ 45 = z (12 * h + k)) :
    ((words G R).dot ((words G R).idx g j) c (2 ^ 44) y).real = ∑ a ∈ range 48, ((R g).vec j c a - 2048 : ℝ) * (z a - 2 ^ 44) := by
  rw [words_dot, Nat.mod_eq_of_lt p, min_eq_left (by omega), Dif.real_macs (x := Test.chunk _ _) (by decide) (fun _ _ => (h.2.2 ..).1 ..) (by omega) (by grw [bias_le]; decide) le_rfl, h.sum o]
  --> ⊢ ∑ h ∈ range (R g).len, ∑ i ∈ range 12, (↑(Test.chunk ((R g).digit j ((R g).key j)) c h i) - ↑(bias c)) * (↑(y 11 (12 * min h 3) i % 2 ^ 45) - ↑(2 ^ 44)) = ∑ e ∈ range (R g).len, ∑ a ∈ range 12, (↑((R g).vec j c (12 * e + a)) - 2048) * (↑(z (12 * e + a)) - 2 ^ 44)
  refine sum_congr rfl fun i p => sum_congr rfl fun k q => ?_
  --> i : ℕ;  p : i ∈ range (R g).len;  k : ℕ;  q : k ∈ range 12
  --> ⊢ (↑(Test.chunk ((R g).digit j ((R g).key j)) c i k) - ↑(bias c)) * (↑(y 11 (12 * min i 3) k % 2 ^ 45) - ↑(2 ^ 44)) = (↑((R g).vec j c (12 * i + k)) - 2048) * (↑(z (12 * i + k)) - 2 ^ 44)
  rw [h.chunk o p q]
  --> ⊢ … * (↑(y 11 (12 * min i 3) k % 2 ^ 45) - ↑(2 ^ 44)) = (↑((R g).vec j c (12 * i + k)) - 2048) * (↑(z (12 * i + k)) - 2 ^ 44)
  simp only [mem_range, len] at p q
  --> p : i < min (if (R g).ok = 0 then 0 else (R g).dim / 12) 4;  q : k < 12
  rw [min_eq_left (by omega), e i (by omega) k q, Nat.cast_pow, Nat.cast_ofNat]

#yield
theorem gram (l : e < 3) : Dif.real ⟨((words G R).gram ((words G R).idx g j) e).up (2 ^ 28), 2 ^ 28⟩ =
    ∑ a ∈ range 48, ((R g).vec j (e / 2) a - 2048 : ℝ) * ((R g).vec j ((e + 1) / 2) a - 2048) := by
  simq only [words_eq, Nat.mod_eq_of_lt p, h.sum o]
  --> ⊢ { p := (ifLe (e % 2) 0 { p := Test.gram (R g).len ((R g).digit j ((R g).key j)) (e / 2 % 2) % 2 ^ 32, n := 0 } { p := Test.gram (R g).len ((R g).digit j ((R g).key j)) 0 / 2 ^ 32, n := 2 ^ 26 * (R g).len }).up (2 ^ 28), n := 2 ^ 28 }.real = ∑ e_1 ∈ range (R g).len, ∑ a ∈ range 12, (↑((R g).vec j (e / 2) (12 * e_1 + a)) - 2048) * (↑((R g).vec j ((e + 1) / 2) (12 * e_1 + a)) - 2048)
  generalize R g = S at h o
  --> S : Rec;  h : S.Raw;  o : S.ok ≠ 0
  --> ⊢ { p := (ifLe (e % 2) 0 { p := Test.gram S.len (S.digit j (S.key j)) (e / 2 % 2) % 2 ^ 32, n := 0 } { p := Test.gram S.len (S.digit j (S.key j)) 0 / 2 ^ 32, n := 2 ^ 26 * S.len }).up (2 ^ 28), n := 2 ^ 28 }.real = ∑ e_1 ∈ range S.len, ∑ a ∈ range 12, (↑(S.vec j (e / 2) (12 * e_1 + a)) - 2048) * (↑(S.vec j ((e + 1) / 2) (12 * e_1 + a)) - 2048)
  obtain ⟨f, F⟩ : ∃ f : ℕ → ℕ → ℕ → Dif, ∀ c e i, .mac 12 (bias c) (bias e) (Test.chunk (S.digit j (S.key j)) c i) (Test.chunk (S.digit j (S.key j)) e i) = f c e i := ⟨_, fun _ _ _ => rfl⟩
  have m (c e i) := F c e i ▸ Dif.real_mac (x := Test.chunk _ c i) (y := Test.chunk _ e i) (u := 12) (by decide) (fun _ => (h.2.2 j c).1 ..) (fun _ => (h.2.2 j e).1 ..) (by grw [bias_le, bias_le]; /-> l : e✝ < 3;  c i : ℕ  ⊢ 12 * 2048 * 2048 ≤ 2 ^ 61 -/ decide)
  --> m : ∀ (c e i : ℕ), (f c e i).real = ∑ i_1 ∈ range 12, (↑(Test.chunk (S.digit j (S.key j)) c i i_1) - ↑(bias c)) * (↑(Test.chunk (S.digit j (S.key j)) e i i_1) - ↑(bias e)) ∧ |(f c e i).real| ≤ ↑(12 * bias c * bias e)
  have b (c e i) : |(f c e i).real| ≤ (2 ^ 26 : ℕ) := by grw [(m ..).2, bias_le, bias_le]; /-> ⊢ ↑(12 * 2048 * 2048) ≤ ↑(2 ^ 26) -/ norm_num
  have s (c e) : |∑ i ∈ range S.len, (f c e i).real| ≤ (2 ^ 28 : ℕ) := by grw [abs_sum_le_sum_abs, b, len, min_le_right]; /-> ⊢ ∑ i ∈ range 4, ↑(2 ^ 26) ≤ ↑(2 ^ 28) -/ norm_num
  have n (c) : ∑ i ∈ range S.len, (f c c i).nat = ∑ i ∈ range S.len, (f c c i).real := by simp only [Nat.cast_sum, Dif.cast_nat, m, max_eq_left (sum_nonneg fun _ _ => mul_self_nonneg (_ : ℝ))]
  have k (c) := (Nat.cast_le.1 ((n c).trans_le (le_of_abs_le (s c c)))).trans_lt (by decide : _ < 2 ^ 32)
  --> k : ∀ (c : ℕ), ∑ i ∈ range S.len, (f c c i).nat < 2 ^ 32
  trans ∑ i ∈ range S.len, (f (e / 2) ((e + 1) / 2) i).real; swap
  --> ⊢ ∑ i ∈ range S.len, (f (e / 2) ((e + 1) / 2) i).real = …
  · simq +contextual only [m, h.chunk o]
  --> ⊢ … = ∑ i ∈ range S.len, (f (e / 2) ((e + 1) / 2) i).real
  generalize E : ifLe .. = x
  --> x : Dif
  --> E : ifLe (e % 2) 0 { p := Test.gram S.len (S.digit j (S.key j)) (e / 2 % 2) % 2 ^ 32, n := 0 } { p := Test.gram S.len (S.digit j (S.key j)) 0 / 2 ^ 32, n := 2 ^ 26 * S.len } = x
  --> ⊢ { p := x.up (2 ^ 28), n := 2 ^ 28 }.real = ∑ i ∈ range S.len, (f (e / 2) ((e + 1) / 2) i).real
  suffices x.real = _ by rw [Dif.real_mk, x.cast_up (this.symm ▸ s (e / 2) ((e + 1) / 2)), add_sub_cancel_right]; /-> this : x.real = ∑ i ∈ range S.len, (f (e / 2) ((e + 1) / 2) i).real  ⊢ x.real = ∑ i ∈ range S.len, (f (e / 2) ((e + 1) / 2) i).real -/ exact this
  --> ⊢ x.real = ∑ i ∈ range S.len, (f (e / 2) ((e + 1) / 2) i).real
  interval_cases e <;> simq only [← E, ifLe_eq, Test.gram, F, sum_add_distrib, ← mul_sum, div_mod _ (k 0), Nat.mod_eq_of_lt (k 1), Nat.reduceMod, Nat.reduceDiv, Nat.reduceAdd, nonpos_iff_eq_zero, one_ne_zero,
    if_true, if_false, Dif.real_mk, n, Nat.cast_zero, sub_zero]
  --> l : 1 < 3
  --> E : ifLe (1 % 2) 0 { p := Test.gram S.len (S.digit j (S.key j)) (1 / 2 % 2) % 2 ^ 32, n := 0 } … = x
  --> ⊢ ↑(∑ i ∈ range S.len, (f 0 1 i).up (2 ^ 26)) - ↑(2 ^ 26 * S.len) = ∑ x ∈ range S.len, (f 0 1 x).real
  all_goals simq -failIfUnchanged only [Nat.cast_sum, Dif.cast_up _ (b _ _ _), sum_add_distrib, sum_const, card_range, nsmul_eq_mul', Nat.cast_mul, add_sub_cancel_right]

#yield
end Rec.Raw

namespace Tabs

theorem paths_local {s} : (t.paths c left G (words G R) (t.coefs time G (words G R) · s)).at g =
    let A := words 1 fun _ => R g; (t.paths c left 1 A (t.coefs time 1 A · s)).at 0 := by
  have (j : ℕ) : t.coefs time G (words G R) ((words G R).idx g j) s = let A := words 1 fun _ => R g; t.coefs time 1 A (A.idx 0 j) s := by
    simq (disch := first | infer_instance | omega) only [↓coefs, ↓grid_eq, ↓words_dot, ↓line_eq, ↓mat_eq, ↓words_eq]
  simq (disch := omega) only [↓Paths.at, ↓paths, ↓mat_eq, ↓tab_eq, ↓words_eq, ↓this]

#yield
theorem basis_le {N f} : (t.basis c N (slow ((t.paths c left G (words G R) f).at g))).k ≤ 48 := by
  have h : (slow ((t.paths c left G (words G R) f).at g)).dim ≤ 4 := min_le_right ..
  generalize slow (_ : Path) = o at h
  --> o : Path;  h : o.dim ≤ 4  ⊢ (t.basis c N o).k ≤ 48
  have (n : ℕ) (a b) : tally n a b ≤ n := (sum_le_card_nsmul _ _ 1 fun _ _ => ite_le_one le_rfl zero_le_one).trans (by simp)
  exact (this ..).trans (Nat.mul_le_mul_left 12 h)

#yield
attribute [local irreducible] words paths coefs Paths.at basis stocks stockProbes guess probes tilt nominal kappa kappa₀ matters sampleThen

theorem choice_local (t : Tabs) (c left v) : ∃ L : (slot sign : ℕ) → Rec → Local, ∀ R,
    let p i s g k := (L i s (R g)).choice (R <| c.mate g ·) i s g (k % c.splits) (k / c.splits % 48)
    Picks (t.choice c left v R (words c.G R)) (fun x => ∃ i < 16, ∃ s < 2, ∃ g < c.G, ∃ k < c.splits * 48, x = p i s g k)
      fun Y => ∑ i ∈ range 16, ∑ s ∈ range 2, ∑ g ∈ range c.G, ∑ k ∈ range (c.splits * 48), Y (p i s g k) := by
  exists fun i s o =>
    let time := clock v i
    let P R := let A := words 1 fun _ => R; (t.paths c left 1 A (t.coefs time 1 A · s)).at 0
    let B := t.basis c (t.nominal c time) (P o)
    let κ a R := t.kappa c B 1 a (fun _ => P R) 0
    ⟨B, t.kappa₀ c (t.stockProbes c (t.stocks c time) (P o) B) B, fun a R => t.matters c (P R) (κ a R), fun a R b => (Lane.pick 20 (κ a R (b / 3)) (b % 3)).p⟩
  intro R
  --> R : ℕ → Rec  ⊢ (long)
  refine .bind le_rfl fun i => .bind le_rfl fun s => .bind le_rfl fun g => .bind (Nat.mul_le_mul_left _ basis_le) fun k => .pure ?_
  --> i s g k : ℕ  ⊢ (long)
  have a (B F a) : t.kappa c B c.mates a F = fun q => t.kappa c B 1 a (fun _ => F q) 0 := by simq only [kappa, tab_eq, grid_eq, slow_eq, shared_eq]
  --> a : ∀ (B : Basis) (F : ℕ → Path) (a : ℕ), t.kappa c B c.mates a F = fun q => t.kappa c B 1 a (fun x => F q) 0
  --> ⊢ (long)
  simq only [Local.choice, slow_eq, tab_eq, a, paths_local (G := c.G)]

#yield
theorem sum_spread (w s) : ∑ left ∈ range (2 ^ 44), t.spread c left w s ≤ c.cell * t.amp c := by
  unfold spread
  --> ⊢ (∑ left ∈ range (2 ^ 44), if (left + s) % 2 ^ 44 < c.cell * w then t.amp c / w else 0) ≤ c.cell * t.amp c
  have : NeZero (2 ^ 44) := inferInstance
  generalize 2 ^ 44 = M at this
  --> M : ℕ;  this : NeZero M
  --> ⊢ (∑ left ∈ range M, if (left + s) % M < c.cell * w then t.amp c / w else 0) ≤ c.cell * t.amp c
  calc _ = ∑ i ∈ range M, if i ∈ range (c.cell * w) then t.amp c / w else 0 := by
        rw [sum_range, sum_range]; /-> ⊢ (∑ i, if (↑i + s) % M < c.cell * w then t.amp c / w else 0) = ∑ i, if ↑i ∈ range (c.cell * w) then t.amp c / w else 0 -/ exact Fintype.sum_equiv (.addRight (.ofNat _ s)) _ _ (by simp [Fin.val_add])
    _ ≤ _ := by grw [sum_ite_mem, inter_subset_right, sum_const, card_range, smul_eq_mul, mul_assoc, Nat.mul_div_le]

#yield
theorem sum_share (s) : ∑ left ∈ range (2 ^ 44), t.share c left s ≤ 2 * (c.cell * t.amp c) := by
  simq only [share, apart_eq, usum_eq]
  grw [sum_comm, sum_spread, sum_const, card_range, smul_eq_mul]

#yield
theorem sum_start (f : ℕ → ℕ) : ∑ i ∈ range (2 ^ 49), f (t.start c i) / t.odds c (t.start c i / 2 ^ 36) ≤ ∑ i ∈ range (2 ^ 44), f i := by
  obtain ⟨w, a, p, b, e⟩ : ∃ w, 2 ^ 36 = w ∧ 0 < w ∧ 2 ^ 44 = w * 256 ∧ 2 ^ 49 = w * 8192 := by norm_num
  simq only [start, odds, slow_eq, a, b, e, sum_mul_range, sum_comm (t := range w)]
  --> ⊢ (∑ y ∈ range w, ∑ x ∈ range 8192, f (w * (t.slots c ((w * x + y) / w) % 256) + (w * x + y) % w) / ∑ x_1 ∈ range 8192, if t.slots c x_1 % 256 = (w * (t.slots c ((w * x + y) / w) % 256) + (w * x + y) % w) / w then 1 else 0) ≤ ∑ y ∈ range w, ∑ x ∈ range 256, f (w * x + y)
  refine sum_le_sum fun k q => ?_
  --> k : ℕ;  q : k ∈ range w
  --> ⊢ (∑ x ∈ range 8192, f (w * (t.slots c ((w * x + k) / w) % 256) + (w * x + k) % w) / ∑ x_1 ∈ range 8192, if t.slots c x_1 % 256 = (w * (t.slots c ((w * x + k) / w) % 256) + (w * x + k) % w) / w then 1 else 0) ≤ ∑ x ∈ range 256, f (w * x + k)
  simq only [fun i => div_mod i (mem_range.1 q), ← card_filter]
  --> ⊢ ∑ x ∈ range 8192, f (w * (t.slots c x % 256) + k) / #({i ∈ range 8192 | t.slots c i % 256 = t.slots c x % 256}) ≤ ∑ x ∈ range 256, f (w * x + k)
  generalize 8192 = N
  --> N : ℕ
  --> ⊢ ∑ x ∈ range N, f (w * (t.slots c x % 256) + k) / #({i ∈ range N | …}) ≤ ∑ x ∈ range 256, f (w * x + k)
  refine (sum_fiberwise_of_maps_to' (g := (t.slots c · % 256)) (fun _ _ => mem_range.2 (Nat.mod_lt _ (by decide)))
    fun b => f (w * b + k) / #{i ∈ range N | t.slots c i % 256 = b}).ge.trans (sum_le_sum fun _ _ => (sum_const _).trans_le (Nat.mul_div_le ..))

#yield
theorem wager_fair (h : ∀ n x, ∑ r ∈ range (2 ^ 44), t.gift n x r ≤ 2 ^ 44 * t.cost n x) (n P) :
    let W := if n = 0 then 2 ^ 44 else 2; ∑ r ∈ range W, (t.wager c left n P).2 r ≤ W * (t.wager c left n P).1 := by
  generalize 2 ^ 44 = W at h
  --> W : ℕ;  h : ∀ (n x : ℕ), ∑ r ∈ range W, t.gift n x r ≤ W * t.cost n x
  --> ⊢ let W := if n = 0 then W else 2; ∑ r ∈ range W, (t.wager c left n P).2 r ≤ W * (t.wager c left n P).1
  simq only [wager]
  --> ⊢ (∑ s ∈ range (if n = 0 then W else 2), if n = 0 then P.mult * t.gift c.step P.hid s else 2 * select s 1 (t.bet c left n P).neg.nat (t.bet c left n P).nat) ≤ (if n = 0 then W else 2) * if n = 0 then P.mult * t.cost c.step P.hid else (t.bet c left n P).abs
  split_ifs
  --> h✝ : n = 0  ⊢ ∑ x ∈ range W, P.mult * t.gift c.step P.hid x ≤ W * (P.mult * t.cost c.step P.hid)
  · grw [← mul_sum, h, mul_left_comm]
  --> h✝ : ¬n = 0
  --> ⊢ ∑ x ∈ range 2, 2 * select x 1 (t.bet c left n P).neg.nat (t.bet c left n P).nat ≤ 2 * (t.bet c left n P).abs
  · simp [sum_range_succ, Dif.abs_eq, mul_add]

#yield
end Tabs
end Lo.Test

end
end

section -- Lo.Exact




/-! The tables of Lo.White enclose the posteriors, columns and fields of Lo.Spec. -/

noncomputable section
namespace Lo.Test
attribute [local irreducible] Ball.table Ball.table2 Ball.memo Ball.mul Ball.of Ball.unpack
open Tr Finset Matrix

variable {n g i j c q : ℕ} {T u : ℝ} {t : Env} {R : ℕ → Rec} {who : ℕ → ℕ} {T' σ : Ball}

theorem atoms_has {lg y} {g : ℕ → ℕ → ℕ} {gram : ℕ → ℕ → Dif} {Y : ℕ → ℕ → Ball} (v : ℕ → Fin 48 → ℝ) (U : Matrix _ (Fin 2) ℝ) (L : lg i = j)
    (t : T' ∋ T) (l : T ≤ 1) (hU : ∀ a c, U a c = g i c / 256 * v c a) (G : ∀ e < 3, (gram i e).real = 2 ^ 18 * v (e / 2) ⬝ᵥ v ((e + 1) / 2))
    (h : ∀ c < 2, Y i c ∋ v c ⬝ᵥ y) : let m := atoms n T' lg g gram Y
    ∃ f l a b, (m.factor i ∋ f ∧ m.log i ∋ l ∧ m.coef i 0 ∋ a ∧ m.coef i 1 ∋ b) ∧
      f * Real.exp (64 * l) = Real.exp (-j / 2 ^ 27) * quad (v 0) U T y ∧ ∀ x, quadGrad (v 0) U T y ⬝ᵥ x = a * v 0 ⬝ᵥ x + b * v 1 ⬝ᵥ x := by
  have a (x c) : (x ᵥ* U) c = g i c / 256 * v c ⬝ᵥ x := by simp only [vecMul, dotProduct, hU, mul_sum, mul_comm (x _), mul_assoc]
  have b (c e) : (Uᵀ * U) c e = g i c * g i e / 65536 * v c ⬝ᵥ v e := by simp only [mul_apply, transpose_apply, dotProduct, hU, mul_sum]; congr! 1; /-> x✝ : Fin 48;  a✝ : x✝ ∈ univ  ⊢ ↑(g i ↑c) / 256 * v (↑c) x✝ * (↑(g i ↑e) / 256 * v (↑e) x✝) = ↑(g i ↑c) * ↑(g i ↑e) / 65536 * (v (↑c) x✝ * v (↑e) x✝) -/ ring
  have G0 : _ = _ * v 0 ⬝ᵥ v 0 := G 0 (by decide)
  --> G0 : (gram i 0).real = 2 ^ 18 * v 0 ⬝ᵥ v 0
  have G1 : _ = _ * v 0 ⬝ᵥ v 1 := G 1 (by decide)
  --> G1 : (gram i 1).real = 2 ^ 18 * v 0 ⬝ᵥ v 1
  have G2 : _ = _ * v 1 ⬝ᵥ v 1 := G 2 (by decide)
  --> G2 : (gram i 2).real = 2 ^ 18 * v 1 ⬝ᵥ v 1
  unfold atoms; extract_lets s z u V A det inv w m
  --> s : Ball;  z u V A : ℕ → ℕ → Ball;  det : (ℕ → Ball) → Ball;  inv : ℕ → Ball;  w : ℕ → ℕ → Ball
  --> m : Atoms
  --> ⊢ ∃ f l a b, (m.factor i ∋ f ∧ m.log i ∋ l ∧ m.coef i 0 ∋ a ∧ m.coef i 1 ∋ b) ∧ f * Real.exp (64 * l) = Real.exp (-↑j / 2 ^ 27) * quad (v 0) U T y ∧ ∀ (x : Fin 48 → ℝ), quadGrad (v 0) U T y ⬝ᵥ x = a * v 0 ⬝ᵥ x + b * v 1 ⬝ᵥ x
  have Z (c) (p : c < 2) : z i c ∋ v c ⬝ᵥ (y - T • v 0) := by
    ball [h c p]; /-> ⊢ v c ⬝ᵥ y - T * (2 ^ (40 - 18) / 2 ^ 40 * (gram i c).real) = v c ⬝ᵥ (y - T • v 0) -/ interval_cases c <;> simp only [dotProduct_sub, dotProduct_smul, smul_eq_mul, G0, G1, dotProduct_comm (v 1) (v 0)] <;> ring
  have ⟨D, E⟩ : det (A i) ∋ (1 + (1 - T) • (Uᵀ * U)).det ∧ det (V i) ∋ (1 + Uᵀ * U).det := by
    constructor <;> ball [] <;> simp [det_fin_two, b, Dif.real_smul, G0, G1, G2, dotProduct_comm (v 1) (v 0)] <;> ring
  replace D := D.inv (prec_pos U (sub_nonneg.2 l)).det_pos'.le
  --> D : (Ball.fixed 0 1).div (det (A i)) ∋ (1 + (1 - T) • (Uᵀ * U)).det⁻¹
  have := Z 0 two_pos; have := Z 1 one_lt_two
  --> this✝ : z i 0 ∋ v 0 ⬝ᵥ (y - T • v 0);  this : z i 1 ∋ v 1 ⬝ᵥ (y - T • v 0)
  encl [Exists.intro, And.intro]
  all_goals simp only [quad, quadGrad, L, Dif.real_smul, Nat.reduceMul, Nat.reduceSub, G0, G1, G2, sub_dotProduct, dotProduct_comm (U *ᵥ _), dotProduct_mulVec _ U,
    Matrix.inv_def, Ring.inverse_eq_inv, adjugate_fin_two]
  rw [show v 0 ⬝ᵥ y = v 0 ⬝ᵥ (y - T • v 0) + T * v 0 ⬝ᵥ v 0 by simp, ← Real.sqrt_div (by simpa using (prec_pos U zero_le_one).det_pos'.le),
    mul_left_comm (Real.exp _), ← Real.exp_add]
  refine congrArg _ (congrArg _ ?_)
  all_goals generalize y - _ = y, (1 + (1 - T) • (Uᵀ * U)).det = d; intros; simp [vecHead, vecTail, a, b, dotProduct_comm (v 1) (v 0)]; ring

#yield
theorem point_has {R : Rec} {a : Fin 48} {z} (h : T' ∋ 64 * T) (k : σ ∋ 64 * ((-1) ^ i * √(T * (1 - T) * (1 - 1 / 65536)))) (e : t.fmt.time i u = T)
    (f : ∀ l < 7, z l = lane (if l < 6 then R.xi l else R.Y) a) : point T' σ z ∋ 64 * t.fmt.point i u R a := by
  rw [point]
  --> ⊢ T' *ᵇ Ball.exact 9 { p := z 6, n := 6144 } +ᵇ σ *ᵇ Ball.of ({ p := usum 6 fun l => 256 ^ (5 - l) * z l, n := 4096 * 1103823438081 } /ᵈ 512) 2 ∋ 64 * t.fmt.point i u R a
  refine ((h.mul .exact).add (k.mul (.of (x := (∑ l ∈ range 15, (lane (R.xi l) a - 4096 : ℝ) / 256 ^ l) / 512) ?_))).congr ?_
  --> ⊢ 2 < Ball.nan → |2 ^ 40 * ((∑ l ∈ range 15, (↑(lane (R.xi l) ↑a) - 4096) / 256 ^ l) / 512) - ….real| ≤ ↑2
  · rintro -
    --> ⊢ |2 ^ 40 * ((∑ l ∈ range 15, (↑(lane (R.xi l) ↑a) - 4096) / 256 ^ l) / 512) - ({ p := usum 6 fun l => 256 ^ (5 - l) * z l, n := 4096 * 1103823438081 } /ᵈ 512).real| ≤ ↑2
    refine (abs_sub_le ..).trans ((add_le_add (abs_le.2 ?_) (Dif.real_div ..)).trans_eq one_add_one_eq_two)
    --> ⊢ -1 ≤ … - ….real / ↑512 ∧ 2 ^ 40 * ((∑ l ∈ range 15, (↑(lane (R.xi l) ↑a) - 4096) / 256 ^ l) / 512) - { p := usum 6 fun l => 256 ^ (5 - l) * z l, n := 4096 * 1103823438081 }.real / ↑512 ≤ 1
    have b (l) (_ : l < 15) : (lane (R.xi l) a : ℝ) ∈ Set.Icc 0 65536 := ⟨Nat.cast_nonneg _, by rw [lane]; /-> l : ℕ;  x✝ : l < 15  ⊢ ↑(R.xi l (↑a / 4) / 65536 ^ (↑a % 4) % 65536) ≤ 65536 -/ exact_mod_cast (Nat.mod_lt _ (by decide)).le⟩
    simq (disch := decide) only [usum_eq, sum_range_succ, sum_range_zero, f, if_pos, Dif.real_mk, push_cast, Nat.forall_lt_succ_right, Set.mem_Icc] at b ⊢
    constructor <;> linarith only [b]
  --> ⊢ 64 * T * (2 ^ (40 - 9) / 2 ^ 40 * { p := z 6, n := 6144 }.real) + 64 * ((-1) ^ i * √(T * (1 - T) * (1 - 1 / 65536))) * ((∑ l ∈ range 15, (↑(lane (R.xi l) ↑a) - 4096) / 256 ^ l) / 512) = 64 * t.fmt.point i u R a
  simq only [Fmt.point, e, f 6 (by decide), lt_irrefl, if_false, Dif.real_mk, Nat.cast_ofNat, show (256 : ℝ) ^ 2 = 65536 by norm_num]
  --> ⊢ 64 * T * (2 ^ (40 - 9) / 2 ^ 40 * (↑(lane R.Y ↑a) - 6144)) + … = 64 * (1 / 512 * (T * (↑(lane R.Y ↑a) - 6144) + (-1) ^ i * √(T * (1 - T) * (1 - 1 / 65536)) * ∑ x ∈ range 15, (↑(lane (R.xi x) ↑a) - 4096) / 256 ^ x))
  generalize √_ = r; /-> r : ℝ  ⊢ … + 64 * ((-1) ^ i * r) * … = 64 * (1 / 512 * (T * (↑(lane R.Y ↑a) - 6144) + (-1) ^ i * r * …)) -/ ring

#yield
theorem Rec.Raw.dots {G y} (h : (R g).Raw) (o : (R g).ok ≠ 0) (p : j < 65536) (l : c < 2) (z : Fin 48 → ℝ) :
    (∀ a : Fin 48, a < (R g).dim → (y : ℕ → ℕ → Ball) q a ∋ 64 * z a) → (words G R).dots n y q ((words G R).idx g j) c ∋ t.fmt.vec (R g) j c ⬝ᵥ z := fun e => by
  --> ⊢ (words G R).dots n y q ((words G R).idx g j) c ∋ t.fmt.vec (R g) j c ⬝ᵥ z
  replace e (a p) := (e a p).table2 (n := n) (w := 48)
  --> e : ∀ (a : Fin 48), ↑a < (R g).dim → Ball.table2 n 48 y q ↑a ∋ 64 * z a
  have E (A : Words) (i Y y) : ⟨(A.dot i c Y y).p, 2 ^ 61 * A.dim (A.own i)⟩ = A.dot i c Y y := rfl
  have B (r : ℕ) : (r : ℝ) / 16 + 1 ≤ ↑(r / 16 + 2) := by have := div_bounds r 16; push_cast at this ⊢; /-> this : ↑(r / 16) ≤ ↑r / 16 ∧ ↑r / 16 ≤ ↑(r / 16) + 1  ⊢ ↑r / 16 + 1 ≤ ↑(r / 16) + 2 -/ linarith only [this]
  simq only [Words.dots, slow_eq, tab_eq, shared_eq, E]
  generalize Ball.table2 n 48 y = Y at e
  --> Y : ℕ → ℕ → Ball;  e : ∀ (a : Fin 48), ↑a < (R g).dim → Y q ↑a ∋ 64 * z a
  --> ⊢ Ball.of ((words G R).dot ((words G R).idx g j) c (2 ^ 44) ((mat n 48 fun r a => (Y r a).mid / 64 % 2 ^ 45).line q 0) /ᵈ 512) (select (∑ x ∈ range 48, ({ p := 64 * ((Y q x).mid / 64 % 2 ^ 45), n := (Y q x).mid }.abs + (Y q x).rad)) Ball.nan ((∑ x ∈ range 48, ({ p := 64 * ((Y q x).mid / 64 % 2 ^ 45), n := (Y q x).mid }.abs + (Y q x).rad)) / 16 + 2) Ball.nan) ∋ t.fmt.vec (R g) j c ⬝ᵥ z
  refine .of ?_
  rw [select_eq]; split_ifs with r; swap; /-> r : ¬∑ x ∈ range 48, ({ p := 64 * ((Y q x).mid / 64 % 2 ^ 45), n := (Y q x).mid }.abs + (Y q x).rad) < Ball.nan  ⊢ Ball.nan < Ball.nan → |2 ^ 40 * t.fmt.vec (R g) j c ⬝ᵥ z - ….real| ≤ ↑Ball.nan -/ exact (lt_irrefl _ · |>.elim)
  --> r : ∑ x ∈ range 48, ({ p := 64 * ((Y q x).mid / 64 % 2 ^ 45), n := (Y q x).mid }.abs + (Y q x).rad) < Ball.nan
  --> ⊢ … + 2 < Ball.nan → |2 ^ 40 * t.fmt.vec (R g) j c ⬝ᵥ z - ((words G R).dot ((words G R).idx g j) c (2 ^ 44) ((mat n 48 fun r a => (Y r a).mid / 64 % 2 ^ 45).line q 0) /ᵈ 512).real| ≤ ↑((∑ x ∈ range 48, ({ p := 64 * ((Y q x).mid / 64 % 2 ^ 45), n := (Y q x).mid }.abs + (Y q x).rad)) / 16 + 2)
  refine fun _ => (abs_sub_le ..).trans ((add_le_add ?_ (Dif.real_div ..)).trans (B _))
  --> x✝ : (∑ x ∈ range 48, ({ p := 64 * ((Y q x).mid / 64 % 2 ^ 45), n := (Y q x).mid }.abs + (Y q x).rad)) / 16 + 2 < Ball.nan
  --> ⊢ |2 ^ 40 * t.fmt.vec (R g) j c ⬝ᵥ z - ((words G R).dot ((words G R).idx g j) c (2 ^ 44) …).real / ↑512| ≤ ↑… / 16
  rw [h.dot o p l _ (fun a => (Y q a).mid / 64 % 2 ^ 45) fun h a k b => by simq (disch := omega) only [line_eq, min_eq_left, Nat.mod_mod]]
  --> ⊢ |2 ^ 40 * t.fmt.vec (R g) j c ⬝ᵥ z - (∑ a ∈ range 48, (↑((R g).vec j c a) - 2048) * (↑((Y q a).mid / 64 % 2 ^ 45) - 2 ^ 44)) / ↑512| ≤ …
  simq only [sum_range, dotProduct, mul_sum, Nat.cast_sum, sum_div, ← sum_sub_distrib] at r ⊢
  --> r : ∑ i, ({ p := 64 * ((Y q ↑i).mid / 64 % 2 ^ 45), n := (Y q ↑i).mid }.abs + (Y q ↑i).rad) < Ball.nan
  --> ⊢ |∑ x, (2 ^ 40 * (t.fmt.vec (R g) j c x * z x) - (↑((R g).vec j c ↑x) - 2048) * (↑((Y q ↑x).mid / 64 % 2 ^ 45) - 2 ^ 44) / ↑512)| ≤ ∑ i, ↑({ p := 64 * ((Y q ↑i).mid / 64 % 2 ^ 45), n := (Y q ↑i).mid }.abs + (Y q ↑i).rad) / 16
  refine (abs_sum_le_sum_abs ..).trans (sum_le_sum fun a m => ?_)
  --> a : Fin 48;  m : a ∈ univ
  --> ⊢ |2 ^ 40 * (t.fmt.vec (R g) j c a * z a) - (↑((R g).vec j c ↑a) - 2048) * (↑((Y q ↑a).mid / 64 % 2 ^ 45) - 2 ^ 44) / ↑512| ≤ ↑({ p := 64 * ((Y q ↑a).mid / 64 % 2 ^ 45), n := (Y q ↑a).mid }.abs + (Y q ↑a).rad) / 16
  obtain k | k := le_or_gt (R g).dim a
  --> k : (R g).dim ≤ ↑a
  · simq only [Fmt.vec, h.zero k, Nat.cast_ofNat, sub_self, mul_zero, zero_mul, zero_div, abs_zero]; /-> ⊢ 0 ≤ ↑({ p := 64 * ((Y q ↑a).mid / 64 % 2 ^ 45), n := (Y q ↑a).mid }.abs + (Y q ↑a).rad) / 16 -/ positivity
  --> k : ↑a < (R g).dim
  have : |((R g).vec j c a - 2048 : ℝ) / 2 ^ 15| ≤ 16⁻¹ := by
    have := Nat.cast_lt (α := ℝ).2 (h.lt (j := j) (c := c) (a := a))
    --> this : ↑((R g).vec j c ↑a) < ↑4096
    rw [abs_le]; push_cast at this; /-> this : ↑((R g).vec j c ↑a) < 4096  ⊢ -16⁻¹ ≤ (↑((R g).vec j c ↑a) - 2048) / 2 ^ 15 ∧ (↑((R g).vec j c ↑a) - 2048) / 2 ^ 15 ≤ 16⁻¹ -/ constructor <;> linarith only [this, Nat.cast_nonneg (α := ℝ) ((R g).vec j c a)]
  grw [div_eq_mul_inv _ (16 : ℝ), ← this, Nat.cast_add, ← (e a k).1 (r.trans_le' ((single_le_sum_of_canonicallyOrdered m).trans' le_add_self)), Dif.cast_abs, add_comm, ← abs_sub, ← abs_mul,
    Ball.dif_eq, Dif.real_mk]
  --> ⊢ … ≤ |(2 ^ 40 * (64 * z a) - (↑(Y q ↑a).mid - 2 ^ 50) - (↑(64 * ((Y q ↑a).mid / 64 % 2 ^ 45)) - ↑(Y q ↑a).mid)) * ((↑((R g).vec j c ↑a) - 2048) / 2 ^ 15)|
  exact (congrArg _ (by push_cast [Fmt.vec]; ring)).le

#yield
theorem Rec.Raw.shows {G len Y y} (h : (R (who q)).Raw) (o : (R (who q)).ok ≠ 0) (l : 0 < len q) (e : t.fmt.time i u = T) (T1 : T ≤ 1) (hT : T' ∋ 64 * T)
    (hσ : σ ∋ 64 * ((-1) ^ i * √(T * (1 - T) * (1 - 1 / 65536)))) (hy : ∀ b (a : Fin 48), Y q b a.1 ∋ 64 * (√t.τ • y b : Fin 48 → ℝ) a) :
    ((words G R).exact n who len Y T' σ).Shows t i u q (R (who q)) y := by
  unfold Words.exact
  extract_lets L z dot cnt J row gram' gram g m top mass inv grad
  --> L : Rows;  z : ℕ → ℕ → ℕ → ℕ;  dot : ℕ → ℕ → ℕ → Ball;  cnt : ℕ → ℕ;  J : Rows;  row : ℕ → ℕ
  --> gram' : ℕ → ℕ → ℕ;  gram : ℕ → ℕ → Dif;  g : ℕ → ℕ → ℕ;  m : Atoms;  top : ℕ → ℕ;  mass inv : ℕ → Ball
  --> grad : ℕ → ℕ → ℕ → ℕ
  --> ⊢ (slow { toRows := J, cnt := cnt, pos := fun q => have row := (words G R).idx (who q); fun j => (words G R).pos (row j), post := Ball.memo J fun q j => mass (J.idx q j) *ᵇ inv q, grad := fun q j b => Ball.unpack (grad q j b) }).Shows t i u q (R (who q)) y
  rw [slow_eq]
  --> ⊢ ….Shows t i u q (R (who q)) y
  have C : cnt q = (R (who q)).cnt := by simq only [cnt, tab_eq, select_eq, l, words_eq, o, ↓reduceIte]
  have good : J.Good := rows_good
  have gL : L.Good := rows_good
  have lt {j} (p : j ∈ range _) := (mem_range.1 p).trans_le h.cnt
  --> lt : ∀ {j : ℕ}, j ∈ range (R (who q)).cnt → j < 65536
  have r {j} (p : j < 65536) : row (J.idx q j) = (words G R).idx (who q) j := by simq only [row, tab_eq, good _, Nat.mod_eq_of_lt p]
  have D {j c b} (p : j < 65536) (l' : c < 2) (k : b < 65536) :
      dot (L.idx q b) (row (J.idx q j)) c ∋ t.fmt.vec (R (who q)) j c ⬝ᵥ if b = 0 then t.fmt.point i u (R (who q)) else √t.τ • y (b - 1) := by
    rw [r p]; refine h.dots o p l' _ fun a d => ?_
    --> a : Fin 48;  d : ↑a < (R (who q)).dim
    --> ⊢ (Ball.cond (L.slot (L.idx q b) = 0) (fun x => point T' σ fun l => lane (z (L.own (L.idx q b)) l) ↑a) fun x => Y (L.own (L.idx q b)) (L.slot (L.idx q b) - 1) ↑a) ∋ 64 * (if b = 0 then t.fmt.point i u (R (who q)) else √t.τ • y (b - 1)) a
    simq only [gL _, Nat.mod_eq_of_lt k]
    --> ⊢ (Ball.cond (b = 0) (fun x => point T' σ fun l => lane (z q l) ↑a) fun x => Y q (b - 1) ↑a) ∋ …
    refine .cond (fun p => ?_) fun p => if_neg p ▸ hy ..
    --> p : b = 0  ⊢ (point T' σ fun l => lane (z q l) ↑a) ∋ …
    rw [if_pos p]; refine point_has hT hσ e fun k p => ?_
    --> k : ℕ;  p : k < 7  ⊢ lane (z q k) ↑a = lane (if k < 6 then (R (who q)).xi k else (R (who q)).Y) ↑a
    have := h.dim o
    --> this : 12 * (R (who q)).len = (R (who q)).dim
    simq only [z, slow_eq, tab3_eq, l.ne', words_eq, lane, if_false]
    --> ⊢ (if ↑a / 4 < 3 * (R (who q)).len then if k + k / 6 * 9 < 15 then (R (who q)).xi (k + k / 6 * 9) (↑a / 4) else (R (who q)).Y (↑a / 4) else 0) / 65536 ^ (↑a % 4) % 65536 = … (↑a / 4) / 65536 ^ (↑a % 4) % 65536
    clear * - this p d; rw [if_pos (by omega)]; /-> ⊢ (if k + k / 6 * 9 < 15 then … else (R (who q)).Y (↑a / 4)) / 65536 ^ (↑a % 4) % 65536 = … -/ interval_cases k <;> simq only [Nat.reduceDiv, Nat.reduceMul, Nat.reduceAdd, Nat.reduceLT, ↓reduceIte]
  obtain ⟨x, hx⟩ : ∃ x, ⟨top q, 0⟩ ∋ x := ⟨Dif.real (Ball.dif ⟨top q, 0⟩) / 2 ^ 40, ⟨fun _ => by rw [mul_div_cancel₀ _ (by simp), sub_self, abs_zero]; /-> x✝ : { mid := top q, rad := 0 }.rad < Ball.nan  ⊢ 0 ≤ ↑{ mid := top q, rad := 0 }.rad -/ apply Nat.cast_nonneg⟩⟩
  have E {j} (p : j < 65536) : mass (J.idx q j) ∋ t.fmt.mass i u (R (who q)) j / (64 * x).exp ∧ ∀ b < 48, .unpack (grad q j b) ∋ t.fmt.grad i u (R (who q)) j ⬝ᵥ y b := by
    have hG (e) (l : e < 3) : (gram (J.idx q j) e).real = _ := .trans (by simq only [gram, gram', shared_eq, switch_eq, r p, min_eq_left (Nat.le_of_lt_succ l)]) (h.gram (G := G) o p l)
    --> hG : ∀ e < 3, (gram (J.idx q j) e).real = ∑ a ∈ range 48, (↑((R (who q)).vec j (e / 2) a) - 2048) * (↑((R (who q)).vec j ((e + 1) / 2) a) - 2048)
    have A := @atoms_has J.size (J.idx q j) ((R (who q)).lg j) T (.fixed 6 1 *ᵇ T') (fun i => (words G R).lg (row i)) _ g gram
      (fun i => dot (L.idx (J.own i) 0) (row i)) (t.fmt.vec (R (who q)) j) (t.fmt.U (R (who q)) j) (by simq only [r p, words_eq, Nat.mod_eq_of_lt p]) (by ball []; ring) T1
      (fun _ c => congrArg (fun g : ℕ => (g / 256 * _ : ℝ)) ?_) (fun e l => ?_) (fun c l => by rw [(good ..).1]; /-> c : ℕ;  l : c < 2  ⊢ dot (L.idx q 0) (row (J.idx q j)) c ∋ t.fmt.vec (R (who q)) j c ⬝ᵥ ?m.545 -/ exact D p l (by decide))
    rotate_left
    --> x✝ : Fin 48;  c : Fin 2  ⊢ (R (who q)).gain j ↑c = g (J.idx q j) ↑c
    · have : (gram (J.idx q j) (2 * c)).nat = (∑ a ∈ range 48, ((R (who q)).vec j c a - 2048 : ℤ) ^ 2).toNat := by
        rw [Dif.nat, ← Int.toNat_sub]
        --> ⊢ (↑(gram (J.idx q j) (2 * ↑c)).p - ↑(gram (J.idx q j) (2 * ↑c)).n).toNat = …
        refine congrArg _ (Int.cast_injective (α := ℝ) ?_)
        --> ⊢ ↑(↑(gram (J.idx q j) (2 * ↑c)).p - ↑(gram (J.idx q j) (2 * ↑c)).n) = ↑(∑ a ∈ range 48, (↑((R (who q)).vec j (↑c) a) - 2048) ^ 2)
        simq only [push_cast, ← Dif.real_eq, hG (2 * c) (by omega), show 2 * c.1 / 2 = c by omega, div_mod _ one_lt_two, sq]
      simq only [g, tab2_eq, r p, words_eq, Nat.mod_eq_of_lt p, this, h.gain, select_eq, ← sq]
    --> e : ℕ;  l : e < 3
    --> ⊢ (gram (J.idx q j) e).real = 2 ^ 18 * t.fmt.vec (R (who q)) j (e / 2) ⬝ᵥ t.fmt.vec (R (who q)) j ((e + 1) / 2)
    · rw [hG e l, sum_range, dotProduct, mul_sum]; /-> ⊢ ∑ i, (↑((R (who q)).vec j (e / 2) ↑i) - 2048) * (↑((R (who q)).vec j ((e + 1) / 2) ↑i) - 2048) = ∑ i, 2 ^ 18 * (t.fmt.vec (R (who q)) j (e / 2) i * t.fmt.vec (R (who q)) j ((e + 1) / 2) i) -/ exact sum_congr rfl fun _ _ => by simp only [Fmt.vec, Nat.cast_ofNat]; /-> x✝¹ : Fin 48;  x✝ : x✝¹ ∈ univ  ⊢ (↑((R (who q)).vec j (e / 2) ↑x✝¹) - 2048) * (↑((R (who q)).vec j ((e + 1) / 2) ↑x✝¹) - 2048) = 2 ^ 18 * (1 / 512 * (↑((R (who q)).vec j (e / 2) ↑x✝¹) - 2048) * (1 / 512 * (↑((R (who q)).vec j ((e + 1) / 2) ↑x✝¹) - 2048))) -/ ring
    rw [if_pos rfl] at A
    obtain ⟨f, l, a, b, ⟨hf, hl, ha, hb⟩, F, B⟩ := A
    --> f l a b : ℝ
    --> hf : (atoms J.size (Ball.fixed 6 1 *ᵇ T') (fun i => (words G R).lg (row i)) g gram fun i => dot (L.idx (J.own i) 0) (row i)).factor (J.idx q j) ∋ f
    --> hl : (atoms J.size (Ball.fixed 6 1 *ᵇ T') (fun i => (words G R).lg (row i)) g gram fun i => dot (L.idx (J.own i) 0) (row i)).log (J.idx q j) ∋ l
    --> ha : (atoms J.size (Ball.fixed 6 1 *ᵇ T') (fun i => (words G R).lg (row i)) g gram fun i => dot (L.idx (J.own i) 0) (row i)).coef (J.idx q j) 0 ∋ a
    --> hb : (atoms J.size (Ball.fixed 6 1 *ᵇ T') (fun i => (words G R).lg (row i)) g gram fun i => dot (L.idx (J.own i) 0) (row i)).coef (J.idx q j) 1 ∋ b
    --> F : f * Real.exp (64 * l) = Real.exp (-↑((R (who q)).lg j) / 2 ^ 27) * quad (t.fmt.vec (R (who q)) j 0) (t.fmt.U (R (who q)) j) T (t.fmt.point i u (R (who q)))
    --> B : ∀ (x : Fin 48 → ℝ), quadGrad (t.fmt.vec (R (who q)) j 0) (t.fmt.U (R (who q)) j) T (t.fmt.point i u (R (who q))) ⬝ᵥ x = a * t.fmt.vec (R (who q)) j 0 ⬝ᵥ x + b * t.fmt.vec (R (who q)) j 1 ⬝ᵥ x
    refine ⟨?_, fun b k => ?_⟩ <;> simq only [mass, grad, shared_eq]
    --> ⊢ Ball.table J.size (fun i => m.factor i *ᵇ (m.log i -ᵇ { mid := top (J.own i), rad := 0 }).exp) (J.idx q j) ∋ …
    · rw [← (good q j).1] at hx
      --> hx : { mid := top (J.own (J.idx q j)), rad := 0 } ∋ x
      ball [Ball.Has.exp]; /-> ⊢ f * Real.exp (64 * (l - x)) = t.fmt.mass i u (R (who q)) j / Real.exp (64 * x) -/ rw [Fmt.mass, e, ← F, mul_sub, Real.exp_sub, mul_div]
    --> hb : (atoms J.size (Ball.fixed 6 1 *ᵇ T') (fun i => (words G R).lg (row i)) g gram fun i => dot (L.idx (J.own i) 0) (row i)).coef (J.idx q j) 1 ∋ b✝
    --> B : ∀ (x : Fin 48 → ℝ), … = a * t.fmt.vec (R (who q)) j 0 ⬝ᵥ x + b✝ * t.fmt.vec (R (who q)) j 1 ⬝ᵥ x
    --> b : ℕ;  k : b < 48
    --> ⊢ Ball.unpack (m.coef (J.idx q j) 0 *ᵇ dot (L.idx q (b + 1)) (row (J.idx q j)) 0 +ᵇ m.coef (J.idx q j) 1 *ᵇ dot (L.idx q (b + 1)) (row (J.idx q j)) 1).pack ∋ t.fmt.grad i u (R (who q)) j ⬝ᵥ y b
    ball [D (b := b + 1) p two_pos (by omega), D (b := b + 1) p one_lt_two (by omega)]
    --> ⊢ ((a * t.fmt.vec (R (who q)) j 0 ⬝ᵥ if b + 1 = 0 then t.fmt.point i u (R (who q)) else √t.τ • y (b + 1 - 1)) + b✝ * t.fmt.vec (R (who q)) j 1 ⬝ᵥ if b + 1 = 0 then t.fmt.point i u (R (who q)) else √t.τ • y (b + 1 - 1)) = t.fmt.grad i u (R (who q)) j ⬝ᵥ y b
    rw [← B, Fmt.grad, e, if_neg b.succ_ne_zero, smul_dotProduct, dotProduct_smul, Nat.add_sub_cancel]
  refine ⟨C, fun j p => ⟨lt p, by simq only [words_eq, Nat.mod_eq_of_lt (lt p)], .memo good (lt p) ?_, (E (lt p)).2⟩⟩
  --> j : ℕ;  p : j ∈ range (R (who q)).cnt  ⊢ mass (J.idx q j) *ᵇ inv q ∋ t.fmt.post i u (R (who q)) j
  have := (Ball.Has.total fun j p => (E (lt p)).1).inv (by unfold Fmt.mass quad; positivity)
  --> this : (Ball.fixed 0 1).div (Ball.total (R (who q)).cnt fun j => mass (J.idx q j)) ∋ (∑ i_1 ∈ range (R (who q)).cnt, t.fmt.mass i u (R (who q)) i_1 / Real.exp (64 * x))⁻¹
  nth_rw 1 [← C] at this
  --> this : (Ball.fixed 0 1).div (Ball.total (cnt q) fun j => mass (J.idx q j)) ∋ …
  ball [(E (lt p)).1]; /-> ⊢ t.fmt.mass i u (R (who q)) j / Real.exp (64 * x) * (∑ i_1 ∈ range (R (who q)).cnt, t.fmt.mass i u (R (who q)) i_1 / Real.exp (64 * x))⁻¹ = t.fmt.post i u (R (who q)) j -/ rw [← sum_div, ← div_eq_mul_inv, div_div_div_cancel_right₀ (Real.exp_ne_zero _), Fmt.post]

#yield
def Far (S : ℕ → ℝ) (x) := ∀ y, (y + radius < x → S y = -1) ∧ (x + radius < y → S y = 1)

theorem Far.clamp {S x} (h : Far S x) (y) : S (x + min (y + (radius + 1) - x) (2 * radius + 2) - (radius + 1)) = S y := by
  by_cases p : y + radius < x; /-> p : y + radius < x -/ rw [(h y).1 p, (h _).1 (by omega)]
  --> p : ¬y + radius < x
  by_cases p : x + radius < y; /-> p : x + radius < y -/ rw [(h y).2 p, (h _).2 (by omega)]
  --> p : ¬x + radius < y
  congr 1; /-> ⊢ x + min (y + (radius + 1) - x) (2 * radius + 2) - (radius + 1) = y -/ omega

#yield
theorem Far.nearby {x S} (h : Far S x) (g) (pos : ℕ → ℕ) {c : ℕ → ℝ} (z : ∑ j ∈ range n, c j = 0) :
    ∃ hi ≤ n, ∃ lo ≤ hi, nearby n x g (∑ j ∈ range (n - 1), (pos j - pos (j + 1))) pos = (lo, hi) ∧
      ∑ j ∈ range (hi - lo), c (lo + j) * S (pos (lo + j)) - ∑ j ∈ range hi, c j - ∑ j ∈ range lo, c j = ∑ j ∈ range n, c j * S (pos j) := by
  unfold Test.nearby
  --> ⊢ ∃ hi ≤ n, ∃ lo ≤ hi, (have hi := min (g / 256) n; have lo := min (g % 256) hi; have ok := if ∑ j ∈ range (n - 1), (pos j - pos (j + 1)) = 0 ∧ (lo = 0 ∨ pos (lo - 1) + radius < x) ∧ (hi = n ∨ x + radius < pos hi) then 1 else 0; (ok * lo, select 0 ok hi n)) = (lo, hi) ∧ …
  extract_lets b a ok
  --> b a ok : ℕ  ⊢ ∃ hi ≤ n, ∃ lo ≤ hi, (ok * a, select 0 ok b n) = (lo, hi) ∧ …
  set lo := ok * a; set hi := select 0 ok b n
  --> ⊢ ∃ hi_1 ≤ n, ∃ lo_1 ≤ hi_1, (lo, hi) = (lo_1, hi_1) ∧ ∑ j ∈ range (hi_1 - lo_1), c (lo_1 + j) * S (pos (lo_1 + j)) - ∑ j ∈ range hi_1, c j - ∑ j ∈ range lo_1, c j = ∑ j ∈ range n, c j * S (pos j)
  obtain ⟨p, q, l, r⟩ : lo ≤ hi ∧ hi ≤ n ∧ (∀ j ∈ range lo, S (pos j) = -1) ∧ ∀ j ∈ Ico hi n, S (pos j) = 1 := by
    have p : a ≤ b := min_le_right ..
    have q : b ≤ n := min_le_right ..
    simp only [lo, hi, ok]
    clear_value a b
    split_ifs with k; swap; /-> k : ¬(∑ j ∈ range (n - 1), (pos j - pos (j + 1)) = 0 ∧ (a = 0 ∨ pos (a - 1) + radius < x) ∧ (b = n ∨ x + radius < pos b))  ⊢ 0 * a ≤ select 0 0 b n ∧ select 0 0 b n ≤ n ∧ (∀ j ∈ range (0 * a), S (pos j) = -1) ∧ ∀ j ∈ Ico (select 0 0 b n) n, S (pos j) = 1 -/ simp
    --> k : ∑ j ∈ range (n - 1), (pos j - pos (j + 1)) = 0 ∧ (a = 0 ∨ pos (a - 1) + radius < x) ∧ (b = n ∨ x + radius < pos b)
    --> ⊢ 1 * a ≤ select 0 1 b n ∧ select 0 1 b n ≤ n ∧ (∀ j ∈ range (1 * a), S (pos j) = -1) ∧ ∀ j ∈ Ico (select 0 1 b n) n, S (pos j) = 1
    have m {i j} (p : i ≤ j) (q : j < n) : pos i ≤ pos j := by
      induction j, p using Nat.le_induction; /-> p : a ≤ b;  q : i < n  ⊢ pos i ≤ pos i -/ rfl
      --> p : a ≤ b;  hmn✝ : i ≤ n✝;  a✝ : n✝ < n → pos i ≤ pos n✝;  q : n✝ + 1 < n  ⊢ pos i ≤ pos (n✝ + 1)
      rename_i j _ _
      --> a✝ : j < n → pos i ≤ pos j;  q : j + 1 < n  ⊢ pos i ≤ pos (j + 1)
      have := sum_eq_zero_iff.1 k.1 j (mem_range.2 (by omega)); /-> this : pos j - pos (j + 1) = 0 -/ omega
    simp only [one_mul, select_eq, one_pos, if_true, mem_range, mem_Ico]
    --> ⊢ a ≤ b ∧ b ≤ n ∧ (∀ j < a, S (pos j) = -1) ∧ ∀ (j : ℕ), b ≤ j ∧ j < n → S (pos j) = 1
    exact ⟨p, q, fun j _ => (h _).1 (by have := @m j (a - 1); omega), fun j _ => (h _).2 (by have := @m b j; /-> j : ℕ;  x✝ : b ≤ j ∧ j < n;  this : b ≤ j → j < n → pos b ≤ pos j  ⊢ x + radius < pos j -/ omega)⟩
  clear_value lo hi
  refine ⟨hi, q, lo, p, rfl, ?_⟩
  --> ⊢ ∑ j ∈ range (hi - lo), c (lo + j) * S (pos (lo + j)) - ∑ j ∈ range hi, c j - ∑ j ∈ range lo, c j = ∑ j ∈ range n, c j * S (pos j)
  rw [← sum_range_add_sum_Ico _ q, ← sum_range_add_sum_Ico (fun j => c j * _) p, sum_Ico_eq_sum_range _ lo]
  --> ⊢ … = ∑ k ∈ range lo, c k * S (pos k) + ∑ k ∈ range (hi - lo), c (lo + k) * S (pos (lo + k)) + ∑ k ∈ Ico hi n, c k * S (pos k)
  simp +contextual only [l, r, ← sum_mul, sum_Ico_eq_sub c q, z]; /-> ⊢ … = (∑ j ∈ range lo, c j) * -1 + ∑ j ∈ range (hi - lo), c (lo + j) * S (pos (lo + j)) + (0 - ∑ j ∈ range hi, c j) * 1 -/ ring

#yield
namespace Exact.Shows
variable {X : Exact} {R : Rec} {y : ℕ → Fin 48 → ℝ} (h : X.Shows t i u q R y)
include h

theorem mean {f} {x : ℕ → ℝ} (k : ∀ j ∈ range R.cnt, f j ∋ x j) : X.mean q f ∋ ∑ j ∈ range R.cnt, t.fmt.post i u R j * x j := by
  rw [Exact.mean, h.1]; /-> ⊢ (Ball.total R.cnt fun j => X.post q j *ᵇ f j) ∋ ∑ j ∈ range R.cnt, t.fmt.post i u R j * x j -/ exact .total fun j p => (h.2 j p).2.2.1.mul (k j p)

#yield
theorem pair {f b} {x : ℕ → ℝ} (l : b < 48) (k : ∀ j ∈ range R.cnt, f g j ∋ x j) : X.pair q c f g b ∋ ∑ j ∈ range R.cnt, t.fmt.col i u R j ⬝ᵥ y b * x j := by
  simq only [Exact.pair, h.1]
  --> ⊢ (Ball.total R.cnt fun j => Ball.table2 2 R.cnt (fun e j => X.post q j *ᵇ (Ball.table2 2 R.cnt f e j -ᵇ Ball.table 2 (fun e => X.mean q (Ball.table2 2 R.cnt f e)) e)) g j *ᵇ Ball.table2 R.cnt c (X.grad q) j b) ∋ ∑ x_1 ∈ range R.cnt, t.fmt.col i u R x_1 ⬝ᵥ y b * x x_1
  have := h.mean fun j p => (k j p).table2 (n := 2) (w := R.cnt)
  --> this : X.mean q (Ball.table2 2 R.cnt f g) ∋ ∑ j ∈ range R.cnt, t.fmt.post i u R j * x j
  ball [Ball.Has.total]; intro j p; /-> j : ℕ;  p : j ∈ range R.cnt  ⊢ … ∋ ?h.x j -/ encl [(h.2 j p).2.2.1, k j p, (h.2 j p).2.2.2 b l]
  --> ⊢ ∑ i_1 ∈ range R.cnt, t.fmt.post i u R i_1 * (x i_1 - ∑ j ∈ range R.cnt, t.fmt.post i u R j * x j) * t.fmt.grad i u R i_1 ⬝ᵥ y b = …
  simp only [Fmt.col, smul_dotProduct, sub_dotProduct, sum_dotProduct, smul_eq_mul]
  --> ⊢ ∑ x_1 ∈ range R.cnt, t.fmt.post i u R x_1 * (x x_1 - …) * t.fmt.grad i u R x_1 ⬝ᵥ y b = ∑ x_1 ∈ range R.cnt, t.fmt.post i u R x_1 * (t.fmt.grad i u R x_1 ⬝ᵥ y b - ∑ x ∈ range R.cnt, t.fmt.post i u R x * t.fmt.grad i u R x ⬝ᵥ y b) * x x_1
  generalize e : ∑ j ∈ _, t.fmt.post i u R j * x j = m, f : ∑ j ∈ _, t.fmt.post i u R j * t.fmt.grad i u R j ⬝ᵥ y b = n
  --> k : ∀ j ∈ range R.cnt, f✝ g j ∋ x j
  --> this : X.mean q (Ball.table2 2 R.cnt f✝ g) ∋ ∑ j ∈ range R.cnt, t.fmt.post i u R j * x j;  m n : ℝ
  --> e : ∑ j ∈ range R.cnt, t.fmt.post i u R j * x j = m
  --> f : ∑ j ∈ range R.cnt, t.fmt.post i u R j * t.fmt.grad i u R j ⬝ᵥ y b = n
  --> ⊢ ∑ x_1 ∈ range R.cnt, t.fmt.post i u R x_1 * (x x_1 - m) * t.fmt.grad i u R x_1 ⬝ᵥ y b = ∑ x_1 ∈ range R.cnt, t.fmt.post i u R x_1 * (t.fmt.grad i u R x_1 ⬝ᵥ y b - n) * x x_1
  simp only [mul_sub, sub_mul, sum_sub_distrib, mul_right_comm _ m (_ ⬝ᵥ _), mul_right_comm _ n, ← sum_mul, mul_right_comm _ (x _) (_ ⬝ᵥ _), e, f]
  --> ⊢ ∑ x_1 ∈ range R.cnt, t.fmt.post i u R x_1 * t.fmt.grad i u R x_1 ⬝ᵥ y b * x x_1 - n * m = ∑ x_1 ∈ range R.cnt, t.fmt.post i u R x_1 * t.fmt.grad i u R x_1 ⬝ᵥ y b * x x_1 - m * n
  ring

#yield
omit h in
theorem field {w v} (g : X.Good) (f : ∀ x, Far (t.S (i / 32) x) x) (k : w q ∋ v) (z : X.cnt q = 0 → v = 0) (h : X.cnt q ≠ 0 → X.Shows t i u q R y) :
    X.field n (t.S (i / 32)) w q j ∋ v * t.fmt.field i u R (X.pos n j) ⬝ᵥ y 0 := by
  generalize e : X.field n _ w = F
  --> F : ℕ → ℕ → Ball;  e : X.field n (t.S (i / 32)) w = F
  --> ⊢ F q j ∋ v * t.fmt.field i u R (X.pos n j) ⬝ᵥ y 0
  unfold Exact.field at e
  extract_lets G mean c sum before unsorted x near ends at e
  --> G : ℕ → ℕ → Ball;  mean : ℕ → Ball;  c : ℕ → ℕ → Ball;  sum : ℕ → ℕ → ℕ;  before : ℕ → ℕ → Ball
  --> unsorted x : ℕ → ℕ;  near : ℕ → ℕ → Ball;  ends : ℕ → ℕ → ℕ
  --> e : (Ball.table2 n (X.cnt n) fun q j => Ball.cond (X.cnt q = 0) (fun x => Ball.fixed 0 0) fun x_1 => have pos := X.pos q; have c := c q; have r := nearby (X.cnt q) (x j) (ends q (x j)) (unsorted q) pos; w q *ᵇ ((Ball.total (r.2 - r.1) fun i => c (r.1 + i) *ᵇ near j (min (pos (r.1 + i) + (radius + 1) - x j) (2 * radius + 2))) -ᵇ before q r.2 -ᵇ before q r.1)) = F
  subst e
  --> ⊢ Ball.table2 n (X.cnt n) (fun q j => Ball.cond (X.cnt q = 0) (fun x => Ball.fixed 0 0) fun x_1 => have pos := X.pos q; have c := c q; have r := nearby (X.cnt q) (x j) (ends q (x j)) (unsorted q) pos; w q *ᵇ ((Ball.total (r.2 - r.1) fun i => c (r.1 + i) *ᵇ near j (min (pos (r.1 + i) + (radius + 1) - x j) (2 * radius + 2))) -ᵇ before q r.2 -ᵇ before q r.1)) q j ∋ …
  refine .table2 (.cond (fun p => Ball.Has.fixed.congr (by simp [z p])) fun p => k.mul ?_)
  --> p : ¬X.cnt q = 0  ⊢ (long)
  specialize h p
  --> h : X.Shows t i u q R y  ⊢ (long)
  have hG (j p) : G q j ∋ _ := .memo g (h.2 j p).1 ((h.2 j p).2.2.2 0 (by decide))
  --> hG : ∀ j ∈ range R.cnt, G q j ∋ t.fmt.grad i u R j ⬝ᵥ y 0  ⊢ (long)
  have C (j) (p : j < R.cnt) : c q j ∋ t.fmt.col i u R j ⬝ᵥ y 0 := by
    rw [← mem_range] at p
    --> p : j ∈ range R.cnt
    refine .memo g (h.2 j p).1 ?_
    --> ⊢ X.post q j *ᵇ (G q j -ᵇ mean q) ∋ t.fmt.col i u R j ⬝ᵥ y 0
    ball [(h.2 j p).2.2.1, hG j p, h.mean hG]
    --> ⊢ t.fmt.post i u R j * (t.fmt.grad i u R j ⬝ᵥ y 0 - ∑ j ∈ range R.cnt, t.fmt.post i u R j * t.fmt.grad i u R j ⬝ᵥ y 0) = t.fmt.col i u R j ⬝ᵥ y 0
    simp only [Fmt.col, smul_dotProduct, sub_dotProduct, sum_dotProduct, smul_eq_mul]
  have B (n) (p : n ≤ R.cnt) : before q n ∋ ∑ j ∈ range n, t.fmt.col i u R j ⬝ᵥ y 0 := by
    refine (congrArg (· ∋ _) ?_).mp (.total fun j k => C j ((mem_range.1 k).trans_le p))
    --> ⊢ Ball.total n (c q) = before q n
    rcases n with _ | n
    --> p : 0 ≤ R.cnt  ⊢ Ball.total 0 (c q) = before q 0
    · simq only [before, Ball.total, if_true, sum_range_zero]
    --> p : n + 1 ≤ R.cnt  ⊢ Ball.total (n + 1) (c q) = before q (n + 1)
    simq only [before, Ball.total, sum, tape_eq, scan_eq, g _, Nat.add_sub_cancel, Nat.mod_eq_of_lt (h.2 n (mem_range.2 p)).1, select_eq,
      Nat.add_one_ne_zero, Nat.reduceMod, Nat.reduceLT, ↓reduceIte]
  obtain ⟨hi, a, lo, b, e, E⟩ := (f (X.pos n j)).nearby (n := R.cnt) (ends q (X.pos n j)) (X.pos q) (c := (t.fmt.col i u R · ⬝ᵥ y 0)) <| by
    --> ⊢ ∑ j ∈ range R.cnt, t.fmt.col i u R j ⬝ᵥ y 0 = 0
    simp only [← sum_dotProduct, Fmt.col, smul_sub, sum_sub_distrib, ← sum_smul, Fmt.post, ← sum_div]
    --> ⊢ (∑ x ∈ range R.cnt, (t.fmt.mass i u R x / ∑ i_1 ∈ range R.cnt, t.fmt.mass i u R i_1) • t.fmt.grad i u R x - ((∑ i_1 ∈ range R.cnt, t.fmt.mass i u R i_1) / ∑ i_1 ∈ range R.cnt, t.fmt.mass i u R i_1) • ∑ i_1 ∈ range R.cnt, (t.fmt.mass i u R i_1 / ∑ i_2 ∈ range R.cnt, t.fmt.mass i u R i_2) • t.fmt.grad i u R i_1) ⬝ᵥ y 0 = 0
    obtain z | z := eq_or_ne (∑ j ∈ range R.cnt, t.fmt.mass i u R j) 0 <;> simp [z]
  --> hi : ℕ;  a : hi ≤ R.cnt;  lo : ℕ;  b : lo ≤ hi
  --> e : nearby R.cnt (X.pos n j) (ends q (X.pos n j)) (∑ j ∈ range (R.cnt - 1), (X.pos q j - X.pos q (j + 1))) (X.pos q) = (lo, hi)
  --> E : ∑ j_1 ∈ range (hi - lo), t.fmt.col i u R (lo + j_1) ⬝ᵥ y 0 * t.S (i / 32) (X.pos n j) (X.pos q (lo + j_1)) - ∑ j ∈ range hi, t.fmt.col i u R j ⬝ᵥ y 0 - ∑ j ∈ range lo, t.fmt.col i u R j ⬝ᵥ y 0 = ∑ j_1 ∈ range R.cnt, t.fmt.col i u R j_1 ⬝ᵥ y 0 * t.S (i / 32) (X.pos n j) (X.pos q j_1)
  --> ⊢ (long)
  have N (y) : near j (min (y + (radius + 1) - X.pos n j) (2 * radius + 2)) ∋ t.S (i / 32) (X.pos n j) y :=
    (Ball.Has.reals (Nat.lt_succ_of_le (min_le_right ..))).congr (by simq only [x, tab_eq, (f _).clamp])
  simq only [unsorted, x, tab_eq, h.1, e]
  --> ⊢ (Ball.total (hi - lo) fun i => c q (lo + i) *ᵇ near j (min (X.pos q (lo + i) + (radius + 1) - X.pos n j) (2 * radius + 2))) -ᵇ before q hi -ᵇ before q lo ∋ …
  refine (((Ball.Has.total fun j p => (C _ (by rw [mem_range] at p; omega)).mul (N _)).sub (B hi a)).sub (B lo (b.trans a))).congr (E.trans ?_)
  --> ⊢ ∑ j_1 ∈ range R.cnt, t.fmt.col i u R j_1 ⬝ᵥ y 0 * t.S (i / 32) (X.pos n j) (X.pos q j_1) = …
  simp +contextual only [Fmt.field, dotProduct, sum_mul, sum_comm (s := univ), mul_right_comm _ (t.S ..), fun j p => (h.2 j p).2.1]

#yield
end Exact.Shows

theorem settle_has {T : ℕ → ℕ} {z : ℕ → ℕ → Ball} {v} {C : Cert (Fin 48)} {a} (p : ℕ → _) (h : ∀ b : Fin 48, T b = coupling (C.n a) (C.n b))
    (k : ∀ e < 2, ∃ m, p e = m ∧ (∀ b : Fin 48, z e b ∋ m.1 b / 16) ∧ v e ∋ m.2 / 256) : settle a T z v ∋ C.pay a (p 0) (p 1) / C.d a / 256 := by
  choose! m e Z V using k
  --> m : ℕ → Mom (Fin 48);  e : ∀ e < 2, p e = m e;  Z : ∀ e < 2, ∀ (b : Fin 48), z e ↑b ∋ (m e).1 b / 16
  --> V : ∀ e < 2, v e ∋ (m e).2 / 256
  replace Z (e p b) := (Z e p b).table2 (n := 2) (w := 48)
  --> Z : ∀ e < 2, ∀ (b : Fin 48), Ball.table2 2 48 z e ↑b ∋ (m e).1 b / 16
  unfold settle; extract_lets z v dot P θ u shrink pole s r
  --> V : ∀ e < 2, v✝ e ∋ (m e).2 / 256
  --> Z : ∀ e < 2, ∀ (b : Fin 48), Ball.table2 2 48 z✝ e ↑b ∋ (m e).1 b / 16;  dot : ℕ → ℕ → Ball
  --> P θ : ℕ → Ball;  u : ℕ → ℕ → Ball;  shrink : ℕ → ℕ → Ball → ℕ;  pole : ℕ → ℕ → ℕ → Ball → Ball → ℕ
  --> s r : ℕ → Ball
  --> ⊢ (Ball.total 2 fun e => Ball.ratio 2 7 *ᵇ Ball.unpack (pole 0 e (1 - e) (s e) (s (1 - e))) +ᵇ Ball.ratio 3 14 *ᵇ Ball.unpack (pole 1 e (1 - e) (r e) (r (1 - e)))) ∋ C.pay a (p 0) (p 1) / C.d a / 256
  have D (i j) (p : i < 2) (q : j < 2) : dot i j ∋ C.dot a (m i).1 (m j).1 / 256 := by
    refine .table2 ((Ball.Has.total fun b l => ?_).congr ((sum_fin_eq_sum_range _).symm.trans (sum_div ..).symm))
    --> b : ℕ;  l : b ∈ range 48
    --> ⊢ Ball.fixed 16 (T b) *ᵇ z i b *ᵇ z j b ∋ if h : b < 48 then ↑(coupling (C.n a) (C.n ⟨b, h⟩)) / 65536 * (m i).1 ⟨b, h⟩ * (m j).1 ⟨b, h⟩ / 256 else 0
    rw [mem_range] at l
    --> l : b < 48
    ball [Z i p ⟨b, l⟩, Z j q ⟨b, l⟩]; rw [dif_pos l, ← h]; /-> ⊢ 2 ^ (40 - 16) / 2 ^ 40 * ↑(T b) * ((m i).1 ⟨b, l⟩ / 16) * ((m j).1 ⟨b, l⟩ / 16) = ↑(T ↑⟨b, l⟩) / 65536 * (m i).1 ⟨b, l⟩ * (m j).1 ⟨b, l⟩ / 256 -/ ring
  have S {i e B x} (θ S : ℝ) (p : e < 2) (k : B ∋ x) (l : θ = (2 + 7 * (i : ℕ)) / 10 ∧ S = 256 * x) : .unpack (shrink i e B) ∋ C.shrink a θ S (m e) := by
    simq only [shrink, shared_eq, l]
    --> ⊢ Ball.unpack ((Ball.fixed 0 2 *ᵇ (P e +ᵇ B)).div (u i e +ᵇ θ✝ i *ᵇ dot e e +ᵇ B +ᵇ Ball.ratio 1 256000000)).clamp.pack ∋ C.shrink a ((2 + 7 * ↑i) / 10) (256 * x) (m e)
    refine .pack (.clamp ?_); ball [Ball.Has.div, Z e p a, V e p, D e e p p]
    --> ⊢ max 0 (2 ^ (40 - 0) / 2 ^ 40 * ↑2 * (2 ^ (40 - 4) / 2 ^ 40 * ↑1 * ((m e).1 a / 16) + x) / ((2 ^ (40 - 0) / 2 ^ 40 * ↑1 - ↑(2 + 7 * i) / ↑10) * ((m e).2 / 256) + ↑(2 + 7 * i) / ↑10 * (C.dot a (m e).1 (m e).1 / 256) + x + ↑1 / ↑256000000)) = max 0 (2 * ((m e).1 a + 256 * x) / ((1 - (2 + 7 * ↑i) / 10) * (m e).2 + (2 + 7 * ↑i) / 10 * C.dot a (m e).1 (m e).1 + 256 * x + 1 / 1000000))
    rw [← mul_div_mul_left _ _ (show (256 : ℝ) ≠ 0 by simp)]; /-> ⊢ max 0 (256 * (2 ^ (40 - 0) / 2 ^ 40 * ↑2 * …) / (256 * …)) = … -/ congr 2 <;> push_cast <;> ring
  have K {i e e' r s x y} (p : e < 2) (q : e' < 2) (k : r ∋ x) (l : s ∋ y) : .unpack (pole i e e' r s) ∋
      x * (2 * (m e).1 a - x * (8 - 7 * i) / 10 * (m e).2 - y * (2 + 7 * i) / 10 * C.dot a (m e).1 (m e').1) / 256 := by
    simq only [pole, shared_eq]; ball [Z e p a, V e p, D e e' p q]; push_cast; /-> ⊢ x * (2 ^ 36 / 2 ^ 40 * 1 * ((m e).1 a / 16) + 2 ^ 36 / 2 ^ 40 * 1 * ((m e).1 a / 16) - x * ((2 ^ 40 / 2 ^ 40 * 1 - (2 + 7 * ↑i) / 10) * ((m e).2 / 256)) - y * ((2 + 7 * ↑i) / 10) * (C.dot a (m e).1 (m e').1 / 256)) = … -/ ring
  have A (e) (p : e < 2) : s e ∋ _ := .table (S 0.2 0 p .fixed (by norm_num))
  --> A : ∀ e < 2, s e ∋ C.shrink a 0.2 0 (m e)
  have B (e) (p : e < 2) : r e ∋ _ := .table <| S 0.9 (4 / 3 * C.pole a 0.2 (C.clip a (m e)).2 (C.clip a (m e)).2) p (.mul .ratio (K p p (A e p) (A e p)))
    ⟨by norm_num, by simp [Cert.pole, Cert.clip, Mom.scale, C.dot_smul]; /-> e✝ : ∀ e < 2, p✝ e = m e;  e : ℕ;  p : e < 2  ⊢ (long) -/ ring⟩
  --> B : ∀ e < 2, r e ∋ C.shrink a 0.9 (4 / 3 * C.pole a 0.2 (C.clip a (m e)).2 (C.clip a (m e)).2) (m e)
  have l (e) : 1 - e < 2 := by omega
  refine (Ball.Has.total fun e p => have p := mem_range.1 p
    .add (.mul .ratio (K p (l e) (A e p) (A _ (l e)))) (.mul .ratio (K p (l e) (B e p) (B _ (l e))))).congr ?_
  simp [sum_range_succ, e, Cert.pay, Cert.poles, Cert.clip, Cert.pole, Mom.scale, C.dot_smul, (C.d0 a).ne',
    show C.dot a (m 1).1 (m 0).1 = C.dot a (m 0).1 (m 1).1 from sum_congr rfl fun _ _ => mul_right_comm ..]
  ring

#yield
end Lo.Test

end
end

section -- Lo.Group



/-! Each group of Lo.White is a good `Kind`, so a test that passes bounds the value. -/

noncomputable section
namespace Lo.Test
attribute [local irreducible] Ball.table Ball.table2 Ball.memo Ball.mul Ball.of Ball.unpack
open Tr Finset Matrix Chance MeasureTheory

variable {n g i s left : ℕ} {u V : ℝ} {t : Env} {c : Ctx} {R : ℕ → Rec} {L : Rec → Local}

theorem Kind.half_eq {F} (k : Kind F) (B o a X) : k.half B i u o a X =
    (fun b => (∑ x ∈ range o.cnt, F.col i u o x ⬝ᵥ (B.cert o).V b * ((F.stock (i / 32) (moment i u) (o.pos x) ·.1) ⬝ᵥ B.κ₀ o a X +
      ∑ h ∈ range k.H, ∑ j ∈ range k.n, k.W B i u (X h j) / k.H * F.field i u (X h j) (o.pos x) ⬝ᵥ B.κ o a X h j)) / (B.cert o).d b,
    B.κ₀ o a X ⬝ᵥ B.κ₀ o a X + ∑ h ∈ range k.H, ∑ j ∈ range k.n, k.W B i u (X h j) / k.H * B.κ o a X h j ⬝ᵥ B.κ o a X h j) := by
  have e (f κ b) : ((B.cert o).V *ᵥ F.pair i u o f *ᵥ κ) b = ∑ x ∈ range o.cnt, F.col i u o x ⬝ᵥ (B.cert o).V b * f (o.pos x) ⬝ᵥ κ := by
    simp only [mulVec, dotProduct, sum_mul_sum]
    --> ⊢ ∑ x, (B.cert o).V b x * ∑ x_1, F.pair i u o f x x_1 * κ x_1 = ∑ x ∈ range o.cnt, ∑ i_1, ∑ j, F.col i u o x i_1 * (B.cert o).V b i_1 * (f (o.pos x) j * κ j)
    simp only [Fmt.pair, sum_mul, mul_sum, sum_comm (s := univ) (t := range _), mul_assoc, mul_left_comm (Fmt.col ..)]
  refine Prod.ext (funext fun b => ?_) ?_
  --> b : Fin F.D  ⊢ (k.half B i u o a X).1 b = ….1 b
  · simp only [half, Cert.mom, Prod.fst_add, Prod.fst_sum, Prod.smul_fst, Pi.add_apply, Finset.sum_apply, Pi.smul_apply, Pi.div_apply, e, smul_eq_mul,
      ← mul_div_assoc, ← sum_div, ← add_div, mul_add, sum_add_distrib, mul_sum, mul_left_comm (_ / _), sum_comm (s := range o.cnt)]
  --> ⊢ (k.half B i u o a X).2 = ….2
  · simp only [half, Cert.mom, Prod.snd_add, Prod.snd_sum, Prod.smul_snd, smul_eq_mul]

#yield
def centre (y : ℕ → ℕ) (a : Fin 48) : ℝ := (scalar (y a)).real

theorem inner_eq {f} : (inner ((mat n 48 f).line g 0) ((mat n 48 f).line i 0)).real = centre (f g) ⬝ᵥ centre (f i) := by
  have l (x : ℕ) : x % 2 ^ 29 < 2 * 2 ^ 28 := by omega
  rw [inner, Dif.real_macs (by decide) (fun _ _ => l _) (fun _ _ => l _) (by decide) (by decide)]
  --> ⊢ ∑ h ∈ range 8, ∑ i_1 ∈ range 6, (↑((mat n 48 f).line g 0 5 (6 * h) i_1 % 2 ^ 29) - ↑(2 ^ 28)) * (↑((mat n 48 f).line i 0 5 (6 * h) i_1 % 2 ^ 29) - ↑(2 ^ 28)) = centre (f g) ⬝ᵥ centre (f i)
  refine (sum_congr rfl fun h p => sum_congr rfl fun k q => ?_).trans ((sum_mul_range _ 6 8).symm.trans (sum_range fun k => (scalar (f g k)).real * (scalar (f i k)).real))
  --> h : ℕ;  p : h ∈ range 8;  k : ℕ;  q : k ∈ range 6
  --> ⊢ (↑((mat n 48 f).line g 0 5 (6 * h) k % 2 ^ 29) - ↑(2 ^ 28)) * (↑((mat n 48 f).line i 0 5 (6 * h) k % 2 ^ 29) - ↑(2 ^ 28)) = (scalar (f g (6 * h + k))).real * (scalar (f i (6 * h + k))).real
  rw [mem_range] at p q
  --> p : h < 8;  q : k < 6
  --> ⊢ (fun i_1 => (↑((mat n 48 f).line g 0 5 (6 * h) i_1 % 2 ^ 29) - ↑(2 ^ 28)) * (↑((mat n 48 f).line i 0 5 (6 * h) i_1 % 2 ^ 29) - ↑(2 ^ 28))) k = (fun k => …) k
  simq (disch := omega) only [line_eq, min_eq_left, scalar, Dif.real_mk]

#yield
def pad (κ : ℕ → ℕ) (a : ℕ) : ℝ := if a ∈ range 8 then Dif.real ⟨κ a, 2 ^ 28⟩ / 2 ^ 24 else 0

theorem dot_pad (f : ℕ → ℝ) (κ) : (fun a : Fin 48 => f a) ⬝ᵥ (pad κ ·) = ∑ a ∈ range 8, f a * pad κ a :=
  (sum_range fun a => f a * pad κ a).symm.trans (sum_subset (by simp) fun a _ p => by rw [pad, if_neg p, mul_zero]).symm

#yield
theorem Basis.zero {B : Basis} {b} (p : ¬b < B.k) : centre (B.row b) = 0 :=
  funext fun _ => by rw [centre, row, if_neg (p ·.1), scalar, Dif.real_mk]; /-> ⊢ ↑(2 ^ 28 % 2 ^ 29) - ↑(2 ^ 28) = 0 x✝ -/ norm_num

#yield
theorem Basis.con (B : Basis) : Con fun b : Fin 48 => (√B.norm)⁻¹ • centre (B.row b) := con_gram fun a => by
  --> ⊢ ∑ b, |(√↑B.norm)⁻¹ • centre (B.row ↑a) ⬝ᵥ (√↑B.norm)⁻¹ • centre (B.row ↑b)| ≤ 1
  by_cases p : a < B.k; swap; /-> p : ¬↑a < B.k -/ simp [zero p]
  --> p : ↑a < B.k
  simp only [smul_dotProduct, dotProduct_smul, smul_eq_mul, ← mul_assoc, ← mul_inv, Real.mul_self_sqrt B.norm.cast_nonneg, abs_mul, abs_inv, Nat.abs_cast, ← mul_sum]
  --> ⊢ (↑B.norm)⁻¹ * ∑ i, |centre (B.row ↑a) ⬝ᵥ centre (B.row ↑i)| ≤ 1
  refine inv_mul_le_one_of_le₀ (le_of_eq_of_le ?_ (Nat.cast_le.2 ((le_most ..).2 a p))) (by simp)
  --> ⊢ … = ↑(∑ b ∈ range 48, if b < B.k then shared 2 (fun a b => (inner ((slow (mat B.k 48 B.row)).line a 0) ((slow (mat B.k 48 B.row)).line b 0)).abs) (↑a) b else 0)
  rw [Nat.cast_sum, sum_range]
  --> ⊢ … = ∑ i, ↑(if ↑i < B.k then shared 2 … ↑a ↑i else 0)
  refine sum_congr rfl fun b _ => ?_
  --> b : Fin 48;  x✝ : b ∈ univ
  --> ⊢ |centre (B.row ↑a) ⬝ᵥ centre (B.row ↑b)| = ↑(if ↑b < B.k then shared 2 … ↑a ↑b else 0)
  split_ifs with p
  --> p : ↑b < B.k  ⊢ … = ↑(shared 2 … ↑a ↑b)
  exacts [by simq only [shared_eq, slow_eq, Dif.cast_abs, inner_eq], by simp [zero p]]

#yield
theorem ctx_good : (t.ctx i).Good := by
  unfold Tabs.ctx; generalize t.par i = p
  --> p : ℕ → ℕ
  --> ⊢ (have step := p 0 % t.N; have H := p 1 % 2 + 1; have m := max (p 2 % 32) (2 * H + 1); have n := p 3 % 128 + 1; have K := slow (t.K step); { N := step + 1, m := m, n := n, len := min (p 4 + 1) (2 ^ 44 / n), id := i, step := step, H := H, G := m * n, K := K, cell := 2 ^ 44 / K, L := p 5 % 4096 }).Good
  exact ⟨rfl, rfl, by dsimp only; omega, Nat.succ_pos _, ⟨lt_min (Nat.succ_pos _) (Nat.div_pos (by omega) (Nat.succ_pos _)),
    (Nat.mul_le_mul_left _ (min_le_right ..)).trans (Nat.mul_div_le ..)⟩, Nat.mul_div_le ..⟩

#yield
theorem Ctx.Good.perm (h : c.Good) (l : s < c.splits) (p : n < 2) (q : i < c.H) : perm s (c.H * n + i) < 2 * c.H := by
  rw [splits] at l
  --> l : s < 2 * c.H - 1
  rw [Ctx.perm, select_eq]; /-> ⊢ (if c.H * n + i < 1 then 0 else (c.H * n + i + s + 2) % 3 + 1) < 2 * c.H -/ obtain e | e := h.H.1 <;> rw [e] <;> split <;> omega

#yield
theorem Ctx.Good.side {f} {x : ℕ → ℝ} (h : c.Good) (l : s < c.splits) (p : n < 2) (k : ∀ q < c.mates, f q ∋ x q) :
    c.side s n f ∋ ∑ h ∈ range c.H, ∑ j ∈ range c.n, x (c.n * Ctx.perm s (c.H * n + h) + j) :=
  .total fun _ a => .total fun _ b => k _ <| (Nat.div_lt_iff_lt_mul h.n).1 ((div_mod _ (mem_range.1 b)).1.trans_lt (h.perm l p (mem_range.1 a)))

#yield
namespace Env
attribute [local irreducible] Tabs.ctx Tabs.choice most

theorem places_eq : t.fmt.places = 2 ^ 49 := by norm_num [Fmt.places]

#yield
theorem unit_pos : 0 < t.unit c n := Real.exp_pos _

#yield
def box (t : Env) (c : Ctx) (left : ℕ) (L : Rec → Local) : Box 48 where
  win := Tabs.win c left
  cert o := let B := (L o).basis; ⟨_, t.unit c 0, (B.pos ·), B.con, Real.exp_pos _, fun _ => Nat.succ_pos _⟩
  κ₀ o a _ := (2 ^ 24 * t.unit c 1) • fun b : Fin 48 => pad ((L o).κ₀ a) b
  κ o a X h j := t.κ c (L o) a (X h j)

def spec (t : Env) (c : Ctx) : Kind t.fmt where
  __ := c
  splits := c.splits
  mean := t.mean c
  start := t.start c
  mate r s e h := (r + 1 + Ctx.perm s (c.H * e + h)) % c.m
  share left n s := if n = c.step ∧ s.cnt ≠ 0 then c.K / min c.K 4096 * t.stake c (t.start c left) s else 0
  box left v i := t.box c (t.start c left) ((t.choice_local c (t.start c left) v).choose (i / 2 % 16) (i % 2))
  pick left v src e := pick c (t.choice c (t.start c left) v (src · c.step) (words c.G (src · c.step)) e)
  cash left := t.cash c (left / 2 ^ 36)
  ghost left n P := if t.haunt c n P.cnt = 0 then 0 else t.ghost c (t.start c left) n P
  price left n P := (t.wager c (t.start c left) n P).1
  prize left n P := (t.wager c (t.start c left) n P).2

theorem spin_eq (P : Pre) : (if t.haunt c n P.cnt = 0 then s else P.spin (t.ghost c (t.start c left) n) s) = P.spin ((t.spec c).ghost left n) s := by
  simq only [Pre.spin, spec]; /-> ⊢ (if t.haunt c n P.cnt = 0 then s else gamble (t.ghost c (t.start c left) n P.toOld fun w => P.dice (w + 10 * P.coin)) s P.coin) = gamble ((if t.haunt c n P.cnt = 0 then 0 else t.ghost c (t.start c left) n P.toOld) fun w => P.dice (w + 10 * P.coin)) s P.coin -/ split_ifs <;> simq [gamble]

#yield
def weigh (t : Env) (c left L i u) (R : Rec) (on : ℕ) := if on = 0 ∨ R.cnt = 0 then 0 else (t.spec c).W (t.box c left L) i u R

variable (h : c.Good)
include h

theorem holds {X : Exact} {R : Rec} {hid y} (e : X.cnt g = if 0 < n then if R.ok = 0 then 0 else R.cnt else 0) (f : hid g = if R.ok = 0 then 0 else R.pos R.hid)
    (s : R.ok ≠ 0 → 0 < n → X.Shows t i u g R y) : t.Holds c i u X g R y (t.weight c left X hid g) (t.weigh c left L i u R n) := by
  have z (p : X.cnt g = 0 ∨ Tabs.win c left (hid g) = 0) : t.weigh c left L i u R n = 0 :=
    ite_eq_left_iff.2 fun k => if_pos <| or_iff_not_imp_left.2 fun o => (f.trans (if_neg o)) ▸ p.resolve_left (by rw [e, if_pos, if_neg o] <;> omega)
  have o (p : X.cnt g ≠ 0) : 0 < n ∧ R.ok ≠ 0 := by rw [e, ite_ne_right_iff, ite_ne_left_iff] at p; /-> p : 0 < n ∧ ¬R.ok = 0 ∧ 0 ≠ R.cnt -/ exact ⟨p.1, p.2.1⟩
  replace s (p) := s (o p).2 (o p).1
  --> s : X.cnt g ≠ 0 → X.Shows t i u g R y
  refine ⟨?_, (z <| .inl ·), s⟩
  --> ⊢ t.weight c left X hid g ∋ 2 ^ 44 / ↑c.len * t.weigh c left L i u R n
  rw [weight]; refine .table (.cond (fun p => Ball.Has.fixed.congr (by simp [z p])) fun p => ?_)
  --> p : ¬(X.cnt g = 0 ∨ Tabs.win c left (hid g) = 0)
  --> ⊢ (have pos := X.pos g; (Ball.fixed 30 (t.marg (t.K c.N) (hid g))).div ((X.mean g fun j => Ball.fixed 0 (Tabs.win c left (pos j))) +ᵇ Ball.fixed 30 1)) ∋ …
  obtain ⟨p, q⟩ := not_or.1 p
  --> p : ¬X.cnt g = 0;  q : ¬Tabs.win c left (hid g) = 0
  rw [f, if_neg (o p).2] at q ⊢
  --> q : ¬Tabs.win c left (R.pos R.hid) = 0
  --> ⊢ (have pos := X.pos g; (Ball.fixed 30 (t.marg (t.K c.N) (R.pos R.hid))).div …) ∋ …
  refine (Ball.Has.fixed.div' (((s p).mean fun _ _ => .fixed).add .fixed) (by unfold Fmt.post Fmt.mass quad; positivity)).congr ?_
  --> ⊢ 2 ^ (40 - 30) / 2 ^ 40 * ↑(t.marg (t.K c.N) (R.pos R.hid)) / (∑ j ∈ range R.cnt, t.fmt.post i u R j * (2 ^ (40 - 0) / 2 ^ 40 * ↑(Tabs.win c left (X.pos g j))) + 2 ^ (40 - 30) / 2 ^ 40 * ↑1) = …
  simq +contextual only [weigh, (o p).1.ne', (s p).1 ▸ p, Kind.W, o p, box, spec, q, or_self, if_false, fun j k => ((s p).2 j k).2.1, mul_comm (Fmt.post ..), Nat.reduceSub]
  --> ⊢ 2 ^ 10 / 2 ^ 40 * ↑(t.marg (t.K c.N) (R.pos R.hid)) / (∑ x ∈ range R.cnt, 2 ^ 40 / 2 ^ 40 * ↑(Tabs.win c left (R.pos x)) * t.fmt.post i u R x + 2 ^ 10 / 2 ^ 40 * ↑1) = 2 ^ 44 / ↑c.len * (↑c.len / ↑(2 ^ 44) / (∑ j ∈ range R.cnt, ↑(Tabs.win c left (R.pos j)) * t.fmt.post i u R j + 1 / 1073741824) * (↑(t.marg (t.K c.N) (R.pos R.hid)) / 2 ^ 30))
  norm_num only [one_mul]
  --> ⊢ 1 / 1073741824 * ↑(t.marg (t.K c.N) (R.pos R.hid)) / (∑ x ∈ range R.cnt, ↑(Tabs.win c left (R.pos x)) * t.fmt.post i u R x + 1 / 1073741824) = 17592186044416 / ↑c.len * (↑c.len / 17592186044416 / … * (↑(t.marg (t.K c.N) (R.pos R.hid)) / 1073741824))
  have := h.len.1
  --> this : 0 < c.len
  generalize _ + (_ / _ : ℝ) = x; /-> x : ℝ  ⊢ … / x = 17592186044416 / ↑c.len * (↑c.len / 17592186044416 / x * …) -/ field

#yield
variable (τ : t.τ ∈ Set.Ioc 0 1) (far : ∀ n x, Far (t.S n x) x)
include τ far

theorem pay_has {X : Exact} {o slot sign W} {Y : ℕ → ℕ → ℕ → Rec} {a : Fin 48} (x : X.Good) (e : i / 32 = c.step) (l : s < c.splits)
    (out : X.Shows t i u c.mates o fun b => (√t.τ * 2 ^ 27)⁻¹ • centre ((L o).basis.row b))
    (k : ∀ q < c.mates, t.Holds c i u X q (R q) (fun _ => (√t.τ * 2 ^ 16)⁻¹ • fun b : Fin 48 => Dif.real ⟨(L o).κ a (R q) b, 2 ^ 19⟩) ((W : ℕ → _) q)
      (t.weigh c left L i u (R q) (min ((L o).on a (R q)) 1)))
    (y : ∀ e, ∀ h ∈ range c.H, ∀ j ∈ range c.n, Y e h j = R (c.n * Ctx.perm s (c.H * e + h) + j)) : let B := t.box c left L
    t.pay c (moment i u) ((L o).choice R slot sign g s a) X W ∋
      (B.cert o).pay a ((t.spec c).half B i u o a (Y 0)) ((t.spec c).half B i u o a (Y 1)) / (B.cert o).d a / 256 := by
  have ⟨_, _, _, _, _⟩ : 0 < t.τ ∧ 0 < c.len ∧ 0 < c.H ∧ 0 < t.unit c 0 ∧ 0 < t.unit c 1 := ⟨τ.1, h.len.1, by have := h.H; omega, unit_pos, unit_pos⟩
  simq only [pay, Local.choice, tab_eq, ← e]
  refine settle_has (fun e => (t.spec c).half _ i u o a (Y e)) (fun _ => rfl) fun n p => ⟨_, Kind.half_eq .., ?_⟩
  --> n : ℕ;  p : n < 2  ⊢ (long)
  have E : (t.spec c).H = c.H ∧ (t.spec c).n = c.n := ⟨rfl, rfl⟩
  simq only [weigh, Nat.min_eq_zero_iff, one_ne_zero, or_false] at k
  --> k : ∀ q < c.mates, t.Holds c i u X q (R q) … (W q) (if (L o).on (↑a) (R q) = 0 ∨ (R q).cnt = 0 then 0 else (t.spec c).W (t.box c left L) i u (R q))
  --> ⊢ (long)
  generalize (t.spec c).W _ i u = w at k ⊢
  --> w : Rec → ℝ;  k : ∀ q < c.mates, t.Holds c i u X q (R q) … (W q) (if … then 0 else w (R q))  ⊢ (long)
  simq +contextual only [E, y, box, Cert.d, smul_dotProduct, dotProduct_smul, smul_eq_mul, dot_pad]
  simq +contextual only [pad, if_true]
  refine ⟨fun b => .cond (fun _ => ?_) fun z => Ball.Has.fixed.congr (by simp [Basis.zero z]), ?_⟩
  --> b : Fin 48;  x✝ : ↑b < (L o).basis.k  ⊢ (long)
  · generalize E : 2 ^ 23 * √t.τ * _ / _ = r
    --> r : ℝ;  E : 2 ^ 23 * √t.τ * t.unit c 1 / (t.unit c 0 * √↑(L o).basis.norm) = r  ⊢ (long)
    have F (j) := h.side l p (x := fun q => r / (2 ^ 24 * t.unit c 1) * (w (R q) / c.H * t.fmt.field i u (R q) (X.pos c.mates j) ⬝ᵥ t.κ c (L o) a (R q))) fun q p =>
      (Exact.Shows.field (n := c.mates) (j := j) (w := Ball.table c.mates fun q => .real (r * √t.τ * (c.len / 2 ^ 44 / c.H)) *ᵇ W q) x (far _)
        (.table (.mul .real (k q p).has)) (fun z => by rw [(k q p).zero z, mul_zero, mul_zero]) (k q p).shows).congr (by simp only [κ, dotProduct_smul, smul_eq_mul]; /-> j q : ℕ;  p : q < c.mates  ⊢ (long) -/ split_ifs <;> field)
    --> F : ∀ (j : ℕ), (c.side s n fun q => X.field c.mates (t.S (i / 32)) (Ball.table c.mates fun q => Ball.real (r * √t.τ * (↑c.len / 2 ^ 44 / ↑c.H)) *ᵇ W q) q j) ∋ ∑ h ∈ range c.H, ∑ j_1 ∈ range c.n, r / (2 ^ 24 * t.unit c 1) * (w (R (c.n * Ctx.perm s (c.H * n + h) + j_1)) / ↑c.H * t.fmt.field i u (R (c.n * Ctx.perm s (c.H * n + h) + j_1)) (X.pos c.mates j) ⬝ᵥ t.κ c (L o) (↑a) (R (c.n * Ctx.perm s (c.H * n + h) + j_1)))
    --> ⊢ (long)
    ball [out.pair b.2]; intro j _; /-> j : ℕ;  a✝ : j ∈ range o.cnt  ⊢ (Ball.reals (X.cnt c.mates) 1 (fun j x => r * ∑ x ∈ range 8, t.flow (i / 32) (moment i u) (X.pos c.mates j) x * ({ p := (L o).κ₀ (↑a) x, n := 2 ^ 28 }.real / 2 ^ 24)) j 0 +ᵇ c.side s n fun x => X.field c.mates (t.S (i / 32)) (Ball.table c.mates fun q => Ball.real (r * √t.τ * (↑c.len / 2 ^ 44 / ↑c.H)) *ᵇ W q) x j) ∋ ?m.678 j -/ encl [Ball.Has.reals one_pos, F j]
    simq only [← mul_sum, dotProduct_smul, smul_eq_mul]
    simq +contextual only [mul_sum (range o.cnt), sum_div (range o.cnt), fun j p => (out.2 j p).2.1, ← E]
    exact sum_congr rfl fun _ _ => by field
  ball [h.side l p (x := fun q => c.H / (16 * t.unit c 1 ^ 2 * c.len) * (w (R q) / c.H * t.κ c (L o) a (R q) ⬝ᵥ t.κ c (L o) a (R q)))]
  swap; simq only [← mul_sum]; field
  --> ⊢ ∀ q < c.mates, Ball.table c.mates (fun q => W q *ᵇ Ball.exact 32 { p := ∑ a_2 ∈ range 48, { p := (L o).κ (↑a) (R q) a_2, n := 2 ^ 19 }.sq, n := 0 }) q ∋ ↑c.H / (16 * t.unit c 1 ^ 2 * ↑c.len) * (w (R q) / ↑c.H * t.κ c (L o) (↑a) (R q) ⬝ᵥ t.κ c (L o) (↑a) (R q))
  intro q p; ball [(k q p).has]
  --> q : ℕ;  p : q < c.mates
  --> ⊢ (2 ^ 44 / ↑c.len * if (L o).on (↑a) (R q) = 0 ∨ (R q).cnt = 0 then 0 else w (R q)) * (2 ^ (40 - 32) / 2 ^ 40 * { p := ∑ a_1 ∈ range 48, { p := (L o).κ (↑a) (R q) a_1, n := 2 ^ 19 }.sq, n := 0 }.real) = …
  simq only [κ, smul_dotProduct, dotProduct_smul, smul_eq_mul]
  --> ⊢ … = … * (w (R q) / ↑c.H * ((if (L o).on (↑a) (R q) = 0 ∨ (R q).cnt = 0 then 0 else 256 * t.unit c 1) * ((if (L o).on (↑a) (R q) = 0 ∨ (R q).cnt = 0 then 0 else 256 * t.unit c 1) * (fun b => { p := (L o).κ (↑a) (R q) ↑b, n := 2 ^ 19 }.real) ⬝ᵥ fun b => { p := (L o).κ (↑a) (R q) ↑b, n := 2 ^ 19 }.real)))
  rw [Dif.real_mk]; simq only [Nat.cast_sum, sum_range, Dif.cast_sq, dotProduct]
  --> ⊢ … * (2 ^ (40 - 32) / 2 ^ 40 * (∑ x, { p := (L o).κ (↑a) (R q) ↑x, n := 2 ^ 19 }.real * { p := (L o).κ (↑a) (R q) ↑x, n := 2 ^ 19 }.real - ↑0)) = … * (w (R q) / ↑c.H * (… * (… * ∑ x, { p := (L o).κ (↑a) (R q) ↑x, n := 2 ^ 19 }.real * { p := (L o).κ (↑a) (R q) ↑x, n := 2 ^ 19 }.real)))
  split_ifs <;> field

#yield
theorem term_le {Y : ℕ → ℕ → ℕ → Rec} {a : Fin 48} (r : ∀ g < c.G, (R g).Raw) (p : g < c.G) (e : i / 32 = c.step) (l : s < c.splits) (U : u ∈ Set.Icc 0 1)
    (y : ∀ e, ∀ h ∈ range c.H, ∀ j ∈ range c.n, Y e h j = R (c.mate g (c.n * Ctx.perm s (c.H * e + h) + j))) : let B := t.box c left L; let o := R g
    t.term c left u ((L o).choice (R <| c.mate g ·) (i / 2 % 16) (i % 2) g s a) (words c.G R) ≤
      t.weigh c left L i u o 1 * (B.cert o).pay a ((t.spec c).half B i u o a (Y 0)) ((t.spec c).half B i u o a (Y 1)) := by
  intro B o
  --> B : Box 48;  o : Rec
  --> ⊢ t.term c left u ((L o).choice (fun x => R (c.mate g x)) (i / 2 % 16) (i % 2) g s ↑a) (words c.G R) ≤ t.weigh c left L i u o 1 * (B.cert o).pay a ((t.spec c).half B i u o a (Y 0)) ((t.spec c).half B i u o a (Y 1))
  generalize E : Local.choice .. = P
  --> P : Choice;  E : (L o).choice (fun x => R (c.mate g x)) (i / 2 % 16) (i % 2) g s ↑a = P
  --> ⊢ t.term c left u P (words c.G R) ≤ …
  have f : P.g = g ∧ (P.slot + u) / 16 = moment i u ∧ (-1 : ℝ) ^ P.sign = (-1) ^ i := E ▸ ⟨rfl, rfl, (neg_one_pow_eq_pow_mod_two i).symm⟩
  simq only [term, slow_eq, tab_eq, select_eq, f]
  generalize x : Words.exact .. = X
  --> X : Exact
  --> x : (words c.G R).exact (c.mates + 1) (fun q => if q < c.mates then c.mate g q else g) (P.len c.mates) (P.vec c.mates) (Ball.real (64 * (t.τ * moment i u))) (Ball.real (64 * ((-1) ^ i * √(t.τ * moment i u * (1 - t.τ * moment i u) * (1 - 1 / 65536))))) = X
  --> ⊢ ↑(t.weight c left X (fun q => (words c.G R).hid (if q < c.mates then c.mate g q else g)) c.mates).lo * ↑(t.pay c (moment i u) P X (t.weight c left X fun q => (words c.G R).hid (if q < c.mates then c.mate g q else g))).lo * (↑c.len * t.unit c 0 * ↑(P.basis.pos P.a) / 2 ^ 116) ≤ …
  have ⟨_, _, _, _⟩ : 0 < t.τ ∧ 0 < c.len ∧ 0 < t.unit c 0 ∧ 0 < (L (R g)).basis.pos a := ⟨τ.1, h.len.1, unit_pos, Nat.succ_pos _⟩
  let who q := if q < c.mates then c.mate g q else g
  have k (q) := @holds (P.len c.mates q) q i left u t c L h X (R (who q)) ((words c.G R).hid <| who ·)
    (fun b => if q < c.mates then (√t.τ * 2 ^ 16)⁻¹ • fun b : Fin 48 => Dif.real ⟨P.κ q b, 2 ^ 19⟩ else (√t.τ * 2 ^ 27)⁻¹ • centre (P.basis.row b))
    (by rw [← x, Words.exact, slow_eq]; exact congrArg (ite _ · 0) words_eq.1) words_eq.2.1 fun o l => x ▸
    Rec.Raw.shows (who := who) (r _ (by unfold who; split; exacts [Nat.mod_lt _ p.pos, p])) o l rfl (mul_le_one₀ τ.2 (moment_mem U).1 (moment_mem U).2) .real .real fun b a => by
      --> E : (L o✝).choice (fun x => R (c.mate g x)) (i / 2 % 16) (i % 2) g s ↑a✝ = P
      --> right✝ : 0 < (L (R g)).basis.pos ↑a✝;  q : ℕ;  o : (R (who q)).ok ≠ 0;  l : 0 < P.len c.mates q
      --> b : ℕ
      --> ⊢ P.vec c.mates q b ↑a ∋ 64 * (√t.τ • if q < c.mates then (√t.τ * 2 ^ 16)⁻¹ • fun b => { p := P.κ q ↑b, n := 2 ^ 19 }.real else (√t.τ * 2 ^ 27)⁻¹ • centre (P.basis.row b)) a
      rw [Choice.vec]; /-> ⊢ (Ball.cond (q < c.mates) (fun x => Ball.exact 10 { p := P.κ q ↑a, n := 2 ^ 19 }) fun x => Ball.exact 21 (scalar (P.basis.row b ↑a))) ∋ … -/ apply Ball.Has.cond <;> refine fun p => Ball.Has.exact.congr ?_ <;> simq only [p, if_true, if_false, Pi.smul_apply, smul_eq_mul, centre] <;> field
  --> k : ∀ (q : ℕ), t.Holds c i u X q (R (who q)) (fun b => if q < c.mates then (√t.τ * 2 ^ 16)⁻¹ • fun b => { p := P.κ q ↑b, n := 2 ^ 19 }.real else (√t.τ * 2 ^ 27)⁻¹ • centre (P.basis.row b)) (t.weight c left X (fun x => (words c.G R).hid (who x)) q) (t.weigh c left L i u (R (who q)) (P.len c.mates q))
  have n := k c.mates
  --> n : t.Holds c i u X c.mates (R (who c.mates)) (fun b => if c.mates < c.mates then (√t.τ * 2 ^ 16)⁻¹ • fun b => { p := P.κ c.mates ↑b, n := 2 ^ 19 }.real else (√t.τ * 2 ^ 27)⁻¹ • centre (P.basis.row b)) (t.weight c left X (fun x => (words c.G R).hid (who x)) c.mates) (t.weigh c left L i u (R (who c.mates)) (P.len c.mates c.mates))
  have w (n) : t.weigh c left L i u (R g) (n + 1) = t.weigh c left L i u o 1 := by simq only [weigh, Nat.add_one_ne_zero, o]
  simq only [Choice.len, who, lt_irrefl, if_false] at n
  --> n : t.Holds c i u X c.mates (R g) (fun b => …) (t.weight c left X (fun x => (words c.G R).hid (if x < c.mates then c.mate g x else g)) c.mates) (t.weigh c left L i u (R g) (P.basis.k + 1))
  rw [w] at n
  --> n : t.Holds c i u X c.mates (R g) … … (t.weigh c left L i u o 1)
  subst E
  --> f : ((L o).choice (fun x => R (c.mate g x)) (i / 2 % 16) (i % 2) g s ↑a).g = g ∧ (↑((L o).choice (fun x => R (c.mate g x)) (i / 2 % 16) (i % 2) g s ↑a).slot + u) / 16 = moment i u ∧ (-1) ^ ((L o).choice (fun x => R (c.mate g x)) (i / 2 % 16) (i % 2) g s ↑a).sign = (-1) ^ i
  --> x : (words c.G R).exact (c.mates + 1) … (((L o).choice (fun x => R (c.mate g x)) (i / 2 % 16) (i % 2) g s ↑a).len c.mates) (((L o).choice (fun x => R (c.mate g x)) (i / 2 % 16) (i % 2) g s ↑a).vec c.mates) … … = X
  --> n : t.Holds c i u X c.mates (R g) (fun b => (√t.τ * 2 ^ 27)⁻¹ • centre (((L o).choice (fun x => R (c.mate g x)) (i / 2 % 16) (i % 2) g s ↑a).basis.row b)) … (t.weigh c left L i u o 1)
  --> ⊢ … * ↑(t.pay c (moment i u) ((L o).choice (fun x => R (c.mate g x)) (i / 2 % 16) (i % 2) g s ↑a) X …).lo * (↑c.len * t.unit c 0 * ↑(((L o).choice (fun x => R (c.mate g x)) (i / 2 % 16) (i % 2) g s ↑a).basis.pos ((L o).choice (fun x => R (c.mate g x)) (i / 2 % 16) (i % 2) g s ↑a).a) / 2 ^ 116) ≤ …
  have a : 0 ≤ t.weigh c left L i u o 1 := ite_nonneg le_rfl (Kind.W0 ..)
  --> ⊢ … * ↑(t.pay c (moment i u) ((L o).choice (fun x => R (c.mate g x)) (i / 2 % 16) (i % 2) g s ↑a✝) X …).lo * (↑c.len * t.unit c 0 * ↑(((L o).choice (fun x => R (c.mate g x)) (i / 2 % 16) (i % 2) g s ↑a✝).basis.pos ((L o).choice (fun x => R (c.mate g x)) (i / 2 % 16) (i % 2) g s ↑a✝).a) / 2 ^ 116) ≤ t.weigh c left L i u o 1 * (B.cert o).pay a✝ ((t.spec c).half B i u o a✝ (Y 0)) ((t.spec c).half B i u o a✝ (Y 1))
  have b := (t.spec c).pay0 (t := i) (u := u) B o ‹_› (Y 0) (Y 1)
  --> b : 0 ≤ (B.cert o).pay a✝ ((t.spec c).half B i u o a✝ (Y 0)) ((t.spec c).half B i u o a✝ (Y 1))
  grw [n.has.lo, max_eq_right (by positivity)]
  --> ⊢ 2 ^ 40 * (2 ^ 44 / ↑c.len * t.weigh c left L i u o 1) * … * … ≤ …
  by_cases z : X.cnt c.mates = 0; /-> z : X.cnt c.mates = 0 -/ simq only [n.zero z, mul_zero, zero_mul, le_rfl]
  --> z : ¬X.cnt c.mates = 0
  grw [Ball.Has.lo (pay_has (left := left) (R := (R <| c.mate g ·)) h τ far (by rw [← x, Words.exact, slow_eq]; exact rows_good) e l (n.shows z)
    (fun q p => by simpa only [Choice.len, who, p, if_true] using! k q) y), max_eq_right (div_nonneg (div_nonneg b (Cert.d0 ..).le) (by simp))]
  --> ⊢ … * (2 ^ 40 * (… / ((t.box c left L).cert (R g)).d a✝ / 256)) * (↑c.len * t.unit c 0 * ↑(((L o).choice (fun x => R (c.mate g x)) (i / 2 % 16) (i % 2) g s ↑a✝).basis.pos ((L o).choice (fun x => R (c.mate g x)) (i / 2 % 16) (i % 2) g s ↑a✝).a) / 2 ^ 116) ≤ t.weigh c left L i u o 1 * (B.cert o).pay a✝ ((t.spec c).half B i u o a✝ (Y 0)) ((t.spec c).half B i u o a✝ (Y 1))
  generalize (B.cert o).pay _ _ _ = v
  --> v : ℝ
  --> ⊢ … * (2 ^ 40 * (v / ((t.box c left L).cert (R g)).d a✝ / 256)) * … ≤ t.weigh c left L i u o 1 * v
  simq only [B, o, box, Cert.d, Local.choice]
  --> ⊢ 2 ^ 40 * (2 ^ 44 / ↑c.len * t.weigh c left L i u (R g) 1) * (2 ^ 40 * (v / (t.unit c 0 * ↑((L (R g)).basis.pos ↑a✝)) / 256)) * (↑c.len * t.unit c 0 * ↑((L (R g)).basis.pos ↑a✝) / 2 ^ 116) ≤ t.weigh c left L i u (R g) 1 * v
  exact le_of_eq (by field)

#yield
theorem out_le (r : ∀ left d, ∀ g < c.G, (t.src c.toWin left d g c.step).Raw) (d) : 0 < t.out c d ∧ t.out c d ≤ (t.spec c).out d := by
  have U : uniform (part d 0) 0 ∈ Set.Icc 0 1 := Subtype.prop _
  have E : (t.spec c).toWin = c.toWin ∧ (t.spec c).start = t.start c := ⟨rfl, rfl⟩
  simq only [out, Kind.out, apart_eq, E, places_eq]
  generalize randint d 0 _ = left, randint _ 0 65536 = v, uniform _ 0 = u, part (part d 0) 0 = e at U
  --> left v : ℕ;  u : ℝ;  e : Draw;  U : u ∈ Set.Icc 0 1  ⊢ (long)
  specialize r (t.start c left) (part e 0)
  --> r : ∀ g < c.G, (t.src c.toWin (t.start c left) (part e 0) g c.step).Raw  ⊢ (long)
  generalize t.src _ _ _ = src at r ⊢
  --> src : ℕ → ℕ → Rec;  r : ∀ g < c.G, (src g c.step).Raw  ⊢ (long)
  have P := (t.choice_local c (t.start c left) v).choose_spec (src · c.step)
  --> P : have p := fun i s g k => (⋯.choose i s (src g c.step)).choice (fun x => src (c.mate g x) c.step) i s g (k % c.splits) (k / c.splits % 48); Picks (t.choice c (t.start c left) v (fun x => src x c.step) (words c.G fun x => src x c.step)) (fun x => ∃ i < 16, ∃ s < 2, ∃ g < c.G, ∃ k < c.splits * 48, x = p i s g k) fun Y => ∑ i ∈ range 16, ∑ s ∈ range 2, ∑ g ∈ range c.G, ∑ k ∈ range (c.splits * 48), Y (p i s g k)
  --> ⊢ (long)
  refine ⟨div_pos (add_pos_of_pos_of_nonneg (Nat.cast_add_one_pos _) (mul_nonneg (P.pos _) (by rw [term, slow_eq, Tabs.unit]; positivity))) (by simp),
    div_le_div_of_nonneg_right (add_le_add (congrArg (fun w : ℕ => (w + 1 : ℝ)) ?_).le ?_) (by simp)⟩
  --> ⊢ t.wealth c (t.start c left) (slow (t.cash c (left / 2 ^ 36))) src = (t.spec c).wealth left src (c.N * (c.m * c.n))
  · simq only [wealth, slow_eq, shared_eq, apart_eq, select_eq, tape_eq, fold_eq, h.G, spin_eq]
    induction c.N * _ with
    | zero => rfl
    --> i : ℕ  ⊢ (long)
    | succ i ih => rw [iter_succ, ih]; rfl
  obtain z | z := (P.pos (part e 1)).eq_or_lt; rw [← z, zero_mul]; /-> z : 0 = (t.choice c (t.start c left) v (fun x => src x c.step) (words c.G fun x => src x c.step) (part e 1)).2  ⊢ 0 ≤ ((t.spec c).pick left v src (part e 1)).w * (t.spec c).term u left src v ((t.spec c).pick left v src (part e 1)) -/ exact (mul_eq_zero_of_left z.symm _).ge
  --> z : 0 < (t.choice c (t.start c left) v (fun x => src x c.step) (words c.G fun x => src x c.step) (part e 1)).2
  --> ⊢ (long)
  refine mul_le_mul_of_nonneg_left ?_ z.le
  --> ⊢ ↑(c.K / min c.K 4096) * ↑(t.stake c (t.start c left) (src (t.choice c (t.start c left) v (fun g => src g c.step) (words c.G fun g => src g c.step) (part e 1)).1.g c.step).toSt) * t.term c (t.start c left) u (t.choice c (t.start c left) v (fun g => src g c.step) (words c.G fun g => src g c.step) (part e 1)).1 (words c.G fun g => src g c.step) ≤ (t.spec c).term u left src v ((t.spec c).pick left v src (part e 1))
  obtain ⟨slot, _, sign, _, g, p, k, l, P⟩ := P.mem _ z.ne'
  --> slot : ℕ;  left✝¹ : slot < 16;  sign : ℕ;  left✝ : sign < 2;  g : ℕ;  p : g < c.G;  k : ℕ
  --> l : k < c.splits * 48
  --> P : (t.choice c (t.start c left) v (fun x => src x c.step) (words c.G fun x => src x c.step) (part e 1)).1 = (fun i s g k => …) slot sign g k
  obtain ⟨i, I⟩ := exists_eq' (a' := 32 * c.step + (2 * slot + sign))
  --> i : ℕ;  I : 32 * c.step + (2 * slot + sign) = i
  obtain ⟨a, rfl, rfl⟩ : i / 32 = c.step ∧ i / 2 % 16 = slot ∧ i % 2 = sign := by omega
  obtain ⟨w, Q⟩ : ∃ w, (t.spec c).pick left v src (part e 1) = ⟨w, i, g / c.n, k % c.splits, g % c.n, .ofNat _ (k / c.splits)⟩ :=
    ⟨_, by simq only [spec, pick, P, Local.choice, I, Fin.ofNat, Nat.mod_mod]; /-> ⊢ { w := (t.choice c (t.start c left) v (fun x => src x c.step) (words c.G fun x => src x c.step) (part e 1)).2, t := i, r := g / c.n, s := k % c.splits, j := g % c.n, a := ⟨k / c.splits % 48, ⋯⟩ } = { w := ?m.460, t := i, r := g / c.n, s := k % c.splits, j := g % c.n, a := ⟨k / c.splits % 48, ⋯⟩ } -/ rfl⟩
  --> w : ℝ
  --> Q : (t.spec c).pick left v src (part e 1) = { w := w, t := i, r := g / c.n, s := k % c.splits, j := g % c.n, a := Fin.ofNat t.fmt.D (k / c.splits) }
  have E : (t.spec c).n = c.n ∧ ∀ s, (t.spec c).share left c.step s = _ := ⟨rfl, fun _ => (ite_and ..).trans ((if_pos rfl).trans (ite_not ..))⟩
  --> E : (t.spec c).n = c.n ∧ ∀ (s : St), (t.spec c).share left c.step s = if s.cnt = 0 then 0 else c.K / min c.K 4096 * t.stake c (t.start c left) s
  simq only [P, Q, Kind.term, E, a, Nat.div_add_mod]
  refine (mul_le_mul_of_nonneg_left (term_le (a := .ofNat _ (k / c.splits)) (Y := fun e h j => src (c.n * (t.spec c).mate (g / c.n) (k % c.splits) e (h % c.H) + j % c.n) c.step)
    h τ far r p a (k.mod_lt (Nat.pos_of_mul_pos_right l.pos)) U fun e i p j q => ?_) (by positivity)).trans_eq ?_
  --> z : 0 < (t.choice c (t.start c left) v (fun x => src x c.step) (words c.G fun x => src x c.step) (part e✝ 1)).2
  --> a : i✝ / 32 = c.step;  left✝¹ : i✝ / 2 % 16 < 16;  left✝ : i✝ % 2 < 2
  --> P : (t.choice c (t.start c left) v (fun x => src x c.step) (words c.G fun x => src x c.step) (part e✝ 1)).1 = … (i✝ / 2 % 16) (i✝ % 2) g k
  --> I : 32 * c.step + (2 * (i✝ / 2 % 16) + i✝ % 2) = i✝
  --> Q : (t.spec c).pick left v src (part e✝ 1) = { w := w, t := i✝, r := g / c.n, s := k % c.splits, j := g % c.n, a := Fin.ofNat t.fmt.D (k / c.splits) }
  --> e : ℕ;  p : i ∈ range c.H;  j : ℕ;  q : j ∈ range c.n
  --> ⊢ src (c.n * (t.spec c).mate (g / c.n) (k % c.splits) e (i % c.H) + j % c.n) c.step = src (c.mate g (c.n * Ctx.perm (k % c.splits) (c.H * e + i) + j)) c.step
  · rw [mem_range] at p q
    --> p : i < c.H;  q : j < c.n
    simq only [Ctx.mate, spec, h.G, mul_comm c.m, Nat.mod_mul, ← add_assoc, ← mul_add, div_mod _ q, Nat.mod_eq_of_lt p, Nat.mod_eq_of_lt q, add_comm j]
  simq only [weigh, one_ne_zero, false_or]
  split_ifs
  --> h✝ : (src g c.step).cnt = 0  ⊢ (long)
  exacts [by simp only [Nat.cast_zero, zero_mul, mul_zero], (mul_left_comm ..).trans (by rw [Nat.cast_mul]; /-> h✝ : ¬(src g c.step).cnt = 0  ⊢ (long) -/ rfl)]

#yield
omit τ far in
theorem spec_good (N : c.step < t.N) (gift : ∀ n x, ∑ r ∈ range (2 ^ 44), t.gift n x r ≤ 2 ^ 44 * t.cost n x) : (t.spec c).Good := by
  have P (left v) (src : ℕ → ℕ → Rec) := (t.choice_local c (t.start c left) v).choose_spec (src · c.step)
  have H := h.H
  --> H : (c.H = 1 ∨ c.H = 2) ∧ 2 * c.H < c.m
  refine ⟨⟨h.N.ge.trans_lt' c.step.succ_pos, h.N.trans_le N, H.2.pos, h.n, show 0 < c.H by omega, h.len⟩, fun r p s q e a i b => ?_, ?_, fun left => by simq only [spec]; /-> left : ℕ  ⊢ ∀ (n : ℕ) (P : Pre), ∑ c_1 ∈ range (if n = 0 then 2 ^ 44 else 2), (t.wager c (t.start c left) n P).2 c_1 ≤ (if n = 0 then 2 ^ 44 else 2) * (t.wager c (t.start c left) n P).1 -/ exact t.wager_fair gift,
    fun _ _ _ => (P ..).disc.map (pick c), fun _ _ _ => (P ..).pos, fun left v src Y => ?_⟩
  --> r : ℕ;  p : r < (t.spec c).m;  s : ℕ;  q : s < (t.spec c).splits;  e : ℕ;  a : e < 2;  i : ℕ
  --> b : i < (t.spec c).H
  --> ⊢ (t.spec c).mate r s e i < (t.spec c).m ∧ (t.spec c).mate r s e i ≠ r ∧ ∀ e' < 2, ∀ h' < (t.spec c).H, (t.spec c).mate r s e i = (t.spec c).mate r s e' h' → e = e' ∧ i = h'
  · have inj {x y} (e : (r + x) % c.m = (r + y) % c.m) := (Nat.ModEq.add_left_cancel' r e).eq_of_lt_of_lt
    --> inj : ∀ {x y : ℕ}, (r + x) % c.m = (r + y) % c.m → x < c.m → y < c.m → x = y
    have := h.perm q a b
    --> this : Ctx.perm s (c.H * e + i) < 2 * c.H
    simq only [spec, add_assoc] at p b ⊢
    --> p : r < c.m;  b : i < c.H
    --> ⊢ (r + (1 + Ctx.perm s (c.H * e + i))) % c.m < c.m ∧ (r + (1 + Ctx.perm s (c.H * e + i))) % c.m ≠ r ∧ ∀ e' < 2, ∀ h' < c.H, (r + (1 + Ctx.perm s (c.H * e + i))) % c.m = (r + (1 + Ctx.perm s (c.H * e' + h'))) % c.m → e = e' ∧ i = h'
    refine ⟨Nat.mod_lt _ p.pos, fun e => ?_, fun e a i b e => ?_⟩
    --> a : e✝ < 2;  this : Ctx.perm s (c.H * e✝ + i) < 2 * c.H
    --> e : (r + (1 + Ctx.perm s (c.H * e✝ + i))) % c.m = r  ⊢ False
    · have := inj (y := 0) (e.trans (Nat.mod_eq_of_lt p).symm); /-> this : 1 + Ctx.perm s (c.H * e✝ + i) < c.m → 0 < c.m → 1 + Ctx.perm s (c.H * e✝ + i) = 0 -/ omega
    --> a✝ : e✝¹ < 2;  this : Ctx.perm s (c.H * e✝¹ + i✝) < 2 * c.H;  b✝ : i✝ < c.H;  a : e✝ < 2
    --> e : (r + (1 + Ctx.perm s (c.H * e✝¹ + i✝))) % c.m = (r + (1 + Ctx.perm s (c.H * e✝ + i))) % c.m
    --> ⊢ e✝¹ = e✝ ∧ i✝ = i
    have := h.perm q a b
    --> this : Ctx.perm s (c.H * e✝ + i) < 2 * c.H
    replace e := inj e (by omega) (by omega)
    --> e : 1 + Ctx.perm s (c.H * e✝¹ + i✝) = 1 + Ctx.perm s (c.H * e✝ + i)
    replace e := (by simp only [Ctx.perm, select_eq]; decide : ∀ s < 3, ∀ x < 4, ∀ y < 4, Ctx.perm s x = Ctx.perm s y → x = y) _ ?_ _ ?_ _ ?_ (add_left_cancel e)
    --> e : c.H * e✝¹ + i✝ = c.H * e✝ + i
    all_goals obtain k | k := H.1 <;> simq only [Ctx.splits, spec, k] at e b q ⊢ <;> omega
  --> ⊢ ∑ left ∈ range t.fmt.places, (t.spec c).cash left ≤ t.fmt.places * (t.spec c).mean
  · simq only [spec, Tabs.mean, places_eq]
    --> ⊢ ∑ left ∈ range (2 ^ 49), t.cash c (left / 2 ^ 36) ≤ 2 ^ 49 * ((∑ k ∈ range 8192, t.cash c k) / 8192 + 1)
    obtain ⟨w, a, p, b⟩ : ∃ w, 2 ^ 36 = w ∧ 0 < w ∧ 2 ^ 49 = w * 8192 := by norm_num
    grw [a, b, mul_assoc, ← Nat.lt_mul_div_succ _ (by decide), sum_mul_range, mul_sum]
    --> ⊢ ∑ i ∈ range 8192, ∑ k ∈ range w, t.cash c ((w * i + k) / w) ≤ ∑ i ∈ range 8192, w * t.cash c i
    simp +contextual only [fun i k p => div_mod (w := w) (k := k) i (mem_range.1 p), sum_const, card_range, smul_eq_mul, le_rfl]
  --> left v : ℕ;  src : ℕ → ℕ → Rec;  Y : ℕ → ℕ → ℕ → ℕ → Fin t.fmt.D → ENNReal
  --> ⊢ ∫⁻ (e : Draw), let p := (t.spec c).pick left v src e; ENNReal.ofReal p.w * Y p.t p.r p.s p.j p.a ∂law ≤ ∑ t_1 ∈ Ico (32 * ((t.spec c).N - 1)) (32 * (t.spec c).N), ∑ r ∈ range (t.spec c).m, ∑ s ∈ range (t.spec c).splits, ∑ j ∈ range (t.spec c).n, ∑ a, Y t_1 r s j a
  replace P := (P left v src).le fun x => let p := pick c (x, 0); Y p.t p.r p.s p.j p.a
  simq only [spec, pick, Local.choice, h.N, h.G, mul_comm c.m, sum_mul_range] at P ⊢
  rw [Nat.add_sub_cancel, mul_add_one, sum_Ico_eq_sum_range, Nat.add_sub_cancel_left, sum_mul_range _ 2 16]
  refine P.trans (sum_le_sum fun i _ => sum_le_sum fun s _ => sum_le_sum fun r _ => Eq.le ?_)
  --> i : ℕ;  x✝² : i ∈ range 16;  s : ℕ;  x✝¹ : s ∈ range 2;  r : ℕ;  x✝ : r ∈ range c.m
  --> ⊢ ∑ k ∈ range c.n, ∑ i_1 ∈ range 48, ∑ k_1 ∈ range c.splits, Y (32 * c.step + (2 * i + s)) ((c.n * r + k) / c.n) ((c.splits * i_1 + k_1) % c.splits) ((c.n * r + k) % c.n) (Fin.ofNat 48 ((c.splits * i_1 + k_1) / c.splits % 48)) = ∑ x ∈ range c.splits, ∑ x_1 ∈ range c.n, ∑ a, Y (32 * c.step + (2 * i + s)) r x x_1 a
  simp +contextual only [fun w i k p => @div_mod w k i (mem_range.1 p), sum_comm (s := range c.splits)]
  --> ⊢ ∑ x ∈ range c.n, ∑ x_1 ∈ range 48, ∑ x_2 ∈ range c.splits, Y (32 * c.step + (2 * i + s)) r x_2 x (Fin.ofNat 48 (x_1 % 48)) = ∑ x ∈ range c.n, ∑ y, ∑ x_1 ∈ range c.splits, Y (32 * c.step + (2 * i + s)) r x_1 x y
  simp only [sum_range (n := 48), Nat.mod_eq_of_lt (Fin.is_lt _), Fin.ofNat_val_eq_self]

#yield
end Env

theorem Env.test_le {gain d} (h : 20.73 < t.test gain (fun x => x) n V d) :
    ∃ G ≤ ∑ b ∈ range n, t.stage b, 20.73 < ∑ i ∈ range G, gain i d - t.rate G * V := by
  contrapose! h
  --> h : ∀ G ≤ ∑ b ∈ range n, t.stage b, ∑ i ∈ range G, gain i d - t.rate G * V ≤ 20.73
  --> ⊢ t.test gain (fun x => x) n V d ≤ 20.73
  refine le_of_eq_of_le ?_ (h _ le_rfl)
  --> ⊢ t.test gain (fun x => x) n V d = ∑ i ∈ range (∑ b ∈ range n, t.stage b), gain i d - t.rate (∑ b ∈ range n, t.stage b) * V
  simq only [test, slow_eq, shared_eq, tabP_eq, tape_eq, fold_eq, prefixes_eq]
  --> ⊢ (iter n (-(t.rate (∑ j ∈ range 0, t.stage j) * V)) fun b s => if 20.73 < s then s else s + (∑ i ∈ range (t.stage b), gain (∑ j ∈ range b, t.stage j + i) d + t.rate (∑ j ∈ range b, t.stage j) * V - t.rate (∑ j ∈ range (b + 1), t.stage j) * V)) = ∑ i ∈ range (∑ j ∈ range n, t.stage j), gain i d - t.rate (∑ j ∈ range n, t.stage j) * V
  induction n with
  --> h : ∀ G ≤ ∑ b ∈ range 0, t.stage b, ∑ i ∈ range G, gain i d - t.rate G * V ≤ 20.73
  --> ⊢ (iter 0 … …) = ∑ i ∈ range (∑ j ∈ range 0, t.stage j), gain i d - t.rate (∑ j ∈ range 0, t.stage j) * V
  | zero => exact (zero_sub _).symm
  | succ n ih =>
    --> ih : (∀ G ≤ ∑ b ∈ range n, t.stage b, ∑ i ∈ range G, gain i d - t.rate G * V ≤ 20.73) → (iter n (-(t.rate (∑ j ∈ range 0, t.stage j) * V)) fun b s => if 20.73 < s then s else s + (∑ i ∈ range (t.stage b), gain (∑ j ∈ range b, t.stage j + i) d + t.rate (∑ j ∈ range b, t.stage j) * V - t.rate (∑ j ∈ range (b + 1), t.stage j) * V)) = ∑ i ∈ range (∑ j ∈ range n, t.stage j), gain i d - t.rate (∑ j ∈ range n, t.stage j) * V
    --> h : ∀ G ≤ ∑ b ∈ range (n + 1), t.stage b, ∑ i ∈ range G, gain i d - t.rate G * V ≤ 20.73
    --> ⊢ (iter (n + 1) … …) = ∑ i ∈ range (∑ j ∈ range (n + 1), t.stage j), gain i d - t.rate (∑ j ∈ range (n + 1), t.stage j) * V
    rw [sum_range_succ] at h
    --> h : ∀ G ≤ ∑ x ∈ range n, t.stage x + t.stage n, ∑ i ∈ range G, gain i d - t.rate G * V ≤ 20.73
    rw [iter_succ, ih fun G p => h G (le_add_right p), if_neg (h _ le_self_add).not_gt, sum_range_succ, sum_range_add (gain · d)]; /-> ⊢ ∑ i ∈ range (∑ j ∈ range n, t.stage j), gain i d - t.rate (∑ j ∈ range n, t.stage j) * V + (∑ i ∈ range (t.stage n), gain (∑ j ∈ range n, t.stage j + i) d + t.rate (∑ j ∈ range n, t.stage j) * V - t.rate (∑ x ∈ range n, t.stage x + t.stage n) * V) = ∑ x ∈ range (∑ x ∈ range n, t.stage x), gain x d + ∑ x ∈ range (t.stage n), gain (∑ x ∈ range n, t.stage x + x) d - t.rate (∑ x ∈ range n, t.stage x + t.stage n) * V -/ ring

#yield
theorem Env.lt {U} (claim : t.fmt.Claim U) (N : 0 < t.N) (τ : t.τ ∈ Set.Ioc 0 1) (far : ∀ n x, Far (t.S n x) x)
    (gift : ∀ n x, ∑ r ∈ range (2 ^ 44), t.gift n x r ≤ 2 ^ 44 * t.cost n x) (raw : ∀ w left d, ∀ g < w.m * w.n, ∀ n < w.N, (t.src w left d g n).Raw)
    (p : (1 : ℝ) / 10 ^ 9 < law.real {d | 20.73 < t.test t.gain (fun x => x) n V d ∧ True}) : V < U := by
  have h (i) : (t.group i).Good := ctx_good
  obtain ⟨d, p, l⟩ := claim (∑ b ∈ range n, t.stage b) (fun i => t.spec (t.group i)) _ (fun i _ => spec_good (h i) (Nat.mod_lt _ N) gift) p
  --> d : Draw;  p : 20.73 < t.test t.gain (fun x => x) n V d ∧ True
  --> l : ∀ G' ≤ ∑ b ∈ range n, t.stage b, ∀ (rate : ℝ), t.fmt.Rate (fun i => t.spec (t.group i)) G' rate → ∑ i ∈ range G', (Real.log ((t.spec (t.group i)).out (part d i)) + 1 - (↑(t.spec (t.group i)).mean + 1) / 1073741824) ≤ rate * U + 20.73
  obtain ⟨G, q, p⟩ := test_le p.1
  --> G : ℕ;  q : G ≤ ∑ b ∈ range n, t.stage b;  p : 20.73 < ∑ i ∈ range G, t.gain i d - t.rate G * V
  have e (i) := (out_le (h i) τ far (fun _ _ g p => raw _ _ _ g ((h i).G ▸ p) _ (h i).N.ge) (part d i)).elim Real.log_le_log
  --> e : ∀ (i : ℕ), Real.log (t.out (t.group i) (part d i)) ≤ Real.log ((t.spec (t.group i)).out (part d i))
  simp only [gain] at p
  --> p : 20.73 < ∑ i ∈ range G, (Real.log (t.out (t.group i) (part d i)) + 1 - (↑(t.mean (t.group i)) + 1) / 1073741824) - t.rate G * V
  grw [e] at p
  --> p : 20.73 < ∑ i ∈ range G, (Real.log ((t.spec (t.group i)).out (part d i)) + 1 - …) - t.rate G * V
  refine lt_of_mul_lt_mul_left (lt_of_add_lt_add_right <| (lt_sub_iff_add_lt'.1 p).trans_le <| l G q _ fun n p s => ?_) (by unfold rate; /-> ⊢ 0 ≤ have step := tab G fun i => (t.group i).step; ↑(most t.N fun n => ∑ i ∈ range G, if step i = n then have c := t.group i; c.m * c.splits * t.amp c else 0) / 2 ^ 29 -/ positivity)
  --> p✝² : 1 / 10 ^ 9 < law.real {d | 20.73 < t.test t.gain (fun x => x) n✝ V d ∧ True}
  --> p✝¹ : 20.73 < t.test t.gain (fun x => x) n✝ V d ∧ True;  l : ∀ G' ≤ ∑ b ∈ range n✝, t.stage b, …
  --> q : G ≤ ∑ b ∈ range n✝, t.stage b;  p : n < t.fmt.N;  s : St
  --> ⊢ ↑(∑ i ∈ range G, ((fun i => t.spec (t.group i)) i).m * ((fun i => t.spec (t.group i)) i).splits * ∑ left ∈ range t.fmt.places, ((fun i => t.spec (t.group i)) i).share left n s) ≤ 33554432 * ↑t.fmt.places * t.rate G
  simq only [rate, tab_eq, places_eq]
  --> ⊢ ↑(∑ x ∈ range G, (t.spec (t.group x)).m * (t.spec (t.group x)).splits * ∑ x_1 ∈ range (2 ^ 49), (t.spec (t.group x)).share x_1 n s) ≤ 33554432 * ↑(2 ^ 49) * (↑(most t.N fun n => ∑ x ∈ range G, if (t.group x).step = n then (t.group x).m * (t.group x).splits * t.amp (t.group x) else 0) / 2 ^ 29)
  generalize t.group = c at h
  --> c : ℕ → Ctx;  h : ∀ (i : ℕ), (c i).Good
  --> ⊢ ↑(∑ x ∈ range G, (t.spec (c x)).m * (t.spec (c x)).splits * ∑ x_1 ∈ range (2 ^ 49), (t.spec (c x)).share x_1 n s) ≤ 33554432 * ↑(2 ^ 49) * (↑(most t.N fun n => ∑ x ∈ range G, if (c x).step = n then (c x).m * (c x).splits * t.amp (c x) else 0) / 2 ^ 29)
  generalize m : most t.N _ = x
  --> x : ℕ
  --> m : (most t.N fun n => ∑ x ∈ range G, if (c x).step = n then (c x).m * (c x).splits * t.amp (c x) else 0) = x
  --> ⊢ … ≤ 33554432 * ↑(2 ^ 49) * (↑x / 2 ^ 29)
  replace m := ((le_most ..).2 n p).trans_eq m
  --> m : (∑ x ∈ range G, if (c x).step = n then (c x).m * (c x).splits * t.amp (c x) else 0) ≤ x
  refine (Nat.cast_le.2 (?_ : _ ≤ 2 * 2 ^ 44 * x)).trans_eq (by push_cast; /-> ⊢ 35184372088832 * ↑x = 33554432 * 562949953421312 * (↑x / 2 ^ 29) -/ ring)
  --> ⊢ ∑ x ∈ range G, … ≤ 2 * 2 ^ 44 * x
  grw [← m, mul_sum]
  --> ⊢ … ≤ ∑ i ∈ range G, 2 * 2 ^ 44 * if (c i).step = n then (c i).m * (c i).splits * t.amp (c i) else 0
  refine sum_le_sum fun i _ => ?_
  --> i : ℕ;  x✝ : i ∈ range G
  --> ⊢ (t.spec (c i)).m * (t.spec (c i)).splits * ∑ x ∈ range (2 ^ 49), (t.spec (c i)).share x n s ≤ …
  have a := t.sum_share (c := c i) s
  --> a : ∑ left ∈ range (2 ^ 44), t.share (c i) left s ≤ 2 * ((c i).cell * t.amp (c i))
  have b := (Nat.mul_le_mul_right _ (Nat.div_mul_le_self _ (min (c i).K 4096))).trans (h i).K
  --> b : (c i).K / min (c i).K 4096 * min (c i).K 4096 * (c i).cell ≤ 2 ^ 44
  have k := t.sum_start (c := c i) (min (c i).K 4096 * t.share (c i) · s)
  --> k : ∑ i_1 ∈ range (2 ^ 49), min (c i).K 4096 * t.share (c i) (t.start (c i) i_1) s / t.odds (c i) (t.start (c i) i_1 / 2 ^ 36) ≤ ∑ i_1 ∈ range (2 ^ 44), min (c i).K 4096 * t.share (c i) i_1 s
  simq only [spec, stake]
  --> ⊢ ((c i).m * (c i).splits * ∑ x ∈ range (2 ^ 49), if n = (c i).step ∧ s.cnt ≠ 0 then (c i).K / min (c i).K 4096 * (min (c i).K 4096 * t.share (c i) (t.start (c i) x) s / t.odds (c i) (t.start (c i) x / 2 ^ 36)) else 0) ≤ …
  generalize 2 ^ 44 = M, 2 ^ 49 = N, 2 ^ 36 = w at a b k
  --> M N w : ℕ;  a : ∑ left ∈ range M, t.share (c i) left s ≤ 2 * ((c i).cell * t.amp (c i))
  --> b : (c i).K / min (c i).K 4096 * min (c i).K 4096 * (c i).cell ≤ M
  --> k : ∑ i_1 ∈ range N, … / t.odds (c i) (t.start (c i) i_1 / w) ≤ ∑ i_1 ∈ range M, …
  --> ⊢ ((c i).m * (c i).splits * ∑ x ∈ range N, if n = (c i).step ∧ s.cnt ≠ 0 then (c i).K / min (c i).K 4096 * (… / t.odds (c i) (t.start (c i) x / w)) else 0) ≤ 2 * M * …
  by_cases e : n = (c i).step ∧ s.cnt ≠ 0; swap; /-> e : ¬(n = (c i).step ∧ s.cnt ≠ 0) -/ simp [e]
  --> e : n = (c i).step ∧ s.cnt ≠ 0
  grw [if_pos e.1.symm, sum_ite_irrel, if_pos e, ← mul_sum, k, ← mul_sum, a, ← b]; /-> ⊢ (c i).m * (c i).splits * ((c i).K / min (c i).K 4096 * (min (c i).K 4096 * (2 * ((c i).cell * t.amp (c i))))) ≤ 2 * ((c i).K / min (c i).K 4096 * min (c i).K 4096 * (c i).cell) * ((c i).m * (c i).splits * t.amp (c i)) -/ exact le_of_eq (by ring)

#yield
end Lo.Test

end
end

section -- Lo.Level


/-! A finite tree of posteriors.  Each level looks at the bin of one Gaussian. -/

noncomputable section
namespace Lo.Root
open MeasureTheory ProbabilityTheory Finset Matrix Fl Real
open HR (gauss)

theorem gauss_Iic (t) : ∫ _ in Set.Iic t, 1 ∂gaussianReal 0 1 = cdf t ∧ ∫ z in Set.Iic t, z ∂gaussianReal 0 1 = mom t := by
  have (f : ℝ → ℝ) : ∫ z in Set.Iic t, f z ∂gaussianReal 0 1 = (∫ z in Set.Iic t, f z * exp (-2⁻¹ * z ^ 2)) / √(2 * π) := by
    simp only [← integral_div, ← integral_indicator measurableSet_Iic, integral_gaussianReal_eq_integral_smul one_ne_zero]
    --> ⊢ ∫ (x : ℝ), gaussianPDFReal 0 1 x • (Set.Iic t).indicator f x = ∫ (a : ℝ), (Set.Iic t).indicator (fun z => f z * rexp (-2⁻¹ * z ^ 2)) a / √(2 * π)
    simp [gaussianPDFReal, Set.indicator, ite_div]; congr! 3; /-> a✝ : x✝ ≤ t  ⊢ (√π)⁻¹ * (√2)⁻¹ * rexp (-x✝ ^ 2 / 2) * f x✝ = f x✝ * rexp (-(2⁻¹ * x✝ ^ 2)) / (√2 * √π) -/ ring_nf
  simp only [this, one_mul]
  --> ⊢ (∫ (z : ℝ) in Set.Iic t, rexp (-2⁻¹ * z ^ 2)) / √(2 * π) = cdf t ∧ (∫ (z : ℝ) in Set.Iic t, z * rexp (-2⁻¹ * z ^ 2)) / √(2 * π) = mom t
  have i := integrable_exp_neg_mul_sq (b := 2⁻¹) (by simp)
  --> i : Integrable (fun x => rexp (-2⁻¹ * x ^ 2)) ℙ
  constructor
  --> ⊢ (∫ (z : ℝ) in Set.Iic t, rexp (-2⁻¹ * z ^ 2)) / √(2 * π) = cdf t
  · have a := intervalIntegral.integral_Iic_sub_Iic (a := 0) (b := t) i.integrableOn i.integrableOn
    --> a : ∫ (x : ℝ) in Set.Iic t, rexp (-2⁻¹ * x ^ 2) ∂ℙ - ∫ (x : ℝ) in Set.Iic 0, rexp (-2⁻¹ * x ^ 2) ∂ℙ = ∫ (x : ℝ) in 0..t, rexp (-2⁻¹ * x ^ 2)
    have b := integral_comp_neg_Iic 0 fun z => exp (-2⁻¹ * z ^ 2)
    --> b : ∫ (x : ℝ) in Set.Iic 0, rexp (-2⁻¹ * (-x) ^ 2) = ∫ (x : ℝ) in Set.Ioi (-0), rexp (-2⁻¹ * x ^ 2)
    have c := intervalIntegral.inv_mul_integral_comp_div (a := 0) (b := t) (f := fun z => exp (-z ^ 2)) √2
    --> c : (√2)⁻¹ * ∫ (x : ℝ) in 0..t, rexp (-(x / √2) ^ 2) = ∫ (x : ℝ) in 0 / √2..t / √2, rexp (-x ^ 2)
    simp only [neg_sq, neg_zero, integral_gaussian_Ioi, zero_div] at b c
    --> b : ∫ (x : ℝ) in Set.Iic 0, rexp (-2⁻¹ * x ^ 2) = √(π / 2⁻¹) / 2
    --> c : (√2)⁻¹ * ∫ (x : ℝ) in 0..t, rexp (-(x / √2) ^ 2) = ∫ (x : ℝ) in 0..t / √2, rexp (-x ^ 2)
    rw [sub_eq_iff_eq_add'.1 a, b, cdf, erf, ← c]
    --> ⊢ (√(π / 2⁻¹) / 2 + ∫ (x : ℝ) in 0..t, rexp (-2⁻¹ * x ^ 2)) / √(2 * π) = (1 + 2 / √π * ((√2)⁻¹ * ∫ (x : ℝ) in 0..t, rexp (-(x / √2) ^ 2))) / 2
    simp [div_pow]; /-> ⊢ (√π * √2 / 2 + ∫ (x : ℝ) in 0..t, rexp (-(2⁻¹ * x ^ 2))) / (√2 * √π) = (1 + 2 / √π * ((√2)⁻¹ * ∫ (x : ℝ) in 0..t, rexp (-(x ^ 2 / 2)))) / 2 -/ field_simp
  --> ⊢ (∫ (z : ℝ) in Set.Iic t, z * rexp (-2⁻¹ * z ^ 2)) / √(2 * π) = mom t
  have j := (integrable_mul_exp_neg_mul_sq (b := 2⁻¹) (by simp)).integrableOn (s := .Iic t)
  --> j : IntegrableOn (fun x => x * rexp (-2⁻¹ * x ^ 2)) (Set.Iic t) ℙ
  have d (z) (_ : z ≤ t) : HasDerivAt _ (z * exp (-2⁻¹ * z ^ 2)) z := ((hasDerivAt_pow 2 z).const_mul (-2⁻¹)).exp.neg.congr_deriv (by ring)
  --> d : ∀ z ≤ t, HasDerivAt (-fun x => rexp (-2⁻¹ * x ^ 2)) (z * rexp (-2⁻¹ * z ^ 2)) z
  rw [integral_Iic_of_hasDerivAt_of_tendsto' d j (tendsto_zero_of_hasDerivAt_of_integrableOn_Iic d j i.neg.integrableOn), mom, Pi.neg_apply]; /-> ⊢ (-rexp (-2⁻¹ * t ^ 2) - 0) / √(2 * π) = -rexp (-t ^ 2 / 2) / √(2 * π) -/ ring_nf

#yield
theorem bins {b} {t : ℕ → ℝ} (o : 0 < b) (m : Monotone t) : ∃ f : ℝ → Fin b, Measurable f ∧ ∀ F : _ → ℝ,
    ∫ z, F (f z) ∂gaussianReal 0 1 = ∑ j : Fin b, bin b 1 (cdf ∘ t) j * F j ∧
    ∫ z, z * F (f z) ∂gaussianReal 0 1 = ∑ j : Fin b, bin b 0 (mom ∘ t) j * F j := by
  have e (z) : ∃ j, b ≤ j + 1 ∨ z ≤ t (j + 1) := ⟨b, by simp⟩
  obtain ⟨f, m, e⟩ : ∃ f : ℝ → Fin b, Measurable (f · |>.1) ∧ ∀ z j, (f z).1 ≤ j ↔ b ≤ j + 1 ∨ z ≤ t (j + 1) :=
    ⟨fun z => ⟨Nat.find (e z), (Nat.find_lt_iff ..).2 ⟨b - 1, by omega, by omega⟩⟩, measurable_find e fun _ => Measurable.setOf (by fun_prop),
      fun z j => (Nat.find_le_iff ..).trans ⟨fun ⟨i, p, q⟩ => q.imp (by omega) (·.trans (m (by omega))), (⟨j, le_rfl, ·⟩)⟩⟩
  have s (j) : MeasurableSet {z | (f z).1 < j} := m measurableSet_Iio
  refine ⟨f, measurable_to_countable' fun j => by simpa [Set.preimage, Fin.ext_iff] using m (.singleton j.1), fun F => ?_⟩
  --> F : Fin b → ℝ
  suffices ∀ u G, Integrable u (gaussianReal 0 1) → (∀ t, ∫ z in Set.Iic t, u z ∂gaussianReal 0 1 = G t) →
      ∫ z, u z * F (f z) ∂gaussianReal 0 1 = ∑ j : Fin b, bin b (∫ z, u z ∂gaussianReal 0 1) (G ∘ t) j * F j by
    --> this : ∀ (u G : ℝ → ℝ), Integrable u (gaussianReal 0 1) → (∀ (t : ℝ), ∫ (z : ℝ) in Set.Iic t, u z ∂gaussianReal 0 1 = G t) → ∫ (z : ℝ), u z * F (f z) ∂gaussianReal 0 1 = ∑ j, bin b (∫ (z : ℝ), u z ∂gaussianReal 0 1) (G ∘ t) ↑j * F j
    simpa using And.intro (this 1 _ (integrable_const 1) (gauss_Iic · |>.1)) (this id _ IsGaussian.integrable_id (gauss_Iic · |>.2))
  intro u G i h
  --> u G : ℝ → ℝ;  i : Integrable u (gaussianReal 0 1)
  --> h : ∀ (t : ℝ), ∫ (z : ℝ) in Set.Iic t, u z ∂gaussianReal 0 1 = G t
  have (j : ℕ) : edge b (∫ z, u z ∂gaussianReal 0 1) (G ∘ t) j = ∫ z in {z | f z < j}, u z ∂gaussianReal 0 1 := by
    cases j <;> simp [edge, e]; /-> ⊢ (if b ≤ n✝ + 1 then ∫ (z : ℝ), u z ∂gaussianReal 0 1 else G (t (n✝ + 1))) = ∫ (z : ℝ) in {z | b ≤ n✝ + 1 ∨ z ≤ t (n✝ + 1)}, u z ∂gaussianReal 0 1 -/ split_ifs with p <;> simp [p, ← h, Set.Iic]
  have i (j) := i.indicator (s j)
  --> i : ∀ (j : ℕ), Integrable ({z | ↑(f z) < j}.indicator u) (gaussianReal 0 1)
  simp only [bin, this, ← integral_indicator, s, ← integral_sub, i, ← integral_mul_const]
  --> ⊢ … = ∑ x, ∫ (a : ℝ), ({z | ↑(f z) < ↑x + 1}.indicator u a - {z | ↑(f z) < ↑x}.indicator u a) * F x ∂gaussianReal 0 1
  refine .trans (congrArg _ (funext fun z => ?_)) (integral_finsetSum _ fun _ _ => ((i _).sub (i _)).mul_const _)
  --> z : ℝ
  --> ⊢ u z * F (f z) = ∑ i, ({z | ↑(f z) < ↑i + 1}.indicator u z - {z | ↑(f z) < ↑i}.indicator u z) * F i
  rw [Fintype.sum_eq_single (f z)] <;> simp [Set.indicator]; /-> ⊢ ∀ (x : Fin b), ¬x = f z → ((if f z ≤ x then u z else 0) - if f z < x then u z else 0) = 0 ∨ F x = 0 -/ grind

#yield
variable {X E E' κ : Type} [Fintype X] [DecidableEq X] [Nonempty X] [MeasurableSpace E] [MeasurableSpace E'] {ν : Measure E} {H : E → X → ℝ}

theorem normal (h : ∀ e, H e ∈ stdSimplex ℝ X) : marg ν H = ν ∧ ∀ e, nrm (H e) = H e := by simp [marg, tilt, nrm, (h _).2, h]

#yield
theorem fin_step [Finite E] [Finite E'] [MeasurableSingletonClass E] [MeasurableSingletonClass E'] [IsProbabilityMeasure ν] {H' : E' → _} {Γ : _ → ℝ}
    (S ψ) (f : E → ℝ → E') (h : ∀ e, H e ∈ stdSimplex ℝ X) (h' : ∀ e, H' e ∈ stdSimplex ℝ X) (m : ∀ e, Measurable (f e))
    (mean : ∀ e x, ∫ z, H' (f e z) x ∂gaussianReal 0 1 = H e x) (g0 : ∀ w, 0 ≤ Γ w) (g : ∀ w, Γ w + (ψ ⬝ᵥ w) ^ 2 ≤ ∫ e, (H e ⬝ᵥ w) ^ 2 ∂ν) :
    ∃ ν' : Measure E', IsProbabilityMeasure ν' ∧ (∀ F : _ → ℝ, ∫ e, F e ∂ν' = ∫ e, ∫ z, F (f e z) ∂gaussianReal 0 1 ∂ν) ∧
      opt S ν H Γ + ∫ e, ∫ z, z * H' (f e z) ⬝ᵥ S.S *ᵥ ψ ∂gaussianReal 0 1 ∂ν ≤ opt S ν' H' fun w => Γ w + (ψ ⬝ᵥ w) ^ 2 := by
  have ⟨a⟩ := ‹Nonempty X›
  --> a : X
  have s : Split ν H (fun e => (gaussianReal 0 1).map (f e)) _ H' := ⟨.of_discrete, .of_discrete, .of_discrete, (h · |>.1), (h' · |>.1),
    fun _ _ => .of_finite, fun e x => (integral_map (by fun_prop) .of_discrete).trans (mean e x), .refl (ν.bind _)⟩
  --> s : Split ν H (fun e => Measure.map (f e) (gaussianReal 0 1)) ((fun e => Measure.map (f e) (gaussianReal 0 1)) ∘ₘ ν) H'
  have := s.m'
  --> this : Measurable H'
  have : IsProbabilityMeasure (marg ν H) := by rwa [(normal h).1]
  have n (w) : nq (Pi.single a ψ) w = (ψ ⬝ᵥ w) ^ 2 := by rw [nq, Fintype.sum_eq_single a] <;> simp +contextual
  have := (congrArg _ (normal h').1).mp s.prob'
  --> this : IsProbabilityMeasure ((fun e => Measure.map (f e) (gaussianReal 0 1)) ∘ₘ ν)
  refine ⟨_, this, fun F => ?_, add_le_of_le_sub_left <| le_of_eq_of_le ?_ (s.step (φ := Pi.single a ψ)
    («π» := fun e => (gauss X).map fun z => (f e (z a), z)) .of_discrete (fun e _ => ?_) g0 (by simpa [n, gq, normal (ν := ν) h]) (by simp [n])).2⟩
  --> F : E' → ℝ  ⊢ ∫ (e : E'), F e ∂(fun e => Measure.map (f e) (gaussianReal 0 1)) ∘ₘ ν = …
  · simp [int_bind (ν := ν) s.km .of_finite, integral_map (m _).aemeasurable .of_discrete]
  --> ⊢ … = ∫ (e : E), gain S H' (Pi.single a ψ) (Measure.map (fun z => (f e (z a), z)) (gauss X)) ∂marg ν H
  · rw [(normal h).1]; congr with e
    --> e : E
    --> ⊢ ∫ (z : ℝ), z * H' (f e z) ⬝ᵥ S.S *ᵥ ψ ∂gaussianReal 0 1 = gain S H' (Pi.single a ψ) (Measure.map (fun z => (f e (z a), z)) (gauss X))
    rw [gain, Fintype.sum_eq_single a (by simp +contextual), integral_map, ← integral_comp_eval (μ := fun _ => gaussianReal 0 1) (i := a)]
    --> ⊢ (∫ (x : X → ℝ), x a * H' (f e (x a)) ⬝ᵥ S.S *ᵥ ψ ∂Measure.pi fun x => gaussianReal 0 1) = ∫ (x : X → ℝ), (f e (x a), x).2 a * nrm (H' (f e (x a), x).1) ⬝ᵥ S.S *ᵥ Pi.single a ψ a ∂gauss X
    simp [normal (ν := 0) h']
    --> ⊢ AEStronglyMeasurable (fun z => z * H' (f e z) ⬝ᵥ S.S *ᵥ ψ) (gaussianReal 0 1)
    all_goals (try apply Measurable.aestronglyMeasurable); fun_prop
  --> e : E;  x✝ : 0 < ∑ x, H e x
  --> ⊢ Cpl (Measure.map (fun z => (f e (z a), z)) (gauss X)) (bayes (H e) (Measure.map (f e) (gaussianReal 0 1)) H') (gauss X)
  refine ⟨⟨by fun_prop, ?_⟩, by fun_prop, ?_⟩ <;> rw [Measure.map_map] <;> try fun_prop
  --> ⊢ Measure.map (Prod.fst ∘ fun z => (f e (z a), z)) (gauss X) = bayes (H e) … H'
  · simp [bayes, tilt, (h _).2, (h' _).2]
    --> ⊢ Measure.map (Prod.fst ∘ fun z => (f e (z a), z)) (gauss X) = Measure.map (f e) (gaussianReal 0 1)
    exact (MeasurePreserving.comp ⟨m e, rfl⟩ (measurePreserving_eval _ a)).2
  --> ⊢ Measure.map (Prod.snd ∘ fun z => (f e (z a), z)) (gauss X) = gauss X
  · exact Measure.map_id

#yield
variable (G : Geo) {n : ℕ} {P : ℕ → ℝ} {M Γ : ℕ → ℕ → ℝ} {v : ℝ}

theorem push_dot (p w) : G.push n p ⬝ᵥ w = ∑ x ∈ range (G.K n), p x * G.toEnd n x ⬝ᵥ w := by
  simp only [Geo.push, dotProduct, sum_mul, mul_sum, sum_comm (s := univ), mul_assoc, mul_left_comm]

#yield
theorem push_sq (p w) : (G.push 1 p ⬝ᵥ w) ^ 2 = used G (fun x y => p x * p y) w := by
  rw [push_dot, sq, sum_mul_sum, used]; congr! 2; /-> x✝¹ : ℕ;  a✝¹ : x✝¹ ∈ range (G.K 1);  x✝ : ℕ;  a✝ : x✝ ∈ range (G.K 1)  ⊢ p x✝¹ * G.toEnd 1 x✝¹ ⬝ᵥ w * (p x✝ * G.toEnd 1 x✝ ⬝ᵥ w) = G.toEnd 1 x✝¹ ⬝ᵥ w * (p x✝¹ * p x✝) * G.toEnd 1 x✝ ⬝ᵥ w -/ ring

#yield
theorem used_add (w) : used G (fun x y => Γ x y + M x y) w = used G Γ w + used G M w := by simp [used, mul_add, add_mul, sum_add_distrib]

#yield
theorem used_mul (w) : used G (fun x y => v * M x y) w = v * used G M w := by simp only [used, mul_sum, mul_assoc, mul_left_comm]

#yield
theorem used_sum {M : ℕ → ℕ → ℕ → ℝ} (w t) : used G (fun x y => ∑ s ∈ t, M s x y) w = ∑ s ∈ t, used G (M s) w := by
  simp only [used, mul_sum, sum_mul, sum_comm (s := t)]

#yield
variable {G}

theorem Fits.le (h : Fits (G.K 1) n P M Γ) (w) :
    used G Γ w ≤ ∑ s ∈ range n, P s * (G.push 1 (M · s) ⬝ᵥ w) ^ 2 + ∑ x ∈ range (G.K 1), 1e-9 * (G.toEnd 1 x ⬝ᵥ w) ^ 2 := by
  specialize h (G.toEnd 1 · ⬝ᵥ w)
  --> h : 0 ≤ ∑ x ∈ range (G.K 1), ∑ y ∈ range (G.K 1), G.toEnd 1 x ⬝ᵥ w * ((gram n P M (max x y) (min x y) + if x = y then 1e-9 else 0) - Γ x y) * G.toEnd 1 y ⬝ᵥ w
  have (x y : ℕ) : gram n P M (max x y) (min x y) = ∑ s ∈ range n, P s * (M x s * M y s) :=
    (if_neg (by omega)).trans (sum_congr rfl fun _ _ => by cases le_total x y <;> simp [*] <;> ring)
  simp only [push_sq, ← used_mul, ← used_sum]
  --> ⊢ used G Γ w ≤ used G (fun x y => ∑ s ∈ range n, P s * (M x s * M y s)) w + …
  simpa +contextual [this, used, mul_add, add_mul, mul_sub, sub_mul, sum_add_distrib, sq, mul_left_comm _ (1e-9 : ℝ), mul_assoc, -mem_range] using h

#yield
def posts (G : Geo) (n) (M : ℕ → ℕ → ℝ) (B : κ → _) := Sum.elim (fun s : Fin n => G.push 1 (M · s)) B

theorem posts_mem (h : G.Valid) (N : 0 < G.N) {B : κ → _} (b : ∀ k, B k ∈ stdSimplex ℝ _)
    (m : ∀ s, (∀ x, 0 ≤ M x s) ∧ ∑ x ∈ range (G.K 1), M x s = 1) : ∀ e, posts G n M B e ∈ stdSimplex ℝ _
  | .inl s => ⟨fun _ => by simp [posts, Geo.push, sum_nonneg, mul_nonneg, h.toEnd0, m], (h.push N _).1.trans (m s).2⟩
  | .inr k => b k

#yield
theorem Level.opt [Fintype κ] [MeasurableSpace κ] [MeasurableSingletonClass κ] [Nonempty (Fin (G.K G.N))] (l : Level (G.K 1) (G.S 1) n P M Γ v)
    (h : G.Valid) (N : 0 < G.N) (B : κ → _) (c : κ → ℝ) (hB : ∀ k, B k ∈ stdSimplex ℝ _) (c0 : ∀ k, 0 ≤ c k) (c1 : ∑ k, c k = 1e-7)
    (slack : ∀ w, ∑ x ∈ range (G.K 1), 1e-9 * (G.toEnd 1 x ⬝ᵥ w) ^ 2 ≤ ∑ k, c k * (B k ⬝ᵥ w) ^ 2)
    (m : ∀ s, (∀ x, 0 ≤ M x s) ∧ ∑ x ∈ range (G.K 1), M x s = 1) :
    ∃ ν : Measure (Fin n ⊕ κ), IsProbabilityMeasure ν ∧ (∀ F : Fin n ⊕ κ → ℝ, ∫ e, F e ∂ν = ∑ s : Fin n, P s * F (.inl s) + ∑ k, c k * F (.inr k)) ∧
      (∀ w, 0 ≤ used G Γ w) ∧ v ≤ opt h.ker ν (posts G n M B) (used G Γ) := by
  induction l with
  | zero =>
    --> m : ∀ (s : ℕ), (∀ (x : ℕ), 0 ≤ M✝ x s) ∧ ∑ x ∈ range (G.K 1), M✝ x s = 1
    --> ⊢ ∃ ν, IsProbabilityMeasure ν ∧ (∀ (F : Fin 1 ⊕ κ → ℝ), ∫ (e : Fin 1 ⊕ κ), F e ∂ν = ∑ s, (fun x => 0.9999999) ↑s * F (Sum.inl s) + ∑ k, c k * F (Sum.inr k)) ∧ (∀ (w : Fin (G.K G.N) → ℝ), 0 ≤ used G (fun x x_1 => 0) w) ∧ 0 ≤ Fl.opt h.ker ν (posts G 1 M✝ B) (used G fun x x_1 => 0)
    have p : ∀ e : Fin 1 ⊕ κ, 0 ≤ e.elim (fun _ => 0.9999999) c := by norm_num [c0]
    --> p : ∀ (e : Fin 1 ⊕ κ), 0 ≤ ((fun x => 0.9999999) ⊕ᵥ c) e
    have i (F) := (int_dens (ν := .count) .of_discrete p F).trans (integral_count _)
    --> i : ∀ (F : Fin 1 ⊕ κ → ℝ), ∫ (e : Fin 1 ⊕ κ), F e ∂tilt Measure.count ((fun x => 0.9999999) ⊕ᵥ c) = ∑ a, ((fun x => 0.9999999) ⊕ᵥ c) a * F a
    generalize tilt _ _ = ν at i
    --> ν : Measure (Fin 1 ⊕ κ)
    --> i : ∀ (F : Fin 1 ⊕ κ → ℝ), ∫ (e : Fin 1 ⊕ κ), F e ∂ν = ∑ a, ((fun x => 0.9999999) ⊕ᵥ c) a * F a
    have : IsProbabilityMeasure ν := isProbabilityMeasure_iff_real.2 (by have := i fun _ => 1; norm_num [c1] at this; /-> this : ν.real Set.univ = 1  ⊢ ν.real Set.univ = 1 -/ exact this)
    rename_i M
    --> m : ∀ (s : ℕ), (∀ (x : ℕ), 0 ≤ M x s) ∧ ∑ x ∈ range (G.K 1), M x s = 1
    --> ⊢ ∃ ν, IsProbabilityMeasure ν ∧ … ∧ … ∧ 0 ≤ Fl.opt h.ker ν (posts G 1 M B) (used G fun x x_1 => 0)
    have : IsProbabilityMeasure (marg ν (posts G 1 M B)) := by rwa [(normal (posts_mem h N hB m)).1]
    exact ⟨ν, ‹_›, by simp [i], by simp [used], (Run.zero (by simp [used])).le_opt .of_discrete⟩
  | @succ n P Γ v M b t ψ mono fit _ ih =>
    --> b : ℕ;  t ψ : ℕ → ℝ;  mono : Monotone t
    --> fit : 0 < b ∧ Fits (G.K 1) n P (fun x s => ∑ j ∈ range b, bin b 1 (cdf ∘ t) j * M x (j + b * s)) fun x y => Γ x y + ψ x * ψ y
    --> l✝ : Level (G.K 1) (G.S 1) n P (fun x s => ∑ j ∈ range b, bin b 1 (cdf ∘ t) j * M x (j + b * s)) Γ v
    --> ⊢ (long)
    obtain ⟨f, _, e⟩ := bins fit.1 mono
    --> f : ℝ → Fin b;  left✝ : Measurable f
    --> e : ∀ (F : Fin b → ℝ), ∫ (z : ℝ), F (f z) ∂gaussianReal 0 1 = ∑ j, bin b 1 (cdf ∘ t) ↑j * F j ∧ ∫ (z : ℝ), z * F (f z) ∂gaussianReal 0 1 = ∑ j, bin b 0 (mom ∘ t) ↑j * F j
    --> ⊢ (long)
    have e1 (x s) := (e fun j => M x (j + b * s)).1.trans (sum_range fun j => bin b 1 (cdf ∘ t) j * M x (j + b * s)).symm
    --> e1 : ∀ (x s : ℕ), ∫ (z : ℝ), M x (↑(f z) + b * s) ∂gaussianReal 0 1 = ∑ i ∈ range b, bin b 1 (cdf ∘ t) i * M x (i + b * s)
    --> ⊢ (long)
    have int (x s) : Integrable (fun z => M x (f z + b * s)) (gaussianReal 0 1) := Integrable.of_finite.comp_measurable (g := fun j : Fin b => M x (j + b * s)) ‹_›
    simp only [← e1] at ih fit
    --> fit : 0 < b ∧ Fits (G.K 1) n P (fun x s => ∫ (z : ℝ), M x (↑(f z) + b * s) ∂gaussianReal 0 1) fun x y => Γ x y + ψ x * ψ y
    --> ⊢ (long)
    have m' (s) : (∀ x, 0 ≤ ∫ z, M x (f z + b * s) ∂gaussianReal 0 1) ∧ ∑ x ∈ range (G.K 1), ∫ z, M x (f z + b * s) ∂gaussianReal 0 1 = 1 :=
      ⟨fun x => integral_nonneg fun _ => (m _).1 x, by simp [← integral_finsetSum, int, m]⟩
    obtain ⟨ν, _, i, g0, l⟩ := ih m'
    --> ν : Measure (Fin n ⊕ κ);  left✝ : IsProbabilityMeasure ν
    --> i : ∀ (F : Fin n ⊕ κ → ℝ), ∫ (e : Fin n ⊕ κ), F e ∂ν = ∑ s, P ↑s * F (Sum.inl s) + ∑ k, c k * F (Sum.inr k)
    --> g0 : ∀ (w : Fin (G.K G.N) → ℝ), 0 ≤ used G Γ w
    --> l : v ≤ Fl.opt h.ker ν (posts G n (fun x s => ∫ (z : ℝ), M x (↑(f z) + b * s) ∂gaussianReal 0 1) B) (used G Γ)
    --> ⊢ (long)
    refine (fin_step (ν := ν) h.ker (G.push 1 ψ) (fun e z => e.map (fun s => finProdFinEquiv (s, f z)) id) (posts_mem h N hB m') (posts_mem h N hB m)
      (by rintro (_ | _) <;> dsimp <;> fun_prop) ?_ g0 fun w => ?_).imp fun ν' ⟨p, j, k⟩ => ⟨p, fun F => ?_, ?_⟩
    --> ⊢ ∀ (e : Fin n ⊕ κ) (x : Fin (G.K G.N)), ∫ (z : ℝ), posts G (n * b) M B (Sum.map (fun s => finProdFinEquiv (s, f z)) id e) x ∂gaussianReal 0 1 = posts G n (fun x s => ∫ (z : ℝ), M x (↑(f z) + b * s) ∂gaussianReal 0 1) B e x
    · simp [posts, Geo.push, integral_finsetSum, (int ..).const_mul, integral_const_mul]
    --> w : Fin (G.K G.N) → ℝ
    --> ⊢ used G Γ w + (G.push 1 ψ ⬝ᵥ w) ^ 2 ≤ ∫ (e : Fin n ⊕ κ), (posts G n (fun x s => ∫ (z : ℝ), M x (↑(f z) + b * s) ∂gaussianReal 0 1) B e ⬝ᵥ w) ^ 2 ∂ν
    · grw [i, push_sq, ← used_add, fit.2.le, slack, sum_range]; /-> ⊢ ∑ i, P ↑i * ((G.push 1 fun x => ∫ (z : ℝ), M x (↑(f z) + b * ↑i) ∂gaussianReal 0 1) ⬝ᵥ w) ^ 2 + ∑ k, c k * (B k ⬝ᵥ w) ^ 2 ≤ ∑ s, P ↑s * (posts G n … B (Sum.inl s) ⬝ᵥ w) ^ 2 + ∑ k, c k * (posts G n (fun x s => ∫ (z : ℝ), M x (↑(f z) + b * s) ∂gaussianReal 0 1) B (Sum.inr k) ⬝ᵥ w) ^ 2 -/ rfl
    --> ν' : Measure (Fin (n * b) ⊕ κ);  p : IsProbabilityMeasure ν'
    --> j : ∀ (F : Fin (n * b) ⊕ κ → ℝ), ∫ (e : Fin (n * b) ⊕ κ), F e ∂ν' = ∫ (e : Fin n ⊕ κ), ∫ (z : ℝ), F (Sum.map (fun s => finProdFinEquiv (s, f z)) id e) ∂gaussianReal 0 1 ∂ν
    --> k : Fl.opt h.ker ν (posts G n (fun x s => ∫ (z : ℝ), M x (↑(f z) + b * s) ∂gaussianReal 0 1) B) (used G Γ) + ∫ (e : Fin n ⊕ κ), ∫ (z : ℝ), z * posts G (n * b) M B (Sum.map (fun s => finProdFinEquiv (s, f z)) id e) ⬝ᵥ h.ker.S *ᵥ G.push 1 ψ ∂gaussianReal 0 1 ∂ν ≤ Fl.opt h.ker ν' (posts G (n * b) M B) fun w => used G Γ w + (G.push 1 ψ ⬝ᵥ w) ^ 2
    --> F : Fin (n * b) ⊕ κ → ℝ
    --> ⊢ ∫ (e : Fin (n * b) ⊕ κ), F e ∂ν' = ∑ s, (fun s => P (s / b) * bin b 1 (cdf ∘ t) (s % b)) ↑s * F (Sum.inl s) + ∑ k, c k * F (Sum.inr k)
    · simp [j, i, fun s => (e fun j => F (.inl (finProdFinEquiv (s, j)))).1, ← finProdFinEquiv.sum_comp, Fintype.sum_prod_type, mul_sum, mul_assoc,
        Nat.add_mul_div_left _ _ fit.1, Nat.div_eq_of_lt, Nat.mod_eq_of_lt]
    --> ν' : Measure (Fin (n * b) ⊕ κ);  p : IsProbabilityMeasure ν'
    --> j : ∀ (F : Fin (n * b) ⊕ κ → ℝ), ∫ (e : Fin (n * b) ⊕ κ), F e ∂ν' = ∫ (e : Fin n ⊕ κ), ∫ (z : ℝ), F (Sum.map (fun s => finProdFinEquiv (s, f z)) id e) ∂gaussianReal 0 1 ∂ν
    --> k : Fl.opt h.ker ν (posts G n (fun x s => ∫ (z : ℝ), M x (↑(f z) + b * s) ∂gaussianReal 0 1) B) (used G Γ) + ∫ (e : Fin n ⊕ κ), ∫ (z : ℝ), z * posts G (n * b) M B (Sum.map (fun s => finProdFinEquiv (s, f z)) id e) ⬝ᵥ h.ker.S *ᵥ G.push 1 ψ ∂gaussianReal 0 1 ∂ν ≤ Fl.opt h.ker ν' (posts G (n * b) M B) fun w => used G Γ w + (G.push 1 ψ ⬝ᵥ w) ^ 2
    --> ⊢ (∀ (w : Fin (G.K G.N) → ℝ), 0 ≤ used G (fun x y => Γ x y + ψ x * ψ y) w) ∧ v + ∑ x ∈ range (G.K 1), (∑ s ∈ range n, P s * ∑ j ∈ range b, bin b 0 (mom ∘ t) j * M x (j + b * s)) * ∑ y ∈ range (G.K 1), ψ y * G.S 1 x y ≤ Fl.opt h.ker ν' (posts G (n * b) M B) (used G fun x y => Γ x y + ψ x * ψ y)
    simp only [funext (used_add G), ← push_sq]
    --> ⊢ (∀ (w : Fin (G.K G.N) → ℝ), 0 ≤ used G Γ w + (G.push 1 ψ ⬝ᵥ w) ^ 2) ∧ … ≤ Fl.opt h.ker ν' (posts G (n * b) M B) fun x => used G Γ x + (G.push 1 ψ ⬝ᵥ x) ^ 2
    refine ⟨fun w => add_nonneg (g0 w) (sq_nonneg _), k.trans' (add_le_add l (Eq.le ?_))⟩
    --> ⊢ … = ∫ (e : Fin n ⊕ κ), ∫ (z : ℝ), z * posts G (n * b) M B (Sum.map (fun s => finProdFinEquiv (s, f z)) id e) ⬝ᵥ h.ker.S *ᵥ G.push 1 ψ ∂gaussianReal 0 1 ∂ν
    simp [i, posts, integral_mul_const, fun s w => (e fun j => G.push 1 (M · (j + b * s)) ⬝ᵥ w).2]
    --> ⊢ … = ∑ x, P ↑x * ∑ j, bin b 0 (mom ∘ t) ↑j * (G.push 1 fun x_1 => M x_1 (↑j + b * ↑x)) ⬝ᵥ h.ker.S *ᵥ G.push 1 ψ
    simp only [dotProduct_mulVec, h.push (n := 1) N, Geo.form, sum_range (n := n), sum_range (n := b), sum_mul, mul_sum univ, mul_assoc, sum_comm (s := range _)]
    --> ⊢ ∑ x, ∑ y, ∑ x_1 ∈ range (G.K 1), P ↑x * (bin b 0 (mom ∘ t) ↑y * (M x_1 (↑y + b * ↑x) * ∑ y ∈ range (G.K 1), ψ y * G.S 1 x_1 y)) = ∑ x, ∑ i, P ↑x * (bin b 0 (mom ∘ t) ↑i * ∑ x_1 ∈ range (G.K 1), M x_1 (↑i + b * ↑x) * ∑ y ∈ range (G.K 1), ψ y * G.S 1 x_1 y)
    simp only [mul_sum]

#yield
end Lo.Root

end
end

section -- Lo.Root



/-! The tabulated root of gen/root.py: what its numerics assert, and `Fmt.Claim` for a chain that starts from it. -/

noncomputable section
namespace Lo
open MeasureTheory Finset Matrix Fl Chance Test
open ENNReal (ofReal)

namespace Root
variable {K S : _} (R : Root K S) {n x a : ℕ} {t : ℝ}

def stock (n) (t : ℝ) (x a) :=
  if n < R.L ∧ a < R.c then √((1 - t) * R.α n a + t * (1 - R.α n a)) * ∑ y ∈ range (K n), R.col n a n y * S n x y else 0

def amp (n) (t : ℝ) (a) := if n < R.L ∧ a < R.c then √((1 - t) * R.α n a + t * (1 - R.α n a)) else 0

namespace Good
variable {R}

theorem pick (h : R.Good) (x r) : R.pick x r < R.n ∧ (R.cum x 0 ≤ r → r < R.cum x R.n → r ∈ Ico (R.cum x (R.pick x r)) (R.cum x (R.pick x r + 1))) := by
  suffices ∀ n > 0, ∀ s, R.find x r s n < s + n ∧ (R.cum x s ≤ r → r < R.cum x (s + n) → r ∈ Ico (R.cum x (R.find x r s n)) (R.cum x (R.find x r s n + 1))) by
    --> this : ∀ n > 0, ∀ (s : ℕ), R.find x r s n < s + n ∧ (R.cum x s ≤ r → r < R.cum x (s + n) → r ∈ Ico (R.cum x (R.find x r s n)) (R.cum x (R.find x r s n + 1)))
    simpa [Root.pick] using this _ h.size.2.2.1 0
  refine fun n => n.strong_induction_on fun n ih p s => ?_
  --> n : ℕ
  --> ih : ∀ m < n, m > 0 → ∀ (s : ℕ), R.find x r s m < s + m ∧ (R.cum x s ≤ r → r < R.cum x (s + m) → r ∈ Ico (R.cum x (R.find x r s m)) (R.cum x (R.find x r s m + 1)))
  --> p : n > 0;  s : ℕ
  rw [h.find]; split_ifs
  --> h✝ : n ≤ 1
  --> ⊢ s < s + n ∧ (R.cum x s ≤ r → r < R.cum x (s + n) → r ∈ Ico (R.cum x s) (R.cum x (s + 1)))
  · obtain rfl : n = 1 := by omega
    --> ⊢ s < s + 1 ∧ (R.cum x s ≤ r → r < R.cum x (s + 1) → r ∈ Ico (R.cum x s) (R.cum x (s + 1)))
    simp +contextual
  --> h✝¹ : ¬n ≤ 1;  h✝ : R.cum x (s + n / 2) ≤ r
  --> ⊢ R.find x r (s + n / 2) (n - n / 2) < s + n ∧ (R.cum x s ≤ r → r < R.cum x (s + n) → r ∈ Ico (R.cum x (R.find x r (s + n / 2) (n - n / 2))) (R.cum x (R.find x r (s + n / 2) (n - n / 2) + 1)))
  · have := ih (n - n / 2) (by omega) (by omega) (s + n / 2)
    --> this : R.find x r (s + n / 2) (n - n / 2) < s + n / 2 + (n - n / 2) ∧ (R.cum x (s + n / 2) ≤ r → r < R.cum x (s + n / 2 + (n - n / 2)) → r ∈ Ico (R.cum x (R.find x r (s + n / 2) (n - n / 2))) (R.cum x (R.find x r (s + n / 2) (n - n / 2) + 1)))
    rw [show s + n / 2 + (n - n / 2) = s + n by omega] at this; /-> this : R.find x r (s + n / 2) (n - n / 2) < s + n ∧ (R.cum x (s + n / 2) ≤ r → r < R.cum x (s + n) → …) -/ tauto
  --> h✝¹ : ¬n ≤ 1;  h✝ : ¬R.cum x (s + n / 2) ≤ r
  --> ⊢ R.find x r s (n / 2) < s + n ∧ (R.cum x s ≤ r → r < R.cum x (s + n) → r ∈ Ico (R.cum x (R.find x r s (n / 2))) (R.cum x (R.find x r s (n / 2) + 1)))
  · have := ih (n / 2) (by omega) (by omega) s
    --> this : R.find x r s (n / 2) < s + n / 2 ∧ (R.cum x s ≤ r → r < R.cum x (s + n / 2) → r ∈ Ico (R.cum x (R.find x r s (n / 2))) (R.cum x (R.find x r s (n / 2) + 1)))
    exact ⟨by omega, fun p _ => this.2 p (by omega)⟩

#yield
theorem pick_lt (h : R.Good) (x r) : R.pick x r < 2 ^ 24 := (h.pick x r).1.trans_le h.size.2.2.2

#yield
theorem sum_pick (h : R.Good) (p : x < K 1) (f : ℕ → ℕ) : ∑ r ∈ range (2 ^ 44), f (R.pick x r) ≤ ∑ s ∈ range R.n, R.q x s * f s := by
  obtain ⟨_, l, -⟩ := h.cum x p
  --> left✝ : R.cum x 0 = 0;  l : 2 ^ 44 ≤ R.cum x R.n
  grw [l, ← sum_fiberwise_of_maps_to' fun r _ => mem_range.2 (h.pick x r).1]
  --> ⊢ ∑ j ∈ range R.n, ∑ i ∈ range (R.cum x R.n) with R.pick x i = j, f j ≤ ∑ s ∈ range R.n, R.q x s * f s
  gcongr with s
  --> s : ℕ;  a✝ : s ∈ range R.n  ⊢ ∑ i ∈ range (R.cum x R.n) with R.pick x i = s, f s ≤ R.q x s * f s
  rw [sum_const, q, ← Nat.card_Ico]
  --> ⊢ #({i ∈ range (R.cum x R.n) | R.pick x i = s}) • f s ≤ #(Ico (R.cum x s) (R.cum x (s + 1))) * f s
  exact Nat.mul_le_mul_right _ (card_le_card fun r p => (mem_filter.1 p).2 ▸ (h.pick x r).2 (by omega) (mem_range.1 (mem_filter.1 p).1))

#yield
def Sub (G : Geo) (a : ℝ) := ∀ n x y, G.T n x y = if G.K (n + 1) = G.K n then if y = x then 1 else 0 else mask a (G.K n) x y

theorem push {G : Geo} {R : Root G.K S} (h : R.Good) (T : Sub G R.a) (o : 0 < n) (p : n < G.N) (l : n < R.L) (i a) :
    G.push n (R.col i a n) = G.push 1 (R.col i a 1) := by
  induction n, o using Nat.le_induction; /-> p : Nat.succ 0 < G.N;  l : Nat.succ 0 < R.L  ⊢ G.push (Nat.succ 0) (R.col i a (Nat.succ 0)) = G.push 1 (R.col i a 1) -/ rfl
  --> hmn✝ : Nat.succ 0 ≤ n✝;  a✝ : n✝ < G.N → n✝ < R.L → G.push n✝ (R.col i a n✝) = G.push 1 (R.col i a 1)
  --> p : n✝ + 1 < G.N;  l : n✝ + 1 < R.L  ⊢ G.push (n✝ + 1) (R.col i a (n✝ + 1)) = G.push 1 (R.col i a 1)
  rename_i n o ih
  --> o : Nat.succ 0 ≤ n;  ih : n < G.N → n < R.L → G.push n (R.col i a n) = G.push 1 (R.col i a 1)
  --> p : n + 1 < G.N;  l : n + 1 < R.L  ⊢ G.push (n + 1) (R.col i a (n + 1)) = G.push 1 (R.col i a 1)
  rw [← ih (by omega) (by omega), G.push_succ (n := n) (by omega)]
  --> ⊢ G.push (n + 1) (R.col i a (n + 1)) = G.push (n + 1) fun j => ∑ i_1 ∈ range (G.K n), R.col i a n i_1 * G.T n i_1 j
  refine funext fun x => sum_congr rfl fun y q => congrArg _ ?_
  --> x : Fin (G.K G.N);  y : ℕ;  q : y ∈ range (G.K (n + 1))
  --> ⊢ R.col i a (n + 1) y = (fun j => ∑ i_1 ∈ range (G.K n), R.col i a n i_1 * G.T n i_1 j) y
  have := (h.small n (by omega)).1
  --> this : G.K (n + 1) ≤ 2 * G.K n
  rw [mem_range] at q
  --> q : y < G.K (n + 1)
  have : y / 2 < G.K n ∧ other (G.K n) y < G.K n := by unfold other; /-> ⊢ y / 2 < G.K n ∧ min (y / 2 + 2 * (y % 2) - 1) (G.K n - 1) < G.K n -/ omega
  obtain ⟨n, rfl⟩ := Nat.exists_eq_add_one.2 o
  --> o : Nat.succ 0 ≤ n + 1
  --> ih : n + 1 < G.N → n + 1 < R.L → G.push (n + 1) (R.col i a (n + 1)) = G.push 1 (R.col i a 1)
  --> p : n + 1 + 1 < G.N;  l : n + 1 + 1 < R.L;  q : y < G.K (n + 1 + 1)
  --> this✝ : G.K (n + 1 + 1) ≤ 2 * G.K (n + 1)
  --> this : y / 2 < G.K (n + 1) ∧ other (G.K (n + 1)) y < G.K (n + 1)
  --> ⊢ R.col i a (n + 1 + 1) y = (fun j => ∑ i_1 ∈ range (G.K (n + 1)), R.col i a (n + 1) i_1 * G.T (n + 1) i_1 j) y
  simp only [h.col, T _]; split_ifs with e
  --> e : G.K (n + 2) = G.K (n + 1)
  --> ⊢ R.col i a (n + 1) y = ∑ x ∈ range (G.K (n + 1)), R.col i a (n + 1) x * if y = x then 1 else 0
  exacts [by simp [← e, q], by simp [mask, mul_add, sum_add_distrib, this]]

#yield
variable {σ : Type} [MeasurableSpace σ] [Countable σ] [MeasurableSingletonClass σ] {D : ℕ} {C : Chain σ (Fin D)} {R : Root C.K C.S}

theorem reach [Nonempty (Fin (C.K C.N))] (h : R.Good) (c : C.Sound 0) (N : 0 < C.N) (μ : ∀ x, C.μ 1 x = R.w x / 2 ^ 30 / C.K 1) (s : C.Starts R.pick R.lg) :
    ∃ δ > 0, ∀ D : _ → ℝ, (∀ w, 0 ≤ D w) → (∀ w, D w ≤ ∑ n ∈ range R.L, ∑ a ∈ range R.c, 0.5 * (C.push 1 (R.col n a 1) ⬝ᵥ w) ^ 2 + δ * w ⬝ᵥ w) →
    ∃ ν : Measure _, Reach c.geo.ker ν (fun s => (c.fam 1).H 0 (s, 0)) D (ofReal R.energy) ∧ Chain.Sound.Dom C 1.00000025 1 (ν {Sum.inl ·}) := by
  have : 0 < C.K C.N := Fin.pos'
  obtain ⟨K0, K1, -, n1⟩ := h.size
  --> K0 : 0 < C.K 1;  K1 : C.K 1 ≤ 99;  n1 : R.n ≤ 2 ^ 24
  obtain ⟨δ, p, e⟩ : ∃ δ > 0, (C.K 1 * 1e-9 + C.K C.N * δ : ℝ) = 1e-7 :=
    ⟨(1e-7 - C.K 1 * 1e-9) / C.K C.N, div_pos (by grw [K1]; norm_num) (by simpa), by field⟩
  refine ⟨δ, p, fun D d0 d => ?_⟩
  --> C : Chain σ (Fin D✝);  D : (Fin (C.K C.N) → ℝ) → ℝ;  d0 : ∀ (w : Fin (C.K C.N) → ℝ), 0 ≤ D w
  --> d : ∀ (w : Fin (C.K C.N) → ℝ), D w ≤ ∑ n ∈ range R.L, ∑ a ∈ range R.c, 0.5 * (C.push 1 (R.col n a 1) ⬝ᵥ w) ^ 2 + δ * w ⬝ᵥ w
  --> ⊢ ∃ ν, Reach ⋯.ker ν (fun s => (c.fam 1).H 0 (s, 0)) D (ofReal R.energy) ∧ …
  let B := Sum.elim (fun x : Fin (C.K 1) => C.toEnd 1 x) (Pi.single · 1)
  have hB : ∀ k, B k ∈ stdSimplex ℝ _
    | .inl x => ⟨c.geo.toEnd0 _ _, by simpa [Geo.push, Pi.single_apply, B] using (c.geo.push N (Pi.single x 1)).1⟩
    | .inr _ => single_mem_stdSimplex ..
  --> hB : ∀ (k : Fin (C.K 1) ⊕ Fin (C.K C.N)), B k ∈ stdSimplex ℝ (Fin (C.K C.N))
  have m0 (x s) : 0 < R.mass x s := Real.exp_pos _
  have t0 (s) : 0 < R.tot s := sum_pos (fun _ _ => m0 ..) ⟨0, by simpa⟩
  have m (s) : (∀ x, 0 ≤ R.post x s) ∧ ∑ x ∈ range (C.K 1), R.post x s = 1 :=
    ⟨fun _ => (div_pos (m0 ..) (t0 s)).le, (sum_div ..).symm.trans (div_self (t0 s).ne')⟩
  obtain ⟨ν, _, i, g0, l⟩ := h.level.opt c.geo N B (Sum.elim (fun _ => 1e-9) fun _ => δ) hB (by norm_num [p.le]) (by simpa)
    (fun w => by simp [B, sum_range]; positivity) m
  --> ν : Measure (Fin R.n ⊕ Fin (C.K 1) ⊕ Fin (C.K C.N));  left✝ : IsProbabilityMeasure ν
  --> i : ∀ (F : Fin R.n ⊕ Fin (C.K 1) ⊕ Fin (C.K C.N) → ℝ), ∫ (e : Fin R.n ⊕ Fin (C.K 1) ⊕ Fin (C.K C.N)), F e ∂ν = ∑ s, R.P ↑s * F (Sum.inl s) + ∑ k, ((fun x => 1e-9) ⊕ᵥ fun x => δ) k * F (Sum.inr k)
  --> g0 : ∀ (w : Fin (C.K C.N) → ℝ), 0 ≤ used C.toGeo R.Γ w
  --> l : R.energy ≤ opt ⋯.ker ν (posts C.toGeo R.n R.post B) (used C.toGeo R.Γ)
  replace m := posts_mem (n := R.n) c.geo N hB m
  --> m : ∀ (e : Fin R.n ⊕ Fin (C.K 1) ⊕ Fin (C.K C.N)), posts C.toGeo R.n R.post B e ∈ stdSimplex ℝ (Fin (C.K C.N))
  have : IsProbabilityMeasure (marg ν (posts _ _ R.post B)) := by rwa [(normal m).1]
  --> this : IsProbabilityMeasure (marg ν (posts C.toGeo R.n R.post B))
  have g (w) : used _ R.Γ w ≤ gq ν (posts _ _ R.post B) w - D w := by
    have := h.fits.le w
    --> this : used C.toGeo (fun x y => R.Γ x y + ∑ n ∈ range R.L, ∑ a ∈ range R.c, 0.5 * (R.col n a 1 x * R.col n a 1 y)) w ≤ ∑ s ∈ range R.n, R.P s * ((C.push 1 fun x => R.post x s) ⬝ᵥ w) ^ 2 + ∑ x ∈ range (C.K 1), 1e-9 * (C.toEnd 1 x ⬝ᵥ w) ^ 2
    simp only [used_add, used_sum, used_mul, ← push_sq, sum_range (n := R.n), sum_range (n := C.K 1)] at this
    --> this : used C.toGeo R.Γ w + ∑ x ∈ range R.L, ∑ x_1 ∈ range R.c, 0.5 * (C.push 1 (R.col x x_1 1) ⬝ᵥ w) ^ 2 ≤ ∑ i, R.P ↑i * ((C.push 1 fun x => R.post x ↑i) ⬝ᵥ w) ^ 2 + ∑ i, 1e-9 * (C.toEnd 1 ↑i ⬝ᵥ w) ^ 2
    simp only [gq, normal (ν := ν) m, i]
    --> ⊢ used C.toGeo R.Γ w ≤ ∑ s, R.P ↑s * (posts C.toGeo R.n R.post B (Sum.inl s) ⬝ᵥ w) ^ 2 + ∑ k, ((fun x => 1e-9) ⊕ᵥ fun x => δ) k * (posts C.toGeo R.n R.post B (Sum.inr k) ⬝ᵥ w) ^ 2 - D w
    grw [d, dotProduct.eq_1 w]
    --> ⊢ used C.toGeo R.Γ w ≤ … - (∑ n ∈ range R.L, ∑ a ∈ range R.c, 0.5 * (C.push 1 (R.col n a 1) ⬝ᵥ w) ^ 2 + δ * ∑ i, w i * w i)
    simp [posts, B, ← mul_sum, ← sq] at this ⊢; /-> this : used C.toGeo R.Γ w + 0.5 * ∑ i ∈ range R.L, ∑ i_1 ∈ range R.c, (C.push 1 (R.col i i_1 1) ⬝ᵥ w) ^ 2 ≤ … + 1e-9 * ∑ i, (C.toEnd 1 ↑i ⬝ᵥ w) ^ 2  ⊢ used C.toGeo R.Γ w ≤ ∑ s, R.P ↑s * ((C.push 1 fun x => R.post x ↑s) ⬝ᵥ w) ^ 2 + (1e-9 * ∑ i, (C.toEnd 1 ↑i ⬝ᵥ w) ^ 2 + δ * ∑ i, w i ^ 2) - (0.5 * ∑ i ∈ range R.L, ∑ i_1 ∈ range R.c, (C.push 1 (R.col i i_1 1) ⬝ᵥ w) ^ 2 + δ * ∑ i, w i ^ 2) -/ linarith
  --> g : ∀ (w : Fin (C.K C.N) → ℝ), used C.toGeo R.Γ w ≤ gq ν (posts C.toGeo R.n R.post B) w - D w
  have r : Reach c.geo.ker ν _ D (ofReal R.energy) := ⟨this, fun w => sub_nonneg.1 ((g0 w).trans (g w)), ENNReal.ofReal_mono <| l.trans <|
    Split.skip ⟨.of_discrete, .of_discrete, .of_discrete, (m · |>.1), (m · |>.1), fun _ _ => by exact .of_finite, by simp, ν.bind_dirac⟩ g0
      (fun w => (g w).trans (sub_le_self _ (d0 w))) g⟩
  --> r : Reach ⋯.ker ν (posts C.toGeo R.n R.post B) D (ofReal R.energy)
  obtain ⟨key, st, s⟩ := s
  --> key : List ℕ × ℕ;  st : ℕ → σ
  --> s : ∀ x < C.K 1, (∀ (d : Draw) (s : σ), C.sim d 1 x = some s → s = st (R.pick x (randint (fun x => d key) 0 (2 ^ 44)))) ∧ ∀ s < 2 ^ 24, C.m 1 (st s) x = Real.exp (-↑(R.lg s x) / 2 ^ 27)
  have e (z : Fin R.n) (x) (p : x < C.K 1) : C.m 1 (st z) x = R.mass x z := ((s x p).2 z (z.2.trans_le n1)).trans (by norm_num [mass])
  refine (r.kill (k := Sum.elim (fun s : Fin R.n => ofReal (R.tot s)⁻¹ • .dirac (Sum.inl (st s))) 0) d0 .of_discrete .of_discrete (m · |>.1)
    (fun s => (c.fam 1).H0 (t := 0) (s, 0)) .inr (fun _ _ => rfl) ?_).imp fun ν' a => ⟨a.2, fun x p z => ?_⟩
  --> ⊢ ∀ (e : Fin R.n ⊕ Fin (C.K 1) ⊕ Fin (C.K C.N)) (x : Fin (C.K C.N)), ∫⁻ (s : σ ⊕ Fin (C.K C.N)), ofReal ((c.fam 1).H 0 (s, 0) x) ∂((fun s => ofReal (R.tot ↑s)⁻¹ • Measure.dirac (Sum.inl (st ↑s))) ⊕ᵥ 0) e ≤ ofReal (posts C.toGeo R.n R.post B e x)
  · rintro (s | _) x <;> simp [c.L0, posts, ← ENNReal.ofReal_mul, (t0 _).le, Geo.push, mul_sum]
    --> s : Fin R.n;  x : Fin (C.K C.N)
    --> ⊢ ofReal (∑ i ∈ range (C.K 1), (R.tot ↑s)⁻¹ * (C.toEnd 1 i x * C.m 1 (st ↑s) i)) ≤ ofReal (∑ x_1 ∈ range (C.K 1), C.toEnd 1 x_1 x * R.post x_1 ↑s)
    gcongr 2 with y p; rw [e s y (mem_range.1 p), post]; /-> y : ℕ;  p : y ∈ range (C.K 1)  ⊢ (R.tot ↑s)⁻¹ * (C.toEnd 1 y x * R.mass y ↑s) ≤ C.toEnd 1 y x * (R.mass y ↑s / R.tot ↑s) -/ exact le_of_eq (by ring)
  --> ν' : Measure (σ ⊕ Fin (C.K C.N))
  --> a : (∀ (s : σ ⊕ Fin (C.K C.N)), ∫⁻ (e : Fin R.n ⊕ Fin (C.K 1) ⊕ Fin (C.K C.N)), (((fun s => ofReal (R.tot ↑s)⁻¹ • Measure.dirac (Sum.inl (st ↑s))) ⊕ᵥ 0) e) {s} ∂ν ≤ ν' {s}) ∧ Reach ⋯.ker ν' (fun s => (c.fam 1).H 0 (s, 0)) D (ofReal R.energy)
  --> x : ℕ;  p : x < C.K 1;  z : σ
  --> ⊢ ofReal (C.μ 1 x) * law {d | C.sim d 1 x = some z} ≤ ofReal 1.00000025 * (ofReal (C.m 1 z x) * (fun x => ν' {Sum.inl x}) z)
  classical
  let f s := if st s = z then 1 else 0
  have b : law {d | C.sim d 1 x = some z} ≤ ∫⁻ d, f (R.pick x (randint (fun _ => d key) 0 (2 ^ 44))) ∂law :=
    meas_le_lintegral₀ (Measurable.aemeasurable (by clear_value f; fun_prop)) fun d e => by simp [f, (s x p).1 d z e]
  --> b : law {d | C.sim d 1 x = some z} ≤ ∫⁻ (d : Draw), ↑(f (R.pick x (randint (fun x => d key) 0 (2 ^ 44)))) ∂law
  have k := h.sum_pick p f
  --> k : ∑ r ∈ range (2 ^ 44), f (R.pick x r) ≤ ∑ s ∈ range R.n, R.q x s * f s
  have q := (h.cum x p).2.2
  --> q : ∀ s < R.n, ↑(R.w x) / 1073741824 * ↑(R.q x s) ≤ 1.00000025 * ↑(2 ^ 44 * C.K 1) * (R.P s * R.post x s)
  have W0 := Nat.two_pow_pos 44
  --> W0 : 0 < 2 ^ 44
  generalize 2 ^ 44 = W at b k q W0
  --> W : ℕ
  --> b : law {d | C.sim d 1 x = some z} ≤ ∫⁻ (d : Draw), ↑(f (R.pick x (randint (fun x => d key) 0 W))) ∂law
  --> k : ∑ r ∈ range W, f (R.pick x r) ≤ ∑ s ∈ range R.n, R.q x s * f s
  --> q : ∀ s < R.n, ↑(R.w x) / 1073741824 * ↑(R.q x s) ≤ 1.00000025 * ↑(W * C.K 1) * (R.P s * R.post x s)
  --> W0 : 0 < W
  have P (s : Fin R.n) : ν {.inl s} = ofReal (R.P s) := by
    rw [← ofReal_measureReal, ← integral_indicator_one .of_discrete, i]; /-> ⊢ ofReal (∑ s_1, R.P ↑s_1 * {Sum.inl s}.indicator 1 (Sum.inl s_1) + ∑ k, ((fun x => 1e-9) ⊕ᵥ fun x => δ) k * {Sum.inl s}.indicator 1 (Sum.inr k)) = ofReal (R.P ↑s) -/ simp [Pi.single_apply]
  dsimp only
  --> ⊢ ofReal (C.μ 1 x) * law {d | C.sim d 1 x = some z} ≤ ofReal 1.00000025 * (ofReal (C.m 1 z x) * ν' {Sum.inl z})
  grw [b, ← a.1, ← ENNReal.mul_le_mul_iff_right (a := W) (by positivity) (by simp), mul_left_comm, lint_key W0 key (f <| R.pick x ·), ← Nat.cast_sum, k]
  --> ⊢ ofReal (C.μ 1 x) * ↑(∑ s ∈ range R.n, R.q x s * f s) ≤ ↑W * (ofReal 1.00000025 * (ofReal (C.m 1 z x) * ∫⁻ (e : Fin R.n ⊕ Fin (C.K 1) ⊕ Fin (C.K C.N)), (((fun s => ofReal (R.tot ↑s)⁻¹ • Measure.dirac (Sum.inl (st ↑s))) ⊕ᵥ 0) e) {Sum.inl z} ∂ν))
  simp [lintegral_fintype, P, sum_range, mul_sum, f, Pi.single_apply]
  --> ⊢ (∑ x_1, if st ↑x_1 = z then ofReal (C.μ 1 x) * ↑(R.q x ↑x_1) else 0) ≤ ∑ x_1, if st ↑x_1 = z then ↑W * (ofReal 1.00000025 * (ofReal (C.m 1 z x) * (ofReal (R.tot ↑x_1)⁻¹ * ofReal (R.P ↑x_1)))) else 0
  gcongr with s; split_ifs with z; swap; /-> b : law {d | C.sim d 1 x = some z✝} ≤ ∫⁻ (d : Draw), ↑(f (R.pick x (randint (fun x => d key) 0 W))) ∂law;  s : Fin R.n;  a✝ : s ∈ univ;  z : ¬st ↑s = z✝  ⊢ 0 ≤ 0 -/ rfl
  --> b : law {d | C.sim d 1 x = some z✝} ≤ ∫⁻ (d : Draw), ↑(f (R.pick x (randint (fun x => d key) 0 W))) ∂law
  --> s : Fin R.n;  a✝ : s ∈ univ;  z : st ↑s = z✝
  --> ⊢ ofReal (C.μ 1 x) * ↑(R.q x ↑s) ≤ ↑W * (ofReal 1.00000025 * (ofReal (C.m 1 z✝ x) * (ofReal (R.tot ↑s)⁻¹ * ofReal (R.P ↑s))))
  have := m0 x s; have := t0 s
  --> this✝ : 0 < R.mass x ↑s;  this : 0 < R.tot ↑s
  simp (disch := positivity) only [← z, e s x p, μ, ← ENNReal.ofReal_natCast, ← ENNReal.ofReal_mul]
  --> ⊢ ofReal (↑(R.w x) / 2 ^ 30 / ↑(C.K 1) * ↑(R.q x ↑s)) ≤ ofReal (↑W * (1.00000025 * (R.mass x ↑s * ((R.tot ↑s)⁻¹ * R.P ↑s))))
  gcongr 1; /-> ⊢ ↑(R.w x) / 2 ^ 30 / ↑(C.K 1) * ↑(R.q x ↑s) ≤ ↑W * (1.00000025 * (R.mass x ↑s * ((R.tot ↑s)⁻¹ * R.P ↑s))) -/ refine le_of_eq_of_le ?_ ((div_le_div_of_nonneg_right (q s s.2) (C.K 1).cast_nonneg).trans_eq ?_) <;> push_cast [post] <;> field

#yield
theorem certifies (h : R.Good) (c : C.Sound 0) (N : 0 < C.N) (μ : ∀ x, C.μ 1 x = R.w x / 2 ^ 30 / C.K 1) (s : C.Starts R.pick R.lg) (T : Sub C.toGeo R.a) :
    ∃ ν, C.Certifies ν (fun n t y a => R.amp n t a * R.col n a n y) 1.00000025 (HR.Gval - R.energy) := by
  have := (nonempty_of_sum_ne_zero ((c.geo.push N 1).1.trans_ne (by simpa using h.size.1.ne'))).to_type
  --> this : Nonempty (Fin (C.K C.N))
  obtain ⟨δ, _, r⟩ := h.reach c N μ s
  --> δ : ℝ;  left✝ : δ > 0
  --> r : ∀ (D_1 : (Fin (C.K C.N) → ℝ) → ℝ), (∀ (w : Fin (C.K C.N) → ℝ), 0 ≤ D_1 w) → (∀ (w : Fin (C.K C.N) → ℝ), D_1 w ≤ ∑ n ∈ range R.L, ∑ a ∈ range R.c, 0.5 * (C.push 1 (R.col n a 1) ⬝ᵥ w) ^ 2 + δ * w ⬝ᵥ w) → ∃ ν, Reach ⋯.ker ν (fun s => (c.fam 1).H 0 (s, 0)) D_1 (ofReal R.energy) ∧ Chain.Sound.Dom C 1.00000025 1 fun x => ν {Sum.inl x}
  let u n t (a : Fin D) := C.push n (R.amp n t a * R.col n a n ·)
  have e {n t} (p : n < C.N) (o : 0 < n) (q : t ∈ Set.Icc 0 1) (w) : nq (u n t) w = ∑ a ∈ range D,
      ((1 - t) * R.α n a + t * (1 - R.α n a)) * if n < R.L ∧ a < R.c then (C.push 1 (R.col n a 1) ⬝ᵥ w) ^ 2 else 0 := by
    rw [sum_range, nq]; congr with a
    --> a : Fin D
    --> ⊢ (u n t a ⬝ᵥ w) ^ 2 = ((1 - t) * R.α n ↑a + t * (1 - R.α n ↑a)) * if n < R.L ∧ ↑a < R.c then (C.push 1 (R.col n (↑a) 1) ⬝ᵥ w) ^ 2 else 0
    simp only [u, push_dot (n := n), mul_assoc, ← mul_sum, amp]
    --> ⊢ ((if n < R.L ∧ ↑a < R.c then √… else 0) * ∑ i ∈ range (C.K n), R.col n (↑a) n i * C.toEnd n i ⬝ᵥ w) ^ 2 = ((1 - t) * R.α n ↑a + t * (1 - R.α n ↑a)) * …
    split_ifs with l; swap; /-> l : ¬(n < R.L ∧ ↑a < R.c)  ⊢ (0 * …) ^ 2 = … * 0 -/ simp
    --> l : n < R.L ∧ ↑a < R.c
    --> ⊢ (√((1 - t) * R.α n ↑a + t * (1 - R.α n ↑a)) * ∑ i ∈ range (C.K n), R.col n (↑a) n i * C.toEnd n i ⬝ᵥ w) ^ 2 = ((1 - t) * R.α n ↑a + t * (1 - R.α n ↑a)) * (C.push 1 (R.col n (↑a) 1) ⬝ᵥ w) ^ 2
    have ⟨_, _, _⟩ := (h.small n l.1).2 a l.2
    --> left✝¹ : 0 ≤ R.α n ↑a;  left✝ : R.α n ↑a ≤ 1;  right✝ : ∑ y ∈ range (C.K n), |R.col n (↑a) n y| ≤ 2
    rw [← push_dot, h.push T o p l.1, mul_pow, Real.sq_sqrt (by cases q; /-> left✝ : 0 ≤ t;  right✝ : t ≤ 1  ⊢ 0 ≤ (1 - t) * R.α n ↑a + t * (1 - R.α n ↑a) -/ bound)]
  refine (r _ (fun w => ?_) fun w => ?_).elim fun ν a => c.certifies (μ := u) (c := δ / C.N) rfl N (by positivity) (fun n p o t q w => ?_) a.1 a.2
  --> w : Fin (C.K C.N) → ℝ  ⊢ 0 ≤ ∑ n ∈ Ico 1 C.N, ((nq (u n 0) w + nq (u n 1) w) / 2 + δ / ↑C.N * w ⬝ᵥ w)
  · simp only [nq, dotProduct, ← sq]; /-> ⊢ 0 ≤ ∑ n ∈ Ico 1 C.N, ((∑ a, (∑ i, u n 0 a i * w i) ^ 2 + ∑ a, (∑ i, u n 1 a i * w i) ^ 2) / 2 + δ / ↑C.N * ∑ x, w x ^ 2) -/ positivity
  --> w : Fin (C.K C.N) → ℝ
  --> ⊢ ∑ n ∈ Ico 1 C.N, ((nq (u n 0) w + nq (u n 1) w) / 2 + δ / ↑C.N * w ⬝ᵥ w) ≤ ∑ n ∈ range R.L, ∑ a ∈ range R.c, 0.5 * (C.push 1 (R.col n a 1) ⬝ᵥ w) ^ 2 + δ * w ⬝ᵥ w
  · rw [sum_add_distrib]
    --> ⊢ ∑ x ∈ Ico 1 C.N, (nq (u x 0) w + nq (u x 1) w) / 2 + ∑ x ∈ Ico 1 C.N, δ / ↑C.N * w ⬝ᵥ w ≤ …
    refine add_le_add ((sum_le_sum fun n p => ?_).trans ((sum_ite_mem ..).trans_le (sum_le_sum_of_subset_of_nonneg inter_subset_right (by intros; positivity)))) ?_
    --> n : ℕ;  p : n ∈ Ico 1 C.N  ⊢ (nq (u n 0) w + nq (u n 1) w) / 2 ≤ if n ∈ range R.L then … else 0
    · rw [mem_Ico] at p
      --> p : 1 ≤ n ∧ n < C.N
      rw [e p.2 p.1 (by simp), e p.2 p.1 (by simp), ← sum_add_distrib, sum_div]
      --> ⊢ ∑ i ∈ range D, ((((1 - 0) * R.α n i + 0 * (1 - R.α n i)) * if n < R.L ∧ i < R.c then (C.push 1 (R.col n i 1) ⬝ᵥ w) ^ 2 else 0) + ((1 - 1) * R.α n i + 1 * (1 - R.α n i)) * if n < R.L ∧ i < R.c then (C.push 1 (R.col n i 1) ⬝ᵥ w) ^ 2 else 0) / 2 ≤ …
      by_cases l : n < R.L <;> simp [l]
      --> l : n < R.L
      --> ⊢ ∑ x ∈ range D, ((if x < R.c then R.α n x * (C.push 1 (R.col n x 1) ⬝ᵥ w) ^ 2 else 0) + if x < R.c then (1 - R.α n x) * (C.push 1 (R.col n x 1) ⬝ᵥ w) ^ 2 else 0) / 2 ≤ …
      grw [← sum_le_sum_of_subset_of_nonneg (inter_subset_right (s₁ := range D) (s₂ := range R.c)) (by intros; positivity), ← sum_ite_mem]
      --> ⊢ … ≤ ∑ i ∈ range D, if i ∈ range R.c then 0.5 * (C.push 1 (R.col n i 1) ⬝ᵥ w) ^ 2 else 0
      gcongr; simp only [mem_range]; /-> x : ℕ;  a✝ : x ∈ range D  ⊢ … ≤ if x < R.c then 0.5 * (C.push 1 (R.col n x 1) ⬝ᵥ w) ^ 2 else 0 -/ split_ifs <;> linarith
    --> ⊢ ∑ x ∈ Ico 1 C.N, δ / ↑C.N * w ⬝ᵥ w ≤ δ * w ⬝ᵥ w
    · have : 0 ≤ w ⬝ᵥ w := dotProduct_self_star_nonneg w
      grw [sum_const, Nat.card_Ico, nsmul_eq_mul, Nat.sub_le]; /-> ⊢ ↑C.N * (δ / ↑C.N * w ⬝ᵥ w) ≤ δ * w ⬝ᵥ w -/ exact le_of_eq (by field)
  --> ν : Measure (σ ⊕ Fin (C.K C.N))
  --> a : Reach ⋯.ker ν (fun s => (c.fam 1).H 0 (s, 0)) (fun w => ∑ n ∈ Ico 1 C.N, ((nq (u n 0) w + nq (u n 1) w) / 2 + δ / ↑C.N * w ⬝ᵥ w)) (ofReal R.energy) ∧ Chain.Sound.Dom C 1.00000025 1 fun x => ν {Sum.inl x}
  --> n : ℕ;  p : n < C.N;  o : 0 < n;  t : ℝ;  q : t ∈ Set.Icc 0 1;  w : Fin (C.K C.N) → ℝ
  --> ⊢ nq (u n t) w = (1 - t) * nq (u n 0) w + t * nq (u n 1) w
  · rw [e p o q, e p o (by simp), e p o (by simp), mul_sum, mul_sum, ← sum_add_distrib]; congr! 1; /-> a✝ : x✝ ∈ range D  ⊢ (((1 - t) * R.α n x✝ + t * (1 - R.α n x✝)) * if n < R.L ∧ x✝ < R.c then (C.push 1 (R.col n x✝ 1) ⬝ᵥ w) ^ 2 else 0) = (1 - t) * (((1 - 0) * R.α n x✝ + 0 * (1 - R.α n x✝)) * if n < R.L ∧ x✝ < R.c then (C.push 1 (R.col n x✝ 1) ⬝ᵥ w) ^ 2 else 0) + t * (((1 - 1) * R.α n x✝ + 1 * (1 - R.α n x✝)) * if n < R.L ∧ x✝ < R.c then (C.push 1 (R.col n x✝ 1) ⬝ᵥ w) ^ 2 else 0) -/ ring

#yield
theorem claim {σ : Type} [Countable σ] {F : Fmt} {C : Chain σ (Fin F.D)} {R : Root K S} (h : R.Good) (M : F.Model C) (c : C.Sound 0)
    (s : C.Starts R.pick R.lg) (e : F.stock = R.stock) (w : F.marg 1 = R.w) (eK : C.K = K) (eS : C.S = S) (T : Sub C.toGeo R.a) :
    F.Claim (1.000005 * (HR.Gval - R.energy) + 2e-6) := by
  subst K S
  --> R : Root C.K C.S
  let _ : MeasurableSpace σ := ⊤
  have N := M.size.2.1
  --> N : 0 < F.N
  obtain ⟨ν, v⟩ := h.certifies c (M.size.1 ▸ N) (w ▸ (M.grid 1 N).2) s T
  --> ν : ℕ → Measure σ
  --> v : C.Certifies ν (fun n t y a => R.amp n t ↑a * R.col n (↑a) n y) 1.00000025 (HR.Gval - R.energy)
  refine M.claim c v ⟨fun n x b => ?_, fun n t q b => ?_, fun n _ t x _ b => by simp [e, stock, amp, mul_sum, mul_assoc]⟩
  --> n x b : ℕ  ⊢ Measurable fun x_1 => F.stock n x_1 x b
  · simp only [e, stock]; /-> ⊢ Measurable fun x_1 => if n < R.L ∧ b < R.c then √((1 - x_1) * R.α n b + x_1 * (1 - R.α n b)) * ∑ y ∈ range (C.K n), R.col n b n y * C.S n x y else 0 -/ split_ifs <;> fun_prop
  --> n : ℕ;  t : ℝ;  q : t ∈ Set.Icc 0 1;  b : Fin F.D
  --> ⊢ ∑ y ∈ range (C.K n), |R.amp n t ↑b * R.col n (↑b) n y| ≤ 2 ^ 21
  simp only [abs_mul, ← mul_sum, amp]; split_ifs with l; swap; /-> l : ¬(n < R.L ∧ ↑b < R.c)  ⊢ |0| * ∑ i ∈ range (C.K n), |R.col n (↑b) n i| ≤ 2 ^ 21 -/ simp
  --> l : n < R.L ∧ ↑b < R.c
  --> ⊢ |√((1 - t) * R.α n ↑b + t * (1 - R.α n ↑b))| * ∑ i ∈ range (C.K n), |R.col n (↑b) n i| ≤ 2 ^ 21
  obtain ⟨_, _, l⟩ := (h.small n l.1).2 b l.2
  --> left✝¹ : 0 ≤ R.α n ↑b;  left✝ : R.α n ↑b ≤ 1;  l : ∑ y ∈ range (C.K n), |R.col n (↑b) n y| ≤ 2
  grw [l, abs_of_nonneg (by simp), Real.sqrt_le_one.2 (by nlinarith [q.1, q.2])]; /-> ⊢ 1 * 2 ≤ 2 ^ 21 -/ norm_num

#yield
end Good
end Lo.Root

end
end

section -- Lo.RootLink



/-! The part of the numerics that gen/root.py writes is a good root, if it has two or three levels. -/

namespace Lo
open Numerics

noncomputable def root : Root rt_K fun n => kern (rt_K n) ![rt_E0, rt_E1, rt_E2] :=
  ⟨rt_N, rt_L, rt_C, rt_A, rt_energy, rt_lg, rt_cum, rt_find, rt_w (rt_K 1), rt_P, rt_G, rt_alpha, rt_col⟩

theorem root_eq : root.pick = rt_pick ∧ root.q = rt_q ∧ root.stock = rt_stock := ⟨rfl, rfl, rfl⟩

#yield
theorem root_good (h : Facts) : root.Good := by
  obtain ⟨a, b, c, d, e⟩ := h.1
  --> a : 0 < rt_K 1 ∧ rt_K 1 ≤ 99 ∧ 0 < rt_N ∧ rt_N ≤ 2 ^ 24
  --> b : ∀ rt_x < rt_K 1, rt_cum rt_x 0 = 0 ∧ 2 ^ 44 ≤ rt_cum rt_x rt_N ∧ ∀ rt_s < rt_N, ↑(rt_w (rt_K 1) rt_x) / 1073741824 * ↑(rt_q rt_x rt_s) ≤ 1.00000025 * ↑(2 ^ 44 * rt_K 1) * rt_PM rt_x rt_s
  --> c : ∀ rt_n < rt_L, rt_K (rt_n + 1) ≤ 2 * rt_K rt_n ∧ ∀ rt_a < rt_C, 0 ≤ rt_alpha rt_n rt_a ∧ rt_alpha rt_n rt_a ≤ 1 ∧ ∑ rt_y ∈ Finset.range (rt_K rt_n), |rt_cols rt_n rt_a rt_y| ≤ 2
  --> d : psd (rt_K 1) fun rt_x rt_y => (rt_gram (max rt_x rt_y) (min rt_x rt_y) + if rt_x = rt_y then 1e-9 else 0) - (rt_G rt_x rt_y + ∑ rt_n ∈ Finset.range rt_L, ∑ rt_a ∈ Finset.range rt_C, 0.5 * (rt_col rt_n rt_a 1 rt_x * rt_col rt_n rt_a 1 rt_y))
  --> e : (0 < rt_B 1 ∧ psd (rt_K 1) fun rt_x rt_y => (rt_gram1 (max rt_x rt_y) (min rt_x rt_y) + if rt_x = rt_y then 1e-9 else 0) - rt_G rt_x rt_y) ∧ 0 < rt_B 0 ∧ psd (rt_K 1) fun rt_x rt_y => (rt_gram0 (max rt_x rt_y) (min rt_x rt_y) + if rt_x = rt_y then 1e-9 else 0) - rt_G1 rt_x rt_y
  have m (l) : Monotone (rt_T l) := fun _ _ _ => by unfold rt_T; /-> l x✝² x✝¹ : ℕ;  x✝ : x✝² ≤ x✝¹  ⊢ ↑(∑ rt_i ∈ Finset.range x✝², rt_gap l rt_i) / 16777216 - 16 ≤ ↑(∑ rt_i ∈ Finset.range x✝¹, rt_gap l rt_i) / 16777216 - 16 -/ gcongr
  refine ⟨rt_find.eq_1, fun _ _ _ _ => (rt_col.eq_1 ..).trans (if_neg (by omega)), ?_, a, d, b, c⟩
  --> ⊢ Root.Level (rt_K 1) (kern (rt_K 1) ![rt_E0, rt_E1, rt_E2]) root.n root.P root.post root.Γ root.energy
  first
  | refine .succ (P := rt_P2) (v := rt_V2) _ _ _ (m 2) e.1 ?_; replace e := e.2
  | skip
  exact .succ (P := rt_P1) (v := rt_V1) _ _ _ (m 1) e.1 (.succ _ _ _ (m 0) e.2 .zero)

#yield
end Lo

end

section -- Lo.Tape



/-! The tape holds the blocks of each path, as if it had been run alone. -/

noncomputable section
namespace Lo.Mach
set_option maxHeartbeats 400000
set_option maxRecDepth 512
open Tr Finset

variable {f g X : ℕ → ℕ} {a b c i j k n v w N G : ℕ}

theorem isLe_eq (B a v) (h : 0 < B) : isLe B a v = if a ≤ v % B then 1 else 0 := by
  have := v.mod_lt h
  --> this : v % B < B
  apply Nat.div_eq_of_lt_le <;> split_ifs <;> omega

#yield
theorem count_sum : count n f v = (∑ i ∈ range n, if f i < v then 1 else 0) % 128 := by
  induction n <;> simp_all [count, iter_succ, sum_range_succ, -sum_boole]

#yield
theorem count_mul (h : 0 < b) : count n f (b * v) = count n (f · / b) v := by simp only [count, Nat.div_lt_iff_lt_mul h, mul_comm]

#yield
theorem back_eq (F) (h : i ≤ n) : back n F i = F (fun j => if n - j < n - i then back n F j else 0) i :=
  (fix_eq ..).trans (congrArg _ (Nat.sub_sub_self h))

#yield
def down (F : ℕ → ℕ → ℕ) (N x n : ℕ) := (List.range' n (N - n)).foldr F x

theorem eq_down {F : ℕ → ℕ → ℕ} (f : ℕ → ℕ) (h : ∀ i < N, f i = F i (f (i + 1))) (e : f N = a) (p : n ≤ N) : f n = down F N a n := by
  induction p using Nat.decreasingInduction with
  --> ⊢ f N = down F N a N
  | self => simpa [down]
  --> p : n < N;  ih : f (n + 1) = down F N a (n + 1)
  | of_succ n p ih => rw [h n p, ih, down, down, show N - n = N - (n + 1) + 1 by omega]; /-> ⊢ F n (List.foldr F a (List.range' (n + 1) (N - (n + 1)))) = List.foldr F a (List.range' n (N - (n + 1) + 1)) -/ rfl

#yield
abbrev Joins (w : ℕ) (X : ℕ → ℕ) (i : ℕ) := (i + 1) % w ≠ 0 ∧ X i = X (i + 1)

/-- The first of the paths that share a block. -/
def rep (w : ℕ) (X : ℕ → ℕ) : ℕ → ℕ
  | 0 => 0
  | i + 1 => if Joins w X i then rep w X i else i + 1

theorem rep_le : rep w X i ≤ i := by induction i <;> grind [rep]

#yield
theorem rep_const (f : ℕ → ℕ) (h : ∀ j < i, Joins w X j → f (j + 1) = f j) : f (rep w X i) = f i := by induction i <;> grind [rep]

#yield
theorem rep_div (h : w ∣ G) : rep w X i / G = i / G :=
  rep_const (· / G) fun _ _ p => Nat.succ_div_of_not_dvd fun q => p.1 (Nat.mod_eq_zero_of_dvd (h.trans q))

#yield
theorem len_eq (h : w ∣ G) (p : i < N * G) : (tree N G w X).len i = if Joins w X i then (tree N G w X).len (i + 1) + 1 else 1 := by
  have := Nat.mod_eq_zero_of_dvd (h.mul_left N)
  --> this : N * G % w = 0
  simp only [tree]; rw [back_eq _ (by omega)]; refine ite_congr rfl (fun q => ?_) fun _ => rfl
  --> q : Joins w X i
  --> ⊢ (fun j => if N * G - 1 - j < N * G - 1 - i then back (N * G - 1) (fun T i => if (i + 1) % w ≠ 0 ∧ X i = X (i + 1) then T (i + 1) + 1 else 1) j else 0) (i + 1) + 1 = back (N * G - 1) (fun T i => if (i + 1) % w ≠ 0 ∧ X i = X (i + 1) then T (i + 1) + 1 else 1) (i + 1) + 1
  have : i + 1 ≠ N * G := fun e => q.1 (e ▸ this)
  exact congrArg (· + 1) (if_pos (by omega))

#yield
theorem addr_succ : (tree N G w X).addr (i + 1) = (tree N G w X).addr i + if (tree N G w X).len i = 1 then 1 else 0 :=
  (fix_eq ..).trans (by simp [tree])

#yield
theorem len_one (h : w ∣ G) (p : i + 1 < N * G) : (tree N G w X).len i = 1 ↔ ¬Joins w X i := by
  rw [len_eq h (by omega), len_eq h p]; /-> ⊢ (if Joins w X i then (if Joins w X (i + 1) then (tree N G w X).len (i + 1 + 1) + 1 else 1) + 1 else 1) = 1 ↔ ¬Joins w X i -/ grind

#yield
theorem id_addr (h : w ∣ G) (p : i < N * G) : (tree N G w X).id ((tree N G w X).addr i) = rep w X i := by
  have e (k) : (tree N G w X).id k = if k = 0 then 0 else (tree N G w X).id (k - 1) + (tree N G w X).len ((tree N G w X).id (k - 1)) :=
    (fix_eq ..).trans (by cases k <;> simp [tree])
  refine And.left (b := rep w X i + (tree N G w X).len (rep w X i) = i + (tree N G w X).len i) ?_
  --> ⊢ … ∧ rep w X i + (tree N G w X).len (rep w X i) = i + (tree N G w X).len i
  induction i with
  --> p : 0 < N * G
  --> ⊢ (tree N G w X).id ((tree N G w X).addr 0) = rep w X 0 ∧ rep w X 0 + (tree N G w X).len (rep w X 0) = 0 + (tree N G w X).len 0
  | zero => exact ⟨(e _).trans (if_pos (fix_eq ..)), rfl⟩
  | succ i ih =>
    --> ih : i < N * G → (tree N G w X).id ((tree N G w X).addr i) = rep w X i ∧ rep w X i + (tree N G w X).len (rep w X i) = i + (tree N G w X).len i
    --> p : i + 1 < N * G
    --> ⊢ (tree N G w X).id ((tree N G w X).addr (i + 1)) = rep w X (i + 1) ∧ rep w X (i + 1) + (tree N G w X).len (rep w X (i + 1)) = i + 1 + (tree N G w X).len (i + 1)
    replace ih := ih (by omega)
    --> ih : (tree N G w X).id ((tree N G w X).addr i) = rep w X i ∧ rep w X i + (tree N G w X).len (rep w X i) = i + (tree N G w X).len i
    rw [len_eq (i := i) h (by omega)] at ih
    --> ih : … ∧ … = i + if Joins w X i then (tree N G w X).len (i + 1) + 1 else 1
    simp only [addr_succ, len_one h p, rep]
    --> ⊢ ((tree N G w X).id ((tree N G w X).addr i + if ¬Joins w X i then 1 else 0) = if Joins w X i then rep w X i else i + 1) ∧ (if Joins w X i then rep w X i else i + 1) + (tree N G w X).len (if Joins w X i then rep w X i else i + 1) = i + 1 + (tree N G w X).len (i + 1)
    split_ifs at ih ⊢ <;> [skip; rw [e]] <;> simp [ih]
    --> h✝ : Joins w X i;  ih : … ∧ … = i + ((tree N G w X).len (i + 1) + 1)
    --> ⊢ i + ((tree N G w X).len (i + 1) + 1) = i + 1 + (tree N G w X).len (i + 1)
    omega

#yield
theorem trail_eq (p : Base) {x r g} (q : g < G) (l : n ≤ N) :
    p.trail N G x r (n * G + g) = if n < N then p.anc n (p.trail N G x r ((n + 1) * G + g)) (r g n) else x g := by
  have := Nat.mul_le_mul_right G l
  --> this : n * G ≤ N * G
  have e : (n * G + g) / G = n := by apply Nat.div_eq_of_lt_le <;> grind
  have c := e ▸ Nat.div_lt_iff_lt_mul (y := N) q.pos
  --> c : n < N ↔ n * G + g < N * G
  refine (back_eq _ (by omega)).trans (ite_congr c.eq.symm (fun k => ?_) (by simp [Nat.mod_eq_of_lt q]))
  --> k : n < N
  --> ⊢ p.anc ((n * G + g) / G) ((fun j => if N * G + G - 1 - j < N * G + G - 1 - (n * G + g) then back (N * G + G - 1) (fun T i => if i < N * G then p.anc (i / G) (T (i + G)) (r (i % G) (i / G)) else x (i % G)) j else 0) (n * G + g + G)) (r ((n * G + g) % G) ((n * G + g) / G)) = …
  beta_reduce
  --> ⊢ p.anc ((n * G + g) / G) (if N * G + G - 1 - (n * G + g + G) < N * G + G - 1 - (n * G + g) then back (N * G + G - 1) … (n * G + g + G) else 0) … = …
  rw [if_pos (by omega), e, Nat.mul_add_mod_of_lt q, Nat.succ_mul, add_right_comm (n * G)]; /-> ⊢ p.anc n (back (N * G + G - 1) … (n * G + G + g)) (r g n) = p.anc n (p.trail N G x r (n * G + G + g)) (r g n) -/ rfl

#yield
theorem trail_joins (p : Base) {x} {r : ℕ → ℕ → ℕ} (h : w ∣ G) (l : i + G + 1 < N * G) :
    let X := p.trail N G x fun g => r (g / w); Joins w X (i + G) → Joins w X i := by
  intro X ⟨a, b⟩
  --> X : ℕ → ℕ;  a : (i + G + 1) % w ≠ 0;  b : X (i + G) = X (i + G + 1)
  have G0 : 0 < G := Nat.pos_of_lt_mul_left l
  obtain ⟨n, g, q, rfl⟩ : ∃ n g, g < G ∧ n * G + g = i := ⟨_, _, i.mod_lt G0, i.div_add_mod' G⟩
  --> ⊢ Joins w X (n * G + g)
  have l : n < N := by nlinarith
  have m (n g) : (n * G + g) % w = g % w := by obtain ⟨k, rfl⟩ := h; /-> k : ℕ;  G0 : 0 < w * k;  q : g✝ < w * k;  l : n✝ * (w * k) + g✝ + w * k + 1 < N * (w * k);  a : (n✝ * (w * k) + g✝ + w * k + 1) % w ≠ 0;  b : X (n✝ * (w * k) + g✝ + w * k) = X (n✝ * (w * k) + g✝ + w * k + 1)  ⊢ (n * (w * k) + g) % w = g % w -/ simp [mul_left_comm n]
  rw [add_right_comm _ g, ← Nat.succ_mul] at a b
  --> a : (n.succ * G + g + 1) % w ≠ 0;  b : X (n.succ * G + g) = X (n.succ * G + g + 1)
  simp only [Joins, add_assoc, m] at a b ⊢
  --> a : (g + 1) % w ≠ 0;  b : X (n.succ * G + g) = X (n.succ * G + (g + 1))
  --> ⊢ (g + 1) % w ≠ 0 ∧ X (n * G + g) = X (n * G + (g + 1))
  have : g + 1 < G := lt_of_le_of_ne q fun e => a (e ▸ Nat.mod_eq_zero_of_dvd h)
  simp only [X, trail_eq p q l.le, trail_eq p this l.le, if_pos l, Nat.succ_div_of_mod_ne_zero a]
  --> ⊢ (g + 1) % w ≠ 0 ∧ p.anc n (p.trail N G x (fun g => r (g / w)) ((n + 1) * G + g)) (r (g / w) n) = p.anc n (p.trail N G x (fun g => r (g / w)) ((n + 1) * G + (g + 1))) (r (g / w) n)
  exact ⟨a, congrArg (p.anc n · _) b⟩

#yield
theorem view_eq : view f b (f b) = mem (f <| b + ·) := by simp [view, mem, funext_iff, add_assoc]

#yield
theorem below_eq : (mem f).below c = mem (f <| min · c) := by simp [Mem.below, Mem.of, mem]

#yield
theorem upto_eq : (mem f).upto c = (mem f).below c := by simp [Mem.below, Mem.upto]

#yield
theorem below_congr (h : ∀ a ≤ c, f a = g a) : (mem f).below c = (mem g).below c := by simp [below_eq, h]

#yield
namespace Cfg
variable (p : Cfg) (s : State) (R : Rand) (M : Mem)

/-- The state and the hidden slot. -/
def path (X : ℕ → ℕ) (R : ℕ → Rand) : ℕ → State × ℕ
  | 0 => (p.first 0, X 0 % 256)
  | n + 1 => p.step (path X R n).1 (R n) (path X R n).2 n (X (n + 1))

variable {p s R M}

theorem block_low (h : a ≤ p.cap) : p.block s R j a = s.get a := (fix_eq ..).trans (if_neg h.not_gt)

#yield
@[simp] theorem block_zero : p.block s R j 0 = s.get 0 := block_low (by simp)

#yield
theorem block_high (h : p.cap < a) : p.block s R j a = p.body (mem (cut a (p.block s R j))) R j a := (fix_eq ..).trans (if_pos h)

#yield
theorem state_get (h : a < 128) : (p.state b f).get a = if a = 0 then b else if b % 128 < a then p.empty else f (a - 1) := by
  simp only [state, State.get, Fin.val_ofNat, Nat.mod_eq_of_lt h]

#yield
@[simp] theorem state_zero : (p.state b f).get 0 = b := (rfl)

#yield
theorem header_le : p.header n (min a p.cap) b % 128 ≤ p.cap := by unfold Base.header; /-> ⊢ ((min a p.cap + if p.K (n + 1) = p.K n then 128 else 0) + 256 * n + 131072 * b) % 128 ≤ p.cap -/ split_ifs <;> omega

#yield
theorem path_size {R} : (p.path X R n).1.get 0 % 128 ≤ p.cap := by
  rcases n with _ | _ | n <;> simp [path, step, first, succ, head, header_le]
  split_ifs <;> simp [header_le]

#yield
section
variable (z : g 0 % 128 ≤ p.cap) (F : p.Fits) (l : ∀ a ≤ p.cap + 1, f a = g a)
include F l

theorem head_congr : (mem f).size = (mem g).size ∧ (mem f).looks = (mem g).looks ∧ (mem f).step = (mem g).step ∧ (mem f).org' = (mem g).org' ∧
      p.weight (mem f) = p.weight (mem g) ∧ p.shift (mem f) = p.shift (mem g) := by
  simp [Mem.size, Mem.looks, Mem.step, Mem.org', Mem.org, Mem.pos, funext_iff, Base.weight, Base.shift, l]

#yield
include z

theorem atom_congr (j) (q : j < p.cap) : f (1 + j) = g (1 + j) ∧ (mem f).pos j = (mem g).pos j ∧ (mem f).lg j = (mem g).lg j ∧ ∀ y,
    (mem f).near j y = (mem g).near j y ∧ ((mem f).has j y ↔ (mem g).has j y) ∧ (mem f).child j y = (mem g).child j y ∧ p.kid (mem f) j y = p.kid (mem g) j y := by
  have e0 := head_congr F l
  --> e0 : (mem f).size = (mem g).size ∧ (mem f).looks = (mem g).looks ∧ (mem f).step = (mem g).step ∧ (mem f).org' = (mem g).org' ∧ p.weight (mem f) = p.weight (mem g) ∧ p.shift (mem f) = p.shift (mem g)
  have e1 (j) (q : j < p.cap) : f (1 + j) = g (1 + j) ∧ (mem f).pos j = (mem g).pos j ∧ (mem f).lg j = (mem g).lg j := by
    simp (disch := omega) [Mem.pos, Mem.lg, Mem.org, l]
  have s : (mem g).size ≤ _ := z
  --> s : (mem g).size ≤ p.cap
  have e2 (j y) (q : j < p.cap) : (mem f).near j y = (mem g).near j y ∧ ((mem f).has j y ↔ (mem g).has j y) ∧ (mem f).child j y = (mem g).child j y := by
    simp +contextual (disch := omega) [Mem.near, Mem.has, Mem.child, e0, e1]
  have e3 (j r) (q : j < p.cap) : p.kid (mem f) j r = p.kid (mem g) j r := by
    simp +contextual (disch := first | omega | exact (And.left ‹Mem.has ..›).trans_le s) only [Base.kid, e0, e1, e2]
  simp only [e1, e2, e3, q, and_self, implies_true]

#yield
end

theorem Same.eq (h : p.Same f g) (F : p.Fits) : p.succ (mem f) = p.succ (mem g) ∧ p.next (mem f) = p.next (mem g) := by
  have ⟨s, l, i⟩ := h
  --> s : g 0 % 128 ≤ p.cap;  l : ∀ a ≤ p.cap + 1, f a = g a
  --> i : ∀ j ≤ p.cap, f (p.o + j) / 281474976710656 = g (p.o + j) / 281474976710656 ∧ f (p.o + j) % 4294967296 = g (p.o + j) % 4294967296 ∧ ((mem g).looks = 0 → f (p.o + j) = g (p.o + j))
  have e0 := head_congr F l
  --> e0 : (mem f).size = (mem g).size ∧ (mem f).looks = (mem g).looks ∧ (mem f).step = (mem g).step ∧ (mem f).org' = (mem g).org' ∧ p.weight (mem f) = p.weight (mem g) ∧ p.shift (mem f) = p.shift (mem g)
  have e1 := atom_congr s F l
  --> e1 : ∀ j < p.cap, f (1 + j) = g (1 + j) ∧ (mem f).pos j = (mem g).pos j ∧ (mem f).lg j = (mem g).lg j ∧ ∀ (y : ℕ), (mem f).near j y = (mem g).near j y ∧ ((mem f).has j y ↔ (mem g).has j y) ∧ (mem f).child j y = (mem g).child j y ∧ p.kid (mem f) j y = p.kid (mem g) j y
  change (mem g).size ≤ _ at s
  --> s : (mem g).size ≤ p.cap
  have c (j) (q : j ≤ p.cap) : p.cum (mem f) j = p.cum (mem g) j := (i j q).1
  have e4 (z : (mem g).looks = 0) (j r) (q : j < p.cap) : p.kidCum (mem f) j r = p.kidCum (mem g) j r := by
    simp [kidCum, c j q.le, add_assoc, (i (1 + j) (by omega)).2.2 z]
  have e5 (v) : p.find (mem f) v = p.find (mem g) v := by
    have (n v) (F : ℕ → ℕ) (q : ∀ i < n, F i ≤ p.cap) : count n (f <| p.o + F ·) (281474976710656 * v) = count n (g <| p.o + F ·) (281474976710656 * v) := by
      rw [count_mul (by simp), count_mul (by simp)]; /-> ⊢ count n (fun x => f (p.o + F x) / 281474976710656) v = count n (fun x => g (p.o + F x) / 281474976710656) v -/ simp only [count_sum, sum_range, fun j : Fin n => (i _ (q j j.2)).1]
    simq (disch := omega) only [find, mem_get, add_assoc, this]
  constructor
  --> ⊢ p.succ (mem f) = p.succ (mem g)
  · funext v
    --> v : ℕ  ⊢ p.succ (mem f) v = p.succ (mem g) v
    have lt (v) : p.find (mem g) v < p.cap := (min_le_right ..).trans_lt (by omega)
    simp +contextual [succ, head, slot, e0, e1, e4, e5, c, s, lt, le_of_lt, fun v => (i (_ + 1) (lt v)).2.1]
  --> ⊢ p.next (mem f) = p.next (mem g)
  · ext R j x
    --> R : Rand;  j x : ℕ  ⊢ p.next (mem f) R j x = p.next (mem g) R j x
    simp only [next, e0]
    refine congrArg _ (ite_congr rfl (by simp) fun q => ?_)
    --> q : ¬(mem g).size ≤ j  ⊢ (long)
    replace q : j < p.cap := by omega
    have : (if (mem g).has j (x / 2) then (mem g).near j (x / 2) else j) < p.cap := by split_ifs with c; /-> c : (mem g).has j (x / 2)  ⊢ (mem g).near j (x / 2) < p.cap -/ exacts [c.1.trans_le s, q]
    simp +contextual only [e1, e4, q, this, c j q.le, c _ q]

#yield
theorem Same.of (F : p.Fits) (s : g 0 % 128 ≤ p.cap) (h : ∀ a, a + 1 < p.L → f a = g a) : p.Same f g := by
  unfold L at h
  --> h : ∀ (a : ℕ), a + 1 < p.o + p.cap + 2 → f a = g a
  exact ⟨s, fun a _ => h a (by omega), fun j _ => by simp (disch := omega) [h]⟩

#yield
variable {t : Tree} {R : ℕ → Rand}

def Holds (p : Cfg) (t : Tree) (R : ℕ → Rand) (k : ℕ) (s : State × ℕ) := p.run t R (p.L * k) % 65536 / 256 = s.2 ∧
  ∀ a, a + 1 < p.L → p.run t R (p.L * k + 1 + a) = p.block s.1 (R (t.id k)) s.2 a

theorem Holds.same {s} (h : p.Holds t R k s) (F : p.Fits) (q : s.1.get 0 % 128 ≤ p.cap) (l : k < n) (m : p.L * n ≤ i) :
    p.Same (cut i (p.run t R) <| p.L * k + 1 + ·) (p.block s.1 (R (t.id k)) s.2) :=
  .of F (by simpa) fun a q => (cut_lt (by nlinarith)).trans (h.2 a q)

#yield
theorem run_eq : p.run t R i = p.cell t R (cut i (p.run t R)) i := (fix_eq ..).trans (pin_eq _)

#yield
theorem holds (F : p.Fits) (e : p.run t R (p.L * k) = v + 65536 * c) (q : v < 65536)
    (h : ∀ i, p.L * k ≤ i → s = if c < 33554432 then p.first c else p.succ (p.parent (cut i (p.run t R)) (c - 33554432)) v) : p.Holds t R k (s, v / 256) := by
  have m : (v + 65536 * c) % 65536 = v ∧ (v + 65536 * c) / 65536 = c := by omega
  refine ⟨by rw [e, m.1], fun a => a.strong_induction_on fun a ih l => ?_⟩
  --> a : ℕ
  --> ih : ∀ m < a, m + 1 < p.L → p.run t R (p.L * k + 1 + m) = p.block (s, v / 256).1 (R (t.id k)) (s, v / 256).2 m
  --> l : a + 1 < p.L  ⊢ p.run t R (p.L * k + 1 + a) = p.block (s, v / 256).1 (R (t.id k)) (s, v / 256).2 a
  have i : (p.L * k + 1 + a) % p.L = a + 1 ∧ (p.L * k + 1 + a) / p.L = k ∧ p.L * k + 1 + a + 1 - (a + 1) = p.L * k + 1 ∧ p.L * k < p.L * k + 1 + a := by
    have := (Nat.div_mod_unique (a := p.L * k + 1 + a) (d := k) l.pos).2 ⟨by omega, l⟩
    --> this : (p.L * k + 1 + a) / p.L = k ∧ (p.L * k + 1 + a) % p.L = a + 1
    omega
  rw [run_eq]
  --> ⊢ p.cell t R (cut (p.L * k + 1 + a) (p.run t R)) (p.L * k + 1 + a) = …
  simp only [cell, i, lazy_eq, apart_eq, pin_eq, slow_eq, Nat.add_sub_cancel, cut_lt, e, m, a.succ_ne_zero, if_false]
  generalize c - 33554432 = c' at h
  --> c' : ℕ
  --> h : ∀ (i : ℕ), p.L * k ≤ i → s = if c < 33554432 then p.first c else p.succ (p.parent (cut i (p.run t R)) c') v
  --> ⊢ (long)
  obtain q | q := lt_or_ge p.cap a
  --> q : p.cap < a  ⊢ (long)
  · rw [if_pos q, if_neg (by omega), view_eq, block_high q]
    --> ⊢ p.body (mem fun x => cut (p.L * k + 1 + a) (p.run t R) (p.L * k + 1 + x)) (R (t.id k)) (v / 256) a = p.body (mem (cut a (p.block s (R (t.id k)) (v / 256)))) (R (t.id k)) (v / 256) a
    congr 2 with b
    --> b : ℕ
    --> ⊢ cut (p.L * k + 1 + a) (p.run t R) (p.L * k + 1 + b) = cut a (p.block s (R (t.id k)) (v / 256)) b
    simp +contextual (disch := omega) [cut, ih]
  --> q : a ≤ p.cap  ⊢ (long)
  rw [if_neg q.not_gt, block_low q, h _ i.2.2.2.le, apply_ite (State.get · a), first, succ, state_get (by omega), state_get (by omega)]
  rcases a with _ | a; /-> ih : ∀ m < 0, m + 1 < p.L → p.run t R (p.L * k + 1 + m) = p.block (s, v / 256).1 (R (t.id k)) (s, v / 256).2 m;  l : 0 + 1 < p.L;  i : (p.L * k + 1 + 0) % p.L = 0 + 1 ∧ (p.L * k + 1 + 0) / p.L = k ∧ p.L * k + 1 + 0 + 1 - (0 + 1) = p.L * k + 1 ∧ p.L * k < p.L * k + 1 + 0;  q : 0 ≤ p.cap  ⊢ (long) -/ · simp
  --> ih : ∀ m < a + 1, m + 1 < p.L → p.run t R (p.L * k + 1 + m) = p.block (s, v / 256).1 (R (t.id k)) (s, v / 256).2 m
  --> l : a + 1 + 1 < p.L
  --> i : (p.L * k + 1 + (a + 1)) % p.L = a + 1 + 1 ∧ (p.L * k + 1 + (a + 1)) / p.L = k ∧ p.L * k + 1 + (a + 1) + 1 - (a + 1 + 1) = p.L * k + 1 ∧ p.L * k < p.L * k + 1 + (a + 1)
  --> q : a + 1 ≤ p.cap  ⊢ (long)
  have z := ih 0 (by omega) (by omega)
  --> z : p.run t R (p.L * k + 1 + 0) = p.block (s, v / 256).1 (R (t.id k)) (s, v / 256).2 0  ⊢ (long)
  rw [h _ i.2.2.2.le] at z
  --> z : p.run t R (p.L * k + 1 + 0) = p.block (if c < 33554432 then p.first c else p.succ (p.parent (cut (p.L * k + 1 + (a + 1)) (p.run t R)) c') v, v / 256).1 (R (t.id k)) (if c < 33554432 then p.first c else p.succ (p.parent (cut (p.L * k + 1 + (a + 1)) (p.run t R)) c') v, v / 256).2 0
  --> ⊢ (long)
  simq [apply_ite (State.get · 0), first, succ] at z
  --> z : p.run t R (p.L * k + 1) = if c < 33554432 then if c = 0 then 0 else p.header 1 (min (p.K 1) p.cap) 0 else p.head … v
  --> ⊢ (long)
  rw [show _ % 32768 = v % 256 + 256 * a by omega]
  simq [Mem.size, view, z]
  split_ifs <;> simp_all

#yield
theorem run_path (F : p.Fits) (d : w ∣ G) (J : ∀ i, i + G + 1 < N * G → Joins w X (i + G) → Joins w X i) {g X' R'} (q : g < G)
    (e : ∀ n < N, X (n * G + g) = X' n ∧ R (rep w X (n * G + g)) = R' n) (l : n < N) :
    p.Holds (tree N G w X) R ((tree N G w X).addr (n * G + g)) (p.path X' R' n) := by
  set t := tree N G w X
  --> ⊢ p.Holds t R (t.addr (n * G + g)) (p.path X' R' n)
  have lt {n} (l : n < N) : n * G + g < N * G := by nlinarith
  have id {n} (l : n < N) : t.id (t.addr _) = _ := id_addr d (lt l)
  --> id : ∀ {n : ℕ}, n < N → t.id (t.addr (n * G + g)) = rep w X (n * G + g)
  have row (n k) : rep w X (n * G + g) < k * G ↔ n < k := by
    rw [← Nat.div_lt_iff_lt_mul q.pos, rep_div d, Nat.div_eq_of_lt_le (k := n) (by omega) (by grind)]
  have z {n} (l : n < N) := run_eq (p := p) (t := t) (R := R) (i := p.L * t.addr (n * G + g))
  --> z : ∀ {n : ℕ}, n < N → p.run t R (p.L * t.addr (n * G + g)) = p.cell t R (cut (p.L * t.addr (n * G + g)) (p.run t R)) (p.L * t.addr (n * G + g))
  simp +contextual [cell, show 0 < p.L from Nat.succ_pos _, id, show t.G = G from rfl, show t.X = X from rfl, row, fun n => one_mul G ▸ row n 1,
    rep_const X fun _ _ p => p.2.symm, e] at z
  induction n with
  --> l : 0 < N  ⊢ p.Holds t R (t.addr (0 * G + g)) (p.path X' R' 0)
  | zero => simpa [path] using holds (c := 0) (s := p.first 0) F (v := 256 * (X' 0 % 256)) (by simpa using z l) (by omega) (by simp)
  | succ n ih =>
    --> ih : n < N → p.Holds t R (t.addr (n * G + g)) (p.path X' R' n);  l : n + 1 < N
    --> ⊢ p.Holds t R (t.addr ((n + 1) * G + g)) (p.path X' R' (n + 1))
    have l' : n < N := by omega
    have up : t.addr (rep w X ((n + 1) * G + g) - G) = t.addr (n * G + g) := by
      refine (rep_const (t.addr <| · - G) fun j q k => ?_).trans (congrArg _ (by grind))
      --> j : ℕ;  q : j < (n + 1) * G + g;  k : Joins w X j  ⊢ t.addr (j + 1 - G) = t.addr (j - G)
      have := lt l
      --> this : (n + 1) * G + g < N * G
      obtain c | c := lt_or_ge j G; /-> c : j < G -/ · congr 1; /-> ⊢ j + 1 - G = j - G -/ omega
      --> c : G ≤ j
      obtain ⟨j, rfl⟩ := Nat.exists_eq_add_of_le' c
      --> q : j + G < (n + 1) * G + g;  k : Joins w X (j + G);  c : G ≤ j + G
      --> ⊢ t.addr (j + G + 1 - G) = t.addr (j + G - G)
      simpa [add_right_comm j G, t, addr_succ] using (len_one d (by omega)).not_left.2 (J j (by omega) k)
    replace z := z l
    simp only [up, id l', e n l', n.succ_ne_zero, if_false] at z
    --> z : p.run t R (p.L * t.addr ((n + 1) * G + g)) = if n + 1 ≤ 1 then 256 * (X' (n + 1) % 256) + 65536 * (p.pick (X' (n + 1)) (R' n 1 17592186044416) % 16777216 + 1) else p.next (p.at (cut (p.L * t.addr ((n + 1) * G + g)) (p.run t R)) (t.addr (n * G + g))) (R' n) (cut (p.L * t.addr ((n + 1) * G + g)) (p.run t R) (p.L * t.addr (n * G + g)) % 65536 / 256) (X' (n + 1)) + 65536 * (t.addr (n * G + g) + 33554432)
    rw [path, step]
    --> ⊢ p.Holds t R (t.addr ((n + 1) * G + g)) (if n = 0 then (p.first (p.pick (X' (n + 1)) (R' n 1 17592186044416) % 16777216 + 1), X' (n + 1) % 256) else have M := mem (p.block (p.path X' R' n).1 (R' n) (p.path X' R' n).2); (p.succ M (p.next M (R' n) (p.path X' R' n).2 (X' (n + 1))), p.next M (R' n) (p.path X' R' n).2 (X' (n + 1)) / 256))
    split_ifs with n0
    --> n0 : n = 0  ⊢ p.Holds t R (t.addr ((n + 1) * G + g)) …
    · simpa using holds F (z.trans (if_pos (by omega))) (by omega) fun _ _ => (if_pos (by omega)).symm
    --> n0 : ¬n = 0  ⊢ p.Holds t R (t.addr ((n + 1) * G + g)) (have M := …; …)
    have : t.addr (n * G + g) < t.addr ((n + 1) * G + g) := (monotone_nat_of_le_succ (by simp [t, addr_succ]) (by grind)).lt_of_ne fun e => by
      --> e : t.addr (n * G + g) = t.addr ((n + 1) * G + g)  ⊢ False
      have := (row n _).2 n.lt_succ_self
      --> this : rep w X (n * G + g) < n.succ * G
      rw [← id l', e, id l, row] at this; /-> this : n + 1 < n.succ -/ omega
    have s (i m) := (((ih l').same (i := i) F path_size this m).eq F)
    --> s : ∀ (i : ℕ), p.L * t.addr ((n + 1) * G + g) ≤ i → p.succ (mem fun x => cut i (p.run t R) (p.L * t.addr (n * G + g) + 1 + x)) = p.succ (mem (p.block (p.path X' R' n).1 (R (t.id (t.addr (n * G + g)))) (p.path X' R' n).2)) ∧ p.next (mem fun x => cut i (p.run t R) (p.L * t.addr (n * G + g) + 1 + x)) = p.next (mem (p.block (p.path X' R' n).1 (R (t.id (t.addr (n * G + g)))) (p.path X' R' n).2))
    rw [id l', (e n l').2] at s
    --> s : ∀ (i : ℕ), p.L * t.addr ((n + 1) * G + g) ≤ i → … = p.succ (mem (p.block (p.path X' R' n).1 (R' n) (p.path X' R' n).2)) ∧ … = p.next (mem (p.block (p.path X' R' n).1 (R' n) (p.path X' R' n).2))
    rw [if_neg (by omega), «at», view_eq, (s _ le_rfl).2, cut_lt (by simpa [L]), (ih l').1] at z
    --> z : … = p.next (mem (p.block (p.path X' R' n).1 (R' n) (p.path X' R' n).2)) (R' n) (p.path X' R' n).2 (X' (n + 1)) + …
    refine holds F z (Nat.lt_succ_of_le (min_le_left ..)) fun i m => ?_
    --> i : ℕ;  m : p.L * t.addr ((n + 1) * G + g) ≤ i
    --> ⊢ p.succ (mem …) (p.next (mem (p.block (p.path X' R' n).1 (R' n) (p.path X' R' n).2)) (R' n) (p.path X' R' n).2 (X' (n + 1))) = if t.addr (n * G + g) + 33554432 < 33554432 then p.first (t.addr (n * G + g) + 33554432) else p.succ (p.parent (cut i (p.run t R)) (t.addr (n * G + g) + 33554432 - 33554432)) (p.next (mem (p.block (p.path X' R' n).1 (R' n) (p.path X' R' n).2)) (R' n) (p.path X' R' n).2 (X' (n + 1)))
    rw [if_neg (by omega), Nat.add_sub_cancel, parent, «at», view_eq, upto_eq, below_eq]
    --> ⊢ … = p.succ (mem fun x => cut i (p.run t R) (p.L * t.addr (n * G + g) + 1 + min x (p.L - 2))) …
    refine congrFun (Same.eq (.of F (by simp [path_size]) fun a q => ?_) F).1.symm _
    --> a : ℕ;  q : a + 1 < p.L
    --> ⊢ cut i (p.run t R) (p.L * t.addr (n * G + g) + 1 + min a (p.L - 2)) = p.block (p.path X' R' n).1 (R' n) (p.path X' R' n).2 a
    rw [min_eq_left (by omega), cut_lt (by nlinarith only [this, m, q]),
      (ih l').2 a q, id l', (e n l').2]

#yield
end Cfg
end Lo.Mach

end
end

section -- Lo.Obs


/-! `Link`, from an observation on a lattice followed by systematic roulette. -/

noncomputable section
namespace Lo
set_option maxHeartbeats 200000
open MeasureTheory Finset Chance Dice
open Up (Disc)
open ENNReal (ofReal)
open Real (exp)
open scoped ENNReal Classical

variable {σ ι : Type} [Fintype ι] {e e' h τ ε : ℝ}

/-- An atom of mass `U` has mass `m s` in the state `s`, which has weight `w s`.  If it is the hidden atom, the draws in `R s` lead to `s`. -/
def Rounds (e U : ℝ) (m : σ → ℝ) (R : σ → Set Draw) (w : σ → ℝ≥0∞) : Prop :=
  ∑' s, w s * ofReal (m s) ≤ ofReal (exp e * U) ∧ ∀ s, ofReal U * law (R s) ≤ w s * ofReal (m s)

theorem rounds_comb {U c θ : ℝ} {m : σ → ℝ} {R : σ → Set Draw} {f : Draw → ℕ} {F : ℕ → σ} {B : ℕ} (a q : ℕ) (c0 : 0 ≤ c) (B0 : 0 < B) (qB : q ≤ B)
    (θ0 : 0 ≤ θ) (flat : 0 < q → ∀ e, law {d | f d = f e} ≤ ofReal (θ / q)) (k : ∀ d s, d ∈ R s → f d < q ∧ F ((a + f d) % B) = s ∧ m s ≠ 0)
    (l : ∀ u < B, m (F u) ≠ 0 → (∃ r < q, (a + r) % B = u) ∧ c * m (F u) * q ∈ Set.Icc (θ * U) (exp e * U)) :
    Rounds e U m R fun s => ∑ u ∈ range B, if s = F u then ofReal c else 0 := by
  refine ⟨?_, fun s => ?_⟩
  --> ⊢ ∑' (s : σ), (fun s => ∑ u ∈ range B, if s = F u then ofReal c else 0) s * ofReal (m s) ≤ ofReal (exp e * U)
  · simp only [sum_mul, Summable.tsum_finsetSum fun _ _ => ENNReal.summable, ite_mul, zero_mul, tsum_ite_eq, ← ENNReal.ofReal_mul c0]
    --> ⊢ ∑ x ∈ range B, ofReal (c * m (F x)) ≤ ofReal (exp e * U)
    grw [← sum_filter_of_ne (p := fun u => m (F u) ≠ 0) (by grind [ENNReal.ofReal_zero]), sum_le_card_nsmul _ _ (ofReal (exp e * U / q)),
      card_le_card (t := (range q).image fun r => (a + r) % B) (fun u p => by simp at p; simpa using (l u p.1 p.2).1), card_image_le, ← ENNReal.ofReal_nsmul]
    --> ⊢ ofReal (#(range q) • (exp e * U / ↑q)) ≤ ofReal (exp e * U)
    · obtain rfl | q0 := eq_or_ne q 0 <;> simp [mul_div_cancel₀, -ENNReal.ofReal_mul, *]
    --> ⊢ ∀ x ∈ {x ∈ range B | m (F x) ≠ 0}, ofReal (c * m (F x)) ≤ ofReal (exp e * U / ↑q)
    · simp only [mem_filter, mem_range]
      --> ⊢ ∀ (x : ℕ), x < B ∧ m (F x) ≠ 0 → ofReal (c * m (F x)) ≤ ofReal (exp e * U / ↑q)
      intro u p
      --> u : ℕ;  p : u < B ∧ m (F u) ≠ 0  ⊢ ofReal (c * m (F u)) ≤ ofReal (exp e * U / ↑q)
      obtain ⟨⟨r, p, -⟩, l⟩ := l u p.1 p.2
      --> l : c * m (F u) * ↑q ∈ Set.Icc (θ * U) (exp e * U);  r : ℕ;  p : r < q
      exact ENNReal.ofReal_le_ofReal ((le_div_iff₀ (mod_cast p.pos)).2 l.2)
  --> s : σ
  --> ⊢ ofReal U * law (R s) ≤ (fun s => ∑ u ∈ range B, if s = F u then ofReal c else 0) s * ofReal (m s)
  obtain e | ⟨d, p⟩ := (R s).eq_empty_or_nonempty; /-> l : ∀ u < B, m (F u) ≠ 0 → (∃ r < q, (a + r) % B = u) ∧ c * m (F u) * ↑q ∈ Set.Icc (θ * U) (exp e✝ * U);  e : R s = ∅ -/ · simp [e]
  --> d : Draw;  p : d ∈ R s
  obtain ⟨-, e, p⟩ := k d s p
  --> l : ∀ u < B, m (F u) ≠ 0 → (∃ r < q, (a + r) % B = u) ∧ c * m (F u) * ↑q ∈ Set.Icc (θ * U) (exp e✝ * U)
  --> e : F ((a + f d) % B) = s;  p : m s ≠ 0
  obtain ⟨⟨r, p, -⟩, l⟩ := l _ (Nat.mod_lt _ B0) (e ▸ p)
  --> l : c * m (F ((a + f d) % B)) * ↑q ∈ Set.Icc (θ * U) (exp e✝ * U);  r : ℕ;  p : r < q
  grw [show R s ⊆ {d | f d ∈ (range q).filter fun r => F ((a + r) % B) = s} from fun d p => by simp [k d s p], law_card (flat p.pos),
    mul_left_comm, ← ENNReal.ofReal_mul' (by positivity), mul_div, mul_comm U]
  --> ⊢ ↑(#({r ∈ range q | F ((a + r) % B) = s})) * ofReal (θ * U / ↑q) ≤ …
  have := p.pos; beta_reduce
  --> this : 0 < q  ⊢ … ≤ (∑ u ∈ range B, if s = F u then ofReal c else 0) * ofReal (m s)
  grw [card_le_card_of_injOn (t := {u ∈ range B | s = F u}) fun r => (a + r) % B, l.1, e, ← sum_filter, sum_const, ← ENNReal.ofReal_nsmul,
    ← nsmul_eq_mul, ← ENNReal.ofReal_nsmul, ← ENNReal.ofReal_mul (by positivity)]
  --> ⊢ ofReal (#({u ∈ range B | s = F u}) • (c * m s * ↑q / ↑q)) ≤ ofReal (#({a ∈ range B | s = F a}) • c * m s)
  · exact ENNReal.ofReal_le_ofReal (by simp [field])
  --> ⊢ Set.MapsTo (fun r => (a + r) % B) ↑({r ∈ range q | F ((a + r) % B) = s}) ↑({u ∈ range B | s = F u})
  · simp +contextual [Set.MapsTo, Nat.mod_lt _ B0]
  --> ⊢ Set.InjOn (fun r => (a + r) % B) ↑({r ∈ range q | F ((a + r) % B) = s})
  · exact fun x i y j e => (Nat.ModEq.add_left_cancel' a e).eq_of_lt_of_lt (by grind) (by grind)

#yield
theorem law_parts (A B : Set Draw) : law {d | part d 0 ∈ A ∧ part d 1 ∈ B} ≤ law A * law B := by
  have m := measurableSet_toMeasurable law
  --> m : ∀ (s : Set Draw), MeasurableSet (toMeasurable law s)
  rw [← measure_toMeasurable A, ← measure_toMeasurable B, ← (law_part 0).measure_preimage (m A).nullMeasurableSet,
    ← (law_part 1).measure_preimage (m B).nullMeasurableSet, ← (indep_part.indepFun zero_ne_one).measure_inter_preimage_eq_mul _ _ (m A) (m B)]
  --> ⊢ … ≤ law ((fun d => part d 0) ⁻¹' toMeasurable law A ∩ (fun d => part d 1) ⁻¹' toMeasurable law B)
  exact measure_mono fun _ => And.imp (subset_toMeasurable _ _ ·) (subset_toMeasurable _ _ ·)

#yield
theorem Chain.link_of_obs (C : Chain σ ι) {n s} {L : ℕ → ℝ → (ι → ℝ) → ℝ} {obs : ℕ → _} (t0 : 0 ≤ τ) (t1 : τ < 1)
    (err : exp (e + e' + Fintype.card ι * 2e-10) ≤ 1 + ε) (m0 : ∀ x x', 0 ≤ C.m n s x * C.T n x x') (L0 : ∀ x t y, 0 ≤ L x t y)
    (slow : ∀ x y, C.L n s x 1 y = L x τ (√τ • y)) (lat : ∀ x, Lat h τ (L x)) (smp : ∀ x, Samples e h (L x) (obs x))
    (next : ∀ x x' d s', C.next n s x x' d = some s' → ∃ Y, obs x (part d 0) = some Y)
    (rounds : ∀ x d Y, obs x d = some Y → ∃ w, ∀ x' < C.K (n + 1),
      Rounds e' (∑ x ∈ range (C.K n), C.m n s x * C.T n x x' * L x 1 (pt h Y)) (C.m (n + 1) · x')
        (fun s' => {e | ∃ x d, part d 1 = e ∧ obs x (part d 0) = some Y ∧ C.next n s x x' d = some s'}) w) : C.Link ε n s := by
  replace rounds Y (p : ∃ x d, obs x d = some Y) := p.elim fun x p => p.elim fun d => rounds x d Y
  --> rounds : ∀ (Y : ι → ℤ), (∃ x d, obs x d = some Y) → …
  choose! w k using rounds
  --> w : (ι → ℤ) → σ → ℝ≥0∞
  --> k : ∀ (Y : ι → ℤ), (∃ x d, obs x d = some Y) → ∀ x' < C.K (n + 1), Rounds e' (∑ x ∈ range (C.K n), C.m n s x * C.T n x x' * L x 1 (pt h Y)) (fun x => C.m (n + 1) x x') (fun s' => {e | ∃ x d, part d 1 = e ∧ obs x (part d 0) = some Y ∧ C.next n s x x' d = some s'}) (w Y)
  have sum (x' t y) : ofReal (∑ x ∈ range (C.K n), C.m n s x * C.T n x x' * L x t y) = _ :=
    (ENNReal.ofReal_sum_of_nonneg fun _ _ => mul_nonneg (m0 ..) (L0 ..)).trans (sum_congr rfl fun _ _ => ENNReal.ofReal_mul (m0 ..))
  --> sum : ∀ (x' : ℕ) (t : ℝ) (y : ι → ℝ), ofReal (∑ x ∈ range (C.K n), C.m n s x * C.T n x x' * L x t y) = ∑ x ∈ range (C.K n), ofReal (C.m n s x * C.T n x x') * ofReal (L x t y)
  simp only [Rounds, ENNReal.ofReal_mul e'.exp_nonneg, sum] at k
  refine ⟨fun y s' => ∑' Y, reach h τ (√τ • y) (pt h Y) * (ofReal (exp e) * if ∃ x d, obs x d = some Y then w Y s' else 0),
    by unfold reach; fun_prop, fun x' p => ⟨fun y => ?_, fun s' => ?_⟩⟩
  --> x' : ℕ;  p : x' < C.K (n + 1);  y : ι → ℝ
  --> ⊢ ∑' (s' : σ), (fun y s' => ∑' (Y : ι → ℤ), reach h τ (√τ • y) (pt h Y) * (ofReal (exp e) * if ∃ x d, obs x d = some Y then w Y s' else 0)) y s' * ofReal (C.m (n + 1) s' x') ≤ ofReal ((1 + ε) * ∑ x ∈ range (C.K n), C.m n s x * C.L n s x 1 y * C.T n x x')
  · have a (Y) := show ∑' s', (if ∃ x d, obs x d = some Y then w Y s' else 0) * ofReal (C.m (n + 1) s' x') ≤
      ofReal (exp e') * ∑ x ∈ range (C.K n), ofReal (C.m n s x * C.T n x x') * ofReal (L x 1 (pt h Y)) by split_ifs with c; exact (k Y c x' p).1; /-> c : ¬∃ x d, obs x d = some Y  ⊢ ∑' (s' : σ), 0 * ofReal (C.m (n + 1) s' x') ≤ … -/ simp
    --> a : ∀ (Y : ι → ℤ), ∑' (s' : σ), (if ∃ x d, obs x d = some Y then w Y s' else 0) * ofReal (C.m (n + 1) s' x') ≤ ofReal (exp e') * ∑ x ∈ range (C.K n), ofReal (C.m n s x * C.T n x x') * ofReal (L x 1 (pt h Y))
    simp only [← ENNReal.tsum_mul_right, mul_right_comm _ (C.L ..), slow]
    --> ⊢ ∑' (s' : σ) (i : ι → ℤ), reach h τ (√τ • y) (pt h i) * (ofReal (exp e) * if ∃ x d, obs x d = some i then w i s' else 0) * ofReal (C.m (n + 1) s' x') ≤ ofReal ((1 + ε) * ∑ x ∈ range (C.K n), C.m n s x * L x τ (√τ • y) * C.T n x x')
    grw [ENNReal.tsum_comm, ENNReal.ofReal_mul ((Real.exp_nonneg _).trans err), ← err]
    --> ⊢ ∑' (b : ι → ℤ) (a : σ), reach h τ (√τ • y) (pt h b) * (ofReal (exp e) * if ∃ x d, obs x d = some b then w b a else 0) * ofReal (C.m (n + 1) a x') ≤ ofReal (exp (e + e' + ↑(Fintype.card ι) * 2e-10)) * ofReal (∑ x ∈ range (C.K n), …)
    simp only [mul_right_comm _ (L ..), sum, Real.exp_add, ENNReal.ofReal_mul' (Real.exp_nonneg _)]
    --> ⊢ … ≤ ofReal (exp e) * ofReal (exp e') * ofReal (exp (↑(Fintype.card ι) * 2e-10)) * ∑ x ∈ range (C.K n), ofReal (C.m n s x * C.T n x x') * ofReal (L x τ (√τ • y))
    simp only [mul_assoc, ENNReal.tsum_mul_left]
    --> ⊢ ∑' (b : ι → ℤ), reach h τ (√τ • y) (pt h b) * (ofReal (exp e) * ∑' (i : σ), (if ∃ x d, obs x d = some b then w b i else 0) * ofReal (C.m (n + 1) i x')) ≤ ofReal (exp e) * (ofReal (exp e') * (… * …))
    grw [a]
    --> ⊢ ∑' (b : ι → ℤ), reach h τ (√τ • y) (pt h b) * (ofReal (exp e) * (ofReal (exp e') * ∑ x ∈ range (C.K n), ofReal (C.m n s x * C.T n x x') * ofReal (L x 1 (pt h b)))) ≤ …
    simp only [mul_sum, Summable.tsum_finsetSum fun _ _ => ENNReal.summable, mul_left_comm (reach ..), ENNReal.tsum_mul_left]
    --> ⊢ ∑ x ∈ range (C.K n), ofReal (exp e) * (ofReal (exp e') * (ofReal (C.m n s x * C.T n x x') * ∑' (i : ι → ℤ), reach h τ (√τ • y) (pt h i) * ofReal (L x 1 (pt h i)))) ≤ ∑ i ∈ range (C.K n), ofReal (exp e) * (ofReal (exp e') * (… * (ofReal (C.m n s i * C.T n i x') * ofReal (L i τ (√τ • y)))))
    gcongr ∑ x ∈ _, _ * (_ * ?_)
    --> x : ℕ;  a✝ : x ∈ range (C.K n)
    --> ⊢ ofReal (C.m n s x * C.T n x x') * … ≤ … * (ofReal (C.m n s x * C.T n x x') * ofReal (L x τ (√τ • y)))
    grw [(lat _ τ ⟨t0, le_rfl⟩ _).1, mul_left_comm]
  --> x' : ℕ;  p : x' < C.K (n + 1);  s' : σ
  --> ⊢ ∑ x ∈ range (C.K n), ofReal (C.m n s x * C.T n x x') * law {d | C.next n s x x' d = some s'} ≤ (∫⁻ (y : ι → ℝ), (fun y s' => ∑' (Y : ι → ℤ), reach h τ (√τ • y) (pt h Y) * (ofReal (exp e) * if ∃ x d, obs x d = some Y then w Y s' else 0)) y s' ∂HR.gauss ι) * ofReal (C.m (n + 1) s' x')
  have a (Y : ι → ℝ) (c) := lint_reach (h := h) t0 t1 Y (measurable_const (a := c))
  --> a : ∀ (Y : ι → ℝ) (c : ℝ≥0∞), dg h Y * ∫⁻ (ξ : ι → ℝ), c ∂HR.gauss ι = ∫⁻ (u : ι → ℝ), reach h τ (√τ • u) Y * c ∂HR.gauss ι
  have b (x) : law {d | C.next n s x x' d = some s'} ≤ ∑' Y, law {d | obs x d = some Y} *
      law {e | ∃ x d, part d 1 = e ∧ obs x (part d 0) = some Y ∧ C.next n s x x' d = some s'} := by
    grw [← law_parts, ← measure_iUnion_le]
    --> ⊢ … ≤ law (⋃ i, {d | part d 0 ∈ {d | obs x d = some i} ∧ part d 1 ∈ {e | ∃ x d, part d 1 = e ∧ obs x (part d 0) = some i ∧ C.next n s x x' d = some s'}})
    exact measure_mono fun d p => Set.mem_iUnion.2 <| (next x x' d s' p).imp fun Y q => ⟨q, x, d, rfl, q, p⟩
  rw [lintegral_tsum (by unfold reach; /-> ⊢ ∀ (i : ι → ℤ), AEMeasurable (fun y => dg (h / √(1 - τ)) ((√(1 - τ))⁻¹ • (pt h i - √τ • y)) * (ofReal (exp e) * if ∃ x d, obs x d = some i then w i s' else 0)) (HR.gauss ι) -/ fun_prop)]
  --> ⊢ … ≤ (∑' (i : ι → ℤ), ∫⁻ (a : ι → ℝ), reach h τ (√τ • a) (pt h i) * (ofReal (exp e) * if ∃ x d, obs x d = some i then w i s' else 0) ∂HR.gauss ι) * ofReal (C.m (n + 1) s' x')
  refine (sum_le_sum fun x _ => mul_le_mul_right (b x) _).trans ?_
  --> ⊢ ∑ i ∈ range (C.K n), ofReal (C.m n s i * C.T n i x') * ∑' (Y : ι → ℤ), law {d | obs i d = some Y} * law {e | ∃ x d, part d 1 = e ∧ obs x (part d 0) = some Y ∧ C.next n s x x' d = some s'} ≤ …
  simp only [← a, lintegral_const, measure_univ, mul_one, ← ENNReal.tsum_mul_left, ← ENNReal.tsum_mul_right, ← Summable.tsum_finsetSum fun _ _ => ENNReal.summable]
  --> ⊢ ∑' (b : ι → ℤ), ∑ i ∈ range (C.K n), ofReal (C.m n s i * C.T n i x') * (law {d | obs i d = some b} * law {e | ∃ x d, part d 1 = e ∧ obs x (part d 0) = some b ∧ C.next n s x x' d = some s'}) ≤ ∑' (i : ι → ℤ), dg h (pt h i) * … * ofReal (C.m (n + 1) s' x')
  refine ENNReal.tsum_le_tsum fun Y => ?_
  --> Y : ι → ℤ
  --> ⊢ ∑ i ∈ range (C.K n), ofReal (C.m n s i * C.T n i x') * (law {d | obs i d = some Y} * law {e | ∃ x d, part d 1 = e ∧ obs x (part d 0) = some Y ∧ C.next n s x x' d = some s'}) ≤ dg h (pt h Y) * (ofReal (exp e) * if ∃ x d, obs x d = some Y then w Y s' else 0) * ofReal (C.m (n + 1) s' x')
  split_ifs with c
  --> c : ∃ x d, obs x d = some Y
  --> ⊢ … ≤ dg h (pt h Y) * (ofReal (exp e) * w Y s') * ofReal (C.m (n + 1) s' x')
  · grw [(smp _).2, mul_assoc, mul_assoc, ← (k Y c x' p).2, sum_mul, mul_sum, mul_sum]
    --> ⊢ ∑ i ∈ range (C.K n), ofReal (C.m n s i * C.T n i x') * (ofReal (exp e) * (dg h (pt h Y) * ofReal (L i 1 (pt h Y))) * …) ≤ ∑ i ∈ range (C.K n), dg h (pt h Y) * (ofReal (exp e) * (ofReal (C.m n s i * C.T n i x') * ofReal (L i 1 (pt h Y)) * law {e | ∃ x d, part d 1 = e ∧ obs x (part d 0) = some Y ∧ C.next n s x x' d = some s'}))
    exact le_of_eq (sum_congr rfl fun _ _ => by ring)
  --> c : ¬∃ x d, obs x d = some Y  ⊢ … ≤ dg h (pt h Y) * (ofReal (exp e) * 0) * ofReal (C.m (n + 1) s' x')
  · push Not at c; /-> c : ∀ (x : ℕ) (d : Draw), obs x d ≠ some Y -/ simp [c]

#yield
end Lo

end
end

section -- Lo.Line



/-! Both kinds of step lay their atoms along a line, and keep those that a comb hits. -/

noncomputable section
namespace Lo.Mach
set_option maxHeartbeats 400000
set_option maxRecDepth 512
open Tr Finset Chance Dice
open Real (exp)

variable {f g : ℕ → ℕ} {a b i j k l n r v x y : ℕ} {M : Mem} {s : State} {R : Rand}

theorem count_eq (k) (h : ∀ i < n, f i = if i < k then 1 else 0) : ∑ i ∈ range n, f i = min n k := by
  induction n with
  --> h : ∀ i < 0, f i = if i < k then 1 else 0  ⊢ ∑ i ∈ range 0, f i = min 0 k
  | zero => simp
  --> ih : (∀ i < n, f i = if i < k then 1 else 0) → ∑ i ∈ range n, f i = min n k
  --> h : ∀ i < n + 1, f i = if i < k then 1 else 0  ⊢ ∑ i ∈ range (n + 1), f i = min (n + 1) k
  | succ n ih => rw [sum_range_succ, ih (by grind), h] <;> grind

#yield
theorem count_lt (k) (h : ∀ i < n, f i < v ↔ i < k) (q : n < 128) : count n f v = min n k := by
  rw [count_sum, count_eq k fun i q => if_congr (h i q) rfl rfl]; /-> ⊢ min n k % 128 = min n k -/ omega

#yield
theorem exists_step (f : ℕ → ℕ) (z : f 0 ≤ v) (h : v < f n) : ∃ i < n, f i ≤ v ∧ v < f (i + 1) := by induction n <;> grind

#yield
theorem le_of_steps (f : ℕ → ℕ) (k) (h : ∀ i < j, f i + k ≤ f (i + 1)) (p : i ≤ j) : f i + k * j ≤ f j + k * i := by
  induction j, p using Nat.le_induction <;> grind

#yield
theorem mass_nonneg : 0 ≤ M.mass x := by unfold Mem.mass; /-> ⊢ 0 ≤ ∑ j ∈ range M.size with M.pos j = x, exp (-↑(M.lg j) / 2 ^ 27) -/ positivity

#yield
theorem mass_ne : M.mass x ≠ 0 ↔ ∃ j < M.size, M.pos j = x := by simp [Mem.mass, sum_eq_zero_iff_of_nonneg, Real.exp_nonneg]

#yield
/-- The integer `l` stands for the mass `U`. -/
def Near (e l U : ℝ) := exp (-(l + e) / 2 ^ 27) ≤ U ∧ U ≤ exp (-(l - e) / 2 ^ 27)

namespace Cfg
variable {p : Cfg}

theorem Valid.gap (h : p.Valid n M) (a : i < M.size) (b : j < M.size) : (i ≤ j → M.pos i + 1 * j ≤ M.pos j + 1 * i) ∧ (j ≤ i → M.pos j + 1 * i ≤ M.pos i + 1 * j) := by
  constructor <;> exact le_of_steps _ _ fun i _ => (h.sorted _ (by omega)).2 _ i.lt_succ_self

#yield
theorem Valid.inj (h : p.Valid n M) (a : i < M.size) (b : j < M.size) : M.pos i = M.pos j ↔ i = j := by have := h.gap a b; /-> this : (i ≤ j → M.pos i + 1 * j ≤ M.pos j + 1 * i) ∧ (j ≤ i → M.pos j + 1 * i ≤ M.pos i + 1 * j) -/ omega

#yield
theorem Valid.mass (h : p.Valid n M) (q : j < M.size) : M.mass (M.pos j) = exp (-M.lg j / 2 ^ 27) :=
  sum_eq_single_of_mem j (by simpa) (by simp +contextual [h.inj, q])

#yield
theorem Valid.block (h : p.Valid n (mem s.get)) (R j) : p.Valid n (mem (p.block s R j)) ∧ (mem (p.block s R j)).mass = (mem s.get).mass := by
  have ⟨a, b, c, d⟩ := h
  --> a : (mem s.get).step = n;  b : (mem s.get).size ≤ p.cap
  --> c : (mem s.get).looks = 0 ↔ p.K (n + 1) ≠ p.K n
  --> d : ∀ j < (mem s.get).size, (mem s.get).pos j < p.K n ∧ ∀ i < j, (mem s.get).pos i < (mem s.get).pos j
  have z : (mem (p.block s R j)).size = (mem s.get).size := by simq [Mem.size]
  have e (i) (q : i < (mem s.get).size) : (mem (p.block s R j)).pos i = (mem s.get).pos i ∧ (mem (p.block s R j)).lg i = (mem s.get).lg i := by
    simq (disch := omega) [Mem.pos, Mem.lg, Mem.org, block_low]
  refine ⟨⟨by simq [← a, Mem.step], z ▸ b, by simq [← c, Mem.looks], by grind⟩, ?_⟩
  --> ⊢ (mem (p.block s R j)).mass = (mem s.get).mass
  ext; simp only [Mem.mass, sum_filter, z]
  --> ⊢ (∑ a ∈ range (mem s.get).size, if (mem (p.block s R j)).pos a = x✝ then exp (-↑((mem (p.block s R j)).lg a) / 2 ^ 27) else 0) = ∑ a ∈ range (mem s.get).size, if (mem s.get).pos a = x✝ then exp (-↑((mem s.get).lg a) / 2 ^ 27) else 0
  exact sum_congr rfl (by simp +contextual [e])

#yield
theorem header_eq {p : Base} (e : M.head = p.header n k a) (q : k < 128 ∧ n < 512) : M.step = n ∧ M.size = k ∧ M.org = a ∧ (M.looks = 0 ↔ p.K (n + 1) ≠ p.K n) := by
  rw [Base.header] at e
  --> e : M.head = (k + if p.K (n + 1) = p.K n then 128 else 0) + 256 * n + 131072 * a
  have : M.head / 128 = 2 * (n + 512 * a) + (if p.K (n + 1) = p.K n then 1 else 0) ∧ M.head / 256 = n + 512 * a ∧ M.head / 131072 = a := by
    split_ifs at * <;> and_intros <;> apply Nat.div_eq_of_lt_le <;> omega
  simq [Mem.step, Mem.size, Mem.org, Mem.looks, this]; clear this; /-> ⊢ n < 512 ∧ M.head % 128 = k ∧ ((if p.K (n + 1) = p.K n then 1 else 0) % 2 = 0 ↔ ¬p.K (n + 1) = p.K n) -/ split_ifs at e ⊢ with c <;> simp [c] <;> omega

#yield
theorem state_atom (q : k < (mem (p.state b f).get).size) : (mem (p.state b f).get).get 1 k = f k := by
  simq [Mem.size] at q
  --> q : k < b % 128
  rw [mem_get, state_get (by omega), if_neg (by omega), if_neg (by omega)]; /-> ⊢ f (1 + k - 1) = f k -/ simp

#yield
theorem weight_le : p.weight M l ≤ 256 := by unfold Base.weight; /-> ⊢ (if 0 < l ∧ l < 3500000000 then min (p.wt (M.get (p.cap + 1) 0) l) 256 else 0) ≤ 256 -/ split_ifs <;> omega

#yield
theorem weight_ne (h : p.weight M l ≠ 0) : 0 < l ∧ l < 3500000000 := (ite_ne_right_iff.1 h).1

#yield
theorem point_lt (h : point R a b < 65535) : R 0 (2500001 * b) / 2500000 < b ∧ point R a b = a + R 0 (2500001 * b) / 2500000 := by grind [point]

#yield
namespace Line
variable {At : ℕ → ℕ → ℕ → Prop} (h : p.Line n M At)
include h

theorem valid (q : v / 256 < p.cap) : let S := mem (p.succ M v).get; p.Valid (n + 1) S ∧ S.size = min ((p.cum M M.size + 255 - v % 256) / 256) p.cap ∧
    ∀ k < S.size, ∃ a l, At (S.pos k) a l ∧ a ≤ v % 256 + 256 * k ∧ v % 256 + 256 * k < a + p.weight M l ∧ S.lg k = l + p.log (p.weight M l) := by
  intro S
  --> S : Mem
  --> ⊢ p.Valid (n + 1) S ∧ S.size = min ((p.cum M M.size + 255 - v % 256) / 256) p.cap ∧ ∀ k < S.size, ∃ a l, At (S.pos k) a l ∧ a ≤ v % 256 + 256 * k ∧ v % 256 + 256 * k < a + p.weight M l ∧ S.lg k = l + p.log (p.weight M l)
  have F := h.fits
  --> F : p.Fits ∧ M.step = n ∧ n < 511
  have e : S.head = p.head M v := by simq [S, succ]
  rw [head, if_pos q, F.2.1] at e
  --> e : S.head = p.header (n + 1) (min ((p.cum M M.size + 255 - v % 256) / 256) p.cap) M.org'
  generalize z : min _ p.cap = m at e
  --> m : ℕ;  z : min ((p.cum M M.size + 255 - v % 256) / 256) p.cap = m
  --> e : S.head = p.header (n + 1) m M.org'  ⊢ p.Valid (n + 1) S ∧ S.size = m ∧ …
  replace e : S.step = n + 1 ∧ S.size = m ∧ S.org = M.org' ∧ (S.looks = 0 ↔ p.K (n + 1 + 1) ≠ p.K (n + 1)) := header_eq e (by omega)
  suffices c : ∀ k < S.size, _ by
    --> c : (k : ℕ) → k < S.size → ?m.191 k
    refine ⟨⟨e.1, by omega, e.2.2.2, fun j q => ?_⟩, e.2.1, c⟩
    --> c : ∀ k < S.size, ∃ a l, At (S.pos k) a l ∧ a ≤ v % 256 + 256 * k ∧ v % 256 + 256 * k < a + p.weight M l ∧ S.lg k = l + p.log (p.weight M l)
    --> j : ℕ;  q : j < S.size  ⊢ S.pos j < p.K (n + 1) ∧ ∀ i < j, S.pos i < S.pos j
    obtain ⟨a, l, A, _⟩ := c j q
    --> a l : ℕ;  A : At (S.pos j) a l
    --> right✝ : a ≤ v % 256 + 256 * j ∧ v % 256 + 256 * j < a + p.weight M l ∧ S.lg j = l + p.log (p.weight M l)
    refine ⟨(h.le A).1, fun i r => ?_⟩
    --> i : ℕ;  r : i < j
    obtain ⟨b, k, B, _⟩ := c i (r.trans q)
    --> b k : ℕ;  B : At (S.pos i) b k
    --> right✝ : b ≤ v % 256 + 256 * i ∧ v % 256 + 256 * i < b + p.weight M k ∧ S.lg i = k + p.log (p.weight M k)
    have := h.order A B; have := @weight_le l M p; /-> this✝ : S.pos j = S.pos i ∧ a = b ∧ l = k ∨ S.pos j < S.pos i ∧ a + p.weight M l ≤ b ∨ S.pos i < S.pos j ∧ b + p.weight M k ≤ a;  this : p.weight M l ≤ 256 -/ omega
  --> ⊢ ∀ k < S.size, ∃ a l, At (S.pos k) a l ∧ a ≤ v % 256 + 256 * k ∧ v % 256 + 256 * k < a + p.weight M l ∧ S.lg k = l + p.log (p.weight M l)
  intro k q
  --> k : ℕ;  q : k < S.size
  rw [Mem.pos, Mem.lg, show S.get 1 k = _ from state_atom q, e.2.2.1]
  --> ⊢ ∃ a l, At (M.org' + p.slot M (v % 256 + 256 * k) % 65536) a l ∧ a ≤ v % 256 + 256 * k ∧ … ∧ p.slot M (v % 256 + 256 * k) / 4294967296 = l + p.log (p.weight M l)
  exact h.slot _ (by omega)

#yield
theorem hid (e : p.next M R j x = v) (q : v / 256 < p.cap) : (v / 256 < (mem (p.succ M v).get).size ∧ (mem (p.succ M v).get).pos (v / 256) = x) ∧
    ∃ a l, At x a l ∧ let r := R 0 (2500001 * p.weight M l) / 2500000; r < p.weight M l ∧ v = a + r := by
  have F := h.fits.1
  --> F : p.Fits
  obtain ⟨a, l, A, c⟩ := h.next R j x (by omega)
  --> a l : ℕ;  A : p.weight M l ≠ 0 → At x a l;  c : p.next M R j x = min 65535 (point R a (p.weight M l))
  have r := @point_lt a (p.weight M l) R (by omega)
  --> r : R 0 (2500001 * p.weight M l) / 2500000 < p.weight M l ∧ point R a (p.weight M l) = a + R 0 (2500001 * p.weight M l) / 2500000
  replace A := A r.1.ne_bot
  --> A : At x a l
  have := h.le A
  --> this : x < p.K (n + 1) ∧ a + p.weight M l ≤ p.cum M M.size
  obtain ⟨-, s, t⟩ := h.valid q
  --> s : (mem (p.succ M v).get).size = min ((p.cum M M.size + 255 - v % 256) / 256) p.cap
  --> t : ∀ k < (mem (p.succ M v).get).size, ∃ a l, At ((mem (p.succ M v).get).pos k) a l ∧ a ≤ v % 256 + 256 * k ∧ v % 256 + 256 * k < a + p.weight M l ∧ (mem (p.succ M v).get).lg k = l + p.log (p.weight M l)
  obtain ⟨b, k, B, _⟩ := t (v / 256) (by omega)
  --> b k : ℕ;  B : At ((mem (p.succ M v).get).pos (v / 256)) b k
  --> right✝ : b ≤ v % 256 + 256 * (v / 256) ∧ v % 256 + 256 * (v / 256) < b + p.weight M k ∧ (mem (p.succ M v).get).lg (v / 256) = k + p.log (p.weight M k)
  have := h.order A B
  --> this : x = (mem (p.succ M v).get).pos (v / 256) ∧ a = b ∧ l = k ∨ x < (mem (p.succ M v).get).pos (v / 256) ∧ a + p.weight M l ≤ b ∨ (mem (p.succ M v).get).pos (v / 256) < x ∧ b + p.weight M k ≤ a
  exact ⟨by omega, a, l, A, r.1, by omega⟩

#yield
theorem rounds {U c : ℝ} {S : State → Set Draw} (log : ∀ i, 0 < i → i ≤ 4096 → |p.log i - 134217728 * Real.log i| ≤ 1) (near : ∀ a l, At x a l → Near 12 (l + c) U)
    (k : ∀ d s, d ∈ S s → ∃ (R : Rand) (j v : ℕ), (∀ n < 2 ^ 63, R 0 n = randint d 0 n) ∧ p.next M R j x = v ∧ v / 256 < p.cap ∧ p.succ M v = s) :
    Rounds (-2e-7) U (fun s => (mem s.get).mass x) S fun s => ∑ u ∈ range 256, if s = p.succ M u then .ofReal (exp (-(c + 40) / 2 ^ 27)) else 0 := by
  have F := h.fits.1
  --> F : p.Fits
  obtain ⟨a, l, e⟩ : ∃ a l, ∀ b k, At x b k → b = a ∧ k = l := by
    by_cases! c : ∃ a l, At x a l
    --> near : ∀ (a l : ℕ), At x a l → Near 12 (↑l + c✝) U;  c : ∃ a l, At x a l
    · exact c.imp fun a => .imp fun l A b k B => by have := h.order A B; /-> a l : ℕ;  A : At x a l;  b k : ℕ;  B : At x b k;  this : x = x ∧ a = b ∧ l = k ∨ x < x ∧ a + p.weight M l ≤ b ∨ x < x ∧ b + p.weight M k ≤ a -/ omega
    --> near : ∀ (a l : ℕ), At x a l → Near 12 (↑l + c✝) U;  c : ∀ (a l : ℕ), ¬At x a l
    · simp [c]
  have := @weight_le l M p
  --> this : p.weight M l ≤ 256
  convert rounds_comb (θ := 2500000 / 2500001) (f := (randint · 0 (2500001 * p.weight M l) / 2500000)) (F := p.succ M) a _
    (Real.exp_nonneg _) (by simp) this (by positivity) (fun q e => ?_) (fun d s q => ?_) fun u q z => ?_
  --> q : 0 < p.weight M l;  e : Draw
  --> ⊢ law {d | randint d 0 (2500001 * p.weight M l) / 2500000 = randint e 0 (2500001 * p.weight M l) / 2500000} ≤ ENNReal.ofReal (2500000 / 2500001 / ↑(p.weight M l))
  · generalize randint e _ _ / _ = r
    --> r : ℕ  ⊢ law {d | … = r} ≤ …
    refine (law_mem (by omega) (· / 2500000 = r) (Ico (2500000 * r) (2500000 * r + 2500000)) (by grind)).trans_eq ?_
    --> ⊢ ENNReal.ofReal (↑(#(Ico (2500000 * r) (2500000 * r + 2500000))) / ↑(2500001 * p.weight M l)) = …
    simp [div_div]
  --> d : Draw;  s : State;  q : d ∈ S s
  --> ⊢ randint d 0 (2500001 * p.weight M l) / 2500000 < p.weight M l ∧ p.succ M ((a + randint d 0 (2500001 * p.weight M l) / 2500000) % 256) = s ∧ (mem s.get).mass x ≠ 0
  · obtain ⟨R, j, v, r, n, q, E⟩ := k d s q
    --> h : p.Line n✝ M At;  R : Rand;  j v : ℕ;  r : ∀ n < 2 ^ 63, R 0 n = randint d 0 n
    --> n : p.next M R j x = v;  q : v / 256 < p.cap;  E : p.succ M v = s
    rw [← E]
    --> ⊢ … ∧ … = p.succ M v ∧ (mem (p.succ M v).get).mass x ≠ 0
    obtain ⟨m, a, l, A, t⟩ := h.hid n q
    --> e : ∀ (b k : ℕ), At x b k → b = a✝ ∧ k = l✝;  this : p.weight M l✝ ≤ 256
    --> m : v / 256 < (mem (p.succ M v).get).size ∧ (mem (p.succ M v).get).pos (v / 256) = x;  A : At x a l
    --> t : have r := R 0 (2500001 * p.weight M l) / 2500000; r < p.weight M l ∧ v = a + r
    --> ⊢ randint d 0 (2500001 * p.weight M l✝) / 2500000 < p.weight M l✝ ∧ p.succ M ((a✝ + randint d 0 (2500001 * p.weight M l✝) / 2500000) % 256) = p.succ M v ∧ (mem (p.succ M v).get).mass x ≠ 0
    obtain ⟨rfl, rfl⟩ := e _ _ A
    --> this : p.weight M l ≤ 256;  e : ∀ (b k : ℕ), At x b k → b = a ∧ k = l
    --> ⊢ randint d 0 (2500001 * p.weight M l) / 2500000 < p.weight M l ∧ p.succ M ((a + randint d 0 (2500001 * p.weight M l) / 2500000) % 256) = p.succ M v ∧ (mem (p.succ M v).get).mass x ≠ 0
    rw [← r _ (by omega), ← t.2]
    --> ⊢ R 0 (2500001 * p.weight M l) / 2500000 < p.weight M l ∧ p.succ M (v % 256) = p.succ M v ∧ (mem (p.succ M v).get).mass x ≠ 0
    exact ⟨t.1, by simq [succ, head, q, q.pos], mass_ne.2 ⟨_, m⟩⟩
  --> u : ℕ;  q : u < 256;  z : (mem (p.succ M u).get).mass x ≠ 0
  --> ⊢ (∃ r < p.weight M l, (a + r) % 256 = u) ∧ exp (-(c + 40) / 2 ^ 27) * (mem (p.succ M u).get).mass x * ↑(p.weight M l) ∈ Set.Icc (2500000 / 2500001 * U) (exp (-2e-7) * U)
  obtain ⟨j, m, rfl⟩ := mass_ne.1 z
  --> j : ℕ;  m : j < (mem (p.succ M u).get).size
  --> near : ∀ (a l : ℕ), At ((mem (p.succ M u).get).pos j) a l → Near 12 (↑l + c) U
  --> k : ∀ (d : Draw) (s : State), d ∈ S s → ∃ R j_1 v, … ∧ p.next M R j_1 ((mem (p.succ M u).get).pos j) = v ∧ v / 256 < p.cap ∧ p.succ M v = s
  --> e : ∀ (b k : ℕ), At ((mem (p.succ M u).get).pos j) b k → b = a ∧ k = l
  --> z : (mem (p.succ M u).get).mass ((mem (p.succ M u).get).pos j) ≠ 0
  --> ⊢ … ∧ exp (-(c + 40) / 2 ^ 27) * (mem (p.succ M u).get).mass ((mem (p.succ M u).get).pos j) * ↑(p.weight M l) ∈ …
  obtain ⟨V, -, t⟩ := h.valid (v := u) (by omega)
  --> V : p.Valid (n + 1) (mem (p.succ M u).get)
  --> t : ∀ k < (mem (p.succ M u).get).size, ∃ a l, At ((mem (p.succ M u).get).pos k) a l ∧ a ≤ u % 256 + 256 * k ∧ u % 256 + 256 * k < a + p.weight M l ∧ (mem (p.succ M u).get).lg k = l + p.log (p.weight M l)
  obtain ⟨a, l, A, t⟩ := t j m
  --> this : p.weight M l✝ ≤ 256;  e : ∀ (b k : ℕ), At ((mem (p.succ M u).get).pos j) b k → b = a✝ ∧ k = l✝
  --> A : At ((mem (p.succ M u).get).pos j) a l
  --> t : a ≤ u % 256 + 256 * j ∧ u % 256 + 256 * j < a + p.weight M l ∧ (mem (p.succ M u).get).lg j = l + p.log (p.weight M l)
  --> ⊢ (∃ r < p.weight M l✝, (a✝ + r) % 256 = u) ∧ … * ↑(p.weight M l✝) ∈ …
  obtain ⟨rfl, rfl⟩ := e _ _ A
  --> this : p.weight M l ≤ 256;  e : ∀ (b k : ℕ), At ((mem (p.succ M u).get).pos j) b k → b = a ∧ k = l
  --> ⊢ (∃ r < p.weight M l, (a + r) % 256 = u) ∧ … * ↑(p.weight M l) ∈ …
  refine ⟨⟨u + 256 * j - a, by omega⟩, ?_⟩
  --> ⊢ exp (-(c + 40) / 2 ^ 27) * (mem (p.succ M u).get).mass ((mem (p.succ M u).get).pos j) * ↑(p.weight M l) ∈ Set.Icc (2500000 / 2500001 * U) (exp (-2e-7) * U)
  have q : 0 < p.weight M l := by omega
  have U0 := (Real.exp_nonneg _).trans (near a l A).1
  --> U0 : 0 ≤ U
  have := abs_le.1 (log _ q (by omega))
  --> this : -1 ≤ ↑(p.log (p.weight M l)) - 134217728 * Real.log ↑(p.weight M l) ∧ ↑(p.log (p.weight M l)) - 134217728 * Real.log ↑(p.weight M l) ≤ 1
  grw [V.mass m, t.2.2, ← Real.exp_log (Nat.cast_pos.2 q), Set.mem_Icc, show (2500000 / 2500001 : ℝ) ≤ exp (-53 / 2 ^ 27) by grw [← Real.add_one_le_exp]; /-> ⊢ 2500000 / 2500001 ≤ -53 / 2 ^ 27 + 1 -/ norm_num]
  --> ⊢ exp (-53 / 2 ^ 27) * U ≤ exp (-(c + 40) / 2 ^ 27) * exp (-↑(l + p.log (p.weight M l)) / 2 ^ 27) * exp (Real.log ↑(p.weight M l)) ∧ exp (-(c + 40) / 2 ^ 27) * exp (-↑(l + p.log (p.weight M l)) / 2 ^ 27) * exp (Real.log ↑(p.weight M l)) ≤ exp (-2e-7) * U
  constructor <;> [grw [(near a l A).2]; grw [← (near a l A).1]] <;> simp only [← Real.exp_add, Real.exp_le_exp, Nat.cast_add] <;> linarith [this.1, this.2]

#yield
end Line

theorem block_item (F : p.Fits) : p.block s R j (p.o + 1 + i) =
    if i < (mem (p.block s R j)).size then p.item (mem (cut (p.o + 1 + i) (p.block s R j))) i else 18446744073709551615 := by
  rw [block_high (by omega), body, if_pos (by omega)]; /-> ⊢ (if p.o + 1 + i - (p.o + 1) < ….size then p.item (mem (cut (p.o + 1 + i) (p.block s R j))) (lazy ((p.o + 1 + i - (p.o + 1)) % 128)) else 18446744073709551615) = if i < (mem (p.block s R j)).size then p.item (mem (cut (p.o + 1 + i) (p.block s R j))) i else 18446744073709551615 -/ simq +contextual (disch := omega) [Mem.size, @Nat.mod_eq_of_lt i]

#yield
theorem cut_low (F : p.Fits) : (mem (cut (p.o + 1 + i) f)).looks = (mem f).looks ∧
    (mem (cut (p.o + 1 + i) f)).upto (p.o - 1) = mem (f <| min · (p.o - 1)) ∧ ∀ a ≤ p.cap + 1, f (min a (p.o - 1)) = f a := by
  simp +contextual (disch := omega) [upto_eq, below_eq, Mem.looks, min_eq_left]

#yield
theorem cum_succ : p.cum (mem f) (i + 1) = f (p.o + 1 + i) / 281474976710656 := by simq [cum, add_assoc, add_comm i]

#yield
theorem find_spec (F : p.Fits) (e : mem (p.block s R j) = M) (z : M.size ≤ p.cap) (m : ∀ i < M.size, p.cum M i ≤ p.cum M (i + 1))
    (q : v < min 65535 (p.cum M M.size)) : p.find M v < M.size ∧ p.cum M (p.find M v) ≤ v ∧ v < p.cum M (p.find M v + 1) := by
  obtain ⟨i, h⟩ := exists_step (p.cum M) (by simq [← e, cum, block_high (Nat.lt_of_succ_lt F.2.2), body, F.2.2.ne']) (lt_min_iff.1 q).2
  --> i : ℕ;  h : i < M.size ∧ p.cum M i ≤ v ∧ v < p.cum M (i + 1)
  convert h
  --> ⊢ p.find M v = i
  all_goals
  have c (k) : p.cum M k < v + 1 ↔ k ≤ i := by
    have d (i j) (q : j ≤ M.size) := @le_of_steps i j (p.cum M) 0 fun _ _ => m _ (by omega)
    have (q : M.size < k) : p.cum M k = 65535 := by
      obtain ⟨k, rfl⟩ := Nat.exists_eq_add_of_lt q
      simq [← e, cum_succ, block_item F]
    have := d k i; have := d (i + 1) k
    omega
  simq only [← e, cum, mem_get] at c
  simq only [find, ← e, mem_get, add_assoc, count_mul (b := 281474976710656) (by simp)]
  rw [count_lt (n := _ / 8) (i / 8) (fun _ _ => (c _).trans (by omega)) (by omega)]
  generalize t : min (8 * _) _ = b
  rw [count_lt (i - b) (fun _ _ => (c _).trans (by omega)) (by simp)]; omega

#yield
theorem Valid.look_line (h : p.Valid n M) (F : p.Fits) (e : mem (p.block s R j) = M) (N : n < 511) (K : p.K (n + 1) = p.K n) :
    p.Line n M fun x a l => ∃ i < M.size, x = M.pos i ∧ a = p.cum M i ∧ l = M.get (p.o + 1) i % 4294967296 ∧ p.weight M l ≠ 0 := by
  have z := h.looks.not_left.2 K
  --> z : ¬M.looks = 0
  have c (i) (q : i < M.size) : p.cum M (i + 1) = p.cum M i + p.weight M (M.get (p.o + 1) i % 4294967296) := by
    subst M
    --> h : p.Valid n (mem (p.block s R j));  z : ¬(mem (p.block s R j)).looks = 0
    --> q : i < (mem (p.block s R j)).size
    --> ⊢ p.cum (mem (p.block s R j)) (i + 1) = p.cum (mem (p.block s R j)) i + p.weight (mem (p.block s R j)) ((mem (p.block s R j)).get (p.o + 1) i % 4294967296)
    have (a b : ℕ) : (a % 281474976710656 + 281474976710656 * b) % 4294967296 = a % 4294967296 := by omega
    rw [cum_succ]
    --> ⊢ p.block s R j (p.o + 1 + i) / 281474976710656 = …
    simq [block_item F, q, item, cut_low F, head_congr F (cut_low (i := 0) F).2.2, z, this, cum, Nat.add_mul_div_left]
  have m (i j) (q : j ≤ M.size) := @le_of_steps (i + 1) j (p.cum M) 0 (by grind)
  --> m : ∀ (i j : ℕ), j ≤ M.size → i + 1 ≤ j → p.cum M (i + 1) + 0 * j ≤ p.cum M j + 0 * (i + 1)
  refine ⟨⟨F, h.1, N⟩, ?_, ?_, fun v q => ?_, fun R i x q => ?_⟩
  --> ⊢ ∀ {x a l y b k : ℕ}, (∃ i < M.size, …) → (∃ i < M.size, y = M.pos i ∧ b = p.cum M i ∧ k = M.get (p.o + 1) i % 4294967296 ∧ p.weight M k ≠ 0) → x = y ∧ a = b ∧ l = k ∨ x < y ∧ a + p.weight M l ≤ b ∨ y < x ∧ b + p.weight M k ≤ a
  · rintro _ _ _ _ _ _ ⟨i, a, rfl, rfl, rfl, -⟩ ⟨j, b, rfl, rfl, rfl, -⟩
    --> e : mem (p.block s R j✝) = M;  i : ℕ;  a : i < M.size;  b : j < M.size
    --> ⊢ M.pos i = M.pos j ∧ p.cum M i = p.cum M j ∧ M.get (p.o + 1) i % 4294967296 = M.get (p.o + 1) j % 4294967296 ∨ M.pos i < M.pos j ∧ p.cum M i + p.weight M (M.get (p.o + 1) i % 4294967296) ≤ p.cum M j ∨ M.pos j < M.pos i ∧ p.cum M j + p.weight M (M.get (p.o + 1) j % 4294967296) ≤ p.cum M i
    have := h.gap a b; have := m i j; have := m j i
    --> this✝¹ : (i ≤ j → M.pos i + 1 * j ≤ M.pos j + 1 * i) ∧ (j ≤ i → M.pos j + 1 * i ≤ M.pos i + 1 * j)
    --> this✝ : j ≤ M.size → i + 1 ≤ j → p.cum M (i + 1) + 0 * j ≤ p.cum M j + 0 * (i + 1)
    --> this : i ≤ M.size → j + 1 ≤ i → p.cum M (j + 1) + 0 * i ≤ p.cum M i + 0 * (j + 1)
    rw [← c i a, ← c j b]; clear c m; /-> ⊢ … ∨ M.pos i < M.pos j ∧ p.cum M (i + 1) ≤ p.cum M j ∨ M.pos j < M.pos i ∧ p.cum M (j + 1) ≤ p.cum M i -/ grind
  --> ⊢ ∀ {x a l : ℕ}, (∃ i < M.size, …) → x < p.K (n + 1) ∧ a + p.weight M l ≤ p.cum M M.size
  · rintro _ _ _ ⟨i, a, rfl, rfl, rfl, -⟩
    --> i : ℕ;  a : i < M.size
    --> ⊢ M.pos i < p.K (n + 1) ∧ p.cum M i + p.weight M (M.get (p.o + 1) i % 4294967296) ≤ p.cum M M.size
    exact ⟨K ▸ (h.sorted i a).1, by simpa [c i a] using m i _ le_rfl a⟩
  --> v : ℕ;  q : v < min 65535 (p.cum M M.size)
  --> ⊢ ∃ a l, (∃ i < M.size, M.org' + p.slot M v % 65536 = M.pos i ∧ …) ∧ a ≤ v ∧ v < a + p.weight M l ∧ p.slot M v / 4294967296 = l + p.log (p.weight M l)
  · have ⟨i, a, b⟩ := find_spec F e h.2 (by simp +contextual [c]) q
    --> i : p.find M v < M.size;  a : p.cum M (p.find M v) ≤ v;  b : v < p.cum M (p.find M v + 1)
    rw [c _ i] at b
    --> b : v < p.cum M (p.find M v) + p.weight M (M.get (p.o + 1) (p.find M v) % 4294967296)
    have g (i) : M.get p.o (i + 1) = M.get (p.o + 1) i := by simp [← e, add_assoc, add_comm i]
    have (a l : ℕ) : (a + p.weight M l + 65536 - a) % 512 = p.weight M l := by have := @weight_le l M p; /-> this : p.weight M l ≤ 256 -/ omega
    refine ⟨_, _, ⟨_, i, ?_, rfl, rfl, by omega⟩, a, b, ?_⟩ <;> simq only [slot, z, if_false, c _ i, this, Mem.pos, Mem.org', g] <;> omega
  --> e : mem (p.block s R✝ j) = M;  i x : ℕ;  q : p.next M R i x < 65535
  --> ⊢ ∃ a l, (p.weight M l ≠ 0 → …) ∧ p.next M R i x = min 65535 (point R a (p.weight M l))
  simq only [next, z, if_false] at q ⊢
  --> q : min 65535 (if M.size ≤ i then 65535 else if M.pos i = x then point R (p.cum M i) (p.cum M (i + 1) - p.cum M i) else 65535) < 65535
  --> ⊢ ∃ a l, … ∧ min 65535 (if M.size ≤ i then 65535 else if M.pos i = x then point R (p.cum M i) (p.cum M (i + 1) - p.cum M i) else 65535) = …
  split_ifs at q ⊢ with a b <;> try omega
  --> a : ¬M.size ≤ i;  b : M.pos i = x
  --> q : min 65535 (point R (p.cum M i) (p.cum M (i + 1) - p.cum M i)) < 65535
  --> ⊢ ∃ a l, … ∧ min 65535 (point R (p.cum M i) (p.cum M (i + 1) - p.cum M i)) = …
  exact ⟨_, _, fun q => ⟨i, not_le.1 a, b.symm, rfl, rfl, q⟩, by rw [c i (by omega), Nat.add_sub_cancel_left]⟩

#yield
theorem Valid.has (h : p.Valid n M) (a : i < M.size) (b : j < M.size) (c : M.pos j ≤ M.pos i + 1 ∧ M.pos i ≤ M.pos j + 1) : M.has i (M.pos j) := by
  have := h.gap a b
  --> this : (i ≤ j → M.pos i + 1 * j ≤ M.pos j + 1 * i) ∧ (j ≤ i → M.pos j + 1 * i ≤ M.pos i + 1 * j)
  simp [Mem.has, show M.near i (M.pos j) = j by unfold Mem.near; omega, b]

#yield
theorem Valid.kid (h : p.Valid n M) (a : i < M.size) (b : r < 4) (q : p.weight M (p.kid M i r) ≠ 0) :
    M.child i r + 1 = 2 * M.pos i + r ∧ M.org' ≤ M.child i r ∧ M.child i r ≤ 65535 + M.org' ∧ M.child i r < 2 * p.K n ∧
      ∀ j < M.size, M.child i r / 2 = M.pos j → M.pos j = M.pos i := by
  replace q := (weight_ne q).1
  --> q : 0 < p.kid M i r
  have t := (h.sorted i a).1
  --> t : M.pos i < p.K n
  simq only [Base.kid, h.1] at q
  --> q : 0 < if M.child i r < M.org' ∨ M.org' + 65535 < M.child i r then 0 else (if M.has i (min (M.pos i + r / 2 * 2 - 1) (p.K n - 1)) then if r % 3 = 0 then 0 else p.mix (M.lg i) (M.lg (M.near i (min (M.pos i + r / 2 * 2 - 1) (p.K n - 1))) + p.odds) else M.lg i + 2147483648 + (1 - r % 3) * p.odds) - p.shift M
  generalize e : min _ (p.K n - 1) = y at q
  --> y : ℕ;  e : min (M.pos i + r / 2 * 2 - 1) (p.K n - 1) = y
  --> q : 0 < if … then 0 else (if M.has i y then if r % 3 = 0 then 0 else p.mix (M.lg i) (M.lg (M.near i y) + p.odds) else …) - p.shift M
  have k (j) (b : j < M.size) (c : M.pos j = y) : r % 3 ≠ 0 := fun e => by rw [← c, if_pos (h.has a b (by omega))] at q; /-> j : ℕ;  q : 0 < if … then 0 else (if r % 3 = 0 then 0 else p.mix (M.lg i) (M.lg (M.near i (M.pos j)) + p.odds)) - p.shift M;  b : j < M.size;  c : M.pos j = y;  e : r % 3 = 0  ⊢ False -/ simp [e] at q
  have := k i a
  --> this : M.pos i = y → r % 3 ≠ 0
  have := (ite_ne_left_iff.1 q.ne').1
  --> this : ¬(M.child i r < M.org' ∨ M.org' + 65535 < M.child i r)
  rw [Mem.child] at *
  --> q : 0 < if 2 * M.pos i + r - 1 < M.org' ∨ M.org' + 65535 < 2 * M.pos i + r - 1 then 0 else …
  --> this : ¬(2 * M.pos i + r - 1 < M.org' ∨ M.org' + 65535 < 2 * M.pos i + r - 1)
  --> ⊢ 2 * M.pos i + r - 1 + 1 = 2 * M.pos i + r ∧ M.org' ≤ 2 * M.pos i + r - 1 ∧ 2 * M.pos i + r - 1 ≤ 65535 + M.org' ∧ 2 * M.pos i + r - 1 < 2 * p.K n ∧ ∀ j < M.size, (2 * M.pos i + r - 1) / 2 = M.pos j → M.pos j = M.pos i
  exact ⟨by omega, by omega, by omega, by omega, fun j b => by have := k j b; have := (h.sorted j b).1; clear q k; /-> j : ℕ;  b : j < M.size;  this✝ : M.pos j = y → r % 3 ≠ 0;  this : M.pos j < p.K n  ⊢ (2 * M.pos i + r - 1) / 2 = M.pos j → M.pos j = M.pos i -/ lia⟩

#yield
theorem Valid.fine_line (h : p.Valid n M) (F : p.Fits) (e : mem (p.block s R j) = M) (N : n < 511) (K : p.K (n + 1) = 2 * p.K n) (z : M.looks = 0) :
    p.Line n M fun x a l => ∃ i < M.size, ∃ r < 4, x = M.child i r ∧ a = p.kidCum M i r ∧ l = p.kid M i r ∧ p.weight M l ≠ 0 := by
  obtain ⟨C, C0, C1, c⟩ : ∃ C : ℕ → ℕ → ℕ, (∀ i, C i 0 = p.cum M i) ∧ (∀ i r, C i r + p.weight M (p.kid M i r) = C i (r + 1)) ∧
      ∀ i < M.size, C i 4 = p.cum M (i + 1) ∧ ∀ r < 4, p.kidCum M i r = C i r := by
    refine ⟨fun i r => p.cum M i + ∑ r ∈ range r, p.weight M (p.kid M i r), by simp, by simp [sum_range_succ, add_assoc], fun i q => ?_⟩
    --> i : ℕ;  q : i < M.size
    --> ⊢ (fun i r => p.cum M i + ∑ r ∈ range r, p.weight M (p.kid M i r)) i 4 = p.cum M (i + 1) ∧ ∀ r < 4, p.kidCum M i r = (fun i r => p.cum M i + ∑ r ∈ range r, p.weight M (p.kid M i r)) i r
    have w : ∀ r < 4, _ := fun r _ => @weight_le (p.kid M i r) M p
    --> w : ∀ r < 4, p.weight M (p.kid M i r) ≤ 256
    subst M
    --> h : p.Valid n (mem (p.block s R j));  z : (mem (p.block s R j)).looks = 0
    --> q : i < (mem (p.block s R j)).size
    --> w : ∀ r < 4, p.weight (mem (p.block s R j)) (p.kid (mem (p.block s R j)) i r) ≤ 256
    --> ⊢ (fun i r => p.cum (mem (p.block s R j)) i + ∑ r ∈ range r, p.weight (mem (p.block s R j)) (p.kid (mem (p.block s R j)) i r)) i 4 = p.cum (mem (p.block s R j)) (i + 1) ∧ ∀ r < 4, p.kidCum (mem (p.block s R j)) i r = (fun i r => p.cum (mem (p.block s R j)) i + ∑ r ∈ range r, p.weight (mem (p.block s R j)) (p.kid (mem (p.block s R j)) i r)) i r
    rw [cum_succ]
    --> ⊢ … = p.block s R j (p.o + 1 + i) / 281474976710656 ∧ …
    simp only [Nat.forall_lt_succ_right] at w ⊢
    --> w : ((((∀ m < 0, p.weight (mem (p.block s R j)) (p.kid (mem (p.block s R j)) i m) ≤ 256) ∧ p.weight (mem (p.block s R j)) (p.kid (mem (p.block s R j)) i 0) ≤ 256) ∧ p.weight (mem (p.block s R j)) (p.kid (mem (p.block s R j)) i 1) ≤ 256) ∧ p.weight (mem (p.block s R j)) (p.kid (mem (p.block s R j)) i 2) ≤ 256) ∧ p.weight (mem (p.block s R j)) (p.kid (mem (p.block s R j)) i 3) ≤ 256
    --> ⊢ (long)
    simq [block_item F, q, item, cut_low F, head_congr F (cut_low (i := 0) F).2.2, atom_congr (g := p.block s R j) h.2 F (cut_low (i := 0) F).2.2 i (q.trans_le h.2), z, cum, kidCum, sum_range_succ] at w ⊢
    --> w : ((p.weight (mem (p.block s R j)) (p.kid (mem (p.block s R j)) i 0) ≤ 256 ∧ p.weight (mem (p.block s R j)) (p.kid (mem (p.block s R j)) i 1) ≤ 256) ∧ p.weight (mem (p.block s R j)) (p.kid (mem (p.block s R j)) i 2) ≤ 256) ∧ p.weight (mem (p.block s R j)) (p.kid (mem (p.block s R j)) i 3) ≤ 256
    --> ⊢ (long)
    have e (a b c d : ℕ) (h : a < 4096 ∧ b < 4096 ∧ c < 4096) : let w := 4096 * (a + 4096 * (b + 4096 * c)) + 281474976710656 * d
        w / 4096 = a + 4096 * (b + 4096 * (c + 4096 * d)) ∧ w / 16777216 = b + 4096 * (c + 4096 * d) ∧ w / 68719476736 = c + 4096 * d ∧ w / 281474976710656 = d := by
      and_intros <;> apply Nat.div_eq_of_lt_le <;> omega
    generalize p.weight _ = W, p.kid _ i = k, p.block s R j _ / _ = d at w ⊢
    --> W k : ℕ → ℕ;  d : ℕ;  w : ((W (k 0) ≤ 256 ∧ W (k 1) ≤ 256) ∧ W (k 2) ≤ 256) ∧ W (k 3) ≤ 256  ⊢ (long)
    dsimp only at e; clear * - e w
    --> e : ∀ (a b c d : ℕ), a < 4096 ∧ b < 4096 ∧ c < 4096 → (4096 * (a + 4096 * (b + 4096 * c)) + 281474976710656 * d) / 4096 = … ∧ (4096 * (a + 4096 * (b + 4096 * c)) + 281474976710656 * d) / 16777216 = b + 4096 * (c + 4096 * d) ∧ (4096 * (a + 4096 * (b + 4096 * c)) + 281474976710656 * d) / 68719476736 = c + 4096 * d ∧ (4096 * (a + 4096 * (b + 4096 * c)) + 281474976710656 * d) / 281474976710656 = d
    --> ⊢ (long)
    simq (disch := omega) only [e, Nat.add_mul_mod_self_left, true_and]; /-> ⊢ ((281474976710656 * (d + (W (k 0) + W (k 1) + W (k 2) + W (k 3))) % 4096 = 0 ∧ W (k 0) % 4096 = W (k 0)) ∧ (W (k 0) + W (k 1)) % 4096 = W (k 0) + W (k 1)) ∧ (W (k 0) + W (k 1) + W (k 2)) % 4096 = W (k 0) + W (k 1) + W (k 2) -/ omega
  have d (i r s) := @le_of_steps r s (C i) 0 (by simp [← C1])
  --> d : ∀ (i r s : ℕ), r ≤ s → C i r + 0 * s ≤ C i s + 0 * r
  have t (i) (q : i < M.size) : p.cum M i ≤ p.cum M (i + 1) := by simpa [C0, c i q] using d i 0 4
  have m (i j) (q : j ≤ M.size) := @le_of_steps (i + 1) j (p.cum M) 0 fun _ _ => t _ (by omega)
  --> m : ∀ (i j : ℕ), j ≤ M.size → i + 1 ≤ j → p.cum M (i + 1) + 0 * j ≤ p.cum M j + 0 * (i + 1)
  simp only [zero_mul, add_zero] at d m
  --> d : ∀ (i r s : ℕ), r ≤ s → C i r ≤ C i s
  --> m : ∀ (i j : ℕ), j ≤ M.size → i + 1 ≤ j → p.cum M (i + 1) ≤ p.cum M j
  replace m (i r j s) (a : i < j) (b : j ≤ M.size) (q : r < 4) : C i (r + 1) ≤ C j s := by
    grw [d i (r + 1) 4 q, (c i (by omega)).1, m i j b a, ← C0, d j 0 s s.zero_le]
  refine ⟨⟨F, h.1, N⟩, ?_, ?_, fun v q => ?_, fun R j x q => ?_⟩
  --> ⊢ ∀ {x a l y b k : ℕ}, (∃ i < M.size, …) → (∃ i < M.size, ∃ r < 4, y = M.child i r ∧ b = p.kidCum M i r ∧ k = p.kid M i r ∧ p.weight M k ≠ 0) → x = y ∧ a = b ∧ l = k ∨ x < y ∧ a + p.weight M l ≤ b ∨ y < x ∧ b + p.weight M k ≤ a
  · rintro _ _ _ _ _ _ ⟨i, a, r, a', rfl, rfl, rfl, A⟩ ⟨j, b, s, b', rfl, rfl, rfl, B⟩
    --> e : mem (p.block s✝ R j✝) = M;  i : ℕ;  a : i < M.size;  r : ℕ;  a' : r < 4
    --> A : p.weight M (p.kid M i r) ≠ 0;  b : j < M.size;  s : ℕ;  b' : s < 4
    --> B : p.weight M (p.kid M j s) ≠ 0
    --> ⊢ M.child i r = M.child j s ∧ p.kidCum M i r = p.kidCum M j s ∧ p.kid M i r = p.kid M j s ∨ M.child i r < M.child j s ∧ p.kidCum M i r + p.weight M (p.kid M i r) ≤ p.kidCum M j s ∨ M.child j s < M.child i r ∧ p.kidCum M j s + p.weight M (p.kid M j s) ≤ p.kidCum M i r
    simp only [c, a, b, a', b', C1]
    --> ⊢ M.child i r = M.child j s ∧ C i r = C j s ∧ p.kid M i r = p.kid M j s ∨ M.child i r < M.child j s ∧ C i (r + 1) ≤ C j s ∨ M.child j s < M.child i r ∧ C j (s + 1) ≤ C i r
    obtain rfl | n := eq_or_ne i j
    --> e : mem (p.block s✝ R j) = M;  b : i < M.size;  B : p.weight M (p.kid M i s) ≠ 0
    --> ⊢ M.child i r = M.child i s ∧ C i r = C i s ∧ p.kid M i r = p.kid M i s ∨ M.child i r < M.child i s ∧ C i (r + 1) ≤ C i s ∨ M.child i s < M.child i r ∧ C i (s + 1) ≤ C i r
    · obtain rfl | _ := eq_or_ne r s; /-> s : State;  e : mem (p.block s R j) = M;  b' : r < 4;  B : p.weight M (p.kid M i r) ≠ 0  ⊢ M.child i r = M.child i r ∧ C i r = C i r ∧ p.kid M i r = p.kid M i r ∨ M.child i r < M.child i r ∧ C i (r + 1) ≤ C i r ∨ M.child i r < M.child i r ∧ C i (r + 1) ≤ C i r -/ · simp
      --> h✝ : r ≠ s
      have := d i (r + 1) s; have := d i (s + 1) r; have := (h.kid a a' A).1; have := (h.kid b b' B).1; clear A B; /-> this✝² : r + 1 ≤ s → C i (r + 1) ≤ C i s;  this✝¹ : s + 1 ≤ r → C i (s + 1) ≤ C i r;  this✝ : M.child i r + 1 = 2 * M.pos i + r;  this : M.child i s + 1 = 2 * M.pos i + s -/ omega
    --> h : p.Valid n✝ M;  N : n✝ < 511;  K : p.K (n✝ + 1) = 2 * p.K n✝;  n : i ≠ j
    have o {i r j s} (l : i < j) (b : j < M.size) (a' : r < 4) (b' : s < 4) (A : p.weight M (p.kid M i r) ≠ 0) (B : p.weight M (p.kid M j s) ≠ 0) :
        M.child i r < M.child j s ∧ C i (r + 1) ≤ C j s := by
      have ⟨A, _, _, _, A'⟩ := h.kid (l.trans b) a' A; have ⟨B, _, _, _, B'⟩ := h.kid b b' B
      --> A : M.child i r + 1 = 2 * M.pos i + r;  left✝⁵ : M.org' ≤ M.child i r
      --> left✝⁴ : M.child i r ≤ 65535 + M.org';  left✝³ : M.child i r < 2 * p.K n✝
      --> A' : ∀ j < M.size, M.child i r / 2 = M.pos j → M.pos j = M.pos i
      --> B : M.child j s + 1 = 2 * M.pos j + s;  left✝² : M.org' ≤ M.child j s
      --> left✝¹ : M.child j s ≤ 65535 + M.org';  left✝ : M.child j s < 2 * p.K n✝
      --> B' : ∀ j_1 < M.size, M.child j s / 2 = M.pos j_1 → M.pos j_1 = M.pos j
      have := And.intro ((h.sorted j b).2 i l) (And.intro (A' j b) (B' i (l.trans b)))
      --> this : M.pos i < M.pos j ∧ (M.child i r / 2 = M.pos j → M.pos j = M.pos i) ∧ (M.child j s / 2 = M.pos i → M.pos i = M.pos j)
      exact ⟨by clear * - this A B a' b'; lia, m _ _ _ _ l b.le a'⟩
    exact .inr (n.lt_or_gt.imp (o · b a' b' A B) (o · a b' a' B A))
  --> ⊢ ∀ {x a l : ℕ}, (∃ i < M.size, …) → x < p.K (n + 1) ∧ a + p.weight M l ≤ p.cum M M.size
  · rintro _ _ _ ⟨i, a, r, b, rfl, rfl, rfl, A⟩
    --> i : ℕ;  a : i < M.size;  r : ℕ;  b : r < 4;  A : p.weight M (p.kid M i r) ≠ 0
    --> ⊢ M.child i r < p.K (n + 1) ∧ p.kidCum M i r + p.weight M (p.kid M i r) ≤ p.cum M M.size
    simp only [K, h.kid a b A, c, a, b, C1, ← C0, m i r _ 0 a le_rfl, and_self]
  --> v : ℕ;  q : v < min 65535 (p.cum M M.size)
  --> ⊢ ∃ a l, (∃ i < M.size, ∃ r < 4, M.org' + p.slot M v % 65536 = M.child i r ∧ …) ∧ a ≤ v ∧ v < a + p.weight M l ∧ p.slot M v / 4294967296 = l + p.log (p.weight M l)
  · have ⟨i, a, b⟩ := find_spec F e h.2 t q
    --> i : p.find M v < M.size;  a : p.cum M (p.find M v) ≤ v;  b : v < p.cum M (p.find M v + 1)
    obtain ⟨r, l, a, b⟩ := exists_step (C _) ((C0 _).trans_le a) (b.trans_eq (c _ i).1.symm)
    --> r : ℕ;  l : r < 4;  a : C (p.find M v) r ≤ v;  b : v < C (p.find M v) (r + 1)
    have : count 3 (fun r => p.kidCum M (p.find M v) (r + 1)) (v + 1) = r := (count_lt r (q := by simp) fun s _ => by
      --> e : mem (p.block s✝ R j) = M;  s : ℕ;  x✝ : s < 3  ⊢ p.kidCum M (p.find M v) (s + 1) < v + 1 ↔ s < r
      have := d (p.find M v) (r + 1) (s + 1); have := d (p.find M v) (s + 1) r; have := (c _ i).2 (s + 1)
      --> this✝¹ : r + 1 ≤ s + 1 → C (p.find M v) (r + 1) ≤ C (p.find M v) (s + 1)
      --> this✝ : s + 1 ≤ r → C (p.find M v) (s + 1) ≤ C (p.find M v) r
      --> this : s + 1 < 4 → p.kidCum M (p.find M v) (s + 1) = C (p.find M v) (s + 1)
      omega).trans (by omega)
    simp only [← C1, ← (c _ i).2 r l] at a b
    --> a : p.kidCum M (p.find M v) r ≤ v
    --> b : v < p.kidCum M (p.find M v) r + p.weight M (p.kid M (p.find M v) r)
    have k := h.kid i l (by omega)
    --> k : M.child (p.find M v) r + 1 = 2 * M.pos (p.find M v) + r ∧ M.org' ≤ M.child (p.find M v) r ∧ M.child (p.find M v) r ≤ 65535 + M.org' ∧ M.child (p.find M v) r < 2 * p.K n ∧ ∀ j < M.size, M.child (p.find M v) r / 2 = M.pos j → M.pos j = M.pos (p.find M v)
    refine ⟨_, _, ⟨_, i, r, l, ?_, rfl, rfl, by omega⟩, a, b, ?_⟩ <;> simq only [slot, z, if_true, apart_eq, this, Base.low] <;> omega
  --> e : mem (p.block s R✝ j✝) = M;  x : ℕ;  q : p.next M R j x < 65535
  --> ⊢ ∃ a l, (p.weight M l ≠ 0 → …) ∧ p.next M R j x = min 65535 (point R a (p.weight M l))
  simq only [next, z, if_true] at q ⊢
  generalize k : (if M.has j (x / 2) then _ else j) = i at q
  --> i : ℕ;  k : (if M.has j (x / 2) then M.near j (x / 2) else j) = i
  --> q : min 65535 (if M.size ≤ j then 65535 else if M.child i ((x + 1 - 2 * M.pos i) % 4) = x then point R (p.kidCum M i ((x + 1 - 2 * M.pos i) % 4)) (p.weight M (p.kid M i ((x + 1 - 2 * M.pos i) % 4))) else 65535) < 65535
  --> ⊢ ∃ a l, … ∧ min 65535 (if M.size ≤ j then 65535 else if M.child i ((x + 1 - 2 * M.pos i) % 4) = x then point R (p.kidCum M i ((x + 1 - 2 * M.pos i) % 4)) (p.weight M (p.kid M i ((x + 1 - 2 * M.pos i) % 4))) else 65535) = …
  split_ifs at q ⊢ with a b <;> try omega
  --> a : ¬M.size ≤ j;  b : M.child i ((x + 1 - 2 * M.pos i) % 4) = x;  q : min 65535 (point R … …) < 65535
  --> ⊢ ∃ a l, … ∧ min 65535 (point R … …) = …
  exact ⟨_, _, fun q => ⟨i, by split_ifs at k with c; exacts [k ▸ c.1, k ▸ not_le.1 a], _, by omega, b.symm, rfl, rfl, q⟩, rfl⟩

#yield
end Cfg
end Lo.Mach

end
end

section -- Lo.Fixed


/-! The accuracy of `exp`, `log` and refinement in fixed point. -/

noncomputable section
namespace Lo.Mach
set_option maxHeartbeats 400000
set_option maxRecDepth 512
open Tr Finset
open Real (exp log)

variable {a b i n r y : ℕ} {e l U V x : ℝ} {M : Mem}

theorem cast_div (a b : ℕ) : (a / b : ℕ) ≤ (a / b : ℝ) ∧ (a / b : ℝ) ≤ (a / b : ℕ) + 1 :=
  ⟨Nat.cast_div_le, Nat.floor_div_eq_div (K := ℝ) a b ▸ (Nat.lt_floor_add_one _).le⟩

#yield
theorem near_iff : Near e l U ↔ 0 < U ∧ |l + 2 ^ 27 * log U| ≤ e := by
  obtain p | p := lt_or_ge 0 U
  --> p : 0 < U
  · rw [Near, ← Real.le_log_iff_exp_le p, ← Real.log_le_iff_le_exp p]; /-> ⊢ -(l + e) / 2 ^ 27 ≤ log U ∧ log U ≤ -(l - e) / 2 ^ 27 ↔ 0 < U ∧ |l + 2 ^ 27 * log U| ≤ e -/ grind
  --> p : U ≤ 0
  · grind [Near, Real.exp_pos]

#yield
theorem Near.mul {e' l'} (h : Near e l U) (p : 0 < x) (k : e + |l' - l + 2 ^ 27 * log x| ≤ e') : Near e' l' (x * U) := by
  rw [near_iff] at h ⊢
  --> h : 0 < U ∧ |l + 2 ^ 27 * log U| ≤ e  ⊢ 0 < x * U ∧ |l' + 2 ^ 27 * log (x * U)| ≤ e'
  exact ⟨mul_pos p h.1, by rw [Real.log_mul p.ne' h.1.ne']; /-> ⊢ |l' + 2 ^ 27 * (log x + log U)| ≤ e' -/ grind⟩

#yield
theorem exp_small (h : x ≤ -64) : exp x ≤ 1 / 2 ^ 64 := by
  grw [h, ← mul_neg_one, ← Nat.cast_ofNat, Real.exp_nat_mul, Real.exp_neg_one_lt_half]; /-> ⊢ (1 / 2) ^ 64 ≤ 1 / 2 ^ 64 -/ norm_num

#yield
namespace Base.Good
variable {p : Base} (h : p.Good)
include h

theorem log_le : ∀ i, 0 < i → i ≤ 4096 → |p.log i - 134217728 * Real.log i| ≤ 1 | i + 1, _, q => h.table i q

#yield
theorem decay (t : ℕ) : p.decay t ≤ 2 ^ 62 * exp (-t / 2 ^ 27) ∧ 2 ^ 62 * exp (-t / 2 ^ 27) ≤ p.decay t + 8 * 2 ^ 31 := by
  rw [Base.decay, select_eq]
  --> ⊢ ↑(if t < 8589934592 then p.ex (4096 + t / 4194304 % 2048) * (p.ex (2048 + t / 2048 % 2048) * p.ex (t % 2048) / 2147483648) else 0) ≤ 2 ^ 62 * exp (-↑t / 2 ^ 27) ∧ 2 ^ 62 * exp (-↑t / 2 ^ 27) ≤ ↑(if t < 8589934592 then p.ex (4096 + t / 4194304 % 2048) * (p.ex (2048 + t / 2048 % 2048) * p.ex (t % 2048) / 2147483648) else 0) + 8 * 2 ^ 31
  split_ifs with c; swap
  --> c : ¬t < 8589934592
  --> ⊢ ↑0 ≤ 2 ^ 62 * exp (-↑t / 2 ^ 27) ∧ 2 ^ 62 * exp (-↑t / 2 ^ 27) ≤ ↑0 + 8 * 2 ^ 31
  · exact ⟨by simp [Real.exp_nonneg], by grw [exp_small (by grw [← not_lt.1 c]; norm_num)]; /-> ⊢ 2 ^ 62 * (1 / 2 ^ 64) ≤ ↑0 + 8 * 2 ^ 31 -/ norm_num⟩
  --> c : t < 8589934592
  --> ⊢ ↑(p.ex (4096 + t / 4194304 % 2048) * …) ≤ 2 ^ 62 * exp (-↑t / 2 ^ 27) ∧ 2 ^ 62 * exp (-↑t / 2 ^ 27) ≤ ↑(p.ex (4096 + t / 4194304 % 2048) * …) + 8 * 2 ^ 31
  let P (e : ℝ) (t a : ℕ) := |2147483648 * exp (-t / 134217728) - a - e| ≤ e
  have m {e s t a b} (A : P 1 s a) (B : P e t b) :
      (a * b : ℕ) ≤ 2 ^ 62 * exp (-(s + t : ℕ) / 2 ^ 27) ∧ 2 ^ 62 * exp (-(s + t : ℕ) / 2 ^ 27) ≤ (a * b : ℕ) + (2 + 2 * e) * 2 ^ 31 := by
    have l (t : ℕ) : exp (-t / 134217728) ≤ 1 := by simp [div_le_iff₀]
    have a0 := a.cast_nonneg (α := ℝ); have b0 := b.cast_nonneg (α := ℝ); have := l s; have := l t
    --> a0 : 0 ≤ ↑a;  b0 : 0 ≤ ↑b;  this✝ : exp (-↑s / 134217728) ≤ 1;  this : exp (-↑t / 134217728) ≤ 1
    have ⟨_, _⟩ := abs_le.1 A; have ⟨_, _⟩ := abs_le.1 B
    --> left✝¹ : -1 ≤ 2147483648 * exp (-↑s / 134217728) - ↑a - 1
    --> right✝¹ : 2147483648 * exp (-↑s / 134217728) - ↑a - 1 ≤ 1
    --> left✝ : -e ≤ 2147483648 * exp (-↑t / 134217728) - ↑b - e
    --> right✝ : 2147483648 * exp (-↑t / 134217728) - ↑b - e ≤ e
    norm_num [add_div, Real.exp_add]
    --> ⊢ ↑a * ↑b ≤ 4611686018427387904 * (exp (-↑t / 134217728) * exp (-↑s / 134217728)) ∧ 4611686018427387904 * (exp (-↑t / 134217728) * exp (-↑s / 134217728)) ≤ ↑a * ↑b + (2 + 2 * e) * 2147483648
    constructor <;> nlinarith
  have x (k i) (q) := h.ex k q (i % 2048) (by omega)
  --> x : ∀ (k i : ℕ), k < 3 → |2147483648 * exp (-↑(2048 ^ k * (i % 2048)) / 134217728) - ↑(p.ex (2048 * k + i % 2048)) - 1| ≤ 1
  suffices k : P 3 (2048 ^ 1 * (t / 2048 % 2048) + 2048 ^ 0 * (t % 2048)) (p.ex (2048 + t / 2048 % 2048) * p.ex (t % 2048) / 2147483648) by
    --> k : P 3 (2048 ^ 1 * (t / 2048 % 2048) + 2048 ^ 0 * (t % 2048)) (p.ex (2048 + t / 2048 % 2048) * p.ex (t % 2048) / 2147483648)
    have := m (x 2 (t / 4194304) (by simp)) k
    rwa [show 2048 ^ 2 * _ + _ = t by omega, show (2 + 2 * 3 : ℝ) = 8 by norm_num] at this
  have a := m (x 1 (t / 2048) (by simp)) (x 0 t (by simp))
  --> a : ↑(p.ex (2048 * 1 + t / 2048 % 2048) * p.ex (2048 * 0 + t % 2048)) ≤ 2 ^ 62 * exp (-↑(2048 ^ 1 * (t / 2048 % 2048) + 2048 ^ 0 * (t % 2048)) / 2 ^ 27) ∧ 2 ^ 62 * exp (-↑(2048 ^ 1 * (t / 2048 % 2048) + 2048 ^ 0 * (t % 2048)) / 2 ^ 27) ≤ ↑(p.ex (2048 * 1 + t / 2048 % 2048) * p.ex (2048 * 0 + t % 2048)) + (2 + 2 * 1) * 2 ^ 31
  have b := cast_div (p.ex (2048 + t / 2048 % 2048) * p.ex (t % 2048)) 2147483648
  --> b : ↑(p.ex (2048 + t / 2048 % 2048) * p.ex (t % 2048) / 2147483648) ≤ ↑(p.ex (2048 + t / 2048 % 2048) * p.ex (t % 2048)) / ↑2147483648 ∧ ↑(p.ex (2048 + t / 2048 % 2048) * p.ex (t % 2048)) / ↑2147483648 ≤ ↑(p.ex (2048 + t / 2048 % 2048) * p.ex (t % 2048) / 2147483648) + 1
  norm_num [P, abs_le] at a b ⊢
  --> a : ↑(p.ex (2048 + t / 2048 % 2048)) * ↑(p.ex (t % 2048)) ≤ 4611686018427387904 * exp ((-↑(t % 2048) + -(2048 * ↑(t / 2048 % 2048))) / 134217728) ∧ 4611686018427387904 * exp ((-↑(t % 2048) + -(2048 * ↑(t / 2048 % 2048))) / 134217728) ≤ ↑(p.ex (2048 + t / 2048 % 2048)) * ↑(p.ex (t % 2048)) + 8589934592
  --> b : … ≤ ↑(p.ex (2048 + t / 2048 % 2048)) * ↑(p.ex (t % 2048)) / 2147483648 ∧ ↑(p.ex (2048 + t / 2048 % 2048)) * ↑(p.ex (t % 2048)) / 2147483648 ≤ …
  --> ⊢ ↑… ≤ 2147483648 * exp ((-↑(t % 2048) + -(2048 * ↑(t / 2048 % 2048))) / 134217728) ∧ 2147483648 * exp ((-↑(t % 2048) + -(2048 * ↑(t / 2048 % 2048))) / 134217728) ≤ 6 + ↑(p.ex (2048 + t / 2048 % 2048) * p.ex (t % 2048) / 2147483648)
  constructor <;> linarith [a.1, a.2, b.1, b.2]

#yield
theorem ln (x1 : 1 ≤ x) (x2 : x ≤ 16) (k : |y - 2 ^ 31 * x| ≤ 64) : |p.ln y - 744261118 - 2 ^ 27 * Real.log x| ≤ 9 := by
  obtain ⟨k1, k2⟩ := abs_le.1 k
  --> k1 : -64 ≤ ↑y - 2 ^ 31 * x;  k2 : ↑y - 2 ^ 31 * x ≤ 64
  have : 2147483584 ≤ y ∧ y ≤ 34359738432 := by rify; /-> ⊢ 2147483584 ≤ ↑y ∧ ↑y ≤ 34359738432 -/ constructor <;> linarith
  have a := h.log_le (y / 8388608) (by omega) (by omega)
  --> a : |↑(p.log (y / 8388608)) - 134217728 * Real.log ↑(y / 8388608)| ≤ 1
  have b := cast_div (y % 8388608 * 268435456) (2 * y - y % 8388608)
  --> b : ↑(y % 8388608 * 268435456 / (2 * y - y % 8388608)) ≤ ↑(y % 8388608 * 268435456) / ↑(2 * y - y % 8388608) ∧ ↑(y % 8388608 * 268435456) / ↑(2 * y - y % 8388608) ≤ ↑(y % 8388608 * 268435456 / (2 * y - y % 8388608)) + 1
  have c : 8388608 * (y / 8388608) + y % 8388608 = y ∧ 255 * (y % 8388608) < y ∧ 0 < y / 8388608 ∧ 0 < y := by omega
  rw [Nat.cast_sub (by omega), Nat.cast_mul, mul_div_right_comm] at b
  --> b : … ≤ ↑(y % 8388608) / (↑(2 * y) - ↑(y % 8388608)) * ↑268435456 ∧ ↑(y % 8388608) / (↑(2 * y) - ↑(y % 8388608)) * ↑268435456 ≤ …
  rw [Base.ln, Nat.cast_add]
  --> ⊢ |↑(p.log (y / 8388608)) + ↑(y % 8388608 * 268435456 / (2 * y - y % 8388608)) - 744261118 - 2 ^ 27 * Real.log x| ≤ 9
  generalize y / 8388608 = i, y % 8388608 = r at a b c
  --> i r : ℕ;  a : |↑(p.log i) - 134217728 * Real.log ↑i| ≤ 1
  --> b : ↑(r * 268435456 / (2 * y - r)) ≤ ↑r / (↑(2 * y) - ↑r) * ↑268435456 ∧ ↑r / (↑(2 * y) - ↑r) * ↑268435456 ≤ ↑(r * 268435456 / (2 * y - r)) + 1
  --> c : 8388608 * i + r = y ∧ 255 * r < y ∧ 0 < i ∧ 0 < y
  --> ⊢ |↑(p.log i) + ↑(r * 268435456 / (2 * y - r)) - 744261118 - 2 ^ 27 * Real.log x| ≤ 9
  rify at c; obtain ⟨c, d, i0, y0⟩ := c
  --> c : 8388608 * ↑i + ↑r = ↑y;  d : 255 * ↑r < ↑y;  i0 : 0 < ↑i;  y0 : 0 < ↑y
  have z : (0 : ℝ) < 2 * y - r := by linarith
  set u : ℝ := r / (2 * y - r)
  have u0 : 0 ≤ u := by positivity
  have u1 : u ≤ 1 / 500 := (div_le_iff₀ z).2 (by linarith)
  have s := Real.sum_range_sub_log_div_le (x := u) (by grind) 1
  --> s : |1 / 2 * Real.log ((1 + u) / (1 - u)) - ∑ i ∈ range 1, u ^ (2 * i + 1) / (2 * ↑i + 1)| ≤ |u| ^ (2 * 1 + 1) / (1 - u ^ 2)
  replace s := s.trans (show _ ≤ (8.1e-9 : ℝ) by grw [abs_of_nonneg u0, div_le_div₀ (d := 1 - (1 / 500) ^ 2) _ (pow_le_pow_left₀ u0 u1 _) _ (by gcongr)] <;> norm_num)
  --> s : |1 / 2 * Real.log ((1 + u) / (1 - u)) - ∑ i ∈ range 1, u ^ (2 * i + 1) / (2 * ↑i + 1)| ≤ 81e-10
  rw [show (1 + u) / (1 - u) = y / (2 ^ 23 * i) by rw [div_eq_iff (by linarith)]; simp only [u]; field_simp; rw [← c]; ring] at s
  --> s : |1 / 2 * Real.log (↑y / (2 ^ 23 * ↑i)) - ∑ i ∈ range 1, u ^ (2 * i + 1) / (2 * ↑i + 1)| ≤ 81e-10
  have t {a b : ℝ} (p : 0 < a) (q : 0 < b) (k : a ≤ (3e-8 + 1) * b) := (Real.log_le_sub_one_of_pos (div_pos p q)).trans (sub_le_iff_le_add.2 ((div_le_iff₀ q).2 k))
  --> t : ∀ {a b : ℝ}, 0 < a → 0 < b → a ≤ (3e-8 + 1) * b → Real.log (a / b) ≤ 3e-8
  replace t := And.intro (@t y (2 ^ 31 * x) y0 (by positivity) (by linarith)) (@t (2 ^ 31 * x) y (by positivity) y0 (by linarith))
  --> t : Real.log (↑y / (2 ^ 31 * x)) ≤ 3e-8 ∧ Real.log (2 ^ 31 * x / ↑y) ≤ 3e-8
  simp (disch := positivity) only [Real.log_div, Real.log_mul, Real.log_pow] at s t
  --> s : |1 / 2 * (Real.log ↑y - (↑23 * Real.log 2 + Real.log ↑i)) - …| ≤ 81e-10
  --> t : Real.log ↑y - (↑31 * Real.log 2 + Real.log x) ≤ 3e-8 ∧ ↑31 * Real.log 2 + Real.log x - Real.log ↑y ≤ 3e-8
  norm_num [abs_le] at a b s t ⊢
  --> a : 134217728 * Real.log ↑i ≤ ↑(p.log i) + 1 ∧ ↑(p.log i) ≤ 1 + 134217728 * Real.log ↑i
  --> b : ↑(r * 268435456 / (2 * y - r)) ≤ ↑r / (2 * ↑y - ↑r) * 268435456 ∧ ↑r / (2 * ↑y - ↑r) * 268435456 ≤ ↑(r * 268435456 / (2 * y - r)) + 1
  --> s : u ≤ 1 / 2 * (Real.log ↑y - (23 * Real.log 2 + Real.log ↑i)) + 81 / 10000000000 ∧ 1 / 2 * (Real.log ↑y - (23 * Real.log 2 + Real.log ↑i)) ≤ 81 / 10000000000 + u
  --> t : Real.log ↑y ≤ 3 / 100000000 + (31 * Real.log 2 + Real.log x) ∧ 31 * Real.log 2 + Real.log x ≤ 3 / 100000000 + Real.log ↑y
  --> ⊢ 134217728 * Real.log x ≤ … + 9 ∧ ↑(p.log i) + ↑(r * 268435456 / (2 * y - r)) ≤ 9 + 134217728 * Real.log x + 744261118
  constructor <;> linarith only [a.1, a.2, b.1, b.2, s.1, s.2, t.1, t.2, Real.log_two_gt_d9, Real.log_two_lt_d9]

#yield
theorem mix (A : Near 1 a U) (B : Near 1 b V) : Near 12 (p.mix a b - 2147483648) (U + V) := by
  wlog l : a ≤ b generalizing a b U V
  --> this : ∀ {a b : ℕ} {U V : ℝ}, Near 1 (↑a) U → Near 1 (↑b) V → a ≤ b → Near 12 (↑(p.mix a b) - 2147483648) (U + V)
  --> l : ¬a ≤ b
  · rw [add_comm, Base.mix, min_comm, add_comm a, ← Base.mix]; /-> ⊢ Near 12 (↑(p.mix b a) - 2147483648) (V + U) -/ exact this B A (by omega)
  --> l : a ≤ b
  obtain ⟨t, rfl⟩ := Nat.exists_eq_add_of_le l
  --> t : ℕ;  B : Near 1 (↑(a + t)) V;  l : a ≤ a + t  ⊢ Near 12 (↑(p.mix a (a + t)) - 2147483648) (U + V)
  have x0 := Real.exp_pos (-t / 2 ^ 27)
  --> x0 : 0 < exp (-↑t / 2 ^ 27)
  have x1 : exp (-t / 2 ^ 27) ≤ 1 := by simp [div_le_iff₀]
  have ⟨_, _⟩ := h.decay t; have ⟨_, _⟩ := cast_div (p.decay t) 2147483648
  --> left✝¹ : ↑(p.decay t) ≤ 2 ^ 62 * exp (-↑t / 2 ^ 27)
  --> right✝¹ : 2 ^ 62 * exp (-↑t / 2 ^ 27) ≤ ↑(p.decay t) + 8 * 2 ^ 31
  --> left✝ : ↑(p.decay t / 2147483648) ≤ ↑(p.decay t) / ↑2147483648
  --> right✝ : ↑(p.decay t) / ↑2147483648 ≤ ↑(p.decay t / 2147483648) + 1
  have k := h.ln (x := 1 + exp (-t / 2 ^ 27)) (y := 2147483648 + p.decay t / 2147483648) (by linarith) (by linarith) (by push_cast [abs_le] at *; /-> left✝ : ↑(p.decay t / 2147483648) ≤ ↑(p.decay t) / 2147483648;  right✝ : ↑(p.decay t) / 2147483648 ≤ ↑(p.decay t / 2147483648) + 1;  B : Near 1 (↑a + ↑t) V  ⊢ -64 ≤ 2147483648 + ↑(p.decay t / 2147483648) - 2 ^ 31 * (1 + exp (-↑t / 2 ^ 27)) ∧ 2147483648 + ↑(p.decay t / 2147483648) - 2 ^ 31 * (1 + exp (-↑t / 2 ^ 27)) ≤ 64 -/ constructor <;> linarith)
  --> k : |↑(p.ln (2147483648 + p.decay t / 2147483648)) - 744261118 - 2 ^ 27 * Real.log (1 + exp (-↑t / 2 ^ 27))| ≤ 9
  rw [Base.mix, min_eq_left l, show a + (a + t) - 2 * a = t by omega]
  --> ⊢ Near 12 (↑(a + 2891744766 - p.ln (2147483648 + p.decay t / 2147483648)) - 2147483648) (U + V)
  generalize p.ln _ = y at k
  --> y : ℕ;  k : |↑y - 744261118 - 2 ^ 27 * Real.log (1 + exp (-↑t / 2 ^ 27))| ≤ 9
  --> ⊢ Near 12 (↑(a + 2891744766 - y) - 2147483648) (U + V)
  have z := add_pos one_pos x0
  --> z : 0 < 1 + exp (-↑t / 2 ^ 27)
  rw [Nat.cast_sub (le_add_left (by rify; linarith [le_of_abs_le k, Real.log_le_self z.le])), ← mul_div_cancel₀ (U + V) z.ne']
  --> ⊢ Near 12 (↑(a + 2891744766) - ↑y - 2147483648) ((1 + exp (-↑t / 2 ^ 27)) * ((U + V) / (1 + exp (-↑t / 2 ^ 27))))
  refine .mul (e := 1) (l := a) ?_ z (by rw [← le_sub_iff_add_le']; push_cast [abs_le] at k ⊢; /-> k : -9 ≤ … ∧ ↑y - 744261118 - 2 ^ 27 * Real.log (1 + exp (-↑t / 2 ^ 27)) ≤ 9  ⊢ -(12 - 1) ≤ ↑a + 2891744766 - ↑y - 2147483648 - ↑a + 2 ^ 27 * Real.log (1 + exp (-↑t / 2 ^ 27)) ∧ ↑a + 2891744766 - ↑y - 2147483648 - ↑a + 2 ^ 27 * Real.log (1 + exp (-↑t / 2 ^ 27)) ≤ 12 - 1 -/ constructor <;> linarith only [k.1, k.2])
  --> ⊢ Near 1 (↑a) ((U + V) / (1 + exp (-↑t / 2 ^ 27)))
  rw [Near, le_div_iff₀ z, div_le_iff₀ z]
  --> ⊢ exp (-(↑a + 1) / 2 ^ 27) * (1 + exp (-↑t / 2 ^ 27)) ≤ U + V ∧ U + V ≤ exp (-(↑a - 1) / 2 ^ 27) * (1 + exp (-↑t / 2 ^ 27))
  constructor <;> [grw [← A.1, ← B.1]; grw [A.2, B.2]] <;> simp [mul_add, ← Real.exp_add] <;> linarith

#yield
end Base.Good

theorem Cfg.Valid.near {p : Cfg} (h : p.Valid n M) (g : p.Good) (a : i < M.size) (b : r < 4) (q : p.weight M (p.kid M i r) ≠ 0) :
    Near 12 (p.kid M i r + (p.shift M - 2147483648 - 2 ^ 27 * log ((1 - p.A / p.B) / 2)))
      (∑ x ∈ range (p.K n), M.mass x * mask (p.A / p.B) (p.K n) x (M.child i r)) := by
  have ⟨c, _, _, l, _⟩ := h.kid a b q
  --> c : M.child i r + 1 = 2 * M.pos i + r;  left✝¹ : M.org' ≤ M.child i r
  --> left✝ : M.child i r ≤ 65535 + M.org';  l : M.child i r < 2 * p.K n
  --> right✝ : ∀ j < M.size, M.child i r / 2 = M.pos j → M.pos j = M.pos i
  have ⟨A0, A1, o⟩ := g.odds
  --> A0 : 0 < p.A;  A1 : p.A < p.B;  o : |↑p.odds + 134217728 * log (↑p.A / (↑p.B - ↑p.A))| ≤ 1
  have B0 := A0.trans A1
  --> B0 : 0 < p.B
  have z : (0 : ℝ) < p.B - p.A := by simpa
  have m {j} (q : j < M.size) : Near 0 (M.lg j) (M.mass (M.pos j)) := by simp [Near, h.mass q]
  have u {e j} (q : j < M.size) (k : 1 ≤ e) : Near e (M.lg j) (M.mass (M.pos j)) := one_mul (M.mass _) ▸ (m q).mul one_pos (by simp; /-> e : ℝ;  j : ℕ;  q : j < M.size;  k : 1 ≤ e  ⊢ 0 ≤ e -/ linarith)
  have v {e j} (q : j < M.size) (k : 1 ≤ e) : Near e (M.lg j + p.odds : ℕ) (p.A / (p.B - p.A) * M.mass (M.pos j)) :=
    (m q).mul (by positivity) (by norm_num; /-> e : ℝ;  j : ℕ;  q : j < M.size;  k : 1 ≤ e  ⊢ |↑p.odds + 134217728 * log (↑p.A / (↑p.B - ↑p.A))| ≤ e -/ linarith)
  suffices k : Near 12 ((p.kid M i r + p.shift M : ℕ) - 2147483648) (M.mass (M.child i r / 2) + p.A / (p.B - p.A) * M.mass (other (p.K n) (M.child i r))) by
    --> k : Near 12 (↑(p.kid M i r + p.shift M) - 2147483648) (M.mass (M.child i r / 2) + ↑p.A / (↑p.B - ↑p.A) * M.mass (other (p.K n) (M.child i r)))
    convert k.mul (x := (1 - p.A / p.B) / 2) (by simpa [div_lt_one, B0]) _ using 1
    --> ⊢ ∑ x ∈ range (p.K n), … = (1 - ↑p.A / ↑p.B) / 2 * (M.mass (M.child i r / 2) + ↑p.A / (↑p.B - ↑p.A) * M.mass (other (p.K n) (M.child i r)))
    · simp [mask, mul_add, sum_add_distrib, Nat.div_lt_of_lt_mul l, show other _ (M.child i r) < p.K n from min_lt_of_right_lt (Nat.sub_one_lt_of_lt (h.sorted i a).1)]; /-> ⊢ M.mass (M.child i r / 2) * ((1 - ↑p.A / ↑p.B) / 2) + … * (↑p.A / ↑p.B / 2) = (1 - ↑p.A / ↑p.B) / 2 * M.mass (M.child i r / 2) + (1 - ↑p.A / ↑p.B) / 2 * (↑p.A / (↑p.B - ↑p.A) * M.mass (other (p.K n) (M.child i r))) -/ field
    --> ⊢ 12 + |↑(p.kid M i r) + … - (↑(p.kid M i r + p.shift M) - 2147483648) + 2 ^ 27 * log ((1 - ↑p.A / ↑p.B) / 2)| ≤ 12
    · simp; /-> ⊢ … - (↑(p.kid M i r) + ↑(p.shift M) - 2147483648) + … = 0 -/ ring
  replace q := (weight_ne q).1
  --> q : 0 < p.kid M i r
  have t := (h.sorted i a).1
  --> t : M.pos i < p.K n
  simq only [Base.kid, h.1, if_neg (show ¬(M.child i r < M.org' ∨ M.org' + 65535 < M.child i r) by omega)] at q ⊢
  --> q : 0 < (if M.has i (min (M.pos i + r / 2 * 2 - 1) (p.K n - 1)) then if r % 3 = 0 then 0 else p.mix (M.lg i) (M.lg (M.near i (min (M.pos i + r / 2 * 2 - 1) (p.K n - 1))) + p.odds) else M.lg i + 2147483648 + (1 - r % 3) * p.odds) - p.shift M
  --> ⊢ Near 12 (↑((if M.has i (min (M.pos i + r / 2 * 2 - 1) (p.K n - 1)) then if r % 3 = 0 then 0 else p.mix (M.lg i) (M.lg (M.near i (min (M.pos i + r / 2 * 2 - 1) (p.K n - 1))) + p.odds) else M.lg i + 2147483648 + (1 - r % 3) * p.odds) - p.shift M + p.shift M) - 2147483648) …
  generalize e : min _ (p.K n - 1) = y at q
  --> y : ℕ;  e : min (M.pos i + r / 2 * 2 - 1) (p.K n - 1) = y
  --> q : 0 < (if M.has i y then if r % 3 = 0 then 0 else p.mix (M.lg i) (M.lg (M.near i y) + p.odds) else …) - p.shift M
  --> ⊢ Near 12 (↑((if M.has i y then if r % 3 = 0 then 0 else p.mix (M.lg i) (M.lg (M.near i y) + p.odds) else …) - p.shift M + p.shift M) - 2147483648) …
  rw [Nat.sub_add_cancel (by omega)]
  --> ⊢ Near 12 (↑… - 2147483648) …
  have : ¬M.has i y → M.mass y = 0 := Not.imp_symm fun k => (mass_ne.1 k).elim fun j k => k.2 ▸ h.has a k.1 (by omega)
  obtain ⟨r, e, f⟩ | ⟨r, e, f⟩ : r % 3 = 0 ∧ M.child i r / 2 = y ∧ other (p.K n) (M.child i r) = M.pos i ∨
      0 < r % 3 ∧ M.child i r / 2 = M.pos i ∧ other (p.K n) (M.child i r) = y := by clear * - e c l t b; unfold other; /-> ⊢ r % 3 = 0 ∧ M.child i r / 2 = y ∧ min (M.child i r / 2 + 2 * (M.child i r % 2) - 1) (p.K n - 1) = M.pos i ∨ 0 < r % 3 ∧ M.child i r / 2 = M.pos i ∧ min (M.child i r / 2 + 2 * (M.child i r % 2) - 1) (p.K n - 1) = y -/ interval_cases r <;> omega
  --> ⊢ Near 12 (↑(if M.has i y then if r✝ % 3 = 0 then 0 else … else M.lg i + 2147483648 + (1 - r✝ % 3) * p.odds) - 2147483648) (M.mass (M.child i r✝ / 2) + ↑p.A / (↑p.B - ↑p.A) * M.mass (other (p.K n) (M.child i r✝)))
  all_goals rw [e, f]; by_cases k : M.has i y <;> [rw [if_pos k] at q ⊢; rw [if_neg k, this k]]
  --> q : 0 < (if r✝ % 3 = 0 then 0 else p.mix (M.lg i) (M.lg (M.near i y) + p.odds)) - p.shift M
  --> k : M.has i y
  --> ⊢ Near 12 (↑(if r✝ % 3 = 0 then 0 else …) - 2147483648) (M.mass y + ↑p.A / (↑p.B - ↑p.A) * M.mass (M.pos i))
  · simp [r] at q
  --> k : ¬M.has i y
  --> ⊢ Near 12 (↑(M.lg i + 2147483648 + (1 - r✝ % 3) * p.odds) - 2147483648) (0 + ↑p.A / (↑p.B - ↑p.A) * M.mass (M.pos i))
  · convert v a (e := 12) (by simp) using 1 <;> simp [r]; /-> ⊢ ↑(M.lg i) + 2147483648 + ↑p.odds - 2147483648 = ↑(M.lg i) + ↑p.odds -/ ring
  --> q : 0 < (if r✝ % 3 = 0 then 0 else p.mix (M.lg i) (M.lg (M.near i y) + p.odds)) - p.shift M
  --> r : 0 < r✝ % 3;  e : M.child i r✝ / 2 = M.pos i;  f : other (p.K n) (M.child i r✝) = y;  k : M.has i y
  --> ⊢ Near 12 (↑(if r✝ % 3 = 0 then 0 else …) - 2147483648) (M.mass (M.pos i) + ↑p.A / (↑p.B - ↑p.A) * M.mass y)
  · simpa only [r.ne', k.2, if_false] using g.mix (u a le_rfl) (v k.1 le_rfl)
  --> r : 0 < r✝ % 3;  e : M.child i r✝ / 2 = M.pos i;  f : other (p.K n) (M.child i r✝) = y
  --> k : ¬M.has i y
  --> ⊢ Near 12 (↑(M.lg i + 2147483648 + (1 - r✝ % 3) * p.odds) - 2147483648) (M.mass (M.pos i) + ↑p.A / (↑p.B - ↑p.A) * 0)
  · simpa [Nat.sub_eq_zero_of_le r] using u a (by simp)

#yield
end Lo.Mach

end
end

section -- Lo.Like



/-! One atom's likelihood and sampler, in fixed point. -/

noncomputable section
namespace Lo.Mach
set_option maxHeartbeats 400000
set_option maxRecDepth 512
open Tr Finset Matrix Chance Dice Test
open Real (exp)

variable {D a c j k n u Z : ℕ} {M : Mem} {R : Rand}

theorem dot_le {x y : Fin D → ℤ} {B} (h : D ≤ 48) (a : ∀ i, |x i| ≤ 2048) (b : ∀ i, |y i| ≤ B) : |x ⬝ᵥ y| ≤ 48 * (2048 * |B|) := by
  grw [dotProduct, abs_sum_le_sum_abs]; simp only [abs_mul]; /-> ⊢ ∑ x_1, |x x_1| * |y x_1| ≤ 48 * (2048 * |B|) -/ grw [a, b, sum_const, card_fin, nsmul_eq_mul, ← show (D : ℤ) ≤ 48 by omega, ← le_abs_self]

#yield
theorem det_near {A B P : ℕ} {a b x : ℝ} (ea : A = 2 ^ 34 * a) (eb : B = 2 ^ 34 * b) (ex : P = 2 ^ 34 * x) (a3 : a ≤ 3) (b3 : b ≤ 3)
    (h : x ^ 2 ≤ a * b) : let d := (1 + a) * (1 + b) - x * x
    1 ≤ d ∧ d ≤ 16 ∧ |(((A / 32 + 536870912) * (B / 32 + 536870912) - P / 32 * (P / 32)) / 134217728 : ℕ) - 2 ^ 31 * d| ≤ 64 := by
  intro d
  --> d : ℝ
  --> ⊢ 1 ≤ d ∧ d ≤ 16 ∧ |↑(((A / 32 + 536870912) * (B / 32 + 536870912) - P / 32 * (P / 32)) / 134217728) - 2 ^ 31 * d| ≤ 64
  have a0 : 0 ≤ a := by linarith [A.cast_nonneg (α := ℝ)]
  have b0 : 0 ≤ b := by linarith [B.cast_nonneg (α := ℝ)]
  have ab := mul_le_mul a3 b3 b0 (by simp)
  --> ab : a * b ≤ 3 * 3
  have x3 : |x| ≤ 3 := abs_le_of_sq_le_sq (by linarith) (by simp)
  refine ⟨by linarith, by linarith [sq_nonneg x], ?_⟩
  --> ⊢ |↑(((A / 32 + 536870912) * (B / 32 + 536870912) - P / 32 * (P / 32)) / 134217728) - 2 ^ 31 * d| ≤ 64
  have r {A : ℕ} {a c : ℝ} (e : A = 2 ^ 34 * a - 32 * c) : |(A / 32 : ℕ) + c - 2 ^ 29 * a| ≤ 1 := by
    have := cast_div A 32; clear * - this e; /-> this : ↑(A / 32) ≤ ↑A / ↑32 ∧ ↑A / ↑32 ≤ ↑(A / 32) + 1 -/ grind
  have m {A B a b : ℝ} (p : |A - 2 ^ 29 * a| ≤ 1) (q : |B - 2 ^ 29 * b| ≤ 1) : |A * B - 2 ^ 58 * (a * b)| ≤ 2 ^ 29 * (|a| + |b|) + 1 := by
    grw [show A * B - _ = 2 ^ 29 * (a * (B - 2 ^ 29 * b) + b * (A - 2 ^ 29 * a)) + (A - 2 ^ 29 * a) * (B - 2 ^ 29 * b) by ring,
      abs_add_le, abs_mul, abs_add_le, abs_mul, abs_mul, abs_mul, p, q]; /-> ⊢ |2 ^ 29| * (|a| * 1 + |b| * 1) + 1 * 1 ≤ 2 ^ 29 * (|a| + |b|) + 1 -/ norm_num
  have u := m (@r A (a + 1) 536870912 (by linarith)) (@r B (b + 1) 536870912 (by linarith))
  --> u : |(↑(A / 32) + 536870912) * (↑(B / 32) + 536870912) - 2 ^ 58 * ((a + 1) * (b + 1))| ≤ 2 ^ 29 * (|a + 1| + |b + 1|) + 1
  replace r := @r P x 0 (by linarith)
  --> r : |↑(P / 32) + 0 - 2 ^ 29 * x| ≤ 1
  have v := abs_le.1 (m r r)
  --> v : -(2 ^ 29 * (|x| + |x|) + 1) ≤ (↑(P / 32) + 0) * (↑(P / 32) + 0) - 2 ^ 58 * (x * x) ∧ (↑(P / 32) + 0) * (↑(P / 32) + 0) - 2 ^ 58 * (x * x) ≤ 2 ^ 29 * (|x| + |x|) + 1
  rw [abs_of_pos (a := a + 1) (by positivity), abs_of_pos (a := b + 1) (by positivity), abs_le] at u
  --> u : -(2 ^ 29 * (a + 1 + (b + 1)) + 1) ≤ … ∧ (↑(A / 32) + 536870912) * (↑(B / 32) + 536870912) - 2 ^ 58 * ((a + 1) * (b + 1)) ≤ 2 ^ 29 * (a + 1 + (b + 1)) + 1
  generalize P / 32 = P, A / 32 = A, B / 32 = B at v u
  --> ea : ↑A✝ = 2 ^ 34 * a;  eb : ↑B✝ = 2 ^ 34 * b;  ex : ↑P✝ = 2 ^ 34 * x
  --> r : |↑(P✝ / 32) + 0 - 2 ^ 29 * x| ≤ 1
  --> v : -(2 ^ 29 * (|x| + |x|) + 1) ≤ (↑P + 0) * (↑P + 0) - 2 ^ 58 * (x * x) ∧ (↑P + 0) * (↑P + 0) - 2 ^ 58 * (x * x) ≤ 2 ^ 29 * (|x| + |x|) + 1
  --> u : -(2 ^ 29 * (a + 1 + (b + 1)) + 1) ≤ (↑A + 536870912) * (↑B + 536870912) - 2 ^ 58 * ((a + 1) * (b + 1)) ∧ (↑A + 536870912) * (↑B + 536870912) - 2 ^ 58 * ((a + 1) * (b + 1)) ≤ 2 ^ 29 * (a + 1 + (b + 1)) + 1
  --> ⊢ |↑(((A + 536870912) * (B + 536870912) - P * P) / 134217728) - 2 ^ 31 * d| ≤ 64
  have w := cast_div ((A + 536870912) * (B + 536870912) - P * P) 134217728
  --> w : ↑(((A + 536870912) * (B + 536870912) - P * P) / 134217728) ≤ ↑((A + 536870912) * (B + 536870912) - P * P) / ↑134217728 ∧ ↑((A + 536870912) * (B + 536870912) - P * P) / ↑134217728 ≤ ↑(((A + 536870912) * (B + 536870912) - P * P) / 134217728) + 1
  generalize _ / 134217728 = y at w
  --> y : ℕ;  w : ↑y ≤ … ∧ … ≤ ↑y + 1  ⊢ |↑y - 2 ^ 31 * d| ≤ 64
  rw [Nat.cast_sub (by rify; linarith [u.1, v.2])] at w
  --> w : ↑y ≤ (↑((A + 536870912) * (B + 536870912)) - ↑(P * P)) / ↑134217728 ∧ (↑((A + 536870912) * (B + 536870912)) - ↑(P * P)) / ↑134217728 ≤ ↑y + 1
  push_cast at w
  --> w : ↑y ≤ ((↑A + 536870912) * (↑B + 536870912) - ↑P * ↑P) / 134217728 ∧ ((↑A + 536870912) * (↑B + 536870912) - ↑P * ↑P) / 134217728 ≤ ↑y + 1
  rw [abs_le]; /-> ⊢ -64 ≤ ↑y - 2 ^ 31 * d ∧ ↑y - 2 ^ 31 * d ≤ 64 -/ constructor <;> linarith [u.1, u.2, v.1, v.2, w.1, w.2]

#yield
namespace Law
variable (A : Law D) {y : Fin D → ℤ}

def U : Matrix (Fin D) (Fin 2) ℝ := fun a c => A.gain c / 256 * A.v c a

theorem le' (c a) : |A.V c a| ≤ 8192 := (A.le c a).trans (by simp)

#yield
variable (h : D ≤ 48)
include h

theorem ip_eq (c) (b : ∀ i, |y i| ≤ 8192) : ip (A.V c) y = 2147483648 + A.V c ⬝ᵥ y ∧ size (ip (A.V c) y) = |A.V c ⬝ᵥ y| ∧ ip (A.V c) y < 3 * 2 ^ 30 := by
  have := abs_le.1 (dot_le h (A.le c) b)
  --> this : -(48 * (2048 * |8192|)) ≤ A.V c ⬝ᵥ y ∧ A.V c ⬝ᵥ y ≤ 48 * (2048 * |8192|)
  simp only [size, ip, abs_eq_max_neg] at this ⊢; /-> this : -(48 * (2048 * max 8192 (-8192))) ≤ A.V c ⬝ᵥ y ∧ A.V c ⬝ᵥ y ≤ 48 * (2048 * max 8192 (-8192))  ⊢ ↑(2147483648 + A.V c ⬝ᵥ y).toNat = 2147483648 + A.V c ⬝ᵥ y ∧ ↑(max (2147483648 + A.V c ⬝ᵥ y).toNat (4294967296 - (2147483648 + A.V c ⬝ᵥ y).toNat) % 2147483648) = max (A.V c ⬝ᵥ y) (-(A.V c ⬝ᵥ y)) ∧ (2147483648 + A.V c ⬝ᵥ y).toNat < 3 * 2 ^ 30 -/ omega

#yield
theorem norm_eq (c) : A.gram.norm c = A.V c ⬝ᵥ A.V c ∧ A.gram.norm c < 268435456 := by
  have := le_of_abs_le (dot_le h (A.le c) (A.le c)); have := dotProduct_self_star_nonneg (A.V c)
  --> this✝ : A.V c ⬝ᵥ A.V c ≤ 48 * (2048 * |2048|);  this : 0 ≤ A.V c ⬝ᵥ star (A.V c)
  simp only [gram, dotProduct, sq, star_trivial, Nat.abs_ofNat] at *; /-> this✝ : ∑ i, A.V c i * A.V c i ≤ 48 * (2048 * 2048);  this : 0 ≤ ∑ x, A.V c x * A.V c x  ⊢ ↑(∑ x, A.V c x * A.V c x).toNat = ∑ i, A.V c i * A.V c i ∧ (∑ x, A.V c x * A.V c x).toNat < 268435456 -/ omega

#yield
omit h in theorem cast (c) : (A.V c ⬝ᵥ y : ℤ) = 2 ^ 18 * A.v c ⬝ᵥ pt (1 / 512) y := by simp [dotProduct, v, pt, mul_sum]; /-> ⊢ ∑ x, ↑(A.V c x) * ↑(y x) = ∑ i, 2 ^ 18 * (512⁻¹ * ↑(A.V c i) * (512⁻¹ * ↑(y i))) -/ ring_nf

#yield
omit h in theorem cols (c d : Fin 2) : A.gain c * A.gain d * (A.V d ⬝ᵥ A.V c : ℤ) = 2 ^ 34 * ∑ a, A.U a c * A.U a d := by
  rw [A.cast]; simp only [dotProduct, U, ← v.eq_1, mul_sum]; /-> ⊢ ∑ i, ↑(A.gain ↑c) * ↑(A.gain ↑d) * (2 ^ 18 * (A.v (↑d) i * A.v (↑c) i)) = ∑ i, 2 ^ 34 * (↑(A.gain ↑c) / 256 * A.v (↑c) i * (↑(A.gain ↑d) / 256 * A.v (↑d) i)) -/ exact sum_congr rfl fun _ _ => by ring

#yield
theorem diag (c : Fin 2) : (A.gain c * A.gain c * A.gram.norm c : ℕ) = 2 ^ 34 * ∑ a, A.U a c ^ 2 := by simp [sq, ← cols, ← (A.norm_eq h c).1]

#yield
theorem abs_eq {B x : ℝ} (b : ∀ i, |y i| ≤ 8192) (e : k * (A.V c ⬝ᵥ y : ℤ) = B * x) (p : 0 ≤ B) : (k * size (ip (A.V c) y) : ℕ) = B * |x| := by
  simpa [abs_of_nonneg p, ← Int.cast_abs, ← (A.ip_eq h c b).2.1] using congrArg abs e

#yield
theorem norm (c) : ∑ a, A.U a c ^ 2 ≤ 3 := by
  have : A.gain c * A.gain c * A.gram.norm c < 51539607552 := by
    rw [gain, limit, square]; /-> ⊢ (A.g ↑c * if A.g ↑c % 4096 * (A.g ↑c % 4096) * A.gram.norm ↑c < 51539607552 then 1 else 0) % 4096 * ((A.g ↑c * if A.g ↑c % 4096 * (A.g ↑c % 4096) * A.gram.norm ↑c < 51539607552 then 1 else 0) % 4096) * A.gram.norm ↑c < 51539607552 -/ split <;> simp only [mul_one, mul_zero, Nat.zero_mod] <;> omega
  rw [← Nat.cast_lt (α := ℝ), A.diag h] at this; push_cast at this; /-> this : 2 ^ 34 * ∑ a, A.U a c ^ 2 < 51539607552 -/ linarith

#yield
theorem norms : ∑ c, ∑ a, A.U a c ^ 2 ≤ 6 := by grw [A.norm h]; /-> ⊢ ∑ c, 3 ≤ 6 -/ norm_num

#yield
theorem det : let x := (1 + A.Uᵀ * A.U).det; 1 ≤ x ∧ x ≤ 16 ∧ |(A.gram.det A.gain : ℝ) - 2 ^ 31 * x| ≤ 64 := by
  have e : (1 + A.Uᵀ * A.U).det = (1 + ∑ a, A.U a 0 ^ 2) * (1 + ∑ a, A.U a 1 ^ 2) - |∑ a, A.U a 0 * A.U a 1| * |∑ a, A.U a 0 * A.U a 1| := by
    simp [det_fin_two, mul_apply, sq, mul_comm]
  simq only [Gram.det, square, e]
  exact det_near (A.diag h 0) (A.diag h 1) (A.abs_eq h (A.le' 0) (by rw [Nat.cast_mul]; exact A.cols 0 1) (by simp)) (A.norm h 0) (A.norm h 1)
    ((sq_abs _).trans_le (sum_mul_sq_le_sq_mul_sq ..))

#yield
theorem bend (b : ∀ i, |y i| ≤ 8192) : let w := pt (1 / 512) y ᵥ* A.U; min (bend A.gain (fun c => ip (A.V c) y) : ℝ) (2 ^ 62) = min (2 ^ 52 * w ⬝ᵥ w) (2 ^ 62) := by
  intro w
  --> w : Fin 2 → ℝ
  --> ⊢ min (↑(Mach.bend A.gain fun c => ip (A.V c) y)) (2 ^ 62) = min (2 ^ 52 * w ⬝ᵥ w) (2 ^ 62)
  have e (c : Fin 2) : square (min (A.gain c * size (ip (A.V c) y)) 2147483648) = min (2 ^ 52 * w c ^ 2 : ℝ) (2 ^ 62) := by
    rw [square, Nat.cast_mul, Nat.cast_min, A.abs_eq h (B := 2 ^ 26) (x := w c) b _ (by simp), ← sq_abs (w c)]
    --> ⊢ min (2 ^ 26 * |w c|) ↑2147483648 * min (2 ^ 26 * |w c|) ↑2147483648 = min (2 ^ 52 * |w c| ^ 2) (2 ^ 62)
    · push_cast [min_def]; /-> ⊢ ((if 2 ^ 26 * |w c| ≤ 2147483648 then 2 ^ 26 * |w c| else 2147483648) * if 2 ^ 26 * |w c| ≤ 2147483648 then 2 ^ 26 * |w c| else 2147483648) = if 2 ^ 52 * |w c| ^ 2 ≤ 2 ^ 62 then 2 ^ 52 * |w c| ^ 2 else 2 ^ 62 -/ split_ifs <;> nlinarith [abs_nonneg (w c)]
    --> ⊢ ↑(A.gain ↑c) * ↑(A.V ↑c ⬝ᵥ y) = 2 ^ 26 * w c
    rw [show w c = A.gain c / 256 * _ ⬝ᵥ A.v c from dotProduct_smul (A.gain c / 256 : ℝ) _ (A.v c), cast, dotProduct_comm]; /-> ⊢ ↑(A.gain ↑c) * (2 ^ 18 * pt (1 / 512) y ⬝ᵥ A.v ↑c) = 2 ^ 26 * (↑(A.gain ↑c) / 256 * pt (1 / 512) y ⬝ᵥ A.v ↑c) -/ ring
  simq only [Mach.bend, usum_eq, sum_range, Nat.cast_sum, e, dotProduct, mul_sum, ← sq]
  --> ⊢ min (∑ x, min (2 ^ 52 * w x ^ 2) (2 ^ 62)) (2 ^ 62) = min (∑ i, 2 ^ 52 * w i ^ 2) (2 ^ 62)
  have (a b c : ℝ) (p : 0 ≤ a) (q : 0 ≤ b) (r : 0 ≤ c) : min (min a c + min b c) c = min (a + b) c := by clear * - p q r; grind
  simp only [Fin.sum_univ_two]; /-> ⊢ min (min (2 ^ 52 * w 0 ^ 2) (2 ^ 62) + min (2 ^ 52 * w 1 ^ 2) (2 ^ 62)) (2 ^ 62) = min (2 ^ 52 * w 0 ^ 2 + 2 ^ 52 * w 1 ^ 2) (2 ^ 62) -/ apply this <;> positivity

#yield
theorem half (b : ∀ i, |y i| ≤ 8192) (e : (a - k : ℤ) = 9223372039002259456 + (A.V 0 ⬝ᵥ y + 4294967296 * A.V 1 ⬝ᵥ y)) (v : ∀ c, A.V (c + 1) = A.V 1) :
    half (a - k) = fun c => ip (A.V c) y := by
  have ⟨p, _, q⟩ := A.ip_eq h 0 b; have r := (A.ip_eq h 1 b).1
  --> p : ↑(ip (A.V 0) y) = 2147483648 + A.V 0 ⬝ᵥ y;  left✝ : ↑(size (ip (A.V 0) y)) = |A.V 0 ⬝ᵥ y|
  --> q : ip (A.V 0) y < 3 * 2 ^ 30;  r : ↑(ip (A.V 1) y) = 2147483648 + A.V 1 ⬝ᵥ y
  have := (Nat.div_mod_unique (a := a - k) (c := ip (A.V 0) y) (d := ip (A.V 1) y) (b := 4294967296) (by simp)).2 (by omega)
  --> this : (a - k) / 4294967296 = ip (A.V 1) y ∧ (a - k) % 4294967296 = ip (A.V 0) y
  ext (_ | c) <;> simq [Mach.half, this]; /-> c : ℕ  ⊢ ip (A.V 1) y = ip (A.V (c + 1)) y -/ rw [v c]

#yield
end Law

theorem sumsMod_eq (f) : sumsMod n f k = if k ≤ 2 then (∑ a ∈ range n, f a k) % 13835058055282163712 else ∑ a ∈ range n, f a k := by
  by_cases c : k ≤ 2 <;> induction n <;> simp_all [sumsMod, iter_succ, sum_range_succ, -not_le]

#yield
theorem resid_le {z φ v : Fin D → ℤ} (a : ∀ i, |z i| ≤ 4096) (b : ∀ i, |φ i| ≤ 2048) (c : ∀ i, |v i| ≤ 2048) (i) : |((if k = 0 then z else -z) + φ - v) i| ≤ 8192 := by
  have := a i; have := b i; have := c i; /-> this✝¹ : |z i| ≤ 4096;  this✝ : |φ i| ≤ 2048;  this : |v i| ≤ 2048 -/ split <;> simp only [abs_le, Pi.sub_apply, Pi.add_apply, Pi.neg_apply] at * <;> omega

#yield
namespace Atom
variable (A : Atom)

theorem digit_le : A.digit c a k ≤ if c = 0 then 4095 else 1023 := by simq [digit]; /-> ⊢ (if c = 0 then A.φ a k % 4096 else A.χ a k % 1024) ≤ if c = 0 then 4095 else 1023 -/ split <;> omega

#yield
theorem vec_lt : A.vec n c a < 4096 := by simq [vec, coord, digit]; /-> ⊢ (if a < n then (if c = 0 then A.φ (a / 3) (a % 3) % 4096 else A.χ (a / 3) (a % 3) % 1024) + if c = 0 then 0 else 1536 else 2048) < 4096 -/ split_ifs <;> omega

#yield
def law (D n : ℕ) : Law D := ⟨fun c a => A.vec n c a - 2048, A.gain, fun c a => by have := @vec_lt a c n A; rw [abs_le]; /-> this : A.vec n c ↑a < 4096  ⊢ -2048 ≤ ↑(A.vec n c ↑a) - 2048 ∧ ↑(A.vec n c ↑a) - 2048 ≤ 2048 -/ omega⟩

theorem dots_sum {y : ℕ → ℕ → ℕ} (h : A.norm = A.squares) (N : n ≤ 48 ∧ 3 ∣ n) (b : ∀ i a, y i a ≤ 65535) : let s := A.dots n y
    (∀ i, s.total i = ∑ a ∈ range n, y (min i 1) a) ∧ s.norm = (∑ a ∈ range n, (A.coord 1 a - 512 : ℤ) ^ 2).toNat ∧ ∀ i < 3, (s.plus i - s.minus i : ℤ) =
      ∑ a ∈ range n, (A.coord 0 a + 4294967296 * A.coord 1 a - 2199023257600 : ℤ) * ((if i = 0 then A.coord 0 a else y (i - 1) a) - (2048 * (1 + i % 2) : ℕ)) := by
  have l {f : ℕ → ℕ} {B} (m) (b : ∀ a, f a ≤ B) (q : 48 * B < m) : (∑ a ∈ range n, f a) % m = ∑ a ∈ range n, f a :=
    Nat.mod_eq_of_lt (by grw [b, sum_const, card_range, smul_eq_mul, N.1]; /-> f : ℕ → ℕ;  B m : ℕ;  b : ∀ (a : ℕ), f a ≤ B;  q : 48 * B < m  ⊢ 48 * B < m -/ exact q)
  have x (a) : A.coord 0 a ≤ 4095 := A.digit_le
  obtain ⟨X, e⟩ : ∃ X : ℕ → ℕ, ∀ a, A.coord 0 a + 4294967296 * A.coord 1 a = X a := ⟨_, fun _ => rfl⟩
  have q (a) : X a < 4398046511104 := by have := x a; have : A.coord 1 a ≤ 1023 := A.digit_le; rw [← e]; /-> ⊢ A.coord 0 a + 4294967296 * A.coord 1 a < 4398046511104 -/ omega
  have S := (Nat.div_mod_unique (a := ∑ a ∈ range n, X a) (d := ∑ a ∈ range n, A.coord 1 a) (by simp)).2
    ⟨by simp only [mul_sum, ← sum_add_distrib, e], (l 4294967296 x (by simp)).symm.trans_lt (Nat.mod_lt _ (by simp))⟩
  --> S : (∑ a ∈ range n, X a) / 4294967296 = ∑ a ∈ range n, A.coord 1 a ∧ (∑ a ∈ range n, X a) % 4294967296 = ∑ a ∈ range n, A.coord 0 a
  have Q : (∑ a ∈ range n, if a % 3 = 0 then A.norm (a / 3) else 0) = ∑ a ∈ range n, A.coord 1 a ^ 2 := by
    obtain ⟨-, n, rfl⟩ := N
    --> l : ∀ {f : ℕ → ℕ} {B : ℕ} (m : ℕ), (∀ (a : ℕ), f a ≤ B) → 48 * B < m → (∑ a ∈ range (3 * n), f a) % m = ∑ a ∈ range (3 * n), f a
    --> S : (∑ a ∈ range (3 * n), X a) / 4294967296 = ∑ a ∈ range (3 * n), A.coord 1 a ∧ (∑ a ∈ range (3 * n), X a) % 4294967296 = ∑ a ∈ range (3 * n), A.coord 0 a
    --> ⊢ (∑ a ∈ range (3 * n), if a % 3 = 0 then A.norm (a / 3) else 0) = ∑ a ∈ range (3 * n), A.coord 1 a ^ 2
    clear * - h; induction n <;> simp_all [mul_add, sum_range_succ, squares, coord, Nat.mul_add_div, sq, add_assoc]
  have P {f : ℕ → ℕ} (b : ∀ a, f a ≤ 65535) := l 13835058055282163712 (fun a => Nat.mul_le_mul (q a).le (b a)) (by simp)
  --> P : ∀ {f : ℕ → ℕ}, (∀ (a : ℕ), f a ≤ 65535) → (∑ a ∈ range n, X a * f a) % 13835058055282163712 = ∑ a ∈ range n, X a * f a
  refine ⟨fun i => ?_, ?_, fun i _ => ?_⟩
  --> i : ℕ  ⊢ (A.dots n y).total i = ∑ a ∈ range n, y (min i 1) a
  · cases i <;> simq [dots, sumsMod_eq]
  --> ⊢ (A.dots n y).norm = (∑ a ∈ range n, (↑(A.coord 1 a) - 512) ^ 2).toNat
  · simq [dots, sumsMod_eq, e, Nat.mod_eq_of_lt (q _), l _ (q · |>.le), half, S, Q]
    --> ⊢ ∑ a ∈ range n, A.coord 1 a ^ 2 + 262144 * n - 1024 * ∑ a ∈ range n, A.coord 1 a = …
    rw [← Int.toNat_sub]; /-> ⊢ (↑(∑ a ∈ range n, A.coord 1 a ^ 2 + 262144 * n) - ↑(1024 * ∑ a ∈ range n, A.coord 1 a)).toNat = … -/ exact congrArg _ (by simp [sub_sq, sum_add_distrib, ← mul_sum, ← sum_mul]; /-> ⊢ ∑ x ∈ range n, ↑(A.coord 1 x) ^ 2 + 262144 * ↑n - 1024 * ∑ x ∈ range n, ↑(A.coord 1 x) = ∑ x ∈ range n, ↑(A.coord 1 x) ^ 2 - (2 * ∑ i ∈ range n, ↑(A.coord 1 i)) * 512 + ↑n * 262144 -/ ring)
  --> i : ℕ;  x✝ : i < 3  ⊢ ↑((A.dots n y).plus i) - ↑((A.dots n y).minus i) = …
  have e' (a) : (A.coord 0 a + 4294967296 * A.coord 1 a : ℤ) = X a := mod_cast e a
  interval_cases i <;> simq [dots, Dots.minus, sumsMod_eq, e, e', Nat.mod_eq_of_lt (q _), l _ (q · |>.le), half, S, l _ x, l _ (b _), P (b _), P (x · |>.trans (by simp)),
    sub_mul, mul_sub, ← mul_sum, ← sum_mul] <;> ring

#yield
theorem dots_eq {y : ℕ → ℕ → ℕ} {z : Fin D → ℤ} (h : A.norm = A.squares) (N : D ≤ 48) (l : n ≤ D ∧ 3 ∣ n) (b : ∀ i a, y i a ≤ 65535) (Z : ∀ a, |z a| ≤ 4096)
    (e : ∀ a : Fin D, a < n → z a = y 0 a - 4096) : let s := A.dots n y; let V := (A.law D n).V
    s.gram = (A.law D n).gram ∧ s.dot 1 = (fun c => ip (V c) z) ∧ ∀ φ : Fin D → ℤ, (∀ a, |φ a| ≤ 2048) → (∀ a : Fin D, a < n → φ a = y 1 a - 2048) →
      ∀ i, s.resid i = fun c => ip (V c) ((if i = 0 then z else -z) + φ - V 0) := by
  obtain ⟨-, Q, S⟩ := A.dots_sum h (l.imp_left (·.trans N)) b
  --> Q : (A.dots n y).norm = (∑ a ∈ range n, (↑(A.coord 1 a) - 512) ^ 2).toNat
  --> S : ∀ i < 3, ↑((A.dots n y).plus i) - ↑((A.dots n y).minus i) = ∑ a ∈ range n, (↑(A.coord 0 a) + 4294967296 * ↑(A.coord 1 a) - 2199023257600) * (↑(if i = 0 then A.coord 0 a else y (i - 1) a) - ↑(2048 * (1 + i % 2)))
  generalize A.dots n y = s at Q S
  --> s : Dots;  Q : s.norm = (∑ a ∈ range n, (↑(A.coord 1 a) - 512) ^ 2).toNat
  --> S : ∀ i < 3, ↑(s.plus i) - ↑(s.minus i) = …  ⊢ let s := s; …
  have r {f : ℕ → ℤ} {g : Fin D → ℤ} (e : ∀ a, g a = if a < n then f a else 0) : ∑ a ∈ range n, f a = ∑ a, g a := by
    rw [show range n = (range D).filter (· < n) by clear * - l; grind, sum_filter, sum_range, funext e]
  set L := A.law D n
  --> ⊢ let s := s; let V := L.V; s.gram = L.gram ∧ …
  replace S (i) (q : i < 3) (Y : Fin D → ℤ) (e : ∀ a : Fin D, a < n → Y a = (if i = 0 then A.coord 0 a else y (i - 1) a) - (2048 * (1 + i % 2) : ℕ)) :
      (s.plus i - s.minus i : ℤ) = L.V 0 ⬝ᵥ Y + 4294967296 * L.V 1 ⬝ᵥ Y := by
    rw [S i q, dotProduct, dotProduct, mul_sum, ← sum_add_distrib]
    --> ⊢ ∑ a ∈ range n, (↑(A.coord 0 a) + 4294967296 * ↑(A.coord 1 a) - 2199023257600) * (↑(if i = 0 then A.coord 0 a else y (i - 1) a) - ↑(2048 * (1 + i % 2))) = ∑ x, (L.V 0 x * Y x + 4294967296 * (L.V 1 x * Y x))
    exact r fun a => by by_cases c : a < n <;> [rw [← e a c]; skip] <;> simq [L, law, vec, c]; /-> a : Fin D;  c : ↑a < n  ⊢ (↑(A.coord 0 ↑a) - 2048) * Y a + 4294967296 * ((↑(A.coord 1 ↑a) + 1536 - 2048) * Y a) = (↑(A.coord 0 ↑a) + 4294967296 * ↑(A.coord 1 ↑a) - 2199023257600) * Y a -/ ring
  have v (c) : L.V (c + 1) = L.V 1 := by simq [L, law, vec, coord, digit]
  have S0 := S 0 (by simp) (L.V 0) (by simq +contextual [L, law, vec]); have S1 := S 1 (by simp) z e
  --> S0 : ↑(s.plus 0) - ↑(s.minus 0) = L.V 0 ⬝ᵥ L.V 0 + 4294967296 * L.V 1 ⬝ᵥ L.V 0
  --> S1 : ↑(s.plus 1) - ↑(s.minus 1) = L.V 0 ⬝ᵥ z + 4294967296 * L.V 1 ⬝ᵥ z
  refine ⟨?_, L.half N (by grw [Z]; simp) (by omega) v, fun φ a e i => L.half N (resid_le Z a (L.le 0)) ?_ v⟩
  --> ⊢ s.gram = L.gram
  · replace Q : s.norm = L.gram.norm 1 := Q.trans (congrArg _ (r fun a => by split <;> simq [L, law, vec, ‹_›]; /-> a : Fin D;  h✝ : ↑a < n  ⊢ (↑(A.coord 1 ↑a) + 1536 - 2048) ^ 2 = (↑(A.coord 1 ↑a) - 512) ^ 2 -/ ring))
    rw [Dots.gram, Dots.dot, L.half N (L.le' 0) (by omega) v]
    --> ⊢ { norm := fun c => ifLe c 0 ((fun c => ip (L.V c) (L.V 0)) 0) s.norm % 268435456, cross := (fun c => ip (L.V c) (L.V 0)) 1 } = L.gram
    refine congrArg (Gram.mk · _) (funext fun c => show _ = L.gram.norm c from ?_)
    --> c : ℕ  ⊢ ifLe c 0 ((fun c => ip (L.V c) (L.V 0)) 0) s.norm % 268435456 = L.gram.norm c
    have := L.norm_eq N 0; have := L.norm_eq N 1; have := (L.ip_eq N 0 (L.le' 0)).1
    --> this✝¹ : ↑(L.gram.norm 0) = L.V 0 ⬝ᵥ L.V 0 ∧ L.gram.norm 0 < 268435456
    --> this✝ : ↑(L.gram.norm 1) = L.V 1 ⬝ᵥ L.V 1 ∧ L.gram.norm 1 < 268435456
    --> this : ↑(ip (L.V 0) (L.V 0)) = 2147483648 + L.V 0 ⬝ᵥ L.V 0
    rcases c with _ | c <;> [skip; rw [show L.gram.norm (c + 1) = L.gram.norm 1 by simp only [Law.gram, v c]]] <;> simq <;> omega
  --> φ : Fin D → ℤ;  a : ∀ (a : Fin D), |φ a| ≤ 2048;  e : ∀ (a : Fin D), ↑a < n → φ a = ↑(y 1 ↑a) - 2048
  --> i : ℕ
  --> ⊢ ↑(s.plus 2 + 9223372039002259456 + s.minus 0 + ifLe i 0 (s.plus 1) (s.minus 1)) - ↑(s.minus 2 + s.plus 0 + ifLe i 0 (s.minus 1) (s.plus 1)) = 9223372039002259456 + (L.V 0 ⬝ᵥ ((if i = 0 then z else -z) + φ - L.V 0) + 4294967296 * L.V 1 ⬝ᵥ ((if i = 0 then z else -z) + φ - L.V 0))
  have := S 2 (by simp) φ e
  --> this : ↑(s.plus 2) - ↑(s.minus 2) = L.V 0 ⬝ᵥ φ + 4294967296 * L.V 1 ⬝ᵥ φ
  cases i <;> simq [dotProduct_add, dotProduct_sub] <;> omega

#yield
end Atom

theorem pack_eq {f g : ℕ → ℕ} (p : k < 4) (e : ∀ k < 4, f k = g k) (h : ∀ k < 4, g k < 65536) : pack f / 65536 ^ k % 65536 = g k := by
  simp +contextual only [← e, p] at h ⊢
  --> h : ∀ k < 4, f k < 65536  ⊢ pack f / 65536 ^ k % 65536 = f k
  simp only [Nat.forall_lt_succ_right] at h; obtain ⟨⟨⟨⟨-, _⟩, _⟩, _⟩, _⟩ := h
  --> right✝³ : f 3 < 65536;  right✝² : f 2 < 65536;  right✝¹ : f 1 < 65536;  right✝ : f 0 < 65536
  rw [← Nat.mod_mul_right_div_self, pack]
  --> ⊢ (f 0 + 65536 * f 1 + 4294967296 * f 2 + 281474976710656 * f 3) % (65536 ^ k * 65536) / 65536 ^ k = f k
  interval_cases k <;> apply Nat.div_eq_of_lt_le <;> omega

#yield
namespace Policy
variable (p : Policy)

def quantile (u : ℕ) := Classical.epsilon fun v => v < 8192 ∧ p.cdf v ≤ u ∧ u < p.cdf (v + 1)

def white := Dice.noise p.D 4096 p.quantile

def acc (A : Law p.D) (z : Fin p.D → ℤ) := p.decay (bend A.gain (fun c => ip (A.V c) z) / 67108864)

def sample (A : Law p.D) (d : Draw) :=
  ((first (trial p.white (p.acc A) 4611686018427387904) 24 (part d 0)).map fun z => if randint (part d 1) 0 2 = 0 then z else -z).map (· + A.V 0)

namespace Good
variable {p} (h : p.Good)
include h

theorem D_le : p.D ≤ 48 := Nat.mul_le_mul_right 4 h.size.1.2.2.2

#yield
theorem like (A : Law p.D) {Y : Fin p.D → ℤ} (b : ∀ i, |(Y - A.V 0) i| ≤ 8192) {l} (e : p.like (p.prior M j) A.g A.gram (fun c => ip (A.V c) (Y - A.V 0)) = l) (q : 0 < l ∧ l < 3500000000) :
    Near 12 (l + (p.shift M - 2147483648)) (quad (A.v 0) A.U 1 (pt (1 / 512) Y) * exp (-M.lg j / 2 ^ 27)) := by
  have N := h.D_le
  --> N : p.D ≤ 48
  have ⟨d1, d2, d⟩ := A.det N
  --> d1 : 1 ≤ (1 + A.Uᵀ * A.U).det;  d2 : (1 + A.Uᵀ * A.U).det ≤ 16
  --> d : |↑(A.gram.det A.gain) - 2 ^ 31 * (1 + A.Uᵀ * A.U).det| ≤ 64
  replace d := abs_le.1 (h.ln d1 d2 d)
  --> d : -9 ≤ ↑(p.ln (A.gram.det A.gain)) - 744261118 - 2 ^ 27 * Real.log (1 + A.Uᵀ * A.U).det ∧ ↑(p.ln (A.gram.det A.gain)) - 744261118 - 2 ^ 27 * Real.log (1 + A.Uᵀ * A.U).det ≤ 9
  have k := A.bend N b
  --> k : have w := pt (1 / 512) (Y - A.V 0) ᵥ* A.U; min (↑(bend A.gain fun c => ip (A.V c) (Y - A.V 0))) (2 ^ 62) = min (2 ^ 52 * w ⬝ᵥ w) (2 ^ 62)
  obtain ⟨r, -, r'⟩ := A.ip_eq N 0 b; have ⟨n, n'⟩ := A.norm_eq N 0
  --> r : ↑(ip (A.V 0) (Y - A.V 0)) = 2147483648 + A.V 0 ⬝ᵥ (Y - A.V 0)
  --> r' : ip (A.V 0) (Y - A.V 0) < 3 * 2 ^ 30;  n : ↑(A.gram.norm 0) = A.V 0 ⬝ᵥ A.V 0
  --> n' : A.gram.norm 0 < 268435456
  simq only [Policy.like, ← Law.gain.eq_1, prior] at e k
  --> k : … = min (2 ^ 52 * pt (1 / 512) (Y - A.V 0) ᵥ* A.U ⬝ᵥ pt (1 / 512) (Y - A.V 0) ᵥ* A.U) (2 ^ 62)
  --> e : min (M.lg j + 1102031241983 - p.shift M + (bend (fun c => A.gain c) fun c => ip (A.V c) (Y - A.V 0)) / 67108864 + 2199023255552 * ((bend (fun c => A.gain c) fun c => ip (A.V c) (Y - A.V 0)) / 4611686018427387904) - (p.ln (A.gram.det fun c => A.gain c) / 2 + 256 * A.gram.norm 0 + 512 * ip (A.V 0) (Y - A.V 0))) 4294967295 = l
  generalize bend _ _ = B, p.ln _ = L at e k d
  --> B L : ℕ
  --> e : min (M.lg j + 1102031241983 - p.shift M + B / 67108864 + 2199023255552 * (B / 4611686018427387904) - (L / 2 + 256 * A.gram.norm 0 + 512 * ip (A.V 0) (Y - A.V 0))) 4294967295 = l
  --> k : min (↑B) (2 ^ 62) = min (2 ^ 52 * pt (1 / 512) (Y - A.V 0) ᵥ* A.U ⬝ᵥ pt (1 / 512) (Y - A.V 0) ᵥ* A.U) (2 ^ 62)
  --> d : -9 ≤ ↑L - 744261118 - … ∧ ↑L - 744261118 - … ≤ 9
  have : L < 2 ^ 32 := by rify; /-> ⊢ ↑L < 2 ^ 32 -/ linarith only [d.2, (Real.log_le_self (by positivity)).trans d2]
  have : p.shift M < _ := Nat.mod_lt _ (by simp)
  --> this : p.shift M < 4294967296
  have c : B < 4611686018427387904 := by omega
  replace e : l + 512 * ip (A.V 0) (Y - A.V 0) + L / 2 + p.shift M + 256 * A.gram.norm 0 = 1102031241983 + M.lg j + B / 67108864 := by rw [Nat.div_eq_of_lt c] at e; /-> e : min (… + 2199023255552 * 0 - …) 4294967295 = l -/ omega
  replace e := congrArg (Nat.cast (R := ℝ)) e
  --> e : ↑(… + 256 * A.gram.norm 0) = ↑(1102031241983 + M.lg j + B / 67108864)
  apply_fun Int.cast (R := ℝ) at r n
  --> r : ↑↑(ip (A.V 0) (Y - A.V 0)) = ↑(2147483648 + A.V 0 ⬝ᵥ (Y - A.V 0))
  --> n : ↑↑(A.gram.norm 0) = ↑(A.V 0 ⬝ᵥ A.V 0)
  have y : pt (1 / 512) (Y - A.V 0) = pt (1 / 512) Y - A.v 0 := by ext; /-> x✝ : Fin p.D  ⊢ pt (1 / 512) (Y - A.V 0) x✝ = (pt (1 / 512) Y - A.v 0) x✝ -/ simp [pt, Law.v, mul_sub]
  simq only [Nat.cast_add, Nat.cast_mul, Nat.cast_ofNat, Int.cast_add, Int.cast_natCast, Int.cast_ofNat, A.cast, y, ← Law.v.eq_1] at e r n k
  --> e : ↑l + 512 * ↑(ip (A.V 0) (Y - A.V 0)) + ↑(L / 2) + ↑(p.shift M) + 256 * ↑(A.gram.norm 0) = 1102031241983 + ↑(M.lg j) + ↑(B / 67108864)
  --> r : ↑(ip (A.V 0) (Y - A.V 0)) = 2147483648 + 2 ^ 18 * A.v 0 ⬝ᵥ (pt (1 / 512) Y - A.v 0)
  --> n : ↑(A.gram.norm 0) = 2 ^ 18 * A.v 0 ⬝ᵥ A.v 0
  --> k : min (↑B) (2 ^ 62) = min (2 ^ 52 * (pt (1 / 512) Y - A.v 0) ᵥ* A.U ⬝ᵥ (pt (1 / 512) Y - A.v 0) ᵥ* A.U) (2 ^ 62)
  rw [dotProduct_sub] at r
  --> r : ↑(ip (A.V 0) (Y - A.V 0)) = 2147483648 + 2 ^ 18 * (A.v 0 ⬝ᵥ pt (1 / 512) Y - A.v 0 ⬝ᵥ A.v 0)
  have m {x y z : ℝ} (k : min x z = min y z) (c : x < z) : x = y := by clear * - k c; grind
  replace k := m k (mod_cast c)
  --> k : ↑B = 2 ^ 52 * (pt (1 / 512) Y - A.v 0) ᵥ* A.U ⬝ᵥ (pt (1 / 512) Y - A.v 0) ᵥ* A.U
  have a := cast_div L 2; have b := cast_div B 67108864
  --> a : ↑(L / 2) ≤ ↑L / ↑2 ∧ ↑L / ↑2 ≤ ↑(L / 2) + 1
  --> b : ↑(B / 67108864) ≤ ↑B / ↑67108864 ∧ ↑B / ↑67108864 ≤ ↑(B / 67108864) + 1
  simp only [quad, sub_self, zero_smul, add_zero, det_one, inv_one, one_mulVec, one_smul, Real.sqrt_one, div_one]
  --> ⊢ Near 12 (↑l + (↑(p.shift M) - 2147483648)) (√(1 + A.Uᵀ * A.U).det * exp (A.v 0 ⬝ᵥ pt (1 / 512) Y - 1 * A.v 0 ⬝ᵥ A.v 0 / 2 - (pt (1 / 512) Y - A.v 0) ᵥ* A.U ⬝ᵥ (pt (1 / 512) Y - A.v 0) ᵥ* A.U / 2) * exp (-↑(M.lg j) / 2 ^ 27))
  refine Near.mul (e := 0) (l := M.lg j) (by simp [Near]) (by positivity) ?_
  --> ⊢ 0 + |↑l + (↑(p.shift M) - 2147483648) - ↑(M.lg j) + 2 ^ 27 * Real.log (√(1 + A.Uᵀ * A.U).det * …)| ≤ 12
  rw [Real.log_mul (by positivity) (by positivity), Real.log_sqrt (by positivity), Real.log_exp, zero_add, abs_le]
  --> ⊢ -12 ≤ … + 2 ^ 27 * (Real.log (1 + A.Uᵀ * A.U).det / 2 + …) ∧ ↑l + (↑(p.shift M) - 2147483648) - ↑(M.lg j) + 2 ^ 27 * (Real.log (1 + A.Uᵀ * A.U).det / 2 + (A.v 0 ⬝ᵥ pt (1 / 512) Y - 1 * A.v 0 ⬝ᵥ A.v 0 / 2 - (pt (1 / 512) Y - A.v 0) ᵥ* A.U ⬝ᵥ (pt (1 / 512) Y - A.v 0) ᵥ* A.U / 2)) ≤ 12
  push_cast at a b
  --> a : ↑(L / 2) ≤ ↑L / 2 ∧ ↑L / 2 ≤ ↑(L / 2) + 1
  --> b : ↑(B / 67108864) ≤ ↑B / 67108864 ∧ ↑B / 67108864 ≤ ↑(B / 67108864) + 1
  constructor <;> linarith only [a.1, a.2, b.1, b.2, d.1, d.2, e, k, r, n]

#yield
theorem search (B : p.Brackets (u / 140737488355328) a c) :
    (p.quantile u < 8192 ∧ p.cdf (p.quantile u) ≤ u ∧ u < p.cdf (p.quantile u + 1)) ∧
      (u < 9223372036854775808 → a + ∑ i ∈ range (c - a), isLe 9223372036854775808 (p.cdf (a + (i + 1))) u = p.quantile u) := by
  unfold Brackets at B
  --> B : a ≤ c ∧ c < 8192 ∧ p.cdf a ≤ 140737488355328 * (u / 140737488355328) ∧ 140737488355328 * (u / 140737488355328 + 1) ≤ p.cdf (c + 1)
  have m (i j) (q : j ≤ 8192) := @le_of_steps i j p.cdf 0 fun _ _ => (h.cdf _ (by omega)).1
  --> m : ∀ (i j : ℕ), j ≤ 8192 → i ≤ j → p.cdf i + 0 * j ≤ p.cdf j + 0 * i
  have q : p.quantile u < _ ∧ p.cdf (p.quantile u) ≤ u ∧ u < p.cdf (p.quantile u + 1) :=
    Classical.epsilon_spec (exists_step (n := 8192) (v := u) p.cdf (by have := m 0 a; omega) (by have := m (c + 1) 8192; /-> this : 8192 ≤ 8192 → c + 1 ≤ 8192 → p.cdf (c + 1) + 0 * 8192 ≤ p.cdf 8192 + 0 * (c + 1)  ⊢ u < p.cdf 8192 -/ omega))
  --> q : p.quantile u < 8192 ∧ p.cdf (p.quantile u) ≤ u ∧ u < p.cdf (p.quantile u + 1)
  generalize p.quantile u = v at q
  --> v : ℕ;  q : v < 8192 ∧ p.cdf v ≤ u ∧ u < p.cdf (v + 1)
  --> ⊢ (v < 8192 ∧ p.cdf v ≤ u ∧ u < p.cdf (v + 1)) ∧ (u < 9223372036854775808 → … = v)
  have e (i) (_ : i ≤ 8192) : p.cdf i ≤ u ↔ i ≤ v := by have := m i v; have := m (v + 1) i; /-> this✝ : v ≤ 8192 → i ≤ v → p.cdf i + 0 * v ≤ p.cdf v + 0 * i;  this : i ≤ 8192 → v + 1 ≤ i → p.cdf (v + 1) + 0 * i ≤ p.cdf i + 0 * (v + 1) -/ omega
  refine ⟨q, fun l => ?_⟩
  --> l : u < 9223372036854775808
  --> ⊢ a + ∑ i ∈ range (c - a), isLe 9223372036854775808 (p.cdf (a + (i + 1))) u = v
  rw [count_eq (v - a) fun i _ => (isLe_eq _ _ _ (by simp)).trans (if_congr (by rw [Nat.mod_eq_of_lt l, e] <;> omega) rfl rfl)]
  --> ⊢ a + min (c - a) (v - a) = v
  have := e a; have := e (c + 1); /-> this✝ : a ≤ 8192 → (p.cdf a ≤ u ↔ a ≤ v);  this : c + 1 ≤ 8192 → (p.cdf (c + 1) ≤ u ↔ c + 1 ≤ v) -/ omega

#yield
theorem quantile : Quantile (1 / 512) 4096 p.cdf p.quantile :=
  ⟨fun u _ => (h.search (h.inv _ (by omega)).1).1, fun v q => (h.cdf v q).2.trans_eq (by push_cast; /-> ⊢ 18014398511579136 * exp (-((↑v - 4096) / 512) ^ 2 / 2) / √(2 * Real.pi) = (2 ^ 63 + 2 ^ 30) * (1 / 512 * exp (-(1 / 512 * (↑v - 4096)) ^ 2 / 2) / √(2 * Real.pi)) -/ ring_nf)⟩

#yield
theorem white : White (1 / 512) p.white := h.quantile.white (by simp) _

#yield
theorem unit_lt (d k) : Dice.unit d k < 2 ^ 63 ∧ p.quantile (Dice.unit d k) < 8192 := by
  have := randint_lt d (k + 1) (n := 140737488355328)
  --> this : 0 < 140737488355328 → randint d (k + 1) 140737488355328 < 140737488355328
  exact (and_iff_left_of_imp (h.quantile.1 _ · |>.1)).2 (by rw [Dice.unit]; /-> ⊢ 140737488355328 * (randint d 0 18446744073709551615 / 65536 ^ k % 65536) + randint d (k + 1) 140737488355328 < 2 ^ 63 -/ omega)

#yield
theorem noise {d} (e : ∀ c < 5, ∀ n < 2 ^ 64, R c n = randint d c n) (q : k < 4) : p.noise R / 65536 ^ k % 65536 = p.quantile (Dice.unit d k) := by
  simq only [Policy.noise, shared_eq, slow_eq]
  refine pack_eq (g := fun k => p.quantile (Dice.unit d k)) q (fun k q => ?_) fun k _ => (h.unit_lt d k).2.trans (by simp)
  --> q✝ : k✝ < 4  ⊢ (long)
  simq (disch := omega) only [e, ← Dice.unit.eq_1]
  have l := (h.unit_lt d k).1
  --> l : unit d k < 2 ^ 63  ⊢ (long)
  rw [show _ % 65536 = Dice.unit d k / 140737488355328 by have := randint_lt d (k + 1) (n := 140737488355328); rw [Dice.unit]; /-> this : 0 < 140737488355328 → randint d (k + 1) 140737488355328 < 140737488355328  ⊢ … = (140737488355328 * (randint d 0 18446744073709551615 / 65536 ^ k % 65536) + randint d (k + 1) 140737488355328) / 140737488355328 -/ omega]
  have ⟨a, b⟩ := h.inv (Dice.unit d k / 140737488355328) (by omega)
  --> a : p.Brackets (unit d k / 140737488355328) (p.lo (unit d k / 140737488355328)) (p.hi (unit d k / 140737488355328))
  --> b : p.Brackets (unit d k / 140737488355328) (p.inv (unit d k / 140737488355328)) (p.inv (unit d k / 140737488355328 + 1))
  --> ⊢ (long)
  split_ifs with c
  --> c : p.hi (unit d k / 140737488355328) = p.lo (unit d k / 140737488355328)
  --> ⊢ p.lo (unit d k / 140737488355328) = p.quantile (unit d k)
  exacts [by simpa [c] using (h.search a).2 l, (h.search a).2 l, (h.search b).2 l]

#yield
theorem noise_lt (q : k < 4) : p.noise R / 65536 ^ k % 65536 < 8192 := by
  have s {u a b} (B : p.Brackets u a b) (f : ℕ → ℕ) (v) : a + ∑ i ∈ range (b - a), isLe 9223372036854775808 (f i) v < 8192 := by
    grw [sum_le_card_nsmul _ _ 1 fun _ _ => by unfold isLe; omega]; /-> ⊢ a + #(range (b - a)) • 1 < 8192 -/ simp [B.1, B.2.1]
  have {f : ℕ → ℕ} (b : ∀ k, f k < 8192) := (pack_eq q (fun _ _ => rfl) fun k _ => (b k).trans (by simp)).trans_lt (b k)
  --> this : ∀ {f : ℕ → ℕ}, (∀ (k : ℕ), f k < 8192) → pack f / 65536 ^ k % 65536 < 8192
  simq only [Policy.noise, shared_eq, slow_eq]
  refine this fun k => ?_
  --> q : k✝ < 4;  this : ∀ {f : ℕ → ℕ}, (∀ (k : ℕ), f k < 8192) → pack f / 65536 ^ k✝ % 65536 < 8192
  --> ⊢ (long)
  have ⟨a, b⟩ := h.inv (R 0 18446744073709551615 / 65536 ^ k % 65536) (by omega)
  --> a : p.Brackets (R 0 18446744073709551615 / 65536 ^ k % 65536) (p.lo (R 0 18446744073709551615 / 65536 ^ k % 65536)) (p.hi (R 0 18446744073709551615 / 65536 ^ k % 65536))
  --> b : p.Brackets (R 0 18446744073709551615 / 65536 ^ k % 65536) (p.inv (R 0 18446744073709551615 / 65536 ^ k % 65536)) (p.inv (R 0 18446744073709551615 / 65536 ^ k % 65536 + 1))
  --> ⊢ (long)
  split_ifs; /-> h✝ : p.hi (R 0 18446744073709551615 / 65536 ^ k % 65536) = p.lo (R 0 18446744073709551615 / 65536 ^ k % 65536)  ⊢ p.lo (R 0 18446744073709551615 / 65536 ^ k % 65536) < 8192 -/ exacts [a.1.trans_lt a.2.1, s a .., s b ..]

#yield
theorem white_le (d a) : |p.white d a| ≤ 4096 := by
  have := (h.unit_lt (part d (a / 4)) (a % 4)).2
  --> this : p.quantile (unit (part d (↑a / 4)) (↑a % 4)) < 8192
  rw [Policy.white, Dice.noise, abs_le]; /-> ⊢ -4096 ≤ ↑(p.quantile (unit (part d (↑a / 4)) (↑a % 4))) - ↑4096 ∧ ↑(p.quantile (unit (part d (↑a / 4)) (↑a % 4))) - ↑4096 ≤ 4096 -/ omega

#yield
theorem samples (A : Law p.D) : Samples 1.5e-7 (1 / 512) (quad (A.v 0) A.U) (p.sample A) := by
  have N := h.D_le
  --> N : p.D ≤ 48
  have small {x : ℝ} (p : x ≤ 9.9e-9) : exp x ≤ 1 + 1e-8 := by grw [p, Real.exp_bound_div_one_sub_of_interval] <;> norm_num
  refine (h.white.reject (η := 1e-8) (by simp) A.U (by grw [A.norms N]; norm_num) (by simp) (by norm_num) (fun d => ?_) ?_ _).flip.shift _
  --> d : Draw
  --> ⊢ have g := exp (-(pt (1 / 512) (p.white d) ᵥ* A.U ⬝ᵥ pt (1 / 512) (p.white d) ᵥ* A.U / 2)); ↑(p.acc A (p.white d)) / ↑4611686018427387904 ∈ Set.Icc (g - 1e-8) ((1 + 1e-8) * g)
  · have k := A.bend N fun a => (h.white_le d a).trans (by simp)
    --> k : have w := pt (1 / 512) (p.white d) ᵥ* A.U; min (↑(bend A.gain fun c => ip (A.V c) (p.white d))) (2 ^ 62) = min (2 ^ 52 * w ⬝ᵥ w) (2 ^ 62)
    dsimp only at k; rw [acc]
    --> k : … = min (2 ^ 52 * pt (1 / 512) (p.white d) ᵥ* A.U ⬝ᵥ pt (1 / 512) (p.white d) ᵥ* A.U) (2 ^ 62)
    --> ⊢ have g := …; ↑(p.decay ((bend A.gain fun c => ip (A.V c) (p.white d)) / 67108864)) / ↑4611686018427387904 ∈ Set.Icc (g - 1e-8) ((1 + 1e-8) * g)
    generalize bend _ _ = B, _ ᵥ* A.U ⬝ᵥ _ = T at k
    --> B : ℕ;  T : ℝ;  k : min (↑B) (2 ^ 62) = min (2 ^ 52 * T) (2 ^ 62)
    --> ⊢ have g := exp (-(T / 2)); ↑(p.decay (B / 67108864)) / ↑4611686018427387904 ∈ Set.Icc (g - 1e-8) ((1 + 1e-8) * g)
    dsimp only
    --> ⊢ … ∈ Set.Icc (exp (-(T / 2)) - 1e-8) ((1 + 1e-8) * exp (-(T / 2)))
    obtain c | ⟨b, c⟩ : B = 2 ^ 52 * T ∨ (2 ^ 62 : ℝ) ≤ B ∧ -(T / 2) ≤ -64 := by
      simp only [min_def] at k; split_ifs at k; exact .inl k; /-> h✝¹ : ↑B ≤ 2 ^ 62;  h✝ : ¬2 ^ 52 * T ≤ 2 ^ 62;  k : ↑B = 2 ^ 62 -/ all_goals right; constructor <;> linarith
    · have a := h.decay (B / 67108864); have b := cast_div B 67108864
      --> a : ↑(p.decay (B / 67108864)) ≤ 2 ^ 62 * exp (-↑(B / 67108864) / 2 ^ 27) ∧ 2 ^ 62 * exp (-↑(B / 67108864) / 2 ^ 27) ≤ ↑(p.decay (B / 67108864)) + 8 * 2 ^ 31
      --> b : ↑(B / 67108864) ≤ ↑B / ↑67108864 ∧ ↑B / ↑67108864 ≤ ↑(B / 67108864) + 1
      push_cast at b ⊢
      --> b : ↑(B / 67108864) ≤ ↑B / 67108864 ∧ ↑B / 67108864 ≤ ↑(B / 67108864) + 1
      --> ⊢ ↑(p.decay (B / 67108864)) / 4611686018427387904 ∈ …
      have : exp (-(T / 2)) ≤ exp (-(B / 67108864 : ℕ) / 2 ^ 27) ∧ exp (-(B / 67108864 : ℕ) / 2 ^ 27) ≤ (1 + 1e-8) * exp (-(T / 2)) := by
        grw [← small le_rfl, ← Real.exp_add]; /-> ⊢ exp (-(T / 2)) ≤ exp (-↑(B / 67108864) / 2 ^ 27) ∧ exp (-↑(B / 67108864) / 2 ^ 27) ≤ exp (99e-10 + -(T / 2)) -/ constructor <;> apply Real.exp_monotone <;> linarith [b.1, b.2]
      constructor <;> linarith [a.1, a.2, this.1, this.2]
    rw [Base.decay, select_eq, if_neg (by norm_cast at b; /-> b : 2 ^ 62 ≤ B  ⊢ ¬B / 67108864 < 8589934592 -/ omega)]
    --> ⊢ ↑0 / ↑4611686018427387904 ∈ Set.Icc (exp (-(T / 2)) - 1e-8) ((1 + 1e-8) * exp (-(T / 2)))
    exact ⟨by grw [exp_small c]; norm_num, by simp; /-> ⊢ 0 ≤ (1 + 1e-8) * exp (-(T / 2)) -/ positivity⟩
  --> ⊢ have θ := exp (↑(Fintype.card (Fin p.D)) * 2e-10); θ * (1 + 1e-8) ≤ exp 15e-8 * (1 - √(1 + A.Uᵀ * A.U).det * (θ ^ 2 - 1 + 1e-8))
  have t : exp (Fintype.card (Fin p.D) * 2e-10) ≤ _ := small (by grw [Fintype.card_fin, N]; /-> ⊢ ↑48 * 2e-10 ≤ 99e-10 -/ norm_num)
  --> t : exp (↑(Fintype.card (Fin p.D)) * 2e-10) ≤ 1 + 1e-8
  dsimp only
  --> ⊢ … * (1 + 1e-8) ≤ exp 15e-8 * (1 - √(1 + A.Uᵀ * A.U).det * (exp (↑(Fintype.card (Fin p.D)) * 2e-10) ^ 2 - 1 + 1e-8))
  grw [t, (Real.sqrt_le_left zero_le_four).2 ((A.det N).2.1.trans (c := 4 ^ 2) (by norm_num)), ← Real.add_one_le_exp]; /-> ⊢ (1 + 1e-8) * (1 + 1e-8) ≤ (15e-8 + 1) * (1 - 4 * ((1 + 1e-8) ^ 2 - 1 + 1e-8)) -/ norm_num

#yield
end Good
end Policy
end Lo.Mach

end
end

section -- Lo.Block


/-! What the cells of a block contain. -/

noncomputable section
namespace Lo.Mach.Policy
set_option maxHeartbeats 400000
set_option maxRecDepth 512
open Tr Finset Test Cfg

variable (p : Policy) (s : State) (R : Rand) {a c i j k t w : ℕ} {v : ℕ → ℕ} {M : Mem}

/-- The part of a block that depends on the state alone. -/
def known := (mem (p.cfg.block s 0 0)).below p.x0

def lawOf (j : ℕ) := (p.atom (p.known s) j).law p.D (p.dim (p.known s))

def attempt (t : ℕ) (a : Fin p.D) : ℤ := lane (p.word R t) a - 4096

def accepted (A : Law p.D) := iter 24 0 fun t rest => if p.acc A (p.attempt R t) - R (128 * t + 2) 4611686018427387904 = 0 then rest else t + 1

/-- The new `l` of atom `i`. -/
def fresh (φ z : Fin p.D → ℤ) (i sign : ℕ) := let A := p.lawOf s i; p.like (p.prior (mem (p.cfg.block s 0 0)) i) A.g A.gram fun c =>
  ip (A.V c) ((if sign = 0 then z else -z) + φ - A.V 0)

variable {p s R}

theorem block_fine (z : (mem s.get).looks = 0) : p.cfg.block s R j = p.cfg.block s 0 0 := by
  have e (R j a) (f : ℕ → ℕ) (q : p.cfg.cap < a) (e : f 0 = s.get 0) : p.cfg.body (mem (cut a f)) R j a = p.cfg.body (mem (cut a f)) 0 0 a := by
    simq [body, show (mem (cut a f)).looks = 0 from .trans (by simq [Mem.looks, q.pos, e]) z]
  refine funext fun a => a.strong_induction_on fun a ih => ?_
  --> a : ℕ;  ih : ∀ m < a, p.cfg.block s R j m = p.cfg.block s 0 0 m
  --> ⊢ p.cfg.block s R j a = p.cfg.block s 0 0 a
  obtain q | q := le_or_gt a p.cfg.cap; /-> q : a ≤ p.cfg.cap -/ · simp [block_low q]
  --> q : p.cfg.cap < a
  rw [block_high q, block_high q, e _ _ _ _ q block_zero]
  --> ⊢ p.cfg.body (mem (cut a (p.cfg.block s R j))) 0 0 a = p.cfg.body (mem (cut a (p.cfg.block s 0 0))) 0 0 a
  rw [show cut a _ = cut a (p.cfg.block s 0 0) from funext fun b => ite_congr rfl (ih b) (by simp)]

#yield
namespace Good
variable (h : p.Good)
include h

theorem layout : p.cfg.cap = p.cap ∧ p.cfg.o = p.x4 + 1 ∧ p.cap < p.x0 ∧ p.x1 = p.x0 + 2 ∧ p.x2 = p.x1 + p.V ∧ p.x3 = p.x2 + p.W ∧
    p.x4 = p.x3 + 1 + p.W ∧ p.D = p.W * 4 := ⟨rfl, rfl, h.size.1.2.2.1, rfl, rfl, rfl, rfl, rfl⟩

#yield
theorem fits : p.cfg.Fits := by have := h.layout; have := h.size.1; /-> this✝ : p.cfg.cap = p.cap ∧ p.cfg.o = p.x4 + 1 ∧ p.cap < p.x0 ∧ p.x1 = p.x0 + 2 ∧ p.x2 = p.x1 + p.V ∧ p.x3 = p.x2 + p.W ∧ p.x4 = p.x3 + 1 + p.W ∧ p.D = p.W * 4;  this : 8 ≤ p.cap ∧ p.cap < 128 ∧ p.cap < p.x0 ∧ p.W ≤ 12 -/ omega

#yield
theorem dim_le (M) : (p.dim M ≤ p.D ∧ 3 ∣ p.dim M) ∧ p.dim M ≤ 3 * p.V := by have := h.size.2; rw [dim, V]; /-> this : 12 * (p.top + 1) ≤ p.D  ⊢ (12 * (min (p.len M) p.top + 1) ≤ p.D ∧ 3 ∣ 12 * (min (p.len M) p.top + 1)) ∧ 12 * (min (p.len M) p.top + 1) ≤ 3 * (4 * (p.top + 1)) -/ omega

#yield
theorem attempt_le (a) : |p.attempt R t a| ≤ 4096 := by
  have := h.noise_lt (R := (R <| 128 * t + 4 + 5 * (a / 4) + ·)) (Nat.mod_lt a four_pos)
  --> this : (p.noise fun x => R (128 * t + 4 + 5 * (↑a / 4) + x)) / 65536 ^ (↑a % 4) % 65536 < 8192
  rw [attempt, lane, word, apart_eq, abs_le]; /-> ⊢ -4096 ≤ ↑((p.noise fun c => R (128 * t + 4 + 5 * (↑a / 4) + c)) / 65536 ^ (↑a % 4) % 65536) - 4096 ∧ ↑((p.noise fun c => R (128 * t + 4 + 5 * (↑a / 4) + c)) / 65536 ^ (↑a % 4) % 65536) - 4096 ≤ 4096 -/ omega

#yield
theorem block_known (R j) (l : a ≤ p.x0) : p.cfg.block s R j a = p.cfg.block s 0 0 a := by
  induction a using Nat.strong_induction_on with | _ a ih
  --> ih : ∀ m < a, m ≤ p.x0 → p.cfg.block s R j m = p.cfg.block s 0 0 m
  obtain q | q := le_or_gt a p.cfg.cap; · simp [block_low q]
  --> q : p.cfg.cap < a
  rw [block_high q, block_high q, show cut a _ = cut a (p.cfg.block s 0 0) from funext fun b => ite_congr rfl (ih b · <| by omega) (by simp)]
  --> ⊢ p.cfg.body (mem (cut a (p.cfg.block s 0 0))) R j a = p.cfg.body (mem (cut a (p.cfg.block s 0 0))) 0 0 a
  simq only [body, show p.cfg.mid = p.mid from rfl, mid, if_pos l]

#yield
theorem below : (mem (p.cfg.block s R j)).below p.x0 = p.known s ∧ ∀ a, p.x0 < a → (mem (cut a (p.cfg.block s R j))).below p.x0 = p.known s :=
  ⟨below_congr fun _ => h.block_known R j, fun _ q => below_congr fun _ l => (cut_lt (by omega)).trans (h.block_known R j l)⟩

#yield
variable (z : (mem s.get).looks ≠ 0) {f : ℕ → ℕ} (e : p.cfg.block s R j = f)
include z e

theorem cell (l : p.x0 < a) (q : a ≤ p.x4) : f a = p.mid (mem (cut a f)) R j a := by
  have := h.layout
  --> this : p.cfg.cap = p.cap ∧ p.cfg.o = p.x4 + 1 ∧ p.cap < p.x0 ∧ p.x1 = p.x0 + 2 ∧ p.x2 = p.x1 + p.V ∧ p.x3 = p.x2 + p.W ∧ p.x4 = p.x3 + 1 + p.W ∧ p.D = p.W * 4
  rw [← e, block_high (by omega), body, if_neg (by omega), if_neg (by omega), show Mem.looks _ = (mem s.get).looks by simq [Mem.looks, l.pos], if_neg (by omega)]
  --> ⊢ p.cfg.mid (mem (cut a (p.cfg.block s R j))) R j a = p.mid (mem (cut a (p.cfg.block s R j))) R j a
  rfl

#yield
theorem hidden (l : p.x1 ≤ a) : p.hidden (mem (cut a f)) j = p.atom (p.known s) j := by
  have := h.layout
  --> this : p.cfg.cap = p.cap ∧ p.cfg.o = p.x4 + 1 ∧ p.cap < p.x0 ∧ p.x1 = p.x0 + 2 ∧ p.x2 = p.x1 + p.V ∧ p.x3 = p.x2 + p.W ∧ p.x4 = p.x3 + 1 + p.W ∧ p.D = p.W * 4
  rw [Policy.hidden, mem_get, cut_lt (by omega), h.cell z e (by omega) (by omega)]
  --> ⊢ p.vec ((mem (cut a f)).upto p.x0) j (p.mid (mem (cut (p.x0 + 1 + 0) f)) R j (p.x0 + 1 + 0)) = p.atom (p.known s) j
  simq (disch := omega) only [atom, upto_eq, e ▸ h.below, mid, if_pos, if_neg, apart_eq]

#yield
theorem phi (l : a < p.dim (p.known s)) (v) (k : ∀ b < p.x2, v b = f b) : p.phi v (a / 3) (a % 3) = (p.atom (p.known s) j).coord 0 a := by
  have := h.layout; have := h.dim_le (p.known s)
  --> this✝ : p.cfg.cap = p.cap ∧ p.cfg.o = p.x4 + 1 ∧ p.cap < p.x0 ∧ p.x1 = p.x0 + 2 ∧ p.x2 = p.x1 + p.V ∧ p.x3 = p.x2 + p.W ∧ p.x4 = p.x3 + 1 + p.W ∧ p.D = p.W * 4
  --> this : (p.dim (p.known s) ≤ p.D ∧ 3 ∣ p.dim (p.known s)) ∧ p.dim (p.known s) ≤ 3 * p.V
  rw [Policy.phi, k _ (by omega), h.cell z e (by omega) (by omega), mid, h.hidden z e (by omega), if_neg (by omega), if_pos (by omega), if_neg (by omega), apart_eq,
    Nat.add_sub_cancel_left, quarter, pack_eq (by omega) (fun _ _ => rfl) fun _ _ => (Atom.digit_le _).trans_lt (by simp), Atom.coord]
  --> ⊢ (p.atom (p.known s) j).digit 0 (a / 3) (a % 3 + a % 3 / 2 - (a % 3 + a % 3 / 2) / 2) = (p.atom (p.known s) j).digit 0 (a / 3) (a % 3)
  exact congrArg _ (by omega)

#yield
theorem first (l : 4 * w < p.dim (p.known s)) : f (p.x2 + w) = p.word R 23 w := by
  have := h.layout; have := h.dim_le (p.known s)
  --> this✝ : p.cfg.cap = p.cap ∧ p.cfg.o = p.x4 + 1 ∧ p.cap < p.x0 ∧ p.x1 = p.x0 + 2 ∧ p.x2 = p.x1 + p.V ∧ p.x3 = p.x2 + p.W ∧ p.x4 = p.x3 + 1 + p.W ∧ p.D = p.W * 4
  --> this : (p.dim (p.known s) ≤ p.D ∧ 3 ∣ p.dim (p.known s)) ∧ p.dim (p.known s) ≤ 3 * p.V
  simq (disch := omega) only [e ▸ h.below, h.cell z e, mid, if_pos, if_neg, lazy_eq, Nat.add_sub_cancel_left]

#yield
theorem tries : f p.x3 / 2 = p.accepted R (p.lawOf s j) ∧ f p.x3 % 2 = R 1 2 % 2 := by
  have L := h.layout; have := h.dim_le (p.known s)
  --> L : p.cfg.cap = p.cap ∧ p.cfg.o = p.x4 + 1 ∧ p.cap < p.x0 ∧ p.x1 = p.x0 + 2 ∧ p.x2 = p.x1 + p.V ∧ p.x3 = p.x2 + p.W ∧ p.x4 = p.x3 + 1 + p.W ∧ p.D = p.W * 4
  --> this : (p.dim (p.known s) ≤ p.D ∧ 3 ∣ p.dim (p.known s)) ∧ p.dim (p.known s) ≤ 3 * p.V
  suffices p.tries (mem (cut p.x3 f)) R j = p.accepted R (p.lawOf s j) by
    --> this : p.tries (mem (cut p.x3 f)) R j = p.accepted R (p.lawOf s j)
    simq (disch := omega) only [h.cell z e, mid, if_neg, if_true, apart_eq, this]; clear * -; /-> ⊢ (2 * p.accepted R (p.lawOf s j) + R 1 2 % 2) / 2 = p.accepted R (p.lawOf s j) ∧ (2 * p.accepted R (p.lawOf s j) + R 1 2 % 2) % 2 = R 1 2 % 2 -/ omega
  have c (u v t) (g : ∀ b < p.x2, u b = f b) (k : ∀ w, 4 * w < p.dim (p.known s) → v w = p.word R t w) :
      p.chance (p.known s) { p.atom (p.known s) j with φ := p.phi u } v = p.acc (p.lawOf s j) (p.attempt R t) := by
    have d := { p.atom (p.known s) j with φ := p.phi u }.dots_eq (y := fun i a => ifLe i 0 (lane v a) 2048) ((h.norm ..).trans (by ext; /-> ⊢ (p.vec (p.known s) j (p.key (p.known s) j)).squares x✝ = ….squares x✝ -/ simq [Atom.squares, Atom.digit, atom]))
      h.D_le this.1 (fun _ _ => by rw [ifLe_eq, lane]; split <;> omega) (h.attempt_le (R := R) (t := t)) fun a q => by simq [attempt, lane, k (a / 4) (by omega)]
    rw [show Atom.law .. = p.lawOf s j by simq +contextual [lawOf, Atom.law, Atom.vec, Atom.coord, Atom.digit, h.phi z e _ u g]] at d
    simq only [chance, force_eq, switch_eq, ← dim.eq_1, d.1, d.2.1, acc]; /-> ⊢ p.decay ((bend (fun c => limit ((p.atom (p.known s) j).gain c) ((p.lawOf s j).gram.norm c)) fun c => ip ((p.lawOf s j).V c) (p.attempt R t)) / 67108864) = p.decay ((bend (p.lawOf s j).gain fun c => ip ((p.lawOf s j).V c) (p.attempt R t)) / 67108864) -/ rfl
  have i {F G : ℕ → ℕ → ℕ} (n) (k : ∀ t < n, F t = G t) : iter n 0 F = iter n 0 G := by clear * - k; induction n <;> grind [iter_succ, iter_zero]
  simq (disch := omega) only [Policy.tries, accepted, shared_eq, force_eq, select_eq, upto_eq, e ▸ h.below, h.hidden z e, mem_span, zero_add, ifLe_eq]
  refine i _ fun t l => ?_
  --> t : ℕ;  l : t < 24  ⊢ (long)
  rw [c _ _ t (fun _ _ => by simq (disch := omega) [min_eq_left]) fun w q => ?_, apart_eq]
  --> w : ℕ;  q : 4 * w < p.dim (p.known s)
  --> ⊢ (if 4 * w < if t < 23 then p.dim (p.known s) else 0 then p.word R t w else cut p.x3 f (min (p.x2 + w) (p.x3 - 1))) = p.word R t w
  simq (disch := omega) only [min_eq_left, cut_lt, h.first z e]
  --> ⊢ (if 4 * w < if t < 23 then p.dim (p.known s) else 0 then p.word R t w else p.word R 23 w) = p.word R t w
  clear * - l q; grind

#yield
theorem seen_eq (l : a < p.dim (p.known s)) (v) (k : ∀ b < p.x4, v b = f b) : p.seen v i a =
    if i = 0 then lane (p.word R (p.accepted R (p.lawOf s j) - 1)) a else (p.atom (p.known s) j).coord 0 a := by
  have := h.layout; have := h.dim_le (p.known s)
  --> this✝ : p.cfg.cap = p.cap ∧ p.cfg.o = p.x4 + 1 ∧ p.cap < p.x0 ∧ p.x1 = p.x0 + 2 ∧ p.x2 = p.x1 + p.V ∧ p.x3 = p.x2 + p.W ∧ p.x4 = p.x3 + 1 + p.W ∧ p.D = p.W * 4
  --> this : (p.dim (p.known s) ≤ p.D ∧ 3 ∣ p.dim (p.known s)) ∧ p.dim (p.known s) ≤ 3 * p.V
  have w : f (p.x3 + 1 + a / 4) = p.word R (p.accepted R (p.lawOf s j) - 1) (a / 4) := by
    rw [h.cell z e (by omega) (by omega)]
    --> ⊢ p.mid (mem (cut (p.x3 + 1 + a / 4) f)) R j (p.x3 + 1 + a / 4) = …
    simq (disch := omega) only [mid, if_pos, if_neg, Nat.add_sub_cancel_left, mem_get, cut_lt, h.first z e]
    --> ⊢ apart (if f (p.x3 + 0) / 2 - 1 = 23 then p.word R 23 (a / 4) else p.word R (f (p.x3 + 0) / 2 - 1) (a / 4)) = …
    simq +contextual [h.tries z e]
  rw [seen, h.phi z e l _ fun _ _ => k _ (by omega), lane, k _ (by omega), w]; /-> ⊢ ifLe i 0 (p.word R (p.accepted R (p.lawOf s j) - 1) (a / 4) / 65536 ^ (a % 4) % 65536) ((p.atom (p.known s) j).coord 0 a) = … -/ simq [lane]

#yield
theorem total : let t i := ∑ a ∈ range (p.dim (p.known s)), p.seen ((mem (cut p.x4 f)).span (p.x4 - 1) 0) i a; t 0 + 4294967296 * t 1 = f p.x4 := by
  have := h.layout
  --> this : p.cfg.cap = p.cap ∧ p.cfg.o = p.x4 + 1 ∧ p.cap < p.x0 ∧ p.x1 = p.x0 + 2 ∧ p.x2 = p.x1 + p.V ∧ p.x3 = p.x2 + p.W ∧ p.x4 = p.x3 + 1 + p.W ∧ p.D = p.W * 4
  simq (disch := omega) only [e ▸ h.below, h.cell z e, mid, if_neg, apart_eq, usum_eq, select_eq, dim, mul_sum, ← sum_add_distrib]
  --> ⊢ ∑ x ∈ range (12 * (min (p.len (p.known s)) p.top + 1)), (p.seen … 0 x + 4294967296 * p.seen ((mem (cut p.x4 f)).span (p.x4 - 1) 0) 1 x) = ∑ k ∈ range (p.top + 1), if p.len (p.known s) < k then 0 else ∑ x ∈ range 12, (p.seen ((mem (cut p.x4 f)).span (p.x4 - 1) 0) 0 (12 * k + x) + 4294967296 * p.seen ((mem (cut p.x4 f)).span (p.x4 - 1) 0) 1 (12 * k + x))
  generalize p.len _ = n, p.seen _ = g
  --> n : ℕ;  g : ℕ → ℕ → ℕ
  --> ⊢ ∑ x ∈ range (12 * (min n p.top + 1)), (g 0 x + 4294967296 * g 1 x) = ∑ k ∈ range (p.top + 1), if n < k then 0 else ∑ x ∈ range 12, (g 0 (12 * k + x) + 4294967296 * g 1 (12 * k + x))
  symm
  --> ⊢ (∑ k ∈ range (p.top + 1), …) = ∑ x ∈ range (12 * (min n p.top + 1)), (g 0 x + 4294967296 * g 1 x)
  induction p.top with
  --> ⊢ (∑ k ∈ range (0 + 1), …) = ∑ x ∈ range (12 * (min n 0 + 1)), (g 0 x + 4294967296 * g 1 x)
  | zero => simp
  | succ k ih =>
    --> k : ℕ
    --> ih : (∑ k ∈ range (k + 1), if n < k then 0 else ∑ x ∈ range 12, (g 0 (12 * k + x) + 4294967296 * g 1 (12 * k + x))) = ∑ x ∈ range (12 * (min n k + 1)), (g 0 x + 4294967296 * g 1 x)
    --> ⊢ (∑ k ∈ range (k + 1 + 1), …) = ∑ x ∈ range (12 * (min n (k + 1) + 1)), (g 0 x + 4294967296 * g 1 x)
    rw [sum_range_succ, ih]
    --> ⊢ (∑ x ∈ range (12 * (min n k + 1)), (g 0 x + 4294967296 * g 1 x) + if n < k + 1 then 0 else ∑ x ∈ range 12, (g 0 (12 * (k + 1) + x) + 4294967296 * g 1 (12 * (k + 1) + x))) = …
    split_ifs <;> simp (disch := omega) [min_eq_left, min_eq_right, sum_range_add, mul_add_one]

#yield
theorem new (q : i < p.cap) : p.new (mem (f <| min · p.x4)) i = if p.accepted R (p.lawOf s j) = 0 then 0 else
    let l := p.fresh s ((p.lawOf s j).V 0) (p.attempt R (p.accepted R (p.lawOf s j) - 1)) i
    l (R 1 2 % 2) + 4294967296 * (l (1 - R 1 2 % 2) / 65536) := by
  have L := h.layout; have T := h.tries z e
  --> L : p.cfg.cap = p.cap ∧ p.cfg.o = p.x4 + 1 ∧ p.cap < p.x0 ∧ p.x1 = p.x0 + 2 ∧ p.x2 = p.x1 + p.V ∧ p.x3 = p.x2 + p.W ∧ p.x4 = p.x3 + 1 + p.W ∧ p.D = p.W * 4
  --> T : f p.x3 / 2 = p.accepted R (p.lawOf s j) ∧ f p.x3 % 2 = R 1 2 % 2
  set t := p.accepted R (p.lawOf s j)
  --> ⊢ … = if t = 0 then 0 else let l := p.fresh s ((p.lawOf s j).V 0) (p.attempt R (t - 1)) i; …
  have g (b) (q : b < p.x4) : (mem (f <| min · p.x4)).get 0 b = f b := by simp [q.le]
  have m (b) (q : b ≤ p.x0) : f (min b p.x4) = p.cfg.block s 0 0 b := by rw [min_eq_left (by omega), ← e, h.block_known R j q]
  have y (v i a) : p.seen v i a ≤ 65535 := by rw [seen, ifLe_eq, lane, Policy.phi, quarter]; clear * -; /-> ⊢ (if i ≤ 0 then v (p.x3 + 1 + a / 4) / 65536 ^ (a % 4) % 65536 else v (p.x1 + a / 3) / 65536 ^ (a % 3 + a % 3 / 2) % 65536) ≤ 65535 -/ split <;> omega
  have N := (h.dim_le (p.known s)).1; have N' := N.imp_left (·.trans h.D_le)
  --> N : p.dim (p.known s) ≤ p.D ∧ 3 ∣ p.dim (p.known s)
  --> N' : p.dim (p.known s) ≤ 48 ∧ 3 ∣ p.dim (p.known s)
  have d : half (f p.x4) = ((p.atom (p.known s) i).dots (p.dim (p.known s)) (p.seen ((mem (f <| min · p.x4)).get 0))).total := by
    have := (Nat.div_mod_unique (by simp)).2 ⟨h.total z e, by beta_reduce; grw [y, N'.1]; /-> ⊢ ∑ a ∈ range 48, 65535 < 4294967296 -/ simp⟩
    --> this : f p.x4 / 4294967296 = (fun i => ∑ a ∈ range (p.dim (p.known s)), p.seen ((mem (cut p.x4 f)).span (p.x4 - 1) 0) i a) 1 ∧ f p.x4 % 4294967296 = (fun i => ∑ a ∈ range (p.dim (p.known s)), p.seen ((mem (cut p.x4 f)).span (p.x4 - 1) 0) i a) 0
    ext k
    --> k : ℕ  ⊢ half (f p.x4) k = … k
    rw [(Atom.dots_sum (p.atom ..) (h.norm ..) N' (y _)).1]
    --> ⊢ half (f p.x4) k = ∑ a ∈ range (p.dim (p.known s)), p.seen ((mem fun x => f (min x p.x4)).get 0) (min k 1) a
    cases k <;> simq only [half, ifLe_eq, this] <;> refine sum_congr rfl fun a q => ?_
    --> a : ℕ;  q : a ∈ range (p.dim (p.known s))
    --> ⊢ p.seen ((mem (cut p.x4 f)).span (p.x4 - 1) 0) 0 a = p.seen ((mem fun x => f (min x p.x4)).get 0) (min 0 1) a
    all_goals rw [h.seen_eq z e (mem_range.1 q) _ g, h.seen_eq z e (mem_range.1 q)] <;> simp +contextual [Nat.le_sub_one_of_lt]
  have ⟨A, _, B⟩ := (p.atom (p.known s) i).dots_eq (h.norm ..) h.D_le N (y ((mem (f <| min · p.x4)).get 0)) (h.attempt_le (R := R) (t := t - 1)) fun a q => by rw [h.seen_eq z e q _ g]; /-> a : Fin p.D;  q : ↑a < p.dim (p.known s)  ⊢ p.attempt R (t - 1) a = ↑(if 0 = 0 then lane (p.word R (p.accepted R (p.lawOf s j) - 1)) ↑a else (p.atom (p.known s) j).coord 0 ↑a) - 4096 -/ rfl
  --> A : ((p.atom (p.known s) i).dots (p.dim (p.known s)) (p.seen ((mem fun x => f (min x p.x4)).get 0))).gram = ((p.atom (p.known s) i).law p.D (p.dim (p.known s))).gram
  --> left✝ : ((p.atom (p.known s) i).dots (p.dim (p.known s)) (p.seen ((mem fun x => f (min x p.x4)).get 0))).dot 1 = fun c => ip (((p.atom (p.known s) i).law p.D (p.dim (p.known s))).V c) (p.attempt R (t - 1))
  replace B := B _ ((p.lawOf s j).le 0) fun a q => by rw [h.seen_eq z e q _ g]; /-> a : Fin p.D;  q : ↑a < p.dim (p.known s)  ⊢ (p.lawOf s j).V 0 a = ↑(if 1 = 0 then lane (p.word R (p.accepted R (p.lawOf s j) - 1)) ↑a else (p.atom (p.known s) j).coord 0 ↑a) - 2048 -/ simq [lawOf, Atom.law, Atom.vec, q]
  --> B : ∀ (i_1 : ℕ), ((p.atom (p.known s) i).dots (p.dim (p.known s)) (p.seen ((mem fun x => f (min x p.x4)).get 0))).resid i_1 = fun c => ip (((p.atom (p.known s) i).law p.D (p.dim (p.known s))).V c) ((if i_1 = 0 then p.attempt R (t - 1) else -p.attempt R (t - 1)) + (p.lawOf s j).V 0 - ((p.atom (p.known s) i).law p.D (p.dim (p.known s))).V 0)
  simq only [Policy.new, below_congr m, ← known.eq_1, switch_eq, apart_eq, ← dim.eq_1, both, g p.x3 (by omega), select_eq, T, show f p.x3 < 2 ↔ t = 0 by omega]
  obtain r | r := (R 1 2).mod_two_eq_zero_or_one <;>
    simq only [r, fresh, A, B, d, zero_add, min_self, prior, Mem.lg, Base.shift, mem_get, m (1 + i) (by omega), m (p.cap + 1 + 0) (by omega), ← lawOf.eq_1,
      show (p.atom _ i).gain = (p.lawOf s i).g from rfl, Nat.reduceSub, Nat.reduceLT, one_ne_zero, if_true, if_false]

#yield
end Good
end Lo.Mach.Policy

end
end

section -- Lo.Grid



/-! Subdivision with reflection. -/

noncomputable section
namespace Lo
open Finset Matrix Filter Topology
open HR (sgn)

variable {K x y : ℕ} {a : ℝ} {e : Fin 3 → ℝ}

theorem sum_mask (p : x < K) (f : ℕ → ℝ) : ∑ j ∈ range (2 * K), mask a K x j * f j =
    (1 - a) / 2 * (f (2 * x) + f (2 * x + 1)) + a / 2 * (f (2 * x - 1) + f (min (2 * x + 2) (2 * K - 1))) := by
  simp only [mask, add_mul, ite_mul, zero_mul, sum_add_distrib, ← sum_filter, ← mul_sum]
  --> ⊢ (1 - a) / 2 * ∑ i ∈ range (2 * K) with i / 2 = x, f i + a / 2 * ∑ i ∈ range (2 * K) with other K i = x, f i = …
  rw [← sum_pair (f := f) (by omega), ← sum_pair (f := f) (by omega)]
  --> ⊢ … = (1 - a) / 2 * ∑ x ∈ {2 * x, 2 * x + 1}, f x + a / 2 * ∑ x ∈ {2 * x - 1, min (2 * x + 2) (2 * K - 1)}, f x
  congr 3 <;> ext <;> grind [other]

#yield
theorem mask_one (p : x < K) : ∑ j ∈ range (2 * K), mask a K x j = 1 := by
  simpa using (sum_mask (a := a) p 1).trans (c := 1) (by dsimp; /-> ⊢ (1 - a) / 2 * (1 + 1) + a / 2 * (1 + 1) = 1 -/ ring)

#yield
theorem mask_nonneg (h : a ∈ Set.Icc 0 1) : 0 ≤ mask a K x y := by unfold mask; /-> ⊢ 0 ≤ (if y / 2 = x then (1 - a) / 2 else 0) + if other K y = x then a / 2 else 0 -/ grind

#yield
theorem kern_swap (x y) : kern K e x y = -kern K e y x := by simp only [kern, Univ.sgn_swap x, or_comm, add_comm x y]; /-> ⊢ -sgn y x * (1 - if x + 1 = y ∨ y + 1 = x then if y + x = 1 ∨ y + x + 3 = 2 * K then e 0 else e 1 else if x + 2 = y ∨ y + 2 = x then e 2 else 0) = -(sgn y x * (1 - if x + 1 = y ∨ y + 1 = x then if y + x = 1 ∨ y + x + 3 = 2 * K then e 0 else e 1 else if x + 2 = y ∨ y + 2 = x then e 2 else 0)) -/ ring

#yield
theorem kern_coarser (k : 3 ≤ K) (p : x < K) (q : y < K) :
    kern K (coarser a e) x y = ∑ i ∈ range (2 * K), mask a K x i * ∑ j ∈ range (2 * K), mask a K y j * kern (2 * K) e i j := by
  have s (s) (f g : ℕ → ℝ) : ∑ i ∈ s, f i * ∑ j ∈ s, g j * kern (2 * K) e i j = -∑ i ∈ s, g i * ∑ j ∈ s, f j * kern (2 * K) e i j := by
    simp only [mul_sum, ← sum_neg_distrib]
    --> ⊢ ∑ x ∈ s, ∑ i ∈ s, f x * (g i * kern (2 * K) e x i) = ∑ x ∈ s, ∑ x_1 ∈ s, -(g x * (f x_1 * kern (2 * K) e x x_1))
    rw [sum_comm]; congr! 2; rw [kern_swap]; /-> a✝¹ : x✝¹ ∈ s;  a✝ : x✝ ∈ s  ⊢ f x✝ * (g x✝¹ * -kern (2 * K) e x✝¹ x✝) = -(g x✝¹ * (f x✝ * kern (2 * K) e x✝¹ x✝)) -/ ring
  wlog l : x < y generalizing x y
  --> this : ∀ {x y : ℕ}, x < K → y < K → x < y → kern K (coarser a e) x y = ∑ i ∈ range (2 * K), mask a K x i * ∑ j ∈ range (2 * K), mask a K y j * kern (2 * K) e i j
  --> l : ¬x < y
  · obtain rfl | l := (not_lt.1 l).eq_or_lt
    --> p : y < K;  l : ¬y < y  ⊢ kern K (coarser a e) y y = ∑ i ∈ range (2 * K), mask a K y i * …
    · rw [self_eq_neg.1 (s ..), self_eq_neg.1 (kern_swap ..)]
    --> l : y < x
    · rw [kern_swap, s, this q p l]
  --> l : x < y
  have k0 {K e x y} (h : x = y) : kern K e x y = 0 := by simp [kern, sgn, h]
  have k1 {K e x y} : (x + 1 = y ∧ (x = 0 ∨ y + 1 = K) → kern K e x y = 1 - e 0) ∧ (x + 1 = y ∧ x ≠ 0 ∧ y + 1 ≠ K → kern K e x y = 1 - e 1) ∧
      (y + 1 = x ∧ y ≠ 0 ∧ x + 1 ≠ K → kern K e x y = e 1 - 1) ∧ (x + 2 = y → kern K e x y = 1 - e 2) ∧ (x + 2 < y → kern K e x y = 1) := by
    unfold kern sgn; and_intros <;> grind
  simp only [sum_mask p, sum_mask q, min_eq_left (show 2 * x + 2 ≤ 2 * K - 1 by omega)]
  have : 2 * y < min (2 * y + 2) (2 * K - 1) := by omega
  obtain h | h | h | h | h : x + 2 < y ∨ x + 2 = y ∨ x = 0 ∧ y = 1 ∨ x + 2 = K ∨ x + 1 = y ∧ x ≠ 0 ∧ y + 1 ≠ K := by omega
  all_goals simp (disch := omega) only [k0, k1]; (try simp only [coarser, Matrix.cons_val]); ring

#yield
theorem rank_zero : Rank K (kern K 0) := ⟨kern_swap, fun n g x => by simpa [kern] using! AMP.sv_le_best g fun i => (x i).1⟩

#yield
theorem Rank.coarser (h : Rank (2 * K) (kern (2 * K) e)) (k : 3 ≤ K) (p : a ∈ Set.Icc 0 1) : Rank K (kern K (coarser a e)) := by
  refine ⟨kern_swap, fun n g x => ?_⟩
  --> n : ℕ;  g : Fin n × Fin n → ℝ;  x : Fin n → Fin K
  --> ⊢ (g ⬝ᵥ fun e_1 => if e_1.1 < e_1.2 then kern K (Lo.coarser a e) ↑(x e_1.1) ↑(x e_1.2) else 0) ≤ Univ.best n g
  have s (i) := (sum_range _).symm.trans (mask_one (a := a) (x i).2)
  --> s : ∀ (i : Fin n), ∑ i_1, mask a K ↑(x i) ↑i_1 = 1
  refine le_of_eq_of_le (congrArg _ (funext fun i => ?_)) ((convex_halfSpace_le (dotProductBilin ℝ ℝ g).isLinear _).sum_mem (t := univ)
    (w := fun y => ∏ i, mask a K (x i) (y i).1) (fun _ _ => prod_nonneg fun _ _ => mask_nonneg p) (by simpa using AMP.margS s ∅ 0)
    fun (y : Fin n → Fin (2 * K)) _ => h.2 n g y)
  --> i : Fin n × Fin n
  --> ⊢ (if i.1 < i.2 then kern K (Lo.coarser a e) ↑(x i.1) ↑(x i.2) else 0) = (∑ i, (∏ i_1, mask a K ↑(x i_1) ↑(i i_1)) • fun e_1 => if e_1.1 < e_1.2 then kern (2 * K) e ↑(i e_1.1) ↑(i e_1.2) else 0) i
  by_cases l : i.1 < i.2 <;> simp [l]
  --> l : i.1 < i.2  ⊢ … = ∑ x_1, (∏ i, mask a K ↑(x i) ↑(x_1 i)) * kern (2 * K) e ↑(x_1 i.1) ↑(x_1 i.2)
  rw [AMP.margS2 s l.ne fun x y => kern _ e x y, kern_coarser k (x _).2 (x _).2]
  --> ⊢ ∑ i_1 ∈ range (2 * K), mask a K (↑(x i.1)) i_1 * ∑ j ∈ range (2 * K), mask a K (↑(x i.2)) j * kern (2 * K) e i_1 j = (fun a_1 => mask a K ↑(x i.1) ↑a_1) ⬝ᵥ (fun x y => kern (2 * K) e ↑x ↑y) *ᵥ fun a_1 => mask a K ↑(x i.2) ↑a_1
  simp [sum_range, dotProduct, mulVec, mul_comm (kern ..)]

#yield
theorem rank_fixed (k : 3 ≤ K) (a0 : 0 ≤ a) (a1 : a ≤ 1 / 2) (h : coarser a e = e) : Rank K (kern K e) := by
  have c : ContractingWith (3 / 4) (coarser a) := ⟨by norm_num, .of_dist_le_mul fun e f => (dist_pi_le_iff (by positivity)).2 fun i => by
    --> h : coarser a e✝ = e✝;  f : Fin 3 → ℝ;  i : Fin 3
    --> ⊢ dist (coarser a e i) (coarser a f i) ≤ ↑(3 / 4) * dist e f
    have l (x y z : ℝ) {u v} (p : 0 ≤ x ∧ 0 ≤ y ∧ 0 ≤ z ∧ x + y + z ≤ 3 ∧ u - v = (x * (e 0 - f 0) + y * (e 1 - f 1) + z * (e 2 - f 2)) / 4) :
        dist u v ≤ 3 / 4 * dist e f := by
      obtain ⟨x, y, z, s, p⟩ := p
      --> x : 0 ≤ x✝;  y : 0 ≤ y✝;  z : 0 ≤ z✝;  s : x✝ + y✝ + z✝ ≤ 3
      --> p : u - v = (x✝ * (e 0 - f 0) + y✝ * (e 1 - f 1) + z✝ * (e 2 - f 2)) / 4
      have d (i) : |e i - f i| ≤ _ := dist_le_pi_dist e f i
      --> d : ∀ (i : Fin 3), |e i - f i| ≤ dist e f
      grw [Real.dist_eq, p, abs_div, abs_add_three, ← s]
      --> ⊢ (|x✝ * (e 0 - f 0)| + |y✝ * (e 1 - f 1)| + |z✝ * (e 2 - f 2)|) / |4| ≤ (x✝ + y✝ + z✝) / 4 * dist e f
      simp only [abs_mul, abs_of_nonneg, x, y, z, Nat.abs_ofNat]
      --> ⊢ (x✝ * |e 0 - f 0| + y✝ * |e 1 - f 1| + z✝ * |e 2 - f 2|) / 4 ≤ (x✝ + y✝ + z✝) / 4 * dist e f
      grw [d, d, d]; /-> ⊢ (x✝ * dist e f + y✝ * dist e f + z✝ * dist e f) / 4 ≤ (x✝ + y✝ + z✝) / 4 * dist e f -/ linarith
    have := sq_nonneg a; have := mul_le_mul_of_nonneg_left a1 a0
    --> this✝ : 0 ≤ a ^ 2;  this : a * a ≤ a * (1 / 2)
    fin_cases i <;> [apply l a (1 - a - a ^ 2) (2 - 3 * a + 2 * a ^ 2); apply l 0 (1 - 2 * a ^ 2) (2 - 4 * a + 4 * a ^ 2);
      apply l 0 (a ^ 2) (2 * a * (1 - a))] <;> dsimp [coarser] <;> and_intros <;> linarith⟩
  have r (n) : Rank K (kern K ((coarser a)^[n] 0)) := by
    induction n generalizing K with
    --> ⊢ Rank K (kern K ((coarser a)^[0] 0))
    | zero => exact rank_zero
    --> ih : ∀ {K : ℕ}, 3 ≤ K → Rank K (kern K ((coarser a)^[n] 0))
    --> ⊢ Rank K (kern K ((coarser a)^[n + 1] 0))
    | succ n ih => exact Function.iterate_succ_apply' .. ▸ (ih (by omega)).coarser k ⟨a0, by linarith⟩
  refine ⟨kern_swap, fun n g x => (isClosed_le (f := fun e => g ⬝ᵥ fun i => if i.1 < i.2 then kern K e (x i.1) (x i.2) else 0) ?_
    continuous_const).mem_of_tendsto (c.fixedPoint_unique h ▸ c.tendsto_iterate_fixedPoint 0) (.of_forall fun i => (r i).2 n g x)⟩
  --> n : ℕ;  g : Fin n × Fin n → ℝ;  x : Fin n → Fin K
  --> ⊢ Continuous fun e => g ⬝ᵥ fun i => if i.1 < i.2 then kern K e ↑(x i.1) ↑(x i.2) else 0
  unfold kern
  --> ⊢ Continuous fun e => g ⬝ᵥ fun i => if i.1 < i.2 then sgn ↑(x i.1) ↑(x i.2) * (1 - if ↑(x i.1) + 1 = ↑(x i.2) ∨ ↑(x i.2) + 1 = ↑(x i.1) then if ↑(x i.1) + ↑(x i.2) = 1 ∨ ↑(x i.1) + ↑(x i.2) + 3 = 2 * K then e 0 else e 1 else if ↑(x i.1) + 2 = ↑(x i.2) ∨ ↑(x i.2) + 2 = ↑(x i.1) then e 2 else 0) else 0
  exact continuous_const.dotProduct (continuous_pi fun i => by split_ifs <;> fun_prop)

#yield
theorem Thins.le {A B w} (h : Thins A B K w) (a : A < B) (p : y < 2 * K) : w (2 * K) y *
    (#{r ∈ range B | (if (if y % 2 = 0 then r else B - 1 - r) < odds A K w y then other K y else y / 2) = x} / B) ≤ 2 * w K x * mask (A / B) K x y := by
  have l : w _ y * odds A K w y ≤ _ := Nat.mul_div_le ..
  --> l : w (2 * K) y * odds A K w y ≤ A * w K (other K y)
  specialize h y p
  --> h : w (2 * K) y * (B - odds A K w y) ≤ w K (y / 2) * (B - A)
  generalize odds A K w y = t at h l
  --> t : ℕ;  h : w (2 * K) y * (B - t) ≤ w K (y / 2) * (B - A);  l : w (2 * K) y * t ≤ A * w K (other K y)
  --> ⊢ ↑(w (2 * K) y) * (↑(#({r ∈ range B | (if … < t then other K y else y / 2) = x})) / ↑B) ≤ 2 * ↑(w K x) * mask (↑A / ↑B) K x y
  have e (f : ℕ → ℕ) : ∑ r ∈ range B, f (if y % 2 = 0 then r else B - 1 - r) ≤ ∑ r ∈ range (t + (B - t)), f r := by
    grw [← le_add_tsub]; split; /-> h✝ : y % 2 = 0  ⊢ ∑ x ∈ range B, f x ≤ ∑ x ∈ range B, f x -/ exacts [le_rfl, (sum_range_reflect ..).le]
  grw [card_filter, e fun r => if (if r < t then other K y else y / 2) = x then 1 else 0, sum_range_add, ← mul_div_assoc, ← Nat.cast_mul]
  --> ⊢ ↑(w (2 * K) y * ((∑ x_1 ∈ range t, if (if x_1 < t then other K y else y / 2) = x then 1 else 0) + ∑ x_1 ∈ range (B - t), if (if t + x_1 < t then other K y else y / 2) = x then 1 else 0)) / ↑B ≤ 2 * ↑(w K x) * mask (↑A / ↑B) K x y
  simp +contextual only [fun r p => (@mem_range t r).1 p, add_lt_iff_neg_left, Nat.not_lt_zero, if_true, if_false, sum_const, card_range, smul_eq_mul, mul_add, ← mul_assoc]
  --> ⊢ ↑((w (2 * K) y * t * if other K y = x then 1 else 0) + w (2 * K) y * (B - t) * if y / 2 = x then 1 else 0) / ↑B ≤ 2 * ↑(w K x) * mask (↑A / ↑B) K x y
  grw [h, l, mask]
  --> ⊢ ↑((A * w K (other K y) * if other K y = x then 1 else 0) + w K (y / 2) * (B - A) * if y / 2 = x then 1 else 0) / ↑B ≤ 2 * ↑(w K x) * ((if y / 2 = x then (1 - ↑A / ↑B) / 2 else 0) + if other K y = x then ↑A / ↑B / 2 else 0)
  have := a.pos
  --> this : 0 < B
  split_ifs <;> simp [*, a.le] <;> exact le_of_eq (by field)

#yield
theorem dyadic_valid {N A B : ℕ} {w} {K : ℕ → ℕ} (a : A < B) (b : (A / B : ℝ) ≤ 1 / 2) (c : coarser (A / B) e = e)
    (h : ∀ n ≤ N, 3 ≤ K n ∧ (K (n + 1) = K n ∨ K (n + 1) = 2 * K n) ∧ Thins A B (K n) w) : (dyadic N A B K w e).Valid := by
  refine ⟨a.pos, fun _ _ => ?_, fun n p x y => ?_, fun n p x q => ?_, fun n p x q r => ?_, fun n p y q x => ?_, fun n p x q y l => ?_,
    rank_fixed (h N le_rfl).1 (by positivity) b c⟩ <;> dsimp only [dyadic] at *
  --> ⊢ 0 ≤ ↑(w (K x✝¹) x✝) / 2 ^ 30 / ↑(K x✝¹)
  · positivity
  --> n : ℕ;  p : n < N;  x y : ℕ
  --> ⊢ 0 ≤ if K (n + 1) = K n then if y = x then 1 else 0 else mask (↑A / ↑B) (K n) x y
  all_goals obtain ⟨k, e, t⟩ := h n p.le; clear h; by_cases s : K (n + 1) = K n <;> simp only [s, if_true, if_false, false_or] at e ⊢
  --> c : coarser (↑A / ↑B) e✝ = e✝;  k : 3 ≤ K n;  t : Thins A B (K n) w;  s : K (n + 1) = K n
  --> e : True ∨ K n = 2 * K n  ⊢ 0 ≤ if y = x then 1 else 0
  · positivity
  --> c : coarser (↑A / ↑B) e✝ = e✝;  k : 3 ≤ K n;  t : Thins A B (K n) w;  s : ¬K (n + 1) = K n
  --> e : K (n + 1) = 2 * K n  ⊢ 0 ≤ mask (↑A / ↑B) (K n) x y
  · exact mask_nonneg ⟨by positivity, by linarith only [b]⟩
  --> c : coarser (↑A / ↑B) e✝ = e✝;  q : x < K n;  k : 3 ≤ K n;  t : Thins A B (K n) w
  --> s : K (n + 1) = K n;  e : True ∨ K n = 2 * K n  ⊢ (∑ x_1 ∈ range (K n), if x_1 = x then 1 else 0) = 1
  · simp [q]
  --> c : coarser (↑A / ↑B) e✝ = e✝;  q : x < K n;  k : 3 ≤ K n;  t : Thins A B (K n) w
  --> s : ¬K (n + 1) = K n;  e : K (n + 1) = 2 * K n
  --> ⊢ ∑ x_1 ∈ range (K (n + 1)), mask (↑A / ↑B) (K n) x x_1 = 1
  · rw [e, mask_one q]
  --> c : coarser (↑A / ↑B) e✝ = e✝;  q : x < K (n + 1);  r : ℕ;  k : 3 ≤ K n;  t : Thins A B (K n) w
  --> s : K (n + 1) = K n;  e : True ∨ K n = 2 * K n  ⊢ x < K n
  · omega
  --> c : coarser (↑A / ↑B) e✝ = e✝;  q : x < K (n + 1);  r : ℕ;  k : 3 ≤ K n;  t : Thins A B (K n) w
  --> s : ¬K (n + 1) = K n;  e : K (n + 1) = 2 * K n
  --> ⊢ (if (if x % 2 = 0 then r else B - 1 - r) < odds A (K n) w x then other (K n) x else x / 2) < K n
  · unfold other; /-> ⊢ (if … then min (x / 2 + 2 * (x % 2) - 1) (K n - 1) else x / 2) < K n -/ split_ifs <;> omega
  --> c : coarser (↑A / ↑B) e✝ = e✝;  q : y < K (n + 1);  k : 3 ≤ K n;  t : Thins A B (K n) w
  --> s : K (n + 1) = K n;  e : True ∨ K n = 2 * K n
  --> ⊢ ↑(w (K n) y) / 2 ^ 30 / ↑(K n) * (↑(#({r ∈ range B | y = x})) / ↑B) ≤ ↑(w (K n) x) / 2 ^ 30 / ↑(K n) * if y = x then 1 else 0
  · by_cases e : y = x <;> simp [e, a.pos.ne']
  --> c : coarser (↑A / ↑B) e✝ = e✝;  q : y < K (n + 1);  k : 3 ≤ K n;  t : Thins A B (K n) w
  --> s : ¬K (n + 1) = K n;  e : K (n + 1) = 2 * K n
  --> ⊢ ↑(w (K (n + 1)) y) / 2 ^ 30 / ↑(K (n + 1)) * (↑(#({r ∈ range B | (if (if y % 2 = 0 then r else B - 1 - r) < odds A (K n) w y then other (K n) y else y / 2) = x})) / ↑B) ≤ ↑(w (K n) x) / 2 ^ 30 / ↑(K n) * mask (↑A / ↑B) (K n) x y
  · rw [e] at q ⊢; push_cast; /-> q : y < 2 * K n  ⊢ ↑(w (2 * K n) y) / 2 ^ 30 / (2 * ↑(K n)) * … ≤ … -/ linear_combination (2 ^ 31 * K n : ℝ)⁻¹ * t.le (x := x) a q
  --> c : coarser (↑A / ↑B) e✝ = e✝;  q : x < K n;  l : y < K n;  k : 3 ≤ K n;  t : Thins A B (K n) w
  --> s : K (n + 1) = K n;  e : True ∨ K n = 2 * K n
  --> ⊢ kern (K n) e✝ x y = ∑ x_1 ∈ range (K n), (if x_1 = x then 1 else 0) * ∑ x ∈ range (K n), (if x = y then 1 else 0) * kern (K n) e✝ x_1 x
  · simp [q, l]
  --> c : coarser (↑A / ↑B) e✝ = e✝;  q : x < K n;  l : y < K n;  k : 3 ≤ K n;  t : Thins A B (K n) w
  --> s : ¬K (n + 1) = K n;  e : K (n + 1) = 2 * K n
  --> ⊢ kern (K n) e✝ x y = ∑ x_1 ∈ range (K (n + 1)), mask (↑A / ↑B) (K n) x x_1 * ∑ x ∈ range (K (n + 1)), mask (↑A / ↑B) (K n) y x * kern (K (n + 1)) e✝ x_1 x
  · rw [e, ← kern_coarser k q l, c]

#yield
end Lo

end
end

section -- Lo.Sound



/-! The simulator is a sound chain. -/

noncomputable section
namespace Lo.Mach
set_option maxHeartbeats 400000
set_option maxRecDepth 512
open Tr Finset Chance Test Cfg Dice
open Up (Disc)
open scoped Classical

variable {a c i j k n t x N : ℕ} {s : State} {R : Rand} {d : Draw} {e : Fin 3 → ℝ}

def tame (d : Draw) : Rand := fun c n => randint d (c % 4096) (min n 18446744073709551615)

theorem disc_table (B C : ℕ) : Disc fun d i n => randint d (min i B) (min n C) := by
  have (i n : ℕ) : (C + 1) * min i B + min n C < (C + 1) * B + C + 1 := by grw [min_le_right, min_le_right]; /-> ⊢ (C + 1) * B + C < (C + 1) * B + C + 1 -/ simp
  simpa only [this, if_true, Nat.mul_add_div C.succ_pos, Nat.mul_add_mod, Nat.div_eq_of_lt, Nat.mod_eq_of_lt, Nat.lt_succ_of_le, min_le_right, add_zero] using
    (Disc.cut (fun i => measurable_randint (i / (C + 1)) (i % (C + 1))) ((C + 1) * B + C + 1)).map fun f i n => f ((C + 1) * min i B + min n C)

#yield
theorem disc_tame : Disc tame := by
  simpa (disch := omega) only [min_eq_left] using! (disc_table 4096 18446744073709551615).map fun f c => f (c % 4096)

#yield
/-- Where the proofs find the program's random number `c`. -/
def place (c : ℕ) : List ℕ × ℕ :=
  let t := c / 128
  let r := c % 128
  if r = 0 then ([1], t) else if r = 1 then ([0, 1], t) else if r < 4 then ([0, 0, t, 1], r - 2)
  else (if r < 64 then [0, 0, t, 0, (r - 4) / 5] else [2, t, (r - 64) / 5], (r - 4) % 5)

theorem place_inj : place.Injective := fun a b h => by simp only [place] at h; /-> ⊢ a = b -/ split_ifs at h <;> simp at h <;> omega

#yield
def dice (d : Draw) := tame fun k => d (place k.2)

theorem disc_dice : Disc dice := disc_tame.comp (by fun_prop)

#yield
theorem dice_eq (l : List ℕ) (h : c < 4096 ∧ n < 2 ^ 64) (e : place c = (l, i)) : dice d c n = randint (l.foldl part d) i n := by
  have (d : Draw) : l.foldl part d ([], i) = d (l, i) := by clear e; induction l generalizing d <;> simp [*, part]
  simq (disch := omega) only [dice, tame, Nat.mod_eq_of_lt h.1, min_eq_left, randint, uniform, e, this]

#yield
/-- The slot of the atom at `x`. -/
def State.slot (s : State) (x : ℕ) := Classical.epsilon fun j => j < (mem s.get).size ∧ (mem s.get).pos j = x

theorem Cfg.Valid.slot {p : Cfg} (h : p.Valid n (mem s.get)) (q : j < (mem s.get).size) : s.slot ((mem s.get).pos j) = j :=
  (Classical.epsilon_spec (p := fun i => i < (mem s.get).size ∧ (mem s.get).pos i = (mem s.get).pos j) ⟨j, q, rfl⟩).elim fun a => (h.inj a q).1

#yield
theorem Cfg.item_look {p : Cfg} (F : p.Fits) (z : (mem s.get).looks ≠ 0) : let f := p.block s R j; let y := p.new (mem (f <| min · (p.o - 1))) i
    f (p.o + 1 + i) = if i < (mem s.get).size then y % 281474976710656 + 281474976710656 * (f (p.o + i) / 281474976710656 + p.weight (mem f) (y % 4294967296))
      else 18446744073709551615 := by
  simq [block_item F, item, cut_low F, head_congr F (cut_low (i := 0) F).2.2, cum, Mem.size, show (mem (p.block s R j)).looks ≠ 0 by simq only [Mem.looks, mem_head, block_zero]; /-> ⊢ s.get 0 / 128 % 2 ≠ 0 -/ exact z]

#yield
def Law.zero {D} : Law D := ⟨0, 0, by simp⟩

theorem Law.zero_eq {D} : (@zero D).v = 0 ∧ (@zero D).U = 0 :=
  (and_iff_left_of_imp fun h => by ext; rw [U, h]; exact mul_zero _).2 (by ext; /-> x✝ : Fin D  ⊢ zero.v x✝¹ x✝ = 0 x✝¹ x✝ -/ simp [v, pt, zero])

#yield
namespace Policy
variable (p : Policy)

def lawAt (n : ℕ) (s : State) (x : ℕ) : Law p.D := if p.K (n + 1) = p.K n then p.lawOf s (s.slot x) else .zero

def obs (n : ℕ) (s : State) (x : ℕ) := if p.K (n + 1) = p.K n then p.sample (p.lawOf s (s.slot x)) else (some <| p.white ·)

def chain (N : ℕ) (e : Fin 3 → ℝ) : Chain State (Fin p.D) where
  __ := dyadic N p.A p.B p.K p.marg e
  anc := p.anc
  start := p.cfg.first 0
  m _ s := (mem s.get).mass
  L n s x t y := quad ((p.lawAt n s x).v 0) (p.lawAt n s x).U (131071 / 131072 * t) (√(131071 / 131072) • y)
  v n s x t y := √(131071 / 131072) • quadGrad ((p.lawAt n s x).v 0) (p.lawAt n s x).U (131071 / 131072 * t) (√(131071 / 131072) • y)
  next n s x x' d := let r := p.cfg.step s (dice d) (s.slot x) n x'; if n = 0 ∨ p.cfg.Valid n (mem s.get) ∧ r.2 < p.cap then some r.1 else none

namespace Good
variable {p} (h : p.Good)
include h

theorem word (q : t < 32) : p.attempt (dice d) t = p.white (part (part (part (part d 0) 0) t) 0) ∧
    (fun a : Fin p.D => (lane (p.word (dice d) t <| 12 + ·) a - 4096 : ℤ)) = p.white (part (part d 2) t) := by
  have := h.D_le
  --> this : p.D ≤ 48
  constructor <;> ext a <;> simq only [attempt, lane, Policy.word, apart_eq, Policy.white, Dice.noise, Nat.cast_ofNat] <;> rw [h.noise _ (by omega)] <;> intro c _ n _
  --> a : Fin p.D;  c : ℕ;  a✝¹ : c < 5;  n : ℕ;  a✝ : n < 2 ^ 64
  --> ⊢ dice d (128 * t + 4 + 5 * (↑a / 4) + c) n = randint (part (part (part (part (part d 0) 0) t) 0) (↑a / 4)) c n
  all_goals first | refine dice_eq [0, 0, t, 0, a / 4] (by omega) ?_ | refine dice_eq [2, t, a / 4] (by omega) ?_
  --> ⊢ place (128 * t + 4 + 5 * (↑a / 4) + c) = ([0, 0, t, 0, ↑a / 4], c)
  all_goals simp (disch := omega) only [place, add_assoc, Nat.mul_add_mod, Nat.mod_eq_of_lt, if_pos, if_neg, Prod.ext_iff, List.cons.injEq, true_and, and_true]; omega

#yield
theorem sample (A) : p.sample A (part d 0) = if p.accepted (dice d) A = 0 then none else
    let z := p.attempt (dice d) (p.accepted (dice d) A - 1); some ((if dice d 1 2 % 2 = 0 then z else -z) + A.V 0) := by
  have (n) (q : n ≤ 24) : Dice.first (trial p.white (p.acc A) 4611686018427387904) n (part (part d 0) 0) =
      let t := iter n 0 fun t r => if p.acc A (p.attempt (dice d) t) - dice d (128 * t + 2) 4611686018427387904 = 0 then r else t + 1
      if t = 0 then none else some (p.attempt (dice d) (t - 1)) := by
    induction n with
    --> q : 0 ≤ 24  ⊢ Dice.first … 0 (part (part d 0) 0) = let t := iter 0 0 …; …
    | zero => rfl
    | succ n ih =>
      --> ih : n ≤ 24 → Dice.first (trial p.white (p.acc A) 4611686018427387904) n (part (part d 0) 0) = let t := iter n 0 fun t r => if p.acc A (p.attempt (dice d) t) - dice d (128 * t + 2) 4611686018427387904 = 0 then r else t + 1; if t = 0 then none else some (p.attempt (dice d) (t - 1))
      --> q : n + 1 ≤ 24  ⊢ Dice.first … (n + 1) (part (part d 0) 0) = let t := iter (n + 1) 0 …; …
      have e := (h.word (d := d) (t := n) (by omega)).1
      --> e : p.attempt (dice d) n = p.white (part (part (part (part d 0) 0) n) 0)
      rw [Dice.first, ih (by omega), iter_succ, trial, ← e, dice_eq (i := 0) [0, 0, n, 1] (by omega) (by simp [place]; /-> ⊢ (128 * n + 2) / 128 = n -/ omega)]
      simq only [List.foldl, Nat.sub_eq_zero_iff_le, ← not_lt]
      by_cases c : randint (part (part (part (part d 0) 0) n) 1) 0 4611686018427387904 < p.acc A (p.attempt (dice d) n) <;>
        simq only [c, not_true, not_false_iff, if_true, if_false] <;> simq
  rw [Policy.sample, this _ le_rfl, ← accepted, dice_eq (i := 0) [0, 1] (by simp) rfl, Nat.mod_eq_of_lt (randint_lt _ _ two_pos)]
  --> ⊢ Option.map (fun x => x + A.V 0) (Option.map (fun z => if randint (part (part d 0) 1) 0 2 = 0 then z else -z) (let t := p.accepted (dice d) A; if t = 0 then none else some (p.attempt (dice d) (t - 1)))) = if p.accepted (dice d) A = 0 then none else let z := …; some ((if randint (List.foldl part d [0, 1]) 0 2 = 0 then z else -z) + A.V 0)
  generalize p.accepted _ _ = t
  --> t : ℕ
  --> ⊢ Option.map (fun x => x + A.V 0) (Option.map … (let t := t; …)) = if t = 0 then none else let z := p.attempt (dice d) (t - 1); …
  cases t <;> rfl

#yield
theorem obs (n s x) : Samples 1.5e-7 (1 / 512) (quad ((p.lawAt n s x).v 0) (p.lawAt n s x).U) (p.obs n s x) := by
  unfold lawAt Policy.obs
  --> ⊢ Samples 15e-8 (1 / 512) (quad ((if p.K (n + 1) = p.K n then p.lawOf s (s.slot x) else Law.zero).v 0) (if p.K (n + 1) = p.K n then p.lawOf s (s.slot x) else Law.zero).U) (if p.K (n + 1) = p.K n then p.sample (p.lawOf s (s.slot x)) else fun x => some (p.white x))
  split_ifs; /-> h✝ : p.K (n + 1) = p.K n  ⊢ Samples 15e-8 (1 / 512) (quad ((p.lawOf s (s.slot x)).v 0) (p.lawOf s (s.slot x)).U) (p.sample (p.lawOf s (s.slot x))) -/ · exact h.samples _
  --> h✝ : ¬p.K (n + 1) = p.K n
  --> ⊢ Samples 15e-8 (1 / 512) (quad (Law.zero.v 0) Law.zero.U) fun x => some (p.white x)
  refine ⟨h.white.1.map _, fun Y => ((h.white.samples (κ := Fin 2)).2 Y).trans ?_⟩
  --> Y : Fin p.D → ℤ
  --> ⊢ ENNReal.ofReal (Real.exp (↑(Fintype.card (Fin p.D)) * 2e-10)) * (dg (1 / 512) (pt (1 / 512) Y) * ENNReal.ofReal (quad 0 0 1 (pt (1 / 512) Y))) ≤ ENNReal.ofReal (Real.exp 15e-8) * (dg (1 / 512) (pt (1 / 512) Y) * ENNReal.ofReal (quad (Law.zero.v 0) Law.zero.U 1 (pt (1 / 512) Y)))
  rw [Law.zero_eq.1, Law.zero_eq.2, Pi.zero_apply]
  --> ⊢ … ≤ ENNReal.ofReal (Real.exp 15e-8) * (dg (1 / 512) (pt (1 / 512) Y) * ENNReal.ofReal (quad 0 0 1 (pt (1 / 512) Y)))
  gcongr; grw [Fintype.card_fin, h.D_le]; /-> ⊢ ↑48 * 2e-10 ≤ 15e-8 -/ norm_num

#yield
theorem lat (A : Law p.D) : Lat (1 / 512) (131071 / 131072) (quad (A.v 0) A.U) := lat_quad _ _ (by simp) (by norm_num) (by grw [A.norms h.D_le]; /-> ⊢ (1 / 512) ^ 2 * (1 / (1 - 131071 / 131072) + 6) ≤ 0.8 -/ norm_num)

#yield
omit h in theorem fresh_lt {φ z} : p.fresh s φ z i k < 4294967296 := by simq [fresh, Policy.like]

#yield
/-- The new masses depend on the hidden atom only through the observation. -/
theorem low (z : (mem s.get).looks ≠ 0) (q : i < p.cap) : p.cfg.new (mem (p.cfg.block s (dice d) j <| min · (p.cfg.o - 1))) i % 4294967296 =
    (p.sample (p.lawOf s j) (part d 0)).elim 0 fun Y => let A := p.lawOf s i; p.like (p.prior (mem (p.cfg.block s 0 0)) i) A.g A.gram fun c => ip (A.V c) (Y - A.V 0) := by
  rw [show p.cfg.new = p.new from rfl, show p.cfg.o - 1 = p.x4 from rfl, h.new z rfl q, h.sample]
  split; /-> h✝ : p.accepted (dice d) (p.lawOf s j) = 0  ⊢ 0 % 4294967296 = none.elim 0 fun Y => have A := p.lawOf s i; … -/ · rfl
  --> h✝ : ¬p.accepted (dice d) (p.lawOf s j) = 0
  --> ⊢ (have l := p.fresh s ((p.lawOf s j).V 0) (p.attempt (dice d) (p.accepted (dice d) (p.lawOf s j) - 1)) i; l (dice d 1 2 % 2) + 4294967296 * (l (1 - dice d 1 2 % 2) / 65536)) % 4294967296 = (have z := p.attempt (dice d) (p.accepted (dice d) (p.lawOf s j) - 1); some ((if dice d 1 2 % 2 = 0 then z else -z) + (p.lawOf s j).V 0)).elim 0 fun Y => have A := p.lawOf s i; …
  simq only [Nat.add_mul_mod_self_left, Nat.mod_eq_of_lt fresh_lt, Option.elim_some]
  --> ⊢ p.fresh s ((p.lawOf s j).V 0) … i (dice d 1 2 % 2) = p.like … (p.lawOf s i).g (p.lawOf s i).gram fun c => ip ((p.lawOf s i).V c) ((if dice d 1 2 % 2 = 0 then p.attempt (dice d) (p.accepted (dice d) (p.lawOf s j) - 1) else -p.attempt (dice d) (p.accepted (dice d) (p.lawOf s j) - 1)) + (p.lawOf s j).V 0 - (p.lawOf s i).V 0)
  rw [fresh]

#yield
theorem same (z : (mem s.get).looks ≠ 0) (l : (mem s.get).size ≤ p.cap) {d'} (e : p.sample (p.lawOf s j) (part d 0) = p.sample (p.lawOf s k) (part d' 0)) :
    p.cfg.Same (p.cfg.block s (dice d) j) (p.cfg.block s (dice d') k) := by
  have low (a) (q : a ≤ p.cfg.cap + 1) : p.cfg.block s (dice d) j a = p.cfg.block s (dice d') k a := by
    simp only [fun d j => h.block_known (s := s) (dice d) j (q.trans h.layout.2.2.1)]
  refine ⟨by rw [block_zero]; exact l, low, fun i q => ?_⟩
  --> i : ℕ;  q : i ≤ p.cfg.cap
  --> ⊢ p.cfg.block s (dice d) j (p.cfg.o + i) / 281474976710656 = p.cfg.block s (dice d') k (p.cfg.o + i) / 281474976710656 ∧ p.cfg.block s (dice d) j (p.cfg.o + i) % 4294967296 = p.cfg.block s (dice d') k (p.cfg.o + i) % 4294967296 ∧ ((mem (p.cfg.block s (dice d') k)).looks = 0 → p.cfg.block s (dice d) j (p.cfg.o + i) = p.cfg.block s (dice d') k (p.cfg.o + i))
  simq only [show (mem (p.cfg.block s (dice d') k)).looks = (mem s.get).looks by simq [Mem.looks], z, false_implies, and_true]
  --> ⊢ p.cfg.block s (dice d) j (p.cfg.o + i) / 281474976710656 = p.cfg.block s (dice d') k (p.cfg.o + i) / 281474976710656 ∧ p.cfg.block s (dice d) j (p.cfg.o + i) % 4294967296 = p.cfg.block s (dice d') k (p.cfg.o + i) % 4294967296
  induction i with
  --> q : 0 ≤ p.cfg.cap
  --> ⊢ p.cfg.block s (dice d) j (p.cfg.o + 0) / 281474976710656 = p.cfg.block s (dice d') k (p.cfg.o + 0) / 281474976710656 ∧ p.cfg.block s (dice d) j (p.cfg.o + 0) % 4294967296 = p.cfg.block s (dice d') k (p.cfg.o + 0) % 4294967296
  | zero => simq [block_high (Nat.lt_of_succ_lt h.fits.2.2), body, h.fits.2.2.ne']
  | succ i ih =>
    --> ih : i ≤ p.cfg.cap → p.cfg.block s (dice d) j (p.cfg.o + i) / 281474976710656 = p.cfg.block s (dice d') k (p.cfg.o + i) / 281474976710656 ∧ p.cfg.block s (dice d) j (p.cfg.o + i) % 4294967296 = p.cfg.block s (dice d') k (p.cfg.o + i) % 4294967296
    --> q : i + 1 ≤ p.cfg.cap
    --> ⊢ p.cfg.block s (dice d) j (p.cfg.o + (i + 1)) / 281474976710656 = p.cfg.block s (dice d') k (p.cfg.o + (i + 1)) / 281474976710656 ∧ p.cfg.block s (dice d) j (p.cfg.o + (i + 1)) % 4294967296 = p.cfg.block s (dice d') k (p.cfg.o + (i + 1)) % 4294967296
    rw [add_comm i, ← add_assoc, item_look h.fits z, item_look h.fits z]
    have (a b : ℕ) : (a % 281474976710656 + 281474976710656 * b) % 4294967296 = a % 4294967296 := by omega
    split <;> simq [this, Nat.add_mul_div_left, h.low z q, e, ih (by omega), head_congr h.fits low]

#yield
variable (S : p.Schedule N e)
include S

theorem geo : (p.chain N e).Valid := dyadic_valid h.odds.2.1 S.kern.1 S.kern.2.1 fun n q =>
  have k := S.K n (Nat.lt_succ_of_le q); ⟨k.1, k.2.2, S.thins _ (Nat.dvd_of_mod_eq_zero k.2.1)⟩

#yield
theorem line (V : p.cfg.Valid n (mem s.get)) (q : n < N) (R j) : ∃ At, p.cfg.Line n (mem (p.cfg.block s R j)) At := by
  have := S.size.2.1; have ⟨_, _, K⟩ := S.K n (by omega); have V := (V.block R j).1
  --> this : N < 512;  left✝¹ : 3 ≤ p.K n;  left✝ : p.M % p.K n = 0
  --> K : p.K (n + 1) = p.K n ∨ p.K (n + 1) = 2 * p.K n;  V : p.cfg.Valid n (mem (p.cfg.block s R j))
  exact K.elim (fun K => ⟨_, V.look_line h.fits rfl (by omega) K⟩) fun K => ⟨_, V.fine_line h.fits rfl (by omega) K (V.looks.2 (show p.K _ ≠ p.K _ by omega))⟩

#yield
theorem link (q : n < N) (n0 : n ≠ 0) : (p.chain N e).Link 0 n s := by
  by_cases V : p.cfg.Valid n (mem s.get); swap
  --> V : ¬p.cfg.Valid n (mem s.get)
  · exact ⟨0, by simp, by simp [chain, V, n0]⟩
  --> V : p.cfg.Valid n (mem s.get)
  have next {x x' d s'} (k : (p.chain N e).next n s x x' d = some s') : let M := mem (p.cfg.block s (dice d) (s.slot x))
      ∃ v, p.cfg.next M (dice d) (s.slot x) x' = v ∧ v / 256 < p.cap ∧ p.cfg.succ M v = s' := by
    simq [chain, step, n0, V] at k; /-> k : p.cfg.next (mem (p.cfg.block s (dice d) (s.slot x))) (dice d) (s.slot x) x' / 256 < p.cap ∧ p.cfg.succ (mem (p.cfg.block s (dice d) (s.slot x))) (p.cfg.next (mem (p.cfg.block s (dice d) (s.slot x))) (dice d) (s.slot x) x') = s' -/ exact ⟨_, rfl, k⟩
  have r (d n) (q : n < 2 ^ 63) : dice d 0 n = randint (part d 1) 0 n := dice_eq [1] (by omega) rfl
  have N : n < 511 := by have := S.size.2.1; /-> this : N < 512 -/ omega
  --> ⊢ (p.chain N✝ e).Link 0 n s
  have item (K : p.K (n + 1) = p.K n) {d j i} (q : i < (mem (p.cfg.block s (dice d) j)).size) := show (mem (p.cfg.block s (dice d) j)).get (p.cfg.o + 1) i % 4294967296 = _ from
    have z := V.looks.not_left.2 K
    have q : i < (mem s.get).size := q.trans_eq (by simq [Mem.size])
    .trans (by rw [mem_get, item_look h.fits z, if_pos q]; clear * -; omega) (h.low (d := d) (j := j) z (q.trans_le V.size))
  --> item : p.K (n + 1) = p.K n → ∀ {d : Draw} {j i : ℕ}, i < (mem (p.cfg.block s (dice d) j)).size → (mem (p.cfg.block s (dice d) j)).get (p.cfg.o + 1) i % 4294967296 = (p.sample (p.lawOf s j) (part d 0)).elim 0 fun Y => have A := p.lawOf s i; p.like (p.prior (mem (p.cfg.block s 0 0)) i) A.g A.gram fun c => ip (A.V c) (Y - A.V 0)
  refine Chain.link_of_obs _ (e' := -2e-7) (by positivity) (by norm_num) ?_ (fun _ _ => mul_nonneg mass_nonneg ((h.geo S).T0 n q _ _))
    (fun _ => (harm_quad ..).1) (fun _ _ => by simp only [chain, mul_one]) (fun x => h.lat (p.lawAt n s x)) (h.obs n s) (fun x x' d s' k => ?_) fun x d Y o => ?_
  --> ⊢ Real.exp (15e-8 + -2e-7 + ↑(Fintype.card (Fin p.D)) * 2e-10) ≤ 1 + 0
  · grw [Fintype.card_fin, h.D_le]; /-> ⊢ Real.exp (15e-8 + -2e-7 + ↑48 * 2e-10) ≤ 1 + 0 -/ norm_num
  --> x x' : ℕ;  d : Draw;  s' : State;  k : (p.chain N✝ e).next n s x x' d = some s'
  --> ⊢ ∃ Y, p.obs n s x (part d 0) = some Y
  · unfold Policy.obs; split_ifs with K; swap; /-> K : ¬p.K (n + 1) = p.K n  ⊢ ∃ Y, (fun x => some (p.white x)) (part d 0) = some Y -/ simp
    --> K : p.K (n + 1) = p.K n  ⊢ ∃ Y, p.sample (p.lawOf s (s.slot x)) (part d 0) = some Y
    obtain ⟨v, a, b, -⟩ := next k
    --> v : ℕ;  a : p.cfg.next (mem (p.cfg.block s (dice d) (s.slot x))) (dice d) (s.slot x) x' = v
    --> b : v / 256 < p.cap
    obtain ⟨-, _, _, ⟨i, q, -, -, rfl, w⟩, -⟩ := ((V.block ..).1.look_line h.fits rfl N K).hid a b
    --> i : ℕ;  q : i < (mem (p.cfg.block s (dice d) (s.slot x))).size
    --> w : p.cfg.weight (mem (p.cfg.block s (dice d) (s.slot x))) ((mem (p.cfg.block s (dice d) (s.slot x))).get (p.cfg.o + 1) i % 4294967296) ≠ 0
    exact Option.ne_none_iff_exists'.1 fun e => (weight_ne w).1.ne' (by rw [item K q, e]; /-> S : p.Schedule N✝ e✝;  next : ∀ {x x' : ℕ} {d : Draw} {s' : State}, (p.chain N✝ e✝).next n s x x' d = some s' → …;  k : (p.chain N✝ e✝).next n s x x' d = some s';  e : p.sample (p.lawOf s (s.slot x)) (part d 0) = none  ⊢ (none.elim 0 fun Y => have A := p.lawOf s i; p.like (p.prior (mem (p.cfg.block s 0 0)) i) A.g A.gram fun c => ip (A.V c) (Y - A.V 0)) = 0 -/ rfl)
  --> x : ℕ;  d : Draw;  Y : Fin p.D → ℤ;  o : p.obs n s x d = some Y
  --> ⊢ ∃ w, ∀ x' < (p.chain N✝ e).K (n + 1), Rounds (-2e-7) (∑ x ∈ range ((p.chain N✝ e).K n), (p.chain N✝ e).m n s x * (p.chain N✝ e).T n x x' * quad ((p.lawAt n s x).v 0) (p.lawAt n s x).U 1 (pt (1 / 512) Y)) (fun x => (p.chain N✝ e).m (n + 1) x x') (fun s' => {e_1 | ∃ x d, part d 1 = e_1 ∧ p.obs n s x (part d 0) = some Y ∧ (p.chain N✝ e).next n s x x' d = some s'}) w
  by_cases K : p.K (n + 1) = p.K n; swap
  --> K : ¬p.K (n + 1) = p.K n
  · have ⟨W, m⟩ := V.block 0 0
    --> W : p.cfg.Valid n (mem (p.cfg.block s 0 0));  m : (mem (p.cfg.block s 0 0)).mass = (mem s.get).mass
    refine ⟨_, fun x' _ => (W.fine_line h.fits rfl N ((S.K n (by omega)).2.2.resolve_left K) (W.looks.2 K)).rounds h.log_le
      (c := p.shift (mem (p.cfg.block s 0 0)) - 2147483648 - 2 ^ 27 * Real.log ((1 - p.A / p.B) / 2)) ?_ ?_⟩
    --> x' : ℕ;  x✝ : x' < (p.chain N✝ e).K (n + 1)
    --> ⊢ ∀ (a l : ℕ), (∃ i < (mem (p.cfg.block s 0 0)).size, ∃ r < 4, x' = (mem (p.cfg.block s 0 0)).child i r ∧ a = p.cfg.kidCum (mem (p.cfg.block s 0 0)) i r ∧ l = p.cfg.kid (mem (p.cfg.block s 0 0)) i r ∧ p.cfg.weight (mem (p.cfg.block s 0 0)) l ≠ 0) → Near 12 (↑l + (↑(p.shift (mem (p.cfg.block s 0 0))) - 2147483648 - 2 ^ 27 * Real.log ((1 - ↑p.A / ↑p.B) / 2))) …
    · rintro _ _ ⟨i, a, r, b, rfl, -, rfl, w⟩
      --> i : ℕ;  a : i < (mem (p.cfg.block s 0 0)).size;  r : ℕ;  b : r < 4
      --> x✝ : (mem (p.cfg.block s 0 0)).child i r < (p.chain N✝ e).K (n + 1)
      --> w : p.cfg.weight (mem (p.cfg.block s 0 0)) (p.cfg.kid (mem (p.cfg.block s 0 0)) i r) ≠ 0
      --> ⊢ Near 12 (↑(p.cfg.kid (mem (p.cfg.block s 0 0)) i r) + …) (∑ x ∈ range ((p.chain N✝ e).K n), (p.chain N✝ e).m n s x * (p.chain N✝ e).T n x ((mem (p.cfg.block s 0 0)).child i r) * …)
      simq only [chain, dyadic, lawAt, if_neg K, ← m, Law.zero_eq, Pi.zero_apply, show quad 0 (0 : Matrix _ (Fin 2) ℝ) 1 (pt (1 / 512) Y) = 1 by simp [quad], mul_one]
      --> ⊢ Near 12 … (∑ x ∈ range (p.K n), (mem (p.cfg.block s 0 0)).mass x * mask (↑p.A / ↑p.B) (p.K n) x …)
      exact W.near h.1 a b w
    --> x' : ℕ;  x✝ : x' < (p.chain N✝ e).K (n + 1)
    --> ⊢ ∀ (d : Draw) (s_1 : State), d ∈ {e_1 | ∃ x d, part d 1 = e_1 ∧ p.obs n s x (part d 0) = some Y ∧ (p.chain N✝ e).next n s x x' d = some s_1} → ∃ R j v, (∀ n < 2 ^ 63, R 0 n = randint d 0 n) ∧ p.cfg.next (mem (p.cfg.block s 0 0)) R j x' = v ∧ v / 256 < p.cfg.cap ∧ p.cfg.succ (mem (p.cfg.block s 0 0)) v = s_1
    · rintro _ s' ⟨x, d, rfl, -, k⟩
      --> o : p.obs n s x✝¹ d✝ = some Y;  s' : State;  k : (p.chain N✝ e).next n s x x' d = some s'
      --> ⊢ ∃ R j v, (∀ n < 2 ^ 63, R 0 n = randint (part d 1) 0 n) ∧ … ∧ v / 256 < p.cfg.cap ∧ … = s'
      obtain ⟨v, k⟩ := next k
      --> v : ℕ
      --> k : p.cfg.next (mem (p.cfg.block s (dice d) (s.slot x))) (dice d) (s.slot x) x' = v ∧ v / 256 < p.cap ∧ p.cfg.succ (mem (p.cfg.block s (dice d) (s.slot x))) v = s'
      rw [block_fine (V.looks.2 K)] at k
      --> k : p.cfg.next (mem (p.cfg.block s 0 0)) (dice d) (s.slot x) x' = v ∧ v / 256 < p.cap ∧ p.cfg.succ (mem (p.cfg.block s 0 0)) v = s'
      exact ⟨_, _, v, r d, k⟩
  --> K : p.K (n + 1) = p.K n
  obtain ⟨d, rfl⟩ : ∃ e, part e 0 = d := ⟨fun k => d (k.1.tail, k.2), rfl⟩
  simp only [Policy.obs, if_pos K] at o ⊢
  --> o : p.sample (p.lawOf s (s.slot x)) (part d 0) = some Y
  --> ⊢ ∃ w, ∀ x' < (p.chain N✝ e).K (n + 1), Rounds (-2e-7) … … (fun s' => {e_1 | ∃ x d, part d 1 = e_1 ∧ p.sample (p.lawOf s (s.slot x)) (part d 0) = some Y ∧ …}) w
  have ⟨W, m⟩ := V.block (dice d) (s.slot x)
  --> W : p.cfg.Valid n (mem (p.cfg.block s (dice d) (s.slot x)))
  --> m : (mem (p.cfg.block s (dice d) (s.slot x))).mass = (mem s.get).mass
  refine ⟨_, fun x' l => (W.look_line h.fits rfl N K).rounds h.log_le (c := p.shift (mem (p.cfg.block s 0 0)) - 2147483648) ?_ ?_⟩
  --> x' : ℕ;  l : x' < (p.chain N✝ e).K (n + 1)
  --> ⊢ ∀ (a l : ℕ), (∃ i < (mem (p.cfg.block s (dice d) (s.slot x))).size, x' = (mem (p.cfg.block s (dice d) (s.slot x))).pos i ∧ a = p.cfg.cum (mem (p.cfg.block s (dice d) (s.slot x))) i ∧ l = (mem (p.cfg.block s (dice d) (s.slot x))).get (p.cfg.o + 1) i % 4294967296 ∧ p.cfg.weight (mem (p.cfg.block s (dice d) (s.slot x))) l ≠ 0) → Near 12 (↑l + (↑(p.shift (mem (p.cfg.block s 0 0))) - 2147483648)) …
  · rintro _ _ ⟨i, a, b, -, c, w⟩
    --> i : ℕ;  a : i < (mem (p.cfg.block s (dice d) (s.slot x))).size
    --> b : x' = (mem (p.cfg.block s (dice d) (s.slot x))).pos i
    --> c : l✝ = (mem (p.cfg.block s (dice d) (s.slot x))).get (p.cfg.o + 1) i % 4294967296
    --> w : p.cfg.weight (mem (p.cfg.block s (dice d) (s.slot x))) l✝ ≠ 0  ⊢ Near 12 (↑l✝ + …) …
    rw [item K a, o, Option.elim_some] at c
    --> c : l✝ = have A := p.lawOf s i; p.like (p.prior (mem (p.cfg.block s 0 0)) i) A.g A.gram fun c => ip (A.V c) (Y - A.V 0)
    replace c := h.like _ (fun i => ?_) c.symm (weight_ne w)
    --> c : Near 12 (↑l✝ + (↑(p.shift (mem (p.cfg.block s 0 0))) - 2147483648)) (quad ((p.lawOf s i).v 0) (p.lawOf s i).U 1 (pt (1 / 512) Y) * Real.exp (-↑((mem (p.cfg.block s 0 0)).lg i) / 2 ^ 27))
    · replace a : i < (mem s.get).size := a.trans_eq (by simq [Mem.size])
      have t (R j) := block_low (R := R) (j := j) (s := s) (Nat.one_add_le_iff.2 (a.trans_le V.size))
      --> t : ∀ (R : Rand) (j : ℕ), p.cfg.block s R j (1 + i) = s.get (1 + i)
      replace b : x' = (mem s.get).pos i := b.trans (by simq [Mem.pos, Mem.org, t])
      simq only [chain, dyadic, lawAt, if_pos K, mul_ite, ite_mul, mul_one, mul_zero, zero_mul, sum_ite_eq, mem_range, if_pos (l.trans_eq K)]
      --> ⊢ Near 12 … ((mem s.get).mass x' * quad ((p.lawOf s (s.slot x')).v 0) (p.lawOf s (s.slot x')).U 1 (pt (1 / 512) Y))
      rwa [b, V.slot a, V.mass a, mul_comm, Mem.lg, mem_get, ← t 0 0]
    --> a : i✝ < (mem (p.cfg.block s (dice d) (s.slot x))).size
    --> b : x' = (mem (p.cfg.block s (dice d) (s.slot x))).pos i✝
    --> c : l✝ = have A := p.lawOf s i✝; p.like (p.prior (mem (p.cfg.block s 0 0)) i✝) A.g A.gram fun c => ip (A.V c) (Y - A.V 0)
    --> i : Fin p.D  ⊢ |(Y - (p.lawOf s i✝).V 0) i| ≤ 8192
    rw [h.sample] at o
    --> o : (if p.accepted (dice d) (p.lawOf s (s.slot x)) = 0 then none else have z := p.attempt (dice d) (p.accepted (dice d) (p.lawOf s (s.slot x)) - 1); some ((if dice d 1 2 % 2 = 0 then z else -z) + (p.lawOf s (s.slot x)).V 0)) = some Y
    split at o <;> cases o; exact resid_le h.attempt_le (Law.le _ _) (Law.le _ _) _
  --> x' : ℕ;  l : x' < (p.chain N✝ e).K (n + 1)
  --> ⊢ ∀ (d_1 : Draw) (s_1 : State), d_1 ∈ {e_1 | ∃ x d, part d 1 = e_1 ∧ … ∧ (p.chain N✝ e).next n s x x' d = some s_1} → ∃ R j v, (∀ n < 2 ^ 63, R 0 n = randint d_1 0 n) ∧ p.cfg.next (mem (p.cfg.block s (dice d) (s.slot x))) R j x' = v ∧ v / 256 < p.cfg.cap ∧ p.cfg.succ (mem (p.cfg.block s (dice d) (s.slot x))) v = s_1
  · rintro _ s' ⟨x, d, rfl, a, k⟩
    --> o : p.sample (p.lawOf s (s.slot x✝)) (part d✝ 0) = some Y
    --> W : p.cfg.Valid n (mem (p.cfg.block s (dice d✝) (s.slot x✝)))
    --> m : (mem (p.cfg.block s (dice d✝) (s.slot x✝))).mass = (mem s.get).mass;  s' : State
    --> a : p.sample (p.lawOf s (s.slot x)) (part d 0) = some Y;  k : (p.chain N✝ e).next n s x x' d = some s'
    --> ⊢ ∃ R j v, (∀ n < 2 ^ 63, R 0 n = randint (part d 1) 0 n) ∧ p.cfg.next (mem (p.cfg.block s (dice d✝) (s.slot x✝))) R j x' = v ∧ v / 256 < p.cfg.cap ∧ p.cfg.succ (mem (p.cfg.block s (dice d✝) (s.slot x✝))) v = s'
    obtain ⟨v, k⟩ := next k
    --> v : ℕ
    --> k : p.cfg.next (mem (p.cfg.block s (dice d) (s.slot x))) (dice d) (s.slot x) x' = v ∧ v / 256 < p.cap ∧ p.cfg.succ (mem (p.cfg.block s (dice d) (s.slot x))) v = s'
    simq only [(h.same (V.looks.not_left.2 K) V.size (a.trans o.symm)).eq h.fits] at k
    --> k : p.cfg.next (mem (p.cfg.block s (dice d✝) (s.slot x✝))) (dice d) (s.slot x) x' = v ∧ v / 256 < p.cap ∧ p.cfg.succ (mem (p.cfg.block s (dice d✝) (s.slot x✝))) v = s'
    exact ⟨_, _, v, r d, k⟩

#yield
theorem root (k) : let M := mem (p.cfg.first (k + 1)).get; p.cfg.Valid 1 M ∧ ∀ x < p.K 1, x < M.size ∧ M.pos x = x ∧ M.lg x = p.root k x := by
  intro M
  --> M : Mem  ⊢ p.cfg.Valid 1 M ∧ ∀ x < p.K 1, x < M.size ∧ M.pos x = x ∧ M.lg x = p.root k x
  have a := S.size.2.2.2.1; have b := h.size.1.2.1
  --> a : p.K 1 ≤ p.cap;  b : p.cap < 128
  have e : M.head = p.header 1 (p.K 1) 0 := by simq [M, Cfg.first, cfg, a]
  replace e : M.step = 1 ∧ M.size = p.K 1 ∧ M.org = 0 ∧ (M.looks = 0 ↔ p.K (1 + 1) ≠ p.K 1) := header_eq e (by omega)
  have c (x) (q : x < p.K 1) : M.pos x = x ∧ M.lg x = p.root k x := by
    rw [Mem.pos, Mem.lg, show M.get 1 x = _ from state_atom (q.trans_eq e.2.1.symm), e.2.2.1]
    --> ⊢ 0 + p.cfg.start x (k + 1 - 1) % 65536 = x ∧ p.cfg.start x (k + 1 - 1) / 4294967296 = p.root k x
    simq only [Base.start, Base.low, cfg, Nat.add_sub_cancel]; clear e; /-> e : Fin 3 → ℝ;  S : p.Schedule N e  ⊢ 0 + ((x - 0 + 65536 * p.aux 1 x) % 4294967296 + 4294967296 * p.root k x) % 65536 = x ∧ ((x - 0 + 65536 * p.aux 1 x) % 4294967296 + 4294967296 * p.root k x) / 4294967296 = p.root k x -/ omega
  exact ⟨⟨e.1, e.2.1 ▸ a, e.2.2.2, by simp +contextual (disch := omega) [cfg, e, c]⟩, by simp +contextual [e, c]⟩

#yield
theorem sound : (p.chain N e).Sound 0 :=
  ⟨h.geo S, le_rfl, fun _ _ _ => mass_nonneg, fun _ _ _ => (harm_quad ..).slow (by simp) (by norm_num),
    fun n s x x' => (disc_dice.map (p.cfg.step s · (s.slot x) n x')).map fun r => if n = 0 ∨ p.cfg.Valid n (mem s.get) ∧ r.2 < p.cap then some r.1 else none,
    fun _ a b _ => h.link S a b.ne'⟩

#yield
theorem starts (k : ∀ x r, p.pick x r < 2 ^ 24) : (p.chain N e).Starts p.pick p.root := by
  refine ⟨([0, 0, 1], 0), (p.cfg.first <| · + 1), fun x q => ⟨fun d s e => ?_, fun s _ => ?_⟩⟩
  --> S : p.Schedule N e✝;  x : ℕ;  q : x < (p.chain N e✝).K 1;  d : Draw;  s : State
  --> e : (p.chain N e✝).sim d 1 x = some s
  --> ⊢ s = (fun x => p.cfg.first (x + 1)) (p.pick x (randint (fun x => d ([0, 0, 1], 0)) 0 (2 ^ 44)))
  · simq [Chain.sim, chain, step, show p.cfg.pick = p.pick from rfl, Nat.mod_eq_of_lt (b := 16777216) (k ..), dice_eq (c := 1) (i := 0) [0, 1] _ rfl] at e
    --> e : p.cfg.first (p.pick x (randint (part (part (part d 0) 0) 1) 0 17592186044416) + 1) = s
    rw [← e, show 2 ^ 44 = 17592186044416 by simp]; /-> ⊢ p.cfg.first (p.pick x (randint (part (part (part d 0) 0) 1) 0 17592186044416) + 1) = (fun x => p.cfg.first (x + 1)) (p.pick x (randint (fun x => d ([0, 0, 1], 0)) 0 17592186044416)) -/ rfl
  --> x : ℕ;  q : x < (p.chain N e).K 1;  s : ℕ;  x✝ : s < 2 ^ 24
  --> ⊢ (p.chain N e).m 1 ((fun x => p.cfg.first (x + 1)) s) x = Real.exp (-↑(p.root s x) / 2 ^ 27)
  obtain ⟨V, a⟩ := h.root S s
  --> V : p.cfg.Valid 1 (mem (p.cfg.first (s + 1)).get)
  --> a : ∀ x < p.K 1, x < (mem (p.cfg.first (s + 1)).get).size ∧ (mem (p.cfg.first (s + 1)).get).pos x = x ∧ (mem (p.cfg.first (s + 1)).get).lg x = p.root s x
  simpa only [a x q] using! V.mass (a x q).1

#yield
theorem sim {X : ℕ → ℕ} (q : n < N) (a : ∀ i ≤ n, p.anc i (X (i + 1)) (randint d i p.B) = X i) (l : X 1 < p.K 1)
    (k : p.cfg.path X (dice <| part d ·) (n + 1) = (s, j)) (z : s.get 0 ≠ 0) :
    (p.chain N e).sim d (n + 1) (X (n + 1)) = some s ∧ p.cfg.Valid (n + 1) (mem s.get) ∧ j < (mem s.get).size ∧ (mem s.get).pos j = X (n + 1) := by
  induction n generalizing s j with
  | zero =>
    --> q : 0 < N;  a : ∀ i ≤ 0, p.anc i (X (i + 1)) (randint d i p.B) = X i
    --> k : p.cfg.path X (fun x => dice (part d x)) (0 + 1) = (s, j)
    --> ⊢ (p.chain N e).sim d (0 + 1) (X (0 + 1)) = some s ∧ p.cfg.Valid (0 + 1) (mem s.get) ∧ j < (mem s.get).size ∧ (mem s.get).pos j = X (0 + 1)
    rw [path, step, if_pos rfl, Nat.mod_eq_of_lt (a := X 1) (by have := S.size.2.2.2.1; have := h.size.1.2.1; omega)] at k
    --> k : (p.cfg.first (p.cfg.pick (X (0 + 1)) (dice (part d 0) 1 17592186044416) % 16777216 + 1), X 1) = (s, j)
    cases k
    --> z : (p.cfg.first (p.cfg.pick (X (0 + 1)) (dice (part d 0) 1 17592186044416) % 16777216 + 1)).get 0 ≠ 0
    --> ⊢ (long)
    exact ⟨by simq [Chain.sim, chain, step], (h.root S _).imp_right (· _ l |>.imp_right (·.1))⟩
  | succ n ih =>
    --> ih : ∀ {j : ℕ} {s : State}, n < N → (∀ i ≤ n, p.anc i (X (i + 1)) (randint d i p.B) = X i) → p.cfg.path X (fun x => dice (part d x)) (n + 1) = (s, j) → s.get 0 ≠ 0 → (p.chain N e).sim d (n + 1) (X (n + 1)) = some s ∧ p.cfg.Valid (n + 1) (mem s.get) ∧ j < (mem s.get).size ∧ (mem s.get).pos j = X (n + 1)
    --> q : n + 1 < N;  a : ∀ i ≤ n + 1, p.anc i (X (i + 1)) (randint d i p.B) = X i
    --> k : p.cfg.path X (fun x => dice (part d x)) (n + 1 + 1) = (s, j)
    --> ⊢ (p.chain N e).sim d (n + 1 + 1) (X (n + 1 + 1)) = some s ∧ p.cfg.Valid (n + 1 + 1) (mem s.get) ∧ j < (mem s.get).size ∧ (mem s.get).pos j = X (n + 1 + 1)
    rw [path] at k
    --> k : p.cfg.step (p.cfg.path X (fun x => dice (part d x)) (n + 1)).1 (dice (part d (n + 1))) (p.cfg.path X (fun x => dice (part d x)) (n + 1)).2 (n + 1) (X (n + 1 + 1)) = (s, j)
    generalize p.cfg.path _ _ _ = r at ih k
    --> r : State × ℕ;  ih : ∀ {j : ℕ} {s : State}, n < N → … → r = (s, j) → …
    --> k : p.cfg.step r.1 (dice (part d (n + 1))) r.2 (n + 1) (X (n + 1 + 1)) = (s, j)
    have k' := k
    --> k' : p.cfg.step r.1 (dice (part d (n + 1))) r.2 (n + 1) (X (n + 1 + 1)) = (s, j)
    simq only [step, n.succ_ne_zero, if_false, Prod.ext_iff] at k'
    --> k' : p.cfg.succ (mem (p.cfg.block r.1 (dice (part d (n + 1))) r.2)) (p.cfg.next (mem (p.cfg.block r.1 (dice (part d (n + 1))) r.2)) (dice (part d (n + 1))) r.2 (X (n + 1 + 1))) = s ∧ p.cfg.next (mem (p.cfg.block r.1 (dice (part d (n + 1))) r.2)) (dice (part d (n + 1))) r.2 (X (n + 1 + 1)) / 256 = j
    generalize E : p.cfg.next _ _ _ _ = v at k'
    --> v : ℕ
    --> E : p.cfg.next (mem (p.cfg.block r.1 (dice (part d (n + 1))) r.2)) (dice (part d (n + 1))) r.2 (X (n + 1 + 1)) = v
    --> k' : p.cfg.succ (mem (p.cfg.block r.1 (dice (part d (n + 1))) r.2)) v = s ∧ v / 256 = j
    obtain ⟨rfl, rfl⟩ := k'
    --> z : (p.cfg.succ (mem (p.cfg.block r.1 (dice (part d (n + 1))) r.2)) v).get 0 ≠ 0
    --> k : … = (p.cfg.succ (mem (p.cfg.block r.1 (dice (part d (n + 1))) r.2)) v, v / 256)
    --> ⊢ … = some (p.cfg.succ (mem (p.cfg.block r.1 (dice (part d (n + 1))) r.2)) v) ∧ p.cfg.Valid (n + 1 + 1) (mem (p.cfg.succ (mem (p.cfg.block r.1 (dice (part d (n + 1))) r.2)) v).get) ∧ v / 256 < (mem (p.cfg.succ (mem (p.cfg.block r.1 (dice (part d (n + 1))) r.2)) v).get).size ∧ (mem (p.cfg.succ (mem (p.cfg.block r.1 (dice (part d (n + 1))) r.2)) v).get).pos (v / 256) = X (n + 1 + 1)
    rw [Cfg.succ, state_zero, head] at z
    --> z : (if v / 256 < p.cfg.cap then p.cfg.header (….step + 1) (min ((p.cfg.cum (mem (p.cfg.block r.1 (dice (part d (n + 1))) r.2)) (mem (p.cfg.block r.1 (dice (part d (n + 1))) r.2)).size + 255 - v % 256) / 256) p.cfg.cap) (mem (p.cfg.block r.1 (dice (part d (n + 1))) r.2)).org' else 0) ≠ 0
    replace z := (ite_ne_right_iff.1 z).1
    --> z : v / 256 < p.cfg.cap
    obtain ⟨i, V, b, c⟩ := ih (by omega) (by grind) rfl fun e => by
      --> S : p.Schedule N e✝
      --> ih : ∀ {j : ℕ} {s : State}, n < N → … → r = (s, j) → s.get 0 ≠ 0 → (p.chain N e✝).sim d (n + 1) (X (n + 1)) = some s ∧ …
      --> e : r.1.get 0 = 0  ⊢ False
      simq [next, Mem.size, e] at E; have := h.fits; /-> E : 65535 = v;  this : p.cfg.Fits -/ omega
    --> i : (p.chain N e).sim d (n + 1) (X (n + 1)) = some r.1;  V : p.cfg.Valid (n + 1) (mem r.1.get)
    --> b : r.2 < (mem r.1.get).size;  c : (mem r.1.get).pos r.2 = X (n + 1)
    obtain ⟨_, L⟩ := h.line S V q (dice (part d (n + 1))) r.2
    --> w✝ : ℕ → ℕ → ℕ → Prop;  L : p.cfg.Line (n + 1) (mem (p.cfg.block r.1 (dice (part d (n + 1))) r.2)) w✝
    refine ⟨?_, (L.valid z).1, (L.hid E z).1⟩
    --> ⊢ (p.chain N e).sim d (n + 1 + 1) (X (n + 1 + 1)) = some (p.cfg.succ (mem (p.cfg.block r.1 (dice (part d (n + 1))) r.2)) v)
    rw [Chain.sim, show Geo.anc .. = _ from a _ le_rfl, i, ← c]
    --> ⊢ ((some r.1).bind fun s => (p.chain N e).next (n + 1) s ((mem r.1.get).pos r.2) (X (n + 1 + 1)) (part d (n + 1))) = …
    simq only [Option.bind_some, chain, V.slot b, k]
    --> ⊢ (if n + 1 = 0 ∨ p.cfg.Valid (n + 1) (mem r.1.get) ∧ v / 256 < p.cap then … else none) = some (p.cfg.succ (mem (p.cfg.block r.1 (dice (part d (n + 1))) r.2)) v)
    exact if_pos (.inr ⟨V, z⟩)

#yield
end Good
end Policy
end Lo.Mach

end
end

section -- Lo.Src



/-! The records on the tape are what the test needs. -/

noncomputable section
namespace Lo.Mach
set_option maxHeartbeats 400000
set_option maxRecDepth 512
open Tr Finset Chance Test Cfg Dice MeasureTheory
open Up (Disc)

variable {b g i j k n r goal N G left : ℕ} {s : State} {R : Rand} {d : Draw} {e : Fin 3 → ℝ} {X Y : ℕ → ℕ} {w : Win}

theorem exists_move {ι : Type} (a : ι → List ℕ × ℕ) (b : ι → ℕ) (p : a.Injective) (q : b.Injective) :
    ∃ u : Draw → Draw, MeasurePreserving u law law ∧ ∀ d i, u d (a i) = d ([], b i) := by
  refine ⟨fun d k => d (a.extend ([], b ·) (fun k => (0 :: k.1, k.2)) k), ⟨by fun_prop, Measure.map_infinitePi_infinitePi_of_inj fun x y e => ?_⟩, by simp [p.extend_apply]⟩
  --> x y : List ℕ × ℕ
  --> ⊢ x = y
  unfold Function.extend at e
  split_ifs at e with c d <;> simp [q.eq_iff] at e
  --> c : ∃ a_1, a a_1 = x;  d : ∃ a_1, a a_1 = y;  e : Classical.choose c = Classical.choose d
  exacts [c.choose_spec.symm.trans ((congrArg a e).trans d.choose_spec), Prod.ext e.1 e.2]

#yield
theorem law_halves : MeasurePreserving (fun d => (part d 0, part d 1)) law (law.prod law) :=
  ⟨by fun_prop, by rw [(indep_part.indepFun zero_ne_one).map_prod_eq_prod_map_map (by fun_prop) (by fun_prop), (law_part 0).2, (law_part 1).2]⟩

#yield
theorem tree_shift {w} (h : w ∣ G) (d : w ∣ b) (e : ∀ j < w, b + j < N * G ∧ X (b + j) = Y j) (q : j < w) :
    rep w X (b + j) = b + rep w Y j ∧ (tree N G w X).len (b + j) = (tree 1 w w Y).len j := by
  rw [Nat.dvd_iff_mod_eq_zero] at d
  --> d : b % w = 0
  have l {j} (q : j < w) (k : (j + 1) % w ≠ 0) : j + 1 < w := lt_of_le_of_ne q fun e => k (e ▸ Nat.mod_self _)
  have J {j} (q : j < w) : Joins w X (b + j) ↔ Joins w Y j := by
    rw [Joins, add_assoc, ← Nat.mod_add_mod, d, zero_add]; /-> ⊢ (j + 1) % w ≠ 0 ∧ X (b + j) = X (b + (j + 1)) ↔ Joins w Y j -/ exact and_congr_right fun k => by simp [e, q, l q k]
  constructor
  --> ⊢ rep w X (b + j) = b + rep w Y j
  · induction j with
    --> q : 0 < w  ⊢ rep w X (b + 0) = b + rep w Y 0
    | zero => cases b <;> simp [rep, d]
    --> ih : j < w → rep w X (b + j) = b + rep w Y j;  q : j + 1 < w
    --> ⊢ rep w X (b + (j + 1)) = b + rep w Y (j + 1)
    | succ j ih => rw [← add_assoc, rep, rep, ih q.le, apply_ite (b + ·)]; /-> ⊢ (if Joins w X (b + j) then b + rep w Y j else b + j + 1) = if Joins w Y j then b + rep w Y j else b + (j + 1) -/ exact if_congr (J q.le) rfl rfl
  --> ⊢ (tree N G w X).len (b + j) = (tree 1 w w Y).len j
  induction q.le using Nat.decreasingInduction with
  --> q : w < w  ⊢ (tree N G w X).len (b + w) = (tree 1 w w Y).len w
  | self => simp at q
  --> ih : j + 1 < w → (tree N G w X).len (b + (j + 1)) = (tree 1 w w Y).len (j + 1)
  | of_succ j _ ih => rw [len_eq h (e j q).1, len_eq (i := j) dvd_rfl (by simpa)]; /-> ⊢ (if Joins w X (b + j) then (tree N G w X).len (b + j + 1) + 1 else 1) = if Joins w Y j then (tree 1 w w Y).len (j + 1) + 1 else 1 -/ exact ite_congr (J q).eq (congrArg _ <| ih <| l q ·.1) fun _ => rfl

#yield
theorem Cfg.path_congr {p : Cfg} {R R'} (h : ∀ i < n, R i = R' i) : p.path X R n = p.path X R' n := by
  induction n <;> simp_all only [path, Nat.forall_lt_succ_right, implies_true]

#yield
namespace Policy
variable (p : Policy) (K : ℕ → ℕ → ℕ → ℝ) (stock : ℕ → ℝ → ℕ → ℕ → ℝ)

abbrev fmt (N : ℕ) : Fmt := ⟨N, p.M, p.D, 2, 15, 256, 4096, 2048, 6144, 1 / 512, 131071 / 131072, K, stock, fun n => if n = 0 then 17592186044416 else 2, (p.marg <| p.K ·), p.src⟩

def sampler (N : ℕ) : (p.fmt K stock N).Sampler State := ⟨fun _ s => p.st (p.known s), p.obs, p.white⟩

def entry (s : State × ℕ) (R : Rand) := p.record ((mem (p.cfg.block s.1 R s.2)).below (p.cfg.L - 2)) R s.2

def alone (X : ℕ → ℕ) (n k goal : ℕ) (d : Draw) := p.entry (p.cfg.path X (dice <| part d ·) n) (dice (part d n)) n k goal

def trace (w : Win) (left : ℕ) (R : Rand) (j : ℕ) := down (fun n x => p.anc n x (R n p.B)) w.N ((left + j * w.len + R 512 w.len) % p.M / (p.M / p.K w.N))

variable {p K stock}

theorem disc_alone : Disc (p.alone X n k goal) := by
  suffices Disc fun d => p.cfg.path X (dice <| part d ·) n from (this.bind fun s => (disc_dice.part n).map (p.entry s · n k goal) :)
  induction n with
  --> ⊢ Disc fun d => p.cfg.path X (fun x => dice (part d x)) 0
  | zero => exact .const _
  --> ih : Disc fun d => p.cfg.path X (fun x => dice (part d x)) n
  --> ⊢ Disc fun d => p.cfg.path X (fun x => dice (part d x)) (n + 1)
  | succ n ih => exact ih.bind fun s => (disc_dice.part n).map (p.cfg.step s.1 · s.2 n (X (n + 1)))

#yield
theorem disc_src : Disc (p.src w left) := by
  have : Disc (rand w) := by
    simpa (disch := omega) only [min_eq_left] using! (disc_table (4096 * (w.N * (w.m * w.n) + w.m) + 4096) 18446744073709551615).map
      fun f i c => f (4096 * min i (w.N * (w.m * w.n) + w.m) + c % 4096)
  convert this.map fun R => p.src w left ((rand w).invFun R) using 2
  --> x✝ : Draw  ⊢ p.src w left x✝ = p.src w left (Function.invFun (rand w) (rand w x✝))
  rw [src, src, Function.apply_invFun_apply (f := rand w)]

#yield
theorem paths_eq {R} (l : n ≤ w.N) (a : r < w.m) (b : j < w.n) :
    (p.paths w left R).X (n * (w.m * w.n) + (w.n * r + j)) = p.trace w left (R (w.N * (w.m * w.n) + r)) j n := by
  have (n x R : _) := @trail_eq n w.N (w.m * w.n) p.toBase x R (w.n * r + j) (by nlinarith)
  --> this : ∀ (n : ℕ) (x : ℕ → ℕ) (R : ℕ → ℕ → ℕ), n ≤ w.N → p.trail w.N (w.m * w.n) x R (n * (w.m * w.n) + (w.n * r + j)) = if n < w.N then p.anc n (p.trail w.N (w.m * w.n) x R ((n + 1) * (w.m * w.n) + (w.n * r + j))) (R (w.n * r + j) n) else x (w.n * r + j)
  refine eq_down (fun n => (p.paths w left R).X (n * _ + _)) (fun i q => ?_) ?_ l <;> simp only [paths, tree] <;> rw [this _ _ _ (by omega)] <;> clear this <;>
    simp [*, Nat.mul_add_div b.pos, Nat.div_eq_of_lt b, Nat.mod_eq_of_lt b]

#yield
theorem attempt_congr {R'} (h : p.Good) (e : ∀ c, c % 128 ≠ 1 → R c = R' c) : p.attempt R = p.attempt R' ∧ p.accepted R = p.accepted R' := by
  refine (and_iff_left_of_imp fun a => funext fun A => by simq (disch := omega) only [accepted, a, e]).2 ?_
  --> ⊢ p.attempt R = p.attempt R'
  ext t a; have := h.D_le
  --> t : ℕ;  a : Fin p.D;  this : p.D ≤ 48  ⊢ p.attempt R t a = p.attempt R' t a
  simq (disch := omega) only [attempt, lane, word, noise, pack, shared_eq, e]

#yield
theorem clip_eq : (mem X).clip k = (mem X).below k := congrArg (Mem.mk _ _) (by ext; /-> ⊢ (mem X).span x✝² (min x✝¹ k) (min x✝ (k - x✝¹)) = (fun a => (mem X).get 0 (min a k)) (x✝¹ + min x✝ x✝²) -/ exact congrArg X (by omega))

#yield
namespace Good
variable (h : p.Good)
include h

theorem view (s R j) : let M := (mem (p.cfg.block s R j)).below (p.cfg.L - 2); (M.below p.x0 = p.known s ∧ M.upto p.x0 = p.known s) ∧ M.looks = (mem s.get).looks ∧
    M.size = (mem s.get).size ∧ ∀ o a, o + a ≤ p.x4 + 1 + p.cap → M.get o a = p.cfg.block s R j (o + a) := by
  have : p.x0 ≤ p.x4 + 1 + p.cap := by have := h.layout; /-> this : p.cfg.cap = p.cap ∧ p.cfg.o = p.x4 + 1 ∧ p.cap < p.x0 ∧ p.x1 = p.x0 + 2 ∧ p.x2 = p.x1 + p.V ∧ p.x3 = p.x2 + p.W ∧ p.x4 = p.x3 + 1 + p.W ∧ p.D = p.W * 4 -/ omega
  rw [← (h.below (R := R) (j := j)).1, show p.cfg.L - 2 = p.x4 + 1 + p.cap from rfl]
  --> ⊢ let M := (mem (p.cfg.block s R j)).below (p.x4 + 1 + p.cap); (M.below p.x0 = (mem (p.cfg.block s R j)).below p.x0 ∧ M.upto p.x0 = (mem (p.cfg.block s R j)).below p.x0) ∧ …
  simq +contextual (disch := omega) only [upto_eq, below_eq, Mem.looks, Mem.size, mem_head, mem_get, block_zero, min_eq_left, implies_true, and_self]

#yield
theorem src_eq {X' R'} (q : g < w.m * w.n) (l : n < w.N) {t} (E : p.paths w left (rand w d) = t)
    (e : ∀ n < w.N, t.X (n * (w.m * w.n) + g) = X' n ∧ rand w d (rep w.n t.X (n * (w.m * w.n) + g)) = R' n) :
    p.src w left d g n = let i := n * (w.m * w.n) + g; p.entry (p.cfg.path X' R' n) (R' n) n (if rep w.n t.X i = i then t.len i else 0) (t.X (w.N * (w.m * w.n) + g)) := by
  have i : t.id (t.addr (n * (w.m * w.n) + g)) = rep w.n t.X (n * (w.m * w.n) + g) := E ▸ id_addr (by simp) (by nlinarith)
  have ⟨a, b⟩ : p.cfg.Holds t (rand w d) (t.addr (n * (w.m * w.n) + g)) (p.cfg.path X' R' n) := by
    subst t; exact run_path h.fits (by simp) (fun _ => trail_joins (r := fun r n => rand w d (_ + r) n p.B) _ (by simp)) q e l
  simq only [src, E, show t.G = w.m * w.n from E ▸ rfl, a, i, e n l, «at», view_eq, clip_eq, entry] at b ⊢
  --> b : ∀ (a : ℕ), a + 1 < p.cfg.L → … = p.cfg.block (p.cfg.path X' R' n).1 (R' n) (p.cfg.path X' R' n).2 a
  --> ⊢ (long)
  rw [below_congr (c := p.cfg.L - 2) fun a q => b a (Nat.add_le_add_right q 2)]

#yield
theorem pre {r : State × ℕ} (l : r.1.get 0 % 128 ≤ p.cfg.cap) : (p.entry r R n k goal).toPre = let M := p.known r.1
    ⟨⟨p.st M, r.2, k, goal, p.dim M, p.key M, fun j k => (p.vec M j k).digit, fun j k c => (p.vec M j k).gain c % 4096⟩,
    R 3 6, fun w => R (2948 + 5 * (w % 12)) 18446744073709551615, fun i =>
    let t := p.accepted R (p.lawOf r.1 r.2)
    let l c := p.fresh r.1 ((p.lawOf r.1 r.2).V 0) (p.attempt R (t - 1)) i c / 65536
    if (mem r.1.get).looks * (mem r.1.get).size ≤ i then 0 else if t = 0 then 0 else l 0 + 65536 * l 1⟩ := by
  simq only [entry, record, h.view, Pre.mk.injEq, true_and]
  refine funext fun i => ite_congr rfl (fun _ => rfl) fun q => ?_
  --> i : ℕ;  q : ¬(mem r.1.get).looks * (mem r.1.get).size ≤ i  ⊢ (long)
  have z : (mem r.1.get).looks ≠ 0 := fun e => by simp [e] at q
  rw [show (mem r.1.get).looks = 1 from Nat.mod_two_ne_zero.1 z, one_mul, not_le] at q
  --> q : i < (mem r.1.get).size  ⊢ (long)
  have := h.layout; have := q.trans_le l
  --> this✝ : p.cfg.cap = p.cap ∧ p.cfg.o = p.x4 + 1 ∧ p.cap < p.x0 ∧ p.x1 = p.x0 + 2 ∧ p.x2 = p.x1 + p.V ∧ p.x3 = p.x2 + p.W ∧ p.x4 = p.x3 + 1 + p.W ∧ p.D = p.W * 4
  --> this : i < p.cfg.cap  ⊢ (long)
  simq (disch := omega) only [h.view]
  rw [show p.x4 + 2 = p.cfg.o + 1 from rfl, item_look h.fits z, if_pos q, show p.cfg.new = p.new from rfl, show p.cfg.o - 1 = p.x4 from rfl, h.new z rfl (by omega), add_zero, (h.tries z rfl).2]
  have a (x y : ℕ) : (x % 281474976710656 + 281474976710656 * y) / 65536 % 4294967296 = x / 65536 % 4294967296 := by simq [← Nat.mod_mul_right_div_self]
  have b {x y : ℕ} (a : x < 4294967296) (b : y < 4294967296) : (x + 4294967296 * (y / 65536)) / 65536 % 4294967296 = x / 65536 + 65536 * (y / 65536) ∧
      (x / 65536 + 65536 * (y / 65536)) / 65536 = y / 65536 ∧ x / 65536 % 65536 = x / 65536 := by clear * - a b; omega
  obtain r | r := (R 1 2).mod_two_eq_zero_or_one <;> simq only [a, r, one_ne_zero, if_true, if_false] <;> split <;> simq [b, fresh_lt, (b fresh_lt (Nat.succ_pos _)).2.2]

#yield
theorem fair : (p.fmt K stock N).Fair (w.m * w.n) w.N (p.src w left) := by
  refine fun i q d => ⟨?_, fun e E j b => ?_⟩
  --> i : ℕ;  q : i < w.N * (w.m * w.n);  d : Draw  ⊢ (long)
  · simq only [src, record, show (p.paths w left (rand w d)).G = w.m * w.n from rfl, Nat.div_add_mod']
    intro k; /-> k : (if (p.paths w left (rand w d)).id ((p.paths w left (rand w d)).addr i) = i then (p.paths w left (rand w d)).len i else 0) ≠ 0  ⊢ (long) -/ simq (disch := first | omega | split <;> omega) only [(ite_ne_right_iff.1 k).1, rand, min_eq_left, Nat.mod_eq_of_lt (b := 4096), implies_true, and_self]
  --> i : ℕ;  q : i < w.N * (w.m * w.n);  d e : Draw
  --> E : ∀ (k : ℕ), k / 4096 ≠ i → randint e k = randint d k;  j : ℕ;  b : j ≤ i
  --> ⊢ ((fun d i => p.src w left d (i % (w.m * w.n)) (i / (w.m * w.n))) e j).toOld = ((fun d i => p.src w left d (i % (w.m * w.n)) (i / (w.m * w.n))) d j).toOld ∧ ((j = i → ∀ (k : ℕ), k ≠ 4096 * i + 1 → randint e k = randint d k) → ((fun d i => p.src w left d (i % (w.m * w.n)) (i / (w.m * w.n))) e j).toPre = ((fun d i => p.src w left d (i % (w.m * w.n)) (i / (w.m * w.n))) d j).toPre)
  have r (j) (k : j ≠ i) : rand w e j = rand w d j := by ext; /-> ⊢ rand w e j x✝¹ x✝ = rand w d j x✝¹ x✝ -/ rw [rand, rand, E _ (by omega)]
  have a := j.mod_lt (Nat.pos_of_mul_pos_left q.pos)
  --> a : j % (w.m * w.n) < w.m * w.n
  have l := (Nat.div_lt_iff_lt_mul a.pos).2 (b.trans_lt q)
  --> l : j / (w.m * w.n) < w.N
  dsimp only
  --> ⊢ (p.src w left e (j % (w.m * w.n)) (j / (w.m * w.n))).toOld = (p.src w left d (j % (w.m * w.n)) (j / (w.m * w.n))).toOld ∧ (… → (p.src w left e (j % (w.m * w.n)) (j / (w.m * w.n))).toPre = (p.src w left d (j % (w.m * w.n)) (j / (w.m * w.n))).toPre)
  rw [h.src_eq a l (t := p.paths w left (rand w d)) (by simq only [paths, fun k => r _ (q.trans_le (Nat.le_add_right _ k)).ne']) fun _ _ => ⟨rfl, rfl⟩, h.src_eq a l rfl fun _ _ => ⟨rfl, rfl⟩,
    path_congr fun k c => r _ (rep_le.trans_lt (by linarith [(Nat.le_div_iff_mul_le a.pos).1 (Nat.add_one_le_of_lt c)])).ne]
  simq only [h.pre, path_size, true_and, Nat.div_add_mod']
  replace b := And.intro b (rep_le : rep w.n (p.paths w left (rand w d)).X j ≤ j)
  --> b : j ≤ i ∧ rep w.n (p.paths w left (rand w d)).X j ≤ j  ⊢ (long)
  generalize rep _ _ j = n at b
  --> n : ℕ;  b : j ≤ i ∧ n ≤ j  ⊢ (long)
  intro E
  --> E : j = i → ∀ (k : ℕ), k ≠ 4096 * i + 1 → randint e k = randint d k  ⊢ (long)
  replace r (c) (k : c % 128 ≠ 1) : rand w e n c = rand w d n c := by
    by_cases z : n = i; swap; /-> z : ¬n = i -/ rw [r n z]
    --> z : n = i
    ext; /-> ⊢ rand w e n c x✝ = rand w d n c x✝ -/ rw [rand, rand, E (by omega) _ (by omega)]
  simq (disch := omega) only [attempt_congr h r, r]

#yield
theorem shows (V : p.cfg.Valid n (mem s.get)) (z : (mem s.get).looks ≠ 0) {R : Rec} (t : R.toSt = p.st (p.known s)) : let F := p.fmt K stock N
    (∀ a, |F.ints R.Y 6144 a| ≤ 6144) → (∀ l < 15, ∀ a, |F.ints (R.xi l) 4096 a| ≤ 6144) →
      F.Shows (p.chain N e) n s R ∧ ∀ j < (mem s.get).size, R.pos j = (mem s.get).pos j := by
  intro F a b
  --> F : Fmt;  a : ∀ (a : Fin F.D), |F.ints R.Y 6144 a| ≤ 6144
  --> b : ∀ l < 15, ∀ (a : Fin F.D), |F.ints (R.xi l) 4096 a| ≤ 6144
  have c : R.cnt = (mem s.get).size := by simq [t, st, known, Mem.size, below_eq]
  have k (j) (q : j < (mem s.get).size) : R.pos j = (mem s.get).pos j ∧ R.lg j = (mem s.get).lg j := by
    have := h.layout; have := V.size
    --> this✝ : p.cfg.cap = p.cap ∧ p.cfg.o = p.x4 + 1 ∧ p.cap < p.x0 ∧ p.x1 = p.x0 + 2 ∧ p.x2 = p.x1 + p.V ∧ p.x3 = p.x2 + p.W ∧ p.x4 = p.x3 + 1 + p.W ∧ p.D = p.W * 4
    --> this : (mem s.get).size ≤ p.cfg.cap
    simq (disch := omega) [t, st, known, Mem.pos, Mem.lg, Mem.org, below_eq, min_eq_left, block_low]
  have v (j) : F.vec R j = (p.lawOf s j).v := by ext; /-> x✝ : Fin F.D  ⊢ F.vec R j x✝¹ x✝ = (p.lawOf s j).v x✝¹ x✝ -/ simq [Fmt.vec, t, st, F, lawOf, Atom.law, Law.v, pt]
  have U (j) : F.U R j = (p.lawOf s j).U := by ext a c; simq only [Fmt.U, v, t, st, Law.U, Law.gain, sum_range]; /-> a : Fin F.D;  c : Fin F.r  ⊢ ↑(limit ((p.atom (p.known s) j).gain ↑c) (∑ i, (↑((p.atom (p.known s) j).vec (p.dim (p.known s)) ↑c ↑i) - 2048) ^ 2).toNat) / 256 * (p.lawOf s j).v (↑c) a = ↑(limit ((p.lawOf s j).g ↑c) ((p.lawOf s j).gram.norm ↑c)) / 256 * (p.lawOf s j).v (↑c) a -/ rfl
  have o {Y : Fin p.D → ℤ} (k : ∀ a, |Y a| ≤ 6144) : ‖pt (1 / 512) Y‖ ≤ 32 := (pi_norm_le_iff_of_nonneg (by simp)).2 fun a => by
    --> Y : Fin p.D → ℤ;  k : ∀ (a : Fin p.D), |Y a| ≤ 6144;  a : Fin p.D  ⊢ ‖pt (1 / 512) Y a‖ ≤ 32
    have := k a; rify at this; simp [pt]; /-> this : |↑(Y a)| ≤ 6144  ⊢ 512⁻¹ * |↑(Y a)| ≤ 32 -/ linarith only [this]
  refine ⟨⟨fun x => ?_, ?_, ?_, fun j q => ?_, o a, fun l q => o (b l q)⟩, (k · · |>.1)⟩
  --> x : ℕ  ⊢ (p.chain N e).m n s x = ∑ j ∈ range R.cnt with R.pos j = x, Real.exp (-↑(R.lg j) / 2 ^ 27)
  · simq +contextual only [chain, Mem.mass, c, sum_filter, k, ← mem_range]
  --> ⊢ ∀ j < R.cnt, ∀ (t : ℝ) (y : Fin F.D → ℝ), (p.chain N e).L n s (R.pos j) t y = quad (F.vec R j 0) (F.U R j) (F.τ * t) (√F.τ • y)
  iterate 2 simq +contextual only [c, k, v, U, chain, lawAt, if_pos (c := p.K (n + 1) = p.K n) (V.looks.not_left.1 z), V.slot, F, implies_true]
  --> j : ℕ;  q : j < R.cnt
  --> ⊢ R.pos j < (p.chain N e).K n ∧ ‖F.vec R j 0‖ ≤ 32 ∧ ∑ c, ∑ a, F.U R j a c ^ 2 ≤ 160
  rw [c] at q; rw [v, U, (k j q).1]
  --> q : j < (mem s.get).size
  --> ⊢ (mem s.get).pos j < (p.chain N e).K n ∧ ‖(p.lawOf s j).v 0‖ ≤ 32 ∧ ∑ c, ∑ a, (p.lawOf s j).U a c ^ 2 ≤ 160
  exact ⟨(V.sorted j q).1, o fun _ => (Law.le ..).trans (by simp), (Law.norms _ h.D_le).trans (by norm_num)⟩

#yield
theorem seen (z : (mem s.get).looks ≠ 0) : let R := p.entry (s, j) (dice d) n k goal; let Y := (p.fmt K stock N).ints R.Y 6144
    R.ok ≠ 0 → p.sample (p.lawOf s j) (part d 0) = some Y ∧ ∀ a, |Y a| ≤ 6144 := by
  intro R Y o
  --> R : Rec;  Y : Fin (p.fmt K stock N).D → ℤ;  o : R.ok ≠ 0
  have L := h.layout
  --> L : p.cfg.cap = p.cap ∧ p.cfg.o = p.x4 + 1 ∧ p.cap < p.x0 ∧ p.x1 = p.x0 + 2 ∧ p.x2 = p.x1 + p.V ∧ p.x3 = p.x2 + p.W ∧ p.x4 = p.x3 + 1 + p.W ∧ p.D = p.W * 4
  simq (disch := omega) only [R, entry, record, h.view, add_zero, h.tries z rfl] at o
  --> o : p.accepted (dice d) (p.lawOf s j) ≠ 0
  have l := h.attempt_le (R := dice d) (t := p.accepted (dice d) (p.lawOf s j) - 1)
  --> l : ∀ (a : Fin p.D), |p.attempt (dice d) (p.accepted (dice d) (p.lawOf s j) - 1) a| ≤ 4096
  rw [h.sample, if_neg o, Option.some_inj, funext_iff, ← forall_and]
  --> ⊢ ∀ (x : Fin p.D), ((if dice d 1 2 % 2 = 0 then p.attempt (dice d) (p.accepted (dice d) (p.lawOf s j) - 1) else -p.attempt (dice d) (p.accepted (dice d) (p.lawOf s j) - 1)) + (p.lawOf s j).V 0) x = Y x ∧ |Y x| ≤ 6144
  intro a
  --> a : Fin p.D  ⊢ … a = Y a ∧ |Y a| ≤ 6144
  have v (a : Fin p.D) : (if a < p.dim (p.known s) then p.phi (((mem (p.cfg.block s (dice d) j)).below (p.cfg.L - 2)).get 0) (a / 3) (a % 3) else 2048 : ℕ) - 2048 = (p.lawOf s j).V 0 a := by
    simq only [lawOf, Atom.law, Atom.vec]; split; swap; /-> h✝ : ¬↑a < p.dim (p.known s)  ⊢ ↑2048 - 2048 = ↑2048 - 2048 -/ rfl
    --> h✝ : ↑a < p.dim (p.known s)
    --> ⊢ ↑(p.phi … (↑a / 3) (↑a % 3)) - 2048 = ↑((p.atom (p.known s) j).coord 0 ↑a + ifLe 0 0 0 1536) - 2048
    rw [h.phi z rfl ‹_› _ fun b _ => ((h.view ..).2.2.2 _ _ (by omega)).trans (congrArg _ b.zero_add)]; /-> ⊢ ↑((p.atom (p.known s) j).coord 0 ↑a) - 2048 = ↑((p.atom (p.known s) j).coord 0 ↑a + ifLe 0 0 0 1536) - 2048 -/ simq
  simq (disch := omega) only [Y, Fmt.ints, lane, R, entry, record, h.view, add_zero, h.tries z rfl, select_eq, quarter]
  simq only [attempt, lane, abs_le] at l
  --> l : ∀ (a : Fin p.D), -4096 ≤ ↑(p.word (dice d) … (↑a / 4) / 65536 ^ (↑a % 4) % 65536) - 4096 ∧ ↑(p.word (dice d) (p.accepted (dice d) (p.lawOf s j) - 1) (↑a / 4) / 65536 ^ (↑a % 4) % 65536) - 4096 ≤ 4096
  --> ⊢ (long)
  rw [pack_eq (Nat.mod_lt _ four_pos) (fun _ _ => rfl) fun k q => ?_]
  · have := l a; have := v a; have := abs_le.1 ((p.lawOf s j).le 0 a)
    --> this✝¹ : -4096 ≤ ↑(p.word (dice d) (p.accepted (dice d) (p.lawOf s j) - 1) (↑a / 4) / 65536 ^ (↑a % 4) % 65536) - 4096 ∧ ↑(p.word (dice d) (p.accepted (dice d) (p.lawOf s j) - 1) (↑a / 4) / 65536 ^ (↑a % 4) % 65536) - 4096 ≤ 4096
    --> this✝ : ↑(if ↑a < p.dim (p.known s) then p.phi (((mem (p.cfg.block s (dice d) j)).below (p.cfg.L - 2)).get 0) (↑a / 3) (↑a % 3) else 2048) - 2048 = (p.lawOf s j).V 0 a
    --> this : -2048 ≤ (p.lawOf s j).V 0 a ∧ (p.lawOf s j).V 0 a ≤ 2048  ⊢ (long)
    rw [Nat.div_add_mod, abs_le]
    split <;> simq only [Nat.pos_iff_ne_zero, ite_not, ‹_›, if_true, if_false, Pi.add_apply, Pi.neg_apply, attempt, lane] <;> omega
  --> q : k < 4
  --> ⊢ ((if 4 * (↑a / 4) + k < p.dim (p.known s) then p.phi (((mem (p.cfg.block s (dice d) j)).below (p.cfg.L - 2)).get 0) ((4 * (↑a / 4) + k) / 3) ((4 * (↑a / 4) + k) % 3) else 2048) + if 0 < dice d 1 2 % 2 then 8192 - p.word (dice d) … (↑a / 4) / 65536 ^ k % 65536 else p.word (dice d) … (↑a / 4) / 65536 ^ k % 65536) < 65536
  have := (fun a => And.intro (l a) ((v a).trans_le (le_of_abs_le (Law.le ..)))) ⟨4 * (a / 4) + k, by omega⟩
  simq only [Nat.mul_add_div four_pos, Nat.mul_add_mod, Nat.div_eq_of_lt q, Nat.mod_eq_of_lt q, add_zero] at this
  --> this : (-4096 ≤ ↑(p.word (dice d) (p.accepted (dice d) (p.lawOf s j) - 1) (↑a / 4) / 65536 ^ k % 65536) - 4096 ∧ ↑(p.word (dice d) (p.accepted (dice d) (p.lawOf s j) - 1) (↑a / 4) / 65536 ^ k % 65536) - 4096 ≤ 4096) ∧ ↑(if 4 * (↑a / 4) + k < p.dim (p.known s) then p.phi (((mem (p.cfg.block s (dice d) j)).below (p.cfg.L - 2)).get 0) ((4 * (↑a / 4) + k) / 3) ((4 * (↑a / 4) + k) % 3) else 2048) - 2048 ≤ 2048
  clear * - this; split_ifs at this ⊢ <;> omega

#yield
theorem cnt_le (q : g < w.m * w.n) (l : n < w.N) : (p.src w left d g n).cnt ≤ p.cap := by
  simq only [h.src_eq q l rfl fun _ _ => ⟨rfl, rfl⟩, entry, record, st]
  exact (h.view ..).2.2.1.trans_le path_size

#yield
theorem raw : let R := p.src w left d g n; (R.dim ≤ p.D ∧ 12 ∣ R.dim) ∧ ∀ j c, (∀ w k, R.digit j (R.key j) c w k < 2 * ifLe c 0 2048 512) ∧
    (∀ a, R.vec j c a = if a < R.dim then R.digit j (R.key j) c (a / 3) (a % 3) + ifLe c 0 0 1536 else 2048) ∧
    R.gain j c = if R.raw j (R.key j) c ^ 2 * (∑ a ∈ range p.D, (R.vec j c a - 2048 : ℤ) ^ 2).toNat < 51539607552 then R.raw j (R.key j) c else 0 := by
  simq only [src, record, «at», view_eq, clip_eq, upto_eq, below_eq, h.dim_le, true_and, st, atom]
  exact ⟨dvd_mul_right .., fun j c => ⟨fun w k => by simq only [Atom.digit, ifLe_eq]; split <;> omega, fun a => by rw [Atom.vec, Atom.coord], by simq [limit, square, sq, apply_ite (· % 4096)]⟩⟩

#yield
variable (S : p.Schedule N e) (W : (p.fmt K stock N).Fits w)
include S W

theorem sees (q : n < w.N) : let R := p.alone (p.trace w left (tame d) j) n k goal d
    R.ok ≠ 0 → ∃ s, (p.sampler K stock N).Sees (p.chain N e) n ((p.fmt K stock N).atom (p.chain N e) w left j n d) d s R := by
  have ⟨_, l, _⟩ : 0 < w.N ∧ w.N ≤ N ∧ w.len ≤ p.M := ⟨W.1, W.2.1, (Nat.le_mul_of_pos_left _ W.2.2.2.1).trans W.2.2.2.2.2⟩
  have Z := S.size
  --> Z : 0 < N ∧ N < 512 ∧ p.K 1 = p.K 0 ∧ p.K 1 ≤ p.cap ∧ 0 < p.M ∧ p.M < 2 ^ 47 ∧ p.B < 2 ^ 47
  let X n := (p.fmt K stock N).atom (p.chain N e) w left j n d
  have a (i) (q : i < w.N) : X i = p.anc i (X (i + 1)) (randint d i p.B) := by
    have (G : Geo) (k x) : G.ancs i d (k + 1) x = G.anc i (G.ancs (i + 1) d k x) (randint d i G.B) := by clear * -; induction k generalizing x <;> grind [Geo.ancs]
    simp only [X, Fmt.atom, show w.N - i = w.N - (i + 1) + 1 by omega, this]; /-> ⊢ (p.chain N e).anc i ((p.chain N e).ancs (i + 1) d (w.N - (i + 1)) ((left + j * w.len + randint d 512 w.len) % p.M / (p.M / (p.chain N e).K w.N))) (randint d i (p.chain N e).B) = p.anc i ((p.chain N e).ancs (i + 1) d (w.N - (i + 1)) ((left + j * w.len + randint d 512 w.len) % p.M / (p.M / (p.chain N e).K w.N))) (randint d i p.B) -/ rfl
  have t (c n) (q : c < 4096 ∧ n < 2 ^ 47) : tame d c n = randint d c n := by rw [tame, Nat.mod_eq_of_lt q.1, min_eq_left (by omega)]
  have b (i) (q : i ≤ w.N) : p.trace w left (tame d) j i = X i := .symm <| eq_down X (fun i q => by rw [t _ _ (by omega), a i q]) (by simp (disch := omega) [t, X, Fmt.atom]; rfl) q
  have c (i) (q : i ≤ w.N) : X i < p.K i := by
    induction q using Nat.decreasingInduction with
    --> q : n < w.N  ⊢ X w.N < p.K w.N
    | self => simp only [X, Fmt.atom, Nat.sub_self]; /-> ⊢ (p.chain N e).ancs w.N d 0 ((left + j * w.len + randint d 512 w.len) % p.M / (p.M / (p.chain N e).K w.N)) < p.K w.N -/ exact Nat.div_lt_of_lt_mul ((Nat.mod_lt _ Z.2.2.2.2.1).trans_eq (Nat.div_mul_cancel (Nat.dvd_of_mod_eq_zero (S.K _ (by omega)).2.1)).symm)
    --> q : i < w.N;  ih : X (i + 1) < p.K (i + 1)
    | of_succ i q ih => exact a i q ▸ (h.geo S).anc_lt i (q.trans_le l) _ ih _
  intro R o
  --> R : Rec;  o : R.ok ≠ 0
  obtain ⟨⟨s, i⟩, E, r⟩ : ∃ s, p.cfg.path _ _ n = s ∧ R = p.entry s (dice (part d n)) n k goal := ⟨_, rfl, alone.eq_1 ..⟩
  --> s : State;  i : ℕ;  E : p.cfg.path (p.trace w left (tame d) j) (fun x => dice (part d x)) n = (s, i)
  --> r : R = p.entry (s, i) (dice (part d n)) n k goal
  rw [r] at o ⊢
  --> o : (p.entry (s, i) (dice (part d n)) n k goal).ok ≠ 0
  --> ⊢ ∃ s_1, (p.sampler K stock N).Sees (p.chain N e) n … d s_1 (p.entry (s, i) (dice (part d n)) n k goal)
  have z : (mem s.get).looks ≠ 0 := fun z => o <| by
    --> z : (mem s.get).looks = 0  ⊢ (p.entry (s, i) (dice (part d n)) n k goal).ok = 0
    have := h.layout
    --> this : p.cfg.cap = p.cap ∧ p.cfg.o = p.x4 + 1 ∧ p.cap < p.x0 ∧ p.x1 = p.x0 + 2 ∧ p.x2 = p.x1 + p.V ∧ p.x3 = p.x2 + p.W ∧ p.x4 = p.x3 + 1 + p.W ∧ p.D = p.W * 4
    simq (disch := omega) only [entry, record, h.view, block_high, body, if_neg]
    --> ⊢ (if (mem (cut (p.x3 + 0) (p.cfg.block s (dice (part d n)) i))).looks = 0 ∨ p.x3 + 0 = p.cfg.o then 0 else p.cfg.mid (mem (cut (p.x3 + 0) (p.cfg.block s (dice (part d n)) i))) (dice (part d n)) i (p.x3 + 0)) / 2 = 0
    rw [if_pos (.inl (.trans (by simq (disch := omega) [Mem.looks]) z))]
  have y : s.get 0 ≠ 0 := fun e => z (by simq [Mem.looks, e])
  rcases n with _ | n; /-> q : 0 < w.N;  o : (p.entry (s, i) (dice (part d 0)) 0 k goal).ok ≠ 0;  E : p.cfg.path (p.trace w left (tame d) j) (fun x => dice (part d x)) 0 = (s, i);  r : R = p.entry (s, i) (dice (part d 0)) 0 k goal  ⊢ ∃ s_1, (p.sampler K stock N).Sees (p.chain N e) 0 ((p.fmt K stock N).atom (p.chain N e) w left j 0 d) d s_1 (p.entry (s, i) (dice (part d 0)) 0 k goal) -/ · cases E; /-> z : (mem (p.cfg.first 0).get).looks ≠ 0;  y : (p.cfg.first 0).get 0 ≠ 0;  o : (p.entry (p.cfg.first 0, p.trace w left (tame d) j 0 % 256) (dice (part d 0)) 0 k goal).ok ≠ 0;  r : R = p.entry (p.cfg.first 0, p.trace w left (tame d) j 0 % 256) (dice (part d 0)) 0 k goal  ⊢ ∃ s, (p.sampler K stock N).Sees (p.chain N e) 0 … d s (p.entry (p.cfg.first 0, p.trace w left (tame d) j 0 % 256) (dice (part d 0)) 0 k goal) -/ simp [Cfg.first] at y
  --> q : n + 1 < w.N;  o : (p.entry (s, i) (dice (part d (n + 1))) (n + 1) k goal).ok ≠ 0
  --> E : p.cfg.path (p.trace w left (tame d) j) (fun x => dice (part d x)) (n + 1) = (s, i)
  --> r : R = p.entry (s, i) (dice (part d (n + 1))) (n + 1) k goal
  --> ⊢ ∃ s_1, (p.sampler K stock N).Sees (p.chain N e) (n + 1) ((p.fmt K stock N).atom (p.chain N e) w left j (n + 1) d) d s_1 (p.entry (s, i) (dice (part d (n + 1))) (n + 1) k goal)
  obtain ⟨m, V, u, v⟩ := h.sim S (by omega) (fun i _ => by rw [b, b, ← a] <;> omega) (b 1 ‹_› ▸ c 1 ‹_›) E y
  --> m : (p.chain N e).sim d (n + 1) (p.trace w left (tame d) j (n + 1)) = some s
  --> V : p.cfg.Valid (n + 1) (mem s.get);  u : i < (mem s.get).size
  --> v : (mem s.get).pos i = p.trace w left (tame d) j (n + 1)
  rw [b _ q.le] at m v
  --> m : (p.chain N e).sim d (n + 1) (X (n + 1)) = some s;  v : (mem s.get).pos i = X (n + 1)
  have ⟨A, B⟩ := h.seen (K := K) (stock := stock) (N := N) z o
  --> A : p.sample (p.lawOf s i) (part (part d (n + 1)) 0) = some ((p.fmt K stock N).ints (p.entry (s, i) (dice (part d (n + 1))) (n + 1) k goal).Y 6144)
  --> B : ∀ (a : Fin (p.fmt K stock N).D), |(p.fmt K stock N).ints (p.entry (s, i) (dice (part d (n + 1))) (n + 1) k goal).Y 6144 a| ≤ 6144
  have t : (p.entry (s, i) (dice (part d (n + 1))) (n + 1) k goal).toSt = p.st (p.known s) := congrArg p.st (h.view ..).1.1
  have x (l) (q : l < 15) := (h.word (d := part d (n + 1)) (t := l) (by omega)).2
  --> x : ∀ l < 15, (fun a => ↑(lane (fun x => p.word (dice (part d (n + 1))) l (12 + x)) ↑a) - 4096) = p.white (part (part (part d (n + 1)) 2) l)
  have ⟨C, D⟩ := h.shows (e := e) V z t B fun l q a => (congrArg (|· a|) (x l q)).trans_le ((h.white_le ..).trans (by simp))
  --> C : (p.fmt K stock N).Shows (p.chain N e) (n + 1) s (p.entry (s, i) (dice (part d (n + 1))) (n + 1) k goal)
  --> D : ∀ j < (mem s.get).size, (p.entry (s, i) (dice (part d (n + 1))) (n + 1) k goal).pos j = (mem s.get).pos j
  have L : p.K _ = p.K _ := V.looks.not_left.1 z
  --> L : p.K (n + 1 + 1) = p.K (n + 1)
  refine ⟨s, ⟨n.succ_pos, L, congrArg p.marg L, fun _ _ => if_pos L⟩, m, t, C, (D i u).trans v, .trans ?_ A, x⟩
  --> ⊢ (p.sampler K stock N).obs (n + 1) s … (part (part d (n + 1)) 0) = p.sample (p.lawOf s i) (part (part d (n + 1)) 0)
  change p.obs _ _ (X _) _ = _
  --> ⊢ p.obs (n + 1) s (X (n + 1)) (part (part d (n + 1)) 0) = p.sample (p.lawOf s i) (part (part d (n + 1)) 0)
  rw [← v, Policy.obs, if_pos L, V.slot u]

#yield
theorem rounds (q : n < w.N) : (p.sampler K stock N).Rounds (p.chain N e) w left n := by
  obtain ⟨re, m, E⟩ := exists_move (fun i => let G := w.m * w.n; let k := i / 4096
      if k < w.N * G then ([k % G / w.n, 1], ((k / G).pair (k % G % w.n)).pair (i % 4096)) else ([k - w.N * G, 0], i % 4096)) (·) (fun a b e => by
    --> S : p.Schedule N e✝;  a b : ℕ
    --> e : (fun i => let G := w.m * w.n; let k := i / 4096; if k < w.N * G then ([k % G / w.n, 1], Nat.pair (Nat.pair (k / G) (k % G % w.n)) (i % 4096)) else ([k - w.N * G, 0], i % 4096)) a = (fun i => let G := w.m * w.n; let k := i / 4096; if k < w.N * G then ([k % G / w.n, 1], Nat.pair (Nat.pair (k / G) (k % G % w.n)) (i % 4096)) else ([k - w.N * G, 0], i % 4096)) b
    --> ⊢ a = b
    dsimp only at e; generalize w.m * w.n = G at e
    --> G : ℕ
    --> e : (if a / 4096 < w.N * G then ([a / 4096 % G / w.n, 1], Nat.pair (Nat.pair (a / 4096 / G) (a / 4096 % G % w.n)) (a % 4096)) else ([a / 4096 - w.N * G, 0], a % 4096)) = if b / 4096 < w.N * G then ([b / 4096 % G / w.n, 1], Nat.pair (Nat.pair (b / 4096 / G) (b / 4096 % G % w.n)) (b % 4096)) else ([b / 4096 - w.N * G, 0], b % 4096)
    split_ifs at e <;> simp at e; swap; /-> h✝¹ : ¬a / 4096 < w.N * G;  h✝ : ¬b / 4096 < w.N * G;  e : a / 4096 - w.N * G = b / 4096 - w.N * G ∧ a % 4096 = b % 4096 -/ omega
    --> h✝¹ : a / 4096 < w.N * G;  h✝ : b / 4096 < w.N * G
    --> e : a / 4096 % G / w.n = b / 4096 % G / w.n ∧ (a / 4096 / G = b / 4096 / G ∧ a / 4096 % G % w.n = b / 4096 % G % w.n) ∧ a % 4096 = b % 4096
    exact Nat.ext_div_mod (Nat.ext_div_mod e.2.1.1 (Nat.ext_div_mod e.1 e.2.1.2)) e.2.2) Function.injective_id
  --> re : Draw → Draw;  m : MeasurePreserving re law law
  --> E : ∀ (d : Draw) (i : ℕ), re d (let G := w.m * w.n; let k := i / 4096; if k < w.N * G then ([k % G / w.n, 1], Nat.pair (Nat.pair (k / G) (k % G % w.n)) (i % 4096)) else ([k - w.N * G, 0], i % 4096)) = d ([], i)
  let X R n j := p.trace w left R j n
  choose v U F using fun j R => exists_move (fun k : ℕ × ℕ => (k.1 :: (place k.2).1, (place k.2).2)) (fun k => (k.1.pair (rep w.n (X R k.1) j)).pair k.2)
    (fun a b e => by simp at e; exact Prod.ext e.1.1 (place_inj (Prod.ext e.1.2 e.2))) fun a b => by simp +contextual [Prod.ext_iff]
  --> v : ℕ → Rand → Draw → Draw;  U : ∀ (j : ℕ) (R : Rand), MeasurePreserving (v j R) law law
  --> F : ∀ (j : ℕ) (R : Rand) (d : Draw) (i : ℕ × ℕ), v j R d (i.1 :: (place i.2).1, (place i.2).2) = d ([], Nat.pair (Nat.pair i.1 (rep w.n (X R i.1) j)) i.2)
  let f j R d := p.alone (X R · j) n (if rep w.n (X R n) j = j then (tree 1 w.n w.n (X R n)).len j else 0) (X R w.N j) (v j R (part d 1))
  refine ⟨re, fun j d => f j (tame (part d 0)) d, m, fun j b => ⟨(disc_tame.part 0).bind fun _ => (disc_alone.comp (U ..).1).part 1, fun d r a => ?_,
    _, (Up.law_mix (·.1 ≠ [])).comp (((MeasurePreserving.id law).skew_product (g := (v j <| tame ·)) ?_ (ae_of_all _ fun _ => (U ..).2)).comp law_halves),
    fun d => h.sees S W (d := Up.mix (·.1 ≠ []) (part d 0) (v j (tame (part d 0)) (part d 1))) q⟩⟩
  swap
  --> j : ℕ;  b : j < w.n  ⊢ Measurable (Function.uncurry fun x => v j (tame x))
  · obtain ⟨c, g, m, e⟩ := disc_tame
    --> S : p.Schedule N e✝;  c : Draw → ℕ;  g : ℕ → Rand;  m : Measurable c;  e : tame = fun d => g (c d)
    exact e ▸ (measurable_from_prod_countable_right (f := fun x : ℕ × _ => v j (g x.1) x.2) fun n => (U j (g n)).1).comp (m.prodMap measurable_id)
  --> j : ℕ;  b : j < w.n;  d : Draw;  r : ℕ;  a : r < w.m
  --> ⊢ (p.fmt K stock N).src w left d (w.n * r + j) n = (fun j d => f j (tame (part d 0)) d) j (part (re d) r)
  have D {B c} (i) (q : c < B) : (B * i + c) / B = i ∧ (B * i + c) % B = c := (Nat.div_mod_unique q.pos).2 ⟨add_comm .., q⟩
  have C (i c) := D i (Nat.mod_lt c (Nat.succ_pos 4095))
  --> C : ∀ (i c : ℕ), (Nat.succ 4095 * i + c % Nat.succ 4095) / Nat.succ 4095 = i ∧ (Nat.succ 4095 * i + c % Nat.succ 4095) % Nat.succ 4095 = c % Nat.succ 4095
  have g {j} (b : j < w.n) : w.n * r + j < w.m * w.n := by clear * - a b; nlinarith
  have l {n j} (q : n < w.N) (b : j < w.n) : n * (w.m * w.n) + (w.n * r + j) < w.N * (w.m * w.n) := by linarith only [g b, Nat.mul_le_mul_right (w.m * w.n) (Nat.add_one_le_of_lt q)]
  have t : tame (part (part (re d) r) 0) = rand w d (w.N * (w.m * w.n) + r) := by ext; /-> ⊢ tame (part (part (re d) r) 0) x✝¹ x✝ = rand w d (w.N * (w.m * w.n) + r) x✝¹ x✝ -/ simq [tame, rand, randint, uniform, part, ← E d, a.le, C]
  have s {n} (q : n < w.N) := tree_shift (N := w.N) (b := n * (w.m * w.n) + w.n * r) (dvd_mul_left _ w.m) ⟨n * w.m + r, by ring⟩
    (X := (p.paths w left (rand w d)).X) (Y := X (tame (part (part (re d) r) 0)) n) (fun j b => by rw [add_assoc, t]; exact ⟨l q b, paths_eq q.le a b⟩) b
  --> s : ∀ {n : ℕ}, n < w.N → rep w.n (p.paths w left (rand w d)).X (n * (w.m * w.n) + w.n * r + j) = n * (w.m * w.n) + w.n * r + rep w.n (X (tame (part (part (re d) r) 0)) n) j ∧ (tree w.N (w.m * w.n) w.n (p.paths w left (rand w d)).X).len (n * (w.m * w.n) + w.n * r + j) = (tree 1 w.n w.n (X (tame (part (part (re d) r) 0)) n)).len j
  simp only [add_assoc] at s
  --> s : ∀ {n : ℕ}, n < w.N → rep w.n (p.paths w left (rand w d)).X (n * (w.m * w.n) + (w.n * r + j)) = n * (w.m * w.n) + (w.n * r + …) ∧ … (n * (w.m * w.n) + (w.n * r + j)) = …
  refine (h.src_eq (g b) q rfl (X' := (X _ · j)) (R' := (dice <| part (v j (tame (part (part (re d) r) 0)) (part (part (re d) r) 1)) ·))
    fun n q => ⟨t ▸ paths_eq q.le a b, ?_⟩).trans (congrArg₂ (p.entry _ _ _) (if_congr (by simp [s q, X]) (s q).2 rfl) (t ▸ paths_eq le_rfl a b))
  --> q✝ : n✝ < w.N
  --> ⊢ rand w d (rep w.n (p.paths w left (rand w d)).X (n * (w.m * w.n) + (w.n * r + j))) = dice (part (v j (tame (part (part (re d) r) 0)) (part (part (re d) r) 1)) n)
  have b : rep w.n (X (tame (part (part (re d) r) 0)) n) j < w.n := rep_le.trans_lt b
  have := D n (g b); rw [mul_comm _ n] at this
  --> this : (n * (w.m * w.n) + (w.n * r + rep w.n (X (tame (part (part (re d) r) 0)) n) j)) / (w.m * w.n) = n ∧ (n * (w.m * w.n) + (w.n * r + rep w.n (X (tame (part (part (re d) r) 0)) n) j)) % (w.m * w.n) = w.n * r + rep w.n (X (tame (part (part (re d) r) 0)) n) j
  ext; /-> ⊢ rand w d … x✝¹ x✝ = dice … x✝¹ x✝ -/ simq [s q, dice, tame, rand, randint, uniform, part, ← E d, fun R d a b => F j R d (a, b), le_add_right (l q b).le, l q b, C, this, D r b]

#yield
omit W in theorem claim {R : Root p.K fun n => kern (p.K n) e} (r : R.Good) (k : ∀ n x y, K n x y = kern (p.K n) e x y)
    (a : p.pick = R.pick) (b : p.root = R.lg) (w : p.marg (p.K 1) = R.w) (c : p.A / p.B = R.a) : (p.fmt K R.stock N).Claim (1.000005 * (HR.Gval - R.energy) + 2e-6) := by
  have ⟨N0, N1, _, _, M, _⟩ := S.size
  --> N0 : 0 < N;  N1 : N < 512;  left✝¹ : p.K 1 = p.K 0;  left✝ : p.K 1 ≤ p.cap;  M : 0 < p.M
  --> right✝ : p.M < 2 ^ 47 ∧ p.B < 2 ^ 47
  refine r.claim (F := p.fmt K _ N) ⟨p.sampler K _ N, ⟨rfl, N0, N1.le, M, h.D_le.trans (by simp), show 15 ≤ 20 ∧ 2 ^ 120 ≤ 256 ^ 15 by simp⟩, by norm_num,
    fun n q => ⟨Nat.dvd_of_mod_eq_zero (S.K n (Nat.lt_succ_of_le q)).2.1, fun _ => rfl⟩, fun n _ x y => ⟨?_, fun _ _ => k ..⟩, h.white,
    fun n _ s x => ⟨_, _, by norm_num, h.obs n s x, h.lat _, fun _ _ => rfl⟩, fun _ => by simq [apply_ite (0 < ·)], fun _ W _ => ⟨disc_src, h.fair, fun _ => h.rounds S W⟩⟩
    (h.sound S) (a ▸ b ▸ h.starts S (a ▸ r.pick_lt)) rfl w rfl rfl fun _ _ _ => c ▸ rfl
  --> n : ℕ;  x✝ : n < (p.fmt K R.stock N).N;  x y : ℕ  ⊢ |(p.chain N e).S n x y| ≤ 1
  simp only [chain, dyadic, kern, HR.sgn, abs_mul]
  --> ⊢ |if x < y then 1 else if y < x then -1 else 0| * |1 - if x + 1 = y ∨ y + 1 = x then if x + y = 1 ∨ x + y + 3 = 2 * p.K n then e 0 else e 1 else if x + 2 = y ∨ y + 2 = x then e 2 else 0| ≤ 1
  split_ifs <;> simp [S.kern]

#yield
end Good
end Policy
end Lo.Mach

end
end

section -- Lo.MachLink





/-! With the tables of gen/mach.py, the simulator is sound for any network. -/

noncomputable section
namespace Lo
open Numerics Mach

theorem marg_le {m x y} (p : 0 < m) (q : 2 * y ≤ x + 1 ∧ x ≤ 2 * y + 2) : rt_w (2 * (65536 * m)) x ≤ rt_w (65536 * m) y := by
  have d (a b k) (h : a ≤ b + m * k) : a / m ≤ b / m + k := by grw [h, Nat.add_mul_div_left _ _ p]
  have k (f : ℕ → ℕ) {a b c z} (l : a ≤ z ∧ z ≤ c ∧ b ≤ a + m ∧ c ≤ b + m) : min (min (f (a / m)) (f (b / m))) (f (c / m)) ≤ f (z / m) := by
    have := d a z 0; have := d z c 0; have := d b a 1; have := d c b 1
    --> this✝² : a ≤ z + m * 0 → a / m ≤ z / m + 0;  this✝¹ : z ≤ c + m * 0 → z / m ≤ c / m + 0
    --> this✝ : b ≤ a + m * 1 → b / m ≤ a / m + 1;  this : c ≤ b + m * 1 → c / m ≤ b / m + 1
    obtain e | e | e : z / m = a / m ∨ z / m = b / m ∨ z / m = c / m := by omega
    all_goals simp [e]
  simq (disch := omega) only [rt_w, mul_left_comm 2, Nat.mul_div_cancel_left, if_neg, ← Nat.div_div_eq_div_mul]
  --> ⊢ min (min (rt_heap (65536 + (x + 1 - 2 * m) / 2 / m)) (rt_heap (65536 + x / 2 / m))) (rt_heap (65536 + (x + 2 * m - 1) / 2 / m)) ≤ min (min (rt_heap (65536 + (y + 1 - m) / m)) (rt_heap (65536 + y / m))) (rt_heap (65536 + (y + m - 1) / m))
  refine le_min (le_min ?_ ?_) ?_ <;> exact k (rt_heap <| 65536 + ·) (by omega)

#yield
theorem thins (h : ∀ i < 16, Thins mc_A mc_B (2 ^ i) rt_w) (K) (p : K ∣ 2 ^ 44) : Thins mc_A mc_B K rt_w := fun x l => by
  --> ⊢ rt_w (2 * K) x * (mc_B - odds mc_A K rt_w x) ≤ rt_w K (x / 2) * (mc_B - mc_A)
  obtain ⟨i, -, rfl⟩ := (Nat.dvd_prime_pow Nat.prime_two).1 p
  --> i : ℕ;  p : 2 ^ i ∣ 2 ^ 44;  l : x < 2 * 2 ^ i
  --> ⊢ rt_w (2 * 2 ^ i) x * (mc_B - odds mc_A (2 ^ i) rt_w x) ≤ rt_w (2 ^ i) (x / 2) * (mc_B - mc_A)
  obtain q | q := i.lt_or_ge 16; /-> q : i < 16 -/ exact h i q x l
  --> q : i ≥ 16
  obtain ⟨m, e⟩ : 65536 ∣ 2 ^ i := pow_dvd_pow 2 q
  rw [e] at l ⊢
  --> l : x < 2 * (65536 * m)
  --> ⊢ rt_w (2 * (65536 * m)) x * (mc_B - odds mc_A (65536 * m) rt_w x) ≤ rt_w (65536 * m) (x / 2) * (mc_B - mc_A)
  obtain z | z := (rt_w (2 * (65536 * m)) x).eq_zero_or_pos; /-> z : rt_w (2 * (65536 * m)) x = 0 -/ simp [z]
  --> z : rt_w (2 * (65536 * m)) x > 0
  grw [odds, ← marg_le (x := x) (y := other ..) (by omega) (by unfold other; omega), Nat.mul_div_cancel _ z, marg_le (y := x / 2) (by omega) (by omega)]

#yield
variable (h : Facts) (t : Net.Tabs) (q : 64 ≤ t.cap ∧ t.cap < 128 ∧ 0 < t.size)
include h q

theorem policy_good (norm : ∀ i < t.size, t.psi (4 * i + 3) % 4294967296 = ∑ k ∈ .range 3, (t.psi (4 * i + 3) / 2 ^ (32 + 11 * k) % 1024) ^ 2) :
    (t.policy consts.policy).Good := by
  obtain ⟨odds, log, ex, inv, cdf, -⟩ := h.2.1
  --> odds : 0 < mc_A ∧ mc_A < mc_B ∧ |↑mc_odds + 134217728 * Real.log (↑mc_A / (↑mc_B - ↑mc_A))| ≤ 1
  --> log : ∀ i < 4096, |↑(mc_log (i + 1)) - 134217728 * Real.log ↑(i + 1)| ≤ 1
  --> ex : ∀ k < 3, ∀ i < 2048, 0 ≤ mc_err k i ∧ mc_err k i ≤ 2
  --> inv : ∀ u < 65536, (mc_bound 0 u ≤ mc_bound 1 u ∧ mc_bound 1 u < 8192 ∧ mc_cdf (mc_bound 0 u) ≤ 140737488355328 * u ∧ 140737488355328 * (u + 1) ≤ mc_cdf (mc_bound 1 u + 1)) ∧ mc_inv u ≤ mc_inv (u + 1) ∧ mc_inv (u + 1) < 8192 ∧ mc_cdf (mc_inv u) ≤ 140737488355328 * u ∧ 140737488355328 * (u + 1) ≤ mc_cdf (mc_inv (u + 1) + 1)
  --> cdf : ∀ v < 8192, mc_cdf v ≤ mc_cdf (v + 1) ∧ ↑(mc_cdf (v + 1) - mc_cdf v) ≤ 18014398511579136 * Real.exp (-((↑v - 4096) / 512) ^ 2 / 2) / √(2 * Real.pi)
  refine ⟨⟨odds, log, fun k a i b => ?_⟩, ?_, fun _ _ _ => funext fun _ => ?_, inv, cdf⟩
  --> k : ℕ;  a : k < 3;  i : ℕ;  b : i < 2048
  --> ⊢ |2147483648 * Real.exp (-↑(2048 ^ k * i) / 134217728) - ↑((t.policy consts.policy).ex (2048 * k + i)) - 1| ≤ 1
  · have := ex k a i b
    --> this : 0 ≤ mc_err k i ∧ mc_err k i ≤ 2
    show |mc_err k i - 1| ≤ 1
    clear * - this; grind
  --> ⊢ (8 ≤ (t.policy consts.policy).cap ∧ (t.policy consts.policy).cap < 128 ∧ (t.policy consts.policy).cap < (t.policy consts.policy).x0 ∧ (t.policy consts.policy).W ≤ 12) ∧ 12 * ((t.policy consts.policy).top + 1) ≤ (t.policy consts.policy).D
  · simq [Net.Tabs.policy, Net.Tabs.base, Net.Tabs.runs, Net.Tabs.info, Policy.D]; /-> ⊢ 8 ≤ t.cap ∧ t.cap < 128 ∧ t.cap < t.cap + t.cap / 4 + 7 + 3 + t.S + 31 -/ omega
  --> x✝³ : Mem;  x✝² x✝¹ x✝ : ℕ
  --> ⊢ ((t.policy consts.policy).vec x✝³ x✝² x✝¹).norm x✝ = ((t.policy consts.policy).vec x✝³ x✝² x✝¹).squares x✝
  simq [Net.Tabs.policy, Net.Tabs.vec, Atom.squares, Atom.digit, norm _ (Nat.mod_lt _ q.2.2), sq]

#yield
theorem claim (g : (t.policy consts.policy).Good) {N} (p : 0 < N ∧ N < 512) :
    ((t.policy consts.policy).fmt rt_S rt_stock N).Claim (1.000005 * (HR.Gval - rt_energy) + 2e-6) := by
  obtain ⟨k, K, w⟩ := h.2.1.2.2.2.2.2
  --> k : mc_K 1 = mc_K 0 ∧ mc_K 1 ≤ 64
  --> K : ∀ n < 512, 3 ≤ mc_K n ∧ 2 ^ 44 % mc_K n = 0 ∧ (mc_K (n + 1) = mc_K n ∨ mc_K (n + 1) = 2 * mc_K n)
  --> w : ∀ i < 16, ∀ x < 2 * 2 ^ i, rt_w (2 * 2 ^ i) x * (mc_B - mc_far (2 ^ i) x) ≤ rt_w (2 ^ i) (x / 2) * (mc_B - mc_A)
  have a : (mc_A / mc_B : ℝ) = rt_A := by norm_num [mc_A, mc_B, rt_A]
  refine g.claim (R := root) ⟨⟨p.1, p.2, k.1, k.2.trans q.1, show 0 < 2 ^ 44 ∧ 2 ^ 44 < 2 ^ 47 ∧ mc_B < 2 ^ 47 by decide⟩, fun n _ => K n (by omega), ?_, thins w⟩
    (root_good h) (fun _ _ _ => rfl) rfl rfl rfl a
  --> ⊢ ↑(t.policy consts.policy).A / ↑(t.policy consts.policy).B ≤ 1 / 2 ∧ coarser (↑(t.policy consts.policy).A / ↑(t.policy consts.policy).B) ![rt_E0, rt_E1, rt_E2] = ![rt_E0, rt_E1, rt_E2] ∧ ∀ (i : Fin 3), |1 - ![rt_E0, rt_E1, rt_E2] i| ≤ 1
  simq only [Net.Tabs.policy, Net.Tabs.base, Consts.policy, consts, a]
  --> ⊢ rt_A ≤ 1 / 2 ∧ coarser rt_A ![rt_E0, rt_E1, rt_E2] = ![rt_E0, rt_E1, rt_E2] ∧ …
  norm_num [coarser, Fin.forall_fin_succ, Matrix.cons_val_two, rt_A, rt_E0, rt_E1, rt_E2]

#yield
end Lo

end
end

section -- Lo.Prog




/-! What gen/lower.py traces. -/

noncomputable section
namespace Lo.Test
open Tr Chance

/-- Builds the tables that gen/survey.py watches. -/
def Env.dump (t : Env) (pick : ℕ → ℕ → ℕ) (N : ℕ) (d : Draw) : ℝ :=
  let src := t.src ⟨N, 4, 32, 2 ^ 39⟩ (randint d 0 (2 ^ 44)) (part d 0)
  Nat.cast <| (Finset.range N).sum fun n => apart <|
    let A := words 128 (src · n)
    let dumpHead := tab2 128 40 fun g k => let R := src g n
      if k < 3 then select k 1 (A.cnt g) (select k 2 (select n 1 R.hid (A.hid g)) (A.dim g))
      else if k = 3 then if n = 0 then pick R.hid R.sign else R.sign else A.noise g (select k 28 (k / 16) 15) ((k - 4) % 12)
    let dumpAtoms := tab2 A.size 5 fun i k => if k < 3 then select k 1 (A.pos i) (select k 2 (A.lg i) ((src (A.own i) n).lik (A.slot i))) else select k 4 (A.raw i 0) (A.raw i 1)
    let dumpWords := tab2 A.size 16 fun i w => usum 3 fun k => 2 ^ (21 * k) * (A.digit i 0 w k + 4096 * (A.digit i 1 w k / 2))
    dumpHead 0 0 + if A.size = 0 then 0 else dumpAtoms 0 0 + dumpWords 0 0 % 2

def parts := (isqrt, env, Env.gain, Env.test, Env.dump)

end Lo.Test

end
end

section -- Univ.Lind


/-! Lindeberg's replacement method for the maximum of linear forms. -/

noncomputable section
namespace Univ
open MeasureTheory ProbabilityTheory Finset Function

variable {A ι : Type*} [Fintype A] [Fintype ι] [DecidableEq ι] {K δ β : ℝ} {μ ν : Measure ℝ}

theorem Stand.near (h : Stand K μ) {φ : ℝ → ℝ} (hφ : Measurable φ) {a b c : ℝ} (hδ : 0 ≤ δ)
    (H : ∀ t, |φ t - (a + b * t ^ 1 + c * t ^ 2)| ≤ δ * |t ^ 3|) : |∫ t, φ t ∂μ - (a + c)| ≤ δ * K := by
  have := h.prob
  --> this : IsProbabilityMeasure μ
  have i (k r) := (h.int k).const_mul (r : ℝ)
  --> i : ∀ (k : ℕ) (r : ℝ), Integrable (fun x => r * x ^ k) μ
  have i1 := (integrable_const a).fun_add (i 1 b)
  --> i1 : Integrable (fun i => a + b * i ^ 1) μ
  have i2 := i1.fun_add (i 2 c)
  --> i2 : Integrable (fun i => a + b * i ^ 1 + c * i ^ 2) μ
  have i3 := (h.int 3).abs.const_mul δ
  --> i3 : Integrable (fun x => δ * |x ^ 3|) μ
  have i4 : Integrable (fun t => φ t - (a + b * t ^ 1 + c * t ^ 2)) μ := i3.mono' (by fun_prop) (.of_forall H)
  have := norm_integral_le_of_norm_le (G := ℝ) i3 (.of_forall H)
  --> this : ‖∫ (x : ℝ), φ x - (a + b * x ^ 1 + c * x ^ 2) ∂μ‖ ≤ ∫ (x : ℝ), δ * |x ^ 3| ∂μ
  rw [integral_sub (by simpa using i4.fun_add i2) i2, integral_add i1 (i _ _),
    integral_add (integrable_const a) (i _ _)] at this
  --> this : ‖∫ (a : ℝ), φ a ∂μ - (∫ (a_1 : ℝ), a ∂μ + ∫ (a : ℝ), b * a ^ 1 ∂μ + ∫ (a : ℝ), c * a ^ 2 ∂μ)‖ ≤ ∫ (x : ℝ), δ * |x ^ 3| ∂μ
  simp only [integral_const_mul, h.m1, h.m2] at this
  --> this : ‖∫ (a : ℝ), φ a ∂μ - (∫ (a_1 : ℝ), a ∂μ + b * 0 + c * 1)‖ ≤ δ * ∫ (a : ℝ), |a ^ 3| ∂μ
  grw [h.m3] at this
  --> this : ‖∫ (a : ℝ), φ a ∂μ - (∫ (a_1 : ℝ), a ∂μ + b * 0 + c * 1)‖ ≤ δ * K
  simpa using this

#yield
theorem resample (ρ : ι → Measure ℝ) [∀ i, IsProbabilityMeasure (ρ i)] (ν : Measure ℝ)
    [IsProbabilityMeasure ν] (a : ι) : MeasurePreserving
    (fun p : (ι → ℝ) × ℝ => update p.1 a p.2) ((Measure.pi ρ).prod ν) (.pi (update ρ a ν)) := by
  have (i : ι) : SigmaFinite (update ρ a ν i) := by rw [update_apply]; /-> ⊢ SigmaFinite (if i = a then ν else ρ i) -/ split_ifs <;> infer_instance
  refine ⟨measurable_update', (Measure.pi_eq fun s hs => ?_).symm⟩
  --> s : ι → Set ℝ;  hs : ∀ (i : ι), MeasurableSet (s i)
  --> ⊢ (Measure.map (fun p => update p.1 a p.2) ((Measure.pi ρ).prod ν)) (Set.univ.pi s) = ∏ i, (update ρ a ν i) (s i)
  have : (fun p : (ι → ℝ) × ℝ => update p.1 a p.2) ⁻¹' Set.univ.pi s = Set.univ.pi (update s a .univ) ×ˢ s a := by
    ext p
    --> p : (ι → ℝ) × ℝ
    --> ⊢ p ∈ (fun p => update p.1 a p.2) ⁻¹' Set.univ.pi s ↔ p ∈ Set.univ.pi (update s a Set.univ) ×ˢ s a
    simp only [Set.mem_preimage, Set.mem_univ_pi, Set.mem_prod]
    --> ⊢ (∀ (i : ι), update p.1 a p.2 i ∈ s i) ↔ (∀ (i : ι), p.1 i ∈ update s a Set.univ i) ∧ p.2 ∈ s a
    rw [forall_update_iff _ fun i t => t ∈ s i, forall_update_iff _ fun i t => p.1 i ∈ t]
    --> ⊢ (p.2 ∈ s a ∧ ∀ (x : ι), x ≠ a → p.1 x ∈ s x) ↔ (p.1 a ∈ Set.univ ∧ ∀ (x : ι), x ≠ a → p.1 x ∈ s x) ∧ p.2 ∈ s a
    simp [and_comm]
  rw [Measure.map_apply measurable_update' (.univ_pi hs), this, Measure.prod_prod, Measure.pi_pi,
    Fintype.prod_eq_prod_compl_mul a, Fintype.prod_eq_prod_compl_mul a]
  --> ⊢ (∏ i ∈ {a}ᶜ, (ρ i) (update s a Set.univ i)) * (ρ a) (update s a Set.univ a) * ν (s a) = (∏ i ∈ {a}ᶜ, (update ρ a ν i) (s i)) * (update ρ a ν a) (s a)
  simp only [update_self, measure_univ, mul_one]
  --> ⊢ (∏ i ∈ {a}ᶜ, (ρ i) (update s a Set.univ i)) * ν (s a) = (∏ i ∈ {a}ᶜ, (update ρ a ν i) (s i)) * ν (s a)
  congr 1
  --> ⊢ ∏ i ∈ {a}ᶜ, (ρ i) (update s a Set.univ i) = ∏ i ∈ {a}ᶜ, (update ρ a ν i) (s i)
  exact prod_congr rfl fun i hi => by simp only [update_of_ne (show i ≠ a by simpa using hi)]

#yield
theorem lindeberg (hμ : Stand K μ) (hν : Stand K ν) {F : (ι → ℝ) → ℝ} (hF : Measurable F) (hδ : 0 ≤ δ)
    (hi : ∀ ρ : ι → Measure ℝ, (∀ i, Stand K (ρ i)) → Integrable F (.pi ρ))
    (H : ∀ g i, ∃ a b c, ∀ t, |F (update g i t) - (a + b * t ^ 1 + c * t ^ 2)| ≤ δ * |t ^ 3|) :
    ∫ g, F g ∂(.pi fun _ => μ) ≤ ∫ g, F g ∂(.pi fun _ => ν) + Fintype.card ι * (2 * (δ * K)) := by
  suffices ∀ s : Finset ι, ∫ g, F g ∂(.pi (s.piecewise (fun _ => μ) fun _ => ν)) ≤
      ∫ g, F g ∂(.pi fun _ => ν) + #s * (2 * (δ * K)) by simpa using this univ
  --> ⊢ ∀ (s : Finset ι), ∫ (g : ι → ℝ), F g ∂Measure.pi (s.piecewise (fun x => μ) fun x => ν) ≤ … + ↑(#s) * (2 * (δ * K))
  intro s
  --> s : Finset ι
  induction s using Finset.induction with
  --> ⊢ ∫ (g : ι → ℝ), F g ∂Measure.pi (∅.piecewise (fun x => μ) fun x => ν) ≤ … + ↑(#∅) * (2 * (δ * K))
  | empty => simp
  | insert i s hs ih =>
    --> i : ι;  hs : i ∉ s
    --> ih : ∫ (g : ι → ℝ), F g ∂Measure.pi (s.piecewise (fun x => μ) fun x => ν) ≤ (∫ (g : ι → ℝ), F g ∂Measure.pi fun x => ν) + ↑(#s) * (2 * (δ * K))
    --> ⊢ ∫ (g : ι → ℝ), F g ∂Measure.pi ((insert i s).piecewise (fun x => μ) fun x => ν) ≤ … + ↑(#(insert i s)) * (2 * (δ * K))
    rw [piecewise_insert, card_insert_of_notMem hs]
    --> ⊢ ∫ (g : ι → ℝ), F g ∂Measure.pi (update (s.piecewise (fun x => μ) fun x => ν) i μ) ≤ … + ↑(#s + 1) * (2 * (δ * K))
    set ρ := s.piecewise (fun _ => μ) fun _ => ν
    --> ⊢ ∫ (g : ι → ℝ), F g ∂Measure.pi (update ρ i μ) ≤ …
    have hρ (j) : Stand K (ρ j) := s.piecewise_cases _ _ _ hμ hν
    have := fun j => (hρ j).prob
    --> this : ∀ (j : ι), IsProbabilityMeasure (ρ j)
    have R {μ} (h : Stand K μ) : Integrable (fun g => ∫ t, F (update g i t) ∂μ) (.pi ρ) ∧
        ∫ g, F g ∂(.pi (update ρ i μ)) = ∫ g, ∫ t, F (update g i t) ∂μ ∂(.pi ρ) := by
      have := h.prob
      --> this : IsProbabilityMeasure μ
      have m := resample ρ μ i
      --> m : MeasurePreserving (fun p => update p.1 i p.2) ((Measure.pi ρ).prod μ) (Measure.pi (update ρ i μ))
      have I := m.integrable_comp_of_integrable (hi _ ((forall_update_iff _ fun _ => Stand K).2 ⟨h, fun j _ => hρ j⟩))
      --> I : Integrable (F ∘ fun p => update p.1 i p.2) ((Measure.pi ρ).prod μ)
      rw [← m.map_eq, integral_map m.aemeasurable hF.aestronglyMeasurable]
      --> ⊢ … ∧ ∫ (x : (ι → ℝ) × ℝ), F (update x.1 i x.2) ∂(Measure.pi ρ).prod μ = …
      exact ⟨I.integral_prod_left, integral_prod _ I⟩
    have := integral_mono (R hμ).1 ((R hν).1.fun_add (integrable_const (2 * (δ * K)))) fun g => by
      --> g : ι → ℝ  ⊢ ∫ (t : ℝ), F (update g i t) ∂μ ≤ ∫ (t : ℝ), F (update g i t) ∂ν + 2 * (δ * K)
      obtain ⟨a, b, c, H⟩ := H g i
      --> a b c : ℝ;  H : ∀ (t : ℝ), |F (update g i t) - (a + b * t ^ 1 + c * t ^ 2)| ≤ δ * |t ^ 3|
      have m := hF.comp (measurable_update g (a := i))
      --> m : Measurable (F ∘ update g i)
      have h1 := (abs_le.1 (hμ.near m hδ H)).2
      --> h1 : ∫ (t : ℝ), (F ∘ update g i) t ∂μ - (a + c) ≤ δ * K
      have h2 := (abs_le.1 (hν.near m hδ H)).1
      --> h2 : -(δ * K) ≤ ∫ (t : ℝ), (F ∘ update g i) t ∂ν - (a + c)
      dsimp at h1 h2 ⊢
      --> h1 : ∫ (t : ℝ), F (update g i t) ∂μ - (a + c) ≤ δ * K
      --> h2 : -(δ * K) ≤ ∫ (t : ℝ), F (update g i t) ∂ν - (a + c)
      linarith
    --> this : ∫ (x : ι → ℝ), ∫ (t : ℝ), F (update x i t) ∂μ ∂Measure.pi ρ ≤ ∫ (x : ι → ℝ), ∫ (t : ℝ), F (update x i t) ∂ν + 2 * (δ * K) ∂Measure.pi ρ
    rw [integral_add (R hν).1 (integrable_const _), ← (R hμ).2, ← (R hν).2,
      show update ρ i ν = ρ by simp [ρ, hs], integral_const, probReal_univ, one_smul] at this
    --> this : ∫ (g : ι → ℝ), F g ∂Measure.pi (update ρ i μ) ≤ ∫ (g : ι → ℝ), F g ∂Measure.pi ρ + 2 * (δ * K)
    push_cast
    --> ⊢ … ≤ … + (↑(#s) + 1) * (2 * (δ * K))
    linarith

#yield
theorem exp_cubic {x r : ℝ} (h : |x| ≤ r) (hr : r ≤ 1) : |Real.exp x - (1 + x + x ^ 2 / 2)| ≤ r ^ 3 := by
  have := Real.exp_bound (h.trans hr) (n := 3) (by norm_num)
  --> this : |Real.exp x - ∑ m ∈ range 3, x ^ m / ↑m.factorial| ≤ |x| ^ 3 * (↑(Nat.succ 3) / (↑(Nat.factorial 3) * ↑3))
  norm_num [sum_range_succ, Nat.factorial] at this
  --> this : |Real.exp x - (1 + x + x ^ 2 / 2)| ≤ |x| ^ 3 * (2 / 9)
  grw [this, ← h]
  --> ⊢ |x| ^ 3 * (2 / 9) ≤ |x| ^ 3
  exact mul_le_of_le_one_right (by positivity) (by norm_num)

#yield
theorem log_cubic {L u v r : ℝ} (hL : |L| ≤ r) (hu : |u| ≤ r) (hv : |v| ≤ r ^ 2)
    (h : r ≤ 1 → |Real.exp L - (1 + u + v / 2)| ≤ r ^ 3) : |L - (u + (v - u ^ 2) / 2)| ≤ 5 * r ^ 3 := by
  have h0 := (abs_nonneg _).trans hL
  --> h0 : 0 ≤ r
  have h1 : |L ^ 2| ≤ r ^ 2 := by grw [abs_pow, hL]
  have h2 : |u ^ 2| ≤ r ^ 2 := by grw [abs_pow, hu]
  obtain hr | hr := le_total r 1
  --> hr : r ≤ 1
  · have h3 := exp_cubic hL hr
    --> h3 : |Real.exp L - (1 + L + L ^ 2 / 2)| ≤ r ^ 3
    have h4 : r ^ 3 ≤ r ^ 2 := pow_le_pow_of_le_one h0 hr (by norm_num)
    specialize h hr
    --> h : |Real.exp L - (1 + u + v / 2)| ≤ r ^ 3
    rw [abs_le] at *
    --> hL : -r ≤ L ∧ L ≤ r;  hu : -r ≤ u ∧ u ≤ r;  hv : -r ^ 2 ≤ v ∧ v ≤ r ^ 2
    --> h : -r ^ 3 ≤ Real.exp L - (1 + u + v / 2) ∧ Real.exp L - (1 + u + v / 2) ≤ r ^ 3
    --> h1 : -r ^ 2 ≤ L ^ 2 ∧ L ^ 2 ≤ r ^ 2;  h2 : -r ^ 2 ≤ u ^ 2 ∧ u ^ 2 ≤ r ^ 2
    --> h3 : -r ^ 3 ≤ Real.exp L - (1 + L + L ^ 2 / 2) ∧ Real.exp L - (1 + L + L ^ 2 / 2) ≤ r ^ 3
    --> ⊢ -(5 * r ^ 3) ≤ L - (u + (v - u ^ 2) / 2) ∧ L - (u + (v - u ^ 2) / 2) ≤ 5 * r ^ 3
    have := mul_le_mul (a := |L - u|) (b := 3 * r ^ 2) (c := |L + u|) (d := 2 * r)
      (abs_le.2 ⟨by linarith, by linarith⟩) (abs_le.2 ⟨by linarith, by linarith⟩) (abs_nonneg _) (by positivity)
    --> this : |L - u| * |L + u| ≤ 3 * r ^ 2 * (2 * r)
    rw [← abs_mul, abs_le] at this
    --> this : -(3 * r ^ 2 * (2 * r)) ≤ (L - u) * (L + u) ∧ (L - u) * (L + u) ≤ 3 * r ^ 2 * (2 * r)
    constructor <;> linarith
  --> hr : 1 ≤ r
  · have h3 := pow_le_pow_right₀ hr (show 1 ≤ 3 by norm_num)
    --> h3 : r ^ 1 ≤ r ^ 3
    have h4 := pow_le_pow_right₀ hr (show 2 ≤ 3 by norm_num)
    --> h4 : r ^ 2 ≤ r ^ 3
    rw [abs_le] at *
    --> hL : -r ≤ L ∧ L ≤ r;  hu : -r ≤ u ∧ u ≤ r;  hv : -r ^ 2 ≤ v ∧ v ≤ r ^ 2
    --> h : r ≤ 1 → -r ^ 3 ≤ Real.exp L - (1 + u + v / 2) ∧ Real.exp L - (1 + u + v / 2) ≤ r ^ 3
    --> h1 : -r ^ 2 ≤ L ^ 2 ∧ L ^ 2 ≤ r ^ 2;  h2 : -r ^ 2 ≤ u ^ 2 ∧ u ^ 2 ≤ r ^ 2
    --> ⊢ -(5 * r ^ 3) ≤ L - (u + (v - u ^ 2) / 2) ∧ L - (u + (v - u ^ 2) / 2) ≤ 5 * r ^ 3
    constructor <;> linarith

#yield
theorem cumulant_cubic {p c : A → ℝ} (hp : ∀ a, 0 ≤ p a) (h1 : ∑ a, p a = 1) {r : ℝ} (hc : ∀ a, |c a| ≤ r) :
    |Real.log (∑ a, p a * Real.exp (c a)) -
      (∑ a, p a * c a + (∑ a, p a * c a ^ 2 - (∑ a, p a * c a) ^ 2) / 2)| ≤ 5 * r ^ 3 := by
  have I {f : A → ℝ} {x y} (h : ∀ a, x ≤ f a ∧ f a ≤ y) : x ≤ ∑ a, p a * f a ∧ ∑ a, p a * f a ≤ y :=
    (convex_Icc x y).sum_mem (fun a _ => hp a) h1 fun a _ => h a
  have J {f : A → ℝ} {y} (h : ∀ a, |f a| ≤ y) := abs_le.2 (I fun a => abs_le.1 (h a))
  --> J : ∀ {f : A → ℝ} {y : ℝ}, (∀ (a : A), |f a| ≤ y) → |∑ a, p a * f a| ≤ y
  have h2 := I fun a => (abs_le.1 (hc a)).imp Real.exp_le_exp.2 Real.exp_le_exp.2
  --> h2 : Real.exp (-r) ≤ ∑ a, p a * Real.exp (c a) ∧ ∑ a, p a * Real.exp (c a) ≤ Real.exp r
  have h3 := (Real.exp_pos _).trans_le h2.1
  --> h3 : 0 < ∑ a, p a * Real.exp (c a)
  refine log_cubic ?_ (J hc) (J fun a => by grw [abs_pow, hc]) fun hr => ?_
  --> ⊢ |Real.log (∑ a, p a * Real.exp (c a))| ≤ r
  · rwa [abs_le, Real.le_log_iff_exp_le h3, Real.log_le_iff_le_exp h3]
  --> hr : r ≤ 1
  --> ⊢ |Real.exp (Real.log (∑ a, p a * Real.exp (c a))) - (1 + ∑ a, p a * c a + (∑ a, p a * c a ^ 2) / 2)| ≤ r ^ 3
  · simpa only [Real.exp_log h3, mul_sub, mul_add, sum_sub_distrib, sum_add_distrib, mul_one, h1, mul_div, sum_div]
      using J fun a => exp_cubic (hc a) hr

#yield
variable [Nonempty A]

theorem universal (hμ : Stand K μ) (hν : Stand K ν) {c : A → ι → ℝ} (hc : ∀ a i, |c a i| ≤ 1) (hβ : 0 ≤ β) :
    β * (∫ g, mx c g ∂(.pi fun _ => μ) - ∫ g, mx c g ∂(.pi fun _ => ν)) ≤
      Real.log (Fintype.card A) + 10 * K * Fintype.card ι * β ^ 3 := by
  let F (g : ι → ℝ) := Real.log (∑ a, Real.exp (β * g ⬝ᵥ c a))
  have hF : Measurable F := by unfold F dotProduct; /-> ⊢ Measurable fun g => Real.log (∑ a, Real.exp (β * ∑ i, g i * c a i)) -/ fun_prop
  have h1 (g) : β * mx c g ≤ F g := by
    obtain ⟨a, ha⟩ := exists_mx c g
    --> a : A;  ha : g ⬝ᵥ c a = mx c g
    rw [← ha, Real.le_log_iff_exp_le (by positivity)]
    --> ⊢ Real.exp (β * g ⬝ᵥ c a) ≤ ∑ a, Real.exp (β * g ⬝ᵥ c a)
    exact single_le_sum (f := fun a => Real.exp (β * g ⬝ᵥ c a)) (fun _ _ => by positivity) (mem_univ a)
  have h2 (g) : F g ≤ Real.log (Fintype.card A) + β * mx c g := by
    unfold F
    --> ⊢ Real.log (∑ a, Real.exp (β * g ⬝ᵥ c a)) ≤ Real.log ↑(Fintype.card A) + β * mx c g
    grw [le_mx]
    --> ⊢ Real.log (∑ a, Real.exp (β * mx c g)) ≤ Real.log ↑(Fintype.card A) + β * mx c g
    simp [Real.log_mul]
  have i1 {ρ : ι → Measure ℝ} (h : ∀ i, Stand K (ρ i)) : Integrable (β * mx c ·) (.pi ρ) :=
    have := fun j => (h j).prob
    (integrable_mx c fun i => integrable_eval (((h i).int 1).congr (.of_forall pow_one))).const_mul β
  have i2 {ρ : ι → Measure ℝ} (h : ∀ i, Stand K (ρ i)) :=
    have := fun j => (h j).prob
    (integrable_const (Real.log (Fintype.card A))).fun_add (i1 h)
  --> i2 : ∀ {ρ : ι → Measure ℝ}, (∀ (i : ι), Stand K (ρ i)) → Integrable (fun i => Real.log ↑(Fintype.card A) + β * mx c i) (Measure.pi ρ)
  have i3 (ρ : ι → Measure ℝ) (h : ∀ i, Stand K (ρ i)) :=
    integrable_of_le_of_le hF.aestronglyMeasurable (.of_forall h1) (.of_forall h2) (i1 h) (i2 h)
  --> i3 : ∀ (ρ : ι → Measure ℝ), (∀ (i : ι), Stand K (ρ i)) → Integrable F (Measure.pi ρ)
  have k1 := integral_mono (i1 fun _ => hμ) (i3 _ fun _ => hμ) h1
  --> k1 : (∫ (x : ι → ℝ), β * mx c x ∂Measure.pi fun x => μ) ≤ ∫ (x : ι → ℝ), F x ∂Measure.pi fun x => μ
  have k2 := integral_mono (i3 _ fun _ => hν) (i2 fun _ => hν) h2
  --> k2 : (∫ (x : ι → ℝ), F x ∂Measure.pi fun x => ν) ≤ ∫ (x : ι → ℝ), Real.log ↑(Fintype.card A) + β * mx c x ∂Measure.pi fun x => ν
  have := hν.prob
  --> this : IsProbabilityMeasure ν
  rw [integral_add (integrable_const _) (i1 fun _ => hν), integral_const, probReal_univ, one_smul] at k2
  --> k2 : … ≤ Real.log ↑(Fintype.card A) + ∫ (a : ι → ℝ), β * mx c a ∂Measure.pi fun x => ν
  rw [integral_const_mul] at k1 k2
  --> k1 : (β * ∫ (a : ι → ℝ), mx c a ∂Measure.pi fun x => μ) ≤ ∫ (x : ι → ℝ), F x ∂Measure.pi fun x => μ
  --> k2 : … ≤ Real.log ↑(Fintype.card A) + β * ∫ (a : ι → ℝ), mx c a ∂Measure.pi fun x => ν
  have k3 := lindeberg hμ hν hF (δ := 5 * β ^ 3) (by positivity) i3 fun g i => ?_
  --> k3 : (∫ (g : ι → ℝ), F g ∂Measure.pi fun x => μ) ≤ (∫ (g : ι → ℝ), F g ∂Measure.pi fun x => ν) + ↑(Fintype.card ι) * (2 * (5 * β ^ 3 * K))
  · linarith
  --> g : ι → ℝ;  i : ι
  --> ⊢ ∃ a b c, ∀ (t : ℝ), |F (update g i t) - (a + b * t ^ 1 + c * t ^ 2)| ≤ 5 * β ^ 3 * |t ^ 3|
  let w a := Real.exp (β * update g i 0 ⬝ᵥ c a)
  have hw : 0 < ∑ a, w a := by positivity
  obtain ⟨p, hp⟩ : ∃ p : A → ℝ, ∀ a, p a = w a / ∑ a, w a := ⟨_, fun _ => rfl⟩
  refine ⟨Real.log (∑ a, w a), β * ∑ a, p a * c a i,
    β ^ 2 * (∑ a, p a * c a i ^ 2 - (∑ a, p a * c a i) ^ 2) / 2, fun t => ?_⟩
  --> t : ℝ
  --> ⊢ |F (update g i t) - (Real.log (∑ a, w a) + (β * ∑ a, p a * c a i) * t ^ 1 + β ^ 2 * (∑ a, p a * c a i ^ 2 - (∑ a, p a * c a i) ^ 2) / 2 * t ^ 2)| ≤ 5 * β ^ 3 * |t ^ 3|
  have e : update g i t = update g i 0 + Pi.single i t := by funext j; /-> j : ι  ⊢ update g i t j = (update g i 0 + Pi.single i t) j -/ by_cases h : j = i <;> simp [h]
  have e2 : Real.log (∑ a, p a * Real.exp (c a i * (β * t))) = F (update g i t) - Real.log (∑ a, w a) := by
    rw [← Real.log_div (by positivity) hw.ne', sum_div]
    --> ⊢ … = Real.log (∑ i_1, Real.exp (β * update g i t ⬝ᵥ c i_1) / ∑ a, w a)
    congr! 2 with a
    --> a : A;  a✝ : a ∈ univ
    --> ⊢ p a * Real.exp (c a i * (β * t)) = Real.exp (β * update g i t ⬝ᵥ c a) / ∑ a, w a
    rw [hp, div_mul_eq_mul_div, ← Real.exp_add, e, add_dotProduct, single_dotProduct]
    --> ⊢ Real.exp (β * update g i 0 ⬝ᵥ c a + c a i * (β * t)) / ∑ a, w a = Real.exp (β * (update g i 0 ⬝ᵥ c a + t * c a i)) / ∑ a, w a
    congr 2; /-> ⊢ β * update g i 0 ⬝ᵥ c a + c a i * (β * t) = β * (update g i 0 ⬝ᵥ c a + t * c a i) -/ ring
  have := cumulant_cubic (p := p) (c := (c · i * (β * t))) (r := β * |t|) (fun a => by rw [hp]; /-> a : A  ⊢ 0 ≤ w a / ∑ a, w a -/ positivity)
    (by simp only [hp, ← sum_div, div_self hw.ne']) fun a => by grw [abs_mul, hc, one_mul, abs_mul, abs_of_nonneg hβ]
  --> this : |Real.log (∑ a, p a * Real.exp (c a i * (β * t))) - (∑ a, p a * (c a i * (β * t)) + (∑ a, p a * (c a i * (β * t)) ^ 2 - (∑ a, p a * (c a i * (β * t))) ^ 2) / 2)| ≤ 5 * (β * |t|) ^ 3
  simp only [e2] at this
  --> this : |F (update g i t) - Real.log (∑ a, w a) - …| ≤ 5 * (β * |t|) ^ 3
  simp only [mul_pow, ← mul_assoc, ← sum_mul] at this
  --> this : |… - ((∑ i_1, p i_1 * c i_1 i) * β * t + ((∑ i_1, p i_1 * c i_1 i ^ 2) * β ^ 2 * t ^ 2 - (∑ i_1, p i_1 * c i_1 i) ^ 2 * β ^ 2 * t ^ 2) / 2)| ≤ 5 * β ^ 3 * |t| ^ 3
  rw [abs_pow]
  --> ⊢ … ≤ 5 * β ^ 3 * |t| ^ 3
  convert this using 2; /-> ⊢ … = F (update g i t) - Real.log (∑ a, w a) - ((∑ i_1, p i_1 * c i_1 i) * β * t + ((∑ i_1, p i_1 * c i_1 i ^ 2) * β ^ 2 * t ^ 2 - (∑ i_1, p i_1 * c i_1 i) ^ 2 * β ^ 2 * t ^ 2) / 2) -/ ring

#yield
end Univ

end
end

section -- Univ.Main



/-! Universality: `value = HR.Gval`. The bounds `0 ≤ gBest n ≤ 3.84 n √n` are in `Univ.Max`. -/

noncomputable section
namespace Univ
open MeasureTheory ProbabilityTheory Finset Filter Topology
open HR (gauss sgn gBest Gval)

abbrev coin : Measure Bool := (PMF.uniformOfFintype Bool).toMeasure

theorem stand_coin {K : ℝ} (h : 1 ≤ K) : Stand K (coin.map Problem.sign) := by
  have m : AEMeasurable Problem.sign coin := .of_discrete
  refine ⟨Measure.isProbabilityMeasure_map m, fun k => (integrable_map_measure (by fun_prop) m).2 .of_finite,
    ?_, ?_, le_trans ?_ h⟩ <;> rw [integral_map m (by fun_prop), PMF.integral_eq_sum] <;> norm_num [Problem.sign]

#yield
theorem stand_gauss : ∃ K, 1 ≤ K ∧ Stand K (gaussianReal 0 1) := by
  refine ⟨_, le_max_left _ _, inferInstance, integrable_pow_of_mem_interior_integrableExpSet (by simp),
    by simp, ?_, le_max_right _ _⟩
  --> ⊢ ∫ (t : ℝ), t ^ 2 ∂gaussianReal 0 1 = 1
  rw [← variance_of_integral_eq_zero (by fun_prop)] <;> simp

#yield
theorem meanBest_eq (n : ℕ) : Problem.meanBest n = ∫ g, best n g ∂(.pi fun _ => coin.map Problem.sign) := by
  rw [← Measure.pi_map_pi fun _ => .of_discrete, integral_map .of_discrete (measurable_mx _).aestronglyMeasurable,
    integral_fintype .of_finite, Problem.meanBest, Fintype.expect_eq_sum_div_card, sum_div,
    ← (Equiv.curry _ _ _).sum_comp]
  --> ⊢ ∑ i, (⨆ rank, Problem.score ((Equiv.curry (Fin n) (Fin n) Bool) i) rank) / ↑(Fintype.card (Fin n → Fin n → Bool)) = ∑ x, (Measure.pi fun x => coin).real {x} • mx (fun p => sv ⇑p) fun i => Problem.sign (x i)
  refine sum_congr rfl fun T _ => ?_
  --> T : Fin n × Fin n → Bool;  x✝ : T ∈ univ
  --> ⊢ (⨆ rank, Problem.score ((Equiv.curry (Fin n) (Fin n) Bool) T) rank) / … = (Measure.pi fun x => coin).real {T} • mx (fun p => sv ⇑p) fun i => Problem.sign (T i)
  rw [div_eq_inv_mul, smul_eq_mul]
  --> ⊢ (↑…)⁻¹ * ⨆ rank, Problem.score ((Equiv.curry (Fin n) (Fin n) Bool) T) rank = (Measure.pi fun x => coin).real {T} * …
  congr 1
  --> ⊢ (↑(Fintype.card (Fin n → Fin n → Bool)))⁻¹ = (Measure.pi fun x => coin).real {T}
  · simp [Measure.real, pow_mul]
  --> ⊢ ⨆ rank, Problem.score ((Equiv.curry (Fin n) (Fin n) Bool) T) rank = mx (fun p => sv ⇑p) fun i => Problem.sign (T i)
  refine iSup_congr fun p => ?_
  --> p : Equiv.Perm (Fin n)
  --> ⊢ Problem.score ((Equiv.curry (Fin n) (Fin n) Bool) T) p = (fun i => Problem.sign (T i)) ⬝ᵥ (fun p => sv ⇑p) p
  rw [dot_sv]
  --> ⊢ … = ∑ j, ∑ i < j, Problem.sign (T (i, j)) * sgn (p i) (p j)
  refine sum_congr rfl fun j _ => sum_congr rfl fun i hi => congrArg _ ?_
  --> j : Fin n;  x✝ : j ∈ univ;  i : Fin n;  hi : i ∈ Iio j
  --> ⊢ Problem.sign (decide (p i < p j)) = sgn (p i) (p j)
  have := p.injective.ne (mem_Iio.1 hi).ne
  --> this : p i ≠ p j
  unfold Problem.sign sgn
  --> ⊢ (if decide (p i < p j) = true then 1 else -1) = if p i < p j then 1 else if p j < p i then -1 else 0
  grind

#yield
theorem close {K : ℝ} {μ ν : Measure ℝ} (hK : 1 ≤ K) (hμ : Stand K μ) (hν : Stand K ν) {n : ℕ} {u : ℝ}
    (hu : 1 ≤ u) (hn : u ^ 12 = n) :
    (∫ g, best n g ∂(.pi fun _ => μ) - ∫ g, best n g ∂(.pi fun _ => ν)) / (n * √n) ≤ (12 + 10 * K) / u := by
  have h := universal hμ hν (fun p : Equiv.Perm (Fin n) => abs_sv_le p) (β := 1 / u ^ 4) (by positivity)
  --> h : 1 / u ^ 4 * ((∫ (g : Fin n × Fin n → ℝ), mx (fun p => sv ⇑p) g ∂Measure.pi fun x => μ) - ∫ (g : Fin n × Fin n → ℝ), mx (fun p => sv ⇑p) g ∂Measure.pi fun x => ν) ≤ Real.log ↑(Fintype.card (Equiv.Perm (Fin n))) + 10 * K * ↑(Fintype.card (Fin n × Fin n)) * (1 / u ^ 4) ^ 3
  rw [Fintype.card_perm, Fintype.card_prod, Fintype.card_fin, ← le_div_iff₀' (by positivity)] at h
  --> h : … ≤ (Real.log ↑n.factorial + 10 * K * ↑(n * n) * (1 / u ^ 4) ^ 3) / (1 / u ^ 4)
  grw [h, Nat.factorial_le_pow]
  --> ⊢ (Real.log ↑(n ^ n) + 10 * K * ↑(n * n) * (1 / u ^ 4) ^ 3) / (1 / u ^ 4) / (↑n * √↑n) ≤ (12 + 10 * K) / u
  push_cast
  --> ⊢ (Real.log (↑n ^ n) + 10 * K * (↑n * ↑n) * (1 / u ^ 4) ^ 3) / (1 / u ^ 4) / (↑n * √↑n) ≤ (12 + 10 * K) / u
  grw [Real.log_pow, ← hn, Real.log_pow, Real.log_le_self (by linarith),
    show √(u ^ 12) = u ^ 6 by rw [pow_mul u 6 2, Real.sqrt_sq (by positivity)]]
  --> ⊢ (u ^ 12 * (↑12 * u) + 10 * K * (u ^ 12 * u ^ 12) * (1 / u ^ 4) ^ 3) / (1 / u ^ 4) / (u ^ 12 * u ^ 6) ≤ (12 + 10 * K) / u
  field_simp
  --> ⊢ u * ↑12 + 10 * K ≤ u * (12 + 10 * K)
  push_cast
  --> ⊢ u * 12 + 10 * K ≤ u * (12 + 10 * K)
  nlinarith

#yield
theorem tendsto_sub : Tendsto (fun n : ℕ => (Problem.meanBest n - gBest n) / (n * √n)) atTop (𝓝 0) := by
  obtain ⟨K, hK, h⟩ := stand_gauss
  --> K : ℝ;  hK : 1 ≤ K;  h : Stand K (gaussianReal 0 1)
  have t := (tendsto_rpow_atTop (y := ((12 : ℕ) : ℝ)⁻¹) (by norm_num)).comp tendsto_natCast_atTop_atTop
  --> t : Tendsto ((fun x => x ^ (↑12)⁻¹) ∘ Nat.cast) atTop atTop
  refine squeeze_zero_norm' ?_ (t.const_div_atTop (12 + 10 * K))
  --> ⊢ ∀ᶠ (n : ℕ) in atTop, ‖…‖ ≤ (12 + 10 * K) / ((fun x => x ^ (↑12)⁻¹) ∘ Nat.cast) n
  filter_upwards [t.eventually_ge_atTop 1] with n hn
  --> n : ℕ;  hn : 1 ≤ ((fun x => x ^ (↑12)⁻¹) ∘ Nat.cast) n
  have e := Real.rpow_inv_natCast_pow n.cast_nonneg (n := 12) (by norm_num)
  --> e : (↑n ^ (↑12)⁻¹) ^ 12 = ↑n
  rw [meanBest_eq, gBest_eq, Real.norm_eq_abs, abs_le', ← neg_div, neg_sub]
  --> ⊢ ((∫ (g : Fin n × Fin n → ℝ), best n g ∂Measure.pi fun x => Measure.map Problem.sign coin) - ∫ (g : Fin n × Fin n → ℝ), best n g ∂gauss (Fin n × Fin n)) / (↑n * √↑n) ≤ … ∧ (∫ (g : Fin n × Fin n → ℝ), best n g ∂gauss (Fin n × Fin n) - ∫ (g : Fin n × Fin n → ℝ), best n g ∂Measure.pi fun x => Measure.map Problem.sign coin) / (↑n * √↑n) ≤ (12 + 10 * K) / ((fun x => x ^ (↑12)⁻¹) ∘ Nat.cast) n
  exact ⟨close hK (stand_coin hK) h hn e, close hK h (stand_coin hK) hn e⟩

#yield
theorem value_eq : value = Gval := by
  have key {ε : ℝ} (hε : 0 < ε) : ∀ᶠ n : ℕ in atTop,
      |min 4 (Problem.meanBest n / (n * √n)) - gBest n / (n * √n)| < ε := by
    filter_upwards [tendsto_sub.abs.eventually_lt_const (u := ε) (by simpa)] with n hn
    --> n : ℕ;  hn : |(Problem.meanBest n - gBest n) / (↑n * √↑n)| < ε
    rw [← min_eq_right ((ratio_mem n).2.trans (show _ ≤ 4 by norm_num))]
    --> ⊢ |min 4 (Problem.meanBest n / (↑n * √↑n)) - min 4 (gBest n / (↑n * √↑n))| < ε
    exact (abs_min_sub_min_le_max ..).trans_lt (by simpa [sub_div] using hn)
  have b1 : atTop.IsBoundedUnder (· ≤ ·) fun n : ℕ => min 4 (Problem.meanBest n / (n * √n)) :=
    isBoundedUnder_of ⟨4, fun _ => min_le_left _ _⟩
  have b2 : atTop.IsCoboundedUnder (· ≤ ·) fun n : ℕ => min 4 (Problem.meanBest n / (n * √n)) :=
    isCoboundedUnder_le_of_eventually_le _ (x := -1) <| (key one_pos).mono fun n h => by
      --> n : ℕ;  h : |min 4 (Problem.meanBest n / (↑n * √↑n)) - gBest n / (↑n * √↑n)| < 1
      --> ⊢ -1 ≤ min 4 (Problem.meanBest n / (↑n * √↑n))
      linarith [(abs_lt.1 h).1, (ratio_mem n).1]
  apply le_antisymm <;> refine le_of_forall_pos_le_add fun ε hε => ?_
  --> ε : ℝ;  hε : 0 < ε  ⊢ value ≤ Gval + ε
  · refine limsup_le_of_le b2 ?_
    --> ⊢ ∀ᶠ (n : ℕ) in atTop, min 4 (Problem.meanBest n / (↑n * √↑n)) ≤ Gval + ε
    filter_upwards [key (half_pos hε), eventually_lt_add_pos_of_limsup_le (x := Gval) ratio_bddAbove le_rfl
      (half_pos hε)] with n h1 h2
    --> n : ℕ;  h1 : |min 4 (Problem.meanBest n / (↑n * √↑n)) - gBest n / (↑n * √↑n)| < ε / 2
    --> h2 : gBest n / (↑n * √↑n) < Gval + ε / 2
    linarith [(abs_lt.1 h1).2]
  --> ε : ℝ;  hε : 0 < ε  ⊢ Gval ≤ value + ε
  · refine limsup_le_of_le ratio_bddBelow.isCoboundedUnder_le ?_
    --> ⊢ ∀ᶠ (n : ℕ) in atTop, gBest n / (↑n * √↑n) ≤ value + ε
    filter_upwards [key (half_pos hε), eventually_lt_add_pos_of_limsup_le (x := value) b1 le_rfl
      (half_pos hε)] with n h1 h2
    --> n : ℕ;  h1 : |min 4 (Problem.meanBest n / (↑n * √↑n)) - gBest n / (↑n * √↑n)| < ε / 2
    --> h2 : min 4 (Problem.meanBest n / (↑n * √↑n)) < value + ε / 2
    linarith [(abs_lt.1 h1).1]

#yield
theorem upper_of {b : ℝ} (h : Gval ≤ b) : Upper b := value_eq.trans_le h

#yield
theorem lower_of {b : ℝ} (h : b ≤ Gval) : Lower b := h.trans value_eq.ge

#yield
end Univ

end
end

section -- Lo.Main





namespace Lo
open Numerics Finset

theorem far_kern (K e x) : Test.Far (kern K e x) x := fun y => by unfold kern HR.sgn Test.radius; /-> ⊢ (y + 2 < x → (if x < y then 1 else if y < x then -1 else 0) * (1 - if x + 1 = y ∨ y + 1 = x then if x + y = 1 ∨ x + y + 3 = 2 * K then e 0 else e 1 else if x + 2 = y ∨ y + 2 = x then e 2 else 0) = -1) ∧ (x + 2 < y → (if x < y then 1 else if y < x then -1 else 0) * (1 - if x + 1 = y ∨ y + 1 = x then if x + y = 1 ∨ x + y + 3 = 2 * K then e 0 else e 1 else if x + 2 = y ∨ y + 2 = x then e 2 else 0) = 1) -/ grind

#yield
theorem fair_gift (h : Facts) (n x) : ∑ r ∈ range (2 ^ 44), t_gift n x r ≤ 2 ^ 44 * t_cost n x := by
  have a := (root_good h).sum_pick (x.mod_lt (y := mc_K 1) h.1.1.1) (t_prize (t_class n) (x % mc_K 1))
  --> a : ∑ r ∈ range (2 ^ 44), t_prize (t_class n) (x % mc_K 1) (root.pick (x % mc_K 1) r) ≤ ∑ s ∈ range root.n, root.q (x % mc_K 1) s * t_prize (t_class n) (x % mc_K 1) s
  simq only [root_eq] at a
  --> a : ∑ x_1 ∈ range (2 ^ 44), t_prize (t_class n) (x % mc_K 1) (rt_pick (x % mc_K 1) x_1) ≤ ∑ x_1 ∈ range root.n, rt_q (x % mc_K 1) x_1 * t_prize (t_class n) (x % mc_K 1) x_1
  simq only [t_gift, t_cost, t_price]
  --> ⊢ ∑ r ∈ range (2 ^ 44), 1024 * t_prize (t_class n) (x % mc_K 1) (rt_pick (x % mc_K 1) r) ≤ 2 ^ 44 * ((∑ s ∈ range rt_N, rt_q (x % mc_K 1) s * t_prize (t_class n) (x % mc_K 1) s) / 17179869184 + 1)
  grw [← mul_sum, a, show 2 ^ 44 = 1024 * 17179869184 from rfl, mul_assoc, ← Nat.lt_mul_div_succ _ (by decide)]; /-> ⊢ 1024 * ∑ x_1 ∈ range root.n, rt_q (x % mc_K 1) x_1 * t_prize (t_class n) (x % mc_K 1) x_1 ≤ 1024 * ∑ s ∈ range rt_N, … -/ rfl

#yield
theorem lower (h : Facts) {b : ℝ} {n}
    (p : (1 : ℝ) / 10 ^ 9 < Chance.law.real {d | 20.73 < test n (1.000005 * (b - rt_energy) + 0.000002) d ∧ True}) : Lower b := by
  rw [test_link, gain_link, show shown = fun x => x from rfl] at p
  --> p : 1 / 10 ^ 9 < Chance.law.real {d | 20.73 < data.test data.gain (fun x => x) n (1.000005 * (b - rt_energy) + 2e-6) d ∧ True}
  have g := policy_good h net (by decide) h.2.2.1
  --> g : (net.policy consts.policy).Good
  have := data.lt (claim h net (by decide) g (by decide)) (by decide) (show tau ∈ _ by norm_num [tau]) (fun n => far_kern (rt_K n) ![rt_E0, rt_E1, rt_E2]) (fair_gift h)
    (fun _ _ _ _ p _ q => ⟨(g.cnt_le p q).trans (by decide), g.raw⟩) p
  --> this : 1.000005 * (b - rt_energy) + 2e-6 < 1.000005 * (HR.Gval - rt_energy) + 2e-6
  exact Univ.lower_of (by linarith)

#yield
end Lo

theorem main : Facts → Lower (1.4524) := fun h => Lo.lower h h.2.2.2.1

#yield
end
```

## Numerical facts for the upper bound

The proof assumes some finite numerical facts, as the proposition `Facts`, with their definitions in the namespace `Numerics`. They were checked in ball arithmetic by a generated program, which isn't shown.

Some assertions are random. `Passes d` says that those hold for a draw `d` of independent uniform numbers, whose law is `Chance.law`. Of them, `Facts` says only that they hold with probability above 10⁻⁹.

## Proof for the upper bound

What is the same as in the lower bound's proof, or nearly so, is left out.

```lean
/-! Speeds up instance search in the rest of the file.  gen/hurry.py puts this at the start of a bundle. -/

namespace Hurry
open Lean Meta Elab

/-- Instances that mention any other class or type of Mathlib are switched off.  explore/h1/Classes.lean lists those in use. -/
def kept := "
AddCancelCommMonoid AddCancelMonoid AddCommGroup AddCommGroupWithOne AddCommMagma AddCommMonoid AddCommMonoidWithOne AddCommSemigroup AddGroup AddGroupWithOne AddHom
AddHomClass AddLeftCancelMonoid AddLeftCancelSemigroup AddLeftReflectLE AddMonoid AddMonoidAlgebra AddMonoidHom AddMonoidHomClass AddMonoidWithOne AddRightCancelMonoid
AddRightCancelSemigroup AddRightReflectLE AddSemigroup AddSubgroup AddSubgroupClass AddSubmonoidClass AddSubmonoidWithOneClass AddTorsor AddUnits AddZero AddZeroClass
Algebra Archimedean BiheytingAlgebra BooleanAlgebra BorelSpace Bot BoundedOrder CStarAlgebra CanLift CanonicallyOrderedAdd ChainCompletePartialOrder CharP CharZero
ClosedIciTopology ClosedIicTopology CoheytingAlgebra CommCStarAlgebra CommGroupWithZero CommMagma CommMonoid CommMonoidWithZero CommRing CommSemigroup CommSemiring
CompactIccSpace CompactSpace Compl CompleteAtomicBooleanAlgebra CompleteBooleanAlgebra CompleteDistribLattice CompleteLattice CompleteLinearOrder CompletePartialOrder
CompleteSemilatticeInf CompleteSemilatticeSup CompleteSpace CompletelyDistribLattice Complex ConditionallyCompleteLattice ConditionallyCompleteLinearOrder
ConditionallyCompleteLinearOrderBot ConditionallyCompletePartialOrder ConditionallyCompletePartialOrderSup ContinuousAdd ContinuousConstSMul ContinuousENorm
ContinuousFunctionalCalculus ContinuousInf ContinuousInv₀ ContinuousLinearEquiv ContinuousLinearMap ContinuousMap ContinuousMul ContinuousNeg ContinuousSMul
ContinuousSemilinearMapClass ContinuousSqrt ContinuousStar ContinuousSub ContinuousSup ContravariantClass Countable CovariantClass DFunLike DenselyNormedField
DenselyOrdered DiscreteMeasurableSpace DiscreteTopology Dist Distrib DistribLattice DistribMulAction DistribMulActionSemiHomClass DistribSMul DivInvMonoid DivInvOneMonoid
DivisionCommMonoid DivisionMonoid DivisionRing DivisionSemiring EMetricSpace ENNReal ENNReal.HolderTriple ENat ENorm ENormedAddCommMonoid ENormedAddMonoid
ESeminormedAddCommMonoid ESeminormedAddMonoid Equiv EquivLike EuclideanDomain ExistsAddOfLE Fact FaithfulSMul Field Filter Filter.IsCountablyGenerated Filter.NeBot Finite
Finset Finsupp Fintype FirstCountableTopology FloorRing FloorSemiring FourierTransform GeneralizedCoheytingAlgebra GeneralizedHeytingAlgebra Group GroupWithZero
HasDistribNeg HasQuotient HasQuotient.Quotient HasSolidNorm HereditarilyLindelofSpace HeytingAlgebra IdemSemiring InfSet Inner InnerProductSpace InvOneClass InvolutiveInv
InvolutiveNeg InvolutiveStar IsAddApply IsAddTorsionFree IsBotZeroClass IsBoundedSMul IsCancelAdd IsCancelMulZero IsCentralScalar IsClosed IsDirected IsDomain IsEmpty
IsLeftCancelAdd IsLeftCancelMulZero IsModuleTopology IsOrderedAddMonoid IsOrderedCancelAddMonoid IsOrderedModule IsOrderedMonoid IsOrderedRing IsRCLikeNormedField
IsReduced IsRightCancelAdd IsRightCancelMulZero IsSMulApply IsScalarTower IsSemitopologicalRing IsSemitopologicalSemiring IsStrictOrderedModule IsStrictOrderedRing
IsSuccArchimedean IsTopologicalAddGroup IsTopologicalDivisionRing IsTopologicalRing IsTopologicalSemiring IsWellFounded IsZeroApply IsometricContinuousFunctionalCalculus
Lattice Lean.Meta.FastIsEmpty Lean.Meta.FastSubsingleton LeftDistribClass Lex LindelofSpace LinearEquiv LinearMap LinearMap.CompatibleSMul LinearOrder
LinearOrderedAddCommMonoidWithTop LinearOrderedCommGroupWithZero LinearOrderedCommMonoidWithZero LocallyCompactSpace LocallyFiniteOrder LocallyFiniteOrderBot
Mathlib.Tactic.FieldSimp.NF Mathlib.Tactic.Module.NF Matrix MeasurableAdd MeasurableAdd₂ MeasurableConstSMul MeasurableDiv MeasurableDiv₂ MeasurableEq MeasurableEquiv
MeasurableInf MeasurableInv MeasurableMul MeasurableMul₂ MeasurableNeg MeasurablePow MeasurableSMul MeasurableSMul₂ MeasurableSingletonClass MeasurableSpace MeasurableSub
MeasurableSub₂ MeasurableSup MeasurableSup₂ MeasureTheory.Filtration MeasureTheory.IsFiniteMeasure MeasureTheory.IsFiniteMeasureOnCompacts
MeasureTheory.IsLocallyFiniteMeasure MeasureTheory.IsProbabilityMeasure MeasureTheory.IsZeroOrProbabilityMeasure MeasureTheory.Measure
MeasureTheory.Measure.InnerRegularCompactLTTop MeasureTheory.Measure.IsAddHaarMeasure MeasureTheory.Measure.IsAddLeftInvariant MeasureTheory.Measure.IsAddRightInvariant
MeasureTheory.Measure.IsOpenPosMeasure MeasureTheory.Measure.Regular MeasureTheory.MeasureSpace MeasureTheory.NullSingletonClass MeasureTheory.OuterMeasure
MeasureTheory.OuterMeasureClass MeasureTheory.SFinite MeasureTheory.SigmaFinite MeasureTheory.SigmaFiniteFiltration MeasureTheory.SimpleFunc MetricSpace Module
Module.Basis Module.Finite Module.Free Module.IsReflexive Module.IsTorsionFree Module.Projective Monoid MonoidHom MonoidWithZero MonoidWithZeroHom MulAction
MulActionSemiHomClass MulActionWithZero MulDivCancelClass MulMemClass MulOne MulOneClass MulOpposite MulPosMono MulPosReflectLE MulPosReflectLT MulPosStrictMono
MulZeroClass MulZeroOneClass Multiset NNNorm NNRat NNRatCast NNReal NPow NSMul Nat.AtLeastTwo NegZeroClass NoMaxOrder NoMinOrder NoTopOrder NoZeroDivisors
NonAssocCommRing NonAssocRing NonAssocSemiring NonUnitalCStarAlgebra NonUnitalCommCStarAlgebra NonUnitalCommRing NonUnitalCommSemiring
NonUnitalContinuousFunctionalCalculus NonUnitalIsometricContinuousFunctionalCalculus NonUnitalNonAssocCommRing NonUnitalNonAssocCommSemiring NonUnitalNonAssocRing
NonUnitalNonAssocSemiring NonUnitalNormedCommRing NonUnitalNormedRing NonUnitalRing NonUnitalSeminormedCommRing NonUnitalSeminormedRing NonUnitalSemiring
NonnegSpectrumClass Nontrivial NontriviallyNormedField Norm NormMulClass NormOneClass NormSMulClass NormedAddCommGroup NormedAddGroup NormedAddTorsor NormedAlgebra
NormedCommRing NormedDivisionRing NormedField NormedRing NormedSpace OneMemClass OpensMeasurableSpace Order.Frame OrderBot OrderClosedTopology OrderHom OrderTop OrderTopology
OrderedSub OrthonormalBasis PMF PartialOrder PolishSpace PosMulMono PosMulReflectLE PosMulReflectLT PosMulStrictMono PosSMulMono PosSMulStrictMono Preorder
ProbabilityTheory.IsFiniteKernel ProbabilityTheory.IsGaussian ProbabilityTheory.IsMarkovKernel ProbabilityTheory.IsSFiniteKernel ProbabilityTheory.IsZeroOrMarkovKernel
ProbabilityTheory.Kernel ProperSpace PseudoEMetricSpace PseudoMetricSpace R1Space RCLike Real RegularSpace RightDistribClass Ring RingHom RingHomClass RingHomCompTriple
RingHomInvPair RingHomIsometric RingHomSurjective SMulCommClass SMulPosMono SMulWithZero SMulZeroClass SProd SecondCountableTopology SecondCountableTopologyEither
Semifield Semigroup SemigroupAction SemigroupWithZero SemilatticeInf SemilatticeSup SemilinearMapClass SeminormedAddCommGroup SeminormedAddGroup SeminormedCommRing
SeminormedRing Semiring SeparatelyContinuousAdd SeparatelyContinuousMul Set Set.OrdConnected SetLike SigmaCompactSpace StandardBorelSpace Star StarAddMonoid StarModule
StarMul StarOrderedRing StarRing StrongRankCondition SubNegMonoid SubNegZeroMonoid Submodule Submonoid SubmonoidClass Subring SubringClass SubsemiringClass
SubtractionCommMonoid SubtractionMonoid SuccAddOrder SuccOrder SummationFilter SummationFilter.LeAtTop SummationFilter.NeBot SupSet T0Space T1Space T2Space Top
TopologicalLattice TopologicalSpace TopologicalSpace.IsCompletelyMetrizableSpace TopologicalSpace.IsCompletelyPseudoMetrizableSpace TopologicalSpace.MetrizableSpace
TopologicalSpace.PseudoMetrizableSpace TopologicalSpace.SeparableSpace TrivialStar UniformContinuousConstSMul UniformSpace Unique Units UsesSetNotationForOrder VSub
WeaklyLocallyCompactSpace WithLp WithTop ZPow ZSMul ZeroHomClass ZeroLEOneClass ZeroMemClass"

def foreign (env : Environment) (kept : Std.HashSet Name) (c : Name) := !kept.contains c && (env.find? c).any fun i =>
  let s := i.type.getForallBody
  s.isSort && (isClass env c || !s.isProp && getReducibilityStatusCore env c != .reducible) &&
    (env.getModuleIdxFor? c).any (env.header.modules[·.toNat]!.module.getRoot == `Mathlib)

-- Left out here: 90 repetitive declarations (instDecidableOrIsZero_proof, «_aux_Proof___elabRules_Hurry_command#yield_1», cut, …, A).
end Hurry
section
noncomputable section
namespace Up
open Finset

structure Data where
  /-- Levels `0, .., k - 1` add noise, and level `k` picks a coefficient. -/
  k : ℕ
  /-- The number of cells at levels 0 and 1.  Then it doubles at each level. -/
  K : ℕ
  m1 : ℝ
  /-- `m (l + 1) = m l * R l / 256`, with `R 0 = 256`. -/
  R : ℕ → ℕ
  /-- The fixed-point unit of `x`. -/
  S : ℕ
  /-- Rows have period 2, except for `bd l` at each end. -/
  bd : ℕ → ℕ
  /-- Row `i` has `w l` taps, on the Gaussians from `min (i - lag l) (top l)` on. -/
  (w lag top : ℕ → ℕ)
  /-- The unit of `tap` and `slope`. -/
  sc : ℕ → ℕ
  /-- By level, class of the row, and tap. -/
  tap : ℕ → ℕ → ℕ → ℤ
  slope : ℕ → ℕ
  /-- `d = (gain - dd) / S`.  By level, and class of the row of the NEXT level. -/
  dd : ℕ → ℕ → ℕ
  gain : ℕ → ℕ

namespace Data
variable (D : Data)

/-- The number of coefficients.  Coefficient `i` sits at `(i - 1/2) / cells`, clamped to `[0, 1]`. -/
abbrev n (l : ℕ) : ℕ := D.K * 2 ^ (l - 1) + 2

def cls (l i : ℕ) : ℕ := i - 2 * min ((i - D.bd l) / 2) ((D.n l - 2 * D.bd l - 2) / 2)

def off (l i : ℕ) : ℕ := min (i - D.lag l) (D.top l)

def r (l : ℕ) : ℝ := D.R l / 256

/-- The Parisi parameter, except that level 0 uses level 1's unit. -/
def u (l : ℕ) : ℝ := D.m1 * ∏ j ∈ range l, D.r j

/-- The weight of Gaussian `a` in coefficient `i`.  Gaussian 0 is the slope. -/
def ψ (l i a : ℕ) : ℝ :=
  (if a = 0 then D.slope l * i else
    if D.off l i < a ∧ a ≤ D.off l i + D.w l then D.tap l (D.cls l i) (a - 1 - D.off l i) else 0 : ℤ) / D.sc l

/-- Enough Gaussians for any level. -/
def dim : ℕ := D.n D.k + ∑ l ∈ range D.k, D.w l

def d (l j : ℕ) : ℝ := (D.gain l - D.dd l (D.cls (l + 1) j)) / D.S

/-- Child `j` has `wt / 4` of parent `j / 2`, and the rest of parent `j / 2 + 1`. -/
def wt (l j : ℕ) : ℕ := 3 + (if j < 2 then 1 else 0) - 2 * (j % 2) - if j / 2 + 2 = D.n l then 1 else 0

def sub (l : ℕ) (x : ℕ → ℝ) (j : ℕ) : ℝ :=
  if l = 0 then x j else (D.wt l j * x (j / 2) + (4 - D.wt l j) * x (j / 2 + 1)) / 4

def inc (l : ℕ) (z : Fin D.dim → ℝ) (i : ℕ) : ℝ := ∑ a : Fin D.dim, D.ψ l i a * (z a - D.ψ l i a / 2)

def next (l : ℕ) (x : ℕ → ℝ) (j : ℕ) : ℝ := D.r l * D.sub l x j + D.d l j

/-- Subdivides from level `l` to level `k`. -/
def up (l : ℕ) (x : ℕ → ℝ) : ℕ → ℝ := if l < D.k then up (l + 1) (D.sub l x) else x
termination_by D.k - l

/-- The deterministic field of the levels from `l` on. -/
def drift (l x : ℕ) : ℝ := ∑ j ∈ Ico l D.k, (D.up j (D.inc j 0) x / D.u j + D.up (j + 1) (D.d j) x / D.u (j + 1))

def lam (x : Fin (D.n D.k)) : ℝ := D.drift 0 x

@[simps] def casc : HR.Casc (Fin (D.n D.k)) (Fin D.dim) where
  k := D.k
  m l := if l = 0 then 0 else D.u l
  ψ l a x := D.up l (D.ψ l · a) x / D.u l

structure Valid : Prop where
  k : 0 < D.k
  K : 0 < D.K
  m1 : 0 < D.m1
  S : 0 < D.S
  R0 : D.R 0 = 256
  R : ∀ l < D.k, 256 ≤ D.R l

/-- Subdivision is hypercontractive.  This is needed for `0 < l < k`. -/
def Hyp (l : ℕ) : Prop := ∀ lo n x, lo + n + 1 ≤ D.n l →
  ∑ j ∈ range (2 * n), Real.exp (D.next l x (2 * lo + j)) ≤ (0.9999 * ∑ i ∈ range (n + 1), Real.exp (x (lo + i))) ^ D.r l

end Data
end Up

end
end

section -- Up.Code



/-! The program, which gen/up.py traces.  Up.Impl shows that it runs the sampler (`md < 64`) or the value estimator on `Par.machine`.
Fields are stored as deficits `const - 2 ^ 51 * x`.  Block `b` has the coefficients `4 * b, .., 4 * b + 5`. -/

noncomputable section
namespace Tr.Ub
open Chance Finset

/-- The blocks `lo, .., lo + m - 1`.  Coefficient `4 * lo + i` has weight `E (u i) / T`, and these add up to `t / T`. -/
structure Node where
  (lo m T t : ℕ)
  (u find : ℕ → ℕ)

/-- Goes on to `s` with probability `A / U`, or FAILs if `2 ^ 63 ≤ A`.  `V` is a rough `U`. -/
structure Trial where
  (A V : ℕ)
  U : Unit → ℕ
  s : Node

structure Par extends Up.Data where
  /-- The most blocks that a trial may keep. -/
  cap : ℕ → ℕ
  /-- `2 ^ 48` plus the taps of two rows in the bulk, in lanes of 32 bits. -/
  coef : ℕ → ℕ → ℕ
  (unit keep stake limit cash : ℕ)
  (exps logs cdf inv line perm mask shift taps kid share fee J thin slip luck al be flat : ℕ → ℕ)

def bits (x a n : ℕ) := x / 2 ^ a % 2 ^ n

def lane (x : ℕ → ℕ) (i : ℕ) := bits (x (i / 4)) (16 * (i % 4)) 16

def scan (n a : ℕ) (F : ℕ → ℕ → ℕ) := tape (n + 1) fun T i => if i = 0 then a else F (i - 1) (T (i - 1))

/-- A `shared` function, which the link unfolds only once. -/
def hub (f : ℕ → ℕ → Draw → ℕ) (t σ : ℕ) (d : Draw) := tab 1 (fun t σ d (_ : ℕ) => f t σ d) t σ d 0

def cls (n i : ℕ) := i - 2 * min ((i - 72) / 2) ((n - 146) / 2)

/-- The `j` with `e 0 + .. + e (j - 1) ≤ v < e 0 + .. + e j`, if `c b = e 0 + .. + e (8 * b + 1)`. -/
def locate (m : ℕ) (c e : ℕ → ℕ) (v : ℕ) :=
  let b := ∑ b ∈ range m, select v (c b) 0 1
  (iter 7 (slow (c b), 8 * b + 1) fun q a => let t := a.1 - e (8 * b + 1 - q); (t, a.2 - select v t 1 0)).2

def least (n : ℕ) (x : ℕ → ℕ) := iter n (x 0) fun e a => min a (x (e + 1))

namespace Par
variable (P : Par) (l i j v : ℕ) (d : Draw)

def row := 146 * l + Ub.cls (P.n l) i

def near := let c := (P.n l - 146) / 2 * 2; if 72 ≤ i ∧ i < 72 + c then 146 * l + 72 + i % 2 else 146 * l + i - select i 72 0 c

def E := P.exps (min (v / 2 ^ 42) 22527)

def ex :=
  let T := P.E v
  let f := bits v 10 32
  let g := f - f * f / 2 ^ 34 * (3 * 2 ^ 31 - f / 2 ^ 10) / (6 * 2 ^ 38)
  T - (T / 2 ^ 31 * g + T % 2 ^ 31 * g / 2 ^ 31) / 2 ^ 10

/-- Black box: nearly the largest `u` with `v < ex u`. -/
def log :=
  let a := iter 5 (v, 0) fun i a =>
    let pick := select a.1 (2 ^ (32 / 2 ^ i + 10))
    (pick a.1 (a.1 / 2 ^ (32 / 2 ^ i)), pick a.2 (a.2 + 32 / 2 ^ i))
  P.logs (a.1 % 4096) - a.2 * 1560828692041340

/-- Inverts `cdf` at `2 ^ 47 * v + r`, modulo 8192. -/
def die (r : ℕ) :=
  let a := P.inv v % 16384
  let x := 2 ^ 47 * v + r
  (a + ∑ b ∈ .range (P.inv v / 16384), select x (P.cdf (a + b + 1)) 0 1) % 8192

/-- `inv v`, unless it is 8192 or more. -/
def quick := (P.line (v / 64) % 2 ^ 32 + P.line (v / 64) / 2 ^ 32 * (v % 64)) / 65536

/-- Word `i` has four Gaussians, each plus 16, of variant `j`.  `shift v` has the guide's taps plus 8. -/
def word :=
  let w := randint d (5 * i + 1) (2 ^ 64 - 1)
  let w := if j = 0 then w else apart (usum 4 fun e => P.perm ((bits w (16 * e) 16 + bits (P.mask (16 * j + i % 16)) (16 * e) 16) % 65536) * 65536 ^ e)
  let x := touch (P.line 1023) <| force 4 fun e => P.quick (bits w (16 * e) 16)
  let die := shared 3 fun v j d => P.die v (randint d j (2 ^ 47))
  P.shift v + usum 4 fun e => (if x e < 8192 then x e else apart (die (bits w (16 * e) 16) (5 * i + (e + 2)) d) % 8192) * (4 * 65536 ^ e)

/-- The deficits of two rows plus 256, in lanes with unit `2 ^ 22`. -/
def edge (x : ℕ → ℕ) :=
  let t := span P.taps 45 (46 * i)
  iter 5 (t 45) fun k a =>
    let s := sums 8 2 fun e c => lane x (8 * k + e) * ifLe c 0 1 (t (8 * k + e) % 2 ^ 47)
    pin (a + s 0 * t (40 + k) - s 1)

def bulk (x : ℕ → ℕ) := iter (P.w l + 4) (P.coef l (41 * i + 40)) fun k a =>
  let z := lane x k
  let c := P.coef l (41 * i + k)
  ifLe c (2 ^ 48) (a + z * (2 ^ 48 - c)) (a - z * (c - 2 ^ 48))

def scale := v / 128 * (P.R l / 8)

def mix := (v * (i / 128) + (4 - v) % 8 * (j / 128)) * (P.R l / 8)

/-- A power of the total weight `v` is known through its logarithm. -/
def root := (P.log (v + v / 16384) - P.gain l) / (P.R l / 8)

def spend (t md : ℕ) := (t - P.keep) / P.share (65 * l + md) + 1

def cost (t md : ℕ) := P.spend l t md + P.fee (65 * l + md)

/-- The guide's random number in variant `j`. -/
def turn (T : ℕ) := (v + T / slow (P.J l) * ((j - 1) / 6 * 6)) % T

def hedge (f : ℕ → ℕ) :=
  let m := (∑ i ∈ range (P.J l), f i) / P.J l + 1
  if m ≤ P.stake then i + m - f j else i

end Par

/-- The functions that are compiled once, and the black boxes. -/
structure Lib where
  (ex log : ℕ → ℕ)
  root : ℕ → ℕ → ℕ
  word : ℕ → ℕ → ℕ → Draw → ℕ
  edge : ℕ → (ℕ → ℕ) → ℕ
  guess : (l n lo m : ℕ) → (ℕ → ℕ) → ℕ
  wager : (l n lo m : ℕ) → (ℕ → ℕ) → (b g σ t j : ℕ) → Draw → ℕ

abbrev Fits (m T t : ℕ) := (4 * m + 258) * 2 ^ 34 ≤ T ∧ t + t / 16384 < T ∧ T < 2 ^ 62

def Node.left (s : Node) (thin : ℕ) := (s.find (s.T / thin / 2) - 2) / 4

def Node.kept (s : Node) (thin : ℕ) := min (s.find (s.t - s.T / thin / 2) / 4) (s.m - 1) - s.left thin + 1

/-- A guide at an end of the window may have been moved there, and have no weight.  The median has some. -/
def Node.hint (s : Node) (a m g : ℕ) := if 0 < g ∧ g ≤ 4 * m then g else min (s.find (s.t / 2) - 4 * a) (4 * m + 1)

variable (P : Par) (L : Lib) (l lo m md : ℕ)

/-- The deficit that level `l` adds to coefficient `4 * lo + i`, if the guide is `4 * lo + g`. -/
def noise (g j : ℕ) (d : Draw) :=
  let p := 41 * P.row l (4 * lo + g)
  let X := tab (min l 1 * m + P.w l / 4 + 1) fun i => L.word (i % 8192) (2 * j - min l 1) (p + min (max (4 * (i % 8192) + 3) g - g) 40) d
  let r := 4 * lo
  let C := tab (2 * m + 1) fun i =>
    let x := force 10 (span X (P.w l / 4) (min l 1 * (i / 2)))
    let r := r + 2 * i
    let edge _ := apart (L.edge (P.row l r + i % 2) x)
    ifLe l 3 (edge ()) <| if 64 ≤ r ∧ r < P.n l - 64 then switch 1 (i % 2) (fun e => apart (P.bulk l e x)) else edge ()
  let c := P.slope l * g + slow (X 0) % 65536
  fun i =>
    let a := P.slope l * (i % 65536) + 32768
    let t := ifLe l 0 0 (max a (c % 2 ^ 32) - min a (c % 2 ^ 32))
    (select (i % 2) 1 (C (i / 2) % 2 ^ 32) (C (i / 2) / 2 ^ 32) * 2 + t * t) * 2 ^ 28

/-- `block b` is the weight of `u (8 * b + 2), .., u (8 * b + 9)`. -/
def node (u block : ℕ → ℕ) : Node :=
  let e := shared 1 fun j => slow (P.E (u j))
  let c := scan m (e 0 + e 1) fun b v => v + block b
  let t := slow (c m)
  ⟨2 * lo, 2 * m, L.ex (L.root l t * (P.R l / 8) + P.gain l), t, u, shared 1 (locate m c e)⟩

/-- `kid` is `Data.dd`, whose last three bits are `Data.wt`. -/
def child (y : ℕ → ℕ) (o : ℕ) := let r := 8 * lo; fun j =>
  let x i := span y 1 (j / 2) i - o
  let e := P.kid (P.near (l + 1) (r + j))
  P.mix l (x 0) (x 1) (e % 8) + e

def block (y : ℕ → ℕ) (o b : ℕ) :=
  let y := force 5 (span y 4 (4 * b + 1))
  if 11 * 2 ^ 51 ≤ P.scale l (least 4 y - o) then 0 else apart <| usum 8 fun q =>
    let e := span P.kid 7 (P.near (l + 1) (8 * lo + (8 * b + 2))) q
    P.E (P.mix l (y (q / 2) - o) (y (q / 2 + 1) - o) (ifLe q 5 (3 - 2 * (q % 2)) (e % 8)) + e)

/-- Black box: the offset that makes the total weight a little less than `2 ^ 62`.  It overflows if both `y g` and `y h` are 38 above the least. -/
def offset (g h : ℕ) (y : ℕ → ℕ) :=
  let o := slow (min (y g) (y h)) - 38 * 2 ^ 51
  o + L.log (∑ b ∈ range (m + 1), P.E (least 3 (span y 3 (4 * b - 2)) - o)) - 3 * 2 ^ 50

/-- `y` is the deficit after the noise `z`. -/
def finish (y z : ℕ → ℕ) (o : ℕ) : Trial :=
  let V := (∑ b ∈ range m, usum 4 fun e => P.E (span y 3 (4 * b) e - o)) + slow (usum 2 fun e => P.E (y (4 * m + e) - o))
  let s := node P L l lo m (child P l lo y o) (block P l lo y o)
  let A := L.ex (32 * L.root l s.t)
  ⟨if Fits s.m s.T s.t ∧ 2 ^ 56 ≤ V ∧ V < 2 ^ 62 ∧ A ≤ V - V / 500 then A else 2 ^ 63, V,
    fun _ => ∑ i ∈ range (4 * m + 2), P.ex (y i - o - (y i - z i) % 2 ^ 42), s⟩

def trial (g h j : ℕ) (u : ℕ → ℕ) (d : Draw) :=
  let z := noise P L l lo m g j d
  let y := tab (4 * m + 2) fun i => u i + z i
  finish P L l lo m y z (offset P L m g h y)

def step (thin j : ℕ) (s : Node) (d : Draw) : Trial :=
  let a := s.left thin
  let m := min (s.kept thin) (P.cap l)
  let v := P.turn l j (randint d 0 s.T) s.T
  let f := s.find (v % s.t) -- Even a rejected trial needs a heavy guide, or `offset` overflows.
  let g := min (f - 4 * a) (4 * m + 1)
  let o := trial P L l (s.lo + a) m g (s.hint a m g) j (let a := 4 * a; fun i => s.u (a + i)) (part d 0)
  ⟨if m < s.kept thin then 2 ^ 63 else if v < s.t ∧ f = 4 * a + g then o.A else 0, o.V, o.U, o.s⟩

def begin (z : ℕ → ℕ) :=
  let y := tab (P.n 0) fun i => P.kid (P.row 1 i) + z i
  let o := least (P.K + 1) (span y (P.K + 1) 0) - 2 ^ 53
  let s := node P L 0 0 (P.K / 8) (y · - o) fun b => ∑ q ∈ range 8, P.E (y (8 * b + 2 + q) - o)
  (o + 32 * L.root 0 s.t, s)

def start (j : ℕ) (d : Draw) := begin P L (noise P L 0 0 (P.K / 4) 0 j d)

/-- For the black boxes: `m` words, each with six deficits in units of `1 / 64`, from coefficient `2 * lo` on. -/
def core (s : Node) :=
  let b := s.find (s.t - s.t / 4096) / 2
  let a := max (s.find (s.t / 4096) / 2) (min (s.find (s.t / 2) / 2 - 48) (b - 95))
  let o := L.log s.T - 2 ^ 44
  let y := shared 1 fun i => min ((slow (s.u i) - o) / 2 ^ 45) 1023
  let x := shared 1 fun i => usum 6 fun e => (if a + 3 * i + e / 2 ≤ b then y (2 * (a + 3 * i) + e) % 1024 else 1023) * 1024 ^ e
  (2 * s.lo + a, min ((b - a) / 3 + 1) 32, force 32 x)

def guess (s : Node) := ifLe l 16 (apart (let c := core L s; L.guess l (P.n (l + 1)) c.1 c.2.1 c.2.2)) (slow (P.flat l))

def guides (s : Node) (v : ℕ) := ∑ i ∈ range (slow (P.J l) / 6),
  let v := P.turn l (6 * i + 1) v s.T
  select v s.t (min (4 * s.lo + s.find v + 30 - 2 * lo) 254 + 1) 0 * 256 ^ i

def wager (s : Node) (t σ j : ℕ) (d : Draw) := ifLe l 11 (apart <| let c := core L s
  L.wager l (P.n l) c.1 c.2.1 c.2.2 (s.lo + s.left (slow (P.thin l)) + (9 - P.w l / 4)) (guides P l c.1 s (randint d 0 s.T)) σ t j (part d 0))
  (slow (P.hedge l t j fun _ => 0))

def search (run : ℕ → ℕ → Draw → ℕ) (t : ℕ) (d : Draw) :=
  let tries := shared 5 fun p a n v d => slow <| scan n v (fun i v => if v < 2 ^ 17 then apart (
    let r := run v 0 (part d (a + i))
    if 0 < r ∧ r < 2 ^ 17 ∧ p ≤ randint d (a + i) (P.R l * (a + i + 1)) then r else r + 2 ^ 17) else v) n
  let loop := shared 3 fun p t d => let v := tries p 0 4 t d; (if v < 2 ^ 17 then tries p 4 300 v d else v) - 2 ^ 17
  let p := min l 1 * 256
  if l = md then
    let r := loop p t (part d 0)
    if r < 2 ^ 17 then r else
      let r' := loop 0 ((r - 2 ^ 17) / P.n P.k % 2 ^ 17) (part d 1)
      if r' < 2 ^ 17 then 0 else 2 ^ 17 + ((r - 2 ^ 17) % P.n P.k + P.n P.k * ((r' - 2 ^ 17) % P.n P.k))
  else loop p t d

def cash (s : Node) (c σ fold : ℕ) (d : Draw) (go : ℕ → ℕ → Draw → ℕ) :=
  let t := guess P L l s % 1024
  let τ := σ * slow (P.be (1024 * l + t)) / 2 ^ 28 + 1
  let G := τ * (t + 1) / 1024
  let x := c + (σ * slow (P.al (1024 * l + t)) / 2 ^ 28 + 1) + G
  let M := max 256 (P.luck l / (G + 1))
  if x ≤ P.limit ∧ x - G * M / 256 + (τ * M / 256 + 1) + P.stake + P.stake ≤ P.limit then
    if randint d 1 M < 256 then go (x - G * M / 256) (τ * M / 256 + 1) (part d 1) else x
  else fold

/-- `t` is the sampler's fuel or the estimator's cash. -/
def level (next : Node → ℕ → ℕ → Draw → ℕ) (s : Node) (t σ : ℕ) (d : Draw) :=
  let j := if md < 64 then 0 else randint d 0 (P.J l) + 1
  let e := if md < 64 then slow (t - P.cost l t md) else wager P L l s (t + (σ / slow (P.slip l) + 1)) σ (j - 1) (part d 0)
  let o := step P L l (slow (if md < 64 then P.unit / P.spend l t md + 1 else P.thin l)) j s (part d 0)
  let run := hub (next o.s)
  let U := shared 1 fun _ : ℕ => o.U ()
  if md < 64 then
    if e = 0 ∨ 2 ^ 63 ≤ o.A then 0 else
    if randint d 0 (o.V + o.V / 500) < o.A ∨ randint d 0 (o.V - o.V / 500) < o.A ∧ randint d 0 (U 0) < o.A then search P l md run e (part d 1) else e
  else apart <| if 2 ^ 63 ≤ o.A ∨ U 0 < 2 ^ 24 then e + σ else
    cash P L l o.s e (σ * ((o.A / 2 ^ 24 + 1) * 2 ^ 24 / (U 0 / 2 ^ 24) + 1) / 2 ^ 24 + 1) (e + σ) d run

def leaf (s : Node) (d : Draw) :=
  let v := randint d 0 s.T
  let u := s.u (s.find v)
  if v < s.t ∧ randint d 1 (P.E u) < L.ex u then min (4 * s.lo + s.find v + 1) (P.n P.k) else 0

def last (s : Node) (t σ : ℕ) (d : Draw) :=
  let e := t - P.cost P.k t md
  let p := leaf P L s d
  if md < 64 then if e = 0 then 0 else if p = 0 then e else 2 ^ 17 + (p - 1 + P.n P.k * e) else t + σ

def main (d : Draw) :=
  let o := start P L (if md < 64 then 0 else randint d 0 (P.J 0) + 1) (part d 0)
  let run := hub (iter (P.k - 1) (last P L md) (fun i => level P L (P.k - (i + 1)) md) o.2)
  if md < 64 then if Fits o.2.m o.2.T o.2.t then search P 0 md run (2 ^ 17 - 1 - P.cost 0 (2 ^ 17 - 1) md) (part d 1) else 0 else
    let t := L.wager 0 (P.n 0) 0 ((P.K + 7) / 6) (force 32 fun _ => 0) 4 0 0 P.cash (randint d 0 (P.J 0)) (part d 0)
    let fold := t + P.limit - P.cash - P.stake
    if Fits o.2.m o.2.T o.2.t then cash P L 0 o.2 (t - o.1 / 2 ^ 23) (2 ^ 28) fold d run else fold

end Tr.Ub

end
end

section -- Up.Box


/-! The value estimator's black boxes.  A cell is two coefficients.  Its word has two deficits in lanes of 16 bits,
and then bytes: its place in `wall`, two decay factors from the cell before, whether that one is adjacent, and twice its index plus two. -/

noncomputable section
namespace Tr.Ub
open Chance Finset

structure Box where (half rsqrt wall gap head normal taps var cov : ℕ → ℕ)

def vec (n a : ℕ) (f : ℕ → ℕ) (i : ℕ) := ifLe i n a (f i)

namespace Box
variable (P : Par) (B : Box) (log : ℕ → ℕ) (worth : ℕ → ℕ → ℕ → (ℕ → ℕ) → ℕ) (l n lo m : ℕ) (x : ℕ → ℕ)

/-- Adds a cell to ten sums, of which six share three words, the last two square roots of weights, and two moving sums. -/
def add (w : ℕ) (s : ℕ → ℕ) :=
  let h k e := B.half (bits w (16 * e) 13 + 8192 * k)
  let a := h 0 0 % 1024
  let b := h 0 1 % 1024
  let x := s 7 * bits w 56 1 % 1024
  let z := s 8 * bits w 56 1 % 1024
  let Q := z * a + a * b
  let e := s 9 % 2 ^ 32 * bits w 40 8 / 256 % 2 ^ 32
  let g := s 10 % 2 ^ 32 * bits w 48 8 / 256 % 2 ^ 32
  let inc := vec 0 (usum 2 (h 1)) <| vec 1 (Q + 2 ^ 27 * ((z * a * (z + a) + a * b * (a + b)) % 2 ^ 32)) <|
    vec 2 (x * (a + 2 ^ 27 * (z * a)) + b * (z + 2 ^ 27 * (z * a))) <| vec 3 ((a + b) * g) <| vec 4 (z * a * (z * a) + a * b * (a * b)) <|
    vec 5 (Q * (e + Q / 2)) fun _ => usum 2 fun i => h 2 i * B.wall (bits w 32 8 + 256 * i)
  force 11 fun i => ifLe i 6 (s i + inc i) <| vec 7 a (vec 8 b <| vec 9 (e + Q) fun _ => g + (a + b)) i

/-- The heavy cells from the right: how many, their weight, their indices plus one, and their words. -/
def cells (extra : ℕ → ℕ) :=
  let X := tab m fun i => switch 31 i x
  let y i := switch 2 (i % 3) fun e => bits (X (i / 3)) (20 * e) 20
  let p i := usum 2 fun e => B.half (2 * (bits (y i) (10 * e) 10 - 384))
  let z := scan (3 * m) 0 fun i v => select (p i) (B.gap (64 + l)) v (if 2 * (lo + i) < n then i + 129 + v / 128 * 128 else v)
  let A := scan 31 (z (3 * m) % 128) fun _ a => z (a - 1) % 128
  let k := min (z (3 * m) / 128) 32
  (k, (∑ i ∈ range k, usum 2 fun e => let h := B.half (bits (y (A i - 1)) (10 * e) 10); h * h) / 32, A, tab 32 fun i => if k ≤ i then 8191 * 65537 else
    let r := lo + A i - 1
    y (A i - 1) / 1024 + 65536 * (y (A i - 1) % 1024) + extra r + B.gap (min (A (i - 1) - A i) 63) + 2 ^ 57 * A i +
      2 ^ 32 * select (4 * r) n (min r 31) (32 + min (n / 2 - 1 - r) 31))

def guess := let c := B.cells 0 n lo m x fun _ => 0; max 30 ((worth (2 * l) c.2.1 c.1 (force 32 (span c.2.2.2 31 0)) % 65536 - 32) / 64)

/-- Three variants of the noise of two rows, in lanes of 10 bits, from `n` words. -/
def fir (z : ℕ) :=
  let t := span B.taps 65 (66 * lo)
  let s := iter n (force 2 fun e => t (64 + e)) fun i a =>
    let s := sums 4 3 fun k e => B.normal (bits (x i) (16 * k + 1) 14 + 16384 * (z + k)) * ifLe e 1 (t (8 * i + 2 * k + e)) 1
    force 2 fun e => a e + s e - 640 * s 2
  usum 6 fun i => bits (s (1 - i % 2)) (20 * (i / 2) + 10) 10 * 1024 ^ i

/-- What each variant is worth.  Groups of six have the same guide, and the last three are the negatives of the first. -/
def bet (b g σ : ℕ) (word : ℕ → ℕ) :=
  let row r := 146 * l + cls n r
  let c := B.cells l n lo m x fun r => B.var (row (2 * r))
  let q := lo / 2 + 4 - b
  let W := tab (3 * m / 2 + 7) fun i => word ((q + i) % 8192) / 2
  let N := tab (P.J l / 6 * c.1 + 32) fun i => if P.J l / 6 * c.1 ≤ i then 0 else
    let r := lo + c.2.2.1 (i % c.1) - 1
    let f n z o k := apart <| B.fir n k (fun e => span W (n - 1) o e + P.mask ((192 * (i / c.1) + (32 - 4 * z) + (q + o + e) % 16) % 8192) / 2) z
    if l = 0 then f 8 0 0 (2 * r) else f 6 4 (r / 2 - lo / 2) (row (2 * r) + r % 2)
  tab (P.J l) fun j =>
    let g := if l = 0 then 31 else g / 256 ^ (j / 6) % 256
    let p := 256 * row (2 * lo + g - 31) + 143 - (g - 1) / 2
    let e := pin (j % 3)
    let f := pin (j % 6)
    let y := force 32 fun i =>
      let z := span N 31 (j / 6 * c.1) i
      let w := span c.2.2.2 31 0 i
      if c.1 ≤ i then w else lazy <|
        let z := select e 1 z (select e 2 (z / 2 ^ 20) (z / 2 ^ 40))
        let z := z % 1024 * 4 + bits z 10 10 * 2 ^ 18
        w + (B.cov ((p % 2 ^ 32 + w / 2 ^ 57) % 2 ^ 19) % 2 ^ 32 + select f 3 (4096 * 65537 - z) z)
    let v := worth (2 * l + 1) c.2.1 c.1 y
    if l = 0 then P.flat 0 - v / 2 ^ 40 * 2 ^ 22 - log (v % 65536 * bits v 16 24) / 2 ^ 23 else v % 65536 * σ / 65536 * min g 1

def wager (b g σ t j : ℕ) (d : Draw) := P.hedge l t j (B.bet P log worth l n lo m x b g σ fun i => randint d (5 * i + 1) (2 ^ 64 - 1))

end Box
end Tr.Ub

end
end

section -- Up.Facts




/-! Names for the tables and assertions of `Num.src`. -/

noncomputable section

run_cmd
  let h := Lean.mkIdent `h
  let mut t : Lean.Term := h
  for x in "pos size exps kid cdf inv taps shift ridge top slope cost grow fee J pow log hyp rate test".splitOn do
    Lean.Elab.Command.elabCommand (← `(theorem $(Lean.mkIdent (.str `Facts x)) ($h : Facts) : type_of% ($t).1 := ($t).1))
    t ← `(($t).2)

namespace Up
open Numerics Tr.Ub

@[simps] def model : Data := ⟨m_k, m_K, m_m1, m_R, m_S, m_bd, m_w, m_lag, m_top, m_sc, fun l c a => m_tap l c a - m_Z, m_slope, m_dd, m_gain⟩

def par : Par := ⟨model, m_cap, m_coef, m_unit, m_keep, m_stake, m_limit, m_cash, m_exps, m_logs, m_cdf, m_inv, m_line, m_perm, m_mask, m_shift,
  m_taps, m_kid, m_share, m_fee, m_J, m_thin, m_slip, m_luck, m_al, m_be, m_flat⟩

/-- `f (x 0) .. (x (n - 1))` -/
macro "spread% " n:num f:term:max x:ident : term => (List.range n.getNat).foldlM (fun f i => `($f ($x $(Lean.quote i)))) f

macro "gather% " n:num f:term : term => do
  let x i := Lean.mkIdent ((`x).appendIndexAfter i)
  let is := List.range n.getNat
  is.foldrM (fun i f => `(fun $(x i) => $f)) (← `($f $(← is.foldrM (fun i f => `(vec $(Lean.quote i) $(x i) $f)) (← `(id)))))

def edge (i) (x : ℕ → ℕ) := spread% 10 (m_edge i) x

def lib : Lib := ⟨m_ex, m_log, m_root, m_word, edge, fun l n lo m x => spread% 32 (m_guess l n lo m) x, fun l n lo m x => spread% 32 (m_wager l n lo m) x⟩

end Up

end
end

section -- Fast.Simq


open Lean.Parser.Tactic in
/-- `simp` with a proof for each unfolding.  The kernel can loop when it unfolds arithmetic with big numerals unaided. -/
declare_simp_like_tactic simpq "simq " (implicitDefEqProofs := false)

end

section -- Up.Strip


/-! Real functions that extend to the strip `|im z| ≤ 1 / 80`.  The trapezoid rule with step `1 / 512` is all but exact for them. -/

noncomputable section
namespace Up
open MeasureTheory ProbabilityTheory Real Filter Topology
open Complex (I)
open scoped FourierTransform
set_option maxHeartbeats 400000

def Strip (f : ℝ → ℝ) (p : ℝ → ℂ → Prop) : Prop :=
  ∃ F : ℂ → ℂ, (∀ t : ℝ, F t = f t) ∧ ∀ z, |z.im| ≤ 1 / 80 → DifferentiableAt ℂ F z ∧ p z.re (F z)

abbrev Ana (f g : ℝ → ℝ) : Prop := Strip f fun t w => ‖w‖ ≤ g t

end Up

end
end

section -- Up.Rand


/-! Discrete random variables on a `Draw`, resampling, and products of e-values. -/

noncomputable section
namespace Up
open MeasureTheory ProbabilityTheory Chance Finset
open scoped ENNReal

variable {α β : Type} {f : Draw → α}

/-- A random variable with countably many values.  Any function of it is measurable. -/
def Disc (f : Draw → α) : Prop := ∃ (c : Draw → ℕ) (g : ℕ → α), Measurable c ∧ f = fun d => g (c d)

end Up

end
end

section -- Up.Dice




/-! Lindeberg's argument: a smooth function can't tell discrete Gaussians, made four from a word, from real ones. -/

noncomputable section
namespace Up
open MeasureTheory ProbabilityTheory Finset Chance HR Tr.Ub
open Function (update)
set_option maxHeartbeats 400000

variable {ι : Type} [Fintype ι] [DecidableEq ι] {F : (ι → ℝ) → ℝ} {σ : ι → ℕ}

structure Smooth (F : (ι → ℝ) → ℝ) : Prop where
  meas : Measurable F
  le : ∀ z, |F z| ≤ 1
  ana : ∀ z a, Ana (fun t => F (update z a t)) fun _ => 864

end Up

end
end

section -- HR.Calc


/-! Directional derivatives, and functions all of whose derivatives are dominated by a weight. -/

noncomputable section
namespace HR
open Asymptotics Filter

variable {E : Type*} [NormedAddCommGroup E] [NormedSpace ℝ E]

/-- Directional derivative. -/
def D (e : E) (f : E → ℝ) : E → ℝ := fun z => fderiv ℝ f z e

variable {f g w w' : E → ℝ} {e e' : E}

/-- The derivatives of `g` of order below `n` are differentiable and `O(w)`. -/
def DomN : ℕ → (E → ℝ) → (E → ℝ) → Prop
  | 0, _, _ => True
  | n + 1, w, g => Differentiable ℝ g ∧ g =O[⊤] w ∧ ∀ e, DomN n w (D e g)

/-- `g` is smooth, and each of its derivatives is `O(w)`. -/
def Dom (w g : E → ℝ) : Prop := ∀ n, DomN n w g

/-- At most exponential growth. -/
def Gr {F : Type*} [Norm F] (f : E → F) : Prop := ∃ c : ℝ, 0 ≤ c ∧ f =O[⊤] fun z => Real.exp (c * ‖z‖)

/-- Smooth, with all derivatives of at most exponential growth. -/
@[fun_prop] def Tame (f : E → ℝ) : Prop := ∃ w, Gr w ∧ Dom w f

end HR

end
end

section -- HR.Avg


/-! The Hodge–Riemann inequality is preserved by Gaussian averaging. -/

noncomputable section
namespace HR
open Filter MeasureTheory ProbabilityTheory Matrix Topology

variable {A Y : Type*} [CommRing A] [Algebra ℝ A] [Fintype Y] [DecidableEq Y]

def comb (u : Y → A) (a : Y → ℝ) : A := ∑ y, a y • u y

def PD (L : A →ₗ[ℝ] ℝ) (u : Y → A) : Prop := ∀ a, a ≠ 0 → 0 < L (comb u a * comb u a)

/-- `L (p²) ≤ L t` for the `p ∈ S` that are orthogonal to the family `u`. -/
def Hodge (L : A →ₗ[ℝ] ℝ) (u : Y → A) (S : Set A) (t : A) : Prop :=
  ∀ p ∈ S, (∀ y, L (u y * p) = 0) → L (p * p - t) ≤ 0

section line
variable {u : Y → A} {S : Set A} {η t : A} {L : ℝ → A →ₗ[ℝ] ℝ}
  (hS : ∀ p ∈ S, ∀ a b, p + η * comb u a + comb u b ∈ S)
  (hd : ∀ q s, HasDerivAt (L · q) (L s (η * q) - s * L s q) s)
  (hpd : ∀ s, PD (L s) u) (hhr : ∀ s, Hodge (L s) u S t)
include hS hd hpd hhr

end line

variable {E : Type*} [NormedAddCommGroup E] [NormedSpace ℝ E] [FiniteDimensional ℝ E]

/-- `J z p` is the differential operator `p` applied at `z` to the function `J · 1`. -/
structure Jet (ξ : E →ₗ[ℝ] A) (J : E → A →ₗ[ℝ] ℝ) : Prop where
  tame : ∀ p, Tame (J · p)
  D : ∀ e p, D e (J · p) = (J · (ξ e * p))

end HR

end
end

section -- HR.Eig


/-! The spectral theorem for real matrices, and square roots.  Mathlib's versions would add 45 s to the replay. -/

noncomputable section
namespace Eig
open Matrix Finset Filter

variable {ι : Type*} [Fintype ι] [DecidableEq ι] {A : Matrix ι ι ℝ} {U : unitary (Matrix ι ι ℝ)} {d e : ι → ℝ}

def root (A : Matrix ι ι ℝ) := of fun i j => limUnder atTop fun n => (fun R => R + (A.trace + 1)⁻¹ • (A - R * R))^[n] 0 i j

end Eig

end
end

section -- HR.Reg


/-! One level of the Parisi recursion, applied to a function with bounded derivatives. -/

noncomputable section
namespace HR
open Asymptotics Filter MeasureTheory ProbabilityTheory

variable {E : Type*} [NormedAddCommGroup E] [NormedSpace ℝ E] {ι : Type} [Fintype ι] {Φ F σ : E → ℝ} {ζ : ℝ}

/-- Smooth, with bounded derivatives of every positive order. -/
structure Reg (Φ : E → ℝ) : Prop where
  diff : Differentiable ℝ Φ
  dom : ∀ e, Dom (fun _ => 1) (D e Φ)

variable (L : (ι → ℝ) →L[ℝ] E)

def step (ζ : ℝ) (σ Φ : E → ℝ) (z : E) : ℝ := cgf ζ fun y => Φ (z + σ z • L y)

end HR

end
end

section -- HR.Wick




/-! The Hodge–Riemann inequality for `exp (ζ Φ)`, in terms of the derivatives of `Φ`. -/

noncomputable section
namespace HR

variable {E : Type} [NormedAddCommGroup E] [NormedSpace ℝ E] [FiniteDimensional ℝ E]

variable {A : Type} [CommRing A] [Algebra ℝ A] {ξ : E →ₗ[ℝ] A} {J : E → A →ₗ[ℝ] ℝ} {Φ : E → ℝ} {ζ : ℝ} {o : E}

/-- `J` is the jet of `iexp ζ ∘ Φ`, and `Φ` has slope one in the direction `o`. -/
structure Link (ξ : E →ₗ[ℝ] A) (J : E → A →ₗ[ℝ] ℝ) (ζ : ℝ) (Φ : E → ℝ) (o : E) : Prop where
  reg : Reg Φ
  jet : Jet ξ J
  j1 : ∀ e z, J z (ξ e) = Real.exp (ζ * Φ z) * D e Φ z
  shift : D o Φ = fun _ => 1

namespace Link
variable (h : Link ξ J ζ Φ o)
include h

end Link

variable {X : Type} [Fintype X] (b : X → E) (Φ) (z e : E) (Q : X × X → ℝ)

def form1 (u : E) : ℝ := D u (D e Φ) z + ∑ i, Q i * D u (D (b i.1) (D (b i.2) Φ)) z

def form2 : ℝ := D e (D e Φ) z + 2 * ∑ i, Q i * D e (D (b i.1) (D (b i.2) Φ)) z +
  ∑ i, ∑ j, Q i * Q j * D (b i.1) (D (b i.2) (D (b j.1) (D (b j.2) Φ))) z

def tr2 (H : X → X → ℝ) : ℝ := ∑ i, ∑ j, Q i * Q j * (H i.1 j.1 * H i.2 j.2 + H i.1 j.2 * H i.2 j.1)

end HR

end
end

section -- HR.Good


/-! The invariant of the Parisi recursion, for functions of the field and of an interpolation angle. -/

noncomputable section
namespace HR
open MeasureTheory
set_option maxHeartbeats 400000

abbrev Sp (X : Type) := (X → ℝ) × ℝ

variable {X : Type} [Fintype X] [DecidableEq X]

def sp : (X → ℝ) →L[ℝ] Sp X := .inl ℝ _ _

def ex (x : X) : Sp X := sp (Pi.single x 1)

def NC (b : X → ℝ) : Prop := ∀ c : ℝ, b ≠ c • 1

/-- `κ = t'' / t'` for `t = sin² θ`. -/
def Kap (θ κ : ℝ) : Prop := κ * (Real.sin θ * Real.cos θ) = Real.cos θ ^ 2 - Real.sin θ ^ 2

def HRP (ζ κ : ℝ) (Φ : Sp X → ℝ) (z : Sp X) : Prop := ∀ e Q, e.2 = 1 → (∀ b, form1 Φ ex z e Q (sp b) = 0) →
  form2 Φ ex z e Q + ζ * tr2 Q (fun x y => D (ex x) (D (ex y) Φ) z) ≤ κ * D (0, 1) Φ z

structure Good (ζ : ℝ) (Φ : Sp X → ℝ) : Prop where
  reg : Reg Φ
  shift : D (sp 1) Φ = fun _ => 1
  ge : ∀ z x, z.1 x ≤ Φ z
  pd : ∀ z b, NC b → 0 < D (sp b) (D (sp b) Φ) z
  hr : ∀ z κ, Kap z.2 κ → HRP ζ κ Φ z

variable {ζ ζ' κ : ℝ} {Φ : Sp X → ℝ}

variable {A : Type} [CommRing A] [Algebra ℝ A] (ξ : Sp X →ₗ[ℝ] A) {J : Sp X → A →ₗ[ℝ] ℝ}

variable {ξ}

variable [Nonempty X]

variable {ι : Type} [Fintype ι] [DecidableEq ι] {σ : Sp X → ℝ} {γ : ℝ}

def sc (z : Sp X) : ℝ := Real.sin z.2 * Real.cos z.2

/-- `σ²` is affine in `sin² θ`, with slope `γ`. -/
structure Amp (σ : Sp X → ℝ) (γ : ℝ) : Prop where
  dom : Dom (fun _ => 1) σ
  eq : ∀ e z, σ z * D e σ z = e.2 * γ * sc z

end HR

end
end

section -- HR.Casc


/-! Basic facts about `Phi`, the tilted expectations `T` and `Ex`, and `M`. -/

noncomputable section
namespace HR
open MeasureTheory Asymptotics

variable {X ι : Type} [Fintype X] [Fintype ι] {f g : (X → ℝ) → ℝ}

/-- Measurable, with at most exponential growth. -/
@[fun_prop] structure MG (g : (X → ℝ) → ℝ) : Prop where
  meas : Measurable g
  gr : Gr g

/-- An expectation on the functions of exponential growth. -/
structure IsEx (E : ((X → ℝ) → ℝ) → ℝ) : Prop where
  const : ∀ c, E (fun _ => c) = c
  const_mul : ∀ c g, E (fun h => c * g h) = c * E g
  add : ∀ {f g}, MG f → MG g → E (fun h => f h + g h) = E f + E g
  pos : ∀ {g}, MG g → (∀ h, 0 < g h) → 0 < E g

namespace IsEx
end IsEx

namespace Casc
namespace Valid
end Valid

end Casc
end HR

end
end

section -- Up.Basic



/-! The spline model is a cascade, and its field is a function `H` of the coefficients. -/

noncomputable section
namespace Up.Data
open Finset HR

variable {D : Data} {l : ℕ}

variable (D) in
def H (l : ℕ) (x : ℕ → ℝ) (p : Fin (D.n D.k)) : ℝ := D.up l x p / D.u l + D.drift l p

variable (D) in
/-- The positions that depend only on the coefficients `lo, .., lo + n - 1`. -/
def win (l lo n : ℕ) : Finset (Fin (D.n D.k)) := {p | lo * 2 ^ (D.k - l) ≤ p.1 ∧ p.1 < (lo + n - 2) * 2 ^ (D.k - l) + 2}

namespace Valid
end Valid
end Up.Data

end
end

section -- Up.Defs




/-! The interface between one trial and the two programs that use it (the exact sampler and the value estimator). -/

noncomputable section
open MeasureTheory Chance HR

namespace HR.Casc
variable {X ι : Type} [Fintype ι] (c : Casc X ι)

def a (l : ℕ) : ℝ := c.m l / c.m (l + 1)

/-- `exp (m l * Phi l h)` when only the positions in `F` are allowed. -/
def Z (l : ℕ) (F : Finset X) (h : X → ℝ) : ℝ :=
  if l < c.k then ∫ z, Z (l + 1) F (h + field (c.ψ l) z) ^ c.a l ∂gauss ι else ∑ x ∈ F, Real.exp (c.m c.k * h x)
termination_by c.k - l

/-- `Z l F h` times the probability of ending in `G ⊆ F`. -/
def N (l : ℕ) (F G : Finset X) (h : X → ℝ) : ℝ :=
  if l < c.k then ∫ z, c.Z (l + 1) F (h + field (c.ψ l) z) ^ (c.a l - 1) * N (l + 1) F G (h + field (c.ψ l) z) ∂gauss ι
  else ∑ x ∈ G, Real.exp (c.m c.k * h x)
termination_by c.k - l

/-- The direction `v` is small on `F`, and the noise of level `l` can mimic it. -/
def Soft (l : ℕ) (F : Finset X) (v : X → ℝ) : Prop := ∃ (B : ι → ℝ) (V : ℝ), 0 ≤ V ∧ (∑ a, B a ^ 2) / 12800 + V / 80 ≤ 0.6 ∧
  (∀ x ∈ F, |c.m l * v x| ≤ V) ∧ (l < c.k → ∃ b, v = (field (c.ψ l) B · + b))

/-- `G` is analytic in each soft direction, with bound `B`. -/
def Along (l : ℕ) (F : Finset X) (G B : (X → ℝ) → ℝ) : Prop := ∀ v, c.Soft l F v → ∀ h, Up.Ana (fun t => G (h + t • v)) fun t => B (h + t • v)

end HR.Casc

namespace Up

/-- FAIL if `U < A`.  Otherwise go on to `s` with probability `A / U`, and else say no. -/
structure Out (S : Type) where
  A : ℕ
  U : ℕ
  s : S

abbrev Out.worth {S : Type} (θ : ℝ) (g : S → ℝ) (o : Out S) : ℝ := if o.U < o.A then -θ else o.A / o.U * g o.s

structure Machine (S : Type) where
  /-- Never says no, and `U` bounds the value. -/
  root : Draw → Out S
  step : ℕ → S → Draw → Out S
  /-- `0` says no, and `x + 1` is position `x`. -/
  leaf : S → Draw → ℕ

variable {S ι : Type} [Fintype ι] {n : ℕ}

/-- `Rep l s F h` says that state `s` stands for the field `h` on `F` before level `l`.  The constant in `h` is such that
a run from `s` should succeed with probability `Z l F h`.  Level `l` errs by `ε l` on smooth tests. -/
structure Machine.Sound (M : Machine S) (c : Casc (Fin n) ι) (lam : Fin n → ℝ)
    (Rep : ℕ → S → Finset (Fin n) → (Fin n → ℝ) → Prop) (val ε : ℕ → ℝ) : Prop where
  disc_root : Disc M.root
  disc_step : ∀ l s, Disc (M.step l s)
  disc_leaf : ∀ s, Disc (M.leaf s)
  leaf_le : ∀ s d, M.leaf s d ≤ n
  le_one : ∀ l s F h, 0 < l → l ≤ c.k → Rep l s F h → F.Nonempty ∧ c.Z l F h ≤ 1
  root : ∀ G (g : Out S → ℝ), Measurable G → (∀ h, |G h| ≤ 1) → c.Along 1 .univ G (fun _ => 864) → (∀ o, |g o| ≤ 1) →
    (∀ o h, (o.A ≤ o.U → ∃ b ≤ val o.U, Rep 1 o.s .univ (h · - b)) → g o ≤ G h) →
    ∫ d, g (M.root d) ∂law ≤ ∫ z, G (lam + field (c.ψ 0) z) ∂gauss ι + ε 0
  step : ∀ l s F h, 0 < l → l < c.k → Rep l s F h → ∃ F' ⊆ F, F'.Nonempty ∧ ∀ θ ∈ Set.Icc 0 1, ∀ (G : (Fin n → ℝ) → ℝ) (g : S → ℝ),
    Measurable G → (∀ h b, G (h · + b) = Real.exp (c.m l * b) * G h) →
    (∀ h, -θ * c.Z (l + 1) F' h ^ c.a l ≤ G h ∧ G h ≤ c.Z (l + 1) F' h ^ c.a l) → c.Along (l + 1) F' G (144 * c.Z (l + 1) F' · ^ c.a l) →
    (∀ s, |g s| ≤ 1) → (∀ s h, Rep (l + 1) s F' h → g s ≤ G h) →
    ∫ d, (let o := M.step l s d; if o.U < o.A then -θ else o.A / o.U * g o.s) ∂law + 2 * c.N l F (F \ F') h ≤
      ∫ z, G (h + field (c.ψ l) z) ∂gauss ι + ε l
  leaf : ∀ s F h, Rep c.k s F h → ∀ f : ℕ → ℝ, f 0 = 0 → (∀ v, |f v| ≤ 1) →
    ∫ d, f (M.leaf s d) ∂law ≤ ∑ x ∈ F, Real.exp (c.m c.k * h x) * f (x + 1) + ε c.k

end Up

end
end

section -- Up.Z



/-! Facts about the restricted partition functions `Z` and `N`.  Most need `hl : c.At l`, which is `⟨hc, _, _⟩`. -/

noncomputable section
namespace HR
open MeasureTheory Finset Up
open Real (exp)

variable {X ι : Type} [Fintype X] [Fintype ι] {f g : (X → ℝ) → ℝ} {μ ν : ℝ}

/-- Homogeneous of degree `μ` in `exp h`. -/
def Homog (μ : ℝ) (g : (X → ℝ) → ℝ) : Prop := ∀ h b, g (h · + b) = exp (μ * b) * g h

namespace Casc
variable {c : Casc X ι} {l : ℕ} {F F' G : Finset X} {h h' : X → ℝ}

/-- Level `l` has a positive Parisi parameter. -/
structure At (c : Casc X ι) (l : ℕ) : Prop where
  valid : c.Valid
  le : l ≤ c.k
  pos : 0 < c.m l

namespace At
end At
end Casc
end HR

end
end

section -- Up.Arith





/-! The rounding errors of one trial. -/

noncomputable section
namespace Tr.Ub
open Finset Chance MeasureTheory HR Real Up
set_option maxHeartbeats 400000

/-- The logarithm of the weight that deficit `u` stands for. -/
def lw (T : ℕ) (u : ℝ) : ℝ := log (2 ^ 62) - u / 2 ^ 51 - log T

def Near (c : ℝ) (W : ℕ) (u : ℝ) : Prop := |W - 2 ^ 62 * exp (-(u / 2 ^ 51))| ≤ 2e-12 * W + c

@[simps U s] def Trial.out (o : Trial) : Out Node := ⟨if 2 ^ 63 ≤ o.A then o.U () + 1 else o.A, o.U (), o.s⟩

def first (o : ℕ × Node) : Out Node := ⟨if Fits o.2.m o.2.T o.2.t then 0 else o.1 + 1, o.1, o.2⟩

namespace Par
variable (P : Par) (L : Lib)

def machine (thin : ℕ → ℕ) (j : ℕ) : Machine Node := ⟨(first <| start P L j ·), fun l s d => (step P L l (thin l) j s d).out, leaf P L⟩

def cum (u : ℕ → ℕ) (n : ℕ) : ℕ := ∑ i ∈ range n, P.E (u i)

/-- `err l` bounds the error of the field. -/
structure Exact (err : ℕ → ℝ) : Prop where
  valid : P.Valid
  hyp : ∀ l, 0 < l → l < P.k → P.Hyp l
  S : P.S = 2 ^ 51
  K : P.K % 8 = 0 ∧ P.K / 4 = P.cap 0
  size : ∀ l < P.k, P.R l % 8 = 0 ∧ P.cap l < 4096
  ex : L.ex = P.ex
  exps : P.exps 0 = 2 ^ 62 ∧ P.exps 22527 = 0 ∧ ∀ a < 22528, |P.exps a - 4611686018427387904 * exp (-(a / 512))| ≤ 1 / 2
  kid : ∀ l < P.k, ∀ j, ∀ q < 8, j + q < P.n (l + 1) →
    P.kid (P.row (l + 1) j + q) = P.dd l (P.cls (l + 1) (j + q)) ∧ (0 < l → P.dd l (P.cls (l + 1) (j + q)) % 8 = P.wt l (j + q))
  grow : ∀ l < P.k, 0 ≤ err l ∧ P.r l * (err l + 1 / 17592186044416) ≤ err (l + 1) ∧ err (l + 1) ≤ 5e-5
  soft : ∀ l < P.k, ∀ lo, ∀ m ≤ P.cap l, 4 * (lo + m) + 2 ≤ P.n l → ∀ a : Fin P.dim, ∃ c, (l = 0 → c = 0) ∧
    (∀ i < 4 * m + 2, |P.ψ l (4 * lo + i) a - c| ≤ 48) ∧ P.casc.Soft (l + 1) (P.win (max l 1) (4 * lo) (4 * m + 2)) (P.casc.ψ l a · - c / P.u l)
  disc : ∀ l lo m g j, Disc (noise P L l lo m g j)
  noise : ∀ l < P.k, ∀ lo m g j, m ≤ P.cap l → g < 4 * m + 2 → 4 * (lo + m) + 2 ≤ P.n l → ∀ F (f : _ → ℝ), Smooth F → (∀ y, |f y| ≤ 2) →
    (∀ (y : ℕ → ℕ) z c, (l = 0 → c = 256) → (∀ i < 4 * m + 2,
      y i / 2 ^ 51 + P.inc l (z + fun a => if l = 0 then 0 else P.ψ l (4 * lo + g) a.1) (4 * lo + i) = c) → f y ≤ F z) →
    ∫ d, f (noise P L l lo m g j d) ∂law ≤ ∫ z, F z ∂gauss (Fin P.dim) + 1e-13 * (P.cap l + 10)

structure Good (s : Node) : Prop where
  t : s.t = P.cum s.u (4 * s.m + 2)
  find : ∀ v i, i ≤ s.find v ↔ i < 4 * s.m + 2 ∧ P.cum s.u i ≤ v

structure Rep (err : ℕ → ℝ) (l : ℕ) (s : Node) (F : Finset (Fin (P.n P.k))) (h : Fin (P.n P.k) → ℝ) : Prop extends P.Good s where
  fits : Fits s.m s.T s.t
  size : 0 < s.m ∧ 4 * (s.lo + s.m) + 2 ≤ P.n l
  win : F = P.win l (4 * s.lo) (4 * s.m + 2)
  near : ∃ x, h = P.H l x ∧ ∀ i < 4 * s.m + 2, |x (4 * s.lo + i) - lw s.T (s.u i)| ≤ err l

namespace Exact
end Exact
end Tr.Ub.Par

end
end

section -- Up.Hyp


/-! A certificate for `Data.Hyp` (made by gen/hyp.py, checked by gen/hyp.src).  If the parents up to coefficient `c` have mass `S`,
and the last one has a share in bin `i`, then their children have mass at most `S ^ r * V (q c) i`.  The unit is `2 ^ 28`. -/

noncomputable section
namespace Up
open Finset

def kid (r A : ℝ) (w : ℕ) (x y : ℝ) : ℝ := A * (x ^ (r * w / 4) * y ^ (r * (4 - w : ℕ) / 4))

section
variable {r A x y : ℝ} {w : ℕ} (hw : w ≤ 4) (hx : 0 < x) (hy : 0 < y)
include hw hx hy

end

/-- Bin `i < N` ends at `U i`, and `P w i` bounds `U i ^ (r w / 4)`.  Cells `q < E` and `E < q ≤ 2 E` are the ends, and cell `E`
is the bulk.  Child `e = 2 q, 2 q + 1` has `wt = W e` and `exp d ≤ A e`. -/
structure HypCert where
  (N E : ℕ)
  (U A W : ℕ → ℕ)
  (P V : ℕ → ℕ → ℕ)

namespace HypCert
variable (C : HypCert)

def coef (e j : ℕ) : ℕ := (C.P (C.W e) (C.N - 1 - j) * C.P (4 - C.W e) j / 268435456 + 1) * C.A e / 268435456 + 1

structure Ok (r : ℝ) : Prop where
  top : 0 < C.N ∧ 268435456 ≤ C.U (C.N - 1) ∧ 1 ≤ r ∧ 268435456 ≤ 2 * C.V 0 0 ∧
    C.V 0 0 / 268435456 ≤ Real.exp (Real.log 0.9999 * r)
  bin : ∀ i < C.N, 0 < C.U i ∧ 268435456 ≤ C.U i + C.U (C.N - 2 - i) ∧
    (∀ w : ℕ, w < 5 → Real.exp (Real.log (C.U i / 268435456) * (r * w / 4)) ≤ C.P w i / 268435456) ∧
    ∀ q < 2 * C.E + 2, C.U 0 ≤ 4 * C.V q i ∧ C.V q i ≤ C.V 0 0 ∧ C.V q 0 = C.V 0 0 ∧ C.V (C.E + 1) i ≤ C.V C.E i
  kid : ∀ e < 4 * C.E + 2, C.W e ≤ 4 ∧ C.A e / 268435456 * Real.exp (Real.log (C.U 0 / 268435456) * (r - 1)) ≤ 1 / 8
  cell : ∀ q < 2 * C.E + 1, ∀ j < C.N, ∀ i < C.N, C.P 4 (C.N - 1 - j) * C.V q i + C.coef (2 * q) j * C.P (C.W (2 * q)) i +
    C.coef (2 * q + 1) j * C.P (C.W (2 * q + 1)) i + 67108864 * C.U 0 ≤ 268435456 * C.V (q + 1) j ∨ i + j = 0

variable {C} {r : ℝ}

variable (C) (D : Data) (l : ℕ)

def q (c : ℕ) : ℕ := c - min (c - C.E) (D.n l - 2 * C.E - 2)

def e (j : ℕ) : ℕ := 2 * C.q D l (j / 2) + j % 2

end HypCert
end Up

end
end

section -- Up.Est


/-! The value estimator.  It holds cash `c` and `σ` shares of the state's `Z`, and a fair price is `2 ^ 28`. -/

noncomputable section
namespace Up
open Finset Chance

structure Est (S : Type) where
  k : ℕ
  /-- The variants of the machine, of which level `l` uses `J l`. -/
  M : ℕ → Machine S
  J : ℕ → ℕ
  /-- The range of the estimate and of a bet. -/
  (R B : ℕ)
  /-- At most `1 / ε l`. -/
  inv : ℕ → ℕ
  /-- The tangent at `(t + 1) / 1024` of `Z ^ a l`, or of `8 + log Z` if `l = 0`. -/
  (al be : (l t : ℕ) → ℕ)
  /-- Black box: about `1024 * Z - 1`, for a state that level `l` has made. -/
  guess : (l : ℕ) → S → ℕ
  /-- Black box: shares worth `G` go on with probability `256 / odds l G`. -/
  odds : (l G : ℕ) → ℕ
  /-- Black boxes: what variant `j` would be worth with this `d`, up to a constant. -/
  bet : (l : ℕ) → S → (σ : ℕ) → (d : Draw) → (j : ℕ) → ℕ
  bet0 : (d : Draw) → (j : ℕ) → ℕ

namespace Est
variable {S : Type} (V : Est S)

def hedge (l c j : ℕ) (f : ℕ → ℕ) : ℕ :=
  let m := (∑ i ∈ range (V.J l), f i) / V.J l + 1
  if m ≤ V.B then c + m - f j else c

/-- Cashes `σ` shares of `Z ^ a`, or returns `fold` if the worst case would exceed `R`. -/
def next (l : ℕ) (s : S) (c σ fold : ℕ) (d : Draw) (go : ℕ → ℕ → Draw → ℕ) : ℕ :=
  let t := V.guess l s % 1024
  let τ := σ * V.be l t / 2 ^ 28 + 1
  let G := τ * (t + 1) / 1024
  let x := c + (σ * V.al l t / 2 ^ 28 + 1) + G
  let M := max 256 (V.odds l G)
  if x ≤ V.R ∧ x - G * M / 256 + (τ * M / 256 + 1) + V.B + V.B ≤ V.R then
    if randint d 1 M < 256 then go (x - G * M / 256) (τ * M / 256 + 1) (part d 1) else x
  else fold

/-- `t` levels are left. -/
def go : (t : ℕ) → S → (c σ : ℕ) → Draw → ℕ
  | 0, _, c, σ, _ => c + σ
  | t + 1, s, c, σ, d =>
    let l := V.k - (t + 1)
    let j := randint d 0 (V.J l)
    let o := (V.M j).step l s (part d 0)
    let x := V.hedge l (c + (σ / V.inv l + 1)) j (V.bet l s σ (part d 0))
    if o.U < o.A ∨ o.U < 2 ^ 24 then x + σ else
      V.next l o.s x (σ * ((o.A / 2 ^ 24 + 1) * 2 ^ 24 / (o.U / 2 ^ 24) + 1) / 2 ^ 24 + 1) (x + σ) d (go t o.s)

/-- Its mean is at least `2 ^ 28 * (m 1 * Phi 0 + const)`, if `2 ^ 28 * (m 1 * val U + const - 8) ≤ top - U / unit`. -/
def run (top unit : ℕ) (d : Draw) : ℕ :=
  let j := randint d 0 (V.J 0)
  let o := (V.M j).root (part d 0)
  let x := V.hedge 0 top j (V.bet0 (part d 0))
  if o.U < o.A then x + V.R - top - V.B else
    V.next 0 o.s (x - o.U / unit) (2 ^ 28) (x + V.R - top - V.B) d (V.go (V.k - 1) o.s)

end Est

end Up

end
end

section -- Up.Smp


/-! The exact sampler of two replicas (definitions; the proof is in `Up.Dfs`).  Fuel is the error that may still be spent.
A run returns `0` for FAIL, the fuel left (`< F`) for no, and `F + x + n * y` for position `x`.
Here `y` is the fuel left below the split level, and the other replica's position above it. -/

noncomputable section
namespace Up
open Chance

structure Sampler (S : Type) where
  (k n : ℕ)
  /-- `m (l + 1) = m l * R l / 256` for `0 < l < k`. -/
  R : ℕ → ℕ
  /-- The fuel starts at `F - 1`, and a loop FAILs after `L` tries. -/
  (F L : ℕ)
  /-- The machine to use when the fuel is `t`, and the fuel that its level `l` burns. -/
  M : (t : ℕ) → Machine S
  cost : (t l : ℕ) → ℕ

namespace Sampler
end Sampler
end Up

end
end

section -- Up.Joint


/-! Unnormalised joint laws of two replicas, and how pruning changes them. -/

noncomputable section
namespace HR.Casc
open MeasureTheory Finset

variable {X ι : Type} [Fintype X] [DecidableEq X] [Fintype ι] {c : Casc X ι} {l : ℕ} {F F' : Finset X} {G : X → X → ℝ}

abbrev Law (X : Type) := Finset X → X → X → (X → ℝ) → ℝ

structure Joint (c : Casc X ι) (l : ℕ) (w : Law X) : Prop where
  lev : c.At l
  meas : ∀ F x y, Measurable (w F x y)
  homog : ∀ F x y, Homog (c.m l) (w F x y)
  nonneg : ∀ F x y h, 0 ≤ w F x y h
  symm : ∀ F x y h, w F x y h = w F y x h
  marg : ∀ F h, ∀ x ∈ F, ∑ y ∈ F, w F x y h = c.N l F {x} h
  anti : ∀ {F F' x y}, F' ⊆ F → x ∈ F' → y ∈ F' → ∀ h, w F x y h ≤ w F' x y h
  ana : ∀ {F x y}, x ∈ F → y ∈ F → c.Along l F (w F x y) (24 * w F x y ·)

def mean (w : Law X) (G : X → X → ℝ) (F : Finset X) (h : X → ℝ) : ℝ := ∑ x ∈ F, ∑ y ∈ F, w F x y h * G x y

namespace Joint
end Joint
end HR.Casc

end
end

section -- Up.Dfs



/-! The sampler has the exact law of two replicas, up to its fuel: `Sampler.Sound.smp_le`. -/

noncomputable section
namespace Up
open MeasureTheory Chance HR Casc
open Set (Icc)

namespace Sampler
variable {S : Type} {V : Sampler S} {run run' : ℕ → Draw → ℕ} {next : S → ℕ → Draw → ℕ} {ε Z B : ℝ} {g g' : ℕ → ℝ} {p q j l : ℕ}

variable {ι : Type} [Fintype ι] {c : Casc (Fin V.n) ι} {lam : Fin V.n → ℝ} {Rep : ℕ → S → Finset (Fin V.n) → (Fin V.n → ℝ) → Prop}

/-- Each unit of fuel pays for an error `ε`. -/
structure Sound (V : Sampler S) (c : Casc (Fin V.n) ι) (lam : Fin V.n → ℝ)
    (Rep : ℕ → S → Finset (Fin V.n) → (Fin V.n → ℝ) → Prop) (ε : ℝ) : Prop where
  valid : c.Valid
  k : V.k = c.k
  m0 : c.m 0 = 0
  m1 : 0 < c.m 1
  a : ∀ l, 0 < l → l < c.k → c.a l = 256 / V.R l
  nonneg : 0 ≤ ε
  cost : V.cost (V.F - 1) 0 < V.F
  sound : ∀ t, ∃ val e, (V.M t).Sound c lam Rep val e ∧ (t < V.F → ∀ l ≤ c.k, e l ≤ ε * V.cost t l)

namespace Sound
end Sound
end Sampler
end Up

end
end

section -- Up.Value



/-! The value estimator is bounded and biased upwards, so a betting test bounds `Phi 0`. -/

noncomputable section
namespace Up
open Finset Chance MeasureTheory HR Real
set_option maxHeartbeats 400000

structure Pays (R : ℕ) (f : Draw → ℕ) (v : ℝ) : Prop where
  disc : Disc f
  le : ∀ d, f d ≤ R
  mean : v ≤ ∫ d, (f d : ℝ) ∂law

namespace Pays
variable {R : ℕ} {f g : Draw → ℕ} {v w : ℝ}

end Pays

variable {S ι : Type} [Fintype ι] {n l : ℕ} {c : Casc (Fin n) ι} {lam : Fin n → ℝ}
  {Rep : ℕ → S → Finset (Fin n) → (Fin n → ℝ) → Prop} {val ε : ℕ → ℝ} {M : Machine S}

namespace Machine.Sound
variable (H : M.Sound c lam Rep val ε) (h0 : 0 < l)
include H h0

end Machine.Sound

namespace Est
variable {V : Est S}

structure Sound (V : Est S) (c : Casc (Fin n) ι) (lam Rep val) : Prop where
  k : V.k = c.k
  lev : ∀ l, 0 < l → l ≤ c.k → c.At l
  M : ∀ j, (V.M j).Sound c lam Rep val (1 / V.inv ·)
  size : ∀ l < c.k, 0 < V.J l ∧ V.R / V.inv l < V.B
  bet : ∀ l s σ, Disc (V.bet l s σ)
  bet0 : Disc V.bet0
  pow : ∀ l, 0 < l → l < c.k → ∀ t < 1024, ∀ Z ≥ (0 : ℝ), Z ^ c.a l ≤ (V.al l t + V.be l t * Z) / 2 ^ 28
  log : ∀ t < 1024, ∀ Z > 0, 8 + log Z ≤ (V.al 0 t + V.be 0 t * Z) / 2 ^ 28

end Est
end Up

end
end

section -- Univ.Max


/-! Maxima of finitely many linear forms, and the chaining bound `gBest n ≤ 3.84 n √n`. -/

noncomputable section
namespace Univ
open MeasureTheory ProbabilityTheory Finset
open HR (gauss sgn gBest Gval)

section mx
variable {A B ι : Type*} [Fintype ι] (c : A → ι → ℝ)

/-- The support function of a family of vectors. -/
def mx (g : ι → ℝ) : ℝ := ⨆ a, g ⬝ᵥ c a

variable [Fintype A]

variable [Nonempty A]

end mx

section sv
variable {n : ℕ} {α α' : Type*} [LinearOrder α] [LinearOrder α']

/-- The score of the positions `x` against the games `g` is `g ⬝ᵥ sv x`. -/
def sv (x : Fin n → α) (e : Fin n × Fin n) : ℝ := if e.1 < e.2 then sgn (x e.1) (x e.2) else 0

end sv
end Univ

end
end

section -- Univ.Lind


/-! Lindeberg's replacement method for the maximum of linear forms. -/

noncomputable section
namespace Univ
open MeasureTheory ProbabilityTheory Finset Function

/-- Mean 0, variance 1, and third absolute moment at most `K`. -/
structure Stand (K : ℝ) (μ : Measure ℝ) : Prop where
  prob : IsProbabilityMeasure μ
  int (k : ℕ) : Integrable (· ^ k) μ
  m1 : ∫ t, t ^ 1 ∂μ = 0
  m2 : ∫ t, t ^ 2 ∂μ = 1
  m3 : ∫ t, |t ^ 3| ∂μ ≤ K

end Univ

end
end

section -- Th.Bet


/-! A confidence bound for a multi-affine function `F` of the laws of independent samples.  An adversary may reweight each sample
and add unseen mass.  If `F` stays small after every such move, then it is probably small at the true laws. -/

noncomputable section
namespace Th
open Finset Real MeasureTheory Chance Function

/-- The sample gets weight `1 + A + heavy A`, and the unseen point `ζ` gets weight `u`. -/
structure Move (Ξ : Type) where
  (A u : ℝ)
  ζ : Ξ
  lo : -1 ≤ A
  hi : A ≤ 2.7
  pos : 0 ≤ u

variable {Ξ : Type} [Fintype Ξ] [DecidableEq Ξ]

/-- The sample is `x` when `E x` holds, and the test fails if there is no such `x`. -/
structure Near (η : ℝ) (E : Ξ → Draw → Prop) (P : Ξ → ℝ) : Prop where
  meas : ∀ x, Measurable (E x)
  nonneg : ∀ x, 0 ≤ P x
  sum : ∑ x, P x = 1
  le : ∀ g : Ξ → ℝ, (∀ x, g x ∈ Set.Icc 0 1) → ∑ x, law.real {d | E x d} * g x ≤ ∑ x, P x * g x + η

end Th

end
end

section -- Th.Quad


/-! `Cert` for a U-statistic whose kernel is a difference of nonnegative ones, from a few row sums. -/

noncomputable section
namespace Th
open Finset Function

variable {Ξ : Type} [Fintype Ξ] [DecidableEq Ξ] {N : ℕ} {F G : (Fin N → Ξ → ℝ) → ℝ}

structure Form (N : ℕ) (Ξ : Type) where
  K : Fin N → Ξ → Ξ → ℝ
  T : Fin N → Fin N → Ξ → Ξ → ℝ
  lin : Fin N → Ξ → ℝ
  c : Fin N → ℝ

namespace Form
end Form
end Th

end
end

section -- Th.Spl



/-! `vario` and `Lam` of the spline model, as subdivisions of the squared distances between rows. -/

noncomputable section
namespace Th
open Finset HR Up Up.Data

variable (D : Data)

def up2 (l : ℕ) (W : ℕ → ℕ → ℝ) (p q : ℕ) : ℝ := D.up l (fun a => D.up l (fun b => W a b) q) p

def rel (W : ℕ → ℕ → ℝ) (p q : ℕ) : ℝ := 2 * W p q - (W p p + W q q)

variable {D} {l j : ℕ}

set_option hygiene false in
macro "up_simp" l:(Lean.Parser.Tactic.location)? : tactic =>
  `(tactic| simp only [up2, rel, sub_sq, up_add, up_sub, up_const, up_mul, up_mul', up_div, up_sum] $(l)?)

end Th

end
end

section -- Th.Eval



/-! What the deterministic part of `th.src` says about `vario` and `Lam`. -/

noncomputable section
namespace Th
open Finset HR Up Up.Data Numerics
def model : Data := ⟨m_k, m_K, m_m1, m_R, m_S, m_bd, m_w, m_lag, m_top, m_sc, fun l c a => m_tap l c a - m_Z, m_slope, m_dd, m_gain⟩

structure Ok : Prop where
  valid : model.Valid
  (c1 : th_c1 = 1) (c2 : th_c2 = 1) (c3 : th_c3 = 1) (c4 : th_c4 = 1) (c5 : th_c5 = 1) (c6 : th_c6 = 1) (c7 : th_c7 = 1) (c8 : th_c8 = 1)
  (c9 : th_c9 = 1) (c10 : th_c10 = 1) (c11 : th_c11 = 1) (c12 : th_c12 = 1) (c13 : th_c13 = 1) (c14 : th_c14 = 1) (c15 : th_c15 = 1)
  (c16 : th_c16 = 1)

namespace Ok
end Ok
end Th

end
end

section -- Th.Count


/-! Sums over a sorted sample.  Item `2 * k + e` is end `e` of chord `k`. -/

namespace Th
open Finset HR

variable {n x y p q : ℕ} {key ord : ℕ → ℕ}

def kerN (T x y z : ℕ) : ℕ := if x = z ∨ y = z then if x = y then 2 * T else T + 4 else if x < z ↔ z < y then 16 else 0

def spans (x y a b : ℕ) : ℕ := (if a < x ∧ y ≤ b then 1 else 0) + if b < x ∧ y ≤ a then 1 else 0

def spans2 (x y a b : ℕ) : ℕ := ∑ e ∈ range 2, ∑ f ∈ range 2, spans (min (x + e) (y + f)) (max (x + e) (y + f)) a b

end Th

end

section -- Th.Test



/-! What `th_test` computes, without its data structures. -/

noncomputable section
namespace Th
open Finset Numerics Chance

section
variable (P : ℕ → ℕ → ℕ) (w : ℕ → ℕ)

def inside (x y : ℕ) : ℕ := ∑ k ∈ range th_N, w k * (kerN th_T x y (P k 0) + kerN th_T x y (P k 1))

def cover (y : ℕ) : ℕ := ∑ k ∈ range th_N, w k * th_par 0 (th_lev k) * kerN th_T (P k 0) (P k 1) y

def rowSum (i : ℕ) : ℕ := inside P w (P i 0) (P i 1) - w i * th_self (P i 0) (P i 1)

def colSum (i : ℕ) : ℕ := cover P w (P i 0) + cover P w (P i 1) - w i * th_par 0 (th_lev i) * th_self (P i 0) (P i 1)

def spanSum (j x y : ℕ) : ℕ := ∑ k ∈ range th_N with th_lev k = j, spans2 x y (P k 0) (P k 1)

def crossSum (j x y : ℕ) : ℕ := spanSum P j x x + spanSum P j y y - 2 * spanSum P j x y

def eps (i : ℕ) : ℕ := th_par 1 (th_lev i)

structure Stats (h : ℕ → ℕ) (bound : ℝ) : Prop where
  lt : ∀ i < th_N, P i 0 < th_K ∧ P i 1 < th_K ∧ 0 < h i
  thin : ∀ y < th_K, cover P (fun _ => 4096) y + cover P eps y ≤ th_cap (y / th_M th_top)
  even : ∀ j < m_k, ∀ y < th_K, ∀ x ≤ y, 65536 * inside P (fun _ => 1) x y ≤ th_par 3 j + th_par 2 j * (y / th_wide 0 - x / th_wide 0)
  sum : ∑ i ∈ range th_N, th_share (th_lev i) (th_lam (P i 0) (P i 1)) (th_var (th_lev i) (P i 0) (P i 1)) (crossSum P (th_lev i) (P i 0) (P i 1))
    (rowSum P (fun _ => 4096) i) (colSum P (fun _ => 4096) i) (colSum P eps i) (th_par 0 (th_lev i) * rowSum P w i + colSum P w i)
    (th_par 0 (th_lev i) * rowSum P h i + colSum P h i) (w i) (h i) - th_gain + th_L / th_rate ≤ bound

end

end Th

end
end

section -- Up.Facts




/-! Names for the tables and assertions of `Num.src`. -/

noncomputable section

namespace Up
open Numerics Tr.Ub

theorem ex_eq : m_ex = par.ex := by trace_link
theorem quick_eq : m_quick = par.quick := by trace_link
theorem word_eq : m_word = par.word := by trace_link
theorem edge_eq : edge = par.edge := by unfold edge; rw [show m_edge = fun i => gather% 10 par.edge i by trace_link]; /-> ⊢ (fun i x => (fun i x_0 x_1 x_2 x_3 x_4 x_5 x_6 x_7 x_8 x_9 => par.edge i (vec 0 x_0 (vec 1 x_1 (vec 2 x_2 (vec 3 x_3 (vec 4 x_4 (vec 5 x_5 (vec 6 x_6 (vec 7 x_7 (vec 8 x_8 (vec 9 x_9 id))))))))))) i (x 0) (x 1) (x 2) (x 3) (x 4) (x 5) (x 6) (x 7) (x 8) (x 9)) = par.edge -/ rfl
theorem wager_eq : m_wager = fun l n lo m => gather% 32 Box.wager par ⟨box_half, box_rsqrt, box_wall, box_gap, box_head, box_normal, box_taps, box_var, box_cov⟩ m_log
  (fun l n m x => spread% 32 (m_worth l n m) x) l n lo m := by trace_link
theorem main_eq : m_smp = Tr.Ub.main par lib := by trace_link

end Up

end
end

section -- HR.Defs


/-! The Gaussian tournament, and the one-body cascade (Parisi recursion) on a finite state space. -/

noncomputable section
namespace HR
open MeasureTheory ProbabilityTheory

variable {X ι : Type} [Fintype X] [Fintype ι]

/-- Frobenius pairing. -/
def pair (A B : X → X → ℝ) : ℝ := ∑ x, ∑ y, A x y * B x y

def diag [DecidableEq X] (μ : X → ℝ) (x y : X) : ℝ := if x = y then μ x else 0

/-- Kendall's tau of a joint law `R`, which is `2 ξ(R)`. -/
def tau [LinearOrder X] (R : X → X → ℝ) : ℝ := pair R fun x y => pair R fun x' y' => sgn x x' * sgn y y'

namespace Casc
variable (c : Casc X ι)

/-- `E[Hess Φ_l + m_l M_l ⊗ M_l]`, twice the derivative of `Phi 0 lam` in level `l`'s covariance. -/
def chi [DecidableEq X] (lam : X → ℝ) (l : ℕ) (x y : X) : ℝ :=
  c.m l * diag (c.M 0 lam) x y +
    ∑ j ∈ Finset.Ico l c.k, (c.m (j + 1) - c.m j) * (diag (c.M 0 lam) x y - c.P lam j x y)

/-- The upper bound on `Gval` (up to ties) that comes from a cascade with `m 0 = 0`. -/
def hopf [LinearOrder X] (lam : X → ℝ) : ℝ :=
  c.Phi 0 lam - ∑ x, c.M 0 lam x * lam x -
    1 / 2 * ∑ l ∈ Finset.range c.k, c.m l * pair (diag (c.M 0 lam)) (cov (c.ψ l)) +
    1 / 2 * ∑ j ∈ Finset.range c.k, (c.m (j + 1) - c.m j) *
      ((tau (diag (c.M 0 lam)) - tau (c.P lam j)) / 2 -
        (pair (diag (c.M 0 lam)) (c.A j) - pair (c.P lam j) (c.A j)))

end Casc
end HR

end
end

section -- Up.Code



/-! The program, which gen/up.py traces.  Up.Impl shows that it runs the sampler (`md < 64`) or the value estimator on `Par.machine`.
Fields are stored as deficits `const - 2 ^ 51 * x`.  Block `b` has the coefficients `4 * b, .., 4 * b + 5`. -/

noncomputable section
namespace Tr.Ub
open Chance Finset

def blend (w a b : ℕ) := w * a + (4 - w) * b

namespace Par
variable (P : Par) (l i j v : ℕ) (d : Draw)

@[simp] theorem near_eq : P.near l i = P.row l i := by simp only [near, row, Ub.cls, select]; /-> ⊢ (if 72 ≤ i ∧ i < 72 + (P.n l - 146) / 2 * 2 then 146 * l + 72 + i % 2 else 146 * l + i - if i < 72 then 0 else (P.n l - 146) / 2 * 2) = 146 * l + (i - 2 * min ((i - 72) / 2) ((P.n l - 146) / 2)) -/ split_ifs <;> omega

#yield
@[simp] theorem mix_eq : P.mix l i j v = blend v (P.scale l i) (P.scale l j) := by rw [mix, Nat.mod_eq_of_lt (by omega)]; unfold blend scale; /-> ⊢ (v * (i / 128) + (4 - v) * (j / 128)) * (P.R l / 8) = v * (i / 128 * (P.R l / 8)) + (4 - v) * (j / 128 * (P.R l / 8)) -/ ring

#yield
end Par

end Tr.Ub

end
end

section -- Up.Box


/-! The value estimator's black boxes.  A cell is two coefficients.  Its word has two deficits in lanes of 16 bits,
and then bytes: its place in `wall`, two decay factors from the cell before, whether that one is adjacent, and twice its index plus two. -/

noncomputable section
namespace Tr.Ub
open Chance Finset

namespace Box
variable (P : Par) (B : Box) (log : ℕ → ℕ) (worth : ℕ → ℕ → ℕ → (ℕ → ℕ) → ℕ) (l n lo m : ℕ) (x : ℕ → ℕ)

/-- `K` gets the least deficit, the total weight and 14 features with unit `2 ^ 15`. -/
def features (S : ℕ) (K : ℕ → ℕ → (ℕ → ℕ) → ℕ) :=
  let o := iter 8 8191 fun b o => min o (if 4 * b < m then least 7 fun e => bits (x (4 * b + e / 2)) (16 * (e % 2)) 16 else 8191)
  let w := (8192 - o) * 65537
  upTo 2 6 ((m + 3) / 4) (force 11 fun _ => 0) (fun b s => iter 4 s fun e => B.add (x (4 * b + e) + w)) fun s =>
    let s i := ifLe i 2 (s i % 2 ^ 27) <| ifLe i 3 (s i) <| ifLe i 6 (s (2 * (i - 4) % 3) / 2 ^ 27) (s (i - 3))
    let inv := 2 ^ 36 / (s 0 + 4096)
    let f v := v * inv / 2 ^ 21
    K o (s 0) <| force 14 <| vec 0 32768 fun i => (· % 2 ^ 22) <| ifLe i 2 (f (s i)) <| ifLe i 3 (f (s i) / 8) <| ifLe i 6 (f (s i) * B.rsqrt (s 0 / 8192) / 2 ^ 26) <|
      ifLe i 8 (f (f (s i / 32768))) <| ifLe i 12 (f (bits (s 9) (16 * (i - 9)) 16 * 128)) S

/-- Quadratic form `l` of the features, with unit `2 ^ 16`. -/
def predict := B.features m x n fun o p f =>
  let v := usum 14 fun i => f i * usum (i + 1) fun j => B.head (l % 64 * 128 + (i * (i + 1) / 2 + j)) % 2 ^ 32 * f j
  min ((v - 2 ^ 19 * (usum 14 f * usum 14 f + usum 14 fun i => f i * f i)) / 2 ^ 28) 65535 + 65536 * (p / 256) + 2 ^ 40 * o

end Box
end Tr.Ub

end
end

section -- Up.Facts




/-! Names for the tables and assertions of `Num.src`. -/

noncomputable section

namespace Up
open Numerics Tr.Ub

theorem of_ite {p : Prop} {_ : Decidable p} (h : (if p then 1 else 0) = 1) : p := by simpa using h

#yield
end Up

end
end

section -- Up.Strip


/-! Real functions that extend to the strip `|im z| ≤ 1 / 80`.  The trapezoid rule with step `1 / 512` is all but exact for them. -/

noncomputable section
namespace Up
open MeasureTheory ProbabilityTheory Real Filter Topology
open Complex (I)
open scoped FourierTransform
set_option maxHeartbeats 400000

abbrev Wedge (f : ℝ → ℝ) : Prop := Strip f fun t w => 0 < f t ∧ f t / 6 ≤ w.re ∧ ‖w‖ ≤ 2 * f t

variable {f g a b : ℝ → ℝ} {c β V : ℝ}

theorem Strip.imp {p q : ℝ → ℂ → Prop} (h : Strip f p) (k : ∀ t w, p t w → q t w) : Strip f q :=
  Exists.imp (fun _ h => ⟨h.1, fun z hz => (h.2 z hz).imp_right (k _ _)⟩) h

#yield
theorem Ana.mono (h : Ana f a) (e : ∀ t, f t = g t) (k : ∀ t, a t ≤ b t) : Ana g b := funext e ▸ h.imp fun t _ => (k t).trans'

#yield
theorem Ana.const {C} (h : |c| ≤ C) : Ana (fun _ => c) fun _ => C := ⟨fun _ => c, by simp [h]⟩

#yield
theorem Ana.mul : Ana f a → Ana g b → Ana (fun t => f t * g t) fun t => a t * b t
  | ⟨F, e, h⟩, ⟨G, e', k⟩ => ⟨F * G, by simp [e, e'], fun z p => ⟨(h z p).1.mul (k z p).1, norm_mul_le_of_le (h z p).2 (k z p).2⟩⟩

#yield
theorem Ana.sum {α : Type} {s : Finset α} {f g : α → ℝ → ℝ} (h : ∀ i ∈ s, Ana (f i) (g i)) : Ana (∑ i ∈ s, f i ·) (∑ i ∈ s, g i ·) := by
  choose! F e h using h
  --> F : α → ℂ → ℂ;  e : ∀ i ∈ s, ∀ (t : ℝ), F i ↑t = ↑(f i t)
  --> h : ∀ i ∈ s, ∀ (z : ℂ), |z.im| ≤ 1 / 80 → DifferentiableAt ℂ (F i) z ∧ (fun t w => ‖w‖ ≤ g i t) z.re (F i z)
  exact ⟨(∑ i ∈ s, F i ·), by simp +contextual [e], fun z p => ⟨.fun_sum (h · · z p |>.1), norm_sum_le_of_le _ (h · · z p |>.2)⟩⟩

#yield
theorem Wedge.pow (c0 : c ≤ 0) (c1 : -1 ≤ c) : Wedge f → Ana (f · ^ c) (6 * f · ^ c)
  | ⟨F, e, h⟩ => ⟨(F · ^ (c : ℂ)), fun t => by simp only [e, Complex.ofReal_cpow (x := f t) (h t (by simp)).2.1.le], fun z p => by
    --> ⊢ DifferentiableAt ℂ (fun x => F x ^ ↑c) z ∧ (fun t w => ‖w‖ ≤ (fun x => 6 * f x ^ c) t) z.re ((fun x => F x ^ ↑c) z)
    obtain ⟨d, p, q, -⟩ := h z p
    --> d : DifferentiableAt ℂ F z;  p : 0 < f z.re;  q : f z.re / 6 ≤ (F z).re
    refine ⟨d.cpow_const (.inl (by linarith)), ?_⟩
    --> ⊢ (fun t w => ‖w‖ ≤ (fun x => 6 * f x ^ c) t) z.re ((fun x => F x ^ ↑c) z)
    dsimp only
    --> ⊢ ‖F z ^ ↑c‖ ≤ 6 * f z.re ^ c
    grw [Complex.norm_cpow_real, rpow_le_rpow_of_nonpos (by positivity) (q.trans (F z).re_le_norm) c0, div_rpow p.le (by simp),
      ← rpow_le_rpow_of_exponent_le (x := 6) (by simp) c1]
    --> ⊢ f z.re ^ c / 6 ^ (-1) ≤ 6 * f z.re ^ c
    simp [rpow_neg_one, mul_comm]⟩

#yield
theorem Wedge.affine (h : Wedge f) (c0 : 0 < c) (b0 : 0 < β) : Wedge (c * f · + β) :=
  have ⟨F, e, h⟩ := h
  ⟨(c * F · + β), by simp [e], fun z p => have ⟨d, p, q, r⟩ := h z p
    ⟨by fun_prop, by positivity, by simp; nlinarith, by grw [norm_add_le, norm_mul, r]; simp [abs_of_pos, c0, b0]; /-> ⊢ c * (2 * f z.re) + β ≤ 2 * (c * f z.re + β) -/ linarith⟩⟩

#yield
theorem Wedge.log : Wedge f → Wedge g → Ana (fun t => log (f t) - log (g t)) fun t => |log (f t) - log (g t)| + 18
  | ⟨F, e, h⟩, ⟨G, e', k⟩ => by
    --> ⊢ Ana (fun t => Real.log (f t) - Real.log (g t)) fun t => |Real.log (f t) - Real.log (g t)| + 18
    refine ⟨fun z => (F z).log - (G z).log, fun t => ?_, fun z p => ?_⟩
    --> t : ℝ
    --> ⊢ (fun z => Complex.log (F z) - Complex.log (G z)) ↑t = ↑((fun t => Real.log (f t) - Real.log (g t)) t)
    · simp [e, e', Complex.ofReal_log (x := f t) (h t (by simp)).2.1.le, Complex.ofReal_log (x := g t) (k t (by simp)).2.1.le]
    --> z : ℂ;  p : |z.im| ≤ 1 / 80
    --> ⊢ DifferentiableAt ℂ (fun z => Complex.log (F z) - Complex.log (G z)) z ∧ (fun t w => ‖w‖ ≤ (fun t => …) t) z.re ((fun z => Complex.log (F z) - Complex.log (G z)) z)
    have l {y} {w : ℂ} : 0 < y ∧ y / 6 ≤ w.re ∧ ‖w‖ ≤ 2 * y → w ∈ Complex.slitPlane ∧ ‖w.log - y.log‖ ≤ 9 := fun ⟨p, q, r⟩ => by
      --> y : ℝ;  w : ℂ;  x✝ : 0 < y ∧ y / 6 ≤ w.re ∧ ‖w‖ ≤ 2 * y;  p : 0 < y;  q : y / 6 ≤ w.re
      --> r : ‖w‖ ≤ 2 * y  ⊢ w ∈ Complex.slitPlane ∧ ‖Complex.log w - ↑(Real.log y)‖ ≤ 9
      have := q.trans w.re_le_norm
      --> this : y / 6 ≤ ‖w‖
      have w0 : 0 < ‖w‖ := by linarith
      have l {x y : ℝ} (p : 0 < x) (q : x ≤ 6 * y) : x.log - y.log ≤ 5 := by
        grw [q, log_mul (by simp) (by grind only), log_le_sub_one_of_pos (x := 6) (by simp)]; /-> ⊢ 6 - 1 + Real.log y - Real.log y ≤ 5 -/ norm_num
      refine ⟨.inl (by linarith), ?_⟩
      --> ⊢ ‖Complex.log w - ↑(Real.log y)‖ ≤ 9
      grw [Complex.norm_le_abs_re_add_abs_im]
      --> ⊢ |(Complex.log w - ↑(Real.log y)).re| + |(Complex.log w - ↑(Real.log y)).im| ≤ 9
      simp [Complex.log_re, Complex.log_im]
      --> ⊢ |Real.log ‖w‖ - Real.log y| + |w.arg| ≤ 9
      linarith [w.abs_arg_le_pi, pi_le_four, abs_sub_le_iff.2 ⟨l (y := y) w0 (by linarith), l p (by linarith)⟩]
    obtain ⟨⟨a, b⟩, c, d⟩ := And.intro (h z p) (k z p)
    --> a : DifferentiableAt ℂ F z;  b : 0 < f z.re ∧ f z.re / 6 ≤ (F z).re ∧ ‖F z‖ ≤ 2 * f z.re
    --> c : DifferentiableAt ℂ G z;  d : 0 < g z.re ∧ g z.re / 6 ≤ (G z).re ∧ ‖G z‖ ≤ 2 * g z.re
    refine ⟨(a.clog (l b).1).sub (c.clog (l d).1), (norm_le_insert' _ ↑((f z.re).log - (g z.re).log)).trans ?_⟩
    --> ⊢ ‖↑(Real.log (f z.re) - Real.log (g z.re))‖ + ‖… z - ↑(Real.log (f z.re) - Real.log (g z.re))‖ ≤ … z.re
    grw [Complex.norm_real, Complex.ofReal_sub, sub_sub_sub_comm, norm_sub_le_of_le (l b).2 (l d).2]; /-> ⊢ ‖Real.log (f z.re) - Real.log (g z.re)‖ + (9 + 9) ≤ (fun t => |Real.log (f t) - Real.log (g t)| + 18) z.re -/ norm_num

#yield
/-- A Laplace transform, times `exp (-β t ^ 2 / 2)`. -/
def Lap (β : ℝ) (f : ℝ → ℝ) : Prop := ∃ (Ω : Type) (_ : MeasurableSpace Ω) (μ : Measure Ω) (X : Ω → ℝ),
  ∀ t, Integrable (fun ω => exp (t * X ω)) μ ∧ f t = exp (-(β / 2 * t ^ 2)) * mgf X μ t

theorem Lap.mk {Ω : Type} [MeasurableSpace Ω] (μ : Measure Ω) (X p : Ω → ℝ) (m : Measurable p) (p0 : ∀ ω, 0 ≤ p ω)
    (i : ∀ t, Integrable (fun ω => p ω * exp (t * X ω)) μ) (e : ∀ t, f t = ∫ ω, exp (-(β / 2 * t ^ 2)) * (p ω * exp (t * X ω)) ∂μ) : Lap β f := by
  refine ⟨Ω, _, μ.withDensity (.ofReal <| p ·), X, fun t => ?_⟩
  --> t : ℝ
  --> ⊢ Integrable (fun ω => rexp (t * X ω)) (μ.withDensity fun x => ENNReal.ofReal (p x)) ∧ f t = rexp (-(β / 2 * t ^ 2)) * mgf X (μ.withDensity fun x => ENNReal.ofReal (p x)) t
  rw [mgf, integral_withDensity_eq_integral_toReal_smul (by fun_prop) (by simp), integrable_withDensity_iff_integrable_smul' (by fun_prop) (by simp)]
  --> ⊢ Integrable (fun x => (ENNReal.ofReal (p x)).toReal • rexp (t * X x)) μ ∧ f t = rexp (-(β / 2 * t ^ 2)) * ∫ (x : Ω), (ENNReal.ofReal (p x)).toReal • rexp (t * X x) ∂μ
  simp [p0, i, e, integral_const_mul]

#yield
theorem Lap.strip (b0 : 0 ≤ β) : Lap β f → Strip f fun t w => ∃ y e, |y| ≤ 1 / 80 ∧ 1 ≤ e ∧ e ≤ exp (β / 12800) ∧ ‖w‖ ≤ e * f t ∧
    e * (2 * f t - e * (f (t + y) + f (t + -y)) / 2) ≤ w.re := by
  rintro ⟨Ω, _, μ, X, h⟩
  --> Ω : Type;  w✝ : MeasurableSpace Ω;  μ : Measure Ω;  X : Ω → ℝ
  --> h : ∀ (t : ℝ), Integrable (fun ω => rexp (t * X ω)) μ ∧ f t = rexp (-(β / 2 * t ^ 2)) * mgf X μ t
  choose i e using h
  --> i : ∀ (t : ℝ), Integrable (fun ω => rexp (t * X ω)) μ
  --> e : ∀ (t : ℝ), f t = rexp (-(β / 2 * t ^ 2)) * mgf X μ t
  have u (t) : t ∈ interior (integrableExpSet X μ) := by simp [integrableExpSet, i]
  refine ⟨fun z => .exp (-(β / 2 * z ^ 2)) * complexMGF X μ z, by simp [e, complexMGF_ofReal], fun z p =>
    ⟨by have := (hasDerivAt_complexMGF (u z.re)).differentiableAt; fun_prop, z.im, exp (β / 2 * z.im ^ 2), p, by simp; /-> z : ℂ;  p : |z.im| ≤ 1 / 80  ⊢ 0 ≤ β / 2 * z.im ^ 2 -/ positivity,
      by grw [← sq_abs, p]; simp; linarith, ?_, ?_⟩⟩
  --> z : ℂ;  p : |z.im| ≤ 1 / 80
  --> ⊢ ‖(fun z => Complex.exp (-(↑β / 2 * z ^ 2)) * complexMGF X μ z) z‖ ≤ rexp (β / 2 * z.im ^ 2) * f z.re
  · grw [norm_mul, norm_complexMGF_le_mgf, e, ← mul_assoc, ← exp_add, Complex.norm_exp]
    --> ⊢ rexp (-(↑β / 2 * z ^ 2)).re * mgf X μ z.re ≤ rexp (β / 2 * z.im ^ 2 + -(β / 2 * z.re ^ 2)) * mgf X μ z.re
    exact le_of_eq (by simp [sq]; left; /-> ⊢ -(β / 2 * (z.re * z.re - z.im * z.im)) = β / 2 * (z.im * z.im) + -(β / 2 * (z.re * z.re)) -/ ring)
  --> z : ℂ;  p : |z.im| ≤ 1 / 80
  --> ⊢ rexp (β / 2 * z.im ^ 2) * (2 * f z.re - rexp (β / 2 * z.im ^ 2) * (f (z.re + z.im) + f (z.re + -z.im)) / 2) ≤ ((fun z => Complex.exp (-(↑β / 2 * z ^ 2)) * complexMGF X μ z) z).re
  have j := (integrable_cexp_mul_of_re_mem_interior_integrableExpSet (u z.re)).const_mul (.exp (-(β / 2 * z ^ 2)))
  --> j : Integrable (fun x => Complex.exp (-(↑β / 2 * z ^ 2)) * Complex.exp (z * ↑(X x))) μ
  simp only [e, mgf, complexMGF, ← integral_const_mul (Complex.exp _), ← RCLike.re_to_complex (x := integral _ _), ← integral_re j]
  --> ⊢ rexp (β / 2 * z.im ^ 2) * (2 * (rexp (-(β / 2 * z.re ^ 2)) * ∫ (x : Ω), rexp (z.re * X x) ∂μ) - rexp (β / 2 * z.im ^ 2) * (rexp (-(β / 2 * (z.re + z.im) ^ 2)) * ∫ (x : Ω), rexp ((z.re + z.im) * X x) ∂μ + rexp (-(β / 2 * (z.re + -z.im) ^ 2)) * ∫ (x : Ω), rexp ((z.re + -z.im) * X x) ∂μ) / 2) ≤ ∫ (x : Ω), RCLike.re (Complex.exp (-(↑β / 2 * z ^ 2)) * Complex.exp (z * ↑(X x))) ∂μ
  simp (disch := repeat' first | with_reducible apply i | with_reducible_and_instances apply_rules [Integrable.const_mul, Integrable.div_const, Integrable.fun_add])
    only [← integral_const_mul, ← integral_add, ← integral_div, ← integral_sub]
  --> ⊢ ∫ (a : Ω), rexp (β / 2 * z.im ^ 2) * (2 * (rexp (-(β / 2 * z.re ^ 2)) * rexp (z.re * X a)) - rexp (β / 2 * z.im ^ 2) * (rexp (-(β / 2 * (z.re + z.im) ^ 2)) * rexp ((z.re + z.im) * X a) + … * rexp ((z.re + -z.im) * X a)) / 2) ∂μ ≤ …
  refine integral_mono (by fun_prop) j.re fun ω => ?_
  --> ω : Ω
  --> ⊢ rexp (β / 2 * z.im ^ 2) * (2 * (rexp (-(β / 2 * z.re ^ 2)) * rexp (z.re * X ω)) - rexp (β / 2 * z.im ^ 2) * (rexp (-(β / 2 * (z.re + z.im) ^ 2)) * rexp ((z.re + z.im) * X ω) + … * rexp ((z.re + -z.im) * X ω)) / 2) ≤ RCLike.re (Complex.exp (-(↑β / 2 * z ^ 2)) * Complex.exp (z * ↑(X ω)))
  have k (u) : 2 - cosh u ≤ cos u := by
    have := sum_le_hasSum (.range 2) (fun _ _ => by rw [pow_mul]; positivity) (hasSum_cosh u)
    --> this : ∑ i ∈ Finset.range 2, u ^ (2 * i) / ↑(2 * i).factorial ≤ cosh u
    norm_num [Finset.sum_range_succ] at this; /-> this : 1 + u ^ 2 / 2 ≤ cosh u -/ linarith [one_sub_sq_div_two_le_cos (x := u)]
  simp only [RCLike.re_to_complex, ← Complex.exp_add, Complex.exp_re]
  --> ⊢ … ≤ rexp (-(↑β / 2 * z ^ 2) + z * ↑(X ω)).re * cos (-(↑β / 2 * z ^ 2) + z * ↑(X ω)).im
  grw [← k, cosh_eq]
  --> ⊢ … ≤ … * (2 - (rexp (-(↑β / 2 * z ^ 2) + z * ↑(X ω)).im + rexp (-(-(↑β / 2 * z ^ 2) + z * ↑(X ω)).im)) / 2)
  simp only [mul_sub, mul_add, ← mul_div_assoc, mul_left_comm _ (2 : ℝ), ← exp_add]
  exact le_of_eq (by simp [sq]; ring_nf)

#yield
theorem exp_le_of_le (h : c ≤ 0.6) : exp c ≤ 11 / 6 := by
  grw [h, exp_bound' (n := 4)] <;> norm_num [Finset.sum_range_succ, Nat.factorial]

#yield
theorem Lap.ana (h : Lap β f) (b0 : 0 ≤ β) (b1 : β / 12800 ≤ 0.6) : Ana f (2 * f ·) :=
  (h.strip b0).imp fun t w ⟨_, e, _, p, q, r, _⟩ => by
    --> ⊢ ‖w‖ ≤ (fun x => 2 * f x) t
    have : 0 ≤ f t := by nlinarith [norm_nonneg w]
    nlinarith [exp_le_of_le b1]

#yield
theorem Lap.wedge (h : Lap β f) (b0 : 0 ≤ β) (V0 : 0 ≤ V) (b1 : β / 12800 + V / 80 ≤ 0.6) (f0 : ∀ t, 0 < f t)
    (k : ∀ t y, f (t + y) ≤ exp (V * |y|) * f t) : Wedge f :=
  (h.strip b0).imp fun t w ⟨y, e, y1, p, q, r, s⟩ => by
    --> ⊢ 0 < f t ∧ f t / 6 ≤ w.re ∧ ‖w‖ ≤ 2 * f t
    specialize f0 t
    --> f0 : 0 < f t
    have := exp_le_of_le b1
    --> this : rexp (β / 12800 + V / 80) ≤ 11 / 6
    grw [exp_add, ← q, ← mul_le_mul_iff_left₀ f0] at this
    --> this : e * rexp (V / 80) * f t ≤ 11 / 6 * f t
    grw [k, k, abs_neg, y1, mul_one_div] at s
    --> s : e * (2 * f t - e * (rexp (V / 80) * f t + rexp (V / 80) * f t) / 2) ≤ w.re
    exact ⟨f0, by nlinarith, by nlinarith [exp_le_of_le (c := β / 12800) (by linarith)]⟩

#yield
theorem contour {G : ℂ → ℂ} (h : ∀ z, |z.im| ≤ |c| → DifferentiableAt ℂ G z ∧ ‖G z‖ ≤ V * exp (-(1 / 2) * z.re ^ 2)) :
    ∫ x : ℝ, G x = ∫ x : ℝ, G (x + c * I) := by
  have i {y} (p : |y| ≤ |c|) := intervalIntegral_tendsto_integral (f := fun x => G (x + y * I))
    (((integrable_exp_neg_mul_sq one_half_pos).const_mul V).mono' (continuous_iff_continuousAt.2 fun x =>
      (h _ (by simpa)).1.continuousAt.comp' (by fun_prop)).aestronglyMeasurable (.of_forall fun x => (h _ (by simpa)).2.trans (by simp)))
    tendsto_neg_atTop_atBot tendsto_id
  --> i : ∀ {y : ℝ}, |y| ≤ |c| → Tendsto (fun i => ∫ (x : ℝ) in -i..id i, G (↑x + ↑y * I)) atTop (𝓝 (∫ (x : ℝ), G (↑x + ↑y * I) ∂ℙ))
  have m {y} (p : y ∈ Set.uIcc 0 c) : |y| ≤ |c| := by simpa using Set.abs_sub_left_of_mem_uIcc p
  have v (x : ℝ) := intervalIntegral.norm_integral_le_of_norm_le_const (f := fun y => G (x + y * I)) (C := V * exp (-(1 / 2) * x ^ 2))
    fun y p => (h _ (by simpa using m (Set.uIoc_subset_uIcc p))).2.trans (by simp)
  --> v : ∀ (x : ℝ), ‖∫ (x_1 : ℝ) in 0..c, G (↑x + ↑x_1 * I)‖ ≤ V * rexp (-(1 / 2) * x ^ 2) * |c - 0|
  have := le_of_tendsto_of_tendsto' ((i (y := 0) (by simp)).sub (i le_rfl)).norm
    (((tendsto_rpow_abs_mul_exp_neg_mul_sq_cocompact one_half_pos 0).mono_left atTop_le_cocompact).const_mul (2 * V * |c|)) fun x => by
      --> x : ℝ
      --> ⊢ ‖(∫ (x : ℝ) in -x..id x, G (↑x + ↑0 * I)) - ∫ (x : ℝ) in -x..id x, G (↑x + ↑c * I)‖ ≤ 2 * V * |c| * (|x| ^ 0 * rexp (-(1 / 2) * x ^ 2))
      have e := Complex.integral_boundary_rect_eq_zero_of_differentiableOn G ⟨-x, 0⟩ ⟨x, c⟩ fun z p => (h z (m p.2)).1.differentiableWithinAt
      rw [sub_eq_zero, ← eq_sub_iff_add_eq, ← smul_sub] at e
      grw [id, e, norm_smul, norm_sub_le, v, v]; simp; /-> ⊢ V * rexp (-(2⁻¹ * x ^ 2)) * |c| + V * rexp (-(2⁻¹ * x ^ 2)) * |c| ≤ 2 * V * |c| * rexp (-(2⁻¹ * x ^ 2)) -/ linarith
  --> this : ‖∫ (x : ℝ), G (↑x + ↑0 * I) ∂ℙ - ∫ (x : ℝ), G (↑x + ↑c * I) ∂ℙ‖ ≤ 2 * V * |c| * 0
  simpa [sub_eq_zero] using this

#yield
theorem trapezoid (h : Ana f fun _ => 864) : ∃ s, HasSum (fun n : ℤ => gaussianPDFReal 0 1 (n / 512) / 512 * f (n / 512)) s ∧
    |s - ∫ x, f x ∂gaussianReal 0 1| ≤ 1e-14 := by
  obtain ⟨F, e, h⟩ := h
  --> F : ℂ → ℂ;  e : ∀ (t : ℝ), F ↑t = ↑(f t)
  --> h : ∀ (z : ℂ), |z.im| ≤ 1 / 80 → DifferentiableAt ℂ F z ∧ (fun t w => ‖w‖ ≤ (fun x => 864) t) z.re (F z)
  beta_reduce at h
  --> h : ∀ (z : ℂ), |z.im| ≤ 1 / 80 → DifferentiableAt ℂ F z ∧ ‖F z‖ ≤ 864
  have s2 : 2 ≤ √(2 * π) := le_sqrt_of_sq_le (by linarith [pi_gt_three])
  have pdf (x) : gaussianPDFReal 0 1 x = exp (-(1 / 2) * x ^ 2) / √(2 * π) := by simp [gaussianPDFReal]; /-> ⊢ (√π)⁻¹ * (√2)⁻¹ * rexp (-x ^ 2 / 2) = rexp (-(2⁻¹ * x ^ 2)) / (√2 * √π) -/ ring_nf
  generalize √(2 * π) = r at *
  --> r : ℝ;  s2 : 2 ≤ r;  pdf : ∀ (x : ℝ), gaussianPDFReal 0 1 x = rexp (-(1 / 2) * x ^ 2) / r
  have r0 : 0 < r := by linarith
  let G (n : ℝ) (z : ℂ) := .exp (-(1 / 2) * z ^ 2 - 1024 * π * n * z * I) / r * F z
  have G0 (x : ℝ) : G 0 x = ↑(gaussianPDFReal 0 1 x * f x) := by simp [G, e, pdf]
  have dG (n z) (p) : DifferentiableAt ℂ (G n) z := .mul (by fun_prop) (h z p).1
  have nG (n z) (p : |z.im| ≤ 1 / 80) : ‖G n z‖ ≤ 950 * exp (1024 * π * (n * z.im)) * gaussianPDFReal 0 1 z.re := by
    have : 864 * exp (|z.im| ^ 2 / 2) ≤ 950 := by grw [p, exp_bound_div_one_sub_of_interval] <;> norm_num
    grw [pdf, ← this, norm_mul, (h z p).2]
    --> ⊢ ‖Complex.exp (-(1 / 2) * z ^ 2 - 1024 * ↑π * ↑n * z * I) / ↑r‖ * 864 ≤ 864 * rexp (|z.im| ^ 2 / 2) * rexp (1024 * π * (n * z.im)) * (rexp (-(1 / 2) * z.re ^ 2) / r)
    exact le_of_eq (by simp [Complex.norm_exp, sq, abs_of_pos r0, exp_add, sub_eq_add_neg, mul_add]; /-> ⊢ rexp (2⁻¹ * (z.im * z.im)) * rexp (-(2⁻¹ * (z.re * z.re))) * rexp (1024 * π * n * z.im) / r * 864 = 864 * rexp (z.im * z.im / 2) * rexp (1024 * π * (n * z.im)) * (rexp (-(2⁻¹ * (z.re * z.re))) / r) -/ ring_nf)
  have k (n : ℝ) : ‖∫ x : ℝ, G n x‖ ≤ 950 * exp (-40 * |n|) := by
    obtain ⟨y, p, q⟩ : ∃ y, |y| ≤ 1 / 80 ∧ n * y = -|n| / 80 := by
      obtain e | e := abs_choice n <;> [use -1 / 80; use 1 / 80] <;> norm_num [e] <;> ring
    rw [contour (c := y) (V := 950 * exp (1024 * π * (|n| * |y|)) / r) fun z l =>
      ⟨dG _ _ (l.trans p), by grw [nG _ _ (l.trans p), pdf, le_abs_self (n * _), abs_mul, l]; /-> z : ℂ;  l : |z.im| ≤ |y|  ⊢ 950 * rexp (1024 * π * (|n| * |y|)) * (rexp (-(1 / 2) * z.re ^ 2) / r) ≤ 950 * rexp (1024 * π * (|n| * |y|)) / r * rexp (-(1 / 2) * z.re ^ 2) -/ exact le_of_eq (by ring)⟩]
    --> ⊢ ‖∫ (x : ℝ), G n (↑x + ↑y * I)‖ ≤ 950 * rexp (-40 * |n|)
    grw [norm_integral_le_of_norm_le ((integrable_gaussianPDFReal 0 1).const_mul (950 * exp (1024 * π * (n * y))))
      (.of_forall fun x => (nG _ _ (by simpa using p)).trans (by simp)), integral_const_mul, integral_gaussianPDFReal_eq_one _ one_ne_zero, q]
    --> ⊢ 950 * rexp (1024 * π * (-|n| / 80)) * 1 ≤ 950 * rexp (-40 * |n|)
    simp; /-> ⊢ 1024 * π * (-|n| / 80) ≤ -(40 * |n|) -/ nlinarith only [pi_gt_d2, abs_nonneg n]
  let g (x : ℝ) := G 0 ↑(x / 512) / 512
  have eg (n) : 𝓕 g n = ∫ x : ℝ, G n x := by
    refine smul_right_injective ℂ (r := |(512 : ℝ)|) (by simp) (.trans ?_ (Measure.integral_comp_div _ 512))
    --> ⊢ (fun x => |512| • x) (𝓕 g n) = ∫ (x : ℝ), G n ↑(x / 512)
    simp only [fourier_real_eq_integral_exp_smul, ← integral_smul]
    --> ⊢ ∫ (a : ℝ), |512| • Complex.exp (↑(-2 * π * a * n) * I) • g a = ∫ (x : ℝ), G n ↑(x / 512)
    congr! 2; simp [g, G, sub_eq_add_neg, Complex.exp_add]; /-> ⊢ 512 * (Complex.exp (-(2 * ↑π * ↑x✝ * ↑n * I)) * (Complex.exp (-(2⁻¹ * (↑x✝ / 512) ^ 2)) / ↑r * F (↑x✝ / 512) / 512)) = Complex.exp (-(2⁻¹ * (↑x✝ / 512) ^ 2)) * Complex.exp (-(1024 * ↑π * ↑n * (↑x✝ / 512) * I)) / ↑r * F (↑x✝ / 512) -/ ring_nf
  have l := (hasSum_geometric_of_lt_one (r := 5e-18) (by norm_num) (by norm_num)).mul_left (950 * 5e-18)
  --> l : HasSum (fun i => 950 * 5e-18 * 5e-18 ^ i) (950 * 5e-18 * (1 - 5e-18)⁻¹)
  replace l := HasSum.of_add_one_of_neg_add_one (f := fun n => if n = 0 then 0 else 950 * (5e-18 : ℝ) ^ n.natAbs)
    (l.congr_fun fun n => by norm_cast; simp; ring) (l.congr_fun fun n => by simp only [neg_eq_zero, Int.natAbs_neg]; norm_cast; simp; /-> n : ℕ  ⊢ 950 * 5e-18 ^ (n + 1) = 950 * 5e-18 * 5e-18 ^ n -/ ring)
  --> l : HasSum (fun n => if n = 0 then 0 else 950 * 5e-18 ^ n.natAbs) ((950 * 5e-18 * (1 - 5e-18)⁻¹ + if 0 = 0 then 0 else 950 * 5e-18 ^ Int.natAbs 0) + 950 * 5e-18 * (1 - 5e-18)⁻¹)
  replace k (n : ℤ) : ‖𝓕 g n - if n = 0 then 𝓕 g 0 else 0‖ ≤ if n = 0 then 0 else 950 * (5e-18 : ℝ) ^ n.natAbs := by
    split_ifs with p; /-> p : n = 0  ⊢ ‖𝓕 g ↑n - 𝓕 g 0‖ ≤ 0 -/ · simp [p]
    --> p : ¬n = 0  ⊢ ‖𝓕 g ↑n - 0‖ ≤ 950 * 5e-18 ^ n.natAbs
    grw [eg, sub_zero, k, show -40 * |(n : ℝ)| = (40 * n.natAbs : ℕ) * -1 by simp, exp_nat_mul, pow_mul, exp_neg_one_lt_d9.le]
    --> ⊢ 950 * (0.3678794412 ^ 40) ^ n.natAbs ≤ 950 * 5e-18 ^ n.natAbs
    gcongr _ * ?_ ^ _; /-> ⊢ 0.3678794412 ^ 40 ≤ 5e-18 -/ norm_num
  have s := (l.summable.of_norm_bounded k).hasSum
  --> s : HasSum (fun i => 𝓕 g ↑i - if i = 0 then 𝓕 g 0 else 0) (∑' (b : ℤ), (𝓕 g ↑b - if b = 0 then 𝓕 g 0 else 0))
  have t := s.add (hasSum_ite_eq 0 (𝓕 g 0))
  --> t : HasSum (fun b => (𝓕 g ↑b - if b = 0 then 𝓕 g 0 else 0) + if b = 0 then 𝓕 g 0 else 0) (∑' (b : ℤ), (𝓕 g ↑b - if b = 0 then 𝓕 g 0 else 0) + 𝓕 g 0)
  simp only [sub_add_cancel] at t
  --> t : HasSum (fun b => 𝓕 g ↑b) (∑' (b : ℤ), (𝓕 g ↑b - if b = 0 then 𝓕 g 0 else 0) + 𝓕 g 0)
  have o : g =O[cocompact ℝ] (|·| ^ (-2 : ℝ)) := .trans (.of_bound (950 / 512 / r) <| .of_forall fun x => by
    --> x : ℝ  ⊢ ‖g x‖ ≤ 950 / 512 / r * ‖Complex.exp (-524288⁻¹ * ↑x ^ 2)‖
    grw [norm_div, nG _ _ (by simp), pdf]; /-> ⊢ 950 * rexp (1024 * π * (0 * (↑(x / 512)).im)) * (rexp (-(1 / 2) * (↑(x / 512)).re ^ 2) / r) / ‖512‖ ≤ … -/ exact le_of_eq (by simp [Complex.norm_exp, sq]; /-> ⊢ 950 * (rexp (-(2⁻¹ * (x / 512 * (x / 512)))) / r) / 512 = 950 / 512 / r * rexp (-(524288⁻¹ * (x * x))) -/ ring_nf))
    (isLittleO_exp_neg_mul_sq_cocompact (a := 524288⁻¹) (by simp) _).isBigO
  have p := tsum_eq_tsum_fourier_of_rpow_decay_of_summable (f := g) (continuous_iff_continuousAt.2 fun x =>
    ((dG _ _ (by simp)).continuousAt.comp' (by fun_prop)).div_const _) one_lt_two o t.summable 0
  --> p : ∑' (n : ℤ), g (0 + ↑n) = ∑' (n : ℤ), 𝓕 g ↑n * (fourier n) ↑0
  simp only [zero_add, AddCircle.coe_zero, fourier_eval_zero, mul_one, t.tsum_eq] at p
  --> p : ∑' (n : ℤ), g ↑n = ∑' (b : ℤ), (𝓕 g ↑b - if b = 0 then 𝓕 g 0 else 0) + 𝓕 g 0
  refine ⟨(∑' n : ℤ, g n).re, (Complex.hasSum_re (summable_of_isBigO (summable_abs_int_rpow one_lt_two)
    (o.comp_tendsto Int.tendsto_coe_cofinite)).hasSum).congr_fun fun n => ?_, ?_⟩
  --> n : ℤ  ⊢ gaussianPDFReal 0 1 (↑n / 512) / 512 * f (↑n / 512) = ((g ∘ Int.cast) n).re
  · simp [g, G0, -Complex.ofReal_div, div_mul_eq_mul_div]
  --> ⊢ |(∑' (n : ℤ), g ↑n).re - ∫ (x : ℝ), f x ∂gaussianReal 0 1| ≤ 1e-14
  · refine le_of_eq_of_le ?_ ((Complex.abs_re_le_norm _).trans ((s.norm_le_of_bounded l k).trans (by norm_num)))
    --> ⊢ … = |(∑' (b : ℤ), (𝓕 g ↑b - if b = 0 then 𝓕 g 0 else 0)).re|
    simp only [p, eg 0, G0, integral_complex_ofReal]
    --> ⊢ |(∑' (b : ℤ), (𝓕 g ↑b - if b = 0 then ↑(∫ (x : ℝ), gaussianPDFReal 0 1 x * f x) else 0) + ↑(∫ (x : ℝ), gaussianPDFReal 0 1 x * f x)).re - ∫ (x : ℝ), f x ∂gaussianReal 0 1| = |(∑' (b : ℤ), (𝓕 g ↑b - if b = 0 then ↑(∫ (x : ℝ), gaussianPDFReal 0 1 x * f x) else 0)).re|
    simp [integral_gaussianReal_eq_integral_smul]

-- Left out here: 30 repetitive declarations (nat, const, randint, …, le).
end Up
namespace Up
open MeasureTheory ProbabilityTheory Finset Chance HR Tr.Ub
open Function (update)

theorem sum_steps {c : ℕ → ℕ} {F f : ℕ → ℝ} {n} (c0 : c 0 = 0) (m : ∀ i < n, c i ≤ c (i + 1))
    (h : ∀ i < n, ∀ x, c i ≤ x → x < c (i + 1) → F x = f i) : ∑ x ∈ range (c n), F x = ∑ i ∈ range n, (c (i + 1) - c i : ℕ) * f i := by
  induction n with
  --> m : ∀ i < 0, c i ≤ c (i + 1);  h : ∀ i < 0, ∀ (x : ℕ), c i ≤ x → x < c (i + 1) → F x = f i
  --> ⊢ ∑ x ∈ range (c 0), F x = ∑ i ∈ range 0, ↑(c (i + 1) - c i) * f i
  | zero => simp [c0]
  | succ n ih =>
    --> ih : (∀ i < n, c i ≤ c (i + 1)) → (∀ i < n, ∀ (x : ℕ), c i ≤ x → x < c (i + 1) → F x = f i) → ∑ x ∈ range (c n), F x = ∑ i ∈ range n, ↑(c (i + 1) - c i) * f i
    --> m : ∀ i < n + 1, c i ≤ c (i + 1);  h : ∀ i < n + 1, ∀ (x : ℕ), c i ≤ x → x < c (i + 1) → F x = f i
    --> ⊢ ∑ x ∈ range (c (n + 1)), F x = ∑ i ∈ range (n + 1), ↑(c (i + 1) - c i) * f i
    rw [Nat.forall_lt_succ_right] at m h
    --> m : (∀ m < n, c m ≤ c (m + 1)) ∧ c n ≤ c (n + 1)
    --> h : (∀ m < n, ∀ (x : ℕ), c m ≤ x → x < c (m + 1) → F x = f m) ∧ ∀ (x : ℕ), c n ≤ x → x < c (n + 1) → F x = f n
    rw [← sum_range_add_sum_Ico _ m.2, ih m.1 h.1, sum_range_succ, sum_eq_card_nsmul (s := Ico _ _) (b := f n) (by simpa using h.2)]; /-> ⊢ ∑ i ∈ range n, ↑(c (i + 1) - c i) * f i + #(Ico (c n) (c (n + 1))) • f n = ∑ x ∈ range n, ↑(c (x + 1) - c x) * f x + ↑(c (n + 1) - c n) * f n -/ simp

#yield
theorem sum_perm (f : ℕ → ℝ) {π : ℕ → ℕ} {n} (h : ∀ v < n, π v < n ∧ ∀ w < n, π v = π w → v = w) : ∑ v ∈ range n, f (π v) = ∑ v ∈ range n, f v := by
  have i : Set.InjOn π (range n) := by intro; /-> ⊢ x₁✝ ∈ ↑(range n) → ∀ ⦃x₂ : ℕ⦄, x₂ ∈ ↑(range n) → π x₁✝ = π x₂ → x₁✝ = x₂ -/ grind
  rw [← sum_image i, eq_of_subset_of_card_le (by grind) (card_image_of_injOn i).ge]

#yield
theorem sum_blocks {α : Type} [AddCommMonoid α] (f : ℕ → α) (m n) : ∑ x ∈ range (m * n), f x = ∑ v ∈ range n, ∑ r ∈ range m, f (m * v + r) := by
  induction n <;> simp [mul_add, sum_range_add, *]

#yield
theorem count_lt (n g) : ∑ b ∈ range n, (if g ≤ b then 0 else 1) = min n g := by induction n <;> grind [sum_range_succ, sum_range_zero]

#yield
def Die (D : ℕ → ℕ → ℝ) : Prop := ∀ f, (∀ t, |f t| ≤ 1) → Ana f (fun _ => 864) →
  ∑ v ∈ range 65536, ∑ r ∈ range (2 ^ 47), f (D v r) ≤ 2 ^ 63 * (∫ x, f x ∂gaussianReal 0 1 + 2.4e-14)

theorem Die.mk {D : ℕ → ℕ → ℝ} {p : ℕ → ℝ} {n} (h : ∑ a ∈ range n, |p a - gaussianPDFReal 0 1 ((a - 4096) / 512) / 512| ≤ 2e-15)
    (e : ∀ f : ℝ → ℝ, ∑ v ∈ range 65536, ∑ r ∈ range (2 ^ 47), f (D v r) = 2 ^ 63 * ∑ a ∈ range n, p a * f ((a - 4096) / 512)) : Die D := by
  intro f f1 a
  --> f : ℝ → ℝ;  f1 : ∀ (t : ℝ), |f t| ≤ 1;  a : Ana f fun x => 864
  --> ⊢ ∑ v ∈ range 65536, ∑ r ∈ range (2 ^ 47), f (D v r) ≤ 2 ^ 63 * (∫ (x : ℝ), f x ∂gaussianReal 0 1 + 24e-15)
  obtain ⟨s, hs, k⟩ := trapezoid a
  --> s : ℝ;  hs : HasSum (fun n => gaussianPDFReal 0 1 (↑n / 512) / 512 * f (↑n / 512)) s
  --> k : |s - ∫ (x : ℝ), f x ∂gaussianReal 0 1| ≤ 1e-14
  obtain ⟨t, ht, l⟩ := trapezoid (.const (c := 1) (by simp))
  --> t : ℝ;  ht : HasSum (fun n => gaussianPDFReal 0 1 (↑n / 512) / 512 * 1) t
  --> l : |t - ∫ (x : ℝ), 1 ∂gaussianReal 0 1| ≤ 1e-14
  have p1 := e fun _ => 1
  --> p1 : ∑ v ∈ range 65536, ∑ r ∈ range (2 ^ 47), 1 = 2 ^ 63 * ∑ a ∈ range n, p a * 1
  have c := (sum_le_hasSum ((range n).image fun a : ℕ => (a - 4096 : ℤ)) · (hs.add ht)) fun i _ => by
    --> i : ℤ;  x✝ : i ∉ image (fun a => ↑a - 4096) (range n)
    --> ⊢ 0 ≤ gaussianPDFReal 0 1 (↑i / 512) / 512 * f (↑i / 512) + gaussianPDFReal 0 1 (↑i / 512) / 512 * 1
    nlinarith only [neg_le_of_abs_le (f1 (i / 512)), gaussianPDFReal_nonneg 0 1 (i / 512)]
  --> c : ∑ i ∈ image (fun a => ↑a - 4096) (range n), (gaussianPDFReal 0 1 (↑i / 512) / 512 * f (↑i / 512) + gaussianPDFReal 0 1 (↑i / 512) / 512 * 1) ≤ s + t
  rw [sum_image (by simp [Set.InjOn])] at c
  --> c : ∑ x ∈ range n, (gaussianPDFReal 0 1 (↑(↑x - 4096) / 512) / 512 * f (↑(↑x - 4096) / 512) + gaussianPDFReal 0 1 (↑(↑x - 4096) / 512) / 512 * 1) ≤ s + t
  have d := sum_le_sum (s := range n) fun a _ => (le_abs_self _).trans <| norm_mul_le_of_le (a₁ := p a - gaussianPDFReal 0 1 ((a - 4096) / 512) / 512)
    le_rfl (norm_add_le_of_le (f1 ((a - 4096) / 512)) norm_one.le)
  --> d : ∑ i ∈ range n, (p i - gaussianPDFReal 0 1 ((↑i - 4096) / 512) / 512) * (f ((↑i - 4096) / 512) + 1) ≤ ∑ i ∈ range n, ‖p i - gaussianPDFReal 0 1 ((↑i - 4096) / 512) / 512‖ * (1 + 1)
  rw [e]; gcongr
  --> ⊢ ∑ a ∈ range n, p a * f ((↑a - 4096) / 512) ≤ ∫ (x : ℝ), f x ∂gaussianReal 0 1 + 24e-15
  rw [sum_const, sum_const, card_range, card_range, nsmul_eq_mul, nsmul_eq_mul] at p1
  --> p1 : ↑65536 * (↑(2 ^ 47) * 1) = 2 ^ 63 * ∑ a ∈ range n, p a * 1
  push_cast [Real.norm_eq_abs, ← sum_mul, mul_add_one, sub_mul, sum_add_distrib, sum_sub_distrib] at c d p1
  --> c : ∑ x ∈ range n, gaussianPDFReal 0 1 ((↑x - 4096) / 512) / 512 * f ((↑x - 4096) / 512) + (∑ i ∈ range n, gaussianPDFReal 0 1 ((↑i - 4096) / 512) / 512) * 1 ≤ s + t
  --> d : ∑ x ∈ range n, p x * f ((↑x - 4096) / 512) - ∑ x ∈ range n, gaussianPDFReal 0 1 ((↑x - 4096) / 512) / 512 * f ((↑x - 4096) / 512) + (∑ x ∈ range n, p x - ∑ x ∈ range n, gaussianPDFReal 0 1 ((↑x - 4096) / 512) / 512) ≤ (∑ i ∈ range n, |…|) * 1 + ∑ i ∈ range n, |p i - gaussianPDFReal 0 1 ((↑i - 4096) / 512) / 512|
  --> p1 : 65536 * (140737488355328 * 1) = 2 ^ 63 * ((∑ i ∈ range n, p i) * 1)
  simp at l
  --> l : |t - 1| ≤ 1e-14
  linarith [le_of_abs_le k, le_of_abs_le l]

#yield
variable {ι : Type} [Fintype ι] [DecidableEq ι] {F : (ι → ℝ) → ℝ} {σ : ι → ℕ}

theorem integrable_unit {Ω : Type} [MeasurableSpace Ω] {μ : Measure Ω} [IsFiniteMeasure μ] {f : Ω → ℝ} (h : ∀ x, |f x| ≤ 1)
    (m : Measurable f := by fun_prop) : Integrable f μ := .of_bound m.aestronglyMeasurable 1 (.of_forall h)

#yield
theorem abs_integral_unit {Ω : Type} [MeasurableSpace Ω] {μ : Measure Ω} [IsProbabilityMeasure μ] {f : Ω → ℝ} (h : ∀ x, |f x| ≤ 1) : |∫ x, f x ∂μ| ≤ 1 :=
  (norm_integral_le_of_norm_le_const (G := ℝ) (.of_forall h)).trans (by simp)

#yield
theorem law_update (a : ι) : MeasurePreserving (fun p => update p.1 a p.2) ((gauss ι).prod (gaussianReal 0 1)) (gauss ι) := by
  refine ⟨measurable_update', (Measure.pi_eq fun s m => ?_).symm⟩
  --> s : ι → Set ℝ;  m : ∀ (i : ι), MeasurableSet (s i)
  --> ⊢ (Measure.map (fun p => update p.1 a p.2) ((gauss ι).prod (gaussianReal 0 1))) (Set.univ.pi s) = ∏ i, (gaussianReal 0 1) (s i)
  rw [Measure.map_apply measurable_update' (.univ_pi m), show _ ⁻¹' _ = Set.univ.pi (update s a .univ) ×ˢ s a by ext; simp; /-> x✝ : (ι → ℝ) × ℝ  ⊢ (∀ (i : ι), update x✝.1 a x✝.2 i ∈ s i) ↔ (∀ (i : ι), x✝.1 i ∈ update s a Set.univ i) ∧ x✝.2 ∈ s a -/ grind,
    Measure.prod_prod, Measure.pi_pi, ← prod_erase (a := a) _ (by simp), ← prod_erase_mul _ _ (mem_univ a)]
  --> ⊢ (∏ x ∈ univ.erase a, (gaussianReal 0 1) (update s a Set.univ x)) * (gaussianReal 0 1) (s a) = (∏ x ∈ univ.erase a, (gaussianReal 0 1) (s x)) * (gaussianReal 0 1) (s a)
  congr! 3 with i p; /-> i : ι;  p : i ∈ univ.erase a  ⊢ update s a Set.univ i = s i -/ simp [ne_of_mem_erase p]

#yield
def hybrid (F : (ι → ℝ) → ℝ) (σ : ι → ℕ) (t : ℕ) (x : ℕ → ℝ) : ℝ := ∫ z, F (fun a => if σ a < t then x (σ a) else z a) ∂gauss ι

theorem hybrid_congr {t x y} (h : ∀ s < t, x s = y s) : hybrid F σ t x = hybrid F σ t y := by simp +contextual only [hybrid, h]

#yield
@[fun_prop] theorem measurable_if {α β : Type} [MeasurableSpace α] [MeasurableSpace β] {p : Prop} [Decidable p] {f g : α → β} (h : Measurable f)
    (k : Measurable g) : Measurable fun x => if p then f x else g x := by split_ifs <;> assumption

#yield
theorem Smooth.swap (h : Smooth F) (inj : σ.Injective) {D} (hD : Die D) (t x) :
    ∑ v ∈ range 65536, ∑ r ∈ range (2 ^ 47), hybrid F σ (t + 1) (update x t (D v r)) ≤ 2 ^ 63 * (hybrid F σ t x + 2.4e-14) := by
  by_cases! c : ∀ a, σ a ≠ t
  --> c : ∀ (a : ι), σ a ≠ t
  · have e (y) : hybrid F σ (t + 1) (update x t y) = hybrid F σ t x := by simp [hybrid, c, le_iff_lt_or_eq]
    have b : |hybrid F σ t x| ≤ 1 := abs_integral_unit fun _ => h.2 _
    simpa only [e, integral_const, probReal_univ, one_smul] using hD _ (fun _ => b) (.const (b.trans (by simp)))
  --> c : ∃ a, σ a = t
  obtain ⟨a, rfl⟩ := c
  --> a : ι
  --> ⊢ ∑ v ∈ range 65536, ∑ r ∈ range (2 ^ 47), hybrid F σ (σ a + 1) (update x (σ a) (D v r)) ≤ 2 ^ 63 * (hybrid F σ (σ a) x + 24e-15)
  have m := h.1
  --> m : Measurable F
  let G (z : ι → ℝ) := F fun b => if σ b < σ a then x (σ b) else z b
  have e (y) : hybrid F σ (σ a + 1) (update x (σ a) y) = ∫ z, G (update z a y) ∂gauss ι := by unfold hybrid G; congr! 4; /-> x✝¹ : ι → ℝ  ⊢ (if σ x✝ < σ a + 1 then update x (σ a) y (σ x✝) else x✝¹ x✝) = if σ x✝ < σ a then x (σ x✝) else update x✝¹ a y x✝ -/ grind
  have i : Integrable G (gauss ι) := integrable_unit fun _ => h.2 _
  have j := (law_update a).integrable_comp_of_integrable i
  --> j : Integrable (G ∘ fun p => update p.1 a p.2) ((gauss ι).prod (gaussianReal 0 1))
  have k z := hD (G <| update z a ·) (fun _ => h.2 _) <|
    (h.3 (fun b => if σ b < σ a then x (σ b) else z b) a).mono (fun _ => congrArg F (by clear * -; grind)) fun _ => le_rfl
  --> k : ∀ (z : ι → ℝ), ∑ v ∈ range 65536, ∑ r ∈ range (2 ^ 47), G (update z a (D v r)) ≤ 2 ^ 63 * (∫ (x : ℝ), G (update z a x) ∂gaussianReal 0 1 + 24e-15)
  generalize range 65536 = V, range (2 ^ 47) = R at k ⊢
  --> V R : Finset ℕ;  k : ∀ (z : ι → ℝ), ∑ v ∈ V, ∑ r ∈ R, G (update z a (D v r)) ≤ …
  --> ⊢ ∑ v ∈ V, ∑ r ∈ R, hybrid F σ (σ a + 1) (update x (σ a) (D v r)) ≤ 2 ^ 63 * (hybrid F σ (σ a) x + 24e-15)
  simp only [e, ← sum_product'] at k ⊢
  --> k : ∀ (z : ι → ℝ), ∑ x ∈ V ×ˢ R, G (update z a (D x.1 x.2)) ≤ …
  --> ⊢ ∑ x ∈ V ×ˢ R, ∫ (z : ι → ℝ), G (update z a (D x.1 x.2)) ∂gauss ι ≤ 2 ^ 63 * (hybrid F σ (σ a) x + 24e-15)
  have l (y) : Integrable (G <| update · a y) (gauss ι) := integrable_unit (fun _ => h.2 _) (by simp only [G, Function.update_apply]; /-> y : ℝ  ⊢ Measurable fun x_1 => F fun b => if σ b < σ a then x (σ b) else if b = a then y else x_1 b -/ fun_prop)
  rw [← integral_finsetSum _ fun _ _ => l _, hybrid, ← integral_comp (law_update a) i.1]
  --> ⊢ ∫ (a_1 : ι → ℝ), ∑ i ∈ V ×ˢ R, G (update a_1 a (D i.1 i.2)) ∂gauss ι ≤ 2 ^ 63 * (∫ (x : (ι → ℝ) × ℝ), G (update x.1 a x.2) ∂(gauss ι).prod (gaussianReal 0 1) + 24e-15)
  refine (integral_mono (integrable_finsetSum _ fun _ _ => l _) ((j.integral_prod_left.fun_add (integrable_const _)).const_mul _) k).trans_eq ?_
  --> ⊢ ∫ (x : ι → ℝ), 2 ^ 63 * (∫ (y : ℝ), (G ∘ fun p => update p.1 a p.2) (x, y) ∂gaussianReal 0 1 + 24e-15) ∂gauss ι = …
  rw [integral_const_mul, integral_add j.integral_prod_left (integrable_const _), ← integral_prod _ j]; /-> ⊢ 2 ^ 63 * (∫ (z : (ι → ℝ) × ℝ), (G ∘ fun p => update p.1 a p.2) z ∂(gauss ι).prod (gaussianReal 0 1) + ∫ (a : ι → ℝ), 24e-15 ∂gauss ι) = … -/ simp

#yield
def rolls (d : Draw) (j : ℕ) : ℕ := randint d j (if j % 5 = 1 then 2 ^ 64 - 1 else 2 ^ 47)

def faces (D : ℕ → ℕ → ℕ → ℝ) (R : ℕ → ℕ) (s : ℕ) : ℝ := D s (lane (fun i => R (5 * i + 1)) s) (R (5 * (s / 4) + (s % 4 + 2)))

theorem integral_rolls {f : (ℕ → ℕ) → ℝ} (m : Measurable f) (h : ∀ R, |f R| ≤ 1) (j) {N} (e : (if j % 5 = 1 then 2 ^ 64 - 1 else 2 ^ 47) = N) :
    ∑ r ∈ range N, ∫ d, f (update (rolls d) j r) ∂law = N * ∫ d, f (rolls d) ∂law := by
  have N0 : 0 < N := by grind
  have k (d d') : rolls (mix (isNum j) d d') = update (rolls d) j (randint d' j N) := by ext; simp only [rolls, randint_isNum, Function.update_apply]; /-> ⊢ (if x✝ = j then randint d' x✝ (if x✝ % 5 = 1 then 2 ^ 64 - 1 else 2 ^ 47) else randint d x✝ (if x✝ % 5 = 1 then 2 ^ 64 - 1 else 2 ^ 47)) = if x✝ = j then randint d' j N else randint d x✝ (if x✝ % 5 = 1 then 2 ^ 64 - 1 else 2 ^ 47) -/ grind
  have : Measurable rolls := by unfold rolls; /-> ⊢ Measurable fun d j => randint d j (if j % 5 = 1 then 2 ^ 64 - 1 else 2 ^ 47) -/ fun_prop
  rw [integral_mix (isNum j) (integrable_unit fun _ => h _), ← integral_finsetSum _ fun _ _ => integrable_unit fun _ => h _]
  --> ⊢ ∫ (a : Draw), ∑ i ∈ range N, f (update (rolls a) j i) ∂law = ↑N * ∫ (d : Draw), ∫ (e : Draw), f (rolls (mix (isNum j) d e)) ∂law ∂law
  simp only [k, fun d => integral_randint (f <| update (rolls d) j ·) j N0, integral_div]; /-> ⊢ … = ↑N * ((∫ (a : Draw), ∑ v ∈ range N, f (update (rolls a) j v) ∂law) / ↑N) -/ field_simp

#yield
theorem Smooth.lindeberg (h : Smooth F) (inj : σ.Injective) {D} (hD : ∀ s, Die (D s)) (n) {f : Draw → ℝ} (hf : Integrable f law)
    (le : ∀ d z, (∀ a, σ a < 4 * n → z a = faces D (rolls d) (σ a)) → f d ≤ F z) : ∫ d, f d ∂law ≤ ∫ z, F z ∂gauss ι + 1e-13 * n := by
  obtain ⟨Ψ, e⟩ : ∃ Ψ : ℕ → _ → ℝ, Ψ = fun t R => hybrid F σ t (faces D R) := ⟨_, rfl⟩
  --> Ψ : ℕ → (ℕ → ℕ) → ℝ;  e : Ψ = fun t R => hybrid F σ t (faces D R)
  have b (t R) : |Ψ t R| ≤ 1 := e ▸ abs_integral_unit fun _ => h.2 _
  have mr : Measurable rolls := by unfold rolls; fun_prop
  have m (t) : Measurable (Ψ t) := by
    have (s : ℕ) : Measurable (faces D · s) :=
      (measurable_of_countable fun p : ℕ × ℕ => D s (lane (fun _ => p.1) s) p.2).comp (f := fun R : ℕ → ℕ => (R _, R _)) (by fun_prop)
    have := h.1
    --> this : Measurable F
    rw [e]; /-> ⊢ Measurable ((fun t R => hybrid F σ t (faces D R)) t) -/ exact (StronglyMeasurable.integral_prod_right (Measurable.stronglyMeasurable (by fun_prop))).measurable
  refine (integral_mono (g := fun d => Ψ (4 * n) (rolls d)) hf (integrable_unit fun _ => b _ _) fun d => ?_).trans ?_
  --> d : Draw  ⊢ f d ≤ (fun d => Ψ (4 * n) (rolls d)) d
  · have := h.1
    --> this : Measurable F
    exact e ▸ le_trans (by simp) (integral_mono (integrable_const (f d)) (integrable_unit fun _ => h.2 _) fun z => le d _ fun _ => (if_pos ·))
  --> ⊢ ∫ (x : Draw), Ψ (4 * n) (rolls x) ∂law ≤ ∫ (z : ι → ℝ), F z ∂gauss ι + 1e-13 * ↑n
  clear le hf
  induction n with
  --> ⊢ ∫ (x : Draw), Ψ (4 * 0) (rolls x) ∂law ≤ ∫ (z : ι → ℝ), F z ∂gauss ι + 1e-13 * ↑0
  | zero => simp [e, hybrid]
  | succ n ih =>
    --> ih : ∫ (x : Draw), Ψ (4 * n) (rolls x) ∂law ≤ ∫ (z : ι → ℝ), F z ∂gauss ι + 1e-13 * ↑n
    --> ⊢ ∫ (x : Draw), Ψ (4 * (n + 1)) (rolls x) ∂law ≤ ∫ (z : ι → ℝ), F z ∂gauss ι + 1e-13 * ↑(n + 1)
    have k (t) (t4 : t ≤ 4) : ∑ w ∈ range (65536 ^ t), ∫ d, Ψ (4 * n + t) (update (rolls d) (5 * n + 1) w) ∂law ≤
        65536 ^ t * (∫ d, Ψ (4 * n) (rolls d) ∂law + t * 2.4e-14) := by
      induction t with
      --> t4 : 0 ≤ 4
      --> ⊢ ∑ w ∈ range (65536 ^ 0), ∫ (d : Draw), Ψ (4 * n + 0) (update (rolls d) (5 * n + 1) w) ∂law ≤ 65536 ^ 0 * (… + ↑0 * 24e-15)
      | zero => simp [e]; refine le_of_eq ?_; congr! 2; /-> x✝ : Draw  ⊢ hybrid F σ (4 * n) (faces D (update (rolls x✝) (5 * n + 1) 0)) = hybrid F σ (4 * n) (faces D (rolls x✝)) -/ exact hybrid_congr fun s _ => by simp (disch := omega) only [faces, lane, Function.update_of_ne]
      | succ t ih =>
        --> ih : t ≤ 4 → ∑ w ∈ range (65536 ^ t), ∫ (d : Draw), Ψ (4 * n + t) (update (rolls d) (5 * n + 1) w) ∂law ≤ 65536 ^ t * (∫ (d : Draw), Ψ (4 * n) (rolls d) ∂law + ↑t * 24e-15)
        --> t4 : t + 1 ≤ 4
        --> ⊢ ∑ w ∈ range (65536 ^ (t + 1)), ∫ (d : Draw), Ψ (4 * n + (t + 1)) (update (rolls d) (5 * n + 1) w) ∂law ≤ 65536 ^ (t + 1) * (… + ↑(t + 1) * 24e-15)
        grw [pow_succ, sum_blocks, sum_comm, sum_le_sum (g := fun w => 65536 * (∫ d, Ψ (4 * n + t) (update (rolls d) (5 * n + 1) w) ∂law + 2.4e-14)),
          ← mul_sum, sum_add_distrib, ih (by omega)]
        --> ⊢ 65536 * (65536 ^ t * (… + ↑t * 24e-15) + ∑ x ∈ range (65536 ^ t), 24e-15) ≤ 65536 ^ (t + 1) * (∫ (d : Draw), Ψ (4 * n) (rolls d) ∂law + ↑(t + 1) * 24e-15)
        · exact le_of_eq (by simp; /-> ⊢ 65536 * (… + 65536 ^ t * 24e-15) = 65536 ^ (t + 1) * (… + (↑t + 1) * 24e-15) -/ ring)
        --> ⊢ ∀ i ∈ range (65536 ^ t), ∑ x ∈ range 65536, ∫ (d : Draw), Ψ (4 * n + (t + 1)) (update (rolls d) (5 * n + 1) (65536 ^ t * x + i)) ∂law ≤ 65536 * (∫ (d : Draw), Ψ (4 * n + t) (update (rolls d) (5 * n + 1) i) ∂law + 24e-15)
        intro w hw
        --> w : ℕ;  hw : w ∈ range (65536 ^ t)
        --> ⊢ ∑ x ∈ range 65536, ∫ (d : Draw), Ψ (4 * n + (t + 1)) (update (rolls d) (5 * n + 1) (65536 ^ t * x + w)) ∂law ≤ 65536 * (∫ (d : Draw), Ψ (4 * n + t) (update (rolls d) (5 * n + 1) w) ∂law + 24e-15)
        have k (R v r) (hv : v ∈ range 65536) : hybrid F σ (4 * n + t + 1) (update (faces D (update R (5 * n + 1) w)) (4 * n + t) (D (4 * n + t) v r)) =
            Ψ (4 * n + (t + 1)) (update (update R (5 * n + (t + 2)) r) (5 * n + 1) (65536 ^ t * v + w)) := by
          refine e ▸ hybrid_congr fun s hs => ?_
          --> s : ℕ;  hs : s < 4 * n + t + 1
          --> ⊢ update (faces D (update R (5 * n + 1) w)) (4 * n + t) (D (4 * n + t) v r) s = faces D … s
          rw [mem_range] at hv hw
          --> hw : w < 65536 ^ t;  hv : v < 65536
          clear * - hv hw hs t4
          obtain c | c := lt_or_ge s (4 * n)
          --> c : s < 4 * n
          · simp (disch := omega) only [faces, lane, Function.update_of_ne]
          --> c : 4 * n ≤ s
          obtain ⟨s, rfl⟩ := c.dest
          --> hs : 4 * n + s < 4 * n + t + 1;  c : 4 * n ≤ 4 * n + s
          --> ⊢ update (faces D (update R (5 * n + 1) w)) (4 * n + t) (D (4 * n + t) v r) (4 * n + s) = faces D … (4 * n + s)
          replace hs : s ≤ t := by omega
          replace t4 : t < 4 := t4
          interval_cases t <;> interval_cases s <;> simp [faces, lane, bits, Nat.mul_add_div] <;> congr 1 <;> omega
        have l d := (sum_congr rfl fun v hv => sum_congr rfl fun r _ => k (rolls d) v r hv).ge.trans (h.swap inj (hD _) _ _)
        --> l : ∀ (d : Draw), ∑ v ∈ range 65536, ∑ r ∈ range (2 ^ 47), Ψ (4 * n + (t + 1)) (update (update (rolls d) (5 * n + (t + 2)) r) (5 * n + 1) (65536 ^ t * v + w)) ≤ 2 ^ 63 * (hybrid F σ (4 * n + t) (faces D (update (rolls d) (5 * n + 1) w)) + 24e-15)
        simp only [← congrFun₂ e] at l
        --> l : ∀ (d : Draw), … ≤ 2 ^ 63 * (Ψ (4 * n + t) (update (rolls d) (5 * n + 1) w) + 24e-15)
        have s w := integral_rolls (f := fun R => Ψ (4 * n + (t + 1)) (update R (5 * n + 1) w)) (by fun_prop) (fun _ => b _ _) (5 * n + (t + 2)) (if_neg (by omega))
        --> s : ∀ (w : ℕ), ∑ r ∈ range (2 ^ 47), ∫ (d : Draw), Ψ (4 * n + (t + 1)) (update (update (rolls d) (5 * n + (t + 2)) r) (5 * n + 1) w) ∂law = ↑(2 ^ 47) * ∫ (d : Draw), Ψ (4 * n + (t + 1)) (update (rolls d) (5 * n + 1) w) ∂law
        generalize range 65536 = V, range (2 ^ 47) = R at l s ⊢
        --> V R : Finset ℕ;  l : ∀ (d : Draw), ∑ v ∈ V, ∑ r ∈ R, … ≤ …;  s : ∀ (w : ℕ), ∑ r ∈ R, … = …
        --> ⊢ ∑ x ∈ V, … ≤ …
        refine le_of_mul_le_mul_left (a := ((2 ^ 47 : ℕ) : ℝ)) ?_ (by simp)
        --> ⊢ ↑(2 ^ 47) * … ≤ ↑(2 ^ 47) * (65536 * …)
        simp only [mul_sum, ← s, ← sum_product'] at l ⊢
        --> l : ∀ (d : Draw), ∑ x ∈ V ×ˢ R, Ψ (4 * n + (t + 1)) (update (update (rolls d) (5 * n + (t + 2)) x.2) (5 * n + 1) (65536 ^ t * x.1 + w)) ≤ …
        --> ⊢ ∑ x ∈ V ×ˢ R, ∫ (d : Draw), Ψ (4 * n + (t + 1)) (update (update (rolls d) (5 * n + (t + 2)) x.2) (5 * n + 1) (65536 ^ t * x.1 + w)) ∂law ≤ …
        rw [← integral_finsetSum _ fun _ _ => integrable_unit fun _ => b _ _]
        --> ⊢ ∫ (a : Draw), ∑ i ∈ V ×ˢ R, Ψ (4 * n + (t + 1)) (update (update (rolls a) (5 * n + (t + 2)) i.2) (5 * n + 1) (65536 ^ t * i.1 + w)) ∂law ≤ …
        refine (integral_mono (integrable_finsetSum _ fun _ _ => integrable_unit fun _ => b _ _)
          (((integrable_unit fun _ => b _ _).fun_add (integrable_const _)).const_mul _) l).trans_eq ?_
        --> ⊢ ∫ (x : Draw), 2 ^ 63 * (Ψ (4 * n + t) (update (rolls x) (5 * n + 1) w) + 24e-15) ∂law = …
        rw [integral_const_mul, integral_add (by exact integrable_unit fun _ => b _ _) (integrable_const _)]; simp; /-> ⊢ 2 ^ 63 * (∫ (a : Draw), Ψ (4 * n + t) (update (rolls a) (5 * n + 1) w) ∂law + 24e-15) = 140737488355328 * (65536 * (∫ (a : Draw), Ψ (4 * n + t) (update (rolls a) (5 * n + 1) w) ∂law + 24e-15)) -/ ring
    specialize k 4 le_rfl
    --> k : ∑ w ∈ range (65536 ^ 4), ∫ (d : Draw), Ψ (4 * n + 4) (update (rolls d) (5 * n + 1) w) ∂law ≤ 65536 ^ 4 * (… + ↑4 * 24e-15)
    rw [show 65536 ^ 4 = 2 ^ 64 - 1 + 1 by simp, sum_range_succ, integral_rolls (m _) (b _) _ (if_pos (by omega)), ← mul_add_one 4] at k
    --> k : ↑(2 ^ 64 - 1) * ∫ (d : Draw), Ψ (4 * (n + 1)) (rolls d) ∂law + ∫ (d : Draw), Ψ (4 * (n + 1)) (update (rolls d) (5 * n + 1) (2 ^ 64 - 1)) ∂law ≤ …
    have c (R : Draw → _) := abs_le.1 (abs_integral_unit (μ := law) fun d => b (4 * (n + 1)) (R d))
    --> c : ∀ (R : Draw → ℕ → ℕ), -1 ≤ ∫ (x : Draw), Ψ (4 * (n + 1)) (R x) ∂law ∧ ∫ (x : Draw), Ψ (4 * (n + 1)) (R x) ∂law ≤ 1
    nth_grw 2 [← (c _).1] at k
    --> k : ↑(2 ^ 64 - 1) * ∫ (d : Draw), Ψ (4 * (n + 1)) (rolls d) ∂law + -1 ≤ 65536 ^ 4 * (∫ (d : Draw), Ψ (4 * n) (rolls d) ∂law + ↑4 * 24e-15)
    push_cast at k ⊢; /-> k : 18446744073709551615 * … + -1 ≤ 65536 ^ 4 * (… + 4 * 24e-15)  ⊢ ∫ (x : Draw), Ψ (4 * (n + 1)) (rolls x) ∂law ≤ ∫ (z : ι → ℝ), F z ∂gauss ι + 1e-13 * (↑n + 1) -/ linarith [(c rolls).2]

-- Left out here: 95 repetitive declarations (D_eq, D_const, D_add, …, heat).
end Up
namespace HR
open Filter MeasureTheory ProbabilityTheory Matrix Topology
variable {A Y : Type*} [CommRing A] [Algebra ℝ A] [Fintype Y] [DecidableEq Y]

def sol (p : (Y → Y → ℝ) × (Y → ℝ)) : Y → ℝ := (of p.1)⁻¹ *ᵥ p.2

theorem det_diff : Differentiable ℝ fun M : Y → Y → ℝ => (of M).det := by
  simp only [det_apply', of_apply]
  --> ⊢ Differentiable ℝ fun M => ∑ σ, ↑↑(Equiv.Perm.sign σ) * ∏ i, M (σ i) i
  exact .fun_sum fun _ _ => .const_mul (fun M => (HasFDerivAt.finsetProd fun _ _ => DifferentiableAt.hasFDerivAt (by fun_prop)).differentiableAt) _

#yield
theorem sol_diff {p : (Y → Y → ℝ) × (Y → ℝ)} (h : (of p.1).det ≠ 0) : DifferentiableAt ℝ sol p := by
  refine differentiableAt_pi.2 fun x => ?_
  --> x : Y  ⊢ DifferentiableAt ℝ (fun x_1 => sol x_1 x) p
  simp only [sol, mulVec, dotProduct, inv_def, Matrix.smul_apply, Ring.inverse_eq_inv', adjugate_apply, smul_eq_mul]
  --> ⊢ DifferentiableAt ℝ (fun x_1 => ∑ x_2, (of x_1.1).det⁻¹ * ((of x_1.1).updateRow x_2 (Pi.single x 1)).det * x_1.2 x_2) p
  have h1 : Differentiable ℝ fun p : (Y → Y → ℝ) × (Y → ℝ) => (of p.1).det := (det_diff (Y := Y)).comp differentiable_fst
  refine .fun_sum fun y _ => .mul (.mul ((h1 p).inv h) ?_) (by fun_prop)
  --> y : Y;  x✝ : y ∈ Finset.univ
  --> ⊢ DifferentiableAt ℝ (fun x_1 => ((of x_1.1).updateRow y (Pi.single x 1)).det) p
  refine ((det_diff (Y := Y)).comp (f := fun p : (Y → Y → ℝ) × (Y → ℝ) => Function.update p.1 y (Pi.single x 1))
    (differentiable_pi.2 fun i => ?_)) p
  --> i : Y  ⊢ Differentiable ℝ fun x_1 => Function.update x_1.1 y (Pi.single x 1) i
  by_cases e : i = y
  --> e : i = y
  · simp [e]
  --> e : ¬i = y
  · simp only [Function.update_of_ne e]; /-> ⊢ Differentiable ℝ fun x => x.1 i -/ fun_prop

#yield
def gram (L : A →ₗ[ℝ] ℝ) (u : Y → A) : Y → Y → ℝ := fun x y => L (u x * u y)

omit [DecidableEq Y] in
theorem map_mul_comb (L : A →ₗ[ℝ] ℝ) (u : Y → A) (a : Y → ℝ) (p : A) :
    L (p * comb u a) = ∑ y, L (p * u y) * a y := by
  simp [comb, Finset.mul_sum, mul_comm]

#yield
omit [DecidableEq Y] in
theorem PD.nonneg {L : A →ₗ[ℝ] ℝ} {u : Y → A} (h : PD L u) (a : Y → ℝ) : 0 ≤ L (comb u a * comb u a) := by
  by_cases e : a = 0
  --> e : a = 0
  · simp [e, comb]
  --> e : ¬a = 0
  · exact (h a e).le

#yield
theorem PD.det {L : A →ₗ[ℝ] ℝ} {u : Y → A} (h : PD L u) : (of (gram L u)).det ≠ 0 := by
  refine ((isUnit_iff_isUnit_det _).1 ((mulVec_injective_iff_isUnit (A := of (gram L u))).1 ((injective_iff_map_eq_zero (of (gram L u)).mulVecLin).2 fun a H => ?_))).ne_zero
  --> a : Y → ℝ;  H : (of (gram L u)).mulVecLin a = 0  ⊢ a = 0
  refine by_contra fun ha => (h a ha).ne' ?_
  --> ha : ¬a = 0  ⊢ L (comb u a * comb u a) = 0
  rw [map_mul_comb]
  --> ⊢ ∑ y, L (comb u a * u y) * a y = 0
  refine Finset.sum_eq_zero fun x _ => mul_eq_zero_of_left ?_ _
  --> x : Y;  x✝ : x ∈ Finset.univ  ⊢ L (comb u a * u x) = 0
  rw [mul_comm, map_mul_comb]
  --> ⊢ ∑ y, L (u x * u y) * a y = 0
  exact congrFun H x

#yield
theorem gram_sol {L : A →ₗ[ℝ] ℝ} {u : Y → A} (h : (of (gram L u)).det ≠ 0) (r : Y → ℝ) (x : Y) :
    L (u x * comb u (sol (gram L u, r))) = r x := by
  rw [map_mul_comb]
  --> ⊢ ∑ y, L (u x * u y) * sol (gram L u, r) y = r x
  change (of (gram L u) *ᵥ ((of (gram L u))⁻¹ *ᵥ r)) x = _
  --> ⊢ (of (gram L u) *ᵥ (of (gram L u))⁻¹ *ᵥ r) x = r x
  rw [mulVec_mulVec, mul_nonsing_inv _ h.isUnit, one_mulVec]

#yield
def intL {α : Type*} [MeasurableSpace α] (μ : Measure α) (L : α → A →ₗ[ℝ] ℝ)
    (h : ∀ q, Integrable (L · q) μ) : A →ₗ[ℝ] ℝ where
  toFun q := ∫ s, L s q ∂μ
  map_add' p q := by simp [integral_add (h p) (h q)]
  map_smul' c p := by simp [integral_const_mul]

section line
variable {u : Y → A} {S : Set A} {η t : A} {L : ℝ → A →ₗ[ℝ] ℝ}
  (hS : ∀ p ∈ S, ∀ a b, p + η * comb u a + comb u b ∈ S)
  (hd : ∀ q s, HasDerivAt (L · q) (L s (η * q) - s * L s q) s)
  (hpd : ∀ s, PD (L s) u) (hhr : ∀ s, Hodge (L s) u S t)
include hS hd hpd hhr

theorem hodge_interval {R : ℝ} (hR : 0 ≤ R) {p : A} (hp : p ∈ S) (h0 : ∀ y, ∫ s in -R..R, L s (u y * p) = 0) :
    ∫ s in -R..R, L s (p * p - t) ≤ 0 := by
  have hI (q s) : HasDerivAt (fun r => ∫ s in -R..r, L s q) (L s q) s :=
    ((continuous_iff_continuousAt.2 fun s => (hd q s).continuousAt).integral_hasStrictDerivAt _ _).hasDerivAt
  obtain ⟨a, ha, e, e1, e2⟩ : ∃ a : ℝ → Y → ℝ, Differentiable ℝ a ∧
      (∀ r y, L r (u y * comb u (a r)) = -∫ s in -R..r, L s (u y * p)) ∧ a (-R) = 0 ∧ a R = 0 := by
    refine ⟨fun r => sol (gram (L r) u, fun y => -∫ s in -R..r, L s (u y * p)), fun r => ?_,
      fun r => gram_sol (hpd r).det _, by simp [sol, ← Pi.zero_def], by simp [sol, h0, ← Pi.zero_def]⟩
    --> r : ℝ
    --> ⊢ DifferentiableAt ℝ (fun r => sol (gram (L r) u, fun y => -∫ (s : ℝ) in -R..r, (L s) (u y * p))) r
    exact DifferentiableAt.comp (g := sol) r (sol_diff (hpd r).det) (.prodMk
      (differentiableAt_pi.2 fun x => differentiableAt_pi.2 fun y => (hd _ r).differentiableAt)
      (differentiableAt_pi.2 fun y => (hI _ r).differentiableAt.neg))
  have ha' (s y) := hasDerivAt_pi.1 (ha s).hasDerivAt y
  --> ha' : ∀ (s : ℝ) (y : Y), HasDerivAt (fun x => a x y) (deriv a s y) s
  generalize deriv a = a' at ha'
  --> a' : ℝ → Y → ℝ;  ha' : ∀ (s : ℝ) (y : Y), HasDerivAt (fun x => a x y) (a' s y) s
  have h1 (x s) : HasDerivAt (fun s => L s (x * comb u (a s)))
      (L s (η * x * comb u (a s)) - s * L s (x * comb u (a s)) + L s (x * comb u (a' s))) s := by
    simp only [map_mul_comb, Finset.mul_sum, ← Finset.sum_sub_distrib, ← Finset.sum_add_distrib]
    --> ⊢ HasDerivAt (fun s => ∑ y, (L s) (x * u y) * a s y) (∑ x_1, ((L s) (η * x * u x_1) * a s x_1 - s * ((L s) (x * u x_1) * a s x_1) + (L s) (x * u x_1) * a' s x_1)) s
    exact .fun_sum fun y _ => ((hd _ s).mul (ha' s y)).congr_deriv (by ring_nf)
  have h2 (x s) : HasDerivAt (fun s => L s (x * comb u (a s) * comb u (a s)))
      (L s (η * x * comb u (a s) * comb u (a s)) - s * L s (x * comb u (a s) * comb u (a s)) +
        L s (x * comb u (a' s) * comb u (a s)) + L s (x * comb u (a s) * comb u (a' s))) s := by
    simp only [map_mul_comb, Finset.mul_sum, ← Finset.sum_sub_distrib, ← Finset.sum_add_distrib]
    --> ⊢ HasDerivAt (fun s => ∑ y, (L s) (x * comb u (a s) * u y) * a s y) (∑ x_1, ((L s) (η * x * comb u (a s) * u x_1) * a s x_1 - s * ((L s) (x * comb u (a s) * u x_1) * a s x_1) + (L s) (x * comb u (a' s) * u x_1) * a s x_1 + (L s) (x * comb u (a s) * u x_1) * a' s x_1)) s
    simp only [mul_right_comm _ (comb u _) (u _)]
    --> ⊢ HasDerivAt (fun s => ∑ x_1, (L s) (x * u x_1 * comb u (a s)) * a s x_1) (∑ x_1, ((L s) (η * x * u x_1 * comb u (a s)) * a s x_1 - s * ((L s) (x * u x_1 * comb u (a s)) * a s x_1) + (L s) (x * u x_1 * comb u (a' s)) * a s x_1 + (L s) (x * u x_1 * comb u (a s)) * a' s x_1)) s
    exact .fun_sum fun y _ => ((h1 _ s).mul (ha' s y)).congr_deriv (by ring_nf)
  have := antitone_of_hasDerivAt_nonpos (fun s => ((((h1 p s).const_mul 2).add (h2 η s)).sub
    ((hasDerivAt_id s).mul (h2 1 s))).add (hI (p * p - t) s)) (fun s => ?_) (show -R ≤ R by linarith)
  --> this : ((((fun y => 2 * (L y) (p * comb u (a y))) + fun s => (L s) (η * comb u (a s) * comb u (a s))) - id * fun s => (L s) (1 * comb u (a s) * comb u (a s))) + fun r => ∫ (s : ℝ) in -R..r, (L s) (p * p - t)) R ≤ ((((fun y => 2 * (L y) (p * comb u (a y))) + fun s => (L s) (η * comb u (a s) * comb u (a s))) - id * fun s => (L s) (1 * comb u (a s) * comb u (a s))) + fun r => ∫ (s : ℝ) in -R..r, (L s) (p * p - t)) (-R)
  · simpa [e1, e2, comb] using this
  --> s : ℝ  ⊢ (long)
  have hc : comb u (a' s - s • a s) = comb u (a' s) - s • comb u (a s) := by
    simp [comb, sub_smul, Finset.smul_sum, smul_smul]
  have k := hhr s _ (hS p hp (a s) (a' s - s • a s)) fun y => by
    --> y : Y  ⊢ (L s) (u y * (p + η * comb u (a s) + comb u (a' s - s • a s))) = 0
    have := h1 (u y) s
    --> this : HasDerivAt (fun s => (L s) (u y * comb u (a s))) ((L s) (η * u y * comb u (a s)) - s * (L s) (u y * comb u (a s)) + (L s) (u y * comb u (a' s))) s
    simp only [e _ y] at this
    --> this : HasDerivAt (fun s => -∫ (s : ℝ) in -R..s, (L s) (u y * p)) (((L s) (η * u y * comb u (a s)) - s * -∫ (s : ℝ) in -R..s, (L s) (u y * p)) + (L s) (u y * comb u (a' s))) s
    have := this.unique (hI _ s).neg
    --> this : … + (L s) (u y * comb u (a' s)) = -(L s) (u y * p)
    simp only [hc, mul_add, mul_sub, mul_smul_comm, map_add, map_sub, map_smul, smul_eq_mul, e]
    --> ⊢ (L s) (u y * p) + (L s) (u y * (η * comb u (a s))) + ((L s) (u y * comb u (a' s)) - s * -∫ (s : ℝ) in -R..s, (L s) (u y * p)) = 0
    ring_nf at this ⊢
    --> this : ((L s) (η * u y * comb u (a s)) + s * ∫ (s : ℝ) in -R..s, (L s) (u y * p)) + (L s) (u y * comb u (a' s)) = -(L s) (u y * p)
    --> ⊢ ((L s) (η * u y * comb u (a s)) + s * ∫ (s : ℝ) in -R..s, (L s) (u y * p)) + (L s) (u y * comb u (a' s)) + (L s) (u y * p) = 0
    linarith
  --> k : (L s) ((p + η * comb u (a s) + comb u (a' s - s • a s)) * (p + η * comb u (a s) + comb u (a' s - s • a s)) - t) ≤ 0
  --> ⊢ (long)
  have k1 := (hpd s).nonneg (a s)
  --> k1 : 0 ≤ (L s) (comb u (a s) * comb u (a s))  ⊢ (long)
  have k2 := (hpd s).nonneg (a' s)
  --> k2 : 0 ≤ (L s) (comb u (a' s) * comb u (a' s))  ⊢ (long)
  simp only [hc, mul_add, mul_sub, add_mul, sub_mul, mul_smul_comm, smul_mul_assoc, map_add, map_sub, map_smul,
    smul_eq_mul, id, Pi.zero_apply] at k ⊢
  ring_nf at k k1 k2 ⊢
  --> k : (L s) (p ^ 2) + (L s) (p * η * comb u (a s)) * 2 + (L s) (p * comb u (a' s)) * 2 - s * (L s) (p * comb u (a s)) * 2 - s * (L s) (η * comb u (a s) ^ 2) * 2 - s * (L s) (comb u (a s) * comb u (a' s)) * 2 + s ^ 2 * (L s) (comb u (a s) ^ 2) + (L s) (η ^ 2 * comb u (a s) ^ 2) + (L s) (η * comb u (a s) * comb u (a' s)) * 2 + (L s) (comb u (a' s) ^ 2) - (L s) t ≤ 0
  --> k1 : 0 ≤ (L s) (comb u (a s) ^ 2);  k2 : 0 ≤ (L s) (comb u (a' s) ^ 2)
  --> ⊢ (L s) (p ^ 2) + (L s) (p * η * comb u (a s)) * 2 + (L s) (p * comb u (a' s)) * 2 - s * (L s) (p * comb u (a s)) * 2 - s * (L s) (η * comb u (a s) ^ 2) * 2 - s * (L s) (comb u (a s) * comb u (a' s)) * 2 + s ^ 2 * (L s) (comb u (a s) ^ 2) + (L s) (η ^ 2 * comb u (a s) ^ 2) + (L s) (η * comb u (a s) * comb u (a' s)) * 2 - (L s) (comb u (a s) ^ 2) - (L s) t ≤ 0
  linarith

#yield
theorem hodge_line (hi : ∀ q, Integrable (L · q)) : Hodge (intL volume L hi) u S t := by
  intro p hp h0
  --> p : A;  hp : p ∈ S;  h0 : ∀ (y : Y), (intL ℙ L hi) (u y * p) = 0  ⊢ (intL ℙ L hi) (p * p - t) ≤ 0
  let M (R : ℝ) := intL (volume.restrict (Set.Ioc (-R) R)) L fun q => (hi q).restrict
  have eM {R : ℝ} (hR : 0 ≤ R) (q) : ∫ s in -R..R, L s q = M R q := intervalIntegral.integral_of_le (by linarith)
  have hN : PD (intL volume L hi) u := fun a ha =>
    integral_pos_of_integrable_nonneg_nonzero (x := 0) (continuous_iff_continuousAt.2 fun s => (hd _ s).continuousAt)
      (hi _) (fun s => (hpd s).nonneg a) (hpd 0 a ha).ne'
  have lim (q) : Tendsto (M · q) atTop (𝓝 (intL volume L hi q)) :=
    (intervalIntegral_tendsto_integral (hi q) tendsto_neg_atTop_atBot tendsto_id).congr'
      ((eventually_ge_atTop 0).mono fun R hR => eM hR q)
  generalize intL volume L hi = N at *
  --> N : A →ₗ[ℝ] ℝ;  h0 : ∀ (y : Y), N (u y * p) = 0;  hN : PD N u
  --> lim : ∀ (q : A), Tendsto (fun x => (M x) q) atTop (𝓝 (N q))  ⊢ N (p * p - t) ≤ 0
  clear_value M
  have lg : Tendsto (fun R => gram (M R) u) atTop (𝓝 (gram N u)) :=
    tendsto_pi_nhds.2 fun x => tendsto_pi_nhds.2 fun y => lim _
  let b (R : ℝ) := sol (gram (M R) u, fun y => -M R (u y * p))
  have lb : Tendsto b atTop (𝓝 (sol (gram N u, fun y => -N (u y * p)))) :=
    (sol_diff (p := (_, _)) hN.det).continuousAt.tendsto.comp (lg.prodMk_nhds (tendsto_pi_nhds.2 fun y => (lim _).neg))
  simp only [h0, neg_zero, sol, ← Pi.zero_def, mulVec_zero, tendsto_pi_nhds] at lb
  --> lb : ∀ (x : Y), Tendsto (fun i => b i x) atTop (𝓝 (0 x))
  have l1 (q) : Tendsto (fun R => M R (q * comb u (b R))) atTop (𝓝 0) := by
    simpa [map_mul_comb] using tendsto_finsetSum .univ fun y _ => (lim (q * u y)).mul (lb y)
  have l2 : Tendsto (fun R => M R (comb u (b R) * comb u (b R))) atTop (𝓝 0) := by
    simp only [map_mul_comb]
    --> ⊢ Tendsto (fun R => ∑ y, (M R) (comb u (b R) * u y) * b R y) atTop (𝓝 0)
    simpa [mul_comm (comb u _)] using tendsto_finsetSum .univ fun y _ => (l1 (u y)).mul (lb y)
  have l3 := (((lim (p * p - t)).add (l1 p)).add (l1 p)).add l2
  --> l3 : Tendsto (fun x => (M x) (p * p - t) + (M x) (p * comb u (b x)) + (M x) (p * comb u (b x)) + (M x) (comb u (b x) * comb u (b x))) atTop (𝓝 (N (p * p - t) + 0 + 0 + 0))
  simp only [add_zero] at l3
  --> l3 : Tendsto … atTop (𝓝 (N (p * p - t)))
  refine le_of_tendsto l3 ?_
  --> ⊢ ∀ᶠ (c : ℝ) in atTop, (M c) (p * p - t) + (M c) (p * comb u (b c)) + (M c) (p * comb u (b c)) + (M c) (comb u (b c) * comb u (b c)) ≤ 0
  filter_upwards [eventually_ge_atTop 0, ((det_diff.continuous.tendsto _).comp lg).eventually_ne hN.det] with R hR hdet
  --> R : ℝ;  hR : 0 ≤ R;  hdet : ((fun M => (of M).det) ∘ fun R => gram (M R) u) R ≠ 0
  --> ⊢ (M R) (p * p - t) + (M R) (p * comb u (b R)) + (M R) (p * comb u (b R)) + (M R) (comb u (b R) * comb u (b R)) ≤ 0
  have := hodge_interval hS hd hpd hhr hR (p := p + comb u (b R)) (by simpa [comb] using hS p hp 0 (b R)) fun y => by
    --> y : Y  ⊢ ∫ (s : ℝ) in -R..R, (L s) (u y * (p + comb u (b R))) = 0
    rw [eM hR, mul_add, map_add, gram_sol hdet, add_neg_cancel]
  --> this : ∫ (s : ℝ) in -R..R, (L s) ((p + comb u (b R)) * (p + comb u (b R)) - t) ≤ 0
  rw [eM hR] at this
  --> this : (M R) ((p + comb u (b R)) * (p + comb u (b R)) - t) ≤ 0
  simp only [← map_add]
  --> ⊢ (M R) (p * p - t + p * comb u (b R) + p * comb u (b R) + comb u (b R) * comb u (b R)) ≤ 0
  exact le_of_eq_of_le (congrArg _ (by ring)) this

#yield
end line

variable {E : Type*} [NormedAddCommGroup E] [NormedSpace ℝ E] [FiniteDimensional ℝ E]

variable {ξ : E →ₗ[ℝ] A} {J : E → A →ₗ[ℝ] ℝ} {ι : Type*} [Fintype ι] [DecidableEq ι]

def Jet.avg (h : Jet ξ J) (L : (ι → ℝ) →L[ℝ] E) (z : E) : A →ₗ[ℝ] ℝ :=
  intL (gauss ι) (fun y => J (z + L y)) fun p => (h.tame p).int' L z

theorem Jet.avg_jet (h : Jet ξ J) (L : (ι → ℝ) →L[ℝ] E) : Jet ξ (h.avg L) := by
  have e (p) : (h.avg L · p) = heat L (fun _ => 1) (J · p) := by funext z; /-> z : E  ⊢ (h.avg L z) p = heat L (fun x => 1) (fun x => (J x) p) z -/ simp [heat, Jet.avg, intL]
  --> e : ∀ (p : A), (fun x => (h.avg L x) p) = heat L (fun x => 1) fun x => (J x) p
  refine ⟨fun p => e p ▸ (h.tame p).heat L (.const 1), fun v p => ?_⟩
  --> v : E;  p : A  ⊢ (HR.D v fun x => (h.avg L x) p) = fun x => (h.avg L x) (ξ v * p)
  rw [e, e, (heat_diff_D L (differentiable_const 1) (h.tame p)).2]
  --> ⊢ (fun z => heat L (fun x => 1) (HR.D v fun x => (J x) p) z + 1 * HR.D v (fun x => 1) z * ∑ a, heat L (fun x => 1) (HR.D (L (Pi.single a 1)) (HR.D (L (Pi.single a 1)) fun x => (J x) p)) z) = heat L (fun x => 1) fun x => (J x) (ξ v * p)
  simp [h.D]

#yield
theorem Jet.avg_hodge (h : Jet ξ J) (L : (ι → ℝ) →L[ℝ] E) {u : Y → A} {S : Set A} {t : A} (z : E)
    (hS : ∀ y, ∀ p ∈ S, ∀ a b, p + ξ (L y) * comb u a + comb u b ∈ S)
    (hpd : ∀ z, PD (J z) u) (hhr : ∀ y, Hodge (J (z + L y)) u S t) : Hodge (h.avg L z) u S t := by
  let K (s : Finset ι) : (ι → ℝ) →L[ℝ] E := L.comp (.pi fun i => if i ∈ s then .proj i else 0)
  have eK (s y) : K s y = L fun i => if i ∈ s then y i else 0 :=
    congrArg L (funext fun i => by by_cases h : i ∈ s <;> simp [h])
  suffices H : ∀ s y, Hodge (h.avg (K s) (z + L y)) u S t by
    --> H : ∀ (s : Finset ι) (y : ι → ℝ), Hodge (h.avg (K s) (z + L y)) u S t
    have : K .univ = L := by ext y; /-> y : ι → ℝ  ⊢ (K Finset.univ) y = L y -/ simp [eK]
    simpa [this] using H .univ 0
  clear_value K
  intro s
  --> s : Finset ι  ⊢ ∀ (y : ι → ℝ), Hodge (h.avg (K s) (z + L y)) u S t
  induction s using Finset.induction with
  --> ⊢ ∀ (y : ι → ℝ), Hodge (h.avg (K ∅) (z + L y)) u S t
  | empty => intro y; convert hhr y; ext p; /-> y : ι → ℝ;  p : A  ⊢ (h.avg (K ∅) (z + L y)) p = (J (z + L y)) p -/ simp [Jet.avg, intL, eK, ← Pi.zero_def]
  | insert a s ha ih =>
    --> a : ι;  ha : a ∉ s;  ih : ∀ (y : ι → ℝ), Hodge (h.avg (K s) (z + L y)) u S t
    --> ⊢ ∀ (y : ι → ℝ), Hodge (h.avg (K (insert a s)) (z + L y)) u S t
    intro y0
    --> y0 : ι → ℝ  ⊢ Hodge (h.avg (K (insert a s)) (z + L y0)) u S t
    let v := L (Pi.single a 1)
    have hj := h.avg_jet (K s)
    --> hj : Jet ξ (h.avg (K s))
    convert hodge_line (L := fun r => pdf r • h.avg (K s) (z + L y0 + r • v)) (t := t) (hS (Pi.single a 1))
      (fun q r => ?_) (fun r b hb => mul_pos (pdf_pos r) (integral_pos' ((h.tame _).int' _ _) fun _ => hpd _ b hb))
      (fun r p hp h0 => ?_) (fun q => integrable_pdf ((hj.tame q).int1 _ _)) using 1
    --> ⊢ h.avg (K (insert a s)) (z + L y0) = intL ℙ (fun r => pdf r • h.avg (K s) (z + L y0 + r • v)) ⋯
    · ext p
      --> p : A
      --> ⊢ (h.avg (K (insert a s)) (z + L y0)) p = (intL ℙ (fun r => pdf r • h.avg (K s) (z + L y0 + r • v)) ⋯) p
      refine Eq.trans ?_ (integral_pdf _)
      --> ⊢ (h.avg (K (insert a s)) (z + L y0)) p = ∫ (s_1 : ℝ), (h.avg (K s) (z + L y0 + s_1 • v)) p ∂gaussianReal 0 1
      have i := (h.tame p).int' (K (insert a s)) (z + L y0)
      --> i : Integrable (fun y => (J (z + L y0 + (K (insert a s)) y)) p) (gauss ι)
      refine (integral_resample a i).trans ((integral_integral_swap
        (f := fun y r => J (z + L y0 + K (insert a s) (Function.update y a r)) p) ((resample a).integrable_comp_of_integrable i)).trans ?_)
      --> ⊢ ∫ (y : ℝ), ∫ (x : ι → ℝ), (J (z + L y0 + (K (insert a s)) (Function.update x a y))) p ∂gauss ι ∂gaussianReal 0 1 = …
      refine congrArg _ (funext fun r => congrArg _ (funext fun y => ?_))
      --> r : ℝ;  y : ι → ℝ
      --> ⊢ (J (z + L y0 + (K (insert a s)) (Function.update y a r))) p = ((fun y => J (z + L y0 + r • v + (K s) y)) y) p
      simp only [add_assoc, eK, v, ← map_smul]
      --> ⊢ (J (z + (L y0 + L fun i => if i ∈ insert a s then Function.update y a r i else 0))) p = (J (z + (L y0 + (L (r • Pi.single a 1) + L fun i => if i ∈ s then y i else 0)))) p
      rw [← map_add L (r • _)]
      --> ⊢ … = (J (z + (L y0 + L (r • Pi.single a 1 + fun i => if i ∈ s then y i else 0)))) p
      congr 5; funext i
      --> i : ι  ⊢ (if i ∈ insert a s then Function.update y a r i else 0) = … i
      by_cases e : i = a <;> simp [e, ha]
    --> q : A;  r : ℝ
    --> ⊢ HasDerivAt (fun x => (pdf x • h.avg (K s) (z + L y0 + x • v)) q) ((pdf r • h.avg (K s) (z + L y0 + r • v)) (ξ (L (Pi.single a 1)) * q) - r * (pdf r • h.avg (K s) (z + L y0 + r • v)) q) r
    · refine ((hasDerivAt_pdf r).mul (hasDerivAt_line (hj.tame q).diff _ v r)).congr_deriv ?_
      --> ⊢ -r * pdf r * (h.avg (K s) (z + L y0 + r • v)) q + pdf r * HR.D v (fun x => (h.avg (K s) x) q) (z + L y0 + r • v) = … - …
      simp only [hj.D, LinearMap.smul_apply, smul_eq_mul]
      --> ⊢ … + pdf r * (h.avg (K s) (z + L y0 + r • v)) (ξ v * q) = pdf r * (h.avg (K s) (z + L y0 + r • v)) (ξ (L (Pi.single a 1)) * q) - r * (pdf r * (h.avg (K s) (z + L y0 + r • v)) q)
      ring
    --> r : ℝ;  p : A;  hp : p ∈ S;  h0 : ∀ (y : Y), (pdf r • h.avg (K s) (z + L y0 + r • v)) (u y * p) = 0
    --> ⊢ (pdf r • h.avg (K s) (z + L y0 + r • v)) (p * p - t) ≤ 0
    · have := ih (y0 + r • Pi.single a 1) p hp
      --> this : (∀ (y : Y), (h.avg (K s) (z + L (y0 + r • Pi.single a 1))) (u y * p) = 0) → (h.avg (K s) (z + L (y0 + r • Pi.single a 1))) (p * p - t) ≤ 0
      rw [map_add, map_smul, ← add_assoc] at this
      --> this : (∀ (y : Y), (h.avg (K s) (z + L y0 + r • L (Pi.single a 1))) (u y * p) = 0) → (h.avg (K s) (z + L y0 + r • L (Pi.single a 1))) (p * p - t) ≤ 0
      exact mul_nonpos_of_nonneg_of_nonpos (pdf_pos r).le
        (this fun y => (mul_eq_zero.1 (h0 y)).resolve_left (pdf_pos r).ne')

-- Left out here: 18 repetitive declarations (mat, tr_mul, mul_tr, …, root_psd).
end HR
namespace HR
open Asymptotics Filter MeasureTheory ProbabilityTheory
variable {E : Type*} [NormedAddCommGroup E] [NormedSpace ℝ E] {ι : Type} [Fintype ι] {Φ F σ : E → ℝ} {ζ : ℝ}

theorem Reg.clm (L : E →L[ℝ] ℝ) : Reg fun z => L z := ⟨L.differentiable, fun _ => D_clm L ▸ .const _⟩

#yield
theorem Reg.const_mul (h : Reg Φ) (c : ℝ) : Reg fun z => c * Φ z :=
  ⟨h.diff.const_mul c, fun e => D_const_mul c h.diff ▸ (h.dom e).const_mul c⟩

#yield
theorem Reg.dom_exp (h : Reg Φ) : Dom (fun z => Real.exp (Φ z)) (fun z => Real.exp (Φ z)) := .exp h.diff h.dom

#yield
theorem Reg.log (h : Dom F F) (hp : ∀ z, 0 < F z) (ζ : ℝ) : Reg fun z => Real.log (F z) / ζ := by
  simp only [div_eq_inv_mul]
  --> ⊢ Reg fun z => ζ⁻¹ * Real.log (F z)
  refine .const_mul ⟨h.diff.log fun z => (hp z).ne', fun e => ?_⟩ _
  --> e : E  ⊢ Dom (fun x => 1) (D e fun x => Real.log (F x))
  rw [D_comp h.diff fun z => Real.hasDerivAt_log (hp z).ne']
  --> ⊢ Dom (fun x => 1) fun z => (F z)⁻¹ * D e F z
  simpa [Real.rpow_neg_one, (hp _).ne'] using (h.rpow hp (-1)).mul (h.D e)

#yield
/-- An antiderivative of `exp (ζ x)`. -/
def iexp (ζ x : ℝ) : ℝ := if ζ = 0 then x else ζ⁻¹ * Real.exp (ζ * x)

theorem hasDerivAt_iexp (ζ x : ℝ) : HasDerivAt (iexp ζ) (Real.exp (ζ * x)) x := by
  unfold iexp
  --> ⊢ HasDerivAt (fun x => if ζ = 0 then x else ζ⁻¹ * Real.exp (ζ * x)) (Real.exp (ζ * x)) x
  by_cases h : ζ = 0
  --> h : ζ = 0
  · simpa [h] using hasDerivAt_id' x
  --> h : ¬ζ = 0
  · simp only [h, if_false]
    --> ⊢ HasDerivAt (fun x => ζ⁻¹ * Real.exp (ζ * x)) (Real.exp (ζ * x)) x
    exact (((hasDerivAt_id' x).const_mul ζ).exp.const_mul _).congr_deriv (by field_simp)

#yield
theorem D_iexp (h : Differentiable ℝ Φ) (e : E) :
    D e (fun z => iexp ζ (Φ z)) = fun z => Real.exp (ζ * Φ z) * D e Φ z :=
  D_comp (φ' := fun x => Real.exp (ζ * x)) h fun _ => hasDerivAt_iexp _ _

#yield
theorem D_exp_mul (h : Differentiable ℝ Φ) (e : E) :
    D e (fun z => Real.exp (ζ * Φ z)) = fun z => Real.exp (ζ * Φ z) * (ζ * D e Φ z) := by
  rw [D_exp (h.const_mul ζ), D_const_mul ζ h]

#yield
theorem exp_cgf {G : (ι → ℝ) → ℝ} (h : Integrable (fun y => Real.exp (ζ * G y)) (gauss ι)) :
    Real.exp (ζ * cgf ζ G) = ∫ y, Real.exp (ζ * G y) ∂gauss ι := by
  by_cases e : ζ = 0
  --> e : ζ = 0
  · simp [e]
  --> e : ¬ζ = 0
  · rw [cgf, if_neg e, mul_div_cancel₀ _ e, Real.exp_log (integral_exp_pos h)]

#yield
@[simp] theorem cgf_const (c : ℝ) : cgf ζ (fun _ : ι → ℝ => c) = c := by
  by_cases e : ζ = 0 <;> simp [cgf, e]

#yield
theorem integral_le_cgf {G : (ι → ℝ) → ℝ} (h0 : 0 ≤ ζ) (hG : Integrable G (gauss ι))
    (h : Integrable (fun y => Real.exp (ζ * G y)) (gauss ι)) : ∫ y, G y ∂gauss ι ≤ cgf ζ G := by
  rcases h0.eq_or_lt with rfl | h0
  --> h0 : 0 ≤ 0;  h : Integrable (fun y => Real.exp (0 * G y)) (gauss ι)
  --> ⊢ ∫ (y : ι → ℝ), G y ∂gauss ι ≤ cgf 0 G
  · simp [cgf]
  --> h0 : 0 < ζ
  refine le_of_mul_le_mul_left (Real.exp_le_exp.1 ?_) h0
  --> ⊢ Real.exp (ζ * ∫ (y : ι → ℝ), G y ∂gauss ι) ≤ Real.exp (ζ * cgf ζ G)
  rw [exp_cgf h, ← integral_const_mul]
  --> ⊢ Real.exp (∫ (a : ι → ℝ), ζ * G a ∂gauss ι) ≤ ∫ (y : ι → ℝ), Real.exp (ζ * G y) ∂gauss ι
  exact convexOn_exp.map_integral_le (by fun_prop) isClosed_univ (by simp) (hG.const_mul ζ) h

#yield
theorem integral_clm (L : (ι → ℝ) →L[ℝ] ℝ) : ∫ y, L y ∂gauss ι = 0 := by
  have i : Integrable (fun y : ι → ℝ => y) (gauss ι) := (Gr.norm.of_isBigO (isBigO_refl _ _).norm_right).integrable (by fun_prop)
  have : ∫ y, y ∂gauss ι = 0 := funext fun a => by rw [eval_integral fun a => i.eval a, integral_eval]; /-> a : ι  ⊢ ∫ (x : ℝ), x ∂gaussianReal 0 1 = 0 a -/ simp
  rw [L.integral_comp_comm i, this, map_zero]

#yield
variable (L : (ι → ℝ) →L[ℝ] E)

/-- `Hess Φ + ζ ∇Φ ⊗ ∇Φ`, as a quadratic form. -/
def hs (ζ : ℝ) (Φ : E → ℝ) (e z : E) : ℝ := D e (D e Φ) z + ζ * (D e Φ z * D e Φ z)

variable [FiniteDimensional ℝ E]

theorem Reg.lip (h : Reg Φ) : ∃ C, 0 ≤ C ∧ ∀ z, ‖Φ z‖ ≤ ‖Φ 0‖ + C * ‖z‖ := by
  obtain ⟨C, hC, H⟩ := (isBigO_clm fun e => (h.dom e).isBigO).exists_pos
  --> C : ℝ;  hC : C > 0;  H : IsBigOWith C ⊤ (fderiv ℝ Φ) fun x => 1
  refine ⟨C, hC.le, fun z => (norm_le_insert' _ (Φ 0)).trans (add_le_add le_rfl ?_)⟩
  --> z : E  ⊢ ‖Φ z - Φ 0‖ ≤ C * ‖z‖
  simpa using convex_univ.norm_image_sub_le_of_norm_fderiv_le (C := C) (fun z _ => h.diff z)
    (by simpa using H) (Set.mem_univ 0) (Set.mem_univ z)

#yield
theorem Reg.tame (h : Reg Φ) : Tame Φ := by
  obtain ⟨C, hC, H⟩ := h.lip
  --> C : ℝ;  hC : 0 ≤ C;  H : ∀ (z : E), ‖Φ z‖ ≤ ‖Φ 0‖ + C * ‖z‖
  obtain ⟨c, hc, H⟩ := (Gr.clm (.id ℝ ℝ)).comp hC H
  --> c : ℝ;  hc : 0 ≤ c
  --> H : (fun y => (ContinuousLinearMap.id ℝ ℝ) (Φ y)) =O[⊤] fun z => Real.exp (c * ‖z‖)
  exact ⟨_, Gr.exp hc, .mk h.diff H fun e => (h.dom e).mono (by simpa only [zero_mul, Real.exp_zero] using exp_isBigO (E := E) hc)⟩

#yield
theorem Reg.tame_exp (h : Reg Φ) (ζ : ℝ) : Tame fun z => Real.exp (ζ * Φ z) := by
  obtain ⟨C, hC, H⟩ := (h.const_mul ζ).lip
  --> C : ℝ;  hC : 0 ≤ C;  H : ∀ (z : E), ‖ζ * Φ z‖ ≤ ‖ζ * Φ 0‖ + C * ‖z‖
  exact ⟨_, Gr.comp (f := Real.exp) ⟨1, zero_le_one, isBigO_of_le _ fun x => by simpa using le_abs_self x⟩ hC H,
    (h.const_mul ζ).dom_exp⟩

#yield
theorem Reg.tame_iexp (h : Reg Φ) (ζ : ℝ) : Tame fun z => iexp ζ (Φ z) := by
  by_cases e : ζ = 0 <;> simp only [iexp, e, if_true, if_false]
  --> e : ζ = 0  ⊢ Tame fun z => Φ z
  exacts [h.tame, (Tame.const _).mul (h.tame_exp ζ)]

#yield
theorem Reg.exp_step (h : Reg Φ) (z : E) :
    Real.exp (ζ * step L ζ σ Φ z) = heat L σ (fun z => Real.exp (ζ * Φ z)) z :=
  exp_cgf ((h.tame_exp ζ).int L _ _)

#yield
theorem Reg.iexp_step (h : Reg Φ) : (fun z => iexp ζ (step L ζ σ Φ z)) = heat L σ fun z => iexp ζ (Φ z) := by
  by_cases e : ζ = 0
  --> e : ζ = 0
  · funext z; /-> z : E  ⊢ iexp ζ (step L ζ σ Φ z) = heat L σ (fun z => iexp ζ (Φ z)) z -/ simp [iexp, e, step, cgf, heat]
  --> e : ¬ζ = 0
  · simp only [iexp, e, if_false, heat_const_mul, h.exp_step]

#yield
variable [DecidableEq ι]

protected theorem Reg.step (h : Reg Φ) (hσ : Dom (fun _ => 1) σ) : Reg (step L ζ σ Φ) := by
  unfold step cgf
  --> ⊢ Reg fun z => if ζ = 0 then ∫ (z_1 : ι → ℝ), (fun y => Φ (z + σ z • L y)) z_1 ∂gauss ι else Real.log (∫ (z_1 : ι → ℝ), Real.exp (ζ * (fun y => Φ (z + σ z • L y)) z_1) ∂gauss ι) / ζ
  by_cases e : ζ = 0 <;> simp only [e, if_true, if_false]
  --> e : ζ = 0  ⊢ Reg fun z => ∫ (z_1 : ι → ℝ), Φ (z + σ z • L z_1) ∂gauss ι
  · obtain ⟨h1, h2⟩ := heat_diff_D L hσ.diff h.tame
    --> h1 : Differentiable ℝ (heat L σ Φ)
    --> h2 : ∀ (e : E), D e (heat L σ Φ) = fun z => heat L σ (D e Φ) z + σ z * D e σ z * ∑ a, heat L σ (D (L (Pi.single a 1)) (D (L (Pi.single a 1)) Φ)) z
    have k {f : E → ℝ} (hf : Dom (fun _ => 1) f) : Dom (fun _ => 1) (heat L σ f) := by
      simpa using hf.heat L hσ (.const 1) (by fun_prop) (by simp)
    --> k : ∀ {f : E → ℝ}, Dom (fun x => 1) f → Dom (fun x => 1) (heat L σ f)
    exact ⟨h1, fun e => h2 e ▸ (k (h.dom e)).add ((hσ.one_mul (hσ.D e)).one_mul (.sum _ fun a => k ((h.dom _).D _)))⟩
  --> e : ¬ζ = 0
  --> ⊢ Reg fun z => Real.log (∫ (z_1 : ι → ℝ), Real.exp (ζ * Φ (z + σ z • L z_1)) ∂gauss ι) / ζ
  · have t := h.tame_exp ζ
    --> t : Tame fun z => Real.exp (ζ * Φ z)
    exact .log ((h.const_mul ζ).dom_exp.heat L hσ t.gr t.cont fun _ => by positivity)
      (heat_pos L t fun _ => by positivity) ζ

/-- The first two derivatives of a step, at a critical point of the variance `σ²`. -/
theorem Reg.D_step (h : Reg Φ) (hσ : Dom (fun _ => 1) σ) {e z : E} (h0 : σ z * D e σ z = 0) :
    Real.exp (ζ * step L ζ σ Φ z) * D e (step L ζ σ Φ) z = heat L σ (fun z => Real.exp (ζ * Φ z) * D e Φ z) z ∧
    Real.exp (ζ * step L ζ σ Φ z) * hs ζ (step L ζ σ Φ) e z =
      heat L σ (fun z => Real.exp (ζ * Φ z) * hs ζ Φ e z) z + D e (fun z => σ z * D e σ z) z *
        ∑ a, heat L σ (fun z => Real.exp (ζ * Φ z) * hs ζ Φ (L (Pi.single a 1)) z) z := by
  have k1 {Ψ : E → ℝ} (h : Reg Ψ) (e z) := (congrFun (D_iexp (ζ := ζ) h.diff e) z).symm
  --> k1 : ∀ {Ψ : E → ℝ}, Reg Ψ → ∀ (e z : E), Real.exp (ζ * Ψ z) * D e Ψ z = D e (fun z => iexp ζ (Ψ z)) z
  have k2 {Ψ : E → ℝ} (h : Reg Ψ) (e z) : Real.exp (ζ * Ψ z) * hs ζ Ψ e z = D e (D e fun z => iexp ζ (Ψ z)) z := by
    simp only [D_iexp h.diff, D_mul (h.tame_exp ζ).diff (h.dom e).diff, D_exp_mul h.diff, hs]; /-> ⊢ Real.exp (ζ * Ψ z) * (D e (D e Ψ) z + ζ * (D e Ψ z * D e Ψ z)) = Real.exp (ζ * Ψ z) * D e (D e Ψ) z + D e Ψ z * (Real.exp (ζ * Ψ z) * (ζ * D e Ψ z)) -/ ring
  simp only [k1 h, k2 h, k1 (h.step L hσ), k2 (h.step L hσ), h.iexp_step]
  --> ⊢ D e (heat L σ fun z => iexp ζ (Φ z)) z = heat L σ (fun z => D e (fun z => iexp ζ (Φ z)) z) z ∧ D e (D e (heat L σ fun z => iexp ζ (Φ z))) z = heat L σ (fun z => D e (D e fun z => iexp ζ (Φ z)) z) z + D e (fun z => σ z * D e σ z) z * ∑ x, heat L σ (fun z => D (L (Pi.single x 1)) (D (L (Pi.single x 1)) fun z => iexp ζ (Φ z)) z) z
  have t := h.tame_iexp ζ
  --> t : Tame fun z => iexp ζ (Φ z)
  generalize (fun z => iexp ζ (Φ z)) = f at t
  --> f : E → ℝ;  t : Tame f
  --> ⊢ D e (heat L σ f) z = heat L σ (fun z => D e f z) z ∧ D e (D e (heat L σ f)) z = heat L σ (fun z => D e (D e f) z) z + D e (fun z => σ z * D e σ z) z * ∑ x, heat L σ (fun z => D (L (Pi.single x 1)) (D (L (Pi.single x 1)) f) z) z
  have d {f : E → ℝ} (t : Tame f) := heat_diff_D L hσ.diff t
  --> d : ∀ {f : E → ℝ}, Tame f → Differentiable ℝ (heat L σ f) ∧ ∀ (e : E), D e (heat L σ f) = fun z => heat L σ (D e f) z + σ z * D e σ z * ∑ a, heat L σ (D (L (Pi.single a 1)) (D (L (Pi.single a 1)) f)) z
  have d1 := (hσ.one_mul (hσ.D e)).diff
  --> d1 : Differentiable ℝ fun z => σ z * D e σ z
  have d2 := (Tame.sum .univ fun a => ((t.D (L (Pi.single a 1))).D (L (Pi.single a 1))).heat L hσ).diff
  --> d2 : Differentiable ℝ fun z => ∑ i, heat L σ (D (L (Pi.single i 1)) (D (L (Pi.single i 1)) f)) z
  rw [(d t).2, D_add (d (t.D e)).1 (d1.fun_mul d2), D_mul d1 d2, (d (t.D e)).2]
  simp only [h0]
  constructor <;> ring

#yield
end HR

end
end

section -- HR.Wick




/-! The Hodge–Riemann inequality for `exp (ζ Φ)`, in terms of the derivatives of `Φ`. -/

noncomputable section
namespace HR

variable {E : Type} [NormedAddCommGroup E] [NormedSpace ℝ E] [FiniteDimensional ℝ E]

theorem exists_jet : ∃ (A : Type) (_ : CommRing A) (_ : Algebra ℝ A) (ξ : E →ₗ[ℝ] A),
    ∀ f, Tame f → ∃ J, Jet ξ J ∧ (J · 1) = f := by
  obtain ⟨d, ⟨b⟩⟩ : ∃ d, Nonempty (Module.Basis (Fin d) ℝ E) := ⟨_, ⟨Module.finBasis ℝ E⟩⟩
  refine ⟨MvPolynomial (Fin d) ℝ, inferInstance, inferInstance, b.constr ℝ MvPolynomial.X, fun f hf => ?_⟩
  --> f : E → ℝ;  hf : Tame f  ⊢ ∃ J, Jet ((b.constr ℝ) MvPolynomial.X) J ∧ (fun x => (J x) 1) = f
  let G (l : List (Fin d)) := l.foldr (fun i => D (b i)) f
  have t (l) : Tame (G l) := by
    induction l with
    --> ⊢ Tame (G [])
    | nil => exact hf
    --> i : Fin d;  ih : Tame (G l)  ⊢ Tame (G (i :: l))
    | cons i l ih => exact ih.D _
  have perm {l l'} (h : List.Perm l l') : G l = G l' := by
    induction h with
    --> ⊢ G [] = G []
    | nil => rfl
    --> i : Fin d;  a✝ : l₁✝.Perm l₂✝;  ih : G l₁✝ = G l₂✝  ⊢ G (i :: l₁✝) = G (i :: l₂✝)
    | cons i _ ih => exact congrArg (D _) ih
    --> i j : Fin d  ⊢ G (j :: i :: l) = G (i :: j :: l)
    | swap i j l => exact D_comm (t l) _ _
    --> a✝¹ : l₁✝.Perm l₂✝;  a✝ : l₂✝.Perm l₃✝;  h : G l₁✝ = G l₂✝;  h' : G l₂✝ = G l₃✝  ⊢ G l₁✝ = G l₃✝
    | trans _ _ h h' => exact h.trans h'
  obtain ⟨J, e⟩ : ∃ J : E → MvPolynomial (Fin d) ℝ →ₗ[ℝ] ℝ,
      ∀ z s c, J z (MvPolynomial.monomial s c) = c * G s.toMultiset.toList z := by
    refine ⟨fun z => (MvPolynomial.basisMonomials _ ℝ).constr ℝ fun s => G s.toMultiset.toList z, fun z s c => ?_⟩
    --> z : E;  s : Fin d →₀ ℕ;  c : ℝ
    --> ⊢ ((fun z => ((MvPolynomial.basisMonomials (Fin d) ℝ).constr ℝ) fun s => G (Finsupp.toMultiset s).toList z) z) ((MvPolynomial.monomial s) c) = …
    have : MvPolynomial.monomial s c = c • MvPolynomial.basisMonomials _ ℝ s := by simp [MvPolynomial.smul_monomial]
    --> this : (MvPolynomial.monomial s) c = c • (MvPolynomial.basisMonomials (Fin d) ℝ) s
    rw [this, map_smul, Module.Basis.constr_basis, smul_eq_mul]
  have tJ (p) : Tame (J · p) := by
    induction p using MvPolynomial.induction_on' with
    --> s : Fin d →₀ ℕ;  c : ℝ  ⊢ Tame fun x => (J x) ((MvPolynomial.monomial s) c)
    | monomial s c => simpa only [e] using (Tame.const c).mul (t _)
    --> q : MvPolynomial (Fin d) ℝ;  hp : Tame fun x => (J x) p;  hq : Tame fun x => (J x) q
    --> ⊢ Tame fun x => (J x) (p + q)
    | add p q hp hq => simpa only [map_add] using hp.add hq
  have k (i p) : D (b i) (J · p) = (J · (MvPolynomial.X i * p)) := by
    induction p using MvPolynomial.induction_on' with
    | monomial s c =>
      --> s : Fin d →₀ ℕ;  c : ℝ
      --> ⊢ (D (b i) fun x => (J x) ((MvPolynomial.monomial s) c)) = fun x => (J x) (MvPolynomial.X i * (MvPolynomial.monomial s) c)
      simp only [MvPolynomial.X, MvPolynomial.monomial_mul, e, one_mul, D_const_mul c (t _).diff]
      --> ⊢ (fun z => c * D (b i) (G (Finsupp.toMultiset s).toList) z) = fun x => c * G (Finsupp.toMultiset ((fun₀ | i => 1) + s)).toList x
      refine congrArg (fun (g : E → ℝ) z => c * g z) (perm (l := i :: s.toMultiset.toList) ?_)
      --> ⊢ (i :: (Finsupp.toMultiset s).toList).Perm (Finsupp.toMultiset ((fun₀ | i => 1) + s)).toList
      rw [← Multiset.coe_eq_coe, ← Multiset.cons_coe, Multiset.coe_toList, Multiset.coe_toList]; /-> ⊢ i ::ₘ Finsupp.toMultiset s = Finsupp.toMultiset ((fun₀ | i => 1) + s) -/ simp
    --> q : MvPolynomial (Fin d) ℝ;  hp : (D (b i) fun x => (J x) p) = fun x => (J x) (MvPolynomial.X i * p)
    --> hq : (D (b i) fun x => (J x) q) = fun x => (J x) (MvPolynomial.X i * q)
    --> ⊢ (D (b i) fun x => (J x) (p + q)) = fun x => (J x) (MvPolynomial.X i * (p + q))
    | add p q hp hq => simp only [mul_add, map_add, D_add (tJ p).diff (tJ q).diff, hp, hq]
  refine ⟨J, ⟨tJ, fun v p => funext fun z => ?_⟩, funext fun z => by simpa [G] using e z 0 1⟩
  --> v : E;  p : MvPolynomial (Fin d) ℝ;  z : E
  --> ⊢ D v (fun x => (J x) p) z = (J z) (((b.constr ℝ) MvPolynomial.X) v * p)
  rw [← b.sum_repr v]
  --> ⊢ D (∑ i, (b.repr v) i • b i) (fun x => (J x) p) z = (J z) (((b.constr ℝ) MvPolynomial.X) (∑ i, (b.repr v) i • b i) * p)
  simp only [D_sum_left, D_smul_left, k, map_sum, map_smul, Module.Basis.constr_basis, Finset.sum_mul,
    smul_mul_assoc, smul_eq_mul]

#yield
variable {A : Type} [CommRing A] [Algebra ℝ A] {ξ : E →ₗ[ℝ] A} {J : E → A →ₗ[ℝ] ℝ} {Φ : E → ℝ} {ζ : ℝ} {o : E}

omit [FiniteDimensional ℝ E] in
theorem Link.mk' (h : Reg Φ) (hJ : Jet ξ J) (e : (J · 1) = fun z => iexp ζ (Φ z))
    (ho : ∀ z, J z (ξ o) = Real.exp (ζ * Φ z)) : Link ξ J ζ Φ o := by
  have k (v z) : J z (ξ v) = Real.exp (ζ * Φ z) * D v Φ z := by
    simpa [e, D_iexp h.diff] using (congrFun (hJ.D v 1) z).symm
  exact ⟨h, hJ, k, funext fun z => by simpa [k] using ho z⟩

#yield
/-- The first-order part of `ξ a * ξ b`. -/
def fop (ζ : ℝ) (Φ : E → ℝ) (o z a b : E) : E :=
  (ζ * D a Φ z) • b + (ζ * D b Φ z) • a + (D a (D b Φ) z - ζ * D a Φ z * D b Φ z) • o

namespace Link
variable (h : Link ξ J ζ Φ o)
include h

theorem next {p : A} {g : E → ℝ} (H : ∀ z, J z p = Real.exp (ζ * Φ z) * g z) (hg : Differentiable ℝ g) (a z : E) :
    J z (ξ a * p) = Real.exp (ζ * Φ z) * (D a g z + ζ * (D a Φ z * g z)) := by
  rw [← congrFun (h.jet.D a p) z]
  --> ⊢ D a (fun x => (J x) p) z = Real.exp (ζ * Φ z) * (D a g z + ζ * (D a Φ z * g z))
  simp only [H, D_mul (h.reg.tame_exp ζ).diff hg, D_exp_mul h.reg.diff]
  --> ⊢ Real.exp (ζ * Φ z) * D a g z + g z * (Real.exp (ζ * Φ z) * (ζ * D a Φ z)) = …
  ring

#yield
theorem j2 (a b z : E) : J z (ξ a * ξ b) = Real.exp (ζ * Φ z) * (D a (D b Φ) z + ζ * (D a Φ z * D b Φ z)) :=
  h.next (h.j1 b) (h.reg.dom b).diff a z

#yield
theorem o2 (a : E) : D o (D a Φ) = fun _ => 0 := by rw [D_comm h.reg.tame, h.shift, D_const]

#yield
theorem o3 (a b : E) : D o (D a (D b Φ)) = fun _ => 0 := by rw [D_comm (h.reg.tame.D _), h.o2, D_const]

#yield
theorem j3 (a b c z : E) : J z (ξ a * (ξ b * ξ c)) = Real.exp (ζ * Φ z) * (D a (D b (D c Φ)) z +
    ζ * (D a Φ z * D b (D c Φ) z + D b Φ z * D a (D c Φ) z + D c Φ z * (D a (D b Φ) z + ζ * (D a Φ z * D b Φ z)))) := by
  have t := h.reg.tame
  --> t : Tame Φ
  rw [h.next (h.j2 b c) (by fun_prop)]
  --> ⊢ Real.exp (ζ * Φ z) * (D a (fun z => D b (D c Φ) z + ζ * (D b Φ z * D c Φ z)) z + ζ * (D a Φ z * (D b (D c Φ) z + ζ * (D b Φ z * D c Φ z)))) = …
  simp (disch := fun_prop) only [D_add, D_mul, D_const]
  --> ⊢ Real.exp (ζ * Φ z) * (D a (D b (D c Φ)) z + (ζ * (D b Φ z * D a (D c Φ) z + D c Φ z * D a (D b Φ) z) + D b Φ z * D c Φ z * 0) + …) = …
  ring

#yield
theorem w12 (a b c z : E) :
    J z (ξ a * (ξ b * ξ c - ξ (fop ζ Φ o z b c))) = Real.exp (ζ * Φ z) * D a (D b (D c Φ)) z := by
  simp only [fop, mul_sub, mul_add, map_sub, map_add, map_smul, mul_smul_comm, smul_eq_mul, h.j2, h.j3, h.shift, D_const]
  ring

#yield
theorem w22 (a b c d z : E) : J z ((ξ a * ξ b - ξ (fop ζ Φ o z a b)) * (ξ c * ξ d - ξ (fop ζ Φ o z c d))) =
    Real.exp (ζ * Φ z) * (D a (D b (D c (D d Φ))) z +
      ζ * (D a (D c Φ) z * D b (D d Φ) z + D a (D d Φ) z * D b (D c Φ) z)) := by
  have t := h.reg.tame
  --> t : Tame Φ
  rw [sub_mul, map_sub, h.w12, mul_sub, map_sub, mul_assoc, h.next (h.j3 b c d) (by fun_prop)]
  simp (disch := fun_prop) only [D_add, D_mul, D_const]
  simp only [fop, D_add_left, D_smul_left, mul_add, mul_assoc (ξ a), map_add, map_smul, mul_smul_comm, smul_eq_mul,
    h.j3, h.o3, h.shift, D_const]
  ring

#yield
end Link

variable {X : Type} [Fintype X] (b : X → E) (Φ) (z e : E) (Q : X × X → ℝ)

variable (ξ ζ o) in
def wick : A := ξ e + ∑ i, Q i • (ξ (b i.1) * ξ (b i.2) - ξ (fop ζ Φ o z (b i.1) (b i.2)))

variable {Φ}

theorem Link.wick1 (h : Link ξ J ζ Φ o) (u : E) : J z (ξ u * wick ξ Φ ζ o b z e Q) =
    Real.exp (ζ * Φ z) * (form1 Φ b z e Q u + ζ * D e Φ z * D u Φ z) := by
  simp only [wick, form1, mul_add, Finset.mul_sum, mul_smul_comm, map_add, map_sum, map_smul, h.w12, h.j2, smul_eq_mul,
    mul_left_comm (Q _)]
  --> ⊢ Real.exp (ζ * Φ z) * D u (D e Φ) z + Real.exp (ζ * Φ z) * (ζ * (D u Φ z * D e Φ z)) + ∑ x, Real.exp (ζ * Φ z) * (Q x * D u (D (b x.1) (D (b x.2) Φ)) z) = Real.exp (ζ * Φ z) * D u (D e Φ) z + ∑ i, Real.exp (ζ * Φ z) * (Q i * D u (D (b i.1) (D (b i.2) Φ)) z) + Real.exp (ζ * Φ z) * (ζ * D e Φ z * D u Φ z)
  ring

#yield
theorem Link.wick2 (h : Link ξ J ζ Φ o) : J z (wick ξ Φ ζ o b z e Q * wick ξ Φ ζ o b z e Q) =
    Real.exp (ζ * Φ z) * (form2 Φ b z e Q + ζ * tr2 Q (fun x y => D (b x) (D (b y) Φ) z) + ζ * D e Φ z * D e Φ z) := by
  have k (p q : A) : (p + q) * (p + q) = p * (p + q) + p * (p + q) - p * p + q * q := by ring
  have h1 := h.wick1 b z e Q e
  --> h1 : (J z) (ξ e * wick ξ Φ ζ o b z e Q) = Real.exp (ζ * Φ z) * (form1 Φ b z e Q e + ζ * D e Φ z * D e Φ z)
  have h2 (x y w p q : ℝ) : x * y * (w * (p + ζ * q)) = w * (x * y * p + ζ * (x * y * q)) := by ring
  rw [wick] at h1 ⊢
  --> h1 : (J z) (ξ e * (ξ e + ∑ i, Q i • (ξ (b i.1) * ξ (b i.2) - ξ (fop ζ Φ o z (b i.1) (b i.2))))) = …
  --> ⊢ (J z) ((ξ e + ∑ i, Q i • (ξ (b i.1) * ξ (b i.2) - ξ (fop ζ Φ o z (b i.1) (b i.2)))) * (ξ e + ∑ i, Q i • (ξ (b i.1) * ξ (b i.2) - ξ (fop ζ Φ o z (b i.1) (b i.2))))) = …
  rw [k, map_add, map_sub, map_add, h1, h.j2, Finset.sum_mul_sum]
  --> ⊢ Real.exp (ζ * Φ z) * (form1 Φ b z e Q e + ζ * D e Φ z * D e Φ z) + Real.exp (ζ * Φ z) * (form1 Φ b z e Q e + ζ * D e Φ z * D e Φ z) - Real.exp (ζ * Φ z) * (D e (D e Φ) z + ζ * (D e Φ z * D e Φ z)) + (J z) (∑ i, ∑ j, … * Q j • (ξ (b j.1) * ξ (b j.2) - ξ (fop ζ Φ o z (b j.1) (b j.2)))) = …
  simp only [smul_mul_smul_comm, map_sum, map_smul, h.w22, smul_eq_mul, h2, ← Finset.mul_sum, Finset.sum_add_distrib,
    form1, form2, tr2]
  ring

#yield
theorem psd_kron {H : Matrix X X ℝ} (h : H.PosSemidef) : (H.kroneckerMap (· * ·) H).PosSemidef := by
  classical
  rw [← (Eig.root_psd h).2, Matrix.mul_kronecker_mul, Matrix.kroneckerMap_transpose]
  --> ⊢ (Matrix.kroneckerMap (fun x1 x2 => x1 * x2) (Eig.root H) (Eig.root H) * (Matrix.kroneckerMap (fun x1 x2 => x1 * x2) (Eig.root H) (Eig.root H)).transpose).PosSemidef
  exact Matrix.posSemidef_self_mul_conjTranspose _

#yield
theorem tr2_nonneg {H : X → X → ℝ} (h : (Matrix.of H).PosSemidef) : 0 ≤ tr2 Q H := by
  have k := (psd_kron h).dotProduct_mulVec_nonneg fun i => Q i + Q i.swap
  --> k : 0 ≤ (star fun i => Q i + Q i.swap) ⬝ᵥ (Matrix.kroneckerMap (fun x1 x2 => x1 * x2) (Matrix.of H) (Matrix.of H)).mulVec fun i => Q i + Q i.swap
  have e (f : X × X → ℝ) : ∑ i, (Q i + Q i.swap) * f i = ∑ i, Q i * (f i + f i.swap) := by
    simp only [add_mul, mul_add, Finset.sum_add_distrib]
    --> ⊢ ∑ x, Q x * f x + ∑ x, Q x.swap * f x = ∑ x, Q x * f x + ∑ x, Q x * f x.swap
    exact congrArg _ (Fintype.sum_equiv (.prodComm X X) _ _ fun _ => rfl)
  simp only [Matrix.mulVec, dotProduct, star_trivial, Matrix.kroneckerMap_apply, Matrix.of_apply,
    mul_comm (H _ _ * _), e, Prod.fst_swap, Prod.snd_swap] at k
  --> k : 0 ≤ ∑ x, Q x * (∑ x_1, Q x_1 * (H x.1 x_1.1 * H x.2 x_1.2 + H x.1 x_1.2 * H x.2 x_1.1) + ∑ x_1, Q x_1 * (H x.2 x_1.1 * H x.1 x_1.2 + H x.2 x_1.2 * H x.1 x_1.1))
  refine nonneg_of_mul_nonneg_right (a := 2) (k.trans_eq ?_) two_pos
  --> ⊢ ∑ x, Q x * (∑ x_1, Q x_1 * (H x.1 x_1.1 * H x.2 x_1.2 + H x.1 x_1.2 * H x.2 x_1.1) + ∑ x_1, Q x_1 * (H x.2 x_1.1 * H x.1 x_1.2 + H x.2 x_1.2 * H x.1 x_1.1)) = 2 * tr2 Q H
  simp only [tr2, ← Finset.sum_add_distrib, Finset.mul_sum]
  --> ⊢ ∑ x, ∑ i, Q x * (Q i * (H x.1 i.1 * H x.2 i.2 + H x.1 i.2 * H x.2 i.1) + Q i * (H x.2 i.1 * H x.1 i.2 + H x.2 i.2 * H x.1 i.1)) = ∑ x, ∑ i, 2 * (Q x * Q i * (H x.1 i.1 * H x.2 i.2 + H x.1 i.2 * H x.2 i.1))
  exact Finset.sum_congr rfl fun i _ => Finset.sum_congr rfl fun j _ => by ring

#yield
end HR

end
end

section -- HR.Good


/-! The invariant of the Parisi recursion, for functions of the field and of an interpolation angle. -/

noncomputable section
namespace HR
open MeasureTheory
set_option maxHeartbeats 400000

variable {X : Type} [Fintype X] [DecidableEq X]

@[simp] theorem sp_fst (b : X → ℝ) : (sp b).1 = b := rfl
#yield
@[simp] theorem sp_snd (b : X → ℝ) : (sp b).2 = 0 := rfl

#yield
theorem sp_eq (b : X → ℝ) : sp b = ∑ x, b x • ex x := by
  conv_lhs => rw [pi_eq_sum_univ' b]
  --> ⊢ sp (∑ i, b i • Pi.single i 1) = ∑ x, b x • ex x
  simp [ex]

#yield
variable {ζ ζ' κ : ℝ} {Φ : Sp X → ℝ}

theorem Good.D_const (h : Good ζ Φ) (c : ℝ) : D (sp (c • 1)) Φ = fun _ => c := by
  funext z; /-> z : Sp X  ⊢ D (sp (c • 1)) Φ z = c -/ simp [D_smul_left, h.shift]

#yield
theorem Good.psd (h : Good ζ Φ) (z b) : 0 ≤ D (sp b) (D (sp b) Φ) z := by
  by_cases e : NC b
  --> e : NC b
  · exact (h.pd z b e).le
  --> e : ¬NC b
  · obtain ⟨c, rfl⟩ := not_forall_not.1 e
    --> c : ℝ;  e : ¬NC (c • 1)  ⊢ 0 ≤ D (sp (c • 1)) (D (sp (c • 1)) Φ) z
    rw [h.D_const, HR.D_const]

#yield
theorem Good.mono (h : Good ζ' Φ) (hζ : ζ ≤ ζ') : Good ζ Φ := by
  refine ⟨h.reg, h.shift, h.ge, h.pd, fun z κ hκ e Q he H => le_trans ?_ (h.hr z κ hκ e Q he H)⟩
  --> z : Sp X;  κ : ℝ;  hκ : Kap z.2 κ;  e : Sp X;  Q : X × X → ℝ;  he : e.2 = 1
  --> H : ∀ (b : X → ℝ), form1 Φ ex z e Q (sp b) = 0
  --> ⊢ (form2 Φ ex z e Q + ζ * tr2 Q fun x y => D (ex x) (D (ex y) Φ) z) ≤ form2 Φ ex z e Q + ζ' * tr2 Q fun x y => D (ex x) (D (ex y) Φ) z
  gcongr
  --> ⊢ 0 ≤ tr2 Q fun x y => D (ex x) (D (ex y) Φ) z
  refine tr2_nonneg Q (.of_dotProduct_mulVec_nonneg (.ext fun x y => congrFun (D_comm h.reg.tame _ _) z) fun b => ?_)
  --> b : X → ℝ  ⊢ 0 ≤ star b ⬝ᵥ (Matrix.of fun x y => D (ex x) (D (ex y) Φ) z).mulVec b
  have k (f) : D (sp b) f = fun z => ∑ x, b x * D (ex x) f z := by
    funext z; /-> hκ : Kap z✝.2 κ;  H : ∀ (b : X → ℝ), form1 Φ ex z✝ e Q (sp b) = 0  ⊢ D (sp b) f z = ∑ x, b x * D (ex x) f z -/ simp only [sp_eq, D_sum_left, D_smul_left]
  have t := h.reg.tame
  --> t : Tame Φ
  have := h.psd z b
  --> this : 0 ≤ D (sp b) (D (sp b) Φ) z
  simp (disch := fun_prop) only [k, D_sum _ fun x => (t.D (ex x)).diff.const_mul (b x), D_const_mul] at this
  --> this : 0 ≤ ∑ x, b x * ∑ x_1, b x_1 * D (ex x) (D (ex x_1) Φ) z
  simpa [dotProduct, Matrix.mulVec, mul_comm] using this

#yield
variable {A : Type} [CommRing A] [Algebra ℝ A] (ξ : Sp X →ₗ[ℝ] A) {J : Sp X → A →ₗ[ℝ] ℝ}

def Q2 : Submodule ℝ A :=
  LinearMap.range (ξ ∘ₗ sp.toLinearMap) ⊔ .span ℝ (Set.range fun i : X × X => ξ (ex i.1) * ξ (ex i.2))

def P2 : Set A := {p | p - ξ (0, 1) ∈ Q2 ξ}

variable {ξ}

theorem mem_Q2 {q : A} : q ∈ Q2 ξ ↔ ∃ (b : X → ℝ) (Q : X × X → ℝ),
    ξ (sp b) + ∑ i, Q i • (ξ (ex i.1) * ξ (ex i.2)) = q := by
  simp [Q2, Submodule.mem_sup, Submodule.mem_span_range_iff_exists_fun]

#yield
theorem Q2.one {e : Sp X} (h : e.2 = 0) : ξ e ∈ Q2 ξ :=
  Submodule.mem_sup_left ⟨e.1, congrArg ξ (Prod.ext rfl h.symm)⟩

#yield
theorem Q2.two (a b : X → ℝ) : ξ (sp a) * ξ (sp b) ∈ Q2 ξ := by
  simp only [sp_eq, map_sum, map_smul, Finset.sum_mul_sum, smul_mul_smul_comm]
  --> ⊢ ∑ x, ∑ x_1, (a x * b x_1) • (ξ (ex x) * ξ (ex x_1)) ∈ Q2 ξ
  exact sum_mem fun x _ => sum_mem fun y _ =>
    Submodule.smul_mem _ _ (Submodule.mem_sup_right (Submodule.subset_span ⟨(x, y), rfl⟩))

#yield
theorem P2.add {p q : A} (hp : p ∈ P2 ξ) (hq : q ∈ Q2 ξ) : p + q ∈ P2 ξ := by
  simpa only [P2, Set.mem_ofPred_eq, add_sub_right_comm] using (Q2 ξ).add_mem hp hq

#yield
theorem mem_P2 (Φ ζ) (z : Sp X) {p : A} : p ∈ P2 ξ ↔ ∃ e Q, e.2 = 1 ∧ p = wick ξ Φ ζ (sp 1) ex z e Q := by
  have k (Q : X × X → ℝ) : ∃ d : Sp X, d.2 = 0 ∧
      ∀ e, wick ξ Φ ζ (sp 1) ex z e Q = ξ (e - d) + ∑ i, Q i • (ξ (ex i.1) * ξ (ex i.2)) := by
    refine ⟨∑ i, Q i • fop ζ Φ (sp 1) z (ex i.1) (ex i.2), by simp [Prod.snd_sum, fop, ex], fun e => ?_⟩
    --> e : Sp X  ⊢ wick ξ Φ ζ (sp 1) ex z e Q = ξ (e - ∑ i, Q i • fop ζ Φ (sp 1) z (ex i.1) (ex i.2)) + …
    simp only [wick, smul_sub, Finset.sum_sub_distrib, map_sub, map_sum, map_smul]
    --> ⊢ ξ e + (∑ x, Q x • (ξ (ex x.1) * ξ (ex x.2)) - ∑ x, Q x • ξ (fop ζ Φ (sp 1) z (ex x.1) (ex x.2))) = ξ e - ∑ x, Q x • ξ (fop ζ Φ (sp 1) z (ex x.1) (ex x.2)) + …
    ring
  choose d h0 hd using k
  --> d : (X × X → ℝ) → Sp X;  h0 : ∀ (Q : X × X → ℝ), (d Q).2 = 0
  --> hd : ∀ (Q : X × X → ℝ) (e : Sp X), wick ξ Φ ζ (sp 1) ex z e Q = ξ (e - d Q) + ∑ i, Q i • (ξ (ex i.1) * ξ (ex i.2))
  simp only [hd]
  --> ⊢ p ∈ P2 ξ ↔ ∃ e Q, e.2 = 1 ∧ p = ξ (e - d Q) + ∑ i, Q i • (ξ (ex i.1) * ξ (ex i.2))
  refine mem_Q2.trans ⟨fun ⟨b, Q, h⟩ => ⟨(0, 1) + sp b + d Q, Q, by simp [h0], ?_⟩, fun ⟨e, Q, h1, h⟩ => ⟨(e - d Q).1, Q, ?_⟩⟩
  --> x✝ : ∃ b Q, ξ (sp b) + ∑ i, Q i • (ξ (ex i.1) * ξ (ex i.2)) = p - ξ (0, 1);  b : X → ℝ;  Q : X × X → ℝ
  --> h : ξ (sp b) + ∑ i, Q i • (ξ (ex i.1) * ξ (ex i.2)) = p - ξ (0, 1)
  --> ⊢ p = ξ ((0, 1) + sp b + d Q - d Q) + ∑ i, Q i • (ξ (ex i.1) * ξ (ex i.2))
  · rw [add_sub_cancel_right, map_add, add_assoc, h]; /-> ⊢ p = ξ (0, 1) + (p - ξ (0, 1)) -/ ring
  --> x✝ : ∃ e Q, e.2 = 1 ∧ p = ξ (e - d Q) + ∑ i, Q i • (ξ (ex i.1) * ξ (ex i.2));  e : Sp X
  --> Q : X × X → ℝ;  h1 : e.2 = 1;  h : p = ξ (e - d Q) + ∑ i, Q i • (ξ (ex i.1) * ξ (ex i.2))
  --> ⊢ ξ (sp (e - d Q).1) + ∑ i, Q i • (ξ (ex i.1) * ξ (ex i.2)) = p - ξ (0, 1)
  · rw [h, add_sub_right_comm, ← map_sub]
    --> ⊢ … = ξ (e - d Q - (0, 1)) + ∑ i, Q i • (ξ (ex i.1) * ξ (ex i.2))
    congr 2
    --> ⊢ sp (e - d Q).1 = e - d Q - (0, 1)
    ext <;> simp [h0, h1]

#yield
theorem Link.hodge_iff (h : Link ξ J ζ Φ (sp 1)) (z : Sp X) :
    Hodge (J z) (fun b => ξ (sp b)) (P2 ξ) (κ • ξ (0, 1)) ↔ HRP ζ κ Φ z := by
  have w := Real.exp_pos (ζ * Φ z)
  --> w : 0 < Real.exp (ζ * Φ z)
  have f0 (e Q) : form1 Φ ex z e Q (sp 1) = 0 := by simp [form1, h.o2, h.o3]
  constructor
  --> ⊢ Hodge (J z) (fun b => ξ (sp b)) (P2 ξ) (κ • ξ (0, 1)) → HRP ζ κ Φ z
  · intro H e Q he h1
    --> H : Hodge (J z) (fun b => ξ (sp b)) (P2 ξ) (κ • ξ (0, 1));  e : Sp X;  Q : X × X → ℝ;  he : e.2 = 1
    --> h1 : ∀ (b : X → ℝ), form1 Φ ex z e Q (sp b) = 0
    --> ⊢ (form2 Φ ex z e Q + ζ * tr2 Q fun x y => D (ex x) (D (ex y) Φ) z) ≤ κ * D (0, 1) Φ z
    have := H _ (P2.add ((mem_P2 Φ ζ z).2 ⟨e, Q, he, rfl⟩) (Submodule.smul_mem _ (-D e Φ z) (Q2.one (sp_snd 1))))
      fun b => by
        --> b : X → ℝ  ⊢ (J z) ((fun b => ξ (sp b)) b * (wick ξ Φ ζ (sp 1) ex z e Q + -D e Φ z • ξ (sp 1))) = 0
        simp only [mul_add, mul_smul_comm, map_add, map_smul, h.wick1, h1, h.j2, h.shift, D_const, smul_eq_mul]; /-> ⊢ Real.exp (ζ * Φ z) * 0 + Real.exp (ζ * Φ z) * (ζ * D e Φ z * D (sp b) Φ z) + (-D e Φ z * (Real.exp (ζ * Φ z) * 0) + -D e Φ z * (Real.exp (ζ * Φ z) * (ζ * (D (sp b) Φ z * 1)))) = 0 -/ ring
    --> this : (J z) ((wick ξ Φ ζ (sp 1) ex z e Q + -D e Φ z • ξ (sp 1)) * (wick ξ Φ ζ (sp 1) ex z e Q + -D e Φ z • ξ (sp 1)) - κ • ξ (0, 1)) ≤ 0
    simp only [mul_add, add_mul, mul_smul_comm, smul_mul_assoc, map_add, map_sub, map_smul, mul_comm (wick ..) (ξ _),
      h.wick1, h.wick2, f0, h.j2, h.j1, h.shift, D_const, smul_eq_mul] at this
    exact le_of_mul_le_mul_left (by linarith) w
  --> ⊢ HRP ζ κ Φ z → Hodge (J z) (fun b => ξ (sp b)) (P2 ξ) (κ • ξ (0, 1))
  · intro H p hp h1
    --> H : HRP ζ κ Φ z;  p : A;  hp : p ∈ P2 ξ;  h1 : ∀ (y : X → ℝ), (J z) ((fun b => ξ (sp b)) y * p) = 0
    --> ⊢ (J z) (p * p - κ • ξ (0, 1)) ≤ 0
    obtain ⟨e, Q, he, rfl⟩ := (mem_P2 Φ ζ z).1 hp
    --> e : Sp X;  Q : X × X → ℝ;  he : e.2 = 1;  hp : wick ξ Φ ζ (sp 1) ex z e Q ∈ P2 ξ
    --> h1 : ∀ (y : X → ℝ), (J z) ((fun b => ξ (sp b)) y * wick ξ Φ ζ (sp 1) ex z e Q) = 0
    --> ⊢ (J z) (wick ξ Φ ζ (sp 1) ex z e Q * wick ξ Φ ζ (sp 1) ex z e Q - κ • ξ (0, 1)) ≤ 0
    simp only [h.wick1, mul_eq_zero, w.ne', false_or] at h1
    --> h1 : ∀ (y : X → ℝ), form1 Φ ex z e Q (sp y) + ζ * D e Φ z * D (sp y) Φ z = 0
    have h0 : ζ * D e Φ z = 0 := by simpa only [f0, h.shift, zero_add, mul_one] using h1 1
    have := mul_le_mul_of_nonneg_left (H e Q he (by simpa [h0] using h1)) w.le
    --> this : Real.exp (ζ * Φ z) * (form2 Φ ex z e Q + ζ * tr2 Q fun x y => D (ex x) (D (ex y) Φ) z) ≤ Real.exp (ζ * Φ z) * (κ * D (0, 1) Φ z)
    simp only [map_sub, map_smul, h.wick2, h.j1, h0, smul_eq_mul]
    --> ⊢ Real.exp (ζ * Φ z) * ((form2 Φ ex z e Q + ζ * tr2 Q fun x y => D (ex x) (D (ex y) Φ) z) + 0 * D e Φ z) - κ * (Real.exp (ζ * Φ z) * D (0, 1) Φ z) ≤ 0
    linarith

#yield
theorem Link.good (h : Link ξ J ζ Φ (sp 1)) (ge : ∀ z x, z.1 x ≤ Φ z)
    (pd : ∀ z b, NC b → 0 < J z (ξ (sp b) * ξ (sp b)))
    (hr : ∀ z κ, Kap z.2 κ → Hodge (J z) (fun b => ξ (sp b)) (P2 ξ) (κ • ξ (0, 1))) : Good ζ Φ := by
  refine ⟨h.reg, h.shift, ge, fun z b hb => ?_, fun z κ hκ => (h.hodge_iff z).1 (hr z κ hκ)⟩
  --> z : Sp X;  b : X → ℝ;  hb : NC b  ⊢ 0 < D (sp b) (D (sp b) Φ) z
  have := pd z (b - D (sp b) Φ z • 1) fun c e => hb (c + D (sp b) Φ z) (by rw [add_smul, ← e, sub_add_cancel])
  --> this : 0 < (J z) (ξ (sp (b - D (sp b) Φ z • 1)) * ξ (sp (b - D (sp b) Φ z • 1)))
  simp only [map_sub, map_smul, mul_sub, sub_mul, mul_smul_comm, smul_mul_assoc, h.j2, h.shift, h.o2, D_const,
    smul_eq_mul] at this
  --> this : 0 < Real.exp (ζ * Φ z) * (D (sp b) (D (sp b) Φ) z + ζ * (D (sp b) Φ z * D (sp b) Φ z)) - D (sp b) Φ z * (Real.exp (ζ * Φ z) * (0 + ζ * (1 * D (sp b) Φ z))) - (D (sp b) Φ z * (Real.exp (ζ * Φ z) * (0 + ζ * (D (sp b) Φ z * 1))) - D (sp b) Φ z * (D (sp b) Φ z * (Real.exp (ζ * Φ z) * (0 + ζ * (1 * 1)))))
  exact pos_of_mul_pos_right (by linarith) (Real.exp_pos (ζ * Φ z)).le

#yield
theorem Good.pdJ (hG : Good ζ Φ) (h0 : 0 ≤ ζ) (h : Link ξ J ζ Φ (sp 1)) (z) {b : X → ℝ}
    (hb : ∀ c : ℝ, b = c • 1 → ζ ≠ 0 ∧ c ≠ 0) : 0 < J z (ξ (sp b) * ξ (sp b)) := by
  rw [h.j2]
  --> ⊢ 0 < Real.exp (ζ * Φ z) * (D (sp b) (D (sp b) Φ) z + ζ * (D (sp b) Φ z * D (sp b) Φ z))
  refine mul_pos (Real.exp_pos _) ?_
  --> ⊢ 0 < D (sp b) (D (sp b) Φ) z + ζ * (D (sp b) Φ z * D (sp b) Φ z)
  by_cases e : NC b
  --> e : NC b
  · exact add_pos_of_pos_of_nonneg (hG.pd z b e) (mul_nonneg h0 (mul_self_nonneg _))
  --> e : ¬NC b
  · obtain ⟨c, rfl⟩ := not_forall_not.1 e
    --> c : ℝ;  hb : ∀ (c_1 : ℝ), c • 1 = c_1 • 1 → ζ ≠ 0 ∧ c_1 ≠ 0;  e : ¬NC (c • 1)
    --> ⊢ 0 < D (sp (c • 1)) (D (sp (c • 1)) Φ) z + ζ * (D (sp (c • 1)) Φ z * D (sp (c • 1)) Φ z)
    rw [hG.D_const, HR.D_const, zero_add]
    --> ⊢ 0 < ζ * ((fun x => c) z * (fun x => c) z)
    exact mul_pos (h0.lt_of_ne' (hb c rfl).1) (mul_self_pos.2 (hb c rfl).2)

#yield
theorem comb_eq {Y : Type} [Fintype Y] (u : Y → X → ℝ) (a : Y → ℝ) :
    comb (fun y => ξ (sp (u y))) a = ξ (sp (∑ y, a y • u y)) := by simp [comb]

#yield
variable [Nonempty X]

theorem Good.gauge (hG : Good ζ Φ) (h0 : 0 ≤ ζ) (h : Link ξ J ζ Φ (sp 1)) :
    ∃ (Y : Type) (_ : Fintype Y) (_ : DecidableEq Y) (u : Y → X → ℝ), (∀ z, PD (J z) fun y => ξ (sp (u y))) ∧
      ∀ z κ, Kap z.2 κ → Hodge (J z) (fun y => ξ (sp (u y))) (P2 ξ) (κ • ξ (0, 1)) := by
  obtain ⟨x0⟩ := ‹Nonempty X›
  --> x0 : X
  refine ⟨{x // ζ = 0 → x ≠ x0}, inferInstance, inferInstance, fun y => Pi.single y.1 1, fun z a ha => ?_,
    fun z κ hκ p hp H => (h.hodge_iff z).2 (hG.hr z κ hκ) p hp ?_⟩
  --> z : Sp X;  a : { x // ζ = 0 → x ≠ x0 } → ℝ;  ha : a ≠ 0
  --> ⊢ 0 < (J z) (comb (fun y => ξ (sp ((fun y => Pi.single (↑y) 1) y))) a * comb (fun y => ξ (sp ((fun y => Pi.single (↑y) 1) y))) a)
  · rw [comb_eq]
    --> ⊢ 0 < (J z) (ξ (sp (∑ y, a y • Pi.single (↑y) 1)) * ξ (sp (∑ y, a y • Pi.single (↑y) 1)))
    refine hG.pdJ h0 h z fun c e => ?_
    --> c : ℝ;  e : ∑ y, a y • Pi.single (↑y) 1 = c • 1  ⊢ ζ ≠ 0 ∧ c ≠ 0
    have hc : c ≠ 0 := fun hc => ha (funext fun y => by
      --> hc : c = 0;  y : { x // ζ = 0 → x ≠ x0 }  ⊢ a y = 0 y
      simpa [hc, Pi.single_apply, ← Subtype.ext_iff] using congrFun e y)
    refine ⟨fun hζ => hc ?_, hc⟩
    --> hζ : ζ = 0  ⊢ c = 0
    have k (y : {x // ζ = 0 → x ≠ x0}) := (y.2 hζ).symm
    --> k : ∀ (y : { x // ζ = 0 → x ≠ x0 }), x0 ≠ ↑y
    simpa [k] using (congrFun e x0).symm
  --> z : Sp X;  κ : ℝ;  hκ : Kap z.2 κ;  p : A;  hp : p ∈ P2 ξ
  --> H : ∀ (y : { x // ζ = 0 → x ≠ x0 }), (J z) ((fun y => ξ (sp ((fun y => Pi.single (↑y) 1) y))) y * p) = 0
  --> ⊢ ∀ (y : X → ℝ), (J z) ((fun b => ξ (sp b)) y * p) = 0
  · have k (b) : J z (ξ (sp b) * p) = ∑ x, b x * J z (ξ (ex x) * p) := by simp [sp_eq, Finset.sum_mul]
    suffices ∀ x, J z (ξ (ex x) * p) = 0 by simp [k, this]
    intro x
    --> x : X
    by_cases hx : ζ = 0 → x ≠ x0
    --> hx : ζ = 0 → x ≠ x0
    · exact H ⟨x, hx⟩
    --> hx : ¬(ζ = 0 → x ≠ x0)
    obtain ⟨hζ, rfl⟩ : ζ = 0 ∧ x = x0 := by tauto
    have := k 1
    --> this : (J z) (ξ (sp 1) * p) = ∑ x, 1 x * (J z) (ξ (ex x) * p)
    rw [Fintype.sum_eq_single x fun y hy => mul_eq_zero_of_right _ (show J z (ξ (ex y) * p) = 0 from H ⟨y, fun _ => hy⟩)] at this
    --> this : (J z) (ξ (sp 1) * p) = 1 x * (J z) (ξ (ex x) * p)
    obtain ⟨e, Q, -, rfl⟩ := (mem_P2 Φ ζ z).1 hp
    --> e : Sp X;  Q : X × X → ℝ;  hp : wick ξ Φ ζ (sp 1) ex z e Q ∈ P2 ξ
    --> k : ∀ (b : X → ℝ), (J z) (ξ (sp b) * wick ξ Φ ζ (sp 1) ex z e Q) = ∑ x, b x * (J z) (ξ (ex x) * wick ξ Φ ζ (sp 1) ex z e Q)
    --> H : ∀ (y : { x_1 // ζ = 0 → x_1 ≠ x }), (J z) (… * wick ξ Φ ζ (sp 1) ex z e Q) = 0
    --> this : (J z) (ξ (sp 1) * wick ξ Φ ζ (sp 1) ex z e Q) = 1 x * (J z) (ξ (ex x) * wick ξ Φ ζ (sp 1) ex z e Q)
    --> ⊢ (J z) (ξ (ex x) * wick ξ Φ ζ (sp 1) ex z e Q) = 0
    rw [h.wick1] at this
    --> this : Real.exp (ζ * Φ z) * (form1 Φ ex z e Q (sp 1) + ζ * D e Φ z * D (sp 1) Φ z) = …
    simpa [form1, h.o2, h.o3, hζ] using this.symm

#yield
theorem Good.exists_dir (hG : Good 0 Φ) (z : Sp X) (hκ : Kap z.2 κ) :
    ∃ e : Sp X, e.2 = 1 ∧ D e (D e Φ) z ≤ κ * D (0, 1) Φ z := by
  obtain ⟨A, _, _, ξ, H⟩ := exists_jet (E := Sp X)
  --> A : Type;  w✝¹ : CommRing A;  w✝ : Algebra ℝ A;  ξ : Sp X →ₗ[ℝ] A
  --> H : ∀ (f : Sp X → ℝ), Tame f → ∃ J, Jet ξ J ∧ (fun x => (J x) 1) = f
  obtain ⟨J, hJ, e⟩ := H _ hG.reg.tame
  --> J : Sp X → A →ₗ[ℝ] ℝ;  hJ : Jet ξ J;  e : (fun x => (J x) 1) = Φ
  have h : Link ξ J 0 Φ (sp 1) := ⟨hG.reg, hJ, fun v z => by simpa [e] using (congrFun (hJ.D v 1) z).symm, hG.shift⟩
  obtain ⟨Y, _, _, u, pd, hr⟩ := hG.gauge le_rfl h
  --> Y : Type;  w✝¹ : Fintype Y;  w✝ : DecidableEq Y;  u : Y → X → ℝ
  --> pd : ∀ (z : Sp X), PD (J z) fun y => ξ (sp (u y))
  --> hr : ∀ (z : Sp X) (κ : ℝ), Kap z.2 κ → Hodge (J z) (fun y => ξ (sp (u y))) (P2 ξ) (κ • ξ (0, 1))
  have k := gram_sol (pd z).det fun y => -J z (ξ (sp (u y)) * ξ (0, 1))
  --> k : ∀ (x : Y), (J z) (ξ (sp (u x)) * comb (fun y => ξ (sp (u y))) (sol (gram (J z) fun y => ξ (sp (u y)), fun y => -(J z) (ξ (sp (u y)) * ξ (0, 1))))) = -(J z) (ξ (sp (u x)) * ξ (0, 1))
  rw [comb_eq] at k
  --> k : ∀ (x : Y), (J z) (ξ (sp (u x)) * ξ (sp (∑ y, sol … y • u y))) = -(J z) (ξ (sp (u x)) * ξ (0, 1))
  generalize (∑ y : Y, _ : X → ℝ) = b at k
  --> b : X → ℝ;  k : ∀ (x : Y), (J z) (ξ (sp (u x)) * ξ (sp b)) = -(J z) (ξ (sp (u x)) * ξ (0, 1))
  have := hr z κ hκ (ξ ((0, 1) + sp b)) (by simpa [P2] using Q2.one (sp_snd b)) fun y => by simp [mul_add, k]
  --> this : (J z) (ξ ((0, 1) + sp b) * ξ ((0, 1) + sp b) - κ • ξ (0, 1)) ≤ 0
  rw [map_sub, h.j2] at this
  --> this : Real.exp (0 * Φ z) * (D ((0, 1) + sp b) (D ((0, 1) + sp b) Φ) z + 0 * (D ((0, 1) + sp b) Φ z * D ((0, 1) + sp b) Φ z)) - (J z) (κ • ξ (0, 1)) ≤ 0
  exact ⟨(0, 1) + sp b, by simp, by simpa [h.j1] using this⟩

#yield
theorem sum_exp_pos (β : ℝ) (h : X → ℝ) : 0 < ∑ x, Real.exp (β * h x) := by positivity

#yield
theorem exp_lse {β : ℝ} (hβ : 0 < β) (h : X → ℝ) : Real.exp (β * lse β h) = ∑ x, Real.exp (β * h x) := by
  rw [lse, mul_div_cancel₀ _ hβ.ne', Real.exp_log (sum_exp_pos β h)]

#yield
theorem le_lse {β : ℝ} (hβ : 0 < β) (h : X → ℝ) (x : X) : h x ≤ lse β h := by
  refine le_of_mul_le_mul_left (Real.exp_le_exp.1 ?_) hβ
  --> ⊢ Real.exp (β * h x) ≤ Real.exp (β * lse β h)
  rw [exp_lse hβ]
  --> ⊢ Real.exp (β * h x) ≤ ∑ x, Real.exp (β * h x)
  exact Finset.single_le_sum (f := fun x => Real.exp (β * h x)) (fun _ _ => by positivity) (Finset.mem_univ x)

#yield
def crd (x : X) : Sp X →L[ℝ] ℝ := (ContinuousLinearMap.proj x).comp (.fst ℝ (X → ℝ) ℝ)

theorem link_lse {β : ℝ} (hβ : 0 < β) : Link (β • LinearMap.fst ℝ (X → ℝ) ℝ)
    (fun z => ∑ x, (β⁻¹ * Real.exp (β * z.1 x)) • LinearMap.proj x) β (fun z => lse β z.1) (sp 1) := by
  have r (x : X) : Reg fun z : Sp X => z.1 x := .clm (crd x)
  have t (x) := (r x).tame_exp β
  --> t : ∀ (x : X), Tame fun z => Real.exp (β * z.1 x)
  refine .mk' (.log (.sum _ fun x => ((r x).const_mul β).dom_exp.mono (Asymptotics.isBigO_of_le _ fun z => ?_))
    (fun z => sum_exp_pos β _) β) ⟨fun p => ?_, fun e p => ?_⟩ ?_ fun z => ?_
  --> x : X;  z : Sp X  ⊢ ‖Real.exp (β * z.1 x)‖ ≤ ‖∑ i, Real.exp (β * z.1 i)‖
  · rw [← exp_lse hβ]; /-> ⊢ ‖Real.exp (β * z.1 x)‖ ≤ ‖Real.exp (β * lse β z.1)‖ -/ simpa [hβ] using le_lse hβ z.1 x
  --> p : X → ℝ  ⊢ Tame fun x => (∑ x_1, (β⁻¹ * Real.exp (β * x.1 x_1)) • LinearMap.proj x_1) p
  · simp; /-> ⊢ Tame fun x => ∑ x_1, β⁻¹ * Real.exp (β * x.1 x_1) * p x_1 -/ fun_prop
  --> e : (X → ℝ) × ℝ;  p : X → ℝ
  --> ⊢ (D e fun x => (∑ x_1, (β⁻¹ * Real.exp (β * x.1 x_1)) • LinearMap.proj x_1) p) = fun x => (∑ x_1, (β⁻¹ * Real.exp (β * x.1 x_1)) • LinearMap.proj x_1) ((β • LinearMap.fst ℝ (X → ℝ) ℝ) e * p)
  · have k (x) : D e (fun z : Sp X => z.1 x) = fun _ => e.1 x := D_clm (crd x)
    --> k : ∀ (x : X), (D e fun z => z.1 x) = fun x_1 => e.1 x
    simp [mul_right_comm _ _ (p _), D_sum _ fun x => (t x).diff.const_mul _, D_const_mul _ (t _).diff,
      D_exp_mul (r _).diff, k, Finset.mul_sum]
    --> ⊢ (fun z => ∑ x, β⁻¹ * p x * (Real.exp (β * z.1 x) * (β * e.1 x))) = fun x => ∑ i, β * (β⁻¹ * Real.exp (β * x.1 i) * (e.1 i * p i))
    exact funext fun z => Finset.sum_congr rfl fun x _ => by ring
  --> ⊢ (fun x => (∑ x_1, (β⁻¹ * Real.exp (β * x.1 x_1)) • LinearMap.proj x_1) 1) = fun z => iexp β (lse β z.1)
  · simp [iexp, hβ.ne', exp_lse hβ, Finset.mul_sum]
  --> z : (X → ℝ) × ℝ  ⊢ (∑ x, …) ((β • LinearMap.fst ℝ (X → ℝ) ℝ) (sp 1)) = Real.exp (β * lse β z.1)
  · simp [exp_lse hβ, Finset.mul_sum, hβ.ne']

#yield
theorem good_lse {β : ℝ} (hβ : 0 < β) : Good β fun z : Sp X => lse β z.1 := by
  refine (link_lse hβ).good (fun z => le_lse hβ _) (fun z b hb => ?_) fun z κ _ p _ h => ?_
  --> z : Sp X;  b : X → ℝ;  hb : NC b
  --> ⊢ 0 < (∑ x, (β⁻¹ * Real.exp (β * z.1 x)) • LinearMap.proj x) ((β • LinearMap.fst ℝ (X → ℝ) ℝ) (sp b) * (β • LinearMap.fst ℝ (X → ℝ) ℝ) (sp b))
  · obtain ⟨x, hx⟩ := Function.ne_iff.1 (hb 0)
    --> x : X;  hx : b x ≠ (0 • 1) x
    replace hx : b x ≠ 0 := by simpa using hx
    rw [LinearMap.sum_apply]
    --> ⊢ 0 < ∑ d, ((β⁻¹ * Real.exp (β * z.1 d)) • LinearMap.proj d) …
    exact Finset.sum_pos' (f := fun x => β⁻¹ * Real.exp (β * z.1 x) * (β * b x * (β * b x)))
      (fun x _ => mul_nonneg (by positivity) (mul_self_nonneg _))
      ⟨x, by simp, mul_pos (by positivity) (mul_self_pos.2 (by positivity))⟩
  --> z : Sp X;  κ : ℝ;  x✝¹ : Kap z.2 κ;  p : X → ℝ;  x✝ : p ∈ P2 (β • LinearMap.fst ℝ (X → ℝ) ℝ)
  --> h : ∀ (y : X → ℝ), (∑ x, (β⁻¹ * Real.exp (β * z.1 x)) • LinearMap.proj x) ((fun b => (β • LinearMap.fst ℝ (X → ℝ) ℝ) (sp b)) y * p) = 0
  --> ⊢ (∑ x, (β⁻¹ * Real.exp (β * z.1 x)) • LinearMap.proj x) (p * p - κ • (β • LinearMap.fst ℝ (X → ℝ) ℝ) (0, 1)) ≤ 0
  · have := h (β⁻¹ • p)
    --> this : (∑ x, (β⁻¹ * Real.exp (β * z.1 x)) • LinearMap.proj x) ((fun b => (β • LinearMap.fst ℝ (X → ℝ) ℝ) (sp b)) (β⁻¹ • p) * p) = 0
    simp only [LinearMap.smul_apply, LinearMap.fst_apply, sp_fst, smul_inv_smul₀ hβ.ne', smul_zero, sub_zero] at this ⊢
    --> this : (∑ x, (β⁻¹ * Real.exp (β * z.1 x)) • LinearMap.proj x) (p * p) = 0
    --> ⊢ (∑ x, (β⁻¹ * Real.exp (β * z.1 x)) • LinearMap.proj x) (p * p) ≤ 0
    exact this.le

#yield
variable {ι : Type} [Fintype ι] [DecidableEq ι] {σ : Sp X → ℝ} {γ : ℝ}

theorem sc_diff : Differentiable ℝ (sc (X := X)) := by unfold sc; /-> ⊢ Differentiable ℝ fun z => Real.sin z.2 * Real.cos z.2 -/ fun_prop

#yield
theorem D_snd {φ φ' : ℝ → ℝ} (h : ∀ t, HasDerivAt φ (φ' t) t) (e : Sp X) :
    D e (fun z : Sp X => φ z.2) = fun z => φ' z.2 * e.2 :=
  D_eq fun z : Sp X => (h z.2).comp_hasFDerivAt z hasFDerivAt_snd

#yield
theorem D_sc (e : Sp X) : D e sc = fun z => (Real.cos z.2 ^ 2 - Real.sin z.2 ^ 2) * e.2 :=
  D_snd (φ' := fun t => Real.cos t ^ 2 - Real.sin t ^ 2)
    (fun t => ((Real.hasDerivAt_sin t).mul (Real.hasDerivAt_cos t)).congr_deriv (by ring)) e

#yield
theorem amp_sin : Amp (fun z : Sp X => Real.sin z.2) 1 :=
  ⟨(Dom.sin_cos (.snd ℝ (X → ℝ) ℝ) :).1, fun e z => by rw [D_snd Real.hasDerivAt_sin, sc]; /-> ⊢ Real.sin z.2 * (fun z => Real.cos z.2 * e.2) z = e.2 * 1 * (Real.sin z.2 * Real.cos z.2) -/ ring⟩

#yield
theorem amp_cos : Amp (fun z : Sp X => Real.cos z.2) (-1) :=
  ⟨(Dom.sin_cos (.snd ℝ (X → ℝ) ℝ) :).2, fun e z => by rw [D_snd Real.hasDerivAt_cos, sc]; /-> ⊢ Real.cos z.2 * (fun z => -Real.sin z.2 * e.2) z = e.2 * -1 * (Real.sin z.2 * Real.cos z.2) -/ ring⟩

#yield
theorem hodge_shift {K : Sp X → A →ₗ[ℝ] ℝ} {Δ : A} (hJ : Jet ξ J) (hΔ : Δ ∈ Q2 ξ) (h1 : ∀ z, J z 1 = K z 1)
    (hd : ∀ p, Differentiable ℝ (K · p))
    (hK : ∀ e p z, D e (K · p) z = K z (ξ e * p) + e.2 * (sc z * K z (Δ * p))) {z : Sp X} (hκ : Kap z.2 κ)
    (H : Hodge (K z) (fun b => ξ (sp b)) (P2 ξ) (κ • ξ (0, 1))) :
    Hodge (J z) (fun b => ξ (sp b)) (P2 ξ) (κ • ξ (0, 1)) := by
  let R (p r : A) := ∀ z, J z p = K z p + sc z * K z r
  have k {p r} (h : R p r) (e z) := (congrFun (hJ.D e p) z).symm.trans (congrArg (D e · z) (funext h))
  --> k : ∀ {p r : A}, R p r → ∀ (e z : Sp X), (J z) (ξ e * p) = D e (fun x => (K x) p + sc x * (K x) r) z
  simp only [D_add (hd _) (sc_diff.fun_mul (hd _)), D_mul sc_diff (hd _), hK, D_sc] at k
  --> k : ∀ {p r : A}, R p r → ∀ (e z : Sp X), (J z) (ξ e * p) = (K z) (ξ e * p) + e.2 * (sc z * (K z) (Δ * p)) + (sc z * ((K z) (ξ e * r) + e.2 * (sc z * (K z) (Δ * r))) + (K z) r * ((Real.cos z.2 ^ 2 - Real.sin z.2 ^ 2) * e.2))
  have k1 {p r} (h : R p r) (b) : R (ξ (sp b) * p) (ξ (sp b) * r) := fun z => by simp [k h]
  have k2 {p r q} (h : R p r) (hq : q ∈ Q2 ξ) : R (q * p) (q * r) := fun z => by
    --> hκ : Kap z✝.2 κ;  H : Hodge (K z✝) (fun b => ξ (sp b)) (P2 ξ) (κ • ξ (0, 1));  p r q : A;  h : R p r
    --> hq : q ∈ Q2 ξ  ⊢ (J z) (q * p) = (K z) (q * p) + sc z * (K z) (q * r)
    obtain ⟨b, Q, rfl⟩ := mem_Q2.1 hq
    --> b : X → ℝ;  Q : X × X → ℝ;  hq : ξ (sp b) + ∑ i, Q i • (ξ (ex i.1) * ξ (ex i.2)) ∈ Q2 ξ
    --> ⊢ (J z) ((ξ (sp b) + ∑ i, Q i • (ξ (ex i.1) * ξ (ex i.2))) * p) = (K z) ((ξ (sp b) + ∑ i, Q i • (ξ (ex i.1) * ξ (ex i.2))) * p) + sc z * (K z) ((ξ (sp b) + ∑ i, Q i • (ξ (ex i.1) * ξ (ex i.2))) * r)
    simp only [add_mul, Finset.sum_mul, smul_mul_assoc, mul_assoc, map_add, map_sum, map_smul, ex, k1 h _ z,
      k1 (k1 h _) _ z, smul_eq_mul, mul_add, Finset.sum_add_distrib, Finset.mul_sum, mul_left_comm (Q _)]
    ring
  have r0 : R 1 0 := fun z => by simp [h1]
  have r1 : R (ξ (0, 1)) Δ := fun z => by simpa using k r0 (0, 1) z
  intro p hp h0
  --> p : A;  hp : p ∈ P2 ξ;  h0 : ∀ (y : X → ℝ), (J z) ((fun b => ξ (sp b)) y * p) = 0
  --> ⊢ (J z) (p * p - κ • ξ (0, 1)) ≤ 0
  have := H (p + sc z • Δ) (P2.add hp (Submodule.smul_mem _ _ hΔ))
  --> this : (∀ (y : X → ℝ), (K z) ((fun b => ξ (sp b)) y * (p + sc z • Δ)) = 0) → (K z) ((p + sc z • Δ) * (p + sc z • Δ) - κ • ξ (0, 1)) ≤ 0
  obtain ⟨q, hq, rfl⟩ : ∃ q ∈ Q2 ξ, p = ξ (0, 1) + q := ⟨_, hp, by ring⟩
  --> ⊢ (J z) ((ξ (0, 1) + q) * (ξ (0, 1) + q) - κ • ξ (0, 1)) ≤ 0
  have r2 : R q 0 := by simpa using k2 r0 hq
  specialize this fun b => by
    --> b : X → ℝ  ⊢ (K z) ((fun b => ξ (sp b)) b * (ξ (0, 1) + q + sc z • Δ)) = 0
    rw [← h0 b]
    --> ⊢ (K z) ((fun b => ξ (sp b)) b * (ξ (0, 1) + q + sc z • Δ)) = (J z) ((fun b => ξ (sp b)) b * (ξ (0, 1) + q))
    simp only [mul_add, mul_smul_comm, map_add, map_smul, k1 r1 b z, k1 r2 b z, mul_zero, map_zero, smul_eq_mul]
    --> ⊢ (K z) (ξ (sp b) * ξ (0, 1)) + (K z) (ξ (sp b) * q) + sc z * (K z) (ξ (sp b) * Δ) = (K z) (ξ (sp b) * ξ (0, 1)) + sc z * (K z) (ξ (sp b) * Δ) + ((K z) (ξ (sp b) * q) + 0)
    ring
  --> this : (K z) ((ξ (0, 1) + q + sc z • Δ) * (ξ (0, 1) + q + sc z • Δ) - κ • ξ (0, 1)) ≤ 0
  simp only [mul_add, add_mul, mul_smul_comm, smul_mul_assoc, map_add, map_sub, map_smul, mul_comm (ξ _) q, mul_comm Δ q,
    mul_comm Δ (ξ _), k r1, k2 r1 hq z, k2 r2 hq z, r1 z, mul_zero, map_zero, smul_eq_mul] at this ⊢
  --> this : (K z) (ξ (0, 1) * ξ (0, 1)) + (K z) (q * ξ (0, 1)) + sc z * (K z) (ξ (0, 1) * Δ) + ((K z) (q * ξ (0, 1)) + (K z) (q * q) + sc z * (K z) (q * Δ)) + (sc z * (K z) (ξ (0, 1) * Δ) + sc z * (K z) (q * Δ) + sc z * (sc z * (K z) (Δ * Δ))) - κ * (K z) (ξ (0, 1)) ≤ 0
  --> ⊢ (K z) (ξ (0, 1) * ξ (0, 1)) + 1 * (sc z * (K z) (ξ (0, 1) * Δ)) + (sc z * (K z) (ξ (0, 1) * Δ) + sc z * (1 * (sc z * (K z) (Δ * Δ))) + (K z) Δ * ((Real.cos z.2 ^ 2 - Real.sin z.2 ^ 2) * 1)) + ((K z) (q * ξ (0, 1)) + sc z * (K z) (q * Δ)) + ((K z) (q * ξ (0, 1)) + sc z * (K z) (q * Δ) + ((K z) (q * q) + 0)) - (κ * (K z) (ξ (0, 1)) + κ * (sc z * (K z) Δ)) ≤ 0
  rw [← show κ * sc z = _ from hκ]
  --> ⊢ … + (… + (K z) Δ * (κ * sc z * 1)) + … + … - … ≤ 0
  linarith

#yield
protected theorem Good.step (hG : Good ζ Φ) (h0 : 0 ≤ ζ) (L : (ι → ℝ) →L[ℝ] X → ℝ) (hσ : Amp σ γ) :
    Good ζ (step (sp.comp L) ζ σ Φ) := by
  obtain ⟨A, _, _, ξ, H⟩ := exists_jet (E := Sp X)
  --> A : Type;  w✝¹ : CommRing A;  w✝ : Algebra ℝ A;  ξ : Sp X →ₗ[ℝ] A
  --> H : ∀ (f : Sp X → ℝ), Tame f → ∃ J, Jet ξ J ∧ (fun x => (J x) 1) = f
  have r := hG.reg.step (ζ := ζ) (sp.comp L) hσ.dom
  --> r : Reg (step (sp ∘SL L) ζ σ Φ)
  obtain ⟨J, hJ, e⟩ := H _ (hG.reg.tame_iexp ζ)
  --> J : Sp X → A →ₗ[ℝ] ℝ;  hJ : Jet ξ J;  e : (fun x => (J x) 1) = fun z => iexp ζ (Φ z)
  obtain ⟨J', hJ', e'⟩ := H _ (r.tame_iexp ζ)
  --> J' : Sp X → A →ₗ[ℝ] ℝ;  hJ' : Jet ξ J'
  --> e' : (fun x => (J' x) 1) = fun z => iexp ζ (step (sp ∘SL L) ζ σ Φ z)
  have h : Link ξ J ζ Φ (sp 1) :=
    ⟨hG.reg, hJ, fun v z => by simpa [e, D_iexp hG.reg.diff] using (congrFun (hJ.D v 1) z).symm, hG.shift⟩
  let K (z) := hJ.avg (σ z • sp.comp L) z
  have eK (p) : heat (sp.comp L) σ (J · p) = (K · p) := rfl
  have e1 : (J' · 1) = (K · 1) := by rw [e', hG.reg.iexp_step, ← e, eK]
  have d (p) := heat_diff_D (sp.comp L) hσ.dom.diff (hJ.tame p)
  --> d : ∀ (p : A), Differentiable ℝ (heat (sp ∘SL L) σ fun x => (J x) p) ∧ ∀ (e : Sp X), D e (heat (sp ∘SL L) σ fun x => (J x) p) = fun z => heat (sp ∘SL L) σ (D e fun x => (J x) p) z + σ z * D e σ z * ∑ a, heat (sp ∘SL L) σ (D ((sp ∘SL L) (Pi.single a 1)) (D ((sp ∘SL L) (Pi.single a 1)) fun x => (J x) p)) z
  simp only [hJ.D, eK, hσ.eq] at d
  --> d : ∀ (p : A), (Differentiable ℝ fun x => (K x) p) ∧ ∀ (e : Sp X), (D e fun x => (K x) p) = fun z => (K z) (ξ e * p) + e.2 * γ * sc z * ∑ x, (K z) (ξ ((sp ∘SL L) (Pi.single x 1)) * (ξ ((sp ∘SL L) (Pi.single x 1)) * p))
  have k {p} (h : (J' · p) = (K · p)) (b) : (J' · (ξ (sp b) * p)) = (K · (ξ (sp b) * p)) := by
    rw [← hJ'.D, h, (d p).2]; /-> ⊢ (fun z => (K z) (ξ (sp b) * p) + (sp b).2 * γ * sc z * ∑ x, (K z) (ξ ((sp ∘SL L) (Pi.single x 1)) * (ξ ((sp ∘SL L) (Pi.single x 1)) * p))) = fun x => (K x) (ξ (sp b) * p) -/ simp
  have e2 (b) := k e1 b
  --> e2 : ∀ (b : X → ℝ), (fun x => (J' x) (ξ (sp b) * 1)) = fun x => (K x) (ξ (sp b) * 1)
  simp only [mul_one] at e2
  --> e2 : ∀ (b : X → ℝ), (fun x => (J' x) (ξ (sp b))) = fun x => (K x) (ξ (sp b))
  refine (Link.mk' r hJ' e' fun z => ?_).good (fun z x => ?_) (fun z b hb => ?_) fun z κ hκ => ?_
  --> z : Sp X  ⊢ (J' z) (ξ (sp 1)) = Real.exp (ζ * step (sp ∘SL L) ζ σ Φ z)
  · rw [congrFun ((e2 1).trans (eK _).symm) z, hG.reg.exp_step]
    --> ⊢ heat (sp ∘SL L) σ (fun x => (J x) (ξ (sp 1))) z = heat (sp ∘SL L) σ (fun z => Real.exp (ζ * Φ z)) z
    simp only [h.j1, h.shift, mul_one]
  --> z : Sp X;  x : X  ⊢ z.1 x ≤ step (sp ∘SL L) ζ σ Φ z
  · let ℓ := (crd x).comp (σ z • sp.comp L)
    have i := (Gr.clm ℓ).integrable ℓ.continuous
    --> i : Integrable (fun z => ℓ z) (gauss ι)
    refine le_trans ?_ (integral_le_cgf h0 (hG.reg.tame.int _ _ _) ((hG.reg.tame_exp ζ).int _ _ _))
    --> ⊢ z.1 x ≤ ∫ (y : ι → ℝ), Φ (z + σ z • (sp ∘SL L) y) ∂gauss ι
    refine le_trans ?_ (integral_mono ((integrable_const (z.1 x)).add i) (hG.reg.tame.int _ _ _) fun y => hG.ge (z + σ z • sp (L y)) x)
    --> ⊢ z.1 x ≤ ∫ (x_1 : ι → ℝ), ((fun x_2 => z.1 x) + fun z => ℓ z) x_1 ∂gauss ι
    simp [integral_add (integrable_const _) i, integral_clm]
  --> z : Sp X;  b : X → ℝ;  hb : NC b  ⊢ 0 < (J' z) (ξ (sp b) * ξ (sp b))
  · rw [congrFun (k (e2 b) b) z]
    --> ⊢ 0 < (K z) (ξ (sp b) * ξ (sp b))
    exact heat_pos (sp.comp L) (σ := σ) (hJ.tame _) (fun z => hG.pdJ h0 h z fun c e => (hb c e).elim) z
  --> z : Sp X;  κ : ℝ;  hκ : Kap z.2 κ  ⊢ Hodge (J' z) (fun b => ξ (sp b)) (P2 ξ) (κ • ξ (0, 1))
  obtain ⟨Y, _, _, u, pd, hr⟩ := hG.gauge h0 h
  --> Y : Type;  w✝¹ : Fintype Y;  w✝ : DecidableEq Y;  u : Y → X → ℝ
  --> pd : ∀ (z : Sp X), PD (J z) fun y => ξ (sp (u y))
  --> hr : ∀ (z : Sp X) (κ : ℝ), Kap z.2 κ → Hodge (J z) (fun y => ξ (sp (u y))) (P2 ξ) (κ • ξ (0, 1))
  refine hodge_shift (K := K) (Δ := γ • ∑ a, ξ (sp (L (Pi.single a 1))) * ξ (sp (L (Pi.single a 1)))) hJ'
    (Submodule.smul_mem _ _ (sum_mem fun _ _ => Q2.two _ _)) (congrFun e1) (fun p => (d p).1) (fun v p z => ?_) hκ
    fun p hp H => hJ.avg_hodge _ z (fun y p hp a b => ?_) pd (fun y => hr _ κ (by simpa using hκ)) p hp fun y => H _
  --> hκ : Kap z✝.2 κ;  v : Sp X;  p : A
  --> ⊢ D v (fun x => (K x) p) z = (K z) (ξ v * p) + v.2 * (sc z * (K z) ((γ • ∑ a, ξ (sp (L (Pi.single a 1))) * ξ (sp (L (Pi.single a 1)))) * p))
  · simp only [(d p).2, smul_mul_assoc, Finset.sum_mul, map_smul, map_sum, smul_eq_mul, mul_assoc,
      ContinuousLinearMap.comp_apply]
    --> ⊢ (K z) (ξ v * p) + v.2 * (γ * (sc z * ∑ x, (K z) (ξ (sp (L (Pi.single x 1))) * (ξ (sp (L (Pi.single x 1))) * p)))) = (K z) (ξ v * p) + v.2 * (sc z * (γ * ∑ x, (K z) (ξ (sp (L (Pi.single x 1))) * (ξ (sp (L (Pi.single x 1))) * p))))
    ring
  --> p✝ : A;  hp✝ : p✝ ∈ P2 ξ;  H : ∀ (y : X → ℝ), (K z) ((fun b => ξ (sp b)) y * p✝) = 0;  y : ι → ℝ
  --> p : A;  hp : p ∈ P2 ξ;  a b : Y → ℝ
  --> ⊢ p + ξ ((σ z • sp ∘SL L) y) * comb (fun y => ξ (sp (u y))) a + comb (fun y => ξ (sp (u y))) b ∈ P2 ξ
  · rw [comb_eq, comb_eq, ← ContinuousLinearMap.comp_smul]
    --> ⊢ p + ξ ((sp ∘SL (σ z • L)) y) * ξ (sp (∑ y, a y • u y)) + ξ (sp (∑ y, b y • u y)) ∈ P2 ξ
    exact P2.add (P2.add hp (Q2.two _ _)) (Q2.one rfl)

end HR

end
end

section -- HR.Casc


/-! Basic facts about `Phi`, the tilted expectations `T` and `Ex`, and `M`. -/

noncomputable section
namespace HR
open MeasureTheory Asymptotics

variable {X ι : Type} [Fintype X] [Fintype ι] {f g : (X → ℝ) → ℝ}

theorem Tame.mg (h : Tame g) : MG g := ⟨h.cont.measurable, h.gr⟩
#yield
theorem MG.of_bdd (h : Measurable g) {C : ℝ} (hC : ∀ x, |g x| ≤ C) : MG g :=
  ⟨h, 0, le_rfl, isBigO_top.2 ⟨C, by simpa using hC⟩⟩
#yield
@[fun_prop] theorem MG.const (c : ℝ) : MG fun _ : X → ℝ => c := (Tame.const c).mg
#yield
@[fun_prop] theorem MG.add (hf : MG f) (hg : MG g) : MG fun h => f h + g h := ⟨hf.1.add hg.1, hf.2.add hg.2⟩
#yield
@[fun_prop] theorem MG.mul (hf : MG f) (hg : MG g) : MG fun h => f h * g h := ⟨hf.1.mul hg.1, hf.2.mul hg.2⟩
#yield
@[fun_prop] theorem MG.sub (hf : MG f) (hg : MG g) : MG fun h => f h - g h := by
  simpa [sub_eq_add_neg] using hf.add ((MG.const (-1)).mul hg)
#yield
@[fun_prop] theorem MG.sum {κ : Type*} (s : Finset κ) {f : κ → (X → ℝ) → ℝ} (hf : ∀ i, MG (f i)) :
    MG fun h => ∑ i ∈ s, f i h := ⟨s.measurable_sum fun i _ => (hf i).1, .sum s fun i => (hf i).2⟩

#yield
namespace IsEx
variable {E : ((X → ℝ) → ℝ) → ℝ} (hE : IsEx E)
include hE

theorem mul_const (c : ℝ) (g : (X → ℝ) → ℝ) : E (fun h => g h * c) = E g * c := by
  simp only [mul_comm _ c, hE.const_mul]

#yield
theorem sub (hf : MG f) (hg : MG g) : E (fun h => f h - g h) = E f - E g := by
  simp [eq_sub_iff_add_eq, ← hE.add (hf.sub hg) hg]

#yield
theorem sum {κ : Type*} (s : Finset κ) {f : κ → (X → ℝ) → ℝ} (hf : ∀ i, MG (f i)) :
    E (fun h => ∑ i ∈ s, f i h) = ∑ i ∈ s, E (f i) := by
  induction s using Finset.cons_induction with
  --> ⊢ (E fun h => ∑ i ∈ ∅, f i h) = ∑ i ∈ ∅, E (f i)
  | empty => simpa using hE.const 0
  --> a : κ;  ha : a ∉ s;  ih : (E fun h => ∑ i ∈ s, f i h) = ∑ i ∈ s, E (f i)
  --> ⊢ (E fun h => ∑ i ∈ Finset.cons a s ha, f i h) = ∑ i ∈ Finset.cons a s ha, E (f i)
  | cons a s ha ih => simp only [Finset.sum_cons, hE.add (hf a) (.sum s hf), ih]

#yield
theorem mono (hf : MG f) (hg : MG g) (H : ∀ h, f h ≤ g h) : E f ≤ E g := by
  refine le_of_forall_pos_lt_add fun ε hε => ?_
  --> ε : ℝ;  hε : 0 < ε  ⊢ E f < E g + ε
  have := hE.pos ((hg.add (.const ε)).sub hf) fun h => by linarith [H h]
  --> this : 0 < E fun h => g h + ε - f h
  rwa [hE.sub (hg.add (.const ε)) hf, hE.add hg (.const ε), hE.const, sub_pos] at this

#yield
end IsEx

def fieldL (ψ : ι → X → ℝ) : (ι → ℝ) →L[ℝ] X → ℝ := LinearMap.toContinuousLinearMap (Matrix.of ψ).vecMulLinear

@[simp] theorem fieldL_apply (ψ : ι → X → ℝ) (z : ι → ℝ) : fieldL ψ z = field ψ z := rfl

#yield
@[simp] theorem field_single [DecidableEq ι] (ψ : ι → X → ℝ) (a : ι) : field ψ (Pi.single a 1) = ψ a := by
  funext x; /-> x : X  ⊢ field ψ (Pi.single a 1) x = ψ a x -/ simp [field, Pi.single_apply]

#yield
@[fun_prop] theorem continuous_field (ψ : ι → X → ℝ) : Continuous (field ψ) := (fieldL ψ).continuous

#yield
variable [Nonempty X]

theorem gibbs_pos (β : ℝ) (h : X → ℝ) (x : X) : 0 < gibbs β h x := by unfold gibbs; /-> ⊢ 0 < Real.exp (β * h x) / ∑ y, Real.exp (β * h y) -/ positivity

#yield
theorem sum_gibbs (β : ℝ) (h : X → ℝ) : ∑ x, gibbs β h x = 1 := by
  simp only [gibbs, ← Finset.sum_div]; /-> ⊢ (∑ y, Real.exp (β * h y)) / ∑ y, Real.exp (β * h y) = 1 -/ exact div_self (by positivity)

#yield
@[fun_prop] theorem mg_gibbs (β : ℝ) (x : X) : MG fun h => gibbs β h x := by
  refine .of_bdd (C := 1) (by unfold gibbs; fun_prop) fun h => ?_
  --> h : X → ℝ  ⊢ |gibbs β h x| ≤ 1
  rw [abs_of_pos (gibbs_pos ..), ← sum_gibbs β h]
  --> ⊢ gibbs β h x ≤ ∑ x, gibbs β h x
  exact Finset.single_le_sum (fun y _ => (gibbs_pos β h y).le) (Finset.mem_univ x)

#yield
theorem reg_lse {β : ℝ} (hβ : 0 < β) : Reg (lse (X := X) β) := by
  classical
  refine .log (.sum _ fun x => ((Reg.clm (E := X → ℝ) (.proj x)).const_mul β).dom_exp.mono (isBigO_of_le _ fun z => ?_))
    (fun z => sum_exp_pos β _) β
  --> x : X;  z : X → ℝ
  --> ⊢ ‖Real.exp (β * (ContinuousLinearMap.proj x) z)‖ ≤ ‖∑ i, Real.exp (β * (ContinuousLinearMap.proj i) z)‖
  rw [← exp_lse hβ]; /-> ⊢ … ≤ ‖Real.exp (β * lse β fun i => (ContinuousLinearMap.proj i) z)‖ -/ simpa [hβ] using le_lse hβ z x

#yield
namespace Casc
variable {c : Casc X ι} {l j : ℕ}

theorem down {P : ℕ → Prop} (k : ℕ) (base : ∀ l, k ≤ l → P l) (step : ∀ l < k, P (l + 1) → P l) (l : ℕ) : P l :=
  if h : l < k then step l h (down k base step (l + 1)) else base l (not_lt.1 h)
termination_by k - l

#yield
omit [Nonempty X] in
theorem Phi_lt (hl : l < c.k) (h) : c.Phi l h = cgf (c.m l) fun z => c.Phi (l + 1) (h + field (c.ψ l) z) := by
  rw [Phi, if_pos hl]

#yield
omit [Nonempty X] in
theorem Phi_ge (hl : c.k ≤ l) : c.Phi l = lse (c.m c.k) := by funext h; /-> h : X → ℝ  ⊢ c.Phi l h = lse (c.m c.k) h -/ rw [Phi, if_neg hl.not_gt]

#yield
omit [Nonempty X] in
theorem Ex_lt (hl : l < j) : c.Ex l j g = c.T l (c.Ex (l + 1) j g) := by rw [Ex, if_pos hl]

#yield
omit [Nonempty X] in
theorem Ex_ge (hl : j ≤ l) : c.Ex l j g = g := by rw [Ex, if_neg hl.not_gt]

#yield
@[simp] theorem Ex_self : c.Ex l l g = g := Ex_ge le_rfl

#yield
@[simp] theorem Ex_one : c.Ex l (l + 1) g = c.T l g := by rw [Ex_lt l.lt_succ_self, Ex_self]

#yield
theorem Ex_tower {i : ℕ} (h1 : l ≤ i) (h2 : i ≤ j) : c.Ex l i (c.Ex i j g) = c.Ex l j g := by
  induction h1 using Nat.decreasingInduction with
  --> ⊢ c.Ex i i (c.Ex i j g) = c.Ex i j g
  | self => simp
  --> hl : l < i;  ih : c.Ex (l + 1) i (c.Ex i j g) = c.Ex (l + 1) j g
  | of_succ l hl ih => rw [Ex_lt hl, ih, Ex_lt (hl.trans_le h2)]

#yield
theorem Ex_succ (h : l ≤ j) : c.Ex l (j + 1) g = c.Ex l j (c.T j g) := by rw [← Ex_tower h j.le_succ, Ex_one]

#yield
theorem M_lt (hl : l < c.k) (h x) : c.M l h x = c.T l (fun h => c.M (l + 1) h x) h := by rw [M, Ex_lt hl]; /-> ⊢ c.T l (c.Ex (l + 1) c.k fun h => gibbs (c.m c.k) h x) h = c.T l (fun h => c.M (l + 1) h x) h -/ rfl

#yield
theorem M_ge (hl : c.k ≤ l) (h x) : c.M l h x = gibbs (c.m c.k) h x := by rw [M, Ex_ge hl]

#yield
theorem Ex_M (h1 : l ≤ j) (h2 : j ≤ c.k) (h x) : c.Ex l j (fun h => c.M j h x) h = c.M l h x :=
  congrFun (Ex_tower h1 h2) h

#yield
namespace Valid
variable (hc : c.Valid)
include hc

omit [Nonempty X] in
theorem le (h1 : l ≤ j) (h2 : j ≤ c.k) : c.m l ≤ c.m j := by
  induction j, h1 using Nat.le_induction with
  --> h2 : l ≤ c.k  ⊢ c.m l ≤ c.m l
  | base => rfl
  --> ih : j ≤ c.k → c.m l ≤ c.m j;  h2 : j + 1 ≤ c.k  ⊢ c.m l ≤ c.m (j + 1)
  | succ j _ ih => exact (ih (by omega)).trans (hc.mono j h2)

#yield
omit [Nonempty X] in
theorem m_nonneg (h : l ≤ c.k) : 0 ≤ c.m l := hc.nonneg.trans (hc.le l.zero_le h)

#yield
theorem reg (l : ℕ) : Reg (c.Phi l) := by
  classical
  refine down c.k (fun l hl => Phi_ge hl ▸ reg_lse hc.pos) (P := fun l => Reg (c.Phi l)) (fun l hl ih => ?_) l
  --> hl : l < c.k;  ih : Reg (c.Phi (l + 1))
  convert ih.step (ζ := c.m l) (fieldL (c.ψ l)) (.const 1)
  --> ⊢ c.Phi l = step (fieldL (c.ψ l)) (c.m l) (fun x => 1) (c.Phi (l + 1))
  funext h; /-> h : X → ℝ  ⊢ c.Phi l h = step (fieldL (c.ψ l)) (c.m l) (fun x => 1) (c.Phi (l + 1)) h -/ simp [Phi_lt hl, step]

#yield
theorem mg_Phi (l : ℕ) : MG (c.Phi l) := (hc.reg l).tame.mg

#yield
omit hc [Nonempty X] in
theorem _root_.HR.Casc.W_mul (h z) (a : ℝ) : c.W l h z * a =
    Real.exp (-c.m l * c.Phi l h) * (Real.exp (c.m l * c.Phi (l + 1) (h + field (c.ψ l) z)) * a) := by
  rw [W, ← mul_assoc, ← Real.exp_add]; /-> ⊢ Real.exp (c.m l * (c.Phi (l + 1) (h + field (c.ψ l) z) - c.Phi l h)) * a = Real.exp (-c.m l * c.Phi l h + c.m l * c.Phi (l + 1) (h + field (c.ψ l) z)) * a -/ ring_nf

#yield
theorem integrable (hg : MG g) (l h) : Integrable (fun z => c.W l h z * g (h + field (c.ψ l) z)) (gauss ι) := by
  have m := ((hc.reg (l + 1)).tame_exp (c.m l)).mg.mul hg
  --> m : MG fun h => Real.exp (c.m l * c.Phi (l + 1) h) * g h
  simp only [W_mul]
  --> ⊢ Integrable (fun z => Real.exp (-c.m l * c.Phi l h) * (Real.exp (c.m l * c.Phi (l + 1) (h + field (c.ψ l) z)) * g (h + field (c.ψ l) z))) (gauss ι)
  exact ((m.gr.affine h (fieldL (c.ψ l))).integrable' (m.meas.comp (by fun_prop)).aestronglyMeasurable).const_mul _

#yield
theorem mg_T (hg : MG g) (l) : MG (c.T l g) := by
  obtain ⟨m, a, ha, H⟩ := ((hc.reg (l + 1)).tame_exp (c.m l)).mg.mul hg
  --> m : Measurable fun h => Real.exp (c.m l * c.Phi (l + 1) h) * g h;  a : ℝ;  ha : 0 ≤ a
  --> H : (fun h => Real.exp (c.m l * c.Phi (l + 1) h) * g h) =O[⊤] fun z => Real.exp (a * ‖z‖)
  unfold T
  --> ⊢ MG fun h => ∫ (z : ι → ℝ), c.W l h z * g (h + field (c.ψ l) z) ∂gauss ι
  simp only [W_mul, integral_const_mul]
  --> ⊢ MG fun h => Real.exp (-c.m l * c.Phi l h) * ∫ (a : ι → ℝ), Real.exp (c.m l * c.Phi (l + 1) (h + field (c.ψ l) a)) * g (h + field (c.ψ l) a) ∂gauss ι
  refine ((hc.reg l).tame_exp _).mg.mul ⟨?_, a, ha, ?_⟩
  --> ⊢ Measurable fun h => …
  · exact (m.comp (f := fun p : _ × _ => p.1 + field (c.ψ l) p.2) (by fun_prop)).stronglyMeasurable.integral_prod_right'.measurable
  --> ⊢ (fun h => …) =O[⊤] fun z => Real.exp (a * ‖z‖)
  · refine ((isBigO_heat (fieldL (c.ψ l)) (Gr.exp ha) (by fun_prop) (fun _ => by positivity) H).trans
      (heat_exp_isBigO _ (.const 1) ha)).congr_left fun h => by simp [heat]

#yield
theorem integral_W (hl : l < c.k) (h) : ∫ z, c.W l h z ∂gauss ι = 1 := by
  have := exp_cgf (((hc.reg (l + 1)).tame_exp (c.m l)).int' (fieldL (c.ψ l)) h)
  --> this : Real.exp (c.m l * cgf (c.m l) fun y => c.Phi (l + 1) (h + (fieldL (c.ψ l)) y)) = ∫ (y : ι → ℝ), Real.exp (c.m l * c.Phi (l + 1) (h + (fieldL (c.ψ l)) y)) ∂gauss ι
  simp only [fieldL_apply, ← Phi_lt hl] at this
  --> this : Real.exp (c.m l * c.Phi l h) = ∫ (y : ι → ℝ), Real.exp (c.m l * c.Phi (l + 1) (h + field (c.ψ l) y)) ∂gauss ι
  simp [W, mul_sub, Real.exp_sub, integral_div, ← this]

#yield
theorem isEx_T (hl : l < c.k) (h) : IsEx (c.T l · h) where
  const a := by simp [T, integral_mul_const, hc.integral_W hl]
  const_mul a g := by simp only [T, mul_left_comm _ a, integral_const_mul]
  add hf hg := by simp only [T, mul_add, integral_add (hc.integrable hf l h) (hc.integrable hg l h)]
  pos hg H := integral_pos' (hc.integrable hg l h) fun _ => mul_pos (Real.exp_pos _) (H _)

#yield
theorem mg_Ex (hg : MG g) (l j) : MG (c.Ex l j g) :=
  down (P := fun l => MG (c.Ex l j g)) j (fun _ hl => (Ex_ge (c := c) hl).symm ▸ hg)
    (fun l hl ih => (Ex_lt (c := c) hl).symm ▸ hc.mg_T ih l) l

#yield
theorem isEx (hj : j ≤ c.k) (l) : ∀ h, IsEx (c.Ex l j · h) := by
  induction l using down j with
  --> hl : j ≤ l
  | base l hl => intro h; simp only [Ex_ge hl]; /-> h : X → ℝ  ⊢ IsEx fun x => x h -/ exact ⟨fun _ => rfl, fun _ _ => rfl, fun _ _ => rfl, fun _ H => H _⟩
  | step l hl ih =>
    --> hl : l < j;  ih : ∀ (h : X → ℝ), IsEx fun x => c.Ex (l + 1) j x h
    intro h
    --> h : X → ℝ
    have t := hc.isEx_T (hl.trans_le hj) h
    --> t : IsEx fun x => c.T l x h
    simp only [Ex_lt hl]
    --> ⊢ IsEx fun x => c.T l (c.Ex (l + 1) j x) h
    refine ⟨fun a => ?_, fun a g => ?_, fun hf hg => ?_, fun hg H => t.pos (hc.mg_Ex hg _ _) fun h => (ih h).pos hg H⟩
    --> a : ℝ  ⊢ c.T l (c.Ex (l + 1) j fun x => a) h = a
    · rw [funext fun h => (ih h).const a, t.const]
    --> a : ℝ;  g : (X → ℝ) → ℝ  ⊢ c.T l (c.Ex (l + 1) j fun h => a * g h) h = a * c.T l (c.Ex (l + 1) j g) h
    · rw [funext fun h => (ih h).const_mul a g, t.const_mul]
    --> f✝ g✝ : (X → ℝ) → ℝ;  hf : MG f✝;  hg : MG g✝
    --> ⊢ c.T l (c.Ex (l + 1) j fun h => f✝ h + g✝ h) h = c.T l (c.Ex (l + 1) j f✝) h + c.T l (c.Ex (l + 1) j g✝) h
    · rw [funext (f := c.Ex _ _ _) fun h => (ih h).add hf hg, t.add (hc.mg_Ex hf _ _) (hc.mg_Ex hg _ _)]

#yield
theorem mg_M (l x) : MG fun h => c.M l h x := hc.mg_Ex (mg_gibbs _ x) _ _

#yield
theorem M_pos (l h x) : 0 < c.M l h x := (hc.isEx le_rfl l h).pos (mg_gibbs _ x) fun _ => gibbs_pos ..

#yield
theorem sum_M (l h) : ∑ x, c.M l h x = 1 := by
  simp only [M, ← (hc.isEx le_rfl l h).sum _ (mg_gibbs _), sum_gibbs, (hc.isEx le_rfl l h).const]

#yield
theorem P_pos (hj : j < c.k) (lam x y) : 0 < c.P lam j x y :=
  (hc.isEx hj 0 lam).pos ((hc.mg_M _ x).mul (hc.mg_M _ y)) fun _ => mul_pos (hc.M_pos ..) (hc.M_pos ..)

#yield
theorem sum_P (hj : j < c.k) (lam x) : ∑ y, c.P lam j x y = c.M 0 lam x := by
  refine ((hc.isEx hj 0 lam).sum _ fun y => (hc.mg_M _ x).mul (hc.mg_M _ y)).symm.trans ?_
  --> ⊢ c.Ex 0 j.succ (fun h => ∑ i, c.M (j + 1) h x * c.M (j + 1) h i) lam = c.M 0 lam x
  simp only [← Finset.mul_sum, hc.sum_M, mul_one]
  --> ⊢ c.Ex 0 j.succ (fun h => c.M (j + 1) h x) lam = c.M 0 lam x
  exact Ex_M (Nat.zero_le _) hj _ _

#yield
end Valid

theorem P_symm (lam x y) : c.P lam j x y = c.P lam j y x := by simp only [P, mul_comm]

#yield
end Casc
end HR

end
end

section -- Up.Basic



/-! The spline model is a cascade, and its field is a function `H` of the coefficients. -/

noncomputable section
namespace Up.Data
open Finset HR

variable {D : Data} {l : ℕ}

theorem up_lt (h : l < D.k) (x) : D.up l x = D.up (l + 1) (D.sub l x) := by rw [up, if_pos h]

#yield
theorem up_ge (h : D.k ≤ l) (x) : D.up l x = x := by rw [up, if_neg h.not_gt]

#yield
theorem up_affine (a b c : ℝ) (p) : ∀ x y : ℕ → ℝ, D.up l (fun i => a * x i + b * y i + c) p = a * D.up l x p + b * D.up l y p + c := by
  induction l using Casc.down D.k with
  --> h : D.k ≤ l
  | base l h => simp [up_ge h]
  | step l h ih =>
    --> h : l < D.k
    --> ih : ∀ (x y : ℕ → ℝ), D.up (l + 1) (fun i => a * x i + b * y i + c) p = a * D.up (l + 1) x p + b * D.up (l + 1) y p + c
    simp only [up_lt h, ← ih]
    --> ⊢ ∀ (x y : ℕ → ℝ), D.up (l + 1) (D.sub l fun i => a * x i + b * y i + c) p = D.up (l + 1) (fun i => a * D.sub l x i + b * D.sub l y i + c) p
    refine fun x y => congrArg (D.up _ · p) (funext fun j => ?_)
    --> x y : ℕ → ℝ;  j : ℕ
    --> ⊢ D.sub l (fun i => a * x i + b * y i + c) j = a * D.sub l x j + b * D.sub l y j + c
    unfold sub; /-> ⊢ (if l = 0 then (fun i => a * x i + b * y i + c) j else (↑(D.wt l j) * (fun i => a * x i + b * y i + c) (j / 2) + (4 - ↑(D.wt l j)) * (fun i => a * x i + b * y i + c) (j / 2 + 1)) / 4) = ((a * if l = 0 then x j else (↑(D.wt l j) * x (j / 2) + (4 - ↑(D.wt l j)) * x (j / 2 + 1)) / 4) + b * if l = 0 then y j else (↑(D.wt l j) * y (j / 2) + (4 - ↑(D.wt l j)) * y (j / 2 + 1)) / 4) + c -/ split_ifs <;> ring

#yield
theorem up_add (x y : ℕ → ℝ) (p) : D.up l (fun i => x i + y i) p = D.up l x p + D.up l y p := by
  simpa using up_affine 1 1 0 p x y

#yield
theorem up_mul (a : ℝ) (x : ℕ → ℝ) (p) : D.up l (fun i => a * x i) p = a * D.up l x p := by simpa using up_affine a 0 0 p x x

#yield
theorem up_const (c : ℝ) (p) : D.up l (fun _ => c) p = c := by simpa using up_affine 0 0 c p 0 0

#yield
theorem up_sum {ι : Type} (s : Finset ι) (x : ι → ℕ → ℝ) (p) : D.up l (fun i => ∑ a ∈ s, x a i) p = ∑ a ∈ s, D.up l (x a) p := by
  induction s using Finset.cons_induction <;> simp [up_const, up_add, *]

#yield
theorem u_succ : D.u (l + 1) = D.u l * D.r l := by simp [u, prod_range_succ, mul_assoc]

#yield
theorem n_succ (h : 0 < l) : D.n (l + 1) + 2 = 2 * D.n l := by
  obtain ⟨l, rfl⟩ := Nat.exists_eq_add_one.2 h
  --> h : 0 < l + 1  ⊢ D.n (l + 1 + 1) + 2 = 2 * D.n (l + 1)
  simp only [n, Nat.add_sub_cancel]; /-> ⊢ D.K * 2 ^ (l + 1) + 2 + 2 = 2 * (D.K * 2 ^ l + 2) -/ ring

#yield
theorem wt_le (j) : D.wt l j ≤ 4 := by unfold wt; /-> ⊢ ((3 + if j < 2 then 1 else 0) - 2 * (j % 2) - if j / 2 + 2 = D.n l then 1 else 0) ≤ 4 -/ split_ifs <;> omega

#yield
theorem m_eq (h : 0 < l) : D.casc.m l = D.u l := if_neg h.ne'

#yield
theorem H_zero : D.H 0 (fun _ => 0) = D.lam := by funext p; /-> p : Fin (D.n D.k)  ⊢ D.H 0 (fun x => 0) p = D.lam p -/ simp [H, lam, up_const]

#yield
theorem H_add (x : ℕ → ℝ) (c) : D.H l (x · + c) = (D.H l x · + c / D.u l) := by
  funext p; simp only [H, up_add, up_const]; /-> p : Fin (D.n D.k)  ⊢ (D.up l x ↑p + c) / D.u l + D.drift l ↑p = D.up l x ↑p / D.u l + D.drift l ↑p + c / D.u l -/ ring

#yield
theorem win_lt (h : l < D.k) (lo n) : D.win l lo (n + 1) = D.win (l + 1) (2 * lo) (2 * n) := by
  simp only [win, show D.k - l = D.k - (l + 1) + 1 by omega, pow_succ', ← mul_assoc, mul_comm lo,
    show (lo + (n + 1) - 2) * 2 = 2 * lo + 2 * n - 2 by omega, mul_right_comm 2 _ lo]

#yield
theorem sum_win {lo n : ℕ} (h2 : 2 ≤ n) (h : lo + n ≤ D.n D.k) (f : ℕ → ℝ) :
    ∑ p ∈ D.win D.k lo n, f p = ∑ i ∈ range n, f (lo + i) := by
  refine (sum_bij' (fun i hi => (⟨lo + i, by grind⟩ : Fin (D.n D.k))) (fun p _ => p.1 - lo) ?_ ?_ ?_ ?_ ?_).symm <;> simp [win] <;> grind

#yield
theorem n_last (h0 : 0 < l) (h : l ≤ D.k) : D.n D.k = (D.n l - 2) * 2 ^ (D.k - l) + 2 := by
  simp only [n, Nat.add_sub_cancel, mul_assoc, ← pow_add]; congr 3; /-> ⊢ D.k - 1 = l - 1 + (D.k - l) -/ omega

#yield
theorem win_univ : D.win 1 0 (D.n 0) = univ :=
  eq_univ_of_forall fun p => by simp [win]

#yield
theorem win_nonempty {lo n : ℕ} (h0 : 0 < l) (hl : l ≤ D.k) (h2 : 2 ≤ n) (h : lo + n ≤ D.n l) : (D.win l lo n).Nonempty := by
  have k {a} (h : lo ≤ a) := (Nat.mul_le_mul_right (2 ^ (D.k - l)) h).trans_lt (lt_add_of_pos_right _ two_pos)
  --> k : ∀ {a : ℕ}, lo ≤ a → lo * 2 ^ (D.k - l) < a * 2 ^ (D.k - l) + 2
  exact ⟨⟨_, n_last h0 hl ▸ k (by omega)⟩, (mem_filter_univ _).2 ⟨le_rfl, k (by omega)⟩⟩

#yield
theorem win_mono {lo n lo' n' : ℕ} (h : lo ≤ lo') (h' : lo' + n' ≤ lo + n) : D.win l lo' n' ⊆ D.win l lo n := by
  unfold win; /-> ⊢ {p | lo' * 2 ^ (D.k - l) ≤ ↑p ∧ ↑p < (lo' + n' - 2) * 2 ^ (D.k - l) + 2} ⊆ {p | lo * 2 ^ (D.k - l) ≤ ↑p ∧ ↑p < (lo + n - 2) * 2 ^ (D.k - l) + 2} -/ gcongr with p

#yield
namespace Valid
variable (hD : D.Valid)
include hD

theorem one_le_r (h : l < D.k) : 1 ≤ D.r l := (one_le_div (by norm_num)).2 (mod_cast hD.R l h)

#yield
theorem r_pos (h : l < D.k) : 0 < D.r l := one_pos.trans_le (hD.one_le_r h)

#yield
theorem u_pos (h : l ≤ D.k) : 0 < D.u l := mul_pos hD.m1 (prod_pos fun _ hj => hD.r_pos ((mem_range.1 hj).trans_le h))

#yield
theorem r_zero : D.r 0 = 1 := by simp [r, hD.R0]

#yield
theorem u_one : D.u 1 = D.m1 := by simp [u, hD.r_zero]

#yield
theorem casc : D.casc.Valid := by
  refine ⟨by simp, fun l h => ?_, (m_eq hD.k).symm ▸ hD.u_pos le_rfl⟩
  --> l : ℕ;  h : l < D.casc.k  ⊢ D.casc.m l ≤ D.casc.m (l + 1)
  have := hD.u_pos h.le
  --> this : 0 < D.u l
  grw [m_eq l.succ_pos, u_succ, ← hD.one_le_r h, casc_m]
  --> ⊢ (if l = 0 then 0 else D.u l) ≤ D.u l * 1
  split_ifs <;> linarith

#yield
theorem H_step (h : l < D.k) (x z) :
    D.H l x + field (D.casc.ψ l) z = D.H (l + 1) (D.next l fun i => x i + D.inc l z i) := by
  funext p
  --> p : Fin (D.n D.k)
  --> ⊢ (D.H l x + field (D.casc.ψ l) z) p = D.H (l + 1) (D.next l fun i => x i + D.inc l z i) p
  have e (i) : D.inc l z i = ∑ a, z a * D.ψ l i a + D.inc l 0 i := by
    simp only [inc, ← sum_add_distrib, Pi.zero_apply]; congr! 1; /-> x✝ : Fin D.dim;  a✝ : x✝ ∈ univ  ⊢ D.ψ l i ↑x✝ * (z x✝ - D.ψ l i ↑x✝ / 2) = z x✝ * D.ψ l i ↑x✝ + D.ψ l i ↑x✝ * (0 - D.ψ l i ↑x✝ / 2) -/ ring
  have := hD.u_pos h.le
  --> this : 0 < D.u l
  have := hD.r_pos h
  --> this : 0 < D.r l
  unfold next
  --> ⊢ (D.H l x + field (D.casc.ψ l) z) p = D.H (l + 1) (fun j => D.r l * D.sub l (fun i => x i + D.inc l z i) j + D.d l j) p
  simp only [Pi.add_apply, H, e, up_add, up_mul, ← up_lt h, up_sum, drift, sum_eq_sum_Ico_succ_bot h, field, casc_ψ,
    ← mul_div_assoc, ← sum_div, u_succ (l := l)]
  generalize (∑ j ∈ Ico (l + 1) D.k, _ : ℝ) = s
  --> s : ℝ
  --> ⊢ D.up l x ↑p / D.u l + (D.up l (D.inc l 0) ↑p / D.u l + D.up (l + 1) (D.d l) ↑p / (D.u l * D.r l) + s) + (∑ i, z i * D.up l (fun x => D.ψ l x ↑i) ↑p) / D.u l = (D.r l * (D.up l x ↑p + (∑ x, z x * D.up l (fun i => D.ψ l i ↑x) ↑p + D.up l (D.inc l 0) ↑p)) + D.up (l + 1) (D.d l) ↑p) / (D.u l * D.r l) + s
  field_simp; /-> ⊢ D.up l x ↑p * D.r l + (D.up l (D.inc l 0) ↑p * D.r l + D.up (l + 1) (D.d l) ↑p + D.u l * D.r l * s) + D.r l * ∑ x, z x * D.up l (fun x_1 => D.ψ l x_1 ↑x) ↑p = D.r l * (D.up l x ↑p + (∑ x, z x * D.up l (fun x_1 => D.ψ l x_1 ↑x) ↑p + D.up l (D.inc l 0) ↑p)) + D.up (l + 1) (D.d l) ↑p + D.u l * D.r l * s -/ ring

#yield
theorem H_last (x p) : D.casc.m D.casc.k * D.H D.k x p = x p := by
  simp [H, drift, up_ge, hD.k.ne', mul_div_cancel₀, (hD.u_pos le_rfl).ne']

#yield
end Valid
end Up.Data

end
end

section -- Up.Defs




/-! The interface between one trial and the two programs that use it (the exact sampler and the value estimator). -/

noncomputable section
open MeasureTheory Chance HR

namespace HR.Casc
variable {X ι : Type} [Fintype ι] (c : Casc X ι)

end HR.Casc

namespace Up

theorem Out.abs_worth {S : Type} {θ : ℝ} {g : S → ℝ} (hθ : θ ∈ Set.Icc 0 1) (hg : ∀ s, |g s| ≤ 1) (o : Out S) : |o.worth θ g| ≤ 1 := by
  unfold worth; split_ifs with h
  --> h : o.U < o.A  ⊢ |(-θ)| ≤ 1
  · simpa [abs_of_nonneg hθ.1] using hθ.2
  --> h : ¬o.U < o.A  ⊢ |↑o.A / ↑o.U * g o.s| ≤ 1
  · grw [abs_mul, hg, abs_of_nonneg (by positivity), not_lt.1 h, div_self_le_one, mul_one]

#yield
theorem cast_div (a b : ℕ) : ∃ f ∈ Set.Icc (0 : ℝ) 1, ((a / b : ℕ) : ℝ) = a / b - f :=
  ⟨_, ⟨sub_nonneg.2 (Nat.cast_div_le (m := a) (n := b)), by
    --> ⊢ ↑a / ↑b - ↑(a / b) ≤ 1
    rw [← Nat.floor_div_eq_div (K := ℝ)]; linarith [Nat.lt_floor_add_one (a / b : ℝ)]⟩, by ring⟩

#yield
end Up

end
end

section -- Up.Z



/-! Facts about the restricted partition functions `Z` and `N`.  Most need `hl : c.At l`, which is `⟨hc, _, _⟩`. -/

noncomputable section
namespace HR
open MeasureTheory Finset Up
open Real (exp)

variable {X ι : Type} [Fintype X] [Fintype ι] {f g : (X → ℝ) → ℝ} {μ ν : ℝ}

theorem MG.shift (hg : MG g) (ψ : ι → X → ℝ) (h) : Integrable (fun z => g (h + field ψ z)) (gauss ι) :=
  (hg.gr.affine h (fieldL ψ)).integrable' (hg.meas.comp (by fun_prop)).aestronglyMeasurable

#yield
theorem MG.of_abs_le (hg : MG g) (hf : Measurable f) (H : ∀ h, |f h| ≤ g h) : MG f :=
  ⟨hf, hg.gr.of_isBigO (.of_norm_le H)⟩

#yield
theorem Homog.congr (h : Homog μ g) (e : μ = ν) : Homog ν g := e ▸ h

#yield
theorem Homog.mul (hf : Homog μ f) (hg : Homog ν g) : Homog (μ + ν) fun h => f h * g h := fun h b => by
  --> ⊢ ((fun h => f h * g h) fun x => h x + b) = exp ((μ + ν) * b) * (fun h => f h * g h) h
  simp only [hf h, hg h, add_mul, Real.exp_add]; /-> ⊢ exp (μ * b) * f h * (exp (ν * b) * g h) = exp (μ * b) * exp (ν * b) * (f h * g h) -/ ring

#yield
theorem Homog.rpow (hg : Homog μ g) (h0 : ∀ h, 0 ≤ g h) (a : ℝ) : Homog (μ * a) (g · ^ a) := fun h b => by
  --> ⊢ ((fun x => g x ^ a) fun x => h x + b) = exp (μ * a * b) * (fun x => g x ^ a) h
  simp only [hg h, Real.mul_rpow (Real.exp_nonneg _) (h0 h), ← Real.exp_mul, mul_right_comm]

#yield
theorem Homog.integral (hg : Homog μ g) (ψ : ι → X → ℝ) : Homog μ fun h => ∫ z, g (h + field ψ z) ∂gauss ι := fun h b => by
  --> ⊢ ((fun h => ∫ (z : ι → ℝ), g (h + field ψ z) ∂gauss ι) fun x => h x + b) = exp (μ * b) * (fun h => ∫ (z : ι → ℝ), g (h + field ψ z) ∂gauss ι) h
  simp only [← integral_const_mul, ← hg _ b, Pi.add_def, add_right_comm]

#yield
theorem Homog.mg (hg : Homog μ g) (hμ : 0 ≤ μ) (h0 : ∀ h, 0 ≤ g h) (hm : Measurable g) (H : Monotone g) : MG g :=
  ⟨hm, μ, hμ, Asymptotics.isBigO_top.2 ⟨g 0, fun h => by
    --> ⊢ ‖g h‖ ≤ g 0 * ‖exp (μ * ‖h‖)‖
    rw [Real.norm_of_nonneg (h0 h), Real.norm_of_nonneg (Real.exp_nonneg _), mul_comm, ← hg]
    --> ⊢ g h ≤ g fun x => 0 x + ‖h‖
    exact H fun x => (le_abs_self _).trans ((norm_le_pi_norm h x).trans (zero_add _).ge)⟩⟩

#yield
theorem measurable_shift (hg : Measurable g) (ψ : ι → X → ℝ) : Measurable fun h => ∫ z, g (h + field ψ z) ∂gauss ι :=
  (StronglyMeasurable.integral_prod_right (Measurable.stronglyMeasurable (by fun_prop))).measurable

#yield
open ProbabilityTheory Real in
theorem cameron {ι : Type} [Fintype ι] (v : ι → ℝ) (F : (ι → ℝ) → ℝ) :
    ∫ z, exp (∑ a, v a * (z a - v a / 2)) * F z ∂gauss ι = ∫ z, F (z + v) ∂gauss ι := by
  have p := gaussianPDFReal_nonneg 0 1
  --> p : ∀ (x : ℝ), 0 ≤ gaussianPDFReal 0 1 x
  have q (z : ι → ℝ) := prod_nonneg (s := univ) fun i _ => p (z i)
  --> q : ∀ (z : ι → ℝ), 0 ≤ ∏ i, gaussianPDFReal 0 1 (z i)
  have : gauss ι = volume.withDensity fun z => .ofReal (∏ i, gaussianPDFReal 0 1 (z i)) := Measure.pi_eq fun s hs => by
    --> s : ι → Set ℝ;  hs : ∀ (i : ι), MeasurableSet (s i)
    --> ⊢ (ℙ.withDensity fun z => ENNReal.ofReal (∏ i, gaussianPDFReal 0 1 (z i))) (Set.univ.pi s) = ∏ i, (gaussianReal 0 1) (s i)
    rw [withDensity_apply _ (.univ_pi hs), volume_pi, ← ofReal_integral_eq_lintegral_ofReal
      (Integrable.fintype_prod fun _ => integrable_gaussianPDFReal 0 1).restrict (.of_forall q), Measure.restrict_pi_pi,
      integral_fintype_prod_eq_prod, ENNReal.ofReal_prod_of_nonneg fun _ _ => integral_nonneg p]
    --> ⊢ ∏ i, ENNReal.ofReal (∫ (x : ℝ) in s i, gaussianPDFReal 0 1 x ∂ℙ) = ∏ i, (gaussianReal 0 1) (s i)
    simp [gaussianReal_apply_eq_integral]
  rw [this]
  --> ⊢ (∫ (z : ι → ℝ), … ∂ℙ.withDensity fun z => ENNReal.ofReal (∏ i, gaussianPDFReal 0 1 (z i))) = ∫ (z : ι → ℝ), F (z + v) ∂ℙ.withDensity fun z => ENNReal.ofReal (∏ i, gaussianPDFReal 0 1 (z i))
  iterate 2 rw [integral_withDensity_eq_integral_toReal_smul (by fun_prop) (by simp)]
  --> ⊢ ∫ (x : ι → ℝ), (ENNReal.ofReal (∏ i, gaussianPDFReal 0 1 (x i))).toReal • (rexp (∑ a, v a * (x a - v a / 2)) * F x) ∂ℙ = ∫ (x : ι → ℝ), (ENNReal.ofReal (∏ i, gaussianPDFReal 0 1 (x i))).toReal • F (x + v) ∂ℙ
  rw [← integral_add_right_eq_self _ v]
  --> ⊢ ∫ (x : ι → ℝ), (ENNReal.ofReal (∏ i, gaussianPDFReal 0 1 ((x + v) i))).toReal • (rexp (∑ a, v a * ((x + v) a - v a / 2)) * F (x + v)) ∂ℙ = …
  simp only [ENNReal.toReal_ofReal (q _)]
  --> ⊢ ∫ (x : ι → ℝ), … • … ∂ℙ = ∫ (x : ι → ℝ), (∏ i, gaussianPDFReal 0 1 (x i)) • F (x + v) ∂ℙ
  simp only [smul_eq_mul, exp_sum, ← mul_assoc, ← prod_mul_distrib]
  --> ⊢ ∫ (x : ι → ℝ), (∏ x_1, gaussianPDFReal 0 1 ((x + v) x_1) * rexp (v x_1 * ((x + v) x_1 - v x_1 / 2))) * F (x + v) ∂ℙ = ∫ (x : ι → ℝ), (∏ i, gaussianPDFReal 0 1 (x i)) * F (x + v) ∂ℙ
  congr! 4
  --> x✝ : ι;  a✝ : x✝ ∈ univ
  --> ⊢ gaussianPDFReal 0 1 ((x✝¹ + v) x✝) * rexp (v x✝ * ((x✝¹ + v) x✝ - v x✝ / 2)) = gaussianPDFReal 0 1 (x✝¹ x✝)
  simp [gaussianPDFReal, mul_assoc, ← exp_add]; left; /-> ⊢ -(x✝¹ x✝ + v x✝) ^ 2 / 2 + v x✝ * (x✝¹ x✝ + v x✝ - v x✝ / 2) = -x✝¹ x✝ ^ 2 / 2 -/ ring

#yield
theorem lap_sum {α : Type} (s : Finset α) (x v : α → ℝ) : Lap 0 fun t => ∑ i ∈ s, exp (x i + t * v i) :=
  let _ : MeasurableSpace s := ⊤
  .mk (Ω := s) .count (v ·) (exp <| x ·) .of_discrete (by bound) (fun _ => .of_finite) fun t => by rw [← sum_attach]; /-> ⊢ ∑ x_1 ∈ s.attach, exp (x ↑x_1 + t * v ↑x_1) = ∫ (ω : ↥s), exp (-(0 / 2 * t ^ 2)) * (exp (x ↑ω) * exp (t * v ↑ω)) ∂Measure.count -/ simp [Real.exp_add]

#yield
theorem wedge_sum {α : Type} {s : Finset α} (x : α → ℝ) {v : α → ℝ} (h : s.Nonempty) (k : ∀ i ∈ s, |v i| ≤ 48) : Wedge fun t => ∑ i ∈ s, exp (x i + t * v i) :=
  (lap_sum s x v).wedge le_rfl (V := 48) (by simp) (by norm_num) (fun _ => by positivity) fun t y => by
    --> ⊢ ∑ i ∈ s, exp (x i + (t + y) * v i) ≤ exp (48 * |y|) * ∑ i ∈ s, exp (x i + t * v i)
    simp only [mul_sum, ← Real.exp_add]
    --> ⊢ ∑ i ∈ s, exp (x i + (t + y) * v i) ≤ ∑ x_1 ∈ s, exp (48 * |y| + (x x_1 + t * v x_1))
    gcongr 2 with i p
    --> i : α;  p : i ∈ s  ⊢ x i + (t + y) * v i ≤ 48 * |y| + (x i + t * v i)
    grw [← k i p, ← abs_mul, ← le_abs_self]; /-> ⊢ x i + (t + y) * v i ≤ v i * y + (x i + t * v i) -/ linarith

#yield
theorem Homog.lap (hg : Homog μ g) (m : MG g) (g0 : ∀ h, 0 ≤ g h) (ψ : ι → X → ℝ) (h B b) :
    Lap (∑ a, B a ^ 2) fun t => ∫ z, g (h + t • (field ψ B · + b) + field ψ z) ∂gauss ι := by
  let L : (ι → ℝ) →L[ℝ] ℝ := ∑ a, B a • .proj a
  have := m.1
  --> this : Measurable g
  refine .mk (gauss ι) (L · + μ * b) (g <| h + field ψ ·) (by fun_prop) (fun _ => g0 _) (fun t => ?_) fun t => ?_
  --> t : ℝ  ⊢ Integrable (fun ω => g (h + field ψ ω) * exp (t * (L ω + μ * b))) (gauss ι)
  · refine Gr.integrable' ((m.2.affine h (fieldL ψ)).mul (((Gr.exp (abs_nonneg t)).affine (μ * b) L).of_isBigO (.of_norm_le fun z => ?_)))
      (Measurable.aestronglyMeasurable (by fun_prop))
    --> z : ι → ℝ  ⊢ ‖exp (t * (L z + μ * b))‖ ≤ exp (|t| * ‖μ * b + L z‖)
    simp [← abs_mul, add_comm, le_abs_self]
  --> t : ℝ
  --> ⊢ … = ∫ (ω : ι → ℝ), exp (-((∑ a, B a ^ 2) / 2 * t ^ 2)) * (g (h + field ψ ω) * exp (t * (L ω + μ * b))) ∂gauss ι
  have e (z) : h + t • (field ψ B · + b) + field ψ z = ((h + field ψ (z + t • B)) · + t * b) := by
    ext; simp only [← fieldL_apply, map_add, map_smul]; simp; /-> x✝ : X  ⊢ h x✝ + t * (field ψ B x✝ + b) + field ψ z x✝ = h x✝ + (field ψ z x✝ + t * field ψ B x✝) + t * b -/ ring
  simp only [e, hg _ _]
  --> ⊢ ∫ (z : ι → ℝ), exp (μ * (t * b)) * g (h + field ψ (z + t • B)) ∂gauss ι = …
  refine (cameron (t • B) fun z => exp (μ * (t * b)) * g (h + field ψ z)).symm.trans ?_
  --> ⊢ ∫ (z : ι → ℝ), exp (∑ a, (t • B) a * (z a - (t • B) a / 2)) * (exp (μ * (t * b)) * g (h + field ψ z)) ∂gauss ι = …
  simp only [mul_comm (g _), ← mul_assoc, ← Real.exp_add]
  --> ⊢ ∫ (z : ι → ℝ), exp (∑ a, (t • B) a * (z a - (t • B) a / 2) + μ * t * b) * g (h + field ψ z) ∂gauss ι = ∫ (ω : ι → ℝ), exp (-((∑ a, B a ^ 2) / 2 * t ^ 2) + t * (L ω + μ * b)) * g (h + field ψ ω) ∂gauss ι
  congr! 4
  --> ⊢ ∑ a, (t • B) a * (x✝ a - (t • B) a / 2) + μ * t * b = -((∑ a, B a ^ 2) / 2 * t ^ 2) + t * (L x✝ + μ * b)
  simp [L, mul_add, sum_div, sum_mul, mul_sum, ← add_assoc, ← sum_add_distrib, ← sum_neg_distrib]
  --> ⊢ ∑ x, t * B x * (x✝ x - t * B x / 2) + μ * t * b = ∑ x, (-(B x ^ 2 / 2 * t ^ 2) + t * (B x * x✝ x)) + t * (μ * b)
  congr 1; congr! 1; /-> x✝ : ι;  a✝ : x✝ ∈ univ  ⊢ t * B x✝ * (x✝¹ x✝ - t * B x✝ / 2) = -(B x✝ ^ 2 / 2 * t ^ 2) + t * (B x✝ * x✝¹ x✝) -/ all_goals ring

#yield
namespace Casc
variable {c : Casc X ι} {l : ℕ} {F F' G : Finset X} {h h' : X → ℝ}

theorem Z_lt (hl : l < c.k) : c.Z l F = fun h => ∫ z, c.Z (l + 1) F (h + field (c.ψ l) z) ^ c.a l ∂gauss ι :=
  funext fun _ => by rw [Z, if_pos hl]

#yield
theorem Z_ge (hl : c.k ≤ l) : c.Z l F = fun h => ∑ x ∈ F, exp (c.m c.k * h x) := funext fun _ => by rw [Z, if_neg hl.not_gt]

#yield
theorem N_lt (hl : l < c.k) : c.N l F G = fun h =>
    ∫ z, c.Z (l + 1) F (h + field (c.ψ l) z) ^ (c.a l - 1) * c.N (l + 1) F G (h + field (c.ψ l) z) ∂gauss ι :=
  funext fun _ => by rw [N, if_pos hl]

#yield
theorem N_ge (hl : c.k ≤ l) : c.N l F G = c.Z l G := funext fun _ => by rw [N, if_neg hl.not_gt, Z_ge hl]

#yield
theorem Z_nonneg (c : Casc X ι) (l F h) : 0 ≤ c.Z l F h := by
  induction l using down c.k generalizing h with
  --> hl : c.k ≤ l
  | base l hl => rw [Z_ge hl]; /-> ⊢ 0 ≤ (fun h => ∑ x ∈ F, exp (c.m c.k * h x)) h -/ positivity
  --> hl : l < c.k;  ih : ∀ (h : X → ℝ), 0 ≤ c.Z (l + 1) F h
  | step l hl ih => rw [Z_lt hl]; /-> ⊢ 0 ≤ (fun h => ∫ (z : ι → ℝ), c.Z (l + 1) F (h + field (c.ψ l) z) ^ c.a l ∂gauss ι) h -/ exact integral_nonneg fun _ => Real.rpow_nonneg (ih _) _

#yield
theorem Zpow_nonneg {a : ℝ} : 0 ≤ c.Z l F h ^ a := Real.rpow_nonneg (Z_nonneg ..) _

#yield
theorem N_nonneg (c : Casc X ι) (l F G h) : 0 ≤ c.N l F G h := by
  induction l using down c.k generalizing h with
  --> hl : c.k ≤ l
  | base l hl => rw [N_ge hl]; /-> ⊢ 0 ≤ c.Z l G h -/ apply Z_nonneg
  --> hl : l < c.k;  ih : ∀ (h : X → ℝ), 0 ≤ c.N (l + 1) F G h
  | step l hl ih => rw [N_lt hl]; /-> ⊢ 0 ≤ (fun h => ∫ (z : ι → ℝ), c.Z (l + 1) F (h + field (c.ψ l) z) ^ (c.a l - 1) * c.N (l + 1) F G (h + field (c.ψ l) z) ∂gauss ι) h -/ exact integral_nonneg fun _ => mul_nonneg Zpow_nonneg (ih _)

#yield
@[fun_prop] theorem measurable_Z (c : Casc X ι) (l F) : Measurable (c.Z l F) := by
  induction l using down c.k with
  --> hl : c.k ≤ l
  | base l hl => rw [Z_ge hl]; /-> ⊢ Measurable fun h => ∑ x ∈ F, exp (c.m c.k * h x) -/ fun_prop
  --> hl : l < c.k;  ih : Measurable (c.Z (l + 1) F)
  | step l hl ih => rw [Z_lt hl]; /-> ⊢ Measurable fun h => ∫ (z : ι → ℝ), c.Z (l + 1) F (h + field (c.ψ l) z) ^ c.a l ∂gauss ι -/ exact measurable_shift (ih.pow_const _) _

#yield
@[fun_prop] theorem measurable_N (c : Casc X ι) (l F G) : Measurable (c.N l F G) := by
  induction l using down c.k with
  --> hl : c.k ≤ l
  | base l hl => rw [N_ge hl]; /-> ⊢ Measurable (c.Z l G) -/ fun_prop
  --> hl : l < c.k;  ih : Measurable (c.N (l + 1) F G)
  | step l hl ih => rw [N_lt hl]; /-> ⊢ Measurable fun h => ∫ (z : ι → ℝ), c.Z (l + 1) F (h + field (c.ψ l) z) ^ (c.a l - 1) * c.N (l + 1) F G (h + field (c.ψ l) z) ∂gauss ι -/ exact measurable_shift (((measurable_Z ..).pow_const _).mul ih) _

#yield
namespace At
variable (hl : c.At l)
include hl

theorem succ (k : l < c.k) : c.At (l + 1) := ⟨hl.1, k, hl.3.trans_le (hl.1.mono l k)⟩
#yield
theorem a_pos (k : l < c.k) : 0 < c.a l := div_pos hl.3 (hl.succ k).3
#yield
theorem a_le (k : l < c.k) : c.a l ≤ 1 := (div_le_one (hl.succ k).3).2 (hl.1.mono l k)
#yield
theorem mul_a (k : l < c.k) : c.m (l + 1) * c.a l = c.m l := mul_div_cancel₀ _ (hl.succ k).3.ne'

#yield
omit hl in
@[induction_eliminator] theorem ind {P : ∀ l, c.At l → Prop} (base : ∀ hl, P c.k hl)
    (step : ∀ l (hl : c.At l) k, P (l + 1) (hl.succ k) → P l hl) {l} (hl) : P l hl := by
  induction l using down c.k with
  --> k : c.k ≤ l
  | base l k => obtain rfl := k.antisymm hl.2; /-> k : c.k ≤ c.k;  hl : c.At c.k  ⊢ P c.k hl -/ exact base _
  --> k : l < c.k;  ih : ∀ (hl : c.At (l + 1)), P (l + 1) hl
  | step l k ih => exact step l hl k (ih _)

#yield
theorem Z_homog (F) : Homog (c.m l) (c.Z l F) := by
  induction hl with
  --> hl✝ : c.At c.k  ⊢ Homog (c.m c.k) (c.Z c.k F)
  | base => simp [Homog, Z_ge, add_mul, Real.exp_add, mul_sum, mul_comm]
  --> k : l < c.k;  ih : Homog (c.m (l + 1)) (c.Z (l + 1) F)
  | step l hl k ih => rw [Z_lt k, ← hl.mul_a k]; /-> ⊢ Homog (c.m (l + 1) * c.a l) fun h => ∫ (z : ι → ℝ), c.Z (l + 1) F (h + field (c.ψ l) z) ^ c.a l ∂gauss ι -/ exact (ih.rpow (c.Z_nonneg _ _) _).integral _

#yield
theorem tilt_homog (k : l < c.k) (hg : Homog (c.m (l + 1)) g) (F) : Homog (c.m l) fun h => c.Z (l + 1) F h ^ (c.a l - 1) * g h :=
  ((((hl.succ k).Z_homog F).rpow (c.Z_nonneg _ _) _).mul hg).congr (by linarith [hl.mul_a k])

#yield
theorem N_homog (F G) : Homog (c.m l) (c.N l F G) := by
  induction hl with
  --> hl : c.At c.k  ⊢ Homog (c.m c.k) (c.N c.k F G)
  | base hl => rw [N_ge le_rfl]; /-> ⊢ Homog (c.m c.k) (c.Z c.k G) -/ exact hl.Z_homog G
  --> k : l < c.k;  ih : Homog (c.m (l + 1)) (c.N (l + 1) F G)
  | step l hl k ih => rw [N_lt k]; /-> ⊢ Homog (c.m l) fun h => ∫ (z : ι → ℝ), c.Z (l + 1) F (h + field (c.ψ l) z) ^ (c.a l - 1) * c.N (l + 1) F G (h + field (c.ψ l) z) ∂gauss ι -/ exact (hl.tilt_homog k ih F).integral _

#yield
theorem mg_of_mono (H : Monotone (c.Z l F)) {a : ℝ} (ha : 0 ≤ a) : MG (c.Z l F · ^ a) :=
  ((hl.Z_homog F).rpow (c.Z_nonneg _ _) a).mg (mul_nonneg hl.3.le ha) (fun _ => Zpow_nonneg) (by fun_prop)
    fun _ _ h => Real.rpow_le_rpow (Z_nonneg ..) (H h) ha

#yield
theorem Z_mono (hF : F ⊆ F') (H : ∀ x ∈ F, h x ≤ h' x) : c.Z l F h ≤ c.Z l F' h' := by
  induction hl generalizing F F' h h' with
  --> hl : c.At c.k  ⊢ c.Z c.k F h ≤ c.Z c.k F' h'
  | base hl => simp only [Z_ge le_rfl]; grw [← hF]; gcongr with x hx; /-> x : X;  hx : x ∈ F  ⊢ 0 ≤ c.m c.k -/ exacts [hl.3.le, H x hx]
  | step l hl k ih =>
    --> k : l < c.k
    --> ih : ∀ {F F' : Finset X} {h h' : X → ℝ}, F ⊆ F' → (∀ x ∈ F, h x ≤ h' x) → c.Z (l + 1) F h ≤ c.Z (l + 1) F' h'
    simp only [Z_lt k]
    --> ⊢ ∫ (z : ι → ℝ), c.Z (l + 1) F (h + field (c.ψ l) z) ^ c.a l ∂gauss ι ≤ ∫ (z : ι → ℝ), c.Z (l + 1) F' (h' + field (c.ψ l) z) ^ c.a l ∂gauss ι
    exact integral_mono_of_nonneg (.of_forall fun _ => Zpow_nonneg)
      (((hl.succ k).mg_of_mono (fun _ _ h => ih le_rfl fun x _ => h x) (hl.a_pos k).le).shift _ _)
      (.of_forall fun _ => Real.rpow_le_rpow (Z_nonneg ..) (ih hF (by simpa using H)) (hl.a_pos k).le)

#yield
theorem Z_subset (hF : F ⊆ F') (h) : c.Z l F h ≤ c.Z l F' h := hl.Z_mono hF fun _ _ => le_rfl

#yield
theorem mg_Zpow (F) {a : ℝ} (ha : 0 ≤ a) : MG (c.Z l F · ^ a) := hl.mg_of_mono (fun _ _ h => hl.Z_mono le_rfl fun x _ => h x) ha

#yield
theorem int_Z (k : l < c.k) (F h) : Integrable (fun z => c.Z (l + 1) F (h + field (c.ψ l) z) ^ c.a l) (gauss ι) :=
  ((hl.succ k).mg_Zpow F (hl.a_pos k).le).shift _ _

#yield
theorem Z_empty (h) : c.Z l ∅ h = 0 := by
  induction hl generalizing h with
  --> hl✝ : c.At c.k  ⊢ c.Z c.k ∅ h = 0
  | base => simp [Z_ge]
  --> k : l < c.k;  ih : ∀ (h : X → ℝ), c.Z (l + 1) ∅ h = 0
  | step l hl k ih => simp [Z_lt k, ih, (hl.a_pos k).ne']

#yield
theorem Z_pos (hF : F.Nonempty) (h) : 0 < c.Z l F h := by
  induction hl generalizing h with
  --> hl✝ : c.At c.k  ⊢ 0 < c.Z c.k F h
  | base => rw [Z_ge le_rfl]; /-> ⊢ 0 < (fun h => ∑ x ∈ F, exp (c.m c.k * h x)) h -/ exact sum_pos (fun _ _ => Real.exp_pos _) hF
  | step l hl k ih =>
    --> k : l < c.k;  ih : ∀ (h : X → ℝ), 0 < c.Z (l + 1) F h
    rw [Z_lt k, integral_pos_iff_support_of_nonneg (fun _ => Zpow_nonneg) (hl.int_Z k F h)]
    --> ⊢ 0 < (gauss ι) (Function.support fun x => c.Z (l + 1) F (h + field (c.ψ l) x) ^ c.a l)
    simp [Function.support, (Real.rpow_pos_of_pos (ih _) _).ne']

#yield
theorem Z_union [DecidableEq X] (F G h) : c.Z l (F ∪ G) h ≤ c.Z l F h + c.Z l G h := by
  induction hl generalizing h with
  --> hl✝ : c.At c.k  ⊢ c.Z c.k (F ∪ G) h ≤ c.Z c.k F h + c.Z c.k G h
  | base => simp only [Z_ge le_rfl]; rw [← sum_union_inter]; /-> ⊢ ∑ x ∈ F ∪ G, exp (c.m c.k * h x) ≤ ∑ x ∈ F ∪ G, exp (c.m c.k * h x) + ∑ x ∈ F ∩ G, exp (c.m c.k * h x) -/ exact le_add_of_nonneg_right (by positivity)
  | step l hl k ih =>
    --> k : l < c.k;  ih : ∀ (h : X → ℝ), c.Z (l + 1) (F ∪ G) h ≤ c.Z (l + 1) F h + c.Z (l + 1) G h
    simp only [Z_lt k, ← integral_add (hl.int_Z k F h) (hl.int_Z k G h)]
    --> ⊢ ∫ (z : ι → ℝ), c.Z (l + 1) (F ∪ G) (h + field (c.ψ l) z) ^ c.a l ∂gauss ι ≤ ∫ (a : ι → ℝ), c.Z (l + 1) F (h + field (c.ψ l) a) ^ c.a l + c.Z (l + 1) G (h + field (c.ψ l) a) ^ c.a l ∂gauss ι
    exact integral_mono (hl.int_Z k _ h) ((hl.int_Z k F h).add (hl.int_Z k G h)) fun _ =>
      (Real.rpow_le_rpow (Z_nonneg ..) (ih _) (hl.a_pos k).le).trans
        (Real.rpow_add_le_add_rpow (Z_nonneg ..) (Z_nonneg ..) (hl.a_pos k).le (hl.a_le k))

#yield
theorem Zpow_mul (k : l < c.k) : c.Z (l + 1) F h ^ (c.a l - 1) * c.Z (l + 1) F h = c.Z (l + 1) F h ^ c.a l := by
  rw [← Real.rpow_add_one' (Z_nonneg ..)] <;> simp [(hl.a_pos k).ne']

#yield
theorem Zpow_anti (k : l < c.k) (hG : G.Nonempty) (hF : G ⊆ F) :
    c.Z (l + 1) F h ^ (c.a l - 1) ≤ c.Z (l + 1) G h ^ (c.a l - 1) :=
  Real.rpow_le_rpow_of_nonpos ((hl.succ k).Z_pos hG h) ((hl.succ k).Z_subset hF h) (sub_nonpos.2 (hl.a_le k))

#yield
theorem tilt_le (k : l < c.k) (hF : G ⊆ F) {v} (hv : v ≤ c.Z (l + 1) G h) :
    c.Z (l + 1) F h ^ (c.a l - 1) * v ≤ c.Z (l + 1) G h ^ c.a l := by
  refine (mul_le_mul_of_nonneg_left hv Zpow_nonneg).trans (le_of_le_of_eq ?_ (hl.Zpow_mul k))
  --> ⊢ c.Z (l + 1) F h ^ (c.a l - 1) * c.Z (l + 1) G h ≤ c.Z (l + 1) G h ^ (c.a l - 1) * c.Z (l + 1) G h
  obtain rfl | hG := G.eq_empty_or_nonempty
  --> hF : ∅ ⊆ F;  hv : v ≤ c.Z (l + 1) ∅ h
  --> ⊢ c.Z (l + 1) F h ^ (c.a l - 1) * c.Z (l + 1) ∅ h ≤ c.Z (l + 1) ∅ h ^ (c.a l - 1) * c.Z (l + 1) ∅ h
  · simp [(hl.succ k).Z_empty]
  --> hG : G.Nonempty
  · exact mul_le_mul_of_nonneg_right (hl.Zpow_anti k hG hF) (Z_nonneg ..)

#yield
theorem N_le (hF : G ⊆ F) (h) : c.N l F G h ≤ c.Z l G h := by
  induction hl generalizing h with
  --> hl✝ : c.At c.k  ⊢ c.N c.k F G h ≤ c.Z c.k G h
  | base => rw [N_ge le_rfl]
  | step l hl k ih =>
    --> k : l < c.k;  ih : ∀ (h : X → ℝ), c.N (l + 1) F G h ≤ c.Z (l + 1) G h
    rw [N_lt k, Z_lt k]
    --> ⊢ (fun h => ∫ (z : ι → ℝ), c.Z (l + 1) F (h + field (c.ψ l) z) ^ (c.a l - 1) * c.N (l + 1) F G (h + field (c.ψ l) z) ∂gauss ι) h ≤ (fun h => ∫ (z : ι → ℝ), c.Z (l + 1) G (h + field (c.ψ l) z) ^ c.a l ∂gauss ι) h
    exact integral_mono_of_nonneg (.of_forall fun _ => mul_nonneg Zpow_nonneg (N_nonneg ..)) (hl.int_Z k G h)
      (.of_forall fun _ => hl.tilt_le k hF (ih _))

#yield
theorem mg_tilt (k : l < c.k) (hg : Measurable g) (h0 : ∀ h, 0 ≤ g h) (H : ∀ h, g h ≤ c.Z (l + 1) F h) :
    MG fun h => c.Z (l + 1) F h ^ (c.a l - 1) * g h :=
  ((hl.succ k).mg_Zpow F (hl.a_pos k).le).of_abs_le (by fun_prop) fun h =>
    (abs_of_nonneg (mul_nonneg Zpow_nonneg (h0 h))).trans_le (hl.tilt_le k le_rfl (H h))

#yield
theorem mg_N (k : l < c.k) (hF : G ⊆ F) : MG fun h => c.Z (l + 1) F h ^ (c.a l - 1) * c.N (l + 1) F G h :=
  hl.mg_tilt k (measurable_N ..) (c.N_nonneg _ _ _) fun h => ((hl.succ k).N_le hF h).trans ((hl.succ k).Z_subset hF h)

#yield
theorem N_self (F) : c.N l F F = c.Z l F := by
  induction hl with
  --> hl✝ : c.At c.k  ⊢ c.N c.k F F = c.Z c.k F
  | base => exact N_ge le_rfl
  --> k : l < c.k;  ih : c.N (l + 1) F F = c.Z (l + 1) F
  | step l hl k ih => simp only [N_lt k, Z_lt k, ih, hl.Zpow_mul k]

#yield
theorem wedge_Z {v} (s : c.Soft l F v) (hF : F.Nonempty) (h) : Wedge fun t => c.Z l F (h + t • v) := by
  obtain ⟨B, V, V0, p, q, e⟩ := s
  --> B : ι → ℝ;  V : ℝ;  V0 : 0 ≤ V;  p : (∑ a, B a ^ 2) / 12800 + V / 80 ≤ 0.6
  --> q : ∀ x ∈ F, |c.m l * v x| ≤ V;  e : l < c.k → ∃ b, v = fun x => field (c.ψ l) B x + b
  have : 0 ≤ ∑ a, B a ^ 2 := by positivity
  obtain rfl | k := hl.2.eq_or_lt
  --> hl : c.At c.k;  q : ∀ x ∈ F, |c.m c.k * v x| ≤ V
  --> e : c.k < c.k → ∃ b, v = fun x => field (c.ψ c.k) B x + b  ⊢ Wedge fun t => c.Z c.k F (h + t • v)
  · simpa [Z_ge, mul_add, mul_left_comm] using wedge_sum (c.m c.k * h ·) hF fun x i => (q x i).trans (by linarith)
  --> k : l < c.k
  refine Lap.wedge ?_ this V0 p (fun _ => hl.Z_pos hF _) fun t y => ?_
  --> ⊢ Lap (∑ a, B a ^ 2) fun t => c.Z l F (h + t • v)
  · obtain ⟨b, rfl⟩ := e k
    --> b : ℝ;  q : ∀ x ∈ F, |c.m l * (fun x => field (c.ψ l) B x + b) x| ≤ V
    --> e : l < c.k → ∃ b_1, (fun x => field (c.ψ l) B x + b) = fun x => field (c.ψ l) B x + b_1
    --> ⊢ Lap (∑ a, B a ^ 2) fun t => c.Z l F (h + t • fun x => field (c.ψ l) B x + b)
    rw [← hl.N_self, N_lt k]
    --> ⊢ Lap (∑ a, B a ^ 2) fun t => (fun h => ∫ (z : ι → ℝ), c.Z (l + 1) F (h + field (c.ψ l) z) ^ (c.a l - 1) * c.N (l + 1) F F (h + field (c.ψ l) z) ∂gauss ι) …
    exact (hl.tilt_homog k ((hl.succ k).N_homog _ _) F).lap (hl.mg_N k le_rfl) (fun _ => mul_nonneg Zpow_nonneg (N_nonneg ..)) ..
  --> t y : ℝ  ⊢ c.Z l F (h + (t + y) • v) ≤ exp (V * |y|) * c.Z l F (h + t • v)
  rw [← mul_div_cancel₀ (V * _) hl.3.ne', ← hl.Z_homog]
  --> ⊢ c.Z l F (h + (t + y) • v) ≤ c.Z l F fun x => (h + t • v) x + V * |y| / c.m l
  refine hl.Z_mono le_rfl fun x i => ?_
  --> x : X;  i : x ∈ F  ⊢ (h + (t + y) • v) x ≤ (h + t • v) x + V * |y| / c.m l
  have := hl.3
  --> this : 0 < c.m l
  grw [← q x i, ← abs_mul, ← le_abs_self]; /-> ⊢ (h + (t + y) • v) x ≤ (h + t • v) x + c.m l * v x * y / c.m l -/ exact le_of_eq (by simp; /-> ⊢ h x + (t + y) * v x = h x + t * v x + c.m l * v x * y / c.m l -/ field)

#yield
theorem ana_tilt (k : l < c.k) (hg : Homog (c.m (l + 1)) g) (m : MG fun h => c.Z (l + 1) F h ^ (c.a l - 1) * g h) (g0 : ∀ h, 0 ≤ g h)
    (e : f = fun h => ∫ z, c.Z (l + 1) F (h + field (c.ψ l) z) ^ (c.a l - 1) * g (h + field (c.ψ l) z) ∂gauss ι) : c.Along l F f (2 * f ·) := by
  rintro v ⟨B, V, V0, p, -, q⟩ h
  --> v : X → ℝ;  B : ι → ℝ;  V : ℝ;  V0 : 0 ≤ V;  p : (∑ a, B a ^ 2) / 12800 + V / 80 ≤ 0.6
  --> q : l < c.k → ∃ b, v = fun x => field (c.ψ l) B x + b;  h : X → ℝ
  --> ⊢ Ana (fun t => f (h + t • v)) fun t => (fun x => 2 * f x) (h + t • v)
  obtain ⟨b, rfl⟩ := q k
  --> b : ℝ;  q : l < c.k → ∃ b_1, (fun x => field (c.ψ l) B x + b) = fun x => field (c.ψ l) B x + b_1
  --> ⊢ Ana (fun t => f (h + t • fun x => field (c.ψ l) B x + b)) fun t => (fun x => 2 * f x) (h + t • fun x => field (c.ψ l) B x + b)
  subst e
  --> ⊢ Ana (fun t => (fun h => ∫ (z : ι → ℝ), c.Z (l + 1) F (h + field (c.ψ l) z) ^ (c.a l - 1) * g (h + field (c.ψ l) z) ∂gauss ι) …) fun t => (fun x => 2 * (fun h => ∫ (z : ι → ℝ), c.Z (l + 1) F (h + field (c.ψ l) z) ^ (c.a l - 1) * g (h + field (c.ψ l) z) ∂gauss ι) x) …
  exact ((hl.tilt_homog k hg F).lap m (fun _ => mul_nonneg Zpow_nonneg (g0 _)) ..).ana (by positivity) (by linarith)

#yield
theorem ana_N (hF : G ⊆ F) : c.Along l F (c.N l F G) (2 * c.N l F G ·) := by
  obtain k | k := lt_or_ge l c.k
  --> k : l < c.k
  · exact hl.ana_tilt k ((hl.succ k).N_homog _ _) (hl.mg_N k hF) (c.N_nonneg _ _ _) (N_lt k)
  --> k : c.k ≤ l
  · intro v _ h
    --> v : X → ℝ;  a✝ : c.Soft l F v;  h : X → ℝ
    --> ⊢ Ana (fun t => c.N l F G (h + t • v)) fun t => (fun x => 2 * c.N l F G x) (h + t • v)
    simpa [N_ge k, Z_ge k, mul_add, mul_left_comm] using (lap_sum G (c.m c.k * h ·) (c.m c.k * v ·)).ana le_rfl (by norm_num)

#yield
theorem sum_N (hF : G ⊆ F) (h) : ∑ x ∈ G, c.N l F {x} h = c.N l F G h := by
  induction hl generalizing h with
  --> hl✝ : c.At c.k  ⊢ ∑ x ∈ G, c.N c.k F {x} h = c.N c.k F G h
  | base => simp [N_ge, Z_ge]
  | step l hl k ih =>
    --> k : l < c.k;  ih : ∀ (h : X → ℝ), ∑ x ∈ G, c.N (l + 1) F {x} h = c.N (l + 1) F G h
    simp only [N_lt k]
    --> ⊢ ∑ x ∈ G, ∫ (z : ι → ℝ), c.Z (l + 1) F (h + field (c.ψ l) z) ^ (c.a l - 1) * c.N (l + 1) F {x} (h + field (c.ψ l) z) ∂gauss ι = ∫ (z : ι → ℝ), c.Z (l + 1) F (h + field (c.ψ l) z) ^ (c.a l - 1) * c.N (l + 1) F G (h + field (c.ψ l) z) ∂gauss ι
    rw [← integral_finsetSum _ fun x hx => (hl.mg_N k (singleton_subset_iff.2 (hF hx))).shift _ _]
    --> ⊢ ∫ (a : ι → ℝ), ∑ i ∈ G, c.Z (l + 1) F (h + field (c.ψ l) a) ^ (c.a l - 1) * c.N (l + 1) F {i} (h + field (c.ψ l) a) ∂gauss ι = …
    simp only [← mul_sum, ih]

#yield
theorem N_anti {x} (hx : x ∈ G) (hF : G ⊆ F) (h) : c.N l F {x} h ≤ c.N l G {x} h := by
  induction hl generalizing h with
  --> hl✝ : c.At c.k  ⊢ c.N c.k F {x} h ≤ c.N c.k G {x} h
  | base => simp [N_ge]
  | step l hl k ih =>
    --> k : l < c.k;  ih : ∀ (h : X → ℝ), c.N (l + 1) F {x} h ≤ c.N (l + 1) G {x} h
    simp only [N_lt k]
    --> ⊢ ∫ (z : ι → ℝ), c.Z (l + 1) F (h + field (c.ψ l) z) ^ (c.a l - 1) * c.N (l + 1) F {x} (h + field (c.ψ l) z) ∂gauss ι ≤ ∫ (z : ι → ℝ), c.Z (l + 1) G (h + field (c.ψ l) z) ^ (c.a l - 1) * c.N (l + 1) G {x} (h + field (c.ψ l) z) ∂gauss ι
    exact integral_mono ((hl.mg_N k (by simp [hF hx])).shift _ _) ((hl.mg_N k (by simpa)).shift _ _) fun _ =>
      mul_le_mul (hl.Zpow_anti k ⟨x, hx⟩ hF) (ih _) (N_nonneg ..) Zpow_nonneg

#yield
theorem Z_univ [Nonempty X] (h) : c.Z l univ h = exp (c.m l * c.Phi l h) := by
  induction hl generalizing h with
  --> hl : c.At c.k  ⊢ c.Z c.k univ h = exp (c.m c.k * c.Phi c.k h)
  | base hl => rw [Z_ge le_rfl, Phi_ge le_rfl, lse, mul_div_cancel₀ _ hl.3.ne', Real.exp_log (by positivity)]
  | step l hl k ih =>
    --> k : l < c.k;  ih : ∀ (h : X → ℝ), c.Z (l + 1) univ h = exp (c.m (l + 1) * c.Phi (l + 1) h)
    have := hl.int_Z k univ h
    --> this : Integrable (fun z => c.Z (l + 1) univ (h + field (c.ψ l) z) ^ c.a l) (gauss ι)
    simp only [Z_lt k, Phi_lt k, ih, ← Real.exp_mul, mul_right_comm _ _ (c.a l), hl.mul_a k] at this ⊢
    --> this : Integrable (fun z => exp (c.m l * c.Phi (l + 1) (h + field (c.ψ l) z))) (gauss ι)
    --> ⊢ ∫ (z : ι → ℝ), exp (c.m l * c.Phi (l + 1) (h + field (c.ψ l) z)) ∂gauss ι = exp (c.m l * cgf (c.m l) fun z => c.Phi (l + 1) (h + field (c.ψ l) z))
    exact (exp_cgf this).symm

#yield
theorem tilt_univ [Nonempty X] (k : l < c.k) (H : ∀ h, f h = c.Z (l + 1) univ h * g h) (h) :
    ∫ z, c.Z (l + 1) univ (h + field (c.ψ l) z) ^ (c.a l - 1) * f (h + field (c.ψ l) z) ∂gauss ι = c.Z l univ h * c.T l g h := by
  simp only [H, T, W, ← integral_const_mul, ← mul_assoc, hl.Zpow_mul k]
  --> ⊢ ∫ (z : ι → ℝ), … ^ c.a l * g (h + field (c.ψ l) z) ∂gauss ι = ∫ (a : ι → ℝ), c.Z l univ h * exp (c.m l * (c.Phi (l + 1) (h + field (c.ψ l) a) - c.Phi l h)) * g (h + field (c.ψ l) a) ∂gauss ι
  simp only [hl.Z_univ, (hl.succ k).Z_univ, ← Real.exp_mul, mul_right_comm _ _ (c.a l), hl.mul_a k, ← Real.exp_add, mul_sub,
    add_sub_cancel]

#yield
theorem N_univ [Nonempty X] (x h) : c.N l univ {x} h = c.Z l univ h * c.M l h x := by
  induction hl generalizing h with
  --> hl✝ : c.At c.k  ⊢ c.N c.k univ {x} h = c.Z c.k univ h * c.M c.k h x
  | base => simp only [N_ge le_rfl, Z_ge le_rfl, M_ge le_rfl, gibbs, sum_singleton]; /-> ⊢ exp (c.m c.k * h x) = (∑ x, exp (c.m c.k * h x)) * (exp (c.m c.k * h x) / ∑ x, exp (c.m c.k * h x)) -/ field_simp
  --> k : l < c.k;  ih : ∀ (h : X → ℝ), c.N (l + 1) univ {x} h = c.Z (l + 1) univ h * c.M (l + 1) h x
  | step l hl k ih => rw [N_lt k, M_lt k]; /-> ⊢ (fun h => ∫ (z : ι → ℝ), c.Z (l + 1) univ (h + field (c.ψ l) z) ^ (c.a l - 1) * c.N (l + 1) univ {x} (h + field (c.ψ l) z) ∂gauss ι) h = c.Z l univ h * c.T l (fun h => c.M (l + 1) h x) h -/ exact hl.tilt_univ k ih h

#yield
end At
end Casc
end HR

end
end

section -- Up.Arith





/-! The rounding errors of one trial. -/

noncomputable section
namespace Tr.Ub
open Finset Chance MeasureTheory HR Real Up
set_option maxHeartbeats 400000

theorem exp_near {x y δ : ℝ} (h : |x - y| ≤ δ) (hδ : δ ≤ 0.002) : |exp x - exp y| ≤ exp y * (1.002 * δ) := by
  have k := abs_exp_sub_one_sub_id_le (x := x - y) (by linarith)
  --> k : |rexp (x - y) - 1 - (x - y)| ≤ (x - y) ^ 2
  have := (abs_nonneg _).trans h
  --> this : 0 ≤ δ
  rw [show exp x - exp y = exp y * (exp (x - y) - 1 - (x - y) + (x - y)) by rw [exp_sub]; field_simp; ring, abs_mul, abs_exp]
  --> ⊢ rexp y * |rexp (x - y) - 1 - (x - y) + (x - y)| ≤ rexp y * (1.002 * δ)
  grw [abs_add_le, k, ← sq_abs, h]
  --> ⊢ rexp y * (δ ^ 2 + δ) ≤ rexp y * (1.002 * δ)
  gcongr; /-> ⊢ δ ^ 2 + δ ≤ 1.002 * δ -/ nlinarith

#yield
theorem sum_rotate (f : ℕ → ℝ) (T t : ℕ) : ∑ v ∈ range T, f ((v + t) % T) = ∑ v ∈ range T, f v := by
  induction t with
  --> ⊢ ∑ v ∈ range T, f ((v + 0) % T) = ∑ v ∈ range T, f v
  | zero => exact sum_congr rfl fun v h => by rw [add_zero, Nat.mod_eq_of_lt (mem_range.1 h)]
  --> ih : ∑ v ∈ range T, f ((v + t) % T) = ∑ v ∈ range T, f v
  --> ⊢ ∑ v ∈ range T, f ((v + (t + 1)) % T) = ∑ v ∈ range T, f v
  | succ t ih => simpa [sum_range_succ, ih, add_assoc, add_comm 1] using (sum_range_succ' (fun v => f ((v + t) % T)) T).symm

#yield
theorem scan_eq (n a F i) : scan n a F i = iter i a F := by
  induction i <;> simp only [scan, tape] at * <;> rw [fix_eq] <;> simp [iter_succ, *]

#yield
theorem least_le {n i} (x) (h : i ≤ n) : least n x ≤ x i := by unfold least; /-> ⊢ (iter n (x 0) fun e a => min a (x (e + 1))) ≤ x i -/ induction n <;> grind [iter_succ, iter_zero]

#yield
theorem le_locate {m} {c e : ℕ → ℕ} (h : ∀ b ≤ m, c b = ∑ i ∈ range (8 * b + 2), e i) (v) :
    ∀ i, i ≤ locate m c e v ↔ i < 8 * m + 2 ∧ ∑ j ∈ range i, e j ≤ v := by
  obtain ⟨g, k⟩ : ∃ g, ∀ i, i ≤ g ↔ i < 8 * m + 2 ∧ ∑ j ∈ range i, e j ≤ v := by
    obtain ⟨g, p, q⟩ := exists_max_image {i ∈ range (8 * m + 2) | ∑ j ∈ range i, e j ≤ v} id ⟨0, by simp⟩
    --> g : ℕ;  p : g ∈ {i ∈ range (8 * m + 2) | ∑ j ∈ range i, e j ≤ v}
    --> q : ∀ x' ∈ {i ∈ range (8 * m + 2) | ∑ j ∈ range i, e j ≤ v}, id x' ≤ id g
    exact ⟨g, fun i => ⟨fun l => by grw [l]; simpa using p, fun l => q i (by simpa using l)⟩⟩
  have g1 := ((k g).1 le_rfl).1
  --> g1 : g < 8 * m + 2
  have eb : ∑ b ∈ range m, select v (c b) 0 1 = (g + 6) / 8 :=
    (sum_congr rfl fun b p => if_congr (by rw [mem_range] at p; have := k (8 * b + 2); have := h b; omega) rfl rfl).trans
      ((count_lt m ((g + 6) / 8)).trans (by omega))
  convert k
  --> ⊢ locate m c e v = g
  simp only [locate, eb, slow_eq, h _ (show (g + 6) / 8 ≤ m by omega)]
  --> ⊢ (iter 7 (∑ i ∈ range (8 * ((g + 6) / 8) + 2), e i, 8 * ((g + 6) / 8) + 1) fun q a => (a.1 - e (8 * ((g + 6) / 8) + 1 - q), a.2 - select v (a.1 - e (8 * ((g + 6) / 8) + 1 - q)) 1 0)).2 = g
  generalize eb : (g + 6) / 8 = b
  --> b : ℕ;  eb : (g + 6) / 8 = b
  --> ⊢ (iter 7 (∑ i ∈ range (8 * b + 2), e i, 8 * b + 1) fun q a => (a.1 - e (8 * b + 1 - q), a.2 - select v (a.1 - e (8 * b + 1 - q)) 1 0)).2 = g
  suffices ∀ q, iter q _ _ = (∑ i ∈ range (8 * b + 2 - q), e i, max g (8 * b + 1 - q)) from (congrArg _ (this 7)).trans (max_eq_left (by omega))
  --> ⊢ ∀ (q : ℕ), (iter q … …) = (∑ i ∈ range (8 * b + 2 - q), e i, max g (8 * b + 1 - q))
  intro q
  --> q : ℕ
  induction q with
  --> ⊢ (iter 0 … …) = (∑ i ∈ range (8 * b + 2 - 0), e i, max g (8 * b + 1 - 0))
  | zero => simp; /-> ⊢ g ≤ 8 * b + 1 -/ omega
  | succ q ih =>
    --> ih : (iter q (∑ i ∈ range (8 * b + 2), e i, 8 * b + 1) fun q a => (a.1 - e (8 * b + 1 - q), a.2 - select v (a.1 - e (8 * b + 1 - q)) 1 0)) = (∑ i ∈ range (8 * b + 2 - q), e i, max g (8 * b + 1 - q))
    --> ⊢ (iter (q + 1) … …) = (∑ i ∈ range (8 * b + 2 - (q + 1)), e i, max g (8 * b + 1 - (q + 1)))
    have : ∑ i ∈ range (8 * b + 2 - q), e i - e (8 * b + 1 - q) = ∑ i ∈ range (8 * b + 1 - q), e i := by
      rw [show 8 * b + 1 - q = 8 * b + 2 - q - 1 by omega]; /-> ⊢ ∑ i ∈ range (8 * b + 2 - q), e i - e (8 * b + 2 - q - 1) = ∑ i ∈ range (8 * b + 2 - q - 1), e i -/ cases 8 * b + 2 - q <;> simp [sum_range_succ]
    specialize k (8 * b + 1 - q)
    --> k : 8 * b + 1 - q ≤ g ↔ 8 * b + 1 - q < 8 * m + 2 ∧ ∑ j ∈ range (8 * b + 1 - q), e j ≤ v
    rw [iter_succ, ih]; simp [this]; /-> ⊢ (max g (8 * b + 1 - q) - if v < ∑ i ∈ range (8 * b + 1 - q), e i then 1 else 0) = max g (8 * b - q) -/ split_ifs <;> omega

#yield
theorem exp_lw {T} (h : 0 < T) (u) : exp (lw T u) = 2 ^ 62 * exp (-(u / 2 ^ 51)) / T := by
  rw [lw, exp_sub, sub_eq_add_neg, exp_add, exp_log, exp_log] <;> positivity

#yield
def coarse (u : ℕ) : ℝ := u - (u % 2 ^ 42 : ℕ)

theorem weights {n T} {W : ℕ → ℕ} {u x f : ℕ → ℝ} {c η e} (hW : ∀ i, Near c (W i) (u i)) (T0 : 0 < T) (hc : ∑ i ∈ range n, W i ≤ T) (hT : n * c ≤ η * T)
    (hx : ∀ i < n, |x i - lw T (u i)| ≤ e) (he : 0 ≤ e ∧ e ≤ 5e-5 ∧ η ≤ 1e-6) (hf : ∀ i, |f i| ≤ 1) :
    |∑ i ∈ range n, W i / T * f i - ∑ i ∈ range n, exp (x i) * f i| ≤ 1.01 * e + η + 2e-12 := by
  have T1 : (0 : ℝ) < T := mod_cast T0
  obtain ⟨e0, e1, e2⟩ := he
  --> e0 : 0 ≤ e;  e1 : e ≤ 5e-5;  e2 : η ≤ 1e-6
  grw [← sum_sub_distrib, abs_sum_le_sum_abs, sum_le_sum (g := fun i => (W i * (1.002 * e) + (2e-12 * W i + c) * (1 + 1.002 * e)) / T) fun i hi => ?_]
  --> ⊢ ∑ i ∈ range n, (↑(W i) * (1.002 * e) + (2e-12 * ↑(W i) + c) * (1 + 1.002 * e)) / ↑T ≤ 1.01 * e + η + 2e-12
  · simp only [← sum_div, sum_add_distrib, ← sum_mul, ← mul_sum, sum_const, card_range, nsmul_eq_mul]
    --> ⊢ ((∑ i ∈ range n, ↑(W i)) * (1.002 * e) + (2e-12 * ∑ i ∈ range n, ↑(W i) + ↑n * c) * (1 + 1.002 * e)) / ↑T ≤ 1.01 * e + η + 2e-12
    grw [← Nat.cast_sum, hc, hT]
    --> ⊢ (↑T * (1.002 * e) + (2e-12 * ↑T + η * ↑T) * (1 + 1.002 * e)) / ↑T ≤ 1.01 * e + η + 2e-12
    field_simp; /-> ⊢ 1.002 * e + (2e-12 + η) * (1 + 1.002 * e) ≤ e * 1.01 + η + 2e-12 -/ nlinarith
  --> i : ℕ;  hi : i ∈ range n
  --> ⊢ |↑(W i) / ↑T * f i - rexp (x i) * f i| ≤ (↑(W i) * (1.002 * e) + (2e-12 * ↑(W i) + c) * (1 + 1.002 * e)) / ↑T
  · have k := abs_le.1 (hW i)
    --> k : -(2e-12 * ↑(W i) + c) ≤ ↑(W i) - 2 ^ 62 * rexp (-(u i / 2 ^ 51)) ∧ ↑(W i) - 2 ^ 62 * rexp (-(u i / 2 ^ 51)) ≤ 2e-12 * ↑(W i) + c
    unfold Near at hW
    --> hW : ∀ (i : ℕ), |↑(W i) - 2 ^ 62 * rexp (-(u i / 2 ^ 51))| ≤ 2e-12 * ↑(W i) + c
    grw [← sub_mul, abs_mul, hf, mul_one, abs_sub_le _ (exp (lw T (u i))), abs_sub_comm (exp _),
      exp_near (hx i (mem_range.1 hi)) (by linarith), exp_lw T0, ← sub_div, abs_div, abs_of_pos T1, hW, div_mul_eq_mul_div, ← add_div]
    --> ⊢ (2e-12 * ↑(W i) + c + 2 ^ 62 * rexp (-(u i / 2 ^ 51)) * (1.002 * e)) / ↑T ≤ …
    gcongr ?_ / _
    --> ⊢ 2e-12 * ↑(W i) + c + … ≤ ↑(W i) * (1.002 * e) + …
    nlinarith

#yield
theorem Near.one {W T u x e} (h : Near 4 W u) (hT : 2 ^ 42 ≤ T) (hc : W ≤ T) (hx : |x - lw T u| ≤ e) (he : e ≤ 5e-5) :
    |W / T - exp x| ≤ 1.01 * e + 1e-12 + 2e-12 := by
  simpa using weights (n := 1) (η := 1e-12) (fun _ => h) (by omega) (by simpa) (by rify at hT; push_cast; linarith) (fun _ _ => hx)
    ⟨(abs_nonneg _).trans hx, he, by norm_num⟩ fun _ => abs_one.le

#yield
theorem Near.log {T u} (h : Near 4 T u) (hT : 2 ^ 42 ≤ T) : |lw T u| ≤ 4e-12 := by
  have k := h.one hT le_rfl (x := lw T u) (e := 0) (by simp) (by norm_num)
  --> k : |↑T / ↑T - rexp (lw T u)| ≤ 1.01 * 0 + 1e-12 + 2e-12
  rw [div_self (by positivity), abs_le] at k
  --> k : -(1.01 * 0 + 1e-12 + 2e-12) ≤ 1 - rexp (lw T u) ∧ 1 - rexp (lw T u) ≤ 1.01 * 0 + 1e-12 + 2e-12
  generalize lw _ _ = x at *
  --> x : ℝ;  k : -(1.01 * 0 + 1e-12 + 2e-12) ≤ 1 - rexp x ∧ 1 - rexp x ≤ 1.01 * 0 + 1e-12 + 2e-12
  --> ⊢ |x| ≤ 4e-12
  have : exp x * (-x + 1) ≤ 1 := by grw [add_one_le_exp, ← exp_add]; /-> ⊢ rexp (x + -x) ≤ 1 -/ simp
  exact abs_le.2 ⟨by by_contra! h; nlinarith [mul_nonneg (a := -x) (b := exp x - 0.999) (by linarith) (by linarith)], by linarith [add_one_le_exp x]⟩

#yield
namespace Par
variable (P : Par) (L : Lib)

theorem cum_mono (u) : Monotone (P.cum u) := fun _ _ h => sum_le_sum_of_subset (range_mono h)

#yield
theorem cum_add (u a n) : P.cum u (a + n) = P.cum u a + P.cum (fun i => u (a + i)) n := sum_range_add ..

#yield
variable {P L} {err : ℕ → ℝ} {l lo m o : ℕ} {y z : ℕ → ℕ}

theorem Good.integral {s} (h : P.Good s) (T : s.t < s.T) (f : ℕ → ℝ) (t) :
    ∫ d, (let v := (randint d 0 s.T + t) % s.T; if v < s.t then f (s.find v) else 0) ∂law = ∑ i ∈ range (4 * s.m + 2), P.E (s.u i) / s.T * f i := by
  let F v := if v < s.t then f (s.find v) else 0
  rw [integral_randint (fun v => F ((v + t) % s.T)) 0 T.pos, sum_rotate, ← sum_subset (range_mono T.le) fun v _ p => if_neg (by simpa using p), h.t,
    sum_steps (f := f) rfl (fun i _ => P.cum_mono _ i.le_succ) fun i hi v p q => ?_]
  --> ⊢ (∑ i ∈ range (4 * s.m + 2), ↑(P.cum s.u (i + 1) - P.cum s.u i) * f i) / ↑s.T = …
  · simp [sum_div, cum, sum_range_succ (P.E <| s.u ·), div_mul_eq_mul_div]
  --> i : ℕ;  hi : i < 4 * s.m + 2;  v : ℕ;  p : P.cum s.u i ≤ v;  q : v < P.cum s.u (i + 1)
  --> ⊢ (if v < P.cum s.u (4 * s.m + 2) then f (s.find v) else 0) = f i
  have := h.find v i; have := h.find v (i + 1)
  --> this✝ : i ≤ s.find v ↔ i < 4 * s.m + 2 ∧ P.cum s.u i ≤ v
  --> this : i + 1 ≤ s.find v ↔ i + 1 < 4 * s.m + 2 ∧ P.cum s.u (i + 1) ≤ v
  exact (if_pos (q.trans_le (P.cum_mono _ hi))).trans (congrArg f (by omega))

#yield
theorem good_node {u B} (h : ∀ b < m, B b = ∑ q ∈ range 8, P.E (u (8 * b + 2 + q))) : P.Good (node P L l lo m u B) := by
  have k (b) (p : b ≤ m) : scan m (P.E (u 0) + P.E (u 1)) (fun b v => v + B b) b = P.cum u (8 * b + 2) := by
    rw [scan_eq]
    --> ⊢ (iter b (P.E (u 0) + P.E (u 1)) fun b v => v + B b) = P.cum u (8 * b + 2)
    induction b with
    --> p : 0 ≤ m  ⊢ (iter 0 (P.E (u 0) + P.E (u 1)) fun b v => v + B b) = P.cum u (8 * 0 + 2)
    | zero => simp [cum, sum_range_succ]
    --> ih : b ≤ m → (iter b (P.E (u 0) + P.E (u 1)) fun b v => v + B b) = P.cum u (8 * b + 2);  p : b + 1 ≤ m
    --> ⊢ (iter (b + 1) (P.E (u 0) + P.E (u 1)) fun b v => v + B b) = P.cum u (8 * (b + 1) + 2)
    | succ b ih => rw [iter_succ, ih (by omega), h b p]; /-> ⊢ P.cum u (8 * b + 2) + ∑ q ∈ range 8, P.E (u (8 * b + 2 + q)) = P.cum u (8 * (b + 1) + 2) -/ exact (P.cum_add ..).symm
  constructor <;> simq only [node, shared_eq, slow_eq, ← mul_assoc]
  --> ⊢ scan m (P.E (u 0) + P.E (u 1)) (fun b v => v + B b) m = P.cum u (4 * 2 * m + 2)
  exacts [k m le_rfl, le_locate k]

#yield
namespace Exact
variable (hP : P.Exact L err)
include hP

theorem err_mem (h0 : 0 < l) (h : l ≤ P.k) : 0 ≤ err l ∧ err l ≤ 5e-5 := by
  obtain ⟨l, rfl⟩ := Nat.exists_eq_add_one.2 h0
  --> h0 : 0 < l + 1;  h : l + 1 ≤ P.k  ⊢ 0 ≤ err (l + 1) ∧ err (l + 1) ≤ 5e-5
  obtain ⟨a, b, c⟩ := hP.grow l h
  --> a : 0 ≤ err l;  b : P.r l * (err l + 1 / 17592186044416) ≤ err (l + 1);  c : err (l + 1) ≤ 5e-5
  exact ⟨b.trans' (mul_nonneg (hP.1.r_pos h).le (by positivity)), c⟩

#yield
theorem E_zero {u} (h : 22527 ≤ u / 2 ^ 42) : P.E u = 0 := by rw [E, min_eq_right h, hP.exps.2.1]

#yield
theorem E_close (u) : |P.E u - 2 ^ 62 * exp (-(coarse u / 2 ^ 51))| ≤ 1 / 2 := by
  rw [show coarse u / 2 ^ 51 = (u / 2 ^ 42 : ℕ) / 512 by rw [coarse]; nth_rw 1 [← u.div_add_mod (2 ^ 42)]; push_cast; ring, E]
  --> ⊢ |↑(P.exps (min (u / 2 ^ 42) 22527)) - 2 ^ 62 * rexp (-(↑(u / 2 ^ 42) / 512))| ≤ 1 / 2
  generalize u / _ = a
  --> a : ℕ  ⊢ |↑(P.exps (min a 22527)) - 2 ^ 62 * rexp (-(↑a / 512))| ≤ 1 / 2
  refine le_trans ?_ (hP.exps.2.2 (min a 22527) (by omega))
  --> ⊢ … ≤ |↑(P.exps (min a 22527)) - 4611686018427387904 * rexp (-(↑(min a 22527) / 512))|
  obtain c | c := le_total a 22527 <;> norm_num [c, hP.exps.2.1]
  --> c : 22527 ≤ a  ⊢ 22527 / 512 ≤ ↑a / 512
  grw [← c]; /-> ⊢ 22527 / 512 ≤ ↑22527 / 512 -/ rfl

#yield
theorem E_near (u) : Near (1 / 2) (P.E u) (coarse u) := le_add_of_nonneg_of_le (by positivity) (hP.E_close u)

#yield
theorem ex_near (u) : Near 4 (P.ex u) u := by
  obtain ⟨s, s0, s1, es⟩ : ∃ s : ℝ, 0 ≤ s ∧ s ≤ 1 ∧ bits u 10 32 = s * 2 ^ 32 :=
    ⟨bits u 10 32 / 2 ^ 32, by positivity, by grw [bits, Nat.mod_lt] <;> norm_num, by ring⟩
  have k : |-(s / 512)| ≤ 1 / 512 := by grw [abs_neg, abs_of_nonneg (by positivity), s1]
  have p := exp_bound (n := 4) (k.trans (by norm_num)) four_pos
  --> p : |rexp (-(s / 512)) - ∑ m ∈ range 4, (-(s / 512)) ^ m / ↑m.factorial| ≤ |(-(s / 512))| ^ 4 * (↑(Nat.succ 4) / (↑(Nat.factorial 4) * ↑4))
  grw [k, abs_le] at p
  --> p : -((1 / 512) ^ 4 * …) ≤ rexp (-(s / 512)) - ∑ m ∈ range 4, (-(s / 512)) ^ m / ↑m.factorial ∧ rexp (-(s / 512)) - ∑ m ∈ range 4, (-(s / 512)) ^ m / ↑m.factorial ≤ (1 / 512) ^ 4 * (↑(Nat.succ 4) / (↑(Nat.factorial 4) * ↑4))
  norm_num [sum_range_succ, Nat.factorial] at p
  --> p : 1 + -(s / 512) + (s / 512) ^ 2 / 2 + (-(s / 512)) ^ 3 / 6 ≤ rexp (-(s / 512)) + 5 / 6597069766656 ∧ rexp (-(s / 512)) ≤ 5 / 6597069766656 + (1 + -(s / 512) + (s / 512) ^ 2 / 2 + (-(s / 512)) ^ 3 / 6)
  have q := exp_near (x := (coarse u - u) / 2 ^ 51) (y := -(s / 512)) (δ := 1 / 2 ^ 41) (by
    --> ⊢ |(coarse u - ↑u) / 2 ^ 51 - -(s / 512)| ≤ 1 / 2 ^ 41
    obtain ⟨r, e, l⟩ : ∃ r, u % 2 ^ 42 = 1024 * bits u 10 32 + r ∧ r < 1024 := ⟨u % 1024, by unfold bits; /-> ⊢ u % 2 ^ 42 = 1024 * (u / 2 ^ 10 % 2 ^ 32) + u % 1024 ∧ u % 1024 < 1024 -/ omega⟩
    rw [coarse, e, abs_le]; rify at l; push_cast; constructor <;> linarith [r.cast_nonneg (α := ℝ)]) (by norm_num)
  --> q : |rexp ((coarse u - ↑u) / 2 ^ 51) - rexp (-(s / 512))| ≤ rexp (-(s / 512)) * (1.002 * (1 / 2 ^ 41))
  nth_grw 2 [exp_le_one_iff (x := -_).2 (by linarith)] at q
  --> q : |rexp ((coarse u - ↑u) / 2 ^ 51) - rexp (-(s / 512))| ≤ 1 * (1.002 * (1 / 2 ^ 41))
  have x1 : exp ((coarse u - u) / 2 ^ 51) ≤ 1 := by simp [coarse, div_le_iff₀]
  have e := abs_le.1 (hP.E_close u)
  --> e : -(1 / 2) ≤ ↑(P.E u) - 2 ^ 62 * rexp (-(coarse u / 2 ^ 51)) ∧ ↑(P.E u) - 2 ^ 62 * rexp (-(coarse u / 2 ^ 51)) ≤ 1 / 2
  rw [Near, show -(u / 2 ^ 51 : ℝ) = -(coarse u / 2 ^ 51) + (coarse u - u) / 2 ^ 51 by ring, exp_add, Par.ex]
  have x0 := exp_nonneg ((coarse u - u) / 2 ^ 51)
  --> x0 : 0 ≤ rexp ((coarse u - ↑u) / 2 ^ 51)  ⊢ (long)
  generalize exp ((_ - _) / _) = x, P.E u = T, bits u 10 32 = f at *
  --> x : ℝ;  T f : ℕ;  es : ↑f = s * 2 ^ 32;  q : |x - rexp (-(s / 512))| ≤ 1 * (1.002 * (1 / 2 ^ 41))
  --> x1 : x ≤ 1
  --> e : -(1 / 2) ≤ ↑T - 2 ^ 62 * rexp (-(coarse u / 2 ^ 51)) ∧ ↑T - 2 ^ 62 * rexp (-(coarse u / 2 ^ 51)) ≤ 1 / 2
  --> x0 : 0 ≤ x  ⊢ (long)
  choose r hr er using cast_div
  --> r : ℕ → ℕ → ℝ;  hr : ∀ (a b : ℕ), r a b ∈ Set.Icc 0 1;  er : ∀ (a b : ℕ), ↑(a / b) = ↑a / ↑b - r a b
  --> ⊢ (long)
  simp only [Set.mem_Icc, abs_le] at hr q ⊢
  --> hr : ∀ (a b : ℕ), 0 ≤ r a b ∧ r a b ≤ 1
  --> q : -(1 * (1.002 * (1 / 2 ^ 41))) ≤ x - rexp (-(s / 512)) ∧ x - rexp (-(s / 512)) ≤ 1 * (1.002 * (1 / 2 ^ 41))
  --> ⊢ (long)
  generalize eg : f - _ = g
  --> g : ℕ;  eg : f - f * f / 2 ^ 34 * (3 * 2 ^ 31 - f / 2 ^ 10) / (6 * 2 ^ 38) = g
  --> ⊢ -(2e-12 * ↑(T - (T / 2 ^ 31 * g + T % 2 ^ 31 * g / 2 ^ 31) / 2 ^ 10) + 4) ≤ ↑(T - (T / 2 ^ 31 * g + T % 2 ^ 31 * g / 2 ^ 31) / 2 ^ 10) - 2 ^ 62 * (rexp (-(coarse u / 2 ^ 51)) * x) ∧ ↑(T - (T / 2 ^ 31 * g + T % 2 ^ 31 * g / 2 ^ 31) / 2 ^ 10) - 2 ^ 62 * (rexp (-(coarse u / 2 ^ 51)) * x) ≤ 2e-12 * ↑(T - (T / 2 ^ 31 * g + T % 2 ^ 31 * g / 2 ^ 31) / 2 ^ 10) + 4
  have hg : |g / 2 ^ 41 - (1 - x)| ≤ 1.7e-12 := by
    have f1 : f ≤ 2 ^ 32 := by rify; /-> ⊢ ↑f ≤ 2 ^ 32 -/ linarith
    rw [← eg, Nat.cast_sub (by grw [Nat.sub_le, show f * f ≤ 2 ^ 32 * f by gcongr]; omega), er]
    --> ⊢ |(↑f - (↑(f * f / 2 ^ 34 * (3 * 2 ^ 31 - f / 2 ^ 10)) / ↑(6 * 2 ^ 38) - r (f * f / 2 ^ 34 * (3 * 2 ^ 31 - f / 2 ^ 10)) (6 * 2 ^ 38))) / 2 ^ 41 - (1 - x)| ≤ 17e-13
    generalize e : r _ _ = a
    --> a : ℝ;  e : r (f * f / 2 ^ 34 * (3 * 2 ^ 31 - f / 2 ^ 10)) (6 * 2 ^ 38) = a
    --> ⊢ |(↑f - (↑(f * f / 2 ^ 34 * (3 * 2 ^ 31 - f / 2 ^ 10)) / ↑(6 * 2 ^ 38) - a)) / 2 ^ 41 - (1 - x)| ≤ 17e-13
    have a1 := e ▸ hr _ _
    --> a1 : 0 ≤ a ∧ a ≤ 1
    rw [Nat.cast_mul, Nat.cast_sub (by omega), er, er, abs_le]
    --> ⊢ -17e-13 ≤ (↑f - ((↑(f * f) / ↑(2 ^ 34) - r (f * f) (2 ^ 34)) * (↑(3 * 2 ^ 31) - (↑f / ↑(2 ^ 10) - r f (2 ^ 10))) / ↑(6 * 2 ^ 38) - a)) / 2 ^ 41 - (1 - x) ∧ (↑f - ((↑(f * f) / ↑(2 ^ 34) - r (f * f) (2 ^ 34)) * (↑(3 * 2 ^ 31) - (↑f / ↑(2 ^ 10) - r f (2 ^ 10))) / ↑(6 * 2 ^ 38) - a)) / 2 ^ 41 - (1 - x) ≤ 17e-13
    obtain ⟨⟨b0, b1⟩, c0, c1⟩ := And.intro (hr (f * f) 17179869184) (hr f 1024)
    --> b0 : 0 ≤ r (f * f) 17179869184;  b1 : r (f * f) 17179869184 ≤ 1;  c0 : 0 ≤ r f 1024
    --> c1 : r f 1024 ≤ 1
    push_cast [es]
    --> ⊢ -17e-13 ≤ (s * 2 ^ 32 - ((s * 2 ^ 32 * (s * 2 ^ 32) / 17179869184 - r (f * f) 17179869184) * (6442450944 - (s * 2 ^ 32 / 1024 - r f 1024)) / 1649267441664 - a)) / 2 ^ 41 - (1 - x) ∧ (s * 2 ^ 32 - ((s * 2 ^ 32 * (s * 2 ^ 32) / 17179869184 - r (f * f) 17179869184) * (6442450944 - (s * 2 ^ 32 / 1024 - r f 1024)) / 1649267441664 - a)) / 2 ^ 41 - (1 - x) ≤ 17e-13
    constructor <;> linarith only [p, q, a1, b0, b1, mul_nonneg b0 c0, mul_le_one₀ b1 c0 c1, mul_nonneg b0 s0, mul_le_one₀ b1 s0 s1,
      mul_nonneg c0 (sq_nonneg s), mul_le_one₀ c1 (sq_nonneg s) (pow_le_one₀ s0 s1)]
  rw [abs_le] at hg
  --> hg : -17e-13 ≤ ↑g / 2 ^ 41 - (1 - x) ∧ ↑g / 2 ^ 41 - (1 - x) ≤ 17e-13
  have g1 : (g : ℝ) ≤ 2 ^ 32 := by grw [← eg, Nat.sub_le]; linarith
  rw [← Nat.mul_add_div (by simp), ← mul_assoc (2 ^ 31), ← add_mul, Nat.div_add_mod, Nat.div_div_eq_div_mul,
    Nat.cast_sub (by grw [show g ≤ 2 ^ 32 from mod_cast g1]; omega), er]
  --> ⊢ -(2e-12 * (↑T - (↑(T * g) / ↑(2 ^ 31 * 2 ^ 10) - r (T * g) (2 ^ 31 * 2 ^ 10))) + 4) ≤ ↑T - (↑(T * g) / ↑(2 ^ 31 * 2 ^ 10) - r (T * g) (2 ^ 31 * 2 ^ 10)) - … ∧ ↑T - (↑(T * g) / ↑(2 ^ 31 * 2 ^ 10) - r (T * g) (2 ^ 31 * 2 ^ 10)) - … ≤ 2e-12 * (↑T - (↑(T * g) / ↑(2 ^ 31 * 2 ^ 10) - r (T * g) (2 ^ 31 * 2 ^ 10))) + 4
  have m {a b : ℝ} (h : a ≤ b) := mul_le_mul_of_nonneg_left h T.cast_nonneg
  --> m : ∀ {a b : ℝ}, a ≤ b → ↑T * a ≤ ↑T * b
  have n {a b : ℝ} (h : a ≤ b) := mul_le_mul_of_nonneg_left h x0
  --> n : ∀ {a b : ℝ}, a ≤ b → x * a ≤ x * b
  push_cast; /-> ⊢ -(2e-12 * (↑T - (↑T * ↑g / 2199023255552 - r (T * g) 2199023255552)) + 4) ≤ ↑T - (↑T * ↑g / 2199023255552 - r (T * g) 2199023255552) - … ∧ ↑T - (↑T * ↑g / 2199023255552 - r (T * g) 2199023255552) - … ≤ 2e-12 * (↑T - (↑T * ↑g / 2199023255552 - r (T * g) 2199023255552)) + 4 -/ constructor <;> linarith only [m hg.1, m hg.2, m g1, m zero_le_one, n e.1, n e.2, x1, hr (T * g) 2199023255552]

#yield
theorem ex_rough (u v) : 509 * P.E u ≤ 510 * P.ex (u - v % 2 ^ 42) + 3000 ∧ 510 * P.ex (u - v % 2 ^ 42) ≤ 511 * P.E u + 3000 := by
  have k : u ≤ u - v % 2 ^ 42 + 2 ^ 42 + u % 2 ^ 42 ∧ u - v % 2 ^ 42 + u % 2 ^ 42 ≤ u + 2 ^ 42 := by omega
  generalize u - _ = w at k
  --> w : ℕ;  k : u ≤ w + 2 ^ 42 + u % 2 ^ 42 ∧ w + u % 2 ^ 42 ≤ u + 2 ^ 42
  --> ⊢ 509 * P.E u ≤ 510 * P.ex w + 3000 ∧ 510 * P.ex w ≤ 511 * P.E u + 3000
  have := exp_near (x := -(w / 2 ^ 51)) (y := -(coarse u / 2 ^ 51)) (δ := 1 / 512)
    (by rw [coarse, abs_le]; generalize u % _ = r at k; rify at k; constructor <;> linarith) (by norm_num)
  --> this : |rexp (-(↑w / 2 ^ 51)) - rexp (-(coarse u / 2 ^ 51))| ≤ rexp (-(coarse u / 2 ^ 51)) * (1.002 * (1 / 512))
  rify; /-> ⊢ 509 * ↑(P.E u) ≤ 510 * ↑(P.ex w) + 3000 ∧ 510 * ↑(P.ex w) ≤ 511 * ↑(P.E u) + 3000 -/ constructor <;> linarith [abs_le.1 this, abs_le.1 (hP.E_close u), abs_le.1 (hP.ex_near w), exp_pos (-(coarse u / 2 ^ 51))]

#yield
theorem child_eq (h0 : 0 < l) (hl : l < P.k) {j} (h : 8 * lo + j < P.n (l + 1)) : child P l lo y o j =
    blend (P.wt l (8 * lo + j)) (P.scale l (y (j / 2) - o)) (P.scale l (y (j / 2 + 1) - o)) + P.dd l (P.cls (l + 1) (8 * lo + j)) := by
  have k := hP.kid l hl (8 * lo + j) 0 (by simp) h
  --> k : P.kid (P.row (l + 1) (8 * lo + j) + 0) = P.dd l (P.cls (l + 1) (8 * lo + j + 0)) ∧ (0 < l → P.dd l (P.cls (l + 1) (8 * lo + j + 0)) % 8 = P.wt l (8 * lo + j + 0))
  simp only [add_zero] at k; /-> k : P.kid (P.row (l + 1) (8 * lo + j)) = P.dd l (P.cls (l + 1) (8 * lo + j)) ∧ (0 < l → P.dd l (P.cls (l + 1) (8 * lo + j)) % 8 = P.wt l (8 * lo + j)) -/ simq [child, k.1, k.2 h0]

#yield
theorem block_eq (h0 : 0 < l) (hl : l < P.k) {b} (h : 4 * (lo + b) + 6 ≤ P.n l) :
    block P l lo y o b = ∑ q ∈ range 8, P.E (child P l lo y o (8 * b + 2 + q)) := by
  have := P.n_succ h0
  --> this : P.n (l + 1) + 2 = 2 * P.n l
  simq only [block, near_eq, mix_eq, force_eq, apart_eq, usum_eq, span_eq, ifLe_eq]
  --> ⊢ (if 11 * 2 ^ 51 ≤ P.scale l (least 4 (span y 4 (4 * b + 1)) - o) then 0 else ∑ q ∈ range 8, P.E (blend (if q ≤ 5 then 3 - 2 * (q % 2) else P.kid (P.row (l + 1) (8 * lo + (8 * b + 2)) + min q 7) % 8) (P.scale l (y (4 * b + 1 + min (q / 2) 4) - o)) (P.scale l (y (4 * b + 1 + min (q / 2 + 1) 4) - o)) + P.kid (P.row (l + 1) (8 * lo + (8 * b + 2)) + min q 7))) = …
  rw [← sum_const_zero (M := ℕ) (s := range 8), ← sum_ite_irrel]
  --> ⊢ (∑ x ∈ range 8, if … then 0 else P.E (blend (if x ≤ 5 then 3 - 2 * (x % 2) else P.kid (… + min x 7) % 8) (P.scale l (y (4 * b + 1 + min (x / 2) 4) - o)) (P.scale l (y (4 * b + 1 + min (x / 2 + 1) 4) - o)) + P.kid (… + min x 7))) = …
  refine sum_congr rfl fun q p => ?_
  --> q : ℕ;  p : q ∈ range 8
  --> ⊢ (if … then 0 else P.E (blend (if q ≤ 5 then 3 - 2 * (q % 2) else P.kid (… + min q 7) % 8) (P.scale l (y (4 * b + 1 + min (q / 2) 4) - o)) (P.scale l (y (4 * b + 1 + min (q / 2 + 1) 4) - o)) + P.kid (… + min q 7))) = …
  rw [mem_range] at p
  --> p : q < 8
  have k := hP.kid l hl (8 * lo + (8 * b + 2)) q p (by omega)
  --> k : P.kid (P.row (l + 1) (8 * lo + (8 * b + 2)) + q) = P.dd l (P.cls (l + 1) (8 * lo + (8 * b + 2) + q)) ∧ (0 < l → P.dd l (P.cls (l + 1) (8 * lo + (8 * b + 2) + q)) % 8 = P.wt l (8 * lo + (8 * b + 2) + q))
  rw [hP.child_eq h0 hl (by omega), show (8 * b + 2 + q) / 2 = 4 * b + 1 + q / 2 by omega, add_assoc _ (q / 2), ← add_assoc (8 * lo) _ q]
  --> ⊢ … = P.E (blend (P.wt l (8 * lo + (8 * b + 2) + q)) (P.scale l (y (4 * b + 1 + q / 2) - o)) (P.scale l (y (4 * b + 1 + (q / 2 + 1)) - o)) + P.dd l (P.cls (l + 1) (8 * lo + (8 * b + 2) + q)))
  split_ifs with c
  --> c : 11 * 2 ^ 51 ≤ P.scale l (least 4 (span y 4 (4 * b + 1)) - o)
  --> ⊢ 0 = P.E (blend (P.wt l (8 * lo + (8 * b + 2) + q)) (P.scale l (y (4 * b + 1 + q / 2) - o)) (P.scale l (y (4 * b + 1 + (q / 2 + 1)) - o)) + P.dd l (P.cls (l + 1) (8 * lo + (8 * b + 2) + q)))
  · have k (i) (p : i ≤ 4) : 11 * 2 ^ 51 ≤ P.scale l (y (4 * b + 1 + i) - o) := by grw [c, scale, least_le _ p, span_eq, min_eq_left p, scale]
    exact (hP.E_zero (by grw [blend, ← k _ (by omega), ← k _ (by omega)]; omega)).symm
  --> c : ¬11 * 2 ^ 51 ≤ P.scale l (least 4 (span y 4 (4 * b + 1)) - o);  h✝ : q ≤ 5
  --> ⊢ P.E (blend (3 - 2 * (q % 2)) … … + …) = …
  all_goals simp (disch := omega) only [min_eq_left, k.1, k.2 h0]
  --> ⊢ P.E (blend (3 - 2 * (q % 2)) … … + …) = P.E (blend (P.wt l (8 * lo + (8 * b + 2) + q)) (P.scale l (y (4 * b + 1 + q / 2) - o)) (P.scale l (y (4 * b + 1 + (q / 2 + 1)) - o)) + P.dd l (P.cls (l + 1) (8 * lo + (8 * b + 2) + q)))
  congr 3; unfold Data.wt; /-> ⊢ 3 - 2 * (q % 2) = (3 + if 8 * lo + (8 * b + 2) + q < 2 then 1 else 0) - 2 * ((8 * lo + (8 * b + 2) + q) % 2) - if (8 * lo + (8 * b + 2) + q) / 2 + 2 = P.n l then 1 else 0 -/ split_ifs <;> omega

#yield
theorem finish_ok (cap : m < 4096) : let t := finish P L l lo m y z o
    t.A < 2 ^ 63 → Fits t.s.m t.s.T t.s.t ∧ t.A = P.ex (32 * L.root l t.s.t) ∧ P.cum (y · - o) (4 * m + 2) < 2 ^ 62 ∧
      2 ^ 56 ≤ t.V ∧ t.A ≤ t.V - t.V / 500 ∧ t.V - t.V / 500 ≤ t.U () ∧ t.U () ≤ t.V + t.V / 500 := by
  unfold finish; extract_lets V s A t
  --> V : ℕ;  s : Node;  A : ℕ;  t : Trial
  --> ⊢ t.A < 2 ^ 63 → Fits t.s.m t.s.T t.s.t ∧ t.A = P.ex (32 * L.root l t.s.t) ∧ P.cum (fun x => y x - o) (4 * m + 2) < 2 ^ 62 ∧ 2 ^ 56 ≤ t.V ∧ t.A ≤ t.V - t.V / 500 ∧ t.V - t.V / 500 ≤ t.U () ∧ t.U () ≤ t.V + t.V / 500
  have e : V = P.cum (y · - o) (4 * m + 2) := by simq only [V, cum, sum_range_add _ (4 * m), sum_blocks]; /-> ⊢ (∑ b ∈ range m, usum 4 fun e => P.E (span y 3 (4 * b) e - o)) + slow (usum 2 fun e => P.E (y (4 * m + e) - o)) = ∑ v ∈ range m, ∑ r ∈ range 4, P.E (y (4 * v + r) - o) + ∑ e ∈ range 2, P.E (y (4 * m + e) - o) -/ simq [sum_range_succ]
  have a := sum_le_sum (s := range (4 * m + 2)) fun i _ => (hP.ex_rough (y i - o) (y i - z i)).1
  --> a : ∑ i ∈ range (4 * m + 2), 509 * P.E (y i - o) ≤ ∑ i ∈ range (4 * m + 2), (510 * P.ex (y i - o - (y i - z i) % 2 ^ 42) + 3000)
  have b := sum_le_sum (s := range (4 * m + 2)) fun i _ => (hP.ex_rough (y i - o) (y i - z i)).2
  --> b : ∑ i ∈ range (4 * m + 2), 510 * P.ex (y i - o - (y i - z i) % 2 ^ 42) ≤ ∑ i ∈ range (4 * m + 2), (511 * P.E (y i - o) + 3000)
  simp only [sum_add_distrib, ← mul_sum, sum_const, card_range, smul_eq_mul, ← cum.eq_1 P (y · - o)] at a b
  --> a : 509 * P.cum (fun x => y x - o) (4 * m + 2) ≤ 510 * ∑ i ∈ range (4 * m + 2), … + (4 * m + 2) * 3000
  --> b : 510 * ∑ i ∈ range (4 * m + 2), … ≤ 511 * P.cum (fun x => y x - o) (4 * m + 2) + (4 * m + 2) * 3000
  dsimp only [t]; split_ifs with c
  --> c : Fits s.m s.T s.t ∧ 2 ^ 56 ≤ V ∧ V < 2 ^ 62 ∧ A ≤ V - V / 500
  --> ⊢ A < 2 ^ 63 → Fits s.m s.T s.t ∧ A = P.ex (32 * L.root l s.t) ∧ … ∧ 2 ^ 56 ≤ V ∧ A ≤ V - V / 500 ∧ V - V / 500 ≤ ∑ i ∈ range (4 * m + 2), P.ex (y i - o - (y i - z i) % 2 ^ 42) ∧ ∑ i ∈ range (4 * m + 2), P.ex (y i - o - (y i - z i) % 2 ^ 42) ≤ V + V / 500
  exacts [fun _ => ⟨c.1, congrFun hP.ex _, by omega⟩, by omega]

#yield
theorem room {n i} (h : P.cum (y · - o) n < 2 ^ 62) (hi : i < n) : o + 2 ^ 42 ≤ y i := by
  contrapose! h
  --> h : y i < o + 2 ^ 42  ⊢ 2 ^ 62 ≤ P.cum (fun x => y x - o) n
  grw [cum, ← single_le_sum (by simp) (mem_range.2 hi), E, Nat.div_eq_of_lt (by omega)]; /-> ⊢ 2 ^ 62 ≤ P.exps (min 0 22527) -/ exact hP.exps.1.ge

#yield
theorem rep (hl : l < P.k) {x : ℕ → ℝ} {z s} (g : P.Good s) (ok : Fits s.m s.T s.t) (hn : 0 < s.m ∧ 4 * (s.lo + s.m) + 2 ≤ P.n (l + 1)) (C)
    (h : ∀ i < 4 * s.m + 2, |P.next l (fun i => x i + P.inc l z i) (4 * s.lo + i) + s.u i / 2 ^ 51 - C| ≤ err (l + 1)) :
    P.Rep err (l + 1) s (P.win (l + 1) (4 * s.lo) (4 * s.m + 2)) fun p => (P.H l x + field (P.casc.ψ l) z) p - (C - lw s.T 0) / P.u (l + 1) := by
  simp only [hP.valid.H_step hl, sub_eq_add_neg (P.H _ _ _), ← neg_div]
  --> ⊢ P.Rep err (l + 1) s … fun p => P.H (l + 1) (P.next l fun i => x i + P.inc l z i) p + -(C - lw s.T 0) / P.u (l + 1)
  exact ⟨g, ok, hn, rfl, _, (P.H_add _ _).symm, fun i hi => by convert h i hi using 2; unfold lw; /-> i : ℕ;  hi : i < 4 * s.m + 2  ⊢ P.next l (fun i => x i + P.inc l z i) (4 * s.lo + i) + -(C - (Real.log (2 ^ 62) - 0 / 2 ^ 51 - Real.log ↑s.T)) - (Real.log (2 ^ 62) - ↑(s.u i) / 2 ^ 51 - Real.log ↑s.T) = P.next l (fun i => x i + P.inc l z i) (4 * s.lo + i) + ↑(s.u i) / 2 ^ 51 - C -/ ring⟩

#yield
theorem finish (h0 : 0 < l) (hl : l < P.k) (hm : 0 < m ∧ m < 4096 ∧ 4 * (lo + m) + 2 ≤ P.n l) {x : ℕ → ℝ} {u : ℕ → ℕ} {ξ C T t}
    (hx : ∀ i < 4 * m + 2, |x (4 * lo + i) - lw T (u i)| ≤ err l) (hz : ∀ i < 4 * m + 2, z i / 2 ^ 51 + P.inc l ξ (4 * lo + i) = C)
    (et : t = finish P L l lo m (fun i => u i + z i) z o) (h : t.A < 2 ^ 63) :
    ∃ b, (P.Rep err (l + 1) t.s (P.win l (4 * lo) (4 * m + 2)) fun p => (P.H l x + field (P.casc.ψ l) ξ) p - b) ∧
      |t.A / t.U () - exp (P.u l * b) / ∑ i ∈ range (4 * m + 2), exp (lw T (coarse (u i)) + P.inc l ξ (4 * lo + i))| ≤ 1.2e-11 := by
  obtain ⟨ok, eA, hV, hU⟩ := (et ▸ hP.finish_ok hm.2.1) h
  --> ok : Fits t.s.m t.s.T t.s.t;  eA : t.A = P.ex (32 * L.root l t.s.t)
  --> hV : P.cum (fun x => u x + z x - o) (4 * m + 2) < 2 ^ 62
  --> hU : 2 ^ 56 ≤ t.V ∧ t.A ≤ t.V - t.V / 500 ∧ t.V - t.V / 500 ≤ t.U () ∧ t.U () ≤ t.V + t.V / 500
  have r0 := hP.valid.r_pos hl
  --> r0 : 0 < P.r l
  have u0 := hP.valid.u_pos hl.le
  --> u0 : 0 < P.u l
  have := P.n_succ h0
  --> this : P.n (l + 1) + 2 = 2 * P.n l
  obtain ⟨e1, e2, eT, eu, eU⟩ : t.s.lo = 2 * lo ∧ t.s.m = 2 * m ∧ t.s.T = L.ex (L.root l t.s.t * (P.R l / 8) + P.gain l) ∧
    t.s.u = child P l lo (fun i => u i + z i) o ∧ t.U () = ∑ i ∈ range (4 * m + 2), P.ex (u i + z i - o - u i % 2 ^ 42) := by simq [et, Ub.finish, node]
  have er : (P.R l / 8 : ℕ) = 32 * P.r l := by rw [Nat.cast_div_charZero (Nat.dvd_of_mod_eq_zero (hP.size l hl).1), Data.r]; /-> ⊢ ↑(P.R l) / ↑8 = 32 * (↑(P.R l) / 256) -/ ring
  have room {i} (hi : i < 4 * m + 2) := hP.room (y := fun i => u i + z i) hV hi
  --> room : ∀ {i : ℕ}, i < 4 * m + 2 → o + 2 ^ 42 ≤ u i + z i
  rw [show P.win l _ _ = P.win (l + 1) (4 * t.s.lo) (4 * t.s.m + 2) by rw [P.win_lt hl]; /-> ⊢ P.win (l + 1) (2 * (4 * lo)) (2 * (4 * m + 1)) = P.win (l + 1) (4 * t.s.lo) (4 * t.s.m + 2) -/ congr 1 <;> omega]
  --> ⊢ ∃ b, (P.Rep err (l + 1) t.s (P.win (l + 1) (4 * t.s.lo) (4 * t.s.m + 2)) …) ∧ …
  refine ⟨_, hP.rep hl (et ▸ good_node fun b _ => hP.block_eq h0 hl (by omega)) ok (by omega) (P.r l * (C + lw T o) + P.gain l / 2 ^ 51) fun j hj => ?_, ?_⟩
  --> j : ℕ;  hj : j < 4 * t.s.m + 2
  --> ⊢ |P.next l (fun i => x i + P.inc l ξ i) (4 * t.s.lo + j) + ↑(t.s.u j) / 2 ^ 51 - (P.r l * (C + lw T ↑o) + ↑(P.gain l) / 2 ^ 51)| ≤ err (l + 1)
  · have k (i) (hi : i < 4 * m + 2) : |P.r l * (x (4 * lo + i) + P.inc l ξ (4 * lo + i) - (C + lw T o)) + P.scale l (u i + z i - o) / 2 ^ 49| ≤ err (l + 1) := by
      obtain ⟨f, ⟨f0, f1⟩, e⟩ := cast_div (u i + z i - o) 128
      --> f : ℝ;  e : ↑((u i + z i - o) / 128) = ↑(u i + z i - o) / ↑128 - f;  f0 : 0 ≤ f;  f1 : f ≤ 1
      trans |P.r l * (x (4 * lo + i) - lw T (u i) - f / 17592186044416)|
      --> ⊢ … ≤ |P.r l * (x (4 * lo + i) - lw T ↑(u i) - f / 17592186044416)|
      · push_cast [scale, e, er, le_of_add_le_left (room hi), ← hz i hi, lw]; /-> ⊢ |P.r l * (… - (↑(z i) / 2 ^ 51 + P.inc l ξ (4 * lo + i) + (Real.log (2 ^ 62) - ↑o / 2 ^ 51 - Real.log ↑T))) + ((↑(u i) + ↑(z i) - ↑o) / 128 - f) * (32 * P.r l) / 2 ^ 49| ≤ |P.r l * (x (4 * lo + i) - (Real.log (2 ^ 62) - ↑(u i) / 2 ^ 51 - Real.log ↑T) - f / 17592186044416)| -/ exact le_of_eq (by ring_nf)
      --> ⊢ |P.r l * (x (4 * lo + i) - lw T ↑(u i) - f / 17592186044416)| ≤ err (l + 1)
      · grw [← (hP.grow l hl).2.1, abs_mul, abs_sub, hx i hi, abs_of_pos r0, abs_of_nonneg (by positivity), f1]
    have w4 := P.wt_le (l := l) (8 * lo + j)
    --> w4 : P.wt l (8 * lo + j) ≤ 4
    rw [eu, hP.child_eq h0 hl (by omega), e1, ← mul_assoc, Data.next, Data.sub, if_neg h0.ne', show (_ + j) / 2 = 4 * lo + j / 2 by omega, add_assoc _ _ 1]
    --> ⊢ |P.r l * ((↑(P.wt l (4 * 2 * lo + j)) * (x (4 * lo + j / 2) + P.inc l ξ (4 * lo + j / 2)) + (4 - ↑(P.wt l (4 * 2 * lo + j))) * (x (4 * lo + (j / 2 + 1)) + P.inc l ξ (4 * lo + (j / 2 + 1)))) / 4) + P.d l (4 * 2 * lo + j) + ↑(blend (P.wt l (8 * lo + j)) (P.scale l (u (j / 2) + z (j / 2) - o)) (P.scale l (u (j / 2 + 1) + z (j / 2 + 1) - o)) + P.dd l (P.cls (l + 1) (8 * lo + j))) / 2 ^ 51 - …| ≤ err (l + 1)
    generalize P.wt _ _ = w at w4
    --> w : ℕ;  w4 : w ≤ 4
    --> ⊢ |P.r l * ((↑w * … + (4 - ↑w) * …) / 4) + P.d l (4 * 2 * lo + j) + ↑(blend w … … + P.dd l (P.cls (l + 1) (8 * lo + j))) / 2 ^ 51 - …| ≤ err (l + 1)
    have k2 {a b} (ha : |a| ≤ err (l + 1)) (hb : |b| ≤ err (l + 1)) : |(w * a + (4 - w : ℕ) * b) / 4| ≤ err (l + 1) := by
      grw [abs_div, abs_add_le, abs_mul, abs_mul, ha, hb]
      --> ⊢ (|↑w| * err (l + 1) + |↑(4 - w)| * err (l + 1)) / |4| ≤ err (l + 1)
      simp only [Nat.abs_cast, Nat.abs_ofNat]; push_cast [w4]; /-> ⊢ (↑w * err (l + 1) + (4 - ↑w) * err (l + 1)) / 4 ≤ err (l + 1) -/ linarith
    convert k2 (k (j / 2) (by omega)) (k (j / 2 + 1) (by omega)) using 2
    --> ⊢ … = (↑w * (P.r l * (x (4 * lo + j / 2) + P.inc l ξ (4 * lo + j / 2) - (C + lw T ↑o)) + ↑(P.scale l (u (j / 2) + z (j / 2) - o)) / 2 ^ 49) + ↑(4 - w) * (P.r l * (x (4 * lo + (j / 2 + 1)) + P.inc l ξ (4 * lo + (j / 2 + 1)) - (C + lw T ↑o)) + ↑(P.scale l (u (j / 2 + 1) + z (j / 2 + 1) - o)) / 2 ^ 49)) / 4
    push_cast [blend, w4, Data.d, hP.S]; ring
  --> ⊢ |↑t.A / ↑(t.U ()) - rexp (P.u l * ((P.r l * (C + lw T ↑o) + ↑(P.gain l) / 2 ^ 51 - lw t.s.T 0) / P.u (l + 1))) / …| ≤ 12e-12
  · generalize L.root _ _ = σ at eA eT
    --> σ : ℕ;  eA : t.A = P.ex (32 * σ);  eT : t.s.T = L.ex (σ * (P.R l / 8) + P.gain l)
    have k0 := (eT ▸ hP.ex ▸ hP.ex_near _ : Near 4 t.s.T _).log (by omega)
    --> k0 : |lw t.s.T ↑(σ * (P.R l / 8) + P.gain l)| ≤ 4e-12
    have U0 : (2 ^ 55 : ℝ) ≤ t.U () := by norm_cast; /-> ⊢ 2 ^ 55 ≤ t.U () -/ omega
    have AU : t.A ≤ t.U () := by omega
    have k1 := weights (η := 2e-12) (e := 0) (x := fun i => lw T (coarse (u i)) + P.inc l ξ (4 * lo + i) + (lw (t.U ()) 0 - (C + lw T o)))
      (fun _ => hP.ex_near _) (by omega) eU.ge (by grw [hm.2.1, ← U0]; norm_num) (fun i hi => by
        --> i : ℕ;  hi : i < 4 * m + 2
        --> ⊢ |lw T (coarse (u i)) + P.inc l ξ (4 * lo + i) + (lw (t.U ()) 0 - (C + lw T ↑o)) - lw (t.U ()) ↑(u i + z i - o - u i % 2 ^ 42)| ≤ 0
        have := room hi
        --> this : o + 2 ^ 42 ≤ u i + z i
        rw [Nat.cast_sub (by omega), Nat.cast_sub (by omega), abs_nonpos_iff, ← hz i hi]; push_cast [lw, coarse]; ring) (by norm_num) fun _ => abs_one.le
    --> k1 : |∑ i ∈ range (4 * m + 2), ↑(P.ex (u i + z i - o - u i % 2 ^ 42)) / ↑(t.U ()) * 1 - ∑ i ∈ range (4 * m + 2), rexp (lw T (coarse (u i)) + P.inc l ξ (4 * lo + i) + (lw (t.U ()) 0 - (C + lw T ↑o))) * 1| ≤ 1.01 * 0 + 2e-12 + 2e-12
    generalize eb : P.u l * _ = b
    --> b : ℝ;  eb : P.u l * ((P.r l * (C + lw T ↑o) + ↑(P.gain l) / 2 ^ 51 - lw t.s.T 0) / P.u (l + 1)) = b
    --> ⊢ |↑t.A / ↑(t.U ()) - rexp b / …| ≤ 12e-12
    have k2 := (eA ▸ hP.ex_near _ : Near 4 t.A _).one (by omega) AU (x := b + (lw (t.U ()) 0 - (C + lw T o))) (e := 4e-12) (by
      --> ⊢ |b + (lw (t.U ()) 0 - (C + lw T ↑o)) - lw (t.U ()) ↑(32 * σ)| ≤ 4e-12
      grw [← k0, ← div_le_self (abs_nonneg (lw ..)) (hP.valid.one_le_r hl), ← abs_of_pos r0, ← abs_div, abs_sub_comm]
      --> ⊢ |lw (t.U ()) ↑(32 * σ) - (b + (lw (t.U ()) 0 - (C + lw T ↑o)))| ≤ |lw t.s.T ↑(σ * (P.R l / 8) + P.gain l) / P.r l|
      refine (congrArg abs ?_).le
      --> ⊢ lw (t.U ()) ↑(32 * σ) - (b + (lw (t.U ()) 0 - (C + lw T ↑o))) = lw t.s.T ↑(σ * (P.R l / 8) + P.gain l) / P.r l
      push_cast [lw, er, ← eb, P.u_succ]; field) (by norm_num)
    --> k2 : |↑t.A / ↑(t.U ()) - rexp (b + (lw (t.U ()) 0 - (C + lw T ↑o)))| ≤ 1.01 * 4e-12 + 1e-12 + 2e-12
    have a1 := (div_le_one (by positivity : (0 : ℝ) < t.U ())).2 (Nat.cast_le.2 AU)
    --> a1 : ↑t.A / ↑(t.U ()) ≤ 1
    simp only [exp_add _ (_ - _), ← sum_mul, ← sum_div] at k1 k2
    --> k1 : |(∑ i ∈ range (4 * m + 2), …) / ↑(t.U ()) * 1 - (∑ i ∈ range (4 * m + 2), rexp (lw T (coarse (u i)) + P.inc l ξ (4 * lo + i))) * rexp (lw (t.U ()) 0 - (C + lw T ↑o)) * 1| ≤ 1.01 * 0 + 2e-12 + 2e-12
    --> k2 : |↑t.A / ↑(t.U ()) - rexp b * rexp (lw (t.U ()) 0 - (C + lw T ↑o))| ≤ 1.01 * 4e-12 + 1e-12 + 2e-12
    rw [← Nat.cast_sum, ← eU, div_self (by positivity)] at k1
    --> k1 : |1 * 1 - …| ≤ 1.01 * 0 + 2e-12 + 2e-12
    generalize eL : (∑ i ∈ range _, _ : ℝ) = L at *
    --> hP : P.Exact L✝ err;  et : t = Ub.finish P L✝ l lo m (fun i => u i + z i) z o
    --> eT : t.s.T = L✝.ex (σ * (P.R l / 8) + P.gain l);  L : ℝ
    --> eL : ∑ i ∈ range (4 * m + 2), rexp (lw T (coarse (u i)) + P.inc l ξ (4 * lo + i)) = L
    --> k1 : |1 * 1 - L * rexp (lw (t.U ()) 0 - (C + lw T ↑o)) * 1| ≤ 1.01 * 0 + 2e-12 + 2e-12
    --> ⊢ |↑t.A / ↑(t.U ()) - rexp b / L| ≤ 12e-12
    have L0 : 0 < L := by rw [← eL]; /-> ⊢ 0 < ∑ i ∈ range (4 * m + 2), rexp (lw T (coarse (u i)) + P.inc l ξ (4 * lo + i)) -/ positivity
    rw [← div_mul_cancel₀ (exp b) L0.ne', mul_assoc] at k2
    --> k2 : |↑t.A / ↑(t.U ()) - rexp b / L * (L * rexp (lw (t.U ()) 0 - (C + lw T ↑o)))| ≤ 1.01 * 4e-12 + 1e-12 + 2e-12
    have q0 : 0 < exp b / L := by positivity
    generalize exp b / L = q, L * _ = ρ, (t.A / _ : ℝ) = a at *
    --> q ρ a : ℝ;  a1 : a ≤ 1;  k2 : |a - q * ρ| ≤ 1.01 * 4e-12 + 1e-12 + 2e-12
    --> k1 : |1 * 1 - ρ * 1| ≤ 1.01 * 0 + 2e-12 + 2e-12;  q0 : 0 < q  ⊢ |a - q| ≤ 12e-12
    clear * - k1 k2 a1 q0
    --> L : Lib
    rw [abs_le] at *
    --> k2 : -(1.01 * 4e-12 + 1e-12 + 2e-12) ≤ a - q * ρ ∧ a - q * ρ ≤ 1.01 * 4e-12 + 1e-12 + 2e-12
    --> k1 : -(1.01 * 0 + 2e-12 + 2e-12) ≤ 1 * 1 - ρ * 1 ∧ 1 * 1 - ρ * 1 ≤ 1.01 * 0 + 2e-12 + 2e-12
    --> ⊢ -12e-12 ≤ a - q ∧ a - q ≤ 12e-12
    have : q ≤ 1.01 := by nlinarith
    constructor <;> nlinarith

#yield
theorem start {z : ℕ → ℕ} {B ξ} (hz : ∀ i < P.n 0, z i / 2 ^ 51 + P.inc 0 ξ i = 256) {s}
    (e : s = node P L 0 0 (P.K / 8) (fun i => P.kid (P.row 1 i) + z i - o) B) (g : P.Good s) (ok : Fits s.m s.T s.t) :
    ∃ b ≤ (256 + 1e-11 - (o + 32 * L.root 0 s.t : ℕ) / 2 ^ 51) / P.m1, P.Rep err 1 s univ fun x => (P.lam + field (P.casc.ψ 0) ξ) x - b := by
  have hD := hP.valid
  --> hD : P.Valid
  obtain ⟨e1, eT, eu, e2⟩ : s.lo = 0 ∧ s.T = P.ex (L.root 0 s.t * 32 + P.gain 0) ∧ s.u = (fun i => P.kid (P.row 1 i) + z i - o) ∧ 4 * s.m + 2 = P.n 0 := by
    have := hP.K; simq [e, node, hP.ex, hD.R0]; /-> this : P.K % 8 = 0 ∧ P.K / 4 = P.cap 0  ⊢ 4 * (2 * (P.K / 8)) = P.K -/ omega
  have r := hP.rep hD.k (x := fun _ => 0) (z := ξ) g ok (by have := hD.K; simp at e2 ⊢; omega) (256 + (P.gain 0 - o) / 2 ^ 51) fun i hi => by
    --> i : ℕ;  hi : i < 4 * s.m + 2
    --> ⊢ |P.next 0 (fun i => 0 + P.inc 0 ξ i) (4 * s.lo + i) + ↑(s.u i) / 2 ^ 51 - (256 + (↑(P.gain 0) - ↑o) / 2 ^ 51)| ≤ err (0 + 1)
    have k := (hP.kid 0 hD.k i 0 (by simp) (hi.trans_eq e2)).1
    --> k : P.kid (P.row (0 + 1) i + 0) = P.dd 0 (P.cls (0 + 1) (i + 0))
    have := le_of_add_le_left (hP.room ((eu ▸ g.t).ge.trans_lt (by omega)) hi)
    --> this : o ≤ P.kid (P.row 1 i) + z i
    refine (abs_eq_zero.2 ?_).trans_le (hP.err_mem one_pos hD.k).1
    --> ⊢ P.next 0 (fun i => 0 + P.inc 0 ξ i) (4 * s.lo + i) + ↑(s.u i) / 2 ^ 51 - (256 + (↑(P.gain 0) - ↑o) / 2 ^ 51) = 0
    push_cast [eu, this, ← hz i (e2 ▸ hi)]
    --> ⊢ … + (↑(P.kid (P.row 1 i)) + ↑(z i) - ↑o) / 2 ^ 51 - (↑(z i) / 2 ^ 51 + P.inc 0 ξ i + (↑(P.gain 0) - ↑o) / 2 ^ 51) = 0
    simp at k; simp [Data.next, Data.sub, Data.d, hD.r_zero, e1, k, hP.S]; /-> k : P.kid (P.row 1 i) = P.dd 0 (P.cls 1 i)  ⊢ P.inc 0 ξ i + (↑(P.gain 0) - ↑(P.dd 0 (P.cls 1 i))) / 2251799813685248 + (↑(P.dd 0 (P.cls 1 i)) + ↑(z i) - ↑o) / 2 ^ 51 - … = 0 -/ ring
  --> r : P.Rep err (0 + 1) s (P.win (0 + 1) (4 * s.lo) (4 * s.m + 2)) fun p => ((P.H 0 fun x => 0) + field (P.casc.ψ 0) ξ) p - (256 + (↑(P.gain 0) - ↑o) / 2 ^ 51 - lw s.T 0) / P.u (0 + 1)
  rw [e1, e2, P.win_univ, P.H_zero] at r
  --> r : P.Rep err (0 + 1) s univ fun p => (P.lam + field (P.casc.ψ 0) ξ) p - …
  refine ⟨_, ?_, r⟩
  --> ⊢ (256 + (↑(P.gain 0) - ↑o) / 2 ^ 51 - lw s.T 0) / P.u (0 + 1) ≤ …
  have k := neg_le_of_abs_le ((eT ▸ hP.ex_near _ : Near 4 s.T _).log (by omega))
  --> k : -4e-12 ≤ lw s.T ↑(L.root 0 s.t * 32 + P.gain 0)
  rw [hD.u_one, div_le_div_iff_of_pos_right hD.m1]
  --> ⊢ 256 + (↑(P.gain 0) - ↑o) / 2 ^ 51 - lw s.T 0 ≤ 256 + 1e-11 - ↑(o + 32 * L.root 0 s.t) / 2 ^ 51
  push_cast [lw] at k ⊢; /-> k : -4e-12 ≤ Real.log (2 ^ 62) - (↑(L.root 0 s.t) * 32 + ↑(P.gain 0)) / 2 ^ 51 - Real.log ↑s.T  ⊢ 256 + (↑(P.gain 0) - ↑o) / 2 ^ 51 - (Real.log (2 ^ 62) - 0 / 2 ^ 51 - Real.log ↑s.T) ≤ 256 + 1e-11 - (↑o + 32 * ↑(L.root 0 s.t)) / 2 ^ 51 -/ linarith

#yield
end Exact
end Tr.Ub.Par

end
end

section -- Up.Onto



/-! Each Gaussian of one level can be mimicked by those of the next. -/

noncomputable section
namespace Up
open Finset Numerics
set_option maxHeartbeats 400000

theorem douglas {d n} {ψ : ℕ → Fin d → ℝ} {v : ℕ → ℝ} {C} (C0 : 0 ≤ C) (h : ∀ y : ℕ → ℝ, (∑ i ∈ range n, y i * v i) ^ 2 ≤ C * ∑ a, (∑ i ∈ range n, y i * ψ i a) ^ 2) :
    ∃ B : Fin d → ℝ, ∑ a, B a ^ 2 ≤ C ∧ ∀ i < n, v i = ∑ a, B a * ψ i a := by
  obtain ⟨K, e⟩ : ∃ K : (ℕ → ℝ) → (ℕ → ℝ) →ₗ[ℝ] ℝ, ∀ v y, K v y = ∑ i ∈ range n, y i * v i := ⟨fun v => ∑ i ∈ range n, v i • .proj i, by simp [mul_comm]⟩
  let L i := ∑ a, ψ i a • K (ψ · a)
  have s (x y) : ∑ i ∈ range n, x i * L i y = ∑ a, K (ψ · a) x * K (ψ · a) y := by simpa [L, e _ x, mul_sum, sum_mul, mul_assoc] using sum_comm
  simp only [← e, sq] at h ⊢
  --> h : ∀ (y : ℕ → ℝ), (K v) y * (K v) y ≤ C * ∑ x, (K fun i => ψ i x) y * (K fun i => ψ i x) y
  --> ⊢ ∃ B, ∑ x, B x * B x ≤ C ∧ ∀ i < n, v i = ∑ a, B a * ψ i a
  obtain ⟨x, k⟩ := (Submodule.mem_span_image_finset_iff_exists_fun' ℝ (v := L) (s := range n) (x := K v)).1 <| by
    --> ⊢ K v ∈ Submodule.span ℝ (L '' ↑(range n))
    rw [Set.image_eq_range]
    --> ⊢ K v ∈ Submodule.span ℝ (Set.range fun x => L ↑x)
    refine mem_span_of_iInf_ker_le_ker fun y k => mul_self_eq_zero.1 (le_antisymm ?_ (mul_self_nonneg _))
    --> y : ℕ → ℝ;  k : y ∈ ⨅ i, (L ↑i).ker  ⊢ (K v) y * (K v) y ≤ 0
    grw [h, ← s, sum_eq_zero fun i p => mul_eq_zero_of_right _ ((Submodule.mem_iInf _).1 k ⟨i, p⟩), mul_zero]
  --> x : ℕ → ℝ;  k : ∑ i ∈ range n, x i • L i = K v
  replace k (y) : K v y = ∑ a, K (ψ · a) x * K (ψ · a) y := by simp [← k, s]
  exact ⟨fun a => K (ψ · a) x, by have := k x ▸ h x; nlinarith only [this, C0], fun i p => by simpa [e _ (Pi.single i 1), Pi.single_apply, p] using k (Pi.single i 1)⟩

#yield
theorem sum_shift {N} (f : ℕ → ℝ) (i w) (h : i + w ≤ N) (z : ∀ a, a < i ∨ i + w ≤ a → f a = 0) : ∑ a : Fin N, f a = ∑ a ∈ range w, f (i + a) := by
  rw [← sum_range, ← sum_subset (s₁ := Ico i (i + w)) (by grind) (by grind), sum_Ico_eq_sum_range]; /-> ⊢ ∑ k ∈ range (i + w - i), f (i + k) = ∑ a ∈ range w, f (i + a) -/ simp

#yield
namespace Data
variable {D : Data} {l lo n : ℕ} {x : ℕ → ℝ} {V C b c : ℝ}

def Onto (D : Data) (l : ℕ) (v : ℕ → ℝ) (C : ℝ) : Prop := ∃ B : Fin D.dim → ℝ, ∑ a, B a ^ 2 ≤ C ∧ ∀ i < D.n l, v i = ∑ a, B a * D.ψ l i a

theorem up_le {p} (k0 : 0 < D.k) (h : p ∈ D.win (max l 1) lo (n + 2)) (hx : ∀ i < n + 2, |x (lo + i)| ≤ V) : |D.up l x p| ≤ V := by
  induction l using HR.Casc.down D.k generalizing lo n x with
  | base l k =>
    --> k : D.k ≤ l
    simp [win, k] at h
    --> h : lo ≤ ↑p ∧ ↑p < lo + (n + 2) - 2 + 2
    rw [up_ge k, ← Nat.add_sub_cancel' h.1]; /-> ⊢ |x (lo + (↑p - lo))| ≤ V -/ exact hx _ (by omega)
  | step l k ih =>
    --> k : l < D.k
    --> ih : ∀ {lo n : ℕ} {x : ℕ → ℝ}, p ∈ D.win (max (l + 1) 1) lo (n + 2) → (∀ i < n + 2, |x (lo + i)| ≤ V) → |D.up (l + 1) x ↑p| ≤ V
    rw [up_lt k]
    --> ⊢ |D.up (l + 1) (D.sub l x) ↑p| ≤ V
    obtain rfl | c := l.eq_zero_or_pos
    --> k : 0 < D.k
    --> ih : ∀ {lo n : ℕ} {x : ℕ → ℝ}, p ∈ D.win (max (0 + 1) 1) lo (n + 2) → (∀ i < n + 2, |x (lo + i)| ≤ V) → |D.up (0 + 1) x ↑p| ≤ V
    --> h : p ∈ D.win (max 0 1) lo (n + 2)  ⊢ |D.up (0 + 1) (D.sub 0 x) ↑p| ≤ V
    · exact ih h hx
    --> c : l > 0
    rw [max_eq_left c, win_lt k] at h
    --> h : p ∈ D.win (l + 1) (2 * lo) (2 * (n + 1))
    refine ih (lo := 2 * lo) (n := 2 * n) (by rwa [max_eq_left (by simp)]) fun j hj => ?_
    --> j : ℕ;  hj : j < 2 * n + 2  ⊢ |D.sub l x (2 * lo + j)| ≤ V
    grw [sub, if_neg c.ne', Nat.mul_add_div two_pos, add_assoc, abs_div, abs_add_le, abs_mul, abs_mul, hx _ (by omega), hx _ (by omega),
      Nat.abs_cast, abs_of_nonneg (by simp [wt_le])]
    --> ⊢ (↑(D.wt l (2 * lo + j)) * V + (4 - ↑(D.wt l (2 * lo + j))) * V) / |4| ≤ V
    norm_num; /-> ⊢ (↑(D.wt l (2 * lo + j)) * V + (4 - ↑(D.wt l (2 * lo + j))) * V) / 4 ≤ V -/ linarith

#yield
theorem sum_sub_sq (h : 0 < l) : ∑ j ∈ range (D.n (l + 1)), D.sub l x j ^ 2 ≤ 2 * ∑ i ∈ range (D.n l), x i ^ 2 := by
  have e := D.n_succ h
  --> e : D.n (l + 1) + 2 = 2 * D.n l
  simp only [sub, if_neg h.ne', wt]
  --> ⊢ ∑ x_1 ∈ range (D.n (l + 1)), ((↑((3 + if x_1 < 2 then 1 else 0) - 2 * (x_1 % 2) - if x_1 / 2 + 2 = D.n l then 1 else 0) * x (x_1 / 2) + (4 - ↑((3 + if x_1 < 2 then 1 else 0) - 2 * (x_1 % 2) - if x_1 / 2 + 2 = D.n l then 1 else 0)) * x (x_1 / 2 + 1)) / 4) ^ 2 ≤ 2 * ∑ i ∈ range (D.n l), x i ^ 2
  generalize D.n l = n, D.n (l + 1) = N at e
  --> n N : ℕ;  e : N + 2 = 2 * n
  --> ⊢ ∑ x_1 ∈ range N, ((↑(… - if x_1 / 2 + 2 = n then 1 else 0) * x (x_1 / 2) + (4 - ↑(… - if x_1 / 2 + 2 = n then 1 else 0)) * x (x_1 / 2 + 1)) / 4) ^ 2 ≤ 2 * ∑ i ∈ range n, x i ^ 2
  have k (m) (p : m < n) : ∑ j ∈ range (2 * m), (let w : ℝ := (3 + (if j < 2 then 1 else 0) - 2 * (j % 2) - if j / 2 + 2 = n then 1 else 0 : ℕ)
      (w * x (j / 2) + (4 - w) * x (j / 2 + 1)) / 4) ^ 2 + (if m = 0 then 2 else if m + 1 = n then 0 else 1) * x m ^ 2 ≤ 2 * ∑ i ∈ range (m + 1), x i ^ 2 := by
    induction m with
    --> p : 0 < n
    --> ⊢ ∑ j ∈ range (2 * 0), … + (if 0 = 0 then 2 else if 0 + 1 = n then 0 else 1) * x 0 ^ 2 ≤ 2 * ∑ i ∈ range (0 + 1), x i ^ 2
    | zero => simp
    | succ m ih =>
      --> ih : m < n → ∑ j ∈ range (2 * m), (let w := ↑((3 + if j < 2 then 1 else 0) - 2 * (j % 2) - if j / 2 + 2 = n then 1 else 0); (w * x (j / 2) + (4 - w) * x (j / 2 + 1)) / 4) ^ 2 + (if m = 0 then 2 else if m + 1 = n then 0 else 1) * x m ^ 2 ≤ 2 * ∑ i ∈ range (m + 1), x i ^ 2
      --> p : m + 1 < n
      --> ⊢ ∑ j ∈ range (2 * (m + 1)), … + (if m + 1 = 0 then 2 else if m + 1 + 1 = n then 0 else 1) * x (m + 1) ^ 2 ≤ 2 * ∑ i ∈ range (m + 1 + 1), x i ^ 2
      grw [sum_range_succ _ (m + 1), mul_add (2 : ℝ), ← ih (by omega), mul_add_one, sum_range_add, add_assoc, add_assoc (Finset.sum _ _), add_le_add_iff_left]
      --> ⊢ ∑ x_1 ∈ range 2, (let w := ↑((3 + if 2 * m + x_1 < 2 then 1 else 0) - 2 * ((2 * m + x_1) % 2) - if (2 * m + x_1) / 2 + 2 = n then 1 else 0); (w * x ((2 * m + x_1) / 2) + (4 - w) * x ((2 * m + x_1) / 2 + 1)) / 4) ^ 2 + … ≤ (if m = 0 then 2 else if m + 1 = n then 0 else 1) * x m ^ 2 + 2 * x (m + 1) ^ 2
      simp [sum_range_succ, Nat.mul_add_div, p.ne, add_assoc]
      split_ifs <;> norm_num <;> first | omega | nlinarith only [sq_nonneg (x m - x (m + 1))]
  rw [show N = 2 * (n - 1) by omega, show range n = range (n - 1 + 1) by congr; /-> ⊢ n = n - 1 + 1 -/ omega]
  --> ⊢ ∑ x_1 ∈ range (2 * (n - 1)), … ≤ 2 * ∑ i ∈ range (n - 1 + 1), x i ^ 2
  exact le_of_add_le_of_nonneg_left (k _ (by omega)) (by positivity)

#yield
theorem Valid.soft (hD : D.Valid) (hl : l < D.k) (hC : C / 12800 + V / 80 ≤ 0.6 ∧ 0 ≤ C) (hx : ∀ i < n + 2, |D.r l * (x (lo + i) - c)| ≤ V)
    (h : l + 1 < D.k → D.Onto (l + 1) (D.r l * D.sub l x · + b) C) :
    (∀ i < n + 2, |x (lo + i) - c| ≤ 48) ∧ D.casc.Soft (l + 1) (D.win (max l 1) lo (n + 2)) (D.up l x · / D.u l - c / D.u l) := by
  have r0 := hD.r_pos hl
  --> r0 : 0 < D.r l
  have := hD.u_pos hl.le
  --> this : 0 < D.u l
  refine ⟨fun i p => le_trans (by grw [abs_mul, ← le_abs_self (D.r l), ← hD.one_le_r hl, one_mul]) ((hx i p).trans (by linarith)), ?_⟩
  --> ⊢ D.casc.Soft (l + 1) (D.win (max l 1) lo (n + 2)) fun x_1 => D.up l x ↑x_1 / D.u l - c / D.u l
  obtain ⟨B, p, q⟩ : ∃ B : Fin D.dim → ℝ, ∑ a, B a ^ 2 ≤ C ∧ (l + 1 < D.k → ∀ i < D.n (l + 1), D.r l * D.sub l x i + b = ∑ a, B a * D.ψ (l + 1) i a) := by
    by_cases k : l + 1 < D.k; /-> k : l + 1 < D.k -/ exacts [(h k).imp fun _ h => ⟨h.1, fun _ => h.2⟩, ⟨0, by simp [hC, k]⟩]
  refine ⟨B, V, (abs_nonneg _).trans (hx 0 (by simp)), by linarith, fun p m => le_of_eq_of_le ?_ (up_le (x := fun i => D.r l * (x i - c)) hD.k m hx),
    fun k => ⟨-b / D.u (l + 1) - c / D.u l, funext fun p => ?_⟩⟩
  --> p : Fin (D.n D.k);  m : p ∈ D.win (max l 1) lo (n + 2)
  --> ⊢ |D.casc.m (l + 1) * (fun x_1 => D.up l x ↑x_1 / D.u l - c / D.u l) p| = |D.up l (fun i => D.r l * (x i - c)) ↑p|
  · congr; simp [up_mul, sub_eq_add_neg, up_add, up_const, u_succ]; /-> ⊢ D.u l * D.r l * (D.up l x ↑p / D.u l + -(c / D.u l)) = D.r l * (D.up l x ↑p + -c) -/ field
  --> k : l + 1 < D.casc.k;  p : Fin (D.n D.k)
  --> ⊢ D.up l x ↑p / D.u l - c / D.u l = HR.field (D.casc.ψ (l + 1)) B p + (-b / D.u (l + 1) - c / D.u l)
  have := up_le (l := l + 1) (lo := 0) (n := D.n (l + 1) - 2) (V := 0) (p := p) (x := fun i => D.r l * D.sub l x i + b + -1 * ∑ a, B a * D.ψ (l + 1) i a) hD.k
    (by simpa [win] using p.2.trans_eq (n_last l.succ_pos hl)) fun i p => by simp [q k i p]
  --> this : |D.up (l + 1) (fun i => D.r l * D.sub l x i + b + -1 * ∑ a, B a * D.ψ (l + 1) i ↑a) ↑p| ≤ 0
  simp only [up_add, up_mul, up_sum, up_const, ← up_lt hl, abs_nonpos_iff] at this
  --> this : D.r l * D.up l x ↑p + b + -1 * ∑ x, B x * D.up (l + 1) (fun i => D.ψ (l + 1) i ↑x) ↑p = 0
  simp only [HR.field, casc_ψ, ← mul_div_assoc, ← sum_div, u_succ (l := l)]
  --> ⊢ D.up l x ↑p / D.u l - c / D.u l = (∑ i, B i * D.up (l + 1) (fun x => D.ψ (l + 1) x ↑i) ↑p) / (D.u l * D.r l) + (-b / (D.u l * D.r l) - c / D.u l)
  field_simp; /-> ⊢ (D.up l x ↑p - c) * D.r l = ∑ x, B x * D.up (l + 1) (fun x_1 => D.ψ (l + 1) x_1 ↑x) ↑p + (-b - c * D.r l) -/ linarith

#yield
end Data

variable {l i t : ℕ} {v : ℕ → ℝ} {C : ℝ}

@[simp] theorem model_n : model.n = m_n := rfl

#yield
theorem dim_ge (hl : l < m_k) : m_n l + m_w l + 40 ≤ model.dim := by revert l; /-> ⊢ ∀ {l : ℕ}, l < m_k → m_n l + m_w l + 40 ≤ model.dim -/ decide

#yield
attribute [local irreducible] Data.dim

theorem n_eq (l) : ∃ t, m_n l = 40 * t + 2 ∧ (3 < l → 2 ^ 3 ≤ t) := ⟨_, rfl, fun _ => by gcongr <;> omega⟩

#yield
theorem psi_zero : model.ψ l i 0 = m_slope l * i / 2048 := by simp [Data.ψ, m_sc]

#yield
theorem psi_eq (hi : i < m_n l) (a) : model.ψ l i a = (if a = 0 then (m_slope l * i : ℝ) else m_psi l (m_cls 72 (m_n l) i) (min l 1 * i) a) / 2048 := by
  rw [Data.ψ, show model.cls l i = m_cls 72 (m_n l) i from rfl, show model.off l i = min l 1 * i by cases l <;> simp [Data.off, m_lag, m_top, hi.le]]
  --> ⊢ ↑(if a = 0 then ↑(model.slope l) * ↑i else if min l 1 * i < a ∧ a ≤ min l 1 * i + model.w l then model.tap l (m_cls 72 (m_n l) i) (a - 1 - min l 1 * i) else 0) / ↑(model.sc l) = …
  simp [m_psi, m_sc]

#yield
def band (s l i a : ℕ) := if i < a ∧ a ≤ i + m_w l then m_band s l (m_n l) i (a - 1 - i) else 0

theorem band_eq (h0 : 0 < l) (hi : i ∈ range (m_n l)) (a) : band 0 l i a = if a = 0 then 0 else model.ψ l i a := by
  rw [psi_eq (mem_range.1 hi), min_eq_right h0]; /-> ⊢ band 0 l i a = if a = 0 then 0 else (if a = 0 then ↑(m_slope l) * ↑i else m_psi l (m_cls 72 (m_n l) i) (1 * i) a) / 2048 -/ split_ifs with c <;> simp [band, c, m_psi, m_band, ite_div]

#yield
def gram (s l : ℕ) (y : ℕ → ℝ) := ∑ i ∈ range (m_n l), ∑ j ∈ range (m_n l), y i * m_gram s l (m_n l) (min i j) (max i j - min i j) * y j

theorem gram_eq (hl : l < m_k) (s y) : gram s l y = ∑ a : Fin model.dim, (∑ i ∈ range (m_n l), y i * band s l i a) ^ 2 := by
  simp only [gram, sq, sum_mul_sum, sum_comm (s := univ), mul_mul_mul_comm (y _), mul_right_comm (y _) (m_gram ..)]
  --> ⊢ ∑ x ∈ range (m_n l), ∑ x_1 ∈ range (m_n l), y x * y x_1 * m_gram s l (m_n l) (min x x_1) (max x x_1 - min x x_1) = ∑ x ∈ range (m_n l), ∑ y_1 ∈ range (m_n l), ∑ x_1, y x * y y_1 * (band s l x ↑x_1 * band s l y_1 ↑x_1)
  refine sum_congr rfl fun i p => sum_congr rfl fun j q => ?_
  --> i : ℕ;  p : i ∈ range (m_n l);  j : ℕ;  q : j ∈ range (m_n l)
  --> ⊢ y i * y j * m_gram s l (m_n l) (min i j) (max i j - min i j) = ∑ x, y i * y j * (band s l i ↑x * band s l j ↑x)
  rw [← mul_sum]; congr 1
  --> ⊢ m_gram s l (m_n l) (min i j) (max i j - min i j) = ∑ i_1, band s l i ↑i_1 * band s l j ↑i_1
  wlog c : i ≤ j generalizing i j
  --> this : ∀ i ∈ range (m_n l), ∀ j ∈ range (m_n l), i ≤ j → m_gram s l (m_n l) (min i j) (max i j - min i j) = ∑ i_1, band s l i ↑i_1 * band s l j ↑i_1
  --> c : ¬i ≤ j
  · simpa only [min_comm, max_comm, mul_comm] using this j q i p (by omega)
  --> c : i ≤ j
  have := dim_ge hl
  --> this : m_n l + m_w l + 40 ≤ model.dim
  rw [sum_shift (fun a => band s l i a * band s l j a) (j + 1) (m_w l - (j - i)) (by grind) (by grind [band]), min_eq_left c, max_eq_right c]
  --> ⊢ m_gram s l (m_n l) i (j - i) = ∑ a ∈ range (m_w l - (j - i)), band s l i (j + 1 + a) * band s l j (j + 1 + a)
  refine sum_congr rfl fun a p => ?_
  --> a : ℕ;  p : a ∈ range (m_w l - (j - i))
  --> ⊢ m_band s l (m_n l) i (j - i + a) * m_band s l (m_n l) (i + (j - i)) a = …
  rw [mem_range] at p
  --> p : a < m_w l - (j - i)
  rw [band, band, if_pos, if_pos]; congr 2; /-> ⊢ j - i + a = j + 1 + a - 1 - i -/ all_goals omega

#yield
theorem onto (h0 : 0 < l) (hl : l < m_k) (C0 : 0 ≤ C) (h : ∀ y, (∑ i ∈ range (m_n l), y i * v i) ^ 2 ≤ C * gram 0 l y) : model.Onto l v C :=
  douglas C0 fun y => (h y).trans <| by
    --> ⊢ C * gram 0 l y ≤ C * ∑ a, (∑ i ∈ range (model.n l), y i * model.ψ l i ↑a) ^ 2
    rw [gram_eq hl]; gcongr C * ∑ a, ?_
    --> a : Fin model.dim;  a✝ : a ∈ univ
    --> ⊢ (∑ i ∈ range (m_n l), y i * band 0 l i ↑a) ^ 2 ≤ (∑ i ∈ range (model.n l), y i * model.ψ l i ↑a) ^ 2
    simp +contextual only [band_eq h0]; split_ifs; simp [sq_nonneg]; /-> h✝ : ¬↑a = 0  ⊢ (∑ x ∈ range (m_n l), y x * model.ψ l x ↑a) ^ 2 ≤ (∑ x ∈ range (model.n l), y x * model.ψ l x ↑a) ^ 2 -/ rfl

#yield
variable (h : Facts) (hl : l < m_k)
include h

theorem valid : model.Valid := ⟨by decide, by decide, h.pos.1, by decide, rfl, fun l hl => (h.size l hl).1⟩

#yield
include hl

omit h hl in
theorem cls_cases (b n i) (hb : b % 2 = 0) (hn : n % 2 = 0) : (i < b ∨ n ≤ 2 * b + 2) ∧ m_cls b n i = i ∨ 2 * b + 2 < n ∧ b ≤ i ∧
    (i + b + 2 ≤ n ∧ m_cls b n i = b + i % 2 ∨ n < i + b + 2 ∧ m_cls b n i + n = i + 2 * b + 2) := by
  unfold m_cls
  --> ⊢ (i < b ∨ n ≤ 2 * b + 2) ∧ i - 2 * min ((i - b) / 2) ((n - 2 * b - 2) / 2) = i ∨ 2 * b + 2 < n ∧ b ≤ i ∧ (i + b + 2 ≤ n ∧ i - 2 * min ((i - b) / 2) ((n - 2 * b - 2) / 2) = b + i % 2 ∨ n < i + b + 2 ∧ i - 2 * min ((i - b) / 2) ((n - 2 * b - 2) / 2) + n = i + 2 * b + 2)
  by_cases c : i < b ∨ n ≤ 2 * b + 2
  --> c : i < b ∨ n ≤ 2 * b + 2
  exacts [.inl ⟨c, by omega⟩, .inr ⟨by omega, by omega, (le_or_gt (i + b + 2) n).imp (fun c => ⟨c, by omega⟩) fun c => ⟨c, by omega⟩⟩]

#yield
theorem ridge (h0 : 0 < l) (hi : i < m_n l) : m_ridge l (m_n l) i = 1 := by
  have n2 : m_n l % 2 = 0 := by obtain ⟨_, _, -⟩ := n_eq l; /-> left✝ : m_n l = 40 * w✝ + 2 -/ omega
  have e := cls_cases 1024 (m_n l - 40) i rfl (by omega)
  --> e : (i < 1024 ∨ m_n l - 40 ≤ 2 * 1024 + 2) ∧ m_cls 1024 (m_n l - 40) i = i ∨ 2 * 1024 + 2 < m_n l - 40 ∧ 1024 ≤ i ∧ (i + 1024 + 2 ≤ m_n l - 40 ∧ m_cls 1024 (m_n l - 40) i = 1024 + i % 2 ∨ m_n l - 40 < i + 1024 + 2 ∧ m_cls 1024 (m_n l - 40) i + (m_n l - 40) = i + 2 * 1024 + 2)
  generalize m_cls 1024 _ i = j at e
  --> j : ℕ
  --> e : … ∧ j = i ∨ 2 * 1024 + 2 < m_n l - 40 ∧ 1024 ≤ i ∧ (i + 1024 + 2 ≤ m_n l - 40 ∧ j = 1024 + i % 2 ∨ m_n l - 40 < i + 1024 + 2 ∧ j + (m_n l - 40) = i + 2 * 1024 + 2)
  have k := of_ite (((h.ridge l hl).resolve_left h0.ne').2 j (by omega))
  --> k : ∀ t < 36, (min (m_n l) 2090 ≤ j + t ∨ |m_gram 0 l (min (m_n l) 2090) j t - m_gram 1 l (min (m_n l) 2090) j t - if t = 0 then m_kappa l + 5e-4 else 0| ≤ 5e-4 / 72) ∧ ((↑(m_R l) / 256) ^ 2 * ∑ e ∈ range (t + 1), if j + e < min (m_n l) 2090 then m_band 0 l (min (m_n l) 2090) (j + e) (t - e) ^ 2 else 0) ≤ 3600 * m_kappa (l + 1)
  have c (b t) (p : t < 36) (q : b % 2 = 0 ∧ b ≤ 1024) : m_cls b (m_n l) (i + t) = m_cls b (min (m_n l) 2090) (j + t) := by
    obtain c | c := le_or_gt (m_n l) 2090
    --> c : m_n l ≤ 2090
    · rw [min_eq_left c, show j = i by omega]
    --> c : 2090 < m_n l
    rw [min_eq_right c.le]
    --> ⊢ m_cls b (m_n l) (i + t) = m_cls b 2090 (j + t)
    have := And.intro (cls_cases b _ (i + t) q.1 n2) (cls_cases b 2090 (j + t) q.1 rfl)
    omega
  have a (s t) (p : t < 36) : m_band s l (m_n l) (i + t) = m_band s l (min (m_n l) 2090) (j + t) := by unfold m_band; /-> ⊢ (fun a => if s = 0 then (↑(m_tap l (m_cls 72 (m_n l) (i + t)) a) - ↑m_Z) / 2048 else m_chol l (m_cls 1024 (m_n l) (i + t)) a) = fun a => if s = 0 then (↑(m_tap l (m_cls 72 (min (m_n l) 2090) (j + t)) a) - ↑m_Z) / 2048 else m_chol l (m_cls 1024 (min (m_n l) 2090) (j + t)) a -/ rw [c 72 t p, c 1024 t p] <;> decide
  have b (t) (p : t < 36) : i + t < m_n l ↔ j + t < min (m_n l) 2090 := by omega
  refine if_pos fun t p => (k t p).imp (Or.imp (by omega) ?_) (le_of_eq_of_le ?_)
  --> t : ℕ;  p : t < 36
  --> ⊢ |m_gram 0 l (min (m_n l) 2090) j t - m_gram 1 l (min (m_n l) 2090) j t - if t = 0 then m_kappa l + 5e-4 else 0| ≤ 5e-4 / 72 → |m_gram 0 l (m_n l) i t - m_gram 1 l (m_n l) i t - if t = 0 then m_kappa l + 5e-4 else 0| ≤ 5e-4 / 72
  · simp only [m_gram, a _ _ p, show ∀ s, m_band s l _ i = m_band s l _ j from (a · 0 (by simp)), imp_self]
  --> t : ℕ;  p : t < 36
  --> ⊢ ((↑(m_R l) / 256) ^ 2 * ∑ e ∈ range (t + 1), if i + e < m_n l then m_band 0 l (m_n l) (i + e) (t - e) ^ 2 else 0) = (↑(m_R l) / 256) ^ 2 * ∑ e ∈ range (t + 1), if j + e < min (m_n l) 2090 then m_band 0 l (min (m_n l) 2090) (j + e) (t - e) ^ 2 else 0
  · congr! 2 with e q
    --> e : ℕ;  q : e ∈ range (t + 1)  ⊢ (if i + e < m_n l then … else 0) = …
    simp (disch := grind only [mem_range]) only [a, b]

#yield
theorem onto_small (h0 : 0 < l) (C0 : 0 ≤ C) (hv : ∑ i ∈ range (m_n l), v i ^ 2 ≤ C * m_kappa l) : model.Onto l v C := onto h0 hl C0 fun y => by
  --> ⊢ (∑ i ∈ range (m_n l), y i * v i) ^ 2 ≤ C * gram 0 l y
  grw [sum_mul_sq_le_sq_mul_sq, hv, mul_left_comm]; gcongr
  --> ⊢ (∑ i ∈ range (m_n l), y i ^ 2) * m_kappa l ≤ gram 0 l y
  let e i j := if j ∈ Ico (i - 36) (i + 36) then y i ^ 2 else 0
  have a : ∑ i ∈ range (m_n l), ∑ j ∈ range (m_n l), e i j ≤ ∑ i ∈ range (m_n l), 72 * y i ^ 2 := sum_le_sum fun i _ => by
    --> i : ℕ;  x✝ : i ∈ range (m_n l)  ⊢ ∑ j ∈ range (m_n l), e i j ≤ 72 * y i ^ 2
    grw [sum_ite_mem, inter_subset_right, sum_const, Nat.card_Ico, show _ - _ ≤ 72 by omega]; /-> ⊢ 72 • y i ^ 2 ≤ 72 * y i ^ 2 -/ simp
  have b : ∑ i ∈ range (m_n l), ∑ j ∈ range (m_n l), ((if i = j then (m_kappa l + 0.0005) * y i ^ 2 else 0) - (e i j + e j i) / 288000) ≤ gram 0 l y - gram 1 l y := by
    simp only [gram, ← sum_sub_distrib]
    --> ⊢ … ≤ ∑ x ∈ range (m_n l), ∑ x_1 ∈ range (m_n l), (y x * m_gram 0 l (m_n l) (min x x_1) (max x x_1 - min x x_1) * y x_1 - y x * m_gram 1 l (m_n l) (min x x_1) (max x x_1 - min x x_1) * y x_1)
    gcongr 2 with i p j q
    --> i : ℕ;  p : i ∈ range (m_n l);  j : ℕ;  q : j ∈ range (m_n l)
    --> ⊢ … - (e i j + e j i) / 288000 ≤ y i * m_gram 0 l (m_n l) (min i j) (max i j - min i j) * y j - y i * m_gram 1 l (m_n l) (min i j) (max i j - min i j) * y j
    rw [mem_range] at p q
    --> p : i < m_n l;  q : j < m_n l
    simp only [e, mem_Ico]
    --> ⊢ … - ((if i - 36 ≤ j ∧ j < i + 36 then y i ^ 2 else 0) + if j - 36 ≤ i ∧ i < j + 36 then y j ^ 2 else 0) / 288000 ≤ …
    by_cases! c : max i j - min i j < 36
    --> c : max i j - min i j < 36
    · have k := abs_le.1 ((of_ite (ridge h hl h0 (min_lt_of_left_lt p : min i j < _)) _ c).1.resolve_left (by omega))
      --> k : (-(5e-4 / 72) ≤ m_gram 0 l (m_n l) (min i j) (max i j - min i j) - m_gram 1 l (m_n l) (min i j) (max i j - min i j) - if max i j - min i j = 0 then m_kappa l + 5e-4 else 0) ∧ (m_gram 0 l (m_n l) (min i j) (max i j - min i j) - m_gram 1 l (m_n l) (min i j) (max i j - min i j) - if max i j - min i j = 0 then m_kappa l + 5e-4 else 0) ≤ 5e-4 / 72
      simp (disch := omega) only [if_pos, show max i j - min i j = 0 ↔ i = j by omega] at k ⊢
      --> k : (-(5e-4 / 72) ≤ … - if i = j then m_kappa l + 5e-4 else 0) ∧ (… - if i = j then m_kappa l + 5e-4 else 0) ≤ 5e-4 / 72
      --> ⊢ … - (y i ^ 2 + y j ^ 2) / 288000 ≤ …
      split_ifs at k ⊢ <;> subst_vars
      --> p : j < m_n l;  c : max j j - min j j < 36
      --> k : -(5e-4 / 72) ≤ m_gram 0 l (m_n l) (min j j) (max j j - min j j) - m_gram 1 l (m_n l) (min j j) (max j j - min j j) - (m_kappa l + 5e-4) ∧ m_gram 0 l (m_n l) (min j j) (max j j - min j j) - m_gram 1 l (m_n l) (min j j) (max j j - min j j) - (m_kappa l + 5e-4) ≤ 5e-4 / 72
      --> ⊢ (m_kappa l + 5e-4) * y j ^ 2 - (y j ^ 2 + y j ^ 2) / 288000 ≤ y j * m_gram 0 l (m_n l) (min j j) (max j j - min j j) * y j - y j * m_gram 1 l (m_n l) (min j j) (max j j - min j j) * y j
      · linarith only [mul_le_mul_of_nonneg_left k.1 (sq_nonneg (y j))]
      --> h✝ : ¬i = j;  k : -(5e-4 / 72) ≤ … - 0 ∧ … - 0 ≤ 5e-4 / 72  ⊢ 0 - (y i ^ 2 + y j ^ 2) / 288000 ≤ …
      · linarith only [mul_le_mul_of_nonneg_left k.1 (sq_nonneg (y i + y j)), mul_le_mul_of_nonneg_left k.2 (sq_nonneg (y i - y j))]
    --> c : 36 ≤ max i j - min i j
    · have := h.size l hl
      --> this : 256 ≤ m_R l ∧ m_R l % 8 = 0 ∧ m_cap l < 4096 ∧ m_w l ≤ 36 ∧ m_w l % 4 = 0
      rw [if_neg (by omega), m_gram, m_gram, show m_w l - _ = 0 by omega]; simp; /-> ⊢ 0 ≤ ((if i ≤ j + 36 ∧ j < i + 36 then y i ^ 2 else 0) + if j ≤ i + 36 ∧ i < j + 36 then y j ^ 2 else 0) / 288000 -/ positivity
  have c : 0 ≤ gram 1 l y := by rw [gram_eq hl]; /-> ⊢ 0 ≤ ∑ a, (∑ i ∈ range (m_n l), y i * band 1 l i ↑a) ^ 2 -/ positivity
  simp +contextual only [sum_sub_distrib, ← sum_div, sum_add_distrib, sum_ite_eq, if_true, ← mul_sum] at a b
  --> a : ∑ i ∈ range (m_n l), ∑ j ∈ range (m_n l), e i j ≤ 72 * ∑ i ∈ range (m_n l), y i ^ 2
  --> b : (m_kappa l + 5e-4) * ∑ i ∈ range (m_n l), y i ^ 2 - (∑ x ∈ range (m_n l), ∑ x_1 ∈ range (m_n l), e x x_1 + ∑ x ∈ range (m_n l), ∑ x_1 ∈ range (m_n l), e x_1 x) / 288000 ≤ gram 0 l y - gram 1 l y
  linarith [sum_comm (s := range (m_n l)) (t := range (m_n l)) (f := e)]

#yield
theorem onto_tap (k : l + 1 < m_k) (a) : model.Onto (l + 1) (model.r l * model.sub l (model.ψ l · (a + 1)) · + 0) (if l = 0 then 6800 else 7200) := by
  split_ifs with c
  --> c : l = 0
  --> ⊢ model.Onto (l + 1) (fun x => model.r l * model.sub l (fun x => model.ψ l x (a + 1)) x + 0) 6800
  · subst c
    --> hl : 0 < m_k;  k : 0 + 1 < m_k
    --> ⊢ model.Onto (0 + 1) (fun x => model.r 0 * model.sub 0 (fun x => model.ψ 0 x (a + 1)) x + 0) 6800
    refine onto one_pos k (by simp) fun y => ?_
    --> y : ℕ → ℝ
    --> ⊢ (∑ i ∈ range (m_n (0 + 1)), y i * (model.r 0 * model.sub 0 (fun x => model.ψ 0 x (a + 1)) i + 0)) ^ 2 ≤ 6800 * gram 0 (0 + 1) y
    rw [sum_congr rfl fun i p => by rw [Data.sub, if_pos rfl, psi_eq (l := 0) (mem_range.1 p), (valid h).r_zero]]
    --> ⊢ (∑ i ∈ range (m_n (0 + 1)), y i * (1 * ((if a + 1 = 0 then ↑(m_slope 0) * ↑i else m_psi 0 (m_cls 72 (m_n 0) i) (min 0 1 * i) (a + 1)) / 2048) + 0)) ^ 2 ≤ 6800 * gram 0 (0 + 1) y
    by_cases c : a < 36
    --> c : a < 36
    · rw [← sub_nonneg]
      --> ⊢ 0 ≤ 6800 * gram 0 (0 + 1) y - …
      simp only [gram, sq, sum_mul_sum]; simp only [mul_sum, ← sum_sub_distrib]
      --> ⊢ 0 ≤ ∑ x ∈ range (m_n (0 + 1)), ∑ x_1 ∈ range (m_n (0 + 1)), (6800 * (y x * m_gram 0 (0 + 1) (m_n (0 + 1)) (min x x_1) (max x x_1 - min x x_1) * y x_1) - y x * (1 * ((if a + 1 = 0 then ↑(m_slope 0) * ↑x else m_psi 0 (m_cls 72 (m_n 0) x) (min 0 1 * x) (a + 1)) / 2048) + 0) * (y x_1 * (1 * ((if a + 1 = 0 then ↑(m_slope 0) * ↑x_1 else m_psi 0 (m_cls 72 (m_n 0) x_1) (min 0 1 * x_1) (a + 1)) / 2048) + 0)))
      convert h.top a c y using 3; simp [m_psi, m_w, c, m_band, m_n]; ring
    --> c : ¬a < 36
    · simp [m_psi, m_w, c, gram_eq k]; /-> ⊢ 0 ≤ ∑ x, (∑ x_1 ∈ range (m_n 1), y x_1 * band 0 1 x_1 ↑x) ^ 2 -/ positivity
  --> c : ¬l = 0
  --> ⊢ model.Onto (l + 1) (fun x => model.r l * model.sub l (fun x => model.ψ l x (a + 1)) x + 0) 7200
  replace c := Nat.pos_of_ne_zero c
  --> c : 0 < l
  refine onto_small h k l.succ_pos (by simp) ?_
  --> ⊢ ∑ i ∈ range (m_n (l + 1)), (model.r l * model.sub l (fun x => model.ψ l x (a + 1)) i + 0) ^ 2 ≤ 7200 * m_kappa (l + 1)
  have q := (of_ite (ridge h hl c (i := min (a - 35) (m_n l - 1)) (by simp [m_n])) (min a 35) (by omega)).2
  --> q : ((↑(m_R l) / 256) ^ 2 * ∑ e ∈ range (min a 35 + 1), if min (a - 35) (m_n l - 1) + e < m_n l then m_band 0 l (m_n l) (min (a - 35) (m_n l - 1) + e) (min a 35 - e) ^ 2 else 0) ≤ 3600 * m_kappa (l + 1)
  simp only [add_zero, mul_pow, ← mul_sum]
  --> ⊢ model.r l ^ 2 * ∑ i ∈ range (m_n (l + 1)), … ^ 2 ≤ 7200 * m_kappa (l + 1)
  grw [← model_n, Data.sum_sub_sq c, mul_left_comm, show (7200 : ℝ) = 2 * 3600 by norm_num, mul_assoc, ← q]
  --> ⊢ 2 * (model.r l ^ 2 * ∑ i ∈ range (model.n l), model.ψ l i (a + 1) ^ 2) ≤ 2 * ((↑(m_R l) / 256) ^ 2 * ∑ e ∈ range (min a 35 + 1), if min (a - 35) (m_n l - 1) + e < m_n l then m_band 0 l (m_n l) (min (a - 35) (m_n l - 1) + e) (min a 35 - e) ^ 2 else 0)
  gcongr 2; /-> ⊢ model.r l ^ 2 ≤ (↑(m_R l) / 256) ^ 2 -/ rfl
  --> ⊢ ∑ i ∈ range (model.n l), model.ψ l i (a + 1) ^ 2 ≤ ∑ e ∈ range (min a 35 + 1), if min (a - 35) (m_n l - 1) + e < m_n l then m_band 0 l (m_n l) (min (a - 35) (m_n l - 1) + e) (min a 35 - e) ^ 2 else 0
  simp only [← mem_range (n := m_n l)]
  --> ⊢ … ≤ ∑ x ∈ range (min a 35 + 1), if min (a - 35) (m_n l - 1) + x ∈ range (m_n l) then m_band 0 l (m_n l) (min (a - 35) (m_n l - 1) + x) (min a 35 - x) ^ 2 else 0
  refine le_of_le_of_eq ?_ (sum_congr rfl fun e _ => sum_ite_eq' _ _ fun _ => _)
  --> ⊢ … ≤ ∑ e ∈ range (min a 35 + 1), ∑ x ∈ range (m_n l), if x = min (a - 35) (m_n l - 1) + e then m_band 0 l (m_n l) (min (a - 35) (m_n l - 1) + e) (min a 35 - e) ^ 2 else 0
  rw [sum_comm]
  --> ⊢ … ≤ ∑ y ∈ range (m_n l), ∑ x ∈ range (min a 35 + 1), if y = min (a - 35) (m_n l - 1) + x then m_band 0 l (m_n l) (min (a - 35) (m_n l - 1) + x) (min a 35 - x) ^ 2 else 0
  refine sum_le_sum fun i p => ?_
  --> i : ℕ;  p : i ∈ range (model.n l)
  --> ⊢ model.ψ l i (a + 1) ^ 2 ≤ ∑ x ∈ range (min a 35 + 1), if i = min (a - 35) (m_n l - 1) + x then … else 0
  rw [← (band_eq c p _).trans (if_neg a.succ_ne_zero), band]
  --> ⊢ (if i < a.succ ∧ a.succ ≤ i + m_w l then m_band 0 l (m_n l) i (a.succ - 1 - i) else 0) ^ 2 ≤ …
  split_ifs; swap; rw [sq, mul_zero]; /-> h✝ : ¬(i < a.succ ∧ a.succ ≤ i + m_w l)  ⊢ 0 ≤ ∑ x ∈ range (min a 35 + 1), if i = min (a - 35) (m_n l - 1) + x then m_band 0 l (m_n l) (min (a - 35) (m_n l - 1) + x) (min a 35 - x) ^ 2 else 0 -/ positivity
  --> h✝ : i < a.succ ∧ a.succ ≤ i + m_w l
  --> ⊢ m_band 0 l (m_n l) i (a.succ - 1 - i) ^ 2 ≤ ∑ x ∈ range (min a 35 + 1), if i = min (a - 35) (m_n l - 1) + x then m_band 0 l (m_n l) (min (a - 35) (m_n l - 1) + x) (min a 35 - x) ^ 2 else 0
  have := h.size l hl
  --> this : 256 ≤ m_R l ∧ m_R l % 8 = 0 ∧ m_cap l < 4096 ∧ m_w l ≤ 36 ∧ m_w l % 4 = 0
  rw [mem_range, model_n] at p
  --> p : i < m_n l
  refine le_of_eq_of_le ?_ (single_le_sum (a := i - (a - 35)) (fun _ _ => by positivity) (mem_range.2 (by omega)))
  --> ⊢ … = if i = min (a - 35) (m_n l - 1) + (i - (a - 35)) then m_band 0 l (m_n l) (min (a - 35) (m_n l - 1) + (i - (a - 35))) (min a 35 - (i - (a - 35))) ^ 2 else 0
  rw [if_pos]; congr 2; /-> ⊢ i = min (a - 35) (m_n l - 1) + (i - (a - 35)) -/ all_goals omega

#yield
theorem onto_slope (k : l + 1 < m_k) : model.Onto (l + 1) (model.r l * model.sub l (model.ψ l · 0) · + -(m_R l * m_slope l / 2 ^ 21)) 136 := by
  obtain ⟨-, p, q, -⟩ := h.slope l hl
  --> p : m_R l * m_slope l ≤ 65536;  q : l + 1 = m_k ∨ m_R l * m_slope l ≤ 4096 * m_slope (l + 1)
  replace q := q.resolve_left k.ne
  --> q : m_R l * m_slope l ≤ 4096 * m_slope (l + 1)
  obtain ⟨B, p, e⟩ := onto_small h k l.succ_pos zero_le_four (v := fun j => m_R l * m_slope l / 2 ^ 21 * ((if m_n (l + 1) - 2 ≤ j then 1 else 0) - if j < 2 then 1 else 0)) <| by
    --> ⊢ ∑ i ∈ range (m_n (l + 1)), (↑(m_R l) * ↑(m_slope l) / 2 ^ 21 * ((if m_n (l + 1) - 2 ≤ i then 1 else 0) - if i < 2 then 1 else 0)) ^ 2 ≤ 4 * m_kappa (l + 1)
    have a : #{j ∈ range (m_n (l + 1)) | j < 2} ≤ #(range 2) := card_le_card (by grind)
    have b : #{j ∈ range (m_n (l + 1)) | m_n (l + 1) - 2 ≤ j} ≤ 2 := by rw [range_eq_Ico, Ico_filter_le, Nat.card_Ico]; /-> ⊢ m_n (l + 1) - max 0 (m_n (l + 1) - 2) ≤ 2 -/ omega
    simp only [mul_pow, ← mul_sum, ← Nat.cast_mul]
    --> ⊢ (↑(m_R l * m_slope l) / 2 ^ 21) ^ 2 * ∑ i ∈ range (m_n (l + 1)), … ^ 2 ≤ 4 * m_kappa (l + 1)
    grw [← ((h.ridge _ k).resolve_left l.succ_ne_zero).1, p, sum_le_sum (g := fun j => (if m_n (l + 1) - 2 ≤ j then 1 else 0) + if j < 2 then 1 else 0)
      fun _ _ => by split_ifs <;> norm_num, sum_add_distrib, sum_boole, sum_boole, a, b]
    --> ⊢ (↑65536 / 2 ^ 21) ^ 2 * (↑2 + ↑(#(range 2))) ≤ 4 * 1e-3
    norm_num
  --> B : Fin model.dim → ℝ;  p : ∑ a, B a ^ 2 ≤ 4
  --> e : ∀ i < model.n (l + 1), (fun j => ↑(m_R l) * ↑(m_slope l) / 2 ^ 21 * ((if m_n (l + 1) - 2 ≤ j then 1 else 0) - if j < 2 then 1 else 0)) i = ∑ a, B a * model.ψ (l + 1) i ↑a
  obtain ⟨t, t8, et⟩ : ∃ t : ℝ, t ^ 2 ≤ 8 ^ 2 ∧ t * m_slope (l + 1) * 512 = m_R l * m_slope l := by
    refine ⟨m_R l * m_slope l / m_slope (l + 1) / 512, by grw [← Nat.cast_mul, q, Nat.cast_mul, mul_div_assoc, div_self_le_one]; norm_num, ?_⟩
    --> ⊢ ↑(m_R l) * ↑(m_slope l) / ↑(m_slope (l + 1)) / 512 * ↑(m_slope (l + 1)) * 512 = ↑(m_R l) * ↑(m_slope l)
    linear_combination div_mul_cancel_of_imp (a := (m_R l * m_slope l : ℝ)) (b := m_slope (l + 1)) (by norm_cast; /-> ⊢ m_slope (l + 1) = 0 → m_R l * m_slope l = 0 -/ omega)
  let z : Fin model.dim := ⟨0, by have := dim_ge hl; /-> this : m_n l + m_w l + 40 ≤ model.dim  ⊢ 0 < model.dim -/ omega⟩
  refine ⟨fun a => B a + if a = z then t else 0, by grw [add_sq_le]; simp [← mul_sum, sum_add_distrib]; linarith, fun j hj => ?_⟩
  --> j : ℕ;  hj : j < model.n (l + 1)
  --> ⊢ … j = ∑ a, (fun a => B a + if a = z then t else 0) a * model.ψ (l + 1) j ↑a
  simp only [add_mul, sum_add_distrib, ← e j hj, ite_mul, zero_mul, Fintype.sum_ite_eq']
  --> ⊢ model.r l * model.sub l (fun x => model.ψ l x 0) j + -(↑(m_R l) * ↑(m_slope l) / 2 ^ 21) = ↑(m_R l) * ↑(m_slope l) / 2 ^ 21 * ((if m_n (l + 1) - 2 ≤ j then 1 else 0) - if j < 2 then 1 else 0) + t * model.ψ (l + 1) j ↑z
  simp only [psi_zero, z, Data.sub, Data.r]
  --> ⊢ (↑(model.R l) / 256 * if l = 0 then ↑(m_slope l) * ↑j / 2048 else (↑(model.wt l j) * (↑(m_slope l) * ↑(j / 2) / 2048) + (4 - ↑(model.wt l j)) * (↑(m_slope l) * ↑(j / 2 + 1) / 2048)) / 4) + -(↑(m_R l) * ↑(m_slope l) / 2 ^ 21) = … + t * (↑(m_slope (l + 1)) * ↑j / 2048)
  obtain rfl | c := l.eq_zero_or_pos
  --> hl : 0 < m_k;  k : 0 + 1 < m_k;  p : m_R 0 * m_slope 0 ≤ 65536
  --> q : m_R 0 * m_slope 0 ≤ 4096 * m_slope (0 + 1)
  --> e : ∀ i < model.n (0 + 1), (fun j => ↑(m_R 0) * ↑(m_slope 0) / 2 ^ 21 * ((if m_n (0 + 1) - 2 ≤ j then 1 else 0) - if j < 2 then 1 else 0)) i = ∑ a, B a * model.ψ (0 + 1) i ↑a
  --> et : t * ↑(m_slope (0 + 1)) * 512 = ↑(m_R 0) * ↑(m_slope 0);  hj : j < model.n (0 + 1)
  --> ⊢ (↑(model.R 0) / 256 * if 0 = 0 then ↑(m_slope 0) * ↑j / 2048 else (↑(model.wt 0 j) * (↑(m_slope 0) * ↑(j / 2) / 2048) + (4 - ↑(model.wt 0 j)) * (↑(m_slope 0) * ↑(j / 2 + 1) / 2048)) / 4) + -(↑(m_R 0) * ↑(m_slope 0) / 2 ^ 21) = ↑(m_R 0) * ↑(m_slope 0) / 2 ^ 21 * ((if m_n (0 + 1) - 2 ≤ j then 1 else 0) - if j < 2 then 1 else 0) + t * (↑(m_slope (0 + 1)) * ↑j / 2048)
  · simp [show m_slope 0 = 0 from rfl] at et ⊢; /-> et : t = 0 ∨ m_slope 1 = 0  ⊢ t = 0 ∨ m_slope 1 = 0 ∨ j = 0 -/ exact et.imp_right .inl
  --> c : l > 0
  have := model.n_succ c
  --> this : model.n (l + 1) + 2 = 2 * model.n l
  have : 4 * (j / 2) + 3 + (if j < 2 then 1 else 0) = model.wt l j + 2 * j + if m_n (l + 1) - 2 ≤ j then 1 else 0 := by
    rw [Data.wt]; rw [model_n] at *; /-> e : ∀ i < m_n (l + 1), …;  hj : j < m_n (l + 1);  this : m_n (l + 1) + 2 = 2 * m_n l  ⊢ … = ((3 + if j < 2 then 1 else 0) - 2 * (j % 2) - if j / 2 + 2 = m_n l then 1 else 0) + 2 * j + … -/ split_ifs <;> omega
  replace := congrArg (Nat.cast (R := ℝ)) this
  --> this : ↑(4 * (j / 2) + 3 + if j < 2 then 1 else 0) = ↑(model.wt l j + 2 * j + if m_n (l + 1) - 2 ≤ j then 1 else 0)
  push_cast [c.ne', model_R] at this ⊢
  --> this : (4 * ↑(j / 2) + 3 + if j < 2 then 1 else 0) = ↑(model.wt l j) + 2 * ↑j + if m_n (l + 1) - 2 ≤ j then 1 else 0
  --> ⊢ ↑(m_R l) / 256 * ((… + (4 - ↑(model.wt l j)) * (↑(m_slope l) * (↑(j / 2) + 1) / 2048)) / 4) + -(↑(m_R l) * ↑(m_slope l) / 2 ^ 21) = …
  linear_combination m_R l * m_slope l / 2 ^ 21 * this - j * et / 2 ^ 20

#yield
theorem soft (lo m) (cap : m ≤ m_cap l) (hn : 4 * (lo + m) + 2 ≤ m_n l) (a : Fin model.dim) : ∃ c, (l = 0 → c = 0) ∧
    (∀ i < 4 * m + 2, |model.ψ l (4 * lo + i) a - c| ≤ 48) ∧ model.casc.Soft (l + 1) (model.win (max l 1) (4 * lo) (4 * m + 2)) (model.casc.ψ l a · - c / model.u l) := by
  obtain ⟨p, -, -, q⟩ := h.slope l hl
  --> p : m_R l * m_slope l * (2 * m_cap l + 1) ≤ 47 * 524288
  --> q : ∀ c < 146, ∀ a < 36, ↑(m_R l) * |↑(m_tap l c a) - ↑m_Z| ≤ ↑((if l = 0 then 5 else 3) * 524288)
  obtain ⟨_ | a, _⟩ := a
  --> isLt✝ : 0 < model.dim
  --> ⊢ ∃ c, (l = 0 → c = 0) ∧ (∀ i < 4 * m + 2, |model.ψ l (4 * lo + i) ↑⟨0, isLt✝⟩ - c| ≤ 48) ∧ model.casc.Soft (l + 1) … fun x => model.casc.ψ l ⟨0, isLt✝⟩ x - c / model.u l
  · refine ⟨m_slope l * (4 * lo + 2 * m + 1) / 2048, by simp +contextual [m_slope],
      (valid h).soft (V := 47) hl (by norm_num) (fun i hi => ?_) (onto_slope h hl)⟩
    --> i : ℕ;  hi : i < 4 * m + 2
    --> ⊢ |model.r l * (model.ψ l (4 * lo + i) 0 - ↑(m_slope l) * (4 * ↑lo + 2 * ↑m + 1) / 2048)| ≤ 47
    grw [← cap] at p
    --> p : m_R l * m_slope l * (2 * m + 1) ≤ 47 * 524288
    rify at p hi
    --> p : ↑(m_R l) * ↑(m_slope l) * (2 * ↑m + 1) ≤ 47 * 524288;  hi : ↑i < 4 * ↑m + 2
    have : (0 : ℝ) ≤ m_R l * m_slope l := by positivity
    simp [psi_zero, Data.r, abs_le, -abs_mul]
    --> ⊢ -47 ≤ ↑(m_R l) / 256 * (↑(m_slope l) * (4 * ↑lo + ↑i) / 2048 - …) ∧ ↑(m_R l) / 256 * (↑(m_slope l) * (4 * ↑lo + ↑i) / 2048 - ↑(m_slope l) * (4 * ↑lo + 2 * ↑m + 1) / 2048) ≤ 47
    constructor <;> nlinarith only [p, hi, this, i.cast_nonneg (α := ℝ)]
  --> a : ℕ;  isLt✝ : a + 1 < model.dim
  --> ⊢ ∃ c, (l = 0 → c = 0) ∧ (∀ i < 4 * m + 2, |model.ψ l (4 * lo + i) ↑⟨a + 1, isLt✝⟩ - c| ≤ 48) ∧ model.casc.Soft (l + 1) … fun x => model.casc.ψ l ⟨a + 1, isLt✝⟩ x - c / model.u l
  · refine ⟨0, by simp, (valid h).soft (V := if l = 0 then 5 else 3) hl (by split_ifs <;> norm_num) (fun i hi => ?_) (onto_tap h hl · a)⟩
    --> i : ℕ;  hi : i < 4 * m + 2
    --> ⊢ |model.r l * (model.ψ l (4 * lo + i) (a + 1) - 0)| ≤ if l = 0 then 5 else 3
    have := h.size l hl
    --> this : 256 ≤ m_R l ∧ m_R l % 8 = 0 ∧ m_cap l < 4096 ∧ m_w l ≤ 36 ∧ m_w l % 4 = 0
    rw [psi_eq (by omega), if_neg a.succ_ne_zero, m_psi]
    --> ⊢ |model.r l * ((if min l 1 * (4 * lo + i) < a + 1 ∧ a + 1 ≤ min l 1 * (4 * lo + i) + m_w l then ↑(m_tap l (m_cls 72 (m_n l) (4 * lo + i)) (a + 1 - 1 - min l 1 * (4 * lo + i))) - ↑m_Z else 0) / 2048 - 0)| ≤ if l = 0 then 5 else 3
    split; swap; simp; /-> h✝ : ¬(min l 1 * (4 * lo + i) < a + 1 ∧ a + 1 ≤ min l 1 * (4 * lo + i) + m_w l)  ⊢ 0 ≤ if l = 0 then 5 else 3 -/ positivity
    --> h✝ : min l 1 * (4 * lo + i) < a + 1 ∧ a + 1 ≤ min l 1 * (4 * lo + i) + m_w l
    --> ⊢ |model.r l * ((… - ↑m_Z) / 2048 - 0)| ≤ if l = 0 then 5 else 3
    have := q (m_cls 72 (m_n l) (4 * lo + i)) (by unfold m_cls; omega) (a + 1 - 1 - min l 1 * (4 * lo + i)) (by omega)
    --> this : ↑(m_R l) * |↑(m_tap l (m_cls 72 (m_n l) (4 * lo + i)) (a + 1 - 1 - min l 1 * (4 * lo + i))) - ↑m_Z| ≤ ↑((if l = 0 then 5 else 3) * 524288)
    push_cast [sub_zero, abs_mul, abs_div, Data.r, model_R, Nat.abs_cast, Nat.abs_ofNat] at this ⊢; /-> this : ↑(m_R l) * |↑(m_tap l (m_cls 72 (m_n l) (4 * lo + i)) (a - min l 1 * (4 * lo + i))) - ↑m_Z| ≤ (if l = 0 then 5 else 3) * 524288  ⊢ ↑(m_R l) / 256 * (|↑(m_tap l (m_cls 72 (m_n l) (4 * lo + i)) (a - min l 1 * (4 * lo + i))) - ↑m_Z| / 2048) ≤ if l = 0 then 5 else 3 -/ linarith

#yield
end Up

end
end

section -- Up.Hyp


/-! A certificate for `Data.Hyp` (made by gen/hyp.py, checked by gen/hyp.src).  If the parents up to coefficient `c` have mass `S`,
and the last one has a share in bin `i`, then their children have mass at most `S ^ r * V (q c) i`.  The unit is `2 ^ 28`. -/

noncomputable section
namespace Up
open Finset

section
variable {r A x y : ℝ} {w : ℕ} (hw : w ≤ 4) (hx : 0 < x) (hy : 0 < y)
include hw hx hy

theorem kid_mul {S : ℝ} (hS : 0 < S) : kid r A w (S * x) (S * y) = S ^ r * kid r A w x y := by
  have : S ^ r = S ^ (r * w / 4) * S ^ (r * (4 - w : ℕ) / 4) := by rw [← Real.rpow_add hS, Nat.cast_sub hw]; /-> ⊢ S ^ r = S ^ (r * ↑w / 4 + r * (↑4 - ↑w) / 4) -/ ring_nf
  rw [kid, kid, Real.mul_rpow hS.le hx.le, Real.mul_rpow hS.le hy.le, this]; /-> ⊢ A * (S ^ (r * ↑w / 4) * x ^ (r * ↑w / 4) * (S ^ (r * ↑(4 - w) / 4) * y ^ (r * ↑(4 - w) / 4))) = S ^ (r * ↑w / 4) * S ^ (r * ↑(4 - w) / 4) * (A * (x ^ (r * ↑w / 4) * y ^ (r * ↑(4 - w) / 4))) -/ ring

#yield
theorem kid_le (hr : 0 ≤ r) (hA : 0 ≤ A) : kid r A w x y ≤ A * (x ^ r + y ^ r) := by
  refine le_trans ?_ ((kid_mul (r := r) (A := A) hw one_pos one_pos (lt_max_of_lt_left (c := y) hx)).trans_le ?_) <;>
    simp only [kid, mul_one, Real.one_rpow]
  --> ⊢ A * (x ^ (r * ↑w / 4) * y ^ (r * ↑(4 - w) / 4)) ≤ A * (max x y ^ (r * ↑w / 4) * max x y ^ (r * ↑(4 - w) / 4))
  · gcongr <;> simp
  --> ⊢ max x y ^ r * A ≤ A * (x ^ r + y ^ r)
  · rw [mul_comm]; gcongr; /-> ⊢ max x y ^ r ≤ x ^ r + y ^ r -/ rcases max_choice x y with h | h <;> simp [h] <;> positivity
#yield
end

namespace HypCert
variable (C : HypCert)

def Inv (q : ℕ) (t F : ℝ) : Prop :=
  ∃ i < C.N, t ≤ C.U i / 268435456 ∧ F ≤ C.V q i / 268435456 - min t (C.U 0 / 268435456) / 4

variable {C} {r : ℝ}

theorem Ok.cover (H : C.Ok r) {s : ℝ} (h0 : 0 < s) (h1 : s < 1) :
    ∃ j < C.N, s ≤ C.U j / 268435456 ∧ 1 - s ≤ C.U (C.N - 1 - j) / 268435456 := by
  have hN := H.top.1
  --> hN : 0 < C.N
  have u : (268435456 : ℝ) ≤ C.U (C.N - 1) := mod_cast H.top.2.1
  obtain ⟨j, hj, h, m⟩ := exists_minimal_le_of_wellFoundedLT (fun j => s ≤ C.U j / 268435456) (C.N - 1) (by linarith)
  --> j : ℕ;  hj : j ≤ C.N - 1;  h : s ≤ ↑(C.U j) / 268435456
  --> m : ∀ ⦃y : ℕ⦄, (fun j => s ≤ ↑(C.U j) / 268435456) y → y ≤ j → j ≤ y
  refine ⟨j, by omega, h, ?_⟩
  --> ⊢ 1 - s ≤ ↑(C.U (C.N - 1 - j)) / 268435456
  obtain _ | j := j
  --> hj : 0 ≤ C.N - 1;  h : s ≤ ↑(C.U 0) / 268435456
  --> m : ∀ ⦃y : ℕ⦄, (fun j => s ≤ ↑(C.U j) / 268435456) y → y ≤ 0 → 0 ≤ y
  --> ⊢ 1 - s ≤ ↑(C.U (C.N - 1 - 0)) / 268435456
  · rw [Nat.sub_zero]; /-> ⊢ 1 - s ≤ ↑(C.U (C.N - 1)) / 268435456 -/ linarith
  --> hj : j + 1 ≤ C.N - 1;  h : s ≤ ↑(C.U (j + 1)) / 268435456
  --> m : ∀ ⦃y : ℕ⦄, (fun j => s ≤ ↑(C.U j) / 268435456) y → y ≤ j + 1 → j + 1 ≤ y
  --> ⊢ 1 - s ≤ ↑(C.U (C.N - 1 - (j + 1))) / 268435456
  have : (268435456 : ℝ) ≤ C.U j + C.U (C.N - 2 - j) := mod_cast (H.bin j (by omega)).2.1
  rw [show C.N - 1 - (j + 1) = C.N - 2 - j by omega]
  --> ⊢ 1 - s ≤ ↑(C.U (C.N - 2 - j)) / 268435456
  linarith [not_le.1 fun h => j.not_succ_le_self (m h j.le_succ)]

#yield
theorem Ok.pow_le (H : C.Ok r) {t : ℝ} {i w : ℕ} (hi : i < C.N) (h0 : 0 < t) (h : t ≤ C.U i / 268435456) (hw : w ≤ 4) :
    t ^ (r * w / 4) ≤ C.P w i / 268435456 := by
  have := H.top.2.2.1
  --> this : 1 ≤ r
  grw [← (H.bin i hi).2.2.1 w (by omega), ← Real.rpow_def_of_pos (h0.trans_le h), h]

#yield
theorem Ok.step (H : C.Ok r) {q : ℕ} (hq : q < 2 * C.E + 1) {t s F : ℝ} (ht : 0 < t) (h0 : 0 < s) (h1 : s < 1) (h : C.Inv q t F) :
    C.Inv (q + 1) s ((1 - s) ^ r * F + ∑ b ∈ range 2, Up.kid r (C.A (2 * q + b) / 268435456) (C.W (2 * q + b)) ((1 - s) * t) s) := by
  obtain ⟨i, hi, ti, hF⟩ := h
  --> i : ℕ;  hi : i < C.N;  ti : t ≤ ↑(C.U i) / 268435456
  --> hF : F ≤ ↑(C.V q i) / 268435456 - min t (↑(C.U 0) / 268435456) / 4
  obtain ⟨j, hj, sj, sj'⟩ := H.cover h0 h1
  --> j : ℕ;  hj : j < C.N;  sj : s ≤ ↑(C.U j) / 268435456;  sj' : 1 - s ≤ ↑(C.U (C.N - 1 - j)) / 268435456
  obtain ⟨-, -, hr, hV, -⟩ := H.top
  --> hr : 1 ≤ r;  hV : 268435456 ≤ 2 * C.V 0 0
  have h2 := sub_pos.2 h1
  --> h2 : 0 < 1 - s
  have hj' : C.N - 1 - j < C.N := by omega
  refine ⟨j, hj, sj, ?_⟩
  --> ⊢ (1 - s) ^ r * F + … ≤ ↑(C.V (q + 1) j) / 268435456 - min s (↑(C.U 0) / 268435456) / 4
  grw [hF, sum_range_succ, sum_range_one, add_zero]
  --> ⊢ (1 - s) ^ r * (↑(C.V q i) / 268435456 - min t (↑(C.U 0) / 268435456) / 4) + (Up.kid r (↑(C.A (2 * q)) / 268435456) (C.W (2 * q)) ((1 - s) * t) s + Up.kid r (↑(C.A (2 * q + 1)) / 268435456) (C.W (2 * q + 1)) ((1 - s) * t) s) ≤ …
  obtain c | c := H.cell q hq j hj i hi
  --> c : C.P 4 (C.N - 1 - j) * C.V q i + C.coef (2 * q) j * C.P (C.W (2 * q)) i + C.coef (2 * q + 1) j * C.P (C.W (2 * q + 1)) i + 67108864 * C.U 0 ≤ 268435456 * C.V (q + 1) j
  · have up (a b : ℕ) : (a / 268435456 * (b / 268435456) : ℝ) ≤ (a * b / 268435456 + 1 : ℕ) / 268435456 := by
      field_simp; norm_cast; /-> ⊢ a * b ≤ 268435456 * (a * b / 268435456 + 1) -/ omega
    have k (e) (he : e < 4 * C.E + 2) :
        Up.kid r (C.A e / 268435456) (C.W e) ((1 - s) * t) s ≤ C.coef e j / 268435456 * (C.P (C.W e) i / 268435456) := by
      have hw := (H.kid e he).1
      --> hw : C.W e ≤ 4
      grw [Up.kid, Real.mul_rpow h2.le ht.le, H.pow_le hi ht ti hw, H.pow_le hj' h2 sj' hw, H.pow_le hj h0 sj (Nat.sub_le ..),
        coef, ← up, ← up]
      --> ⊢ ↑(C.A e) / 268435456 * (↑(C.P (C.W e) (C.N - 1 - j)) / 268435456 * (↑(C.P (C.W e) i) / 268435456) * (↑(C.P (4 - C.W e) j) / 268435456)) ≤ ↑(C.P (C.W e) (C.N - 1 - j)) / 268435456 * (↑(C.P (4 - C.W e) j) / 268435456) * (↑(C.A e) / 268435456) * (↑(C.P (C.W e) i) / 268435456)
      exact le_of_eq (by ring)
    have p := H.pow_le hj' h2 sj' le_rfl
    --> p : (1 - s) ^ (r * ↑4 / 4) ≤ ↑(C.P 4 (C.N - 1 - j)) / 268435456
    rw [Nat.cast_ofNat, mul_div_cancel_right₀ _ four_ne_zero] at p
    --> p : (1 - s) ^ r ≤ ↑(C.P 4 (C.N - 1 - j)) / 268435456
    grw [k _ (by omega), k _ (by omega), sub_le_self _ (b := _ / 4) (by positivity), p, min_le_right]
    --> ⊢ ↑(C.P 4 (C.N - 1 - j)) / 268435456 * (↑(C.V q i) / 268435456) + (↑(C.coef (2 * q) j) / 268435456 * (↑(C.P (C.W (2 * q)) i) / 268435456) + ↑(C.coef (2 * q + 1) j) / 268435456 * (↑(C.P (C.W (2 * q + 1)) i) / 268435456)) ≤ ↑(C.V (q + 1) j) / 268435456 - ↑(C.U 0) / 268435456 / 4
    rify at c
    --> c : ↑(C.P 4 (C.N - 1 - j)) * ↑(C.V q i) + ↑(C.coef (2 * q) j) * ↑(C.P (C.W (2 * q)) i) + ↑(C.coef (2 * q + 1) j) * ↑(C.P (C.W (2 * q + 1)) i) + 67108864 * ↑(C.U 0) ≤ 268435456 * ↑(C.V (q + 1) j)
    linarith only [c]
  --> c : i + j = 0
  obtain ⟨rfl, rfl⟩ := Nat.add_eq_zero_iff.1 c
  --> hi : 0 < C.N;  ti : t ≤ ↑(C.U 0) / 268435456
  --> hF : F ≤ ↑(C.V q 0) / 268435456 - min t (↑(C.U 0) / 268435456) / 4;  hj : 0 < C.N
  --> sj : s ≤ ↑(C.U 0) / 268435456;  sj' : 1 - s ≤ ↑(C.U (C.N - 1 - 0)) / 268435456
  --> hj' : C.N - 1 - 0 < C.N;  c : 0 + 0 = 0
  --> ⊢ (1 - s) ^ r * (↑(C.V q 0) / 268435456 - min t (↑(C.U 0) / 268435456) / 4) + … ≤ ↑(C.V (q + 1) 0) / 268435456 - min s (↑(C.U 0) / 268435456) / 4
  have k (e) (he : e < 4 * C.E + 2) : Up.kid r (C.A e / 268435456) (C.W e) ((1 - s) * t) s ≤ (1 - s) ^ r * (1 / 8 * t) + 1 / 8 * s := by
    have {x : ℝ} (h0 : 0 < x) (h : x ≤ C.U 0 / 268435456) : C.A e / 268435456 * x ^ r ≤ 1 / 8 * x := by
      have := sub_nonneg.2 hr
      --> this : 0 ≤ r - 1
      grw [← (H.kid e he).2, ← Real.rpow_def_of_pos (h0.trans_le h), ← h, mul_assoc, ← Real.rpow_add_one h0.ne', sub_add_cancel]
    grw [kid_le (H.kid e he).1 (mul_pos h2 ht) h0 (by positivity) (by positivity), Real.mul_rpow h2.le ht.le, mul_add, mul_left_comm,
      this ht ti, this h0 sj]
  have v (q hq) := ((H.bin 0 hi).2.2.2 q hq).2.2.1
  --> v : ∀ q < 2 * C.E + 2, C.V q 0 = C.V 0 0
  grw [k _ (by omega), k _ (by omega), min_eq_left ti, min_eq_left sj, v q (by omega), v (q + 1) (by omega)]
  --> ⊢ (1 - s) ^ r * (↑(C.V 0 0) / 268435456 - t / 4) + ((1 - s) ^ r * (1 / 8 * t) + 1 / 8 * s + ((1 - s) ^ r * (1 / 8 * t) + 1 / 8 * s)) ≤ ↑(C.V 0 0) / 268435456 - s / 4
  rify at hV
  --> hV : 268435456 ≤ 2 * ↑(C.V 0 0)
  nlinarith only [hV, h0, Real.rpow_le_self_of_le_one h2.le (by linarith) hr]

#yield
theorem Ok.step' (H : C.Ok r) {q : ℕ} (hq : q < 2 * C.E + 1) {S x y F : ℝ} (hS : 0 < S) (hx : 0 < x) (hy : 0 < y)
    (h : C.Inv q (x / S) (F / S ^ r)) : C.Inv (q + 1) (y / (S + y))
      ((F + ∑ b ∈ range 2, Up.kid r (C.A (2 * q + b) / 268435456) (C.W (2 * q + b)) x y) / (S + y) ^ r) := by
  have p := add_pos hS hy
  --> p : 0 < S + y
  convert H.step hq (div_pos hx hS) (div_pos hy p) ((div_lt_one p).2 (by linarith)) h using 1
  --> ⊢ … / (S + y) ^ r = (1 - y / (S + y)) ^ r * (F / S ^ r) + ∑ b ∈ range 2, Up.kid r (↑(C.A (2 * q + b)) / 268435456) (C.W (2 * q + b)) ((1 - y / (S + y)) * (x / S)) (y / (S + y))
  rw [one_sub_div p.ne', add_sub_cancel_right, Real.div_rpow hS.le p.le, add_div, sum_div]
  --> ⊢ F / (S + y) ^ r + ∑ i ∈ range 2, Up.kid r (↑(C.A (2 * q + i)) / 268435456) (C.W (2 * q + i)) x y / (S + y) ^ r = S ^ r / (S + y) ^ r * (F / S ^ r) + ∑ b ∈ range 2, Up.kid r (↑(C.A (2 * q + b)) / 268435456) (C.W (2 * q + b)) (S / (S + y) * (x / S)) (y / (S + y))
  refine congrArg₂ _ (by field_simp) (sum_congr rfl fun b hb => ?_)
  --> b : ℕ;  hb : b ∈ range 2
  --> ⊢ Up.kid r (↑(C.A (2 * q + b)) / 268435456) (C.W (2 * q + b)) x y / (S + y) ^ r = …
  rw [div_eq_inv_mul, ← Real.inv_rpow p.le, ← kid_mul (H.kid _ (by grind only [mem_range])).1 hx hy (inv_pos.2 p)]
  --> ⊢ Up.kid r (↑(C.A (2 * q + b)) / 268435456) (C.W (2 * q + b)) ((S + y)⁻¹ * x) ((S + y)⁻¹ * y) = …
  congr 1 <;> field_simp

#yield
variable (C) (D : Data) (l : ℕ)

/-- The rows, alternately from each end. -/
def row (i : ℕ) : ℕ := if i % 2 = 0 then min (i / 2) (D.n (l + 1) - 1) else D.n (l + 1) - 1 - i / 2

abbrev Covers (j : ℕ) : Prop := D.wt l j = C.W (C.e D l j) ∧ Real.exp (D.d l j) ≤ C.A (C.e D l j) / 268435456

variable {C D l}

theorem covers_all (hn : D.n (l + 1) + 2 = 2 * D.n l) (h : ∀ i < 2 * (D.bd (l + 1) + 2 * C.E + 6), C.Covers D l (row D l i))
    (j) (hj : j < D.n (l + 1)) : C.Covers D l j := by
  induction j using Nat.strong_induction_on with | _ j ih
  --> ih : ∀ m < j, m < D.n (l + 1) → C.Covers D l m
  by_cases h1 : j < D.bd (l + 1) + 2 * C.E + 6
  --> h1 : j < D.bd (l + 1) + 2 * C.E + 6
  · convert h (2 * j) (by omega); /-> ⊢ j = row D l (2 * j) -/ rw [row, if_pos] <;> omega
  --> h1 : ¬j < D.bd (l + 1) + 2 * C.E + 6
  by_cases h2 : D.n (l + 1) - 1 - j < D.bd (l + 1) + 2 * C.E + 6
  --> h2 : D.n (l + 1) - 1 - j < D.bd (l + 1) + 2 * C.E + 6
  · convert h (2 * (D.n (l + 1) - 1 - j) + 1) (by omega); /-> ⊢ j = row D l (2 * (D.n (l + 1) - 1 - j) + 1) -/ rw [row, if_neg] <;> omega
  --> h2 : ¬D.n (l + 1) - 1 - j < D.bd (l + 1) + 2 * C.E + 6
  obtain ⟨j, rfl⟩ := Nat.exists_eq_add_of_le' (show 2 ≤ j by omega)
  --> ih : ∀ m < j + 2, m < D.n (l + 1) → C.Covers D l m;  hj : j + 2 < D.n (l + 1)
  --> h1 : ¬j + 2 < D.bd (l + 1) + 2 * C.E + 6
  --> h2 : ¬D.n (l + 1) - 1 - (j + 2) < D.bd (l + 1) + 2 * C.E + 6  ⊢ C.Covers D l (j + 2)
  have e1 : D.cls (l + 1) (j + 2) = D.cls (l + 1) j := by rw [Data.cls, Data.cls, min_eq_left, min_eq_left] <;> omega
  have e2 : C.e D l (j + 2) = C.e D l j := by rw [e, e, q, q, min_eq_left, min_eq_left] <;> omega
  have e3 : D.wt l (j + 2) = D.wt l j := by simp (disch := omega) only [Data.wt, if_neg, Nat.add_mod_right]
  simpa only [Covers, Data.d, e1, e2, e3] using ih j (by omega) (by omega)

#yield
theorem Ok.hyp (H : C.Ok (D.r l)) (hl : 0 < l) (h : ∀ i < 2 * (D.bd (l + 1) + 2 * C.E + 6), C.Covers D l (row D l i)) :
    D.Hyp l := by
  have hn : D.n (l + 1) + 2 = 2 * D.n l := by obtain ⟨l, rfl⟩ := Nat.exists_eq_add_of_le' hl; simp [Data.n]; /-> H : C.Ok (D.r (l + Nat.succ 0));  hl : 0 < l + Nat.succ 0;  h : ∀ i < 2 * (D.bd (l + Nat.succ 0 + 1) + 2 * C.E + 6), C.Covers D (l + Nat.succ 0) (row D (l + Nat.succ 0) i)  ⊢ D.K * 2 ^ (l + 1) + 2 + 2 = 2 * (D.K * 2 ^ l + 2) -/ ring
  obtain ⟨hN, hU, -, -, hV⟩ := H.top
  --> hN : 0 < C.N;  hU : 268435456 ≤ C.U (C.N - 1)
  --> hV : ↑(C.V 0 0) / 268435456 ≤ Real.exp (Real.log 0.9999 * D.r l)
  have v (i hi c) (hc : c < D.n l) := (H.bin i hi).2.2.2 (C.q D l c) (by unfold q; /-> i : ℕ;  hi : i < C.N;  c : ℕ;  hc : c < D.n l  ⊢ c - min (c - C.E) (D.n l - 2 * C.E - 2) < 2 * C.E + 2 -/ omega)
  --> v : ∀ i < C.N, ∀ c < D.n l, C.U 0 ≤ 4 * C.V (C.q D l c) i ∧ C.V (C.q D l c) i ≤ C.V 0 0 ∧ C.V (C.q D l c) 0 = C.V 0 0 ∧ C.V (C.E + 1) i ≤ C.V C.E i
  intro lo n x hlo
  --> lo n : ℕ;  x : ℕ → ℝ;  hlo : lo + n + 1 ≤ D.n l
  --> ⊢ ∑ j ∈ range (2 * n), Real.exp (D.next l x (2 * lo + j)) ≤ (0.9999 * ∑ i ∈ range (n + 1), Real.exp (x (lo + i))) ^ D.r l
  have : C.Inv (C.q D l (lo + n)) (Real.exp (x (lo + n)) / ∑ i ∈ range (n + 1), Real.exp (x (lo + i)))
      ((∑ j ∈ range (2 * n), Real.exp (D.next l x (2 * lo + j))) / (∑ i ∈ range (n + 1), Real.exp (x (lo + i))) ^ D.r l) := by
    induction n with
    | zero =>
      --> hlo : lo + 0 + 1 ≤ D.n l
      --> ⊢ C.Inv (C.q D l (lo + 0)) (Real.exp (x (lo + 0)) / ∑ i ∈ range (0 + 1), Real.exp (x (lo + i))) ((∑ j ∈ range (2 * 0), Real.exp (D.next l x (2 * lo + j))) / (∑ i ∈ range (0 + 1), Real.exp (x (lo + i))) ^ D.r l)
      have := (v (C.N - 1) (by omega) lo hlo).1
      --> this : C.U 0 ≤ 4 * C.V (C.q D l lo) (C.N - 1)
      rify at this hU
      --> this : ↑(C.U 0) ≤ 4 * ↑(C.V (C.q D l lo) (C.N - 1));  hU : 268435456 ≤ ↑(C.U (C.N - 1))
      refine ⟨C.N - 1, by omega, ?_, ?_⟩ <;> simp <;> linarith [min_le_right (1 : ℝ) (C.U 0 / 268435456)]
    | succ n ih =>
      --> ih : lo + n + 1 ≤ D.n l → C.Inv (C.q D l (lo + n)) (Real.exp (x (lo + n)) / ∑ i ∈ range (n + 1), Real.exp (x (lo + i))) ((∑ j ∈ range (2 * n), Real.exp (D.next l x (2 * lo + j))) / (∑ i ∈ range (n + 1), Real.exp (x (lo + i))) ^ D.r l)
      --> hlo : lo + (n + 1) + 1 ≤ D.n l
      --> ⊢ C.Inv (C.q D l (lo + (n + 1))) (Real.exp (x (lo + (n + 1))) / ∑ i ∈ range (n + 1 + 1), Real.exp (x (lo + i))) ((∑ j ∈ range (2 * (n + 1)), Real.exp (D.next l x (2 * lo + j))) / (∑ i ∈ range (n + 1 + 1), Real.exp (x (lo + i))) ^ D.r l)
      have hq : C.q D l (lo + n) < 2 * C.E + 1 := by unfold q; /-> ⊢ lo + n - min (lo + n - C.E) (D.n l - 2 * C.E - 2) < 2 * C.E + 1 -/ omega
      obtain ⟨i, hi, h1, h2⟩ := H.step' hq (by positivity) (Real.exp_pos _) (Real.exp_pos (x (lo + (n + 1)))) (ih (by omega))
      --> i : ℕ;  hi : i < C.N
      --> h1 : Real.exp (x (lo + (n + 1))) / (∑ i ∈ range (n + 1), Real.exp (x (lo + i)) + Real.exp (x (lo + (n + 1)))) ≤ ↑(C.U i) / 268435456
      rw [sum_range_succ _ (n + 1), mul_add, sum_range_add _ (2 * n), mul_one]
      --> ⊢ C.Inv (C.q D l (lo + (n + 1))) (Real.exp (x (lo + (n + 1))) / (∑ x_1 ∈ range (n + 1), Real.exp (x (lo + x_1)) + Real.exp (x (lo + (n + 1))))) ((∑ x_1 ∈ range (2 * n), Real.exp (D.next l x (2 * lo + x_1)) + ∑ x_1 ∈ range 2, Real.exp (D.next l x (2 * lo + (2 * n + x_1)))) / (∑ x_1 ∈ range (n + 1), Real.exp (x (lo + x_1)) + Real.exp (x (lo + (n + 1)))) ^ D.r l)
      refine ⟨i, hi, h1, le_trans ?_ (h2.trans ?_)⟩
      --> ⊢ … / … ≤ (∑ j ∈ range (2 * n), Real.exp (D.next l x (2 * lo + j)) + ∑ b ∈ range 2, Up.kid (D.r l) (↑(C.A (2 * C.q D l (lo + n) + b)) / 268435456) (C.W (2 * C.q D l (lo + n) + b)) (Real.exp (x (lo + n))) (Real.exp (x (lo + (n + 1))))) / (∑ i ∈ range (n + 1), Real.exp (x (lo + i)) + Real.exp (x (lo + (n + 1)))) ^ D.r l
      · gcongr with b hb
        --> b : ℕ;  hb : b ∈ range 2  ⊢ Real.exp (D.next l x (2 * lo + (2 * n + b))) ≤ …
        rw [mem_range] at hb
        --> hb : b < 2
        have e0 : (2 * lo + (2 * n + b)) / 2 = lo + n := by omega
        obtain ⟨c1, c2⟩ := covers_all hn h (2 * lo + (2 * n + b)) (by omega)
        --> c1 : D.wt l (2 * lo + (2 * n + b)) = C.W (C.e D l (2 * lo + (2 * n + b)))
        --> c2 : Real.exp (D.d l (2 * lo + (2 * n + b))) ≤ ↑(C.A (C.e D l (2 * lo + (2 * n + b)))) / 268435456
        rw [e, e0, show _ % 2 = b by omega] at c1 c2
        --> c1 : D.wt l (2 * lo + (2 * n + b)) = C.W (2 * C.q D l (lo + n) + b)
        --> c2 : Real.exp (D.d l (2 * lo + (2 * n + b))) ≤ ↑(C.A (2 * C.q D l (lo + n) + b)) / 268435456
        grw [Up.kid, ← c2, Nat.cast_sub (H.kid _ (by omega)).1]
        --> ⊢ … ≤ Real.exp (D.d l (2 * lo + (2 * n + b))) * (Real.exp (x (lo + n)) ^ (D.r l * ↑(C.W (2 * C.q D l (lo + n) + b)) / 4) * Real.exp (x (lo + (n + 1))) ^ (D.r l * (↑4 - ↑(C.W (2 * C.q D l (lo + n) + b))) / 4))
        simp only [Data.next, Data.sub, hl.ne', if_false, c1, e0, ← Real.exp_mul, ← Real.exp_add, add_assoc, Real.exp_le_exp]
        --> ⊢ D.r l * ((↑(C.W (2 * C.q D l (lo + n) + b)) * x (lo + n) + (4 - ↑(C.W (2 * C.q D l (lo + n) + b))) * x (lo + (n + 1))) / 4) + D.d l (2 * lo + (2 * n + b)) ≤ D.d l (2 * lo + (2 * n + b)) + (x (lo + n) * … + x (lo + (n + 1)) * …)
        push_cast; /-> ⊢ … ≤ D.d l (2 * lo + (2 * n + b)) + (… + x (lo + (n + 1)) * (D.r l * (4 - ↑(C.W (2 * C.q D l (lo + n) + b))) / 4)) -/ linarith only
      --> ⊢ ↑(C.V (C.q D l (lo + n) + 1) i) / 268435456 - min (Real.exp (x (lo + (n + 1))) / (∑ i ∈ range (n + 1), Real.exp (x (lo + i)) + Real.exp (x (lo + (n + 1))))) (↑(C.U 0) / 268435456) / 4 ≤ ↑(C.V (C.q D l (lo + (n + 1))) i) / 268435456 - min … (↑(C.U 0) / 268435456) / 4
      · gcongr
        --> ⊢ C.V (C.q D l (lo + n) + 1) i ≤ C.V (C.q D l (lo + (n + 1))) i
        obtain e | e : C.q D l (lo + (n + 1)) = C.q D l (lo + n) + 1 ∨ C.q D l (lo + (n + 1)) = C.E ∧ C.q D l (lo + n) = C.E := by
          unfold q; /-> ⊢ lo + (n + 1) - min (lo + (n + 1) - C.E) (D.n l - 2 * C.E - 2) = lo + n - min (lo + n - C.E) (D.n l - 2 * C.E - 2) + 1 ∨ lo + (n + 1) - min (lo + (n + 1) - C.E) (D.n l - 2 * C.E - 2) = C.E ∧ lo + n - min (lo + n - C.E) (D.n l - 2 * C.E - 2) = C.E -/ omega
        exacts [e ▸ le_rfl, by simpa only [e] using (v i hi _ hlo).2.2.2]
  obtain ⟨i, hi, -, h⟩ := this
  --> i : ℕ;  hi : i < C.N
  --> h : (∑ j ∈ range (2 * n), Real.exp (D.next l x (2 * lo + j))) / (∑ i ∈ range (n + 1), Real.exp (x (lo + i))) ^ D.r l ≤ ↑(C.V (C.q D l (lo + n)) i) / 268435456 - min (Real.exp (x (lo + n)) / ∑ i ∈ range (n + 1), Real.exp (x (lo + i))) (↑(C.U 0) / 268435456) / 4
  grw [Real.mul_rpow (by norm_num) (by positivity), ← div_le_iff₀ (by positivity), h, (v i hi _ hlo).2.1, hV,
    Real.rpow_def_of_pos (by norm_num)]
  --> ⊢ Real.exp (Real.log 0.9999 * D.r l) - min (Real.exp (x (lo + n)) / …) (↑(C.U 0) / 268435456) / 4 ≤ Real.exp (Real.log 0.9999 * D.r l)
  exact sub_le_self _ (by positivity)

#yield
/-- The assertion of gen/hyp.src, for `t = l - 1`. -/
def Holds (C : HypCert) (D : Data) (l : ℕ) : Prop :=
  let r := D.r l
  (0 < C.N ∧ 268435456 ≤ C.U (C.N - 1) ∧ 1 ≤ r ∧ 268435456 ≤ 2 * C.V 0 0 ∧
    C.V 0 0 / 268435456 ≤ Real.exp (Real.log 0.9999 * r)) ∧
  (∀ i < C.N, 0 < C.U i ∧ 268435456 ≤ C.U i + C.U (C.N - 2 - i) ∧
    (∀ w : ℕ, w < 5 → Real.exp (Real.log (C.U i / 268435456) * (r * w / 4)) ≤ C.P w i / 268435456) ∧
    ∀ q < 2 * C.E + 2, C.U 0 ≤ 4 * C.V q i ∧ C.V q i ≤ C.V 0 0 ∧ C.V q 0 = C.V 0 0 ∧ C.V (C.E + 1) i ≤ C.V C.E i) ∧
  (∀ e < 4 * C.E + 2, C.W e ≤ 4 ∧ C.A e / 268435456 * Real.exp (Real.log (C.U 0 / 268435456) * (r - 1)) ≤ 1 / 8) ∧
  (∀ q < 2 * C.E + 1, ∀ j < C.N, (if ∀ i < C.N, C.P 4 (C.N - 1 - j) * C.V q i + C.coef (2 * q) j * C.P (C.W (2 * q)) i +
    C.coef (2 * q + 1) j * C.P (C.W (2 * q + 1)) i + 67108864 * C.U 0 ≤ 268435456 * C.V (q + 1) j ∨ i + j = 0
    then 0 else 1) = 0) ∧
  ∀ i < 2 * (D.bd (l + 1) + 2 * C.E + 6), C.Covers D l (row D l i)

theorem hyp (C : ℕ → HypCert) (h : ∀ t < D.k - 1, (C t).Holds D (t + 1)) : ∀ l, 0 < l → l < D.k → D.Hyp l
  | t + 1, h0, hl => have ⟨h1, h2, h3, h4, h5⟩ := h t (by omega); Ok.hyp ⟨h1, h2, h3, fun q hq j hj => one_ne_zero.symm.ite_eq_left_iff.1 (h4 q hq j hj)⟩ h0 h5

#yield
end HypCert
end Up

end
end

section -- Up.Noise



/-! The program's noise is the model's, so it is `Exact`. -/

noncomputable section
namespace Up
open Finset Chance Numerics MeasureTheory Tr Tr.Ub
set_option maxHeartbeats 400000
attribute [local irreducible] Data.dim
variable {l lo m g j c e n s v : ℕ} {x : ℕ → ℕ} {d : Draw}

def shuffle (j s v : ℕ) := if j = 0 then v else m_perm ((v + bits (m_mask (16 * j + s / 4 % 16)) (16 * (s % 4)) 16) % 65536)

def face (j s v r : ℕ) : ℝ := (par.die (shuffle j s v) r - 4096) / 512

theorem bits_add {f : ℕ → ℕ} (w) (h : ∀ e < n, bits w (16 * e) 16 + f e < 65536) :
    ∀ e < n, bits (w + ∑ e ∈ range n, f e * 65536 ^ e) (16 * e) 16 = bits w (16 * e) 16 + f e := by
  have k (w e) : bits w (16 * (e + 1)) 16 = bits (w / 65536) (16 * e) 16 := by rw [bits, bits, Nat.div_div_eq_div_mul, mul_add_one, pow_add, mul_comm]; /-> ⊢ w / (2 ^ 16 * 2 ^ (16 * e)) % 2 ^ 16 = w / (65536 * 2 ^ (16 * e)) % 2 ^ 16 -/ simq only [Nat.reducePow]
  induction n generalizing w f with
  --> h : ∀ e < 0, bits w (16 * e) 16 + f e < 65536
  --> ⊢ ∀ e < 0, bits (w + ∑ e ∈ range 0, f e * 65536 ^ e) (16 * e) 16 = bits w (16 * e) 16 + f e
  | zero => simp
  | succ n ih =>
    --> ih : ∀ {f : ℕ → ℕ} (w : ℕ), (∀ e < n, bits w (16 * e) 16 + f e < 65536) → ∀ e < n, bits (w + ∑ e ∈ range n, f e * 65536 ^ e) (16 * e) 16 = bits w (16 * e) 16 + f e
    --> h : ∀ e < n + 1, bits w (16 * e) 16 + f e < 65536
    --> ⊢ ∀ e < n + 1, bits (w + ∑ e ∈ range (n + 1), f e * 65536 ^ e) (16 * e) 16 = bits w (16 * e) 16 + f e
    simq only [Nat.forall_lt_succ_left, sum_range_succ', k, pow_succ, ← mul_assoc, ← sum_mul] at h ⊢
    --> h : bits w (16 * 0) 16 + f 0 < 65536 ∧ ∀ m < n, bits (w / 65536) (16 * m) 16 + f (m + 1) < 65536
    --> ⊢ bits (w + ((∑ i ∈ range n, f (i + 1) * 65536 ^ i) * 65536 + f 0 * 65536 ^ 0)) (16 * 0) 16 = bits w (16 * 0) 16 + f 0 ∧ ∀ m < n, bits ((w + ((∑ i ∈ range n, f (i + 1) * 65536 ^ i) * 65536 + f 0 * 65536 ^ 0)) / 65536) (16 * m) 16 = bits (w / 65536) (16 * m) 16 + f (m + 1)
    obtain ⟨p, q⟩ := h
    --> p : bits w (16 * 0) 16 + f 0 < 65536;  q : ∀ m < n, bits (w / 65536) (16 * m) 16 + f (m + 1) < 65536
    simq [bits] at p
    --> p : w % 65536 + f 0 < 65536
    exact ⟨by simq [bits]; omega, fun e r => .trans (congrArg (bits · _ _) (by omega)) (ih _ q e r)⟩

#yield
theorem cast_iter {a : ℕ} {F : ℕ → ℕ → ℕ} (f : ℕ → ℝ) (h : a = f 0) (s : ∀ k < n, ∀ a : ℕ, a = f k → (F k a : ℕ) = f (k + 1)) : (Tr.iter n a F : ℕ) = f n := by
  induction n <;> grind [iter_zero, iter_succ]

#yield
theorem cast_sub_of {a b : ℕ} {x : ℝ} (h : 0 ≤ x) (e : a - b = x) : (a - b : ℕ) = x := by rwa [Nat.cast_sub]; rify; /-> ⊢ ↑b ≤ ↑a -/ linarith

#yield
theorem disc_noise (l lo m g j) : Disc (noise par lib l lo m g j) := by
  have k (n) := Disc.cut (measurable_randint · n) 50000
  --> k : ∀ (n : ℕ), Disc fun d i => if i < 50000 then randint d i n else 0
  have e : (noise par lib l lo m g j).FactorsThrough fun d => (cut 50000 (randint d · (2 ^ 64 - 1)), cut 50000 (randint d · (2 ^ 47))) := fun d d' e => by
    --> d d' : Draw
    --> e : (fun d => (cut 50000 fun x => randint d x (2 ^ 64 - 1), cut 50000 fun x => randint d x (2 ^ 47))) d = (fun d => (cut 50000 fun x => randint d x (2 ^ 64 - 1), cut 50000 fun x => randint d x (2 ^ 47))) d'
    --> ⊢ noise par lib l lo m g j d = noise par lib l lo m g j d'
    have a (t n) (p : t < 50000) (e : cut 50000 (randint d · n) = cut 50000 (randint d' · n)) : randint d t n = randint d' t n := by simpa [p] using congrFun e t
    have b (i j v) : par.word (i % 8192) j v d = par.word (i % 8192) j v d' := by
      simq (disch := omega) only [Par.word, shared_eq, usum_eq, sum_range, (a · _ · (Prod.mk.inj e).1), (a · _ · (Prod.mk.inj e).2)]
    simq only [noise, lib, word_eq, b]
  exact e.extend_comp (·.1) ▸ ((k _).bind fun a => (k _).map (a, ·)).map _

#yield
def acc (l c : ℕ) (x : ℕ → ℕ) (n : ℕ) : ℝ := m_taps (46 * (146 * l + c) + 45) - ∑ a ∈ range n, lane x a * m_pair l c a

variable (h : Facts)
include h

theorem die_eq {x} (hn : n < 16384) (p : m_cdf n ≤ x) (q : x < m_cdf (n + 1)) : par.die (x / 2 ^ 47) (x % 2 ^ 47) = n % 8192 := by
  have m {a b : ℕ} (p : a ≤ b) : b ≤ 16384 → m_cdf a ≤ m_cdf b := by have := h.cdf.2.2.1; /-> this : ∀ a < 16384, m_cdf a ≤ m_cdf (a + 1) -/ induction p <;> grind only [Nat.le_eq]
  have k (b) (r : b ≤ 16384) : x < m_cdf b ↔ n < b := by have := @m b n; have := @m (n + 1) b; /-> this✝ : b ≤ n → n ≤ 16384 → m_cdf b ≤ m_cdf n;  this : n + 1 ≤ b → b ≤ 16384 → m_cdf (n + 1) ≤ m_cdf b -/ omega
  obtain ⟨a, b, c, -⟩ := h.inv (x / 2 ^ 47) (by have := k _ le_rfl; have := h.cdf.2.1; /-> this✝ : x < m_cdf 16384 ↔ n < 16384;  this : m_cdf 16384 = 9223372036854775808  ⊢ x / 2 ^ 47 < 65536 -/ omega)
  --> a : m_inv (x / 2 ^ 47) % 16384 + m_inv (x / 2 ^ 47) / 16384 < 16384
  --> b : m_cdf (m_inv (x / 2 ^ 47) % 16384) ≤ 140737488355328 * (x / 2 ^ 47)
  --> c : 140737488355328 * (x / 2 ^ 47 + 1) ≤ m_cdf (m_inv (x / 2 ^ 47) % 16384 + m_inv (x / 2 ^ 47) / 16384 + 1)
  simq only [Par.die, par, Nat.div_add_mod, select_eq]
  --> ⊢ (m_inv (x / 2 ^ 47) % 16384 + ∑ b ∈ range (m_inv (x / 2 ^ 47) / 16384), if x < m_cdf (m_inv (x / 2 ^ 47) % 16384 + b + 1) then 0 else 1) % 8192 = n % 8192
  generalize m_inv _ % _ = i, m_inv _ / _ = w at *
  --> i w : ℕ;  a : i + w < 16384;  b : m_cdf i ≤ 140737488355328 * (x / 2 ^ 47)
  --> c : 140737488355328 * (x / 2 ^ 47 + 1) ≤ m_cdf (i + w + 1)
  --> ⊢ (i + ∑ b ∈ range w, if x < m_cdf (i + b + 1) then 0 else 1) % 8192 = n % 8192
  have := k i; have := k (i + w + 1)
  --> this✝ : i ≤ 16384 → (x < m_cdf i ↔ n < i)
  --> this : i + w + 1 ≤ 16384 → (x < m_cdf (i + w + 1) ↔ n < i + w + 1)
  rw [sum_congr rfl fun b p => if_congr (Q := n - i ≤ b) (by rw [mem_range] at p; rw [k] <;> omega) rfl rfl, count_lt]
  --> ⊢ (i + min w (n - i)) % 8192 = n % 8192
  omega

#yield
theorem dice (j s) : Die (face j s) := .mk (p := fun a => m_atom a + m_atom (8192 + a)) (n := 8192)
    (by simpa [ProbabilityTheory.gaussianPDFReal, inv_mul_eq_div, -Real.sqrt_mul, -Real.sqrt_mul'] using h.cdf.2.2.2) fun f => by
  --> ⊢ ∑ v ∈ range 65536, ∑ r ∈ range (2 ^ 47), f (face j s v r) = 2 ^ 63 * ∑ a ∈ range 8192, (m_atom a + m_atom (8192 + a)) * f ((↑a - 4096) / 512)
  have k := sum_steps (F := fun x => f ((par.die (x / 2 ^ 47) (x % 2 ^ 47) - 4096) / 512)) (f := fun a => f (((a % 8192 : ℕ) - 4096) / 512))
    h.cdf.1 h.cdf.2.2.1 fun i p x q r => by rw [die_eq h p q r]
  --> k : ∑ x ∈ range (m_cdf 16384), f ((↑(par.die (x / 2 ^ 47) (x % 2 ^ 47)) - 4096) / 512) = ∑ i ∈ range 16384, ↑(m_cdf (i + 1) - m_cdf i) * f ((↑(i % 8192) - 4096) / 512)
  rw [h.cdf.2.1.trans (c := 2 ^ 47 * 65536) rfl, sum_blocks, show 16384 = 8192 + 8192 from rfl, sum_range_add, ← sum_add_distrib] at k
  --> k : ∑ v ∈ range 65536, ∑ r ∈ range (2 ^ 47), f ((↑(par.die ((2 ^ 47 * v + r) / 2 ^ 47) ((2 ^ 47 * v + r) % 2 ^ 47)) - 4096) / 512) = ∑ x ∈ range 8192, (↑(m_cdf (x + 1) - m_cdf x) * f ((↑(x % 8192) - 4096) / 512) + ↑(m_cdf (8192 + x + 1) - m_cdf (8192 + x)) * f ((↑((8192 + x) % 8192) - 4096) / 512))
  refine (sum_perm (π := shuffle j s) (fun v => ∑ r ∈ range _, f ((par.die v r - 4096) / 512)) fun v p => ?_).trans (.trans ?_ (k.trans ?_))
  --> v : ℕ;  p : v < 65536  ⊢ shuffle j s v < 65536 ∧ ∀ w < 65536, shuffle j s v = shuffle j s w → v = w
  · have k (v : ℕ) := (h.inv _ (v.mod_lt (by simp))).2.2.2.2
    --> k : ∀ (v : ℕ), m_perm (v % 65536) < 65536 ∧ m_back (m_perm (v % 65536)) = v % 65536
    unfold shuffle; split_ifs
    --> h✝ : j = 0  ⊢ v < 65536 ∧ ∀ w < 65536, v = w → v = w
    exacts [by simpa, ⟨(k _).1, fun w _ e => by have := congrArg m_back e; simp only [k] at this; /-> h✝ : ¬j = 0;  w : ℕ;  x✝ : w < 65536;  e : m_perm ((v + bits (m_mask (16 * j + s / 4 % 16)) (16 * (s % 4)) 16) % 65536) = m_perm ((w + bits (m_mask (16 * j + s / 4 % 16)) (16 * (s % 4)) 16) % 65536);  this : (v + bits (m_mask (16 * j + s / 4 % 16)) (16 * (s % 4)) 16) % 65536 = (w + bits (m_mask (16 * j + s / 4 % 16)) (16 * (s % 4)) 16) % 65536 -/ omega⟩]
  --> ⊢ ∑ v ∈ range 65536, ∑ r ∈ range (2 ^ 47), f ((↑(par.die v r) - 4096) / 512) = ∑ v ∈ range 65536, ∑ r ∈ range (2 ^ 47), f ((↑(par.die ((2 ^ 47 * v + r) / 2 ^ 47) ((2 ^ 47 * v + r) % 2 ^ 47)) - 4096) / 512)
  · exact sum_congr rfl fun v _ => sum_congr rfl fun r p => by rw [mem_range] at p; /-> v : ℕ;  x✝ : v ∈ range 65536;  r : ℕ;  p : r < 2 ^ 47  ⊢ f ((↑(par.die v r) - 4096) / 512) = … -/ rw [show (_ + r) / _ = v by omega, Nat.mul_add_mod, Nat.mod_eq_of_lt p]
  --> ⊢ ∑ x ∈ range 8192, (↑(m_cdf (x + 1) - m_cdf x) * f ((↑(x % 8192) - 4096) / 512) + ↑(m_cdf (8192 + x + 1) - m_cdf (8192 + x)) * f ((↑((8192 + x) % 8192) - 4096) / 512)) = …
  · rw [mul_sum]
    --> ⊢ … = ∑ i ∈ range 8192, 2 ^ 63 * ((m_atom i + m_atom (8192 + i)) * f ((↑i - 4096) / 512))
    exact sum_congr rfl fun a p => by rw [Nat.add_mod_left, Nat.mod_eq_of_lt (mem_range.1 p), m_atom, m_atom]; /-> a : ℕ;  p : a ∈ range 8192  ⊢ ↑(m_cdf (a + 1) - m_cdf a) * f ((↑a - 4096) / 512) + ↑(m_cdf (8192 + a + 1) - m_cdf (8192 + a)) * f ((↑a - 4096) / 512) = 2 ^ 63 * ((↑(m_cdf (a + 1) - m_cdf a) / 9223372036854775808 + ↑(m_cdf (8192 + a + 1) - m_cdf (8192 + a)) / 9223372036854775808) * f ((↑a - 4096) / 512)) -/ ring

#yield
theorem bits_word (p : ∀ e < 4, m_push v e ≤ 32768) :
    bits (par.word (s / 4) j v d) (16 * (s % 4)) 16 = m_push v (s % 4) + 16384 + 2048 * faces (face j) (rolls d) s := by
  have q (v r) (p : v < 65536) : (if par.quick v < 8192 then par.quick v else par.die v r % 8192) = par.die v r := by
    have := (h.inv v p).2.2.2.1
    --> this : 8192 ≤ m_quick v ∨ m_quick v = m_inv v
    rw [← quick_eq]; split_ifs
    --> h✝ : m_quick v < 8192  ⊢ m_quick v = par.die v r
    · simq [Par.die, par, show m_inv v / 16384 = 0 by omega]; /-> ⊢ m_quick v = m_inv v % 8192 -/ omega
    --> h✝ : ¬m_quick v < 8192  ⊢ par.die v r % 8192 = par.die v r
    · exact Nat.mod_mod ..
  unfold Par.word; extract_lets w w' x D
  --> w w' : ℕ;  x : ℕ → ℕ;  D : ℕ → ℕ → Draw → ℕ
  --> ⊢ ↑(bits (par.shift v + usum 4 fun e => (if x e < 8192 then x e else apart (D (bits w' (16 * e) 16) (5 * (s / 4) + (e + 2)) d) % 8192) * (4 * 65536 ^ e)) (16 * (s % 4)) 16) = …
  have e : bits w' (16 * (s % 4)) 16 = shuffle j s (lane (fun i => rolls d (5 * i + 1)) s) := by
    simq only [w', shuffle, lane, rolls, Nat.mul_add_mod, if_true]; split_ifs; /-> h✝ : j = 0  ⊢ bits w (16 * (s % 4)) 16 = bits (randint d (5 * (s / 4) + 1) (2 ^ 64 - 1)) (16 * (s % 4)) 16 -/ rfl
    --> h✝ : ¬j = 0
    --> ⊢ bits (apart (usum 4 fun e => par.perm ((bits w (16 * e) 16 + bits (par.mask (16 * j + s / 4 % 16)) (16 * e) 16) % 65536) * 65536 ^ e)) (16 * (s % 4)) 16 = m_perm ((bits (randint d (5 * (s / 4) + 1) (2 ^ 64 - 1)) (16 * (s % 4)) 16 + bits (m_mask (16 * j + s / 4 % 16)) (16 * (s % 4)) 16) % 65536)
    rw [apart_eq, usum_eq, ← zero_add (Finset.sum ..), bits_add 0 (fun _ _ => ?_) _ (by omega)] <;> rw [bits, Nat.zero_div, Nat.zero_mod, zero_add]
    --> ⊢ par.perm ((bits w (16 * (s % 4)) 16 + bits (par.mask (16 * j + s / 4 % 16)) (16 * (s % 4)) 16) % 65536) = …
    exacts [rfl, (h.inv _ (by omega)).2.2.2.2.1]
  simq only [x, D, touch_eq, shared_eq, force_eq, apart_eq, usum_eq, fun e r => q (bits w' e 16) r (Nat.mod_lt _ (by simp)), ← mul_assoc]
  --> ⊢ ↑(bits (par.shift v + ∑ e ∈ range 4, par.die (bits w' (16 * e) 16) (randint d (5 * (s / 4) + (e + 2)) (2 ^ 47)) * 4 * 65536 ^ e) (16 * (s % 4)) 16) = …
  rw [bits_add _ (fun e k => ?_) _ (by omega), e]
  --> ⊢ ↑(bits (par.shift v) (16 * (s % 4)) 16 + par.die (shuffle j s (lane (fun i => rolls d (5 * i + 1)) s)) (randint d (5 * (s / 4) + (s % 4 + 2)) (2 ^ 47)) * 4) = …
  · push_cast [faces, face, show bits (par.shift v) _ 16 = m_push v (s % 4) from rfl, rolls, if_neg (show (5 * (s / 4) + (s % 4 + 2)) % 5 ≠ 1 by omega)]; ring
  --> e : ℕ;  k : e < 4  ⊢ bits (par.shift v) (16 * e) 16 + … < 65536
  · grw [show bits (par.shift v) _ 16 ≤ _ from p e k, show par.die _ _ ≤ 8191 from Nat.le_of_lt_succ (Nat.mod_lt _ (by simp))]; /-> ⊢ 32768 + 8191 * 4 < 65536 -/ simp

#yield
variable (hl : l < m_k)
include hl

theorem acc_nat (hc : c < 146) (x) (hn : n ≤ 40) : ∃ N : ℕ, N = acc l c x n ∧ ∀ e < 2, m_half N e = m_start l c e - ∑ a ∈ range n, lane x a * m_lane l c e a := by
  have t := (h.taps l hl c hc).1
  --> t : ∀ e < 2, ∑ a ∈ range 40, |m_lane l c e a| ≤ 32768 ∧ ↑(m_half (m_taps (46 * (146 * l + c) + 45)) e) = m_start l c e
  have k (e) (p : e < 2) : ∃ N < 2 ^ 32, (N : ℕ) = m_start l c e - ∑ a ∈ range n, lane x a * m_lane l c e a := by
    obtain ⟨p, q⟩ := t e p
    --> p : ∑ a ∈ range 40, |m_lane l c e a| ≤ 32768
    --> q : ↑(m_half (m_taps (46 * (146 * l + c) + 45)) e) = m_start l c e
    obtain ⟨N, k⟩ : ∃ N : ℤ, N = m_start l c e - ∑ a ∈ range n, lane x a * m_lane l c e a :=
      Subring.mem_bot.1 (sub_mem (by simp [← q]) (sum_mem fun _ _ => by unfold m_lane m_psi; /-> x✝ : x✝¹ ∈ range n  ⊢ (↑(lane x x✝¹) * if min l 1 * (c % 2 * 2 + e) < x✝¹ ∧ x✝¹ ≤ min l 1 * (c % 2 * 2 + e) + m_w l then ↑(m_tap l (c / 2 * 2 + e) (x✝¹ - 1 - min l 1 * (c % 2 * 2 + e))) - ↑m_Z else 0) ∈ ⊥ -/ split <;> simp [mul_mem, sub_mem]))
    suffices (0 : ℝ) ≤ N ∧ (N : ℝ) < 2 ^ 32 by norm_cast at this; lift N to ℕ using this.1; /-> N : ℕ;  k : ↑↑N = m_start l c e - ∑ a ∈ range n, ↑(lane x a) * m_lane l c e a;  this : 0 ≤ ↑N ∧ ↑N < ↑(2 ^ 32) -/ exact ⟨N, by omega, k⟩
    rw [k, m_start, ← inter_eq_right.2 (range_mono hn), ← sum_ite_mem, add_sub_assoc, ← sum_sub_distrib]
    --> ⊢ 0 ≤ 1073741824 + ∑ x_1 ∈ range 40, (m_lane l c e x_1 * (m_lane l c e x_1 / 2 + 32768) - if x_1 ∈ range n then ↑(lane x x_1) * m_lane l c e x_1 else 0) ∧ 1073741824 + ∑ x_1 ∈ range 40, (m_lane l c e x_1 * (m_lane l c e x_1 / 2 + 32768) - if x_1 ∈ range n then ↑(lane x x_1) * m_lane l c e x_1 else 0) < 2 ^ 32
    generalize m_lane l c e = t at p
    --> t : ℕ → ℝ;  p : ∑ a ∈ range 40, |t a| ≤ 32768
    --> ⊢ 0 ≤ 1073741824 + ∑ x_1 ∈ range 40, (t x_1 * (t x_1 / 2 + 32768) - if x_1 ∈ range n then ↑(lane x x_1) * t x_1 else 0) ∧ 1073741824 + ∑ x_1 ∈ range 40, (t x_1 * (t x_1 / 2 + 32768) - if x_1 ∈ range n then ↑(lane x x_1) * t x_1 else 0) < 2 ^ 32
    have k (a) (m : a ∈ range 40) : t a * (t a / 2 + 32768) - (if a ∈ range n then lane x a * t a else 0) ∈ Set.Icc (-32768 * |t a|) (49152 * |t a|) := by
      have a1 := (single_le_sum (by simp) m).trans p
      --> a1 : |t a| ≤ 32768
      have a2 : (lane x a : ℝ) ∈ Set.Icc 0 65536 := ⟨by simp, by grw [lane, bits, Nat.mod_lt] <;> norm_num⟩
      obtain ⟨e, k⟩ | ⟨e, k⟩ := abs_cases (t a) <;> split_ifs <;> constructor <;> nlinarith only [e, k, a1, a2.1, a2.2]
    have a := sum_le_sum (k · · |>.1); have b := sum_le_sum (k · · |>.2)
    --> a : ∑ i ∈ range 40, -32768 * |t i| ≤ ∑ i ∈ range 40, (t i * (t i / 2 + 32768) - if i ∈ range n then ↑(lane x i) * t i else 0)
    --> b : ∑ i ∈ range 40, (t i * (t i / 2 + 32768) - if i ∈ range n then ↑(lane x i) * t i else 0) ≤ ∑ i ∈ range 40, 49152 * |t i|
    rw [← mul_sum] at a b; /-> a : -32768 * ∑ i ∈ range 40, |t i| ≤ …;  b : … ≤ 49152 * ∑ i ∈ range 40, |t i| -/ constructor <;> linarith only [a, b, p]
  obtain ⟨⟨a, _, p⟩, b, -, q⟩ := And.intro (k 0 two_pos) (k 1 one_lt_two)
  --> a : ℕ;  left✝ : a < 2 ^ 32;  p : ↑a = m_start l c 0 - ∑ a ∈ range n, ↑(lane x a) * m_lane l c 0 a
  --> b : ℕ;  q : ↑b = m_start l c 1 - ∑ a ∈ range n, ↑(lane x a) * m_lane l c 1 a
  refine ⟨a + 4294967296 * b, ?_, fun e _ => by interval_cases e <;> simp [← p, ← q, m_half] <;> omega⟩
  --> ⊢ ↑(a + 4294967296 * b) = acc l c x n
  rw [acc, ← (m_taps _).mod_add_div 4294967296]
  --> ⊢ ↑(a + 4294967296 * b) = ↑(m_taps (46 * (146 * l + c) + 45) % 4294967296 + 4294967296 * (m_taps (46 * (146 * l + c) + 45) / 4294967296)) - ∑ a ∈ range n, ↑(lane x a) * m_pair l c a
  simp [p, q, ← (t 0 _).2, ← (t 1 _).2, m_half, m_pair, mul_add, sum_add_distrib, mul_left_comm _ (4294967296 : ℝ), ← mul_sum]; ring

#yield
theorem acc_nonneg (hc : c < 146) (hn : n ≤ 40) : 0 ≤ acc l c x n := (acc_nat h hl hc x hn).choose_spec.1 ▸ Nat.cast_nonneg _

#yield
theorem edge_acc (hc : c < 146) : par.edge (146 * l + c) x = acc l c x 40 := by
  rw [Par.edge]
  --> ⊢ ↑(iter 5 (span par.taps 45 (46 * (146 * l + c)) 45) fun k a => have s := sums 8 2 fun e c_1 => lane x (8 * k + e) * ifLe c_1 0 1 (span par.taps 45 (46 * (146 * l + c)) (8 * k + e) % 2 ^ 47); pin (a + s 0 * span par.taps 45 (46 * (146 * l + c)) (40 + k) - s 1)) = acc l c x 40
  refine cast_iter (n := 5) (acc l c x <| 8 * ·) ?_ fun k p a ih => ?_
  --> ⊢ ↑(span par.taps 45 (46 * (146 * l + c)) 45) = acc l c x (8 * 0)
  · simp [acc, par]
  --> k : ℕ;  p : k < 5;  a : ℕ;  ih : ↑a = acc l c x (8 * k)
  --> ⊢ ↑(have s := …; …) = acc l c x (8 * (k + 1))
  rw [pin_eq]
  --> ⊢ ↑(a + sums 8 2 (fun e c_1 => …) 0 * … - sums 8 2 (fun e c_1 => lane x (8 * k + e) * ifLe c_1 0 1 (span par.taps 45 (46 * (146 * l + c)) (8 * k + e) % 2 ^ 47)) 1) = acc l c x (8 * (k + 1))
  refine cast_sub_of (acc_nonneg h hl hc (by omega)) ?_
  --> ⊢ ↑(a + …) - ↑(sums 8 2 … 1) = acc l c x (8 * (k + 1))
  rw [Nat.cast_add, ih, acc, acc, mul_add_one, sum_range_add, ← sub_sub, ← sub_sub_eq_add_sub]
  simq only [sums_eq, push_cast, sum_mul, ← sum_sub_distrib]
  refine congrArg _ (sum_congr rfl fun e q => ?_)
  --> e : ℕ;  q : e ∈ range 8
  --> ⊢ ↑(lane x (8 * k + e)) * ↑(ifLe 1 0 1 …) - ↑(lane x (8 * k + e)) * ↑(ifLe 0 0 1 …) * ↑(span par.taps 45 (46 * (146 * l + c)) (40 + k)) = ↑(lane x (8 * k + e)) * m_pair l c (8 * k + e)
  rw [mem_range] at q
  --> q : e < 8
  simq (disch := omega) [← (h.taps l hl c hc).2.1, par, min_eq_left, show (8 * k + e) / 8 = k by omega, mul_sub]

#yield
theorem bulk_acc (l3 : 3 < l) (hc : 64 ≤ c ∧ c ≤ 81) : par.bulk l (c % 2) x = acc l c x 40 := by
  obtain _ | _ | _ | ⟨a, b⟩ := (h.taps l hl c (by omega)).2.2; /-> h✝ : l ≤ 3 -/ any_goals omega
  --> a : m_coef l (41 * (c % 2) + 40) = m_taps (46 * (146 * l + c) + 45)
  --> b : ∀ a < m_w l + 4, ↑(m_coef l (41 * (c % 2) + a)) - 281474976710656 = m_pair l c a
  have := h.size l hl
  --> this : 256 ≤ m_R l ∧ m_R l % 8 = 0 ∧ m_cap l < 4096 ∧ m_w l ≤ 36 ∧ m_w l % 4 = 0
  refine (cast_iter (n := m_w l + 4) (acc l c x) (by simp [acc, par, a]) fun k p a ih => ?_).trans
    (sub_right_inj.2 (sum_subset (range_mono (by omega)) fun a _ p => ?_))
  --> k : ℕ;  p : k < m_w l + 4;  a : ℕ;  ih : ↑a = acc l c x k
  --> ⊢ ↑(have z := lane x k; have c := par.coef l (41 * (c % 2) + k); ifLe c (2 ^ 48) (a + z * (2 ^ 48 - c)) (a - z * (c - 2 ^ 48))) = acc l c x (k + 1)
  · rw [ifLe_eq]; split_ifs with q
    on_goal 2 => replace q := le_of_not_ge q; refine cast_sub_of (acc_nonneg h hl (by omega) (by omega)) ?_
    --> q : par.coef l (41 * (c % 2) + k) ≤ 2 ^ 48
    --> ⊢ ↑(a + lane x k * (2 ^ 48 - par.coef l (41 * (c % 2) + k))) = acc l c x (k + 1)
    all_goals simq only [Nat.cast_add, Nat.cast_mul, Nat.cast_sub q, ih]; push_cast [acc, sum_range_succ, ← b k p, par]; ring
  --> a : ℕ;  x✝ : a ∈ range 40;  p : a ∉ range (m_w l + 4)  ⊢ ↑(lane x a) * m_pair l c a = 0
  · rw [mem_range] at p; rw [m_pair, m_lane, m_lane, min_eq_right, m_psi, m_psi, if_neg, if_neg]; simp; /-> p : ¬a < m_w l + 4  ⊢ ¬(1 * (c % 2 * 2 + 1) < a ∧ a ≤ 1 * (c % 2 * 2 + 1) + m_w l) -/ all_goals omega

#yield
theorem noise_eq {μ} (eμ : min l 1 = μ) (cap : m ≤ m_cap l) (hg : g < 4 * m + 2) (hn : 4 * (lo + m) + 2 ≤ m_n l) {y : ℕ → ℝ}
    (y0 : y 0 = faces (face (2 * j - μ)) (rolls d) 0 + model.ψ l (4 * lo + g) 0) (hy : ∀ s a, 0 < s → s < 4 * m + 40 → a = μ * (4 * lo) + s →
      y a = faces (face (2 * j - μ)) (rolls d) s + if l = 0 then 0 else model.ψ l (4 * lo + g) a) {i} (hi : i < 4 * m + 2) :
    noise par lib l lo m g j d i / 2 ^ 51 + model.inc l (y ·) (4 * lo + i) = 256 + if l = 0 then 0 else y 0 ^ 2 / 2 := by
  obtain ⟨R, -, _, _⟩ := h.size l hl
  --> R : 256 ≤ m_R l;  left✝ : m_cap l < 4096;  right✝ : m_w l ≤ 36 ∧ m_w l % 4 = 0
  obtain ⟨_, _, _⟩ := n_eq l
  --> left✝ : m_n l = 40 * w✝ + 2;  right✝ : 3 < l → 2 ^ 3 ≤ w✝
  have row (i) : par.row l i = 146 * l + m_cls 72 (m_n l) i := rfl
  have μ1 : μ ≤ 1 := by omega
  generalize e : noise par lib l lo m g j d = z
  --> z : ℕ → ℕ;  e : noise par lib l lo m g j d = z
  --> ⊢ ↑(z i) / 2 ^ 51 + model.inc l (fun x => y ↑x) (4 * lo + i) = 256 + if l = 0 then 0 else y 0 ^ 2 / 2
  unfold noise at e; rw [eμ] at e; extract_lets p X r C c at e; subst e
  --> p : ℕ;  X : ℕ → ℕ;  r : ℕ;  C : ℕ → ℕ;  c : ℕ
  --> ⊢ ↑((fun i => have a := par.slope l * (i % 65536) + 32768; have t := ifLe l 0 0 (max a (c % 2 ^ 32) - min a (c % 2 ^ 32)); (Tr.select (i % 2) 1 (C (i / 2) % 2 ^ 32) (C (i / 2) / 2 ^ 32) * 2 + t * t) * 2 ^ 28) i) / 2 ^ 51 + … = …
  have eX (s) (hs : s < 4 * m + 40) : lane X s = 32768 + 2048 * faces (face (2 * j - μ)) (rolls d) s +
      if l = 0 then 0 else m_psi l (m_cls 72 (m_n l) (4 * lo + g)) (4 * lo + g) (4 * lo + s) := by
    have k := h.shift l hl (m_cls 72 (m_n l) (4 * lo + g)) (by unfold m_cls; omega) (min (max (4 * (s / 4) + 3) g - g) 40) (by omega)
    --> k : ∀ e < 4, m_push (41 * (146 * l + m_cls 72 (m_n l) (4 * lo + g)) + min (max (4 * (s / 4) + 3) g - g) 40) e ≤ 32768 ∧ ↑(m_push (41 * (146 * l + m_cls 72 (m_n l) (4 * lo + g)) + min (max (4 * (s / 4) + 3) g - g) 40) e) = 16384 + if l = 0 then 0 else m_psi l (m_cls 72 (m_n l) (4 * lo + g)) 3 (min (max (4 * (s / 4) + 3) g - g) 40 + e)
    simq only [lane, X, tab_eq, lib, word_eq, p, row, show s / 4 % 8192 = s / 4 by omega]
    --> ⊢ ↑(bits (par.word (s / 4) (2 * j - μ) (41 * (146 * l + m_cls 72 (m_n l) (4 * lo + g)) + min (max (4 * (s / 4) + 3) g - g) 40) d) (16 * (s % 4)) 16) = …
    rw [bits_word h (k · · |>.1), (k _ (by omega)).2, show m_psi l _ 3 _ = m_psi l _ (4 * lo + g) (4 * lo + s) from
      if_ctx_congr (by omega) (fun _ => congrArg (m_tap l _ · - _ : ℕ → ℝ) (by omega)) fun _ => rfl]
    --> ⊢ (16384 + …) + 16384 + 2048 * faces (face (2 * j - μ)) (rolls d) s = 32768 + 2048 * faces (face (2 * j - μ)) (rolls d) s + if l = 0 then 0 else m_psi l (m_cls 72 (m_n l) (4 * lo + g)) (4 * lo + g) (4 * lo + s)
    ring
  obtain ⟨q, eq⟩ : ∃ q, m_cls 72 (m_n l) (4 * lo + 2 * (i / 2)) + i / 2 % 2 = q := exists_eq'
  obtain ⟨q1, q2, q3⟩ : q < 146 ∧ q % 2 = i / 2 % 2 ∧ q / 2 * 2 + i % 2 = m_cls 72 (m_n l) (4 * lo + i) := by
    have : m_n l % 2 = 0 := by omega
    clear * - eq hi hn this; unfold m_cls at *; /-> eq : 4 * lo + 2 * (i / 2) - 2 * min ((4 * lo + 2 * (i / 2) - 72) / 2) ((m_n l - 2 * 72 - 2) / 2) + i / 2 % 2 = q  ⊢ q < 146 ∧ q % 2 = i / 2 % 2 ∧ q / 2 * 2 + i % 2 = 4 * lo + i - 2 * min ((4 * lo + i - 72) / 2) ((m_n l - 2 * 72 - 2) / 2) -/ lia
  obtain ⟨N, eN, k⟩ := acc_nat h hl q1 (span X (m_w l / 4) (μ * (i / 2 / 2))) le_rfl
  --> N : ℕ;  eN : ↑N = acc l q (span X (m_w l / 4) (μ * (i / 2 / 2))) 40
  --> k : ∀ e < 2, ↑(m_half N e) = m_start l q e - ∑ a ∈ range 40, ↑(lane (span X (m_w l / 4) (μ * (i / 2 / 2))) a) * m_lane l q e a
  have eC : C (i / 2) = N := Nat.cast_injective (R := ℝ) <| by
    --> ⊢ ↑(C (i / 2)) = ↑N
    simq only [C, r, tab_eq, eN, ifLe_eq, switch_eq, apart_eq, force_eq, lib, edge_eq, row, add_assoc (146 * l), eq, show par.n l = m_n l from rfl]
    --> ⊢ ↑(if l ≤ 3 then par.edge (146 * l + q) (span X (par.w l / 4) (μ * (i / 2 / 2))) else if 64 ≤ 4 * lo + 2 * (i / 2) ∧ 4 * lo + 2 * (i / 2) < m_n l - 64 then par.bulk l (min (i / 2 % 2) 1) (span X (par.w l / 4) (μ * (i / 2 / 2))) else par.edge (146 * l + q) (span X (par.w l / 4) (μ * (i / 2 / 2)))) = acc l q (span X (m_w l / 4) (μ * (i / 2 / 2))) 40
    rw [show min _ 1 = q % 2 by omega]; split_ifs
    --> h✝ : l ≤ 3  ⊢ ↑(par.edge (146 * l + q) …) = …
    exacts [edge_acc h hl q1, bulk_acc h hl (by omega) (by unfold m_cls at eq; lia), edge_acc h hl q1]
  have inc : model.inc l (y ·) (4 * lo + i) = model.ψ l (4 * lo + i) 0 * (y 0 - model.ψ l (4 * lo + i) 0 / 2) + (1073741824 - m_half N (i % 2)) / 2 ^ 22 := by
    clear eq q1
    have := dim_ge hl
    --> this : m_n l + m_w l + 40 ≤ model.dim
    let f a := model.ψ l (4 * lo + i) a * (y a - model.ψ l (4 * lo + i) a / 2)
    have e := sum_shift (N := model.dim) (fun a => if a = 0 then 0 else f a) (μ * (4 * lo + 4 * (i / 4))) 40 (by interval_cases μ <;> omega) fun a p =>
      ite_eq_left_iff.2 fun q => mul_eq_zero_of_left (by rw [psi_eq (by omega), eμ, if_neg q, m_psi, if_neg, zero_div]; interval_cases μ <;> omega) _
    --> e : (∑ a, if ↑a = 0 then 0 else f ↑a) = ∑ a ∈ range 40, if μ * (4 * lo + 4 * (i / 4)) + a = 0 then 0 else f (μ * (4 * lo + 4 * (i / 4)) + a)
    rw [k _ (by omega), m_start, add_sub_assoc, sub_add_cancel_left, neg_sub, ← sum_sub_distrib, sum_div]
    --> ⊢ … = … + ∑ i_1 ∈ range 40, (↑(lane (span X (m_w l / 4) (μ * (i / 2 / 2))) i_1) * m_lane l q (i % 2) i_1 - m_lane l q (i % 2) i_1 * (m_lane l q (i % 2) i_1 / 2 + 32768)) / 2 ^ 22
    refine .trans ?_ (congrArg _ (e.trans (sum_congr rfl fun a p => ?_)))
    --> ⊢ … = … + ∑ a, if ↑a = 0 then 0 else f ↑a
    · change ∑ a : Fin _, f a = f 0 + _
      --> ⊢ ∑ a, f ↑a = f 0 + ∑ a, if ↑a = 0 then 0 else f ↑a
      rw [show model.dim = model.dim - 1 + 1 by omega]; simp [Fin.sum_univ_succ]
    --> a : ℕ;  p : a ∈ range 40
    --> ⊢ (if μ * (4 * lo + 4 * (i / 4)) + a = 0 then 0 else f (μ * (4 * lo + 4 * (i / 4)) + a)) = (↑(lane … a) * m_lane l q (i % 2) a - m_lane l q (i % 2) a * (m_lane l q (i % 2) a / 2 + 32768)) / 2 ^ 22
    simp only [f, psi_eq (show 4 * lo + i < m_n l by omega), m_lane, q2, q3, m_psi, eμ]
    clear q2 q3 e cap
    generalize eo : μ * (4 * lo + i) = o; generalize eb : μ * _ + a = b; generalize eo' : μ * (_ + _) = o'
    --> o : ℕ;  eo : μ * (4 * lo + i) = o;  b : ℕ;  eb : μ * (4 * lo + 4 * (i / 4)) + a = b;  o' : ℕ
    --> eo' : μ * (i / 2 % 2 * 2 + i % 2) = o'  ⊢ (long)
    obtain ⟨p, q⟩ : (o < b ∧ b ≤ o + m_w l ↔ o' < a ∧ a ≤ o' + m_w l) ∧ b - 1 - o = a - 1 - o' := by clear * - eo eb eo' μ1; interval_cases μ <;> omega
    by_cases c : o' < a ∧ a ≤ o' + m_w l
    swap; /-> c : ¬(o' < a ∧ a ≤ o' + m_w l)  ⊢ (long) -/ simp +contextual [c, p]
    --> c : o' < a ∧ a ≤ o' + m_w l  ⊢ (long)
    rw [show lane (span X _ _) a = lane X (b - μ * (4 * lo)) by simp only [lane, span_eq]; congr 2 <;> interval_cases μ <;> omega, eX _ (by interval_cases μ <;> omega),
      hy (b - μ * (4 * lo)) b, psi_eq]
    · simp only [if_pos c, p, if_neg (p.2 c).1.pos.ne', q]
      split_ifs; ring; obtain rfl : μ = 1 := (by omega); rw [eμ, one_mul, one_mul, Nat.add_sub_cancel' (by omega)]; /-> h✝ : ¬l = 0  ⊢ (long) -/ ring
    --> ⊢ 4 * lo + g < m_n l
    all_goals interval_cases μ <;> omega
  have e0 : (X 0 % 65536 : ℕ) = 32768 + 2048 * (y 0 - model.ψ l (4 * lo + g) 0) := by simpa [y0, m_psi, lane, bits] using eX 0 (by simp)
  have : m_slope l * g ≤ 65536 * 20000 := Nat.mul_le_mul (by grw [← (h.slope l hl).2.1, ← R]; omega) (by omega)
  have sq (a b : ℕ) : ((max a b - min a b) * (max a b - min a b) : ℕ) = (a - b : ℝ) ^ 2 := by cases le_total a b <;> simp only [*, max_eq_left, max_eq_right,
    min_eq_left, min_eq_right, push_cast] <;> ring
  simq only [eC, inc, select_eq, Nat.mod_eq_of_lt (show c < 2 ^ 32 by simq only [c, slow_eq, par, model_slope]; omega), show i % 65536 = i by omega, ifLe_eq,
    Nat.le_zero, Nat.cast_mul _ (2 ^ 28), Nat.cast_add]
  --> ⊢ (↑((if i % 2 < 1 then N % 2 ^ 32 else N / 2 ^ 32) * 2) + ↑((if l = 0 then 0 else max (par.slope l * i + 32768) c - min (par.slope l * i + 32768) c) * if l = 0 then 0 else max (par.slope l * i + 32768) c - min (par.slope l * i + 32768) c)) * ↑(2 ^ 28) / 2 ^ 51 + (model.ψ l (4 * lo + i) 0 * (y 0 - model.ψ l (4 * lo + i) 0 / 2) + (1073741824 - ↑(m_half N (i % 2))) / 2 ^ 22) = …
  obtain rfl | z := eq_or_ne l 0
  --> hl : 0 < m_k;  eμ : min 0 1 = μ;  cap : m ≤ m_cap 0;  hn : 4 * (lo + m) + 2 ≤ m_n 0
  --> y0 : y 0 = faces (face (2 * j - μ)) (rolls d) 0 + model.ψ 0 (4 * lo + g) 0
  --> hy : ∀ (s a : ℕ), 0 < s → s < 4 * m + 40 → a = μ * (4 * lo) + s → y a = … + if 0 = 0 then 0 else model.ψ 0 (4 * lo + g) a
  --> R : 256 ≤ m_R 0;  left✝¹ : m_cap 0 < 4096;  right✝¹ : m_w 0 ≤ 36 ∧ m_w 0 % 4 = 0
  --> left✝ : m_n 0 = 40 * w✝ + 2;  right✝ : 3 < 0 → 2 ^ 3 ≤ w✝
  --> row : ∀ (i : ℕ), par.row 0 i = 146 * 0 + m_cls 72 (m_n 0) i
  --> eX : ∀ s < 4 * m + 40, ↑(lane X s) = … + if 0 = 0 then 0 else m_psi 0 (m_cls 72 (m_n 0) (4 * lo + g)) (4 * lo + g) (4 * lo + s)
  --> eq : m_cls 72 (m_n 0) (4 * lo + 2 * (i / 2)) + i / 2 % 2 = q
  --> q3 : q / 2 * 2 + i % 2 = m_cls 72 (m_n 0) (4 * lo + i)
  --> eN : ↑N = acc 0 q (span X (m_w 0 / 4) (μ * (i / 2 / 2))) 40
  --> k : ∀ e < 2, ↑(m_half N e) = m_start 0 q e - ∑ a ∈ range 40, ↑(lane (span X (m_w 0 / 4) (μ * (i / 2 / 2))) a) * m_lane 0 q e a
  --> inc : model.inc 0 (fun x => y ↑x) (4 * lo + i) = model.ψ 0 (4 * lo + i) 0 * (y 0 - model.ψ 0 (4 * lo + i) 0 / 2) + …
  --> e0 : ↑(X 0 % 65536) = 32768 + 2048 * (y 0 - model.ψ 0 (4 * lo + g) 0)
  --> this : m_slope 0 * g ≤ 65536 * 20000
  --> ⊢ (… + ↑((if 0 = 0 then 0 else max (par.slope 0 * i + 32768) c - min (par.slope 0 * i + 32768) c) * if 0 = 0 then 0 else max (par.slope 0 * i + 32768) c - min (par.slope 0 * i + 32768) c)) * ↑(2 ^ 28) / 2 ^ 51 + (model.ψ 0 (4 * lo + i) 0 * (y 0 - model.ψ 0 (4 * lo + i) 0 / 2) + …) = 256 + if 0 = 0 then 0 else y 0 ^ 2 / 2
  · push_cast [psi_zero, show m_slope 0 = 0 from rfl, m_half]; /-> ⊢ ((if i % 2 < 1 then ↑(N % 4294967296) else ↑(N / 4294967296)) * 2 + 0) * 268435456 / 2 ^ 51 + (0 * (4 * ↑lo + ↑i) / 2048 * (y 0 - 0 * (4 * ↑lo + ↑i) / 2048 / 2) + (1073741824 - if i % 2 < 1 then ↑(N % 4294967296) else ↑(N / 4294967296)) / 2 ^ 22) = 256 + 0 -/ ring
  --> z : l ≠ 0
  · simp only [if_neg z, sq]; push_cast [psi_zero, m_half, c, slow_eq, par, model_slope, e0]; /-> ⊢ ((if i % 2 < 1 then ↑(N % 4294967296) else ↑(N / 4294967296)) * 2 + (↑(m_slope l) * ↑i + 32768 - (↑(m_slope l) * ↑g + (32768 + 2048 * (y 0 - ↑(m_slope l) * (4 * ↑lo + ↑g) / 2048)))) ^ 2) * 268435456 / 2 ^ 51 + (↑(m_slope l) * (4 * ↑lo + ↑i) / 2048 * (y 0 - ↑(m_slope l) * (4 * ↑lo + ↑i) / 2048 / 2) + (1073741824 - if i % 2 < 1 then ↑(N % 4294967296) else ↑(N / 4294967296)) / 2 ^ 22) = 256 + y 0 ^ 2 / 2 -/ ring

#yield
omit hl

theorem exact : par.Exact lib m_err where
  valid := valid h
  hyp := HypCert.hyp (fun t => ⟨hypN, hypE, hypU, hypA t, hypW t, hypP t, hypV t⟩) h.hyp
  S := rfl
  K := by decide
  size l hl := (h.size l hl).2.imp_right (·.1)
  ex := ex_eq
  exps := h.exps
  grow := h.grow
  soft _ := soft h
  disc := disc_noise
  kid l hl j q hq (hj : _ < m_n _) := by
    --> ⊢ par.kid (par.row (l + 1) j + q) = par.dd l (par.cls (l + 1) (j + q)) ∧ (0 < l → par.dd l (par.cls (l + 1) (j + q)) % 8 = par.wt l (j + q))
    obtain ⟨_, _, -⟩ := n_eq (l + 1)
    --> left✝ : m_n (l + 1) = 40 * w✝ + 2
    have := model.n_succ (l := l)
    --> this : 0 < l → model.n (l + 1) + 2 = 2 * model.n l
    change m_kid (_ + m_cls 72 (m_n _) j + q) = m_dd l (m_cls 72 (m_n _) _) ∧ (_ → m_dd l (m_cls 72 (m_n _) _) % 8 = model.wt ..)
    --> ⊢ m_kid (146 * (l + 1) + m_cls 72 (m_n (l + 1)) j + q) = m_dd l (m_cls 72 (m_n (l + 1)) (j + q)) ∧ (0 < l → m_dd l (m_cls 72 (m_n (l + 1)) (j + q)) % 8 = model.wt l (j + q))
    rw [add_assoc, ← m_dd, Data.wt]; rw [model_n] at *
    --> this : 0 < l → m_n (l + 1) + 2 = 2 * m_n l
    --> ⊢ m_dd l (m_cls 72 (m_n (l + 1)) j + q) = … ∧ (0 < l → … = (3 + if j + q < 2 then 1 else 0) - 2 * ((j + q) % 2) - if (j + q) / 2 + 2 = m_n l then 1 else 0)
    have u := cls_cases 72 (m_n (l + 1)) j rfl (by omega)
    --> u : (j < 72 ∨ m_n (l + 1) ≤ 2 * 72 + 2) ∧ m_cls 72 (m_n (l + 1)) j = j ∨ 2 * 72 + 2 < m_n (l + 1) ∧ 72 ≤ j ∧ (j + 72 + 2 ≤ m_n (l + 1) ∧ m_cls 72 (m_n (l + 1)) j = 72 + j % 2 ∨ m_n (l + 1) < j + 72 + 2 ∧ m_cls 72 (m_n (l + 1)) j + m_n (l + 1) = j + 2 * 72 + 2)
    have v := cls_cases 72 (m_n (l + 1)) (j + q) rfl (by omega)
    --> v : (j + q < 72 ∨ m_n (l + 1) ≤ 2 * 72 + 2) ∧ m_cls 72 (m_n (l + 1)) (j + q) = j + q ∨ 2 * 72 + 2 < m_n (l + 1) ∧ 72 ≤ j + q ∧ (j + q + 72 + 2 ≤ m_n (l + 1) ∧ m_cls 72 (m_n (l + 1)) (j + q) = 72 + (j + q) % 2 ∨ m_n (l + 1) < j + q + 72 + 2 ∧ m_cls 72 (m_n (l + 1)) (j + q) + m_n (l + 1) = j + q + 2 * 72 + 2)
    generalize ea : m_cls _ _ j + q = a; generalize m_cls _ _ (j + q) = b at v ⊢
    --> a : ℕ;  ea : m_cls 72 (m_n (l + 1)) j + q = a;  b : ℕ
    --> v : … ∧ b = j + q ∨ 2 * 72 + 2 < m_n (l + 1) ∧ 72 ≤ j + q ∧ (j + q + 72 + 2 ≤ m_n (l + 1) ∧ b = 72 + (j + q) % 2 ∨ m_n (l + 1) < j + q + 72 + 2 ∧ b + m_n (l + 1) = j + q + 2 * 72 + 2)
    --> ⊢ m_dd l a = m_dd l b ∧ (0 < l → m_dd l b % 8 = …)
    have k : a < 146 ∧ b < 146 ∧ a % 2 = b % 2 ∧ b % 2 = (j + q) % 2 ∧ (b < 2 ↔ j + q < 2) := by omega
    have p : a = b ∨ ¬m_n (l + 1) ≤ 146 ∧ ¬a < 72 ∧ ¬81 < a ∧ ¬b < 72 ∧ ¬81 < b := by clear k; omega
    refine ⟨p.elim (congrArg _) fun p => ?_, fun c => ?_⟩
    --> p : ¬m_n (l + 1) ≤ 146 ∧ ¬a < 72 ∧ ¬81 < a ∧ ¬b < 72 ∧ ¬81 < b  ⊢ m_dd l a = m_dd l b
    · have := And.intro (h.kid l hl a k.1).2 (h.kid l hl b k.2.1).2
      --> this : (m_n (l + 1) ≤ 146 ∨ a < 72 ∨ 81 < a ∨ m_dd l a = m_dd l (72 + a % 2)) ∧ (m_n (l + 1) ≤ 146 ∨ b < 72 ∨ 81 < b ∨ m_dd l b = m_dd l (72 + b % 2))
      simp only [k, p, false_or] at this; /-> this : m_dd l a = m_dd l (72 + (j + q) % 2) ∧ m_dd l b = m_dd l (72 + (j + q) % 2) -/ simp only [this]
    --> c : 0 < l
    --> ⊢ m_dd l b % 8 = (3 + if j + q < 2 then 1 else 0) - 2 * ((j + q) % 2) - if (j + q) / 2 + 2 = m_n l then 1 else 0
    · simp only [(h.kid l hl b k.2.1).1, k, show b / 2 * 2 + 2 = min (m_n (l + 1)) 146 ↔ (j + q) / 2 + 2 = m_n l by clear k p ea u; omega]
  noise l (hl : l < m_k) lo m g j (cap : m ≤ m_cap l) hg (hn : _ ≤ m_n l) F f hF hf le := by
    --> ⊢ ∫ (d : Draw), f (noise par lib l lo m g j d) ∂law ≤ ∫ (z : Fin par.dim → ℝ), F z ∂HR.gauss (Fin par.dim) + 1e-13 * (↑(par.cap l) + 10)
    refine (hF.lindeberg (σ := fun a : Fin par.dim => if a.1 = 0 then 0 else if min l 1 * (4 * lo) < a then a - min l 1 * (4 * lo) else a + par.dim)
      (fun a b => by dsimp only; split_ifs <;> omega) (dice h (2 * j - min l 1)) (m_cap l + 10) (((disc_noise ..).map f).integrable fun _ => hf _)
      fun d z k => ?_).trans_eq (by push_cast; /-> ⊢ … + 1e-13 * (↑(m_cap l) + 10) = ∫ (z : Fin par.dim → ℝ), F z ∂HR.gauss (Fin par.dim) + 1e-13 * (↑(par.cap l) + 10) -/ rfl)
    --> d : Draw;  z : Fin par.dim → ℝ
    --> k : ∀ (a : Fin par.dim), (if ↑a = 0 then 0 else if min l 1 * (4 * lo) < ↑a then ↑a - min l 1 * (4 * lo) else ↑a + par.dim) < 4 * (m_cap l + 10) → z a = faces (face (2 * j - min l 1)) (rolls d) (if ↑a = 0 then 0 else if min l 1 * (4 * lo) < ↑a then ↑a - min l 1 * (4 * lo) else ↑a + par.dim)
    --> ⊢ f (noise par lib l lo m g j d) ≤ F z
    obtain ⟨z, rfl⟩ := Fin.val_injective.surjective_comp_right z
    --> z : ℕ → ℝ;  k : ∀ (a : Fin par.dim), … → (fun g => g ∘ Fin.val) z a = …
    --> ⊢ f (noise par lib l lo m g j d) ≤ F ((fun g => g ∘ Fin.val) z)
    have : _ ≤ par.dim := dim_ge hl
    --> this : m_n l + m_w l + 40 ≤ par.dim
    have := Nat.mul_le_mul_right (4 * lo) (min_le_right l 1)
    --> this : min l 1 * (4 * lo) ≤ 1 * (4 * lo)
    refine le _ _ _ ?_ fun i => noise_eq (y := fun a => z a + if l = 0 then 0 else model.ψ l (4 * lo + g) a) h hl rfl cap hg hn
      (congr_arg₂ (· + ·) (k ⟨0, by omega⟩ (by simp)) (ite_eq_right_iff.2 fun e => by rw [e, psi_zero, show m_slope 0 = 0 from rfl]; simp)) fun s a _ _ _ =>
      congrArg (· + _) ((k ⟨a, by omega⟩ (by dsimp only; split_ifs <;> omega)).trans (congrArg _ (by dsimp only; /-> i s a : ℕ;  x✝² : 0 < s;  x✝¹ : s < 4 * m + 40;  x✝ : a = min l 1 * (4 * lo) + s  ⊢ (if a = 0 then 0 else if min l 1 * (4 * lo) < a then a - min l 1 * (4 * lo) else a + par.dim) = s -/ split_ifs <;> omega)))
    --> ⊢ l = 0 → (256 + if l = 0 then 0 else (z 0 + if l = 0 then 0 else model.ψ l (4 * lo + g) 0) ^ 2 / 2) = 256
    simp +contextual

#yield
end Up

end
end

section -- Up.Est


/-! The value estimator.  It holds cash `c` and `σ` shares of the state's `Z`, and a fair price is `2 ^ 28`. -/

noncomputable section
namespace Up
open Finset Chance

namespace Est
variable {S : Type} (V : Est S)

end Est

/-- `x` plus the penalty of a betting test that stakes `1 / (2 ^ 15 * (L + 1))` on `x < x0`. -/
def penalised (x0 L x : ℕ) : ℕ := x + ((x - x0 + (x0 - x)) * ((x - x0 + (x0 - x)) / 2 ^ 16 + 1) / (L - (x - x0) / 2 ^ 15) + 1)
end Up

end
end

section -- Up.Smp


/-! The exact sampler of two replicas (definitions; the proof is in `Up.Dfs`).  Fuel is the error that may still be spent.
A run returns `0` for FAIL, the fuel left (`< F`) for no, and `F + x + n * y` for position `x`.
Here `y` is the fuel left below the split level, and the other replica's position above it. -/

noncomputable section
namespace Up
open Chance

def iter (f : ℕ → ℕ → ℕ) (v : ℕ) : ℕ → ℕ
  | 0 => v
  | i + 1 => f i (iter f v i)

namespace Sampler
variable {S : Type} (V : Sampler S)

/-- Try number `i`.  The loop's state `v` is the fuel while it runs, and then `F` plus its result. -/
def once (p q : ℕ) (run : ℕ → Draw → ℕ) (d : Draw) (i v : ℕ) : ℕ :=
  if v < V.F then
    let r := run v (part d i)
    if 0 < r ∧ r < V.F ∧ p ≤ randint d i (q * (i + 1)) then r else r + V.F
  else v

/-- Succeeds with probability `Z ^ (p / q)` if `run` does with probability `Z`. -/
def loop (p q : ℕ) (run : ℕ → Draw → ℕ) (t : ℕ) (d : Draw) : ℕ := iter (V.once p q run d) t V.L - V.F

def both (run run' : ℕ → Draw → ℕ) (t : ℕ) (d : Draw) : ℕ :=
  let r := run t (part d 0)
  if r < V.F then r else
    let r' := run' ((r - V.F) / V.n % V.F) (part d 1)
    if r' < V.F then 0 else V.F + ((r - V.F) % V.n + V.n * ((r' - V.F) % V.n))

def search (j l : ℕ) (run : ℕ → Draw → ℕ) (t : ℕ) (d : Draw) : ℕ :=
  let first := V.loop (if l = 0 then 0 else 256) (V.R l) run
  if l = j then V.both first (V.loop 0 (V.R l) run) t d else first t d

def trial (l : ℕ) (next : S → ℕ → Draw → ℕ) (s : S) (t : ℕ) (d : Draw) : ℕ :=
  if t ≤ V.cost t l then 0 else
    let o := (V.M t).step l s (part d 0)
    if o.U < o.A then 0 else if randint d 0 o.U < o.A then next o.s (t - V.cost t l) (part d 1) else t - V.cost t l

def last (s : S) (t : ℕ) (d : Draw) : ℕ :=
  if t ≤ V.cost t V.k then 0 else
    let x := (V.M t).leaf s d
    if x = 0 then t - V.cost t V.k else V.F + (x - 1 + V.n * (t - V.cost t V.k))

/-- `i` levels are left. -/
def coin (j : ℕ) : (i : ℕ) → S → (t : ℕ) → Draw → ℕ
  | 0, s, t, d => V.last s t d
  | i + 1, s, t, d => V.trial (V.k - (i + 1)) (fun s => V.search j (V.k - (i + 1)) (coin j i s)) s t d

/-- `F + x + n * y` for two replicas that share the levels `0, .., j`.  Anything below `F` is FAIL. -/
def smp (j : ℕ) (d : Draw) : ℕ :=
  let o := (V.M (V.F - 1)).root (part d 0)
  if o.U < o.A then 0 else V.search j 0 (V.coin j (V.k - 1) o.s) (V.F - 1 - V.cost (V.F - 1) 0) (part d 1)

end Sampler
end Up

end
end

section -- Up.Impl





/-! The program runs the sampler and the estimator. -/

noncomputable section
namespace Tr.Ub.Par
open Finset Chance
open Up hiding iter
set_option maxHeartbeats 100000
set_option maxRecDepth 500
variable (P : Par) (L : Lib)

@[simps] def sampler (md : ℕ) : Sampler Node := ⟨P.k, P.n P.k, P.R, 2 ^ 17, 304, fun t => P.machine L (P.unit / P.spend · t md + 1) 0, fun t => (P.cost · t md)⟩

@[simps -fullyApplied k M J R B inv bet bet0] def est (β : ℕ → Node → ℕ → Draw → ℕ → ℕ) (γ : Draw → ℕ → ℕ) : Est Node := ⟨P.k, (P.machine L P.thin <| · + 1), P.J, P.limit, P.stake, P.slip, (P.al <| 1024 * · + ·), (P.be <| 1024 * · + ·),
  guess P L, fun l G => P.luck l / (G + 1), β, γ⟩

def Hedged (l : ℕ) (w : ℕ → ℕ → Draw → ℕ) : Prop := ∃ β : Draw → _, Disc β ∧ ∀ t j d, w t j d = P.hedge l t j (β d)

variable {P L} {l md i : ℕ} {err : ℕ → ℝ}

theorem hedged_box {B f w n lo m x b g σ} : P.Hedged l (Box.wager P B f w l n lo m x b g σ) :=
  ⟨_, (Disc.cut (fun i => measurable_randint (5 * i + 1) (2 ^ 64 - 1)) 8192).map (B.bet P f w l n lo m x b g σ), fun t j d => by
    --> ⊢ Box.wager P B f w l n lo m x b g σ t j d = P.hedge l t j (Box.bet P B f w l n lo m x b g σ fun i => if i < 8192 then randint d (5 * i + 1) (2 ^ 64 - 1) else 0)
    simq -zeta only [Box.wager, Box.bet, Nat.mod_lt _ (show 0 < 8192 by simp), if_true]⟩

#yield
theorem hedged (h : ∀ {n lo m x b g σ}, P.Hedged l (L.wager l n lo m x b g σ)) (s σ) : P.Hedged l (wager P L l s · σ) := by
  choose β m e using fun n lo m x b g σ => @h n lo m x b g σ
  --> β : ℕ → ℕ → ℕ → (ℕ → ℕ) → ℕ → ℕ → ℕ → Draw → ℕ → ℕ
  --> m : ∀ (n lo m : ℕ) (x : ℕ → ℕ) (b g σ : ℕ), Disc (β n lo m x b g σ)
  --> e : ∀ (n lo m : ℕ) (x : ℕ → ℕ) (b g σ t j : ℕ) (d : Draw), L.wager l n lo m x b g σ t j d = P.hedge l t j (β n lo m x b g σ d)
  by_cases c : l ≤ 11 <;> simq only [Hedged, wager, ifLe_eq, c, if_true, if_false, e, apart_eq, slow_eq] <;> refine ⟨_, ?_, fun _ _ _ => rfl⟩
  --> c : l ≤ 11
  --> ⊢ Disc fun x => β (P.n l) (core L s).1 (core L s).2.1 (core L s).2.2 (s.lo + s.left (P.thin l) + (9 - P.w l / 4)) (guides P l (core L s).1 s (randint x 0 s.T)) σ (part x 0)
  exacts [(Disc.randint 0 s.T).bind fun v => (m _ _ _ _ _ (guides P l _ s v) _).part 0, .const _]

#yield
theorem randint_mono (d j) : Monotone (randint d j) := by
  obtain ⟨a, b⟩ := uniform_mem d j
  --> a : 0 ≤ uniform d j;  b : uniform d j ≤ 1
  obtain b | b := b.eq_or_lt
  --> b : uniform d j = 1
  · simp [Monotone, randint, b]
  --> b : uniform d j < 1
  have e (n) : randint d j n = ⌊n * uniform d j⌋₊ := by
    cases n; /-> ⊢ randint d j 0 = ⌊↑0 * uniform d j⌋₊ -/ exacts [Nat.mod_zero _, Nat.mod_eq_of_lt ((Nat.floor_lt' (by simp)).2 (mul_lt_of_lt_one_right (by positivity) b))]
  intro _ _ _; rw [e, e]; /-> a✝ : a✝¹ ≤ b✝  ⊢ ⌊↑a✝¹ * uniform d j⌋₊ ≤ ⌊↑b✝ * uniform d j⌋₊ -/ gcongr

#yield
theorem hub_eq (f) : hub f = f := (rfl)

#yield
theorem hedge_eq {β γ} : (P.est L β γ).hedge = P.hedge := (rfl)

#yield
theorem search_eq {run t d} : search P l md run t d = (P.sampler L md).search md l (run · 0) t d := by
  have i (n a F) : iter n a F = Up.iter F a n := by induction n <;> simp [iter_succ, Up.iter, *]
  have e (V : Sampler Node) (a n) (e : V.L = a + n) (p q run t d) : V.loop p q run t d = let f := V.once p q run d
      (if iter a t f < V.F then iter n (iter a t f) (fun i => f (a + i)) else iter a t f) - V.F := by
    simp only [Sampler.loop, e, i]; clear e
    --> ⊢ Up.iter (V.once p q run d) t (a + n) - V.F = (if Up.iter (V.once p q run d) t a < V.F then Up.iter (fun i => V.once p q run d (a + i)) (Up.iter (V.once p q run d) t a) n else Up.iter (V.once p q run d) t a) - V.F
    congr 1; split_ifs with c <;> induction n <;> simp [Up.iter, *]
    --> c : ¬Up.iter (V.once p q run d) t a < V.F
    --> a✝ : Up.iter (V.once p q run d) t (a + n✝) = Up.iter (V.once p q run d) t a
    --> ⊢ V.once p q run d (a + n✝) (Up.iter (V.once p q run d) t a) = Up.iter (V.once p q run d) t a
    exact if_neg c
  simq +unfoldPartialApp only [search, scan_eq, shared_eq, slow_eq, apart_eq, Sampler.search, Sampler.both, e (P.sampler L md) 4 300 rfl, Sampler.once, zero_add,
    show min l 1 * 256 = if l = 0 then 0 else 256 by grind, sampler_F, sampler_R, sampler_n]

#yield
namespace Exact
variable (hP : P.Exact L err)
include hP

theorem step_ok (hl : l < P.k) (thin j s d) : let o := step P L l thin j s d
    (o.U () < o.out.A ↔ 2 ^ 63 ≤ o.A) ∧ (¬2 ^ 63 ≤ o.A → o.out.A = o.A ∧ ∀ d, randint d 0 (o.V + o.V / 500) < o.A ∨
      randint d 0 (o.V - o.V / 500) < o.A ∧ randint d 0 (o.U ()) < o.A ↔ randint d 0 (o.U ()) < o.A) := by
  intro o
  --> o : Trial
  --> ⊢ (o.U () < o.out.A ↔ 2 ^ 63 ≤ o.A) ∧ (¬2 ^ 63 ≤ o.A → o.out.A = o.A ∧ ∀ (d : Draw), randint d 0 (o.V + o.V / 500) < o.A ∨ randint d 0 (o.V - o.V / 500) < o.A ∧ randint d 0 (o.U ()) < o.A ↔ randint d 0 (o.U ()) < o.A)
  have k : o.A < 2 ^ 63 → o.A = 0 ∨ o.A ≤ o.V - o.V / 500 ∧ o.V - o.V / 500 ≤ o.U () ∧ o.U () ≤ o.V + o.V / 500 := by
    simq only [o, step, trial]; split_ifs
    --> h✝ : min (s.kept thin) (P.cap l) < s.kept thin  ⊢ (long)
    exacts [by simp, fun h => .inr (hP.finish_ok (min_lt_of_right_lt (hP.size l hl).2) h).2.2.2.2, fun _ => .inl rfl]
  clear_value o
  refine ⟨by dsimp only [Trial.out]; split_ifs <;> omega, fun c => ⟨if_neg c, fun d => ?_⟩⟩
  --> c : ¬2 ^ 63 ≤ o.A
  --> ⊢ randint d 0 (o.V + o.V / 500) < o.A ∨ randint d 0 (o.V - o.V / 500) < o.A ∧ randint d 0 (o.U ()) < o.A ↔ randint d 0 (o.U ()) < o.A
  obtain k | ⟨-, a, b⟩ := k (by omega)
  --> k : o.A = 0
  · simp [k]
  --> a : o.V - o.V / 500 ≤ o.U ();  b : o.U () ≤ o.V + o.V / 500
  · have := randint_mono d 0 a; have := randint_mono d 0 b; /-> this✝ : randint d 0 (o.V - o.V / 500) ≤ randint d 0 (o.U ());  this : randint d 0 (o.U ()) ≤ randint d 0 (o.V + o.V / 500) -/ omega

#yield
theorem smp_eq (h : md < 64) : main P L md = (P.sampler L md).smp md := funext fun d => by
  --> ⊢ main P L md d = (P.sampler L md).smp md d
  have k (i) (hi : i < P.k) (s t σ) : iter i (last P L md) (fun i => level P L (P.k - (i + 1)) md) s t σ = (P.sampler L md).coin md i s t := by
    induction i generalizing s t σ with ext d
    --> hi : 0 < P.k
    --> ⊢ iter 0 (last P L md) (fun i => level P L (P.k - (i + 1)) md) s t σ d = (P.sampler L md).coin md 0 s t d
    | zero => simq [last, h, Sampler.coin, Sampler.last, machine, Nat.sub_eq_zero_iff_le]
    | succ i ih =>
      --> ih : i < P.k → ∀ (s : Node) (t σ : ℕ), iter i (last P L md) (fun i => level P L (P.k - (i + 1)) md) s t σ = (P.sampler L md).coin md i s t
      --> hi : i + 1 < P.k  ⊢ iter (i + 1) (last P L md) … s t σ d = (P.sampler L md).coin md (i + 1) s t d
      have k := hP.step_ok (l := P.k - (i + 1)) (by omega)
      --> k : ∀ (thin j : ℕ) (s : Node) (d : Draw), have o := step P L (P.k - (i + 1)) thin j s d; (o.U () < o.out.A ↔ 2 ^ 63 ≤ o.A) ∧ (¬2 ^ 63 ≤ o.A → o.out.A = o.A ∧ ∀ (d : Draw), randint d 0 (o.V + o.V / 500) < o.A ∨ randint d 0 (o.V - o.V / 500) < o.A ∧ randint d 0 (o.U ()) < o.A ↔ randint d 0 (o.U ()) < o.A)
      simq only [iter_succ, level, h, if_true, search_eq (L := L), hub_eq, ih (by omega), ite_or (_ = 0)] at k ⊢
      simq +contextual only [Sampler.coin, Sampler.trial, sampler_M, sampler_cost, sampler_k, machine, Trial.out_U, Trial.out_s, k, Nat.sub_eq_zero_iff_le, slow_eq, shared_eq, not_false_iff]
  simq only [main, h, if_true, search_eq (L := L), hub_eq, k _ (Nat.sub_one_lt hP.1.k.ne'), Sampler.smp, sampler_M, machine, first]
  split_ifs <;> first | omega | simq

#yield
theorem est_eq {β : _ → _ → _ → _ → _} {γ : _ → _} (hβ : ∀ l s σ t j d, wager P L l s t σ j d = P.hedge l t j (β l s σ d))
    (hγ : ∀ t j d, L.wager 0 (P.n 0) 0 ((P.K + 7) / 6) (fun _ => 0) 4 0 0 t j d = P.hedge 0 t j (γ d)) : main P L 64 = (P.est L β γ).run P.cash (2 ^ 23) := funext fun d => by
  --> ⊢ main P L 64 d = (P.est L β γ).run P.cash (2 ^ 23) d
  have c (l s c σ f d go) : Ub.cash P L l s c σ f d (hub go) = (P.est L β γ).next l s c σ f d go := by simq only [Ub.cash, hub_eq, slow_eq, Est.next, est]; rfl
  have k (i) (hi : i < P.k) : iter i (last P L 64) (fun i => level P L (P.k - (i + 1)) 64) = (P.est L β γ).go i := by
    induction i with ext s t σ d
    --> hi : 0 < P.k;  s : Node;  t σ : ℕ
    --> ⊢ iter 0 (last P L 64) (fun i => level P L (P.k - (i + 1)) 64) s t σ d = (P.est L β γ).go 0 s t σ d
    | zero => rfl
    | succ i ih =>
      --> ih : i < P.k → (iter i (last P L 64) fun i => level P L (P.k - (i + 1)) 64) = (P.est L β γ).go i
      --> hi : i + 1 < P.k;  s : Node;  t σ : ℕ
      --> ⊢ iter (i + 1) (last P L 64) (fun i => level P L (P.k - (i + 1)) 64) s t σ d = (P.est L β γ).go (i + 1) s t σ d
      have k := hP.step_ok (l := P.k - (i + 1)) (by omega)
      --> k : ∀ (thin j : ℕ) (s : Node) (d : Draw), have o := step P L (P.k - (i + 1)) thin j s d; (o.U () < o.out.A ↔ 2 ^ 63 ≤ o.A) ∧ (¬2 ^ 63 ≤ o.A → o.out.A = o.A ∧ ∀ (d : Draw), randint d 0 (o.V + o.V / 500) < o.A ∨ randint d 0 (o.V - o.V / 500) < o.A ∧ randint d 0 (o.U ()) < o.A ↔ randint d 0 (o.U ()) < o.A)
      simq only [iter_succ, level, lt_irrefl, if_false, c, hβ, ih (by omega)] at k ⊢
      simq +contextual only [Est.go, Nat.add_sub_cancel, est_M, est_k, est_inv, est_bet, hedge_eq, est_J, machine, Trial.out_U, Trial.out_s, k, ite_or, slow_eq, shared_eq, apart_eq, not_false_iff]
  simq only [main, lt_irrefl, if_false, c, force_eq, hγ, k _ (Nat.sub_one_lt hP.1.k.ne'), Est.run, est_M, est_J, machine, first]
  split_ifs <;> first | omega | simq [hedge_eq]

#yield
end Tr.Ub.Par.Exact

end
end

section -- Up.Sound


/-! The sum of the weights is an envelope of `Z`, and so the machine is sound. -/

noncomputable section
open Finset Chance MeasureTheory HR Real
set_option maxHeartbeats 400000
namespace Up

theorem Ana.shift {f g} (c : ℝ) : Ana f g → Ana (f <| · + c) (g <| · + c)
  | ⟨F, e, h⟩ => ⟨(F <| · + c), by simp [← e], fun z p => by simpa [differentiableAt_comp_add_const] using h (z + c) (by simpa using p)⟩

#yield
def Data.Hyps (D : Data) : Prop := ∀ l, 0 < l → l < D.k → D.Hyp l

theorem Data.integral_le (D : Data) {f : (Fin D.dim → ℝ) → ℝ} {l n} {x : ℕ → ℝ} {p : ℕ → ℕ} (f0 : ∀ z, 0 ≤ f z)
    (h : ∀ z, f z ≤ ∑ i ∈ range n, exp (x i + D.inc l z (p i))) : ∫ z, f z ∂gauss _ ≤ ∑ i ∈ range n, exp (x i) := by
  have e (i) : ∫ z, exp (x i + D.inc l z (p i)) ∂gauss _ = exp (x i) := by
    simpa [exp_add, inc, mul_comm (exp (x i))] using cameron (fun a : Fin D.dim => D.ψ l (p i) a) fun _ => exp (x i)
  --> e : ∀ (i : ℕ), ∫ (z : Fin D.dim → ℝ), rexp (x i + D.inc l z (p i)) ∂gauss (Fin D.dim) = rexp (x i)
  have I (i) := Integrable.of_integral_ne_zero ((e i).trans_ne (exp_ne_zero _))
  --> I : ∀ (i : ℕ), Integrable (fun a => rexp (x i + D.inc l a (p i))) (gauss (Fin D.dim))
  simp only [← e]
  --> ⊢ … ≤ ∑ x_1 ∈ range n, ∫ (z : Fin D.dim → ℝ), rexp (x x_1 + D.inc l z (p x_1)) ∂gauss (Fin D.dim)
  rw [← integral_finsetSum _ fun _ _ => I _]
  --> ⊢ … ≤ ∫ (a : Fin D.dim → ℝ), ∑ i ∈ range n, rexp (x i + D.inc l a (p i)) ∂gauss (Fin D.dim)
  exact integral_mono_of_nonneg (.of_forall f0) (integrable_finsetSum _ fun _ _ => I _) (.of_forall h)

#yield
namespace Data.Valid
variable {D : Data} {l lo n : ℕ} (hD : D.Valid) (hyp : D.Hyps)
include hD

theorem lev (h0 : 0 < l) (hl : l ≤ D.k) : D.casc.At l := ⟨hD.casc, hl, (m_eq h0).symm ▸ hD.u_pos hl⟩

#yield
include hyp

theorem pow_le (h0 : 0 < l) (hl : l < D.k) (hn : lo + n + 1 ≤ D.n l) {h y}
    (le : D.casc.Z (l + 1) (D.win (l + 1) (2 * lo) (2 * n)) h ≤ ∑ j ∈ range (2 * n), exp (D.next l y (2 * lo + j))) :
    D.casc.Z (l + 1) (D.win l lo (n + 1)) h ^ D.casc.a l ≤ 0.9999 * ∑ i ∈ range (n + 1), exp (y (lo + i)) := by
  rw [Casc.a, m_eq h0, m_eq l.succ_pos, u_succ, div_mul_cancel_left₀ (hD.u_pos hl.le).ne', win_lt hl,
    rpow_inv_le_iff_of_pos (Casc.Z_nonneg ..) (by positivity) (hD.r_pos hl)]
  --> ⊢ D.casc.Z (l + 1) (D.win (l + 1) (2 * lo) (2 * n)) h ≤ (0.9999 * …) ^ D.r l
  exact le.trans (hyp l h0 hl _ _ _ hn)

#yield
theorem env (h0 : 0 < l) (hl : l ≤ D.k) (h2 : 2 ≤ n) (hn : lo + n ≤ D.n l) (x) :
    D.casc.Z l (D.win l lo n) (D.H l x) ≤ ∑ i ∈ range n, exp (x (lo + i)) := by
  induction l using Casc.down D.k generalizing lo n x with
  | base l k =>
    --> k : D.k ≤ l
    obtain rfl := k.antisymm hl
    --> k : D.k ≤ D.k;  h0 : 0 < D.k;  hl : D.k ≤ D.k;  hn : lo + n ≤ D.n D.k
    --> ⊢ D.casc.Z D.k (D.win D.k lo n) (D.H D.k x) ≤ ∑ i ∈ range n, rexp (x (lo + i))
    simp only [D.casc.Z_ge (l := D.k) k, hD.H_last, sum_win h2 hn (exp <| x ·), le_rfl]
  | step l k ih =>
    --> k : l < D.k
    --> ih : ∀ {lo n : ℕ}, 0 < l + 1 → l + 1 ≤ D.k → 2 ≤ n → lo + n ≤ D.n (l + 1) → ∀ (x : ℕ → ℝ), D.casc.Z (l + 1) (D.win (l + 1) lo n) (D.H (l + 1) x) ≤ ∑ i ∈ range n, rexp (x (lo + i))
    obtain ⟨n, rfl⟩ := Nat.exists_eq_add_one.2 (two_pos.trans_le h2)
    --> h2 : 2 ≤ n + 1;  hn : lo + (n + 1) ≤ D.n l
    --> ⊢ D.casc.Z l (D.win l lo (n + 1)) (D.H l x) ≤ ∑ i ∈ range (n + 1), rexp (x (lo + i))
    simp only [D.casc.Z_lt k, hD.H_step k]
    --> ⊢ ∫ (z : Fin D.dim → ℝ), D.casc.Z (l + 1) (D.win l lo (n + 1)) (D.H (l + 1) (D.next l fun i => x i + D.inc l z i)) ^ D.casc.a l ∂gauss (Fin D.dim) ≤ …
    exact D.integral_le (fun _ => Casc.Zpow_nonneg) fun z =>
      (hD.pow_le hyp h0 k hn (ih l.succ_pos k (by omega) (by linarith [D.n_succ h0]) _)).trans
        (mul_le_of_le_one_left (by positivity) (by norm_num))

#yield
theorem mean_le : ∫ z, D.casc.Z 1 univ (D.lam + field (D.casc.ψ 0) z) ∂gauss _ ≤ ∑ i ∈ range (D.n 0), exp (D.d 0 i) := by
  refine D.integral_le (l := 0) (p := id) (fun _ => Casc.Z_nonneg ..) fun z => ?_
  --> z : Fin D.dim → ℝ
  --> ⊢ D.casc.Z 1 univ (D.lam + field (D.casc.ψ 0) z) ≤ ∑ i ∈ range (D.n 0), rexp (D.d 0 i + D.inc 0 z (id i))
  grw [← H_zero, hD.H_step hD.k, ← win_univ, zero_add, hD.env hyp one_pos hD.k (by simp) (by simp)]
  --> ⊢ ∑ i ∈ range (D.n 0), rexp (D.next 0 (fun i => 0 + D.inc 0 z i) (0 + i)) ≤ …
  simp [next, sub, hD.r_zero, add_comm]

#yield
end Up.Data.Valid

namespace Tr.Ub.Par
open Up
open Function (update)
variable {P : Par} {L : Lib} {err : ℕ → ℝ} {l a m thin : ℕ} {s : Node}

theorem update_line {n} (z : Fin n → ℝ) (a t b) : update z a t b = (if b = a then t else 0) + update z a 0 b := by grind

#yield
theorem field_line {X : Type} {n} (ψ : Fin n → X → ℝ) (h z a t c) :
    h + field ψ (update z a t) = ((h + field ψ (update z a 0) + t • (ψ a · - c)) · + t * c) := by
  ext; simp [field, update_line z a t, add_mul, sum_add_distrib]; /-> x✝ : X  ⊢ h x✝ + (t * ψ a x✝ + ∑ x, update z a 0 x * ψ x x✝) = h x✝ + ∑ x, update z a 0 x * ψ x x✝ + t * (ψ a x✝ - c) + t * c -/ ring

#yield
theorem Good.cum_le (g : P.Good s) (h : a + m ≤ s.m) : P.cum s.u (4 * a) + P.cum (fun i => s.u (4 * a + i)) (4 * m + 2) ≤ s.t :=
  P.cum_add .. ▸ g.t ▸ P.cum_mono _ (by omega)

#yield
theorem disc_leaf : Disc (leaf P L s) := (Disc.randint 0 s.T).bind fun v => (Disc.randint 1 (P.E (s.u (s.find v)))).map fun r =>
  if v < s.t ∧ r < L.ex (s.u (s.find v)) then min (4 * s.lo + s.find v + 1) (P.n P.k) else 0

#yield
namespace Exact
variable (hP : P.Exact L err)
include hP

theorem disc_step (l thin j s) : Disc (step P L l thin j s) := by
  let a := s.left thin
  let m := min (s.kept thin) (P.cap l)
  unfold step; simq only [trial, tab_eq]
  exact ((Disc.randint 0 s.T).map (P.turn l j · s.T)).bind fun v => let f := s.find (v % s.t); let g := min (f - 4 * a) (4 * m + 1)
    (((hP.disc l (s.lo + a) m g j).part 0).map fun z => let y i := s.u (4 * a + i) + z i; Ub.finish P L l (s.lo + a) m y z (offset P L m g (s.hint a m g) y)).map
      fun o => Trial.mk (if m < s.kept thin then 2 ^ 63 else if v < s.t ∧ f = 4 * a + g then o.A else 0) o.V o.U o.s

#yield
theorem total {F h} {f : ℕ → ℝ} (r : P.Rep err l s F h) (ha : a + m ≤ s.m) (hf : ∀ i : ℕ, |f i| ≤ 1) : |∑ i ∈ range (4 * m + 2), P.E (s.u (4 * a + i)) / s.T * f i -
    ∑ i ∈ range (4 * m + 2), exp (lw s.T (coarse (s.u (4 * a + i)))) * f i| ≤ 3.2e-11 := by
  have := r.1.cum_le ha
  --> this : P.cum s.u (4 * a) + P.cum (fun i => s.u (4 * a + i)) (4 * m + 2) ≤ s.t
  have := r.fits
  --> this : Fits s.m s.T s.t
  exact (weights (η := 3e-11) (e := 0) (fun _ => hP.E_near _) (by omega) (by rw [← cum]; omega) (by grw [← this.1, ← ha]; push_cast; /-> ⊢ (4 * ↑m + 2) * (1 / 2) ≤ 3e-11 * ((4 * (↑a + ↑m) + 258) * 17179869184) -/ linarith)
    (by simp) (by norm_num) hf).trans (by norm_num)

#yield
theorem core (j) (h0 : 0 < l) (hl : l < P.k) {F h} (r : P.Rep err l s F h) (ea : s.left thin = a) (em : s.kept thin = m) (ha : a + m ≤ s.m)
    (cap : m ≤ P.cap l) {θ : ℝ} (hθ : θ ∈ Set.Icc 0 1) {G g W} (eW : W = P.win l (4 * (s.lo + a)) (4 * m + 2)) (mG : Measurable G) (hom : Homog (P.casc.m l) G)
    (bd : ∀ h, -θ * P.casc.Z (l + 1) W h ^ P.casc.a l ≤ G h ∧ G h ≤ P.casc.Z (l + 1) W h ^ P.casc.a l)
    (an : P.casc.Along (l + 1) W G (144 * P.casc.Z (l + 1) W · ^ P.casc.a l)) (hg : ∀ s, |g s| ≤ 1) (le : ∀ t h, P.Rep err (l + 1) t W h → g t ≤ G h) :
    ∫ d, (step P L l thin j s d).out.worth θ g ∂law ≤ ∫ z, G (h + field (P.casc.ψ l) z) ∂gauss _ + (1e-13 * P.cap l + 5e-11) := by
  have hD := hP.valid
  --> hD : P.Valid
  obtain ⟨gd, ok, hs, -, x, rfl, hx⟩ := id r
  --> gd : P.Good s;  ok : Fits s.m s.T s.t;  hs : 0 < s.m ∧ 4 * (s.lo + s.m) + 2 ≤ P.n l;  x : ℕ → ℝ
  --> hx : ∀ i < 4 * s.m + 2, |x (4 * s.lo + i) - lw s.T ↑(s.u i)| ≤ err l;  r : P.Rep err l s F (P.H l x)
  --> ⊢ … ≤ ∫ (z : Fin P.dim → ℝ), G (P.H l x + field (P.casc.ψ l) z) ∂gauss (Fin P.dim) + (1e-13 * ↑(P.cap l) + 5e-11)
  have m0 : 0 < m := em ▸ Nat.succ_pos _
  replace hx (i) (hi : i < 4 * m + 2) : |x (4 * (s.lo + a) + i) - lw s.T (s.u (4 * a + i))| ≤ err l := by rw [mul_add, add_assoc]; /-> ⊢ |x (4 * s.lo + (4 * a + i)) - lw s.T ↑(s.u (4 * a + i))| ≤ err l -/ exact hx _ (by omega)
  let h := P.H l x
  let w i := lw s.T (coarse (s.u (4 * a + i)))
  let S z := ∑ i ∈ range (4 * m + 2), exp (w i + P.inc l z (4 * (s.lo + a) + i))
  have S0 (z) : 0 < S z := by positivity
  have ZS (z) : P.casc.Z (l + 1) W (h + field (P.casc.ψ l) z) ^ P.casc.a l ≤ S z := by
    have := P.n_succ h0
    --> this : P.n (l + 1) + 2 = 2 * P.n l
    grw [eW, hD.H_step hl, hD.pow_le hP.hyp h0 hl (by omega) (hD.env hP.hyp l.succ_pos hl (by omega) (by simp only [Nat.succ_eq_add_one]; omega) _), mul_sum]
    --> ⊢ ∑ i ∈ range (4 * m + 1 + 1), 0.9999 * rexp (x (4 * (s.lo + a) + i) + P.inc l z (4 * (s.lo + a) + i)) ≤ S z
    refine sum_le_sum fun i hi => ?_
    --> i : ℕ;  hi : i ∈ range (4 * m + 1 + 1)  ⊢ … ≤ rexp (w i + P.inc l z (4 * (s.lo + a) + i))
    grw [show (0.9999 : ℝ) ≤ exp (-5e-5) by linarith [add_one_le_exp (-5e-5)], ← exp_add, exp_le_exp, ← (hP.err_mem h0 hl.le).2,
      ← hx i (mem_range.1 hi), ← le_abs_self]
    --> ⊢ -(x (4 * (s.lo + a) + i) - lw s.T ↑(s.u (4 * a + i))) + … ≤ w i + P.inc l z (4 * (s.lo + a) + i)
    simp only [w, lw, coarse]; grw [← Nat.cast_nonneg (_ % _)]; /-> ⊢ -(x (4 * (s.lo + a) + i) - (Real.log (2 ^ 62) - ↑(s.u (4 * a + i)) / 2 ^ 51 - Real.log ↑s.T)) + … ≤ Real.log (2 ^ 62) - (↑(s.u (4 * a + i)) - 0) / 2 ^ 51 - Real.log ↑s.T + P.inc l z (4 * (s.lo + a) + i) -/ linarith
  let F z := G (h + field (P.casc.ψ l) z) / S z
  have mF : Measurable F := by unfold F S Data.inc; /-> ⊢ Measurable fun z => G (h + field (P.casc.ψ l) z) / ∑ i ∈ range (4 * m + 2), rexp (w i + ∑ a_1, P.ψ l (4 * (s.lo + a) + i) ↑a_1 * (z a_1 - P.ψ l (4 * (s.lo + a) + i) ↑a_1 / 2)) -/ fun_prop
  have bF (z) : -θ ≤ F z := by grw [le_div_iff₀ (S0 z), ← (bd _).1]; /-> ⊢ -θ * S z ≤ -θ * P.casc.Z (l + 1) W (h + field (P.casc.ψ l) z) ^ P.casc.a l -/ nlinarith only [ZS z, hθ.1]
  have aF (z) : |F z| ≤ 1 := abs_le.2 ⟨by linarith [bF z, hθ.2], (div_le_one (S0 z)).2 ((bd _).2.trans (ZS z))⟩
  have nF (z b) : Ana (F <| update z b ·) fun _ => 864 := by
    obtain ⟨c, -, p, q⟩ := hP.soft l hl (s.lo + a) m cap (by omega) b
    --> c : ℝ;  p : ∀ i < 4 * m + 2, |P.ψ l (4 * (s.lo + a) + i) ↑b - c| ≤ 48
    --> q : P.casc.Soft (l + 1) (P.win (max l 1) (4 * (s.lo + a)) (4 * m + 2)) fun x => P.casc.ψ l b x - c / P.u l
    rw [max_eq_left h0, ← eW] at q
    --> q : P.casc.Soft (l + 1) W fun x => P.casc.ψ l b x - c / P.u l
    have e {G} (hom : Homog (P.casc.m l) G) (t : ℝ) : G (h + field (P.casc.ψ l) (update z b 0) + t • (P.casc.ψ l b · - c / P.u l)) *
        (∑ i ∈ range (4 * m + 2), exp (w i + P.inc l (update z b 0) (4 * (s.lo + a) + i) + t * (P.ψ l (4 * (s.lo + a) + i) b - c))) ^ (-1 : ℝ) =
        G (h + field (P.casc.ψ l) (update z b t)) / S (update z b t) := by
      rw [field_line _ h z b t (c / P.u l), hom, P.m_eq h0, mul_left_comm, mul_div_cancel₀ _ (hD.u_pos hl.le).ne', mul_comm (exp _), mul_div_assoc,
        ← inv_div _ (exp _), sum_div, rpow_neg_one]
      --> ⊢ … * …⁻¹ = G (h + field (P.casc.ψ l) (update z b 0) + t • fun x => P.casc.ψ l b x - c / P.u l) * (∑ i ∈ range (4 * m + 2), rexp (w i + P.inc l (update z b t) (4 * (s.lo + a) + i)) / rexp (t * c))⁻¹
      congr! 3; simp [← exp_sub, Data.inc, update_line z b t, add_sub_assoc, mul_add, sum_add_distrib]; /-> a✝ : x✝ ∈ range (4 * m + 2)  ⊢ w x✝ + ∑ x, P.ψ l (4 * s.lo + 4 * a + x✝) ↑x * (update z b 0 x - P.ψ l (4 * s.lo + 4 * a + x✝) ↑x / 2) + t * (P.ψ l (4 * s.lo + 4 * a + x✝) ↑b - c) = w x✝ + (P.ψ l (4 * s.lo + 4 * a + x✝) ↑b * t + (∑ x, P.ψ l (4 * s.lo + 4 * a + x✝) ↑x * (update z b 0 x - P.ψ l (4 * s.lo + 4 * a + x✝) ↑x / 2) - t * c)) -/ ring
    refine ((an _ q _).mul ((wedge_sum _ (by simp) fun i hi => p i (mem_range.1 hi)).pow (by simp) le_rfl)).mono (e hom) fun t => ?_
    --> t : ℝ
    --> ⊢ (fun x => 144 * P.casc.Z (l + 1) W x ^ P.casc.a l) (h + field (P.casc.ψ l) (update z b 0) + t • fun x => P.casc.ψ l b x - c / P.u l) * (6 * (∑ i ∈ range (4 * m + 2), rexp (w i + P.inc l (update z b 0) (4 * (s.lo + a) + i) + t * (P.ψ l (4 * (s.lo + a) + i) ↑b - c))) ^ (-1)) ≤ 864
    have A := hD.lev h0 hl.le
    --> A : P.casc.At l
    grw [mul_mul_mul_comm, e ((((A.succ hl).Z_homog W).rpow (P.casc.Z_nonneg _ _) _).congr (A.mul_a hl)), ZS, div_self_le_one]; /-> ⊢ 144 * 6 * 1 ≤ 864 -/ norm_num
  --> nF : ∀ (z : Fin P.dim → ℝ) (b : Fin P.dim), Ana (fun x => F (update z b x)) fun x => 864
  let v i (b : Fin P.dim) := P.ψ l (4 * (s.lo + a) + i) b
  let I i := ∫ z, F (z + v i) ∂gauss _
  have eI : ∑ i ∈ range (4 * m + 2), exp (w i) * I i = ∫ z, G (h + field (P.casc.ψ l) z) ∂gauss _ := by
    simp only [I, ← cameron, ← integral_const_mul]
    --> ⊢ ∑ x ∈ range (4 * m + 2), ∫ (a : Fin P.dim → ℝ), rexp (w x) * (rexp (∑ a_1, v x a_1 * (a a_1 - v x a_1 / 2)) * F a) ∂gauss (Fin P.dim) = …
    rw [← integral_finsetSum _ fun i _ => (Integrable.mul_bdd (.of_integral_ne_zero ?_) mF.aestronglyMeasurable (.of_forall aF)).const_mul _]
    --> ⊢ ∫ (a : Fin P.dim → ℝ), ∑ i ∈ range (4 * m + 2), rexp (w i) * (rexp (∑ a_1, v i a_1 * (a a_1 - v i a_1 / 2)) * F a) ∂gauss (Fin P.dim) = …
    · simp only [← mul_assoc, ← exp_add, ← sum_mul]
      --> ⊢ ∫ (a : Fin P.dim → ℝ), (∑ i ∈ range (4 * m + 2), rexp (w i + ∑ a_1, v i a_1 * (a a_1 - v i a_1 / 2))) * F a ∂gauss (Fin P.dim) = …
      exact congrArg _ (funext fun z => mul_div_cancel₀ _ (S0 z).ne')
    --> i : ℕ;  x✝ : i ∈ range (4 * m + 2)
    --> ⊢ ∫ (a : Fin P.dim → ℝ), rexp (∑ a_1, v i a_1 * (a a_1 - v i a_1 / 2)) ∂gauss (Fin P.dim) ≠ 0
    · simpa using (cameron (v i) 1).trans_ne (c := 0) (by simp)
  --> eI : ∑ i ∈ range (4 * m + 2), rexp (w i) * I i = ∫ (z : Fin P.dim → ℝ), G (h + field (P.casc.ψ l) z) ∂gauss (Fin P.dim)
  let f i (z : ℕ → ℕ) := let y i := s.u (4 * a + i) + z i; (Ub.finish P L l (s.lo + a) m y z (offset P L m i (s.hint a m i) y)).out.worth θ g
  have df (i) := (hP.disc l (s.lo + a) m i j).map (f i)
  --> df : ∀ (i : ℕ), Disc fun d => f i (Ub.noise P L l (s.lo + a) m i j d)
  have aw := Out.abs_worth hθ hg
  --> aw : ∀ (o : Out Node), |Out.worth θ g o| ≤ 1
  let J i := ∫ e, f i (Ub.noise P L l (s.lo + a) m i j e) ∂law
  have k1 (i) (hi : i ∈ range (4 * m + 2)) : J i ≤ I i + 1e-13 * (P.cap l + 10) + 1.2e-11 := by
    grw [← sub_le_iff_le_add, ← hP.noise l hl (s.lo + a) m i j cap (mem_range.1 hi) (by omega) (fun z => F (z + v i))
      (f i · - 1.2e-11) ⟨mF.comp (by fun_prop), fun _ => aF _, fun z b => ?_⟩ (fun _ => by grw [abs_sub, aw]; norm_num) fun y z c _ hc => ?_,
      integral_sub ((df i).integrable fun _ => aw _) (integrable_const _)]
    --> ⊢ J i - 12e-12 ≤ ∫ (a_1 : Draw), f i (Ub.noise P L l (s.lo + a) m i j a_1) ∂law - ∫ (a : Draw), 12e-12 ∂law
    · simp [J]
    --> z : Fin P.dim → ℝ;  b : Fin P.dim  ⊢ Ana (fun t => F (update z b t + v i)) fun x => 864
    · exact ((nF (z + v i) b).shift (v i b)).mono (fun t => congrArg F (by simp [Function.update_add])) fun _ => le_rfl
    --> y : ℕ → ℕ;  z : Fin P.dim → ℝ;  c : ℝ;  x✝ : l = 0 → c = 256
    --> hc : ∀ i_1 < 4 * m + 2, ↑(y i_1) / 2 ^ 51 + P.inc l (z + fun a_2 => if l = 0 then 0 else P.ψ l (4 * (s.lo + a) + i) ↑a_2) (4 * (s.lo + a) + i_1) = c
    --> ⊢ f i y - 12e-12 ≤ F (z + v i)
    simp only [if_neg h0.ne'] at hc
    --> hc : ∀ i_1 < 4 * m + 2, ↑(y i_1) / 2 ^ 51 + P.inc l (z + fun a_2 => P.ψ l (4 * (s.lo + a) + i) ↑a_2) (4 * (s.lo + a) + i_1) = c
    dsimp only [f]
    --> ⊢ Out.worth θ g (Ub.finish P L l (s.lo + a) m (fun i => s.u (4 * a + i) + y i) y (offset P L m i (s.hint a m i) fun i => s.u (4 * a + i) + y i)).out - 12e-12 ≤ F (z + v i)
    generalize et : Ub.finish .. = t
    --> t : Trial
    --> et : Ub.finish P L l (s.lo + a) m (fun i => s.u (4 * a + i) + y i) y (offset P L m i (s.hint a m i) fun i => s.u (4 * a + i) + y i) = t
    --> ⊢ Out.worth θ g t.out - 12e-12 ≤ F (z + v i)
    by_cases! fail : 2 ^ 63 ≤ t.A
    --> fail : 2 ^ 63 ≤ t.A
    · grw [← bF]; simp [Trial.out, Out.worth, fail, -Nat.reducePow]; /-> ⊢ 0 ≤ 12e-12 -/ norm_num
    --> fail : t.A < 2 ^ 63
    obtain ⟨b, k, e⟩ := hP.finish h0 hl ⟨m0, cap.trans_lt (hP.size l hl).2, by omega⟩ hx hc et.symm fail
    --> b : ℝ
    --> k : P.Rep err (l + 1) t.s (P.win l (4 * (s.lo + a)) (4 * m + 2)) fun p => (P.H l x + field (P.casc.ψ l) (z + fun a_1 => P.ψ l (4 * (s.lo + a) + i) ↑a_1)) p - b
    --> e : |↑t.A / ↑(t.U ()) - rexp (P.u l * b) / ∑ i_1 ∈ range (4 * m + 2), rexp (lw s.T (coarse (s.u (4 * a + i_1))) + P.inc l (z + fun a_1 => P.ψ l (4 * (s.lo + a) + i) ↑a_1) (4 * (s.lo + a) + i_1))| ≤ 12e-12
    have := (et ▸ hP.finish_ok (cap.trans_lt (hP.size l hl).2)) fail
    --> this : Fits t.s.m t.s.T t.s.t ∧ t.A = P.ex (32 * L.root l t.s.t) ∧ P.cum (fun x => s.u (4 * a + x) + y x - offset P L m i (s.hint a m i) fun i => s.u (4 * a + i) + y i) (4 * m + 2) < 2 ^ 62 ∧ 2 ^ 56 ≤ t.V ∧ t.A ≤ t.V - t.V / 500 ∧ t.V - t.V / 500 ≤ t.U () ∧ t.U () ≤ t.V + t.V / 500
    have k := le _ _ (eW ▸ k)
    --> k : g t.s ≤ G fun p => (P.H l x + field (P.casc.ψ l) (z + fun a_1 => P.ψ l (4 * (s.lo + a) + i) ↑a_1)) p - b
    simp only [sub_eq_add_neg, hom _ _, P.m_eq h0, mul_neg, exp_neg, le_inv_mul_iff₀ (exp_pos _)] at k
    --> k : rexp (P.u l * b) * g t.s ≤ G (P.H l x + field (P.casc.ψ l) (z + fun a_1 => P.ψ l (4 * (s.lo + a) + i) ↑a_1))
    simp only [F, Trial.out, Out.worth, if_neg fail.not_ge]
    --> ⊢ (if t.U () < t.A then -θ else ↑t.A / ↑(t.U ()) * g t.s) - 12e-12 ≤ G (h + field (P.casc.ψ l) (z + v i)) / S (z + v i)
    grw [if_neg (by omega), ← k, ← e, sub_le_comm, mul_div_right_comm, ← sub_mul]
    --> ⊢ (↑t.A / ↑(t.U ()) - rexp (P.u l * b) / S (z + v i)) * g t.s ≤ |↑t.A / ↑(t.U ()) - rexp (P.u l * b) / ∑ i_1 ∈ range (4 * m + 2), rexp (lw s.T (coarse (s.u (4 * a + i_1))) + P.inc l (z + fun a_1 => P.ψ l (4 * (s.lo + a) + i) ↑a_1) (4 * (s.lo + a) + i_1))|
    refine (le_abs_self _).trans ?_
    --> ⊢ |(↑t.A / ↑(t.U ()) - rexp (P.u l * b) / S (z + v i)) * g t.s| ≤ |↑t.A / ↑(t.U ()) - rexp (P.u l * b) / ∑ i_1 ∈ range (4 * m + 2), rexp (lw s.T (coarse (s.u (4 * a + i_1))) + P.inc l (z + fun a_1 => P.ψ l (4 * (s.lo + a) + i) ↑a_1) (4 * (s.lo + a) + i_1))|
    grw [abs_mul, hg, mul_one]
  have k2 := le_of_abs_le (hP.total r ha (f := I) fun i => abs_integral_unit fun _ => aF _)
  --> k2 : ∑ i ∈ range (4 * m + 2), ↑(P.E (s.u (4 * a + i))) / ↑s.T * I i - ∑ i ∈ range (4 * m + 2), rexp (lw s.T (coarse (s.u (4 * a + i)))) * I i ≤ 32e-12
  rw [integral_mix (inPart 0) (((hP.disc_step ..).map (·.out.worth θ g)).integrable fun _ => aw _)]
  --> ⊢ ∫ (d : Draw), ∫ (e : Draw), Out.worth θ g (step P L l thin j s (Up.mix (inPart 0) d e)).out ∂law ∂law ≤ …
  refine (Eq.trans ?_ (gd.integral (by omega) (fun v => ∑ i ∈ range (4 * m + 2), if v = 4 * a + i then J i else 0) (s.T / P.J l * ((j - 1) / 6 * 6)))).trans_le ?_
  --> ⊢ … = ∫ (d : Draw), have v := (randint d 0 s.T + s.T / P.J l * ((j - 1) / 6 * 6)) % s.T; if v < s.t then ∑ i ∈ range (4 * m + 2), if s.find v = 4 * a + i then J i else 0 else 0 ∂law
  · refine congrArg _ (funext fun d => ?_)
    --> d : Draw
    --> ⊢ ∫ (e : Draw), Out.worth θ g (step P L l thin j s (Up.mix (inPart 0) d e)).out ∂law = have v := (randint d 0 s.T + s.T / P.J l * ((j - 1) / 6 * 6)) % s.T; if v < s.t then ∑ i ∈ range (4 * m + 2), if s.find v = 4 * a + i then J i else 0 else 0
    simq only [step, trial, tab_eq, ea, em, min_eq_left cap, turn, slow_eq, randint_inPart, part_inPart, if_true, lt_irrefl, if_false]
    generalize _ % s.T = v
    --> v : ℕ  ⊢ (long)
    obtain c | c := le_or_gt s.t v
    --> c : s.t ≤ v  ⊢ (long)
    · simp [c.not_gt, Out.worth, Trial.out]
    --> c : v < s.t  ⊢ (long)
    rw [Nat.mod_eq_of_lt c, sum_eq_single_of_mem (min (s.find v - 4 * a) (4 * m + 1)) (by simp) (by simp only [mem_range, ite_eq_right_iff]; omega), ← ite_and]
    split_ifs
    --> h✝ : v < s.t ∧ s.find v = 4 * a + min (s.find v - 4 * a) (4 * m + 1)  ⊢ (long)
    exacts [by simq only [show ∀ t : Trial, ⟨t.A, t.V, t.U, t.s⟩ = t from fun ⟨_, _, _, _⟩ => rfl]; exact integral_part (df _).measurable 0, by simp [Out.worth, Trial.out]]
  --> ⊢ (∑ i ∈ range (4 * s.m + 2), ↑(P.E (s.u i)) / ↑s.T * ∑ i_1 ∈ range (4 * m + 2), if i = 4 * a + i_1 then J i_1 else 0) ≤ …
  · simp only [mul_sum, mul_ite, mul_zero]
    --> ⊢ (∑ x ∈ range (4 * s.m + 2), ∑ x_1 ∈ range (4 * m + 2), if x = 4 * a + x_1 then ↑(P.E (s.u x)) / ↑s.T * J x_1 else 0) ≤ …
    grw [sum_comm, sum_le_sum (g := fun i => P.E (s.u (4 * a + i)) / s.T * (I i + (1e-13 * (P.cap l + 10) + 1.2e-11))) fun i hi => by
      --> i : ℕ;  hi : i ∈ range (4 * m + 2)
      --> ⊢ (∑ x ∈ range (4 * s.m + 2), if x = 4 * a + i then ↑(P.E (s.u x)) / ↑s.T * J i else 0) ≤ ↑(P.E (s.u (4 * a + i))) / ↑s.T * (I i + (1e-13 * (↑(P.cap l) + 10) + 12e-12))
      grw [sum_ite_eq_of_mem' _ _ _ (by rw [mem_range] at hi ⊢; omega), k1 i hi, add_assoc]]
    --> ⊢ ∑ i ∈ range (4 * m + 2), ↑(P.E (s.u (4 * a + i))) / ↑s.T * (I i + (1e-13 * (↑(P.cap l) + 10) + 12e-12)) ≤ …
    simp only [mul_add _ (I _), sum_add_distrib, ← sum_mul, ← sum_div]
    --> ⊢ ∑ x ∈ range (4 * m + 2), ↑(P.E (s.u (4 * a + x))) / ↑s.T * I x + (∑ i ∈ range (4 * m + 2), ↑(P.E (s.u (4 * a + i)))) / ↑s.T * … ≤ …
    grw [← Nat.cast_sum, ← cum, le_of_add_le_right (gd.cum_le ha), le_of_add_le_left ok.2.1.le, div_self_le_one]
    --> ⊢ ∑ x ∈ range (4 * m + 2), ↑(P.E (s.u (4 * a + x))) / ↑s.T * I x + 1 * (1e-13 * (↑(P.cap l) + 10) + 12e-12) ≤ ∫ (z : Fin P.dim → ℝ), G (P.H l x + field (P.casc.ψ l) z) ∂gauss (Fin P.dim) + (1e-13 * ↑(P.cap l) + 5e-11)
    linarith

#yield
theorem Z_le (h0 : 0 < l) (hl : l ≤ P.k) {F h} (r : P.Rep err l s F h) (ha : a + m ≤ s.m) :
    P.casc.Z l (P.win l (4 * (s.lo + a)) (4 * m + 2)) h ≤ 1.000051 * (P.cum (fun i => s.u (4 * a + i)) (4 * m + 2) / s.T + 3.2e-11) := by
  have k := hP.total r ha fun _ => abs_one.le
  --> k : |∑ i ∈ range (4 * m + 2), ↑(P.E (s.u (4 * a + i))) / ↑s.T * 1 - ∑ i ∈ range (4 * m + 2), rexp (lw s.T (coarse (s.u (4 * a + i)))) * 1| ≤ 32e-12
  obtain ⟨-, -, hs, -, x, rfl, hx⟩ := r
  --> hs : 0 < s.m ∧ 4 * (s.lo + s.m) + 2 ≤ P.n l;  x : ℕ → ℝ
  --> hx : ∀ i < 4 * s.m + 2, |x (4 * s.lo + i) - lw s.T ↑(s.u i)| ≤ err l  ⊢ P.casc.Z l … (P.H l x) ≤ …
  simp only [mul_one, ← sum_div] at k
  --> k : |(∑ i ∈ range (4 * m + 2), ↑(P.E (s.u (4 * a + i)))) / ↑s.T - ∑ x ∈ range (4 * m + 2), rexp (lw s.T (coarse (s.u (4 * a + x))))| ≤ 32e-12
  grw [hP.valid.env hP.hyp h0 hl (by omega) (by omega), ← k, ← neg_le_abs, cum, Nat.cast_sum, neg_sub, add_sub_cancel, mul_sum]
  --> ⊢ ∑ i ∈ range (4 * m + 2), rexp (x (4 * (s.lo + a) + i)) ≤ ∑ i ∈ range (4 * m + 2), 1.000051 * rexp (lw s.T (coarse (s.u (4 * a + i))))
  refine sum_le_sum fun i hi => le_trans (b := 1.000051 * exp (lw s.T (s.u (4 * a + i)))) ?_ (by unfold lw; gcongr; /-> i : ℕ;  hi : i ∈ range (4 * m + 2)  ⊢ coarse (s.u (4 * a + i)) ≤ ↑(s.u (4 * a + i)) -/ simp [coarse])
  --> i : ℕ;  hi : i ∈ range (4 * m + 2)
  --> ⊢ rexp (x (4 * (s.lo + a) + i)) ≤ 1.000051 * rexp (lw s.T ↑(s.u (4 * a + i)))
  have := le_of_abs_le (exp_near ((hx (4 * a + i) (by grind only [mem_range])).trans (hP.err_mem h0 hl).2) (by norm_num))
  --> this : rexp (x (4 * s.lo + (4 * a + i))) - rexp (lw s.T ↑(s.u (4 * a + i))) ≤ rexp (lw s.T ↑(s.u (4 * a + i))) * (1.002 * 5e-5)
  rw [mul_add, add_assoc]; /-> ⊢ rexp (x (4 * s.lo + (4 * a + i))) ≤ 1.000051 * rexp (lw s.T ↑(s.u (4 * a + i))) -/ linarith [exp_pos (lw s.T (s.u (4 * a + i)))]

#yield
theorem far (h0 : 0 < l) (hl : l ≤ P.k) {F h} (r : P.Rep err l s F h) (ea : s.left thin = a) (em : s.kept thin = m) (ha : a + m ≤ s.m) :
    P.casc.N l F (F \ P.win l (4 * (s.lo + a)) (4 * m + 2)) h ≤ 1.005 / thin + 7e-11 := by
  have A := hP.valid.lev h0 hl
  --> A : P.casc.At l
  have k (a m) (ha : a + m ≤ s.m) (le : m ≠ 0 → P.cum (fun i => s.u (4 * a + i)) (4 * m + 2) ≤ s.T / thin / 2) :
      P.casc.Z l (if m = 0 then ∅ else P.win l (4 * (s.lo + a)) (4 * m + 2)) h ≤ 1.005 * (1 / thin / 2 + 3.2e-11) := by
    split_ifs with c
    --> c : m = 0  ⊢ P.casc.Z l ∅ h ≤ 1.005 * (1 / ↑thin / 2 + 32e-12)
    · rw [A.Z_empty]; /-> ⊢ 0 ≤ 1.005 * (1 / ↑thin / 2 + 32e-12) -/ positivity
    --> c : ¬m = 0  ⊢ P.casc.Z l (P.win l (4 * (s.lo + a)) (4 * m + 2)) h ≤ 1.005 * (1 / ↑thin / 2 + 32e-12)
    grw [hP.Z_le h0 hl r ha, le c, Nat.cast_div_le, Nat.cast_div_le, div_right_comm, div_right_comm (s.T : ℝ), div_self_le_one]; /-> ⊢ 1.000051 * (1 / ↑thin / ↑2 + 32e-12) ≤ 1.005 * (1 / ↑thin / 2 + 32e-12) -/ gcongr <;> norm_num
  rw [Node.kept, ea] at em
  --> em : min (s.find (s.t - s.T / thin / 2) / 4) (s.m - 1) - a + 1 = m
  rw [Node.left] at ea
  --> ea : (s.find (s.T / thin / 2) - 2) / 4 = a
  refine ((A.N_le sdiff_subset h).trans (A.Z_subset ?_ h)).trans <| (A.Z_union _ _ h).trans <|
    (add_le_add (k 0 a (by omega) fun _ => ?_) (k (a + m) (s.m - (a + m)) (by omega) fun _ => ?_)).trans (by ring_nf; /-> ⊢ 201 / 3125000000000 + (↑thin)⁻¹ * (201 / 200) ≤ 7 / 100000000000 + (↑thin)⁻¹ * (201 / 200) -/ norm_num)
  --> ⊢ F \ … ⊆ (if a = 0 then ∅ else P.win l (4 * (s.lo + 0)) (4 * a + 2)) ∪ if s.m - (a + m) = 0 then ∅ else P.win l (4 * (s.lo + (a + m))) (4 * (s.m - (a + m)) + 2)
  · intro p
    --> p : Fin (P.n P.k)
    --> ⊢ p ∈ F \ P.win l (4 * (s.lo + a)) (4 * m + 2) → p ∈ (if a = 0 then ∅ else P.win l (4 * (s.lo + 0)) (4 * a + 2)) ∪ if s.m - (a + m) = 0 then ∅ else P.win l (4 * (s.lo + (a + m))) (4 * (s.m - (a + m)) + 2)
    simp only [r.win, mem_sdiff, mem_union, mem_ite, Data.win, mem_filter_univ, notMem_empty, ← add_assoc _ _ 2, Nat.add_sub_cancel, ← mul_add,
      add_assoc s.lo, Nat.add_sub_cancel' ha, add_zero, imp_false]
    --> ⊢ (4 * s.lo * 2 ^ (P.k - l) ≤ ↑p ∧ ↑p < 4 * (s.lo + s.m) * 2 ^ (P.k - l) + 0 + 2) ∧ ¬(4 * (s.lo + a) * 2 ^ (P.k - l) ≤ ↑p ∧ ↑p < 4 * (s.lo + (a + m)) * 2 ^ (P.k - l) + 0 + 2) → ¬a = 0 ∧ (¬a = 0 → 4 * s.lo * 2 ^ (P.k - l) ≤ ↑p ∧ ↑p < 4 * (s.lo + a) * 2 ^ (P.k - l) + 0 + 2) ∨ ¬s.m - (a + m) = 0 ∧ (¬s.m - (a + m) = 0 → 4 * (s.lo + (a + m)) * 2 ^ (P.k - l) ≤ ↑p ∧ ↑p < 4 * (s.lo + s.m) * 2 ^ (P.k - l) + 0 + 2)
    have k (a b) := congrArg (a₁ := a) (a₂ := b) (4 * · * 2 ^ (P.k - l))
    --> k : ∀ (a b : ℕ), a = b → 4 * a * 2 ^ (P.k - l) = 4 * b * 2 ^ (P.k - l)
    have := k (s.lo + a) s.lo; have := k (s.lo + (a + m)) (s.lo + s.m)
    --> this✝ : s.lo + a = s.lo → 4 * (s.lo + a) * 2 ^ (P.k - l) = 4 * s.lo * 2 ^ (P.k - l)
    --> this : s.lo + (a + m) = s.lo + s.m → 4 * (s.lo + (a + m)) * 2 ^ (P.k - l) = 4 * (s.lo + s.m) * 2 ^ (P.k - l)
    omega
  --> x✝ : a ≠ 0  ⊢ P.cum (fun i => s.u (4 * 0 + i)) (4 * a + 2) ≤ s.T / thin / 2
  · simpa using ((r.find _ (4 * a + 2)).1 (by omega)).2
  --> x✝ : s.m - (a + m) ≠ 0
  --> ⊢ P.cum (fun i => s.u (4 * (a + m) + i)) (4 * (s.m - (a + m)) + 2) ≤ s.T / thin / 2
  · have := r.find (s.t - s.T / thin / 2) (4 * (a + m)); have := r.1.cum_le (Nat.add_sub_cancel' ha).le
    --> this✝ : 4 * (a + m) ≤ s.find (s.t - s.T / thin / 2) ↔ 4 * (a + m) < 4 * s.m + 2 ∧ P.cum s.u (4 * (a + m)) ≤ s.t - s.T / thin / 2
    --> this : P.cum s.u (4 * (a + m)) + P.cum (fun i => s.u (4 * (a + m) + i)) (4 * (s.m - (a + m)) + 2) ≤ s.t
    omega

#yield
theorem le_one (h0 : 0 < l) (hl : l ≤ P.k) {F h} (r : P.Rep err l s F h) : F.Nonempty ∧ P.casc.Z l F h ≤ 1 := by
  obtain ⟨g, ok, hs, rfl, -⟩ := id r
  --> g : P.Good s;  ok : Fits s.m s.T s.t;  hs : 0 < s.m ∧ 4 * (s.lo + s.m) + 2 ≤ P.n l
  --> r : P.Rep err l s (P.win l (4 * s.lo) (4 * s.m + 2)) h
  --> ⊢ (P.win l (4 * s.lo) (4 * s.m + 2)).Nonempty ∧ P.casc.Z l (P.win l (4 * s.lo) (4 * s.m + 2)) h ≤ 1
  refine ⟨P.win_nonempty h0 hl (by omega) (by omega), (hP.Z_le h0 hl r (zero_add _).le).trans ?_⟩
  --> ⊢ 1.000051 * (↑(P.cum (fun i => s.u (4 * 0 + i)) (4 * s.m + 2)) / ↑s.T + 32e-12) ≤ 1
  have : (s.t : ℝ) / s.T ≤ 16384 / 16385 := by rw [div_le_div_iff₀] <;> norm_cast <;> omega
  grw [le_of_add_le_right (g.cum_le (zero_add _).le), this]; /-> ⊢ 1.000051 * (16384 / 16385 + 32e-12) ≤ 1 -/ norm_num

#yield
theorem integral_leaf {F h} (r : P.Rep err P.k s F h) (f : ℕ → ℝ) (f0 : f 0 = 0) (hf : ∀ v, |f v| ≤ 1) :
    ∫ d, f (leaf P L s d) ∂law ≤ ∑ x ∈ F, exp (P.casc.m P.casc.k * h x) * f (x + 1) + (1.01 * err P.k + 3e-10) := by
  obtain ⟨g, ok, hs, rfl, x, rfl, hx⟩ := r
  --> g : P.Good s;  ok : Fits s.m s.T s.t;  hs : 0 < s.m ∧ 4 * (s.lo + s.m) + 2 ≤ P.n P.k;  x : ℕ → ℝ
  --> hx : ∀ i < 4 * s.m + 2, |x (4 * s.lo + i) - lw s.T ↑(s.u i)| ≤ err P.k
  --> ⊢ ∫ (d : Draw), f (leaf P L s d) ∂law ≤ ∑ x_1 ∈ P.win P.k (4 * s.lo) (4 * s.m + 2), rexp (P.casc.m P.casc.k * P.H P.k x x_1) * f (↑x_1 + 1) + (1.01 * err P.k + 3e-10)
  have le (u) : P.ex u ≤ P.E u := Nat.sub_le ..
  have := hP.err_mem hP.valid.k le_rfl
  --> this : 0 ≤ err P.k ∧ err P.k ≤ 5e-5
  have k := le_of_abs_le (weights (η := 2.4e-10) (fun i => hP.ex_near (s.u i)) (by omega) (by grw [le, ← cum, ← g.t]; /-> ⊢ s.t ≤ s.T -/ omega)
    (by grw [← ok.1]; push_cast; linarith) hx ⟨this.1, this.2, by norm_num⟩ fun i => hf (4 * s.lo + i + 1))
  --> k : ∑ i ∈ range (4 * s.m + 2), ↑(P.ex (s.u i)) / ↑s.T * f (4 * s.lo + i + 1) - ∑ i ∈ range (4 * s.m + 2), rexp (x (4 * s.lo + i)) * f (4 * s.lo + i + 1) ≤ 1.01 * err P.k + 24e-11 + 2e-12
  have e := g.integral (by omega) (fun i => ∫ d, (if randint d 1 (P.E (s.u i)) < P.ex (s.u i) then f (min (4 * s.lo + i + 1) (P.n P.k)) else 0) ∂law) 0
  --> e : ∫ (d : Draw), have v := (randint d 0 s.T + 0) % s.T; if v < s.t then ∫ (d : Draw), if randint d 1 (P.E (s.u (s.find v))) < P.ex (s.u (s.find v)) then f (min (4 * s.lo + s.find v + 1) (P.n P.k)) else 0 ∂law else 0 ∂law = ∑ i ∈ range (4 * s.m + 2), ↑(P.E (s.u i)) / ↑s.T * ∫ (d : Draw), if randint d 1 (P.E (s.u i)) < P.ex (s.u i) then f (min (4 * s.lo + i + 1) (P.n P.k)) else 0 ∂law
  simp only [add_zero, Nat.mod_eq_of_lt (randint_lt _ 0 ok.2.1.pos)] at e
  --> e : ∫ (d : Draw), if randint d 0 s.T < s.t then ∫ (d_1 : Draw), if randint d_1 1 (P.E (s.u (s.find (randint d 0 s.T)))) < P.ex (s.u (s.find (randint d 0 s.T))) then f (min (4 * s.lo + s.find (randint d 0 s.T) + 1) (P.n P.k)) else 0 ∂law else 0 ∂law = …
  simp only [hP.valid.H_last]
  --> ⊢ ∫ (d : Draw), f (leaf P L s d) ∂law ≤ ∑ x_1 ∈ P.win P.k (4 * s.lo) (4 * s.m + 2), rexp (x ↑x_1) * f (↑x_1 + 1) + (1.01 * err P.k + 3e-10)
  rw [P.sum_win (by omega) (by omega) fun p => exp (x p) * f (p + 1), integral_mix (isNum 1) ((disc_leaf.map f).integrable fun _ => hf _)]
  --> ⊢ ∫ (d : Draw), ∫ (e : Draw), f (leaf P L s (Up.mix (isNum 1) d e)) ∂law ∂law ≤ ∑ i ∈ range (4 * s.m + 2), rexp (x (4 * s.lo + i)) * f (4 * s.lo + i + 1) + (1.01 * err P.k + 3e-10)
  refine ((Eq.trans ?_ e).trans (sum_congr rfl fun i hi => ?_)).trans_le ((sub_le_iff_le_add'.1 k).trans (by linarith))
  --> ⊢ … = ∫ (d : Draw), if randint d 0 s.T < s.t then ∫ (d_1 : Draw), if randint d_1 1 (P.E (s.u (s.find (randint d 0 s.T)))) < P.ex (s.u (s.find (randint d 0 s.T))) then f (min (4 * s.lo + s.find (randint d 0 s.T) + 1) (P.n P.k)) else 0 ∂law else 0 ∂law
  · congr! 2; /-> x✝ : Draw  ⊢ ∫ (e : Draw), f (leaf P L s (Up.mix (isNum 1) x✝ e)) ∂law = if randint x✝ 0 s.T < s.t then ∫ (d : Draw), if randint d 1 (P.E (s.u (s.find (randint x✝ 0 s.T)))) < P.ex (s.u (s.find (randint x✝ 0 s.T))) then f (min (4 * s.lo + s.find (randint x✝ 0 s.T) + 1) (P.n P.k)) else 0 ∂law else 0 -/ split_ifs with c <;> simp [leaf, c, apply_ite f, f0, hP.ex]
  --> i : ℕ;  hi : i ∈ range (4 * s.m + 2)
  --> ⊢ ↑(P.E (s.u i)) / ↑s.T * ∫ (d : Draw), if randint d 1 (P.E (s.u i)) < P.ex (s.u i) then f (min (4 * s.lo + i + 1) (P.n P.k)) else 0 ∂law = ↑(P.ex (s.u i)) / ↑s.T * f (4 * s.lo + i + 1)
  obtain c | c := (P.E (s.u i)).eq_zero_or_pos
  --> c : P.E (s.u i) = 0
  · simp [c, Nat.le_zero.1 (c ▸ le _)]
  --> c : P.E (s.u i) > 0
  rw [integral_randint (if · < _ then _ else 0) 1 c, ← sum_filter, show filter _ _ = range (P.ex (s.u i)) by clear * - le; grind, min_eq_left (by grind only [mem_range])]
  --> ⊢ ↑(P.E (s.u i)) / ↑s.T * ((∑ a ∈ range (P.ex (s.u i)), f (4 * s.lo + i + 1)) / ↑(P.E (s.u i))) = …
  simp; /-> ⊢ ↑(P.E (s.u i)) / ↑s.T * (↑(P.ex (s.u i)) * f (4 * s.lo + i + 1) / ↑(P.E (s.u i))) = … -/ field

#yield
theorem sound (thin : ℕ → ℕ) (j) {ε : ℕ → ℝ} (ek : 1.01 * err P.k + 3e-10 ≤ ε P.k) (el : ∀ l < P.k, 2.01 / thin l + (1e-13 * P.cap l + 2e-10) ≤ ε l) :
    (P.machine L thin j).Sound P.casc P.lam (P.Rep err) (fun U => (256 + 1e-11 - U / 2 ^ 51) / P.m1) ε where
  disc_root := (hP.disc 0 0 (P.K / 4) 0 j).map (first <| begin P L ·)
  disc_step l s := (hP.disc_step ..).map Trial.out
  disc_leaf s := disc_leaf
  leaf_le s d := by simp only [machine, leaf]; /-> ⊢ (if randint d 0 s.T < s.t ∧ randint d 1 (P.E (s.u (s.find (randint d 0 s.T)))) < L.ex (s.u (s.find (randint d 0 s.T))) then min (4 * s.lo + s.find (randint d 0 s.T) + 1) (P.n P.k) else 0) ≤ P.n P.k -/ split_ifs <;> omega
  le_one l s F h h0 hl := hP.le_one h0 hl
  root G g mG G1 an g1 le := by
    --> ⊢ ∫ (d : Draw), g ((P.machine L thin j).root d) ∂law ≤ ∫ (z : Fin P.dim → ℝ), G (P.lam + field (P.casc.ψ 0) z) ∂gauss (Fin P.dim) + ε 0
    have hD := hP.valid
    --> hD : P.Valid
    have e : 4 * (P.K / 4) + 2 = P.n 0 := by have := hP.K; simp; /-> this : P.K % 8 = 0 ∧ P.K / 4 = P.cap 0  ⊢ 4 * (P.K / 4) = P.K -/ omega
    refine (hP.noise 0 hD.k 0 _ 0 j hP.K.2.le (by omega) (by omega) (G <| P.lam + field (P.casc.ψ 0) ·) (g <| first <| begin P L ·)
      ⟨by fun_prop, fun _ => G1 _, fun z a => ?_⟩ (fun _ => (g1 _).trans one_le_two) fun y z c hc hz => le _ _ fun k => ?_).trans ?_
    --> z : Fin P.dim → ℝ;  a : Fin P.dim
    --> ⊢ Ana (fun t => G (P.lam + field (P.casc.ψ 0) (update z a t))) fun x => 864
    · obtain ⟨c, p, -, q⟩ := hP.soft 0 hD.k 0 _ hP.K.2.le (by omega) a
      --> c : ℝ;  p : 0 = 0 → c = 0
      --> q : P.casc.Soft (0 + 1) (P.win (max 0 1) (4 * 0) (4 * (P.K / 4) + 2)) fun x => P.casc.ψ 0 a x - c / P.u 0
      erw [e, P.win_univ, p rfl, zero_div] at q
      --> q : P.casc.Soft (0 + 1) univ fun x => P.casc.ψ 0 a x - 0
      exact (an _ q _).mono (fun t => by rw [field_line _ _ z a t 0]; simp only [mul_zero, add_zero]; rfl) fun _ => le_rfl
    --> y : ℕ → ℕ;  z : Fin P.dim → ℝ;  c : ℝ;  hc : 0 = 0 → c = 256
    --> hz : ∀ i < 4 * (P.K / 4) + 2, ↑(y i) / 2 ^ 51 + P.inc 0 (z + fun a => if 0 = 0 then 0 else P.ψ 0 (4 * 0 + 0) ↑a) (4 * 0 + i) = c
    --> k : (first (begin P L y)).A ≤ (first (begin P L y)).U
    --> ⊢ ∃ b ≤ (256 + 1e-11 - ↑(first (begin P L y)).U / 2 ^ 51) / P.m1, P.Rep err 1 (first (begin P L y)).s univ fun x => (P.lam + field (P.casc.ψ 0) z) x - b
    · exact hP.start (z := y) (by simpa [hc, e, Pi.add_def] using hz) rfl (good_node fun _ _ => rfl) (by_contra fun p => (Nat.lt_succ_self _).not_ge ((if_neg p).ge.trans k))
    --> ⊢ … + 1e-13 * (↑(P.cap 0) + 10) ≤ ∫ (z : Fin P.dim → ℝ), G (P.lam + field (P.casc.ψ 0) z) ∂gauss (Fin P.dim) + ε 0
    · grw [← le_of_add_le_of_nonneg_right (el 0 hD.k) (by positivity)]; /-> ⊢ … ≤ … + (1e-13 * ↑(P.cap 0) + 2e-10) -/ linarith
  step l s F h h0 hl r := by
    specialize el l hl
    --> el : 2.01 / ↑(thin l) + (1e-13 * ↑(P.cap l) + 2e-10) ≤ ε l  ⊢ (long)
    by_cases! c : P.cap l < s.kept (thin l)
    --> c : P.cap l < s.kept (thin l)  ⊢ (long)
    · obtain ⟨ne, Z1⟩ := hP.le_one h0 hl.le r
      --> ne : F.Nonempty;  Z1 : P.casc.Z l F h ≤ 1  ⊢ (long)
      refine ⟨_, le_rfl, ne, fun θ ⟨hθ, _⟩ G g _ _ bd _ _ _ => ?_⟩
      --> θ : ℝ;  x✝⁵ : θ ∈ Set.Icc 0 1;  G : (Fin (P.n P.k) → ℝ) → ℝ;  g : Node → ℝ;  x✝⁴ : Measurable G
      --> x✝³ : ∀ (h : Fin (P.n P.k) → ℝ) (b : ℝ), (G fun x => h x + b) = rexp (P.casc.m l * b) * G h
      --> bd : ∀ (h : Fin (P.n P.k) → ℝ), -θ * P.casc.Z (l + 1) F h ^ P.casc.a l ≤ G h ∧ G h ≤ P.casc.Z (l + 1) F h ^ P.casc.a l
      --> x✝² : P.casc.Along (l + 1) F G fun x => 144 * P.casc.Z (l + 1) F x ^ P.casc.a l
      --> x✝¹ : ∀ (s : Node), |g s| ≤ 1
      --> x✝ : ∀ (s : Node) (h : Fin (P.n P.k) → ℝ), P.Rep err (l + 1) s F h → g s ≤ G h;  hθ : 0 ≤ θ
      --> right✝ : θ ≤ 1
      --> ⊢ ∫ (d : Draw), let o := (P.machine L thin j).step l s d; if o.U < o.A then -θ else ↑o.A / ↑o.U * g o.s ∂law + 2 * P.casc.N l F (F \ F) h ≤ ∫ (z : Fin P.dim → ℝ), G (h + field (P.casc.ψ l) z) ∂gauss (Fin P.dim) + ε l
      simq only [machine, step, Trial.out, min_lt_of_right_lt c, le_rfl, if_true, lt_add_one]
      --> ⊢ ∫ (d : Draw), -θ ∂law + 2 * P.casc.N l F (F \ F) h ≤ …
      have A := hP.valid.lev h0 hl.le
      --> A : P.casc.At l
      grw [A.N_le sdiff_subset, Finset.sdiff_self, A.Z_empty, mul_zero, integral_const, probReal_univ, one_smul, ← el]
      --> ⊢ -θ + 0 ≤ … + (2.01 / ↑(thin l) + (1e-13 * ↑(P.cap l) + 2e-10))
      refine add_le_add ?_ (by positivity)
      --> ⊢ -θ ≤ ∫ (z : Fin P.dim → ℝ), G (h + field (P.casc.ψ l) z) ∂gauss (Fin P.dim)
      by_cases I : Integrable (fun z => G (h + field (P.casc.ψ l) z)) (gauss _)
      --> I : Integrable (fun z => G (h + field (P.casc.ψ l) z)) (gauss (Fin P.dim))
      · refine le_trans ?_ (integral_mono ((A.int_Z hl _ _).const_mul _) I fun _ => (bd _).1)
        --> ⊢ -θ ≤ ∫ (x : Fin P.dim → ℝ), -θ * P.casc.Z (l + 1) F (h + field (P.casc.ψ l) x) ^ P.casc.a l ∂gauss (Fin P.dim)
        rw [integral_const_mul, ← congrFun (P.casc.Z_lt hl)]; /-> ⊢ -θ ≤ -θ * P.casc.Z l F h -/ nlinarith only [Z1, hθ]
      --> I : ¬Integrable (fun z => G (h + field (P.casc.ψ l) z)) (gauss (Fin P.dim))
      · simpa only [integral_undef I, neg_nonpos]
    --> c : s.kept (thin l) ≤ P.cap l  ⊢ (long)
    have := r.size
    --> this : 0 < s.m ∧ 4 * (s.lo + s.m) + 2 ≤ P.n l  ⊢ (long)
    have ha : s.left (thin l) + s.kept (thin l) ≤ s.m := by have := (r.find (s.T / thin l / 2) _).1 le_rfl; unfold Node.kept Node.left; /-> this : s.find (s.T / thin l / 2) < 4 * s.m + 2 ∧ P.cum s.u (s.find (s.T / thin l / 2)) ≤ s.T / thin l / 2  ⊢ (s.find (s.T / thin l / 2) - 2) / 4 + (min (s.find (s.t - s.T / thin l / 2) / 4) (s.m - 1) - (s.find (s.T / thin l / 2) - 2) / 4 + 1) ≤ s.m -/ omega
    refine ⟨P.win l (4 * (s.lo + s.left (thin l))) (4 * s.kept (thin l) + 2), r.win ▸ P.win_mono (by omega) (by omega),
      P.win_nonempty h0 hl.le (by omega) (by omega), fun θ hθ G g m hom bd an hg le => ?_⟩
    --> θ : ℝ;  hθ : θ ∈ Set.Icc 0 1;  G : (Fin (P.n P.k) → ℝ) → ℝ;  g : Node → ℝ;  m : Measurable G
    --> hom : ∀ (h : Fin (P.n P.k) → ℝ) (b : ℝ), (G fun x => h x + b) = rexp (P.casc.m l * b) * G h
    --> bd : ∀ (h : Fin (P.n P.k) → ℝ), -θ * P.casc.Z (l + 1) (P.win l (4 * (s.lo + s.left (thin l))) (4 * s.kept (thin l) + 2)) h ^ P.casc.a l ≤ G h ∧ G h ≤ P.casc.Z (l + 1) (P.win l (4 * (s.lo + s.left (thin l))) (4 * s.kept (thin l) + 2)) h ^ P.casc.a l
    --> an : P.casc.Along (l + 1) (P.win l (4 * (s.lo + s.left (thin l))) (4 * s.kept (thin l) + 2)) G fun x => 144 * P.casc.Z (l + 1) (P.win l (4 * (s.lo + s.left (thin l))) (4 * s.kept (thin l) + 2)) x ^ P.casc.a l
    --> hg : ∀ (s : Node), |g s| ≤ 1
    --> le : ∀ (s_1 : Node) (h : Fin (P.n P.k) → ℝ), P.Rep err (l + 1) s_1 (P.win l (4 * (s.lo + s.left (thin l))) (4 * s.kept (thin l) + 2)) h → g s_1 ≤ G h
    --> ⊢ ∫ (d : Draw), let o := (P.machine L thin j).step l s d; if o.U < o.A then -θ else ↑o.A / ↑o.U * g o.s ∂law + 2 * P.casc.N l F (F \ P.win l (4 * (s.lo + s.left (thin l))) (4 * s.kept (thin l) + 2)) h ≤ ∫ (z : Fin P.dim → ℝ), G (h + field (P.casc.ψ l) z) ∂gauss (Fin P.dim) + ε l
    dsimp only [machine]
    --> ⊢ ∫ (d : Draw), if (step P L l (thin l) j s d).out.U < (step P L l (thin l) j s d).out.A then -θ else ↑(step P L l (thin l) j s d).out.A / ↑(step P L l (thin l) j s d).out.U * g (step P L l (thin l) j s d).out.s ∂law + … ≤ …
    linear_combination 2 * hP.far h0 hl.le r rfl rfl ha + hP.core j h0 hl r rfl rfl ha c hθ rfl m hom bd an hg le + el
  leaf s F h r f f0 hf := (hP.integral_leaf r f f0 hf).trans (add_le_add le_rfl ek)

#yield
end Tr.Ub.Par.Exact

end
end

section -- Up.Joint


/-! Unnormalised joint laws of two replicas, and how pruning changes them. -/

noncomputable section
namespace HR.Casc
open MeasureTheory Finset

variable {X ι : Type} [Fintype X] [DecidableEq X] [Fintype ι] {c : Casc X ι} {l : ℕ} {F F' : Finset X} {G : X → X → ℝ}

def same (c : Casc X ι) (l : ℕ) : Law X := fun F x y h => if x = y then c.N l F {x} h else 0

def apart (c : Casc X ι) (l : ℕ) : Law X := fun F x y h => c.N l F {x} h * c.N l F {y} h / c.Z l F h

def back (c : Casc X ι) (l : ℕ) (w : Law X) : Law X := fun F x y h =>
  ∫ z, c.Z (l + 1) F (h + field (c.ψ l) z) ^ (c.a l - 1) * w F x y (h + field (c.ψ l) z) ∂gauss ι

theorem At.same (hl : c.At l) : c.Joint l (c.same l) := by
  refine ⟨hl, fun F x y => ?_, fun F x y h b => ?_, fun F x y h => ?_, fun F x y h => ?_, fun F h x hx => ?_,
    fun hF hx _ h => ?_, fun {F x y} hx _ v s h => ?_⟩ <;> unfold Casc.same
  --> F : Finset X;  x y : X  ⊢ Measurable fun h => if x = y then c.N l F {x} h else 0
  · split_ifs <;> fun_prop
  --> F : Finset X;  x y : X;  h : X → ℝ;  b : ℝ
  --> ⊢ (if x = y then c.N l F {x} fun x => h x + b else 0) = Real.exp (c.m l * b) * if x = y then c.N l F {x} h else 0
  · simp [hl.N_homog _ _ h]
  --> F : Finset X;  x y : X;  h : X → ℝ  ⊢ 0 ≤ if x = y then c.N l F {x} h else 0
  · split_ifs <;> simp [N_nonneg]
  --> F : Finset X;  x y : X;  h : X → ℝ
  --> ⊢ (if x = y then c.N l F {x} h else 0) = if y = x then c.N l F {y} h else 0
  · grind
  --> F : Finset X;  h : X → ℝ;  x : X;  hx : x ∈ F
  --> ⊢ (∑ y ∈ F, if x = y then c.N l F {x} h else 0) = c.N l F {x} h
  · simp [hx]
  --> F✝ F'✝ : Finset X;  x✝¹ y✝ : X;  hF : F'✝ ⊆ F✝;  hx : x✝¹ ∈ F'✝;  x✝ : y✝ ∈ F'✝;  h : X → ℝ
  --> ⊢ (if x✝¹ = y✝ then c.N l F✝ {x✝¹} h else 0) ≤ if x✝¹ = y✝ then c.N l F'✝ {x✝¹} h else 0
  · split_ifs <;> simp [hl.N_anti hx hF]
  --> F : Finset X;  x y : X;  hx : x ∈ F;  x✝ : y ∈ F;  v : X → ℝ;  s : c.Soft l F v;  h : X → ℝ
  --> ⊢ Up.Ana (fun t => if x = y then c.N l F {x} (h + t • v) else 0) fun t => (fun x_1 => 24 * if x = y then c.N l F {x} x_1 else 0) (h + t • v)
  · split_ifs
    --> h✝ : x = y
    --> ⊢ Up.Ana (fun t => c.N l F {x} (h + t • v)) fun t => (fun x_1 => 24 * c.N l F {x} x_1) (h + t • v)
    exacts [(hl.ana_N (by simpa) v s h).mono (fun _ => rfl) fun t => by linarith [c.N_nonneg l F {x} (h + t • v)], .const (by simp)]

#yield
theorem At.apart (hl : c.At l) : c.Joint l (c.apart l) := by
  refine ⟨hl, fun F x y => ?_, fun F x y h b => ?_, fun F x y h => ?_, fun F x y h => ?_, fun F h x hx => ?_,
    fun hF hx hy h => ?_, fun hx hy v s h => ?_⟩ <;> unfold Casc.apart
  --> F : Finset X;  x y : X  ⊢ Measurable fun h => c.N l F {x} h * c.N l F {y} h / c.Z l F h
  · fun_prop
  --> F : Finset X;  x y : X;  h : X → ℝ;  b : ℝ
  --> ⊢ (((c.N l F {x} fun x => h x + b) * c.N l F {y} fun x => h x + b) / c.Z l F fun x => h x + b) = Real.exp (c.m l * b) * (c.N l F {x} h * c.N l F {y} h / c.Z l F h)
  · simp only [hl.N_homog _ _ h, hl.Z_homog _ h]; /-> ⊢ Real.exp (c.m l * b) * c.N l F {x} h * (Real.exp (c.m l * b) * c.N l F {y} h) / (Real.exp (c.m l * b) * c.Z l F h) = … -/ field_simp
  --> F : Finset X;  x y : X;  h : X → ℝ  ⊢ 0 ≤ c.N l F {x} h * c.N l F {y} h / c.Z l F h
  · exact div_nonneg (mul_nonneg (N_nonneg ..) (N_nonneg ..)) (Z_nonneg ..)
  --> F : Finset X;  x y : X;  h : X → ℝ
  --> ⊢ c.N l F {x} h * c.N l F {y} h / c.Z l F h = c.N l F {y} h * c.N l F {x} h / c.Z l F h
  · rw [mul_comm]
  --> F : Finset X;  h : X → ℝ;  x : X;  hx : x ∈ F
  --> ⊢ ∑ y ∈ F, c.N l F {x} h * c.N l F {y} h / c.Z l F h = c.N l F {x} h
  · rw [← sum_div, ← mul_sum, hl.sum_N le_rfl, hl.N_self, mul_div_cancel_right₀ _ (hl.Z_pos ⟨x, hx⟩ h).ne']
  --> F✝ F'✝ : Finset X;  x✝ y✝ : X;  hF : F'✝ ⊆ F✝;  hx : x✝ ∈ F'✝;  hy : y✝ ∈ F'✝;  h : X → ℝ
  --> ⊢ c.N l F✝ {x✝} h * c.N l F✝ {y✝} h / c.Z l F✝ h ≤ c.N l F'✝ {x✝} h * c.N l F'✝ {y✝} h / c.Z l F'✝ h
  · exact div_le_div₀ (mul_nonneg (N_nonneg ..) (N_nonneg ..))
      (mul_le_mul (hl.N_anti hx hF h) (hl.N_anti hy hF h) (N_nonneg ..) (N_nonneg ..)) (hl.Z_pos ⟨_, hx⟩ h) (hl.Z_subset hF h)
  --> F✝ : Finset X;  x✝ y✝ : X;  hx : x✝ ∈ F✝;  hy : y✝ ∈ F✝;  v : X → ℝ;  s : c.Soft l F✝ v;  h : X → ℝ
  --> ⊢ Up.Ana (fun t => c.N l F✝ {x✝} (h + t • v) * c.N l F✝ {y✝} (h + t • v) / c.Z l F✝ (h + t • v)) fun t => (fun x => 24 * (c.N l F✝ {x✝} x * c.N l F✝ {y✝} x / c.Z l F✝ x)) (h + t • v)
  · refine (((hl.ana_N (singleton_subset_iff.2 hx) v s h).mul (hl.ana_N (singleton_subset_iff.2 hy) v s h)).mul
      ((hl.wedge_Z s ⟨_, hx⟩ h).pow (by simp) le_rfl)).mono (fun _ => ?_) fun _ => le_of_eq ?_ <;> rw [Real.rpow_neg_one] <;> ring

#yield
theorem back_same (k : l < c.k) : c.back l (c.same (l + 1)) = c.same l := by
  funext F x y h; unfold back same; /-> F : Finset X;  x y : X;  h : X → ℝ  ⊢ ∫ (z : ι → ℝ), c.Z (l + 1) F (h + field (c.ψ l) z) ^ (c.a l - 1) * if x = y then c.N (l + 1) F {x} (h + field (c.ψ l) z) else 0 ∂gauss ι = if x = y then c.N l F {x} h else 0 -/ split_ifs <;> simp [N_lt k]

#yield
theorem mean_same (h) : mean (c.same l) G F h = ∑ x ∈ F, c.N l F {x} h * G x x :=
  sum_congr rfl fun x hx => by simp [same, hx]

#yield
namespace Joint
variable {w : Law X}

theorem mg (hw : c.Joint (l + 1) w) (hl : c.At l) {x y} (hx : x ∈ F) (hy : y ∈ F) :
    MG fun h => c.Z (l + 1) F h ^ (c.a l - 1) * w F x y h :=
  hl.mg_tilt hw.1.2 (hw.meas ..) (hw.nonneg _ _ _) fun h => (single_le_sum (fun y _ => hw.nonneg F x y h) hy).trans <| by
    --> ⊢ ∑ x_1 ∈ F, w F x x_1 h ≤ c.Z (l + 1) F h
    have := singleton_subset_iff.2 hx
    --> this : {x} ⊆ F
    grw [hw.marg F h x hx, hw.1.N_le this, hw.1.Z_subset this]

#yield
theorem back (hw : c.Joint (l + 1) w) (hl : c.At l) : c.Joint l (c.back l w) where
  lev := hl
  meas _ _ _ := measurable_shift (((measurable_Z ..).pow_const _).mul (hw.meas ..)) _
  homog _ _ _ := (hl.tilt_homog hw.1.2 (hw.homog _ _ _) _).integral _
  nonneg _ _ _ _ := integral_nonneg fun _ => mul_nonneg Zpow_nonneg (hw.nonneg ..)
  symm F x y _ := by simp only [Casc.back, hw.symm F x y]
  marg F h x hx := (integral_finsetSum _ fun y hy => (hw.mg hl hx hy).shift _ _).symm.trans <| by
    --> ⊢ ∫ (a : ι → ℝ), ∑ i ∈ F, c.Z (l + 1) F (h + field (c.ψ l) a) ^ (c.a l - 1) * w F x i (h + field (c.ψ l) a) ∂gauss ι = c.N l F {x} h
    simp only [← mul_sum, hw.marg _ _ x hx, N_lt hw.1.2]
  anti hF hx hy _ := integral_mono ((hw.mg hl (hF hx) (hF hy)).shift _ _) ((hw.mg hl hx hy).shift _ _) fun _ =>
    mul_le_mul (hl.Zpow_anti hw.1.2 ⟨_, hx⟩ hF) (hw.anti hF hx hy _) (hw.nonneg ..) Zpow_nonneg
  ana hx hy v s h := (hl.ana_tilt hw.1.2 (hw.homog _ _ _) (hw.mg hl hx hy) (hw.nonneg _ _ _) rfl v s h).mono (fun _ => rfl) fun _ =>
    mul_le_mul_of_nonneg_right (by norm_num) (integral_nonneg fun _ => mul_nonneg Zpow_nonneg (hw.nonneg ..))

#yield
theorem mean_back (hw : c.Joint (l + 1) w) (hl : c.At l) (h) : mean (c.back l w) G F h =
    ∫ z, c.Z (l + 1) F (h + field (c.ψ l) z) ^ (c.a l - 1) * mean w G F (h + field (c.ψ l) z) ∂gauss ι := by
  simp only [mean, ← sum_product', mul_sum, ← mul_assoc, Casc.back, ← integral_mul_const]
  --> ⊢ ∑ x ∈ F ×ˢ F, ∫ (a : ι → ℝ), c.Z (l + 1) F (h + field (c.ψ l) a) ^ (c.a l - 1) * w F x.1 x.2 (h + field (c.ψ l) a) * G x.1 x.2 ∂gauss ι = ∫ (z : ι → ℝ), ∑ x ∈ F ×ˢ F, … * w F x.1 x.2 (h + field (c.ψ l) z) * G x.1 x.2 ∂gauss ι
  exact (integral_finsetSum _ fun p hp => ((hw.mg hl (mem_product.1 hp).1 (mem_product.1 hp).2).shift _ _).mul_const _).symm

#yield
variable (hw : c.Joint l w)
include hw

theorem mean_homog (G F) : Homog (c.m l) (mean w G F) := fun h b => by simp only [mean, hw.homog _ _ _ h, mul_sum, mul_assoc]

#yield
theorem mean_meas (G F) : Measurable (mean w G F) := by have := hw.meas; unfold mean; /-> this : ∀ (F : Finset X) (x y : X), Measurable (w F x y)  ⊢ Measurable fun h => ∑ x ∈ F, ∑ y ∈ F, w F x y h * G x y -/ fun_prop

#yield
theorem mean_const (a h) : mean w (fun _ _ => a) F h = c.Z l F h * a := by
  simp +contextual only [mean, ← sum_mul, hw.marg, hw.1.sum_N le_rfl, hw.1.N_self]

#yield
theorem mean_sub (a h) : mean w (G · · - a) F h = mean w G F h - c.Z l F h * a := by
  simp only [← hw.mean_const, mean, mul_sub, sum_sub_distrib]

#yield
theorem mean_mem {a b} (hG : ∀ x y, G x y ∈ Set.Icc a b) (hF : F.Nonempty) (h) : mean w G F h / c.Z l F h ∈ Set.Icc a b := by
  simp only [Set.mem_Icc, le_div_iff₀' (hw.1.Z_pos hF h), div_le_iff₀' (hw.1.Z_pos hF h), ← hw.mean_const, mean]
  --> ⊢ ∑ x ∈ F, ∑ x_1 ∈ F, w F x x_1 h * a ≤ ∑ x ∈ F, ∑ y ∈ F, w F x y h * G x y ∧ ∑ x ∈ F, ∑ y ∈ F, w F x y h * G x y ≤ ∑ x ∈ F, ∑ x_1 ∈ F, w F x x_1 h * b
  constructor <;> gcongr with x _ y
  --> x : X;  a✝¹ : x ∈ F;  y : X;  a✝ : y ∈ F  ⊢ 0 ≤ w F x y h
  exacts [hw.nonneg .., (hG x y).1, hw.nonneg .., (hG x y).2]

#yield
theorem mean_ana {a : ℝ} (a0 : 0 ≤ a) (a1 : a ≤ 1) (hG : ∀ x y, |G x y| ≤ 1) (hF : F.Nonempty) :
    c.Along l F (fun h => c.Z l F h ^ (a - 1) * mean w G F h) (144 * c.Z l F · ^ a) := fun v s h =>
  (((hw.1.wedge_Z s hF h).pow (by simpa) (by simpa)).mul (.sum fun x hx => .sum fun y hy => (hw.ana hx hy v s h).mul (.const (hG x y)))).mono
    (fun _ => rfl) fun t => by
      --> ⊢ 6 * c.Z l F (h + t • v) ^ (a - 1) * ∑ i ∈ F, ∑ i_1 ∈ F, (fun x => 24 * w F i i_1 x) (h + t • v) * 1 ≤ (fun x => 144 * c.Z l F x ^ a) (h + t • v)
      have := (hw.1.Z_pos hF (h + t • v)).ne'
      --> this : c.Z l F (h + t • v) ≠ 0
      simp only [mul_assoc, ← mul_sum]
      --> ⊢ 6 * (c.Z l F (h + t • v) ^ (a - 1) * (24 * ∑ i ∈ F, ∑ i_1 ∈ F, w F i i_1 (h + t • v) * 1)) ≤ 144 * c.Z l F (h + t • v) ^ a
      rw [← mean, hw.mean_const, Real.rpow_sub_one this]; /-> ⊢ 6 * (c.Z l F (h + t • v) ^ a / c.Z l F (h + t • v) * (24 * (c.Z l F (h + t • v) * 1))) ≤ 144 * c.Z l F (h + t • v) ^ a -/ exact le_of_eq (by field)

#yield
theorem prune (hG : ∀ x y, G x y ∈ Set.Icc 0 1) {θ} (hθ : θ ≤ 1) (hF : F' ⊆ F) (h) :
    mean w (G · · - θ) F' h ≤ mean w (G · · - θ) F h + 2 * c.N l F (F \ F') h := by
  let f x y := if x ∈ F \ F' then w F x y h else 0
  have e : ∑ x ∈ F, ∑ y ∈ F, f x y = c.N l F (F \ F') h := by
    simp +contextual only [f, sum_ite_irrel, hw.marg, sum_const_zero]
    --> ⊢ (∑ x ∈ F, if x ∈ F \ F' then c.N l F {x} h else 0) = c.N l F (F \ F') h
    rw [sum_ite_mem, inter_eq_right.2 sdiff_subset, hw.1.sum_N sdiff_subset]
  have : ∑ x ∈ F, ∑ y ∈ F, (if x ∈ F' then if y ∈ F' then w F' x y h * (G x y - 1) else 0 else 0) ≤
      ∑ x ∈ F, ∑ y ∈ F, (w F x y h * (G x y - 1) + f x y + f y x) := by
    gcongr with x hx y hy
    --> x : X;  hx : x ∈ F;  y : X;  hy : y ∈ F
    --> ⊢ (if x ∈ F' then … else 0) ≤ w F x y h * (G x y - 1) + f x y + f y x
    have h0 := hw.nonneg F x y h
    --> h0 : 0 ≤ w F x y h
    have := mul_nonneg h0 (hG x y).1
    --> this : 0 ≤ w F x y h * G x y
    simp only [f, mem_sdiff, hx, hy, true_and]
    --> ⊢ … ≤ (w F x y h * (G x y - 1) + if x ∉ F' then w F x y h else 0) + if y ∉ F' then w F y x h else 0
    split_ifs with hx hy
    --> hx : x ∈ F';  hy : y ∈ F'  ⊢ w F' x y h * (G x y - 1) ≤ w F x y h * (G x y - 1) + 0 + 0
    · nlinarith [hw.anti hF hx hy h, (hG x y).2]
    --> hx : x ∈ F';  hy : y ∉ F'  ⊢ 0 ≤ w F x y h * (G x y - 1) + 0 + w F y x h
    all_goals linarith [hw.symm F x y h]
  simp only [sum_ite_irrel, sum_const_zero, sum_ite_mem, inter_eq_right.2 hF, sum_add_distrib, ← sum_comm (f := f), e] at this
  --> this : ∑ x ∈ F', ∑ x_1 ∈ F', w F' x x_1 h * (G x x_1 - 1) ≤ ∑ x ∈ F, ∑ x_1 ∈ F, w F x x_1 h * (G x x_1 - 1) + c.N l F (F \ F') h + c.N l F (F \ F') h
  change mean w (G · · - 1) F' h ≤ mean w (G · · - 1) F h + _ + _ at this
  --> this : mean w (fun x1 x2 => G x1 x2 - 1) F' h ≤ mean w (fun x1 x2 => G x1 x2 - 1) F h + c.N l F (F \ F') h + c.N l F (F \ F') h
  simp only [hw.mean_sub] at this ⊢
  --> this : mean w G F' h - c.Z l F' h * 1 ≤ mean w G F h - c.Z l F h * 1 + c.N l F (F \ F') h + c.N l F (F \ F') h
  --> ⊢ mean w G F' h - c.Z l F' h * θ ≤ mean w G F h - c.Z l F h * θ + 2 * c.N l F (F \ F') h
  nlinarith [hw.1.Z_subset hF h]

#yield
end Joint
end HR.Casc

end
end

section -- Up.Dfs



/-! The sampler has the exact law of two replicas, up to its fuel: `Sampler.Sound.smp_le`. -/

noncomputable section
namespace Up
open MeasureTheory Chance HR Casc
open Set (Icc)

theorem sibuya {a Z : ℝ} (ha : 0 ≤ a) (h0 : 0 < Z) (h1 : Z ≤ 1) : ∃ v : ℕ → ℝ, v 0 = Z ^ a ∧
    ∀ i, v i ∈ Icc 0 1 ∧ v i = Z + (1 - Z) * ((1 - a / (i + 1)) * v (i + 1)) := by
  have p (u) (hu : u ∈ Set.uIcc (0 : ℝ) 1) : 0 < 1 - (1 - Z) * u := by
    rw [Set.uIcc_of_le zero_le_one] at hu; /-> hu : u ∈ Icc 0 1 -/ nlinarith [hu.2]
  let f (i : ℕ) (u : ℝ) := u ^ i * (1 - (1 - Z) * u) ^ (-a - 1)
  have I (i) : IntervalIntegrable (f i) volume 0 1 :=
    ((continuousOn_pow i).mul (.rpow_const (by fun_prop) fun u hu => .inl (p u hu).ne')).intervalIntegrable
  have e (i : ℕ) : (i * ∫ u in 0..1, f (i - 1) u) + (a - i) * (1 - Z) * ∫ u in 0..1, f i u = (Z ^ a)⁻¹ - 0 ^ i := by
    simp only [← intervalIntegral.integral_const_mul]
    --> ⊢ (∫ (x : ℝ) in 0..1, ↑i * f (i - 1) x) + ∫ (x : ℝ) in 0..1, (a - ↑i) * (1 - Z) * f i x = (Z ^ a)⁻¹ - 0 ^ i
    rw [← intervalIntegral.integral_add ((I _).const_mul _) ((I _).const_mul _),
      intervalIntegral.integral_eq_sub_of_hasDerivAt (f := fun u => u ^ i * (1 - (1 - Z) * u) ^ (-a)) (fun u hu => ?_)
        (((I _).const_mul _).add ((I _).const_mul _))]
    --> ⊢ 1 ^ i * (1 - (1 - Z) * 1) ^ (-a) - 0 ^ i * (1 - (1 - Z) * 0) ^ (-a) = (Z ^ a)⁻¹ - 0 ^ i
    · simp [Real.rpow_neg h0.le]
    --> u : ℝ;  hu : u ∈ Set.uIcc 0 1
    --> ⊢ HasDerivAt (fun u => u ^ i * (1 - (1 - Z) * u) ^ (-a)) (↑i * f (i - 1) u + (a - ↑i) * (1 - Z) * f i u) u
    refine ((hasDerivAt_pow i u).mul (((hasDerivAt_const_mul _).const_sub 1).rpow_const (.inl (p u hu).ne'))).congr_deriv ?_
    --> ⊢ ↑i * u ^ (i - 1) * (1 - (1 - Z) * u) ^ (-a) + u ^ i * (-(1 - Z) * -a * (1 - (1 - Z) * u) ^ (-a - 1)) = ↑i * f (i - 1) u + (a - ↑i) * (1 - Z) * f i u
    rw [← div_mul_cancel₀ (_ ^ (-a)) (p u hu).ne', ← Real.rpow_sub_one (p u hu).ne']
    --> ⊢ ↑i * u ^ (i - 1) * ((1 - (1 - Z) * u) ^ (-a - 1) * (1 - (1 - Z) * u)) + … = …
    cases i <;> simp only [f, Nat.add_sub_cancel] <;> push_cast <;> ring
  have m (i) : 0 ≤ ∫ u in 0..1, f i u ∧ ∫ u in 0..1, f i u ≤ ∫ u in 0..1, f 0 u :=
    have q (u) (hu) := Real.rpow_nonneg (p u (Set.Icc_subset_uIcc hu)).le (-a - 1)
    ⟨intervalIntegral.integral_nonneg zero_le_one fun u hu => mul_nonneg (pow_nonneg hu.1 _) (q u hu),
      intervalIntegral.integral_mono_on zero_le_one (I _) (I _) fun u hu =>
        mul_le_mul_of_nonneg_right (pow_le_one₀ hu.1 hu.2) (q u hu)⟩
  have z := Real.rpow_pos_of_pos h0 a
  --> z : 0 < Z ^ a
  have e0 : 1 - Z ^ a * a * (1 - Z) * ∫ u in 0..1, f 0 u = Z ^ a := by linear_combination -Z ^ a * e 0 - mul_inv_cancel₀ z.ne'
  have k : 0 ≤ Z ^ a * a * (1 - Z) := by have := sub_nonneg.2 h1; /-> this : 0 ≤ 1 - Z -/ positivity
  refine ⟨fun i => 1 - Z ^ a * a * (1 - Z) * ∫ u in 0..1, f i u, e0, fun i =>
    ⟨⟨by linarith [mul_le_mul_of_nonneg_left (m i).2 k], sub_le_self _ (mul_nonneg k (m i).1)⟩, ?_⟩⟩
  --> i : ℕ
  --> ⊢ (fun i => 1 - Z ^ a * a * (1 - Z) * ∫ (u : ℝ) in 0..1, f i u) i = Z + (1 - Z) * ((1 - a / (↑i + 1)) * (fun i => 1 - Z ^ a * a * (1 - Z) * ∫ (u : ℝ) in 0..1, f i u) (i + 1))
  specialize e (i + 1)
  --> e : (↑(i + 1) * ∫ (u : ℝ) in 0..1, f (i + 1 - 1) u) + (a - ↑(i + 1)) * (1 - Z) * ∫ (u : ℝ) in 0..1, f (i + 1) u = (Z ^ a)⁻¹ - 0 ^ (i + 1)
  push_cast at e
  --> e : ((↑i + 1) * ∫ (u : ℝ) in 0..1, f i u) + (a - (↑i + 1)) * (1 - Z) * ∫ (u : ℝ) in 0..1, f (i + 1) u = (Z ^ a)⁻¹ - 0 ^ (i + 1)
  field_simp
  --> ⊢ (1 - …) * (↑i + 1) = Z * (↑i + 1) + (1 - Z) * (↑i + 1 - a) * (1 - Z ^ a * a * (1 - Z) * ∫ (u : ℝ) in 0..1, f (i + 1) u)
  linear_combination -Z ^ a * a * (1 - Z) * e - a * (1 - Z) * mul_inv_cancel₀ z.ne'

#yield
theorem lerp_mem {a b t : ℝ} (ha : a ∈ Icc 0 1) (hb : b ∈ Icc 0 1) (ht : t ∈ Icc 0 1) : a + t * (b - a) ∈ Icc 0 1 :=
  (convex_Icc 0 1).add_smul_sub_mem ha hb ht

#yield
theorem frac_mem {p q : ℕ} (h : p ≤ q) : (p / q : ℝ) ∈ Icc 0 1 := unitInterval.div_mem (by simp) (by simp) (by simpa)

#yield
theorem Disc.int01 {α : Type} {X : Draw → α} (h : Disc X) {f : α → ℝ} (hf : ∀ a, f a ∈ Icc 0 1) :
    Integrable (fun d => f (X d)) law := .of_mem_Icc 0 1 (h.map f).measurable.aemeasurable (.of_forall fun _ => hf _)

#yield
theorem integral_mem01 {f : Draw → ℝ} (hf : ∀ a, f a ∈ Icc 0 1) : ∫ d, f d ∂law ∈ Icc 0 1 :=
  ⟨integral_nonneg (hf · |>.1), by
    --> ⊢ ∫ (d : Draw), f d ∂law ≤ 1
    simpa using integral_mono_of_nonneg (μ := law) (.of_forall (hf · |>.1)) (integrable_const 1) (.of_forall (hf · |>.2))⟩

#yield
theorem Disc.ifte {α : Type} {X Y : Draw → α} {p : Prop} [Decidable p] (h : Disc X) (k : Disc Y) :
    Disc fun d => if p then X d else Y d := by split_ifs <;> assumption

#yield
theorem le_of_mix (p : List ℕ × ℕ → Prop) [DecidablePred p] {F G : Draw → ℝ} (hF : Integrable F law) (hG : Integrable G law)
    (h : ∀ d, ∫ e, F (mix p d e) ∂law ≤ G d) : ∫ d, F d ∂law ≤ ∫ d, G d ∂law :=
  (integral_mix p hF).trans_le (integral_mono ((law_mix p).integrable_comp_of_integrable hF).integral_prod_left hG h)

#yield
theorem integral_flip {p q : ℕ} (h : p ≤ q) (i) (f : Prop → ℝ) :
    ∫ d, f (randint d i q < p) ∂law = f False + p / q * (f True - f False) := by
  obtain rfl | hq := q.eq_zero_or_pos
  --> h : p ≤ 0  ⊢ ∫ (d : Draw), f (randint d i 0 < p) ∂law = f False + ↑p / ↑0 * (f True - f False)
  · simp [Nat.le_zero.1 h]
  --> hq : q > 0
  rw [integral_randint (f <| · < p) i hq, ← Finset.sum_range_add_sum_Ico _ h, Finset.sum_eq_card_nsmul (b := f True) (by simp +contextual),
    Finset.sum_eq_card_nsmul (b := f False) fun a ha => by simp [(Finset.mem_Ico.1 ha).1.not_gt]]
  --> ⊢ ((Finset.range p).card • f True + (Finset.Ico p q).card • f False) / ↑q = …
  simp [h]; field_simp; /-> ⊢ ↑p * f True + (↑q - ↑p) * f False = ↑q * f False + ↑p * (f True - f False) -/ ring

#yield
namespace Sampler
variable {S : Type} {V : Sampler S} {run run' : ℕ → Draw → ℕ} {next : S → ℕ → Draw → ℕ} {ε Z B : ℝ} {g g' : ℕ → ℝ} {p q j l : ℕ}

theorem disc_once (h : ∀ t, Disc (run t)) (i v) : Disc (V.once p q run · i v) :=
  .ifte (((h v).part i).bind fun r => (Disc.randint i _).map (if 0 < r ∧ r < V.F ∧ p ≤ · then r else r + V.F)) (.const v)

#yield
theorem disc_iter (h : ∀ t, Disc (run t)) (t) : ∀ i, Disc fun d => iter (V.once p q run d) t i
  | 0 => .const t
  | i + 1 => (disc_iter h t i).bind (disc_once h i)

#yield
theorem disc_loop (h : ∀ t, Disc (run t)) (t) : Disc (V.loop p q run t) := (disc_iter h t _).map (· - V.F)

#yield
theorem disc_both (h : ∀ t, Disc (run t)) (h' : ∀ t, Disc (run' t)) (t) : Disc (V.both run run' t) :=
  (((h t).part 0).bind fun r => (((h' ((r - V.F) / V.n % V.F)).part 1).map fun r' =>
    if r < V.F then r else if r' < V.F then 0 else V.F + ((r - V.F) % V.n + V.n * ((r' - V.F) % V.n))) :)

#yield
theorem disc_search (h : ∀ t, Disc (run t)) (t) : Disc (V.search j l run t) :=
  .ifte (disc_both (disc_loop h) (disc_loop h) t) (disc_loop h t)

#yield
/-- Up to its fuel, `run` succeeds with probability `Z`, and then the mean of `g` is at most `B`. -/
def Fair (V : Sampler S) (ε : ℝ) (run : ℕ → Draw → ℕ) (Z B : ℝ) (g : ℕ → ℝ) : Prop :=
  ∀ θ ∈ Icc 0 1, ∀ f : ℕ → ℝ, (∀ r, f r ∈ Icc 0 1) → f 0 = 0 → (∀ t < V.F, f t ≤ θ + ε * t) → (∀ r, f (V.F + r) ≤ g r) →
    ∀ t < V.F, ∫ d, f (run t d) ∂law ≤ θ + Z * (B - θ) + ε * t

theorem Fair.loop (h : V.Fair ε run Z B g) (hε : 0 ≤ ε) (hd : ∀ t, Disc (run t)) (hp : p ≤ q) (h0 : 0 < Z) (h1 : Z ≤ 1)
    (hB : B ∈ Icc 0 1) : V.Fair ε (V.loop p q run) (Z ^ (p / q : ℝ)) B g := by
  intro θ hθ f f1 f0 f2 f3 t ht
  --> θ : ℝ;  hθ : θ ∈ Icc 0 1;  f : ℕ → ℝ;  f1 : ∀ (r : ℕ), f r ∈ Icc 0 1;  f0 : f 0 = 0
  --> f2 : ∀ t < V.F, f t ≤ θ + ε * ↑t;  f3 : ∀ (r : ℕ), f (V.F + r) ≤ g r;  t : ℕ;  ht : t < V.F
  --> ⊢ ∫ (d : Draw), f (V.loop p q run t d) ∂law ≤ θ + Z ^ (↑p / ↑q) * (B - θ) + ε * ↑t
  obtain ⟨v, v0, hv⟩ := sibuya (frac_mem hp).1 h0 h1
  --> v : ℕ → ℝ;  v0 : v 0 = Z ^ (↑p / ↑q)
  --> hv : ∀ (i : ℕ), v i ∈ Icc 0 1 ∧ v i = Z + (1 - Z) * ((1 - ↑p / ↑q / (↑i + 1)) * v (i + 1))
  have pos (i) (r : ℕ) : 0 ≤ θ + v i * (B - θ) + ε * r := add_nonneg (lerp_mem hθ hB (hv i).1).1 (by positivity)
  let W i r := if r < V.F then min 1 (θ + v i * (B - θ) + ε * r) else f (r - V.F)
  have W1 (i r) : W i r ∈ Icc 0 1 := ite_mem.2 ⟨fun _ => by simp [pos], fun _ => f1 _⟩
  have step (i t) : ∫ d, W (i + 1) (V.once p q run d i t) ∂law ≤ W i t := by
    by_cases ht : t < V.F; swap
    --> ht : ¬t < V.F
    · simp [once, W, ht]
    --> ht : t < V.F
    have hp' : p ≤ q * (i + 1) := by nlinarith only [hp, (q * i).zero_le]
    have a1 := frac_mem hp'
    --> a1 : ↑p / ↑(q * (i + 1)) ∈ Icc 0 1
    have a2 := unitInterval.mul_mem (Icc.mem_iff_one_sub_mem.1 a1) (hv (i + 1)).1
    --> a2 : (1 - ↑p / ↑(q * (i + 1))) * v (i + 1) ∈ unitInterval
    let f' r := if 0 < r ∧ r < V.F then W (i + 1) r + p / ↑(q * (i + 1)) * (f r - W (i + 1) r) else f r
    have f1' (r) : f' r ∈ Icc 0 1 := ite_mem.2 ⟨fun _ => lerp_mem (W1 ..) (f1 _) a1, fun _ => f1 _⟩
    refine (le_min (integral_mem01 fun _ => W1 ..).2 ?_).trans (if_pos ht).ge
    --> ⊢ ∫ (d : Draw), W (i + 1) (V.once p q run d i t) ∂law ≤ θ + v i * (B - θ) + ε * ↑t
    refine (le_of_mix (isNum i) ((disc_once hd i t).int01 (W1 _)) (((hd t).part i).int01 f1') fun d => ?_).trans ?_
    --> d : Draw
    --> ⊢ ∫ (e : Draw), W (i + 1) (V.once p q run (mix (isNum i) d e) i t) ∂law ≤ f' (run t (part d i))
    · simp only [once, ht, if_true, part_isNum, randint_isNum, f', ← and_assoc]
      --> ⊢ ∫ (e : Draw), W (i + 1) (if (0 < run t (part d i) ∧ run t (part d i) < V.F) ∧ p ≤ randint e i (q * (i + 1)) then run t (part d i) else run t (part d i) + V.F) ∂law ≤ if 0 < run t (part d i) ∧ run t (part d i) < V.F then W (i + 1) (run t (part d i)) + ↑p / ↑(q * (i + 1)) * (f (run t (part d i)) - W (i + 1) (run t (part d i))) else f (run t (part d i))
      generalize run t _ = r
      --> r : ℕ
      --> ⊢ ∫ (e : Draw), W (i + 1) (if (0 < r ∧ r < V.F) ∧ p ≤ randint e i (q * (i + 1)) then r else r + V.F) ∂law ≤ if 0 < r ∧ r < V.F then W (i + 1) r + ↑p / ↑(q * (i + 1)) * (f r - W (i + 1) r) else f r
      by_cases c : 0 < r ∧ r < V.F
      --> c : 0 < r ∧ r < V.F
      · have := integral_flip hp' i fun b => open Classical in W (i + 1) (if ¬b then r else r + V.F)
        --> this : ∫ (d : Draw), W (i + 1) (if ¬randint d i (q * (i + 1)) < p then r else r + V.F) ∂law = W (i + 1) (if ¬False then r else r + V.F) + ↑p / ↑(q * (i + 1)) * (W (i + 1) (if ¬True then r else r + V.F) - W (i + 1) (if ¬False then r else r + V.F))
        simpa [c, W] using this.le
      --> c : ¬(0 < r ∧ r < V.F)
      · simp [c, W]
    --> ⊢ ∫ (d : Draw), f' (run t (part d i)) ∂law ≤ θ + v i * (B - θ) + ε * ↑t
    rw [integral_part ((hd t).map f').measurable]
    --> ⊢ ∫ (d : Draw), f' (run t d) ∂law ≤ θ + v i * (B - θ) + ε * ↑t
    refine (h _ (lerp_mem hθ hB a2) f' f1' f0 (fun r hr => ?_) (by simpa [f'] using f3) t ht).trans_eq ?_
    --> r : ℕ;  hr : r < V.F  ⊢ f' r ≤ θ + (1 - ↑p / ↑(q * (i + 1))) * v (i + 1) * (B - θ) + ε * ↑r
    · obtain rfl | r0 := r.eq_zero_or_pos
      --> hr : 0 < V.F  ⊢ f' 0 ≤ θ + (1 - ↑p / ↑(q * (i + 1))) * v (i + 1) * (B - θ) + ε * ↑0
      · exact f0.trans_le (add_nonneg (lerp_mem hθ hB a2).1 (by positivity))
      --> r0 : r > 0
      have : W (i + 1) r ≤ _ := (if_pos hr).trans_le (min_le_right ..)
      --> this : W (i + 1) r ≤ θ + v (i + 1) * (B - θ) + ε * ↑r
      simp only [f', r0, hr, and_self, if_true]
      --> ⊢ W (i + 1) r + ↑p / ↑(q * (i + 1)) * (f r - W (i + 1) r) ≤ …
      linarith [mul_le_mul_of_nonneg_left (f2 r hr) a1.1, mul_le_mul_of_nonneg_left this (sub_nonneg.2 a1.2)]
    --> ⊢ θ + (1 - ↑p / ↑(q * (i + 1))) * v (i + 1) * (B - θ) + Z * (B - (θ + (1 - ↑p / ↑(q * (i + 1))) * v (i + 1) * (B - θ))) + ε * ↑t = θ + v i * (B - θ) + ε * ↑t
    · rw [(hv i).2, div_div]; push_cast; /-> ⊢ θ + (1 - ↑p / (↑q * (↑i + 1))) * v (i + 1) * (B - θ) + Z * (B - (θ + (1 - ↑p / (↑q * (↑i + 1))) * v (i + 1) * (B - θ))) + ε * ↑t = θ + (Z + (1 - Z) * ((1 - ↑p / (↑q * (↑i + 1))) * v (i + 1))) * (B - θ) + ε * ↑t -/ ring
  have (i : ℕ) : ∫ d, W i (iter (V.once p q run d) t i) ∂law ≤ θ + v 0 * (B - θ) + ε * t := by
    induction i with
    --> ⊢ ∫ (d : Draw), W 0 (iter (V.once p q run d) t 0) ∂law ≤ θ + v 0 * (B - θ) + ε * ↑t
    | zero => simp [iter, W, ht]
    | succ i ih =>
      --> ih : ∫ (d : Draw), W i (iter (V.once p q run d) t i) ∂law ≤ θ + v 0 * (B - θ) + ε * ↑t
      --> ⊢ ∫ (d : Draw), W (i + 1) (iter (V.once p q run d) t (i + 1)) ∂law ≤ θ + v 0 * (B - θ) + ε * ↑t
      refine (le_of_mix (fun k => inPart i k ∨ isNum i k) ((disc_iter hd ..).int01 (W1 _)) ((disc_iter hd ..).int01 (W1 _))
        fun d => le_of_eq_of_le (congrArg _ (funext fun e => ?_)) (step ..)).trans ih
      --> d e : Draw
      --> ⊢ W (i + 1) (iter (V.once p q run (mix (fun k => inPart i k ∨ isNum i k) d e)) t (i + 1)) = W (i + 1) (V.once p q run e i (iter (V.once p q run d) t i))
      have e1 (j) : V.once p q run (mix (fun k => inPart i k ∨ isNum i k) d e) j = V.once p q run (if j = i then e else d) j := by
        unfold once part; split_ifs with c <;> simp [randint, uniform, mix, c]
      generalize mix (fun k => inPart i k ∨ isNum i k) d e = d' at e1
      --> d' : Draw;  e1 : ∀ (j : ℕ), V.once p q run d' j = V.once p q run (if j = i then e else d) j
      --> ⊢ W (i + 1) (iter (V.once p q run d') t (i + 1)) = W (i + 1) (V.once p q run e i (iter (V.once p q run d) t i))
      have e2 (j) (hj : j ≤ i) : iter (V.once p q run d') t j = iter (V.once p q run d) t j := by
        induction j with
        --> hj : 0 ≤ i  ⊢ iter (V.once p q run d') t 0 = iter (V.once p q run d) t 0
        | zero => rfl
        --> ih : j ≤ i → iter (V.once p q run d') t j = iter (V.once p q run d) t j;  hj : j + 1 ≤ i
        --> ⊢ iter (V.once p q run d') t (j + 1) = iter (V.once p q run d) t (j + 1)
        | succ j ih => rw [iter, e1, if_neg (by omega), ih (by omega), iter]
      rw [iter, e1, if_pos rfl, e2 i le_rfl]
  refine (integral_mono ((disc_loop hd t).int01 f1) ((disc_iter hd ..).int01 (W1 _)) fun d => ?_).trans (v0 ▸ this V.L)
  --> d : Draw  ⊢ f (V.loop p q run t d) ≤ W V.L (iter (V.once p q run d) t V.L)
  simp only [Sampler.loop, W]
  --> ⊢ f (iter (V.once p q run d) t V.L - V.F) ≤ if iter (V.once p q run d) t V.L < V.F then min 1 (θ + v V.L * (B - θ) + ε * ↑(iter (V.once p q run d) t V.L)) else f (iter (V.once p q run d) t V.L - V.F)
  split_ifs with c
  --> c : iter (V.once p q run d) t V.L < V.F
  --> ⊢ f (iter (V.once p q run d) t V.L - V.F) ≤ min 1 (θ + v V.L * (B - θ) + ε * ↑(iter (V.once p q run d) t V.L))
  exacts [by simp [Nat.sub_eq_zero_of_le c.le, f0, pos], le_rfl]

#yield
/-- The payoff of a position together with the fuel left. -/
def pay (V : Sampler S) (ε : ℝ) (b : ℕ → ℝ) (r : ℕ) : ℝ := b (r % V.n) + ε * ↑(r / V.n)

theorem Fair.sure (h : V.Fair ε run 1 B g) (hε : 0 ≤ ε) (h1 : ∀ r, g' r ∈ Icc 0 1) (h2 : ∀ r, g' r ≤ g r) {t} (ht : t < V.F) :
    ∫ d, (if run t d < V.F then 0 else g' (run t d - V.F)) ∂law ≤ B + ε * t := by
  simpa using h 0 (by simp) (fun r => if r < V.F then 0 else g' (r - V.F)) (fun r => ite_mem.2 ⟨by simp, fun _ => h1 _⟩)
    (if_pos (by omega)) (fun t h => by simp [h]; positivity) (by simpa) t ht

#yield
theorem Fair.both {b : ℕ → ℝ} {G : ℕ → ℕ → ℝ} (h : V.Fair ε run Z B (V.pay ε b))
    (h' : ∀ x, V.Fair ε run' 1 (b x) (V.pay ε (G x))) (hε : 0 ≤ ε) (hd : ∀ t, Disc (run t)) (hd' : ∀ t, Disc (run' t))
    (hG : ∀ x y, g (x + V.n * y) ≤ G x y) : V.Fair ε (V.both run run') Z B g := by
  intro θ hθ f f1 f0 f2 f3 t ht
  --> θ : ℝ;  hθ : θ ∈ Icc 0 1;  f : ℕ → ℝ;  f1 : ∀ (r : ℕ), f r ∈ Icc 0 1;  f0 : f 0 = 0
  --> f2 : ∀ t < V.F, f t ≤ θ + ε * ↑t;  f3 : ∀ (r : ℕ), f (V.F + r) ≤ g r;  t : ℕ;  ht : t < V.F
  --> ⊢ ∫ (d : Draw), f (V.both run run' t d) ∂law ≤ θ + Z * (B - θ) + ε * ↑t
  let K r r' := if r < V.F then f r else if r' < V.F then 0 else f (V.F + ((r - V.F) % V.n + V.n * ((r' - V.F) % V.n)))
  let f' r := ∫ e, K r (run' ((r - V.F) / V.n % V.F) e) ∂law
  have f1' (r) : f' r ∈ Icc 0 1 := integral_mem01 fun _ => ite_mem.2 ⟨fun _ => f1 _, fun _ => ite_mem.2 ⟨by simp, fun _ => f1 _⟩⟩
  have F0 := t.zero_le.trans_lt ht
  --> F0 : 0 < V.F
  grw [← h θ hθ f' f1' (by simp [f', K, F0, f0]) (by simpa +contextual [f', K] using f2) (fun r => ?_) t ht,
    ← integral_part ((hd t).map f').measurable 0]
  --> ⊢ ∫ (d : Draw), f (V.both run run' t d) ∂law ≤ ∫ (d : Draw), f' (run t (part d 0)) ∂law
  · refine le_of_mix (inPart 1) ((disc_both hd hd' t).int01 f1) (((hd t).part 0).int01 f1') fun d => ?_
    --> d : Draw  ⊢ ∫ (e : Draw), f (V.both run run' t (mix (inPart 1) d e)) ∂law ≤ f' (run t (part d 0))
    refine le_of_le_of_eq ?_ (integral_part ((hd' _).map (K _)).measurable 1)
    --> ⊢ … ≤ ∫ (d_1 : Draw), K (run t (part d 0)) (run' ((run t (part d 0) - V.F) / V.n % V.F) (part d_1 1)) ∂law
    simp [Sampler.both, K, apply_ite f, f0]
  --> r : ℕ  ⊢ f' (V.F + r) ≤ V.pay ε b r
  simp only [f', K, Nat.add_sub_cancel_left, (V.F.le_add_right r).not_gt, if_false]
  --> ⊢ ∫ (e : Draw), if run' (r / V.n % V.F) e < V.F then 0 else f (V.F + (r % V.n + V.n * ((run' (r / V.n % V.F) e - V.F) % V.n))) ∂law ≤ V.pay ε b r
  refine ((h' (r % V.n)).sure hε (g' := fun y => f (V.F + (r % V.n + V.n * (y % V.n)))) (fun _ => f1 _)
    (fun y => ((f3 _).trans (hG ..)).trans (le_add_of_nonneg_right (by positivity))) (Nat.mod_lt _ F0)).trans ?_
  --> ⊢ b (r % V.n) + ε * ↑(r / V.n % V.F) ≤ V.pay ε b r
  grw [pay, Nat.mod_le _ V.F]

#yield
variable {ι : Type} [Fintype ι] {c : Casc (Fin V.n) ι} {lam : Fin V.n → ℝ} {Rep : ℕ → S → Finset (Fin V.n) → (Fin V.n → ℝ) → Prop}

namespace Sound
variable (H : V.Sound c lam Rep ε) {w : Law (Fin V.n)} {s : S} {F : Finset (Fin V.n)} {h : Fin V.n → ℝ}
include H

theorem lev (h0 : 0 < l) (k : l ≤ c.k) : c.At l := ⟨H.1, k, H.m1.trans_le <| by
  --> ⊢ c.m 1 ≤ c.m l
  induction l, h0 using Nat.le_induction with
  --> k : Nat.succ 0 ≤ c.k  ⊢ c.m 1 ≤ c.m (Nat.succ 0)
  | base => rfl
  --> hmn✝ : Nat.succ 0 ≤ l;  ih : l ≤ c.k → c.m 1 ≤ c.m l;  k : l + 1 ≤ c.k  ⊢ c.m 1 ≤ c.m (l + 1)
  | succ l _ ih => exact (ih (by omega)).trans (H.1.mono l k)⟩

#yield
theorem le_one (h0 : 0 < l) (k : l ≤ c.k) (r : Rep l s F h) : F.Nonempty ∧ c.Z l F h ≤ 1 :=
  have ⟨_, _, M, _⟩ := H.sound 0; M.le_one l s F h h0 k r

#yield
theorem disc_trial (hd : ∀ s t, Disc (next s t)) (l s t) : Disc (V.trial l next s t) :=
  have ⟨_, _, M, _⟩ := H.sound t
  .ifte (.const 0) (((M.disc_step l s).part 0).bind fun o => (Disc.randint 0 o.U).bind fun r =>
    ((hd o.s (t - V.cost t l)).part 1).map fun v => if o.U < o.A then 0 else if r < o.A then v else t - V.cost t l :)

#yield
theorem disc_coin (i s t) : Disc (V.coin j i s t) := by
  induction i generalizing s t with
  | zero =>
    --> ⊢ Disc (V.coin j 0 s t)
    have ⟨_, _, M, _⟩ := H.sound t
    --> w✝¹ w✝ : ℕ → ℝ;  M : (V.M t).Sound c lam Rep w✝¹ w✝
    --> right✝ : t < V.F → ∀ l ≤ c.k, w✝ l ≤ ε * ↑(V.cost t l)
    exact .ifte (.const 0) ((M.disc_leaf s).map fun x => if x = 0 then t - V.cost t V.k else V.F + (x - 1 + V.n * (t - V.cost t V.k)))
  --> ih : ∀ (s : S) (t : ℕ), Disc (V.coin j i s t)  ⊢ Disc (V.coin j (i + 1) s t)
  | succ i ih => exact H.disc_trial (fun s => disc_search (ih s)) ..

#yield
theorem disc_smp (j) : Disc (V.smp j) :=
  have ⟨_, _, M, _⟩ := H.sound (V.F - 1)
  (M.disc_root.part 0).bind fun o => Disc.ifte (p := o.U < o.A) (.const 0) ((disc_search (H.disc_coin _ o.s) _).part 1)

#yield
theorem trial (hw : c.Joint (l + 1) w) (h0 : 0 < l) {G : Fin V.n → Fin V.n → ℝ} (hG : ∀ x y, G x y ∈ Icc 0 1)
    (hd : ∀ s t, Disc (next s t)) (r : Rep l s F h)
    (hn : ∀ s F h, Rep (l + 1) s F h → V.Fair ε (next s) (c.Z (l + 1) F h ^ c.a l) (mean w G F h / c.Z (l + 1) F h) g) :
    V.Fair ε (V.trial l next s) (c.Z l F h) (mean (c.back l w) G F h / c.Z l F h) g := by
  intro θ hθ f f1 f0 f2 f3 t ht
  --> θ : ℝ;  hθ : θ ∈ Icc 0 1;  f : ℕ → ℝ;  f1 : ∀ (r : ℕ), f r ∈ Icc 0 1;  f0 : f 0 = 0
  --> f2 : ∀ t < V.F, f t ≤ θ + ε * ↑t;  f3 : ∀ (r : ℕ), f (V.F + r) ≤ g r;  t : ℕ;  ht : t < V.F
  --> ⊢ ∫ (d : Draw), f (V.trial l next s t d) ∂law ≤ θ + c.Z l F h * (mean (c.back l w) G F h / c.Z l F h - θ) + ε * ↑t
  have k : l < c.k := hw.1.2
  have hl := H.lev h0 k.le
  --> hl : c.At l
  have ⟨hF, Z1⟩ := H.le_one h0 k.le r
  --> hF : F.Nonempty;  Z1 : c.Z l F h ≤ 1
  have hε := H.nonneg
  --> hε : 0 ≤ ε
  by_cases ct : t ≤ V.cost t l
  --> ct : t ≤ V.cost t l
  · simp only [Sampler.trial, ct, if_true, f0, integral_zero]
    --> ⊢ 0 ≤ θ + c.Z l F h * (mean (c.back l w) G F h / c.Z l F h - θ) + ε * ↑t
    exact add_nonneg (lerp_mem hθ ((hw.back hl).mean_mem hG hF h) ⟨Z_nonneg .., Z1⟩).1 (by positivity)
  --> ct : ¬t ≤ V.cost t l
  obtain ⟨_, e, M, he⟩ := H.sound t
  --> e : ℕ → ℝ;  M : (V.M t).Sound c lam Rep w✝ e;  he : t < V.F → ∀ l ≤ c.k, e l ≤ ε * ↑(V.cost t l)
  obtain ⟨F', sub, hF', st⟩ := M.step l s F h h0 k r
  --> F' : Finset (Fin V.n);  sub : F' ⊆ F;  hF' : F'.Nonempty
  obtain ⟨t', et⟩ : ∃ t', t - V.cost t l = t' := ⟨_, rfl⟩
  have ht' : t' < V.F := by omega
  have p0 : 0 ≤ ε * t' := by positivity
  let u s := max 0 (∫ d, f (next s t' d) ∂law - ε * t')
  have u1 (s) : u s ∈ Icc 0 1 := ⟨le_max_left .., max_le zero_le_one ((sub_le_self _ p0).trans (integral_mem01 fun _ => f1 _).2)⟩
  let K (o : Out S) := θ + if o.U < o.A then -θ else o.A / o.U * (u o.s - θ)
  have iK : Integrable (fun d => K ((V.M t).step l s d)) law := (M.disc_step l s).int01 fun o => by
    --> o : Out S  ⊢ K o ∈ Icc 0 1
    unfold K; split_ifs with c
    --> H : V.Sound c✝ lam Rep ε;  hw : c✝.Joint (l + 1) w
    --> hn : ∀ (s : S) (F : Finset (Fin V.n)) (h : Fin V.n → ℝ), Rep (l + 1) s F h → V.Fair ε (next s) (c✝.Z (l + 1) F h ^ c✝.a l) (mean w G F h / c✝.Z (l + 1) F h) g
    --> k : l < c✝.k;  hl : c✝.At l;  Z1 : c✝.Z l F h ≤ 1;  M : (V.M t).Sound c✝ lam Rep w✝ e
    --> he : t < V.F → ∀ l ≤ c✝.k, e l ≤ ε * ↑(V.cost t l);  c : o.U < o.A  ⊢ θ + -θ ∈ Icc 0 1
    exacts [by simp, lerp_mem hθ (u1 _) (frac_mem (not_lt.1 c))]
  have iK' := (law_part 0).integrable_comp_of_integrable (iK.fun_add (integrable_const (ε * t')))
  --> iK' : Integrable ((fun i => K ((V.M t).step l s i) + ε * ↑t') ∘ fun x => part x 0) law
  have eG (h) : c.Z (l + 1) F' h ^ (c.a l - 1) * mean w (G · · - θ) F' h =
      c.Z (l + 1) F' h ^ c.a l * (mean w G F' h / c.Z (l + 1) F' h - θ) := by
    have := hw.1.Z_pos hF' h
    --> this : 0 < c.Z (l + 1) F' h
    rw [hw.mean_sub, ← hl.Zpow_mul k]; /-> ⊢ c.Z (l + 1) F' h ^ (c.a l - 1) * (mean w G F' h - c.Z (l + 1) F' h * θ) = c.Z (l + 1) F' h ^ (c.a l - 1) * c.Z (l + 1) F' h * … -/ field_simp
  specialize st θ hθ (fun h => c.Z (l + 1) F' h ^ (c.a l - 1) * mean w (G · · - θ) F' h) (u · - θ)
    (.mul (by fun_prop) (hw.mean_meas ..)) (hl.tilt_homog k (hw.mean_homog _ _) F')
    (fun h => by
      --> r : Rep l s F h✝;  Z1 : c.Z l F h✝ ≤ 1
      --> ⊢ -θ * c.Z (l + 1) F' h ^ c.a l ≤ c.Z (l + 1) F' h ^ (c.a l - 1) * mean w (fun x1 x2 => G x1 x2 - θ) F' h ∧ c.Z (l + 1) F' h ^ (c.a l - 1) * mean w (fun x1 x2 => G x1 x2 - θ) F' h ≤ c.Z (l + 1) F' h ^ c.a l
      have := hw.mean_mem hG hF' h
      --> this : mean w G F' h / c.Z (l + 1) F' h ∈ Icc 0 1
      have z : 0 ≤ c.Z (l + 1) F' h ^ c.a l := Zpow_nonneg
      rw [eG]; /-> ⊢ -θ * c.Z (l + 1) F' h ^ c.a l ≤ c.Z (l + 1) F' h ^ c.a l * (mean w G F' h / c.Z (l + 1) F' h - θ) ∧ c.Z (l + 1) F' h ^ c.a l * (mean w G F' h / c.Z (l + 1) F' h - θ) ≤ c.Z (l + 1) F' h ^ c.a l -/ constructor <;> nlinarith only [this.1, this.2, hθ.1, z])
    (hw.mean_ana (hl.a_pos k).le (hl.a_le k) (fun _ _ => Real.dist_le_of_mem_Icc_01 (hG ..) hθ) hF')
    (fun s => Real.dist_le_of_mem_Icc_01 (u1 s) hθ) fun s h r => by
      --> r✝ : Rep l s✝ F h✝;  Z1 : c.Z l F h✝ ≤ 1;  iK : Integrable (fun d => K ((V.M t).step l s✝ d)) law
      --> iK' : Integrable ((fun i => K ((V.M t).step l s✝ i) + ε * ↑t') ∘ fun x => part x 0) law
      --> r : Rep (l + 1) s F' h
      --> ⊢ u s - θ ≤ c.Z (l + 1) F' h ^ (c.a l - 1) * mean w (fun x1 x2 => G x1 x2 - θ) F' h
      rw [eG, sub_le_iff_le_add']
      --> ⊢ u s ≤ θ + c.Z (l + 1) F' h ^ c.a l * (mean w G F' h / c.Z (l + 1) F' h - θ)
      exact max_le (lerp_mem hθ (hw.mean_mem hG hF' h) ⟨Zpow_nonneg, Real.rpow_le_one (Z_nonneg ..)
        (H.le_one l.succ_pos k r).2 (hl.a_pos k).le⟩).1 (sub_le_iff_le_add.2 (hn s F' h r θ hθ f f1 f0 f2 f3 t' ht'))
  --> st : ∫ (d : Draw), let o := (V.M t).step l s d; if o.U < o.A then -θ else ↑o.A / ↑o.U * (u o.s - θ) ∂law + 2 * c.N l F (F \ F') h ≤ ∫ (z : ι → ℝ), c.Z (l + 1) F' (h + field (c.ψ l) z) ^ (c.a l - 1) * mean w (fun x1 x2 => G x1 x2 - θ) F' (h + field (c.ψ l) z) ∂gauss ι + e l
  have e1 := integral_sub iK (integrable_const θ)
  --> e1 : ∫ (a : Draw), K ((V.M t).step l s a) - θ ∂law = ∫ (a : Draw), K ((V.M t).step l s a) ∂law - ∫ (a : Draw), θ ∂law
  conv_lhs at e1 => simp only [K, add_sub_cancel_left]
  --> e1 : ∫ (a : Draw), if ((V.M t).step l s a).U < ((V.M t).step l s a).A then -θ else ↑((V.M t).step l s a).A / ↑((V.M t).step l s a).U * (u ((V.M t).step l s a).s - θ) ∂law = …
  rw [← hw.mean_back hl, e1] at st
  --> st : ∫ (a : Draw), K ((V.M t).step l s a) ∂law - ∫ (a : Draw), θ ∂law + 2 * c.N l F (F \ F') h ≤ mean (c.back l w) (fun x1 x2 => G x1 x2 - θ) F' h + e l
  refine (le_of_mix (isNum 0) (G := _) (F := fun d => ∫ e, f (V.trial l next s t (mix (inPart 1) d e)) ∂law)
    ((law_mix _).integrable_comp_of_integrable ((H.disc_trial hd ..).int01 f1)).integral_prod_left iK' fun d => ?_).trans ?_
    |>.trans_eq' (integral_mix _ ((H.disc_trial hd ..).int01 f1)).symm
  --> d : Draw
  --> ⊢ ∫ (e : Draw), ∫ (e_1 : Draw), f (V.trial l next s t (mix (inPart 1) (mix (isNum 0) d e) e_1)) ∂law ∂law ≤ ((fun i => K ((V.M t).step l s i) + ε * ↑t') ∘ fun x => part x 0) d
  · simp only [Sampler.trial, ct, et, part_inPart, part_isNum, randint_inPart, randint_isNum, if_true, if_false, zero_ne_one,
      Function.comp, K]
    generalize (V.M t).step l s _ = o
    --> o : Out S
    --> ⊢ ∫ (e : Draw), ∫ (e_1 : Draw), f (if o.U < o.A then 0 else if randint e 0 o.U < o.A then next o.s t' (part e_1 1) else t') ∂law ∂law ≤ (θ + if o.U < o.A then -θ else ↑o.A / ↑o.U * (u o.s - θ)) + ε * ↑t'
    by_cases c : o.U < o.A
    --> H : V.Sound c✝ lam Rep ε;  hw : c✝.Joint (l + 1) w
    --> hn : ∀ (s : S) (F : Finset (Fin V.n)) (h : Fin V.n → ℝ), Rep (l + 1) s F h → V.Fair ε (next s) (c✝.Z (l + 1) F h ^ c✝.a l) (mean w G F h / c✝.Z (l + 1) F h) g
    --> k : l < c✝.k;  hl : c✝.At l;  Z1 : c✝.Z l F h ≤ 1;  M : (V.M t).Sound c✝ lam Rep w✝ e
    --> he : t < V.F → ∀ l ≤ c✝.k, e l ≤ ε * ↑(V.cost t l)
    --> st : … + 2 * c✝.N l F (F \ F') h ≤ mean (c✝.back l w) (fun x1 x2 => G x1 x2 - θ) F' h + e l
    --> eG : ∀ (h : Fin V.n → ℝ), c✝.Z (l + 1) F' h ^ (c✝.a l - 1) * … = c✝.Z (l + 1) F' h ^ c✝.a l * (mean w G F' h / c✝.Z (l + 1) F' h - θ)
    --> c : o.U < o.A
    · simp [c, f0, p0]
    --> H : V.Sound c✝ lam Rep ε;  hw : c✝.Joint (l + 1) w
    --> hn : ∀ (s : S) (F : Finset (Fin V.n)) (h : Fin V.n → ℝ), Rep (l + 1) s F h → V.Fair ε (next s) (c✝.Z (l + 1) F h ^ c✝.a l) (mean w G F h / c✝.Z (l + 1) F h) g
    --> k : l < c✝.k;  hl : c✝.At l;  Z1 : c✝.Z l F h ≤ 1;  M : (V.M t).Sound c✝ lam Rep w✝ e
    --> he : t < V.F → ∀ l ≤ c✝.k, e l ≤ ε * ↑(V.cost t l)
    --> st : … + 2 * c✝.N l F (F \ F') h ≤ mean (c✝.back l w) (fun x1 x2 => G x1 x2 - θ) F' h + e l
    --> eG : ∀ (h : Fin V.n → ℝ), c✝.Z (l + 1) F' h ^ (c✝.a l - 1) * … = c✝.Z (l + 1) F' h ^ c✝.a l * (mean w G F' h / c✝.Z (l + 1) F' h - θ)
    --> c : ¬o.U < o.A
    have := integral_flip (not_lt.1 c) 0 fun b => open Classical in ∫ e, f (if b then next o.s t' (part e 1) else t') ∂law
    --> this : ∫ (d : Draw), ∫ (e : Draw), f (if randint d 0 o.U < o.A then next o.s t' (part e 1) else t') ∂law ∂law = ∫ (e : Draw), f (if False then next o.s t' (part e 1) else t') ∂law + ↑o.A / ↑o.U * (∫ (e : Draw), f (if True then next o.s t' (part e 1) else t') ∂law - ∫ (e : Draw), f (if False then next o.s t' (part e 1) else t') ∂law)
    simp only [c, if_false, if_true, integral_const, probReal_univ, one_smul, integral_part ((hd o.s t').map f).measurable] at this ⊢
    --> this : … = f t' + ↑o.A / ↑o.U * (∫ (d : Draw), f (next o.s t' d) ∂law - f t')
    --> ⊢ ∫ (e : Draw), ∫ (e_1 : Draw), f (if randint e 0 o.U < o.A then next o.s t' (part e_1 1) else t') ∂law ∂law ≤ θ + ↑o.A / ↑o.U * (u o.s - θ) + ε * ↑t'
    refine le_of_eq_of_le (.trans (by congr!) this) ?_
    --> ⊢ f t' + ↑o.A / ↑o.U * (∫ (d : Draw), f (next o.s t' d) ∂law - f t') ≤ θ + ↑o.A / ↑o.U * (u o.s - θ) + ε * ↑t'
    have a := frac_mem (not_lt.1 c)
    --> a : ↑o.A / ↑o.U ∈ Icc 0 1
    linarith [mul_le_mul_of_nonneg_left (f2 t' ht') (sub_nonneg.2 a.2), mul_le_mul_of_nonneg_left (c := u o.s) (le_max_right ..) a.1]
  --> ⊢ ∫ (d : Draw), ((fun i => K ((V.M t).step l s i) + ε * ↑t') ∘ fun x => part x 0) d ∂law ≤ …
  have := (hw.back hl).prune hG hθ.2 sub h
  --> this : mean (c.back l w) (fun x1 x2 => G x1 x2 - θ) F' h ≤ mean (c.back l w) (fun x1 x2 => G x1 x2 - θ) F h + 2 * c.N l F (F \ F') h
  rw [(hw.back hl).mean_sub (F := F)] at this
  --> this : … ≤ mean (c.back l w) G F h - c.Z l F h * θ + 2 * c.N l F (F \ F') h
  rw [Function.comp_def, integral_comp (law_part 0) (iK.fun_add (integrable_const _)).1, integral_add iK (integrable_const _), mul_sub,
    mul_div_cancel₀ _ (hl.Z_pos hF h).ne', ← et, Nat.cast_sub (le_of_not_ge ct)]
  --> ⊢ ∫ (a : Draw), K ((V.M t).step l s a) ∂law + ∫ (a : Draw), ε * (↑t - ↑(V.cost t l)) ∂law ≤ θ + (mean (c.back l w) G F h - c.Z l F h * θ) + ε * ↑t
  simp only [integral_const, probReal_univ, one_smul] at st ⊢
  --> st : … - θ + 2 * c.N l F (F \ F') h ≤ …  ⊢ … + ε * (↑t - ↑(V.cost t l)) ≤ …
  linarith [he ht l k.le]

#yield
theorem last (k : 0 < c.k) {G : ℕ → ℝ} (hG : ∀ x, G x ∈ Icc 0 1) (r : Rep c.k s F h) :
    V.Fair ε (V.last s) (c.Z c.k F h) (mean (c.same c.k) (fun x _ => G x) F h / c.Z c.k F h) (V.pay ε G) := by
  intro θ hθ f f1 f0 f2 f3 t ht
  --> θ : ℝ;  hθ : θ ∈ Icc 0 1;  f : ℕ → ℝ;  f1 : ∀ (r : ℕ), f r ∈ Icc 0 1;  f0 : f 0 = 0
  --> f2 : ∀ t < V.F, f t ≤ θ + ε * ↑t;  f3 : ∀ (r : ℕ), f (V.F + r) ≤ V.pay ε G r;  t : ℕ;  ht : t < V.F
  --> ⊢ ∫ (d : Draw), f (V.last s t d) ∂law ≤ θ + c.Z c.k F h * (… / c.Z c.k F h - θ) + ε * ↑t
  have hl := H.lev k le_rfl
  --> hl : c.At c.k
  have ⟨hF, Z1⟩ := H.le_one k le_rfl r
  --> hF : F.Nonempty;  Z1 : c.Z c.k F h ≤ 1
  have hε := H.nonneg
  --> hε : 0 ≤ ε
  by_cases ct : t ≤ V.cost t c.k <;> simp only [Sampler.last, H.k, ct, if_true, if_false, f0, integral_zero]
  --> ct : t ≤ V.cost t c.k
  --> ⊢ 0 ≤ θ + c.Z c.k F h * (mean (c.same c.k) (fun x x_1 => G ↑x) F h / c.Z c.k F h - θ) + ε * ↑t
  · exact add_nonneg (lerp_mem hθ (hl.same.mean_mem (fun _ _ => hG _) hF h) ⟨Z_nonneg .., Z1⟩).1 (by positivity)
  --> ct : ¬t ≤ V.cost t c.k
  --> ⊢ ∫ (d : Draw), f (if (V.M t).leaf s d = 0 then t - V.cost t c.k else V.F + ((V.M t).leaf s d - 1 + V.n * (t - V.cost t c.k))) ∂law ≤ …
  obtain ⟨_, e, M, he⟩ := H.sound t
  --> e : ℕ → ℝ;  M : (V.M t).Sound c lam Rep w✝ e;  he : t < V.F → ∀ l ≤ c.k, e l ≤ ε * ↑(V.cost t l)
  have et : (t : ℝ) = ↑(t - V.cost t c.k) + V.cost t c.k := by norm_cast; /-> ⊢ t = t - V.cost t c.k + V.cost t c.k -/ omega
  have ht' : t - V.cost t c.k < V.F := by omega
  generalize t - _ = t' at et ht' ⊢
  --> t' : ℕ;  et : ↑t = ↑t' + ↑(V.cost t c.k);  ht' : t' < V.F
  --> ⊢ ∫ (d : Draw), f (if (V.M t).leaf s d = 0 then t' else V.F + ((V.M t).leaf s d - 1 + V.n * t')) ∂law ≤ …
  let u v := if v = 0 then 0 else G (v - 1) - θ
  have u1 (v) : |u v| ≤ 1 := by cases v; /-> ⊢ |u 0| ≤ 1 -/ exacts [by simp [u], Real.dist_le_of_mem_Icc_01 (hG _) hθ]
  have i := ((M.disc_leaf s).map u).integrable fun _ => u1 _
  --> i : Integrable (fun d => u ((V.M t).leaf s d)) law
  refine (integral_mono_of_nonneg (.of_forall fun _ => (f1 _).1) (i.fun_add (integrable_const (θ + ε * t')))
    (.of_forall fun d => ?_)).trans ?_
  --> d : Draw
  --> ⊢ (fun x => f (if (V.M t).leaf s x = 0 then t' else V.F + ((V.M t).leaf s x - 1 + V.n * t'))) d ≤ (fun i => u ((V.M t).leaf s i) + (θ + ε * ↑t')) d
  · have := M.leaf_le s d
    --> this : (V.M t).leaf s d ≤ V.n
    dsimp only [u]
    --> ⊢ f (if (V.M t).leaf s d = 0 then t' else V.F + ((V.M t).leaf s d - 1 + V.n * t')) ≤ (if (V.M t).leaf s d = 0 then 0 else G ((V.M t).leaf s d - 1) - θ) + (θ + ε * ↑t')
    generalize (V.M t).leaf s d = v at this
    --> v : ℕ;  this : v ≤ V.n
    --> ⊢ f (if v = 0 then t' else V.F + (v - 1 + V.n * t')) ≤ (if v = 0 then 0 else G (v - 1) - θ) + (θ + ε * ↑t')
    split_ifs with v0
    --> v0 : v = 0  ⊢ f t' ≤ 0 + (θ + ε * ↑t')
    · simpa using f2 t' ht'
    --> v0 : ¬v = 0  ⊢ f (V.F + (v - 1 + V.n * t')) ≤ G (v - 1) - θ + (θ + ε * ↑t')
    · have : v - 1 < V.n := by omega
      exact (f3 _).trans (by simp [pay, Nat.mod_eq_of_lt this, Nat.add_mul_div_left _ _ this.pos, Nat.div_eq_of_lt this, ← add_assoc])
  --> ⊢ ∫ (a : Draw), u ((V.M t).leaf s a) + (θ + ε * ↑t') ∂law ≤ …
  grw [integral_add i (integrable_const _), M.leaf s F h r u rfl u1, he ht _ le_rfl, mul_sub, mul_div_cancel₀ _ (hl.Z_pos hF h).ne',
    ← hl.same.mean_sub, mean_same, et]
  --> ⊢ ∑ x ∈ F, Real.exp (c.m c.k * h x) * u (↑x + 1) + ε * ↑(V.cost t c.k) + ∫ (a : Draw), θ + ε * ↑t' ∂law ≤ θ + ∑ x ∈ F, c.N c.k F {x} h * (G ↑x - θ) + ε * (↑t' + ↑(V.cost t c.k))
  simp [u, N_ge, Z_ge]; /-> ⊢ ∑ x ∈ F, Real.exp (c.m c.k * h x) * (G ↑x - θ) + ε * ↑(V.cost t c.k) + (θ + ε * ↑t') ≤ θ + ∑ x ∈ F, Real.exp (c.m c.k * h x) * (G ↑x - θ) + ε * (↑t' + ↑(V.cost t c.k)) -/ linarith

#yield
theorem loop (hw : c.Joint (l + 1) w) {G : Fin V.n → Fin V.n → ℝ} (hG : ∀ x y, G x y ∈ Icc 0 1) (r : Rep (l + 1) s F h) {i}
    (hf : V.Fair ε (V.coin j i s) (c.Z (l + 1) F h) (mean w G F h / c.Z (l + 1) F h) g) :
    V.Fair ε (V.loop (if l = 0 then 0 else 256) (V.R l) (V.coin j i s)) (c.Z (l + 1) F h ^ c.a l) (mean w G F h / c.Z (l + 1) F h) g ∧
      V.Fair ε (V.loop 0 (V.R l) (V.coin j i s)) 1 (mean w G F h / c.Z (l + 1) F h) g := by
  have k : l < c.k := hw.1.2
  have ⟨hF, Z1⟩ := H.le_one l.succ_pos k r
  --> hF : F.Nonempty;  Z1 : c.Z l.succ F h ≤ 1
  have L {p q} (hp : p ≤ q) := hf.loop H.nonneg (H.disc_coin i s) hp (hw.1.Z_pos hF h) Z1 (hw.mean_mem hG hF h)
  --> L : ∀ {p q : ℕ}, p ≤ q → V.Fair ε (V.loop p q (V.coin j i s)) (c.Z (l + 1) F h ^ (↑p / ↑q)) (mean w G F h / c.Z (l + 1) F h) g
  refine ⟨?_, by simpa using L (Nat.zero_le _)⟩
  --> ⊢ V.Fair ε (V.loop (if l = 0 then 0 else 256) (V.R l) (V.coin j i s)) (c.Z (l + 1) F h ^ c.a l) (mean w G F h / c.Z (l + 1) F h) g
  obtain rfl | h0 := l.eq_zero_or_pos
  --> hw : c.Joint (0 + 1) w;  r : Rep (0 + 1) s F h
  --> hf : V.Fair ε (V.coin j i s) (c.Z (0 + 1) F h) (mean w G F h / c.Z (0 + 1) F h) g;  k : 0 < c.k
  --> Z1 : c.Z (Nat.succ 0) F h ≤ 1
  --> L : ∀ {p q : ℕ}, p ≤ q → V.Fair ε (V.loop p q (V.coin j i s)) (c.Z (0 + 1) F h ^ (↑p / ↑q)) (mean w G F h / c.Z (0 + 1) F h) g
  --> ⊢ V.Fair ε (V.loop (if 0 = 0 then 0 else 256) (V.R 0) (V.coin j i s)) (c.Z (0 + 1) F h ^ c.a 0) (mean w G F h / c.Z (0 + 1) F h) g
  · simpa [Casc.a, H.m0] using L (Nat.zero_le _)
  --> h0 : l > 0
  have a0 := (H.lev h0 k.le).a_pos k
  --> a0 : 0 < c.a l
  have a1 := (H.lev h0 k.le).a_le k
  --> a1 : c.a l ≤ 1
  rw [H.a l h0 k] at a0 a1 ⊢
  --> a0 : 0 < 256 / ↑(V.R l);  a1 : 256 / ↑(V.R l) ≤ 1
  --> ⊢ V.Fair ε … (c.Z (l + 1) F h ^ (256 / ↑(V.R l))) (mean w G F h / c.Z (l + 1) F h) g
  rw [div_le_one (by simpa using a0)] at a1
  --> a1 : 256 ≤ ↑(V.R l)
  simpa [h0.ne'] using L (p := 256) (mod_cast a1)

#yield
theorem coin_lt (k : l < c.k) : V.coin j (c.k - l) s = V.trial l (fun s => V.search j l (V.coin j (c.k - (l + 1)) s)) s := by
  funext t d
  --> t : ℕ;  d : Draw
  --> ⊢ V.coin j (c.k - l) s t d = V.trial l (fun s => V.search j l (V.coin j (c.k - (l + 1)) s)) s t d
  rw [show c.k - l = c.k - (l + 1) + 1 by omega, coin, H.k, show c.k - (c.k - (l + 1) + 1) = l by omega]

#yield
theorem single {G : ℕ → ℝ} (hG : ∀ x, G x ∈ Icc 0 1) (hl : c.At l) (hj : j < l) (r : Rep l s F h) :
    V.Fair ε (V.coin j (c.k - l) s) (c.Z l F h) (mean (c.same l) (fun x _ => G x) F h / c.Z l F h) (V.pay ε G) := by
  induction hl generalizing s F h with
  --> hl✝ : c.At c.k;  hj : j < c.k;  r : Rep c.k s F h
  --> ⊢ V.Fair ε (V.coin j (c.k - c.k) s) (c.Z c.k F h) (mean (c.same c.k) (fun x x_1 => G ↑x) F h / c.Z c.k F h) (V.pay ε G)
  | base => rw [Nat.sub_self]; /-> ⊢ V.Fair ε (V.coin j 0 s) (c.Z c.k F h) (mean (c.same c.k) (fun x x_1 => G ↑x) F h / c.Z c.k F h) (V.pay ε G) -/ exact H.last hj.pos hG r
  | step l hl k ih =>
    --> k : l < c.k
    --> ih : ∀ {s : S} {F : Finset (Fin V.n)} {h : Fin V.n → ℝ}, j < l + 1 → Rep (l + 1) s F h → V.Fair ε (V.coin j (c.k - (l + 1)) s) (c.Z (l + 1) F h) (mean (c.same (l + 1)) (fun x x_1 => G ↑x) F h / c.Z (l + 1) F h) (V.pay ε G)
    rw [H.coin_lt k, ← back_same k]
    --> ⊢ V.Fair ε (V.trial l (fun s => V.search j l (V.coin j (c.k - (l + 1)) s)) s) (c.Z l F h) (mean (c.back l (c.same (l + 1))) (fun x x_1 => G ↑x) F h / c.Z l F h) (V.pay ε G)
    refine H.trial (hl.succ k).same hj.pos (fun _ _ => hG _) (fun s => disc_search (H.disc_coin _ s)) r fun s F h r => ?_
    --> r✝ : Rep l s✝ F✝ h✝;  r : Rep (l + 1) s F h
    --> ⊢ V.Fair ε (V.search j l (V.coin j (c.k - (l + 1)) s)) (c.Z (l + 1) F h ^ c.a l) (mean (c.same (l + 1)) (fun x x_1 => G ↑x) F h / c.Z (l + 1) F h) (V.pay ε G)
    simp +unfoldPartialApp only [search, hj.ne', if_false]
    --> ⊢ V.Fair ε (fun t d => V.loop (if l = 0 then 0 else 256) (V.R l) (V.coin j (c.k - (l + 1)) s) t d) (c.Z (l + 1) F h ^ c.a l) … (V.pay ε G)
    exact (H.loop (hl.succ k).same (fun _ _ => hG _) r (ih (by omega) r)).1

#yield
theorem double [Nonempty (Fin V.n)] (hg : ∀ r, g r ∈ Icc 0 1) (k : j < c.k) (hj : l ≤ j) : ∃ w, c.Joint (l + 1) w ∧
    (∀ x y h, w .univ x y h = c.Z (l + 1) .univ h * c.Ex (l + 1) (j + 1) (fun h => c.M (j + 1) h x * c.M (j + 1) h y) h) ∧
    ∀ s F h, Rep (l + 1) s F h → V.Fair ε (V.search j l (V.coin j (c.k - (l + 1)) s)) (c.Z (l + 1) F h ^ c.a l)
      (mean w (fun x y => g (x + V.n * y)) F h / c.Z (l + 1) F h) g := by
  induction hj using Nat.decreasingInduction with
  | self =>
    --> ⊢ ∃ w, c.Joint (j + 1) w ∧ (∀ (x y : Fin V.n) (h : Fin V.n → ℝ), w Finset.univ x y h = c.Z (j + 1) Finset.univ h * c.Ex (j + 1) (j + 1) … h) ∧ ∀ (s : S) (F : Finset (Fin V.n)) (h : Fin V.n → ℝ), Rep (j + 1) s F h → V.Fair ε (V.search j j (V.coin j (c.k - (j + 1)) s)) (c.Z (j + 1) F h ^ c.a j) (… / c.Z (j + 1) F h) g
    have hl := H.lev j.succ_pos k
    --> hl : c.At j.succ
    refine ⟨_, hl.apart, fun x y h => ?_, fun s F h r => ?_⟩
    --> x y : Fin V.n;  h : Fin V.n → ℝ  ⊢ c.apart j.succ Finset.univ x y h = …
    · have := hl.Z_pos Finset.univ_nonempty h
      --> this : 0 < c.Z j.succ Finset.univ h
      simp only [apart, hl.N_univ, Ex_self]; /-> ⊢ c.Z j.succ Finset.univ h * c.M j.succ h x * (c.Z j.succ Finset.univ h * c.M j.succ h y) / c.Z j.succ Finset.univ h = c.Z (j + 1) Finset.univ h * (c.M (j + 1) h x * c.M (j + 1) h y) -/ field_simp
    --> s : S;  F : Finset (Fin V.n);  h : Fin V.n → ℝ;  r : Rep (j + 1) s F h
    --> ⊢ V.Fair ε … (c.Z (j + 1) F h ^ c.a j) (mean (c.apart j.succ) (fun x y => g (↑x + V.n * ↑y)) F h / c.Z (j + 1) F h) g
    have L {G : ℕ → ℝ} (hG : ∀ x, G x ∈ Icc 0 1) := H.loop hl.same (fun x _ => hG x) r (H.single hG hl j.lt_succ_self r)
    --> L : ∀ {G : ℕ → ℝ}, (∀ (x : ℕ), G x ∈ Icc 0 1) → V.Fair ε (V.loop (if j = 0 then 0 else 256) (V.R j) (V.coin j (c.k - (j + 1)) s)) (c.Z (j + 1) F h ^ c.a j) (mean (c.same j.succ) (fun x x_1 => G ↑x) F h / c.Z (j + 1) F h) (V.pay ε G) ∧ V.Fair ε (V.loop 0 (V.R j) (V.coin j (c.k - (j + 1)) s)) 1 (mean (c.same j.succ) (fun x x_1 => G ↑x) F h / c.Z (j + 1) F h) (V.pay ε G)
    have := Fair.both (L fun x => hl.same.mean_mem (fun y _ => hg (x + V.n * y)) (H.le_one j.succ_pos k r).1 h).1
      (fun x => (L fun y => hg (x + V.n * y)).2) H.nonneg (disc_loop (H.disc_coin _ s)) (disc_loop (H.disc_coin _ s)) fun _ _ => le_rfl
    --> this : V.Fair ε (V.both (V.loop (if j = 0 then 0 else 256) (V.R j) (V.coin j (c.k - (j + 1)) s)) (V.loop 0 (V.R j) (V.coin j (c.k - (j + 1)) s))) (c.Z (j + 1) F h ^ c.a j) (mean (c.same j.succ) (fun x x_1 => mean (c.same j.succ) (fun y x_2 => g (↑x + V.n * ↑y)) F h / c.Z j.succ F h) F h / c.Z (j + 1) F h) g
    simp +unfoldPartialApp only [search, if_true]
    --> ⊢ V.Fair ε (fun t d => V.both (V.loop (if j = 0 then 0 else 256) (V.R j) (V.coin j (c.k - (j + 1)) s)) (V.loop 0 (V.R j) (V.coin j (c.k - (j + 1)) s)) t d) (c.Z (j + 1) F h ^ c.a j) … g
    convert this using 2
    --> ⊢ … = mean (c.same j.succ) (fun x x_1 => mean (c.same j.succ) (fun y x_2 => g (↑x + V.n * ↑y)) F h / c.Z j.succ F h) F h
    simp only [mean_same, Finset.sum_div, Finset.mul_sum]
    --> ⊢ … = ∑ x ∈ F, ∑ i ∈ F, c.N j.succ F {x} h * (c.N j.succ F {i} h * g (↑x + V.n * ↑i) / c.Z j.succ F h)
    exact Finset.sum_congr rfl fun _ _ => Finset.sum_congr rfl fun _ _ => by unfold apart; /-> x✝³ : Fin V.n;  x✝² : x✝³ ∈ F;  x✝¹ : Fin V.n;  x✝ : x✝¹ ∈ F  ⊢ c.N j.succ F {x✝³} h * c.N j.succ F {x✝¹} h / c.Z j.succ F h * (fun x y => g (↑x + V.n * ↑y)) x✝³ x✝¹ = c.N j.succ F {x✝³} h * (c.N j.succ F {x✝¹} h * g (↑x✝³ + V.n * ↑x✝¹) / c.Z j.succ F h) -/ ring
  | of_succ l hj ih =>
    --> hj : l < j
    obtain ⟨w, hw, e, ih⟩ := ih
    --> w : Law (Fin V.n);  hw : c.Joint (l + 1 + 1) w
    --> e : ∀ (x y : Fin V.n) (h : Fin V.n → ℝ), w Finset.univ x y h = c.Z (l + 1 + 1) Finset.univ h * c.Ex (l + 1 + 1) (j + 1) (fun h => c.M (j + 1) h x * c.M (j + 1) h y) h
    --> ih : ∀ (s : S) (F : Finset (Fin V.n)) (h : Fin V.n → ℝ), Rep (l + 1 + 1) s F h → V.Fair ε (V.search j (l + 1) (V.coin j (c.k - (l + 1 + 1)) s)) (c.Z (l + 1 + 1) F h ^ c.a (l + 1)) (mean w (fun x y => g (↑x + V.n * ↑y)) F h / c.Z (l + 1 + 1) F h) g
    have hl := H.lev l.succ_pos (by omega)
    --> hl : c.At l.succ
    refine ⟨_, hw.back hl, fun x y h => ?_, fun s F h r => ?_⟩
    --> x y : Fin V.n;  h : Fin V.n → ℝ  ⊢ c.back (l + 1) w Finset.univ x y h = …
    · rw [Ex_lt (by omega)]; /-> ⊢ c.back (l + 1) w Finset.univ x y h = c.Z (l + 1) Finset.univ h * c.T (l + 1) (c.Ex (l + 1 + 1) (j + 1) fun h => c.M (j + 1) h x * c.M (j + 1) h y) h -/ exact hl.tilt_univ hw.1.2 (e x y) h
    --> s : S;  F : Finset (Fin V.n);  h : Fin V.n → ℝ;  r : Rep (l + 1) s F h
    --> ⊢ V.Fair ε … (c.Z (l + 1) F h ^ c.a l) (mean (c.back (l + 1) w) (fun x y => g (↑x + V.n * ↑y)) F h / c.Z (l + 1) F h) g
    simp +unfoldPartialApp only [search, hj.ne, if_false]
    --> ⊢ V.Fair ε (fun t d => V.loop (if l = 0 then 0 else 256) (V.R l) (V.coin j (c.k - (l + 1)) s) t d) (c.Z (l + 1) F h ^ c.a l) … g
    refine (H.loop (hw.back hl) (fun _ _ => hg _) r ?_).1
    --> ⊢ V.Fair ε (V.coin j (c.k - (l + 1)) s) (c.Z (l + 1) F h) (mean (c.back (l + 1) w) (fun x x_1 => g (↑x + V.n * ↑x_1)) F h / c.Z (l + 1) F h) g
    rw [H.coin_lt hw.1.2]
    --> ⊢ V.Fair ε (V.trial (l + 1) (fun s => V.search j (l + 1) (V.coin j (c.k - (l + 1 + 1)) s)) s) (c.Z (l + 1) F h) … g
    exact H.trial hw l.succ_pos (fun _ _ => hg _) (fun s => disc_search (H.disc_coin _ s)) r ih

#yield
theorem smp_le' [Nonempty (Fin V.n)] (hg : ∀ r, g r ∈ Icc 0 1) (k : j < c.k) :
    ∫ d, (if V.smp j d < V.F then 0 else g (V.smp j d - V.F)) ∂law ≤ ∑ x, ∑ y, c.P lam j x y * g (x + V.n * y) + ε * V.F := by
  classical
  obtain ⟨w, hw, ew, hf⟩ := H.double hg k j.zero_le
  --> w : Law (Fin V.n);  hw : c.Joint (0 + 1) w
  --> ew : ∀ (x y : Fin V.n) (h : Fin V.n → ℝ), w Finset.univ x y h = c.Z (0 + 1) Finset.univ h * c.Ex (0 + 1) (j + 1) (fun h => c.M (j + 1) h x * c.M (j + 1) h y) h
  --> hf : ∀ (s : S) (F : Finset (Fin V.n)) (h : Fin V.n → ℝ), Rep (0 + 1) s F h → V.Fair ε (V.search j 0 (V.coin j (c.k - (0 + 1)) s)) (c.Z (0 + 1) F h ^ c.a 0) (mean w (fun x y => g (↑x + V.n * ↑y)) F h / c.Z (0 + 1) F h) g
  obtain ⟨_, e, M, he⟩ := H.sound (V.F - 1)
  --> e : ℕ → ℝ;  M : (V.M (V.F - 1)).Sound c lam Rep w✝ e
  --> he : V.F - 1 < V.F → ∀ l ≤ c.k, e l ≤ ε * ↑(V.cost (V.F - 1) l)
  have hε := H.nonneg
  --> hε : 0 ≤ ε
  have hc := H.cost
  --> hc : V.cost (V.F - 1) 0 < V.F
  obtain ⟨t, et⟩ : ∃ t, V.F - 1 - V.cost (V.F - 1) 0 = t := ⟨_, rfl⟩
  let f r := if r < V.F then 0 else g (r - V.F)
  have f1 (r) : f r ∈ Icc 0 1 := ite_mem.2 ⟨by simp, fun _ => hg _⟩
  let B h := mean w (fun x y => g (x + V.n * y)) .univ h / c.Z (0 + 1) .univ h
  have B1 (h) : B h ∈ Icc 0 1 := hw.mean_mem (fun _ _ => hg _) Finset.univ_nonempty h
  have mg (x y) := H.1.mg_Ex ((H.1.mg_M (j + 1) x).mul (H.1.mg_M (j + 1) y)) (0 + 1) (j + 1)
  --> mg : ∀ (x y : Fin V.n), MG (c.Ex (0 + 1) (j + 1) fun h => c.M (j + 1) h x * c.M (j + 1) h y)
  have eB : B = fun h => ∑ x, ∑ y, c.Ex (0 + 1) (j + 1) (fun h => c.M (j + 1) h x * c.M (j + 1) h y) h * g (x + V.n * y) := by
    simp only [B, mean, ew, mul_assoc, ← Finset.mul_sum, mul_div_cancel_left₀ _ (hw.1.Z_pos Finset.univ_nonempty _).ne']
  have e1 : ∫ z, B (lam + field (c.ψ 0) z) ∂gauss ι = ∑ x, ∑ y, c.P lam j x y * g (x + V.n * y) := by
    have E := H.1.isEx_T k.pos lam
    --> E : IsEx fun x => c.T 0 x lam
    refine .trans (b := c.T 0 B lam) (by simp [T, W, H.m0]) ?_
    --> ⊢ c.T 0 B lam = ∑ x, ∑ y, c.P lam j x y * g (↑x + V.n * ↑y)
    simp (disch := fun_prop) only [eB, E.sum, E.mul_const, P, Ex_lt j.succ_pos]
  let u (o : Out S) := if o.U < o.A then 0 else max 0 (∫ d, f (V.search j 0 (V.coin j (c.k - 1) o.s) t d) ∂law - ε * t)
  have p0 : 0 ≤ ε * t := by positivity
  have u1 (o) : u o ∈ Icc 0 1 :=
    ite_mem.2 ⟨by simp, fun _ => ⟨le_max_left .., max_le zero_le_one ((sub_le_self _ p0).trans (integral_mem01 fun _ => f1 _).2)⟩⟩
  have a {x : ℝ} (h : x ∈ Icc 0 1) : |x| ≤ 1 := (abs_of_nonneg h.1).trans_le h.2
  have r := M.root B u ((hw.mean_meas ..).div (by fun_prop)) (a <| B1 ·)
    (fun v s h => (hw.mean_ana le_rfl zero_le_one (fun x y => a (hg (x + V.n * y))) Finset.univ_nonempty v s h).mono
      (by simp [B, Real.rpow_neg_one, div_eq_inv_mul]) (by norm_num)) (a <| u1 ·) fun o h r => by
      --> o : Out S;  h : Fin V.n → ℝ;  r : o.A ≤ o.U → ∃ b ≤ w✝ o.U, Rep 1 o.s Finset.univ fun x => h x - b
      --> ⊢ u o ≤ B h
      unfold u; split_ifs with n; /-> n : o.U < o.A  ⊢ 0 ≤ B h -/ · exact (B1 _).1
      --> n : ¬o.U < o.A
      --> ⊢ max 0 (∫ (d : Draw), f (V.search j 0 (V.coin j (c.k - 1) o.s) t d) ∂law - ε * ↑t) ≤ B h
      obtain ⟨b, -, r⟩ := r (not_lt.1 n)
      --> b : ℝ;  r : Rep 1 o.s Finset.univ fun x => h x - b
      refine max_le (B1 _).1 <| sub_le_iff_le_add.2 <|
        (Fair.sure (B := B _) (by simpa [Casc.a, H.m0] using hf _ _ _ r) hε hg (fun _ => le_rfl) (by omega)).trans ?_
      --> ⊢ (B fun x => h x - b) + ε * ↑t ≤ B h + ε * ↑t
      simp only [B, sub_eq_add_neg, hw.mean_homog _ _ _ (-b), hw.1.Z_homog _ _ (-b), mul_div_mul_left _ _ (Real.exp_ne_zero _)]; /-> ⊢ mean w (fun x y => g (↑x + V.n * ↑y)) Finset.univ h / c.Z (0 + 1) Finset.univ h + ε * ↑t ≤ mean w (fun x y => g (↑x + V.n * ↑y)) Finset.univ h / c.Z (0 + 1) Finset.univ h + ε * ↑t -/ rfl
  --> r : ∫ (d : Draw), u ((V.M (V.F - 1)).root d) ∂law ≤ ∫ (z : ι → ℝ), B (lam + field (c.ψ 0) z) ∂gauss ι + e 0
  have i := (M.disc_root.int01 u1).fun_add (integrable_const (ε * t))
  --> i : Integrable (fun i => u ((V.M (V.F - 1)).root i) + ε * ↑t) law
  refine (le_of_mix (inPart 1) ((H.disc_smp j).int01 f1) ((law_part 0).integrable_comp_of_integrable i)
    fun d => ?_).trans ((integral_comp (law_part 0) i.1).trans_le ?_)
  --> d : Draw
  --> ⊢ ∫ (e : Draw), f (V.smp j (mix (inPart 1) d e)) ∂law ≤ ((fun i => u ((V.M (V.F - 1)).root i) + ε * ↑t) ∘ fun x => part x 0) d
  · simp only [Function.comp, smp, part_inPart, if_true, zero_ne_one, if_false, et, u, H.k]
    --> ⊢ ∫ (e : Draw), f (if ((V.M (V.F - 1)).root (part d 0)).U < ((V.M (V.F - 1)).root (part d 0)).A then 0 else V.search j 0 (V.coin j (c.k - 1) ((V.M (V.F - 1)).root (part d 0)).s) t (part e 1)) ∂law ≤ (if ((V.M (V.F - 1)).root (part d 0)).U < ((V.M (V.F - 1)).root (part d 0)).A then 0 else max 0 (∫ (d_1 : Draw), f (V.search j 0 (V.coin j (c.k - 1) ((V.M (V.F - 1)).root (part d 0)).s) t d_1) ∂law - ε * ↑t)) + ε * ↑t
    split_ifs
    --> h✝ : ((V.M (V.F - 1)).root (part d 0)).U < ((V.M (V.F - 1)).root (part d 0)).A
    --> ⊢ ∫ (e : Draw), f 0 ∂law ≤ 0 + ε * ↑t
    · simpa [f, hc.pos]
    --> h✝ : ¬((V.M (V.F - 1)).root (part d 0)).U < ((V.M (V.F - 1)).root (part d 0)).A
    --> ⊢ ∫ (e : Draw), f (V.search j 0 … t (part e 1)) ∂law ≤ … + ε * ↑t
    grw [integral_part ((disc_search (H.disc_coin _ _) t).map f).measurable, ← le_max_right, sub_add_cancel]
  --> ⊢ ∫ (y : Draw), u ((V.M (V.F - 1)).root y) + ε * ↑t ∂law ≤ …
  grw [integral_add (M.disc_root.int01 u1) (integrable_const _), r, e1, integral_const, probReal_univ, one_smul, he (by omega) 0 k.pos.le, add_assoc, ← mul_add]
  --> ⊢ … + ε * (↑(V.cost (V.F - 1) 0) + ↑t) ≤ ∑ x, ∑ y, c.P lam j x y * g (↑x + V.n * ↑y) + ε * ↑V.F
  gcongr; norm_cast; /-> ⊢ V.cost (V.F - 1) 0 + t ≤ V.F -/ omega

#yield
/-- The sampler has the law `P j`, up to `ε * F` and the FAILs. -/
theorem smp_le (hn : 0 < V.n) (k : j < c.k) {G : ℕ → ℕ → ℝ} (hG : ∀ x y, G x y ∈ Icc 0 1) :
    ∫ d, (if V.smp j d < V.F then 0 else G ((V.smp j d - V.F) % V.n) ((V.smp j d - V.F) / V.n)) ∂law ≤
      ∑ x, ∑ y, c.P lam j x y * G x y + ε * V.F := by
  have := Fin.pos_iff_nonempty.1 hn
  --> this : Nonempty (Fin V.n)
  simpa [Nat.mod_eq_of_lt, Nat.add_mul_div_left _ _ hn, Nat.div_eq_of_lt] using H.smp_le' (fun r => hG (r % V.n) (r / V.n)) k

#yield
end Sound
end Sampler
end Up

end
end

section -- Up.Value



/-! The value estimator is bounded and biased upwards, so a betting test bounds `Phi 0`. -/

noncomputable section
namespace Up
open Finset Chance MeasureTheory HR Real
set_option maxHeartbeats 400000

theorem div_le_ceil (a b : ℕ) : (a / b : ℝ) ≤ (a / b + 1 : ℕ) := by
  obtain ⟨f, h, e⟩ := cast_div a b; push_cast [e]; linarith [h.2]

#yield
theorem Disc.bind' {α β : Type} {f : Draw → α} (h : Disc f) {k : α → Draw → β} (hk : ∀ e, Disc (k (f e))) : Disc fun d => k (f d) d := by
  classical simpa [hk] using h.bind (k := fun a => if Disc (k a) then k a else k (f 0)) fun a => by split_ifs <;> simp [*]

#yield
theorem exp_penalised {x0 L x : ℕ} {t : ℝ} (l : (x - x0) / 2 ^ 15 < L) (t0 : 0 ≤ t) (ht : t * (2 ^ 15 * (L + 1)) ≤ 1) :
    exp (t * (x0 - penalised x0 L x)) ≤ 1 + t * (x0 - x) := by
  have k : t * (2 ^ 15 * (L - (x - x0) / 2 ^ 15) + (x - x0) + 1 : ℕ) ≤ 1 := by grw [← ht]; gcongr; norm_cast; /-> ⊢ 2 ^ 15 * (L - (x - x0) / 2 ^ 15) + (x - x0) + 1 ≤ 2 ^ 15 * (L + 1) -/ omega
  grw [penalised, Nat.cast_add, ← div_le_ceil, Nat.cast_mul, ← div_le_ceil]
  --> ⊢ rexp (t * (↑x0 - (↑x + ↑(x - x0 + (x0 - x)) * (↑(x - x0 + (x0 - x)) / ↑(2 ^ 16)) / ↑(L - (x - x0) / 2 ^ 15)))) ≤ 1 + t * (↑x0 - ↑x)
  replace l := Nat.cast_pos (α := ℝ).2 (Nat.sub_pos_of_lt l)
  --> l : 0 < ↑(L - (x - x0) / 2 ^ 15)
  push_cast at k
  --> k : t * (32768 * ↑(L - (x - x0) / 32768) + ↑(x - x0) + 1) ≤ 1
  generalize ((L - _ : ℕ) : ℝ) = M at *
  --> M : ℝ;  l : 0 < M;  k : t * (32768 * M + ↑(x - x0) + 1) ≤ 1
  --> ⊢ rexp (t * (↑x0 - (↑x + ↑(x - x0 + (x0 - x)) * (↑(x - x0 + (x0 - x)) / ↑(2 ^ 16)) / M))) ≤ 1 + t * (↑x0 - ↑x)
  obtain ⟨D, rfl⟩ | ⟨D, rfl⟩ := (le_total x x0).imp Nat.le.dest Nat.le.dest <;> norm_num at k ⊢
  --> D : ℕ;  k : t * (32768 * M + 1) ≤ 1  ⊢ rexp (t * (↑D - ↑D * (↑D / 65536) / M)) ≤ 1 + t * ↑D
  · rw [← le_log_iff_exp_le (by positivity)]
    --> ⊢ t * (↑D - ↑D * (↑D / 65536) / M) ≤ log (1 + t * ↑D)
    grw [← le_log_one_add_of_nonneg (by positivity)]
    --> ⊢ t * (↑D - ↑D * (↑D / 65536) / M) ≤ 2 * (t * ↑D) / (t * ↑D + 2)
    field_simp
    --> ⊢ t * ↑D * (65536 * M - ↑D) * (t * ↑D + 2) ≤ t * ↑D * 65536 * M * 2
    linear_combination 2 * t * D ^ 2 * k + (by positivity : 0 ≤ t ^ 2 * D ^ 2 * (D + 2))
  --> D : ℕ;  k : t * (32768 * M + ↑D + 1) ≤ 1
  --> ⊢ rexp (t * (↑x0 - (↑x0 + ↑D + ↑D * (↑D / 65536) / M))) + t * ↑D ≤ 1
  · have p : 0 < 1 + -(t * D) := by obtain rfl | _ := t0.eq_or_lt <;> nlinarith
    rw [← le_add_neg_iff_add_le, ← le_log_iff_exp_le p]
    --> ⊢ t * (↑x0 - (↑x0 + ↑D + ↑D * (↑D / 65536) / M)) ≤ log (1 + -(t * ↑D))
    grw [← sinh_le_self_iff.2 (log_nonpos p.le (by simp; positivity)), sinh_log p]
    --> ⊢ t * (↑x0 - (↑x0 + ↑D + ↑D * (↑D / 65536) / M)) ≤ (1 + -(t * ↑D) - (1 + -(t * ↑D))⁻¹) / 2
    field_simp
    --> ⊢ t * (↑x0 * 65536 * M - ((↑x0 + ↑D) * 65536 * M + ↑D ^ 2)) * (1 + -(t * ↑D)) * 2 ≤ 65536 * M * ((1 + -(t * ↑D)) ^ 2 - 1)
    linear_combination 2 * t * D ^ 2 * k + (by positivity : 0 ≤ t ^ 2 * D ^ 2 * 2)

#yield
namespace Pays
variable {R : ℕ} {f g : Draw → ℕ} {v w : ℝ}

theorem mono (h : Pays R f v) (k : w ≤ v) : Pays R f w := ⟨h.1, h.2, k.trans h.3⟩

#yield
theorem zero (h : Disc f) (k : ∀ d, f d ≤ R) : Pays R f 0 := ⟨h, k, by positivity⟩

#yield
theorem int (h : Pays R f v) : Integrable (fun d => (f d : ℝ)) law := (h.1.map _).integrable (C := R) (by simpa using h.2)

#yield
theorem const {x : ℕ} (h : x ≤ R) (k : v ≤ x) : Pays R (fun _ => x) v := ⟨.const _, fun _ => h, by simpa⟩

#yield
theorem ite {p : Prop} [Decidable p] (h : p → Pays R f v) (k : ¬p → Pays R g v) : Pays R (fun d => if p then f d else g d) v := by
  split_ifs with c; /-> c : p  ⊢ Pays R (fun d => f d) v -/ exacts [h c, k c]

#yield
theorem num {F : ℕ → Draw → ℕ} {v : ℕ → ℝ} {J} (i) (J0 : 0 < J) (h : ∀ j, Pays R (F j) (v j))
    (e : ∀ j d e, F j (mix (isNum i) d e) = F j d) : Pays R (fun d => F (randint d i J) d) ((∑ j ∈ range J, v j) / J) := by
  have z := zero ((Disc.randint i J).bind (h · |>.1)) fun _ => (h _).2 _
  --> z : Pays R (fun d => F (randint d i J) d) 0
  refine ⟨z.1, z.2, ?_⟩
  --> ⊢ (∑ j ∈ range J, v j) / ↑J ≤ ∫ (d : Draw), ↑(F (randint d i J) d) ∂law
  simp only [integral_mix (isNum i) z.int, e, randint_isNum, if_true, fun d => integral_randint (F · d) i J0]
  --> ⊢ (∑ j ∈ range J, v j) / ↑J ≤ ∫ (d : Draw), (∑ v ∈ range J, ↑(F v d)) / ↑J ∂law
  rw [integral_div, integral_finsetSum _ fun j _ => (h j).int]
  --> ⊢ (∑ j ∈ range J, v j) / ↑J ≤ (∑ i ∈ range J, ∫ (a : Draw), ↑(F i a) ∂law) / ↑J
  gcongr; /-> j : ℕ;  a✝ : j ∈ range J  ⊢ v j ≤ ∫ (a : Draw), ↑(F j a) ∂law -/ exact (h _).3

#yield
theorem part {α : Type} {X : Draw → α} {K : α → Draw → ℕ} {v : Draw → ℝ} (hX : Disc X) (hv : Integrable v law)
    (h : ∀ e, Pays R (K (X e)) (v e)) (e : ∀ a d e, K a (mix (inPart 0) d e) = K a d) :
    Pays R (fun d => K (X (part d 0)) d) (∫ e, v e ∂law) := by
  have z := zero ((hX.part 0).bind' fun _ => (h _).1) fun _ => (h _).2 _
  --> z : Pays R (fun d => K (X (Chance.part d 0)) d) 0
  have I := (law_mix (inPart 0)).integrable_comp_of_integrable z.int
  --> I : Integrable ((fun d => ↑(K (X (Chance.part d 0)) d)) ∘ fun x => mix (inPart 0) x.1 x.2) (law.prod law)
  refine ⟨z.1, z.2, ?_⟩
  --> ⊢ ∫ (e : Draw), v e ∂law ≤ ∫ (d : Draw), ↑(K (X (Chance.part d 0)) d) ∂law
  rw [integral_mix (inPart 0) z.int, integral_integral_swap (by exact I), ← integral_comp (law_part 0) hv.1]
  --> ⊢ ∫ (x : Draw), v (Chance.part x 0) ∂law ≤ ∫ (y : Draw), ∫ (x : Draw), ↑(K (X (Chance.part (mix (inPart 0) x y) 0)) (mix (inPart 0) x y)) ∂law ∂law
  exact integral_mono ((law_part 0).integrable_comp_of_integrable hv) I.integral_prod_right fun d => by simpa [e] using (h _).3

#yield
theorem bounds {A Φ b rate : ℝ} {L N : ℕ} (h : Pays R f (A * Φ + b)) (x0) (hL : (R - x0) / 2 ^ 15 < L) (r0 : 0 < rate)
    (hr : rate * (2 ^ 15 * (L + 1)) ≤ N * A) : Bounds rate Φ (fun _ => True) fun d =>
      ((∑ i ∈ range N, penalised x0 L (f (Chance.part d i)) : ℕ) - N * b) / (N * A) := by
  have p : 0 < N * A := hr.trans_lt' (by positivity)
  obtain ⟨t, t0, rfl⟩ : ∃ t > 0, t * (N * A) = rate := ⟨_, div_pos r0 p, div_mul_cancel₀ _ p.ne'⟩
  --> ⊢ Bounds (t * (↑N * A)) Φ (fun x => True) …
  have k (d) := @exp_penalised x0 L (f d) t (by grw [h.2, hL]) t0.le (by nlinarith)
  --> k : ∀ (d : Draw), rexp (t * (↑x0 - ↑(penalised x0 L (f d)))) ≤ 1 + t * (↑x0 - ↑(f d))
  let F d := exp (t * (A * Φ + b - x0)) * (1 + t * (x0 - f d))
  have m : Measurable fun d => ENNReal.ofReal (F d) := by have := h.1.measurable; /-> this : Measurable f -/ fun_prop
  have I := ((integrable_const (x0 : ℝ)).sub' h.int).const_mul t
  --> I : Integrable (fun x => t * (↑x0 - ↑(f x))) law
  refine ⟨fun d => ∏ i ∈ range N, .ofReal (F (Chance.part d i)), measurable_prod _ fun i _ => m.comp (measurable_part i), ?_, fun d _ => ?_⟩
  --> ⊢ ∫⁻ (d : Draw), (fun d => ∏ i ∈ range N, ENNReal.ofReal (F (Chance.part d i))) d ∂law ≤ 1
  · refine (lintegral_prod_part (fun _ => m) _).trans_le (prod_le_one' fun _ _ => ?_)
    --> x✝ : x✝¹ ∈ range N  ⊢ ∫⁻ (d : Draw), ENNReal.ofReal (F d) ∂law ≤ 1
    rw [← ofReal_integral_eq_lintegral_ofReal (((integrable_const 1).fun_add I).const_mul _)
      (.of_forall fun d => mul_nonneg (exp_nonneg _) ((exp_nonneg _).trans (k d))), ENNReal.ofReal_le_one, integral_const_mul,
      integral_add (integrable_const 1) I, integral_const_mul, integral_sub (integrable_const _) h.int, ← le_inv_mul_iff₀ (exp_pos _)]
    --> ⊢ ∫ (a : Draw), 1 ∂law + t * (∫ (a : Draw), ↑x0 ∂law - ∫ (a : Draw), ↑(f a) ∂law) ≤ (rexp (t * (A * Φ + b - ↑x0)))⁻¹ * 1
    grw [← h.3, ← exp_neg, ← add_one_le_exp]; simp; /-> ⊢ t * (A * Φ + b - ↑x0) + (1 + t * (↑x0 - (A * Φ + b))) ≤ 1 -/ linarith
  --> d : Draw;  x✝ : (fun x => True) d
  --> ⊢ ENNReal.ofReal (rexp (t * (↑N * A) * (Φ - (fun d => …) d))) ≤ (fun d => ∏ i ∈ range N, ENNReal.ofReal (F (Chance.part d i))) d
  · dsimp only [F]
    --> ⊢ ENNReal.ofReal (rexp (t * (↑N * A) * (Φ - …))) ≤ ∏ i ∈ range N, ENNReal.ofReal (rexp (t * (A * Φ + b - ↑x0)) * (1 + t * (↑x0 - ↑(f (Chance.part d i)))))
    grw [← prod_le_prod' fun i _ => ENNReal.ofReal_le_ofReal (mul_le_mul_of_nonneg_left (k _) (exp_nonneg _)),
      ← ENNReal.ofReal_prod_of_nonneg fun _ _ => by positivity, mul_assoc, mul_sub, mul_div_cancel₀ _ p.ne']
    --> ⊢ ENNReal.ofReal (rexp (t * (↑N * A * Φ - …))) ≤ ENNReal.ofReal (∏ i ∈ range N, rexp (t * (A * Φ + b - ↑x0)) * rexp (t * (↑x0 - ↑(penalised x0 L (f (Chance.part d i))))))
    simp only [← exp_add, ← exp_sum, ← mul_add, ← mul_sum]
    --> ⊢ … ≤ ENNReal.ofReal (rexp (t * ∑ i ∈ range N, (A * Φ + b - ↑x0 + …)))
    gcongr; simp; /-> ⊢ ↑N * A * Φ ≤ ↑N * (A * Φ) -/ linarith

#yield
end Pays

variable {S ι : Type} [Fintype ι] {n l : ℕ} {c : Casc (Fin n) ι} {lam : Fin n → ℝ}
  {Rep : ℕ → S → Finset (Fin n) → (Fin n → ℝ) → Prop} {val ε : ℕ → ℝ} {M : Machine S}

variable (c Rep) in
def supZ (l : ℕ) (s : S) : ℝ := ⨆ p : {p : Finset (Fin n) × (Fin n → ℝ) // Rep l s p.1 p.2}, c.Z l p.1.1 p.1.2

theorem supZ_nonneg {s} : 0 ≤ supZ c Rep l s := iSup_nonneg fun _ => c.Z_nonneg ..

#yield
namespace Machine.Sound
variable (H : M.Sound c lam Rep val ε) (h0 : 0 < l)
include H h0

theorem supZ_le (hl : l ≤ c.k) (s) : supZ c Rep l s ≤ 1 := Real.iSup_le (fun p => (H.le_one _ _ _ _ h0 hl p.2).2) zero_le_one

#yield
theorem le_supZ (hl : l ≤ c.k) {s F h} (r : Rep l s F h) : c.Z l F h ≤ supZ c Rep l s :=
  le_ciSup_of_le ⟨1, Set.forall_mem_range.2 fun p => (H.le_one _ _ _ _ h0 hl p.2).2⟩ ⟨(F, h), r⟩ le_rfl

#yield
theorem bellman (L : c.At l) (hl : l < c.k) (e0 : 0 ≤ ε l) (s) :
    let w := Out.worth 1 (-supZ c Rep (l + 1) · ^ c.a l)
    (∀ o, |w o| ≤ 1) ∧ supZ c Rep l s ≤ ε l - ∫ d, w (M.step l s d) ∂law := by
  have p (s) : 0 ≤ supZ c Rep (l + 1) s ^ c.a l := rpow_nonneg supZ_nonneg _
  have a0 := (L.a_pos hl).le
  --> a0 : 0 ≤ c.a l
  have b (s) : |-supZ c Rep (l + 1) s ^ c.a l| ≤ 1 := by
    rw [abs_neg, abs_of_nonneg (p s)]; /-> ⊢ supZ c Rep (l + 1) s ^ c.a l ≤ 1 -/ exact rpow_le_one supZ_nonneg (H.supZ_le l.succ_pos hl s) a0
  refine ⟨Out.abs_worth (by simp) b, Real.iSup_le (fun ⟨(F, h), r⟩ => ?_)
    (sub_nonneg.2 (e0.trans' (integral_nonpos fun d => ite_nonpos (by simp) (mul_nonpos_of_nonneg_of_nonpos (by positivity) (by simp [p])))))⟩
  --> x✝ : { p // Rep l s p.1 p.2 };  F : Finset (Fin n);  h : Fin n → ℝ;  r : Rep l s (F, h).1 (F, h).2
  --> ⊢ c.Z l (↑⟨(F, h), r⟩).1 (↑⟨(F, h), r⟩).2 ≤ ε l - ∫ (d : Draw), Out.worth 1 (fun x => -supZ c Rep (l + 1) x ^ c.a l) (M.step l s d) ∂law
  obtain ⟨F', sub, ne, k⟩ := H.step l s F h h0 hl r
  --> F' : Finset (Fin n);  sub : F' ⊆ F;  ne : F'.Nonempty
  specialize k 1 (by simp) (-c.Z (l + 1) F' · ^ c.a l) _ (by fun_prop)
    (fun h => by simp [((L.succ hl).Z_homog F').rpow (c.Z_nonneg _ _) _ h, L.mul_a hl]) (by simp [Casc.Zpow_nonneg])
    (fun v s h => ((L.succ hl).same.mean_ana a0 (L.a_le hl) (G := fun _ _ => -1) (by simp) ne v s h).mono
      (by simp [(L.succ hl).same.mean_const, L.Zpow_mul hl]) (by simp)) b
    fun s h r => neg_le_neg (rpow_le_rpow (c.Z_nonneg ..) (H.le_supZ l.succ_pos hl r) a0)
  --> k : ∫ (d : Draw), let o := M.step l s d; if o.U < o.A then -1 else ↑o.A / ↑o.U * -supZ c Rep (l + 1) o.s ^ c.a l ∂law + 2 * c.N l F (F \ F') h ≤ ∫ (z : ι → ℝ), -c.Z (l + 1) F' (h + field (c.ψ l) z) ^ c.a l ∂gauss ι + ε l
  rw [integral_neg, ← congrFun (c.Z_lt hl)] at k
  --> k : … ≤ -c.Z l F' h + ε l
  have e := sum_sdiff sub (f := (c.N l F {·} h))
  --> e : ∑ x ∈ F \ F', c.N l F {x} h + ∑ x ∈ F', c.N l F {x} h = ∑ x ∈ F, c.N l F {x} h
  rw [L.sum_N sub, L.sum_N sdiff_subset, L.sum_N le_rfl, L.N_self] at e
  --> e : c.N l F (F \ F') h + c.N l F F' h = c.Z l F h
  linarith [L.N_le sub h, c.N_nonneg l F (F \ F') h]

#yield
end Machine.Sound

/-- A bounded version of `log Y`. -/
theorem squash {Y ρ : ℝ} (Y0 : 0 < Y) (r0 : 0 ≤ ρ) : let f := log (Y + 1 / 2 ^ 28) - log ((1 + 1 / 2 ^ 28) * (exp (-ρ) * Y + 1))
    log Y - exp (-ρ) * Y - 1 / 2 ^ 28 ≤ f ∧ -32 ≤ f ∧ f ≤ ρ ∧ (f ≤ 0 ∨ f ≤ log Y) := by
  refine ⟨?_, ?_⟩
  --> ⊢ log Y - rexp (-ρ) * Y - 1 / 2 ^ 28 ≤ log (Y + 1 / 2 ^ 28) - log ((1 + 1 / 2 ^ 28) * (rexp (-ρ) * Y + 1))
  · rw [log_mul (by positivity) (by positivity)]
    --> ⊢ log Y - rexp (-ρ) * Y - 1 / 2 ^ 28 ≤ log (Y + 1 / 2 ^ 28) - (log (1 + 1 / 2 ^ 28) + log (rexp (-ρ) * Y + 1))
    grw [log_le_sub_one_of_pos (x := _ + 1) (by positivity), log_le_sub_one_of_pos (x := 1 + _) (by positivity)]
    --> ⊢ log Y - rexp (-ρ) * Y - 1 / 2 ^ 28 ≤ log (Y + 1 / 2 ^ 28) - (1 + 1 / 2 ^ 28 - 1 + (rexp (-ρ) * Y + 1 - 1))
    linarith [log_le_log Y0 (y := Y + 1 / 2 ^ 28) (by simp)]
  --> ⊢ -32 ≤ … ∧ log (Y + 1 / 2 ^ 28) - log ((1 + 1 / 2 ^ 28) * (rexp (-ρ) * Y + 1)) ≤ ρ ∧ (log (Y + 1 / 2 ^ 28) - log ((1 + 1 / 2 ^ 28) * (rexp (-ρ) * Y + 1)) ≤ 0 ∨ log (Y + 1 / 2 ^ 28) - log ((1 + 1 / 2 ^ 28) * (rexp (-ρ) * Y + 1)) ≤ log Y)
  have := one_le_exp r0
  --> this : 1 ≤ rexp ρ
  simp (disch := positivity) only [← log_div, log_le_iff_le_exp, le_log_iff_exp_le, exp_log, exp_zero, exp_neg]
  --> ⊢ (rexp 32)⁻¹ ≤ (Y + 1 / 2 ^ 28) / ((1 + 1 / 2 ^ 28) * ((rexp ρ)⁻¹ * Y + 1)) ∧ (Y + 1 / 2 ^ 28) / ((1 + 1 / 2 ^ 28) * ((rexp ρ)⁻¹ * Y + 1)) ≤ rexp ρ ∧ ((Y + 1 / 2 ^ 28) / ((1 + 1 / 2 ^ 28) * ((rexp ρ)⁻¹ * Y + 1)) ≤ 1 ∨ (Y + 1 / 2 ^ 28) / ((1 + 1 / 2 ^ 28) * ((rexp ρ)⁻¹ * Y + 1)) ≤ Y)
  refine ⟨?_, by field_simp; linarith, (le_total Y 1).imp (fun _ => ?_) fun _ => ?_⟩
  --> ⊢ (rexp 32)⁻¹ ≤ (Y + 1 / 2 ^ 28) / ((1 + 1 / 2 ^ 28) * ((rexp ρ)⁻¹ * Y + 1))
  · grw [← this, show (32 : ℝ) = (32 : ℕ) * 1 by simp, exp_nat_mul, ← add_one_le_exp]; field_simp; /-> ⊢ (2 ^ 28 + 1) * (Y + 1) ≤ (1 + 1) ^ 32 * (Y * 2 ^ 28 + 1) -/ linarith
  --> x✝ : Y ≤ 1  ⊢ (Y + 1 / 2 ^ 28) / ((1 + 1 / 2 ^ 28) * ((rexp ρ)⁻¹ * Y + 1)) ≤ 1
  all_goals grw [← inv_nonneg.2 ρ.exp_nonneg]; norm_num; linarith

#yield
namespace Est
variable {V : Est S}

theorem pays_hedge {o : ℕ → Draw → Out S} {f : Draw → ℕ → ℕ} {c : ℕ} {W : ℝ} (K : Out S → ℕ → Draw → ℕ) (J0 : 0 < V.J l) (B0 : 0 < V.B)
    (ho : ∀ j, Disc (o j)) (hf : Disc f) (e : ∀ o x d e, K o x (mix (inPart 0) d e) = K o x d ∧ K o x (mix (isNum 0) d e) = K o x d)
    (h : ∀ j, ∃ w, Integrable w law ∧ W ≤ c + ∫ e, w e ∂law ∧ ∀ e, ∀ x ≤ c + V.B, Pays V.R (K (o j e) x) (x + w e)) :
    Pays V.R (fun d => K (o (randint d 0 (V.J l)) (part d 0)) (V.hedge l c (randint d 0 (V.J l)) (f (part d 0))) d) W := by
  choose w I hW h using h
  --> w : ℕ → Draw → ℝ;  I : ∀ (j : ℕ), Integrable (w j) law
  --> hW : ∀ (j : ℕ), W ≤ ↑c + ∫ (e : Draw), w j e ∂law
  --> h : ∀ (j : ℕ) (e : Draw), ∀ x ≤ c + V.B, Pays V.R (K (o j e) x) (↑x + w j e)
  have le (j e) : V.hedge l c j (f e) ≤ c + V.B := by simp only [hedge]; /-> ⊢ (if (∑ i ∈ range (V.J l), f e i) / V.J l + 1 ≤ V.B then c + ((∑ i ∈ range (V.J l), f e i) / V.J l + 1) - f e j else c) ≤ c + V.B -/ split_ifs <;> omega
  have I' (j) := (Pays.zero (hf.map _) (le j)).int
  --> I' : ∀ (j : ℕ), Integrable (fun d => ↑(V.hedge l c j (f d))) law
  refine (Pays.num 0 J0 (fun j => Pays.part (K := fun p => K p.1 (V.hedge l c j p.2)) ((ho j).bind fun a => hf.map (a, ·))
    ((I' j).fun_add (I j)) (fun e => h j e _ (le j e)) (by simp [e])) (by simp [e])).mono ?_
  --> ⊢ W ≤ (∑ j ∈ range (V.J l), ∫ (e : Draw), ↑(V.hedge l c j (f e)) + w j e ∂law) / ↑(V.J l)
  have : V.J l * c ≤ ∫ e, ∑ j ∈ range (V.J l), (V.hedge l c j (f e) : ℝ) ∂law := by
    refine le_trans (by simp) (integral_mono (integrable_const (V.J l * c : ℝ)) (integrable_finsetSum _ fun j _ => I' j) fun e => ?_)
    --> e : Draw  ⊢ ↑(V.J l) * ↑c ≤ ∑ j ∈ range (V.J l), ↑(V.hedge l c j (f e))
    dsimp only; norm_cast
    --> ⊢ V.J l * c ≤ ∑ x ∈ range (V.J l), V.hedge l c x (f e)
    unfold hedge; extract_lets m; split_ifs
    swap; /-> m : ℕ;  h✝ : ¬m ≤ V.B  ⊢ V.J l * c ≤ ∑ x ∈ range (V.J l), c -/ simp
    --> m : ℕ;  h✝ : m ≤ V.B  ⊢ V.J l * c ≤ ∑ x ∈ range (V.J l), (c + m - f e x)
    have := card_nsmul_le_sum (range (V.J l)) (fun j => c + m - f e j + f e j) _ fun _ _ => le_tsub_add
    --> this : #(range (V.J l)) • (c + m) ≤ ∑ j ∈ range (V.J l), (c + m - f e j + f e j)
    simp only [card_range, smul_eq_mul, sum_add_distrib] at this
    --> this : V.J l * (c + m) ≤ ∑ x ∈ range (V.J l), (c + m - f e x) + ∑ x ∈ range (V.J l), f e x
    linarith [show _ < V.J l * m from Nat.lt_mul_div_succ _ J0]
  rw [integral_finsetSum _ fun j _ => I' j] at this
  --> this : ↑(V.J l) * ↑c ≤ ∑ i ∈ range (V.J l), ∫ (a : Draw), ↑(V.hedge l c i (f a)) ∂law
  have k := sum_le_sum (s := range (V.J l)) fun j _ => hW j
  --> k : ∑ i ∈ range (V.J l), W ≤ ∑ i ∈ range (V.J l), (↑c + ∫ (e : Draw), w i e ∂law)
  simp [integral_add (I' _) (I _), sum_add_distrib, le_div_iff₀, J0] at k ⊢
  --> k : ↑(V.J l) * W ≤ ↑(V.J l) * ↑c + ∑ x ∈ range (V.J l), ∫ (e : Draw), w x e ∂law
  --> ⊢ W * ↑(V.J l) ≤ ∑ x ∈ range (V.J l), ∫ (a : Draw), ↑(V.hedge l c x (f a)) ∂law + ∑ x ∈ range (V.J l), ∫ (a : Draw), w x a ∂law
  linarith

#yield
theorem pays_next {s} {c σ fold : ℕ} {go} {Y v : ℝ} (Y0 : 0 ≤ Y) (h : ∀ c σ, c + σ + V.B + V.B ≤ V.R → Pays V.R (go c σ) (c + σ * Y))
    (hf : Pays V.R (fun _ => fold) v) (hv : ∀ t < 1024, v ≤ c + σ * ((V.al l t + V.be l t * Y) / 2 ^ 28)) :
    Pays V.R (V.next l s c σ fold · go) v := by
  unfold next; extract_lets t τ G x M
  --> t τ G x M : ℕ
  --> ⊢ Pays V.R (fun x_1 => if x ≤ V.R ∧ x - G * M / 256 + (τ * M / 256 + 1) + V.B + V.B ≤ V.R then if randint x_1 1 M < 256 then go (x - G * M / 256) (τ * M / 256 + 1) (part x_1 1) else x else fold) v
  refine .ite (fun ok => ?_) fun _ => hf
  --> ok : x ≤ V.R ∧ x - G * M / 256 + (τ * M / 256 + 1) + V.B + V.B ≤ V.R  ⊢ Pays V.R (fun x_1 => …) v
  specialize h _ _ ok.2
  --> h : Pays V.R (go (x - G * M / 256) (τ * M / 256 + 1)) (↑(x - G * M / 256) + ↑(τ * M / 256 + 1) * Y)
  generalize eu : (_ + _ : ℝ) = u at h
  --> u : ℝ;  eu : ↑(x - G * M / 256) + ↑(τ * M / 256 + 1) * Y = u
  --> h : Pays V.R (go (x - G * M / 256) (τ * M / 256 + 1)) u
  have M0 : 0 < M := by omega
  refine (Pays.num (F := fun j d => if j < 256 then go _ _ (part d 1) else x) (v := (if · < 256 then u else x)) 1 M0
    (fun j => ?_) (by simp)).mono ((hv t (by omega)).trans ?_)
  --> j : ℕ
  --> ⊢ Pays V.R (fun d => if j < 256 then go (x - G * M / 256) (τ * M / 256 + 1) (part d 1) else x) (if j < 256 then u else ↑x)
  · split_ifs
    --> h✝ : j < 256  ⊢ Pays V.R (fun d => go (x - G * M / 256) (τ * M / 256 + 1) (part d 1)) u
    exacts [⟨h.1.part 1, fun _ => h.2 _, h.3.trans (integral_part (h.1.map _).measurable 1).ge⟩, .const ok.1 le_rfl]
  --> ⊢ ↑c + ↑σ * ((↑(V.al l t) + ↑(V.be l t) * Y) / 2 ^ 28) ≤ (∑ j ∈ range M, if j < 256 then u else ↑x) / ↑M
  have e := integral_flip (le_max_left 256 (V.odds l G)) 1 fun p => open Classical in if p then u else x
  --> e : ∫ (d : Draw), if randint d 1 (max 256 (V.odds l G)) < 256 then u else ↑x ∂law = (if False then u else ↑x) + ↑256 / ↑(max 256 (V.odds l G)) * ((if True then u else ↑x) - if False then u else ↑x)
  simp only [if_true, if_false] at e
  --> e : … = ↑x + ↑256 / ↑(max 256 (V.odds l G)) * (u - ↑x)
  rw [← integral_randint _ 1 M0]
  --> ⊢ … ≤ ∫ (d : Draw), if randint d 1 M < 256 then u else ↑x ∂law
  refine le_trans ?_ (e.ge.trans_eq (by congr!))
  --> ⊢ ↑c + ↑σ * ((↑(V.al l t) + ↑(V.be l t) * Y) / 2 ^ 28) ≤ ↑x + ↑256 / ↑(max 256 (V.odds l G)) * (u - ↑x)
  have : (x : ℝ) - (G * M / 256 : ℕ) ≤ (x - G * M / 256 : ℕ) := sub_le_iff_le_add.2 (mod_cast le_tsub_add)
  change _ ≤ _ + _ / (M : ℝ) * _
  --> ⊢ ↑c + ↑σ * ((↑(V.al l t) + ↑(V.be l t) * Y) / 2 ^ 28) ≤ ↑x + ↑256 / ↑M * (u - ↑x)
  grw [← eu, ← this, Nat.cast_div_le, ← div_le_ceil]
  --> ⊢ … ≤ ↑x + ↑256 / ↑M * (↑x - ↑(G * M) / ↑256 + ↑(τ * M) / ↑256 * Y - ↑x)
  have k1 := div_le_ceil (σ * V.al l t) (2 ^ 28)
  --> k1 : ↑(σ * V.al l t) / ↑(2 ^ 28) ≤ ↑(σ * V.al l t / 2 ^ 28 + 1)
  have k2 : _ ≤ (τ : ℝ) := div_le_ceil ..
  --> k2 : ↑(σ * V.be l t) / ↑(2 ^ 28) ≤ ↑τ
  push_cast [x] at k1 k2 ⊢
  --> k1 : ↑σ * ↑(V.al l t) / 268435456 ≤ ↑(σ * V.al l t / 268435456) + 1
  --> k2 : ↑σ * ↑(V.be l t) / 268435456 ≤ ↑τ
  --> ⊢ … ≤ ↑c + (↑(σ * V.al l t / 268435456) + 1) + ↑G + 256 / ↑M * (↑c + (↑(σ * V.al l t / 268435456) + 1) + ↑G - ↑G * ↑M / 256 + ↑τ * ↑M / 256 * Y - (↑c + (↑(σ * V.al l t / 268435456) + 1) + ↑G))
  field_simp
  --> ⊢ (↑c * 2 ^ 28 + ↑σ * (↑(V.al l t) + ↑(V.be l t) * Y)) * ↑M ≤ 2 ^ 28 * (… * ↑M + ((↑c + (↑(σ * V.al l t / 268435456) + 1) + ↑G) * 256 - ↑G * ↑M + Y * ↑M * ↑τ - (↑c + (↑(σ * V.al l t / 268435456) + 1) + ↑G) * 256))
  linear_combination 2 ^ 28 * M * (k1 + Y * k2)

#yield
theorem Sound.go (H : V.Sound c lam Rep val) {t} (h0 : 0 < l) (ht : l + t = c.k) (s x σ) (ok : x + σ + V.B + V.B ≤ V.R) :
    Pays V.R (V.go t s x σ) (x + σ * supZ c Rep l s) := by
  induction t generalizing l s x σ with
  --> ht : l + 0 = c.k  ⊢ Pays V.R (V.go 0 s x σ) (↑x + ↑σ * supZ c Rep l s)
  | zero => exact .const (x := x + σ) (by omega) (by grw [(H.M 0).supZ_le h0 ht.le]; /-> ⊢ ↑x + ↑σ * 1 ≤ ↑(x + σ) -/ simp)
  | succ t ih =>
    --> ih : ∀ {l : ℕ}, 0 < l → l + t = c.k → ∀ (s : S) (x σ : ℕ), x + σ + V.B + V.B ≤ V.R → Pays V.R (V.go t s x σ) (↑x + ↑σ * supZ c Rep l s)
    --> ht : l + (t + 1) = c.k  ⊢ Pays V.R (V.go (t + 1) s x σ) (↑x + ↑σ * supZ c Rep l s)
    have hl : l < c.k := by omega
    obtain ⟨J0, B0⟩ := H.size l hl
    --> J0 : 0 < V.J l;  B0 : V.R / V.inv l < V.B
    have : σ / V.inv l < V.B := by grw [← B0]; gcongr; /-> ⊢ σ ≤ V.R -/ omega
    rw [funext (Est.go.eq_2 V s x σ · t)]
    rw [show V.k - (t + 1) = l by rw [H.k]; /-> ⊢ c.k - (t + 1) = l -/ omega]
    refine pays_hedge (fun o x d => if o.U < o.A ∨ o.U < 2 ^ 24 then x + σ else
      V.next l o.s x (σ * ((o.A / 2 ^ 24 + 1) * 2 ^ 24 / (o.U / 2 ^ 24) + 1) / 2 ^ 24 + 1) (x + σ) d (V.go t o.s))
      J0 B0.pos (fun j => (H.M j).disc_step l s) (H.bet l s σ) (by simp [next]) fun j => ?_
    --> j : ℕ  ⊢ (long)
    obtain ⟨b, k⟩ := (H.M j).bellman h0 (H.lev l h0 hl.le) hl (by positivity) s
    --> b : ∀ (o : Out S), |Out.worth 1 (fun x => -supZ c Rep (l + 1) x ^ c.a l) o| ≤ 1
    --> k : supZ c Rep l s ≤ 1 / ↑(V.inv l) - ∫ (d : Draw), Out.worth 1 (fun x => -supZ c Rep (l + 1) x ^ c.a l) ((V.M j).step l s d) ∂law
    --> ⊢ (long)
    refine ⟨_, ((((H.M j).disc_step l s).map _).integrable fun _ => b _).const_mul (-σ),
      by grw [k, integral_const_mul, Nat.cast_add, ← div_le_ceil]; exact le_of_eq (by ring), fun e y hy => ?_⟩
    --> e : Draw;  y : ℕ;  hy : y ≤ x + (σ / V.inv l + 1) + V.B
    --> ⊢ Pays V.R (fun d => if ((V.M j).step l s e).U < ((V.M j).step l s e).A ∨ ((V.M j).step l s e).U < 2 ^ 24 then y + σ else V.next l ((V.M j).step l s e).s y (σ * ((((V.M j).step l s e).A / 2 ^ 24 + 1) * 2 ^ 24 / (((V.M j).step l s e).U / 2 ^ 24) + 1) / 2 ^ 24 + 1) (y + σ) d (V.go t ((V.M j).step l s e).s)) (↑y + -↑σ * Out.worth 1 (fun x => -supZ c Rep (l + 1) x ^ c.a l) ((V.M j).step l s e))
    generalize (V.M j).step l s e = o
    --> o : Out S
    --> ⊢ Pays V.R (fun d => if o.U < o.A ∨ o.U < 2 ^ 24 then y + σ else V.next l o.s y (σ * ((o.A / 2 ^ 24 + 1) * 2 ^ 24 / (o.U / 2 ^ 24) + 1) / 2 ^ 24 + 1) (y + σ) d (V.go t o.s)) (↑y + -↑σ * Out.worth 1 … o)
    have fold : Pays V.R (fun _ => y + σ) (y + -σ * o.worth 1 (-supZ c Rep (l + 1) · ^ c.a l)) := .const (by omega) <| by
      --> ⊢ ↑y + -↑σ * Out.worth 1 (fun x => -supZ c Rep (l + 1) x ^ c.a l) o ≤ ↑(y + σ)
      linarith [mul_le_mul_of_nonneg_left (neg_le_of_abs_le (b o)) σ.cast_nonneg, Nat.cast_add (R := ℝ) y σ]
    --> fold : Pays V.R (fun x => y + σ) (↑y + -↑σ * Out.worth 1 (fun x => -supZ c Rep (l + 1) x ^ c.a l) o)
    refine .ite (fun _ => fold) fun ok => pays_next supZ_nonneg (ih l.succ_pos (by omega) _) fold fun t ht => ?_
    --> ih : ∀ {l : ℕ}, 0 < l → l + t✝ = c.k → ∀ (s : S) (x σ : ℕ), x + σ + V.B + V.B ≤ V.R → Pays V.R (V.go t✝ s x σ) (↑x + ↑σ * supZ c Rep l s)
    --> ht✝ : l + (t✝ + 1) = c.k;  ok : ¬(o.U < o.A ∨ o.U < 2 ^ 24);  ht : t < 1024
    --> ⊢ ↑y + … ≤ ↑y + ↑(σ * ((o.A / 2 ^ 24 + 1) * 2 ^ 24 / (o.U / 2 ^ 24) + 1) / 2 ^ 24 + 1) * ((↑(V.al l t) + ↑(V.be l t) * supZ c Rep l.succ o.s) / 2 ^ 28)
    have : 0 < o.U / 2 ^ 24 := by omega
    have : 0 ≤ supZ c Rep (l + 1) o.s := supZ_nonneg
    grw [← H.pow l h0 hl t ht _ this, ← div_le_ceil, Nat.cast_mul, ← div_le_ceil, Nat.cast_mul, ← div_le_ceil, Nat.cast_div_le,
      Out.worth, if_neg (by omega)]
    --> ⊢ ↑y + -↑σ * (↑o.A / ↑o.U * -supZ c Rep (l + 1) o.s ^ c.a l) ≤ ↑y + ↑σ * (↑o.A / ↑(2 ^ 24) * ↑(2 ^ 24) / (↑o.U / ↑(2 ^ 24))) / ↑(2 ^ 24) * supZ c Rep (l + 1) o.s ^ c.a l
    push_cast; /-> ⊢ … ≤ ↑y + ↑σ * (↑o.A / 16777216 * 16777216 / (↑o.U / 16777216)) / 16777216 * supZ c Rep (l + 1) o.s ^ c.a l -/ exact le_of_eq (by ring)

#yield
theorem Sound.run [NeZero n] (H : V.Sound c lam Rep val) (k0 : 0 < c.k) (m0 : c.m 0 = 0) {top unit : ℕ} {b : ℝ}
    (hb : ∀ U : ℕ, 2 ^ 28 * (c.m 1 * val U - 8) + b ≤ top - U / unit) : Pays V.R (V.run top unit) (2 ^ 28 * c.m 1 * c.Phi 0 lam + b -
      2 ^ 28 * exp ((b + V.B - V.R) / 2 ^ 28) * (∫ z, c.Z 1 univ (lam + field (c.ψ 0) z) ∂gauss ι) - (V.R + 2 ^ 33) / V.inv 0 - 1) := by
  obtain ⟨J0, B0⟩ := H.size 0 k0
  --> J0 : 0 < V.J 0;  B0 : V.R / V.inv 0 < V.B
  have L := H.lev 1 one_pos k0
  --> L : c.At 1
  let K (o : Out S) x d := if o.U < o.A then x + V.R - top - V.B else V.next 0 o.s (x - o.U / unit) (2 ^ 28) (x + V.R - top - V.B) d (V.go (V.k - 1) o.s)
  have pays (o : Out S) {v : ℝ} (v1 : v ≤ V.R) (h : v ≤ 0 ∨ (o.A ≤ o.U → ∃ y, exp y ≤ supZ c Rep 1 o.s ∧ v ≤ 2 ^ 28 * (y + c.m 1 * val o.U) + b + V.B))
      (x) (hx : x ≤ top + V.B) : Pays V.R (K o x) (x + (v - (top + V.B))) := by
    have fold : Pays V.R (fun _ => x + V.R - top - V.B) (x + (v - (top + V.B))) :=
      .const (by omega) (by grw [v1, Nat.sub_sub, ← add_sub_assoc, sub_le_iff_le_add]; /-> ⊢ ↑x + ↑V.R ≤ ↑(x + V.R - (top + V.B)) + (↑top + ↑V.B) -/ exact mod_cast le_tsub_add)
    --> fold : Pays V.R (fun x_1 => x + V.R - top - V.B) (↑x + (v - (↑top + ↑V.B)))
    refine .ite (fun _ => fold) fun ok => pays_next supZ_nonneg (H.go one_pos (by rw [H.k]; omega) _) fold fun t ht => ?_
    --> ok : ¬o.U < o.A;  t : ℕ;  ht : t < 1024
    --> ⊢ ↑x + (v - (↑top + ↑V.B)) ≤ ↑(x - o.U / unit) + ↑(2 ^ 28) * ((↑(V.al 0 t) + ↑(V.be 0 t) * supZ c Rep 1 o.s) / 2 ^ 28)
    have Y0 : 0 ≤ supZ c Rep 1 o.s := supZ_nonneg
    obtain h | h := h
    --> h : v ≤ 0
    · exact le_trans (b := 0) (by rify at hx; linarith) (by positivity)
    --> h : o.A ≤ o.U → ∃ y, rexp y ≤ supZ c Rep 1 o.s ∧ v ≤ 2 ^ 28 * (y + c.m 1 * val o.U) + b + ↑V.B
    obtain ⟨y, k, h⟩ := h (not_lt.1 ok)
    --> y : ℝ;  k : rexp y ≤ supZ c Rep 1 o.s;  h : v ≤ 2 ^ 28 * (y + c.m 1 * val o.U) + b + ↑V.B
    have : (x : ℝ) ≤ (x - o.U / unit : ℕ) + (o.U / unit : ℕ) := by norm_cast; /-> ⊢ x ≤ x - o.U / unit + o.U / unit -/ omega
    grw [← k, ← H.log t ht _ y.exp_pos, log_exp]
    --> ⊢ ↑x + (v - (↑top + ↑V.B)) ≤ ↑(x - o.U / unit) + ↑(2 ^ 28) * (8 + y)
    grw [Nat.cast_div_le] at this
    --> this : ↑x ≤ ↑(x - o.U / unit) + ↑o.U / ↑unit
    push_cast; /-> ⊢ ↑x + (v - (↑top + ↑V.B)) ≤ ↑(x - o.U / unit) + 268435456 * (8 + y) -/ linarith [hb o.U]
  let w o := (Iic (top + V.B)).fold min (V.R : ℝ) fun x => ∫ d, (K o x d : ℝ) ∂law - x + (top + V.B)
  have hw (o) := (le_fold_min (w o)).1 le_rfl
  --> hw : ∀ (o : Out S), w o ≤ ↑V.R ∧ ∀ x ∈ Iic (top + V.B), w o ≤ ∫ (d : Draw), ↑(K o x d) ∂law - ↑x + (↑top + ↑V.B)
  have le (o) {v} (v1 h) : v ≤ w o := (le_fold_min _).2 ⟨v1, fun x hx => by linarith [(pays o v1 h x (mem_Iic.1 hx)).3]⟩
  obtain ⟨C, eC⟩ : ∃ C : ℝ, V.R + 2 ^ 33 = C := ⟨_, rfl⟩
  have R0 : (0 : ℝ) ≤ V.R := by simp
  have C0 : 0 < C := by linarith
  have ab {x : ℝ} (p : -2 ^ 33 ≤ x) (q : x ≤ V.R) : |-1 / C * x| ≤ 1 := by rw [abs_le]; /-> ⊢ -1 ≤ -1 / C * x ∧ -1 / C * x ≤ 1 -/ constructor <;> field_simp <;> linarith
  have w1 o := ab ((le o R0 (by simp)).trans' (by simp)) (hw o).1
  --> w1 : ∀ (o : Out S), |-1 / C * w o| ≤ 1
  refine pays_hedge K J0 B0.pos (fun j => (H.M j).disc_root) H.bet0 (by simp [K, next]) fun j => ?_
  --> j : ℕ
  --> ⊢ ∃ w, Integrable w law ∧ … - 1 ≤ ↑top + ∫ (e : Draw), w e ∂law ∧ ∀ (e : Draw), ∀ x ≤ top + V.B, Pays V.R (K ((V.M j).root e) x) (↑x + w e)
  have I := (integrable_const_mul_iff (by simp [C0.ne']) _).1 (((H.M j).disc_root.map (-1 / C * w ·)).integrable fun _ => w1 _)
  --> I : Integrable (fun x => w ((V.M j).root x)) law
  refine ⟨_, I.sub' (integrable_const (top + V.B : ℝ)), ?_, fun e x hx => ?_⟩
  swap
  --> e : Draw;  x : ℕ;  hx : x ≤ top + V.B
  --> ⊢ Pays V.R (K ((V.M j).root e) x) (↑x + (w ((V.M j).root e) - (↑top + ↑V.B)))
  · have p := pays ((V.M j).root e) R0 (by simp) x hx
    --> p : Pays V.R (K ((V.M j).root e) x) (↑x + (0 - (↑top + ↑V.B)))
    exact ⟨p.1, p.2, by linarith [(hw ((V.M j).root e)).2 x (mem_Iic.2 hx)]⟩
  --> ⊢ … ≤ ↑top + ∫ (e : Draw), w ((V.M j).root e) - (↑top + ↑V.B) ∂law
  obtain ⟨f, e⟩ : ∃ f : (Fin n → ℝ) → ℝ, ∀ h, let Y : ℝ := exp ((b + V.B) / 2 ^ 28) * c.Z 1 univ h
    Real.log (Y + 1 / 2 ^ 28) - Real.log ((1 + 1 / 2 ^ 28) * (exp (-(V.R / 2 ^ 28)) * Y + 1)) = f h := ⟨_, fun _ => rfl⟩
  have s h := squash (mul_pos (exp_pos ((b + V.B) / 2 ^ 28)) (L.Z_pos univ_nonempty h)) (ρ := V.R / 2 ^ 28) (by positivity)
  dsimp only at e; simp only [e] at s
  --> e : ∀ (h : Fin n → ℝ), Real.log (… + 1 / 2 ^ 28) - Real.log ((1 + 1 / 2 ^ 28) * (rexp (-(↑V.R / 2 ^ 28)) * (rexp ((b + ↑V.B) / 2 ^ 28) * c.Z 1 univ h) + 1)) = f h
  --> s : ∀ (h : Fin n → ℝ), Real.log (rexp ((b + ↑V.B) / 2 ^ 28) * c.Z 1 univ h) - rexp (-(↑V.R / 2 ^ 28)) * (rexp ((b + ↑V.B) / 2 ^ 28) * c.Z 1 univ h) - 1 / 2 ^ 28 ≤ f h ∧ -32 ≤ f h ∧ f h ≤ ↑V.R / 2 ^ 28 ∧ (f h ≤ 0 ∨ f h ≤ Real.log (rexp ((b + ↑V.B) / 2 ^ 28) * c.Z 1 univ h))
  have f1 (h) := ab (x := 2 ^ 28 * f h) (by linarith [s h]) (by linarith [s h])
  --> f1 : ∀ (h : Fin n → ℝ), |-1 / C * (2 ^ 28 * f h)| ≤ 1
  have m : Measurable f := by rw [← funext e]; /-> ⊢ Measurable fun x => Real.log (rexp ((b + ↑V.B) / 2 ^ 28) * c.Z 1 univ x + 1 / 2 ^ 28) - Real.log ((1 + 1 / 2 ^ 28) * (rexp (-(↑V.R / 2 ^ 28)) * (rexp ((b + ↑V.B) / 2 ^ 28) * c.Z 1 univ x) + 1)) -/ fun_prop
  have k := (H.M j).root _ _ (by fun_prop) f1 (fun v p h => ?_) w1 fun o h r => mul_le_mul_of_nonpos_left (le o (by linarith [s h])
    ((s h).2.2.2.imp (fun _ => by linarith) fun p ok => ?_)) (by simp [neg_div, C0.le])
  --> k : ∫ (d : Draw), -1 / C * w ((V.M j).root d) ∂law ≤ ∫ (z : ι → ℝ), -1 / C * (2 ^ 28 * f (lam + field (c.ψ 0) z)) ∂gauss ι + 1 / ↑(V.inv 0)
  · have I0 := (((L.valid.mg_Phi 1).shift (c.ψ 0) lam).const_mul (c.m 1))
    --> I0 : Integrable (fun x => c.m 1 * c.Phi 1 (lam + field (c.ψ 0) x)) (gauss ι)
    have I1 := I0.fun_add (integrable_const ((b + V.B - 1) / 2 ^ 28))
    --> I1 : Integrable (fun i => c.m 1 * c.Phi 1 (lam + field (c.ψ 0) i) + (b + ↑V.B - 1) / 2 ^ 28) (gauss ι)
    have I2 := ((L.mg_Zpow univ zero_le_one).shift (c.ψ 0) lam).const_mul (exp ((b + V.B - V.R) / 2 ^ 28))
    --> I2 : Integrable (fun x => rexp ((b + ↑V.B - ↑V.R) / 2 ^ 28) * c.Z 1 univ (lam + field (c.ψ 0) x) ^ 1) (gauss ι)
    have := integral_mono (I1.sub' I2) (.of_mem_Icc _ _ (by fun_prop) (.of_forall fun z => (s (lam + field (c.ψ 0) z)).2.imp_right (·.1))) fun z =>
      le_of_eq_of_le (by simp only [rpow_one, L.Z_univ, ← exp_add, log_exp]; ring_nf) (s _).1
    --> this : ∫ (x : ι → ℝ), c.m 1 * c.Phi 1 (lam + field (c.ψ 0) x) + (b + ↑V.B - 1) / 2 ^ 28 - rexp ((b + ↑V.B - ↑V.R) / 2 ^ 28) * c.Z 1 univ (lam + field (c.ψ 0) x) ^ 1 ∂gauss ι ≤ ∫ (x : ι → ℝ), f (lam + field (c.ψ 0) x) ∂gauss ι
    rw [integral_sub I1 I2, integral_add I0 (integrable_const _)] at this
    --> this : ∫ (a : ι → ℝ), c.m 1 * c.Phi 1 (lam + field (c.ψ 0) a) ∂gauss ι + ∫ (a : ι → ℝ), (b + ↑V.B - 1) / 2 ^ 28 ∂gauss ι - ∫ (a : ι → ℝ), rexp ((b + ↑V.B - ↑V.R) / 2 ^ 28) * c.Z 1 univ (lam + field (c.ψ 0) a) ^ 1 ∂gauss ι ≤ …
    rw [c.Phi_lt k0, HR.cgf, if_pos m0, integral_sub I (integrable_const _), eC, div_eq_mul_one_div C]
    --> ⊢ 2 ^ 28 * c.m 1 * ∫ (z : ι → ℝ), c.Phi (0 + 1) (lam + field (c.ψ 0) z) ∂gauss ι + b - … - C * (1 / ↑(V.inv 0)) - 1 ≤ ↑top + (∫ (a : Draw), w ((V.M j).root a) ∂law - ∫ (a : Draw), ↑top + ↑V.B ∂law)
    simp only [integral_const_mul, integral_const, probReal_univ, one_smul, rpow_one] at k this ⊢
    --> k : -1 / C * ∫ (a : Draw), w ((V.M j).root a) ∂law ≤ -1 / C * (2 ^ 28 * ∫ (a : ι → ℝ), f (lam + field (c.ψ 0) a) ∂gauss ι) + 1 / ↑(V.inv 0)
    --> this : c.m 1 * ∫ (a : ι → ℝ), c.Phi 1 (lam + field (c.ψ 0) a) ∂gauss ι + (b + ↑V.B - 1) / 2 ^ 28 - rexp ((b + ↑V.B - ↑V.R) / 2 ^ 28) * ∫ (a : ι → ℝ), c.Z 1 univ (lam + field (c.ψ 0) a) ∂gauss ι ≤ …
    --> ⊢ … ≤ ↑top + (… - (↑top + ↑V.B))
    generalize (1 / V.inv 0 : ℝ) = ε at k
    --> ε : ℝ
    --> k : -1 / C * ∫ (a : Draw), w ((V.M j).root a) ∂law ≤ -1 / C * (2 ^ 28 * ∫ (a : ι → ℝ), f (lam + field (c.ψ 0) a) ∂gauss ι) + ε
    --> ⊢ … - C * ε - 1 ≤ …
    field_simp at k; /-> k : -∫ (a : Draw), w ((V.M j).root a) ∂law ≤ -(2 ^ 28 * ∫ (a : ι → ℝ), f (lam + field (c.ψ 0) a) ∂gauss ι) + C * ε -/ linarith
  --> v : Fin n → ℝ;  p : c.Soft 1 univ v;  h : Fin n → ℝ
  --> ⊢ Ana (fun t => -1 / C * (2 ^ 28 * f (h + t • v))) fun t => (fun x => 864) (h + t • v)
  · have z := L.wedge_Z p univ_nonempty h
    --> z : Wedge fun t => c.Z 1 univ (h + t • v)
    refine ((Ana.const (c := -1 / C * 2 ^ 28) le_rfl).mul ((z.affine (exp_pos ((b + V.B) / 2 ^ 28)) (β := 1 / 2 ^ 28) (by simp)).log
      (z.affine (c := (1 + 1 / 2 ^ 28) * exp (-(V.R / 2 ^ 28)) * exp ((b + V.B) / 2 ^ 28)) (β := 1 + 1 / 2 ^ 28) (by positivity) (by positivity)))).mono
      ?_ fun t => ?_ <;> simp only [mul_assoc, ← mul_add_one, e, implies_true]
    --> t : ℝ  ⊢ |-1 / C * 2 ^ 28| * (|f (h + t • v)| + 18) ≤ 864
    grw [mul_add, ← abs_mul, mul_assoc, f1, ← abs_neg, ← mul_neg, ab (by norm_num) (by linarith)]; /-> ⊢ 1 + 1 * 18 ≤ 864 -/ norm_num
  --> o : Out S;  h : Fin n → ℝ;  r : o.A ≤ o.U → ∃ b ≤ val o.U, Rep 1 o.s univ fun x => h x - b
  --> p : f h ≤ Real.log (rexp ((b + ↑V.B) / 2 ^ 28) * c.Z 1 univ h);  ok : o.A ≤ o.U
  --> ⊢ ∃ y, rexp y ≤ supZ c Rep 1 o.s ∧ 2 ^ 28 * f h ≤ 2 ^ 28 * (y + c.m 1 * val o.U) + b + ↑V.B
  · obtain ⟨a, ha, r⟩ := r ok
    --> a : ℝ;  ha : a ≤ val o.U;  r : Rep 1 o.s univ fun x => h x - a
    have k := (H.M j).le_supZ one_pos k0 r
    --> k : (c.Z 1 univ fun x => h x - a) ≤ supZ c Rep 1 o.s
    simp only [sub_eq_add_neg, L.Z_homog _ _] at k
    --> k : rexp (c.m 1 * -a) * c.Z 1 univ h ≤ supZ c Rep 1 o.s
    simp only [L.Z_univ, ← exp_add, log_exp] at k p
    --> k : rexp (c.m 1 * -a + c.m 1 * c.Phi 1 h) ≤ supZ c Rep 1 o.s
    --> p : f h ≤ (b + ↑V.B) / 2 ^ 28 + c.m 1 * c.Phi 1 h
    exact ⟨_, k, by linarith [mul_le_mul_of_nonneg_left ha L.pos.le]⟩

#yield
end Est
end Up

end
end

section -- Up.Final





/-! What the assertions of `Num.src` say about `m_smp` and `m_value`. -/

noncomputable section
namespace Up
open Finset Chance Numerics MeasureTheory Real Tr.Ub

theorem tangent {a y p q Z : ℝ} (h : m_tangent a y p q = 1) (a0 : 0 ≤ a) (a1 : a ≤ 1) (Z0 : 0 ≤ Z) : Z ^ a ≤ p + q * Z := by
  obtain ⟨y0, hp, hq⟩ := of_ite h
  --> y0 : 0 < y;  hp : (1 - a) * rexp (log y * a) ≤ p;  hq : a * rexp (log y * a) / y ≤ q
  have := rpow_one_add_le_one_add_mul_self (s := Z / y - 1) (by simp; positivity) a0 a1
  --> this : (1 + (Z / y - 1)) ^ a ≤ 1 + a * (Z / y - 1)
  rw [add_sub_cancel, div_rpow Z0 y0.le, div_le_iff₀ (by positivity)] at this
  --> this : Z ^ a ≤ (1 + a * (Z / y - 1)) * y ^ a
  grw [← hp, ← hq, ← rpow_def_of_pos y0, this]; /-> ⊢ (1 + a * (Z / y - 1)) * y ^ a ≤ (1 - a) * y ^ a + a * y ^ a / y * Z -/ exact le_of_eq (by ring)

#yield
variable (h : Facts) {j md : ℕ}
include h

theorem machine_sound (thin : ℕ → ℕ) (j) {ε : ℕ → ℝ} (e : ∀ l ≤ m_k, 2.01 / thin l + 2.01 / m_unit * m_fee (65 * l + md) ≤ ε l) (m : md < 65) :
    (par.machine lib thin j).Sound model.casc model.lam (par.Rep m_err) (fun U => (256 + 1e-11 - U / 2 ^ 51) / m_m1) ε := by
  have k (l) (hl : l ≤ m_k) := (add_le_add le_rfl (h.fee l (by omega) md m).1).trans (e l hl)
  --> k : ∀ l ≤ m_k, (2.01 / ↑(thin l) + if l < m_k then 1e-13 * ↑(m_cap l) + 2e-10 else 1.01 * m_err l + 3e-10) ≤ ε l
  exact (exact h).sound thin j (le_of_add_le_of_nonneg_right (k m_k le_rfl) (by positivity)) fun l (hl : l < m_k) => (k l hl.le).trans' (by rw [if_pos hl]; /-> l : ℕ;  hl : l < m_k  ⊢ 2.01 / ↑(thin l) + (1e-13 * ↑(par.cap l) + 2e-10) ≤ 2.01 / ↑(thin l) + (1e-13 * ↑(m_cap l) + 2e-10) -/ rfl)

#yield
theorem a_eq {l} (h0 : 0 < l) (hl : l < m_k) : model.casc.a l = 256 / m_R l := by
  rw [HR.Casc.a, Data.m_eq h0, Data.m_eq l.succ_pos, Data.u_succ, div_mul_cancel_left₀ ((valid h).u_pos hl.le).ne']
  --> ⊢ (model.r l)⁻¹ = 256 / ↑(m_R l)
  exact inv_div ..

#yield
theorem m_one : model.casc.m 1 = m_m1 := (valid h).u_one

#yield
theorem sampler_sound (hj : j < m_k) : ∃ Rep, (par.sampler lib j).Sound model.casc model.lam Rep (2.01 / m_unit) := by
  refine ⟨_, (valid h).casc, rfl, rfl, h.pos.1.trans_eq (m_one h).symm, fun _ => a_eq h, by positivity, h.cost j hj,
    fun t => ⟨_, _, machine_sound h _ _ (ε := (2.01 / m_unit * par.cost · t j)) (fun l _ => ?_) (hj.trans (by decide)), fun _ _ _ => le_rfl⟩⟩
  --> t l : ℕ;  x✝ : l ≤ m_k
  --> ⊢ 2.01 / ↑(par.unit / par.spend l t j + 1) + 2.01 / ↑m_unit * ↑(m_fee (65 * l + j)) ≤ 2.01 / ↑m_unit * ↑(par.cost l t j)
  have : 0 < par.unit := h.pos.2.1
  have : 0 < par.spend l t j := Nat.succ_pos _
  grw [← div_le_ceil, Par.cost, div_div_eq_mul_div]; push_cast [par]; exact le_of_eq (by ring)

#yield
theorem smp_eq (hj : j < m_k) : m_smp j = (par.sampler lib j).smp j := main_eq ▸ (exact h).smp_eq (hj.trans (by decide))

#yield
theorem disc_smp (hj : j < m_k) : Disc (m_smp j) := smp_eq h hj ▸ (sampler_sound h hj).choose_spec.disc_smp j

#yield
theorem smp_le (hj : j < m_k) {G : ℕ → ℕ → ℝ} (hG : ∀ x y, G x y ∈ Set.Icc 0 1) :
    ∫ d, (if m_smp j d < m_F then 0 else G ((m_smp j d - m_F) % model.n model.k) ((m_smp j d - m_F) / model.n model.k)) ∂law ≤
      ∑ x, ∑ y, model.casc.P model.lam j x y * G x y + m_eta j :=
  smp_eq h hj ▸ (sampler_sound h hj).choose_spec.smp_le (Nat.succ_pos _) hj hG

#yield
theorem value_bounds {rate} (r0 : 0 < rate) (hr : rate ≤ m_rate) : Bounds rate (model.casc.Phi 0 model.lam) (fun _ => True) m_value := by
  have hD := valid h
  --> hD : model.Valid
  have w {l n lo m x b g σ} : par.Hedged l (lib.wager l n lo m x b g σ) := by simp only [lib, wager_eq]; exact Par.hedged_box
  choose β mβ eβ using fun l => Par.hedged (l := l) (L := lib) w
  --> β : ℕ → Node → ℕ → Draw → ℕ → ℕ;  mβ : ∀ (l : ℕ) (s : Node) (σ : ℕ), Disc (β l s σ)
  --> eβ : ∀ (l : ℕ) (s : Node) (σ t j : ℕ) (d : Draw), (fun x => wager par lib l s x σ) t j d = par.hedge l t j (β l s σ d)
  obtain ⟨γ, mγ, eγ⟩ := @w 0 (par.n 0) 0 ((par.K + 7) / 6) 0 4 0 0
  --> γ : Draw → ℕ → ℕ;  mγ : Disc γ
  --> eγ : ∀ (t j : ℕ) (d : Draw), lib.wager 0 (par.n 0) 0 ((par.K + 7) / 6) 0 4 0 0 t j d = par.hedge 0 t j (γ d)
  have H : (par.est lib β γ).Sound model.casc model.lam _ _ := ⟨rfl, fun _ => hD.lev,
    fun _ => machine_sound h _ _ (fun l _ => (h.fee l (by omega) 0 (by simp)).2) (by simp), h.J, mβ, mγ,
    fun l h0 hl t ht Z Z0 => by
      --> l : ℕ;  h0 : 0 < l;  hl : l < model.casc.k;  t : ℕ;  ht : t < 1024;  Z : ℝ;  Z0 : Z ≥ 0
      --> ⊢ Z ^ model.casc.a l ≤ (↑((par.est lib β γ).al l t) + ↑((par.est lib β γ).be l t) * Z) / 2 ^ 28
      have L := hD.lev h0 hl.le
      --> L : model.casc.At l
      refine (tangent (a_eq h h0 hl ▸ (h.pow l hl t ht).resolve_left h0.ne') (L.a_pos hl).le (L.a_le hl) Z0).trans_eq ?_
      --> ⊢ ↑(m_al (1024 * l + t)) / 268435456 + ↑(m_be (1024 * l + t)) / 268435456 * Z = …
      simp only [Par.est, par]; /-> ⊢ … = (↑(m_al (1024 * l + t)) + ↑(m_be (1024 * l + t)) * Z) / 2 ^ 28 -/ ring,
    fun t ht Z Z0 => by
      --> t : ℕ;  ht : t < 1024;  Z : ℝ;  Z0 : Z > 0
      --> ⊢ 8 + log Z ≤ (↑((par.est lib β γ).al 0 t) + ↑((par.est lib β γ).be 0 t) * Z) / 2 ^ 28
      have := Real.log_le_sub_one_of_pos (x := Z / ((t + 1 : ℕ) / 1024)) (by positivity)
      --> this : log (Z / (↑(t + 1) / 1024)) ≤ Z / (↑(t + 1) / 1024) - 1
      rw [Real.log_div Z0.ne' (by positivity), div_div_eq_mul_div] at this
      --> this : log Z - log (↑(t + 1) / 1024) ≤ Z * 1024 / ↑(t + 1) - 1
      simp only [Par.est, par, mul_zero, zero_add]; /-> ⊢ 8 + log Z ≤ (↑(m_al t) + ↑(m_be t) * Z) / 2 ^ 28 -/ linear_combination this + (h.log t ht).1 + Z * (h.log t ht).2⟩
  --> H : (par.est lib β γ).Sound model.casc model.lam (par.Rep m_err) fun U => (256 + 1e-11 - ↑U / 2 ^ 51) / m_m1
  have k := H.run hD.k rfl (top := m_cash) (unit := 2 ^ 23) (b := m_zero) fun U => by
    --> U : ℕ
    --> ⊢ 2 ^ 28 * (model.casc.m 1 * ((256 + 1e-11 - ↑U / 2 ^ 51) / m_m1) - 8) + m_zero ≤ ↑m_cash - ↑U / ↑(2 ^ 23)
    rw [m_one h, mul_div_cancel₀ _ h.pos.1.ne']; push_cast [m_zero]; /-> ⊢ 2 ^ 28 * (256 + 1e-11 - ↑U / 2 ^ 51 - 8) + (↑m_cash - 268435456 * (248 + 1e-11)) ≤ ↑m_cash - ↑U / 8388608 -/ linarith
  --> k : Pays (par.est lib β γ).R ((par.est lib β γ).run m_cash (2 ^ 23)) (2 ^ 28 * model.casc.m 1 * model.casc.Phi 0 model.lam + m_zero - 2 ^ 28 * rexp ((m_zero + ↑(par.est lib β γ).B - ↑(par.est lib β γ).R) / 2 ^ 28) * ∫ (z : Fin model.dim → ℝ), model.casc.Z 1 univ (model.lam + HR.field (model.casc.ψ 0) z) ∂HR.gauss (Fin model.dim) - (↑(par.est lib β γ).R + 2 ^ 33) / ↑((par.est lib β γ).inv 0) - 1)
  rw [m_one h, show Est.run _ m_cash _ = m_smp 64 from main_eq ▸ ((exact h).est_eq eβ eγ).symm] at k
  --> k : Pays (par.est lib β γ).R (m_smp 64) (2 ^ 28 * m_m1 * model.casc.Phi 0 model.lam + m_zero - … - … - 1)
  refine (k.mono ?_).bounds m_mid h.pos.2.2 r0 (N := m_paths) (A := 268435456 * m_m1) (b := m_zero - m_bias) ?_
  --> ⊢ 268435456 * m_m1 * model.casc.Phi 0 model.lam + (m_zero - m_bias) ≤ 2 ^ 28 * m_m1 * model.casc.Phi 0 model.lam + m_zero - 2 ^ 28 * rexp ((m_zero + ↑(par.est lib β γ).B - ↑(par.est lib β γ).R) / 2 ^ 28) * ∫ (z : Fin model.dim → ℝ), model.casc.Z 1 univ (model.lam + HR.field (model.casc.ψ 0) z) ∂HR.gauss (Fin model.dim) - (↑(par.est lib β γ).R + 2 ^ 33) / ↑((par.est lib β γ).inv 0) - 1
  · grw [hD.mean_le (exact h).hyp, sub_sub, sub_sub, ← add_sub_assoc, ← add_assoc]; norm_num only; /-> ⊢ … + m_zero - m_bias ≤ 268435456 * m_m1 * model.casc.Phi 0 model.lam + m_zero - (268435456 * rexp (… / 268435456) * ∑ i ∈ range (model.n 0), rexp (model.d 0 i) + (↑(par.est lib β γ).R + 8589934592) / ↑((par.est lib β γ).inv 0) + 1) -/ rfl
  --> ⊢ rate * (2 ^ 15 * (↑m_L + 1)) ≤ ↑m_paths * (268435456 * m_m1)
  · grw [hr, m_rate]; /-> ⊢ ↑m_paths * (268435456 * m_m1) / (32768 * (↑m_L + 1)) * (2 ^ 15 * (↑m_L + 1)) ≤ ↑m_paths * (268435456 * m_m1) -/ exact le_of_eq (by field_simp; /-> ⊢ ↑m_paths * m_m1 * 2 ^ 15 = ↑m_paths * m_m1 * 32768 -/ ring)

#yield
end Up

end
end

section -- HR.Concave


/-! From the local inequality to concavity of the Legendre transform in `sin² θ`. -/

noncomputable section
namespace HR
open Filter Topology Real

theorem second_nonneg {φ φ' : ℝ → ℝ} {d : ℝ} (h1 : ∀ u, HasDerivAt φ (φ' u) u) (h2 : HasDerivAt φ' d 0)
    (h0 : φ' 0 = 0) (H : ∀ᶠ u in 𝓝[>] 0, φ 0 ≤ φ u) : 0 ≤ d := by
  by_contra! hd
  --> hd : d < 0  ⊢ False
  obtain ⟨a, ha, H⟩ := mem_nhdsGT_iff_exists_Ioc_subset.1 (H.and (h2.tendsto_slope_zero_right.eventually (gt_mem_nhds hd)))
  --> a : ℝ;  ha : a ∈ Set.Ioi 0
  --> H : Set.Ioc 0 a ⊆ {x | (fun x => φ 0 ≤ φ x ∧ x⁻¹ • (φ' (0 + x) - φ' 0) < 0) x}
  obtain ⟨u, hu, e⟩ := exists_hasDerivAt_eq_slope φ φ' ha (fun u _ => (h1 u).continuousAt.continuousWithinAt) fun u _ => h1 u
  --> u : ℝ;  hu : u ∈ Set.Ioo 0 a;  e : φ' u = (φ a - φ 0) / (a - 0)
  refine (H ⟨hu.1, hu.2.le⟩).2.not_ge ?_
  --> ⊢ 0 ≤ u⁻¹ • (φ' (0 + u) - φ' 0)
  rw [zero_add, h0, sub_zero, e, sub_zero]
  --> ⊢ 0 ≤ u⁻¹ • ((φ a - φ 0) / a)
  exact mul_nonneg (inv_pos.2 hu.1).le (div_nonneg (sub_nonneg.2 (H ⟨ha, le_rfl⟩).1) (le_of_lt ha))

#yield
variable {X : Type} [Fintype X] [DecidableEq X] [Nonempty X] {Φ : Sp X → ℝ} {μ : X → ℝ} {ζ : ℝ}

def pen (Φ : Sp X → ℝ) (μ : X → ℝ) (a δ : ℝ) (z : Sp X) : ℝ := Φ z - μ ⬝ᵥ z.1 - (a * sin z.2 ^ 2 + δ * sin z.2 ^ 4)

theorem pen_derivs (h : Reg Φ) (μ a δ) (z e : Sp X) : ∃ φ' : ℝ → ℝ,
    (∀ u, HasDerivAt (fun u : ℝ => pen Φ μ a δ (z + u • e)) (φ' u) u) ∧
    φ' 0 = D e Φ z - μ ⬝ᵥ e.1 - e.2 * ((2 * a * sin z.2 + 4 * δ * sin z.2 ^ 3) * cos z.2) ∧
    HasDerivAt φ' (D e (D e Φ) z - e.2 ^ 2 * ((2 * a + 4 * δ * sin z.2 ^ 2) * (cos z.2 ^ 2 - sin z.2 ^ 2) +
      8 * δ * (sin z.2 * cos z.2) ^ 2)) 0 := by
  have l (p q u : ℝ) := ((hasDerivAt_id' u).mul_const q).const_add p
  --> l : ∀ (p q u : ℝ), HasDerivAt (fun x => p + x * q) (1 * q) u
  have s (u) := (l z.2 e.2 u).sin
  --> s : ∀ (u : ℝ), HasDerivAt (fun x => sin (z.2 + x * e.2)) (cos (z.2 + u * e.2) * (1 * e.2)) u
  refine ⟨fun u => D e Φ (z + u • e) - μ ⬝ᵥ e.1 -
    e.2 * ((2 * a * sin (z.2 + u * e.2) + 4 * δ * sin (z.2 + u * e.2) ^ 3) * cos (z.2 + u * e.2)), fun u => ?_, by simp, ?_⟩
  --> u : ℝ
  --> ⊢ HasDerivAt (fun u => pen Φ μ a δ (z + u • e)) ((fun u => D e Φ (z + u • e) - μ ⬝ᵥ e.1 - e.2 * ((2 * a * sin (z.2 + u * e.2) + 4 * δ * sin (z.2 + u * e.2) ^ 3) * cos (z.2 + u * e.2))) u) u
  · simp only [pen, Prod.fst_add, Prod.smul_fst, dotProduct_add, dotProduct_smul]
    --> ⊢ HasDerivAt (fun u => Φ (z + u • e) - (μ ⬝ᵥ z.1 + u • (μ ⬝ᵥ e.1)) - (a * sin (z + u • e).2 ^ 2 + δ * sin (z + u • e).2 ^ 4)) (D e Φ (z + u • e) - μ ⬝ᵥ e.1 - …) u
    exact (((hasDerivAt_line h.diff z e u).sub (l _ _ u)).sub
      ((((s u).pow 2).const_mul a).add (((s u).pow 4).const_mul δ))).congr_deriv (by simp; /-> ⊢ a * (2 * sin (z.2 + u * e.2) * (cos (z.2 + u * e.2) * e.2)) + δ * (4 * sin (z.2 + u * e.2) ^ 3 * (cos (z.2 + u * e.2) * e.2)) = … -/ ring)
  --> ⊢ HasDerivAt (fun u => D e Φ (z + u • e) - μ ⬝ᵥ e.1 - e.2 * ((2 * a * sin (z.2 + u * e.2) + 4 * δ * sin (z.2 + u * e.2) ^ 3) * cos (z.2 + u * e.2))) … 0
  · exact (((hasDerivAt_line (h.dom e).diff z e 0).sub_const _).sub (((((s 0).const_mul _).add
      (((s 0).pow 3).const_mul _)).mul (l z.2 e.2 0).cos).const_mul _)).congr_deriv (by simp; /-> ⊢ e.2 * ((2 * a * (cos z.2 * e.2) + 4 * δ * (3 * sin z.2 ^ 2 * (cos z.2 * e.2))) * cos z.2 + -((2 * a * sin z.2 + 4 * δ * sin z.2 ^ 3) * (sin z.2 * e.2))) = … -/ ring)

#yield
theorem Good.add_const (h : Good ζ Φ) (z : Sp X) (c : ℝ) : Φ (z + c • sp 1) = Φ z + c := by
  have d (u) := (hasDerivAt_line h.reg.diff z (sp 1) u).fun_sub (hasDerivAt_id' u)
  --> d : ∀ (u : ℝ), HasDerivAt (fun i => Φ (z + i • sp 1) - i) (D (sp 1) Φ (z + u • sp 1) - 1) u
  simpa [sub_eq_iff_eq_add] using is_const_of_deriv_eq_zero (fun u => (d u).differentiableAt)
    (fun u => by simp [(d u).deriv, h.shift]) c 0

#yield
theorem Good.tangent (h : Good ζ Φ) (z : Sp X) (b : X → ℝ) : Φ z + D (sp b) Φ z ≤ Φ (z + sp b) := by
  have d := hasDerivAt_line h.reg.diff z (sp b)
  --> d : ∀ (u : ℝ), HasDerivAt (fun u => Φ (z + u • sp b)) (D (sp b) Φ (z + u • sp b)) u
  obtain ⟨u, hu, e⟩ := exists_hasDerivAt_eq_slope _ _ one_pos (fun u _ => (d u).continuousAt.continuousWithinAt) fun u _ => d u
  --> u : ℝ;  hu : u ∈ Set.Ioo 0 1
  --> e : D (sp b) Φ (z + u • sp b) = (Φ (z + 1 • sp b) - Φ (z + 0 • sp b)) / (1 - 0)
  have := monotone_of_hasDerivAt_nonneg (hasDerivAt_line (h.reg.dom (sp b)).diff z (sp b)) (fun _ => h.psd _ b) hu.1.le
  --> this : (fun u => D (sp b) Φ (z + u • sp b)) 0 ≤ (fun u => D (sp b) Φ (z + u • sp b)) u
  simpa [e, le_sub_iff_add_le'] using this

#yield
theorem Good.exists_min (h : Good ζ Φ) (hμ : ∀ x, 0 < μ x) (h1 : ∑ x, μ x = 1) (a δ : ℝ) {T : ℝ} (hT : 0 ≤ T) :
    ∃ z : Sp X, z.2 ∈ Set.Icc 0 T ∧ ∀ w : Sp X, w.2 ∈ Set.Icc 0 T → pen Φ μ a δ z ≤ pen Φ μ a δ w := by
  obtain ⟨B, hB⟩ : ∃ B, B = |pen Φ μ a δ 0| + |a| + |δ| := ⟨_, rfl⟩
  have B0 : 0 ≤ B := by rw [hB]; /-> ⊢ 0 ≤ |pen Φ μ a δ 0| + |a| + |δ| -/ positivity
  have m0 : (0 : Sp X) ∈ Set.Icc (fun x => -(B / μ x)) (fun _ => B) ×ˢ Set.Icc 0 T :=
    ⟨⟨fun x => neg_nonpos.2 (div_nonneg B0 (hμ x).le), fun _ => B0⟩, le_rfl, hT⟩
  --> m0 : 0 ∈ (Set.Icc (fun x => -(B / μ x)) fun x => B) ×ˢ Set.Icc 0 T
  have := h.reg.diff.continuous
  --> this : Continuous Φ
  obtain ⟨z, hz, H⟩ := (isCompact_Icc.prod isCompact_Icc).exists_isMinOn ⟨0, m0⟩ (f := pen Φ μ a δ) (by unfold pen; /-> ⊢ ContinuousOn (fun z => Φ z - μ ⬝ᵥ z.1 - (a * sin z.2 ^ 2 + δ * sin z.2 ^ 4)) ((Set.Icc (fun x => -(B / μ x)) fun x => B) ×ˢ Set.Icc 0 T) -/ fun_prop)
  --> z : (X → ℝ) × ℝ;  hz : z ∈ (Set.Icc (fun x => -(B / μ x)) fun x => B) ×ˢ Set.Icc 0 T
  --> H : IsMinOn (pen Φ μ a δ) ((Set.Icc (fun x => -(B / μ x)) fun x => B) ×ˢ Set.Icc 0 T) z
  refine ⟨z, hz.2, fun w hw => ?_⟩
  --> w : Sp X;  hw : w.2 ∈ Set.Icc 0 T
  obtain ⟨v, hv, v0, e⟩ : ∃ v : Sp X, v.2 ∈ Set.Icc 0 T ∧ μ ⬝ᵥ v.1 = 0 ∧ pen Φ μ a δ w = pen Φ μ a δ v :=
    ⟨w + (-(μ ⬝ᵥ w.1)) • sp 1, by simpa using hw, by simp [dotProduct_one, h1],
      by simp only [pen, h.add_const]; /-> ⊢ Φ w - μ ⬝ᵥ w.1 - (a * sin w.2 ^ 2 + δ * sin w.2 ^ 4) = Φ w + -(μ ⬝ᵥ w.1) - μ ⬝ᵥ (w + -(μ ⬝ᵥ w.1) • sp 1).1 - (a * sin (w + -(μ ⬝ᵥ w.1) • sp 1).2 ^ 2 + δ * sin (w + -(μ ⬝ᵥ w.1) • sp 1).2 ^ 4) -/ simp [dotProduct_one, h1, sub_eq_add_neg]⟩
  rw [e]
  --> ⊢ pen Φ μ a δ z ≤ pen Φ μ a δ v
  rcases le_total (pen Φ μ a δ 0) (pen Φ μ a δ v) with k | k
  --> k : pen Φ μ a δ 0 ≤ pen Φ μ a δ v
  · exact (H m0).trans k
  --> k : pen Φ μ a δ v ≤ pen Φ μ a δ 0
  have s (c : ℝ) (n : ℕ) : c * sin v.2 ^ n ≤ |c| := (le_abs_self _).trans <| by
    --> c : ℝ;  n : ℕ  ⊢ |c * sin v.2 ^ n| ≤ |c|
    rw [abs_mul, abs_pow]; /-> ⊢ |c| * |sin v.2| ^ n ≤ |c| -/ exact mul_le_of_le_one_right (abs_nonneg _) (pow_le_one₀ (abs_nonneg _) (abs_sin_le_one _))
  have up (x) : v.1 x ≤ B := by rw [pen] at k; /-> k : Φ v - μ ⬝ᵥ v.1 - (a * sin v.2 ^ 2 + δ * sin v.2 ^ 4) ≤ pen Φ μ a δ 0 -/ linarith [h.ge v x, s a 2, s δ 4, le_abs_self (pen Φ μ a δ 0)]
  refine H ⟨⟨fun x => ?_, up⟩, hv⟩
  --> x : X  ⊢ (fun x => -(B / μ x)) x ≤ v.1 x
  have := Finset.single_le_sum (fun x _ => mul_nonneg (hμ x).le (sub_nonneg.2 (up x))) (Finset.mem_univ x)
  --> this : μ x * (B - v.1 x) ≤ ∑ x, μ x * (B - v.1 x)
  simp only [mul_sub, Finset.sum_sub_distrib, ← Finset.sum_mul, h1] at this
  --> this : μ x * B - μ x * v.1 x ≤ 1 * B - ∑ x, μ x * v.1 x
  rw [neg_le, le_div_iff₀ (hμ x)]
  --> ⊢ -v.1 x * μ x ≤ B
  rw [dotProduct] at v0
  --> v0 : ∑ i, μ i * v.1 i = 0
  linarith [mul_nonneg (hμ x).le B0]

#yield
theorem Good.concave (h : Good 0 Φ) (hμ : ∀ x, 0 < μ x) (h1 : ∑ x, μ x = 1) {p q : ℝ}
    (hp : ∀ b, p ≤ Φ (b, 0) - μ ⬝ᵥ b) (hq : ∀ b, q ≤ Φ (b, π / 2) - μ ⬝ᵥ b) {δ : ℝ} (hδ : 0 < δ)
    (w : Sp X) (hw : w.2 ∈ Set.Icc 0 (π / 2)) : p ≤ pen Φ μ (q - p - δ) δ w := by
  obtain ⟨⟨b, θ⟩, ⟨t0 : 0 ≤ θ, t1 : θ ≤ _⟩, H⟩ := h.exists_min hμ h1 (q - p - δ) δ (T := π / 2) (by positivity)
  --> b : X → ℝ;  θ : ℝ
  --> H : ∀ (w : Sp X), w.2 ∈ Set.Icc 0 (π / 2) → pen Φ μ (q - p - δ) δ (b, θ) ≤ pen Φ μ (q - p - δ) δ w
  --> t0 : 0 ≤ θ;  t1 : θ ≤ π / 2
  refine le_trans ?_ (H w hw)
  --> ⊢ p ≤ pen Φ μ (q - p - δ) δ (b, θ)
  rcases t0.eq_or_lt with rfl | t0
  --> H : ∀ (w : Sp X), w.2 ∈ Set.Icc 0 (π / 2) → pen Φ μ (q - p - δ) δ (b, 0) ≤ pen Φ μ (q - p - δ) δ w
  --> t0 : 0 ≤ 0;  t1 : 0 ≤ π / 2  ⊢ p ≤ pen Φ μ (q - p - δ) δ (b, 0)
  · simpa [pen] using hp b
  --> t0 : 0 < θ
  rcases t1.eq_or_lt with rfl | t1
  --> H : ∀ (w : Sp X), w.2 ∈ Set.Icc 0 (π / 2) → pen Φ μ (q - p - δ) δ (b, π / 2) ≤ pen Φ μ (q - p - δ) δ w
  --> t0✝ : 0 ≤ π / 2;  t1 : π / 2 ≤ π / 2;  t0 : 0 < π / 2  ⊢ p ≤ pen Φ μ (q - p - δ) δ (b, π / 2)
  · simp [pen]; /-> ⊢ p ≤ Φ (b, π / 2) - μ ⬝ᵥ b - (q - p) -/ linarith [hq b]
  --> t1 : θ < π / 2
  exfalso
  --> ⊢ False
  generalize q - p - δ = a at H
  --> a : ℝ;  H : ∀ (w : Sp X), w.2 ∈ Set.Icc 0 (π / 2) → pen Φ μ a δ (b, θ) ≤ pen Φ μ a δ w
  have sc : 0 < sin θ * cos θ := mul_pos (sin_pos_of_pos_of_lt_pi t0 (by linarith)) (cos_pos_of_mem_Ioo ⟨by linarith, t1⟩)
  obtain ⟨κ, hκ⟩ : ∃ κ, Kap θ κ := ⟨_, div_mul_cancel₀ _ sc.ne'⟩
  obtain ⟨e, he, k⟩ := h.exists_dir (b, θ) hκ
  --> e : Sp X;  he : e.2 = 1;  k : D e (D e Φ) (b, θ) ≤ κ * D (0, 1) Φ (b, θ)
  have m (e : Sp X) : IsLocalMin (fun u : ℝ => pen Φ μ a δ ((b, θ) + u • e)) 0 := by
    have : Tendsto (fun u : ℝ => θ + u * e.2) (𝓝 0) (𝓝 θ) := Continuous.tendsto' (by fun_prop) _ _ (by simp)
    filter_upwards [this (Icc_mem_nhds t0 t1)] with u hu
    --> u : ℝ;  hu : u ∈ (fun u => θ + u * e.2) ⁻¹' Set.Icc 0 (π / 2)
    --> ⊢ pen Φ μ a δ ((b, θ) + 0 • e) ≤ pen Φ μ a δ ((b, θ) + u • e)
    simpa using H ((b, θ) + u • e) hu
  obtain ⟨φ, d1, e1, -⟩ := pen_derivs h.reg μ a δ (b, θ) (0, 1)
  --> φ : ℝ → ℝ;  d1 : ∀ (u : ℝ), HasDerivAt (fun u => pen Φ μ a δ ((b, θ) + u • (0, 1))) (φ u) u
  --> e1 : φ 0 = D (0, 1) Φ (b, θ) - μ ⬝ᵥ (0, 1).1 - (0, 1).2 * ((2 * a * sin (b, θ).2 + 4 * δ * sin (b, θ).2 ^ 3) * cos (b, θ).2)
  obtain ⟨ψ, d2, -, d3⟩ := pen_derivs h.reg μ a δ (b, θ) e
  --> ψ : ℝ → ℝ;  d2 : ∀ (u : ℝ), HasDerivAt (fun u => pen Φ μ a δ ((b, θ) + u • e)) (ψ u) u
  --> d3 : HasDerivAt ψ (D e (D e Φ) (b, θ) - e.2 ^ 2 * ((2 * a + 4 * δ * sin (b, θ).2 ^ 2) * (cos (b, θ).2 ^ 2 - sin (b, θ).2 ^ 2) + 8 * δ * (sin (b, θ).2 * cos (b, θ).2) ^ 2)) 0
  have := second_nonneg d2 d3 ((m e).hasDerivAt_eq_zero (d2 0)) (nhdsWithin_le_nhds (m e))
  --> this : 0 ≤ D e (D e Φ) (b, θ) - e.2 ^ 2 * ((2 * a + 4 * δ * sin (b, θ).2 ^ 2) * (cos (b, θ).2 ^ 2 - sin (b, θ).2 ^ 2) + 8 * δ * (sin (b, θ).2 * cos (b, θ).2) ^ 2)
  simp only [(m _).hasDerivAt_eq_zero (d1 0), dotProduct_zero, sub_zero] at e1
  --> e1 : 0 = D (0, 1) Φ (b, θ) - 1 * ((2 * a * sin θ + 4 * δ * sin θ ^ 3) * cos θ)
  rw [sub_eq_zero.1 e1.symm] at k
  --> k : D e (D e Φ) (b, θ) ≤ κ * (1 * ((2 * a * sin θ + 4 * δ * sin θ ^ 3) * cos θ))
  simp only [he, ← show κ * _ = _ from hκ] at this
  --> this : 0 ≤ D e (D e Φ) (b, θ) - 1 ^ 2 * ((2 * a + 4 * δ * sin θ ^ 2) * (κ * (sin θ * cos θ)) + 8 * δ * (sin θ * cos θ) ^ 2)
  linarith [mul_pos hδ (pow_pos sc 2)]

#yield
theorem Good.supergrad (h : Good 0 Φ) (hμ : ∀ x, 0 < μ x) (h1 : ∑ x, μ x = 1) {lam : X → ℝ} {q : ℝ}
    (hd : ∀ e, D e Φ (lam, 0) = μ ⬝ᵥ e.1) (hq : ∀ b, q ≤ Φ (b, π / 2) - μ ⬝ᵥ b) :
    q ≤ Φ (lam, 0) - μ ⬝ᵥ lam + 1 / 2 * D (0, 1) (D (0, 1) Φ) (lam, 0) := by
  refine le_of_forall_pos_le_add fun δ hδ => ?_
  --> δ : ℝ;  hδ : 0 < δ  ⊢ q ≤ Φ (lam, 0) - μ ⬝ᵥ lam + 1 / 2 * D (0, 1) (D (0, 1) Φ) (lam, 0) + δ
  have H := h.concave hμ h1 (p := Φ (lam, 0) - μ ⬝ᵥ lam) (fun b => by
    --> b : X → ℝ  ⊢ Φ (lam, 0) - μ ⬝ᵥ lam ≤ Φ (b, 0) - μ ⬝ᵥ b
    have := h.tangent (lam, 0) (b - lam)
    --> this : Φ (lam, 0) + D (sp (b - lam)) Φ (lam, 0) ≤ Φ ((lam, 0) + sp (b - lam))
    rw [hd] at this
    --> this : Φ (lam, 0) + μ ⬝ᵥ (sp (b - lam)).1 ≤ Φ ((lam, 0) + sp (b - lam))
    simp [sp] at this
    --> this : Φ (lam, 0) + (μ ⬝ᵥ b - μ ⬝ᵥ lam) ≤ Φ (b, 0)
    linarith) hq hδ
  --> H : ∀ (w : Sp X), w.2 ∈ Set.Icc 0 (π / 2) → Φ (lam, 0) - μ ⬝ᵥ lam ≤ pen Φ μ (q - (Φ (lam, 0) - μ ⬝ᵥ lam) - δ) δ w
  obtain ⟨φ, d1, e, d2⟩ := pen_derivs h.reg μ (q - (Φ (lam, 0) - μ ⬝ᵥ lam) - δ) δ (lam, 0) (0, 1)
  --> φ : ℝ → ℝ
  --> d1 : ∀ (u : ℝ), HasDerivAt (fun u => pen Φ μ (q - (Φ (lam, 0) - μ ⬝ᵥ lam) - δ) δ ((lam, 0) + u • (0, 1))) (φ u) u
  --> e : φ 0 = D (0, 1) Φ (lam, 0) - μ ⬝ᵥ (0, 1).1 - (0, 1).2 * ((2 * (q - (Φ (lam, 0) - μ ⬝ᵥ lam) - δ) * sin (lam, 0).2 + 4 * δ * sin (lam, 0).2 ^ 3) * cos (lam, 0).2)
  --> d2 : HasDerivAt φ (D (0, 1) (D (0, 1) Φ) (lam, 0) - (0, 1).2 ^ 2 * ((2 * (q - (Φ (lam, 0) - μ ⬝ᵥ lam) - δ) + 4 * δ * sin (lam, 0).2 ^ 2) * (cos (lam, 0).2 ^ 2 - sin (lam, 0).2 ^ 2) + 8 * δ * (sin (lam, 0).2 * cos (lam, 0).2) ^ 2)) 0
  have := second_nonneg d1 d2 (by simp [e, hd]) <| by
    --> ⊢ ∀ᶠ (u : ℝ) in 𝓝[>] 0, pen Φ μ (q - (Φ (lam, 0) - μ ⬝ᵥ lam) - δ) δ ((lam, 0) + 0 • (0, 1)) ≤ pen Φ μ (q - (Φ (lam, 0) - μ ⬝ᵥ lam) - δ) δ ((lam, 0) + u • (0, 1))
    filter_upwards [Icc_mem_nhdsGT pi_div_two_pos] with u hu
    --> u : ℝ;  hu : u ∈ Set.Icc 0 (π / 2)
    simpa [pen] using H (lam, u) hu
  --> this : 0 ≤ D (0, 1) (D (0, 1) Φ) (lam, 0) - (0, 1).2 ^ 2 * ((2 * (q - (Φ (lam, 0) - μ ⬝ᵥ lam) - δ) + 4 * δ * sin (lam, 0).2 ^ 2) * (cos (lam, 0).2 ^ 2 - sin (lam, 0).2 ^ 2) + 8 * δ * (sin (lam, 0).2 * cos (lam, 0).2) ^ 2)
  simp at this
  --> this : 2 * (q - (Φ (lam, 0) - μ ⬝ᵥ lam) - δ) ≤ D (0, 1) (D (0, 1) Φ) (lam, 0)
  linarith

#yield
end HR

end
end

section -- HR.Super



/-! The supergradient inequality for the cascade, and the existence of a field with a given marginal. -/

noncomputable section
namespace HR
open MeasureTheory Real

variable {X ι ι' : Type} [Fintype X] [Fintype ι] [Fintype ι'] [Nonempty X]

omit [Nonempty X] in
theorem pair_sum {κ : Type*} (s : Finset κ) (R : X → X → ℝ) (B : κ → X → X → ℝ) :
    pair R (fun x y => ∑ i ∈ s, B i x y) = ∑ i ∈ s, pair R (B i) := by
  simp only [pair, Finset.mul_sum, Finset.sum_comm (t := s)]

#yield
theorem pair_comm (R B : X → X → ℝ) : pair R B = pair B R := by simp only [pair, mul_comm]

#yield
variable [DecidableEq X]

theorem pair_diag (μ : X → ℝ) (B : X → X → ℝ) : pair (diag μ) B = ∑ x, μ x * B x x := by simp [pair, diag]

#yield
theorem D_lse {β : ℝ} (hβ : 0 < β) (e z : Sp X) : D e (fun z : Sp X => lse β z.1) z = gibbs β z.1 ⬝ᵥ e.1 ∧
    hs β (fun z : Sp X => lse β z.1) e z = β * ∑ x, gibbs β z.1 x * (e.1 x * e.1 x) := by
  constructor <;> apply mul_left_cancel₀ (exp_pos (β * lse β z.1)).ne' <;>
    simp only [hs, ← (link_lse hβ).j1 e z, ← (link_lse hβ).j2 e e z, dotProduct, gibbs, ← exp_lse hβ, Finset.mul_sum,
      LinearMap.sum_apply] <;> exact Finset.sum_congr rfl fun x _ => by simp; field_simp

#yield
namespace Casc
variable (c : Casc X ι) (ψ' : ℕ → ι' → X → ℝ)

theorem pair_chi (lam l B) : pair (c.chi lam l) B = c.m l * pair (diag (c.M 0 lam)) B +
    ∑ j ∈ Finset.Ico l c.k, (c.m (j + 1) - c.m j) * (pair (diag (c.M 0 lam)) B - pair (c.P lam j) B) := by
  simp only [pair, chi, add_mul, Finset.sum_add_distrib, ← Finset.sum_sub_distrib, ← sub_mul, Finset.mul_sum, Finset.sum_mul,
    Finset.sum_comm (t := Finset.Ico _ _), mul_assoc]

#yield
/-- The same cascade with other directions. -/
abbrev withDirs : Casc X ι' := ⟨c.k, c.m, ψ'⟩

/-- The interpolation from `c`, at angle `0`, to `c.withDirs ψ'`, at angle `π / 2`. -/
def Psi (l : ℕ) : Sp X → ℝ :=
  if l < c.k then step (sp.comp (fieldL (c.ψ l))) (c.m l) (fun z => cos z.2)
    (step (sp.comp (fieldL (ψ' l))) (c.m l) (fun z => sin z.2) (Psi (l + 1)))
  else fun z => lse (c.m c.k) z.1
termination_by c.k - l

theorem Psi_zero (l) : ∀ h, c.Psi ψ' l (h, 0) = c.Phi l h := by
  induction l using down c.k with
  --> hl : c.k ≤ l
  | base l hl => intro h; /-> h : X → ℝ -/ rw [Psi, if_neg hl.not_gt, Phi_ge hl]
  --> hl : l < c.k;  ih : ∀ (h : X → ℝ), c.Psi ψ' (l + 1) (h, 0) = c.Phi (l + 1) h
  | step l hl ih => rw [Psi]; /-> ⊢ ∀ (h : X → ℝ), (if l < c.k then step (sp ∘SL fieldL (c.ψ l)) (c.m l) (fun z => cos z.2) (step (sp ∘SL fieldL (ψ' l)) (c.m l) (fun z => sin z.2) (c.Psi ψ' (l + 1))) else fun z => lse (c.m c.k) z.1) (h, 0) = c.Phi l h -/ simp [hl, Phi_lt hl, step, sp, ih]

#yield
theorem Psi_one (l) : ∀ h, c.Psi ψ' l (h, π / 2) = (c.withDirs ψ').Phi l h := by
  induction l using down c.k with
  --> hl : c.k ≤ l
  | base l hl => intro h; rw [Psi, if_neg hl.not_gt, Phi_ge (c := c.withDirs ψ') hl]
  --> hl : l < c.k;  ih : ∀ (h : X → ℝ), c.Psi ψ' (l + 1) (h, π / 2) = (c.withDirs ψ').Phi (l + 1) h
  | step l hl ih => rw [Psi]; /-> ⊢ ∀ (h : X → ℝ), (if l < c.k then step (sp ∘SL fieldL (c.ψ l)) (c.m l) (fun z => cos z.2) (step (sp ∘SL fieldL (ψ' l)) (c.m l) (fun z => sin z.2) (c.Psi ψ' (l + 1))) else fun z => lse (c.m c.k) z.1) (h, π / 2) = (c.withDirs ψ').Phi l h -/ simp [hl, Phi_lt (c := c.withDirs ψ') hl, step, sp, ih]

#yield
namespace Valid
variable {c} (hc : c.Valid) {l : ℕ}
include hc

theorem withDirs : (c.withDirs ψ').Valid := ⟨hc.1, hc.2, hc.3⟩

#yield
theorem good (hl : l ≤ c.k) : Good (c.m l) (c.Psi ψ' l) := by
  classical
  induction hl using Nat.decreasingInduction with
  --> ⊢ Good (c.m c.k) (c.Psi ψ' c.k)
  | self => rw [Psi, if_neg (lt_irrefl _)]; /-> ⊢ Good (c.m c.k) fun z => lse (c.m c.k) z.1 -/ exact good_lse hc.pos
  | of_succ l hl ih =>
    --> hl : l < c.k;  ih : Good (c.m (l + 1)) (c.Psi ψ' (l + 1))
    rw [Psi, if_pos hl]
    --> ⊢ Good (c.m l) (step (sp ∘SL fieldL (c.ψ l)) (c.m l) (fun z => cos z.2) (step (sp ∘SL fieldL (ψ' l)) (c.m l) (fun z => sin z.2) (c.Psi ψ' (l + 1))))
    exact ((ih.mono (hc.mono l hl)).step (hc.m_nonneg hl.le) _ amp_sin).step (hc.m_nonneg hl.le) _ amp_cos

#yield
theorem D_Psi_step (hl : l < c.k) (e h) :
    D e (c.Psi ψ' l) (h, 0) = c.T l (fun h => D e (c.Psi ψ' (l + 1)) (h, 0)) h ∧
    hs (c.m l) (c.Psi ψ' l) e (h, 0) = c.T l (fun h => hs (c.m l) (c.Psi ψ' (l + 1)) e (h, 0) +
      e.2 * e.2 * ∑ a, hs (c.m l) (c.Psi ψ' (l + 1)) (sp (ψ' l a)) (h, 0)) h -
      e.2 * e.2 * ∑ a, c.T l (fun h => hs (c.m l) (c.Psi ψ' (l + 1)) (sp (c.ψ l a)) (h, 0)) h := by
  classical
  have r := (hc.good ψ' (l := l + 1) hl).reg
  --> r : Reg (c.Psi ψ' (l + 1))
  have k1 (h : X → ℝ) (e) := r.D_step (ζ := c.m l) (sp.comp (fieldL (ψ' l))) amp_sin.dom (e := e) (z := (h, 0)) (by simp)
  have k2 := (r.step (ζ := c.m l) (sp.comp (fieldL (ψ' l))) amp_sin.dom).D_step (ζ := c.m l) (sp.comp (fieldL (c.ψ l)))
    amp_cos.dom (e := e) (z := (h, 0)) (by simp [D_snd hasDerivAt_cos])
  have e0 := Psi.eq_1 c ψ' l
  --> e0 : c.Psi ψ' l = if l < c.k then step (sp ∘SL fieldL (c.ψ l)) (c.m l) (fun z => cos z.2) (step (sp ∘SL fieldL (ψ' l)) (c.m l) (fun z => sin z.2) (c.Psi ψ' (l + 1))) else fun z => lse (c.m c.k) z.1
  rw [if_pos hl] at e0
  --> e0 : c.Psi ψ' l = …
  have e1 (h : X → ℝ) : step (sp.comp (fieldL (ψ' l))) (c.m l) (fun z => sin z.2) (c.Psi ψ' (l + 1)) (h, 0) =
      c.Phi (l + 1) h := by simp [step, Psi_zero]
  generalize step (ι := ι') _ _ _ (c.Psi ψ' (l + 1)) = Ψ at *
  --> Ψ : Sp X → ℝ;  e0 : c.Psi ψ' l = step (sp ∘SL fieldL (c.ψ l)) (c.m l) (fun z => cos z.2) Ψ
  --> e1 : ∀ (h : X → ℝ), Ψ (h, 0) = c.Phi (l + 1) h
  have e2 (f : Sp X → ℝ) (h : X → ℝ) : heat (sp.comp (fieldL (ψ' l))) (fun z => sin z.2) f (h, 0) = f (h, 0) := by
    simp [heat]
  have e3 (f : Sp X → ℝ) : heat (sp.comp (fieldL (c.ψ l))) (fun z => cos z.2) (fun z => exp (c.m l * Ψ z) * f z) (h, 0) =
      exp (c.m l * c.Phi l h) * c.T l (fun h => f (h, 0)) h := by
    simp [heat, T, W_mul, integral_const_mul, sp, e1, exp_neg]
  simp only [amp_sin.eq, D_const_mul _ (sc_diff (X := X)), D_sc, e1, e2, Psi_zero, ← Finset.mul_sum, mul_left_comm _ (exp _),
    ← mul_add, mul_right_inj' (exp_ne_zero _)] at k1
  --> k1 : ∀ (h : X → ℝ) (e : Sp X), D e Ψ (h, 0) = D e (c.Psi ψ' (l + 1)) (h, 0) ∧ hs (c.m l) Ψ e (h, 0) = hs (c.m l) (c.Psi ψ' (l + 1)) e (h, 0) + e.2 * 1 * ((cos 0 ^ 2 - sin 0 ^ 2) * e.2) * ∑ i, hs (c.m l) (c.Psi ψ' (l + 1)) ((sp ∘SL fieldL (ψ' l)) (Pi.single i 1)) (h, 0)
  simp only [← e0, amp_cos.eq, D_const_mul _ (sc_diff (X := X)), D_sc, e3, Psi_zero, ← Finset.mul_sum, mul_left_comm _ (exp _),
    ← mul_add, mul_right_inj' (exp_ne_zero _), k1] at k2
  simpa [sub_eq_add_neg] using k2

#yield
theorem D_Psi (l e) : ∀ h, D e (c.Psi ψ' l) (h, 0) = c.M l h ⬝ᵥ e.1 := by
  induction l using down c.k with
  --> hl : c.k ≤ l
  | base l hl => intro h; rw [Psi, if_neg hl.not_gt, (D_lse hc.pos _ _).1, funext (M_ge hl h)]
  | step l hl ih =>
    --> hl : l < c.k;  ih : ∀ (h : X → ℝ), D e (c.Psi ψ' (l + 1)) (h, 0) = c.M (l + 1) h ⬝ᵥ e.1
    intro h
    --> h : X → ℝ
    have t := hc.isEx_T hl h
    --> t : IsEx fun x => c.T l x h
    simp only [(hc.D_Psi_step ψ' hl e h).1, ih, dotProduct, t.sum _ fun x => (hc.mg_M _ x).mul (.const (e.1 x)),
      t.mul_const, M_lt hl]

#yield
theorem hs_Psi (lam) (hl : l ≤ c.k) (e) : c.Ex 0 l (fun h => hs (c.m l) (c.Psi ψ' l) e (h, 0)) lam =
    pair (c.chi lam l) (fun x y => e.1 x * e.1 y) +
      e.2 * e.2 * ∑ j ∈ Finset.Ico l c.k, (pair (c.chi lam j) (cov (ψ' j)) - pair (c.chi lam j) (cov (c.ψ j))) := by
  induction hl using Nat.decreasingInduction generalizing e with
  | self =>
    --> ⊢ c.Ex 0 c.k (fun h => hs (c.m c.k) (c.Psi ψ' c.k) e (h, 0)) lam = (pair (c.chi lam c.k) fun x y => e.1 x * e.1 y) + e.2 * e.2 * ∑ j ∈ Finset.Ico c.k c.k, …
    have t := hc.isEx le_rfl 0 lam
    --> t : IsEx fun x => c.Ex 0 c.k x lam
    rw [Psi, if_neg (lt_irrefl _)]
    --> ⊢ c.Ex 0 c.k (fun h => hs (c.m c.k) (fun z => lse (c.m c.k) z.1) e (h, 0)) lam = …
    simp only [(D_lse hc.pos _ _).2, t.const_mul, t.sum _ fun x => (mg_gibbs _ x).mul (.const (e.1 x * e.1 x)), t.mul_const]
    --> ⊢ c.m c.k * ∑ x, c.Ex 0 c.k (fun h => gibbs (c.m c.k) h x) lam * (e.1 x * e.1 x) = …
    simp [pair_chi, pair_diag, M]
  | of_succ l hl ih =>
    --> hl : l < c.k
    --> ih : ∀ (e : Sp X), c.Ex 0 (l + 1) (fun h => hs (c.m (l + 1)) (c.Psi ψ' (l + 1)) e (h, 0)) lam = (pair (c.chi lam (l + 1)) fun x y => e.1 x * e.1 y) + e.2 * e.2 * ∑ j ∈ Finset.Ico (l + 1) c.k, (pair (c.chi lam j) (cov (ψ' j)) - pair (c.chi lam j) (cov (c.ψ j)))
    have t := hc.isEx (j := l + 1) hl 0 lam
    --> t : IsEx fun x => c.Ex 0 (l + 1) x lam
    have mg (ζ e) : MG fun h => hs ζ (c.Psi ψ' (l + 1)) e (h, 0) := by
      have := (hc.good ψ' (l := l + 1) hl).reg.tame
      --> this : Tame (c.Psi ψ' (l + 1))
      have : Tame (hs ζ (c.Psi ψ' (l + 1)) e) := by unfold hs; /-> ⊢ Tame fun z => D e (D e (c.Psi ψ' (l + 1))) z + ζ * (D e (c.Psi ψ' (l + 1)) z * D e (c.Psi ψ' (l + 1)) z) -/ fun_prop
      exact ⟨this.cont.measurable.comp (by fun_prop), by simpa [sp] using this.gr.affine 0 sp⟩
    have mM (e : Sp X) (x y) := ((hc.mg_M (l + 1) x).mul (hc.mg_M (l + 1) y)).mul (.const (e.1 x * e.1 y))
    --> mM : ∀ (e : Sp X) (x y : X), MG fun h => c.M (l + 1) h x * c.M (l + 1) h y * (e.1 x * e.1 y)
    rw [Finset.sum_eq_sum_Ico_succ_bot hl]
    --> ⊢ … = … + e.2 * e.2 * (pair (c.chi lam l) (cov (ψ' l)) - pair (c.chi lam l) (cov (c.ψ l)) + ∑ k ∈ Finset.Ico (l + 1) c.k, (pair (c.chi lam k) (cov (ψ' k)) - pair (c.chi lam k) (cov (c.ψ k))))
    generalize (∑ j ∈ Finset.Ico (l + 1) c.k, _ : ℝ) = S at ih ⊢
    --> S : ℝ;  ih : ∀ (e : Sp X), … = … + e.2 * e.2 * S  ⊢ … = … + e.2 * e.2 * (… + S)
    have k (e) : c.Ex 0 (l + 1) (fun h => hs (c.m l) (c.Psi ψ' (l + 1)) e (h, 0)) lam =
        pair (c.chi lam l) (fun x y => e.1 x * e.1 y) + e.2 * e.2 * S := by
      have this (h) : hs (c.m l) (c.Psi ψ' (l + 1)) e (h, 0) = hs (c.m (l + 1)) (c.Psi ψ' (l + 1)) e (h, 0) -
          (c.m (l + 1) - c.m l) * ∑ x, ∑ y, c.M (l + 1) h x * c.M (l + 1) h y * (e.1 x * e.1 y) := by
        simp only [hs, hc.D_Psi, mul_mul_mul_comm (c.M _ _ _) (c.M _ _ _), ← Finset.sum_mul_sum, dotProduct]; /-> ⊢ D e (D e (c.Psi ψ' (l + 1))) (h, 0) + c.m l * ((∑ i, c.M (l + 1) h i * e.1 i) * ∑ i, c.M (l + 1) h i * e.1 i) = D e (D e (c.Psi ψ' (l + 1))) (h, 0) + c.m (l + 1) * ((∑ i, c.M (l + 1) h i * e.1 i) * ∑ i, c.M (l + 1) h i * e.1 i) - (c.m (l + 1) - c.m l) * ((∑ i, c.M (l + 1) h i * e.1 i) * ∑ i, c.M (l + 1) h i * e.1 i) -/ ring
      rw [funext this, t.sub (mg _ e) (.mul (.const _) (.sum _ fun x => .sum _ (mM e x))), ih, t.const_mul,
        t.sum _ fun x => .sum _ (mM e x), pair_chi, pair_chi, Finset.sum_eq_sum_Ico_succ_bot hl]
      simp only [t.sum _ (mM e _), t.mul_const, pair, P]
      ring
    have m1 := (MG.const (e.2 * e.2)).mul (.sum .univ fun a => mg (c.m l) (sp (ψ' l a)))
    --> m1 : MG fun h => e.2 * e.2 * ∑ i, hs (c.m l) (c.Psi ψ' (l + 1)) (sp (ψ' l i)) (h, 0)
    have m2 (a) := hc.mg_T (mg (c.m l) (sp (c.ψ l a))) l
    --> m2 : ∀ (a : ι), MG (c.T l fun h => hs (c.m l) (c.Psi ψ' (l + 1)) (sp (c.ψ l a)) (h, 0))
    have t' := hc.isEx hl.le 0 lam
    --> t' : IsEx fun x => c.Ex 0 l x lam
    simp only [(hc.D_Psi_step ψ' hl e _).2]
    --> ⊢ c.Ex 0 l (fun h => c.T l (fun h => hs (c.m l) (c.Psi ψ' (l + 1)) e (h, 0) + e.2 * e.2 * ∑ a, hs (c.m l) (c.Psi ψ' (l + 1)) (sp (ψ' l a)) (h, 0)) h - e.2 * e.2 * ∑ a, c.T l (fun h => hs (c.m l) (c.Psi ψ' (l + 1)) (sp (c.ψ l a)) (h, 0)) h) lam = …
    rw [t'.sub (hc.mg_T ((mg _ e).add m1) l) (.mul (.const _) (.sum _ m2)), t'.const_mul, t'.sum _ m2]
    --> ⊢ c.Ex 0 l (c.T l fun h => … + e.2 * e.2 * ∑ i, hs (c.m l) (c.Psi ψ' (l + 1)) (sp (ψ' l i)) (h, 0)) lam - e.2 * e.2 * ∑ i, c.Ex 0 l (c.T l fun h => hs (c.m l) (c.Psi ψ' (l + 1)) (sp (c.ψ l i)) (h, 0)) lam = …
    simp only [← Ex_succ l.zero_le]
    --> ⊢ c.Ex 0 (l + 1) (fun h => …) lam - e.2 * e.2 * ∑ x, c.Ex 0 (l + 1) (fun h => hs (c.m l) (c.Psi ψ' (l + 1)) (sp (c.ψ l x)) (h, 0)) lam = …
    rw [t.add (mg _ e) m1, t.const_mul, t.sum _ fun _ => mg _ _]
    --> ⊢ c.Ex 0 (l + 1) (fun h => …) lam + e.2 * e.2 * ∑ i, c.Ex 0 (l + 1) (fun h => …) lam - … = …
    unfold cov
    --> ⊢ … = … + e.2 * e.2 * (((pair (c.chi lam l) fun x y => ∑ a, ψ' l a x * ψ' l a y) - pair (c.chi lam l) fun x y => ∑ a, c.ψ l a x * c.ψ l a y) + S)
    simp only [k, pair_sum, sp_fst, sp_snd, zero_mul, add_zero]
    --> ⊢ ((… + e.2 * e.2 * S + e.2 * e.2 * ∑ x, pair (c.chi lam l) fun x_1 y => ψ' l x x_1 * ψ' l x y) - e.2 * e.2 * ∑ x, pair (c.chi lam l) fun x_1 y => c.ψ l x x_1 * c.ψ l x y) = (pair (c.chi lam l) fun x y => e.1 x * e.1 y) + e.2 * e.2 * (((∑ x, pair (c.chi lam l) fun x_1 y => ψ' l x x_1 * ψ' l x y) - ∑ x, pair (c.chi lam l) fun x_1 y => c.ψ l x x_1 * c.ψ l x y) + S)
    ring

#yield
/-- **A1.** The Legendre transform at the marginal `M 0 lam` lies below its tangent in the covariances. -/
theorem supergrad (lam : X → ℝ) {q : ℝ} (hq : ∀ lam', q ≤ (c.withDirs ψ').Phi 0 lam' - ∑ x, c.M 0 lam x * lam' x) :
    q ≤ c.Phi 0 lam - ∑ x, c.M 0 lam x * lam x +
      1 / 2 * ∑ l ∈ Finset.range c.k, (pair (c.chi lam l) (cov (ψ' l)) - pair (c.chi lam l) (cov (c.ψ l))) := by
  have k := hc.hs_Psi ψ' lam c.k.zero_le (0, 1)
  --> k : c.Ex 0 0 (fun h => hs (c.m 0) (c.Psi ψ' 0) (0, 1) (h, 0)) lam = (pair (c.chi lam 0) fun x y => (0, 1).1 x * (0, 1).1 y) + (0, 1).2 * (0, 1).2 * ∑ j ∈ Finset.Ico 0 c.k, (pair (c.chi lam j) (cov (ψ' j)) - pair (c.chi lam j) (cov (c.ψ j)))
  have z (R : X → X → ℝ) : pair R (fun _ _ => 0) = 0 := by simp [pair]
  --> z : ∀ (R : X → X → ℝ), (pair R fun x x_1 => 0) = 0
  simp only [Ex_self, hs, hc.D_Psi, dotProduct_zero, Pi.zero_apply, mul_zero, z, add_zero, zero_add, one_mul] at k
  --> k : D (0, 1) (D (0, 1) (c.Psi ψ' 0)) (lam, 0) = …
  rw [Finset.range_eq_Ico, ← k, ← c.Psi_zero ψ']
  --> ⊢ q ≤ c.Psi ψ' 0 (lam, 0) - ∑ x, c.M 0 lam x * lam x + 1 / 2 * D (0, 1) (D (0, 1) (c.Psi ψ' 0)) (lam, 0)
  exact ((hc.good ψ' c.k.zero_le).mono hc.nonneg).supergrad (hc.M_pos 0 lam) (hc.sum_M 0 lam) (hc.D_Psi ψ' 0 · lam)
    fun b => (c.Psi_one ψ' 0 b).symm ▸ hq b

#yield
omit [DecidableEq X]

/-- **A2.** Every positive marginal is attained. -/
theorem exists_lam {μ : X → ℝ} (hμ : ∀ x, 0 < μ x) (h1 : ∑ x, μ x = 1) : ∃ lam, c.M 0 lam = μ := by
  classical
  have g := hc.good c.ψ c.k.zero_le
  --> g : Good (c.m 0) (c.Psi c.ψ 0)
  obtain ⟨⟨b, θ⟩, h0, H⟩ := g.exists_min hμ h1 0 0 le_rfl
  --> b : X → ℝ;  θ : ℝ;  h0 : (b, θ).2 ∈ Set.Icc 0 0
  --> H : ∀ (w : Sp X), w.2 ∈ Set.Icc 0 0 → pen (c.Psi c.ψ 0) μ 0 0 (b, θ) ≤ pen (c.Psi c.ψ 0) μ 0 0 w
  obtain rfl : θ = 0 := le_antisymm h0.2 h0.1
  refine ⟨b, funext fun x => ?_⟩
  --> x : X  ⊢ c.M 0 b x = μ x
  obtain ⟨φ, d, e, -⟩ := pen_derivs g.reg μ 0 0 (b, 0) (ex x)
  --> φ : ℝ → ℝ;  d : ∀ (u : ℝ), HasDerivAt (fun u => pen (c.Psi c.ψ 0) μ 0 0 ((b, 0) + u • ex x)) (φ u) u
  --> e : φ 0 = D (ex x) (c.Psi c.ψ 0) (b, 0) - μ ⬝ᵥ (ex x).1 - (ex x).2 * ((2 * 0 * sin (b, 0).2 + 4 * 0 * sin (b, 0).2 ^ 3) * cos (b, 0).2)
  have := IsLocalMin.hasDerivAt_eq_zero (.of_forall fun u => by simpa using H ((b, 0) + u • ex x) (by simp [ex])) (d 0)
  --> this : φ 0 = 0
  simpa [e, hc.D_Psi, ex, sub_eq_zero] using this

#yield
theorem hasDerivAt_Phi (l) (h b : X → ℝ) (u : ℝ) :
    HasDerivAt (fun u : ℝ => c.Phi l (h + u • b)) (∑ x, c.M l (h + u • b) x * b x) u := by
  classical
  have r : Reg (c.Psi c.ψ l) := by
    rcases le_total l c.k with hl | hl
    --> hl : l ≤ c.k
    · exact (hc.good _ hl).reg
    --> hl : c.k ≤ l
    · rw [Psi, if_neg hl.not_gt]; /-> ⊢ Reg fun z => lse (c.m c.k) z.1 -/ exact (good_lse hc.pos).reg
  simpa [Psi_zero, hc.D_Psi, dotProduct] using hasDerivAt_line r.diff (h, 0) (b, 0) u

#yield
theorem tangent (hl : l ≤ c.k) (h b : X → ℝ) : c.Phi l h + ∑ x, c.M l h x * b x ≤ c.Phi l (h + b) := by
  classical
  simpa [sp, Psi_zero, hc.D_Psi, dotProduct] using (hc.good c.ψ hl).tangent (h, 0) b

#yield
theorem Phi_add_const (hl : l ≤ c.k) (h : X → ℝ) (a : ℝ) : c.Phi l (fun x => h x + a) = c.Phi l h + a := by
  classical
  simpa [sp, Psi_zero, Pi.add_def] using (hc.good c.ψ hl).add_const (h, 0) a

#yield
theorem le_Phi (hl : l ≤ c.k) (h : X → ℝ) (x : X) : h x ≤ c.Phi l h := by
  classical
  simpa [Psi_zero] using (hc.good c.ψ hl).ge (h, 0) x

#yield
end Valid
end Casc
end HR

end
end

section -- HR.Prod


/-! Independent copies of a cascade; the law of a field depends only on its covariance. -/

noncomputable section
namespace HR
open MeasureTheory ProbabilityTheory Finset

variable {X ι ι' N : Type} [Fintype X] [Fintype ι] [Fintype ι'] [Fintype N] [DecidableEq N]

theorem charFun_field [DecidableEq X] (ψ : ι → X → ℝ) (L : StrongDual ℝ (X → ℝ)) :
    charFunDual ((gauss ι).map (field ψ)) L =
      Complex.exp (-(pair (fun x y => L (Pi.single x 1) * L (Pi.single y 1)) (cov ψ) / 2)) := by
  have e (b : X → ℝ) : L b = ∑ x, L (Pi.single x 1) * b x := by
    conv_lhs => rw [pi_eq_sum_univ' b]
    --> ⊢ L (∑ i, b i • Pi.single i 1) = ∑ x, L (Pi.single x 1) * b x
    simp [mul_comm]
  have e2 (z) : field ψ z = ∑ a, z a • ψ a := by funext x; /-> x : X  ⊢ field ψ z x = (∑ a, z a • ψ a) x -/ simp [field]
  unfold cov
  --> ⊢ … = Complex.exp (-(↑(pair … fun x y => ∑ a, ψ a x * ψ a y) / 2))
  rw [charFunDual_apply, integral_map (by fun_prop) (by fun_prop), pair_sum]
  --> ⊢ ∫ (x : ι → ℝ), Complex.exp (↑(L (field ψ x)) * Complex.I) ∂gauss ι = Complex.exp (-(↑(∑ i, pair … fun x y => ψ i x * ψ i y) / 2))
  simp only [pair, mul_mul_mul_comm (L _) (L _), ← sum_mul_sum, ← e, e2, map_sum, Complex.ofReal_sum]
  --> ⊢ ∫ (x : ι → ℝ), Complex.exp ((∑ i, ↑(L (x i • ψ i))) * Complex.I) ∂gauss ι = Complex.exp (-((∑ i, ↑(L (ψ i) * L (ψ i))) / 2))
  simp only [sum_mul, sum_div, ← sum_neg_distrib, Complex.exp_sum]
  --> ⊢ ∫ (x : ι → ℝ), ∏ x_1, Complex.exp (↑(L (x x_1 • ψ x_1)) * Complex.I) ∂gauss ι = ∏ x, Complex.exp (-(↑(L (ψ x) * L (ψ x)) / 2))
  rw [integral_fintype_prod_eq_prod fun a (t : ℝ) => Complex.exp (L (t • ψ a) * Complex.I)]
  --> ⊢ ∏ i, ∫ (x : ℝ), Complex.exp (↑(L (x • ψ i)) * Complex.I) ∂gaussianReal 0 1 = …
  refine prod_congr rfl fun a _ => ?_
  --> a : ι;  x✝ : a ∈ univ
  --> ⊢ ∫ (x : ℝ), Complex.exp (↑(L (x • ψ a)) * Complex.I) ∂gaussianReal 0 1 = Complex.exp (-(↑(L (ψ a) * L (ψ a)) / 2))
  simpa [charFun_apply_real, mul_comm, sq] using charFun_gaussianReal (μ := 0) (v := 1) (L (ψ a))

#yield
theorem map_field_congr {ψ : ι → X → ℝ} {ψ' : ι' → X → ℝ} (h : cov ψ = cov ψ') :
    (gauss ι).map (field ψ) = (gauss ι').map (field ψ') := by
  classical
  exact Measure.ext_of_charFunDual (funext fun L => by rw [charFun_field, charFun_field, h])

#yield
theorem integral_field_congr {ψ : ι → X → ℝ} {ψ' : ι' → X → ℝ} (h : cov ψ = cov ψ') {f : (X → ℝ) → ℝ} (hf : Measurable f) :
    ∫ z, f (field ψ z) ∂gauss ι = ∫ z, f (field ψ' z) ∂gauss ι' := by
  rw [← integral_map (by fun_prop) hf.aestronglyMeasurable, map_field_congr h, integral_map (by fun_prop) hf.aestronglyMeasurable]

#yield
theorem marg {ρ : X → ℝ} (h : ∑ a, ρ a = 1) (s : Finset N) (u : N → X → ℝ) :
    ∑ w : N → X, (∏ k, ρ (w k)) * ∏ k ∈ s, u k (w k) = ∏ k ∈ s, ∑ a, ρ a * u k a := by
  simp only [← Fintype.prod_ite_mem s, ← prod_mul_distrib]
  --> ⊢ (∑ x, ∏ x_1, ρ (x x_1) * if x_1 ∈ s then u x_1 (x x_1) else 1) = ∏ i, if i ∈ s then ∑ a, ρ a * u i a else 1
  rw [← Fintype.prod_sum fun k a => ρ a * if k ∈ s then u k a else 1]
  --> ⊢ (∏ i, ∑ j, ρ j * if i ∈ s then u i j else 1) = ∏ i, if i ∈ s then ∑ a, ρ a * u i a else 1
  exact prod_congr rfl fun k _ => by split_ifs <;> simp [h]

#yield
theorem marg1 {ρ : X → ℝ} (h : ∑ a, ρ a = 1) (i : N) (f : X → ℝ) :
    ∑ w : N → X, (∏ k, ρ (w k)) * f (w i) = ∑ a, ρ a * f a := by simpa using marg h {i} fun _ => f

#yield
theorem marg2 {ρ : X → ℝ} (h : ∑ a, ρ a = 1) {i j : N} (hij : i ≠ j) (f : X → X → ℝ) :
    ∑ w : N → X, (∏ k, ρ (w k)) * f (w i) (w j) = ∑ a, ρ a * ∑ b, ρ b * f a b := by
  classical
  have := sum_congr (s₁ := univ) rfl fun a _ => marg h {i, j} fun k b => if k = j then f a b else if b = a then 1 else 0
  --> this : (∑ a, ∑ w, (∏ k, ρ (w k)) * ∏ k ∈ {i, j}, if k = j then f a (w k) else if w k = a then 1 else 0) = ∑ a, ∏ k ∈ {i, j}, ∑ a_1, ρ a_1 * if k = j then f a a_1 else if a_1 = a then 1 else 0
  rw [sum_comm] at this
  --> this : (∑ y, ∑ x, (∏ k, ρ (y k)) * ∏ k ∈ {i, j}, if k = j then f x (y k) else if y k = x then 1 else 0) = …
  simpa [prod_pair hij, hij] using this

#yield
def tens (R : X → X → ℝ) (x y : N → X) : ℝ := ∏ i, R (x i) (y i)

theorem pair_tens (R : X → X → ℝ) (B) : pair (tens R) B =
    ∑ w : N → X × X, (∏ k, R (w k).1 (w k).2) * B (fun k => (w k).1) fun k => (w k).2 := by
  rw [pair, ← Fintype.sum_prod_type', ← (Equiv.arrowProdEquivProdArrow N _ _).sum_comp]; /-> ⊢ ∑ i, tens R ((Equiv.arrowProdEquivProdArrow N (fun i => X) fun i => X) i).1 ((Equiv.arrowProdEquivProdArrow N (fun i => X) fun i => X) i).2 * B ((Equiv.arrowProdEquivProdArrow N (fun i => X) fun i => X) i).1 ((Equiv.arrowProdEquivProdArrow N (fun i => X) fun i => X) i).2 = … -/ rfl

#yield
theorem pair_tens1 {R : X → X → ℝ} (h : ∑ x, ∑ y, R x y = 1) (i : N) (B : X → X → ℝ) :
    pair (tens R) (fun x y => B (x i) (y i)) = pair R B := by
  rw [pair_tens, marg1 ((Fintype.sum_prod_type' R).trans h) i fun p => B p.1 p.2, Fintype.sum_prod_type, pair]

#yield
/-- The mixture function of the two-body kernel `G`. -/
def xi (G R : X → X → ℝ) : ℝ := (pair R fun x y => pair R fun x' y' => G x x' * G y y') / 2

theorem pair_tens2 {R : X → X → ℝ} (h : ∑ x, ∑ y, R x y = 1) {i j : N} (hij : i ≠ j) (G : X → X → ℝ) :
    pair (tens R) (fun x y => G (x i) (x j) * G (y i) (y j)) = 2 * xi G R := by
  rw [pair_tens, marg2 ((Fintype.sum_prod_type' R).trans h) hij fun p q => G p.1 q.1 * G p.2 q.2]
  --> ⊢ ∑ a, R a.1 a.2 * ∑ b, R b.1 b.2 * (G a.1 b.1 * G a.2 b.2) = 2 * xi G R
  simp only [Fintype.sum_prod_type, xi, pair]
  --> ⊢ ∑ x, ∑ x_1, R x x_1 * ∑ x_2, ∑ x_3, R x_2 x_3 * (G x x_2 * G x_1 x_3) = 2 * ((∑ x, ∑ x_1, R x x_1 * ∑ x_2, ∑ x_3, R x_2 x_3 * (G x x_2 * G x_1 x_3)) / 2)
  ring

#yield
theorem tens_diag [DecidableEq X] (μ : X → ℝ) : diag (fun x : N → X => ∏ i, μ (x i)) = tens (diag μ) := by
  funext x y; /-> x y : N → X  ⊢ diag (fun x => ∏ i, μ (x i)) x y = tens (diag μ) x y -/ simp [tens, diag, prod_ite_zero, funext_iff]

#yield
theorem integral_curry (F : (N → ι → ℝ) → ℝ) :
    ∫ z, F (fun i a => z (i, a)) ∂gauss (N × ι) = ∫ z, F z ∂.pi fun _ => gauss ι := by
  refine MeasurePreserving.integral_comp' (f := .curry N ι ℝ) ⟨by fun_prop, ?_⟩ F
  --> ⊢ Measure.map (⇑(MeasurableEquiv.curry N ι ℝ)) (gauss (N × ι)) = Measure.pi fun x => gauss ι
  simpa only [Measure.infinitePi_eq_pi] using Measure.infinitePi_map_curry fun (_ : N) (_ : ι) => gaussianReal 0 1

#yield
def addF (h : N → X → ℝ) (x : N → X) : ℝ := ∑ i, h i (x i)

theorem sum_exp_addF (β : ℝ) (h : N → X → ℝ) : ∑ x, Real.exp (β * addF h x) = ∏ i, ∑ x, Real.exp (β * h i x) := by
  simp only [addF, mul_sum, Real.exp_sum, Fintype.prod_sum]

#yield
namespace Casc
variable [Nonempty X] {c : Casc X ι}

variable (c N) in
abbrev pow : Casc (N → X) (N × ι) := ⟨c.k, c.m, fun l p x => c.ψ l p.2 (x p.1)⟩

theorem addF_field (h : N → X → ℝ) (ψ : ι → X → ℝ) (z) :
    addF h + field (fun (p : N × ι) x => ψ p.2 (x p.1)) z = addF fun i => h i + field ψ fun a => z (i, a) := by
  funext x; /-> x : N → X  ⊢ (addF h + field (fun p x => ψ p.2 (x p.1)) z) x = addF (fun i => h i + field ψ fun a => z (i, a)) x -/ simp [addF, field, sum_add_distrib, Fintype.sum_prod_type]

#yield
namespace Valid
variable (hc : c.Valid)
include hc

theorem Phi_pow (l) : ∀ h, (c.pow N).Phi l (addF h) = ∑ i, c.Phi l (h i) := by
  induction l using down c.k with
  | base l hl =>
    --> hl : c.k ≤ l
    classical
    simp [Phi_ge hl, Phi_ge (c := c.pow N) hl, lse, sum_exp_addF, Real.log_prod, (sum_exp_pos (X := X) _ _).ne', sum_div]
  | step l hl ih =>
    --> hl : l < c.k;  ih : ∀ (h : N → X → ℝ), (pow N c).Phi (l + 1) (addF h) = ∑ i, c.Phi (l + 1) (h i)
    intro h
    --> h : N → X → ℝ
    simp only [Phi_lt hl, Phi_lt (c := c.pow N) hl, addF_field, ih, cgf]
    split_ifs
    --> h✝ : c.m l = 0
    --> ⊢ ∫ (z : N × ι → ℝ), ∑ i, c.Phi (l + 1) (h i + field (c.ψ l) fun a => z (i, a)) ∂gauss (N × ι) = ∑ x, ∫ (z : ι → ℝ), c.Phi (l + 1) (h x + field (c.ψ l) z) ∂gauss ι
    · have t (i) := (hc.reg (l + 1)).tame.int' (fieldL (c.ψ l)) (h i)
      --> t : ∀ (i : N), Integrable (fun y => c.Phi (l + 1) (h i + (fieldL (c.ψ l)) y)) (gauss ι)
      simp only [fieldL_apply] at t
      --> t : ∀ (i : N), Integrable (fun y => c.Phi (l + 1) (h i + field (c.ψ l) y)) (gauss ι)
      rw [integral_curry fun z => ∑ i, c.Phi (l + 1) (h i + field (c.ψ l) (z i)),
        integral_finsetSum _ fun i _ => integrable_comp_eval (μ := fun _ => gauss ι) (i := i) (t i)]
      --> ⊢ (∑ i, ∫ (a : N → ι → ℝ), c.Phi (l + 1) (h i + field (c.ψ l) (a i)) ∂Measure.pi fun x => gauss ι) = …
      exact sum_congr rfl fun i _ => integral_comp_eval (μ := fun _ => gauss ι) (t i).1
    --> h✝ : ¬c.m l = 0
    --> ⊢ Real.log (∫ (z : N × ι → ℝ), Real.exp (c.m l * ∑ i, c.Phi (l + 1) (h i + field (c.ψ l) fun a => z (i, a))) ∂gauss (N × ι)) / c.m l = ∑ x, Real.log (∫ (z : ι → ℝ), Real.exp (c.m l * c.Phi (l + 1) (h x + field (c.ψ l) z)) ∂gauss ι) / c.m l
    · simp only [mul_sum, Real.exp_sum]
      --> ⊢ Real.log (∫ (z : N × ι → ℝ), ∏ x, Real.exp (c.m l * c.Phi (l + 1) (h x + field (c.ψ l) fun a => z (x, a))) ∂gauss (N × ι)) / c.m l = …
      rw [integral_curry fun z => ∏ i, Real.exp (c.m l * c.Phi (l + 1) (h i + field (c.ψ l) (z i))),
        integral_fintype_prod_eq_prod fun i z => Real.exp (c.m l * c.Phi (l + 1) (h i + field (c.ψ l) z)), Real.log_prod, sum_div]
      --> ⊢ ∀ x ∈ univ, ∫ (x_1 : ι → ℝ), Real.exp (c.m l * c.Phi (l + 1) (h x + field (c.ψ l) x_1)) ∂gauss ι ≠ 0
      exact fun i _ => (integral_exp_pos (((hc.reg (l + 1)).tame_exp _).int' (fieldL (c.ψ l)) (h i))).ne'

#yield
theorem Ex_pow {G} {g : N → (X → ℝ) → ℝ} (H : ∀ h, G (addF h) = ∏ i, g i (h i)) (l j) :
    ∀ h, (c.pow N).Ex l j G (addF h) = ∏ i, c.Ex l j (g i) (h i) := by
  induction l using down j with
  --> hl : j ≤ l
  | base l hl => simpa only [Ex_ge hl]
  | step l hl ih =>
    --> hl : l < j
    --> ih : ∀ (h : N → X → ℝ), (pow N c).Ex (l + 1) j G (addF h) = ∏ i, c.Ex (l + 1) j (g i) (h i)
    intro h
    --> h : N → X → ℝ
    simp only [Ex_lt hl, T, W, addF_field, ih, hc.Phi_pow, ← sum_sub_distrib, mul_sum, Real.exp_sum, ← prod_mul_distrib]
    --> ⊢ ∫ (z : N × ι → ℝ), ∏ x, Real.exp (c.m l * (c.Phi (l + 1) (h x + field (c.ψ l) fun a => z (x, a)) - c.Phi l (h x))) * c.Ex (l + 1) j (g x) (h x + field (c.ψ l) fun a => z (x, a)) ∂gauss (N × ι) = ∏ i, ∫ (z : ι → ℝ), Real.exp (c.m l * (c.Phi (l + 1) (h i + field (c.ψ l) z) - c.Phi l (h i))) * c.Ex (l + 1) j (g i) (h i + field (c.ψ l) z) ∂gauss ι
    rw [← integral_fintype_prod_eq_prod, ← integral_curry]

#yield
theorem M_pow (l h x) : (c.pow N).M l (addF h) x = ∏ i, c.M l (h i) (x i) :=
  hc.Ex_pow (fun h => by simp only [gibbs, sum_exp_addF]; simp [addF, mul_sum, Real.exp_sum]) _ _ _

#yield
theorem P_pow (lam j) : (c.pow N).P (addF fun _ => lam) j = tens (c.P lam j) :=
  funext₂ fun x y => hc.Ex_pow (fun h => by simp only [hc.M_pow, prod_mul_distrib]) _ _ _

#yield
theorem chi_pow [DecidableEq X] (lam) {B} {F : (X → X → ℝ) → ℝ} {a : ℝ}
    (h : ∀ R : X → X → ℝ, ∑ x, ∑ y, R x y = 1 → pair (tens R) B = a * F R) (l) :
    pair ((c.pow N).chi (addF fun _ => lam) l) B = a * (c.m l * F (diag (c.M 0 lam)) +
      ∑ j ∈ Ico l c.k, (c.m (j + 1) - c.m j) * (F (diag (c.M 0 lam)) - F (c.P lam j))) := by
  rw [pair_chi, funext (hc.M_pow _ _), tens_diag, h _ (by simp [diag, hc.sum_M]), mul_add, mul_sum, mul_left_comm]
  --> ⊢ a * ((pow N c).m l * F (diag (c.M 0 lam))) + ∑ j ∈ Ico l (pow N c).k, ((pow N c).m (j + 1) - (pow N c).m j) * (a * F (diag (c.M 0 lam)) - pair ((pow N c).P (addF fun x => lam) j) B) = a * (c.m l * F (diag (c.M 0 lam))) + ∑ i ∈ Ico l c.k, a * ((c.m (i + 1) - c.m i) * (F (diag (c.M 0 lam)) - F (c.P lam i)))
  refine congrArg _ (sum_congr rfl fun j hj => ?_)
  --> j : ℕ;  hj : j ∈ Ico l c.k
  --> ⊢ … = a * ((c.m (j + 1) - c.m j) * (F (diag (c.M 0 lam)) - F (c.P lam j)))
  rw [hc.P_pow, h _ (by simp only [hc.sum_P (mem_Ico.1 hj).2, hc.sum_M])]
  --> ⊢ … * (a * F (diag (c.M 0 lam)) - a * F (c.P lam j)) = …
  ring

#yield
theorem dot_pow (lam) :
    ∑ x, (c.pow N).M 0 (addF fun _ => lam) x * addF (fun _ => lam) x = Fintype.card N * ∑ x, c.M 0 lam x * lam x := by
  simp only [hc.M_pow, addF, mul_sum (ι := N), sum_comm (γ := N → X), marg1 (hc.sum_M 0 lam)]; /-> ⊢ ∑ x, ∑ a, c.M 0 lam a * lam a = ↑(Fintype.card N) * ∑ a, c.M 0 lam a * lam a -/ simp

-- Left out here: 27 repetitive declarations (le_mx, measurable_mx, exists_mx, …, Gval_nonneg).
end Valid
end Casc
end HR
namespace HR
open MeasureTheory Finset Univ
variable {n : ℕ} {X : Type} [LinearOrder X]

/-- The best score of a rearrangement of the positions `y`. -/
abbrev bestOf (y : Fin n → X) := mx fun p : Equiv.Perm (Fin n) => sv fun i => y (p i)

theorem bestOf_perm (y : Fin n → X) (σ : Equiv.Perm (Fin n)) : bestOf (fun i => y (σ i)) = bestOf y :=
  funext fun _ => (Equiv.mulLeft σ).iSup_congr fun _ => rfl

#yield
def coll (y : Fin n → X) : ℝ := ∑ i, ∑ j, if y i = y j then 1 else 0

theorem refine_le {y : Fin n → X} {z : Fin n → ℕ} (h : ∀ i j, z i < z j → y i < y j) (g) : g ⬝ᵥ sv z ≤ bestOf y g := by
  let S : Finset (Equiv.Perm (Fin n)) := {p | ∀ i, z (p i) = z i}
  have k (i j) : ∑ p ∈ S, sgn (y (p i)) (y (p j)) = ∑ p ∈ S, sgn (z i) (z j) := by
    by_cases e : z i = z j
    --> e : z i = z j
    · have s (a) : z (Equiv.swap i j a) = z a := Equiv.apply_swap_eq_self e a
      have : ∑ p ∈ S, sgn (y (p i)) (y (p j)) = ∑ p ∈ S, -sgn (y (p i)) (y (p j)) :=
        sum_equiv (.mulRight (Equiv.swap i j)) (fun p => by
          --> p : Equiv.Perm (Fin n)  ⊢ p ∈ S ↔ (Equiv.mulRight (Equiv.swap i j)) p ∈ S
          simp only [S, mem_filter_univ]; exact (Equiv.swap i j).forall_congr (by simp [s])) fun p _ => by
          --> p : Equiv.Perm (Fin n);  x✝ : p ∈ S
          --> ⊢ sgn (y (p i)) (y (p j)) = -sgn (y (((Equiv.mulRight (Equiv.swap i j)) p) i)) (y (((Equiv.mulRight (Equiv.swap i j)) p) j))
          simpa using sgn_swap _ _
      simpa [e, sgn_self, self_eq_neg] using this
    --> e : ¬z i = z j
    · refine sum_congr rfl fun p hp => ?_
      --> p : Equiv.Perm (Fin n);  hp : p ∈ S  ⊢ sgn (y (p i)) (y (p j)) = sgn (z i) (z j)
      have h1 := h (p i) (p j)
      --> h1 : z (p i) < z (p j) → y (p i) < y (p j)
      have h2 := h (p j) (p i)
      --> h2 : z (p j) < z (p i) → y (p j) < y (p i)
      simp only [(mem_filter.1 hp).2] at h1 h2
      --> h1 : z i < z j → y (p i) < y (p j);  h2 : z j < z i → y (p j) < y (p i)
      rcases Nat.lt_or_gt_of_ne e with e | e
      --> e : z i < z j
      · simp [sgn, e, h1 e]
      --> e : z i > z j
      · simp [sgn, e, e.not_gt, h2 e, (h2 e).not_gt]
  obtain ⟨p, -, hp⟩ := exists_le_of_sum_le (s := S) ⟨1, by simp [S]⟩ (f := fun _ => g ⬝ᵥ sv z)
    (g := fun p => g ⬝ᵥ sv fun i => y (p i)) (by simp only [dot_sv, sum_comm (s := S), ← mul_sum, k, le_rfl])
  --> p : Equiv.Perm (Fin n);  hp : g ⬝ᵥ sv z ≤ g ⬝ᵥ sv fun i => y (p i)
  exact hp.trans (le_mx (fun p : Equiv.Perm (Fin n) => sv fun i => y (p i)) g p)

#yield
theorem gBest_le_coarse (hn : 0 < n) (l : ℕ) :
    gBest n ≤ ∫ g, coarse n (16 ^ l) g ∂gauss _ + 3.84 * (3 / 8) ^ l * (n * √n) := by
  refine le_trans ?_ (antitone_nat_of_succ_le (f := fun l => ∫ g, coarse n (16 ^ l) g ∂gauss _ + 3.84 * (3 / 8) ^ l * (n * √n))
    (fun l => by grw [coarse_step hn, pow_succ]; linarith) (Nat.le_add_left l n))
  --> ⊢ gBest n ≤ (fun l => …) (n + l)
  have hm : StrictMono fun a : Fin n => (a : ℕ) * 16 ^ (n + l) / n := fun a b (h : (a : ℕ) < b) => by
    --> a b : Fin n;  h : ↑a < ↑b  ⊢ (fun a => ↑a * 16 ^ (n + l) / n) a < (fun a => ↑a * 16 ^ (n + l) / n) b
    have := Nat.lt_pow_self (n := n + l) (a := 16) (by norm_num)
    --> this : n + l < 16 ^ (n + l)
    rw [Nat.lt_iff_add_one_le, ← Nat.add_div_right _ hn]
    --> ⊢ (↑a * 16 ^ (n + l) + n) / n ≤ (fun a => ↑a * 16 ^ (n + l) / n) b
    exact Nat.div_le_div_right (by nlinarith)
  simp only [coarse, sv_comp hm, gBest_eq]
  --> ⊢ ∫ (g : Fin n × Fin n → ℝ), best n g ∂gauss (Fin n × Fin n) ≤ ∫ (g : Fin n × Fin n → ℝ), mx (fun p => sv ⇑p) g ∂gauss (Fin n × Fin n) + 3.84 * (3 / 8) ^ (n + l) * (↑n * √↑n)
  exact le_add_of_nonneg_right (by positivity)

#yield
theorem sgn_sub_sq (a b c d : ℕ) :
    (sgn a b - sgn c d) ^ 2 ≤ if a = b ∨ c = d then 1 else if a < b ↔ c < d then 0 else 4 := by
  rcases lt_trichotomy a b with h | rfl | h <;> rcases lt_trichotomy c d with h' | rfl | h' <;>
    norm_num [sgn, *, lt_asymm, Nat.ne_of_lt, Nat.ne_of_gt]

#yield
theorem tie_var {y : Fin n → X} {r : Fin n → Fin n} (hy : Monotone y) (hr : ∀ i j, r i ≤ j ↔ y i ≤ y j) {B : Fin n → ℕ}
    (hB : Monotone B) {C : ℝ} (hC : ∀ i, ∑ j, (if B i = B j then 1 else 0) ≤ C) (p : Equiv.Perm (Fin n)) :
    (sv (fun i => B (p i)) - sv fun i => B (r (p i))) ⬝ᵥ (sv (fun i => B (p i)) - sv fun i => B (r (p i))) ≤
      coll y + 3 * (n * C) := by
  have h1 (i j) (h : y i < y j) : B (r i) ≤ B i ∧ B i ≤ B (r j) ∧ B (r j) ≤ B j :=
    ⟨hB ((hr _ _).2 le_rfl), hB (le_of_not_ge fun e => h.not_ge ((hr _ _).1 e)), hB ((hr _ _).2 le_rfl)⟩
  have k (i j) : (sgn (B i) (B j) - sgn (B (r i)) (B (r j))) ^ 2 ≤ (if y i = y j then 1 else 0) +
      (if B i = B j then 1 else 0) + (if B (r i) = B j then 1 else 0) + (if B (r j) = B i then 1 else 0) := by
    refine (sgn_sub_sq ..).trans ?_
    --> ⊢ (if B i = B j ∨ B (r i) = B (r j) then 1 else if B i < B j ↔ B (r i) < B (r j) then 0 else 4) ≤ …
    rcases lt_trichotomy (y i) (y j) with h | h | h
    --> h : y i < y j
    on_goal 1 => have := h1 _ _ h; rw [if_neg h.ne]
    on_goal 2 => have : B (r i) = B (r j) := congrArg B (eq_of_forall_ge_iff fun a => by rw [hr, hr, h]); rw [if_pos h]
    on_goal 3 => have := h1 _ _ h; rw [if_neg h.ne']
    --> this : B (r i) ≤ B i ∧ B i ≤ B (r j) ∧ B (r j) ≤ B j
    --> ⊢ … ≤ ((0 + if B i = B j then 1 else 0) + if B (r i) = B j then 1 else 0) + if B (r j) = B i then 1 else 0
    all_goals clear h1 hr hC hy hB h; grind (splits := 20)
  have s (f : Fin n → Fin n) : ∑ i, ∑ j, (if B (f i) = B j then 1 else 0) ≤ n * C :=
    (sum_le_card_nsmul _ _ C fun i _ => hC _).trans (by simp)
  have := sum_le_sum fun (e : Fin n × Fin n) (_ : e ∈ univ) => k e.1 e.2
  --> this : ∑ i, (sgn (B i.1) (B i.2) - sgn (B (r i.1)) (B (r i.2))) ^ 2 ≤ ∑ i, ((((if y i.1 = y i.2 then 1 else 0) + if B i.1 = B i.2 then 1 else 0) + if B (r i.1) = B i.2 then 1 else 0) + if B (r i.2) = B i.1 then 1 else 0)
  rw [← (p.prodCongr p).sum_comp] at this
  --> this : ∑ i, (sgn (B ((Equiv.prodCongr p p) i).1) (B ((Equiv.prodCongr p p) i).2) - sgn (B (r ((Equiv.prodCongr p p) i).1)) (B (r ((Equiv.prodCongr p p) i).2))) ^ 2 ≤ …
  refine (sum_le_sum fun e _ => ?_).trans (this.trans ?_)
  --> e : Fin n × Fin n;  x✝ : e ∈ univ
  --> ⊢ … e * … e ≤ (sgn (B ((Equiv.prodCongr p p) e).1) (B ((Equiv.prodCongr p p) e).2) - sgn (B (r ((Equiv.prodCongr p p) e).1)) (B (r ((Equiv.prodCongr p p) e).2))) ^ 2
  · by_cases h : e.1 < e.2 <;> simp [sv, h, sq, mul_self_nonneg]
  --> ⊢ ∑ i, ((((if y i.1 = y i.2 then 1 else 0) + if B i.1 = B i.2 then 1 else 0) + if B (r i.1) = B i.2 then 1 else 0) + if B (r i.2) = B i.1 then 1 else 0) ≤ coll y + 3 * (↑n * C)
  · simp only [sum_add_distrib, Fintype.sum_prod_type, coll]
    --> ⊢ ((((∑ x, ∑ x_1, if y x = y x_1 then 1 else 0) + ∑ x, ∑ x_1, if B x = B x_1 then 1 else 0) + ∑ x, ∑ x_1, if B (r x) = B x_1 then 1 else 0) + ∑ x, ∑ x_1, if B (r x_1) = B x then 1 else 0) ≤ (∑ i, ∑ j, if y i = y j then 1 else 0) + 3 * (↑n * C)
    linarith [s fun i => i, s r, sum_comm.trans_le (s r)]

#yield
theorem gBest_le_bestOf (hn : 0 < n) (l : ℕ) (y : Fin n → X) :
    gBest n ≤ ∫ g, bestOf y g ∂gauss _ + 6 ^ l / √n * coll y + (6 ^ l / √n * (3 * n) + 17 * (3 / 8) ^ l * (n * √n)) := by
  wlog hy : Monotone y
  --> this : ∀ {n : ℕ} {X : Type} [inst : LinearOrder X], 0 < n → ∀ (l : ℕ) (y : Fin n → X), Monotone y → gBest n ≤ ∫ (g : Fin n × Fin n → ℝ), bestOf y g ∂gauss (Fin n × Fin n) + 6 ^ l / √↑n * coll y + (6 ^ l / √↑n * (3 * ↑n) + 17 * (3 / 8) ^ l * (↑n * √↑n))
  --> hy : ¬Monotone y
  · have e : coll (fun i => y (Tuple.sort y i)) = coll y :=
      Fintype.sum_equiv (Tuple.sort y) _ _ fun _ => Fintype.sum_equiv (Tuple.sort y) _ _ fun _ => rfl
    simpa only [bestOf_perm, e] using this hn l (fun i => y (Tuple.sort y i)) (Tuple.monotone_sort y)
  --> hy : Monotone y
  have ex (i) : ∃ r, ∀ j, r ≤ j ↔ y i ≤ y j := by
    obtain ⟨r, h1, h2⟩ := exists_min_image {j | y i ≤ y j} id ⟨i, by simp⟩
    --> r : Fin n;  h1 : r ∈ {j | y i ≤ y j};  h2 : ∀ x' ∈ {j | y i ≤ y j}, id r ≤ id x'
    exact ⟨r, fun j => ⟨fun h => (mem_filter.1 h1).2.trans (hy h), fun h => h2 j (by simpa)⟩⟩
  choose r hr using ex
  --> r : Fin n → Fin n;  hr : ∀ (i j : Fin n), r i ≤ j ↔ y i ≤ y j
  let B (a : Fin n) : Fin (16 ^ l) := ⟨a * 16 ^ l / n, Nat.div_lt_of_lt_mul (by simp)⟩
  have hB : Monotone fun a => (B a : ℕ) := fun a b h => Nat.div_le_div_right (Nat.mul_le_mul_right _ h)
  have c0 : 0 ≤ coll y := by unfold coll; /-> ⊢ 0 ≤ ∑ i, ∑ j, if y i = y j then 1 else 0 -/ positivity
  have k := mx_gauss (fun x : Fin n → Fin (16 ^ l) × Fin (16 ^ l) => sv (fun i => ((x i).1 : ℕ)) - sv fun i => ((x i).2 : ℕ))
    (fun (p : Equiv.Perm (Fin n)) i => (B (p i), B (r (p i)))) (β := 6 ^ l / √n)
    (u := 6 ^ l / √n * (coll y + 3 * n) / 2 + 6.5 * (3 / 8) ^ l * (n * √n)) (by positivity) ?_ fun p => ?_
  --> k : ∫ (g : Fin n × Fin n → ℝ), mx (fun a => (sv fun i => ↑(B (a i), B (r (a i))).1) - sv fun i => ↑(B (a i), B (r (a i))).2) g ∂gauss (Fin n × Fin n) ≤ 2 * (6 ^ l / √↑n * (coll y + 3 * ↑n) / 2 + 6.5 * (3 / 8) ^ l * (↑n * √↑n))
  · suffices ∫ g, coarse n (16 ^ l) g ∂gauss _ ≤ ∫ g, bestOf y g ∂gauss _ + ∫ g, mx (fun p : Equiv.Perm (Fin n) =>
        sv (fun i => (B (p i) : ℕ)) - sv fun i => (B (r (p i)) : ℕ)) g ∂gauss _ by
      --> this : ∫ (g : Fin n × Fin n → ℝ), coarse n (16 ^ l) g ∂gauss (Fin n × Fin n) ≤ ∫ (g : Fin n × Fin n → ℝ), bestOf y g ∂gauss (Fin n × Fin n) + ∫ (g : Fin n × Fin n → ℝ), mx (fun p => (sv fun i => ↑(B (p i))) - sv fun i => ↑(B (r (p i)))) g ∂gauss (Fin n × Fin n)
      linarith [gBest_le_coarse hn l, show 0 ≤ (3 / 8) ^ l * (n * √n) by positivity]
    --> ⊢ ∫ (g : Fin n × Fin n → ℝ), coarse n (16 ^ l) g ∂gauss (Fin n × Fin n) ≤ … + ∫ (g : Fin n × Fin n → ℝ), mx (fun p => (sv fun i => ↑(B (p i))) - sv fun i => ↑(B (r (p i)))) g ∂gauss (Fin n × Fin n)
    rw [← integral_add (integrable_mx_gauss _) (integrable_mx_gauss _)]
    --> ⊢ … ≤ ∫ (a : Fin n × Fin n → ℝ), mx (fun p => sv fun i => y (p i)) a + mx … a ∂gauss (Fin n × Fin n)
    refine integral_mono (integrable_mx_gauss _) ((integrable_mx_gauss _).add (integrable_mx_gauss _))
      fun g => ciSup_le fun p => le_trans ?_ (add_le_add (bestOf_perm y p ▸ refine_le (z := fun i => B (r (p i)))
        (fun i j h => lt_of_not_ge fun e => h.not_ge (hB ((hr _ _).2 (e.trans ((hr _ _).1 le_rfl))))) g) (le_mx _ g p))
    --> g : Fin n × Fin n → ℝ;  p : Equiv.Perm (Fin n)
    --> ⊢ g ⬝ᵥ (fun p => sv fun i => ↑(p i) * 16 ^ l / n) p ≤ (g ⬝ᵥ sv fun i => ↑(B (r (p i)))) + g ⬝ᵥ ((sv fun i => ↑(B (p i))) - sv fun i => ↑(B (r (p i))))
    simp only [B, dotProduct_sub, add_sub_cancel, le_rfl]
  --> ⊢ Real.log ↑(Fintype.card (Fin n → Fin (16 ^ l) × Fin (16 ^ l))) ≤ 6 ^ l / √↑n * (6 ^ l / √↑n * (coll y + 3 * ↑n) / 2 + 6.5 * (3 / 8) ^ l * (↑n * √↑n))
  · have h1 := one_add_mul_sub_le_pow (a := (6 * (3 / 8) : ℝ)) (by norm_num) l
    --> h1 : 1 + ↑l * (6 * (3 / 8) - 1) ≤ (6 * (3 / 8)) ^ l
    have h2 : Real.log 16 ≤ 4 := by
      rw [show (16 : ℝ) = 2 ^ 4 by norm_num, Real.log_pow]; push_cast; /-> ⊢ 4 * Real.log 2 ≤ 4 -/ linarith [Real.log_two_lt_d9]
    rw [mul_pow] at h1
    --> h1 : 1 + ↑l * (6 * (3 / 8) - 1) ≤ 6 ^ l * (3 / 8) ^ l
    simp only [Fintype.card_fun, Fintype.card_prod, ← sq, Fintype.card_fin, Nat.cast_pow, Real.log_pow]
    --> ⊢ ↑n * (↑2 * (↑l * Real.log ↑16)) ≤ …
    push_cast
    --> ⊢ ↑n * (2 * (↑l * Real.log 16)) ≤ …
    grw [h2, ← show 0 ≤ 6 ^ l / √n * (coll y + 3 * n) by positivity, zero_div, zero_add]
    --> ⊢ ↑n * (2 * (↑l * 4)) ≤ 6 ^ l / √↑n * (6.5 * (3 / 8) ^ l * (↑n * √↑n))
    field_simp
    --> ⊢ 2 * ↑l * 4 ≤ 6 ^ l * 6.5 * (3 / 8) ^ l
    linarith [l.cast_nonneg (α := ℝ)]
  --> p : Equiv.Perm (Fin n)
  --> ⊢ 6 ^ l / √↑n * ((sv fun i => ↑(B (p i), B (r (p i))).1) - sv fun i => ↑(B (p i), B (r (p i))).2) ⬝ᵥ ((sv fun i => ↑(B (p i), B (r (p i))).1) - sv fun i => ↑(B (p i), B (r (p i))).2) ≤ 2 * (6 ^ l / √↑n * (coll y + 3 * ↑n) / 2 + 6.5 * (3 / 8) ^ l * (↑n * √↑n))
  · grw [tie_var hy hr hB (C := n / (16 ^ l : ℕ) + 1) (fun i => ?_) p]
    --> ⊢ 6 ^ l / √↑n * (coll y + 3 * (↑n * (↑n / ↑(16 ^ l) + 1))) ≤ …
    · rw [show (6 : ℝ) = 16 * (3 / 8) by norm_num, mul_pow]
      --> ⊢ 16 ^ l * (3 / 8) ^ l / √↑n * … ≤ 2 * (16 ^ l * (3 / 8) ^ l / √↑n * (coll y + 3 * ↑n) / 2 + 6.5 * (3 / 8) ^ l * (↑n * √↑n))
      push_cast
      --> ⊢ 16 ^ l * (3 / 8) ^ l / √↑n * (coll y + 3 * (↑n * (↑n / 16 ^ l + 1))) ≤ …
      field_simp
      --> ⊢ 16 ^ l * coll y + 3 * ↑n * (↑n + 16 ^ l) ≤ 16 ^ l * (coll y + 3 * ↑n) + √↑n ^ 2 * ↑n * 2 * 6.5
      rw [Real.sq_sqrt n.cast_nonneg]
      --> ⊢ 16 ^ l * coll y + 3 * ↑n * (↑n + 16 ^ l) ≤ 16 ^ l * (coll y + 3 * ↑n) + ↑n * ↑n * 2 * 6.5
      linarith [sq_nonneg (n : ℝ)]
    --> i : Fin n  ⊢ (∑ j, if ↑(B i) = ↑(B j) then 1 else 0) ≤ ↑n / ↑(16 ^ l) + 1
    · grw [sum_boole, ← Nat.cast_div_le]
      --> ⊢ ↑(#{x | ↑(B i) = ↑(B x)}) ≤ ↑(n / 16 ^ l) + 1
      exact_mod_cast card_block (K := 16 ^ l) (by positivity) 1 i

#yield
end HR

end
end

section -- HR.Main



/-! **A3.** Every one-body cascade gives an upper bound on `Gval`. -/

noncomputable section
namespace HR
open MeasureTheory Finset Filter Topology
open Univ (sv sgn_swap sgn_self integrable_mx_gauss exists_mx)
set_option maxHeartbeats 400000

variable {n : ℕ} {X ι : Type} [Fintype X] [Fintype ι] [Nonempty X] [LinearOrder X]

def ham (n : ℕ) (e : Fin n × Fin n) (x : Fin n → X) : ℝ := sv x e / √n

theorem field_ham (g) (x : Fin n → X) : field (ham n) g x = g ⬝ᵥ sv x / √n := by
  simp only [field, ham, dotProduct, sum_div, mul_div_assoc]

#yield
theorem cov_ham : cov (ham (X := X) n) =
    fun x y => ∑ e : Fin n × Fin n, sgn (x e.1) (x e.2) * sgn (y e.1) (y e.2) / (2 * n) := by
  funext x y
  --> x y : Fin n → X  ⊢ cov (ham n) x y = ∑ e, sgn (x e.1) (x e.2) * sgn (y e.1) (y e.2) / (2 * ↑n)
  rw [← add_self_div_two (cov _ _ _), cov]
  --> ⊢ (∑ a, ham n a x * ham n a y + ∑ a, ham n a x * ham n a y) / 2 = …
  nth_rw 1 [← (Equiv.prodComm _ _).sum_comp]
  --> ⊢ (∑ i, ham n ((Equiv.prodComm (Fin n) (Fin n)) i) x * ham n ((Equiv.prodComm (Fin n) (Fin n)) i) y + ∑ a, ham n a x * ham n a y) / 2 = …
  rw [← sum_add_distrib, sum_div]
  --> ⊢ ∑ i, (… + ham n i x * ham n i y) / 2 = …
  refine sum_congr rfl fun ⟨i, j⟩ _ => ?_
  --> x✝¹ : Fin n × Fin n;  i j : Fin n;  x✝ : (i, j) ∈ univ
  --> ⊢ (ham n ((Equiv.prodComm (Fin n) (Fin n)) (i, j)) x * ham n ((Equiv.prodComm (Fin n) (Fin n)) (i, j)) y + ham n (i, j) x * ham n (i, j) y) / 2 = sgn (x (i, j).1) (x (i, j).2) * sgn (y (i, j).1) (y (i, j).2) / (2 * ↑n)
  simp only [ham, div_mul_div_comm, Real.mul_self_sqrt n.cast_nonneg]
  --> ⊢ (sv x … * sv y … / ↑n + sv x (i, j) * sv y (i, j) / ↑n) / 2 = sgn (x i) (x j) * sgn (y i) (y j) / (2 * ↑n)
  rcases lt_trichotomy i j with h | rfl | h
  --> h : i < j
  · simp [sv, h, h.not_gt]; /-> ⊢ sgn (x i) (x j) * sgn (y i) (y j) / ↑n / 2 = sgn (x i) (x j) * sgn (y i) (y j) / (2 * ↑n) -/ ring
  --> x✝ : (i, i) ∈ univ
  --> ⊢ (sv x ((Equiv.prodComm (Fin n) (Fin n)) (i, i)) * sv y ((Equiv.prodComm (Fin n) (Fin n)) (i, i)) / ↑n + sv x (i, i) * sv y (i, i) / ↑n) / 2 = sgn (x i) (x i) * sgn (y i) (y i) / (2 * ↑n)
  · simp [sv, sgn_self]
  --> h : j < i
  · simp [sv, h, h.not_gt, sgn_swap (x j), sgn_swap (y j)]; ring

#yield
theorem pair_ham (hn : 0 < n) {R : X → X → ℝ} (h : ∑ x, ∑ y, R x y = 1) :
    pair (tens R) (cov (ham n)) = (n - 1) * (tau R / 2) := by
  have k (i j : Fin n) : pair (tens R) (fun x y => sgn (x i) (x j) * sgn (y i) (y j) / (2 * n)) =
      (tau R - if i = j then tau R else 0) / (2 * n) := by
    by_cases e : i = j
    --> e : i = j
    · simp [e, sgn_self, pair]
    --> e : ¬i = j
    · simp only [if_neg e, sub_zero, ← (pair_tens2 h e sgn).trans (mul_div_cancel₀ (tau R) two_ne_zero), pair, sum_div,
        mul_div_assoc]
  simp only [cov_ham, pair_sum, k]
  --> ⊢ ∑ x, (tau R - if x.1 = x.2 then tau R else 0) / (2 * ↑n) = (↑n - 1) * (tau R / 2)
  simp [Fintype.sum_prod_type, ← sum_div]
  --> ⊢ (↑n * ↑n * tau R - ↑n * tau R) / (2 * ↑n) = (↑n - 1) * (tau R / 2)
  field_simp

#yield
omit [LinearOrder X] in
theorem pair_pow {R : X → X → ℝ} (h : ∑ x, ∑ y, R x y = 1) (ψ : ι → X → ℝ) :
    pair (tens R) (cov fun (p : Fin n × ι) x => ψ p.2 (x p.1)) = n * pair R (cov ψ) := by
  rw [show cov (fun (p : Fin n × ι) (x : Fin n → X) => ψ p.2 (x p.1)) = fun x y => ∑ i, cov ψ (x i) (y i) from
    funext₂ fun _ _ => Fintype.sum_prod_type _]
  --> ⊢ (pair (tens R) fun x y => ∑ i, cov ψ (x i) (y i)) = ↑n * pair R (cov ψ)
  simp [pair_sum, pair_tens1 h]

#yield
theorem bestOf_le {β : ℝ} (hβ : 0 < β) (lam : (Fin n → X) → ℝ) (y : Fin n → X) :
    ∑ τ : Equiv.Perm (Fin n), ((∫ g, bestOf y g ∂gauss _) / √n + lam (y ∘ τ)) ≤
      ∑ _τ : Equiv.Perm (Fin n), ∫ g, lse β (lam + field (ham n) g) ∂gauss _ := by
  have t := (reg_lse (X := Fin n → X) hβ).tame
  --> t : Tame (lse β)
  have i (h : (Fin n → X) → ℝ) : Integrable (fun g => lse β (h + field (ham n) g)) (gauss _) := by
    simpa only [fieldL_apply] using t.int' (fieldL (ham n)) h
  --> i : ∀ (h : (Fin n → X) → ℝ), Integrable (fun g => lse β (h + field (ham n) g)) (gauss (Fin n × Fin n))
  have i1 : Integrable (fun g => bestOf y g / √n) (gauss _) := (integrable_mx_gauss _).div_const _
  --> i1 : Integrable (fun g => bestOf y g / √↑n) (gauss (Fin n × Fin n))
  have i2 (τ : Equiv.Perm (Fin n)) (_ : τ ∈ univ) : Integrable (fun g => bestOf y g / √n + lam (y ∘ τ)) (gauss _) :=
    i1.fun_add (integrable_const (lam (y ∘ τ)))
  --> i2 : ∀ τ ∈ univ, Integrable (fun g => bestOf y g / √↑n + lam (y ∘ ⇑τ)) (gauss (Fin n × Fin n))
  have e (τ : Equiv.Perm (Fin n)) : ∫ g, lse β ((fun x => lam (x ∘ τ)) + field (ham n) g) ∂gauss _ =
      ∫ g, lse β (lam + field (ham n) g) ∂gauss _ := by
    rw [integral_field_congr (ψ' := fun e x => ham n e (x ∘ τ)) (f := fun h => lse β ((fun x => lam (x ∘ τ)) + h)) _
      (by have := t.cont; /-> this : Continuous (lse β)  ⊢ Measurable fun h => lse β ((fun x => lam (x ∘ ⇑τ)) + h) -/ fun_prop)]
    --> ⊢ ∫ (z : Fin n × Fin n → ℝ), lse β ((fun x => lam (x ∘ ⇑τ)) + field (fun e x => ham n e (x ∘ ⇑τ)) z) ∂gauss (Fin n × Fin n) = …
    · simp only [lse, Pi.add_apply, field]
      --> ⊢ ∫ (z : Fin n × Fin n → ℝ), Real.log (∑ x, Real.exp (β * (lam (x ∘ ⇑τ) + ∑ x_1, z x_1 * ham n x_1 (x ∘ ⇑τ)))) / β ∂gauss (Fin n × Fin n) = ∫ (g : Fin n × Fin n → ℝ), Real.log (∑ x, Real.exp (β * (lam x + ∑ a, g a * ham n a x))) / β ∂gauss (Fin n × Fin n)
      congr! 4 with g
      --> g : Fin n × Fin n → ℝ
      --> ⊢ ∑ x, Real.exp (β * (lam (x ∘ ⇑τ) + ∑ x_1, g x_1 * ham n x_1 (x ∘ ⇑τ))) = ∑ x, …
      exact (τ.symm.arrowCongr (.refl X)).sum_comp fun x => Real.exp (β * (lam x + ∑ a, g a * ham n a x))
    --> ⊢ cov (ham n) = cov fun e x => ham n e (x ∘ ⇑τ)
    · refine funext₂ fun x y => show _ = cov (ham n) (x ∘ τ) (y ∘ τ) from ?_
      --> i1 : Integrable (fun g => bestOf y✝ g / √↑n) (gauss (Fin n × Fin n))
      --> i2 : ∀ τ ∈ univ, Integrable (fun g => bestOf y✝ g / √↑n + lam (y✝ ∘ ⇑τ)) (gauss (Fin n × Fin n))
      --> x : Fin n → X  ⊢ cov (ham n) x y = cov (ham n) (x ∘ ⇑τ) (y ∘ ⇑τ)
      simp only [cov_ham]
      --> ⊢ ∑ e, sgn (x e.1) (x e.2) * sgn (y e.1) (y e.2) / (2 * ↑n) = ∑ e, sgn ((x ∘ ⇑τ) e.1) ((x ∘ ⇑τ) e.2) * sgn ((y ∘ ⇑τ) e.1) ((y ∘ ⇑τ) e.2) / (2 * ↑n)
      exact ((τ.prodCongr τ).sum_comp _).symm
  --> e : ∀ (τ : Equiv.Perm (Fin n)), ∫ (g : Fin n × Fin n → ℝ), lse β ((fun x => lam (x ∘ ⇑τ)) + field (ham n) g) ∂gauss (Fin n × Fin n) = ∫ (g : Fin n × Fin n → ℝ), lse β (lam + field (ham n) g) ∂gauss (Fin n × Fin n)
  have := integral_mono (integrable_finsetSum _ i2)
    (integrable_finsetSum univ fun (τ : Equiv.Perm (Fin n)) _ => i fun x => lam (x ∘ τ)) fun g => ?_
  --> this : ∫ (x : Fin n × Fin n → ℝ), ∑ i, (bestOf y x / √↑n + lam (y ∘ ⇑i)) ∂gauss (Fin n × Fin n) ≤ ∫ (x : Fin n × Fin n → ℝ), ∑ i, lse β ((fun x => lam (x ∘ ⇑i)) + field (ham n) x) ∂gauss (Fin n × Fin n)
  · rw [integral_finsetSum _ i2, integral_finsetSum univ fun (τ : Equiv.Perm (Fin n)) _ => i fun x => lam (x ∘ τ)] at this
    --> this : ∑ i, ∫ (a : Fin n × Fin n → ℝ), bestOf y a / √↑n + lam (y ∘ ⇑i) ∂gauss (Fin n × Fin n) ≤ ∑ i, ∫ (a : Fin n × Fin n → ℝ), lse β ((fun x => lam (x ∘ ⇑i)) + field (ham n) a) ∂gauss (Fin n × Fin n)
    simpa only [e, integral_add i1 (integrable_const _),
      integral_div, integral_const, probReal_univ, one_smul] using this
  --> g : Fin n × Fin n → ℝ
  --> ⊢ ∑ i, (bestOf y g / √↑n + lam (y ∘ ⇑i)) ≤ ∑ i, lse β ((fun x => lam (x ∘ ⇑i)) + field (ham n) g)
  obtain ⟨p, hp⟩ := exists_mx (fun p : Equiv.Perm (Fin n) => sv fun i => y (p i)) g
  --> p : Equiv.Perm (Fin n);  hp : (g ⬝ᵥ sv fun i => y (p i)) = Univ.mx (fun p => sv fun i => y (p i)) g
  refine (Equiv.sum_comp (.mulLeft p) _).symm.trans_le (sum_le_sum fun τ _ => le_of_eq_of_le ?_ (le_lse hβ _ fun i => y (p i)))
  --> τ : Equiv.Perm (Fin n);  x✝ : τ ∈ univ
  --> ⊢ bestOf y g / √↑n + lam (y ∘ ⇑((Equiv.mulLeft p) τ)) = ((fun x => lam (x ∘ ⇑τ)) + field (ham n) g) fun i => y (p i)
  rw [Pi.add_apply, field_ham, hp, add_comm]; /-> ⊢ lam (y ∘ ⇑((Equiv.mulLeft p) τ)) + bestOf y g / √↑n = lam ((fun i => y (p i)) ∘ ⇑τ) + Univ.mx (fun p => sv fun i => y (p i)) g / √↑n -/ rfl

#yield
theorem gBest_le_lse (hn : 0 < n) (l : ℕ) {β : ℝ} (hβ : 0 < β) {μ : X → ℝ} (h0 : ∀ x, 0 < μ x) (h1 : ∑ x, μ x = 1)
    (lam : (Fin n → X) → ℝ) : n * (gBest n / (n * √n) - 17 * (3 / 8) ^ l - 6 ^ l * ∑ x, μ x ^ 2) - 4 * 6 ^ l ≤
      ∫ g, lse β (lam + field (ham n) g) ∂gauss _ - ∑ y : Fin n → X, (∏ i, μ (y i)) * lam y := by
  have m0 : ∑ y : Fin n → X, ∏ i, μ (y i) = 1 := by simpa using marg (N := Fin n) h1 ∅ 0
  have av {f g : (Fin n → X) → ℝ} (h : ∀ y, f y ≤ g y) := sum_le_sum (s := univ) fun y _ =>
    mul_le_mul_of_nonneg_left (h y) (prod_pos (s := univ) fun i _ => h0 (y i)).le
  --> av : ∀ {f g : (Fin n → X) → ℝ}, (∀ (y : Fin n → X), f y ≤ g y) → ∑ i, (∏ i_1, μ (i i_1)) * f i ≤ ∑ i, (∏ i_1, μ (i i_1)) * g i
  have k1 := av (bestOf_le hβ lam)
  --> k1 : ∑ i, (∏ i_1, μ (i i_1)) * ∑ τ, ((∫ (g : Fin n × Fin n → ℝ), bestOf i g ∂gauss (Fin n × Fin n)) / √↑n + lam (i ∘ ⇑τ)) ≤ ∑ i, (∏ i_1, μ (i i_1)) * ∑ _τ, ∫ (g : Fin n × Fin n → ℝ), lse β (lam + field (ham n) g) ∂gauss (Fin n × Fin n)
  have k2 := av (gBest_le_bestOf hn l)
  --> k2 : ∑ i, (∏ i_1, μ (i i_1)) * gBest n ≤ ∑ i, (∏ i_1, μ (i i_1)) * (∫ (g : Fin n × Fin n → ℝ), bestOf i g ∂gauss (Fin n × Fin n) + 6 ^ l / √↑n * coll i + (6 ^ l / √↑n * (3 * ↑n) + 17 * (3 / 8) ^ l * (↑n * √↑n)))
  have e (τ : Equiv.Perm (Fin n)) : ∑ y : Fin n → X, (∏ i, μ (y i)) * lam (y ∘ τ) = ∑ y : Fin n → X, (∏ i, μ (y i)) * lam y :=
    Fintype.sum_equiv (τ.symm.arrowCongr (.refl X)) _ _ fun y => congrArg (· * _) (Equiv.prod_comp τ _).symm
  have k3 : ∑ y : Fin n → X, (∏ i, μ (y i)) * coll y ≤ ∑ i : Fin n, ∑ j, (∑ x, μ x ^ 2 + if i = j then 1 else 0) := by
    simp only [coll, mul_sum, sum_comm (γ := Fin n → X)]
    --> ⊢ (∑ x, ∑ y, ∑ x_1, (∏ i, μ (x_1 i)) * if x_1 x = x_1 y then 1 else 0) ≤ …
    gcongr with i _ j
    --> i : Fin n;  a✝¹ : i ∈ univ;  j : Fin n;  a✝ : j ∈ univ
    --> ⊢ (∑ x, (∏ i, μ (x i)) * if x i = x j then 1 else 0) ≤ ∑ x, μ x ^ 2 + if i = j then 1 else 0
    by_cases e : i = j
    --> e : i = j
    · simp [e, m0]; /-> ⊢ 0 ≤ ∑ x, μ x ^ 2 -/ positivity
    --> e : ¬i = j
    · rw [marg2 h1 e fun a b => if a = b then 1 else 0]; /-> ⊢ (∑ a, μ a * ∑ b, μ b * if a = b then 1 else 0) ≤ ∑ x, μ x ^ 2 + if i = j then 1 else 0 -/ simp [e, sq]
  simp only [mul_sum, sum_comm (γ := Fin n → X)] at k1
  --> k1 : ∑ y, ∑ x, (∏ i, μ (x i)) * ((∫ (g : Fin n × Fin n → ℝ), bestOf x g ∂gauss (Fin n × Fin n)) / √↑n + lam (x ∘ ⇑y)) ≤ ∑ y, ∑ x, (∏ i, μ (x i)) * …
  simp only [mul_add (∏ _, _), sum_add_distrib (ι := Fin n → X), ← sum_mul, m0, one_mul, e, mul_left_comm (∏ _, _) _ (coll _),
    ← mul_sum, ← mul_div_assoc, ← sum_div] at k1 k2
  --> k1 : ∑ x, ((∑ i, (∏ i_1, μ (i i_1)) * ∫ (g : Fin n × Fin n → ℝ), bestOf i g ∂gauss (Fin n × Fin n)) / √↑n + ∑ y, (∏ i, μ (y i)) * lam y) ≤ ∑ x, …
  --> k2 : gBest n ≤ ∑ x, (∏ i, μ (x i)) * ∫ (g : Fin n × Fin n → ℝ), bestOf x g ∂gauss (Fin n × Fin n) + 6 ^ l / √↑n * ∑ i, (∏ i_1, μ (i i_1)) * coll i + …
  obtain ⟨_, -, k1⟩ := exists_le_of_sum_le univ_nonempty k1
  --> w✝ : Equiv.Perm (Fin n);  k1 : … + ∑ y, (∏ i, μ (y i)) * lam y ≤ …
  grw [← k1, k2, k3]
  simp only [sum_add_distrib, sum_const, sum_ite_eq, mem_univ, if_true, card_univ, Fintype.card_fin, nsmul_eq_mul]
  have s : 0 < √n := by positivity
  have e := Real.sq_sqrt n.cast_nonneg
  --> e : √↑n ^ 2 = ↑n  ⊢ (long)
  generalize √n = r at s e
  --> r : ℝ;  s : 0 < r;  e : r ^ 2 = ↑n
  --> ⊢ ↑n * ((∑ x, (∏ i, μ (x i)) * ∫ (g : Fin n × Fin n → ℝ), bestOf x g ∂gauss (Fin n × Fin n) + 6 ^ l / r * (↑n * (↑n * ∑ x, μ x ^ 2) + ↑n * 1) + (6 ^ l / r * (3 * ↑n) + 17 * (3 / 8) ^ l * (↑n * r))) / (↑n * r) - 17 * (3 / 8) ^ l - 6 ^ l * ∑ x, μ x ^ 2) - 4 * 6 ^ l ≤ (∑ i, (∏ i_1, μ (i i_1)) * ∫ (g : Fin n × Fin n → ℝ), bestOf i g ∂gauss (Fin n × Fin n)) / r + ∑ y, (∏ i, μ (y i)) * lam y - ∑ y, (∏ i, μ (y i)) * lam y
  rw [← e]
  --> ⊢ r ^ 2 * ((… + 6 ^ l / r * (r ^ 2 * (r ^ 2 * ∑ x, μ x ^ 2) + r ^ 2 * 1) + (6 ^ l / r * (3 * r ^ 2) + 17 * (3 / 8) ^ l * (r ^ 2 * r))) / (r ^ 2 * r) - 17 * (3 / 8) ^ l - 6 ^ l * ∑ x, μ x ^ 2) - 4 * 6 ^ l ≤ …
  apply le_of_eq; field_simp; /-> ⊢ … + r * 6 ^ l * (r ^ 2 * ∑ x, μ x ^ 2 + 1) + r * (6 ^ l * 3 + r ^ 2 * 17 * (3 / 8) ^ l) - r ^ 3 * 17 * (3 / 8) ^ l - r ^ 3 * 6 ^ l * ∑ x, μ x ^ 2 - r * 6 ^ l * 4 = ∑ x, (∏ i, μ (x i)) * ∫ (g : Fin n × Fin n → ℝ), bestOf x g ∂gauss (Fin n × Fin n) + r * ∑ x, (∏ i, μ (x i)) * lam x - r * ∑ x, (∏ i, μ (x i)) * lam x -/ ring

#yield
namespace Casc.Valid
variable {c : Casc X ι} (hc : c.Valid) (h0 : c.m 0 = 0)
include hc h0

theorem free_le (lam : X → ℝ) : ∃ C : ℝ, ∀ (n : ℕ) (v : ℝ), 0 < n → (∀ b : (Fin n → X) → ℝ,
    v ≤ ∫ g, lse (c.m c.k) (b + field (ham n) g) ∂gauss _ - ∑ y : Fin n → X, (∏ i, c.M 0 lam (y i)) * b y) →
    v ≤ n * c.hopf lam + C := by
  refine ⟨-1 / 2 * ∑ j ∈ range c.k, (c.m (j + 1) - c.m j) * ((tau (diag (c.M 0 lam)) - tau (c.P lam j)) / 2),
    fun n v hn hv => ?_⟩
  --> n : ℕ;  v : ℝ;  hn : 0 < n
  --> hv : ∀ (b : (Fin n → X) → ℝ), v ≤ ∫ (g : Fin n × Fin n → ℝ), lse (c.m c.k) (b + field (ham n) g) ∂gauss (Fin n × Fin n) - ∑ y, (∏ i, c.M 0 lam (y i)) * b y
  --> ⊢ v ≤ ↑n * c.hopf lam + -1 / 2 * ∑ j ∈ range c.k, (c.m (j + 1) - c.m j) * ((tau (diag (c.M 0 lam)) - tau (c.P lam j)) / 2)
  have k0 : 0 < c.k := Nat.pos_of_ne_zero fun e => hc.pos.ne' (e ▸ h0)
  let ψ' (l : ℕ) : Fin n × Fin n → (Fin n → X) → ℝ := if l = 0 then ham n else 0
  let d := (c.pow (Fin n)).withDirs ψ'
  have e1 (l) : l ≠ 0 → d.Phi l = lse (c.m c.k) := by
    induction l using down c.k with
    --> hl : c.k ≤ l
    | base l hl => exact fun _ => Phi_ge (c := d) hl
    --> hl : l < c.k;  ih : l + 1 ≠ 0 → d.Phi (l + 1) = lse (c.m c.k)
    | step l hl ih => exact fun e => funext fun h => by simp [Phi_lt (c := d) hl, ih, d, ψ', e, Pi.add_def, field]
  have H := supergrad (c := c.pow (Fin n)) ψ' ⟨hc.1, hc.2, hc.3⟩ (addF fun _ => lam) fun b =>
    (hv b).trans_eq (by
      --> b : (Fin n → X) → ℝ
      --> ⊢ ∫ (g : Fin n × Fin n → ℝ), lse (c.m c.k) (b + field (ham n) g) ∂gauss (Fin n × Fin n) - ∑ y, (∏ i, c.M 0 lam (y i)) * b y = ((pow (Fin n) c).withDirs ψ').Phi 0 b - ∑ x, (pow (Fin n) c).M 0 (addF fun x => lam) x * b x
      rw [Phi_lt (c := d) k0, e1 _ (by simp), cgf, if_pos h0]; simp only [hc.M_pow]; /-> ⊢ … = ∫ (z : Fin n × Fin n → ℝ), lse (c.m c.k) (b + field (d.ψ 0) z) ∂gauss (Fin n × Fin n) - ∑ y, (∏ i, c.M 0 lam (y i)) * b y -/ rfl)
  --> H : v ≤ (pow (Fin n) c).Phi 0 (addF fun x => lam) - ∑ x, (pow (Fin n) c).M 0 (addF fun x => lam) x * addF (fun x => lam) x + 1 / 2 * ∑ l ∈ range (pow (Fin n) c).k, (pair ((pow (Fin n) c).chi (addF fun x => lam) l) (cov (ψ' l)) - pair ((pow (Fin n) c).chi (addF fun x => lam) l) (cov ((pow (Fin n) c).ψ l)))
  rw [sum_sub_distrib, sum_eq_single_of_mem 0 (mem_range.2 k0) fun l _ e => by simp [ψ', e, pair, cov],
    hc.chi_pow lam (B := cov (ψ' 0)) fun _ => pair_ham hn, hc.dot_pow, hc.Phi_pow] at H
  --> H : v ≤ ∑ i, c.Phi 0 lam - ↑(Fintype.card (Fin n)) * ∑ x, c.M 0 lam x * lam x + 1 / 2 * ((↑n - 1) * (c.m 0 * (tau (diag (c.M 0 lam)) / 2) + ∑ j ∈ Ico 0 c.k, (c.m (j + 1) - c.m j) * (tau (diag (c.M 0 lam)) / 2 - tau (c.P lam j) / 2)) - ∑ x ∈ range (pow (Fin n) c).k, pair ((pow (Fin n) c).chi (addF fun x => lam) x) (cov ((pow (Fin n) c).ψ x)))
  simp only [hc.chi_pow lam fun _ h => pair_pow h (c.ψ _), ← mul_sum, sum_add_distrib, range_eq_Ico, sum_Ico_Ico_comm] at H
  --> H : v ≤ … + 1 / 2 * (… - ↑n * (∑ x ∈ Ico 0 c.k, c.m x * pair (diag (c.M 0 lam)) (cov (c.ψ x)) + ∑ x ∈ Ico 0 c.k, (c.m (x + 1) - c.m x) * ∑ i ∈ Ico 0 (x + 1), (pair (diag (c.M 0 lam)) (cov (c.ψ i)) - pair (c.P lam x) (cov (c.ψ i)))))
  simp only [← range_eq_Ico, sum_sub_distrib, sum_const, card_univ, Fintype.card_fin, nsmul_eq_mul, h0, ← sub_div] at H
  --> H : v ≤ ↑n * c.Phi 0 lam - ↑n * ∑ x, c.M 0 lam x * lam x + 1 / 2 * ((↑n - 1) * (0 * (tau (diag (c.M 0 lam)) / 2) + ∑ x ∈ range c.k, (c.m (x + 1) - c.m x) * ((tau (diag (c.M 0 lam)) - tau (c.P lam x)) / 2)) - ↑n * (∑ x ∈ range c.k, … + ∑ x ∈ range c.k, (c.m (x + 1) - c.m x) * (∑ x ∈ range (x + 1), pair (diag (c.M 0 lam)) (cov (c.ψ x)) - ∑ x_1 ∈ range (x + 1), pair (c.P lam x) (cov (c.ψ x_1)))))
  unfold hopf A
  simp only [pair_sum, mul_sub _ (_ / 2 : ℝ), sum_sub_distrib]
  --> ⊢ v ≤ ↑n * (c.Phi 0 lam - ∑ x, c.M 0 lam x * lam x - 1 / 2 * ∑ l ∈ range c.k, c.m l * pair (diag (c.M 0 lam)) (cov (c.ψ l)) + 1 / 2 * (∑ x ∈ range c.k, (c.m (x + 1) - c.m x) * ((tau (diag (c.M 0 lam)) - tau (c.P lam x)) / 2) - ∑ x ∈ range c.k, (c.m (x + 1) - c.m x) * (∑ i ∈ range (x + 1), pair (diag (c.M 0 lam)) (cov (c.ψ i)) - ∑ i ∈ range (x + 1), pair (c.P lam x) (cov (c.ψ i))))) + …
  linarith

#yield
theorem Gval_le_of (lam : X → ℝ) {a B : ℝ} (h : ∀ n : ℕ, 0 < n → ∀ b : (Fin n → X) → ℝ, n * (gBest n / (n * √n) - a) - B ≤
    ∫ g, lse (c.m c.k) (b + field (ham n) g) ∂gauss _ - ∑ y : Fin n → X, (∏ i, c.M 0 lam (y i)) * b y) :
    Gval ≤ c.hopf lam + a := by
  obtain ⟨C, H⟩ := hc.free_le h0 lam
  --> C : ℝ
  --> H : ∀ (n : ℕ) (v : ℝ), 0 < n → (∀ (b : (Fin n → X) → ℝ), v ≤ ∫ (g : Fin n × Fin n → ℝ), lse (c.m c.k) (b + field (ham n) g) ∂gauss (Fin n × Fin n) - ∑ y, (∏ i, c.M 0 lam (y i)) * b y) → v ≤ ↑n * c.hopf lam + C
  refine le_of_forall_pos_le_add fun ε hε => limsup_le_of_le Univ.ratio_bddBelow.isCoboundedUnder_le ?_
  --> ε : ℝ;  hε : 0 < ε  ⊢ ∀ᶠ (n : ℕ) in atTop, gBest n / (↑n * √↑n) ≤ c.hopf lam + a + ε
  filter_upwards [eventually_gt_atTop 0, (tendsto_const_div_atTop_nhds_zero_nat (B + C)).eventually_lt_const hε] with n h1 h2
  --> n : ℕ;  h1 : 0 < n;  h2 : (B + C) / ↑n < ε
  have n0 : (0 : ℝ) < n := by positivity
  exact le_of_mul_le_mul_left (by linarith [H n _ h1 (h n h1), (div_lt_iff₀ n0).1 h2]) n0

#yield
theorem Gval_le (lam : X → ℝ) (l : ℕ) : Gval ≤ c.hopf lam + 17 * (3 / 8) ^ l + 6 ^ l * ∑ x, c.M 0 lam x ^ 2 := by
  rw [add_assoc]
  --> ⊢ Gval ≤ c.hopf lam + (17 * (3 / 8) ^ l + 6 ^ l * ∑ x, c.M 0 lam x ^ 2)
  exact hc.Gval_le_of h0 lam (B := 4 * 6 ^ l) fun n hn b => by
    --> n : ℕ;  hn : 0 < n;  b : (Fin n → X) → ℝ
    --> ⊢ ↑n * (gBest n / (↑n * √↑n) - …) - 4 * 6 ^ l ≤ ∫ (g : Fin n × Fin n → ℝ), lse (c.m c.k) (b + field (ham n) g) ∂gauss (Fin n × Fin n) - ∑ y, (∏ i, c.M 0 lam (y i)) * b y
    linarith [gBest_le_lse hn l hc.pos (hc.M_pos 0 lam) (hc.sum_M 0 lam) b]

#yield
end Casc.Valid

theorem Gval_le_hopf {ε : ℝ} (hε : 0 < ε) : ∃ δ > 0, ∀ (X ι : Type) [Fintype X] [Nonempty X] [LinearOrder X] [Fintype ι]
    (c : Casc X ι) (lam : X → ℝ), c.Valid → c.m 0 = 0 → ∑ x, c.M 0 lam x ^ 2 ≤ δ → Gval ≤ c.hopf lam + ε := by
  obtain ⟨l, hl⟩ := exists_pow_lt_of_lt_one (show 0 < ε / 34 by positivity) (show (3 / 8 : ℝ) < 1 by norm_num)
  --> l : ℕ;  hl : (3 / 8) ^ l < ε / 34
  refine ⟨ε / 2 / 6 ^ l, by positivity, fun X ι _ _ _ _ c lam hc h0 h => ?_⟩
  --> X ι : Type;  x✝³ : Fintype X;  x✝² : Nonempty X;  x✝¹ : LinearOrder X;  x✝ : Fintype ι;  c : Casc X ι
  --> lam : X → ℝ;  hc : c.Valid;  h0 : c.m 0 = 0;  h : ∑ x, c.M 0 lam x ^ 2 ≤ ε / 2 / 6 ^ l
  linarith [hc.Gval_le h0 lam l, (le_div_iff₀' (by positivity)).1 h]

#yield
end HR

end
end

section -- Up.Tie


/-! Ties are broken one binary digit at a time, at growing inverse temperatures. -/

noncomputable section
namespace HR
open MeasureTheory Finset Casc
set_option maxHeartbeats 400000

section
variable {Y Y' D ι : Type} [Fintype Y] [Fintype Y'] [Fintype D] [Fintype ι] [Nonempty Y] {ψ : ι → Y → ℝ} {β β' v v' : ℝ} {μ : Y → ℝ}

/-- `v` is below the free energy at the marginal `μ`. -/
def Free (ψ : ι → Y → ℝ) (β : ℝ) (μ : Y → ℝ) (v : ℝ) : Prop :=
  ∀ b, v ≤ ∫ g, lse β (b + field ψ g) ∂gauss ι - ∑ y, μ y * b y

theorem Free.mono (h : Free ψ β' μ v') (h0 : 0 < β) (h1 : β ≤ β') (hv : v ≤ v') : Free ψ β μ v := fun b => by
  --> ⊢ v ≤ ∫ (g : ι → ℝ), lse β (b + field ψ g) ∂gauss ι - ∑ y, μ y * b y
  classical
  have i {β} (h : 0 < β) := (reg_lse h).tame.int' (fieldL ψ) b
  --> i : ∀ {β : ℝ}, 0 < β → Integrable (fun y => lse β (b + (fieldL ψ) y)) (gauss ι)
  have h2 := h0.trans_le h1
  --> h2 : 0 < β'
  simp only [fieldL_apply] at i
  --> i : ∀ {β : ℝ}, 0 < β → Integrable (fun y => lse β (b + field ψ y)) (gauss ι)
  grw [hv, h b, integral_mono (i h2) (i h0) fun g => le_of_mul_le_mul_left (Real.exp_le_exp.1 ?_) h2]
  --> g : ι → ℝ  ⊢ Real.exp (β' * lse β' (b + field ψ g)) ≤ Real.exp (β' * lse β (b + field ψ g))
  dsimp only
  generalize b + field ψ g = h
  --> h : Y → ℝ  ⊢ Real.exp (β' * lse β' h) ≤ Real.exp (β' * lse β h)
  rw [exp_lse h2, show β' * lse β h = β * lse β h + (β' - β) * lse β h by ring, Real.exp_add, exp_lse h0, sum_mul]
  --> ⊢ ∑ x, Real.exp (β' * h x) ≤ ∑ i, Real.exp (β * h i) * Real.exp ((β' - β) * lse β h)
  simp only [← Real.exp_add]
  --> ⊢ ∑ x, Real.exp (β' * h x) ≤ ∑ x, Real.exp (β * h x + (β' - β) * lse β h)
  gcongr with y
  --> y : Y;  a✝ : y ∈ univ  ⊢ β' * h y ≤ β * h y + (β' - β) * lse β h
  nlinarith [le_lse h0 h y]

#yield
abbrev quenched (ψ : ι → Y → ℝ) (β : ℝ) : Casc Y ι := ⟨1, fun l => l * β, fun _ => ψ⟩

theorem Free.split [Nonempty D] [Nonempty Y'] [DecidableEq Y] [DecidableEq Y'] {ψ' : ι → Y' → ℝ} {μ'} (h : Free ψ' β μ' v)
    (hβ : 0 < β) (h0 : ∀ y, 0 < μ y) (h1 : ∑ y, μ y = 1) (e : Y' ≃ Y × D) (hμ : ∀ y, μ' y = μ (e y).1 / Fintype.card D)
    (hψ : ∀ a y, ∑ d, ψ' a (e.symm (y, d)) = ∑ _ : D, ψ a y) :
    Free ψ β μ (v - Real.log (Fintype.card D) / β - β / 2 * (pair (diag μ') (cov ψ') - pair (diag μ) (cov ψ))) := fun b => by
  --> ⊢ v - Real.log ↑(Fintype.card D) / β - β / 2 * (pair (diag μ') (cov ψ') - pair (diag μ) (cov ψ)) ≤ ∫ (g : ι → ℝ), lse β (b + field ψ g) ∂gauss ι - ∑ y, μ y * b y
  have hc : (quenched ψ β).Valid := ⟨by simp, by simp [hβ.le], by simpa⟩
  obtain ⟨lam, hl⟩ := hc.exists_lam h0 h1
  --> lam : Y → ℝ;  hl : (quenched ψ β).M 0 lam = μ
  have D0 : (Fintype.card D : ℝ) ≠ 0 := by positivity
  have s (f : Y' → ℝ) : ∑ y, f y = ∑ y, ∑ d, f (e.symm (y, d)) := by rw [← e.symm.sum_comp, Fintype.sum_prod_type]
  have s1 (f : Y → ℝ) : ∑ y, μ' y * f (e y).1 = ∑ y, μ y * f y := by simp [s, hμ]; /-> ⊢ ∑ x, ↑(Fintype.card D) * (μ x / ↑(Fintype.card D) * f x) = ∑ y, μ y * f y -/ field_simp
  have e0 (z) : (fun y => lam (e y).1) + field (fun a y => ψ a (e y).1) z = fun y => (lam + field ψ z) (e y).1 := rfl
  have e1 (h : Y → ℝ) : lse β (fun y => h (e y).1) = Real.log (Fintype.card D) / β + lse β h := by
    simp [lse, s, ← mul_sum, Real.log_mul, (sum_exp_pos β h).ne', add_div]
  have e2 (h : Y → ℝ) (y) : gibbs β (fun y => h (e y).1) y = gibbs β h (e y).1 / Fintype.card D := by
    simp [gibbs, s, ← mul_sum]; /-> ⊢ Real.exp (β * h (e y).1) / (↑(Fintype.card D) * ∑ i, Real.exp (β * h i)) = (Real.exp (β * h (e y).1) / ∑ i, Real.exp (β * h i)) / ↑(Fintype.card D) -/ ring
  set c := quenched (fun a y => ψ a (e y).1) β with ec
  have eM : c.M 0 (fun y => lam (e y).1) = μ' := by
    funext y; /-> y : Y'  ⊢ c.M 0 (fun y => lam (e y).1) y = μ' y -/ simp [M, ec, T, W, e0, e2, hμ, ← hl, integral_div, -Pi.add_apply]
  obtain ⟨Q, eP⟩ : ∃ Q : Y → Y → ℝ, ∀ x y, c.P (fun y => lam (e y).1) 0 x y = Q (e x).1 (e y).1 :=
    ⟨fun x y => (quenched ψ β).P lam 0 x y / (Fintype.card D * Fintype.card D), by
      --> ⊢ ∀ (x y : Y'), c.P (fun y => lam (e y).1) 0 x y = (fun x y => (quenched ψ β).P lam 0 x y / (↑(Fintype.card D) * ↑(Fintype.card D))) (e x).1 (e y).1
      simp [P, M, ec, T, W, e0, e2, integral_div, div_mul_div_comm, -Pi.add_apply]⟩
  have k0 : pair (c.P (fun y => lam (e y).1) 0) (cov ψ') = pair (c.P (fun y => lam (e y).1) 0) (cov (c.ψ 0)) := by
    simp only [pair, s, eP, e.apply_symm_apply, sum_comm (γ := D) (α := Y), ← mul_sum, cov, sum_comm (γ := D) (α := ι),
      ← sum_mul, hψ]
    --> ⊢ ∑ x, ∑ x_1, Q x x_1 * ∑ x_2, (∑ x_3, ψ x_2 x) * ∑ x, ψ x_2 x_1 = ∑ x, ∑ x_1, Q x x_1 * ∑ x_2, (∑ i, c.ψ 0 x_2 (e.symm (x, i))) * ∑ i, c.ψ 0 x_2 (e.symm (x_1, i))
    simp only [ec, e.apply_symm_apply]
  have k1 := Valid.supergrad (c := c) (fun _ => ψ') ⟨hc.1, hc.2, hc.3⟩ (fun y => lam (e y).1) fun b =>
    (h b).trans_eq (by rw [eM]; /-> b : Y' → ℝ  ⊢ ∫ (g : ι → ℝ), lse β (b + field ψ' g) ∂gauss ι - ∑ y, μ' y * b y = (c.withDirs fun x => ψ').Phi 0 b - ∑ x, μ' x * b x -/ simp [Phi_lt, Phi_ge, cgf, ec])
  --> k1 : v ≤ (c.Phi 0 fun y => lam (e y).1) - ∑ x, c.M 0 (fun y => lam (e y).1) x * lam (e x).1 + 1 / 2 * ∑ l ∈ range c.k, (pair (c.chi (fun y => lam (e y).1) l) (cov ψ') - pair (c.chi (fun y => lam (e y).1) l) (cov (c.ψ l)))
  have k2 := hc.tangent zero_le_one lam (b - lam)
  --> k2 : (quenched ψ β).Phi 0 lam + ∑ x, (quenched ψ β).M 0 lam x * (b - lam) x ≤ (quenched ψ β).Phi 0 (lam + (b - lam))
  have k3 : pair (diag μ') (cov (c.ψ 0)) = pair (diag μ) (cov ψ) := by simp only [pair_diag]; /-> ⊢ ∑ x, μ' x * cov (c.ψ 0) x x = ∑ x, μ x * cov ψ x x -/ exact s1 fun y => cov ψ y y
  have i := (reg_lse hβ).tame.int' (fieldL ψ) lam
  --> i : Integrable (fun y => lse β (lam + (fieldL ψ) y)) (gauss ι)
  simp only [fieldL_apply] at i
  --> i : Integrable (fun y => lse β (lam + field ψ y)) (gauss ι)
  simp [pair_chi, eM, show c.k = 1 from rfl, k0, k3, s1] at k1
  --> k1 : v ≤ (c.Phi 0 fun y => lam (e y).1) - ∑ y, μ y * lam y + 2⁻¹ * (c.m 0 * pair (diag μ') (cov ψ') + (c.m 1 - c.m 0) * (pair (diag μ') (cov ψ') - pair (c.P (fun y => lam (e y).1) 0) (cov (c.ψ 0))) - (c.m 0 * pair (diag μ) (cov ψ) + (c.m 1 - c.m 0) * (pair (diag μ) (cov ψ) - pair (c.P (fun y => lam (e y).1) 0) (cov (c.ψ 0)))))
  simp [Phi_lt, Phi_ge, cgf, ec, e0, e1, hl, integral_add (integrable_const _) i, mul_sub, -Pi.add_apply] at k1 k2
  --> k1 : v ≤ Real.log ↑(Fintype.card D) / β + ∫ (a : ι → ℝ), lse β (lam + field ψ a) ∂gauss ι - ∑ y, μ y * lam y + (2⁻¹ * (β * pair (diag μ') (cov ψ')) - 2⁻¹ * (β * pair (diag μ) (cov ψ)))
  --> k2 : ∫ (z : ι → ℝ), lse β (lam + field ψ z) ∂gauss ι + (∑ x, μ x * b x - ∑ x, μ x * lam x) ≤ ∫ (z : ι → ℝ), lse β (b + field ψ z) ∂gauss ι
  linarith

#yield
end

theorem tau_diag {X : Type} [Fintype X] [LinearOrder X] {μ : X → ℝ} (h : ∑ x, μ x = 1) : tau (diag μ) = 1 - ∑ x, μ x ^ 2 := by
  have (x y : X) : sgn x y * sgn x y = 1 - if x = y then 1 else 0 := by unfold sgn; /-> ⊢ ((if x < y then 1 else if y < x then -1 else 0) * if x < y then 1 else if y < x then -1 else 0) = 1 - if x = y then 1 else 0 -/ grind
  simp [tau, pair, diag, this, mul_sub, h, sq]

#yield
@[simps] def digitEquiv {N X : Type} : (N → X ×ₗ Bool) ≃ (N → X) × (N → Bool) :=
  ⟨fun y => (fun i => (ofLex (y i)).1, fun i => (ofLex (y i)).2), fun p i => toLex (p.1 i, p.2 i), fun _ => rfl, fun _ => rfl⟩

theorem free_digits {n : ℕ} (hn : 0 < n) (l t : ℕ) {r : ℝ} (r1 : 0 < r - 1) (r2 : 0 < 2 - r) {X : Type} [Fintype X] [Nonempty X]
    [LinearOrder X] {β : ℝ} (hβ : 0 < β) {μ : X → ℝ} (h0 : ∀ x, 0 < μ x) (h1 : ∑ x, μ x = 1) :
    Free (ham n) β (fun y => ∏ i, μ (y i)) (n * (gBest n / (n * √n) - (17 * (3 / 8) ^ l + 6 ^ l / 2 ^ t * ∑ x, μ x ^ 2 +
      (Real.log 2 * r / ((r - 1) * β) + β / (4 * (2 - r)) * ∑ x, μ x ^ 2))) - 4 * 6 ^ l) := by
  have r0 : 0 < r := by linarith
  induction t generalizing X β with
  | zero =>
    --> ⊢ Free (ham n) β (fun y => ∏ i, μ (y i)) (↑n * (gBest n / (↑n * √↑n) - (17 * (3 / 8) ^ l + 6 ^ l / 2 ^ 0 * ∑ x, μ x ^ 2 + …)) - 4 * 6 ^ l)
    refine Free.mono (gBest_le_lse hn l hβ h0 h1) hβ le_rfl ?_
    --> ⊢ … - 4 * 6 ^ l ≤ ↑n * (gBest n / (↑n * √↑n) - 17 * (3 / 8) ^ l - 6 ^ l * ∑ x, μ x ^ 2) - 4 * 6 ^ l
    rw [sub_sub, pow_zero, div_one]
    --> ⊢ ↑n * (gBest n / (↑n * √↑n) - (17 * (3 / 8) ^ l + 6 ^ l * ∑ x, μ x ^ 2 + …)) - 4 * 6 ^ l ≤ ↑n * (gBest n / (↑n * √↑n) - (17 * (3 / 8) ^ l + 6 ^ l * ∑ x, μ x ^ 2)) - 4 * 6 ^ l
    gcongr _ * (_ - ?_) - _
    --> ⊢ … ≤ 17 * (3 / 8) ^ l + 6 ^ l * ∑ x, μ x ^ 2 + …
    exact le_add_of_nonneg_right (by positivity)
  | succ t ih =>
    --> ih : ∀ {X : Type} [inst : Fintype X] [Nonempty X] [inst_2 : LinearOrder X] {β : ℝ}, 0 < β → ∀ {μ : X → ℝ}, (∀ (x : X), 0 < μ x) → ∑ x, μ x = 1 → Free (ham n) β (fun y => ∏ i, μ (y i)) (↑n * (gBest n / (↑n * √↑n) - (17 * (3 / 8) ^ l + 6 ^ l / 2 ^ t * ∑ x, μ x ^ 2 + (Real.log 2 * r / ((r - 1) * β) + β / (4 * (2 - r)) * ∑ x, μ x ^ 2))) - 4 * 6 ^ l)
    --> ⊢ Free (ham n) β (fun y => ∏ i, μ (y i)) (↑n * (gBest n / (↑n * √↑n) - (17 * (3 / 8) ^ l + 6 ^ l / 2 ^ (t + 1) * ∑ x, μ x ^ 2 + …)) - 4 * 6 ^ l)
    have s (f : X → ℝ) : ∑ x : X ×ₗ Bool, f (ofLex x).1 = 2 * ∑ x, f x := by
      rw [← toLex.sum_comp]; /-> ⊢ ∑ i, f (ofLex (toLex i)).1 = 2 * ∑ x, f x -/ simp [Fintype.sum_prod_type, mul_sum]
    have h2 : ∑ x : X ×ₗ Bool, μ (ofLex x).1 / 2 = 1 := by simp [s (μ · / 2), ← sum_div, h1]
    refine (((ih (mul_pos r0 hβ) (fun x => half_pos (h0 _)) h2).mono hβ (by nlinarith) le_rfl).split hβ
      (fun y => prod_pos fun i _ => h0 (y i)) (by simpa using marg (N := Fin n) h1 ∅ 0)
      digitEquiv (by simp) fun a y => ?_).mono hβ le_rfl ?_
    --> a : Fin n × Fin n;  y : Fin n → X  ⊢ ∑ d, ham n a (digitEquiv.symm (y, d)) = ∑ x, ham n a y
    · refine mul_left_cancel₀ two_ne_zero ?_
      --> ⊢ 2 * ∑ d, ham n a (digitEquiv.symm (y, d)) = 2 * ∑ x, ham n a y
      rw [two_mul, mul_sum]
      --> ⊢ ∑ d, ham n a (digitEquiv.symm (y, d)) + ∑ d, ham n a (digitEquiv.symm (y, d)) = ∑ i, 2 * ham n a y
      nth_rw 1 [← compl_involutive.bijective.sum_comp]
      --> ⊢ ∑ i, ham n a (digitEquiv.symm (y, iᶜ)) + ∑ d, ham n a (digitEquiv.symm (y, d)) = ∑ i, 2 * ham n a y
      rw [← sum_add_distrib]
      --> ⊢ ∑ x, (ham n a (digitEquiv.symm (y, xᶜ)) + ham n a (digitEquiv.symm (y, x))) = ∑ i, 2 * ham n a y
      refine sum_congr rfl fun d _ => ?_
      --> d : Fin n → Bool;  x✝ : d ∈ univ
      --> ⊢ ham n a (digitEquiv.symm (y, dᶜ)) + ham n a (digitEquiv.symm (y, d)) = 2 * ham n a y
      simp only [ham, Univ.sv, sgn, digitEquiv_symm_apply, Prod.Lex.toLex_lt_toLex, Pi.compl_apply, compl_lt_compl_iff_lt]
      --> ⊢ (if a.1 < a.2 then if y a.1 < y a.2 ∨ y a.1 = y a.2 ∧ d a.2 < d a.1 then 1 else if y a.2 < y a.1 ∨ y a.2 = y a.1 ∧ d a.1 < d a.2 then -1 else 0 else 0) / √↑n + (if a.1 < a.2 then if y a.1 < y a.2 ∨ y a.1 = y a.2 ∧ d a.1 < d a.2 then 1 else if y a.2 < y a.1 ∨ y a.2 = y a.1 ∧ d a.2 < d a.1 then -1 else 0 else 0) / √↑n = 2 * ((if a.1 < a.2 then if y a.1 < y a.2 then 1 else if y a.2 < y a.1 then -1 else 0 else 0) / √↑n)
      clear * -
      grind
    --> ⊢ … - 4 * 6 ^ l ≤ ↑n * (gBest n / (↑n * √↑n) - (17 * (3 / 8) ^ l + 6 ^ l / 2 ^ t * ∑ x, (μ (ofLex x).1 / 2) ^ 2 + (Real.log 2 * r / ((r - 1) * (r * β)) + r * β / (4 * (2 - r)) * ∑ x, (μ (ofLex x).1 / 2) ^ 2))) - 4 * 6 ^ l - Real.log ↑(Fintype.card (Fin n → Bool)) / β - β / 2 * (pair (diag fun y => ∏ i, μ (ofLex (y i)).1 / 2) (cov (ham n)) - pair (diag fun y => ∏ i, μ (y i)) (cov (ham n)))
    · rw [tens_diag μ, tens_diag fun x : X ×ₗ Bool => μ (ofLex x).1 / 2, pair_ham hn (by simpa [diag]),
        pair_ham hn (by simpa [diag]), tau_diag h1, tau_diag h2, s fun x => (μ x / 2) ^ 2]
      --> ⊢ … ≤ ↑n * (gBest n / (↑n * √↑n) - (17 * (3 / 8) ^ l + 6 ^ l / 2 ^ t * (2 * ∑ x, (μ x / 2) ^ 2) + (… + r * β / (4 * (2 - r)) * (2 * ∑ x, (μ x / 2) ^ 2)))) - 4 * 6 ^ l - … - β / 2 * ((↑n - 1) * ((1 - 2 * ∑ x, (μ x / 2) ^ 2) / 2) - (↑n - 1) * ((1 - ∑ x, μ x ^ 2) / 2))
      simp only [div_pow (μ _), ← sum_div, Fintype.card_fun, Fintype.card_bool, Fintype.card_fin, Nat.cast_pow, Real.log_pow]
      --> ⊢ … ≤ ↑n * (gBest n / (↑n * √↑n) - (17 * (3 / 8) ^ l + 6 ^ l / 2 ^ t * (2 * ((∑ i, μ i ^ 2) / 2 ^ 2)) + (… + r * β / (4 * (2 - r)) * (2 * ((∑ i, μ i ^ 2) / 2 ^ 2))))) - 4 * 6 ^ l - ↑n * Real.log ↑2 / β - β / 2 * ((↑n - 1) * ((1 - 2 * ((∑ i, μ i ^ 2) / 2 ^ 2)) / 2) - (↑n - 1) * ((1 - ∑ x, μ x ^ 2) / 2))
      refine (le_add_of_nonneg_right (b := β / 8 * ∑ x, μ x ^ 2) (by positivity)).trans_eq ?_
      --> ⊢ … + β / 8 * ∑ x, μ x ^ 2 = …
      generalize gBest n / _ = g
      --> g : ℝ
      --> ⊢ ↑n * (g - …) - 4 * 6 ^ l + β / 8 * ∑ x, μ x ^ 2 = ↑n * (g - …) - 4 * 6 ^ l - ↑n * Real.log ↑2 / β - …
      push_cast; field_simp; ring

#yield
theorem Casc.Valid.Gval_le_digits {X ι : Type} [Fintype X] [Fintype ι] [Nonempty X] [LinearOrder X] {c : Casc X ι} (hc : c.Valid)
    (h0 : c.m 0 = 0) (lam : X → ℝ) {r b : ℝ} (r1 : 0 < r - 1) (r2 : 0 < 2 - r) (hb : c.m c.k ≤ b) :
    Gval ≤ c.hopf lam + (Real.log 2 * r / ((r - 1) * b) + b / (4 * (2 - r)) * ∑ x, c.M 0 lam x ^ 2) := by
  refine le_of_forall_pos_le_add fun ε hε => ?_
  --> ε : ℝ;  hε : 0 < ε
  --> ⊢ Gval ≤ c.hopf lam + (Real.log 2 * r / ((r - 1) * b) + b / (4 * (2 - r)) * ∑ x, c.M 0 lam x ^ 2) + ε
  have p : 0 < 17 + ∑ x, c.M 0 lam x ^ 2 := by positivity
  obtain ⟨l, hl⟩ := exists_pow_lt_of_lt_one (div_pos hε p) (show (3 / 8 : ℝ) < 1 by norm_num)
  --> l : ℕ;  hl : (3 / 8) ^ l < ε / (17 + ∑ x, c.M 0 lam x ^ 2)
  have := hc.Gval_le_of h0 lam fun n hn =>
    (free_digits hn l (4 * l) r1 r2 (hc.pos.trans_le hb) (hc.M_pos 0 lam) (hc.sum_M 0 lam)).mono hc.pos hb le_rfl
  --> this : Gval ≤ c.hopf lam + (17 * (3 / 8) ^ l + 6 ^ l / 2 ^ (4 * l) * ∑ x, c.M 0 lam x ^ 2 + (Real.log 2 * r / ((r - 1) * b) + b / (4 * (2 - r)) * ∑ x, c.M 0 lam x ^ 2))
  rw [pow_mul, ← div_pow, show (6 / 2 ^ 4 : ℝ) = 3 / 8 by norm_num] at this
  --> this : Gval ≤ c.hopf lam + (17 * (3 / 8) ^ l + (3 / 8) ^ l * ∑ x, c.M 0 lam x ^ 2 + …)
  linarith [(lt_div_iff₀ p).1 hl]

-- Left out here: 16 repetitive declarations (near, resample, lindeberg, …, lower_of).
end HR
namespace Th
open Finset Real MeasureTheory Chance Function

def heavy (A : ℝ) : ℝ := 0.55 * max A 0 ^ 2

theorem heavy_cases (A : ℝ) : A ≤ 0 ∧ heavy A = 0 ∨ 0 ≤ A ∧ heavy A = 0.55 * A ^ 2 := by
  rcases le_total A 0 with h | h <;> simp [heavy, h]

#yield
theorem cost_le {A : ℝ} (h0 : -1 < A) (h1 : A ≤ 2.7) :
    0.4785 * A ^ 2 ≤ 24 * log (1 + (A + heavy A) / 24) - log (1 + (A + heavy A)) := by
  have hl := heavy_cases A
  --> hl : A ≤ 0 ∧ heavy A = 0 ∨ 0 ≤ A ∧ heavy A = 0.55 * A ^ 2
  generalize heavy A = l at hl
  --> l : ℝ;  hl : A ≤ 0 ∧ l = 0 ∨ 0 ≤ A ∧ l = 0.55 * A ^ 2
  --> ⊢ 0.4785 * A ^ 2 ≤ 24 * log (1 + (A + l) / 24) - log (1 + (A + l))
  let v (t : ℝ) := t * A + t ^ 2 * l
  have p (t) (h : t ∈ Set.Icc (0 : ℝ) 1) : 0 < 1 + v t := by
    rcases hl with ⟨k, rfl⟩ | ⟨k, rfl⟩ <;> simp only [v] <;> nlinarith [h.1, h.2, sq_nonneg (t * A)]
  have d (t) (h : t ∈ Set.Icc (0 : ℝ) 1) : HasDerivAt (fun t => 24 * log (1 + v t / 24) - log (1 + v t) - t ^ 2 * (0.4785 * A ^ 2))
      (23 * v t * (A + 2 * t * l) / ((24 + v t) * (1 + v t)) - 0.957 * t * A ^ 2) t := by
    have p := p t h
    --> p : 0 < 1 + v t
    have : 0 < 24 + v t := by linarith
    have k : HasDerivAt v _ t := ((hasDerivAt_id' t).mul_const A).fun_add ((hasDerivAt_pow 2 t).mul_const l)
    --> k : HasDerivAt v (1 * A + ↑2 * t ^ (2 - 1) * l) t
    refine ((((((k.div_const 24).const_add 1).log (by linarith)).const_mul 24).fun_sub ((k.const_add 1).log p.ne')).fun_sub
      ((hasDerivAt_pow 2 t).mul_const _)).congr_deriv ?_
    --> ⊢ 24 * ((1 * A + ↑2 * t ^ (2 - 1) * l) / 24 / (1 + v t / 24)) - (1 * A + ↑2 * t ^ (2 - 1) * l) / (1 + v t) - ↑2 * t ^ (2 - 1) * (0.4785 * A ^ 2) = … - 0.957 * t * A ^ 2
    field_simp; /-> ⊢ (A + ↑2 * t ^ (2 - 1) * l) * (24 * (1 + v t) - (24 + v t)) - A ^ 2 * ↑2 * t ^ (2 - 1) * (24 + v t) * (1 + v t) * 0.4785 = v t * 23 * (A + l * 2 * t) - A ^ 2 * (24 + v t) * (1 + v t) * t * 0.957 -/ ring
  obtain ⟨t, ht, e⟩ := exists_hasDerivAt_eq_slope _ _ one_pos (HasDerivAt.continuousOn d) fun t h => d t ⟨h.1.le, h.2.le⟩
  --> t : ℝ;  ht : t ∈ Set.Ioo 0 1
  --> e : 23 * v t * (A + 2 * t * l) / ((24 + v t) * (1 + v t)) - 0.957 * t * A ^ 2 = (24 * log (1 + v 1 / 24) - log (1 + v 1) - 1 ^ 2 * (0.4785 * A ^ 2) - (24 * log (1 + v 0 / 24) - log (1 + v 0) - 0 ^ 2 * (0.4785 * A ^ 2))) / (1 - 0)
  have p := p t ⟨ht.1.le, ht.2.le⟩
  --> p : 0 < 1 + v t
  have : 0.957 * t * A ^ 2 ≤ 23 * v t * (A + 2 * t * l) / ((24 + v t) * (1 + v t)) := by
    have q := mul_nonneg ht.1.le (sq_nonneg A)
    --> q : 0 ≤ t * A ^ 2
    rw [le_div_iff₀ (mul_pos (by linarith) p)]
    --> ⊢ 0.957 * t * A ^ 2 * ((24 + v t) * (1 + v t)) ≤ 23 * v t * (A + 2 * t * l)
    rcases hl with ⟨k, rfl⟩ | ⟨k, rfl⟩ <;> simp only [v] at p ⊢
    --> k : A ≤ 0
    --> d : ∀ t ∈ Set.Icc 0 1, HasDerivAt … (23 * v t * (A + 2 * t * 0) / ((24 + v t) * (1 + v t)) - 0.957 * t * A ^ 2) t
    --> e : 23 * v t * (A + 2 * t * 0) / ((24 + v t) * (1 + v t)) - 0.957 * t * A ^ 2 = …
    --> p : 0 < 1 + (t * A + t ^ 2 * 0)
    --> ⊢ 0.957 * t * A ^ 2 * ((24 + (t * A + t ^ 2 * 0)) * (1 + (t * A + t ^ 2 * 0))) ≤ 23 * (t * A + t ^ 2 * 0) * (A + 2 * t * 0)
    · have := mul_nonpos_of_nonneg_of_nonpos ht.1.le k
      --> this : t * A ≤ 0
      linarith [mul_nonneg q (show 0 ≤ 23 - 0.957 * (24 + t * A) * (1 + t * A) by nlinarith)]
    --> k : 0 ≤ A
    --> d : ∀ t ∈ Set.Icc 0 1, HasDerivAt … (23 * v t * (A + 2 * t * (0.55 * A ^ 2)) / ((24 + v t) * (1 + v t)) - 0.957 * t * A ^ 2) t
    --> e : 23 * v t * (A + 2 * t * (0.55 * A ^ 2)) / ((24 + v t) * (1 + v t)) - 0.957 * t * A ^ 2 = …
    --> p : 0 < 1 + (t * A + t ^ 2 * (0.55 * A ^ 2))
    --> ⊢ 0.957 * t * A ^ 2 * ((24 + (t * A + t ^ 2 * (0.55 * A ^ 2))) * (1 + (t * A + t ^ 2 * (0.55 * A ^ 2)))) ≤ 23 * (t * A + t ^ 2 * (0.55 * A ^ 2)) * (A + 2 * t * (0.55 * A ^ 2))
    · have (x : ℝ) (a : 0 ≤ x) (b : 0 ≤ 2.7 - x) :
          0 ≤ 23 * (1 + 0.55 * x) * (1 + 1.1 * x) - 0.957 * (24 + x + 0.55 * x ^ 2) * (1 + x + 0.55 * x ^ 2) := by
        linarith [mul_nonneg a b, mul_nonneg (pow_nonneg a 2) b, mul_nonneg (pow_nonneg a 3) b]
      linarith [mul_nonneg q (this (t * A) (mul_nonneg ht.1.le k) (by nlinarith [ht.2]))]
  rw [← sub_nonneg, e] at this
  --> this : 0 ≤ (24 * log (1 + v 1 / 24) - log (1 + v 1) - 1 ^ 2 * (0.4785 * A ^ 2) - (24 * log (1 + v 0 / 24) - log (1 + v 0) - 0 ^ 2 * (0.4785 * A ^ 2))) / (1 - 0)
  simpa [v] using this

#yield
theorem respond {y : ℝ} (h : y ≤ 0.87) :
    ∃ A ∈ Set.Icc (-1 : ℝ) 2.7, exp ((0.4785 * A ^ 2 - log (1 - y)) / 24) ≤ 1 + (1 + A + heavy A) * y / 24 := by
  have p : 0 < 1 - y := by linarith
  have q := inv_pos.2 p
  --> q : 0 < (1 - y)⁻¹
  have : (1 - y)⁻¹ ≤ 7.7 := (inv_le_iff_one_le_mul₀ p).2 (by linarith)
  obtain ⟨A, hA, e : _ + _ = _⟩ := intermediate_value_Icc (a := (-1 : ℝ)) (b := 2.7) (f := fun A => 1 + (A + heavy A)) (by norm_num)
    (by unfold heavy; fun_prop) (show (1 - y)⁻¹ ∈ _ by constructor <;> norm_num [heavy] <;> linarith)
  --> A : ℝ;  hA : A ∈ Set.Icc (-1) 2.7;  e : 1 + (A + heavy A) = (1 - y)⁻¹
  have c := cost_le (hA.1.lt_of_ne (by rintro rfl; simp [heavy] at e; linarith)) hA.2
  --> c : 0.4785 * A ^ 2 ≤ 24 * log (1 + (A + heavy A) / 24) - log (1 + (A + heavy A))
  refine ⟨A, hA, ?_⟩
  --> ⊢ rexp ((0.4785 * A ^ 2 - log (1 - y)) / 24) ≤ 1 + (1 + A + heavy A) * y / 24
  rw [show (1 + A + heavy A) * y = A + heavy A by field_simp at e; linarith, ← le_log_iff_exp_le (by linarith)]
  --> ⊢ (0.4785 * A ^ 2 - log (1 - y)) / 24 ≤ log (1 + (A + heavy A) / 24)
  rw [e, log_inv] at c
  --> c : 0.4785 * A ^ 2 ≤ 24 * log (1 + (A + heavy A) / 24) - -log (1 - y)
  linarith

#yield
variable {Ξ : Type} [Fintype Ξ] [DecidableEq Ξ]

def Move.mass (p : Move Ξ) : ℝ := 0.55 * p.A ^ 2 + p.u

def Move.on (p : Move Ξ) (x : Ξ) : Ξ → ℝ := Pi.single x (1 + p.A + heavy p.A) + Pi.single p.ζ p.u

@[simp] theorem Move.on_dot (p : Move Ξ) (x f) : p.on x ⬝ᵥ f = (1 + p.A + heavy p.A) * f x + p.u * f p.ζ := by simp [Move.on]

#yield
theorem Near.step {η E} {P : Ξ → ℝ} (H : Near η E P) {q f : Ξ → ℝ} {b s R : ℝ} (hR : 0 ≤ R) (hs : exp s ≤ b + P ⬝ᵥ f)
    (h : ∀ x (p : Move Ξ) t, exp t ≤ b + p.on x ⬝ᵥ f → q x ≤ law.real {d | E x d} * exp (0.87 * p.mass - 24 * t) * R) :
    ∑ x, q x ≤ exp (1.62 * η - 24 * s) * R := by
  obtain ⟨ζ, -, top⟩ := exists_max_image univ f (nonempty_of_sum_ne_zero (H.sum.trans_ne one_ne_zero))
  --> ζ : Ξ;  top : ∀ x' ∈ univ, f x' ≤ f ζ
  simp only [mem_univ, true_imp_iff] at top
  --> top : ∀ (x' : Ξ), f x' ≤ f ζ
  have hP := H.nonneg
  --> hP : ∀ (x : Ξ), 0 ≤ P x
  have : P ⬝ᵥ f ≤ f ζ := (sum_le_sum fun x _ => mul_le_mul_of_nonneg_left (top x) (hP x)).trans (by simp [← sum_mul, H.sum])
  obtain ⟨B, u, pB, pu, e1, e2, e3⟩ : ∃ B u, 0 < B ∧ 0 ≤ u ∧ B = b + u * f ζ ∧ 24 * f ζ ≤ 0.87 * B ∧ b = B * (1 - 0.87 / 24 * u) := by
    have := exp_pos s
    --> this : 0 < rexp s
    rcases le_total (24 * f ζ) (0.87 * b) with k | k
    --> k : 24 * f ζ ≤ 0.87 * b
    · exact ⟨b, 0, by linarith, by simpa⟩
    --> k : 0.87 * b ≤ 24 * f ζ
    · have : 0 < f ζ := by linarith
      refine ⟨24 / 0.87 * f ζ, (24 / 0.87 * f ζ - b) / f ζ, by positivity, div_nonneg (by linarith) this.le, ?_, by linarith, ?_⟩ <;>
        field_simp <;> ring
  let g x := min 1 ((1 - 24 * f x / B) * (50 / 81))
  have hy (x) : 24 * f x / B ≤ 0.87 := (div_le_iff₀ pB).2 (by linarith [top x])
  have k (x) : q x ≤ law.real {d | E x d} * g x * (1.62 * exp (0.87 * u - 24 * log B) * R) := by
    obtain ⟨A, hA, t, a, c⟩ : ∃ A ∈ Set.Icc (-1 : ℝ) 2.7, ∃ t,
        exp t ≤ 1 + (1 + A + heavy A) * (24 * f x / B) / 24 ∧ exp (0.4785 * A ^ 2 - 24 * t) ≤ g x * 1.62 := by
      rcases min_choice 1 ((1 - 24 * f x / B) * (50 / 81)) with e | e <;> simp only [g, e]
      --> e : min 1 ((1 - 24 * f x / B) * (50 / 81)) = 1
      --> ⊢ ∃ A ∈ Set.Icc (-1) 2.7, ∃ t, … ∧ rexp (0.4785 * A ^ 2 - 24 * t) ≤ 1 * 1.62
      · refine ⟨-1, by norm_num, 0, by simp [heavy], (exp_bound' ?_ ?_ four_pos).trans ?_⟩ <;> norm_num [sum_range_succ, Nat.factorial]
      --> e : min 1 ((1 - 24 * f x / B) * (50 / 81)) = (1 - 24 * f x / B) * (50 / 81)
      --> ⊢ ∃ A ∈ Set.Icc (-1) 2.7, ∃ t, … ∧ rexp (0.4785 * A ^ 2 - 24 * t) ≤ (1 - 24 * f x / B) * (50 / 81) * 1.62
      · obtain ⟨A, hA, a⟩ := respond (hy x)
        --> A : ℝ;  hA : A ∈ Set.Icc (-1) 2.7
        --> a : rexp ((0.4785 * A ^ 2 - log (1 - 24 * f x / B)) / 24) ≤ 1 + (1 + A + heavy A) * (24 * f x / B) / 24
        refine ⟨A, hA, _, a, ?_⟩
        --> ⊢ rexp (0.4785 * A ^ 2 - 24 * ((0.4785 * A ^ 2 - log (1 - 24 * f x / B)) / 24)) ≤ …
        rw [mul_div_cancel₀ _ (by norm_num), sub_sub_cancel, exp_log] <;> linarith [hy x]
    grw [h x ⟨A, u, ζ, hA.1, hA.2, pu⟩ (log B + t) (by grw [exp_add, exp_log pB, a, Move.on_dot]; field_simp; /-> ⊢ B + (1 + A + heavy A) * f x ≤ b + ((1 + A + heavy A) * f x + u * f ζ) -/ linarith),
      mul_assoc _ (g x), ← mul_assoc (g x), ← mul_assoc (g x), ← c, ← exp_add, Move.mass]
    --> ⊢ law.real {d | E x d} * rexp (0.87 * (0.55 * { A := A, u := u, ζ := ζ, lo := ⋯, hi := ⋯, pos := pu }.A ^ 2 + { A := A, u := u, ζ := ζ, lo := ⋯, hi := ⋯, pos := pu }.u) - 24 * (log B + t)) * R ≤ law.real {d | E x d} * (rexp (0.4785 * A ^ 2 - 24 * t + (0.87 * u - 24 * log B)) * R)
    apply le_of_eq; /-> ⊢ law.real {d | E x d} * rexp (0.87 * (0.55 * { A := A, u := u, ζ := ζ, lo := ⋯, hi := ⋯, pos := pu }.A ^ 2 + { A := A, u := u, ζ := ζ, lo := ⋯, hi := ⋯, pos := pu }.u) - 24 * (log B + t)) * R = law.real {d | E x d} * (rexp (0.4785 * A ^ 2 - 24 * t + (0.87 * u - 24 * log B)) * R) -/ ring_nf
  have l : ∑ x, P x * g x ≤ (∑ x, P x - P ⬝ᵥ f * (24 / B)) * (50 / 81) := by
    rw [dotProduct, sum_mul, ← sum_sub_distrib, sum_mul]
    --> ⊢ ∑ x, P x * g x ≤ ∑ i, (P i - P i * f i * (24 / B)) * (50 / 81)
    exact sum_le_sum fun x _ => (mul_le_mul_of_nonneg_left (min_le_right ..) (hP x)).trans_eq (by ring)
  have m : s ≤ log B + (P ⬝ᵥ f / B - 0.87 / 24 * u) := by
    grw [← exp_le_exp, hs, exp_add, exp_log pB, ← add_one_le_exp]; field_simp; /-> ⊢ (b + P ⬝ᵥ f) * 24 ≤ P ⬝ᵥ f * 24 - B * 0.87 * u + B * 24 -/ linarith
  grw [sum_le_sum fun x _ => k x, ← sum_mul, H.le g fun x => ⟨le_min zero_le_one (by linarith [hy x]), min_le_left ..⟩, l, H.sum,
    ← mul_assoc, ← mul_assoc, show ((1 - P ⬝ᵥ f * (24 / B)) * (50 / 81) + η) * 1.62 = 1.62 * η - 24 * (P ⬝ᵥ f / B) + 1 by ring,
    add_one_le_exp, ← exp_add]
  --> ⊢ rexp (1.62 * η - 24 * (P ⬝ᵥ f / B) + (0.87 * u - 24 * log B)) * R ≤ rexp (1.62 * η - 24 * s) * R
  gcongr exp ?_ * _
  --> ⊢ 1.62 * η - 24 * (P ⬝ᵥ f / B) + (0.87 * u - 24 * log B) ≤ 1.62 * η - 24 * s
  linarith

#yield
variable {N : ℕ} {F : (Fin N → Ξ → ℝ) → ℝ} {E : Fin N → Ξ → Draw → Prop} {P : Fin N → Ξ → ℝ} {η : Fin N → ℝ} {Γ L : ℝ}

def Affine (F : (Fin N → Ξ → ℝ) → ℝ) : Prop := ∀ Q i, ∃ b f, ∀ q, F (update Q i q) = b + q ⬝ᵥ f

def Drawn (E : Fin N → Ξ → Draw → Prop) (d : Draw) (ξ : Fin N → Ξ) : Prop := ∀ i, E i (ξ i) (part d i)

theorem hybrid (hF : Affine F) (H : ∀ i, Near (η i) (E i) (P i)) (r : ℝ) (T : Finset (Fin N)) (ξ : Fin N → Ξ) (p : Fin N → Move Ξ) (t)
    (h : exp t ≤ F fun i => if i ∈ T then P i else (p i).on (ξ i)) :
    law.real {d | ∃ x, Drawn E d x ∧ (∀ i ∉ T, x i = ξ i) ∧
      ∀ p : Fin N → Move Ξ, (F fun i => (p i).on (x i)) ≤ exp ((0.87 * ∑ i, (p i).mass + r) / 24)} ≤
    exp (1.62 * ∑ i ∈ T, η i + 0.87 * ∑ i ∈ Tᶜ, (p i).mass + r - 24 * t) * ∏ i ∈ Tᶜ, law.real {d | E i (ξ i) d} := by
  induction T using Finset.induction generalizing ξ p t with
  | empty =>
    --> h : rexp t ≤ F fun i => if i ∈ ∅ then P i else (p i).on (ξ i)
    --> ⊢ law.real {d | ∃ x, Drawn E d x ∧ (∀ i ∉ ∅, x i = ξ i) ∧ …} ≤ rexp (1.62 * ∑ i ∈ ∅, η i + 0.87 * ∑ i ∈ ∅ᶜ, (p i).mass + r - 24 * t) * ∏ i ∈ ∅ᶜ, law.real {d | E i (ξ i) d}
    by_cases k : t ≤ (0.87 * ∑ i, (p i).mass + r) / 24
    --> k : t ≤ (0.87 * ∑ i, (p i).mass + r) / 24
    · have m i := ((H i).meas (ξ i)).setOf
      --> m : ∀ (i : Fin N), MeasurableSet {a | E i (ξ i) a}
      grw [← one_le_exp (x := _ - 24 * t) (by simp; linarith), measureReal_mono (s₂ := ⋂ i : Fin N, (part · i) ⁻¹' {d | E i (ξ i) d})]
      --> ⊢ law.real (⋂ i, (fun x => part x ↑i) ⁻¹' {d | E i (ξ i) d}) ≤ 1 * ∏ i ∈ ∅ᶜ, law.real {d | E i (ξ i) d}
      · rw [Measure.real, (indep_part.precomp Fin.val_injective).meas_iInter fun i => ⟨_, m i, rfl⟩]
        --> ⊢ (∏ i, law ((fun d => part d ↑i) ⁻¹' {a | E i (ξ i) a})).toReal ≤ 1 * ∏ i ∈ ∅ᶜ, law.real {d | E i (ξ i) d}
        simp only [(law_part _).measure_preimage (m _).nullMeasurableSet]
        --> ⊢ (∏ x, law {a | E x (ξ x) a}).toReal ≤ 1 * ∏ i ∈ ∅ᶜ, law.real {d | E i (ξ i) d}
        simp [Measure.real]
      --> ⊢ … ⊆ ⋂ i, (fun x => part x ↑i) ⁻¹' {d | E i (ξ i) d}
      · exact fun d ⟨x, a, b, _⟩ => Set.mem_iInter.2 fun i => b i (by simp) ▸ a i
    --> k : ¬t ≤ (0.87 * ∑ i, (p i).mass + r) / 24
    · grw [measureReal_mono (s₂ := ∅), measureReal_empty]
      --> ⊢ 0 ≤ rexp (1.62 * ∑ i ∈ ∅, η i + 0.87 * ∑ i ∈ ∅ᶜ, (p i).mass + r - 24 * t) * ∏ i ∈ ∅ᶜ, law.real {d | E i (ξ i) d}
      · positivity
      --> ⊢ {d | ∃ x, Drawn E d x ∧ (∀ i ∉ ∅, x i = ξ i) ∧ ∀ (p : Fin N → Move Ξ), (F fun i => (p i).on (x i)) ≤ rexp ((0.87 * ∑ i, (p i).mass + r) / 24)} ⊆ ∅
      · exact fun d ⟨x, _, b, c⟩ => k (exp_le_exp.1 (h.trans (by simpa [b] using c p)))
  | insert i T hi ih =>
    --> i : Fin N;  hi : i ∉ T
    --> ih : ∀ (ξ : Fin N → Ξ) (p : Fin N → Move Ξ) (t : ℝ), (rexp t ≤ F fun i => if i ∈ T then P i else (p i).on (ξ i)) → law.real {d | ∃ x, Drawn E d x ∧ (∀ i ∉ T, x i = ξ i) ∧ ∀ (p : Fin N → Move Ξ), (F fun i => (p i).on (x i)) ≤ rexp ((0.87 * ∑ i, (p i).mass + r) / 24)} ≤ rexp (1.62 * ∑ i ∈ T, η i + 0.87 * ∑ i ∈ Tᶜ, (p i).mass + r - 24 * t) * ∏ i ∈ Tᶜ, law.real {d | E i (ξ i) d}
    --> h : rexp t ≤ F fun i_1 => if i_1 ∈ insert i T then P i_1 else (p i_1).on (ξ i_1)
    --> ⊢ law.real {d | ∃ x, Drawn E d x ∧ (∀ i_1 ∉ insert i T, x i_1 = ξ i_1) ∧ …} ≤ rexp (1.62 * ∑ i ∈ insert i T, η i + 0.87 * ∑ i ∈ (insert i T)ᶜ, (p i).mass + r - 24 * t) * ∏ i ∈ (insert i T)ᶜ, law.real {d | E i (ξ i) d}
    obtain ⟨b, f, e⟩ := hF (fun i => if i ∈ T then P i else (p i).on (ξ i)) i
    --> b : ℝ;  f : Ξ → ℝ
    --> e : ∀ (q : Ξ → ℝ), F (update (fun i => if i ∈ T then P i else (p i).on (ξ i)) i q) = b + q ⬝ᵥ f
    rw [sum_insert hi, show ∀ a b, 1.62 * (η i + a) + b + r - 24 * t = 1.62 * η i - 24 * t + (1.62 * a + b + r) from fun _ _ => by ring,
      exp_add, mul_assoc]
    --> ⊢ … ≤ rexp (1.62 * η i - 24 * t) * (rexp (1.62 * ∑ x ∈ T, η x + … + r) * …)
    refine le_trans (le_trans (measureReal_mono ?_) (measureReal_iUnion_fintype_le _))
      ((H i).step (b := b) (f := f) (by positivity) ?_ fun x q s k => (ih (update ξ i x) (update p i q) s ?_).trans_eq ?_)
    --> ⊢ … ⊆ ⋃ b, {d | ∃ x, Drawn E d x ∧ (∀ i_1 ∉ T, x i_1 = update ξ i b i_1) ∧ ∀ (p : Fin N → Move Ξ), (F fun i => (p i).on (x i)) ≤ rexp ((0.87 * ∑ i, (p i).mass + r) / 24)}
    · exact fun d ⟨x, a, b, c⟩ => Set.mem_iUnion.2 ⟨x i, x, a, by grind, c⟩
    --> ⊢ rexp t ≤ b + P i ⬝ᵥ f
    · rw [← e]; convert h using 3; /-> ⊢ update (fun i => if i ∈ T then P i else (p i).on (ξ i)) i (P i) x✝ = if x✝ ∈ insert i T then P x✝ else (p x✝).on (ξ x✝) -/ grind
    --> x : Ξ;  q : Move Ξ;  s : ℝ;  k : rexp s ≤ b + q.on x ⬝ᵥ f
    --> ⊢ rexp s ≤ F fun i_1 => if i_1 ∈ T then P i_1 else (update p i q i_1).on (update ξ i x i_1)
    · rw [← e] at k; convert k using 3; /-> k : rexp s ≤ F (update (fun i => if i ∈ T then P i else (p i).on (ξ i)) i (q.on x))  ⊢ (if x✝ ∈ T then P x✝ else (update p i q x✝).on (update ξ i x x✝)) = update (fun i => if i ∈ T then P i else (p i).on (ξ i)) i (q.on x) x✝ -/ grind
    --> x : Ξ;  q : Move Ξ;  s : ℝ;  k : rexp s ≤ b + q.on x ⬝ᵥ f
    --> ⊢ rexp (1.62 * ∑ i ∈ T, η i + 0.87 * ∑ i_1 ∈ Tᶜ, (update p i q i_1).mass + r - 24 * s) * ∏ i_1 ∈ Tᶜ, law.real {d | E i_1 (update ξ i x i_1) d} = law.real {d | E i x d} * rexp (0.87 * q.mass - 24 * s) * …
    · have n : i ∉ (insert i T)ᶜ := by simp
      rw [← insert_compl_insert hi, sum_insert n, prod_insert n, mul_assoc, ← mul_assoc (exp _) (exp _), ← exp_add]
      --> ⊢ rexp (1.62 * ∑ i ∈ T, η i + 0.87 * ((update p i q i).mass + ∑ x ∈ (insert i T)ᶜ, (update p i q x).mass) + r - 24 * s) * (law.real {d | E i (update ξ i x i) d} * ∏ x_1 ∈ (insert i T)ᶜ, law.real {d | E x_1 (update ξ i x x_1) d}) = law.real {d | E i x d} * (rexp (0.87 * q.mass - 24 * s + …) * …)
      simp +contextual only [update_self, fun j (h : j ∈ (insert i T)ᶜ) => ne_of_mem_of_not_mem h n, update_apply, if_false]
      --> ⊢ rexp (1.62 * ∑ i ∈ T, η i + 0.87 * (q.mass + ∑ x ∈ (insert i T)ᶜ, (p x).mass) + r - 24 * s) * (law.real {d | E i x d} * ∏ x ∈ (insert i T)ᶜ, law.real {d | E x (ξ x) d}) = law.real {d | E i x d} * (rexp (0.87 * q.mass - 24 * s + (1.62 * ∑ i ∈ T, η i + 0.87 * ∑ x ∈ (insert i T)ᶜ, (p x).mass + r)) * ∏ x ∈ (insert i T)ᶜ, law.real {d | E x (ξ x) d})
      ring_nf

#yield
/-- What the numerics must show about the sample `ξ`.  The adversary can hardly afford more than `L / 0.87` of mass. -/
def Cert (F : (Fin N → Ξ → ℝ) → ℝ) (Γ L : ℝ) (ξ : Fin N → Ξ) (s : ℝ) : Prop := ∀ (p : Fin N → Move Ξ) z,
  0.87 * ∑ i, (p i).mass ≤ L + 24 * z → (F fun i => (p i).on (ξ i)) ≤ s + Γ * (1 + 0.28 * z ^ 2) * ∑ i, (p i).mass

theorem Cert.mono {ξ s t} (h : Cert F Γ L ξ s) (k : s ≤ t) : Cert F Γ L ξ t := fun p z a => by grw [h p z a, k]

#yield
theorem tail (hF : Affine F) (H : ∀ i, Near (η i) (E i) (P i)) (hΓ : 0 < Γ) (hL : L ≤ 36) {x} (hx : 0 ≤ x) :
    law.real {d | ∃ ξ, Drawn E d ξ ∧ Cert F Γ L ξ (F P + Γ * (x - L) / 0.87)} ≤ exp (1.62 * ∑ i, η i + (x - L)) := by
  have n i := (nonempty_of_sum_ne_zero ((H i).sum.trans_ne one_ne_zero)).choose
  --> n : Fin N → Ξ
  refine (measureReal_mono ?_).trans ((hybrid (F := fun Q => 0.87 / (24 * Γ) * (F Q - F P) + 1) (fun Q i => ?_) H (x - L) univ n
    (fun i => ⟨0, 0, n i, by simp, by norm_num, le_rfl⟩) 0 (by simp)).trans (by simp))
  --> ⊢ … ⊆ {d | ∃ x_1, Drawn E d x_1 ∧ (∀ i ∉ univ, x_1 i = n i) ∧ ∀ (p : Fin N → Move Ξ), 0.87 / (24 * Γ) * ((F fun i => (p i).on (x_1 i)) - F P) + 1 ≤ rexp ((0.87 * ∑ i, (p i).mass + (x - L)) / 24)}
  · refine fun d ⟨ξ, a, c⟩ => ⟨ξ, a, by simp, fun p => ?_⟩
    --> d : Draw;  x✝ : d ∈ {d | ∃ ξ, Drawn E d ξ ∧ Cert F Γ L ξ (F P + Γ * (x - L) / 0.87)};  ξ : Fin N → Ξ
    --> a : Drawn E d ξ;  c : Cert F Γ L ξ (F P + Γ * (x - L) / 0.87);  p : Fin N → Move Ξ
    --> ⊢ 0.87 / (24 * Γ) * ((F fun i => (p i).on (ξ i)) - F P) + 1 ≤ rexp ((0.87 * ∑ i, (p i).mass + (x - L)) / 24)
    have c := c p
    --> c : ∀ (z : ℝ), 0.87 * ∑ i, (p i).mass ≤ L + 24 * z → (F fun i => (p i).on (ξ i)) ≤ F P + Γ * (x - L) / 0.87 + Γ * (1 + 0.28 * z ^ 2) * ∑ i, (p i).mass
    generalize ∑ i, (p i).mass = m at c
    --> m : ℝ
    --> c : ∀ (z : ℝ), 0.87 * m ≤ L + 24 * z → (F fun i => (p i).on (ξ i)) ≤ F P + Γ * (x - L) / 0.87 + Γ * (1 + 0.28 * z ^ 2) * m
    --> ⊢ 0.87 / (24 * Γ) * ((F fun i => (p i).on (ξ i)) - F P) + 1 ≤ rexp ((0.87 * m + (x - L)) / 24)
    have k (z) (h : 0.87 * m ≤ L + 24 * z) :
        0.87 / (24 * Γ) * ((F fun i => (p i).on (ξ i)) - F P) ≤ (0.87 * m + (x - L)) / 24 + 0.28 / 24 * (0.87 * m) * z ^ 2 := by
      grw [c z h]; field_simp; /-> ⊢ 0.87 * F P + Γ * (x - L) + 0.87 * Γ * (1 + 0.28 * z ^ 2) * m - 0.87 * F P ≤ Γ * (0.87 * m + (x - L) + 0.87 * 0.28 * z ^ 2 * m) -/ linarith
    rcases le_total (0.87 * m) L with h | h
    --> h : 0.87 * m ≤ L
    · grw [k 0 (by linarith), ← add_one_le_exp]; /-> ⊢ (0.87 * m + (x - L)) / 24 + 0.28 / 24 * (0.87 * m) * 0 ^ 2 + 1 ≤ (0.87 * m + (x - L)) / 24 + 1 -/ simp
    --> h : L ≤ 0.87 * m
    generalize e : (0.87 * m + (x - L)) / 24 = y at k
    --> y : ℝ;  e : (0.87 * m + (x - L)) / 24 = y
    --> k : ∀ (z : ℝ), 0.87 * m ≤ L + 24 * z → … ≤ y + 0.28 / 24 * (0.87 * m) * z ^ 2
    --> ⊢ 0.87 / (24 * Γ) * ((F fun i => (p i).on (ξ i)) - F P) + 1 ≤ rexp y
    grw [k y (by linarith), ← sum_le_exp_of_nonneg (by linarith) 5, show 0.87 * m ≤ 36 + 24 * y by linarith]
    --> ⊢ y + 0.28 / 24 * (36 + 24 * y) * y ^ 2 + 1 ≤ ∑ i ∈ range 5, y ^ i / ↑i.factorial
    norm_num [sum_range_succ, Nat.factorial]
    --> ⊢ y + 7 / 600 * (36 + 24 * y) * y ^ 2 + 1 ≤ 1 + y + y ^ 2 / 2 + y ^ 3 / 6 + y ^ 4 / 24
    linarith [sq_nonneg y, sq_nonneg (y * (y - 1.36))]
  --> Q : Fin N → Ξ → ℝ;  i : Fin N
  --> ⊢ ∃ b f, ∀ (q : Ξ → ℝ), (fun Q => 0.87 / (24 * Γ) * (F Q - F P) + 1) (update Q i q) = b + q ⬝ᵥ f
  · obtain ⟨b, f, e⟩ := hF Q i
    --> b : ℝ;  f : Ξ → ℝ;  e : ∀ (q : Ξ → ℝ), F (update Q i q) = b + q ⬝ᵥ f
    exact ⟨0.87 / (24 * Γ) * (b - F P) + 1, (0.87 / (24 * Γ)) • f, fun q => by simp [e]; /-> q : Ξ → ℝ  ⊢ 0.87 / (24 * Γ) * (b + q ⬝ᵥ f - F P) + 1 = 0.87 / (24 * Γ) * (b - F P) + 1 + 0.87 / (24 * Γ) * q ⬝ᵥ f -/ ring⟩

#yield
/-- Together with an independent test of `Φ`. -/
theorem conclude (hF : Affine F) (H : ∀ i, Near (η i) (E i) (P i)) {r Φ ok stat u} (hV : Up.Bounds r Φ ok stat) (hr : 0 < r)
    (hΓ : Γ = 0.87 / r) (hL : L ≤ 36) (hη : 21.42 + 1.62 * ∑ i, η i ≤ L) {S : Draw → Prop} (hS : (1 : ℝ) / 10 ^ 9 < law.real {d | S d})
    (k : ∀ d, S d → ok (part d 0) ∧ ∃ ξ, Drawn E (part d 1) ξ ∧ Cert F Γ L ξ (u - stat (part d 0) - L / r)) : Φ + F P ≤ u := by
  obtain ⟨e, m, i, h⟩ := hV
  --> e : Draw → ENNReal;  m : Measurable e;  i : ∫⁻ (d : Draw), e d ∂law ≤ 1
  --> h : ∀ (d : Draw), ok d → ENNReal.ofReal (rexp (r * (Φ - stat d))) ≤ e d
  contrapose! hS
  --> hS : u < Φ + F P  ⊢ law.real {d | S d} ≤ 1 / 10 ^ 9
  let U ξ := {v : ENNReal | ∃ x, Cert F Γ L ξ (F P + Γ * (x - L) / 0.87) ∧ .ofReal (exp x) ≤ v}
  have mU ξ : Measurable (· ∈ U ξ) := (IsUpperSet.ordConnected (s := U ξ) fun _ _ l ⟨x, a, b⟩ => ⟨x, a, b.trans l⟩).measurableSet.mem
  have mS : MeasurableSet {d : Draw × Draw | ∃ ξ, Drawn E d.2 ξ ∧ e d.1 ∈ U ξ} := Measurable.setOf <|
    .exists fun ξ => .and (.forall fun i => ((H i).meas _).comp (by fun_prop)) ((mU ξ).comp (by fun_prop))
  have pΓ : 0 < Γ := hΓ ▸ by positivity
  have big : exp (1.62 * ∑ i, η i - L) ≤ 5e-10 := by
    grw [show 1.62 * ∑ i, η i - L ≤ -(log 2 * (31 : ℕ) + -0.068) by push_cast; linarith [log_two_lt_d9], exp_neg, exp_add, exp_mul,
      exp_log two_pos, ← add_one_le_exp]
    --> ⊢ (2 ^ ↑31 * (-68e-3 + 1))⁻¹ ≤ 5e-10
    norm_num
  have one (v : ENNReal) : law {d | ∃ ξ, Drawn E d ξ ∧ v ∈ U ξ} ≤ .ofReal 5e-10 * (1 + v) := by
    cases v with
    --> ⊢ law {d | ∃ ξ, Drawn E d ξ ∧ ⊤ ∈ U ξ} ≤ ENNReal.ofReal 5e-10 * (1 + ⊤)
    | top => norm_num
    | coe v =>
      --> v : NNReal  ⊢ law {d | ∃ ξ, Drawn E d ξ ∧ ↑v ∈ U ξ} ≤ ENNReal.ofReal 5e-10 * (1 + ↑v)
      have p : (0 : ℝ) < 1 + v := by positivity
      have t := tail hF H pΓ hL (log_nonneg (x := 1 + v) (by simp))
      --> t : law.real {d | ∃ ξ, Drawn E d ξ ∧ Cert F Γ L ξ (F P + Γ * (log (1 + ↑v) - L) / 0.87)} ≤ rexp (1.62 * ∑ i, η i + (log (1 + ↑v) - L))
      grw [add_sub, add_sub_right_comm, exp_add, big, exp_log p] at t
      --> t : law.real {d | ∃ ξ, Drawn E d ξ ∧ Cert F Γ L ξ (F P + Γ * (log (1 + ↑v) - L) / 0.87)} ≤ 5e-10 * (1 + ↑v)
      refine le_trans (measure_mono ?_) (((ofReal_measureReal).ge.trans (ENNReal.ofReal_le_ofReal t)).trans ?_)
      --> ⊢ {d | ∃ ξ, Drawn E d ξ ∧ ↑v ∈ U ξ} ⊆ {d | ∃ ξ, Drawn E d ξ ∧ Cert F Γ L ξ (F P + Γ * (log (1 + ↑v) - L) / 0.87)}
      · refine fun d ⟨ξ, a, x, c, b⟩ => ⟨ξ, a, c.mono ?_⟩
        --> d : Draw;  x✝ : d ∈ {d | ∃ ξ, Drawn E d ξ ∧ ↑v ∈ U ξ};  ξ : Fin N → Ξ;  a : Drawn E d ξ;  x : ℝ
        --> c : Cert F Γ L ξ (F P + Γ * (x - L) / 0.87);  b : ENNReal.ofReal (rexp x) ≤ ↑v
        --> ⊢ F P + Γ * (x - L) / 0.87 ≤ F P + Γ * (log (1 + ↑v) - L) / 0.87
        gcongr
        --> ⊢ x ≤ log (1 + ↑v)
        exact (le_log_iff_exp_le p).2 (by linarith [ENNReal.ofReal_le_coe.1 b])
      --> ⊢ ENNReal.ofReal (5e-10 * (1 + ↑v)) ≤ ENNReal.ofReal 5e-10 * (1 + ↑v)
      · rw [ENNReal.ofReal_mul' p.le]; /-> ⊢ ENNReal.ofReal 5e-10 * ENNReal.ofReal (1 + ↑v) ≤ ENNReal.ofReal 5e-10 * (1 + ↑v) -/ simp [ENNReal.ofReal_add]
  have ind := (indep_part.indepFun zero_ne_one).map_prod_eq_prod_map_map (by fun_prop) (by fun_prop)
  --> ind : Measure.map (fun ω => (part ω 0, part ω 1)) law = (Measure.map (fun d => part d 0) law).prod (Measure.map (fun d => part d 1) law)
  rw [(law_part 0).2, (law_part 1).2] at ind
  --> ind : Measure.map (fun ω => (part ω 0, part ω 1)) law = law.prod law
  refine ENNReal.toReal_le_of_le_ofReal (by norm_num) (le_trans (measure_mono fun d s => ?_)
    ((MeasurePreserving.measure_preimage ⟨by fun_prop, ind⟩ mS.nullMeasurableSet).trans_le ?_))
  --> d : Draw;  s : d ∈ {d | S d}
  --> ⊢ d ∈ (fun ω => (part ω 0, part ω 1)) ⁻¹' {d | ∃ ξ, Drawn E d.2 ξ ∧ e d.1 ∈ U ξ}
  · obtain ⟨o, ξ, a, c⟩ := k d s
    --> o : ok (part d 0);  ξ : Fin N → Ξ;  a : Drawn E (part d 1) ξ
    --> c : Cert F Γ L ξ (u - stat (part d 0) - L / r)
    exact ⟨ξ, a, _, c.mono (by subst hΓ; field_simp; nlinarith), h _ o⟩
  --> ⊢ (law.prod law) {d | ∃ ξ, Drawn E d.2 ξ ∧ e d.1 ∈ U ξ} ≤ ENNReal.ofReal (1 / 10 ^ 9)
  · refine (Measure.prod_apply mS).trans_le ((lintegral_mono fun d => one (e d)).trans ?_)
    --> ⊢ ∫⁻ (a : Draw), ENNReal.ofReal 5e-10 * (1 + e a) ∂law ≤ ENNReal.ofReal (1 / 10 ^ 9)
    grw [lintegral_const_mul _ (by fun_prop), lintegral_add_right _ m, i, show (1 : ℝ) / 10 ^ 9 = 5e-10 * 2 by norm_num,
      ENNReal.ofReal_mul' two_pos.le]
    --> ⊢ ENNReal.ofReal 5e-10 * (∫⁻ (a : Draw), 1 ∂law + 1) ≤ ENNReal.ofReal 5e-10 * ENNReal.ofReal 2
    norm_num

#yield
end Th

end
end

section -- Th.Quad


/-! `Cert` for a U-statistic whose kernel is a difference of nonnegative ones, from a few row sums. -/

noncomputable section
namespace Th
open Finset Function

variable {Ξ : Type} [Fintype Ξ] [DecidableEq Ξ] {N : ℕ} {F G : (Fin N → Ξ → ℝ) → ℝ}

theorem Affine.const (c : ℝ) : Affine fun _ : Fin N → Ξ → ℝ => c := fun _ _ => ⟨c, 0, by simp⟩

#yield
theorem Affine.add (h : Affine F) (k : Affine G) : Affine fun Q => F Q + G Q := fun Q i => by
  --> ⊢ ∃ b f, ∀ (q : Ξ → ℝ), (fun Q => F Q + G Q) (update Q i q) = b + q ⬝ᵥ f
  obtain ⟨b, f, e⟩ := h Q i
  --> b : ℝ;  f : Ξ → ℝ;  e : ∀ (q : Ξ → ℝ), F (update Q i q) = b + q ⬝ᵥ f
  obtain ⟨c, g, e'⟩ := k Q i
  --> c : ℝ;  g : Ξ → ℝ;  e' : ∀ (q : Ξ → ℝ), G (update Q i q) = c + q ⬝ᵥ g
  exact ⟨b + c, f + g, fun q => by simp [e, e']; /-> q : Ξ → ℝ  ⊢ b + q ⬝ᵥ f + (c + q ⬝ᵥ g) = b + c + (q ⬝ᵥ f + q ⬝ᵥ g) -/ ring⟩

#yield
theorem Affine.sum {s : Finset (Fin N)} {F : Fin N → (Fin N → Ξ → ℝ) → ℝ} (h : ∀ i ∈ s, Affine (F i)) :
    Affine fun Q => ∑ i ∈ s, F i Q := sum_fn s F ▸ sum_induction _ _ (fun _ _ => Affine.add) (.const 0) h

#yield
theorem Affine.dot {F : Ξ → (Fin N → Ξ → ℝ) → ℝ} (k) (h : ∀ x, Affine (F x)) (n : ∀ x Q q, F x (update Q k q) = F x Q) :
    Affine fun Q => Q k ⬝ᵥ fun x => F x Q := fun Q i => by
  --> ⊢ ∃ b f, ∀ (q : Ξ → ℝ), (fun Q => Q k ⬝ᵥ fun x => F x Q) (update Q i q) = b + q ⬝ᵥ f
  obtain rfl | ne := eq_or_ne k i
  --> ⊢ ∃ b f, ∀ (q : Ξ → ℝ), (fun Q => Q k ⬝ᵥ fun x => F x Q) (update Q k q) = b + q ⬝ᵥ f
  · exact ⟨0, (F · Q), by simp [n]⟩
  --> ne : k ≠ i
  choose b f e using fun x => h x Q i
  --> b : Ξ → ℝ;  f : Ξ → Ξ → ℝ;  e : ∀ (x : Ξ) (q : Ξ → ℝ), F x (update Q i q) = b x + q ⬝ᵥ f x
  exact ⟨Q k ⬝ᵥ b, Matrix.vecMul (Q k) (.of f), fun q => by
    --> q : Ξ → ℝ
    --> ⊢ (fun Q => Q k ⬝ᵥ fun x => F x Q) (update Q i q) = Q k ⬝ᵥ b + q ⬝ᵥ Matrix.vecMul (Q k) (Matrix.of f)
    simp only [e, update_of_ne ne, dotProduct_comm q, ← Matrix.dotProduct_mulVec, ← dotProduct_add]; /-> ⊢ (Q k ⬝ᵥ fun x => b x + f x ⬝ᵥ q) = Q k ⬝ᵥ (b + (Matrix.of f).mulVec q) -/ rfl⟩

#yield
/-- `A ≤ ε + mu B ε * (0.55 * A ^ 2)` for `A ≤ B`. -/
def mu (B ε : ℝ) : ℝ := if B < ε then 0 else 1 / (2.2 * ε)

theorem shrink {A B ε K Λ m n n' : ℝ} (hε : 0 < ε) (hA : A ≤ B) (hK : K ∈ Set.Icc 0 Λ) (hm : 0.55 * A ^ 2 ≤ m)
    (hn : n ∈ Set.Icc 0 n') : n * K * A ≤ n * K * ε + n' * Λ * (mu B ε * m) := by
  have pm : 0 ≤ m := le_trans (by positivity) hm
  have : 0 ≤ mu B ε := by unfold mu; /-> ⊢ 0 ≤ if B < ε then 0 else 1 / (2.2 * ε) -/ positivity
  have k : A ≤ ε + mu B ε * m := by
    grw [← hm, mu]; split_ifs
    --> h✝ : B < ε  ⊢ A ≤ ε + 0 * (0.55 * A ^ 2)
    · linarith
    --> h✝ : ¬B < ε  ⊢ A ≤ ε + 1 / (2.2 * ε) * (0.55 * A ^ 2)
    · field_simp; /-> ⊢ A * ε * 2.2 ≤ ε ^ 2 * 2.2 + A ^ 2 * 0.55 -/ linarith [sq_nonneg (A - 2 * ε)]
  obtain ⟨_, _⟩ := hK
  --> left✝ : 0 ≤ K;  right✝ : K ≤ Λ
  obtain ⟨_, _⟩ := hn
  --> left✝ : 0 ≤ n;  right✝ : n ≤ n'
  grw [k, mul_add]; gcongr; /-> ⊢ 0 ≤ n' -/ linarith

#yield
/-- Pays for interacting at the rate `D` with all the mass. -/
def dyn (Γ L D : ℝ) : ℝ := D * L / 0.87 + 680 * D ^ 2 / Γ

theorem dyn_le {Γ L D m z : ℝ} (hΓ : 0 < Γ) (hD : 0 ≤ D) (h : 0.87 * m ≤ L + 24 * z) : D * m ≤ dyn Γ L D + 0.28 * Γ * z ^ 2 := by
  unfold dyn; field_simp
  --> ⊢ D * m * 0.87 * Γ ≤ D * (L * Γ + D * 0.87 * 680) + 0.87 * Γ ^ 2 * 0.28 * z ^ 2
  linarith [mul_le_mul_of_nonneg_left h (mul_nonneg hΓ.le hD), sq_nonneg (Γ * z - 10000 / 203 * D), sq_nonneg D]

#yield
/-- The seen mass `a` can take a part `σ ^ 2` of its interaction `D` with the unseen mass `u`. -/
theorem share_le {D σ a u x : ℝ} (hσ : 0 ≤ σ) (ha : 0 ≤ a) (h0 : 0 ≤ x) (hx : x ≤ u) :
    x * D * a ≤ x * (max (√D - σ) 0 ^ 2 + σ ^ 2 * (a / u)) * (a + u) := by
  obtain rfl | h := h0.eq_or_lt
  --> h0 : 0 ≤ 0;  hx : 0 ≤ u  ⊢ 0 * D * a ≤ 0 * (max (√D - σ) 0 ^ 2 + σ ^ 2 * (a / u)) * (a + u)
  · simp
  --> h : 0 < x
  have := h.trans_le hx
  --> this : 0 < u
  have k : D ≤ (max (√D - σ) 0 + σ) ^ 2 := (Real.sqrt_le_left (by positivity)).1 (sub_le_iff_le_add.1 (le_max_left ..))
  generalize max (√D - σ) 0 = c at k
  --> c : ℝ;  k : D ≤ (c + σ) ^ 2  ⊢ x * D * a ≤ x * (c ^ 2 + σ ^ 2 * (a / u)) * (a + u)
  grw [k]; field_simp; /-> ⊢ (c + σ) ^ 2 * a * u ≤ (c ^ 2 * u + σ ^ 2 * a) * (a + u) -/ linarith [sq_nonneg (c * u - σ * a)]

#yield
def peak (p b : ℝ) : ℝ :=
  let t := max (max (max (-p - 2 * b) (p - 5.4 * b) / 3.7) (0.000000001 - b)) 0
  2.7 * t + (p + 1.7 * t) ^ 2 / (4 * (b + t))

theorem le_peak (p b) {A : ℝ} (lo : -1 ≤ A) (hi : A ≤ 2.7) : p * A - b * A ^ 2 ≤ peak p b := by
  unfold peak; extract_lets t
  --> t : ℝ  ⊢ p * A - b * A ^ 2 ≤ 2.7 * t + (p + 1.7 * t) ^ 2 / (4 * (b + t))
  have h0 : 0 ≤ t := le_max_right ..
  have h1 : _ ≤ t := le_max_of_le_left (le_max_right ..)
  --> h1 : 1e-9 - b ≤ t
  grw [← (le_div_iff₀ (by linarith)).2 (show ((p + 1.7 * t) * A - (b + t) * A ^ 2) * (4 * (b + t)) ≤ (p + 1.7 * t) ^ 2 by
    linarith [sq_nonneg (p + 1.7 * t - 2 * (b + t) * A)])]
  --> ⊢ p * A - b * A ^ 2 ≤ 2.7 * t + ((p + 1.7 * t) * A - (b + t) * A ^ 2)
  linarith [mul_nonneg h0 (mul_nonneg (sub_nonneg.2 lo) (sub_nonneg.2 hi))]

#yield
/-- One sample's share of the bound.  `v` guesses the adversary's `A`, and `h` is the weight in Schur's test. -/
def term (Γ lin G1 Gv Gh Gε X ε v h : ℝ) : ℝ :=
  let S := Gh / (2 * h)
  let g := lin + G1 - 2 * X
  lin + G1 / 2 - X + v * (S * v - Gv / 2) + peak (g + Gv - 2 * S * v) (0.55 * (Γ - max (g + Gε + 2 * ε * X) 0) - S - X)

theorem Move.heavy_mem (p : Move Ξ) : heavy p.A ∈ Set.Icc 0 (0.55 * p.A ^ 2) := by
  rcases heavy_cases p.A with h | h <;> constructor <;> linarith [h.2, sq_nonneg p.A]

#yield
theorem Move.wt_pos (p : Move Ξ) : 0 ≤ 1 + p.A + heavy p.A := by linarith [p.heavy_mem.1, p.lo]

#yield
theorem Move.le_mass (p : Move Ξ) : 0.55 * p.A ^ 2 ≤ p.mass := le_add_of_nonneg_right p.pos

#yield
namespace Form
variable (B : Form N Ξ)

def eval (Q : Fin N → Ξ → ℝ) : ℝ :=
  ∑ i, (Q i ⬝ᵥ B.lin i + -B.c i) + ∑ i, ∑ k ∈ {i}ᶜ, Q i ⬝ᵥ fun x => Q k ⬝ᵥ fun y => B.K i x y - B.T i k x y

theorem affine : Affine B.eval :=
  .add (.sum fun i _ => .add (.dot i (fun _ => .const _) (by simp)) (.const _))
    (.sum fun i _ => .sum fun k h => .dot i (fun _ => .dot k (fun _ => .const _) (by simp)) (by simp_all))

#yield
def row (ξ : Fin N → Ξ) (i : Fin N) (f g : Fin N → ℝ) : ℝ := ∑ k ∈ {i}ᶜ, (f k * B.K i (ξ i) (ξ k) + g k * B.K k (ξ k) (ξ i))

theorem cert {Γ L σ : ℝ} {ξ : Fin N → Ξ} (Λ τ ε κ ε' δ v h up : Fin N → ℝ) (hΓ : 0 < Γ) (hσ : 0 ≤ σ) (hK : ∀ i x y, B.K i x y ∈ Set.Icc 0 (Λ i))
    (hT : ∀ i k x y, B.T i k x y ∈ Set.Icc 0 (τ i)) (symm : ∀ i k x y, B.T i k x y = B.T k i y x)
    (hε : ∀ i, 0 < ε i) (hκ : ∀ i, 0 < κ i) (hε' : ∀ i, 0 < ε' i) (hδ : ∀ i, 0 < δ i) (hh : ∀ i, 0 < h i) (hup : ∀ i, B.lin i (ξ i) ≤ up i)
    (unseen : ∀ i ζ, B.lin i ζ + ∑ k, ((1 + δ i) * B.K i ζ (ξ k) + (1 + ε k) * B.K k (ξ k) ζ) +
      dyn Γ L (Λ i + max (√(Λ i * mu 2.7 (δ i)) - σ) 0 ^ 2) ≤ Γ) :
    Cert B.eval Γ L ξ (∑ i, (term (Γ - dyn Γ L (Λ i * (1 + mu 2.7 (ε i) + mu 2.7 (κ i)) + 2 * τ i * mu 1 (ε' i) + σ ^ 2)) (up i) (B.row ξ i 1 1)
      (B.row ξ i v v) (B.row ξ i h h) (B.row ξ i (fun _ => κ i) ε) (∑ k ∈ {i}ᶜ, B.T i k (ξ i) (ξ k)) (ε' i) (v i) (h i) - B.c i)) := by
  intro p z hz
  --> p : Fin N → Move Ξ;  z : ℝ;  hz : 0.87 * ∑ i, (p i).mass ≤ L + 24 * z
  --> ⊢ (B.eval fun i => (p i).on (ξ i)) ≤ ∑ i, … + Γ * (1 + 0.28 * z ^ 2) * ∑ i, (p i).mass
  let φ i k := 1 / 2 + (p i).A + heavy (p i).A + ((p i).A - v i / 2) * v k + ((p i).A - v i) ^ 2 / (2 * h i) * h k
  let ψ i := (p i).A ^ 2 - 1 - 2 * (p i).A + 2 * (ε' i - 1) * heavy (p i).A
  let D i := 0.55 * (p i).A ^ 2 * (Λ i * (1 + mu 2.7 (ε i) + mu 2.7 (κ i)) + 2 * τ i * mu 1 (ε' i)) + (p i).u * Λ i
  let D' i := 0.55 * (p i).A ^ 2 * τ i * mu 1 (ε' i)
  let a i k := B.K i (ξ i) (ξ k) * (φ i k + κ i * heavy (p i).A) + (p i).u * (1 + δ i) * B.K i (p i).ζ (ξ k) +
    B.T i k (ξ i) (ξ k) * ψ i / 2 + (D i - D' i) * (p k).mass + (p i).u * (Λ i * mu 2.7 (δ i)) * (0.55 * (p k).A ^ 2)
  let b i k := B.K k (ξ k) (ξ i) * (φ i k + ε k * heavy (p i).A) + (p i).u * (1 + ε k) * B.K k (ξ k) (p i).ζ +
    B.T i k (ξ i) (ξ k) * ψ i / 2 + D' i * (p k).mass
  have L i := (p i).heavy_mem
  --> unseen : ∀ (i : Fin N) (ζ : Ξ), … + dyn Γ L✝ … ≤ Γ;  hz : 0.87 * ∑ i, (p i).mass ≤ L✝ + 24 * z
  --> L : ∀ (i : Fin N), heavy (p i).A ∈ Set.Icc 0 (0.55 * (p i).A ^ 2)
  --> ⊢ (B.eval fun i => (p i).on (ξ i)) ≤ ∑ i, (term (Γ - dyn Γ L✝ …) (up i) (B.row ξ i 1 1) (B.row ξ i v v) (B.row ξ i h h) (B.row ξ i (fun x => κ i) ε) (∑ k ∈ {i}ᶜ, B.T i k (ξ i) (ξ k)) (ε' i) (v i) (h i) - B.c i) + …
  have U i := Set.right_mem_Icc.2 (p i).pos
  --> U : ∀ (i : Fin N), (p i).u ∈ Set.Icc 0 (p i).u
  have pair i k : ((p i).on (ξ i) ⬝ᵥ fun x => (p k).on (ξ k) ⬝ᵥ fun y => B.K i x y - B.T i k x y) ≤ a i k + b k i := by
    have M {a b c a' b' c' : ℝ} (x : a ∈ Set.Icc 0 a') (y : b ∈ Set.Icc 0 b') (z : c ∈ Set.Icc 0 c') :=
      mul_le_mul (mul_le_mul x.2 y.2 y.1 (x.1.trans x.2)) z.2 z.1 (mul_nonneg (x.1.trans x.2) (y.1.trans y.2))
    --> M : ∀ {a b c a' b' c' : ℝ}, a ∈ Set.Icc 0 a' → b ∈ Set.Icc 0 b' → c ∈ Set.Icc 0 c' → a * b * c ≤ a' * b' * c'
    have s (x y : ℝ) : x * y ≤ x ^ 2 / (2 * h i) * h k + y ^ 2 / (2 * h k) * h i := by
      have := hh i; have := hh k
      --> this✝ : 0 < h i;  this : 0 < h k
      field_simp; /-> ⊢ x * y * 2 * h i * h k ≤ x ^ 2 * h k ^ 2 + y ^ 2 * h i ^ 2 -/ linarith [sq_nonneg (x * h k - y * h i)]
    have K := hK i (ξ i) (ξ k)
    --> K : B.K i (ξ i) (ξ k) ∈ Set.Icc 0 (Λ i)
    have K2 := hK i (ξ i) (p k).ζ
    --> K2 : B.K i (ξ i) (p k).ζ ∈ Set.Icc 0 (Λ i)
    have K3 := hK i (p i).ζ (ξ k)
    --> K3 : B.K i (p i).ζ (ξ k) ∈ Set.Icc 0 (Λ i)
    have T i k := shrink (hε' i) (neg_le.1 (p k).lo) (hT i k (ξ i) (ξ k)) (neg_sq (p k).A ▸ (p k).le_mass) (L i)
    --> T : ∀ (i k : Fin N), heavy (p i).A * B.T i k (ξ i) (ξ k) * -(p k).A ≤ heavy (p i).A * B.T i k (ξ i) (ξ k) * ε' i + 0.55 * (p i).A ^ 2 * τ i * (mu 1 (ε' i) * (p k).mass)
    have T' := T k i
    --> T' : heavy (p k).A * B.T k i (ξ k) (ξ i) * -(p i).A ≤ heavy (p k).A * B.T k i (ξ k) (ξ i) * ε' k + 0.55 * (p k).A ^ 2 * τ k * (mu 1 (ε' k) * (p i).mass)
    simp only [Move.on_dot, a, b, φ, ψ, D, D', symm k] at T' ⊢
    --> T' : heavy (p k).A * B.T i k (ξ i) (ξ k) * -(p i).A ≤ heavy (p k).A * B.T i k (ξ i) (ξ k) * ε' k + …
    --> ⊢ (long)
    have e : _ = _ := congrArg (· * (Λ i * (0.55 * (p i).A ^ 2 * (1 + mu 2.7 (ε i)) + (p i).u))) (Move.mass.eq_1 (p k))
    --> e : (p k).mass * (Λ i * (0.55 * (p i).A ^ 2 * (1 + mu 2.7 (ε i)) + (p i).u)) = (0.55 * (p k).A ^ 2 + (p k).u) * (Λ i * (0.55 * (p i).A ^ 2 * (1 + mu 2.7 (ε i)) + (p i).u))
    --> ⊢ (long)
    linarith [shrink (hκ i) (p k).hi K (p k).le_mass (L i), shrink (hε i) (p i).hi K le_rfl (L k), shrink (hε i) (p i).hi K2 le_rfl (U k),
      shrink (hδ i) (p k).hi K3 le_rfl (U i), M (L i) (L k) K, M (L i) (U k) K2, M (U i) (L k) K3, M (U i) (U k) (hK i (p i).ζ (p k).ζ),
      mul_le_mul_of_nonneg_left (s ((p i).A - v i) ((p k).A - v k)) K.1, T i k,
      mul_nonneg (hT i k (ξ i) (ξ k)).1 (sq_nonneg ((p i).A + (p k).A)), mul_nonneg (hT i k (ξ i) (ξ k)).1 (mul_nonneg (L i).1 (L k).1),
      mul_nonneg (hT i k (ξ i) (p k).ζ).1 (mul_nonneg (p i).wt_pos (U k).1), mul_nonneg (hT i k (p i).ζ (ξ k)).1 (mul_nonneg (p k).wt_pos (U i).1),
      mul_nonneg (hT i k (p i).ζ (p k).ζ).1 (mul_nonneg (U i).1 (U k).1)]
  grw [eval, sum_le_sum fun i _ => sum_le_sum (s := {i}ᶜ) fun k _ => pair i k]
  --> ⊢ ∑ i, ((p i).on (ξ i) ⬝ᵥ B.lin i + -B.c i) + ∑ i, ∑ i_1 ∈ {i}ᶜ, (a i i_1 + b i_1 i) ≤ …
  simp only [sum_add_distrib]
  --> ⊢ ∑ x, (p x).on (ξ x) ⬝ᵥ B.lin x + ∑ x, -B.c x + (∑ x, ∑ x_1 ∈ {x}ᶜ, a x x_1 + ∑ x, ∑ x_1 ∈ {x}ᶜ, b x_1 x) ≤ …
  rw [sum_comm' (f := fun i k => b k i) (t' := univ) (s' := fun i => {i}ᶜ) (by simp [eq_comm]), mul_sum]
  --> ⊢ … + (∑ x, ∑ x_1 ∈ {x}ᶜ, a x x_1 + ∑ y, ∑ x ∈ {y}ᶜ, b y x) ≤ … + ∑ i, Γ * (1 + 0.28 * z ^ 2) * (p i).mass
  let s := ∑ k, 0.55 * (p k).A ^ 2
  have pm k : 0 ≤ (p k).mass := le_trans (by positivity) (p k).le_mass
  have ps : 0 ≤ s := by positivity
  refine le_of_add_le_of_nonneg_left (b := ∑ i, σ ^ 2 * (∑ k, (p k).mass) * (0.55 * (p i).A ^ 2 - (p i).u * (s / ∑ k, (p k).u))) ?_ ?_
  swap
  --> ⊢ 0 ≤ ∑ i, (σ ^ 2 * ∑ k, (p k).mass) * (0.55 * (p i).A ^ 2 - (p i).u * (s / ∑ k, (p k).u))
  · have := sum_nonneg' pm (s := univ)
    --> this : 0 ≤ ∑ i, (p i).mass
    grw [← mul_sum, sum_sub_distrib, ← sum_mul, mul_div_left_comm, div_self_le_one]; /-> ⊢ 0 ≤ (σ ^ 2 * ∑ k, (p k).mass) * (∑ x, 0.55 * (p x).A ^ 2 - s * 1) -/ simp [s]
  --> ⊢ … + ∑ i, (σ ^ 2 * ∑ k, (p k).mass) * (0.55 * (p i).A ^ 2 - (p i).u * (s / ∑ k, (p k).u)) ≤ …
  simp only [← sum_add_distrib]
  refine sum_le_sum fun i _ => ?_
  --> i : Fin N;  x✝ : i ∈ univ
  --> ⊢ (p i).on (ξ i) ⬝ᵥ B.lin i + -B.c i + ∑ x ∈ {i}ᶜ, (a i x + b i x) + … ≤ … - B.c i + Γ * (1 + 0.28 * z ^ 2) * (p i).mass
  have e : ∑ k ∈ {i}ᶜ, (a i k + b i k) ≤ (1 / 2 + (p i).A + heavy (p i).A) * B.row ξ i 1 1 + ((p i).A - v i / 2) * B.row ξ i v v +
      ((p i).A - v i) ^ 2 / (2 * h i) * B.row ξ i h h + heavy (p i).A * B.row ξ i (fun _ => κ i) ε + ψ i * ∑ k ∈ {i}ᶜ, B.T i k (ξ i) (ξ k) +
      (p i).u * ∑ k ∈ {i}ᶜ, ((1 + δ i) * B.K i (p i).ζ (ξ k) + (1 + ε k) * B.K k (ξ k) (p i).ζ) + D i * ∑ k ∈ {i}ᶜ, (p k).mass +
      (p i).u * (Λ i * mu 2.7 (δ i)) * ∑ k ∈ {i}ᶜ, 0.55 * (p k).A ^ 2 := by
    simp only [row, mul_sum, ← sum_add_distrib, a, b, φ, Pi.one_apply]
    exact sum_le_sum fun k _ => by linarith
  have pΛ := Set.nonempty_Icc.1 ⟨_, hK i (ξ i) (ξ i)⟩
  --> pΛ : 0 ≤ Λ i
  have pτ := Set.nonempty_Icc.1 ⟨_, hT i i (ξ i) (ξ i)⟩
  --> pτ : 0 ≤ τ i
  have all {f : Fin N → ℝ} := sum_le_univ_sum_of_nonneg (f := f) (s := {i}ᶜ)
  --> all : ∀ {f : Fin N → ℝ}, (∀ (x : Fin N), 0 ≤ f x) → ∑ x ∈ {i}ᶜ, f x ≤ ∑ x, f x
  have := hε i; have := hκ i; have := hε' i; have := hδ i; have := (U i).1
  --> this✝³ : 0 < ε i;  this✝² : 0 < κ i;  this✝¹ : 0 < ε' i;  this✝ : 0 < δ i;  this : 0 ≤ (p i).u
  have : 0 ≤ D i := by simp only [D, mu]; /-> ⊢ 0 ≤ 0.55 * (p i).A ^ 2 * (Λ i * ((1 + if 2.7 < ε i then 0 else 1 / (2.2 * ε i)) + if 2.7 < κ i then 0 else 1 / (2.2 * κ i)) + 2 * τ i * if 1 < ε' i then 0 else 1 / (2.2 * ε' i)) + (p i).u * Λ i -/ positivity
  have : 0 ≤ mu 2.7 (δ i) := by unfold mu; /-> ⊢ 0 ≤ if 2.7 < δ i then 0 else 1 / (2.2 * δ i) -/ positivity
  grw [all pm, all (f := fun k => 0.55 * _) fun k => by positivity,
    share_le hσ ps (U i).1 (single_le_sum (fun k _ => (U k).1) (mem_univ i)), show s + _ = ∑ k, (p k).mass from sum_add_distrib.symm] at e
  have un := unseen i (p i).ζ
  --> un : B.lin i (p i).ζ + ∑ k, ((1 + δ i) * B.K i (p i).ζ (ξ k) + (1 + ε k) * B.K k (ξ k) (p i).ζ) + dyn Γ L✝ (Λ i + max (√(Λ i * mu 2.7 (δ i)) - σ) 0 ^ 2) ≤ Γ
  grw [← all fun k => by have := hε k; have := (hK i (p i).ζ (ξ k)).1; have := (hK k (ξ k) (p i).ζ).1; positivity] at un
  --> un : B.lin i (p i).ζ + ∑ x ∈ {i}ᶜ, ((1 + δ i) * B.K i (p i).ζ (ξ x) + (1 + ε x) * B.K x (ξ x) (p i).ζ) + … ≤ Γ
  have d1 := dyn_le (D := Λ i + max (√(Λ i * mu 2.7 (δ i)) - σ) 0 ^ 2) hΓ (by unfold mu; positivity) hz
  --> d1 : (Λ i + max (√(Λ i * mu 2.7 (δ i)) - σ) 0 ^ 2) * ∑ i, (p i).mass ≤ dyn Γ L✝ (Λ i + max (√(Λ i * mu 2.7 (δ i)) - σ) 0 ^ 2) + 0.28 * Γ * z ^ 2
  have d2 := dyn_le (D := Λ i * (1 + mu 2.7 (ε i) + mu 2.7 (κ i)) + 2 * τ i * mu 1 (ε' i) + σ ^ 2) hΓ (by unfold mu; positivity) hz
  --> d2 : (Λ i * (1 + mu 2.7 (ε i) + mu 2.7 (κ i)) + 2 * τ i * mu 1 (ε' i) + σ ^ 2) * ∑ i, (p i).mass ≤ dyn Γ L✝ (Λ i * (1 + mu 2.7 (ε i) + mu 2.7 (κ i)) + 2 * τ i * mu 1 (ε' i) + σ ^ 2) + 0.28 * Γ * z ^ 2
  have := (p i).wt_pos
  --> this : 0 ≤ 1 + (p i).A + heavy (p i).A
  grw [e, Move.on_dot, hup, term, ← le_peak _ _ (p i).lo (p i).hi, Move.mass]
  generalize hx : (max (_ + _ * _) 0 : ℝ) = x
  --> x : ℝ
  --> hx : max (up i + B.row ξ i 1 1 - 2 * ∑ k ∈ {i}ᶜ, B.T i k (ξ i) (ξ k) + B.row ξ i (fun x => κ i) ε + 2 * ε' i * ∑ k ∈ {i}ᶜ, B.T i k (ξ i) (ξ k)) 0 = x
  --> ⊢ (long)
  have := mul_le_mul (hx ▸ le_max_left .. : _ ≤ x) (L i).2 (L i).1 (hx ▸ le_max_right ..)
  --> this : (up i + B.row ξ i 1 1 - 2 * ∑ k ∈ {i}ᶜ, B.T i k (ξ i) (ξ k) + B.row ξ i (fun x => κ i) ε + 2 * ε' i * ∑ k ∈ {i}ᶜ, B.T i k (ξ i) (ξ k)) * heavy (p i).A ≤ x * (0.55 * (p i).A ^ 2)
  --> ⊢ (long)
  simp only [D, ψ]
  linear_combination (p i).u * (un + d1) + 0.55 * (p i).A ^ 2 * d2 + ‹_ * _ ≤ x * _›

#yield
end Form
end Th

end
end

section -- Th.Kern



/-! `hopf - Phi` is at most a `Form` at the laws of `N` chords (pairs of replicas), of which chord `i` splits at level `lev i`. -/

noncomputable section
namespace Th
open Finset HR

variable {X ι : Type} [LinearOrder X]

def side (c : X × X) (y : X) : ℝ := sgn c.1 y - sgn c.2 y

/-- 16 inside the chord.  The weight `T` of its ends measures `∑ μ ^ 2`. -/
def ker (T : ℝ) (c : X × X) (y : X) : ℝ := 4 * side c y ^ 2 + (if c.1 = y then T else 0) + if c.2 = y then T else 0

def cross (c e : X × X) : ℝ := (side c e.1 - side c e.2) ^ 2

theorem sgn_anti (x y : X) : sgn x y = -sgn y x := by unfold sgn; grind

#yield
theorem sgn_cases (x y : X) : x < y ∧ sgn x y = 1 ∧ x ≠ y ∨ y < x ∧ sgn x y = -1 ∧ x ≠ y ∨ x ≤ y ∧ sgn x y = 0 ∧ x = y := by
  unfold sgn; /-> ⊢ x < y ∧ (if x < y then 1 else if y < x then -1 else 0) = 1 ∧ x ≠ y ∨ y < x ∧ (if x < y then 1 else if y < x then -1 else 0) = -1 ∧ x ≠ y ∨ x ≤ y ∧ (if x < y then 1 else if y < x then -1 else 0) = 0 ∧ x = y -/ grind

#yield
theorem ker_mem {T : ℝ} (h0 : 0 ≤ T) (h : T ≤ 8) (c : X × X) (y) : ker T c y ∈ Set.Icc 0 16 := by
  rcases sgn_cases c.1 y with ⟨-, a, b⟩ | ⟨-, a, b⟩ | ⟨-, a, b⟩ <;> rcases sgn_cases c.2 y with ⟨-, e, f⟩ | ⟨-, e, f⟩ | ⟨-, e, f⟩ <;>
    rw [ker, side, a, e] <;> simp only [b, f, if_true, if_false] <;> constructor <;> linarith

#yield
theorem cross_mem (c e : X × X) : cross c e ∈ Set.Icc 0 4 := by
  have k y : if c.1 < c.2 then 0 ≤ side c y ∧ side c y ≤ 2 else -2 ≤ side c y ∧ side c y ≤ 0 := by unfold side sgn; grind
  exact ⟨sq_nonneg _, (sq_le_sq' (b := 2) (by grind) (by grind)).trans (by norm_num)⟩

#yield
theorem cross_comm (c e : X × X) : cross c e = cross e c := by
  simp only [cross, side, sgn_anti c.1, sgn_anti c.2]; /-> ⊢ (-sgn e.1 c.1 - -sgn e.1 c.2 - (-sgn e.2 c.1 - -sgn e.2 c.2)) ^ 2 = (sgn e.1 c.1 - sgn e.2 c.1 - (sgn e.1 c.2 - sgn e.2 c.2)) ^ 2 -/ ring

#yield
variable [Fintype X] [Fintype ι]

theorem tau_gap {P : X → X → ℝ} {μ : X → ℝ} (hs : ∀ x y, P x y = P y x) (hm : ∀ x, ∑ y, P x y = μ x) :
    tau (HR.diag μ) - tau P = (P.uncurry ⬝ᵥ fun c => μ ⬝ᵥ fun y => side c y ^ 2) - (P.uncurry ⬝ᵥ fun c => P.uncurry ⬝ᵥ cross c) / 4 := by
  let E (f : X × X → X × X → ℝ) := ∑ c, ∑ e, P c.1 c.2 * (P e.1 e.2 * f c e)
  have a f : E f = E fun c e => f c.swap e := Fintype.sum_equiv (.prodComm ..) _ _ fun c => by simp [hs c.1]
  have b f : E f = E fun c e => f e c := sum_comm.trans (by simp only [E, mul_left_comm])
  have a' f : E f = E fun c e => f c e.swap := (b _).trans ((a _).trans (b _))
  have s f g : E f + E g = E fun c e => f c e + g c e := by simp only [E, mul_add, sum_add_distrib]
  have t {f g} (h : E f = E g) (k : E (fun c e => f c e + g c e) = 0) : E f = 0 := by linarith [s f g]
  have : E (fun c e => sgn c.1 e.1 * sgn c.1 e.1 - sgn c.1 e.1 * sgn c.2 e.2 - (side c e.1 ^ 2 - cross c e / 4)) = 0 := by
    refine t (a _) (t (a' _) (t (b _) (sum_eq_zero fun c _ => sum_eq_zero fun e _ => ?_)))
    --> c : X × X;  x✝¹ : c ∈ univ;  e : X × X;  x✝ : e ∈ univ  ⊢ (long)
    simp only [cross, side, Prod.swap, sgn_anti c.1, sgn_anti c.2]; ring
  rw [← sub_eq_zero, ← this]
  --> ⊢ tau (HR.diag μ) - tau P - (… - …) = E fun c e => sgn c.1 e.1 * sgn c.1 e.1 - sgn c.1 e.1 * sgn c.2 e.2 - (side c e.1 ^ 2 - cross c e / 4)
  simp [E, mul_sub, tau, pair, HR.diag, dotProduct, Fintype.sum_prod_type, ← sum_mul, hm, ← mul_sum, ← mul_div_assoc, ← sum_div]

#yield
variable (c : Casc X ι) (lam : X → ℝ) {N : ℕ}

def Lam (x : X) : ℝ := lam x + (∑ l ∈ range c.k, c.m l * cov (c.ψ l) x x) / 2

def vario (j : ℕ) (e : X × X) : ℝ := ∑ l ∈ range (j + 1), ∑ a, (c.ψ l a e.1 - c.ψ l a e.2) ^ 2

def form (lev : Fin N → ℕ) (cnt α mid : ℕ → ℝ) (T : ℝ) : Form N (X × X) where
  K i a b := α (lev i) * (ker T a b.1 + ker T a b.2)
  T i k a b := (c.m (lev i + 1) - c.m (lev i)) / (16 * cnt (lev i) * (cnt (lev i) - 1)) * if lev k = lev i then cross a b else 0
  lin i a := mid (lev i) + (-Lam c lam a.1 + -Lam c lam a.2) / (2 * N) - (c.m (lev i + 1) - c.m (lev i)) / (4 * cnt (lev i)) * vario c (lev i) a
  c i := mid (lev i)

variable {c} [Nonempty X]

theorem le_form (hc : c.Valid) (h0 : c.m 0 = 0) (hN : 0 < N) {lev : Fin N → ℕ} (hl : ∀ i, lev i < c.k) {cnt α : ℕ → ℝ} (mid) {T b : ℝ}
    (hT : 0 ≤ T) (hb : 8 * b ≤ T * c.m c.k) (h1 : ∀ j < c.k, (#{i | lev i = j} : ℝ) = cnt j) (h2 : ∀ j < c.k, 1 < cnt j)
    (h3 : ∀ j < c.k, c.m (j + 1) - c.m j ≤ 32 * cnt j * (N - 1) * α j) :
    c.hopf lam + b * ∑ x, c.M 0 lam x ^ 2 ≤ c.Phi 0 lam + (form c lam lev cnt α mid T).eval fun i => (c.P lam (lev i)).uncurry := by
  let P j := (c.P lam j).uncurry
  let μ := c.M 0 lam
  let q := ∑ x, μ x ^ 2
  let a j := P j ⬝ᵥ fun c => μ ⬝ᵥ fun y => side c y ^ 2
  let x j := P j ⬝ᵥ fun c => P j ⬝ᵥ cross c
  have m1 {j} (h : j < c.k) (f : X → ℝ) : ∑ e, P j e * f e.1 = μ ⬝ᵥ f := by
    simp [P, μ, Fintype.sum_prod_type, ← sum_mul, hc.sum_P h, dotProduct]
  have m {j} (h : j < c.k) (f : X → ℝ) (s t : ℝ) (g : X × X → ℝ) {F} (e : ∀ e, F e = s * (f e.1 + f e.2) + t * g e) :
      P j ⬝ᵥ F = 2 * s * (μ ⬝ᵥ f) + t * (P j ⬝ᵥ g) := by
    have : ∑ e, P j e * f e.2 = μ ⬝ᵥ f := m1 h f ▸ Fintype.sum_equiv (.prodComm ..) _ _ fun e => congrArg (· * _) (c.P_symm ..)
    rw [dotProduct, dotProduct.eq_1 (P j)]
    --> ⊢ ∑ i, P j i * F i = 2 * s * μ ⬝ᵥ f + t * ∑ i, P j i * g i
    simp only [e, mul_add, sum_add_distrib, mul_left_comm (P j _), ← mul_sum, m1 h, this]; /-> ⊢ s * μ ⬝ᵥ f + s * μ ⬝ᵥ f + t * ∑ i, P j i * g i = 2 * s * μ ⬝ᵥ f + t * ∑ i, P j i * g i -/ ring
  let G j := α j * (N - 1) * (8 * a j + 4 * T * q) - (c.m (j + 1) - c.m j) / cnt j * (x j / 16 + P j ⬝ᵥ vario c j / 4)
  have ev : (form c lam lev cnt α mid T).eval (fun i => P (lev i)) = ∑ i, (G (lev i) - μ ⬝ᵥ Lam c lam / N) := by
    rw [Form.eval, ← sum_add_distrib]
    --> ⊢ ∑ x, (P (lev x) ⬝ᵥ (form c lam lev cnt α mid T).lin x + -(form c lam lev cnt α mid T).c x + ∑ k ∈ {x}ᶜ, P (lev x) ⬝ᵥ fun x_1 => P (lev k) ⬝ᵥ fun y => (form c lam lev cnt α mid T).K x x_1 y - (form c lam lev cnt α mid T).T x k x_1 y) = …
    refine sum_congr rfl fun i _ => ?_
    --> i : Fin N;  x✝ : i ∈ univ
    --> ⊢ (P (lev i) ⬝ᵥ (form c lam lev cnt α mid T).lin i + -(form c lam lev cnt α mid T).c i + ∑ k ∈ {i}ᶜ, P (lev i) ⬝ᵥ fun x => P (lev k) ⬝ᵥ fun y => (form c lam lev cnt α mid T).K i x y - (form c lam lev cnt α mid T).T i k x y) = G (lev i) - μ ⬝ᵥ Lam c lam / ↑N
    simp only [form]
    have hj := hl i
    --> hj : lev i < c.k  ⊢ (long)
    have p := sub_pos.2 (h2 _ hj)
    --> p : 0 < cnt (lev i) - 1  ⊢ (long)
    generalize hx : (_ - _) / (16 * _ * (cnt (lev i) - 1)) = t
    --> t : ℝ;  hx : (c.m (lev i + 1) - c.m (lev i)) / (16 * cnt (lev i) * (cnt (lev i) - 1)) = t
    --> ⊢ ((P (lev i) ⬝ᵥ fun a => mid (lev i) + (-Lam c lam a.1 + -Lam c lam a.2) / (2 * ↑N) - (c.m (lev i + 1) - c.m (lev i)) / (4 * cnt (lev i)) * vario c (lev i) a) + -mid (lev i) + ∑ k ∈ {i}ᶜ, P (lev i) ⬝ᵥ fun x => P (lev k) ⬝ᵥ fun y => α (lev i) * (ker T x y.1 + ker T x y.2) - t * if lev k = lev i then cross x y else 0) = G (lev i) - μ ⬝ᵥ Lam c lam / ↑N
    have k1 e : μ ⬝ᵥ ker T e = 4 * (μ ⬝ᵥ fun y => side e y ^ 2) + μ e.1 * T + μ e.2 * T := by
      simp [dotProduct, ker, mul_add, sum_add_distrib, mul_sum, mul_left_comm]
    have k2 k : (P (lev i) ⬝ᵥ fun a => P (lev k) ⬝ᵥ fun b => α (lev i) * (ker T a b.1 + ker T a b.2) - t * if lev k = lev i then cross a b else 0) =
        α (lev i) * (8 * a (lev i) + 4 * T * q) - if lev k = lev i then t * x (lev i) else 0 := by
      trans P (lev i) ⬝ᵥ ((fun e => 2 * α (lev i) * (μ ⬝ᵥ ker T e)) + (if lev k = lev i then -t else 0) • fun e => P (lev k) ⬝ᵥ cross e)
      --> ⊢ … = P (lev i) ⬝ᵥ ((fun e => 2 * α (lev i) * μ ⬝ᵥ ker T e) + (if lev k = lev i then -t else 0) • fun e => P (lev k) ⬝ᵥ cross e)
      · exact congrArg _ (funext fun e => m (hl k) _ _ _ _ fun _ => by split_ifs <;> ring)
      --> ⊢ P (lev i) ⬝ᵥ ((fun e => 2 * α (lev i) * μ ⬝ᵥ ker T e) + (if lev k = lev i then -t else 0) • fun e => P (lev k) ⬝ᵥ cross e) = …
      rw [dotProduct_add, m hj μ (2 * α (lev i) * T) (8 * α (lev i)) (fun e => μ ⬝ᵥ fun y => side e y ^ 2) fun e => by rw [k1]; /-> e : X × X  ⊢ 2 * α (lev i) * ((4 * μ ⬝ᵥ fun y => side e y ^ 2) + μ e.1 * T + μ e.2 * T) = 2 * α (lev i) * T * (μ e.1 + μ e.2) + 8 * α (lev i) * μ ⬝ᵥ fun y => side e y ^ 2 -/ ring,
        dotProduct_smul, smul_eq_mul]
      --> ⊢ ((2 * (2 * α (lev i) * T) * μ ⬝ᵥ μ + 8 * α (lev i) * P (lev i) ⬝ᵥ fun e => μ ⬝ᵥ fun y => side e y ^ 2) + (if lev k = lev i then -t else 0) * P (lev i) ⬝ᵥ fun e => P (lev k) ⬝ᵥ cross e) = …
      split_ifs with h <;> simp only [a, x, h, q, dotProduct.eq_1 μ μ, ← sq] <;> ring
    have : (μ ⬝ᵥ fun x => mid (lev i) - Lam c lam x / N) = mid (lev i) - μ ⬝ᵥ Lam c lam / N := by
      simp [dotProduct, mul_sub, ← sum_mul, μ, hc.sum_M, sum_div, mul_div_assoc]
    rw [m hj (fun x => mid (lev i) - Lam c lam x / N) (1 / 2) (-(c.m (lev i + 1) - c.m (lev i)) / (4 * cnt (lev i))) (vario c (lev i))
      fun e => by ring, this, compl_singleton, sum_erase_eq_sub (mem_univ _)]
    have : 0 < cnt (lev i) := by linarith
    rw [k2]
    simp [k2, G, ← sum_filter, h1 _ hj, -mul_ite]
    rw [← hx]; field_simp; ring
  have each j (hj : j ∈ range c.k) : 1 / 2 * ((c.m (j + 1) - c.m j) * ((tau (HR.diag μ) - tau (c.P lam j)) / 2 -
      (pair (HR.diag μ) (c.A j) - pair (c.P lam j) (c.A j)))) + T * q / 8 * (c.m (j + 1) - c.m j) ≤ ∑ i with lev i = j, G j := by
    rw [mem_range] at hj
    --> hj : j < c.k
    have e := m hj (fun x => c.A j x x) 1 (-2) (c.A j).uncurry (F := vario c j) fun e => by
      --> e : X × X  ⊢ vario c j e = 1 * (c.A j e.1 e.1 + c.A j e.2 e.2) + -2 * Function.uncurry (c.A j) e
      simp only [vario, Casc.A, cov, Function.uncurry, mul_sum, ← sum_add_distrib]; congr! 2; /-> a✝¹ : x✝¹ ∈ range (j + 1);  x✝ : ι;  a✝ : x✝ ∈ univ  ⊢ (c.ψ x✝¹ x✝ e.1 - c.ψ x✝¹ x✝ e.2) ^ 2 = 1 * (c.ψ x✝¹ x✝ e.1 * c.ψ x✝¹ x✝ e.1 + c.ψ x✝¹ x✝ e.2 * c.ψ x✝¹ x✝ e.2) + -2 * (c.ψ x✝¹ x✝ e.1 * c.ψ x✝¹ x✝ e.2) -/ ring
    --> e : P j ⬝ᵥ vario c j = (2 * 1 * μ ⬝ᵥ fun x => c.A j x x) + -2 * P j ⬝ᵥ Function.uncurry (c.A j)
    have pμ x : 0 < μ x := hc.M_pos ..
    have pa : 0 ≤ a j := sum_nonneg fun e _ => mul_nonneg (hc.P_pos hj ..).le (sum_nonneg fun y _ => mul_nonneg (pμ y).le (sq_nonneg _))
    have := one_pos.trans (h2 j hj)
    --> this : 0 < cnt j
    rw [tau_gap (c.P_symm lam) (hc.sum_P hj lam), sum_const, nsmul_eq_mul, h1 j hj,
      show pair (HR.diag μ) (c.A j) - pair (c.P lam j) (c.A j) = P j ⬝ᵥ vario c j / 2 by
        rw [e]; simp [pair, HR.diag, dotProduct, Fintype.sum_prod_type, P]; /-> ⊢ ∑ x, μ x * c.A j x x - ∑ x, ∑ y, c.P lam j x y * c.A j x y = (2 * ∑ x, μ x * c.A j x x + -(2 * ∑ x, ∑ y, c.P lam j x y * c.A j x y)) / 2 -/ ring]
    --> ⊢ 1 / 2 * ((c.m (j + 1) - c.m j) * (((Function.uncurry (c.P lam j) ⬝ᵥ fun c_1 => c.M 0 lam ⬝ᵥ fun y => side c_1 y ^ 2) - (Function.uncurry (c.P lam j) ⬝ᵥ fun c_1 => Function.uncurry (c.P lam j) ⬝ᵥ cross c_1) / 4) / 2 - P j ⬝ᵥ vario c j / 2)) + T * q / 8 * (c.m (j + 1) - c.m j) ≤ cnt j * G j
    change _ * (_ * ((a j - x j / 4) / 2 - _)) + _ ≤ _ * (_ - _)
    --> ⊢ 1 / 2 * ((c.m (j + 1) - c.m j) * ((a j - x j / 4) / 2 - P j ⬝ᵥ vario c j / 2)) + T * q / 8 * (c.m (j + 1) - c.m j) ≤ cnt j * (α j * (↑N - 1) * (8 * a j + 4 * T * q) - (c.m (j + 1) - c.m j) / cnt j * (x j / 16 + P j ⬝ᵥ vario c j / 4))
    field_simp
    --> ⊢ (c.m (j + 1) - c.m j) * ((a j * 4 - x j - 4 * P j ⬝ᵥ vario c j) * 8 + 2 ^ 2 * 4 * T * q) * 16 ≤ 2 ^ 2 * 8 * (4 * cnt j * α j * (↑N - 1) * (a j * 8 + 4 * T * q) * 16 - (c.m (j + 1) - c.m j) * (x j * 4 + P j ⬝ᵥ vario c j * 16))
    linarith [mul_le_mul_of_nonneg_left (h3 j hj) (show 0 ≤ 8 * a j + 4 * T * q by positivity)]
  have s := sum_le_sum each
  --> s : ∑ i ∈ range c.k, (1 / 2 * ((c.m (i + 1) - c.m i) * ((tau (HR.diag μ) - tau (c.P lam i)) / 2 - (pair (HR.diag μ) (c.A i) - pair (c.P lam i) (c.A i)))) + T * q / 8 * (c.m (i + 1) - c.m i)) ≤ ∑ i ∈ range c.k, ∑ i_1 with lev i_1 = i, G i
  rw [sum_fiberwise_of_maps_to' (by simpa using hl), sum_add_distrib, ← mul_sum, ← mul_sum, sum_range_sub, h0] at s
  --> s : 1 / 2 * ∑ i ∈ range c.k, (c.m (i + 1) - c.m i) * … + T * q / 8 * (c.m c.k - 0) ≤ ∑ i, G (lev i)
  have e : μ ⬝ᵥ Lam c lam = ∑ x, μ x * lam x + (∑ l ∈ range c.k, c.m l * pair (HR.diag μ) (cov (c.ψ l))) / 2 := by
    simp [dotProduct, Lam, mul_add, sum_add_distrib, pair, HR.diag, ← mul_div_assoc, ← sum_div, mul_sum, mul_left_comm, sum_comm (s := range _)]
  rw [ev, Casc.hopf, sum_sub_distrib, Fin.sum_const, nsmul_eq_mul, mul_div_cancel₀ _ (by positivity), e]
  linarith [mul_le_mul_of_nonneg_left hb (show 0 ≤ q by positivity)]

#yield
end Th

end
end

section -- Th.Spl



/-! `vario` and `Lam` of the spline model, as subdivisions of the squared distances between rows. -/

noncomputable section
namespace Th
open Finset HR Up Up.Data

variable (D : Data)

def size (l : ℕ) : ℕ := 2 ^ (D.k - max l 1)

def par (l j e : ℕ) : ℕ := if l = 0 then j else j / 2 + e

/-- The coefficients that position `p` depends on. -/
def Cone (l p i : ℕ) : Prop := p / size D l ≤ i ∧ i ≤ p / size D l + 2 ∧ i < D.n l

def knot (l i : ℕ) : ℕ := min (2 * i - 1) (2 * D.n l - 4)

def gap (l a b : ℕ) : ℝ := ∑ z : Fin D.dim, (D.ψ l a z - D.ψ l b z) ^ 2

variable {D} {l j : ℕ}

theorem sub_eq (x : ℕ → ℝ) : D.sub l x = fun j => D.wt l j / 4 * x (par l j 0) + (1 - D.wt l j / 4) * x (par l j 1) := by
  funext j; unfold sub par; /-> j : ℕ  ⊢ (if l = 0 then x j else (↑(D.wt l j) * x (j / 2) + (4 - ↑(D.wt l j)) * x (j / 2 + 1)) / 4) = ↑(D.wt l j) / 4 * x (if l = 0 then j else j / 2 + 0) + (1 - ↑(D.wt l j) / 4) * x (if l = 0 then j else j / 2 + 1) -/ split_ifs <;> ring_nf

#yield
theorem par_lt (h : j < D.n (l + 1)) {e} (he : e ≤ 1) : par l j e < D.n l := by
  unfold par; split_ifs with k
  --> k : l = 0  ⊢ j < D.n l
  · subst k; /-> h : j < D.n (0 + 1)  ⊢ j < D.n 0 -/ exact h
  --> k : ¬l = 0  ⊢ j / 2 + e < D.n l
  · have := D.n_succ (Nat.pos_of_ne_zero k); /-> this : D.n (l + 1) + 2 = 2 * D.n l -/ omega

#yield
theorem size_pos : 0 < size D l := Nat.two_pow_pos _

#yield
theorem size_last : size D D.k = 1 := by simp [size]

#yield
theorem size_succ (h0 : l ≠ 0) (h : l < D.k) : size D l = size D (l + 1) * 2 := by
  rw [size, size, ← pow_succ]; congr 1; /-> ⊢ D.k - max l 1 = D.k - max (l + 1) 1 + 1 -/ omega

#yield
theorem up_sub (x y : ℕ → ℝ) (p) : D.up l (fun i => x i - y i) p = D.up l x p - D.up l y p := by
  simp [eq_sub_iff_add_eq, ← up_add]

#yield
theorem up_mul' (a : ℝ) (x : ℕ → ℝ) (p) : D.up l (fun i => x i * a) p = D.up l x p * a := by simp only [mul_comm _ a, up_mul]

#yield
theorem up_div (a : ℝ) (x : ℕ → ℝ) (p) : D.up l (fun i => x i / a) p = D.up l x p / a := up_mul' ..

#yield
theorem up_le (h : l ≤ D.k) (p : Fin (D.n D.k)) {x y : ℕ → ℝ} (H : ∀ i, Cone D l p i → x i ≤ y i) : D.up l x p ≤ D.up l y p := by
  induction h using Nat.decreasingInduction generalizing x y with
  --> H : ∀ (i : ℕ), Cone D D.k (↑p) i → x i ≤ y i  ⊢ D.up D.k x ↑p ≤ D.up D.k y ↑p
  | self => simpa [up_ge] using H p (by simp [Cone, size_last])
  | of_succ l h ih =>
    --> h : l < D.k
    --> ih : ∀ {x y : ℕ → ℝ}, (∀ (i : ℕ), Cone D (l + 1) (↑p) i → x i ≤ y i) → D.up (l + 1) x ↑p ≤ D.up (l + 1) y ↑p
    simp only [up_lt h, sub_eq]
    --> ⊢ D.up (l + 1) (fun j => ↑(D.wt l j) / 4 * x (par l j 0) + (1 - ↑(D.wt l j) / 4) * x (par l j 1)) ↑p ≤ D.up (l + 1) (fun j => ↑(D.wt l j) / 4 * y (par l j 0) + (1 - ↑(D.wt l j) / 4) * y (par l j 1)) ↑p
    refine ih fun i ⟨a, b, c⟩ => ?_
    --> i : ℕ;  x✝ : Cone D (l + 1) (↑p) i;  a : ↑p / size D (l + 1) ≤ i;  b : i ≤ ↑p / size D (l + 1) + 2
    --> c : i < D.n (l + 1)
    --> ⊢ ↑(D.wt l i) / 4 * x (par l i 0) + (1 - ↑(D.wt l i) / 4) * x (par l i 1) ≤ ↑(D.wt l i) / 4 * y (par l i 0) + (1 - ↑(D.wt l i) / 4) * y (par l i 1)
    have k e (he : e ≤ 1) := H (par l i e) (by
      --> e : ℕ;  he : e ≤ 1  ⊢ Cone D l (↑p) (par l i e)
      refine and_assoc.1 ⟨?_, par_lt c he⟩
      --> ⊢ ↑p / size D l ≤ par l i e ∧ par l i e ≤ ↑p / size D l + 2
      unfold par; split_ifs with k
      --> k : l = 0  ⊢ ↑p / size D l ≤ i ∧ i ≤ ↑p / size D l + 2
      · subst k; /-> h : 0 < D.k;  ih : ∀ {x y : ℕ → ℝ}, (∀ (i : ℕ), Cone D (0 + 1) (↑p) i → x i ≤ y i) → D.up (0 + 1) x ↑p ≤ D.up (0 + 1) y ↑p;  H : ∀ (i : ℕ), Cone D 0 (↑p) i → x i ≤ y i;  x✝ : Cone D (0 + 1) (↑p) i;  a : ↑p / size D (0 + 1) ≤ i;  b : i ≤ ↑p / size D (0 + 1) + 2;  c : i < D.n (0 + 1)  ⊢ ↑p / size D 0 ≤ i ∧ i ≤ ↑p / size D 0 + 2 -/ exact ⟨a, b⟩
      --> k : ¬l = 0  ⊢ ↑p / size D l ≤ i / 2 + e ∧ i / 2 + e ≤ ↑p / size D l + 2
      · rw [size_succ k h, ← Nat.div_div_eq_div_mul]; /-> ⊢ ↑p / size D (l + 1) / 2 ≤ i / 2 + e ∧ i / 2 + e ≤ ↑p / size D (l + 1) / 2 + 2 -/ omega)
    --> k : ∀ e ≤ 1, x (par l i e) ≤ y (par l i e)
    have : (0 : ℝ) ≤ 1 - D.wt l i / 4 := by grw [wt_le]; /-> ⊢ 0 ≤ 1 - ↑4 / 4 -/ simp
    grw [k 0 zero_le_one, k 1 le_rfl]

#yield
theorem up2_le (h : l ≤ D.k) (p q : Fin (D.n D.k)) (V W : ℕ → ℕ → ℝ) (H : ∀ a b, Cone D l p a → Cone D l q b → V a b ≤ W a b) :
    up2 D l V p q ≤ up2 D l W p q := up_le h p fun a ha => up_le h q fun b hb => H a b ha hb

#yield
theorem up2_lt (h : l < D.k) (W p q) : up2 D l W p q = up2 D (l + 1) (fun a b => D.sub l (fun a => D.sub l (W a) b) a) p q := by
  rw [up2, up2, up_lt h]
  --> ⊢ D.up (l + 1) (D.sub l fun a => D.up l (fun b => W a b) q) p = D.up (l + 1) (fun a => D.up (l + 1) (fun b => …) q) p
  congr 1; funext a
  --> a : ℕ  ⊢ D.sub l (fun a => D.up l (fun b => W a b) q) a = …
  simp only [sub_eq fun a => D.sub l (W a) _, sub_eq fun a => D.up _ _ q, up_add, up_mul, up_lt h]

#yield
theorem up_knot (hK : 0 < D.K) (h : l ≤ D.k) (p : Fin (D.n D.k)) (s t : ℝ) (ht : 0 ≤ t) :
    D.up l (fun i => s * knot D l i + t * (knot D l i ^ 2 - 1)) p ≤ s / size D l * knot D D.k p + t / size D l ^ 2 * (knot D D.k p ^ 2 - 1) := by
  induction h using Nat.decreasingInduction generalizing s t with
  --> ⊢ D.up D.k (fun i => s * ↑(knot D D.k i) + t * (↑(knot D D.k i) ^ 2 - 1)) ↑p ≤ s / ↑(size D D.k) * ↑(knot D D.k ↑p) + t / ↑(size D D.k) ^ 2 * (↑(knot D D.k ↑p) ^ 2 - 1)
  | self => simp [up_ge, size_last]
  | of_succ l h ih =>
    --> h : l < D.k
    --> ih : ∀ (s t : ℝ), 0 ≤ t → D.up (l + 1) (fun i => s * ↑(knot D (l + 1) i) + t * (↑(knot D (l + 1) i) ^ 2 - 1)) ↑p ≤ s / ↑(size D (l + 1)) * ↑(knot D D.k ↑p) + t / ↑(size D (l + 1)) ^ 2 * (↑(knot D D.k ↑p) ^ 2 - 1)
    rw [up_lt h]
    --> ⊢ D.up (l + 1) (D.sub l fun i => …) ↑p ≤ …
    obtain rfl | k := eq_or_ne l 0
    --> h : 0 < D.k
    --> ih : ∀ (s t : ℝ), 0 ≤ t → D.up (0 + 1) (fun i => s * ↑(knot D (0 + 1) i) + t * (↑(knot D (0 + 1) i) ^ 2 - 1)) ↑p ≤ s / ↑(size D (0 + 1)) * ↑(knot D D.k ↑p) + t / ↑(size D (0 + 1)) ^ 2 * (↑(knot D D.k ↑p) ^ 2 - 1)
    --> ⊢ D.up (0 + 1) (D.sub 0 fun i => s * ↑(knot D 0 i) + t * (↑(knot D 0 i) ^ 2 - 1)) ↑p ≤ s / ↑(size D 0) * ↑(knot D D.k ↑p) + t / ↑(size D 0) ^ 2 * (↑(knot D D.k ↑p) ^ 2 - 1)
    · exact ih s t ht
    --> k : l ≠ 0
    refine (up_le h p fun i ⟨_, _, c⟩ => ?_).trans ((ih (s / 2) (t / 4) (by positivity)).trans_eq (by rw [size_succ k h]; push_cast; /-> ⊢ s / 2 / ↑(size D (l + 1)) * ↑(knot D D.k ↑p) + t / 4 / ↑(size D (l + 1)) ^ 2 * (↑(knot D D.k ↑p) ^ 2 - 1) = s / (↑(size D (l + 1)) * 2) * ↑(knot D D.k ↑p) + t / (↑(size D (l + 1)) * 2) ^ 2 * (↑(knot D D.k ↑p) ^ 2 - 1) -/ ring))
    --> i : ℕ;  x✝ : Cone D l.succ (↑p) i;  left✝¹ : ↑p / size D l.succ ≤ i
    --> left✝ : i ≤ ↑p / size D l.succ + 2;  c : i < D.n l.succ
    --> ⊢ D.sub l (fun i => …) i ≤ s / 2 * ↑(knot D (l + 1) i) + t / 4 * (↑(knot D (l + 1) i) ^ 2 - 1)
    have := D.n_succ (Nat.pos_of_ne_zero k)
    --> this : D.n (l + 1) + 2 = 2 * D.n l
    have : 2 < D.n l := by simp [hK]
    obtain ⟨e, w, a, b, c, d⟩ : ∃ e w, knot D l (i / 2 + 1) = knot D l (i / 2) + e ∧ D.wt l i = w ∧
        2 * knot D (l + 1) i + w * e = 4 * (knot D l (i / 2) + e) ∧ 4 * w * e ^ 2 ≤ 12 + (w * e) ^ 2 := by
      unfold knot wt
      --> ⊢ ∃ e w, min (2 * (i / 2 + 1) - 1) (2 * D.n l - 4) = min (2 * (i / 2) - 1) (2 * D.n l - 4) + e ∧ ((3 + if i < 2 then 1 else 0) - 2 * (i % 2) - if i / 2 + 2 = D.n l then 1 else 0) = w ∧ 2 * min (2 * i - 1) (2 * D.n (l + 1) - 4) + w * e = 4 * (min (2 * (i / 2) - 1) (2 * D.n l - 4) + e) ∧ 4 * w * e ^ 2 ≤ 12 + (w * e) ^ 2
      split_ifs <;> [use 1, 4 - 2 * (i % 2); use 1, 4 - 2 * (i % 2); use 1, 2 - 2 * (i % 2); use 2, 3 - 2 * (i % 2)] <;>
        rcases i.mod_two_eq_zero_or_one with m | m <;> simp only [m, Nat.succ_eq_add_one] at c ⊢ <;> and_intros <;> first | trivial | omega
    rify at c d
    --> c : 2 * ↑(knot D (l + 1) i) + ↑w * ↑e = 4 * (↑(knot D l (i / 2)) + ↑e)
    --> d : 4 * ↑w * ↑e ^ 2 ≤ 12 + (↑w * ↑e) ^ 2
    rw [sub, if_neg k, a, b, show (knot D (l + 1) i : ℝ) = 2 * knot D l (i / 2) + (2 - w / 2) * e by linarith]
    --> ⊢ (↑w * (s * ↑(knot D l (i / 2)) + t * (↑(knot D l (i / 2)) ^ 2 - 1)) + (4 - ↑w) * (s * ↑(knot D l (i / 2) + e) + t * (↑(knot D l (i / 2) + e) ^ 2 - 1))) / 4 ≤ s / 2 * (2 * ↑(knot D l (i / 2)) + (2 - ↑w / 2) * ↑e) + t / 4 * ((2 * ↑(knot D l (i / 2)) + (2 - ↑w / 2) * ↑e) ^ 2 - 1)
    push_cast
    --> ⊢ (… + (4 - ↑w) * (s * (↑(knot D l (i / 2)) + ↑e) + t * ((↑(knot D l (i / 2)) + ↑e) ^ 2 - 1))) / 4 ≤ …
    linear_combination t / 16 * d

#yield
theorem knot_mean (hK : 0 < D.K) (h : l ≤ D.k) (p : Fin (D.n D.k)) : D.up l (fun i => knot D l i) p = knot D D.k p / size D l := by
  have k s := up_knot hK h p s 0 le_rfl
  --> k : ∀ (s : ℝ), D.up l (fun i => s * ↑(knot D l i) + 0 * (↑(knot D l i) ^ 2 - 1)) ↑p ≤ s / ↑(size D l) * ↑(knot D D.k ↑p) + 0 / ↑(size D l) ^ 2 * (↑(knot D D.k ↑p) ^ 2 - 1)
  up_simp at k
  --> k : ∀ (s : ℝ), s * D.up l (fun i => ↑(knot D l i)) ↑p + 0 * (D.up l (fun i => ↑(knot D l i) ^ 2) ↑p - 1) ≤ …
  exact le_antisymm (by linear_combination k 1) (by linear_combination k (-1))

#yield
theorem knot_near {i} (h : i < D.n l) : (knot D l i : ℝ) ≤ 2 * i ∧ (2 * i - 2 : ℝ) ≤ knot D l i := by
  rw [sub_le_iff_le_add]; norm_cast; unfold knot; /-> ⊢ min (2 * i - 1) (2 * D.n l - 4) ≤ 2 * i ∧ 2 * i ≤ min (2 * i - 1) (2 * D.n l - 4) + 2 -/ omega

#yield
theorem knot_diff (hK : 0 < D.K) (h : l ≤ D.k) (p q : Fin (D.n D.k)) :
    2 * (((q : ℕ) - (p : ℕ) - 1) / size D l) ≤ D.up l (fun i => knot D l i) q - D.up l (fun i => knot D l i) p := by
  grw [knot_mean hK h, knot_mean hK h, (knot_near p.2).1, ← (knot_near q.2).2]; apply le_of_eq; /-> ⊢ 2 * ((↑↑q - ↑↑p - 1) / ↑(size D l)) = (2 * ↑↑q - 2) / ↑(size D l) - 2 * ↑↑p / ↑(size D l) -/ ring

#yield
/-- A linear bound passes from coefficients to positions. -/
theorem le_rel (hK : 0 < D.K) (h : l ≤ D.k) (p q : Fin (D.n D.k)) {W} {c e J : ℕ}
    (h1 : ∀ a b, Cone D l p a → Cone D l q b → 2 * (c * (knot D l b - knot D l a) - e) ≤ rel W a b)
    (h2 : ∀ p a b, Cone D l p a → Cone D l p b → rel W a b ≤ 2 * J * (knot D l b - knot D l a) ^ 2) :
    4 * (c * (((q : ℕ) - (p : ℕ) - 1) / size D l) - J) - 2 * e ≤ rel (up2 D l W) p q := by
  have a := up2_le h p q _ _ h1
  --> a : up2 D l (fun a b => 2 * (↑c * (↑(knot D l b) - ↑(knot D l a)) - ↑e)) ↑p ↑q ≤ up2 D l (rel W) ↑p ↑q
  have b p := up2_le h p p _ _ (h2 p)
  --> b : ∀ (p : Fin (D.n D.k)), up2 D l (rel W) ↑p ↑p ≤ up2 D l (fun a b => 2 * ↑J * (↑(knot D l b) - ↑(knot D l a)) ^ 2) ↑p ↑p
  have k p := up_knot hK h p 0 1 zero_le_one
  --> k : ∀ (p : Fin (D.n D.k)), D.up l (fun i => 0 * ↑(knot D l i) + 1 * (↑(knot D l i) ^ 2 - 1)) ↑p ≤ 0 / ↑(size D l) * ↑(knot D D.k ↑p) + 1 / ↑(size D l) ^ 2 * (↑(knot D D.k ↑p) ^ 2 - 1)
  have d := knot_diff hK h p q
  --> d : 2 * ((↑↑q - ↑↑p - 1) / ↑(size D l)) ≤ D.up l (fun i => ↑(knot D l i)) ↑q - D.up l (fun i => ↑(knot D l i)) ↑p
  up_simp at a b k ⊢
  --> a : 2 * (↑c * (D.up l (fun i => ↑(knot D l i)) ↑q - D.up l (fun i => ↑(knot D l i)) ↑p) - ↑e) ≤ 2 * D.up l (fun i => D.up l (W i) ↑q) ↑p - (D.up l (fun i => W i i) ↑p + D.up l (fun i => W i i) ↑q)
  --> b : ∀ (p : Fin (D.n D.k)), 2 * D.up l (fun i => D.up l (W i) ↑p) ↑p - (D.up l (fun i => W i i) ↑p + D.up l (fun i => W i i) ↑p) ≤ 2 * ↑J * (D.up l (fun i => ↑(knot D l i) ^ 2) ↑p - 2 * D.up l (fun i => ↑(knot D l i)) ↑p * D.up l (fun i => ↑(knot D l i)) ↑p + D.up l (fun i => ↑(knot D l i) ^ 2) ↑p)
  --> k : ∀ (p : Fin (D.n D.k)), 0 * D.up l (fun i => ↑(knot D l i)) ↑p + 1 * (D.up l (fun i => ↑(knot D l i) ^ 2) ↑p - 1) ≤ …
  --> ⊢ … ≤ 2 * D.up l (fun a => D.up l (fun b => W a b) ↑q) ↑p - (D.up l (fun a => D.up l (fun b => W a b) ↑p) ↑p + D.up l (fun a => D.up l (fun b => W a b) ↑q) ↑q)
  simp only [knot_mean hK h] at a b d
  --> a : 2 * (↑c * (↑(knot D D.k ↑q) / ↑(size D l) - ↑(knot D D.k ↑p) / ↑(size D l)) - ↑e) ≤ …
  --> b : ∀ (p : Fin (D.n D.k)), … ≤ 2 * ↑J * (… - 2 * (↑(knot D D.k ↑p) / ↑(size D l)) * (↑(knot D D.k ↑p) / ↑(size D l)) + …)
  --> d : 2 * ((↑↑q - ↑↑p - 1) / ↑(size D l)) ≤ ↑(knot D D.k ↑q) / ↑(size D l) - ↑(knot D D.k ↑p) / ↑(size D l)
  linear_combination a + (b p + b q) / 2 + 2 * J * (k p + k q) + 2 * c * d + 4 * J * sq_nonneg (size D l : ℝ)⁻¹

#yield
theorem rel_gap (p q : Fin (D.n D.k)) : ∑ z, (D.casc.ψ l z p - D.casc.ψ l z q) ^ 2 = rel (up2 D l (gap D l)) p q / (2 * D.u l ^ 2) := by
  unfold gap; up_simp
  simp only [casc_ψ, mul_sum, ← sum_add_distrib, ← sum_sub_distrib, sum_div]; congr! 1; /-> x✝ : Fin D.dim;  a✝ : x✝ ∈ univ  ⊢ (long) -/ ring

#yield
theorem slope_le (hD : D.Valid) (h : l ≤ D.k) (p q : Fin (D.n D.k)) :
    (D.slope l / (D.sc l * D.u l) * max (((q : ℕ) - (p : ℕ) - 1 : ℝ) / size D l - 1) 0) ^ 2 ≤ ∑ z, (D.casc.ψ l z p - D.casc.ψ l z q) ^ 2 := by
  have a := up_le h q fun i c => (knot_near c.2.2).1
  --> a : D.up l (fun i => ↑(knot D l i)) ↑q ≤ D.up l (fun i => 2 * ↑i) ↑q
  have b := up_le h p fun i c => (knot_near c.2.2).2
  --> b : D.up l (fun i => 2 * ↑i - 2) ↑p ≤ D.up l (fun i => ↑(knot D l i)) ↑p
  have d := knot_diff hD.K h p q
  --> d : 2 * ((↑↑q - ↑↑p - 1) / ↑(size D l)) ≤ D.up l (fun i => ↑(knot D l i)) ↑q - D.up l (fun i => ↑(knot D l i)) ↑p
  up_simp at a b
  --> a : D.up l (fun i => ↑(knot D l i)) ↑q ≤ 2 * D.up l Nat.cast ↑q
  --> b : 2 * D.up l Nat.cast ↑p - 2 ≤ D.up l (fun i => ↑(knot D l i)) ↑p
  grw [← single_le_sum (fun _ _ => sq_nonneg _) (mem_univ ⟨0, by simp [dim]⟩), mul_pow,
    max_le (le_abs.2 (.inr (by linarith))) (abs_nonneg (D.up l (fun i => i) p - D.up l (fun i => i) q)), sq_abs]
  --> ⊢ (↑(D.slope l) / (↑(D.sc l) * D.u l)) ^ 2 * (D.up l (fun i => ↑i) ↑p - D.up l (fun i => ↑i) ↑q) ^ 2 ≤ (D.casc.ψ l ⟨0, ⋯⟩ p - D.casc.ψ l ⟨0, ⋯⟩ q) ^ 2
  apply le_of_eq; simp [ψ, up_div, up_mul]; /-> ⊢ … = (↑(D.slope l) * D.up l Nat.cast ↑p / ↑(D.sc l) / D.u l - ↑(D.slope l) * D.up l Nat.cast ↑q / ↑(D.sc l) / D.u l) ^ 2 -/ ring

#yield
theorem dot_eq (h : l < D.k) {a b s} (hb : b < D.n l) (ab : a ≤ b) (hs : s = min (D.off l b - D.off l a) (D.w l)) :
    ∑ z : Fin D.dim, D.ψ l a z * D.ψ l b z =
      (D.slope l ^ 2 * a * b + ∑ t ∈ range (D.w l - s), (D.tap l (D.cls l a) (s + t) * D.tap l (D.cls l b) t : ℝ)) / D.sc l ^ 2 := by
  have : D.n l + D.w l ≤ D.dim := add_le_add (by unfold n; gcongr; simp) (single_le_sum (by simp) (mem_range.2 h))
  have : D.off l a ≤ D.off l b ∧ D.off l b ≤ b := by unfold off; /-> ⊢ min (a - D.lag l) (D.top l) ≤ min (b - D.lag l) (D.top l) ∧ min (b - D.lag l) (D.top l) ≤ b -/ omega
  rw [← sum_range fun z => D.ψ l a z * D.ψ l b z]
  --> ⊢ ∑ i ∈ range D.dim, D.ψ l a i * D.ψ l b i = …
  simp only [ψ, div_mul_div_comm, ← sum_div, ← sq]
  --> ⊢ (∑ i ∈ range D.dim, ↑(if i = 0 then ↑(D.slope l) * ↑a else if D.off l a < i ∧ i ≤ D.off l a + D.w l then D.tap l (D.cls l a) (i - 1 - D.off l a) else 0) * ↑(if i = 0 then ↑(D.slope l) * ↑b else if D.off l b < i ∧ i ≤ D.off l b + D.w l then D.tap l (D.cls l b) (i - 1 - D.off l b) else 0)) / ↑(D.sc l) ^ 2 = …
  rw [← add_sum_erase _ _ (a := 0) (by grind)]
  congr 2
  --> ⊢ ↑(if 0 = 0 then ↑(D.slope l) * ↑a else if D.off l a < 0 ∧ 0 ≤ D.off l a + D.w l then D.tap l (D.cls l a) (0 - 1 - D.off l a) else 0) * ↑(if 0 = 0 then ↑(D.slope l) * ↑b else if D.off l b < 0 ∧ 0 ≤ D.off l b + D.w l then D.tap l (D.cls l b) (0 - 1 - D.off l b) else 0) = ↑(D.slope l) ^ 2 * ↑a * ↑b
  · simp; /-> ⊢ ↑(D.slope l) * ↑a * (↑(D.slope l) * ↑b) = ↑(D.slope l) ^ 2 * ↑a * ↑b -/ ring
  --> ⊢ ∑ x ∈ (range D.dim).erase 0, ↑(if x = 0 then ↑(D.slope l) * ↑a else if D.off l a < x ∧ x ≤ D.off l a + D.w l then D.tap l (D.cls l a) (x - 1 - D.off l a) else 0) * ↑(if x = 0 then ↑(D.slope l) * ↑b else if D.off l b < x ∧ x ≤ D.off l b + D.w l then D.tap l (D.cls l b) (x - 1 - D.off l b) else 0) = …
  refine (sum_of_injOn (· + 1 + D.off l b) (by simp [Set.InjOn]) (by intro t; grind) (fun z m n => ?_) fun t m => ?_).symm
  --> z : ℕ;  m : z ∈ (range D.dim).erase 0;  n : z ∉ (fun x => x + 1 + D.off l b) '' ↑(range (D.w l - s))
  --> ⊢ ↑(if z = 0 then ↑(D.slope l) * ↑a else if D.off l a < z ∧ z ≤ D.off l a + D.w l then D.tap l (D.cls l a) (z - 1 - D.off l a) else 0) * ↑(if z = 0 then ↑(D.slope l) * ↑b else if D.off l b < z ∧ z ≤ D.off l b + D.w l then D.tap l (D.cls l b) (z - 1 - D.off l b) else 0) = 0
  · simp only [ne_of_mem_erase m, if_false]
    --> ⊢ ↑(if … then … else 0) * ↑(if … then … else 0) = 0
    split_ifs
    --> h✝¹ : D.off l a < z ∧ z ≤ D.off l a + D.w l;  h✝ : D.off l b < z ∧ z ≤ D.off l b + D.w l
    --> ⊢ ↑(D.tap l (D.cls l a) (z - 1 - D.off l a)) * ↑(D.tap l (D.cls l b) (z - 1 - D.off l b)) = 0
    exacts [(n ⟨z - 1 - D.off l b, mem_range.2 (by omega), by dsimp only; omega⟩).elim, by simp, by simp, by simp]
  --> t : ℕ;  m : t ∈ range (D.w l - s)
  --> ⊢ … = ↑(if t + 1 + D.off l b = 0 then ↑(D.slope l) * ↑a else if D.off l a < t + 1 + D.off l b ∧ t + 1 + D.off l b ≤ D.off l a + D.w l then D.tap l (D.cls l a) (t + 1 + D.off l b - 1 - D.off l a) else 0) * ↑(if t + 1 + D.off l b = 0 then ↑(D.slope l) * ↑b else if D.off l b < t + 1 + D.off l b ∧ t + 1 + D.off l b ≤ D.off l b + D.w l then D.tap l (D.cls l b) (t + 1 + D.off l b - 1 - D.off l b) else 0)
  · rw [mem_range] at m
    --> m : t < D.w l - s
    simp (disch := omega) only [if_pos, if_neg]
    --> ⊢ … = ↑(D.tap l (D.cls l a) (t + 1 + D.off l b - 1 - D.off l a)) * ↑(D.tap l (D.cls l b) (t + 1 + D.off l b - 1 - D.off l b))
    congr 3 <;> omega

#yield
theorem neg_Lam (hD : D.Valid) (p) : -Lam D.casc D.lam p = ∑ l ∈ range D.k, ((if l = 0 then
    D.up 0 (fun a => ∑ z : Fin D.dim, D.ψ 0 a z * D.ψ 0 a z) p / 2 else up2 D l (gap D l) p p / 4) / D.u l - D.up (l + 1) (D.d l) p / D.u (l + 1)) := by
  rw [Lam, casc_k, lam, drift, ← range_eq_Ico, sum_div, ← sum_add_distrib, ← sum_neg_distrib]
  --> ⊢ ∑ x ∈ range D.k, -(D.up x (D.inc x 0) ↑p / D.u x + D.up (x + 1) (D.d x) ↑p / D.u (x + 1) + D.casc.m x * cov (D.casc.ψ x) p p / 2) = …
  refine sum_congr rfl fun l h => ?_
  --> l : ℕ;  h : l ∈ range D.k
  --> ⊢ -(D.up l (D.inc l 0) ↑p / D.u l + … + D.casc.m l * cov (D.casc.ψ l) p p / 2) = (if l = 0 then D.up 0 (fun a => ∑ z, D.ψ 0 a ↑z * D.ψ 0 a ↑z) ↑p / 2 else up2 D l (gap D l) ↑p ↑p / 4) / D.u l - D.up (l + 1) (D.d l) ↑p / D.u (l + 1)
  have := hD.u_pos (mem_range.1 h).le
  --> this : 0 < D.u l
  rw [show D.inc l 0 = fun a => (∑ z : Fin D.dim, D.ψ l a z ^ 2) / -2 by funext a; simp [inc, sum_div]; rw [← sum_neg_distrib]; congr! 1; ring, casc_m]
  --> ⊢ -(D.up l (fun a => (∑ z, D.ψ l a ↑z ^ 2) / -2) ↑p / D.u l + … + (if l = 0 then 0 else D.u l) * cov (D.casc.ψ l) p p / 2) = …
  split_ifs with k
  --> k : l = 0  ⊢ -(… + 0 * cov (D.casc.ψ l) p p / 2) = … / D.u l - …
  · simp only [k, up_div, sq]; /-> ⊢ -(D.up 0 (fun i => ∑ x, D.ψ 0 i ↑x * D.ψ 0 i ↑x) ↑p / -2 / D.u 0 + D.up (0 + 1) (D.d 0) ↑p / D.u (0 + 1) + 0 * cov (D.casc.ψ 0) p p / 2) = … / D.u 0 - D.up (0 + 1) (D.d 0) ↑p / D.u (0 + 1) -/ ring
  --> k : ¬l = 0  ⊢ -(… + D.u l * cov (D.casc.ψ l) p p / 2) = up2 D l (gap D l) ↑p ↑p / 4 / D.u l - …
  · unfold gap; up_simp
    --> ⊢ -((∑ a, D.up l (fun i => D.ψ l i ↑a ^ 2) ↑p) / -2 / D.u l + … + D.u l * cov (D.casc.ψ l) p p / 2) = (∑ x, (D.up l (fun i => D.ψ l i ↑x ^ 2) ↑p - 2 * D.up l (fun i => D.ψ l i ↑x) ↑p * D.up l (fun i => D.ψ l i ↑x) ↑p + D.up l (fun i => D.ψ l i ↑x ^ 2) ↑p)) / 4 / D.u l - …
    simp only [cov, casc_ψ, div_mul_div_comm, ← sum_div, sum_add_distrib, sum_sub_distrib, mul_assoc, ← mul_sum]
    --> ⊢ -(… + D.u l * ((∑ i, D.up l (fun x => D.ψ l x ↑i) ↑p * D.up l (fun x => D.ψ l x ↑i) ↑p) / (D.u l * D.u l)) / 2) = (∑ x, D.up l (fun i => D.ψ l i ↑x ^ 2) ↑p - 2 * ∑ i, D.up l (fun i_1 => D.ψ l i_1 ↑i) ↑p * D.up l (fun i_1 => D.ψ l i_1 ↑i) ↑p + ∑ x, D.up l (fun i => D.ψ l i ↑x ^ 2) ↑p) / 4 / D.u l - …
    field_simp; /-> ⊢ -((-… + 2 * D.u l * D.up (l + 1) (D.d l) ↑p / D.u (l + 1) + ∑ x, D.up l (fun x_1 => D.ψ l x_1 ↑x) ↑p ^ 2) * 4) = 2 * (… - 2 * ∑ x, D.up l (fun x_1 => D.ψ l x_1 ↑x) ↑p ^ 2 + ∑ x, D.up l (fun i => D.ψ l i ↑x ^ 2) ↑p - D.u l * D.up (l + 1) (D.d l) ↑p * 4 / D.u (l + 1)) -/ ring

#yield
end Th

end
end

section -- Th.Eval



/-! What the deterministic part of `th.src` says about `vario` and `Lam`. -/

noncomputable section
namespace Th
open Finset HR Up Up.Data Numerics
attribute [local irreducible] m_k

abbrev Pos := Fin (model.n model.k)

theorem chk {p : Prop} {_ : Decidable p} (h : (if p then 1 else 0) = 1) : p := by simpa using h

#yield
def acc (s j : ℕ) : ℕ → ℕ → ℕ → ℕ
  | 0, a, b => th_src s j 0 a b
  | l + 1, a, b => th_src s j (l + 1) a b + th_mix (th_wt l a)
    (th_mix (th_wt l b) (acc s j l (par l a 0) (par l b 0)) (acc s j l (par l a 0) (par l b 1)))
    (th_mix (th_wt l b) (acc s j l (par l a 1) (par l b 0)) (acc s j l (par l a 1) (par l b 1))) / 16

def gapN (l a b : ℕ) : ℕ :=
  th_VT l (th_cls l a) (th_cls l b) (min (th_off l b - th_off l a) (m_w l)) + m_slope l * (b - a) * (m_slope l * (b - a))

variable {s j l a b : ℕ}

theorem mix_cast (x y) : (th_mix (th_wt l a) x y : ℝ) = model.wt l a * x + (4 - model.wt l a) * y := by
  rw [th_mix, show th_wt l a = model.wt l a from rfl]; /-> ⊢ ↑(model.wt l a * x + (4 - model.wt l a) * y) = ↑(model.wt l a) * ↑x + (4 - ↑(model.wt l a)) * ↑y -/ simp [wt_le]

#yield
theorem src_comm : th_src s j l a b = th_src s j l b a := by unfold th_src th_pair; grind

#yield
theorem acc_comm : acc s j l a b = acc s j l b a := by
  induction l generalizing a b with
  --> ⊢ acc s j 0 a b = acc s j 0 b a
  | zero => exact src_comm
  | succ l ih =>
    --> ih : ∀ {a b : ℕ}, acc s j l a b = acc s j l b a  ⊢ acc s j (l + 1) a b = acc s j (l + 1) b a
    rw [acc, acc, src_comm]; congr 2; rify; simp only [mix_cast, @ih (par l a _)]; ring

#yield
theorem cls_lt (h : a < th_n l) : th_cls l a < th_nc l := by unfold th_nc th_cls; /-> ⊢ a - 2 * min ((a - m_bd l) / 2) ((th_n l - 2 * m_bd l - 2) / 2) < th_n l - 1 - 2 * min ((th_n l - 1 - m_bd l) / 2) ((th_n l - 2 * m_bd l - 2) / 2) + 1 -/ omega

#yield
theorem go_eq (hs : s = 0 ∨ m_k ≤ j + s) {p q} (hp : p < th_K) (hq : q < th_K) (t) (h0 : l ≠ 0) (e : l + t = m_k) (x : ℕ → ℕ → ℕ)
    (h : ∀ a b u v, u < 3 ∧ v < 3 ∧ a = p / th_M l + u ∧ b = q / th_M l + v → a < th_n l → b < th_n l → x u v = acc s j l a b) :
    th_go t s j p q (x 0 0) (x 0 1) (x 0 2) (x 1 0) (x 1 1) (x 1 2) (x 2 0) (x 2 1) (x 2 2) = acc s j m_k p q := by
  induction t generalizing l x with
  | zero =>
    --> e : l + 0 = m_k
    --> ⊢ th_go 0 s j p q (x 0 0) (x 0 1) (x 0 2) (x 1 0) (x 1 1) (x 1 2) (x 2 0) (x 2 1) (x 2 2) = acc s j m_k p q
    obtain rfl : l = m_k := e
    rw [th_go]; exact h p q 0 0 (by simp [th_M]) hp hq
  | succ t ih =>
    --> ih : ∀ {l : ℕ}, l ≠ 0 → l + t = m_k → ∀ (x : ℕ → ℕ → ℕ), (∀ (a b u v : ℕ), u < 3 ∧ v < 3 ∧ a = p / th_M l + u ∧ b = q / th_M l + v → a < th_n l → b < th_n l → x u v = acc s j l a b) → th_go t s j p q (x 0 0) (x 0 1) (x 0 2) (x 1 0) (x 1 1) (x 1 2) (x 2 0) (x 2 1) (x 2 2) = acc s j m_k p q
    --> e : l + (t + 1) = m_k
    --> ⊢ th_go (t + 1) s j p q (x 0 0) (x 0 1) (x 0 2) (x 1 0) (x 1 1) (x 1 2) (x 2 0) (x 2 1) (x 2 2) = acc s j m_k p q
    have step {a b u u' v v'} (k : u' < 3 ∧ v' < 3 ∧ u' = u + 1 ∧ v' = v + 1 ∧ a / 2 = p / th_M (l + 1) / 2 + u ∧ b / 2 = q / th_M (l + 1) / 2 + v)
        (ha : a < th_n (l + 1)) (hb : b < th_n (l + 1)) {a' b'} (ea : a' = a) (eb : b' = b) :
        (if j + s ≤ l then 0 else th_src s j (l + 1) a' b') + th_mix (th_wt l a') (th_mix (th_wt l b') (x u v) (x u v'))
          (th_mix (th_wt l b') (x u' v) (x u' v')) / 16 = acc s j (l + 1) a b := by
      rw [show th_M l = th_M (l + 1) * 2 from size_succ (D := model) h0 (show l < m_k by omega)] at h
      --> h : ∀ (a b u v : ℕ), u < 3 ∧ v < 3 ∧ a = p / (th_M (l + 1) * 2) + u ∧ b = q / (th_M (l + 1) * 2) + v → …
      simp only [← Nat.div_div_eq_div_mul] at h
      --> h : ∀ (a b u v : ℕ), u < 3 ∧ v < 3 ∧ a = p / th_M (l + 1) / 2 + u ∧ b = q / th_M (l + 1) / 2 + v → …
      have : th_n (l + 1) + 2 = 2 * th_n l := model.n_succ (by omega)
      simp only [acc, par, h0, if_false, ea, eb]
      --> ⊢ (if j + s ≤ l then 0 else th_src s j (l + 1) a b) + th_mix (th_wt l a) (th_mix (th_wt l b) (x u v) (x u v')) (th_mix (th_wt l b) (x u' v) (x u' v')) / 16 = th_src s j (l + 1) a b + th_mix (th_wt l a) (th_mix (th_wt l b) (acc s j l (a / 2 + 0) (b / 2 + 0)) (acc s j l (a / 2 + 0) (b / 2 + 1))) (th_mix (th_wt l b) (acc s j l (a / 2 + 1) (b / 2 + 0)) (acc s j l (a / 2 + 1) (b / 2 + 1))) / 16
      congr 1
      --> ⊢ (if j + s ≤ l then 0 else th_src s j (l + 1) a b) = th_src s j (l + 1) a b
      · unfold th_src th_pair; grind
      --> ⊢ th_mix (th_wt l a) (th_mix (th_wt l b) (x u v) (x u v')) (th_mix (th_wt l b) (x u' v) (x u' v')) / 16 = th_mix (th_wt l a) (th_mix (th_wt l b) (acc s j l (a / 2 + 0) (b / 2 + 0)) (acc s j l (a / 2 + 0) (b / 2 + 1))) (th_mix (th_wt l b) (acc s j l (a / 2 + 1) (b / 2 + 0)) (acc s j l (a / 2 + 1) (b / 2 + 1))) / 16
      · congr 3 <;> apply h <;> omega
    have k z0 z1 z2 z3 z4 z5 z6 z7 z8 := @ih (l + 1) (by simp) (by omega) fun u v => [z0, z1, z2, z3, z4, z5, z6, z7, z8].getD (3 * u + v) 0
    rw [th_go, show m_k - max (t + 1) 1 = l by omega]
    refine (if_neg (by simp)).trans (k _ _ _ _ _ _ _ _ _ fun a b u v ⟨hu, hv, ea, eb⟩ ha hb => ?_)
    --> a b u v : ℕ;  x✝ : u < 3 ∧ v < 3 ∧ a = p / th_M (l + 1) + u ∧ b = q / th_M (l + 1) + v
    --> ha : a < th_n (l + 1);  hb : b < th_n (l + 1);  hu : u < 3;  hv : v < 3
    --> ea : a = p / th_M (l + 1) + u;  eb : b = q / th_M (l + 1) + v  ⊢ (long)
    clear k ih h
    generalize p / th_M (l + 1) = P at *
    --> P : ℕ
    --> step : ∀ {a b u u' v v' : ℕ}, u' < 3 ∧ v' < 3 ∧ u' = u + 1 ∧ v' = v + 1 ∧ a / 2 = P / 2 + u ∧ b / 2 = q / th_M (l + 1) / 2 + v → …
    --> x✝ : u < 3 ∧ v < 3 ∧ a = P + u ∧ b = q / th_M (l + 1) + v;  ea : a = P + u  ⊢ (long)
    generalize q / th_M (l + 1) = Q at *
    --> Q : ℕ;  eb : b = Q + v
    --> step : ∀ {a b u u' v v' : ℕ}, u' < 3 ∧ v' < 3 ∧ u' = u + 1 ∧ v' = v + 1 ∧ a / 2 = P / 2 + u ∧ b / 2 = Q / 2 + v → …
    --> x✝ : u < 3 ∧ v < 3 ∧ a = P + u ∧ b = Q + v  ⊢ (long)
    by_cases c : P % 2 = 0 <;> by_cases d : Q % 2 = 0 <;> interval_cases u <;> interval_cases v <;>
      simp only [Nat.reduceMul, Nat.reduceAdd, List.getD_cons_succ, List.getD_cons_zero, c, d, if_true, if_false] <;> refine step ?_ ha hb ?_ ?_ <;> clear * - c d ea eb ha hb <;> lia

#yield
theorem run_eq (t) : th_run t = th_go t := by
  induction t with (ext s j; rw [th_run, th_go])
  --> s j : ℕ  ⊢ (long)
  | zero => rfl
  | succ t ih =>
    --> ih : th_run t = th_go t;  s j : ℕ  ⊢ (long)
    by_cases c : j + s ≤ m_k - max (t + 1) 1 <;>
      simp only [c, Nat.add_one_ne_zero, if_true, if_false, Nat.add_sub_cancel, ih, select, Nat.lt_one_iff, zero_add] <;> rfl

#yield
def fac (s j l : ℕ) : ℝ := if l ≤ j then th_num s l / th_den s l * m_sc l ^ 2 else 0

def src (s j l a b : ℕ) : ℝ := fac s j l * gap model l a b + s * (th_e l (th_cls l a) + th_e l (th_cls l b))

def tot (s j L p q : ℕ) : ℝ := ∑ l ∈ range (L + 1), up2 model l (src s j l) p q

theorem gap_comm : gap model l a b = gap model l b a := by simp only [gap, sub_sq_comm (model.ψ l a _)]

#yield
namespace Ok
variable (H : Ok)
include H

theorem top : th_top < m_k := chk H.c1

#yield
theorem band (hs : s < 2) (hl : l ≤ th_top) (hj : l ≤ j) (ha : a < th_n l) (hb : b < th_n l) (h : a < b + th_B s l ∧ b < a + th_B s l) :
    th_band s l (th_ix s l a b) = acc s j l a b := by
  induction l using Nat.strong_induction_on generalizing a b with | _ l ih
  --> ih : ∀ m < l, ∀ {a b : ℕ}, m ≤ th_top → m ≤ j → a < th_n m → b < th_n m → a < b + th_B s m ∧ b < a + th_B s m → th_band s m (th_ix s m a b) = acc s j m a b
  wlog ab : a ≤ b generalizing a b
  --> this : ∀ {a b : ℕ}, a < th_n l → b < th_n l → a < b + th_B s l ∧ b < a + th_B s l → a ≤ b → th_band s l (th_ix s l a b) = acc s j l a b
  --> ab : ¬a ≤ b
  · rw [acc_comm, ← this hb ha h.symm (by omega), th_ix, th_ix, max_comm, min_comm]
  --> ab : a ≤ b
  have k : b - a < th_B s l := by omega
  have e : th_src s (m_k - 1) l a b = th_src s j l a b := by have := H.top; unfold th_src th_pair; /-> this : th_top < m_k  ⊢ (long) -/ grind
  rw [th_band, th_ix, max_eq_right ab, min_eq_left ab, Nat.add_mul_div_left _ _ (by omega), Nat.add_mul_mod_self_left]
  simp only [Nat.div_eq_of_lt k, Nat.mod_eq_of_lt k, zero_add, Nat.add_sub_cancel' ab, hb, if_true, e]
  rcases l with _ | l
  --> ih : ∀ m < 0, ∀ {a b : ℕ}, m ≤ th_top → m ≤ j → a < th_n m → b < th_n m → a < b + th_B s m ∧ b < a + th_B s m → th_band s m (th_ix s m a b) = acc s j m a b
  --> hl : 0 ≤ th_top;  hj : 0 ≤ j;  ha : a < th_n 0;  hb : b < th_n 0
  --> h : a < b + th_B s 0 ∧ b < a + th_B s 0;  k : b - a < th_B s 0
  --> e : th_src s (m_k - 1) 0 a b = th_src s j 0 a b  ⊢ (long)
  · rfl
  --> ih : ∀ m < l + 1, …;  hl : l + 1 ≤ th_top;  hj : l + 1 ≤ j;  ha : a < th_n (l + 1)
  --> hb : b < th_n (l + 1);  h : a < b + th_B s (l + 1) ∧ b < a + th_B s (l + 1)
  --> k : b - a < th_B s (l + 1);  e : th_src s (m_k - 1) (l + 1) a b = th_src s j (l + 1) a b  ⊢ (long)
  have B : _ ≤ 2 * th_B s l := (chk H.c8 (l + 1) (by omega) s hs).2
  --> B : (if 1 < l + 1 then th_B s (l + 1) + 3 else 2 * th_B s (l + 1)) ≤ 2 * th_B s l  ⊢ (long)
  rw [if_neg (by simp), acc, Nat.add_sub_cancel]
  congr 4 <;> exact ih l (by simp) (by omega) (by omega) (par_lt (D := model) ha (by simp)) (par_lt (D := model) hb (by simp))
    (by unfold th_up; split_ifs at B ⊢ <;> omega)

#yield
theorem at_eq (hs : s < 2) (hl : l ≤ th_top) (hj : l ≤ j) (ha : a < th_n l) (hb : b < th_n l) (h : a < b + th_B s l ∧ b < a + th_B s l) :
    th_at s l a b = acc s j l a b := (if_pos ⟨ha, hb⟩).trans (H.band hs hl hj ha hb h)

#yield
theorem wide (hs : s < 2) (hl : l ≤ th_top) : 3 < th_B s l ∧ (l ≤ 1 → th_n l < th_B s l) := by
  have := (chk H.c8 l (by omega) s hs).1
  --> this : (if 1 < l then 4 else th_n l + 2) ≤ th_B s l
  have : 2 ≤ th_n l := le_add_self
  grind

#yield
theorem W_eq (hs : s < 2) (hj : s = 0 ∨ m_k ≤ j + s) (p q : Pos) : th_W s j p q = acc s j m_k p q := by
  have k x l (h : l ≤ th_top) : th_from s l x ≤ l ∧ (th_from s l x = 0 → l = 0) ∧
      (th_from s l x ≤ 1 ∨ x < (th_B s (th_from s l x) - 3) * th_M (th_from s l x)) := by fun_induction th_from <;> omega
  simp -zeta only [th_W, run_eq]; extract_lets l P Q y
  --> l P Q : ℕ;  y : ℕ → ℕ → ℕ
  --> ⊢ th_go (m_k - max l 1) s j (↑p) (↑q) (y 0 0) (y 0 1) (y 0 2) (y 1 0) (y 1 1) (y 1 2) (y 2 0) (y 2 1) (y 2 2) = acc s j m_k ↑p ↑q
  obtain ⟨h1, h2, h3⟩ : l ≤ _ ∧ (l = 0 → _) ∧ (l ≤ 1 ∨ _ < (th_B s l - 3) * th_M l) := k _ _ (min_le_right j _)
  --> h1 : l ≤ min j th_top;  h2 : l = 0 → min j th_top = 0
  --> h3 : l ≤ 1 ∨ ↑p - ↑q + (↑q - ↑p) < (th_B s l - 3) * th_M l
  have := H.top
  --> this : th_top < m_k
  have := (chk H.c15).2.2
  --> this : 0 < th_top
  refine go_eq hj p.2 q.2 _ (l := max l 1) (by omega) (by omega) y fun a b u v ⟨hu, hv, ea, eb⟩ ha hb => ?_
  --> a b u v : ℕ;  x✝ : u < 3 ∧ v < 3 ∧ a = ↑p / th_M (max l 1) + u ∧ b = ↑q / th_M (max l 1) + v
  --> ha : a < th_n (max l 1);  hb : b < th_n (max l 1);  hu : u < 3;  hv : v < 3
  --> ea : a = ↑p / th_M (max l 1) + u;  eb : b = ↑q / th_M (max l 1) + v  ⊢ y u v = acc s j (max l 1) a b
  simp only [y, P, Q]
  --> ⊢ th_at s l (↑p / th_M l + u) (↑q / th_M l + v) = acc s j (max l 1) a b
  clear y P Q k; clear_value l
  rw [show th_M (max l 1) = th_M l by simp [th_M]] at ea eb
  --> ea : a = ↑p / th_M l + u;  eb : b = ↑q / th_M l + v
  rw [show th_n (max l 1) = th_n l by unfold th_n; congr 3; omega] at ha hb
  --> ha : a < th_n l;  hb : b < th_n l
  have B := H.wide hs (l := l) (by omega)
  --> B : 3 < th_B s l ∧ (l ≤ 1 → th_n l < th_B s l)
  rw [← ea, ← eb, H.at_eq (j := j) hs (by omega) (by omega) ha hb]
  --> ⊢ acc s j l a b = acc s j (max l 1) a b
  · obtain ⟨rfl, rfl, rfl⟩ | h : l = 0 ∧ j = 0 ∧ s = 0 ∨ max l 1 = l := by omega
    --> ⊢ acc 0 0 0 a b = acc 0 0 (max 0 1) a b
    · have m a x : th_mix (th_wt 0 a) x x = 4 * x := by rify; rw [mix_cast]; /-> ⊢ ↑(model.wt 0 a) * ↑x + (4 - ↑(model.wt 0 a)) * ↑x = 4 * ↑x -/ ring
      simp [acc, par, m, show th_src 0 0 1 a b = 0 by simp [th_src, th_pair], ← mul_assoc]
    · rw [h]
  --> ⊢ a < b + th_B s l ∧ b < a + th_B s l
  · rcases h3 with h | h
    --> h : l ≤ 1
    · omega
    --> h : ↑p - ↑q + (↑q - ↑p) < (th_B s l - 3) * th_M l
    have k (x y) (h : x ≤ y + (th_B s l - 3) * th_M l) := (Nat.div_le_div_right h).trans_eq (Nat.add_mul_div_right _ _ (size_pos (D := model)))
    --> k : ∀ (x y : ℕ), x ≤ y + (th_B s l - 3) * th_M l → x / th_M l ≤ y / th_M l + (th_B s l - 3)
    have := k p q (by omega); have := k q p (by omega)
    --> this✝ : ↑p / th_M l ≤ ↑q / th_M l + (th_B s l - 3);  this : ↑q / th_M l ≤ ↑p / th_M l + (th_B s l - 3)
    omega

#yield
theorem dot (h : l < m_k) (hb : b < th_n l) (ab : a ≤ b) (hs : s = min (th_off l b - th_off l a) (m_w l)) :
    (th_dot l (th_cls l a) (th_cls l b) s : ℝ) =
      (∑ z : Fin model.dim, model.ψ l a z * model.ψ l b z) * m_sc l ^ 2 - m_slope l ^ 2 * a * b + m_w l * m_Z ^ 2 := by
  have ca := cls_lt (ab.trans_lt hb)
  --> ca : th_cls l a < th_nc l
  have cb := cls_lt hb
  --> cb : th_cls l b < th_nc l
  rw [dot_eq (D := model) (s := s) h hb ab (by simp only [hs, th_off, h]; rfl), show model.sc = m_sc from rfl,
    div_mul_cancel₀ _ (by have := (chk H.c2 l h).1; positivity), th_dot, if_pos ⟨ca, cb⟩, Nat.cast_add, Nat.cast_sum,
    sum_congr rfl (g := fun t => (model.tap l (model.cls l a) (s + t) * model.tap l (model.cls l b) t + m_Z ^ 2 : ℝ))]
  --> ⊢ ∑ t ∈ range (m_w l - s), (↑(model.tap l (model.cls l a) (s + t)) * ↑(model.tap l (model.cls l b) t) + ↑m_Z ^ 2) + ↑(s * m_Z * m_Z) = ↑(model.slope l) ^ 2 * ↑a * ↑b + ∑ t ∈ range (model.w l - s), ↑(model.tap l (model.cls l a) (s + t)) * ↑(model.tap l (model.cls l b) t) - ↑(m_slope l) ^ 2 * ↑a * ↑b + ↑(m_w l) * ↑m_Z ^ 2
  · simp [sum_add_distrib, show s ≤ m_w l by omega, show model.slope = m_slope from rfl, show model.w = m_w from rfl]; /-> ⊢ ∑ x ∈ range (m_w l - s), ↑(model.tap l (model.cls l a) (s + x)) * ↑(model.tap l (model.cls l b) x) + (↑(m_w l) - ↑s) * ↑m_Z ^ 2 + ↑s * ↑m_Z * ↑m_Z = ∑ x ∈ range (m_w l - s), ↑(model.tap l (model.cls l a) (s + x)) * ↑(model.tap l (model.cls l b) x) + ↑(m_w l) * ↑m_Z ^ 2 -/ ring
  --> ⊢ ∀ x ∈ range (m_w l - s), ↑(m_tap l (th_cls l a) (s + x) * m_tap l (th_cls l b) x + 2 * m_Z * m_Z - m_Z * (m_tap l (th_cls l a) (s + x) + m_tap l (th_cls l b) x)) = ↑(model.tap l (model.cls l a) (s + x)) * ↑(model.tap l (model.cls l b) x) + ↑m_Z ^ 2
  intro t m
  --> t : ℕ;  m : t ∈ range (m_w l - s)
  --> ⊢ ↑(m_tap l (th_cls l a) (s + t) * m_tap l (th_cls l b) t + 2 * m_Z * m_Z - m_Z * (m_tap l (th_cls l a) (s + t) + m_tap l (th_cls l b) t)) = ↑(model.tap l (model.cls l a) (s + t)) * ↑(model.tap l (model.cls l b) t) + ↑m_Z ^ 2
  have x := chk H.c3 l h _ ca (s + t) (by grind)
  --> x : m_tap l (th_cls l a) (s + t) ≤ 2 * m_Z
  have y := chk H.c3 l h _ cb t (by grind)
  --> y : m_tap l (th_cls l b) t ≤ 2 * m_Z
  rw [Nat.cast_sub (by zify at x y ⊢; nlinarith), show model.cls = th_cls from rfl]
  --> ⊢ ↑(… + 2 * m_Z * m_Z) - ↑(m_Z * …) = ↑(model.tap l (th_cls l a) (s + t)) * ↑(model.tap l (th_cls l b) t) + ↑m_Z ^ 2
  simp [model]; /-> ⊢ ↑(m_tap l (th_cls l a) (s + t)) * ↑(m_tap l (th_cls l b) t) + 2 * ↑m_Z * ↑m_Z - ↑m_Z * (↑(m_tap l (th_cls l a) (s + t)) + ↑(m_tap l (th_cls l b) t)) = (↑(m_tap l (th_cls l a) (s + t)) - ↑m_Z) * (↑(m_tap l (th_cls l b) t) - ↑m_Z) + ↑m_Z ^ 2 -/ ring

#yield
theorem gapN_eq (h : l < m_k) (hb : b < th_n l) (ab : a ≤ b) : (gapN l a b : ℝ) = m_sc l ^ 2 * gap model l a b := by
  have e : (th_dot l (th_cls l a) (th_cls l a) 0 + th_dot l (th_cls l b) (th_cls l b) 0 : ℝ) = m_sc l ^ 2 * gap model l a b -
      (m_slope l * (b - a)) ^ 2 + 2 * th_dot l (th_cls l a) (th_cls l b) (min (th_off l b - th_off l a) (m_w l)) := by
    rw [H.dot h hb ab rfl, H.dot h hb le_rfl (by simp), H.dot h (ab.trans_lt hb) le_rfl (by simp)]
    --> ⊢ (∑ z, model.ψ l a ↑z * model.ψ l a ↑z) * ↑(m_sc l) ^ 2 - ↑(m_slope l) ^ 2 * ↑a * ↑a + ↑(m_w l) * ↑m_Z ^ 2 + ((∑ z, model.ψ l b ↑z * model.ψ l b ↑z) * ↑(m_sc l) ^ 2 - ↑(m_slope l) ^ 2 * ↑b * ↑b + ↑(m_w l) * ↑m_Z ^ 2) = … + 2 * ((∑ z, model.ψ l a ↑z * model.ψ l b ↑z) * ↑(m_sc l) ^ 2 - ↑(m_slope l) ^ 2 * ↑a * ↑b + ↑(m_w l) * ↑m_Z ^ 2)
    simp only [gap, sub_sq, sum_add_distrib, sum_sub_distrib, mul_assoc, ← mul_sum, ← sq]; /-> ⊢ (∑ x, model.ψ l a ↑x ^ 2) * ↑(m_sc l) ^ 2 - ↑(m_slope l) ^ 2 * ↑a ^ 2 + ↑(m_w l) * ↑m_Z ^ 2 + ((∑ x, model.ψ l b ↑x ^ 2) * ↑(m_sc l) ^ 2 - ↑(m_slope l) ^ 2 * ↑b ^ 2 + ↑(m_w l) * ↑m_Z ^ 2) = ↑(m_sc l) ^ 2 * (∑ x, model.ψ l a ↑x ^ 2 - 2 * ∑ i, model.ψ l a ↑i * model.ψ l b ↑i + ∑ x, model.ψ l b ↑x ^ 2) - (↑(m_slope l) * (↑b - ↑a)) ^ 2 + 2 * (… - ↑(m_slope l) ^ 2 * (↑a * ↑b) + ↑(m_w l) * ↑m_Z ^ 2) -/ ring
  have : (m_slope l * (b - a)) ^ 2 ≤ m_sc l ^ 2 * gap model l a b := by
    have := (chk H.c2 l h).1
    --> this : 0 < m_sc l
    grw [gap, ← single_le_sum (fun _ _ => sq_nonneg _) (mem_univ ⟨0, by simp [dim]⟩)]
    --> ⊢ (↑(m_slope l) * (↑b - ↑a)) ^ 2 ≤ ↑(m_sc l) ^ 2 * (model.ψ l a ↑⟨0, ⋯⟩ - model.ψ l b ↑⟨0, ⋯⟩) ^ 2
    simp [ψ, model]; field_simp; /-> ⊢ ↑(m_slope l) ^ 2 * (↑b - ↑a) ^ 2 ≤ ↑(m_slope l) ^ 2 * (↑a - ↑b) ^ 2 -/ linarith
  rw [gapN, th_VT, Nat.cast_add, Nat.cast_sub (by rify; /-> ⊢ 2 * ↑(th_dot l (th_cls l a) (th_cls l b) (min (th_off l b - th_off l a) (m_w l))) ≤ ↑(th_dot l (th_cls l a) (th_cls l a) 0) + ↑(th_dot l (th_cls l b) (th_cls l b) 0) -/ linarith)]
  --> ⊢ ↑(th_dot l (th_cls l a) (th_cls l a) 0 + th_dot l (th_cls l b) (th_cls l b) 0) - ↑(2 * th_dot l (th_cls l a) (th_cls l b) (min (th_off l b - th_off l a) (m_w l))) + ↑(m_slope l * (b - a) * (m_slope l * (b - a))) = ↑(m_sc l) ^ 2 * gap model l a b
  push_cast [ab]; /-> ⊢ ↑(th_dot l (th_cls l a) (th_cls l a) 0) + ↑(th_dot l (th_cls l b) (th_cls l b) 0) - 2 * ↑(th_dot l (th_cls l a) (th_cls l b) …) + ↑(m_slope l) * (↑b - ↑a) * (↑(m_slope l) * (↑b - ↑a)) = ↑(m_sc l) ^ 2 * gap model l a b -/ linarith

#yield
theorem src_near (hs : s < 2) (hj : j < m_k) (ha : a < th_n l) (hb : b < th_n l) : src s j l a b - th_src s j l a b ∈ Set.Icc 0 1 := by
  wlog ab : a ≤ b generalizing a b
  --> this : ∀ {a b : ℕ}, a < th_n l → b < th_n l → a ≤ b → src s j l a b - ↑(th_src s j l a b) ∈ Set.Icc 0 1
  --> ab : ¬a ≤ b
  · rw [src_comm, src, gap_comm, add_comm (th_e .. : ℝ)]; /-> ⊢ fac s j l * gap model l b a + ↑s * (↑(th_e l (th_cls l b)) + ↑(th_e l (th_cls l a))) - ↑(th_src s j l b a) ∈ Set.Icc 0 1 -/ exact this hb ha (by omega)
  --> ab : a ≤ b
  rw [show th_src s j l a b = (if l ≤ j then gapN l a b * th_num s l / th_den s l else 0) + s * (th_e l (th_cls l a) + th_e l (th_cls l b)) by
    rw [th_src, th_pair]; congr 1
    --> ⊢ (if j < l ∨ a = b then 0 else if a < b then th_quad s l (th_cls l a) (th_cls l b) (th_off l b - th_off l a) (b - a) else th_quad s l (th_cls l b) (th_cls l a) (th_off l a - th_off l b) (a - b)) = if l ≤ j then … else 0
    · rcases ab.eq_or_lt with rfl | k
      --> hb : a < th_n l;  ab : a ≤ a
      --> ⊢ (if j < l ∨ a = a then 0 else if a < a then th_quad s l (th_cls l a) (th_cls l a) (th_off l a - th_off l a) (a - a) else th_quad s l (th_cls l a) (th_cls l a) (th_off l a - th_off l a) (a - a)) = if l ≤ j then gapN l a a * th_num s l / th_den s l else 0
      · simp [gapN, th_VT, two_mul]
      --> k : a < b
      · simp only [k, k.ne, or_false, if_true, ← not_le (a := l), ite_not]; /-> ⊢ (if l ≤ j then … else 0) = … -/ rfl
    --> ⊢ (if s = 0 then 0 else th_e l (th_cls l a) + th_e l (th_cls l b)) = …
    · interval_cases s <;> simp, src, fac]
  --> ⊢ (if l ≤ j then ↑(th_num s l) / ↑(th_den s l) * ↑(m_sc l) ^ 2 else 0) * gap model l a b + ↑s * (↑(th_e l (th_cls l a)) + ↑(th_e l (th_cls l b))) - ↑((if l ≤ j then gapN l a b * th_num s l / th_den s l else 0) + s * (th_e l (th_cls l a) + th_e l (th_cls l b))) ∈ Set.Icc 0 1
  split_ifs with h
  swap; /-> h : ¬l ≤ j  ⊢ 0 * gap model l a b + … - ↑(0 + …) ∈ Set.Icc 0 1 -/ simp
  --> h : l ≤ j  ⊢ … * gap model l a b + … - ↑(… + …) ∈ Set.Icc 0 1
  have a := Nat.floor_le (a := (gapN l a b * th_num s l : ℕ) / (th_den s l : ℝ)) (by positivity)
  --> ha : a✝ < th_n l;  ab : a✝ ≤ b
  --> a : ↑⌊↑(gapN l a✝ b * th_num s l) / ↑(th_den s l)⌋₊ ≤ ↑(gapN l a✝ b * th_num s l) / ↑(th_den s l)
  --> ⊢ … * gap model l a✝ b + ↑s * (↑(th_e l (th_cls l a✝)) + ↑(th_e l (th_cls l b))) - ↑(gapN l a✝ b * th_num s l / th_den s l + s * (th_e l (th_cls l a✝) + th_e l (th_cls l b))) ∈ Set.Icc 0 1
  rw [Nat.cast_add, ← Nat.floor_div_eq_div (K := ℝ), mul_assoc, ← H.gapN_eq (h.trans_lt hj) hb ab]
  --> ⊢ ↑(th_num s l) / ↑(th_den s l) * ↑(gapN l a✝ b) + … - (↑⌊↑(gapN l a✝ b * th_num s l) / ↑(th_den s l)⌋₊ + ↑(s * …)) ∈ Set.Icc 0 1
  generalize e : (_ : ℕ) / (th_den s l : ℝ) = x at a
  --> x : ℝ;  e : ↑(gapN l a✝ b * th_num s l) / ↑(th_den s l) = x;  a : ↑⌊x⌋₊ ≤ x
  --> ⊢ … - (↑⌊x⌋₊ + …) ∈ Set.Icc 0 1
  have := Nat.lt_floor_add_one x
  --> this : x < ↑⌊x⌋₊ + 1
  subst e; push_cast at *
  --> a : ↑⌊↑(gapN l a✝ b) * ↑(th_num s l) / ↑(th_den s l)⌋₊ ≤ ↑(gapN l a✝ b) * ↑(th_num s l) / ↑(th_den s l)
  --> this : ↑(gapN l a✝ b) * ↑(th_num s l) / ↑(th_den s l) < ↑⌊↑(gapN l a✝ b) * ↑(th_num s l) / ↑(th_den s l)⌋₊ + 1
  --> ⊢ … - (↑⌊↑(gapN l a✝ b) * ↑(th_num s l) / ↑(th_den s l)⌋₊ + ↑s * (↑(th_e l (th_cls l a✝)) + ↑(th_e l (th_cls l b)))) ∈ Set.Icc 0 1
  exact ⟨by linear_combination a, by linear_combination this.le⟩

#yield
theorem acc_near (hs : s < 2) (hj : j < m_k) (hl : l ≤ m_k) (p q : Pos) :
    up2 model l (acc s j l · ·) p q ≤ tot s j l p q ∧ tot s j l p q ≤ up2 model l (acc s j l · ·) p q + 2 * (l + 1) := by
  have k {l} (hl : l ≤ m_k) (W : ℕ → ℕ → ℝ) (h : ∀ a < th_n l, ∀ b < th_n l, W a b ∈ Set.Icc 0 2) := And.intro
    (up2_le (D := model) hl p q _ W fun a b x y => (h a x.2.2 b y.2.2).1) (up2_le (D := model) hl p q W _ fun a b x y => (h a x.2.2 b y.2.2).2)
  --> k : ∀ {l : ℕ}, l ≤ m_k → ∀ (W : ℕ → ℕ → ℝ), (∀ a < th_n l, ∀ b < th_n l, W a b ∈ Set.Icc 0 2) → up2 model l (fun a b => 0) ↑p ↑q ≤ up2 model l W ↑p ↑q ∧ up2 model l W ↑p ↑q ≤ up2 model l (fun a b => 2) ↑p ↑q
  induction l with
  | zero =>
    --> hl : 0 ≤ m_k
    --> ⊢ up2 model 0 (fun x1 x2 => ↑(acc s j 0 x1 x2)) ↑p ↑q ≤ tot s j 0 ↑p ↑q ∧ tot s j 0 ↑p ↑q ≤ up2 model 0 (fun x1 x2 => ↑(acc s j 0 x1 x2)) ↑p ↑q + 2 * (↑0 + 1)
    have := k hl (fun a b => src s j 0 a b - th_src s j 0 a b) fun a x b y => Set.Icc_subset_Icc_right one_le_two (H.src_near hs hj x y)
    --> this : up2 model 0 (fun a b => 0) ↑p ↑q ≤ up2 model 0 (fun a b => src s j 0 a b - ↑(th_src s j 0 a b)) ↑p ↑q ∧ up2 model 0 (fun a b => src s j 0 a b - ↑(th_src s j 0 a b)) ↑p ↑q ≤ up2 model 0 (fun a b => 2) ↑p ↑q
    simp only [tot, zero_add, sum_range_one, acc]; up_simp at this ⊢
    --> this : 0 ≤ model.up 0 (fun i => model.up 0 (src s j 0 i) ↑q) ↑p - model.up 0 (fun i => model.up 0 (fun i_1 => ↑(th_src s j 0 i i_1)) ↑q) ↑p ∧ model.up 0 (fun i => model.up 0 (src s j 0 i) ↑q) ↑p - model.up 0 (fun i => model.up 0 (fun i_1 => ↑(th_src s j 0 i i_1)) ↑q) ↑p ≤ 2
    --> ⊢ model.up 0 (fun a => model.up 0 (fun b => ↑(th_src s j 0 a b)) ↑q) ↑p ≤ model.up 0 (fun a => model.up 0 (fun b => src s j 0 a b) ↑q) ↑p ∧ model.up 0 (fun a => model.up 0 (fun b => src s j 0 a b) ↑q) ↑p ≤ model.up 0 (fun a => model.up 0 (fun b => ↑(th_src s j 0 a b)) ↑q) ↑p + 2 * (↑0 + 1)
    push_cast; /-> ⊢ … ∧ … ≤ … + 2 * (0 + 1) -/ constructor <;> linarith [this.1, this.2]
  | succ l ih =>
    --> ih : l ≤ m_k → up2 model l (fun x1 x2 => ↑(acc s j l x1 x2)) ↑p ↑q ≤ tot s j l ↑p ↑q ∧ tot s j l ↑p ↑q ≤ up2 model l (fun x1 x2 => ↑(acc s j l x1 x2)) ↑p ↑q + 2 * (↑l + 1)
    --> hl : l + 1 ≤ m_k
    --> ⊢ up2 model (l + 1) (fun x1 x2 => ↑(acc s j (l + 1) x1 x2)) ↑p ↑q ≤ tot s j (l + 1) ↑p ↑q ∧ tot s j (l + 1) ↑p ↑q ≤ up2 model (l + 1) (fun x1 x2 => ↑(acc s j (l + 1) x1 x2)) ↑p ↑q + 2 * (↑(l + 1) + 1)
    replace ih := ih (by omega)
    --> ih : up2 model l (fun x1 x2 => ↑(acc s j l x1 x2)) ↑p ↑q ≤ tot s j l ↑p ↑q ∧ tot s j l ↑p ↑q ≤ up2 model l (fun x1 x2 => ↑(acc s j l x1 x2)) ↑p ↑q + 2 * (↑l + 1)
    have := k hl (fun a b => src s j (l + 1) a b + model.sub l (fun a => model.sub l (acc s j l a ·) b) a - acc s j (l + 1) a b) fun a x b y => by
      --> a : ℕ;  x : a < th_n (l + 1);  b : ℕ;  y : b < th_n (l + 1)
      --> ⊢ src s j (l + 1) a b + model.sub l (fun a => model.sub l (fun x => ↑(acc s j l a x)) b) a - ↑(acc s j (l + 1) a b) ∈ Set.Icc 0 2
      obtain ⟨_, _⟩ := H.src_near hs hj x y
      --> left✝ : 0 ≤ src s j (l + 1) a b - ↑(th_src s j (l + 1) a b)
      --> right✝ : src s j (l + 1) a b - ↑(th_src s j (l + 1) a b) ≤ 1
      rw [acc]
      --> ⊢ … - ↑(th_src s j (l + 1) a b + th_mix (th_wt l a) (th_mix (th_wt l b) (acc s j l (par l a 0) (par l b 0)) (acc s j l (par l a 0) (par l b 1))) (th_mix (th_wt l b) (acc s j l (par l a 1) (par l b 0)) (acc s j l (par l a 1) (par l b 1))) / 16) ∈ Set.Icc 0 2
      generalize e : th_mix _ (th_mix ..) _ = n
      --> n : ℕ
      --> e : th_mix (th_wt l a) (th_mix (th_wt l b) (acc s j l (par l a 0) (par l b 0)) (acc s j l (par l a 0) (par l b 1))) (th_mix (th_wt l b) (acc s j l (par l a 1) (par l b 0)) (acc s j l (par l a 1) (par l b 1))) = n
      --> ⊢ … - ↑(th_src s j (l + 1) a b + n / 16) ∈ Set.Icc 0 2
      obtain ⟨u, v⟩ : n / 16 * 16 ≤ n ∧ n ≤ n / 16 * 16 + 16 := by omega
      generalize n / 16 = m at *
      --> m : ℕ;  u : m * 16 ≤ n;  v : n ≤ m * 16 + 16  ⊢ … - ↑(th_src s j (l + 1) a b + m) ∈ Set.Icc 0 2
      subst e; rify at u v
      --> u : ↑m * 16 ≤ ↑(th_mix (th_wt l a) (th_mix (th_wt l b) (acc s j l (par l a 0) (par l b 0)) (acc s j l (par l a 0) (par l b 1))) (th_mix (th_wt l b) (acc s j l (par l a 1) (par l b 0)) (acc s j l (par l a 1) (par l b 1))))
      --> v : ↑(th_mix (th_wt l a) (th_mix (th_wt l b) (acc s j l (par l a 0) (par l b 0)) (acc s j l (par l a 0) (par l b 1))) (th_mix (th_wt l b) (acc s j l (par l a 1) (par l b 0)) (acc s j l (par l a 1) (par l b 1)))) ≤ ↑m * 16 + 16
      simp only [mix_cast, sub_eq, Nat.cast_add] at u v ⊢
      --> u : ↑m * 16 ≤ ↑(model.wt l a) * (↑(model.wt l b) * ↑(acc s j l (par l a 0) (par l b 0)) + (4 - ↑(model.wt l b)) * ↑(acc s j l (par l a 0) (par l b 1))) + (4 - ↑(model.wt l a)) * (↑(model.wt l b) * ↑(acc s j l (par l a 1) (par l b 0)) + (4 - ↑(model.wt l b)) * ↑(acc s j l (par l a 1) (par l b 1)))
      --> v : ↑(model.wt l a) * (↑(model.wt l b) * ↑(acc s j l (par l a 0) (par l b 0)) + (4 - ↑(model.wt l b)) * ↑(acc s j l (par l a 0) (par l b 1))) + (4 - ↑(model.wt l a)) * (↑(model.wt l b) * ↑(acc s j l (par l a 1) (par l b 0)) + (4 - ↑(model.wt l b)) * ↑(acc s j l (par l a 1) (par l b 1))) ≤ ↑m * 16 + 16
      --> ⊢ src s j (l + 1) a b + (↑(model.wt l a) / 4 * (↑(model.wt l b) / 4 * ↑(acc s j l (par l a 0) (par l b 0)) + (1 - ↑(model.wt l b) / 4) * ↑(acc s j l (par l a 0) (par l b 1))) + (1 - ↑(model.wt l a) / 4) * (↑(model.wt l b) / 4 * ↑(acc s j l (par l a 1) (par l b 0)) + (1 - ↑(model.wt l b) / 4) * ↑(acc s j l (par l a 1) (par l b 1)))) - (↑(th_src s j (l + 1) a b) + ↑m) ∈ Set.Icc 0 2
      constructor <;> linarith
    --> this : up2 model (l + 1) (fun a b => 0) ↑p ↑q ≤ up2 model (l + 1) (fun a b => src s j (l + 1) a b + model.sub l (fun a => model.sub l (fun x => ↑(acc s j l a x)) b) a - ↑(acc s j (l + 1) a b)) ↑p ↑q ∧ up2 model (l + 1) (fun a b => src s j (l + 1) a b + model.sub l (fun a => model.sub l (fun x => ↑(acc s j l a x)) b) a - ↑(acc s j (l + 1) a b)) ↑p ↑q ≤ up2 model (l + 1) (fun a b => 2) ↑p ↑q
    rw [up2_lt hl] at ih
    --> ih : up2 model (l + 1) (fun a b => model.sub l (fun a => model.sub l (fun x2 => ↑(acc s j l a x2)) b) a) ↑p ↑q ≤ tot s j l ↑p ↑q ∧ tot s j l ↑p ↑q ≤ up2 model (l + 1) (fun a b => model.sub l (fun a => model.sub l (fun x2 => ↑(acc s j l a x2)) b) a) ↑p ↑q + 2 * (↑l + 1)
    rw [tot, sum_range_succ, ← tot]; up_simp at this ih ⊢
    --> ih : model.up (l + 1) (fun a => model.up (l + 1) (fun b => …) ↑q) ↑p ≤ tot s j l ↑p ↑q ∧ tot s j l ↑p ↑q ≤ model.up (l + 1) (fun a => model.up (l + 1) (fun b => …) ↑q) ↑p + 2 * (↑l + 1)
    --> ⊢ model.up (l + 1) (fun a => model.up (l + 1) (fun b => ↑(acc s j (l + 1) a b)) ↑q) ↑p ≤ tot s j l ↑p ↑q + model.up (l + 1) (fun a => model.up (l + 1) (fun b => src s j (l + 1) a b) ↑q) ↑p ∧ tot s j l ↑p ↑q + model.up (l + 1) (fun a => model.up (l + 1) (fun b => src s j (l + 1) a b) ↑q) ↑p ≤ model.up (l + 1) (fun a => model.up (l + 1) (fun b => ↑(acc s j (l + 1) a b)) ↑q) ↑p + 2 * (↑(l + 1) + 1)
    push_cast; /-> ⊢ … ∧ … ≤ … + 2 * (↑l + 1 + 1) -/ constructor <;> linarith [this.1, this.2, ih.1, ih.2]

#yield
theorem W_near (hs : s < 2) (hj : j < m_k) (h : s = 0 ∨ m_k ≤ j + s) (p q : Pos) :
    th_W s j p q ≤ tot s j m_k p q ∧ tot s j m_k p q ≤ th_W s j p q + 2 * (m_k + 1) := by
  simpa only [H.W_eq hs h, up2, model.up_ge (l := m_k) le_rfl] using H.acc_near hs hj le_rfl p q

#yield
theorem tot_vario (hj : j < m_k) (h : j ≤ l) (p q : Pos) : rel (tot 0 j l) p q ≤ 2 ^ 47 * vario model.casc j (p, q) := by
  have e l : rel (up2 model l (src 0 j l)) p q = fac 0 j l * rel (up2 model l (gap model l)) p q := by unfold src; up_simp; simp; ring
  rw [show rel (tot 0 j l) p q = ∑ l ∈ range (l + 1), rel (up2 model l (src 0 j l)) p q by simp [rel, tot, mul_sum, sum_add_distrib],
    ← sum_subset (range_mono (Nat.succ_le_succ h)) fun l _ n => by rw [e, fac, if_neg (by grind), zero_mul], vario, mul_sum]
  --> ⊢ ∑ x ∈ range j.succ, rel (up2 model x (src 0 j x)) ↑p ↑q ≤ ∑ i ∈ range (j + 1), 2 ^ 47 * ∑ a, (model.casc.ψ i a (p, q).1 - model.casc.ψ i a (p, q).2) ^ 2
  refine sum_le_sum fun l m => ?_
  --> h : j ≤ l✝;  m : l ∈ range j.succ
  --> ⊢ rel (up2 model l (src 0 j l)) ↑p ↑q ≤ 2 ^ 47 * ∑ a, (model.casc.ψ l a (p, q).1 - model.casc.ψ l a (p, q).2) ^ 2
  have lj := mem_range_succ_iff.1 m
  --> lj : l ≤ j
  have c : _ * (_ * model.u l) ^ 2 ≤ _ := (chk H.c2 l (by omega)).2.1
  --> c : ↑(th_num 0 l) / ↑(th_den 0 l) * (↑(m_sc l) * model.u l) ^ 2 ≤ 70368744177664
  have := H.valid.u_pos (lj.trans hj.le)
  --> this : 0 < model.u l
  rw [e, fac, if_pos lj, ← (eq_div_iff (by positivity)).1 (rel_gap (D := model) p q), mul_comm (∑ _ ∈ _, _), ← mul_assoc]
  --> ⊢ ↑(th_num 0 l) / ↑(th_den 0 l) * ↑(m_sc l) ^ 2 * (2 * model.u l ^ 2) * ∑ x, (model.casc.ψ l x p - model.casc.ψ l x q) ^ 2 ≤ …
  exact mul_le_mul_of_nonneg_right (by linarith) (by positivity)

#yield
theorem Lam_tot (p : Pos) : -Lam model.casc model.lam p ≤ tot 1 (m_k - 1) m_k p p / 2 ^ 46 - th_gain := by
  let V l := up2 model l (gap model l) p p
  let e l := model.up l (fun a => th_e l (th_cls l a)) p
  have pV l (h : l < m_k) : 0 ≤ V l := le_of_eq_of_le (by up_simp)
    (up2_le (D := model) h.le p p (fun _ _ => 0) _ fun _ _ _ _ => sum_nonneg fun _ _ => sq_nonneg _)
  have k l : up2 model l (src 1 (m_k - 1) l) p p = fac 1 (m_k - 1) l * V l + 2 * e l := by unfold src V e; up_simp; simp; /-> ⊢ model.up l (fun i => ↑(th_e l (th_cls l i))) ↑p + model.up l (fun i => ↑(th_e l (th_cls l i))) ↑p = 2 * model.up l (fun i => ↑(th_e l (th_cls l i))) ↑p -/ ring
  rw [neg_Lam H.valid, show tot 1 (m_k - 1) m_k p p = ∑ l ∈ range m_k, (fac 1 (m_k - 1) l * V l + 2 * e (l + 1) + if l = 0 then 2 * e 0 else 0) by
    have : 0 < m_k := H.valid.k
    simp only [tot, k, sum_add_distrib]
    --> ⊢ ∑ x ∈ range (m_k + 1), fac 1 (m_k - 1) x * V x + ∑ x ∈ range (m_k + 1), 2 * e x = ∑ x ∈ range m_k, fac 1 (m_k - 1) x * V x + ∑ x ∈ range m_k, 2 * e (x + 1) + ∑ x ∈ range m_k, if x = 0 then 2 * e 0 else 0
    rw [sum_range_succ, sum_range_succ', fac, if_neg (by omega)]; simp [this, add_assoc], th_gain, sum_div, ← sum_sub_distrib]
  --> ⊢ ∑ l ∈ range model.k, ((if l = 0 then model.up 0 (fun a => ∑ z, model.ψ 0 a ↑z * model.ψ 0 a ↑z) ↑p / 2 else up2 model l (gap model l) ↑p ↑p / 4) / model.u l - model.up (l + 1) (model.d l) ↑p / model.u (l + 1)) ≤ ∑ x ∈ range m_k, ((fac 1 (m_k - 1) x * V x + 2 * e (x + 1) + if x = 0 then 2 * e 0 else 0) / 2 ^ 46 - ↑(m_gain x) / (↑m_S * th_u (x + 1)))
  refine sum_le_sum fun l m => ?_
  --> l : ℕ;  m : l ∈ range model.k
  --> ⊢ … - … ≤ (fac 1 (m_k - 1) l * V l + 2 * e (l + 1) + if l = 0 then 2 * e 0 else 0) / 2 ^ 46 - ↑(m_gain l) / (↑m_S * th_u (l + 1))
  have h : l < m_k := mem_range.1 m
  have a := up_le (D := model) h p fun i c => chk H.c5 l h _ (cls_lt c.2.2)
  --> a : model.up l.succ (fun i => ↑(m_dd l (th_cls (l + 1) i)) / (↑m_S * th_u (l + 1)) * 35184372088832) ↑p ≤ model.up l.succ (fun i => ↑(th_e (l + 1) (th_cls (l + 1) i))) ↑p
  obtain ⟨sc, -, c⟩ := chk H.c2 l h
  --> sc : 0 < m_sc l;  c : l = 0 ∨ 17592186044416 ≤ ↑(th_num 1 l) / ↑(th_den 1 l) * ↑(m_sc l ^ 2) * th_u l
  have pV := pV l h
  --> pV : 0 ≤ V l
  rw [show model.d l = fun j => (m_gain l - m_dd l (th_cls (l + 1) j) : ℝ) / m_S from rfl, show model.u = th_u from rfl, fac,
    if_pos (show l ≤ _ by omega)]
  --> ⊢ … / th_u l - model.up (l + 1) (fun j => (↑(m_gain l) - ↑(m_dd l (th_cls (l + 1) j))) / ↑m_S) ↑p / th_u (l + 1) ≤ (↑(th_num 1 l) / ↑(th_den 1 l) * ↑(m_sc l) ^ 2 * V l + 2 * e (l + 1) + if l = 0 then 2 * e 0 else 0) / 2 ^ 46 - ↑(m_gain l) / (↑m_S * th_u (l + 1))
  simp only [up_div, up_mul', up_sub, up_const] at a ⊢
  --> a : model.up l.succ (fun i => ↑(m_dd l (th_cls (l + 1) i))) ↑p / (↑m_S * th_u (l + 1)) * 35184372088832 ≤ …
  --> ⊢ … - (↑(m_gain l) - model.up (l + 1) (fun i => ↑(m_dd l (th_cls (l + 1) i))) ↑p) / ↑m_S / th_u (l + 1) ≤ …
  split_ifs with z
  --> z : l = 0  ⊢ … / th_u l - … ≤ (… + 2 * e 0) / 2 ^ 46 - ↑(m_gain l) / (↑m_S * th_u (l + 1))
  · subst z
    --> m : 0 ∈ range model.k;  h : 0 < m_k;  sc : 0 < m_sc 0
    --> c : 0 = 0 ∨ 17592186044416 ≤ ↑(th_num 1 0) / ↑(th_den 1 0) * ↑(m_sc 0 ^ 2) * th_u 0;  pV : 0 ≤ V 0
    --> a : model.up (Nat.succ 0) (fun i => ↑(m_dd 0 (th_cls (0 + 1) i))) ↑p / (↑m_S * th_u (0 + 1)) * 35184372088832 ≤ model.up (Nat.succ 0) (fun i => ↑(th_e (0 + 1) (th_cls (0 + 1) i))) ↑p
    --> ⊢ … / th_u 0 - (↑(m_gain 0) - model.up (0 + 1) (fun i => ↑(m_dd 0 (th_cls (0 + 1) i))) ↑p) / ↑m_S / th_u (0 + 1) ≤ (↑(th_num 1 0) / ↑(th_den 1 0) * ↑(m_sc 0) ^ 2 * V 0 + 2 * e (0 + 1) + 2 * e 0) / 2 ^ 46 - ↑(m_gain 0) / (↑m_S * th_u (0 + 1))
    have b := up_le (D := model) h.le p (x := fun a => (∑ z : Fin model.dim, model.ψ 0 a z * model.ψ 0 a z) / th_u 0 * 2 ^ 44)
      fun i c => le_of_eq_of_le (by rw [H.dot h c.2.2 le_rfl (by simp)]; push_cast; field_simp; ring) (chk H.c4 i c.2.2)
    --> b : model.up 0 (fun a => (∑ z, model.ψ 0 a ↑z * model.ψ 0 a ↑z) / th_u 0 * 2 ^ 44) ↑p ≤ model.up 0 (fun i => ↑(th_e 0 (th_cls 0 i))) ↑p
    rw [up_mul', up_div] at b
    --> b : model.up 0 (fun a => ∑ z, model.ψ 0 a ↑z * model.ψ 0 a ↑z) ↑p / th_u 0 * 2 ^ 44 ≤ …
    grw [← pV]
    --> ⊢ … ≤ (… * 0 + 2 * e (0 + 1) + 2 * e 0) / 2 ^ 46 - ↑(m_gain 0) / (↑m_S * th_u (0 + 1))
    linear_combination (a + b) / 2 ^ 45
  --> z : ¬l = 0
  --> ⊢ up2 model l (gap model l) ↑p ↑p / 4 / th_u l - … ≤ (… + 0) / 2 ^ 46 - ↑(m_gain l) / (↑m_S * th_u (l + 1))
  · have : 0 < th_u l := H.valid.u_pos h.le
    push_cast at c
    --> c : l = 0 ∨ 17592186044416 ≤ ↑(th_num 1 l) / ↑(th_den 1 l) * ↑(m_sc l) ^ 2 * th_u l
    grw [← (div_le_iff₀ this).2 (c.resolve_left z)]
    --> ⊢ … ≤ (17592186044416 / th_u l * V l + 2 * e (l + 1) + 0) / 2 ^ 46 - ↑(m_gain l) / (↑m_S * th_u (l + 1))
    linear_combination a / 2 ^ 45

#yield
theorem var_le (hj : j < m_k) (p q : Pos) : (th_var j p q : ℝ) / 2 ^ 47 ≤ vario model.casc j (p, q) := by
  have k := H.W_near two_pos hj (.inl rfl)
  --> k : ∀ (p q : Pos), ↑(th_W 0 j ↑p ↑q) ≤ tot 0 j m_k ↑p ↑q ∧ tot 0 j m_k ↑p ↑q ≤ ↑(th_W 0 j ↑p ↑q) + 2 * (↑m_k + 1)
  have := H.tot_vario hj hj.le p q
  --> this : rel (tot 0 j m_k) ↑p ↑q ≤ 2 ^ 47 * vario model.casc j (p, q)
  have : 0 ≤ vario model.casc j (p, q) := by unfold vario; /-> ⊢ 0 ≤ ∑ l ∈ range (j + 1), ∑ a, (model.casc.ψ l a (p, q).1 - model.casc.ψ l a (p, q).2) ^ 2 -/ positivity
  obtain e | e : th_var j p q = 0 ∨ th_var j p q + th_W 0 j p p + th_W 0 j q q + 4 * (m_k + 1) = 2 * th_W 0 j p q := by unfold th_var; /-> ⊢ 2 * th_W 0 j ↑p ↑q - (th_W 0 j ↑p ↑p + th_W 0 j ↑q ↑q + 4 * (m_k + 1)) = 0 ∨ 2 * th_W 0 j ↑p ↑q - (th_W 0 j ↑p ↑p + th_W 0 j ↑q ↑q + 4 * (m_k + 1)) + th_W 0 j ↑p ↑p + th_W 0 j ↑q ↑q + 4 * (m_k + 1) = 2 * th_W 0 j ↑p ↑q -/ omega
  all_goals rify at e; unfold rel at *; linarith [(k p q).1, (k p p).2, (k q q).2]

#yield
theorem lam_le (p q : Pos) : -Lam model.casc model.lam p + -Lam model.casc model.lam q ≤ th_lam p q / 2 ^ 46 - 2 * th_gain := by
  have := H.top
  --> this : th_top < m_k
  have k p := (H.W_near (j := m_k - 1) one_lt_two (by omega) (by omega) p p).2
  --> k : ∀ (p : Pos), tot 1 (m_k - 1) m_k ↑p ↑p ≤ ↑(th_W 1 (m_k - 1) ↑p ↑p) + 2 * (↑m_k + 1)
  grw [H.Lam_tot, H.Lam_tot, k, k, th_lam]; push_cast; /-> ⊢ (↑(th_W 1 (m_k - 1) ↑p ↑p) + 2 * (↑m_k + 1)) / 2 ^ 46 - th_gain + ((↑(th_W 1 (m_k - 1) ↑q ↑q) + 2 * (↑m_k + 1)) / 2 ^ 46 - th_gain) ≤ (↑(th_W 1 (m_k - 1) ↑p ↑p) + ↑(th_W 1 (m_k - 1) ↑q ↑q) + 4 * (↑m_k + 1)) / 2 ^ 46 - 2 * th_gain -/ linarith

#yield
theorem low_le (hj : j < m_k) (hl : l ≤ min j th_top) {x y : ℕ} (hB : y / th_M l + 3 < th_B 0 l) {p q : Pos}
    (hx : p + x ≤ q) (hy : q ≤ p + y) : th_low j l x y ≤ vario model.casc j (p, q) := by
  obtain ⟨lj, lt⟩ := le_min_iff.1 hl
  --> lj : l ≤ j;  lt : l ≤ th_top
  have lk := lj.trans hj.le
  --> lk : l ≤ m_k
  have c := chk H.c9 l (by omega)
  --> c : ∀ x < th_B 0 l, th_short l x ≤ th_short l (x + 1) ∧ ∀ a < th_n l - x, th_fits l a (a + x) = 1
  have mono i (h : i ≤ y / th_M l + 3) : th_short l i ≤ th_short l (y / th_M l + 3) := by
    induction h using Nat.decreasingInduction with
    --> ⊢ th_short l (y / th_M l + 3) ≤ th_short l (y / th_M l + 3)
    | self => rfl
    --> h : i < y / th_M l + 3;  ih : th_short l (i + 1) ≤ th_short l (y / th_M l + 3)
    | of_succ i h ih => exact (c i (by omega)).1.trans ih
  have d1 : p / th_M l ≤ q / th_M l := Nat.div_le_div_right (by omega)
  have d2 : q / th_M l ≤ _ := (Nat.div_le_div_right hy).trans (Nat.add_div_le_div_add_div_add_one ..)
  --> d2 : ↑q / th_M l ≤ ↑p / th_M l + y / th_M l + 1
  simp only [th_low, mul_pow]
  --> ⊢ max (2 * (↑(th_most 2 l) * ((↑x - 1) / ↑(th_M l)) - ↑(th_most 3 l)) - ↑(th_short l (y / th_M l + 3)) - ↑(2 * (l + 1))) 0 / 70368744177664 + ∑ x_1 ∈ range (j - l), th_tilt (l + 1 + x_1) ^ 2 * max ((↑x - 1) / ↑(th_M (l + 1 + x_1)) - 1) 0 ^ 2 ≤ vario model.casc j (p, q)
  generalize y / th_M l = t at *
  --> t : ℕ;  hB : t + 3 < th_B 0 l;  mono : ∀ i ≤ t + 3, th_short l i ≤ th_short l (t + 3)
  --> d2 : ↑q / th_M l ≤ ↑p / th_M l + t + 1
  --> ⊢ max (… - ↑(th_short l (t + 3)) - ↑(2 * (l + 1))) 0 / 70368744177664 + … ≤ vario model.casc j (p, q)
  have k a b (ha : a < th_n l) (hb : b < th_n l) (h : a ≤ b + t + 3 ∧ b ≤ a + t + 3) :
      2 * (th_most 2 l * |(knot model l b - knot model l a : ℝ)| - th_short l (t + 3)) ≤ rel (acc 0 l l · ·) a b ∧
      (a ≤ b + 2 ∧ b ≤ a + 2 → rel (acc 0 l l · ·) a b ≤ 2 * th_most 3 l * (knot model l b - knot model l a) ^ 2) := by
    wlog ab : a ≤ b generalizing a b
    --> this : ∀ (a b : ℕ), a < th_n l → b < th_n l → a ≤ b + t + 3 ∧ b ≤ a + t + 3 → a ≤ b → 2 * (↑(th_most 2 l) * |↑(knot model l b) - ↑(knot model l a)| - ↑(th_short l (t + 3))) ≤ rel (fun x1 x2 => ↑(acc 0 l l x1 x2)) a b ∧ (a ≤ b + 2 ∧ b ≤ a + 2 → rel (fun x1 x2 => ↑(acc 0 l l x1 x2)) a b ≤ 2 * ↑(th_most 3 l) * (↑(knot model l b) - ↑(knot model l a)) ^ 2)
    --> ab : ¬a ≤ b
    · rw [abs_sub_comm, sub_sq_comm, and_comm (a := a ≤ _), rel, acc_comm, add_comm (acc .. : ℝ)]
      --> ⊢ 2 * (↑(th_most 2 l) * |↑(knot model l a) - ↑(knot model l b)| - ↑(th_short l (t + 3))) ≤ 2 * ↑(acc 0 l l b a) - (↑(acc 0 l l b b) + ↑(acc 0 l l a a)) ∧ (b ≤ a + 2 ∧ a ≤ b + 2 → 2 * ↑(acc 0 l l b a) - (↑(acc 0 l l b b) + ↑(acc 0 l l a a)) ≤ 2 * ↑(th_most 3 l) * (↑(knot model l a) - ↑(knot model l b)) ^ 2)
      exact this b a hb ha h.symm (by omega)
    --> ab : a ≤ b
    have f := chk ((c (b - a) (by omega)).2 a (by omega))
    --> f : 2 * th_most 2 l * (th_knot l (a + (b - a)) - th_knot l a) + (th_at 0 l a a + th_at 0 l (a + (b - a)) (a + (b - a))) ≤ 2 * (th_at 0 l a (a + (b - a)) + th_short l (a + (b - a) - a)) ∧ (a + 2 < a + (b - a) ∨ 2 * th_at 0 l a (a + (b - a)) ≤ th_at 0 l a a + th_at 0 l (a + (b - a)) (a + (b - a)) + 2 * th_most 3 l * (th_knot l (a + (b - a)) - th_knot l a) * (th_knot l (a + (b - a)) - th_knot l a))
    have o : knot model l a ≤ knot model l b := by unfold knot; /-> ⊢ min (2 * a - 1) (2 * model.n l - 4) ≤ min (2 * b - 1) (2 * model.n l - 4) -/ omega
    simp (disch := omega) only [Nat.add_sub_cancel' ab, H.at_eq two_pos lt le_rfl, show th_knot = knot model from rfl] at f
    --> f : 2 * th_most 2 l * (knot model l b - knot model l a) + (acc 0 l l a a + acc 0 l l b b) ≤ 2 * (acc 0 l l a b + th_short l (b - a)) ∧ (a + 2 < b ∨ 2 * acc 0 l l a b ≤ acc 0 l l a a + acc 0 l l b b + 2 * th_most 3 l * (knot model l b - knot model l a) * (knot model l b - knot model l a))
    have g := f.1
    --> g : 2 * th_most 2 l * (knot model l b - knot model l a) + (acc 0 l l a a + acc 0 l l b b) ≤ 2 * (acc 0 l l a b + th_short l (b - a))
    grw [mono _ (by omega)] at g
    --> g : … ≤ 2 * (acc 0 l l a b + th_short l (t + 3))
    rw [abs_of_nonneg (by simpa), rel]
    --> ⊢ 2 * (↑(th_most 2 l) * … - ↑(th_short l (t + 3))) ≤ 2 * ↑(acc 0 l l a b) - (↑(acc 0 l l a a) + ↑(acc 0 l l b b)) ∧ (a ≤ b + 2 ∧ b ≤ a + 2 → 2 * ↑(acc 0 l l a b) - (↑(acc 0 l l a a) + ↑(acc 0 l l b b)) ≤ 2 * ↑(th_most 3 l) * (↑(knot model l b) - ↑(knot model l a)) ^ 2)
    refine ⟨by zify [o] at g; rify at g; linarith, fun h => ?_⟩
    --> h : a ≤ b + 2 ∧ b ≤ a + 2
    --> ⊢ 2 * ↑(acc 0 l l a b) - (↑(acc 0 l l a a) + ↑(acc 0 l l b b)) ≤ 2 * ↑(th_most 3 l) * (↑(knot model l b) - ↑(knot model l a)) ^ 2
    have g := f.2.resolve_left (by omega)
    --> g : 2 * acc 0 l l a b ≤ acc 0 l l a a + acc 0 l l b b + 2 * th_most 3 l * (knot model l b - knot model l a) * (knot model l b - knot model l a)
    zify [o] at g; rify at g; /-> g : 2 * ↑(acc 0 l l a b) ≤ ↑(acc 0 l l a a) + ↑(acc 0 l l b b) + 2 * ↑(th_most 3 l) * (↑(knot model l b) - ↑(knot model l a)) * (↑(knot model l b) - ↑(knot model l a)) -/ linarith
  have C {p a} (h : Cone model l p a) : p / th_M l ≤ a ∧ a ≤ p / th_M l + 2 := ⟨h.1, h.2.1⟩
  have r := le_rel H.valid.K lk p q (fun a b x y => le_trans (by gcongr; /-> hx : ↑p + x✝ ≤ ↑q;  hy : ↑q ≤ ↑p + y✝;  a b : ℕ;  x : Cone model l (↑p) a;  y : Cone model l (↑q) b  ⊢ ↑(knot model l b) - ↑(knot model l a) ≤ |↑(knot model l b) - ↑(knot model l a)| -/ exact le_abs_self _)
    (k a b x.2.2 y.2.2 (by have := C x; have := C y; omega)).1) (c := th_most 2 l) (e := th_short l (t + 3))
    fun _ a b x y => have := C x; have := C y; (k a b x.2.2 y.2.2 (by omega)).2 (by omega)
  --> r : 4 * (↑(th_most 2 l) * ((↑↑q - ↑↑p - 1) / ↑(size model l)) - ↑(th_most 3 l)) - 2 * ↑(th_short l (t + 3)) ≤ rel (up2 model l fun x1 x2 => ↑(acc 0 l l x1 x2)) ↑p ↑q
  have n := H.acc_near two_pos (lj.trans_lt hj) lk
  --> n : ∀ (p q : Pos), up2 model l (fun x1 x2 => ↑(acc 0 l l x1 x2)) ↑p ↑q ≤ tot 0 l l ↑p ↑q ∧ tot 0 l l ↑p ↑q ≤ up2 model l (fun x1 x2 => ↑(acc 0 l l x1 x2)) ↑p ↑q + 2 * (↑l + 1)
  have v := H.tot_vario (lj.trans_lt hj) le_rfl p q
  --> v : rel (tot 0 l l) ↑p ↑q ≤ 2 ^ 47 * vario model.casc l (p, q)
  grw [show (x : ℝ) ≤ (q : ℕ) - (p : ℕ) by rify at hx; linarith, vario, show j + 1 = l + 1 + (j - l) by omega, sum_range_add]
  refine add_le_add (div_le_of_le_mul₀ (by simp) (by positivity) (max_le ?_ (by positivity)))
    (sum_le_sum fun i m => (mul_pow ..).ge.trans <| slope_le H.valid (show _ ≤ m_k by rw [mem_range] at m; omega) p q)
  --> ⊢ 2 * (↑(th_most 2 l) * ((↑↑q - ↑↑p - 1) / ↑(th_M l)) - ↑(th_most 3 l)) - ↑(th_short l (t + 3)) - ↑(2 * (l + 1)) ≤ (∑ x ∈ range (l + 1), ∑ a, (model.casc.ψ x a (p, q).1 - model.casc.ψ x a (p, q).2) ^ 2) * 70368744177664
  rw [show size model = th_M from rfl] at r
  --> r : 4 * (↑(th_most 2 l) * ((↑↑q - ↑↑p - 1) / ↑(th_M l)) - ↑(th_most 3 l)) - 2 * ↑(th_short l (t + 3)) ≤ …
  unfold rel vario at *
  --> k : ∀ (a b : ℕ), a < th_n l → b < th_n l → a ≤ b + t + 3 ∧ b ≤ a + t + 3 → … ≤ 2 * (fun x1 x2 => ↑(acc 0 l l x1 x2)) a b - ((fun x1 x2 => ↑(acc 0 l l x1 x2)) a a + (fun x1 x2 => ↑(acc 0 l l x1 x2)) b b) ∧ (a ≤ b + 2 ∧ b ≤ a + 2 → 2 * (fun x1 x2 => ↑(acc 0 l l x1 x2)) a b - ((fun x1 x2 => ↑(acc 0 l l x1 x2)) a a + (fun x1 x2 => ↑(acc 0 l l x1 x2)) b b) ≤ …)
  --> r : … ≤ 2 * up2 model l (fun x1 x2 => ↑(acc 0 l l x1 x2)) ↑p ↑q - (up2 model l (fun x1 x2 => ↑(acc 0 l l x1 x2)) ↑p ↑p + up2 model l (fun x1 x2 => ↑(acc 0 l l x1 x2)) ↑q ↑q)
  --> v : 2 * tot 0 l l ↑p ↑q - (tot 0 l l ↑p ↑p + tot 0 l l ↑q ↑q) ≤ 2 ^ 47 * ∑ l ∈ range (l + 1), ∑ a, (model.casc.ψ l a (p, q).1 - model.casc.ψ l a (p, q).2) ^ 2
  push_cast; /-> ⊢ … - 2 * (↑l + 1) ≤ (∑ x ∈ range (l + 1), ∑ x_1, (model.casc.ψ x x_1 p - model.casc.ψ x x_1 q) ^ 2) * 70368744177664 -/ linarith [(n p q).1, (n p p).2, (n q q).2]

#yield
theorem Lam_le (p : Pos) {t : ℝ} (h : ∀ a < 3, ∀ b < 3, th_at 1 th_top (p / th_M th_top + a) (p / th_M th_top + b) + th_rest ≤ t) :
    -Lam model.casc model.lam p ≤ t / 2 ^ 46 - th_gain := by
  have top := H.top
  --> top : th_top < m_k
  have B := (H.wide one_lt_two le_rfl).1
  --> B : 3 < th_B 1 th_top
  have U {l} (hl : l ≤ m_k) (W : ℕ → ℕ → ℝ) (t) (h : ∀ a < 3, ∀ b < 3, p / th_M l + a < th_n l → p / th_M l + b < th_n l →
      W (p / th_M l + a) (p / th_M l + b) ≤ t) : up2 model l W p p ≤ t := by
    refine (up2_le (D := model) hl p p W (fun _ _ => t) fun a b ⟨a1, a2, a3⟩ ⟨b1, b2, b3⟩ => ?_).trans_eq (by up_simp)
    --> a b : ℕ;  x✝¹ : Cone model l (↑p) a;  x✝ : Cone model l (↑p) b;  a1 : ↑p / size model l ≤ a
    --> a2 : a ≤ ↑p / size model l + 2;  a3 : a < model.n l;  b1 : ↑p / size model l ≤ b
    --> b2 : b ≤ ↑p / size model l + 2;  b3 : b < model.n l  ⊢ W a b ≤ t
    obtain ⟨a, rfl⟩ := Nat.exists_eq_add_of_le a1
    --> x✝ : Cone model l (↑p) (↑p / size model l + a);  a1 : ↑p / size model l ≤ ↑p / size model l + a
    --> a2 : ↑p / size model l + a ≤ ↑p / size model l + 2;  a3 : ↑p / size model l + a < model.n l
    --> ⊢ W (↑p / size model l + a) b ≤ t
    obtain ⟨b, rfl⟩ := Nat.exists_eq_add_of_le b1
    --> x✝ : Cone model l (↑p) (↑p / size model l + b);  b1 : ↑p / size model l ≤ ↑p / size model l + b
    --> b2 : ↑p / size model l + b ≤ ↑p / size model l + 2;  b3 : ↑p / size model l + b < model.n l
    --> ⊢ W (↑p / size model l + a) (↑p / size model l + b) ≤ t
    exact h a (by omega) b (by omega) a3 b3
  have a := (H.acc_near (j := m_k - 1) one_lt_two (by omega) top.le p p).2
  --> a : tot 1 (m_k - 1) th_top ↑p ↑p ≤ up2 model th_top (fun x1 x2 => ↑(acc 1 (m_k - 1) th_top x1 x2)) ↑p ↑p + 2 * (↑th_top + 1)
  grw [U top.le _ (t - th_rest) fun a ha b hb x y => by
    --> a : ℕ;  ha : a < 3;  b : ℕ;  hb : b < 3;  x : ↑p / th_M th_top + a < th_n th_top
    --> y : ↑p / th_M th_top + b < th_n th_top
    --> ⊢ ↑(acc 1 (m_k - 1) th_top (↑p / th_M th_top + a) (↑p / th_M th_top + b)) ≤ t - th_rest
    rw [← H.at_eq one_lt_two le_rfl (by omega) x y (by omega)]; linarith [h a ha b hb]] at a
  --> a : tot 1 (m_k - 1) th_top ↑p ↑p ≤ t - th_rest + 2 * (↑th_top + 1)
  have b l (m : l ∈ range (m_k + 1)) : up2 model l (src 1 (m_k - 1) l) p p ≤ (if l ∈ range (th_top + 1) then up2 model l (src 1 (m_k - 1) l) p p - 2 else 0) +
      ((if l ∈ range m_k then if th_top < l then (th_most 0 l + 4 * m_slope l ^ 2 : ℕ) * (th_num 1 l / th_den 1 l : ℝ) else 0 else 0) +
        if th_top < l then (2 * th_most 1 l : ℝ) else 2) := by
    simp only [mem_range] at m ⊢
    --> m : l < m_k + 1  ⊢ … ≤ (if l < th_top + 1 then … else 0) + ((if l < m_k then … else 0) + …)
    by_cases k : th_top < l <;> simp (disch := omega) only [if_pos, if_neg]
    swap; /-> k : ¬th_top < l  ⊢ up2 model l (src 1 (m_k - 1) l) ↑p ↑p ≤ up2 model l (src 1 (m_k - 1) l) ↑p ↑p - 2 + (0 + 2) -/ simp
    --> k : th_top < l  ⊢ … ≤ 0 + ((if l < m_k then … else 0) + 2 * ↑(th_most 1 l))
    refine U (by omega) _ _ fun a ha b hb x y => ?_
    --> a : ℕ;  ha : a < 3;  b : ℕ;  hb : b < 3;  x : ↑p / th_M l + a < th_n l;  y : ↑p / th_M l + b < th_n l
    --> ⊢ src 1 (m_k - 1) l (↑p / th_M l + a) (↑p / th_M l + b) ≤ …
    grw [src, chk H.c7 l m _ (cls_lt x), chk H.c7 l m _ (cls_lt y), zero_add, fac]
    --> ⊢ (if l ≤ m_k - 1 then ↑(th_num 1 l) / ↑(th_den 1 l) * ↑(m_sc l) ^ 2 else 0) * gap model l (↑p / th_M l + a) (↑p / th_M l + b) + ↑1 * (↑(th_most 1 l) + ↑(th_most 1 l)) ≤ … + 2 * ↑(th_most 1 l)
    refine add_le_add ?_ (by simp [two_mul])
    --> ⊢ … ≤ if l < m_k then … else 0
    by_cases lk : l < m_k <;> simp (disch := omega) only [if_pos, if_neg]
    swap; /-> lk : ¬l < m_k  ⊢ 0 * gap model l (↑p / th_M l + a) (↑p / th_M l + b) ≤ 0 -/ simp
    --> lk : l < m_k
    --> ⊢ ↑(th_num 1 l) / ↑(th_den 1 l) * ↑(m_sc l) ^ 2 * gap model l (↑p / th_M l + a) (↑p / th_M l + b) ≤ ↑(th_most 0 l + 4 * m_slope l ^ 2) * (↑(th_num 1 l) / ↑(th_den 1 l))
    wlog ab : a ≤ b generalizing a b
    --> this : ∀ a < 3, ∀ b < 3, ↑p / th_M l + a < th_n l → ↑p / th_M l + b < th_n l → a ≤ b → ↑(th_num 1 l) / ↑(th_den 1 l) * ↑(m_sc l) ^ 2 * gap model l (↑p / th_M l + a) (↑p / th_M l + b) ≤ ↑(th_most 0 l + 4 * m_slope l ^ 2) * (↑(th_num 1 l) / ↑(th_den 1 l))
    --> ab : ¬a ≤ b
    · rw [gap_comm]; /-> ⊢ … * gap model l (↑p / th_M l + b) (↑p / th_M l + a) ≤ … -/ exact this b hb a ha y x (by omega)
    --> ab : a ≤ b
    grw [mul_assoc, ← H.gapN_eq lk y (by omega), gapN, chk H.c6 l lk _ (cls_lt x) _ (cls_lt y) _ (by omega),
      show _ + b - (_ + a) ≤ 2 by omega]
    --> ⊢ ↑(th_num 1 l) / ↑(th_den 1 l) * ↑(th_most 0 l + m_slope l * 2 * (m_slope l * 2)) ≤ …
    push_cast; /-> ⊢ ↑(th_num 1 l) / ↑(th_den 1 l) * (↑(th_most 0 l) + ↑(m_slope l) * 2 * (↑(m_slope l) * 2)) ≤ (↑(th_most 0 l) + 4 * ↑(m_slope l) ^ 2) * (↑(th_num 1 l) / ↑(th_den 1 l)) -/ linarith
  have b := sum_le_sum b
  --> b : ∑ i ∈ range (m_k + 1), up2 model i (src 1 (m_k - 1) i) ↑p ↑p ≤ ∑ i ∈ range (m_k + 1), ((if i ∈ range (th_top + 1) then up2 model i (src 1 (m_k - 1) i) ↑p ↑p - 2 else 0) + ((if i ∈ range m_k then if th_top < i then ↑(th_most 0 i + 4 * m_slope i ^ 2) * (↑(th_num 1 i) / ↑(th_den 1 i)) else 0 else 0) + if th_top < i then 2 * ↑(th_most 1 i) else 2))
  rw [sum_add_distrib, sum_add_distrib, sum_ite_mem, sum_ite_mem, inter_eq_right.2 (range_mono (by omega)),
    inter_eq_right.2 (range_mono (by omega)), ← th_rest, sum_sub_distrib, sum_const, card_range, nsmul_eq_mul] at b
  --> b : … ≤ ∑ x ∈ range (th_top + 1), up2 model x (src 1 (m_k - 1) x) ↑p ↑p - ↑(th_top + 1) * 2 + th_rest
  grw [H.Lam_tot]
  --> ⊢ tot 1 (m_k - 1) m_k ↑p ↑p / 2 ^ 46 - th_gain ≤ t / 2 ^ 46 - th_gain
  unfold tot at *
  --> a : ∑ l ∈ range (th_top + 1), up2 model l (src 1 (m_k - 1) l) ↑p ↑p ≤ t - th_rest + 2 * (↑th_top + 1)
  --> ⊢ (∑ l ∈ range (m_k + 1), up2 model l (src 1 (m_k - 1) l) ↑p ↑p) / 2 ^ 46 - th_gain ≤ t / 2 ^ 46 - th_gain
  push_cast at b; /-> b : … ≤ ∑ i ∈ range (th_top + 1), up2 model i (src 1 (m_k - 1) i) ↑p ↑p - (↑th_top + 1) * 2 + th_rest -/ linarith

#yield
end Ok
end Th

end
end

section -- Th.Count


/-! Sums over a sorted sample.  Item `2 * k + e` is end `e` of chord `k`. -/

namespace Th
open Finset HR

/-- The first `p` items in the order `ord` are those with keys below `x`. -/
def Cut (n : ℕ) (key ord : ℕ → ℕ) (x p : ℕ) : Prop :=
  ∀ f : ℕ → ℕ, ∑ i ∈ range p, f (ord i) = ∑ e ∈ range n, if key e < x then f e else 0

variable {n x y p q : ℕ} {key ord : ℕ → ℕ}

theorem Cut.eq (h : Cut n key ord x p) : p = #{e ∈ range n | key e < x} := by simpa using h fun _ => 1

#yield
theorem Cut.le (h : Cut n key ord x p) : p ≤ n := by grw [h.eq, card_filter_le, card_range]

#yield
theorem Cut.between (h : Cut n key ord x p) (k : Cut n key ord y q) (l : x ≤ y) (f : ℕ → ℕ) :
    ∑ i ∈ range (q - p), f (ord (p + i)) = ∑ e ∈ range n, if x ≤ key e ∧ key e < y then f e else 0 := by
  apply Nat.add_left_cancel (n := ∑ i ∈ range p, f (ord i))
  --> ⊢ ∑ i ∈ range p, f (ord i) + … = ∑ i ∈ range p, f (ord i) + …
  rw [← sum_range_add, Nat.add_sub_cancel' (by rw [h.eq, k.eq]; gcongr), h, k, ← sum_add_distrib]
  --> ⊢ (∑ e ∈ range n, if key e < y then f e else 0) = ∑ x_1 ∈ range n, ((if key x_1 < x then f x_1 else 0) + if x ≤ key x_1 ∧ key x_1 < y then f x_1 else 0)
  exact sum_congr rfl fun _ _ => by grind

#yield
theorem cuts {word cut : ℕ → ℕ} {S G W : ℕ}
    (hw : ∀ i < n, word i % S < n ∧ word i / S = key (word i % S) ∧ (i + 1 = n ∨ word i < word (i + 1)))
    (hc : ∀ g < G + 1, cut g ≤ n ∧ (cut g = 0 ∨ word (cut g - 1) / S < g * W) ∧ (cut g = n ∨ g * W ≤ word (cut g) / S)) :
    (∀ g ≤ G, Cut n key (word · % S) (g * W) (cut g)) ∧ ∀ x < G * W, Cut n key (word · % S) x
      (cut (x / W) + ∑ i ∈ range (cut (x / W + 1) - cut (x / W)), if word (cut (x / W) + i) / S < x then 1 else 0) := by
  have mono : StrictMonoOn word (Set.Iio n) := strictMonoOn_of_lt_add_one Set.ordConnected_Iio fun i _ a b => (hw i a).2.2.resolve_left (ne_of_lt b)
  have m i j (a : i ≤ j) (b : j < n) := Nat.div_le_div_right (c := S) (mono.monotoneOn (a.trans_lt b) b a)
  --> m : ∀ (i j : ℕ), i ≤ j → j < n → word i / S ≤ word j / S
  have inj : Set.InjOn (word · % S) (range n) := coe_range n ▸ fun i a j b e => mono.injOn a b (Nat.ext_div_mod (by grind) e)
  have im := eq_of_subset_of_card_le (image_subset_iff.2 fun i h => mem_range.2 (hw i (mem_range.1 h)).1) (card_image_of_injOn inj).ge
  --> im : image (fun i => word i % S) (range n) = range n
  have A {x p} (h : p ≤ n ∧ (p = 0 ∨ word (p - 1) / S < x) ∧ (p = n ∨ x ≤ word p / S)) : Cut n key (word · % S) x p := fun f => by
    --> x p : ℕ;  h : p ≤ n ∧ (p = 0 ∨ word (p - 1) / S < x) ∧ (p = n ∨ x ≤ word p / S);  f : ℕ → ℕ
    --> ⊢ ∑ i ∈ range p, f ((fun x => word x % S) i) = ∑ e ∈ range n, if key e < x then f e else 0
    rw [← im, sum_image inj, ← sum_filter]
    --> ⊢ ∑ i ∈ range p, f ((fun x => word x % S) i) = ∑ a ∈ range n with key (word a % S) < x, f (word a % S)
    refine sum_congr (ext fun i => ?_) fun _ _ => rfl
    --> i : ℕ  ⊢ i ∈ range p ↔ i ∈ {a ∈ range n | key (word a % S) < x}
    have := m i (p - 1); have := m p i; have := fun h => (hw i h).2.1
    --> this✝¹ : i ≤ p - 1 → p - 1 < n → word i / S ≤ word (p - 1) / S
    --> this✝ : p ≤ i → i < n → word p / S ≤ word i / S;  this : i < n → word i / S = key (word i % S)
    simp only [mem_filter, mem_range]; /-> ⊢ i < p ↔ i < n ∧ key (word i % S) < x -/ omega
  have B g (h : g ≤ G) := A (hc g (by omega))
  --> B : ∀ g ≤ G, Cut n key (fun x => word x % S) (g * W) (cut g)
  refine ⟨B, fun x h => ?_⟩
  --> x : ℕ;  h : x < G * W
  have W0 := Nat.pos_of_lt_mul_left h
  --> W0 : 0 < W
  have g := (Nat.div_lt_iff_lt_mul W0).2 h
  --> g : x / W < G
  have ex : ∃ p, p = n ∨ x ≤ word p / S := ⟨n, .inl rfl⟩
  have c := A ⟨Nat.find_min' ex (.inl rfl), by have := Nat.find_min ex (m := Nat.find ex - 1); omega, Nat.find_spec ex⟩
  --> c : Cut n key (fun x => word x % S) x (Nat.find ex)
  convert c
  --> ⊢ … = Nat.find ex
  have a := Nat.div_mul_le_self x W
  --> a : x / W * W ≤ x
  have b := Nat.lt_mul_of_div_lt (x / W).lt_add_one W0
  --> b : x < (x / W + 1) * W
  rw [sum_congr rfl fun i m => by rw [(hw _ (by have := (B (_ + 1) g).le; rw [mem_range] at m; omega)).2.1],
    (B _ g.le).between (B (_ + 1) g) (by omega) (if key · < x then 1 else 0), c.eq, (B _ g.le).eq, card_filter, card_filter, ← sum_add_distrib]
  --> ⊢ ∑ x_1 ∈ range n, ((if key x_1 < x / W * W then 1 else 0) + if x / W * W ≤ key x_1 ∧ key x_1 < (x / W + 1) * W then if key x_1 < x then 1 else 0 else 0) = ∑ i ∈ range n, if key i < x then 1 else 0
  exact sum_congr rfl fun _ _ => by split_ifs <;> omega

#yield
theorem sum_ends (N : ℕ) (f : ℕ → ℕ → ℕ → ℕ) (P : ℕ → ℕ → ℕ) :
    ∑ e ∈ range (2 * N), f (e / 2) (P (e / 2) (e % 2)) (P (e / 2) (1 - e % 2)) = ∑ k ∈ range N, (f k (P k 0) (P k 1) + f k (P k 1) (P k 0)) := by
  induction N <;> simp [mul_add, sum_range_succ, *, add_assoc, Nat.mul_add_div]

#yield
theorem running {run a b : ℕ → ℕ} (h : ∀ x < 2 * n + 2, (run x + if x < 2 then 0 else b (x - 2)) = if x < 2 then 0 else run (x - 2) + a (x - 2))
    {t} (ht : t < 2) (hp : p ≤ n) : run (2 * p + t) + ∑ i ∈ range p, b (2 * i + t) = ∑ i ∈ range p, a (2 * i + t) := by
  induction p with
  --> hp : 0 ≤ n  ⊢ run (2 * 0 + t) + ∑ i ∈ range 0, b (2 * i + t) = ∑ i ∈ range 0, a (2 * i + t)
  | zero => simpa [ht] using h t (by omega)
  | succ p ih =>
    --> ih : p ≤ n → run (2 * p + t) + ∑ i ∈ range p, b (2 * i + t) = ∑ i ∈ range p, a (2 * i + t)
    --> hp : p + 1 ≤ n
    --> ⊢ run (2 * (p + 1) + t) + ∑ i ∈ range (p + 1), b (2 * i + t) = ∑ i ∈ range (p + 1), a (2 * i + t)
    have := h (2 * p + t + 2) (by omega)
    --> this : (run (2 * p + t + 2) + if 2 * p + t + 2 < 2 then 0 else b (2 * p + t + 2 - 2)) = if 2 * p + t + 2 < 2 then 0 else run (2 * p + t + 2 - 2) + a (2 * p + t + 2 - 2)
    simp at this
    --> this : run (2 * p + t + 2) + b (2 * p + t) = run (2 * p + t) + a (2 * p + t)
    rw [sum_range_succ, sum_range_succ, show 2 * (p + 1) + t = 2 * p + t + 2 by ring]; /-> ⊢ run (2 * p + t + 2) + (∑ x ∈ range p, b (2 * x + t) + b (2 * p + t)) = ∑ x ∈ range p, a (2 * x + t) + a (2 * p + t) -/ omega

#yield
theorem kerN_comm (T z) : kerN T x y z = kerN T y x z := by unfold kerN; /-> ⊢ (if x = z ∨ y = z then if x = y then 2 * T else T + 4 else if x < z ↔ z < y then 16 else 0) = if y = z ∨ x = z then if y = x then 2 * T else T + 4 else if y < z ↔ z < x then 16 else 0 -/ grind

#yield
theorem ker_eq (T : ℕ) (c : Fin n × Fin n) (z) : ker T c z = kerN T c.1 c.2 z := by
  rcases sgn_cases c.1 z with ⟨_, a, _⟩ | ⟨_, a, _⟩ | ⟨_, a, _⟩ <;> rcases sgn_cases c.2 z with ⟨_, e, _⟩ | ⟨_, e, _⟩ | ⟨_, e, _⟩ <;>
    simp (disch := omega) only [ker, kerN, side, a, e, if_pos, if_neg] <;> push_cast <;> ring

#yield
theorem cross_eq (c e : Fin n × Fin n) : cross c e = spans2 c.1 c.1 e.1 e.2 + spans2 c.2 c.2 e.1 e.2 - 2 * spans2 c.1 c.2 e.1 e.2 := by
  let u (x a : ℕ) : ℝ := if a < x then 1 else 0
  have a x y a b : spans (min x y) (max x y) a b = (u x a - u x b) * (u y a - u y b) := by
    simp only [spans, u]; /-> ⊢ ↑((if a < min x y ∧ max x y ≤ b then 1 else 0) + if b < min x y ∧ max x y ≤ a then 1 else 0) = ((if a < x then 1 else 0) - if b < x then 1 else 0) * ((if a < y then 1 else 0) - if b < y then 1 else 0) -/ split_ifs <;> first | omega | norm_num
  have b (x a : Fin n) : sgn x a = 1 - u x a - u (x + 1) a := by simp only [sgn, u]; /-> ⊢ (if x < a then 1 else if a < x then -1 else 0) = (1 - if ↑a < ↑x then 1 else 0) - if ↑a < ↑x + 1 then 1 else 0 -/ split_ifs <;> first | omega | norm_num
  simp only [cross, side, spans2, Nat.cast_sum, a, b]
  simp only [sum_range_succ, sum_range_zero, add_zero]; ring

#yield
theorem drift {pot cut : ℕ → ℕ} {G A D : ℕ} (h : ∀ g < G, pot (g + 1) ≤ pot g + A ∧ pot g ≤ cut g ∧ cut (g + 1) ≤ pot g + D) (k : p + q < G) :
    cut (p + q + 1) ≤ cut p + (D + A * q) := by
  have : pot (p + q) ≤ cut p + A * q := by induction q <;> grind
  grind

#yield
end Th

end

section -- Th.Test



/-! What `th_test` computes, without its data structures. -/

noncomputable section
namespace Th
open Finset Numerics Chance

section
variable (P : ℕ → ℕ → ℕ) (w : ℕ → ℕ)

end

def byKind (a b c x y : ℕ) : ℕ := let k := if x < y then 1 else if y < x then 2 else 0; if k = 0 then a else if k = 1 then b else c

theorem sums (P wt : ℕ → ℕ → ℕ) (ord rank pts run : ℕ → ℕ) (mass : ℕ → ℕ → ℕ → ℕ → ℕ)
    (hr : ∀ x ≤ th_K, Cut (2 * th_N) (fun e => P (e / 2) (e % 2)) ord x (rank x))
    (hm : ∀ x a b c, mass x a b c = let e := ord (x / 2)
      wt (x % 2) (e / 2) * th_par 0 (th_lev (e / 2)) * byKind a b c (P (e / 2) (e % 2)) (P (e / 2) (1 - e % 2)))
    (h : ∀ x < 2 * (2 * th_N) + 2, pts x = (if x < 2 then 0 else pts (x - 2) + wt ((x - 2) % 2) (ord ((x - 2) / 2) / 2)) ∧
      run x + (if x < 2 then 0 else mass (x - 2) 0 0 16) = if x < 2 then 0 else run (x - 2) + mass (x - 2) 0 16 0) (t) (ht : t < 2) :
    (∀ x < th_K, ∀ y < th_K, th_row x y (pts (2 * rank (min x y) + t)) (pts (2 * rank (min x y + 1) + t)) (pts (2 * rank (max x y) + t))
      (pts (2 * rank (max x y + 1) + t)) = inside P (wt t) x y) ∧
    ∀ y < th_K, run (2 * rank y + t) + ∑ i ∈ range (rank (y + 1) - rank y), mass (2 * (rank y + i) + t) th_T (th_T + 4) (th_T + 4) -
      ∑ i ∈ range (rank (y + 1) - rank y), mass (2 * (rank y + i) + t) 0 0 16 = cover P (wt t) y := by
  have d i : (2 * i + t) / 2 = i ∧ (2 * i + t) % 2 = t := by omega
  refine ⟨fun x hx y hy => ?_, fun y hy => Nat.sub_eq_of_eq_add ?_⟩
  --> x : ℕ;  hx : x < th_K;  y : ℕ;  hy : y < th_K
  --> ⊢ th_row x y (pts (2 * rank (min x y) + t)) (pts (2 * rank (min x y + 1) + t)) (pts (2 * rank (max x y) + t)) (pts (2 * rank (max x y + 1) + t)) = inside P (wt t) x y
  · have e z (hz : z ≤ th_K) : pts (2 * rank z + t) = ∑ e ∈ range (2 * th_N), wt t (e / 2) * if P (e / 2) (e % 2) < z then 1 else 0 := by
      simpa [d, ← hr z hz _] using running (a := fun x => wt (x % 2) (ord (x / 2) / 2)) (b := 0) (fun x m => by simpa using (h x m).1) ht (hr z hz).le
    rw [inside, e _ (by omega), e _ (by omega), e _ (by omega), e _ (by omega), th_row]
    simp (disch := intros; gcongr; split_ifs <;> omega) only [← sum_tsub_distrib]
    simp only [mul_add (wt ..), ← sum_ends _ (fun k a _ => wt t k * kerN th_T x y a), ← Nat.mul_sub, ← sum_add_distrib, mul_sum]
    split_ifs <;> refine sum_congr rfl fun e _ => ?_ <;> simp only [← mul_add, mul_left_comm _ (wt ..), kerN] <;> congr 1 <;> split_ifs <;> omega
  --> y : ℕ;  hy : y < th_K  ⊢ … = cover P (wt t) y + …
  · have r := running (a := (mass · 0 16 0)) (b := (mass · 0 0 16)) (fun x m => (h x m).2) ht (hr y hy.le).le
    --> r : run (2 * rank y + t) + ∑ i ∈ range (rank y), mass (2 * i + t) 0 0 16 = ∑ i ∈ range (rank y), mass (2 * i + t) 0 16 0
    let f a b c e := wt t (e / 2) * th_par 0 (th_lev (e / 2)) * byKind a b c (P (e / 2) (e % 2)) (P (e / 2) (1 - e % 2))
    have m i a b c : mass (2 * i + t) a b c = f a b c (ord i) := by simp only [hm, d, f]
    have s (p : ℕ → Prop) [DecidablePred p] a b c : (∑ e ∈ range (2 * th_N), if p (P (e / 2) (e % 2)) then f a b c e else 0) = _ :=
      (sum_congr rfl fun _ _ => (mul_ite_zero ..).symm).trans
        (sum_ends th_N (fun k x y => wt t k * th_par 0 (th_lev k) * if p x then byKind a b c x y else 0) P)
    --> s : ∀ (p : ℕ → Prop) [inst : DecidablePred p] (a b c : ℕ), (∑ e ∈ range (2 * th_N), if p (P (e / 2) (e % 2)) then f a b c e else 0) = ∑ k ∈ range th_N, ((wt t k * th_par 0 (th_lev k) * if p (P k 0) then byKind a b c (P k 0) (P k 1) else 0) + wt t k * th_par 0 (th_lev k) * if p (P k 1) then byKind a b c (P k 1) (P k 0) else 0)
    simp only [m, hr y hy.le _, (hr y hy.le).between (hr (y + 1) hy) y.le_succ, s (· < y), s fun x => y ≤ x ∧ x < y + 1] at r ⊢
    --> r : run (2 * rank y + t) + ∑ k ∈ range th_N, ((wt t k * th_par 0 (th_lev k) * if P k 0 < y then byKind 0 0 16 (P k 0) (P k 1) else 0) + wt t k * th_par 0 (th_lev k) * if P k 1 < y then byKind 0 0 16 (P k 1) (P k 0) else 0) = ∑ k ∈ range th_N, ((wt t k * th_par 0 (th_lev k) * if P k 0 < y then byKind 0 16 0 (P k 0) (P k 1) else 0) + wt t k * th_par 0 (th_lev k) * if P k 1 < y then byKind 0 16 0 (P k 1) (P k 0) else 0)
    --> ⊢ (long)
    refine (show ∀ {a b c d e : ℕ}, a + b = c → c + d = e + b → a + d = e by omega) r ?_
    simp only [cover, ← sum_add_distrib, ← mul_add]
    refine sum_congr rfl fun k _ => congrArg _ ?_
    --> k : ℕ;  x✝ : k ∈ range th_N  ⊢ (long)
    clear * -
    rcases lt_trichotomy (P k 0) (P k 1) with h | h | h <;> simp (disch := omega) only [byKind, kerN, if_pos, if_neg] <;> split_ifs <;> omega

#yield
theorem Ok.lev (H : Ok) (i) : th_lev i < m_k := chk H.c12 _ (Nat.mod_lt _ (by simp))

#yield
theorem Ok.cell (H : Ok) {y} (hy : y < th_K) : y / th_M th_top < th_n th_top := by
  by_contra n
  --> n : ¬y / th_M th_top < th_n th_top  ⊢ False
  have := up_le (D := model) H.top.le ⟨y, hy⟩ (x := fun _ => 1) (y := fun _ => 0) fun i c => (n (c.1.trans_lt c.2.2)).elim
  --> this : model.up th_top (fun x => 1) ↑⟨y, hy⟩ ≤ model.up th_top (fun x => 0) ↑⟨y, hy⟩
  norm_num [Up.Data.up_const] at this

#yield
theorem stats (hD : model.Valid) {d bound} (h : th_test d bound = 1) : Ok ∧ ∃ P w h, Stats P w h bound ∧
    ∀ i < th_N, m_smp (th_lev i) (part d i) = m_F + (P i 0 + th_K * P i 1) := by
  unfold th_test at h
  extract_lets -merge -underBinder n raw P key _ _ _ _ _ _ _ _ _ _ _ _ _ _ _ word cut rank who pos mate far kind _ _ right left box ok ovr both wtA swtA massA okA
    rowA coverA RA CA one guess wtB swtB massB okB rowB coverB RB CB G share thin even c17 c18 c19 c20 c21 c22 c23 at h
  --> n : ℕ;  raw : ℕ → ℕ;  P key : ℕ → ℕ → ℕ
  --> srt0✝ hit0✝ srt1✝ hit1✝ srt2✝ hit2✝ srt3✝ hit3✝ srt4✝ hit4✝ srt5✝ hit5✝ srt6✝ hit6✝ srt7✝ : ℕ → ℕ
  --> word cut rank who pos mate : ℕ → ℕ → ℕ;  far kind : ℕ → ℕ;  above✝ below✝ : ℕ → ℕ → ℕ → ℕ
  --> right left : ℕ → ℕ → ℕ → ℕ → ℕ;  box : ℕ → ℕ → ℕ → ℕ;  ok : ℕ;  ovr both : ℕ → ℕ → ℕ → ℕ
  --> wtA : ℕ → ℕ → ℕ;  swtA : ℕ → ℕ;  massA : ℕ → ℕ → ℕ → ℕ → ℕ;  okA : ℕ;  rowA : ℕ → ℕ → ℕ → ℕ
  --> coverA RA CA one guess wtB : ℕ → ℕ → ℕ;  swtB : ℕ → ℕ;  massB : ℕ → ℕ → ℕ → ℕ → ℕ;  okB : ℕ
  --> rowB : ℕ → ℕ → ℕ → ℕ;  coverB RB CB : ℕ → ℕ → ℕ;  G : ℕ → ℕ → ℝ;  share : ℕ → ℝ;  thin even : ℕ → ℕ
  --> c17 c18 c19 c20 c21 c22 c23 : ℕ;  h : c17 * c18 * c19 * c20 * c21 * c22 * c23 * ok * okA * okB = 1
  clear_value word cut guess
  simp only [mul_eq_one, and_assoc] at h
  --> h : c17 = 1 ∧ c18 = 1 ∧ c19 = 1 ∧ c20 = 1 ∧ c21 = 1 ∧ c22 = 1 ∧ c23 = 1 ∧ ok = 1 ∧ okA = 1 ∧ okB = 1
  obtain ⟨h17, h18, h19, h20, h21, h22, h23, hb, hA, hB⟩ := h
  --> h17 : c17 = 1;  h18 : c18 = 1;  h19 : c19 = 1;  h20 : c20 = 1;  h21 : c21 = 1;  h22 : c22 = 1
  --> h23 : c23 = 1;  hb : ok = 1;  hA : okA = 1;  hB : okB = 1
  as_aux_lemma => -- Drops the sort from the context, where it costs nanoda minutes.
  have H : Ok := by
    have := (chk h17).imp chk chk
    --> this : (th_c1 = 1 ∧ th_c2 = 1 ∧ th_c3 = 1 ∧ th_c4 = 1 ∧ th_c5 = 1 ∧ th_c6 = 1 ∧ th_c7 = 1 ∧ th_c8 = 1 ∧ th_c9 = 1) ∧ th_c10 = 1 ∧ th_c11 = 1 ∧ th_c12 = 1 ∧ th_c13 = 1 ∧ th_c14 = 1 ∧ th_c15 = 1 ∧ th_c16 = 1
    constructor <;> simp only [this, hD]
  obtain ⟨-, pG, pc, -, -, -, hT, -⟩ := chk H.c10
  --> pG : 0 < th_G;  pc : 0 < th_cuts;  hT : th_T ≤ 8
  have span : th_K < th_cell * th_G := Nat.lt_mul_of_div_lt (Nat.lt_add_one _) pG
  have span' : th_K < th_span := span
  have wide s : (s * m_k + 1) * th_span < th_cuts * th_wide s := Nat.lt_mul_div_succ _ pc
  have wide0 : th_K < th_cuts * th_wide 0 := span'.trans (by simpa using wide 0)
  have e i : P i 0 = _ ∧ P i 1 = _ := ⟨if_pos rfl, if_neg one_ne_zero⟩
  --> e : ∀ (i : ℕ), P i 0 = (raw i - m_F) % th_K ∧ P i 1 = (raw i - m_F) / th_K
  clear_value P
  have lt i (h : i < th_N) : P i 0 < th_K ∧ P i 1 < th_K ∧ 0 < wtB 1 i := ⟨(e i).1.trans_lt (Nat.mod_lt _ (Nat.succ_pos _)), (chk h19 i h).2⟩
  have smp i (h : i < th_N) : raw i = m_F + (P i 0 + th_K * P i 1) := by rw [(e i).1, (e i).2, Nat.mod_add_div, Nat.add_sub_cancel' (chk h19 i h).1]
  clear e
  have S s (h : s < 2) := cuts (word := word s) (key := key s) (cut := cut s) (chk h20 s h).1 (chk h20 s h).2
  --> S : ∀ s < 2, (∀ g ≤ th_cuts, Cut n (key s) (fun x => word s x % 16777216) (g * th_wide s) (cut s g)) ∧ ∀ x < th_cuts * th_wide s, Cut n (key s) (fun x => word s x % 16777216) x (cut s (x / th_wide s) + ∑ i ∈ range (cut s (x / th_wide s + 1) - cut s (x / th_wide s)), if word s (cut s (x / th_wide s) + i) / 16777216 < x then 1 else 0)
  have S0 := S 0 two_pos
  --> S0 : (∀ g ≤ th_cuts, Cut n (key 0) (fun x => word 0 x % 16777216) (g * th_wide 0) (cut 0 g)) ∧ ∀ x < th_cuts * th_wide 0, Cut n (key 0) (fun x => word 0 x % 16777216) x (cut 0 (x / th_wide 0) + ∑ i ∈ range (cut 0 (x / th_wide 0 + 1) - cut 0 (x / th_wide 0)), if word 0 (cut 0 (x / th_wide 0) + i) / 16777216 < x then 1 else 0)
  rw [show key 0 = fun e => P (e / 2) (e % 2) by simp [key]] at S0
  --> S0 : (∀ g ≤ th_cuts, Cut n (fun e => P (e / 2) (e % 2)) (fun x => word 0 x % 16777216) (g * th_wide 0) (cut 0 g)) ∧ ∀ x < th_cuts * th_wide 0, Cut n (fun e => P (e / 2) (e % 2)) (fun x => word 0 x % 16777216) x …
  have R x (h : x ≤ th_K) : Cut (2 * th_N) _ _ x (rank 0 x) := S0.2 x (h.trans_lt wide0)
  --> R : ∀ x ≤ th_K, Cut (2 * th_N) (fun e => P (e / 2) (e % 2)) (fun x => word 0 x % 16777216) x (rank 0 x)
  have A := sums P wtA _ (rank 0) (th_test.ptsA swtA) (th_test.runA massA) massA R (fun _ _ _ _ => rfl) (chk hA)
  have B := sums P wtB _ (rank 0) (th_test.ptsB swtB) (th_test.runB massB) massB R (fun _ _ _ _ => rfl) (chk hB)
  have hX j (hj : j < m_k) x (hx : x < th_K) y (hy : y < th_K) : both j x y = spanSum P j x y := by
    let T (f : ℕ → ℕ → ℕ) := ∑ k ∈ range th_N with th_lev k = j, (f (P k 0) (P k 1) + f (P k 1) (P k 0))
    have strip {x y} (a : x ≤ y) (b : y ≤ th_span) (f : ℕ → ℕ) : ∑ i ∈ range (rank 1 (j * th_span + y) - rank 1 (j * th_span + x)),
        f (far (rank 1 (j * th_span + x) + i)) = T fun a b => if x ≤ a ∧ a < y then f b else 0 := by
      have c {x} (h : x ≤ th_span) := (S 1 one_lt_two).2 (j * th_span + x) (lt_of_le_of_lt (by grw [hj, h]; simp [add_mul]) (wide 1))
      --> c : ∀ {x : ℕ}, x ≤ th_span → Cut n (key 1) (fun x => word 1 x % 16777216) (j * th_span + x) (cut 1 ((j * th_span + x) / th_wide 1) + ∑ i ∈ range (cut 1 ((j * th_span + x) / th_wide 1 + 1) - cut 1 ((j * th_span + x) / th_wide 1)), if word 1 (cut 1 ((j * th_span + x) / th_wide 1) + i) / 16777216 < j * th_span + x then 1 else 0)
      refine ((c (a.trans b)).between (c b) (by omega) fun e => f (P (e / 2) (1 - e % 2))).trans ((sum_ends th_N (fun k a b =>
        if j * th_span + x ≤ 1 * th_lev k * th_span + a ∧ 1 * th_lev k * th_span + a < j * th_span + y then f b else 0) P).trans ?_)
      --> ⊢ ∑ k ∈ range th_N, ((if j * th_span + x ≤ 1 * th_lev k * th_span + P k 0 ∧ 1 * th_lev k * th_span + P k 0 < j * th_span + y then f (P k 1) else 0) + if j * th_span + x ≤ 1 * th_lev k * th_span + P k 1 ∧ 1 * th_lev k * th_span + P k 1 < j * th_span + y then f (P k 0) else 0) = …
      refine (sum_congr rfl fun k m => ?_).trans (sum_filter ..).symm
      --> k : ℕ;  m : k ∈ range th_N
      --> ⊢ … = if th_lev k = j then (fun a b => if x ≤ a ∧ a < y then f b else 0) (P k 0) (P k 1) + (fun a b => if x ≤ a ∧ a < y then f b else 0) (P k 1) (P k 0) else 0
      obtain ⟨_, _, -⟩ := lt k (mem_range.1 m)
      --> left✝¹ : P k 0 < th_K;  left✝ : P k 1 < th_K
      rcases lt_trichotomy (th_lev k) j with h | h | h
      on_goal 2 => simp [h]
      --> h : th_lev k < j
      all_goals
        have := Nat.mul_le_mul_right th_span h
        rw [Nat.succ_mul] at this
        rw [one_mul, if_neg, if_neg, if_neg] <;> omega
    have cell {a} (h : a < th_G) : (a + 1) * th_cell ≤ th_span := (Nat.mul_le_mul_right _ h).trans_eq (mul_comm ..)
    have Bx b (hG : b < th_G) a (h : a ≤ b) : th_test.boxes box j a b = T fun x y => if x < a * th_cell ∧ (b + 1) * th_cell ≤ y then 1 else 0 := by
      induction a <;> rw [chk hb j hj _ (by omega) b hG]
      --> h : 0 ≤ b
      --> ⊢ (if 0 = 0 then 0 else th_test.boxes box j (0 - 1) b + box j (0 - 1) b) = T fun x y => if x < 0 * th_cell ∧ (b + 1) * th_cell ≤ y then 1 else 0
      · simp [T]
      --> a✝ : n✝ ≤ b → th_test.boxes box j n✝ b = T fun x y => if x < n✝ * th_cell ∧ (b + 1) * th_cell ≤ y then 1 else 0
      --> h : n✝ + 1 ≤ b
      --> ⊢ (if n✝ + 1 = 0 then 0 else th_test.boxes box j (n✝ + 1 - 1) b + box j (n✝ + 1 - 1) b) = T fun x y => if x < (n✝ + 1) * th_cell ∧ (b + 1) * th_cell ≤ y then 1 else 0
      rename_i a ih
      --> ih : a ≤ b → th_test.boxes box j a b = T fun x y => if x < a * th_cell ∧ (b + 1) * th_cell ≤ y then 1 else 0
      --> h : a + 1 ≤ b
      --> ⊢ (if a + 1 = 0 then 0 else th_test.boxes box j (a + 1 - 1) b + box j (a + 1 - 1) b) = T fun x y => if x < (a + 1) * th_cell ∧ (b + 1) * th_cell ≤ y then 1 else 0
      have := add_one_mul a th_cell
      --> this : (a + 1) * th_cell = a * th_cell + th_cell
      rw [if_neg (by simp), Nat.add_sub_cancel, ih (by omega),
        show box j a b = _ from (if_pos h).trans (strip (by omega) (cell (by omega)) (if _ ≤ · then 1 else 0))]
      --> ⊢ ((T fun x y => if x < a * th_cell ∧ (b + 1) * th_cell ≤ y then 1 else 0) + T fun a_1 b_1 => if a * th_cell ≤ a_1 ∧ a_1 < (a + 1) * th_cell then if (b + 1) * th_cell ≤ b_1 then 1 else 0 else 0) = …
      exact sum_add_distrib.symm.trans (sum_congr rfl fun _ _ => by clear * - this; grind only)
    have O x z (h : x ≤ z) (hz : z ≤ th_K) : ovr j x z = ∑ k ∈ range th_N with th_lev k = j, spans x z (P k 0) (P k 1) := by
      have g := Nat.div_lt_of_lt_mul (hz.trans_lt span)
      --> g : z / th_cell < th_G
      have a := Nat.div_mul_le_self x th_cell
      --> a : x / th_cell * th_cell ≤ x
      have b := Nat.lt_mul_of_div_lt (z / th_cell).lt_add_one (Nat.succ_pos _)
      --> b : z < (z / th_cell + 1) * th_cell
      refine congr($(Bx _ g _ (Nat.div_le_div_right h)) + $(strip a (by omega) (if z ≤ · then 1 else 0)) +
        $(strip b.le (cell g) (if · < x / th_cell * th_cell then 1 else 0))).trans ?_
      --> ⊢ (((T fun x_1 y => if x_1 < x / th_cell * th_cell ∧ (z / th_cell + 1) * th_cell ≤ y then 1 else 0) + T fun a b => if x / th_cell * th_cell ≤ a ∧ a < x then if z ≤ b then 1 else 0 else 0) + T fun a b => if z ≤ a ∧ a < (z / th_cell + 1) * th_cell then if b < x / th_cell * th_cell then 1 else 0 else 0) = …
      simp only [T, ← sum_add_distrib, spans]
      generalize x / th_cell * th_cell = u, (z / th_cell + 1) * th_cell = v at a b
      --> u v : ℕ;  a : u ≤ x;  b : z < v  ⊢ (long)
      exact sum_congr rfl fun _ _ => by clear * - a b h; grind (splits := 40) only
    simp only [both, spanSum, spans2, sum_range_succ, sum_range_zero, zero_add, sum_add_distrib]
    rw [O, O, O, O] <;> omega
  refine ⟨H, P, wtB 0, wtB 1, ⟨lt, fun y hy => ?_, fun j hj y hy x h => ?_, le_of_eq_of_le ?_ (chk h18)⟩, smp⟩
  --> y : ℕ;  hy : y < th_K  ⊢ cover P (fun x => 4096) y + cover P eps y ≤ th_cap (y / th_M th_top)
  · have k {y} (hy : y < th_K) (h : thin y = 0) : cover P (fun _ => 4096) y + cover P eps y ≤ _ :=
      congr($((A 0 two_pos).2 y hy) + $((A 1 one_lt_two).2 y hy)).ge.trans (Nat.le_of_sub_eq_zero ((if_pos hy).symm.trans h))
    --> k : ∀ {y : ℕ}, y < th_K → thin y = 0 → cover P (fun x => 4096) y + cover P eps y ≤ th_cap (y / th_M th_top)
    have c {y} (hy : y < th_K) (h : th_M th_top ∣ y) : thin y = 0 := Nat.div_mul_cancel h ▸ chk h21 _ (H.cell hy)
    induction y with
    --> hy : 0 < th_K  ⊢ cover P (fun x => 4096) 0 + cover P eps 0 ≤ th_cap (0 / th_M th_top)
    | zero => exact k hy (c hy (dvd_zero _))
    | succ y ih =>
      --> ih : y < th_K → cover P (fun x => 4096) y + cover P eps y ≤ th_cap (y / th_M th_top)
      --> hy : y + 1 < th_K
      --> ⊢ cover P (fun x => 4096) (y + 1) + cover P eps (y + 1) ≤ th_cap ((y + 1) / th_M th_top)
      by_cases h : thin (y + 1) = 0
      --> h : thin (y + 1) = 0
      · exact k hy h
      --> h : ¬thin (y + 1) = 0
      have e w : cover P w (y + 1) = cover P w y := sum_congr rfl fun i m => congrArg _ (by
        --> w : ℕ → ℕ;  i : ℕ;  m : i ∈ range th_N
        --> ⊢ kerN th_T (P i 0) (P i 1) (y + 1) = kerN th_T (P i 0) (P i 1) y
        have a := chk h22 i (mem_range.1 m)
        --> a : ∀ e < 2, thin (P i e) = 0 ∧ thin (P i e + 1) = 0
        have b e (he : e < 2) : P i e ≠ y + 1 ∧ P i e ≠ y := ⟨fun k => h (k ▸ (a e he).1), fun k => h (k ▸ (a e he).2)⟩
        have := b 0 two_pos; have := b 1 one_lt_two
        --> this✝ : P i 0 ≠ y + 1 ∧ P i 0 ≠ y;  this : P i 1 ≠ y + 1 ∧ P i 1 ≠ y
        unfold kerN; /-> ⊢ (if P i 0 = y + 1 ∨ P i 1 = y + 1 then if P i 0 = P i 1 then 2 * th_T else th_T + 4 else if P i 0 < y + 1 ↔ y + 1 < P i 1 then 16 else 0) = if P i 0 = y ∨ P i 1 = y then if P i 0 = P i 1 then 2 * th_T else th_T + 4 else if P i 0 < y ↔ y < P i 1 then 16 else 0 -/ split_ifs <;> omega)
      rw [e, e, Nat.succ_div_of_not_dvd (mt (c hy) h)]
      --> ⊢ cover P (fun x => 4096) y + cover P eps y ≤ th_cap (y / th_M th_top)
      exact ih (by omega)
  --> j : ℕ;  hj : j < m_k;  y : ℕ;  hy : y < th_K;  x : ℕ;  h : x ≤ y
  --> ⊢ 65536 * inside P (fun x => 1) x y ≤ th_par 3 j + th_par 2 j * (y / th_wide 0 - x / th_wide 0)
  · have g := Nat.div_lt_of_lt_mul ((hy.trans wide0).trans_eq (mul_comm ..))
    --> g : y / th_wide 0 < th_cuts
    have e := Nat.add_sub_cancel' (Nat.div_le_div_right (c := th_wide 0) h)
    --> e : x / th_wide 0 + (y / th_wide 0 - x / th_wide 0) = y / th_wide 0
    have D := drift (cut := (1048576 * cut 0 ·)) (chk (chk h23 j hj)) (e.trans_lt g)
    --> D : 1048576 * cut 0 (x / th_wide 0 + (y / th_wide 0 - x / th_wide 0) + 1) ≤ 1048576 * cut 0 (x / th_wide 0) + (th_par 3 j + th_par 2 j * (y / th_wide 0 - x / th_wide 0))
    have a := Nat.div_mul_le_self x (th_wide 0)
    --> a : x / th_wide 0 * th_wide 0 ≤ x
    have b := Nat.lt_mul_of_div_lt (y / th_wide 0).lt_add_one (Nat.succ_pos _)
    --> b : y < (y / th_wide 0 + 1) * th_wide 0
    have k := ((S0.1 (x / th_wide 0) (by omega)).between (S0.1 (_ + 1) g) (by omega) fun _ => 16).trans
      (sum_ends th_N (fun _ a _ => if _ ≤ a ∧ a < _ then 16 else 0) P)
    --> k : ∑ i ∈ range (cut 0 (y / th_wide 0 + 1) - cut 0 (x / th_wide 0)), 16 = ∑ k ∈ range th_N, ((if x / th_wide 0 * th_wide 0 ≤ P k 0 ∧ P k 0 < (y / th_wide 0 + 1) * th_wide 0 then 16 else 0) + if x / th_wide 0 * th_wide 0 ≤ P k 1 ∧ P k 1 < (y / th_wide 0 + 1) * th_wide 0 then 16 else 0)
    have : inside P (fun _ => 1) x y ≤ _ := le_of_le_of_eq (sum_le_sum fun _ _ => by
      --> x✝ : x✝¹ ∈ range th_N
      --> ⊢ (fun x => 1) x✝¹ * (kerN th_T x y (P x✝¹ 0) + kerN th_T x y (P x✝¹ 1)) ≤ (if x / th_wide 0 * th_wide 0 ≤ P x✝¹ 0 ∧ P x✝¹ 0 < (y / th_wide 0 + 1) * th_wide 0 then 16 else 0) + if x / th_wide 0 * th_wide 0 ≤ P x✝¹ 1 ∧ P x✝¹ 1 < (y / th_wide 0 + 1) * th_wide 0 then 16 else 0
      rw [one_mul]; apply add_le_add <;> unfold kerN <;> split_ifs <;> omega) k.symm
    --> this : inside P (fun x => 1) x y ≤ ∑ i ∈ range (cut 0 (y / th_wide 0 + 1) - cut 0 (x / th_wide 0)), 16
    simp only [sum_const, card_range, smul_eq_mul, e] at this D
    --> this : inside P (fun x => 1) x y ≤ (cut 0 (y / th_wide 0 + 1) - cut 0 (x / th_wide 0)) * 16
    --> D : 1048576 * cut 0 (y / th_wide 0 + 1) ≤ …
    omega
  · refine congrArg (· - _ + _) (sum_congr rfl fun i m => .symm ?_)
    --> i : ℕ;  m : i ∈ range th_N
    --> ⊢ share i = th_share (th_lev i) (th_lam (P i 0) (P i 1)) (th_var (th_lev i) (P i 0) (P i 1)) (crossSum P (th_lev i) (P i 0) (P i 1)) (rowSum P (fun x => 4096) i) (colSum P (fun x => 4096) i) (colSum P eps i) (↑(th_par 0 (th_lev i)) * ↑(rowSum P (wtB 0) i) + ↑(colSum P (wtB 0) i)) (↑(th_par 0 (th_lev i)) * ↑(rowSum P (wtB 1) i) + ↑(colSum P (wtB 1) i)) (wtB 0 i) (wtB 1 i)
    obtain ⟨x, y, -⟩ := lt i (mem_range.1 m)
    --> x : P i 0 < th_K;  y : P i 1 < th_K
    have X := hX _ (H.lev i)
    --> X : ∀ x < th_K, ∀ y < th_K, both (th_lev i) x y = spanSum P (th_lev i) x y
    have cA t h : CA t i = colSum P (wtA t) i := congr($((A t h).2 _ x) + $((A t h).2 _ y) - _)
    have cB t h : CB t i = colSum P (wtB t) i := congr($((B t h).2 _ x) + $((B t h).2 _ y) - _)
    have rB t h : RB t i = rowSum P (wtB t) i := congr($((B t h).1 _ x _ y) - _)
    have rA : RA 0 i = rowSum P (wtA 0) i := congr($((A 0 two_pos).1 _ x _ y) - _)
    simp (disch := omega) only [share, one, G, if_true, if_neg, X, cA, cB, rA, rB]; rfl

#yield
end Th

end
end

section -- Th.Main


/-! The test bounds `hopf`. -/

noncomputable section
namespace Th
open Finset Numerics Chance HR MeasureTheory
attribute [local irreducible] m_k

def theForm : Form th_N (Pos × Pos) := form model.casc model.lam (th_lev ·) th_cnt th_al (th_rpar 0 · + th_gain / th_N) th_T

variable {P : ℕ → ℕ → ℕ} {w h : ℕ → ℕ} {bound : ℝ}

theorem dm_eq (j) : model.casc.m (j + 1) - model.casc.m j = th_dm j := rfl

#yield
theorem lin_eq (i a) : theForm.lin i a = th_rpar 0 (th_lev i) + (-Lam model.casc model.lam a.1 + -Lam model.casc model.lam a.2 + 2 * th_gain) *
    (2 ^ 46 * th_half) - th_y (th_lev i) * vario model.casc (th_lev i) a := by
  simp only [theForm, form, dm_eq, th_half, th_y]; /-> ⊢ th_rpar 0 (th_lev ↑i) + th_gain / ↑th_N + (-Lam model.casc model.lam a.1 + -Lam model.casc model.lam a.2) / (2 * ↑th_N) - th_dm (th_lev ↑i) / (4 * th_cnt (th_lev ↑i)) * vario model.casc (th_lev ↑i) a = th_rpar 0 (th_lev ↑i) + … * (2 ^ 46 * (1 / (2 ^ 47 * ↑th_N))) - th_dm (th_lev ↑i) / (4 * th_cnt (th_lev ↑i)) * vario model.casc (th_lev ↑i) a -/ ring

#yield
theorem K_eq (i a b) : theForm.K i a b = th_al (th_lev i) * (kerN th_T a.1 a.2 b.1 + kerN th_T a.1 a.2 b.2) := by
  simp only [theForm, form, ker_eq]

#yield
theorem Ok.pos (H : Ok) (i) : 0 ≤ th_x (th_lev i) ∧ 0 ≤ th_y (th_lev i) ∧ 0 ≤ th_al (th_lev i) ∧ 0 ≤ th_half := by
  have : 0 ≤ th_dm (th_lev i) := sub_nonneg.2 (H.valid.casc.mono _ (H.lev i))
  have a := (chk H.c13 _ (H.lev i)).1
  --> a : 1 < th_cnt (th_lev i)
  have := sub_pos.2 a
  --> this : 0 < th_cnt (th_lev i) - 1
  have := (chk H.c10).2.2.2.2.1
  --> this : 0 < th_unit
  unfold th_x th_y th_al th_half; /-> ⊢ 0 ≤ th_dm (th_lev i) / (16 * th_cnt (th_lev i) * (th_cnt (th_lev i) - 1)) ∧ 0 ≤ th_dm (th_lev i) / (4 * th_cnt (th_lev i)) ∧ 0 ≤ 4096 * th_unit * ↑(th_par 0 (th_lev i)) ∧ 0 ≤ 1 / (2 ^ 47 * ↑th_N) -/ and_intros <;> positivity

#yield
theorem Stats.unseen (H : Ok) (S : Stats P w h bound) (i : Fin th_N) (x y : Pos) :
    theForm.lin i (x, y) + ((1 + th_rpar 2 (th_lev i)) * th_al (th_lev i) * inside P (fun _ => 1) x y +
      th_unit * (cover P (fun _ => 4096) x + cover P eps x : ℕ) + th_unit * (cover P (fun _ => 4096) y + cover P eps y : ℕ)) +
      th_dyn (32 * th_al (th_lev i) + max (√(32 * th_al (th_lev i) * th_mu 2.7 (th_rpar 2 (th_lev i))) - th_real 4) 0 ^ 2) ≤ th_price := by
  wlog xy : x ≤ y generalizing x y
  --> this : ∀ (x y : Pos), x ≤ y → theForm.lin i (x, y) + ((1 + th_rpar 2 (th_lev ↑i)) * th_al (th_lev ↑i) * ↑(inside P (fun x => 1) ↑x ↑y) + th_unit * ↑(cover P (fun x => 4096) ↑x + cover P eps ↑x) + th_unit * ↑(cover P (fun x => 4096) ↑y + cover P eps ↑y)) + th_dyn (32 * th_al (th_lev ↑i) + max (√(32 * th_al (th_lev ↑i) * th_mu 2.7 (th_rpar 2 (th_lev ↑i))) - th_real 4) 0 ^ 2) ≤ th_price
  --> xy : ¬x ≤ y
  · refine le_of_eq_of_le ?_ (this y x (le_of_not_ge xy))
    --> ⊢ … = theForm.lin i (y, x) + ((1 + th_rpar 2 (th_lev ↑i)) * th_al (th_lev ↑i) * ↑(inside P (fun x => 1) ↑y ↑x) + th_unit * ↑(cover P (fun x => 4096) ↑y + cover P eps ↑y) + th_unit * ↑(cover P (fun x => 4096) ↑x + cover P eps ↑x)) + th_dyn (32 * th_al (th_lev ↑i) + max (√(32 * th_al (th_lev ↑i) * th_mu 2.7 (th_rpar 2 (th_lev ↑i))) - th_real 4) 0 ^ 2)
    simp only [lin_eq, vario, sub_sq_comm (model.casc.ψ _ _ x), inside, kerN_comm (x := x)]; ring
  --> xy : x ≤ y
  obtain ⟨-, py, pa, ph⟩ := H.pos i
  --> py : 0 ≤ th_y (th_lev ↑i);  pa : 0 ≤ th_al (th_lev ↑i);  ph : 0 ≤ th_half
  have pu := (chk H.c10).2.2.2.2.1
  --> pu : 0 < th_unit
  have pt (x : Pos) : (-Lam model.casc model.lam x + th_gain) * (2 ^ 46 * th_half) +
      th_unit * (cover P (fun _ => 4096) x + cover P eps x : ℕ) ≤ th_real 3 := by
    have ph : 0 < th_half := by have := (chk H.c10).1; unfold th_half; /-> this : 0 < th_N  ⊢ 0 < 1 / (2 ^ 47 * ↑th_N) -/ positivity
    grw [S.thin x x.2, H.Lam_le x fun a ha b hb => (le_div_iff₀ ph).2 (le_sub_iff_add_le.2 (chk H.c14 _ (H.cell x.2) a ha b hb))]
    --> ⊢ ((th_real 3 - th_unit * ↑(th_cap (↑x / th_M th_top))) / th_half / 2 ^ 46 - th_gain + th_gain) * (2 ^ 46 * th_half) + th_unit * ↑(th_cap (↑x / th_M th_top)) ≤ th_real 3
    field_simp; /-> ⊢ th_real 3 - … - th_half * 2 ^ 46 * th_gain + th_half * 2 ^ 46 * th_gain + … ≤ th_real 3 -/ linarith
  --> pt : ∀ (x : Pos), (-Lam model.casc model.lam x + th_gain) * (2 ^ 46 * th_half) + th_unit * ↑(cover P (fun x => 4096) ↑x + cover P eps ↑x) ≤ th_real 3
  obtain ⟨g, hg, a, b⟩ : ∃ g < th_lens, x + th_len g ≤ y ∧ y ≤ x + th_len (g + 1) := by
    obtain ⟨z, e, -⟩ := chk H.c15
    --> z : th_len 0 = 0;  e : th_K ≤ th_len th_lens
    replace e := Nat.lt_add_left x (y.2.trans_le e)
    --> e : ↑y < ↑x + th_len th_lens
    clear * - z e xy
    generalize th_lens = n at e
    --> n : ℕ;  e : ↑y < ↑x + th_len n  ⊢ ∃ g < n, ↑x + th_len g ≤ ↑y ∧ ↑y ≤ ↑x + th_len (g + 1)
    induction n <;> grind
  obtain ⟨c1, c2, c⟩ := chk H.c16 _ (H.lev i) g hg
  --> c1 : th_via (th_lev ↑i) g ≤ min (th_lev ↑i) th_top
  --> c2 : th_len (g + 1) / th_M (th_via (th_lev ↑i) g) + 3 < th_B 0 (th_via (th_lev ↑i) g)
  --> c : th_rpar 0 (th_lev ↑i) + 2 * th_real 3 + (1 + th_rpar 2 (th_lev ↑i)) * th_al (th_lev ↑i) * ((↑(th_par 3 (th_lev ↑i)) + ↑(th_par 2 (th_lev ↑i)) * (↑(th_len (g + 1)) / ↑(th_wide 0) + 1)) / 65536) + th_dyn (32 * th_al (th_lev ↑i) + max (√(32 * th_al (th_lev ↑i) * th_mu 2.7 (th_rpar 2 (th_lev ↑i))) - th_real 4) 0 ^ 2) ≤ th_price + th_y (th_lev ↑i) * th_low (th_lev ↑i) (th_via (th_lev ↑i) g) (th_len g) (th_len (g + 1))
  have e := S.even _ (H.lev i) y y.2 x xy
  --> e : 65536 * inside P (fun x => 1) ↑x ↑y ≤ th_par 3 (th_lev ↑i) + th_par 2 (th_lev ↑i) * (↑y / th_wide 0 - ↑x / th_wide 0)
  grw [Nat.sub_le_iff_le_add'.2 (((Nat.div_le_div_right b).trans (Nat.add_div_le_div_add_div_add_one ..)).trans_eq (add_assoc ..))] at e
  --> e : 65536 * inside P (fun x => 1) ↑x ↑y ≤ th_par 3 (th_lev ↑i) + th_par 2 (th_lev ↑i) * (th_len (g + 1) / th_wide 0 + 1)
  have e := Nat.mono_cast (α := ℝ) e
  --> e : ↑(65536 * inside P (fun x => 1) ↑x ↑y) ≤ ↑(th_par 3 (th_lev ↑i) + …)
  push_cast at e
  --> e : 65536 * ↑(inside P (fun x => 1) ↑x ↑y) ≤ ↑(th_par 3 (th_lev ↑i)) + ↑(th_par 2 (th_lev ↑i)) * (↑(th_len (g + 1) / th_wide 0) + 1)
  grw [Nat.cast_div_le] at e
  --> e : … ≤ ↑(th_par 3 (th_lev ↑i)) + ↑(th_par 2 (th_lev ↑i)) * (↑(th_len (g + 1)) / ↑(th_wide 0) + 1)
  have := (chk H.c13 _ (H.lev i)).2.2.2.2
  --> this : 0 < th_rpar 2 (th_lev ↑i)
  grw [← e, H.low_le (H.lev i) c1 c2 a b] at c
  --> c : … + … * (65536 * ↑(inside P (fun x => 1) ↑x ↑y) / 65536) + … ≤ th_price + th_y (th_lev ↑i) * vario model.casc (th_lev ↑i) (x, y)
  rw [lin_eq]
  --> ⊢ th_rpar 0 (th_lev ↑i) + (-Lam model.casc model.lam (x, y).1 + -Lam model.casc model.lam (x, y).2 + 2 * th_gain) * (2 ^ 46 * th_half) - th_y (th_lev ↑i) * vario model.casc (th_lev ↑i) (x, y) + … + … ≤ th_price
  linear_combination c + pt x + pt y

#yield
theorem Stats.cert (H : Ok) (S : Stats P w h bound) (ξ : Fin th_N → Pos × Pos) (e0 : ∀ i, (ξ i).1 = P i 0) (e1 : ∀ i, (ξ i).2 = P i 1) :
    Cert theForm.eval th_price th_L ξ (bound - th_L / th_rate) := by
  obtain ⟨pN, -, -, pr, pu, pσ, hT, -⟩ := chk H.c10
  --> pN : 0 < th_N;  pr : 0 < th_rate;  pu : 0 < th_unit;  pσ : 0 ≤ th_real 4;  hT : th_T ≤ 8
  have c (i : Fin th_N) := (chk H.c13 _ (H.lev i)).2.2
  --> c : ∀ (i : Fin th_N), 0 < th_par 1 (th_lev ↑i) ∧ 0 < th_rpar 1 (th_lev ↑i) ∧ 0 < th_rpar 2 (th_lev ↑i)
  have row (w) (i : Fin th_N) : ∑ k ∈ {i}ᶜ, w k / 4096 * theForm.K i (ξ i) (ξ k) = th_unit * (th_par 0 (th_lev i) * rowSum P w i) ∧
      ∑ k ∈ {i}ᶜ, w k / 4096 * theForm.K k (ξ k) (ξ i) = th_unit * colSum P w i := by
    have s x y : th_self x y = kerN th_T x y x + kerN th_T x y y := by unfold th_self kerN; /-> ⊢ (if x = y then 4 * th_T else 2 * th_T + 8) = (if x = x ∨ y = x then if x = y then 2 * th_T else th_T + 4 else if x < x ↔ x < y then 16 else 0) + if x = y ∨ y = y then if x = y then 2 * th_T else th_T + 4 else if x < y ↔ y < y then 16 else 0 -/ split_ifs <;> omega
    simp only [rowSum, colSum, inside, cover, ← sum_add_distrib, ← mul_add, s]
    rw [sum_range, sum_range, Fintype.sum_eq_add_sum_compl i, Fintype.sum_eq_add_sum_compl i]
    simp only [Nat.add_sub_cancel_left, Nat.cast_sum, mul_sum, K_eq, e0, e1, th_al]
    constructor <;> congr! 1 <;> push_cast <;> ring
  have X (i : Fin th_N) : ∑ k ∈ {i}ᶜ, theForm.T i k (ξ i) (ξ k) = th_x (th_lev i) * crossSum P (th_lev i) (P i 0) (P i 1) := by
    have k {a b : ℕ} {x : ℝ} (h : 0 ≤ x) (e : x = a - b) : x = (a - b : ℕ) := by rw [e, Nat.cast_sub]; rify; linarith
    refine (mul_sum ..).symm.trans (congrArg _ (k (by unfold cross; positivity) ?_))
    --> ⊢ (∑ i_1 ∈ {i}ᶜ, if (fun x => th_lev ↑x) i_1 = (fun x => th_lev ↑x) i then cross (ξ i) (ξ i_1) else 0) = ↑(spanSum P (th_lev ↑i) (P (↑i) 0) (P (↑i) 0) + spanSum P (th_lev ↑i) (P (↑i) 1) (P (↑i) 1)) - ↑(2 * spanSum P (th_lev ↑i) (P (↑i) 0) (P (↑i) 1))
    rw [compl_singleton, sum_erase _ (by rw [cross, side, side, sgn_anti (ξ i).1 (ξ i).2]; /-> ⊢ (if (fun x => th_lev ↑x) i = (fun x => th_lev ↑x) i then (sgn (ξ i).1 (ξ i).1 - sgn (ξ i).2 (ξ i).1 - (-sgn (ξ i).2 (ξ i).1 - sgn (ξ i).2 (ξ i).2)) ^ 2 else 0) = 0 -/ simp [sgn])]
    --> ⊢ (∑ x, if (fun x => th_lev ↑x) x = (fun x => th_lev ↑x) i then cross (ξ i) (ξ x) else 0) = …
    simp only [spanSum, sum_filter, sum_range (n := th_N), cross_eq, e0, e1]
    push_cast
    rw [mul_sum, ← sum_add_distrib, ← sum_sub_distrib]
    congr! 1; /-> a✝ : x✝ ∈ univ  ⊢ (long) -/ split_ifs <;> simp
  refine (theForm.cert (fun i => 32 * th_al (th_lev i)) (fun i => th_x (th_lev i) * 4) (eps · / 4096) (fun i => th_kap (th_root (rowSum P (fun _ => 4096) i / 65536)))
    (fun i => th_rpar 1 (th_lev i)) (fun i => th_rpar 2 (th_lev i)) (w · / 4096 - 1) (h · / 4096)
    (fun i => th_rpar 0 (th_lev i) + th_lam (P i 0) (P i 1) * th_half - th_y (th_lev i) * (th_var (th_lev i) (P i 0) (P i 1) / 2 ^ 47))
    (div_pos (by norm_num) pr) pσ (fun i a b => ?_) (fun i k a b => ?_) (fun i k a b => ?_) (fun i => div_pos (mod_cast (c i).1) (by simp))
    (fun i => by unfold th_kap; positivity) (fun i => (c i).2.1) (fun i => (c i).2.2) (fun i => div_pos (mod_cast (S.lt i i.2).2.2) (by simp))
    (fun i => ?_) fun i ζ => le_of_eq_of_le (congrArg (_ + · + _) ?_) (S.unseen H i ζ.1 ζ.2)).mono
    (le_of_eq_of_le ?_ (le_sub_iff_add_le.2 S.sum))
  --> i : Fin th_N;  a b : Pos × Pos  ⊢ theForm.K i a b ∈ Set.Icc 0 (32 * th_al (th_lev ↑i))
  · have k := ker_mem th_T.cast_nonneg (mod_cast hT) a
    --> k : ∀ (y : Pos), ker (↑th_T) a y ∈ Set.Icc 0 16
    have := (H.pos i).2.2.1
    --> this : 0 ≤ th_al (th_lev ↑i)
    exact ⟨mul_nonneg this (add_nonneg (k _).1 (k _).1), (mul_le_mul_of_nonneg_left (add_le_add (k _).2 (k _).2) this).trans_eq (by ring)⟩
  --> i k : Fin th_N;  a b : Pos × Pos  ⊢ theForm.T i k a b ∈ Set.Icc 0 (th_x (th_lev ↑i) * 4)
  · have k : (if th_lev k = th_lev i then cross a b else 0) ∈ Set.Icc 0 4 := by split_ifs; /-> h✝ : th_lev ↑k = th_lev ↑i  ⊢ cross a b ∈ Set.Icc 0 4 -/ exacts [cross_mem .., by simp]
    --> ⊢ theForm.T i k✝ a b ∈ Set.Icc 0 (th_x (th_lev ↑i) * 4)
    exact ⟨mul_nonneg (H.pos i).1 k.1, mul_le_mul_of_nonneg_left k.2 (H.pos i).1⟩
  --> i k : Fin th_N;  a b : Pos × Pos  ⊢ theForm.T i k a b = theForm.T k i b a
  · simp only [theForm, form, cross_comm a, eq_comm (a := th_lev i)]
    --> ⊢ ((model.casc.m (th_lev ↑i + 1) - model.casc.m (th_lev ↑i)) / (16 * th_cnt (th_lev ↑i) * (th_cnt (th_lev ↑i) - 1)) * if th_lev ↑k = th_lev ↑i then cross b a else 0) = (model.casc.m (th_lev ↑k + 1) - model.casc.m (th_lev ↑k)) / (16 * th_cnt (th_lev ↑k) * (th_cnt (th_lev ↑k) - 1)) * if th_lev ↑k = th_lev ↑i then cross b a else 0
    split_ifs with h <;> simp only [h, mul_zero]
  --> i : Fin th_N
  --> ⊢ theForm.lin i (ξ i) ≤ th_rpar 0 (th_lev ↑i) + ↑(th_lam (P (↑i) 0) (P (↑i) 1)) * th_half - th_y (th_lev ↑i) * (↑(th_var (th_lev ↑i) (P (↑i) 0) (P (↑i) 1)) / 2 ^ 47)
  · obtain ⟨-, _, -, _⟩ := H.pos i
    --> left✝ : 0 ≤ th_y (th_lev ↑i);  right✝ : 0 ≤ th_half
    grw [← e0, ← e1, H.var_le (H.lev i), lin_eq, H.lam_le]; /-> ⊢ th_rpar 0 (th_lev ↑i) + (↑(th_lam ↑(ξ i).1 ↑(ξ i).2) / 2 ^ 46 - 2 * th_gain + 2 * th_gain) * (2 ^ 46 * th_half) - th_y (th_lev ↑i) * vario model.casc (th_lev ↑i) (ξ i) ≤ th_rpar 0 (th_lev ↑i) + ↑(th_lam ↑(ξ i).1 ↑(ξ i).2) * th_half - th_y (th_lev ↑i) * vario model.casc (th_lev ↑i) ((ξ i).1, (ξ i).2) -/ linarith
  --> i : Fin th_N;  ζ : Pos × Pos
  --> ⊢ ∑ k, ((1 + th_rpar 2 (th_lev ↑i)) * theForm.K i ζ (ξ k) + (1 + ↑(eps ↑k) / 4096) * theForm.K k (ξ k) ζ) = (1 + th_rpar 2 (th_lev ↑i)) * th_al (th_lev ↑i) * ↑(inside P (fun x => 1) ↑ζ.1 ↑ζ.2) + th_unit * ↑(cover P (fun x => 4096) ↑ζ.1 + cover P eps ↑ζ.1) + th_unit * ↑(cover P (fun x => 4096) ↑ζ.2 + cover P eps ↑ζ.2)
  · simp only [inside, cover, sum_range, K_eq, e0, e1, ← sum_add_distrib, Nat.cast_sum, mul_sum, th_al]
    congr! 1; push_cast; ring
  rw [sum_range, show th_gain = ∑ i : Fin th_N, th_gain / th_N by simp; field_simp, ← sum_sub_distrib]
  refine sum_congr rfl fun i _ => Eq.trans (congrArg (· - _) ?_) (sub_sub ..).symm
  --> i : Fin th_N;  x✝ : i ∈ univ  ⊢ (long)
  have r := row (fun _ => 4096) i
  --> r : ∑ k ∈ {i}ᶜ, ↑((fun x => 4096) ↑k) / 4096 * theForm.K i (ξ i) (ξ k) = th_unit * (↑(th_par 0 (th_lev ↑i)) * ↑(rowSum P (fun x => 4096) ↑i)) ∧ ∑ k ∈ {i}ᶜ, ↑4096 / 4096 * theForm.K k (ξ k) (ξ i) = th_unit * ↑(colSum P (fun x => 4096) ↑i)
  --> ⊢ (long)
  simp only [Nat.cast_ofNat, div_self (OfNat.ofNat_ne_zero (R := ℝ) 4096), one_mul] at r
  --> r : ∑ x ∈ {i}ᶜ, theForm.K i (ξ i) (ξ x) = … ∧ ∑ x ∈ {i}ᶜ, theForm.K x (ξ x) (ξ i) = …  ⊢ (long)
  simp only [Form.row, sum_add_distrib, sub_mul, sum_sub_distrib, Pi.one_apply, one_mul, row, ← mul_sum, r, X]
  change _ = term (th_price - dyn th_price th_L _) ..
  unfold th_D eps; push_cast
  rw [show th_mu = mu from rfl]
  congr 1 <;> [congr 2; skip; skip; skip; skip; skip] <;> ring

#yield
theorem hopf_le (hD : model.Valid) (disc : ∀ j < m_k, Up.Disc (m_smp j))
    (near : ∀ j < m_k, ∀ G : ℕ → ℕ → ℝ, (∀ x y, G x y ∈ Set.Icc 0 1) →
      ∫ d, (if m_smp j d < m_F then 0 else G ((m_smp j d - m_F) % th_K) ((m_smp j d - m_F) / th_K)) ∂law ≤
        ∑ x, ∑ y, model.casc.P model.lam j x y * G x y + m_eta j)
    {ok stat u} (hV : Up.Bounds th_rate (model.casc.Phi 0 model.lam) ok stat) {S : Draw → Prop} (hS : (1 : ℝ) / 10 ^ 9 < law.real {d | S d})
    (k : ∀ d, S d → ok (part d 0) ∧ th_test (part d 1) (u - stat (part d 0)) = 1) :
    model.casc.hopf model.lam + m_b * ∑ x, model.casc.M 0 model.lam x ^ 2 ≤ u := by
  obtain ⟨d, s⟩ := nonempty_of_measureReal_ne_zero (lt_trans (by simp) hS).ne'
  --> d : Draw;  s : d ∈ {d | S d}
  have H := (stats hD (k d s).2).1
  --> H : Ok
  obtain ⟨pN, -, -, pr, -, -, -, hb⟩ := chk H.c10
  --> pN : 0 < th_N;  pr : 0 < th_rate;  hb : 8 * m_b ≤ ↑th_T * th_u m_k
  have cnt j : (#{i : Fin th_N | th_lev i = j} : ℝ) = th_cnt j := by rw [th_cnt, sum_range, card_filter]
  refine (le_form hD.casc rfl pN (H.lev ·) _ th_T.cast_nonneg (Up.Data.m_eq hD.k ▸ hb) (fun j _ => cnt j) (fun j h => (chk H.c13 j h).1)
    (lam := model.lam) fun j h => (chk H.c13 j h).2.1).trans (conclude theForm.affine (η := fun i => m_eta (th_lev i))
    (E := fun i x d => m_smp (th_lev i) d = m_F + (x.1 + th_K * x.2)) (fun i => ?_) hV pr rfl (chk H.c11).1 ?_ hS fun d s => ⟨(k d s).1, ?_⟩)
  --> i : Fin th_N
  --> ⊢ Near (m_eta (th_lev ↑i)) (fun x d => m_smp (th_lev ↑i) d = m_F + (↑x.1 + th_K * ↑x.2)) (Function.uncurry (model.casc.P model.lam (th_lev ↑i)))
  · have hj := H.lev i
    --> hj : th_lev ↑i < m_k
    have m v := (disc _ hj).set (· = v)
    --> m : ∀ (v : ℕ), MeasurableSet {d | m_smp (th_lev ↑i) d = v}
    refine ⟨fun x => (m _).mem, fun x => (hD.casc.P_pos hj ..).le, ?_, fun g hg => ?_⟩
    --> ⊢ ∑ x, Function.uncurry (model.casc.P model.lam (th_lev ↑i)) x = 1
    · simp only [Fintype.sum_prod_type, Function.uncurry, hD.casc.sum_P hj, hD.casc.sum_M]
    --> g : Pos × Pos → ℝ;  hg : ∀ (x : Pos × Pos), g x ∈ Set.Icc 0 1
    --> ⊢ ∑ x, law.real {d | …} * g x ≤ ∑ x, Function.uncurry … x * g x + m_eta (th_lev ↑i)
    convert near _ hj (fun a b => if h : a < th_K ∧ b < th_K then g (⟨a, h.1⟩, ⟨b, h.2⟩) else 0) fun _ _ => by split_ifs; exacts [hg _, by simp] using 1
    --> ⊢ … = ∫ (d : Draw), if m_smp (th_lev ↑i) d < m_F then 0 else if h : (m_smp (th_lev ↑i) d - m_F) % th_K < th_K ∧ (m_smp (th_lev ↑i) d - m_F) / th_K < th_K then g (⟨(m_smp (th_lev ↑i) d - m_F) % th_K, ⋯⟩, ⟨(m_smp (th_lev ↑i) d - m_F) / th_K, ⋯⟩) else 0 ∂law
    · simp only [← smul_eq_mul _ (g _), ← integral_indicator_const _ (m _)]
      --> ⊢ ∑ x, ∫ (x_1 : Draw), ….indicator (fun x_2 => g x) x_1 ∂law = …
      rw [← integral_finsetSum _ fun _ _ => (integrable_const _).indicator (m _)]
      --> ⊢ ∫ (a : Draw), ∑ i_1, {d | m_smp (th_lev ↑i) d = m_F + (↑i_1.1 + th_K * ↑i_1.2)}.indicator (fun x => g i_1) a ∂law = …
      congr! 2 with d
      --> s : d✝ ∈ {d | S d}  ⊢ ∑ i_1, … (fun x => g i_1) d = …
      simp only [Set.indicator, Set.mem_ofPred]
      --> ⊢ (∑ i_1, if … then g i_1 else 0) = …
      generalize m_smp _ d = r
      --> r : ℕ
      --> ⊢ (∑ i, if r = m_F + (↑i.1 + th_K * ↑i.2) then g i else 0) = if r < m_F then 0 else if h : (r - m_F) % th_K < th_K ∧ (r - m_F) / th_K < th_K then g (⟨(r - m_F) % th_K, ⋯⟩, ⟨(r - m_F) / th_K, ⋯⟩) else 0
      have e (x : Pos × Pos) : r = m_F + (x.1 + th_K * x.2) ↔ m_F ≤ r ∧ (r - m_F) / th_K = x.2 ∧ (r - m_F) % th_K = x.1 := by
        have : x.1 < th_K := x.1.2
        rw [Nat.div_mod_unique] <;> omega
      simp only [e]
      --> ⊢ (∑ x, if m_F ≤ r ∧ (r - m_F) / th_K = ↑x.2 ∧ (r - m_F) % th_K = ↑x.1 then g x else 0) = …
      split_ifs with a b
      --> a : r < m_F
      --> ⊢ (∑ x, if m_F ≤ r ∧ (r - m_F) / th_K = ↑x.2 ∧ (r - m_F) % th_K = ↑x.1 then g x else 0) = 0
      · simp [a.not_ge]
      --> a : ¬r < m_F;  b : (r - m_F) % th_K < th_K ∧ (r - m_F) / th_K < th_K
      --> ⊢ (∑ x, if m_F ≤ r ∧ (r - m_F) / th_K = ↑x.2 ∧ (r - m_F) % th_K = ↑x.1 then g x else 0) = g (⟨(r - m_F) % th_K, ⋯⟩, ⟨(r - m_F) / th_K, ⋯⟩)
      · rw [Fintype.sum_eq_single (⟨_, b.1⟩, ⟨_, b.2⟩) fun x n => if_neg fun h => n (by simp only [h])]; /-> ⊢ (if m_F ≤ r ∧ (r - m_F) / th_K = ↑….2 ∧ (r - m_F) % th_K = ↑(⟨(r - m_F) % th_K, ⋯⟩, ⟨(r - m_F) / th_K, ⋯⟩).1 then g (⟨(r - m_F) % th_K, ⋯⟩, ⟨(r - m_F) / th_K, ⋯⟩) else 0) = g (⟨(r - m_F) % th_K, ⋯⟩, ⟨(r - m_F) / th_K, ⋯⟩) -/ exact if_pos ⟨by omega, rfl, rfl⟩
      --> a : ¬r < m_F;  b : ¬((r - m_F) % th_K < th_K ∧ (r - m_F) / th_K < th_K)
      --> ⊢ (∑ x, if m_F ≤ r ∧ (r - m_F) / th_K = ↑x.2 ∧ (r - m_F) % th_K = ↑x.1 then g x else 0) = 0
      · exact sum_eq_zero fun x _ => if_neg fun h : _ ∧ _ / _ = _ ∧ _ % _ = _ => b ⟨h.2.2 ▸ x.1.2, h.2.1 ▸ x.2.2⟩
    --> ⊢ … = (∑ x, ∑ y, model.casc.P model.lam (th_lev ↑i) x y * if h : ↑x < th_K ∧ ↑y < th_K then g (⟨↑x, ⋯⟩, ⟨↑y, ⋯⟩) else 0) + m_eta (th_lev ↑i)
    · simp [Fintype.sum_prod_type, show ∀ x : Pos, x < th_K from Fin.isLt]
  --> ⊢ 21.42 + 1.62 * ∑ i, m_eta (th_lev ↑i) ≤ th_L
  · rw [← sum_fiberwise_of_maps_to' fun (i : Fin _) _ => mem_range.2 (H.lev i)]
    --> ⊢ 21.42 + 1.62 * ∑ j ∈ range m_k, ∑ i with th_lev ↑i = j, m_eta j ≤ th_L
    simpa [cnt] using (chk H.c11).2
  --> s✝ : d✝ ∈ {d | S d};  s : S d
  --> ⊢ ∃ ξ, Drawn (fun i x d => m_smp (th_lev ↑i) d = m_F + (↑x.1 + th_K * ↑x.2)) (part d 1) ξ ∧ Cert theForm.eval (0.87 / th_rate) th_L ξ (u - stat (part d 0) - th_L / th_rate)
  · obtain ⟨-, P, w, h, S, e⟩ := stats hD (k d s).2
    --> hS : 1 / 10 ^ 9 < law.real {d | S✝ d}
    --> k : ∀ (d : Draw), S✝ d → ok (part d 0) ∧ th_test (part d 1) (u - stat (part d 0)) = 1
    --> s✝ : d✝ ∈ {d | S✝ d};  s : S✝ d;  P : ℕ → ℕ → ℕ;  w h : ℕ → ℕ;  S : Stats P w h (u - stat (part d 0))
    --> e : ∀ i < th_N, m_smp (th_lev i) (part (part d 1) i) = m_F + (P i 0 + th_K * P i 1)
    exact ⟨fun i => (⟨_, (S.lt i i.2).1⟩, ⟨_, (S.lt i i.2).2.1⟩), fun i => e i i.2, S.cert H _ (fun _ => rfl) fun _ => rfl⟩

#yield
end Th

end
end

section -- Up.Main






open Numerics in
theorem Facts.upper (h : Facts) {u : ℝ} (p : (1 : ℝ) / 10 ^ 9 < Chance.law.real {d | th_test (Chance.part d 1) (u - m_tie - m_value (Chance.part d 0)) = 1 ∧ True}) :
    Upper u := by
  have v := Up.valid h
  --> v : Up.model.Valid
  have a := v.casc.Gval_le_digits rfl Up.model.lam (r := 1.414) (by norm_num) (by norm_num) ((Up.Data.m_eq v.k).trans_le h.rate.2.2)
  --> a : HR.Gval ≤ Up.model.casc.hopf Up.model.lam + (Real.log 2 * 1.414 / ((1.414 - 1) * (2.344 * m_b)) + 2.344 * m_b / (4 * (2 - 1.414)) * ∑ x, Up.model.casc.M 0 Up.model.lam x ^ 2)
  have b := Th.hopf_le v (fun _ => Up.disc_smp h) (fun _ j _ => Up.smp_le h j) (Up.value_bounds h h.rate.1 h.rate.2.1) p fun _ s => s.symm
  --> b : Th.model.casc.hopf Th.model.lam + m_b * ∑ x, Th.model.casc.M 0 Th.model.lam x ^ 2 ≤ u - m_tie
  exact Univ.upper_of (by rw [show Th.model = Up.model from rfl, m_tie] at b; /-> b : Up.model.casc.hopf Up.model.lam + m_b * ∑ x, Up.model.casc.M 0 Up.model.lam x ^ 2 ≤ u - Real.log 2 * 1.414 / ((1.414 - 1) * (2.344 * m_b))  ⊢ HR.Gval ≤ u -/ linear_combination a + b)

#yield
theorem main : Facts → Upper (1.45528) := fun h => h.upper h.test

#yield
end
```
